# Spin gap of a spin-1 chain: bounds proved in Lean

## Problem

Spins 1 on a ring of L sites have the Hamiltonian

H = Σ over x of [ S(x)·S(x+1) + (1/5) (S(x)·S(x+1))² ].

Let E(L, M) be the lowest energy with total Sz equal to M. The number is the spin gap: the limit superior of E(L, 1) − E(L, 0) over even L.

## Result

The exact value is between 0.57515671511417412058777458135613904112529134198039675 and 0.57515671511417412058777458135613904112529134198078267. The gap is 6.7e-49 of its size. This result is probabilistic: some of the numerical facts use random numbers, and the proof shows that the chance of a false bound passing is at most 10⁻⁹.

## The claim in Lean 4

```lean
import Mathlib

namespace Problem

noncomputable section

open Matrix Kronecker

/-- The labels 0, 1 and 2 stand for `Sz` = -1, 0 and 1. -/
def Sz : Matrix (Fin 3) (Fin 3) ℝ := !![-1, 0, 0; 0, 0, 0; 0, 0, 1]

def raise : Matrix (Fin 3) (Fin 3) ℝ := !![0, 0, 0; √2, 0, 0; 0, √2, 0]

/-- The scalar product of two spins. -/
def exchange : Matrix (Fin 3 × Fin 3) (Fin 3 × Fin 3) ℝ :=
  Sz ⊗ₖ Sz + (1 / 2 : ℝ) • (raise ⊗ₖ raiseᵀ + raiseᵀ ⊗ₖ raise)

def bond : Matrix (Fin 3 × Fin 3) (Fin 3 × Fin 3) ℝ :=
  exchange + (1 / 5 : ℝ) • (exchange * exchange)

variable (L : ℕ) [NeZero L]

/-- The Hamiltonian is real, so real amplitudes suffice. -/
def energy (ψ : (ZMod L → Fin 3) → ℝ) : ℝ :=
  ∑ x : ZMod L, ∑ s, ∑ a, ∑ b,
    ψ s * bond (s x, s (x + 1)) (a, b) * ψ (Function.update (Function.update s x a) (x + 1) b)

def lowest (M : ℕ) : ℝ :=
  sInf (energy L '' {ψ | ∑ s, ψ s ^ 2 = 1 ∧ ∀ s, ψ s ≠ 0 → ∑ x, (s x).val = L + M})

end

end Problem

noncomputable def value : ℝ :=
  Filter.limsup (fun n : ℕ => Problem.lowest (2 * n + 2) 1 - Problem.lowest (2 * n + 2) 0)
    Filter.atTop

def Lower (b : ℝ) : Prop := b ≤ value

def Upper (b : ℝ) : Prop := value ≤ b
```

## Numerical facts

The proof assumes some finite numerical facts, as the proposition `Facts`, with their definitions in the namespace `Numerics`. They were checked in ball arithmetic by a generated program, which isn't shown.

Some assertions are random. `Passes d` says that those hold for a draw `d` of independent uniform numbers, whose law is `Chance.law`. Of them, `Facts` says only that they hold with probability above 10⁻⁹.

## Proof

These are the proof's source modules, each compiled separately. Generated modules, and some other modules and declarations, are left out, often including the final theorem. Some of these lemmas weren't needed in the end, and some belong to baselines or tests with numerical facts of their own. Only the facts behind the result above were checked. Comments that start with `-->` or `/->` are Lean's own output: what is new in the first goal and its hypotheses before the next tactic, apart from very long entries. In them, … is a subterm that hasn't changed since that goal or hypothesis was last shown.

```lean
section -- Gap.Defs
/-! Shared definitions (everything depends on this file, so change it rarely).
Configurations are lists, so that chains can be cut and glued without casts. -/

noncomputable section
namespace Gap
open Matrix
open scoped Matrix.Norms.L2Operator InnerProductSpace ComplexConjugate

section Generic
variable {ι κ : Type*} [Fintype ι] [Fintype κ]

/-- A matrix acting on a Euclidean vector. -/
def act (X : Matrix ι κ ℂ) (v : EuclideanSpace ℂ κ) : EuclideanSpace ℂ ι :=
  WithLp.toLp 2 (X *ᵥ v.ofLp)

@[inherit_doc] scoped infixr:73 " ⊳ " => act

/-- Unnormalised expectation value. -/
def ev (X : Matrix ι ι ℂ) (v : EuclideanSpace ℂ ι) : ℝ := (⟪v, X ⊳ v⟫_ℂ).re

end Generic

abbrev Word := List (Fin 3)

/-- The words of length `n`.  Use `mem_words`, never the definition. -/
irreducible_def words (n : ℕ) : Finset Word := (List.finite_length_eq (Fin 3) n).toFinset

@[simp] theorem mem_words {n : ℕ} {w : Word} : w ∈ words n ↔ w.length = n := by
  simp [words_def]

abbrev Cfg (n : ℕ) : Type := words n
abbrev Vec (n : ℕ) := EuclideanSpace ℂ (Cfg n)
abbrev Mat (m n : ℕ) := Matrix (Cfg m) (Cfg n) ℂ
abbrev Op (n : ℕ) := Mat n n

/-- The vector with amplitudes `f`. -/
def vect (n : ℕ) (f : Word → ℂ) : Vec n := WithLp.toLp 2 fun s => f s.1

/-- Amplitudes; zero on words of the wrong length. -/
def amp {n : ℕ} (v : Vec n) (w : Word) : ℂ := if h : w ∈ words n then v ⟨w, h⟩ else 0

/-- The matrix with kernel `k`. -/
def mat (m n : ℕ) (k : Word → Word → ℂ) : Mat m n := Matrix.of fun s t => k s.1 t.1

/-- Kernel of a matrix; zero on words of the wrong length. -/
def ker {m n : ℕ} (X : Mat m n) (u v : Word) : ℂ :=
  if h : u ∈ words m ∧ v ∈ words n then X ⟨u, h.1⟩ ⟨v, h.2⟩ else 0

/-- `O` acting on the sites `x, …, x + r - 1` (mod `L`) of a ring; meaningful for `r ≤ L`. -/
def emb {r : ℕ} (L x : ℕ) (O : Op r) : Op L := mat L L fun s t =>
  if (s.rotate x).drop r = (t.rotate x).drop r then ker O ((s.rotate x).take r) ((t.rotate x).take r) else 0

/-- `1 ⊗ X` with the identity on the first `a` sites; meaningful for `A = a + p`, `B = a + q`. -/
def pad {p q : ℕ} (A B a : ℕ) (X : Mat p q) : Mat A B := mat A B fun s t =>
  if s.take a = t.take a then ker X (s.drop a) (t.drop a) else 0

/-- Translation: `amp (shift L ⊳ v) w = amp v (w.rotate 1)`, `shift L * emb L x O = emb L (x+1) O * shift L`. -/
def shift (L : ℕ) : Op L := mat L L fun s t => if t = s.rotate 1 then 1 else 0

/-- The ring Hamiltonian. -/
def ham (b : Op 2) (L : ℕ) : Op L := ∑ x ∈ Finset.range L, emb L x b

/-- The open chain with `n` sites and `n - 1` bonds. -/
def hamOpen (b : Op 2) (n : ℕ) : Op n := ∑ x ∈ Finset.range (n - 1), emb n x b

/-- Total `Sz` plus the length. -/
def wt (w : Word) : ℕ := (w.map Fin.val).sum

def HasCharge {n : ℕ} (m : ℕ) (v : Vec n) : Prop := ∀ w, amp v w ≠ 0 → wt w = m

/-- `O` raises the charge by `d`. -/
def Raises {n : ℕ} (d : ℕ) (O : Op n) : Prop := ∀ u v, ker O u v ≠ 0 → wt u = wt v + d

structure IsBond (b : Op 2) : Prop where
  herm : b.IsHermitian
  norm_le : ‖b‖ ≤ 6 / 5
  charge : Raises 0 b

/-- `exp (i x)`. -/
def cis (x : ℝ) : ℂ := Complex.exp (x * Complex.I)

/-- The bond of the problem, conjugated by the gauge unitary `w ↦ cis (k * ∑ x * w[x])`. -/
def hb (k : ℝ) : Op 2 := mat 2 2 fun
  | [s, t], [s', t'] => cis (k * ((t.val : ℝ) - t'.val)) * (Problem.bond (s, t) (s', t') : ℝ)
  | _, _ => 0

/-- A unit eigenvector of the shift. -/
def IsTVec {L : ℕ} (v : Vec L) : Prop := ‖v‖ = 1 ∧ ∃ t : ℂ, shift L ⊳ v = t • v

/-- A ground state that is an eigenvector of the shift. -/
irreducible_def gs (b : Op 2) (L : ℕ) : Vec L :=
  Classical.epsilon fun ψ => IsTVec ψ ∧ ∀ v, ev (ham b L) ψ * ‖v‖ ^ 2 ≤ ev (ham b L) v

def E0 (b : Op 2) (L : ℕ) : ℝ := ev (ham b L) (gs b L)

def Gapped (b : Op 2) (L : ℕ) (γ : ℝ) : Prop :=
  ∀ v, ⟪gs b L, v⟫_ℂ = 0 → (E0 b L + γ) * ‖v‖ ^ 2 ≤ ev (ham b L) v

/-- Same momentum as the ground state, and one more unit of charge. -/
def Sector (b : Op 2) (L : ℕ) (v : Vec L) : Prop :=
  (∀ t : ℂ, shift L ⊳ gs b L = t • gs b L → shift L ⊳ v = t • v) ∧
  ∀ m, HasCharge m (gs b L) → HasCharge (m + 1) v

/-- `w` is an excitation energy in the sector. -/
def Level (b : Op 2) (L : ℕ) (w : ℝ) : Prop :=
  ∃ φ, ‖φ‖ = 1 ∧ Sector b L φ ∧ ham b L ⊳ φ = ((E0 b L + w : ℝ) : ℂ) • φ

/-- At most one level of the sector lies below `Λ`. -/
def Simple (b : Op 2) (L : ℕ) (Λ : ℝ) : Prop :=
  ∃ u, ∀ v, Sector b L v → ⟪u, v⟫_ℂ = 0 → (E0 b L + Λ) * ‖v‖ ^ 2 ≤ ev (ham b L) v

/-! ### Interfaces between the parts of the proof -/

/-- The crude spectrum of one ring, in absolute energies (`e` = lower bound on the energy density). -/
structure Crude (b : Op 2) (L : ℕ) (e eUp γ Λ : ℝ) : Prop where
  E0_le : E0 b L ≤ L * eUp
  shift_gs : shift L ⊳ gs b L = gs b L
  charge_gs : HasCharge L (gs b L)
  gap : ∀ v, ⟪gs b L, v⟫_ℂ = 0 → (L * e + γ) * ‖v‖ ^ 2 ≤ ev (ham b L) v
  simple : ∃ u, ∀ v, shift L ⊳ v = v → HasCharge (L + 1) v → ⟪u, v⟫_ℂ = 0 →
    (L * e + Λ) * ‖v‖ ^ 2 ≤ ev (ham b L) v

/-- What the finite-size theory delivers: large rings have the low levels of the ring `L0`. -/
def FiniteSize (b : Op 2) (L0 : ℕ) (tiny : ℝ) : Prop :=
  ∀ L, L0 ≤ L → Gapped b L (1 / 10) ∧
    (∀ w ≤ 0.5752, Level b L w → ∃ w', Level b L0 w' ∧ |w - w'| ≤ tiny) ∧
    (∀ w ≤ 0.5752, Level b L0 w → ∃ w', Level b L w' ∧ |w - w'| ≤ tiny)

/-- Product of the matrices along a word. -/
def wprod {ι : Type*} [Fintype ι] [DecidableEq ι] (A : Fin 3 → Matrix ι ι ℂ) (w : Word) : Matrix ι ι ℂ :=
  (w.map A).prod

/-- `G` has U(1) charge `α` when the bond states have charges `J`. -/
def Covariant {ι : Type*} (J : ι → ℤ) (α : ℤ) (G : Fin 3 → Matrix ι ι ℂ) : Prop :=
  ∀ s a c, G s a c ≠ 0 → J c + α = J a + ((s.val : ℤ) - 1)

/-- The tensor that is to `hb k` what `G` is to `hb 0`. -/
def twist {ι : Type*} (J : ι → ℤ) (k : ℝ) (G : Fin 3 → Matrix ι ι ℂ) : Fin 3 → Matrix ι ι ℂ :=
  fun s => Matrix.of fun a c => G s a c * cis (-k * J c)

/-- The ring MPS with `G` on site 0 and `A` elsewhere. -/
def ringVec {ι : Type*} [Fintype ι] [DecidableEq ι] (L : ℕ) (A G : Fin 3 → Matrix ι ι ℂ) : Vec L := vect L fun
  | s :: w => (G s * wprod A w).trace
  | [] => 0

end Gap
end
end

section -- Gap.Lin
/-! Generic linear algebra: `act`, `ev`, operator norms (helper4).
From Mathlib, for rectangular matrices: `l2_opNorm_mul`, `l2_opNorm_conjTranspose`. -/

noncomputable section
namespace Gap
open Matrix
open scoped Matrix.Norms.L2Operator InnerProductSpace ComplexConjugate

variable {ι κ ν α : Type*} [Fintype ι] [Fintype κ] [Fintype ν]

section Act
variable (X Y : Matrix ι κ ℂ) (v w : EuclideanSpace ℂ κ) (u : EuclideanSpace ℂ ι) (c : ℂ)

theorem act_apply (i : ι) : (X ⊳ v) i = ∑ j, X i j * v j := rfl
theorem act_add : X ⊳ (v + w) = X ⊳ v + X ⊳ w := by simp [act, mulVec_add]
theorem act_sub : X ⊳ (v - w) = X ⊳ v - X ⊳ w := by simp [act, mulVec_sub]
@[simp] theorem act_neg : X ⊳ (-v) = -(X ⊳ v) := by simp [act, mulVec_neg]
@[simp] theorem act_zero : X ⊳ 0 = 0 := by simp [act]
@[simp] theorem act_smul : X ⊳ (c • v) = c • X ⊳ v := by simp [act, mulVec_smul]
theorem act_sum (s : Finset α) (f : α → EuclideanSpace ℂ κ) : X ⊳ ∑ a ∈ s, f a = ∑ a ∈ s, X ⊳ f a := by simp [act, mulVec_sum]
theorem add_act : (X + Y) ⊳ v = X ⊳ v + Y ⊳ v := by simp [act, add_mulVec]
theorem sub_act : (X - Y) ⊳ v = X ⊳ v - Y ⊳ v := by simp [act, sub_mulVec]
@[simp] theorem neg_act : (-X) ⊳ v = -(X ⊳ v) := by simp [act, neg_mulVec]
@[simp] theorem zero_act : (0 : Matrix ι κ ℂ) ⊳ v = 0 := by simp [act]
@[simp] theorem smul_act : (c • X) ⊳ v = c • X ⊳ v := by simp [act, smul_mulVec]
theorem sum_act (s : Finset α) (F : α → Matrix ι κ ℂ) : (∑ a ∈ s, F a) ⊳ v = ∑ a ∈ s, F a ⊳ v := by simp [act, sum_mulVec]
@[simp] theorem one_act [DecidableEq κ] : (1 : Matrix κ κ ℂ) ⊳ v = v := by simp [act]
theorem mul_act (Z : Matrix κ ν ℂ) (x : EuclideanSpace ℂ ν) : (X * Z) ⊳ x = X ⊳ Z ⊳ x := by simp [act]
theorem diagonal_act_apply [DecidableEq κ] (d : κ → ℂ) (i : κ) : (diagonal d ⊳ v) i = d i * v i := mulVec_diagonal ..
theorem inner_act_left : ⟪X ⊳ v, u⟫_ℂ = ⟪v, Xᴴ ⊳ u⟫_ℂ := by
  simp only [act, EuclideanSpace.inner_eq_star_dotProduct]
  --> ⊢ u.ofLp ⬝ᵥ star (X *ᵥ v.ofLp) = Xᴴ *ᵥ u.ofLp ⬝ᵥ star v.ofLp
  rw [star_mulVec, dotProduct_comm, ← dotProduct_mulVec, dotProduct_comm]

theorem inner_act_right : ⟪u, X ⊳ v⟫_ℂ = ⟪Xᴴ ⊳ u, v⟫_ℂ := by rw [inner_act_left, conjTranspose_conjTranspose]
theorem norm_act_le [DecidableEq κ] : ‖X ⊳ v‖ ≤ ‖X‖ * ‖v‖ := l2_opNorm_mulVec X v
theorem norm_inner_act_le [DecidableEq κ] : ‖⟪u, X ⊳ v⟫_ℂ‖ ≤ ‖u‖ * (‖X‖ * ‖v‖) :=
  (norm_inner_le_norm _ _).trans (by grw [norm_act_le])

theorem norm_act_sq : ‖X ⊳ v‖ ^ 2 = ev (Xᴴ * X) v := by
  rw [ev, mul_act, ← inner_act_left]; /-> ⊢ ‖X ⊳ v‖ ^ 2 = (⟪X ⊳ v, X ⊳ v⟫_ℂ).re -/ exact norm_sq_eq_re_inner (𝕜 := ℂ) _

variable {X Y}

theorem ext_act (h : ∀ v, X ⊳ v = Y ⊳ v) : X = Y :=
  mulVec_injective (funext fun v => congrArg WithLp.ofLp (h (WithLp.toLp 2 v)))

variable [DecidableEq κ]

theorem norm_act_le_of_le {C : ℝ} (h : ‖X‖ ≤ C) (v) : ‖X ⊳ v‖ ≤ C * ‖v‖ := by grw [norm_act_le, h]
theorem norm_act_le_self (h : ‖X‖ ≤ 1) (v) : ‖X ⊳ v‖ ≤ ‖v‖ := by simpa using norm_act_le_of_le h v
theorem norm_le_of_act {C : ℝ} (hC : 0 ≤ C) (h : ∀ v, ‖X ⊳ v‖ ≤ C * ‖v‖) : ‖X‖ ≤ C := by
  rw [l2_opNorm_def]; /-> ⊢ ‖(toEuclideanLin ≪≫ₗ LinearMap.toContinuousLinearMap) X‖ ≤ C -/ exact ContinuousLinearMap.opNorm_le_bound _ hC h

theorem norm_le_of_act_sq {C : ℝ} (hC : 0 ≤ C) (h : ∀ v, ‖X ⊳ v‖ ^ 2 ≤ C ^ 2 * ‖v‖ ^ 2) : ‖X‖ ≤ C :=
  norm_le_of_act hC fun v => le_of_sq_le_sq (by rw [mul_pow]; exact h v) (by positivity)

theorem inner_act_of_isometry (h : Xᴴ * X = 1) (v w) : ⟪X ⊳ v, X ⊳ w⟫_ℂ = ⟪v, w⟫_ℂ := by
  rw [inner_act_left, ← mul_act, h, one_act]

theorem norm_act_of_isometry (h : Xᴴ * X = 1) (v) : ‖X ⊳ v‖ = ‖v‖ := by
  simp only [norm_eq_sqrt_re_inner (𝕜 := ℂ), inner_act_of_isometry h]

theorem norm_le_one_of_isometry (h : Xᴴ * X = 1) : ‖X‖ ≤ 1 :=
  norm_le_of_act zero_le_one fun v => by simp [norm_act_of_isometry h]

theorem norm_one_le_one : ‖(1 : Matrix κ κ ℂ)‖ ≤ 1 := norm_le_one_of_isometry (by simp)
theorem norm_mul_le_one [DecidableEq ν] {Z : Matrix κ ν ℂ} (hX : ‖X‖ ≤ 1) (hZ : ‖Z‖ ≤ 1) : ‖X * Z‖ ≤ 1 :=
  (l2_opNorm_mul _ _).trans (mul_le_one₀ hX (norm_nonneg _) hZ)

/-- The operator norm is at most the Frobenius norm. -/
theorem norm_le_of_frobenius {C : ℝ} (hC : 0 ≤ C) (h : ∑ i, ∑ j, ‖X i j‖ ^ 2 ≤ C ^ 2) : ‖X‖ ≤ C := by
  refine norm_le_of_act_sq hC fun v => ?_
  --> v : EuclideanSpace ℂ κ  ⊢ ‖X ⊳ v‖ ^ 2 ≤ C ^ 2 * ‖v‖ ^ 2
  grw [← h, EuclideanSpace.norm_sq_eq, EuclideanSpace.norm_sq_eq, Finset.sum_mul]
  --> ⊢ ∑ i, ‖(X ⊳ v).ofLp i‖ ^ 2 ≤ ∑ i, (∑ j, ‖X i j‖ ^ 2) * ∑ i, ‖v.ofLp i‖ ^ 2
  gcongr with i
  --> i : ι;  a✝ : i ∈ Finset.univ  ⊢ ‖(X ⊳ v).ofLp i‖ ^ 2 ≤ (∑ j, ‖X i j‖ ^ 2) * ∑ i, ‖v.ofLp i‖ ^ 2
  grw [act_apply, norm_sum_le]
  --> ⊢ (∑ i_1, ‖X i i_1 * v.ofLp i_1‖) ^ 2 ≤ (∑ j, ‖X i j‖ ^ 2) * ∑ i, ‖v.ofLp i‖ ^ 2
  simpa using Finset.sum_mul_sq_le_sq_mul_sq Finset.univ (‖X i ·‖) (‖v ·‖)

end Act

section Ev
variable (X Y : Matrix ι ι ℂ) (v : EuclideanSpace ℂ ι)

theorem inner_self_eq : ⟪v, v⟫_ℂ = ((‖v‖ ^ 2 : ℝ) : ℂ) := by simp
theorem inner_eq_sum (w : EuclideanSpace ℂ ι) : ⟪v, w⟫_ℂ = ∑ i, conj (v i) * w i := by simp [PiLp.inner_apply, mul_comm]
theorem ev_add : ev (X + Y) v = ev X v + ev Y v := by simp [ev, add_act, inner_add_right]
theorem ev_sub : ev (X - Y) v = ev X v - ev Y v := by simp [ev, sub_act, inner_sub_right]
@[simp] theorem ev_neg : ev (-X) v = -ev X v := by simp [ev]
@[simp] theorem ev_zero : ev 0 v = 0 := by simp [ev]
@[simp] theorem ev_zero_vec : ev X 0 = 0 := by simp [ev]
@[simp] theorem ev_one [DecidableEq ι] : ev 1 v = ‖v‖ ^ 2 := by rw [ev, one_act, inner_self_eq, Complex.ofReal_re]
@[simp] theorem ev_smul (r : ℝ) : ev ((r : ℂ) • X) v = r * ev X v := by rw [ev, smul_act, inner_smul_right]; /-> ⊢ (↑r * ⟪v, X ⊳ v⟫_ℂ).re = r * ev X v -/ simp [ev]
theorem ev_smul_vec (c : ℂ) : ev X (c • v) = ‖c‖ ^ 2 * ev X v := by
  rw [ev, act_smul, inner_smul_left, inner_smul_right, ← mul_assoc, Complex.conj_mul', ← Complex.ofReal_pow,
    Complex.re_ofReal_mul, ev]

theorem ev_sum (s : Finset α) (F : α → Matrix ι ι ℂ) : ev (∑ a ∈ s, F a) v = ∑ a ∈ s, ev (F a) v := by simp [ev, sum_act, inner_sum]
theorem ev_conj (Z : Matrix ι κ ℂ) (w : EuclideanSpace ℂ κ) : ev (Zᴴ * X * Z) w = ev X (Z ⊳ w) := by
  simp only [ev, mul_act, inner_act_left]

theorem abs_ev_le [DecidableEq ι] : |ev X v| ≤ ‖X‖ * ‖v‖ ^ 2 :=
  (Complex.abs_re_le_norm _).trans ((norm_inner_act_le X v v).trans_eq (by ring))

variable {X v} {w : EuclideanSpace ℂ ι} {E E' : ℝ} {t t' : ℂ}

theorem inner_act_herm (h : X.IsHermitian) (v w) : ⟪X ⊳ v, w⟫_ℂ = ⟪v, X ⊳ w⟫_ℂ := by rw [inner_act_left, h.eq]
theorem inner_act_self (h : X.IsHermitian) (v) : ⟪v, X ⊳ v⟫_ℂ = ev X v :=
  (Complex.conj_eq_iff_re.1 (by rw [inner_conj_symm, inner_act_herm h])).symm

theorem ev_add_vec (h : X.IsHermitian) (v w) : ev X (v + w) = ev X v + 2 * (⟪v, X ⊳ w⟫_ℂ).re + ev X w := by
  simp only [ev, act_add, inner_add_left, inner_add_right, Complex.add_re]
  --> ⊢ (⟪v, X ⊳ v⟫_ℂ).re + (⟪w, X ⊳ v⟫_ℂ).re + ((⟪v, X ⊳ w⟫_ℂ).re + (⟪w, X ⊳ w⟫_ℂ).re) = (⟪v, X ⊳ v⟫_ℂ).re + 2 * (⟪v, X ⊳ w⟫_ℂ).re + (⟪w, X ⊳ w⟫_ℂ).re
  rw [← inner_conj_symm w (X ⊳ v), inner_act_herm h, Complex.conj_re]; /-> ⊢ (⟪v, X ⊳ v⟫_ℂ).re + (⟪v, X ⊳ w⟫_ℂ).re + … = … -/ ring

theorem ev_of_eig (h : X ⊳ v = (E : ℂ) • v) : ev X v = E * ‖v‖ ^ 2 := by
  rw [ev, h, inner_smul_right, inner_self_eq, ← Complex.ofReal_mul, Complex.ofReal_re]

theorem inner_act_of_eig (hX : X.IsHermitian) (h : X ⊳ v = (E : ℂ) • v) (w) : ⟪v, X ⊳ w⟫_ℂ = E * ⟪v, w⟫_ℂ := by
  rw [← inner_act_herm hX, h, inner_smul_left, Complex.conj_ofReal]

theorem eig_eq_of_inner_ne (hX : X.IsHermitian) (hv : X ⊳ v = (E : ℂ) • v) (hw : X ⊳ w = (E' : ℂ) • w)
    (h : ⟪v, w⟫_ℂ ≠ 0) : E = E' := by
  have := inner_act_of_eig hX hv w
  --> this : ⟪v, X ⊳ w⟫_ℂ = ↑E * ⟪v, w⟫_ℂ
  rw [hw, inner_smul_right] at this
  --> this : ↑E' * ⟪v, w⟫_ℂ = ↑E * ⟪v, w⟫_ℂ
  exact_mod_cast mul_right_cancel₀ h this.symm

open scoped ComplexOrder in
theorem posSemidef_iff_ev : X.PosSemidef ↔ X.IsHermitian ∧ ∀ v, 0 ≤ ev X v := by
  rw [posSemidef_iff_dotProduct_mulVec]
  --> ⊢ (X.IsHermitian ∧ ∀ (x : ι → ℂ), 0 ≤ star x ⬝ᵥ X *ᵥ x) ↔ X.IsHermitian ∧ ∀ (v : EuclideanSpace ℂ ι), 0 ≤ ev X v
  refine and_congr_right fun h => ?_
  --> h : X.IsHermitian  ⊢ (∀ (x : ι → ℂ), 0 ≤ star x ⬝ᵥ X *ᵥ x) ↔ ∀ (v : EuclideanSpace ℂ ι), 0 ≤ ev X v
  have key (v : EuclideanSpace ℂ ι) : 0 ≤ star v.ofLp ⬝ᵥ X *ᵥ v.ofLp ↔ 0 ≤ ev X v := by
    rw [← Complex.zero_le_real, ← inner_act_self h, dotProduct_comm]; /-> ⊢ 0 ≤ X *ᵥ v.ofLp ⬝ᵥ star v.ofLp ↔ 0 ≤ ⟪v, X ⊳ v⟫_ℂ -/ rfl
  exact ⟨fun h v => (key v).1 (h _), fun h v => (key (.toLp 2 v)).2 (h _)⟩

/-- A square root. -/
theorem exists_sqrt (hX : X.IsHermitian) (h : ∀ v, 0 ≤ ev X v) : ∃ Y : Matrix ι ι ℂ, X = Yᴴ * Y := by
  classical
  refine ⟨diagonal (fun i => (√(hX.eigenvalues i) : ℂ)) * hX.eigenvectorUnitary.1ᴴ, hX.spectral_theorem.trans ?_⟩
  --> ⊢ ((Unitary.conjStarAlgAut ℂ (Matrix ι ι ℂ)) hX.eigenvectorUnitary) (diagonal (RCLike.ofReal ∘ hX.eigenvalues)) = ((diagonal fun i => ↑√(hX.eigenvalues i)) * (↑hX.eigenvectorUnitary)ᴴ)ᴴ * ((diagonal fun i => ↑√(hX.eigenvalues i)) * (↑hX.eigenvectorUnitary)ᴴ)
  open scoped ComplexOrder in simp [mul_assoc, ← mul_assoc (diagonal _), star_eq_conjTranspose, Function.comp_def, ← Complex.ofReal_mul,
    (posSemidef_iff_ev.2 ⟨hX, h⟩).eigenvalues_nonneg]

-- Otherwise these are found through flat modules and Dedekind domains, which are slow to replay.
attribute [instance high] DivisionSemiring.to_moduleIsTorsionFree Module.Finite.self PrincipalIdealRing.isNoetherianRing

variable [DecidableEq ι]

theorem pow_act_of_eig (h : X ⊳ v = t • v) (n : ℕ) : (X ^ n) ⊳ v = t ^ n • v := by
  induction n with
  --> ⊢ X ^ 0 ⊳ v = t ^ 0 • v
  | zero => simp
  --> ih : X ^ n ⊳ v = t ^ n • v  ⊢ X ^ (n + 1) ⊳ v = t ^ (n + 1) • v
  | succ n ih => rw [pow_succ', mul_act, ih, act_smul, h, smul_smul, pow_succ]

theorem norm_eig_of_isometry (hX : Xᴴ * X = 1) (h : X ⊳ v = t • v) (hv : v ≠ 0) : ‖t‖ = 1 := by
  simpa [h, norm_smul, hv] using norm_act_of_isometry hX v

theorem conjTranspose_act_of_eig (hX : Xᴴ * X = 1) (h : X ⊳ v = t • v) : Xᴴ ⊳ v = conj t • v := by
  obtain rfl | hv := eq_or_ne v 0
  --> h : X ⊳ 0 = t • 0  ⊢ Xᴴ ⊳ 0 = (starRingEnd ℂ) t • 0
  · simp
  --> hv : v ≠ 0
  have : t • Xᴴ ⊳ v = v := by rw [← act_smul, ← h, ← mul_act, hX, one_act]
  conv_rhs => rw [← this, smul_smul, Complex.conj_mul', norm_eig_of_isometry hX h hv]
  --> ⊢ Xᴴ ⊳ v = ↑1 ^ 2 • Xᴴ ⊳ v
  simp

theorem eig_eq_of_isometry (hX : Xᴴ * X = 1) (hv : X ⊳ v = t • v) (hw : X ⊳ w = t' • w)
    (h : ⟪v, w⟫_ℂ ≠ 0) : t = t' := by
  have := inner_act_right X w v
  --> this : ⟪v, X ⊳ w⟫_ℂ = ⟪Xᴴ ⊳ v, w⟫_ℂ
  rw [conjTranspose_act_of_eig hX hv, hw, inner_smul_left, inner_smul_right, Complex.conj_conj] at this
  --> this : t' * ⟪v, w⟫_ℂ = t * ⟪v, w⟫_ℂ
  exact mul_right_cancel₀ h this.symm

end Ev

@[simp] theorem cis_zero : cis 0 = 1 := by simp [cis]
theorem cis_add (x y : ℝ) : cis (x + y) = cis x * cis y := by simp [cis, add_mul, Complex.exp_add]
theorem conj_cis (x : ℝ) : conj (cis x) = cis (-x) := by simp [cis, ← Complex.exp_conj]
@[simp] theorem norm_cis (x : ℝ) : ‖cis x‖ = 1 := by simp [cis]
@[simp] theorem cis_ne_zero (x : ℝ) : cis x ≠ 0 := by simp [cis]
theorem cis_pow (x : ℝ) (n : ℕ) : cis x ^ n = cis (n * x) := by simp [cis, ← Complex.exp_nat_mul, mul_assoc]
@[simp] theorem cis_pi : cis Real.pi = -1 := by simp [cis]
theorem exists_cis {t : ℂ} (h : ‖t‖ = 1) : ∃ x, t = cis x := ((Complex.norm_eq_one_iff t).1 h).imp fun _ => Eq.symm
@[fun_prop] theorem continuous_cis : Continuous cis := by unfold cis; /-> ⊢ Continuous fun x => Complex.exp (↑x * Complex.I) -/ fun_prop

end Gap
end
end

section -- Gap.Words
/-! Sums over words; `vect`, `amp`, `mat`, `ker` (helper4). -/

noncomputable section
namespace Gap
open Matrix
open scoped Matrix.Norms.L2Operator InnerProductSpace ComplexConjugate

section Sums
variable {M : Type*} [AddCommMonoid M]

@[simp] theorem words_zero : words 0 = {[]} := by ext; simp
@[simp] theorem length_cfg {n : ℕ} (s : Cfg n) : s.1.length = n := mem_words.1 s.2
theorem sum_words_congr {n : ℕ} {f g : Word → M} (h : ∀ w, w.length = n → f w = g w) :
    ∑ w ∈ words n, f w = ∑ w ∈ words n, g w := Finset.sum_congr rfl fun w hw => h w (mem_words.1 hw)
theorem sum_cfg (n : ℕ) (f : Word → M) : ∑ s : Cfg n, f s.1 = ∑ w ∈ words n, f w := Finset.sum_coe_sort ..
theorem sum_words_add (m n : ℕ) (f : Word → M) :
    ∑ w ∈ words (m + n), f w = ∑ u ∈ words m, ∑ v ∈ words n, f (u ++ v) := by
  rw [← Finset.sum_product']
  --> ⊢ ∑ w ∈ words (m + n), f w = ∑ x ∈ words m ×ˢ words n, f (x.1 ++ x.2)
  refine Finset.sum_nbij' (fun w => (w.take m, w.drop m)) (fun p => p.1 ++ p.2) ?_ ?_ ?_ ?_ ?_ <;> simp +contextual

theorem sum_words_split {L : ℕ} (m n : ℕ) (h : L = m + n) (f : Word → M) :
    ∑ w ∈ words L, f w = ∑ u ∈ words m, ∑ v ∈ words n, f (u ++ v) := h ▸ sum_words_add m n f
theorem sum_words_one (f : Word → M) : ∑ w ∈ words 1, f w = ∑ s, f [s] := by
  rw [show words 1 = Finset.univ.image fun s => [s] by ext; /-> a✝ : Word  ⊢ a✝ ∈ words 1 ↔ a✝ ∈ Finset.image (fun s => [s]) Finset.univ -/ simp [List.length_eq_one_iff, @eq_comm Word],
    Finset.sum_image (by simp [Function.Injective])]

theorem sum_words_succ (n : ℕ) (f : Word → M) : ∑ w ∈ words (n + 1), f w = ∑ s, ∑ w ∈ words n, f (s :: w) := by
  rw [add_comm, sum_words_add, sum_words_one]; /-> ⊢ ∑ s, ∑ v ∈ words n, f ([s] ++ v) = ∑ s, ∑ w ∈ words n, f (s :: w) -/ rfl

theorem sum_words_succ' (n : ℕ) (f : Word → M) : ∑ w ∈ words (n + 1), f w = ∑ w ∈ words n, ∑ s, f (w ++ [s]) := by
  simp only [sum_words_add n 1, sum_words_one]

theorem sum_words_two (f : Word → M) : ∑ w ∈ words 2, f w = ∑ s, ∑ t, f [s, t] := by
  simp only [sum_words_succ 1, sum_words_one]

theorem sum_words_rotate (n x : ℕ) (f : Word → M) : ∑ w ∈ words n, f (w.rotate x) = ∑ w ∈ words n, f w :=
  Finset.sum_nbij (·.rotate x) (by simp) (List.rotate_injective x).injOn
    (fun w hw => ⟨_, by simpa using hw, List.rotate_eq_iff.2 rfl⟩) fun _ _ => rfl

theorem sum_words_reverse (n : ℕ) (f : Word → M) : ∑ w ∈ words n, f w.reverse = ∑ w ∈ words n, f w := by
  refine Finset.sum_nbij' .reverse .reverse ?_ ?_ ?_ ?_ ?_ <;> simp

theorem card_words (n : ℕ) : (words n).card = 3 ^ n := by
  induction n with
  --> ⊢ (words 0).card = 3 ^ 0
  | zero => simp
  --> ih : (words n).card = 3 ^ n  ⊢ (words (n + 1)).card = 3 ^ (n + 1)
  | succ n ih => rw [Finset.card_eq_sum_ones, sum_words_succ]; /-> ⊢ ∑ s, ∑ w ∈ words n, 1 = 3 ^ (n + 1) -/ simp [ih, pow_succ']

theorem exists_append {w : Word} (m n : ℕ) (h : w.length = m + n) :
    ∃ u v : Word, u.length = m ∧ v.length = n ∧ w = u ++ v := ⟨w.take m, w.drop m, by simp [h]⟩

instance nonempty_cfg (n : ℕ) : Nonempty (Cfg n) := ⟨⟨List.replicate n 0, by simp⟩⟩

end Sums

variable {l m n : ℕ} {α : Type*}

section Amp
variable (v v' : Vec n) (w : Word)

theorem amp_coe (s : Cfg n) : amp v s.1 = v s := dif_pos s.2
theorem amp_of_ne {w : Word} (h : w.length ≠ n) : amp v w = 0 := dif_neg (by simpa)
theorem amp_vect' (f : Word → ℂ) (w) : amp (vect n f) w = if w.length = n then f w else 0 := by simp [amp, vect]
@[simp] theorem amp_vect {f : Word → ℂ} {w : Word} (h : w.length = n) : amp (vect n f) w = f w := by simp [amp_vect', h]
@[simp] theorem vect_apply (f : Word → ℂ) (s : Cfg n) : vect n f s = f s.1 := rfl
@[simp] theorem vect_amp : vect n (amp v) = v := by ext s; /-> s : Cfg n  ⊢ (vect n (amp v)).ofLp s = v.ofLp s -/ exact amp_coe v s
theorem ext_amp {v v' : Vec n} (h : ∀ w, w.length = n → amp v w = amp v' w) : v = v' := by
  ext s; /-> s : Cfg n  ⊢ v.ofLp s = v'.ofLp s -/ simpa only [amp_coe] using h s.1 (by simp)

theorem length_of_amp {v : Vec n} {w : Word} (h : amp v w ≠ 0) : w.length = n := not_imp_comm.1 (amp_of_ne v) h
@[simp] theorem amp_zero : amp (0 : Vec n) w = 0 := by simp [amp]
@[simp] theorem amp_add : amp (v + v') w = amp v w + amp v' w := by unfold amp; /-> ⊢ (if h : w ∈ words n then (v + v').ofLp ⟨w, h⟩ else 0) = (if h : w ∈ words n then v.ofLp ⟨w, h⟩ else 0) + if h : w ∈ words n then v'.ofLp ⟨w, h⟩ else 0 -/ split <;> simp
@[simp] theorem amp_sub : amp (v - v') w = amp v w - amp v' w := by unfold amp; /-> ⊢ (if h : w ∈ words n then (v - v').ofLp ⟨w, h⟩ else 0) = (if h : w ∈ words n then v.ofLp ⟨w, h⟩ else 0) - if h : w ∈ words n then v'.ofLp ⟨w, h⟩ else 0 -/ split <;> simp
@[simp] theorem amp_neg : amp (-v) w = -amp v w := by unfold amp; /-> ⊢ (if h : w ∈ words n then (-v).ofLp ⟨w, h⟩ else 0) = -if h : w ∈ words n then v.ofLp ⟨w, h⟩ else 0 -/ split <;> simp
@[simp] theorem amp_smul (c : ℂ) : amp (c • v) w = c * amp v w := by unfold amp; /-> ⊢ (if h : w ∈ words n then (c • v).ofLp ⟨w, h⟩ else 0) = c * if h : w ∈ words n then v.ofLp ⟨w, h⟩ else 0 -/ split <;> simp
@[simp] theorem amp_sum (s : Finset α) (f : α → Vec n) : amp (∑ a ∈ s, f a) w = ∑ a ∈ s, amp (f a) w := by
  unfold amp; /-> ⊢ (if h : w ∈ words n then (∑ a ∈ s, f a).ofLp ⟨w, h⟩ else 0) = ∑ a ∈ s, if h : w ∈ words n then (f a).ofLp ⟨w, h⟩ else 0 -/ split <;> simp

theorem inner_eq_amp : ⟪v, v'⟫_ℂ = ∑ w ∈ words n, conj (amp v w) * amp v' w := by
  simp only [inner_eq_sum, ← sum_cfg, amp_coe]

theorem norm_sq_eq_amp : ‖v‖ ^ 2 = ∑ w ∈ words n, ‖amp v w‖ ^ 2 := by
  simp only [EuclideanSpace.norm_sq_eq, ← sum_cfg, amp_coe]

theorem inner_vect (f g : Word → ℂ) : ⟪vect n f, vect n g⟫_ℂ = ∑ w ∈ words n, conj (f w) * g w := by
  rw [inner_eq_sum, ← sum_cfg]; /-> ⊢ ∑ i, (starRingEnd ((fun x => ℂ) i)) ((vect n f).ofLp i) * (vect n g).ofLp i = ∑ s, (starRingEnd ℂ) (f ↑s) * g ↑s -/ rfl

theorem norm_sq_vect (f : Word → ℂ) : ‖vect n f‖ ^ 2 = ∑ w ∈ words n, ‖f w‖ ^ 2 := by
  rw [EuclideanSpace.norm_sq_eq, ← sum_cfg]; /-> ⊢ ∑ i, ‖(vect n f).ofLp i‖ ^ 2 = ∑ s, ‖f ↑s‖ ^ 2 -/ rfl

end Amp

section Ker
variable (X Y : Mat m n) (u w : Word)

theorem ker_coe (s : Cfg m) (t : Cfg n) : ker X s.1 t.1 = X s t := dif_pos ⟨s.2, t.2⟩
theorem ker_of_ne_left {u : Word} (h : u.length ≠ m) (w) : ker X u w = 0 := by simp [ker, h]
theorem ker_of_ne_right (u) {w : Word} (h : w.length ≠ n) : ker X u w = 0 := by simp [ker, h]
theorem ker_mat' (k : Word → Word → ℂ) (u w) :
    ker (mat m n k) u w = if u.length = m ∧ w.length = n then k u w else 0 := by simp [ker, mat]
@[simp] theorem ker_mat {k : Word → Word → ℂ} {u w : Word} (hu : u.length = m) (hw : w.length = n) :
    ker (mat m n k) u w = k u w := by simp [ker_mat', hu, hw]
@[simp] theorem mat_apply (k : Word → Word → ℂ) (s : Cfg m) (t : Cfg n) : mat m n k s t = k s.1 t.1 := rfl
@[simp] theorem mat_ker : mat m n (ker X) = X := by ext s t; /-> s : Cfg m;  t : Cfg n  ⊢ mat m n (ker X) s t = X s t -/ exact ker_coe X s t
theorem ext_ker {X Y : Mat m n} (h : ∀ u w, u.length = m → w.length = n → ker X u w = ker Y u w) : X = Y := by
  ext s t; /-> s : Cfg m;  t : Cfg n  ⊢ X s t = Y s t -/ simpa only [ker_coe] using h s.1 t.1 (by simp) (by simp)

theorem length_of_ker {X : Mat m n} {u w : Word} (h : ker X u w ≠ 0) : u.length = m ∧ w.length = n := by
  by_contra h'; /-> h' : ¬(List.length u = m ∧ List.length w = n)  ⊢ False -/ exact h (dif_neg (by simpa using h'))

@[simp] theorem ker_zero : ker (0 : Mat m n) u w = 0 := by simp [ker]
@[simp] theorem ker_add : ker (X + Y) u w = ker X u w + ker Y u w := by unfold ker; /-> ⊢ (if h : u ∈ words m ∧ w ∈ words n then (X + Y) ⟨u, ⋯⟩ ⟨w, ⋯⟩ else 0) = (if h : u ∈ words m ∧ w ∈ words n then X ⟨u, ⋯⟩ ⟨w, ⋯⟩ else 0) + if h : u ∈ words m ∧ w ∈ words n then Y ⟨u, ⋯⟩ ⟨w, ⋯⟩ else 0 -/ split <;> simp
@[simp] theorem ker_sub : ker (X - Y) u w = ker X u w - ker Y u w := by unfold ker; /-> ⊢ (if h : u ∈ words m ∧ w ∈ words n then (X - Y) ⟨u, ⋯⟩ ⟨w, ⋯⟩ else 0) = (if h : u ∈ words m ∧ w ∈ words n then X ⟨u, ⋯⟩ ⟨w, ⋯⟩ else 0) - if h : u ∈ words m ∧ w ∈ words n then Y ⟨u, ⋯⟩ ⟨w, ⋯⟩ else 0 -/ split <;> simp
@[simp] theorem ker_neg : ker (-X) u w = -ker X u w := by unfold ker; /-> ⊢ (if h : u ∈ words m ∧ w ∈ words n then (-X) ⟨u, ⋯⟩ ⟨w, ⋯⟩ else 0) = -if h : u ∈ words m ∧ w ∈ words n then X ⟨u, ⋯⟩ ⟨w, ⋯⟩ else 0 -/ split <;> simp
@[simp] theorem ker_smul (c : ℂ) : ker (c • X) u w = c * ker X u w := by unfold ker; /-> ⊢ (if h : u ∈ words m ∧ w ∈ words n then (c • X) ⟨u, ⋯⟩ ⟨w, ⋯⟩ else 0) = c * if h : u ∈ words m ∧ w ∈ words n then X ⟨u, ⋯⟩ ⟨w, ⋯⟩ else 0 -/ split <;> simp
@[simp] theorem ker_sum (s : Finset α) (F : α → Mat m n) : ker (∑ a ∈ s, F a) u w = ∑ a ∈ s, ker (F a) u w := by
  unfold ker; /-> ⊢ (if h : u ∈ words m ∧ w ∈ words n then (∑ a ∈ s, F a) ⟨u, ⋯⟩ ⟨w, ⋯⟩ else 0) = ∑ a ∈ s, if h : u ∈ words m ∧ w ∈ words n then F a ⟨u, ⋯⟩ ⟨w, ⋯⟩ else 0 -/ split <;> simp [Matrix.sum_apply]

@[simp] theorem ker_conjTranspose : ker Xᴴ u w = conj (ker X w u) := by
  by_cases h : u.length = n <;> by_cases h' : w.length = m <;> simp [ker, h, h']

theorem ker_one {u : Word} (h : u.length = n) (w) : ker (1 : Op n) u w = if u = w then 1 else 0 := by
  by_cases h' : w.length = n
  --> h' : List.length w = n
  · simp [ker, h, h', Matrix.one_apply]
  --> h' : ¬List.length w = n
  · rw [ker_of_ne_right _ _ h', if_neg]; rintro rfl; /-> h' : ¬List.length u = n  ⊢ False -/ exact h' h

theorem ker_mul (Z : Mat n l) (u w) : ker (X * Z) u w = ∑ t ∈ words n, ker X u t * ker Z t w := by
  rw [← sum_cfg]
  --> ⊢ ker (X * Z) u w = ∑ s, ker X u ↑s * ker Z (↑s) w
  by_cases h : u.length = m <;> by_cases h' : w.length = l <;> simp [ker, h, h', Matrix.mul_apply]

theorem amp_act (v : Vec n) (u) : amp (X ⊳ v) u = ∑ t ∈ words n, ker X u t * amp v t := by
  rw [← sum_cfg]
  --> ⊢ amp (X ⊳ v) u = ∑ s, ker X u ↑s * amp v ↑s
  by_cases h : u.length = m <;> simp [ker, amp, h, act_apply]

theorem inner_act_eq_amp (v : Vec m) (v' : Vec n) :
    ⟪v, X ⊳ v'⟫_ℂ = ∑ s ∈ words m, ∑ t ∈ words n, conj (amp v s) * ker X s t * amp v' t := by
  simp only [inner_eq_amp, amp_act, Finset.mul_sum, mul_assoc]

end Ker

/-- The vector on `r` sites that is left when the sites before and after them are fixed. -/
def slice (r : ℕ) (u w : Word) (v : Vec n) : Vec r := vect r fun t => amp v (u ++ t ++ w)

@[simp] theorem amp_slice {r : ℕ} {u w t : Word} {v : Vec n} (h : t.length = r) :
    amp (slice r u w v) t = amp v (u ++ t ++ w) := amp_vect h

theorem inner_eq_slice (x r y : ℕ) (h : n = x + r + y) (v v' : Vec n) :
    ⟪v, v'⟫_ℂ = ∑ u ∈ words x, ∑ w ∈ words y, ⟪slice r u w v, slice r u w v'⟫_ℂ := by
  rw [inner_eq_amp, sum_words_split _ _ h, sum_words_add]
  --> ⊢ ∑ u ∈ words x, ∑ v_1 ∈ words r, ∑ v_2 ∈ words y, (starRingEnd ℂ) (amp v (u ++ v_1 ++ v_2)) * amp v' (u ++ v_1 ++ v_2) = …
  simp only [slice, inner_vect]
  --> ⊢ … = ∑ x ∈ words x, ∑ w ∈ words y, ∑ w_1 ∈ words r, (starRingEnd ℂ) (amp v (x ++ w_1 ++ w)) * amp v' (x ++ w_1 ++ w)
  exact sum_words_congr fun _ _ => Finset.sum_comm

theorem norm_sq_eq_slice (x r y : ℕ) (h : n = x + r + y) (v : Vec n) :
    ‖v‖ ^ 2 = ∑ u ∈ words x, ∑ w ∈ words y, ‖slice r u w v‖ ^ 2 := by
  have := inner_eq_slice x r y h v v
  --> this : ⟪v, v⟫_ℂ = ∑ u ∈ words x, ∑ w ∈ words y, ⟪slice r u w v, slice r u w v⟫_ℂ
  simp only [inner_self_eq] at this
  --> this : ↑(‖v‖ ^ 2) = ∑ x ∈ words x, ∑ x_1 ∈ words y, ↑(‖slice r x x_1 v‖ ^ 2)
  exact_mod_cast this

theorem ext_slice (x r y : ℕ) (h : n = x + r + y) {v v' : Vec n}
    (H : ∀ u w : Word, u.length = x → w.length = y → slice r u w v = slice r u w v') : v = v' :=
  ext_inner_left ℂ fun z => by
    --> ⊢ ⟪z, v⟫_ℂ = ⟪z, v'⟫_ℂ
    simp only [inner_eq_slice x r y h z]
    --> ⊢ ∑ u ∈ words x, ∑ w ∈ words y, ⟪slice r u w z, slice r u w v⟫_ℂ = ∑ u ∈ words x, ∑ w ∈ words y, ⟪slice r u w z, slice r u w v'⟫_ℂ
    exact sum_words_congr fun u hu => sum_words_congr fun w hw => by rw [H u w hu hw]

end Gap
end
end

section -- Gap.Emb
/-! `shift`, `emb`, `pad` (helper4). -/

noncomputable section
namespace Gap
open Matrix
open scoped Matrix.Norms.L2Operator InnerProductSpace ComplexConjugate

variable {L n r r' x y : ℕ} {α : Type*}

/-! ### shift -/

theorem ker_shift (u t : Word) : ker (shift L) u t = if t = u.rotate 1 then if u.length = L then 1 else 0 else 0 := by
  by_cases h : t = u.rotate 1 <;> simp [shift, ker_mat', h]

theorem ker_shift_pow_mul (y : ℕ) (X : Mat L n) (u w : Word) : ker (shift L ^ y * X) u w = ker X (u.rotate y) w := by
  induction y generalizing u with
  --> ⊢ ker (shift L ^ 0 * X) u w = ker X (List.rotate u 0) w
  | zero => simp
  | succ y ih =>
    --> ih : ∀ (u : Word), ker (shift L ^ y * X) u w = ker X (List.rotate u y) w
    --> ⊢ ker (shift L ^ (y + 1) * X) u w = ker X (List.rotate u (y + 1)) w
    rw [pow_succ', Matrix.mul_assoc, ker_mul]
    --> ⊢ ∑ t ∈ words L, ker (shift L) u t * ker (shift L ^ y * X) t w = ker X (List.rotate u (y + 1)) w
    by_cases h : u.length = L <;> simp [ker_shift, ih, h, add_comm, ker_of_ne_left]

theorem ker_mul_shift_pow (y : ℕ) (X : Mat n L) (u w : Word) : ker (X * (shift L ^ y)ᴴ) u w = ker X u (w.rotate y) := by
  rw [← conjTranspose_conjTranspose X, ← conjTranspose_mul]
  --> ⊢ ker (shift L ^ y * Xᴴ)ᴴ u w = ker Xᴴᴴ u (List.rotate w y)
  simp only [ker_conjTranspose, ker_shift_pow_mul]

@[simp] theorem amp_shift_act (v : Vec L) (w : Word) : amp (shift L ⊳ v) w = amp v (w.rotate 1) := by
  by_cases h : w.length = L <;> simp [amp_act, ker_shift, h, amp_of_ne]

@[simp] theorem amp_shift_pow_act (x : ℕ) (v : Vec L) (w : Word) : amp ((shift L ^ x) ⊳ v) w = amp v (w.rotate x) := by
  induction x generalizing v with
  --> ⊢ amp (shift L ^ 0 ⊳ v) w = amp v (List.rotate w 0)
  | zero => simp
  --> ih : ∀ (v : Vec L), amp (shift L ^ x ⊳ v) w = amp v (List.rotate w x)
  --> ⊢ amp (shift L ^ (x + 1) ⊳ v) w = amp v (List.rotate w (x + 1))
  | succ x ih => simp [pow_succ, mul_act, ih]

@[simp] theorem shift_pow_self (L : ℕ) : shift L ^ L = 1 :=
  ext_act fun v => ext_amp fun w hw => by simp [← hw]

theorem shift_pow_isometry (L x : ℕ) : (shift L ^ x)ᴴ * shift L ^ x = 1 :=
  ext_act fun v => ext_inner_left ℂ fun u => by
    --> ⊢ ⟪u, ((shift L ^ x)ᴴ * shift L ^ x) ⊳ v⟫_ℂ = ⟪u, 1 ⊳ v⟫_ℂ
    rw [mul_act, ← inner_act_left, one_act, inner_eq_amp, inner_eq_amp, eq_comm, ← sum_words_rotate L x]
    --> ⊢ ∑ w ∈ words L, (starRingEnd ℂ) (amp u (List.rotate w x)) * amp v (List.rotate w x) = ∑ w ∈ words L, (starRingEnd ℂ) (amp (shift L ^ x ⊳ u) w) * amp (shift L ^ x ⊳ v) w
    simp

theorem shift_pow_coisometry (L x : ℕ) : shift L ^ x * (shift L ^ x)ᴴ = 1 := mul_eq_one_comm.1 (shift_pow_isometry L x)
theorem shift_isometry (L : ℕ) : (shift L)ᴴ * shift L = 1 := by simpa using shift_pow_isometry L 1
theorem shift_coisometry (L : ℕ) : shift L * (shift L)ᴴ = 1 := mul_eq_one_comm.1 (shift_isometry L)
theorem pow_eq_one_of_shift {v : Vec L} {t : ℂ} (h : shift L ⊳ v = t • v) (hv : v ≠ 0) : t ^ L = 1 :=
  smul_left_injective ℂ hv (by simpa using (pow_act_of_eig h L).symm)

/-! ### emb -/

theorem emb_of_lt (h : L < r) (x : ℕ) (O : Op r) : emb L x O = 0 := by
  ext s t; /-> s t : Cfg L  ⊢ emb L x O s t = 0 s t -/ simp [emb, ker_of_ne_left, h]

@[simp] theorem emb_zero (L x : ℕ) : emb L x (0 : Op r) = 0 := by ext; /-> i✝ j✝ : Cfg L  ⊢ emb L x 0 i✝ j✝ = 0 i✝ j✝ -/ simp [emb]
theorem emb_add (L x : ℕ) (O P : Op r) : emb L x (O + P) = emb L x O + emb L x P := by
  ext; /-> i✝ j✝ : Cfg L  ⊢ emb L x (O + P) i✝ j✝ = (emb L x O + emb L x P) i✝ j✝ -/ simp [emb, ite_add_ite]

theorem emb_sub (L x : ℕ) (O P : Op r) : emb L x (O - P) = emb L x O - emb L x P :=
  map_sub (AddMonoidHom.mk' _ (emb_add L x)) O P

theorem emb_neg (L x : ℕ) (O : Op r) : emb L x (-O) = -emb L x O := map_neg (AddMonoidHom.mk' _ (emb_add L x)) O
theorem emb_smul (L x : ℕ) (c : ℂ) (O : Op r) : emb L x (c • O) = c • emb L x O := by ext; /-> i✝ j✝ : Cfg L  ⊢ emb L x (c • O) i✝ j✝ = (c • emb L x O) i✝ j✝ -/ simp [emb]
theorem emb_sum (L x : ℕ) (s : Finset α) (F : α → Op r) : emb L x (∑ a ∈ s, F a) = ∑ a ∈ s, emb L x (F a) :=
  map_sum (AddMonoidHom.mk' _ (emb_add L x)) F s

theorem emb_conjTranspose (L x : ℕ) (O : Op r) : emb L x Oᴴ = (emb L x O)ᴴ := by
  ext; /-> i✝ j✝ : Cfg L  ⊢ emb L x Oᴴ i✝ j✝ = (emb L x O)ᴴ i✝ j✝ -/ simp [emb, apply_ite conj, @eq_comm Word]

theorem emb_isHermitian {O : Op r} (h : O.IsHermitian) (L x : ℕ) : (emb L x O).IsHermitian := by
  rw [IsHermitian, ← emb_conjTranspose, h.eq]

@[simp] theorem emb_self (O : Op L) : emb L 0 O = O := by
  ext; /-> i✝ j✝ : Cfg L  ⊢ emb L 0 O i✝ j✝ = O i✝ j✝ -/ simp [emb, List.drop_of_length_le, List.take_of_length_le, ker_coe]

theorem emb_mod (L x : ℕ) (O : Op r) : emb L (x % L) O = emb L x O := by
  have (s : Cfg L) : s.1.rotate (x % L) = s.1.rotate x := by rw [← s.1.rotate_mod x, length_cfg]
  ext; /-> i✝ j✝ : Cfg L  ⊢ emb L (x % L) O i✝ j✝ = emb L x O i✝ j✝ -/ simp [emb, this]

theorem emb_add_period (L x : ℕ) (O : Op r) : emb L (x + L) O = emb L x O := by
  rw [← emb_mod, Nat.add_mod_right, emb_mod]

theorem emb_eq_conj (L x y : ℕ) (O : Op r) : emb L (x + y) O = shift L ^ y * emb L x O * (shift L ^ y)ᴴ :=
  ext_ker fun u w hu hw => by
    --> ⊢ ker (emb L (x + y) O) u w = ker (shift L ^ y * emb L x O * (shift L ^ y)ᴴ) u w
    rw [ker_mul_shift_pow, ker_shift_pow_mul]; /-> ⊢ ker (emb L (x + y) O) u w = ker (emb L x O) (List.rotate u y) (List.rotate w y) -/ simp [emb, hu, hw, add_comm]

theorem shift_pow_mul_emb (L x y : ℕ) (O : Op r) : shift L ^ y * emb L x O = emb L (x + y) O * shift L ^ y := by
  rw [emb_eq_conj, mul_assoc _ _ (shift L ^ y), shift_pow_isometry, mul_one]

theorem shift_mul_emb (L x : ℕ) (O : Op r) : shift L * emb L x O = emb L (x + 1) O * shift L := by
  simpa using shift_pow_mul_emb L x 1 O

theorem ker_emb (O : Op r) {u s w u' s' w' : Word} (hu : u.length = x) (hs : s.length = r) (hw : L = x + r + w.length)
    (hu' : u'.length = x) (hs' : s'.length = r) :
    ker (emb L x O) (u ++ s ++ w) (u' ++ s' ++ w') = if u = u' ∧ w = w' then ker O s s' else 0 := by
  have key (u z : Word) (h : u.length = x) : (u ++ z).rotate x = z ++ u := h ▸ List.rotate_append_length_eq u z
  by_cases h : w = w'
  --> h : w = w'
  · simp [emb, ker_mat', key, hu, hu', hs, hs', hw, h, add_assoc]
  --> h : ¬w = w'
  · rw [if_neg (by simp [h]), emb, ker_mat', ite_eq_right_iff]
    --> ⊢ List.length (u ++ s ++ w) = L ∧ List.length (u' ++ s' ++ w') = L → (if List.drop r (List.rotate (u ++ s ++ w) x) = List.drop r (List.rotate (u' ++ s' ++ w') x) then ker O (List.take r (List.rotate (u ++ s ++ w) x)) (List.take r (List.rotate (u' ++ s' ++ w') x)) else 0) = 0
    refine fun _ => if_neg fun e => h ?_
    --> x✝ : List.length (u ++ s ++ w) = L ∧ List.length (u' ++ s' ++ w') = L
    --> e : List.drop r (List.rotate (u ++ s ++ w) x) = List.drop r (List.rotate (u' ++ s' ++ w') x)
    --> ⊢ w = w'
    simp only [List.append_assoc, key, hu, hu', List.drop_left', hs, hs'] at e
    --> e : w ++ u = w' ++ u'
    exact List.append_inj_left' e (by omega)

theorem amp_emb_act (O : Op r) (v : Vec L) {u s w : Word} (hu : u.length = x) (hs : s.length = r) :
    amp (emb L x O ⊳ v) (u ++ s ++ w) = ∑ t ∈ words r, ker O s t * amp v (u ++ t ++ w) := by
  by_cases hw : L = x + r + w.length
  --> hw : L = x + r + List.length w
  · rw [amp_act, sum_words_split _ _ hw, sum_words_add, Finset.sum_comm]
    --> ⊢ ∑ y ∈ words r, ∑ x_1 ∈ words x, ∑ v_1 ∈ words (List.length w), ker (emb L x O) (u ++ s ++ w) (x_1 ++ y ++ v_1) * amp v (x_1 ++ y ++ v_1) = …
    refine sum_words_congr fun t ht => ?_
    --> t : Word;  ht : List.length t = r
    --> ⊢ ∑ x_1 ∈ words x, ∑ v_1 ∈ words (List.length w), ker (emb L x O) (u ++ s ++ w) (x_1 ++ t ++ v_1) * amp v (x_1 ++ t ++ v_1) = ker O s t * amp v (u ++ t ++ w)
    rw [sum_words_congr fun u' hu' => sum_words_congr fun w' _ => by rw [ker_emb O hu hs hw hu' ht]]
    --> ⊢ ∑ w_1 ∈ words x, ∑ w_2 ∈ words (List.length w), (if u = w_1 ∧ w = w_2 then ker O s t else 0) * amp v (w_1 ++ t ++ w_2) = ker O s t * amp v (u ++ t ++ w)
    simp [ite_and, hu]
  --> hw : ¬L = x + r + List.length w
  · rw [amp_of_ne _ (by simp; omega), Finset.sum_eq_zero fun t ht => by rw [amp_of_ne _ (by simp at ht ⊢; omega), mul_zero]]

theorem amp_emb_zero_act (O : Op r) (v : Vec L) {s w : Word} (hs : s.length = r) :
    amp (emb L 0 O ⊳ v) (s ++ w) = ∑ t ∈ words r, ker O s t * amp v (t ++ w) := amp_emb_act (u := []) O v rfl hs
theorem slice_emb_act (O : Op r) (v : Vec L) {u : Word} (hu : u.length = x) (w : Word) :
    slice r u w (emb L x O ⊳ v) = O ⊳ slice r u w v :=
  ext_amp fun s hs => by
    --> ⊢ amp (slice r u w (emb L x O ⊳ v)) s = amp (O ⊳ slice r u w v) s
    rw [amp_slice hs, amp_emb_act O v hu hs, amp_act]
    --> ⊢ ∑ t ∈ words r, ker O s t * amp v (u ++ t ++ w) = ∑ t ∈ words r, ker O s t * amp (slice r u w v) t
    exact sum_words_congr fun t ht => by rw [amp_slice ht]

theorem ev_emb_eq_slice (y : ℕ) (h : L = x + r + y) (O : Op r) (v : Vec L) :
    ev (emb L x O) v = ∑ u ∈ words x, ∑ w ∈ words y, ev O (slice r u w v) := by
  simp only [ev, inner_eq_slice x r y h v, Complex.re_sum]
  --> ⊢ ∑ x_1 ∈ words x, ∑ i ∈ words y, (⟪slice r x_1 i v, slice r x_1 i (emb L x O ⊳ v)⟫_ℂ).re = ∑ u ∈ words x, ∑ w ∈ words y, (⟪slice r u w v, O ⊳ slice r u w v⟫_ℂ).re
  exact sum_words_congr fun u hu => by simp only [slice_emb_act O v hu]

theorem emb_one (h : r ≤ L) (x : ℕ) : emb L x (1 : Op r) = 1 := by
  have : emb L 0 (1 : Op r) = 1 :=
    ext_act fun v => ext_slice 0 r (L - r) (by omega) fun u w hu _ => by simp [slice_emb_act _ v hu]
  rw [← zero_add x, emb_eq_conj, this, mul_one, shift_pow_coisometry]

theorem emb_add_mul_emb_add (L x y z : ℕ) (O : Op r) (P : Op r') :
    emb L (x + z) O * emb L (y + z) P = shift L ^ z * (emb L x O * emb L y P) * (shift L ^ z)ᴴ := by
  rw [emb_eq_conj L y, ← mul_assoc, ← mul_assoc, ← shift_pow_mul_emb, ← mul_assoc]

theorem emb_mul (L x : ℕ) (O P : Op r) : emb L x (O * P) = emb L x O * emb L x P := by
  obtain h | h := lt_or_ge L r
  --> h : L < r
  · simp [emb_of_lt h]
  --> h : r ≤ L
  rw [← zero_add x, emb_add_mul_emb_add, emb_eq_conj]
  --> ⊢ shift L ^ x * emb L 0 (O * P) * (shift L ^ x)ᴴ = shift L ^ x * (emb L 0 O * emb L 0 P) * (shift L ^ x)ᴴ
  congr 2
  --> ⊢ emb L 0 (O * P) = emb L 0 O * emb L 0 P
  exact ext_act fun v => ext_slice 0 r (L - r) (by omega) fun u w hu _ => by simp [mul_act, slice_emb_act _ _ hu]

theorem ev_emb_nonneg {O : Op r} (h : ∀ v, 0 ≤ ev O v) (x : ℕ) (v : Vec L) : 0 ≤ ev (emb L x O) v := by
  obtain hr | hr := lt_or_ge L r
  --> hr : L < r
  · simp [emb_of_lt hr]
  --> hr : r ≤ L
  rw [← zero_add x, emb_eq_conj]
  --> ⊢ 0 ≤ ev (shift L ^ x * emb L 0 O * (shift L ^ x)ᴴ) v
  nth_rw 1 [← conjTranspose_conjTranspose (shift L ^ x)]
  --> ⊢ 0 ≤ ev ((shift L ^ x)ᴴᴴ * emb L 0 O * (shift L ^ x)ᴴ) v
  rw [ev_conj, ev_emb_eq_slice (L - r) (by omega)]
  --> ⊢ 0 ≤ ∑ u ∈ words 0, ∑ w ∈ words (L - r), ev O (slice r u w ((shift L ^ x)ᴴ ⊳ v))
  exact Finset.sum_nonneg fun _ _ => Finset.sum_nonneg fun _ _ => h _

theorem ev_emb_mono {O P : Op r} (h : ∀ v, ev O v ≤ ev P v) (x : ℕ) (v : Vec L) :
    ev (emb L x O) v ≤ ev (emb L x P) v := by
  simpa [emb_sub, ev_sub] using ev_emb_nonneg (O := P - O) (by simpa [ev_sub]) x v

theorem norm_emb_le (L x : ℕ) (O : Op r) : ‖emb L x O‖ ≤ ‖O‖ := by
  obtain hr | hr := lt_or_ge L r
  --> hr : L < r
  · simp [emb_of_lt hr]
  --> hr : r ≤ L
  refine norm_le_of_act_sq (norm_nonneg _) fun v => ?_
  --> v : EuclideanSpace ℂ (Cfg L)  ⊢ ‖emb L x O ⊳ v‖ ^ 2 ≤ ‖O‖ ^ 2 * ‖v‖ ^ 2
  rw [norm_act_sq, ← emb_conjTranspose, ← emb_mul, ← ev_one, ← ev_smul, ← emb_one hr x, ← emb_smul]
  --> ⊢ ev (emb L x (Oᴴ * O)) v ≤ ev (emb L x (↑(‖O‖ ^ 2) • 1)) v
  refine ev_emb_mono (fun v => ?_) x v
  --> v : EuclideanSpace ℂ (Cfg r)  ⊢ ev (Oᴴ * O) v ≤ ev (↑(‖O‖ ^ 2) • 1) v
  grw [← norm_act_sq, ev_smul, ev_one, norm_act_le, mul_pow]

theorem emb_emb (h : y + r ≤ n) (hn : n ≤ L) (x : ℕ) (O : Op r) : emb L x (emb n y O) = emb L (x + y) O := by
  suffices emb L 0 (emb n y O) = emb L y O by rw [add_comm, emb_eq_conj, ← this, ← emb_eq_conj, zero_add]
  refine ext_act fun v => ext_slice y r (n - y - r + (L - n)) (by omega) fun u w hu hw => ?_
  --> v : EuclideanSpace ℂ (Cfg L);  u w : Word;  hu : List.length u = y
  --> hw : List.length w = n - y - r + (L - n)
  --> ⊢ slice r u w (emb L 0 (emb n y O) ⊳ v) = slice r u w (emb L y O ⊳ v)
  obtain ⟨w, z, hw, -, rfl⟩ := exists_append _ _ hw
  --> z : Word;  hw✝ : List.length w = n - y - r;  hw : List.length (w ++ z) = n - y - r + (L - n)
  --> ⊢ slice r u (w ++ z) (emb L 0 (emb n y O) ⊳ v) = slice r u (w ++ z) (emb L y O ⊳ v)
  have key (v : Vec L) : slice r u (w ++ z) v = slice r u w (slice n [] z v) := ext_amp fun s hs => by
    --> v : Vec L;  s : Word;  hs : List.length s = r
    --> ⊢ amp (slice r u (w ++ z) v) s = amp (slice r u w (slice n [] z v)) s
    rw [amp_slice hs, amp_slice hs, amp_slice (by simp; omega)]; /-> ⊢ amp v (u ++ s ++ (w ++ z)) = amp v ([] ++ (u ++ s ++ w) ++ z) -/ simp
  rw [slice_emb_act _ _ hu, key, key, slice_emb_act _ _ List.length_nil, slice_emb_act _ _ hu]

/-! ### pad -/

section Pad
variable {A B C a a' p q s P Q : ℕ}

@[simp] theorem pad_zero (A B a : ℕ) : pad A B a (0 : Mat p q) = 0 := by ext; /-> i✝ : Cfg A;  j✝ : Cfg B  ⊢ pad A B a 0 i✝ j✝ = 0 i✝ j✝ -/ simp [pad]
theorem pad_add (A B a : ℕ) (X Y : Mat p q) : pad A B a (X + Y) = pad A B a X + pad A B a Y := by
  ext; /-> i✝ : Cfg A;  j✝ : Cfg B  ⊢ pad A B a (X + Y) i✝ j✝ = (pad A B a X + pad A B a Y) i✝ j✝ -/ simp [pad, ite_add_ite]

theorem pad_smul (A B a : ℕ) (c : ℂ) (X : Mat p q) : pad A B a (c • X) = c • pad A B a X := by ext; /-> i✝ : Cfg A;  j✝ : Cfg B  ⊢ pad A B a (c • X) i✝ j✝ = (c • pad A B a X) i✝ j✝ -/ simp [pad]
theorem pad_sum (A B a : ℕ) (t : Finset α) (F : α → Mat p q) : pad A B a (∑ i ∈ t, F i) = ∑ i ∈ t, pad A B a (F i) :=
  map_sum (AddMonoidHom.mk' _ (pad_add A B a)) F t

theorem pad_conjTranspose (A B a : ℕ) (X : Mat p q) : pad B A a Xᴴ = (pad A B a X)ᴴ := by
  ext; /-> i✝ : Cfg B;  j✝ : Cfg A  ⊢ pad B A a Xᴴ i✝ j✝ = (pad A B a X)ᴴ i✝ j✝ -/ simp [pad, apply_ite conj, @eq_comm Word]

theorem ker_pad (hA : A = a + p) (hB : B = a + q) (X : Mat p q) {u u' : Word} (hu : u.length = a) (hu' : u'.length = a)
    (w w' : Word) : ker (pad A B a X) (u ++ w) (u' ++ w') = if u = u' then ker X w w' else 0 := by
  by_cases h : w.length = p <;> by_cases h' : w'.length = q <;>
    simp [pad, ker_mat', hA, hB, hu, hu', h, h', ker_of_ne_left, ker_of_ne_right]

theorem amp_pad_act (hA : A = a + p) (hB : B = a + q) (X : Mat p q) (v : Vec B) {u : Word} (hu : u.length = a) (w : Word) :
    amp (pad A B a X ⊳ v) (u ++ w) = ∑ t ∈ words q, ker X w t * amp v (u ++ t) := by
  rw [amp_act, sum_words_split _ _ hB, sum_words_congr fun u' hu' => sum_words_congr fun w' _ => by rw [ker_pad hA hB X hu hu']]
  --> ⊢ ∑ w_1 ∈ words a, ∑ w_2 ∈ words q, (if u = w_1 then ker X w w_2 else 0) * amp v (w_1 ++ w_2) = …
  simp [hu]

theorem slice_pad_act (hA : A = a + p) (hB : B = a + q) (X : Mat p q) (v : Vec B) {u : Word} (hu : u.length = a) :
    slice p u [] (pad A B a X ⊳ v) = X ⊳ slice q u [] v :=
  ext_amp fun s hs => by
    --> ⊢ amp (slice p u [] (pad A B a X ⊳ v)) s = amp (X ⊳ slice q u [] v) s
    rw [amp_slice hs, List.append_nil, amp_pad_act hA hB X v hu, amp_act]
    --> ⊢ ∑ t ∈ words q, ker X s t * amp v (u ++ t) = ∑ t ∈ words q, ker X s t * amp (slice q u [] v) t
    exact sum_words_congr fun t ht => by simp [ht]

theorem ext_slice_nil (hA : A = a + p) {v v' : Vec A} (h : ∀ u : Word, u.length = a → slice p u [] v = slice p u [] v') :
    v = v' :=
  ext_slice a p 0 hA fun u _ hu hw => List.length_eq_zero_iff.1 hw ▸ h u hu

theorem norm_sq_eq_slice_nil (hA : A = a + p) (v : Vec A) : ‖v‖ ^ 2 = ∑ u ∈ words a, ‖slice p u [] v‖ ^ 2 := by
  simpa using norm_sq_eq_slice a p 0 hA v

theorem pad_mul (hA : A = a + p) (hB : B = a + q) (hC : C = a + s) (X : Mat p q) (Y : Mat q s) :
    pad A C a (X * Y) = pad A B a X * pad B C a Y :=
  ext_act fun v => ext_slice_nil hA fun u hu => by
    --> ⊢ slice p u [] (pad A C a (X * Y) ⊳ v) = slice p u [] ((pad A B a X * pad B C a Y) ⊳ v)
    rw [mul_act, slice_pad_act hA hC _ _ hu, slice_pad_act hA hB _ _ hu, slice_pad_act hB hC _ _ hu, mul_act]

theorem norm_pad_le (hA : A = a + p) (hB : B = a + q) (X : Mat p q) : ‖pad A B a X‖ ≤ ‖X‖ := by
  refine norm_le_of_act_sq (norm_nonneg _) fun v => ?_
  --> v : EuclideanSpace ℂ (Cfg B)  ⊢ ‖pad A B a X ⊳ v‖ ^ 2 ≤ ‖X‖ ^ 2 * ‖v‖ ^ 2
  rw [norm_sq_eq_slice_nil hA, norm_sq_eq_slice_nil hB, Finset.mul_sum]
  --> ⊢ ∑ u ∈ words a, ‖slice p u [] (pad A B a X ⊳ v)‖ ^ 2 ≤ ∑ i ∈ words a, ‖X‖ ^ 2 * ‖slice q i [] v‖ ^ 2
  gcongr with u hu
  --> u : Word;  hu : u ∈ words a  ⊢ ‖slice p u [] (pad A B a X ⊳ v)‖ ^ 2 ≤ ‖X‖ ^ 2 * ‖slice q u [] v‖ ^ 2
  grw [slice_pad_act hA hB _ _ (mem_words.1 hu), norm_act_le, mul_pow]

theorem pad_eq_emb (hA : A = a + p) (O : Op p) : pad A A a O = emb A a O :=
  ext_act fun v => ext_slice_nil hA fun u hu => by rw [slice_pad_act hA hA _ _ hu, slice_emb_act _ _ hu]

theorem pad_pad (hA : A = a + P) (hB : B = a + Q) (X : Mat p q) : pad A B a (pad P Q a' X) = pad A B (a + a') X := by
  refine ext_ker fun s t hs ht => ?_
  --> s t : Word;  hs : List.length s = A;  ht : List.length t = B
  --> ⊢ ker (pad A B a (pad P Q a' X)) s t = ker (pad A B (a + a') X) s t
  obtain ⟨u, w, hu, hw, rfl⟩ := exists_append _ _ (hs.trans hA)
  --> u w : Word;  hu : List.length u = a;  hw : List.length w = P;  hs : List.length (u ++ w) = A
  --> ⊢ ker (pad A B a (pad P Q a' X)) (u ++ w) t = ker (pad A B (a + a') X) (u ++ w) t
  obtain ⟨u', w', hu', hw', rfl⟩ := exists_append _ _ (ht.trans hB)
  --> u' w' : Word;  hu' : List.length u' = a;  hw' : List.length w' = Q;  ht : List.length (u' ++ w') = B
  --> ⊢ ker (pad A B a (pad P Q a' X)) (u ++ w) (u' ++ w') = ker (pad A B (a + a') X) (u ++ w) (u' ++ w')
  rw [ker_pad hA hB _ hu hu', pad, pad, ker_mat hs ht, ker_mat hw hw', ← ite_and]
  --> ⊢ (if u = u' ∧ List.take a' w = List.take a' w' then ker X (List.drop a' w) (List.drop a' w') else 0) = if List.take (a + a') (u ++ w) = List.take (a + a') (u' ++ w') then ker X (List.drop (a + a') (u ++ w)) (List.drop (a + a') (u' ++ w')) else 0
  simp only [List.take_add, ← List.drop_drop, List.take_left', List.drop_left', hu, hu']
  --> ⊢ … = if u ++ List.take a' w = u' ++ List.take a' w' then ker X (List.drop a' w) (List.drop a' w') else 0
  exact if_congr ⟨fun h => by rw [h.1, h.2], fun h => List.append_inj h (by omega)⟩ rfl rfl

/-- `1 ⊗ X` intertwines the operators on the first `a` sites. -/
theorem pad_mul_emb (hA : A = a + p) (hB : B = a + q) (h : x + r ≤ a) (X : Mat p q) (O : Op r) :
    pad A B a X * emb B x O = emb A x O * pad A B a X := by
  rw [← zero_add x, ← emb_emb h (by omega : a ≤ A), ← emb_emb h (by omega : a ≤ B)]
  --> ⊢ pad A B a X * emb B 0 (emb a x O) = emb A 0 (emb a x O) * pad A B a X
  refine ext_act fun v => ext_amp fun s hs => ?_
  --> v : EuclideanSpace ℂ (Cfg B);  s : Word;  hs : List.length s = A
  --> ⊢ amp ((pad A B a X * emb B 0 (emb a x O)) ⊳ v) s = amp ((emb A 0 (emb a x O) * pad A B a X) ⊳ v) s
  obtain ⟨u, w, hu, hw, rfl⟩ := exists_append _ _ (hs.trans hA)
  --> u w : Word;  hu : List.length u = a;  hw : List.length w = p;  hs : List.length (u ++ w) = A
  --> ⊢ amp … (u ++ w) = amp … (u ++ w)
  rw [mul_act, mul_act, amp_pad_act hA hB _ _ hu]
  --> ⊢ ∑ t ∈ words q, ker X w t * amp (emb B 0 (emb a x O) ⊳ v) (u ++ t) = amp (emb A 0 (emb a x O) ⊳ pad A B a X ⊳ v) (u ++ w)
  simp only [amp_emb_zero_act _ _ hu, Finset.mul_sum]
  --> ⊢ ∑ x_1 ∈ words q, ∑ i ∈ words a, ker X w x_1 * (ker (emb a x O) u i * amp v (i ++ x_1)) = ∑ t ∈ words a, ker (emb a x O) u t * amp (pad A B a X ⊳ v) (t ++ w)
  rw [Finset.sum_comm]
  --> ⊢ ∑ y ∈ words a, ∑ x_1 ∈ words q, ker X w x_1 * (ker (emb a x O) u y * amp v (y ++ x_1)) = …
  exact sum_words_congr fun t ht => by simp only [amp_pad_act hA hB _ _ ht, Finset.mul_sum, mul_left_comm]

end Pad

/-- Operators on disjoint arcs commute. -/
theorem emb_commute (h : x + r ≤ y) (h' : y + r' ≤ x + L) (O : Op r) (P : Op r') :
    Commute (emb L x O) (emb L y P) := by
  obtain ⟨d, rfl⟩ : ∃ d, y = d + x := ⟨y - x, by omega⟩
  --> ⊢ Commute (emb L x O) (emb L (d + x) P)
  have hL : L = d + (L - d) := by omega
  have := pad_mul_emb hL hL (by omega : 0 + r ≤ d) (emb (L - d) 0 P) O
  --> this : pad L L d (emb (L - d) 0 P) * emb L 0 O = emb L 0 O * pad L L d (emb (L - d) 0 P)
  rw [pad_eq_emb hL, emb_emb (by omega) (by omega), add_zero] at this
  --> this : emb L d P * emb L 0 O = emb L 0 O * emb L d P
  rw [commute_iff_eq, show emb L x O = emb L (0 + x) O by simp, emb_add_mul_emb_add, emb_add_mul_emb_add, this]

/-! ### Eigenvectors of the shift -/

theorem inner_emb_add {v w : Vec L} {t t' : ℂ} (hv : shift L ⊳ v = t • v) (hw : shift L ⊳ w = t' • w) (x y : ℕ) (O : Op r) :
    ⟪v, emb L (x + y) O ⊳ w⟫_ℂ = (conj t * t')⁻¹ ^ y * ⟪v, emb L x O ⊳ w⟫_ℂ := by
  obtain rfl | hv0 := eq_or_ne v 0
  --> hv : shift L ⊳ 0 = t • 0
  --> ⊢ ⟪0, emb L (x + y) O ⊳ w⟫_ℂ = ((starRingEnd ℂ) t * t')⁻¹ ^ y * ⟪0, emb L x O ⊳ w⟫_ℂ
  · simp
  --> hv0 : v ≠ 0
  obtain rfl | hw0 := eq_or_ne w 0
  --> hw : shift L ⊳ 0 = t' • 0
  --> ⊢ ⟪v, emb L (x + y) O ⊳ 0⟫_ℂ = ((starRingEnd ℂ) t * t')⁻¹ ^ y * ⟪v, emb L x O ⊳ 0⟫_ℂ
  · simp
  --> hw0 : w ≠ 0
  rw [emb_eq_conj, mul_act, mul_act, inner_act_right, conjTranspose_act_of_eig (shift_pow_isometry L y) (pow_act_of_eig hv y),
    conjTranspose_act_of_eig (shift_pow_isometry L y) (pow_act_of_eig hw y), act_smul, inner_smul_left, inner_smul_right,
    mul_inv, ← map_inv₀, Complex.inv_eq_conj (norm_eig_of_isometry (shift_isometry L) hv hv0),
    Complex.inv_eq_conj (norm_eig_of_isometry (shift_isometry L) hw hw0)]
  --> ⊢ (starRingEnd ℂ) ((starRingEnd ℂ) (t ^ y)) * ((starRingEnd ℂ) (t' ^ y) * ⟪v, emb L x O ⊳ w⟫_ℂ) = ((starRingEnd ℂ) ((starRingEnd ℂ) t) * (starRingEnd ℂ) t') ^ y * ⟪v, emb L x O ⊳ w⟫_ℂ
  simp only [map_pow]; /-> ⊢ (starRingEnd ℂ) ((starRingEnd ℂ) t) ^ y * ((starRingEnd ℂ) t' ^ y * ⟪v, emb L x O ⊳ w⟫_ℂ) = … -/ ring

theorem inner_emb_eq {v w : Vec L} {t : ℂ} (hv : shift L ⊳ v = t • v) (hw : shift L ⊳ w = t • w) (x y : ℕ) (O : Op r) :
    ⟪v, emb L x O ⊳ w⟫_ℂ = ⟪v, emb L y O ⊳ w⟫_ℂ := by
  obtain rfl | hv0 := eq_or_ne v 0
  --> hv : shift L ⊳ 0 = t • 0  ⊢ ⟪0, emb L x O ⊳ w⟫_ℂ = ⟪0, emb L y O ⊳ w⟫_ℂ
  · simp
  --> hv0 : v ≠ 0
  rw [← zero_add x, ← zero_add y, inner_emb_add hv hw, inner_emb_add hv hw, Complex.conj_mul',
    norm_eig_of_isometry (shift_isometry L) hv hv0]
  --> ⊢ (↑1 ^ 2)⁻¹ ^ x * ⟪v, emb L 0 O ⊳ w⟫_ℂ = (↑1 ^ 2)⁻¹ ^ y * ⟪v, emb L 0 O ⊳ w⟫_ℂ
  simp

namespace IsTVec
variable {v w : Vec L}

theorem ne_zero (hv : IsTVec v) : v ≠ 0 := norm_ne_zero_iff.1 (by simp [hv.1])
theorem inner_emb (hv : IsTVec v) (x y : ℕ) (O : Op r) : ⟪v, emb L x O ⊳ v⟫_ℂ = ⟪v, emb L y O ⊳ v⟫_ℂ :=
  hv.2.elim fun _ h => inner_emb_eq h h x y O

theorem ev_emb (hv : IsTVec v) (x y : ℕ) (O : Op r) : ev (emb L x O) v = ev (emb L y O) v :=
  congrArg Complex.re (hv.inner_emb x y O)

theorem norm_emb_act (hv : IsTVec v) (x y : ℕ) (O : Op r) : ‖emb L x O ⊳ v‖ = ‖emb L y O ⊳ v‖ := by
  rw [← sq_eq_sq₀ (norm_nonneg _) (norm_nonneg _)]
  --> ⊢ ‖emb L x O ⊳ v‖ ^ 2 = ‖emb L y O ⊳ v‖ ^ 2
  simp only [norm_act_sq, ← emb_conjTranspose, ← emb_mul, hv.ev_emb x y]

theorem norm_inner_emb (hv : IsTVec v) (hw : IsTVec w) (x y : ℕ) (O : Op r) :
    ‖⟪v, emb L x O ⊳ w⟫_ℂ‖ = ‖⟪v, emb L y O ⊳ w⟫_ℂ‖ := by
  obtain ⟨t, ht⟩ := hv.2
  --> t : ℂ;  ht : shift L ⊳ v = t • v
  obtain ⟨t', ht'⟩ := hw.2
  --> t' : ℂ;  ht' : shift L ⊳ w = t' • w
  rw [← zero_add x, ← zero_add y, inner_emb_add ht ht', inner_emb_add ht ht']
  --> ⊢ ‖((starRingEnd ℂ) t * t')⁻¹ ^ x * ⟪v, emb L 0 O ⊳ w⟫_ℂ‖ = ‖((starRingEnd ℂ) t * t')⁻¹ ^ y * ⟪v, emb L 0 O ⊳ w⟫_ℂ‖
  simp [norm_eig_of_isometry (shift_isometry L) ht hv.ne_zero, norm_eig_of_isometry (shift_isometry L) ht' hw.ne_zero]

end IsTVec

end Gap
end
end

section -- Gap.Ham
/-! Charge and Hamiltonians (helper4). -/

noncomputable section
namespace Gap
open Matrix
open scoped Matrix.Norms.L2Operator InnerProductSpace ComplexConjugate

variable {L n r m m' d d' : ℕ} {α : Type*} {b : Op 2}

/-! ### Charge -/

@[simp] theorem wt_nil : wt [] = 0 := rfl
@[simp] theorem wt_cons (s : Fin 3) (w : Word) : wt (s :: w) = s.val + wt w := by simp [wt]
@[simp] theorem wt_append (u w : Word) : wt (u ++ w) = wt u + wt w := by simp [wt]
@[simp] theorem wt_rotate (w : Word) (x : ℕ) : wt (w.rotate x) = wt w := ((w.rotate_perm x).map _).sum_eq

/-- Multiplication by a function of the configuration. -/
def mulOp (n : ℕ) (f : Word → ℂ) : Op n := diagonal fun s => f s.1

@[simp] theorem amp_mulOp_act (f : Word → ℂ) (v : Vec n) (w : Word) : amp (mulOp n f ⊳ v) w = f w * amp v w := by
  unfold amp mulOp; /-> ⊢ (if h : w ∈ words n then ((diagonal fun s => f ↑s) ⊳ v).ofLp ⟨w, h⟩ else 0) = f w * if h : w ∈ words n then v.ofLp ⟨w, h⟩ else 0 -/ split <;> simp [diagonal_act_apply]

@[simp] theorem ker_mulOp_mul (f : Word → ℂ) (X : Mat m n) (u w : Word) : ker (mulOp m f * X) u w = f u * ker X u w := by
  unfold ker mulOp; /-> ⊢ (if h : u ∈ words m ∧ w ∈ words n then ((diagonal fun s => f ↑s) * X) ⟨u, ⋯⟩ ⟨w, ⋯⟩ else 0) = f u * if h : u ∈ words m ∧ w ∈ words n then X ⟨u, ⋯⟩ ⟨w, ⋯⟩ else 0 -/ split <;> simp

@[simp] theorem ker_mul_mulOp (f : Word → ℂ) (X : Mat m n) (u w : Word) : ker (X * mulOp n f) u w = ker X u w * f w := by
  unfold ker mulOp; /-> ⊢ (if h : u ∈ words m ∧ w ∈ words n then (X * diagonal fun s => f ↑s) ⟨u, ⋯⟩ ⟨w, ⋯⟩ else 0) = (if h : u ∈ words m ∧ w ∈ words n then X ⟨u, ⋯⟩ ⟨w, ⋯⟩ else 0) * f w -/ split <;> simp

theorem mulOp_conjTranspose (f : Word → ℂ) : (mulOp n f)ᴴ = mulOp n fun w => conj (f w) := diagonal_conjTranspose _
theorem mulOp_isometry {f : Word → ℂ} (h : ∀ w, ‖f w‖ = 1) : (mulOp n f)ᴴ * mulOp n f = 1 := by
  simp [mulOp, Complex.conj_mul', h]

def chargeOp (n : ℕ) : Op n := mulOp n fun w => wt w

theorem chargeOp_isHermitian (n : ℕ) : (chargeOp n).IsHermitian := by
  simp [IsHermitian, chargeOp, mulOp_conjTranspose]

theorem hasCharge_iff {v : Vec n} : HasCharge m v ↔ chargeOp n ⊳ v = (m : ℂ) • v := by
  refine ⟨fun h => ext_amp fun w _ => ?_, fun h w hw => ?_⟩
  --> h : HasCharge m v;  w : Word;  x✝ : List.length w = n  ⊢ amp (chargeOp n ⊳ v) w = amp (↑m • v) w
  · simpa [chargeOp, or_iff_not_imp_right] using h w
  --> h : chargeOp n ⊳ v = ↑m • v;  w : Word;  hw : amp v w ≠ 0  ⊢ wt w = m
  · simpa [chargeOp, hw] using congrArg (amp · w) h

theorem exists_hasCharge {v : Vec n} {c : ℂ} (h : chargeOp n ⊳ v = c • v) : ∃ m, HasCharge m v :=
  ⟨⌊c.re⌋₊, fun w hw => by
    --> ⊢ wt w = ⌊c.re⌋₊
    obtain rfl : (wt w : ℂ) = c := by simpa [chargeOp, hw] using congrArg (amp · w) h
    --> ⊢ wt w = ⌊(↑(wt w)).re⌋₊
    simp⟩

namespace HasCharge
variable {v w : Vec n}

theorem zero : HasCharge m (0 : Vec n) := by simp [HasCharge]
theorem add (hv : HasCharge m v) (hw : HasCharge m w) : HasCharge m (v + w) := by
  rw [hasCharge_iff] at *; /-> hv : chargeOp n ⊳ v = ↑m • v;  hw : chargeOp n ⊳ w = ↑m • w  ⊢ chargeOp n ⊳ (v + w) = ↑m • (v + w) -/ rw [act_add, hv, hw, smul_add]

theorem smul (hv : HasCharge m v) (c : ℂ) : HasCharge m (c • v) := by
  rw [hasCharge_iff] at *; /-> hv : chargeOp n ⊳ v = ↑m • v  ⊢ chargeOp n ⊳ c • v = ↑m • c • v -/ rw [act_smul, hv, smul_comm]

theorem sub (hv : HasCharge m v) (hw : HasCharge m w) : HasCharge m (v - w) := by
  rw [hasCharge_iff] at *; /-> hv : chargeOp n ⊳ v = ↑m • v;  hw : chargeOp n ⊳ w = ↑m • w  ⊢ chargeOp n ⊳ (v - w) = ↑m • (v - w) -/ rw [act_sub, hv, hw, smul_sub]

theorem sum {s : Finset α} {f : α → Vec n} (h : ∀ a ∈ s, HasCharge m (f a)) : HasCharge m (∑ a ∈ s, f a) :=
  Finset.sum_induction f _ (fun _ _ => add) zero h

theorem eq_of_inner_ne (hv : HasCharge m v) (hw : HasCharge m' w) (h : ⟪v, w⟫_ℂ ≠ 0) : m = m' := by
  rw [inner_eq_amp] at h
  --> h : ∑ w_1 ∈ words n, (starRingEnd ℂ) (amp v w_1) * amp w w_1 ≠ 0
  obtain ⟨s, -, hs⟩ := Finset.exists_ne_zero_of_sum_ne_zero h
  --> s : Word;  hs : (starRingEnd ℂ) (amp v s) * amp w s ≠ 0
  rw [← hv s (by simpa using left_ne_zero_of_mul hs), hw s (right_ne_zero_of_mul hs)]

theorem inner_eq_zero (hv : HasCharge m v) (hw : HasCharge m' w) (h : m ≠ m') : ⟪v, w⟫_ℂ = 0 :=
  not_imp_comm.1 (hv.eq_of_inner_ne hw) h

theorem unique (hv : HasCharge m v) (hv' : HasCharge m' v) (h : v ≠ 0) : m = m' :=
  hv.eq_of_inner_ne hv' (inner_self_ne_zero.2 h)

end HasCharge

namespace Raises
variable {O P : Op n}

theorem zero : Raises d (0 : Op n) := by simp [Raises]
theorem one : Raises 0 (1 : Op n) := fun u w h => by
  --> ⊢ wt u = wt w + 0
  rw [ker_one (length_of_ker h).1] at h; rw [(ite_ne_right_iff.1 h).1]; /-> h : (if u = w then 1 else 0) ≠ 0  ⊢ wt w = wt w + 0 -/ rfl

theorem add (hO : Raises d O) (hP : Raises d P) : Raises d (O + P) := fun u w h => by
  --> ⊢ wt u = wt w + d
  by_cases h' : ker O u w = 0
  --> h' : ker O u w = 0
  exacts [hP u w (by simpa [h'] using h), hO u w h']

theorem smul (hO : Raises d O) (c : ℂ) : Raises d (c • O) := fun u w h =>
  hO u w (right_ne_zero_of_mul (ker_smul O u w c ▸ h))

theorem sub (hO : Raises d O) (hP : Raises d P) : Raises d (O - P) := by
  simpa [sub_eq_add_neg] using hO.add (hP.smul (-1))

theorem sum {s : Finset α} {F : α → Op n} (h : ∀ a ∈ s, Raises d (F a)) : Raises d (∑ a ∈ s, F a) :=
  Finset.sum_induction F _ (fun _ _ => add) zero h

theorem mul (hO : Raises d O) (hP : Raises d' P) : Raises (d + d') (O * P) := fun u w h => by
  --> ⊢ wt u = wt w + (d + d')
  rw [ker_mul] at h
  --> h : ∑ t ∈ words n, ker O u t * ker P t w ≠ 0
  obtain ⟨s, -, hs⟩ := Finset.exists_ne_zero_of_sum_ne_zero h
  --> s : Word;  hs : ker O u s * ker P s w ≠ 0
  rw [hO _ _ (left_ne_zero_of_mul hs), hP _ _ (right_ne_zero_of_mul hs)]; /-> ⊢ wt w + d' + d = wt w + (d + d') -/ omega

theorem pow (hO : Raises 0 O) (k : ℕ) : Raises 0 (O ^ k) := by
  induction k with
  --> ⊢ Raises 0 (O ^ 0)
  | zero => exact one
  --> ih : Raises 0 (O ^ k)  ⊢ Raises 0 (O ^ (k + 1))
  | succ k ih => rw [pow_succ]; /-> ⊢ Raises 0 (O ^ k * O) -/ exact ih.mul hO

protected theorem act (hO : Raises d O) {v : Vec n} (hv : HasCharge m v) : HasCharge (m + d) (O ⊳ v) := fun u h => by
  --> ⊢ wt u = m + d
  rw [amp_act] at h
  --> h : ∑ t ∈ words n, ker O u t * amp v t ≠ 0
  obtain ⟨s, -, hs⟩ := Finset.exists_ne_zero_of_sum_ne_zero h
  --> s : Word;  hs : ker O u s * amp v s ≠ 0
  rw [hO _ _ (left_ne_zero_of_mul hs), hv _ (right_ne_zero_of_mul hs)]

protected theorem emb (hO : Raises d O) (L x : ℕ) : Raises d (emb L x O) := fun u w h => by
  --> ⊢ wt u = wt w + d
  rw [emb, ker_mat', ite_ne_right_iff, ite_ne_right_iff] at h
  --> h : (List.length u = L ∧ List.length w = L) ∧ List.drop n (List.rotate u x) = List.drop n (List.rotate w x) ∧ ker O (List.take n (List.rotate u x)) (List.take n (List.rotate w x)) ≠ 0
  rw [← wt_rotate u x, ← wt_rotate w x, ← (u.rotate x).take_append_drop n, ← (w.rotate x).take_append_drop n,
    wt_append, wt_append, h.2.1, hO _ _ h.2.2]
  --> ⊢ wt (List.take n (List.rotate w x)) + d + wt (List.drop n (List.rotate w x)) = wt (List.take n (List.rotate w x)) + wt (List.drop n (List.rotate w x)) + d
  omega

theorem commute (hO : Raises 0 O) (f : ℕ → ℂ) : Commute (mulOp n fun w => f (wt w)) O :=
  ext_ker fun u w _ _ => by
    --> ⊢ ker ((mulOp n fun w => f (wt w)) * O) u w = ker (O * mulOp n fun w => f (wt w)) u w
    by_cases h : ker O u w = 0
    --> h : ker O u w = 0
    · simp [h]
    --> h : ¬ker O u w = 0
    · simp [hO u w h, mul_comm]

end Raises

theorem raises_shift (L : ℕ) : Raises 0 (shift L) := fun u w h => by
  --> ⊢ wt u = wt w + 0
  rw [ker_shift, ite_ne_right_iff] at h; /-> h : w = List.rotate u 1 ∧ (if List.length u = L then 1 else 0) ≠ 0 -/ simp [h.1]

/-- The component of `O` that raises the charge by `d`. -/
def mask (d : ℕ) (O : Op n) : Op n := mat n n fun u w => if wt u = wt w + d then ker O u w else 0

theorem ker_mask (d : ℕ) (O : Op n) (u w : Word) : ker (mask d O) u w = if wt u = wt w + d then ker O u w else 0 := by
  rw [mask, ker_mat', ite_eq_left_iff]
  --> ⊢ ¬(List.length u = n ∧ List.length w = n) → 0 = if wt u = wt w + d then ker O u w else 0
  intro h; /-> h : ¬(List.length u = n ∧ List.length w = n) -/ simp [not_imp_comm.1 (length_of_ker (X := O)) h]

theorem raises_mask (d : ℕ) (O : Op n) : Raises d (mask d O) := fun u w h =>
  (ite_ne_right_iff.1 (ker_mask d O u w ▸ h)).1

theorem emb_mask (L x d : ℕ) (O : Op r) : emb L x (mask d O) = mask d (emb L x O) := by
  have key (u : Word) : wt u = wt ((u.rotate x).take r) + wt ((u.rotate x).drop r) := by
    rw [← wt_append, List.take_append_drop, wt_rotate]
  refine ext_ker fun u w hu hw => ?_
  --> u w : Word;  hu : List.length u = L;  hw : List.length w = L
  --> ⊢ ker (emb L x (mask d O)) u w = ker (mask d (emb L x O)) u w
  simp only [ker_mask, emb, ker_mat hu hw, ← ite_and]
  --> ⊢ (if List.drop r (List.rotate u x) = List.drop r (List.rotate w x) ∧ wt (List.take r (List.rotate u x)) = wt (List.take r (List.rotate w x)) + d then ker O (List.take r (List.rotate u x)) (List.take r (List.rotate w x)) else 0) = if wt u = wt w + d ∧ List.drop r (List.rotate u x) = List.drop r (List.rotate w x) then ker O (List.take r (List.rotate u x)) (List.take r (List.rotate w x)) else 0
  refine if_congr (and_comm.trans (and_congr_left fun h => ?_)) rfl rfl
  --> h : List.drop r (List.rotate u x) = List.drop r (List.rotate w x)
  --> ⊢ wt (List.take r (List.rotate u x)) = wt (List.take r (List.rotate w x)) + d ↔ wt u = wt w + d
  rw [key u, key w, h]; /-> ⊢ … ↔ wt (List.take r (List.rotate u x)) + wt (List.drop r (List.rotate w x)) = wt (List.take r (List.rotate w x)) + wt (List.drop r (List.rotate w x)) + d -/ omega

theorem inner_mask {v w : Vec n} (hv : HasCharge (m + d) v) (hw : HasCharge m w) (O : Op n) :
    ⟪v, mask d O ⊳ w⟫_ℂ = ⟪v, O ⊳ w⟫_ℂ := by
  simp only [inner_act_eq_amp, ker_mask]
  --> ⊢ ∑ x ∈ words n, ∑ x_1 ∈ words n, ((starRingEnd ℂ) (amp v x) * if wt x = wt x_1 + d then ker O x x_1 else 0) * amp w x_1 = ∑ s ∈ words n, ∑ t ∈ words n, (starRingEnd ℂ) (amp v s) * ker O s t * amp w t
  refine sum_words_congr fun s _ => sum_words_congr fun t _ => ?_
  --> s : Word;  x✝¹ : List.length s = n;  t : Word;  x✝ : List.length t = n
  --> ⊢ ((starRingEnd ℂ) (amp v s) * if wt s = wt t + d then ker O s t else 0) * amp w t = …
  by_cases hs : amp v s = 0
  --> hs : amp v s = 0
  · simp [hs]
  --> hs : ¬amp v s = 0
  by_cases ht : amp w t = 0
  --> ht : amp w t = 0
  · simp [ht]
  --> ht : ¬amp w t = 0
  rw [hv s hs, hw t ht, if_pos rfl]

theorem norm_mask_le (d : ℕ) (O : Op n) : ‖mask d O‖ ≤ ‖O‖ := by
  refine norm_le_of_act_sq (norm_nonneg _) fun v => ?_
  --> v : EuclideanSpace ℂ (Cfg n)  ⊢ ‖mask d O ⊳ v‖ ^ 2 ≤ ‖O‖ ^ 2 * ‖v‖ ^ 2
  let p (q : ℕ) : Vec n := mulOp n (fun w => if q = wt w + d then 1 else 0) ⊳ v
  calc _ ≤ ∑ q ∈ (words n).image wt, ‖O ⊳ p q‖ ^ 2 := ?_
    _ ≤ ‖O‖ ^ 2 * ∑ q ∈ (words n).image wt, ‖p q‖ ^ 2 := by
      rw [Finset.mul_sum]; gcongr; /-> q : ℕ;  a✝ : q ∈ Finset.image wt (words n)  ⊢ ‖O ⊳ p q‖ ^ 2 ≤ ‖O‖ ^ 2 * ‖p q‖ ^ 2 -/ grw [norm_act_le, mul_pow]
    _ ≤ _ := ?_
  --> ⊢ ‖mask d O ⊳ v‖ ^ 2 ≤ ∑ q ∈ Finset.image wt (words n), ‖O ⊳ p q‖ ^ 2
  all_goals simp only [norm_sq_eq_amp]; rw [Finset.sum_comm]; gcongr with u hu
  --> u : Word;  hu : u ∈ words n
  --> ⊢ ‖amp (mask d O ⊳ v) u‖ ^ 2 ≤ ∑ x ∈ Finset.image wt (words n), ‖amp (O ⊳ p x) u‖ ^ 2
  · refine le_trans (le_of_eq ?_) (Finset.single_le_sum (fun _ _ => sq_nonneg _) (Finset.mem_image_of_mem wt hu))
    --> ⊢ ‖amp (mask d O ⊳ v) u‖ ^ 2 = ‖amp (O ⊳ p (wt u)) u‖ ^ 2
    rw [amp_act, amp_act]; /-> ⊢ ‖∑ t ∈ words n, ker (mask d O) u t * amp v t‖ ^ 2 = ‖∑ t ∈ words n, ker O u t * amp (p (wt u)) t‖ ^ 2 -/ simp [p, ker_mask]
  --> u : Word;  hu : u ∈ words n  ⊢ ∑ x ∈ Finset.image wt (words n), ‖amp (p x) u‖ ^ 2 ≤ ‖amp v u‖ ^ 2
  · simp only [p, amp_mulOp_act, ite_mul, apply_ite (‖·‖ : ℂ → ℝ), ite_pow]
    --> ⊢ (∑ x ∈ Finset.image wt (words n), if x = wt u + d then ‖1 * amp v u‖ ^ 2 else ‖0 * amp v u‖ ^ 2) ≤ ‖amp v u‖ ^ 2
    simp [-Finset.mem_image]; /-> ⊢ (if wt u + d ∈ Finset.image wt (words n) then ‖amp v u‖ ^ 2 else 0) ≤ ‖amp v u‖ ^ 2 -/ split <;> simp

/-! ### Hamiltonians -/

theorem ham_isHermitian (h : b.IsHermitian) (L : ℕ) : (ham b L).IsHermitian :=
  isSelfAdjoint_sum _ fun x _ => emb_isHermitian h L x

theorem hamOpen_isHermitian (h : b.IsHermitian) (n : ℕ) : (hamOpen b n).IsHermitian :=
  isSelfAdjoint_sum _ fun x _ => emb_isHermitian h n x

theorem raises_ham (h : Raises 0 b) (L : ℕ) : Raises 0 (ham b L) := .sum fun x _ => h.emb L x
theorem norm_sum_emb_le (L n : ℕ) (O : Op r) : ‖∑ x ∈ Finset.range n, emb L x O‖ ≤ n * ‖O‖ := by
  simpa using norm_sum_le_of_le (Finset.range n) fun x _ => norm_emb_le L x O

theorem norm_ham_le (b : Op 2) (L : ℕ) : ‖ham b L‖ ≤ L * ‖b‖ := norm_sum_emb_le ..
theorem norm_hamOpen_le (b : Op 2) (n : ℕ) : ‖hamOpen b (n + 1)‖ ≤ n * ‖b‖ := norm_sum_emb_le ..
theorem sum_emb_add (L x : ℕ) (O : Op r) :
    ∑ y ∈ Finset.range L, emb L (x + y) O = ∑ y ∈ Finset.range L, emb L y O := by
  induction x with
  --> ⊢ ∑ y ∈ Finset.range L, emb L (0 + y) O = ∑ y ∈ Finset.range L, emb L y O
  | zero => simp
  | succ x ih =>
    --> ih : ∑ y ∈ Finset.range L, emb L (x + y) O = ∑ y ∈ Finset.range L, emb L y O
    --> ⊢ ∑ y ∈ Finset.range L, emb L (x + 1 + y) O = ∑ y ∈ Finset.range L, emb L y O
    have := Finset.sum_range_succ' (fun y => emb L (x + y) O) L
    --> this : ∑ k ∈ Finset.range (L + 1), emb L (x + k) O = ∑ k ∈ Finset.range L, emb L (x + (k + 1)) O + emb L (x + 0) O
    rw [Finset.sum_range_succ, emb_add_period, add_zero, add_left_inj, ih] at this
    --> this : ∑ y ∈ Finset.range L, emb L y O = ∑ k ∈ Finset.range L, emb L (x + (k + 1)) O
    simp only [this, add_assoc, add_comm 1]

theorem ham_eq_sum (b : Op 2) (L x : ℕ) : ham b L = ∑ y ∈ Finset.range L, emb L (x + y) b := (sum_emb_add L x b).symm
theorem commute_shift_sum_emb (L : ℕ) (O : Op r) : Commute (shift L) (∑ x ∈ Finset.range L, emb L x O) := by
  rw [commute_iff_eq, Finset.mul_sum, ← sum_emb_add L 1]
  --> ⊢ ∑ i ∈ Finset.range L, shift L * emb L i O = (∑ y ∈ Finset.range L, emb L (1 + y) O) * shift L
  simp only [shift_mul_emb, Finset.sum_mul, add_comm 1]

theorem commute_shift_ham (b : Op 2) (L : ℕ) : Commute (shift L) (ham b L) := commute_shift_sum_emb L b
theorem emb_hamOpen (h : n ≤ L) (x : ℕ) (b : Op 2) :
    emb L x (hamOpen b n) = ∑ y ∈ Finset.range (n - 1), emb L (x + y) b :=
  (emb_sum ..).trans (Finset.sum_congr rfl fun y hy => emb_emb (by simp at hy; omega) h x b)

theorem IsTVec.ev_ham {v : Vec L} (hv : IsTVec v) (b : Op 2) (x : ℕ) : ev (ham b L) v = L * ev (emb L x b) v := by
  simp [ham, ev_sum, hv.ev_emb _ x]

theorem IsTVec.ev_hamOpen {v : Vec L} (hv : IsTVec v) (h : n + 1 ≤ L) (b : Op 2) (x : ℕ) :
    ev (emb L x (hamOpen b (n + 1))) v = n * (ev (ham b L) v / L) := by
  rw [hv.ev_ham b x, mul_div_cancel_left₀ _ (Nat.cast_ne_zero.2 (by omega))]
  --> ⊢ ev (emb L x (hamOpen b (n + 1))) v = ↑n * ev (emb L x b) v
  simp [emb_hamOpen h, ev_sum, hv.ev_emb (x + _) x]

end Gap
end
end

section -- Gap.Basic
/-! Joint eigenbases, the ground state, the sector (helper4).  Import this file; it brings Lin, Words, Emb and Ham. -/

noncomputable section
namespace Gap
open Matrix
open scoped Matrix.Norms.L2Operator InnerProductSpace ComplexConjugate

variable {L m : ℕ} {b : Op 2} {v w : Vec L} {γ γ' E : ℝ} {t : ℂ}

section Generic
variable {ι : Type*} [Fintype ι] [DecidableEq ι] {X : Matrix ι ι ℂ}

theorem exists_basis_of_isInternal {α W : Type*} [NormedAddCommGroup W] [InnerProductSpace ℂ W] [FiniteDimensional ℂ W]
    [DecidableEq α] {V : α → Submodule ℂ W} (hV : DirectSum.IsInternal V) (hO : Pairwise fun a c => V a ⟂ V c)
    (hn : Module.finrank ℂ W = Fintype.card ι) : ∃ B : OrthonormalBasis ι ℂ W, ∀ i, ∃ a, B i ∈ V a := by
  classical
  have := hV.submodule_iSupIndep.fintypeNeBotOfFiniteDimensional
  --> this : Fintype { i // V i ≠ ⊥ }
  have hV := DirectSum.isInternal_ne_bot_iff.2 hV
  --> hV : DirectSum.IsInternal fun i => V ↑i
  have hO := OrthogonalFamily.of_pairwise (V := fun a : {a // V a ≠ ⊥} => V a) fun a c h => hO (Subtype.coe_ne_coe.2 h)
  --> hO : OrthogonalFamily ℂ (fun i => ↥(V ↑i)) fun i => (V ↑i).subtypeₗᵢ
  refine ⟨(hV.subordinateOrthonormalBasis hn hO).reindex (Fintype.equivFin ι).symm, fun i => ?_⟩
  --> i : ι
  --> ⊢ ∃ a, ((DirectSum.IsInternal.subordinateOrthonormalBasis hn hV hO).reindex (Fintype.equivFin ι).symm) i ∈ V a
  rw [OrthonormalBasis.reindex_apply]
  --> ⊢ ∃ a, (DirectSum.IsInternal.subordinateOrthonormalBasis hn hV hO) ((Fintype.equivFin ι).symm.symm i) ∈ V a
  exact ⟨_, hV.subordinateOrthonormalBasis_subordinate hn _ hO⟩

theorem exists_joint_basis {α : Type*} (T : α → Matrix ι ι ℂ) (hT : ∀ a, (T a).IsHermitian)
    (hC : ∀ a c, Commute (T a) (T c)) :
    ∃ B : OrthonormalBasis ι ℂ (EuclideanSpace ℂ ι), ∀ i a, ∃ c : ℂ, T a ⊳ B i = c • B i := by
  classical
  have hS (a) : (T a).toEuclideanLin.IsSymmetric := inner_act_herm (hT a)
  have hV := LinearMap.IsSymmetric.directSum_isInternal_of_pairwise_commute hS fun a c _ => LinearMap.ext fun v => by
    --> a c : α;  x✝ : a ≠ c;  v : EuclideanSpace ℂ ι
    --> ⊢ ((fun i => toEuclideanLin (T i)) a * (fun i => toEuclideanLin (T i)) c) v = ((fun i => toEuclideanLin (T i)) c * (fun i => toEuclideanLin (T i)) a) v
    change T a ⊳ T c ⊳ v = T c ⊳ T a ⊳ v
    rw [← mul_act, hC a c, mul_act]
  --> hV : DirectSum.IsInternal fun α_1 => ⨅ j, Module.End.eigenspace (toEuclideanLin (T j)) (α_1 j)
  obtain ⟨B, h⟩ := exists_basis_of_isInternal (ι := ι) hV (fun χ χ' h => (Function.ne_iff.1 h).elim fun a h =>
    ((hS a).orthogonalFamily_eigenspaces.pairwise h).mono (iInf_le _ a) (iInf_le _ a)) finrank_euclideanSpace
  --> B : OrthonormalBasis ι ℂ (EuclideanSpace ℂ ι)
  --> h : ∀ (i : ι), ∃ a, B i ∈ ⨅ j, Module.End.eigenspace (toEuclideanLin (T j)) (a j)
  exact ⟨B, fun i a => (h i).elim fun χ h => ⟨χ a, Module.End.mem_eigenspace_iff.1 ((Submodule.mem_iInf _).1 h a)⟩⟩

omit [DecidableEq ι] in
theorem le_ev_of_unit {v : EuclideanSpace ℂ ι} (h : ∀ c : ℂ, ‖c • v‖ = 1 → E ≤ ev X (c • v)) : E * ‖v‖ ^ 2 ≤ ev X v := by
  obtain rfl | hv := eq_or_ne v 0
  --> h : ∀ (c : ℂ), ‖c • 0‖ = 1 → E ≤ ev X (c • 0)  ⊢ E * ‖0‖ ^ 2 ≤ ev X 0
  · simp
  --> hv : v ≠ 0
  grw [h _ (norm_smul_inv_norm hv), ev_smul_vec, mul_right_comm]
  --> ⊢ ‖(↑‖v‖)⁻¹‖ ^ 2 * ‖v‖ ^ 2 * ev X v ≤ ev X v
  simp [hv]

/-- Two orthogonal eigenvectors below `E` have a combination below `E` that is orthogonal to `u`. -/
theorem exists_low_comb (hX : X.IsHermitian) {v w : EuclideanSpace ℂ ι} {d d' : ℝ} (hv : X ⊳ v = (d : ℂ) • v)
    (hw : X ⊳ w = (d' : ℂ) • w) (hv1 : ‖v‖ = 1) (hw1 : ‖w‖ = 1) (h : ⟪v, w⟫_ℂ = 0) (hd : d < E) (hd' : d' < E) (u) :
    ∃ a c : ℂ, ⟪u, a • v + c • w⟫_ℂ = 0 ∧ ev X (a • v + c • w) < E * ‖a • v + c • w‖ ^ 2 := by
  by_cases hu : ⟪u, w⟫_ℂ = 0
  --> hu : ⟪u, w⟫_ℂ = 0
  · exact ⟨0, 1, by simp [hu, ev_of_eig hw, hw1, hd']⟩
  --> hu : ¬⟪u, w⟫_ℂ = 0
  obtain ⟨c, hc⟩ : ∃ c, ⟪u, v⟫_ℂ + c * ⟪u, w⟫_ℂ = 0 := ⟨-⟪u, v⟫_ℂ / ⟪u, w⟫_ℂ, by simp [hu]⟩
  refine ⟨1, c, by simpa [inner_add_right, inner_smul_right], ?_⟩
  --> ⊢ ev X (1 • v + c • w) < E * ‖1 • v + c • w‖ ^ 2
  rw [one_smul, ev_add_vec hX, norm_add_sq (𝕜 := ℂ), inner_act_of_eig hX hv, inner_smul_right, h, ev_smul_vec,
    ev_of_eig hv, ev_of_eig hw, norm_smul, hv1, hw1]
  --> ⊢ d * 1 ^ 2 + 2 * (↑d * (c * 0)).re + ‖c‖ ^ 2 * (d' * 1 ^ 2) < E * (1 ^ 2 + 2 * RCLike.re (c * 0) + (‖c‖ * 1) ^ 2)
  simp; /-> ⊢ d + ‖c‖ ^ 2 * d' < E * (1 + ‖c‖ ^ 2) -/ linarith [mul_le_mul_of_nonneg_left hd'.le (sq_nonneg ‖c‖)]

omit [DecidableEq ι] in
theorem inner_sub_proj {u : EuclideanSpace ℂ ι} (hu : ‖u‖ = 1) (v) : ⟪u, v - ⟪u, v⟫_ℂ • u⟫_ℂ = 0 := by
  simp [hu]

omit [DecidableEq ι] in
theorem norm_sub_proj_sq {u : EuclideanSpace ℂ ι} (hu : ‖u‖ = 1) (v) :
    ‖v - ⟪u, v⟫_ℂ • u‖ ^ 2 = ‖v‖ ^ 2 - ‖⟪u, v⟫_ℂ‖ ^ 2 := by
  have := norm_add_sq (𝕜 := ℂ) (⟪u, v⟫_ℂ • u) (v - ⟪u, v⟫_ℂ • u)
  --> this : ‖⟪u, v⟫_ℂ • u + (v - ⟪u, v⟫_ℂ • u)‖ ^ 2 = ‖⟪u, v⟫_ℂ • u‖ ^ 2 + 2 * RCLike.re ⟪⟪u, v⟫_ℂ • u, v - ⟪u, v⟫_ℂ • u⟫_ℂ + ‖v - ⟪u, v⟫_ℂ • u‖ ^ 2
  rw [inner_smul_left, inner_sub_proj hu, add_sub_cancel] at this
  --> this : ‖v‖ ^ 2 = ‖⟪u, v⟫_ℂ • u‖ ^ 2 + 2 * RCLike.re ((starRingEnd ℂ) ⟪u, v⟫_ℂ * 0) + ‖v - ⟪u, v⟫_ℂ • u‖ ^ 2
  simp [this, norm_smul, hu]

omit [DecidableEq ι] in
theorem ev_eq_add_proj (hX : X.IsHermitian) {u : EuclideanSpace ℂ ι} (hu : ‖u‖ = 1) (h : X ⊳ u = (E : ℂ) • u) (v) :
    ev X v = E * ‖⟪u, v⟫_ℂ‖ ^ 2 + ev X (v - ⟪u, v⟫_ℂ • u) := by
  have := ev_add_vec hX (⟪u, v⟫_ℂ • u) (v - ⟪u, v⟫_ℂ • u)
  --> this : ev X (⟪u, v⟫_ℂ • u + (v - ⟪u, v⟫_ℂ • u)) = ev X (⟪u, v⟫_ℂ • u) + 2 * (⟪⟪u, v⟫_ℂ • u, X ⊳ (v - ⟪u, v⟫_ℂ • u)⟫_ℂ).re + ev X (v - ⟪u, v⟫_ℂ • u)
  rw [add_sub_cancel, inner_smul_left, inner_act_of_eig hX h, inner_sub_proj hu, ev_smul_vec, ev_of_eig h, hu, mul_zero,
    mul_zero, Complex.zero_re] at this
  --> this : ev X v = ‖⟪u, v⟫_ℂ‖ ^ 2 * (E * 1 ^ 2) + 2 * 0 + ev X (v - ⟪u, v⟫_ℂ • u)
  linarith

end Generic

/-- An orthonormal basis of joint eigenvectors of energy, shift and charge. -/
structure Eig (b : Op 2) (L : ℕ) where
  vec : OrthonormalBasis (Cfg L) ℂ (Vec L)
  en : Cfg L → ℝ
  mom : Cfg L → ℂ
  ch : Cfg L → ℕ
  herm : b.IsHermitian
  ham_vec : ∀ i, ham b L ⊳ vec i = (en i : ℂ) • vec i
  shift_vec : ∀ i, shift L ⊳ vec i = mom i • vec i
  charge_vec : ∀ i, HasCharge (ch i) (vec i)

theorem IsBond.nonempty_eig (hB : IsBond b) (L : ℕ) : Nonempty (Eig b L) := by
  have hH := ham_isHermitian hB.herm L
  --> hH : IsHermitian (ham b L)
  have hQ := chargeOp_isHermitian L
  --> hQ : IsHermitian (chargeOp L)
  have h1 := commute_shift_ham b L
  --> h1 : Commute (shift L) (ham b L)
  have h2 : Commute (shift L) (chargeOp L) := ((raises_shift L).commute Nat.cast).symm
  have h3 : Commute (chargeOp L) (ham b L) := (raises_ham hB.charge L).commute Nat.cast
  have h4 : Commute (shift L) (star (shift L)) := (shift_coisometry L).trans (shift_isometry L).symm
  let T (c : ℂ) := c • shift L + star (c • shift L)
  have hT (c) : (T c).IsHermitian := IsSelfAdjoint.add_star_self _
  have key {X : Op L} (hX : X.IsHermitian) (h : Commute (shift L) X) (c) : Commute (T c) X :=
    (h.smul_left c).add_left (hX.star_eq ▸ (h.smul_left c).star_star)
  have h5 (c) : Commute (shift L) (T c) :=
    ((Commute.refl _).smul_right c).add_right (star_smul c (shift L) ▸ h4.smul_right _)
  obtain ⟨B, h⟩ := exists_joint_basis (Sum.elim T fun i : Bool => bif i then ham b L else chargeOp L)
    (by rintro (c | _ | _); /-> c : ℂ  ⊢ ((T ⊕ᵥ fun i => bif i then ham b L else chargeOp L) (Sum.inl c)).IsHermitian -/ exacts [hT c, hQ, hH])
    (by rintro (c | _ | _) (d | _ | _)
        --> c d : ℂ
        --> ⊢ Commute ((T ⊕ᵥ fun i => bif i then ham b L else chargeOp L) (Sum.inl c)) ((T ⊕ᵥ fun i => bif i then ham b L else chargeOp L) (Sum.inl d))
        exacts [key (hT d) (h5 d) c, key hQ h2 c, key hH h1 c, (key hQ h2 d).symm, .refl _, h3, (key hH h1 d).symm,
          h3.symm, .refl _])
  --> B : OrthonormalBasis (Cfg L) ℂ (EuclideanSpace ℂ (Cfg L))
  --> h : ∀ (i : Cfg L) (a : ℂ ⊕ Bool), ∃ c, (T ⊕ᵥ fun i => bif i then ham b L else chargeOp L) a ⊳ B i = c • B i
  choose c hc using h
  --> c : Cfg L → ℂ ⊕ Bool → ℂ
  --> hc : ∀ (i : Cfg L) (a : ℂ ⊕ Bool), (T ⊕ᵥ fun i => bif i then ham b L else chargeOp L) a ⊳ B i = c i a • B i
  choose m hm using fun i => exists_hasCharge (hc i (.inr false))
  --> m : Cfg L → ℕ;  hm : ∀ (i : Cfg L), HasCharge (m i) (B i)
  refine ⟨B, fun i => ev (ham b L) (B i), fun i => 1 / 2 * c i (.inl 1) - Complex.I / 2 * c i (.inl .I), m, hB.herm,
    fun i => ?_, fun i => ?_, hm⟩
  --> i : Cfg L  ⊢ ham b L ⊳ B i = ↑(ev (ham b L) (B i)) • B i
  · have : ham b L ⊳ B i = _ := hc i (.inr true)
    --> this : ham b L ⊳ B i = c i (Sum.inr true) • B i
    rw [← inner_act_self hH, this]; /-> ⊢ c i (Sum.inr true) • B i = ⟪B i, c i (Sum.inr true) • B i⟫_ℂ • B i -/ simp
  --> i : Cfg L
  --> ⊢ shift L ⊳ B i = (1 / 2 * c i (Sum.inl 1) - Complex.I / 2 * c i (Sum.inl Complex.I)) • B i
  · have : shift L = (1 / 2 : ℂ) • T 1 - (Complex.I / 2) • T .I := by
      simp only [T, star_smul, Complex.star_def, Complex.conj_I, map_one]
      --> ⊢ shift L = (1 / 2) • (1 • shift L + 1 • star (shift L)) - (Complex.I / 2) • (Complex.I • shift L + -Complex.I • star (shift L))
      match_scalars <;> ring_nf <;> norm_num
    rw [this, sub_act, smul_act, smul_act, sub_smul, mul_smul, mul_smul, ← hc, ← hc]; /-> ⊢ (1 / 2) • T 1 ⊳ B i - (Complex.I / 2) • T Complex.I ⊳ B i = (1 / 2) • (T ⊕ᵥ fun i => bif i then ham b L else chargeOp L) (Sum.inl 1) ⊳ B i - (Complex.I / 2) • (T ⊕ᵥ fun i => bif i then ham b L else chargeOp L) (Sum.inl Complex.I) ⊳ B i -/ rfl

namespace Eig
variable (B : Eig b L) {i : Cfg L}

theorem isTVec (i) : IsTVec (B.vec i) := ⟨B.vec.norm_eq_one i, _, B.shift_vec i⟩
theorem expand (v : Vec L) : ∑ i, ⟪B.vec i, v⟫_ℂ • B.vec i = v := B.vec.sum_repr' v
theorem ext_inner (h : ∀ i, ⟪B.vec i, v⟫_ℂ = ⟪B.vec i, w⟫_ℂ) : v = w := by
  rw [← B.expand v]; /-> ⊢ ∑ i, ⟪B.vec i, v⟫_ℂ • B.vec i = w -/ simp only [h, B.expand]

theorem inner_eq (v w : Vec L) : ⟪v, w⟫_ℂ = ∑ i, conj ⟪B.vec i, v⟫_ℂ * ⟪B.vec i, w⟫_ℂ := by
  simp only [inner_conj_symm, B.vec.sum_inner_mul_inner]

theorem norm_sq (v : Vec L) : ‖v‖ ^ 2 = ∑ i, ‖⟪B.vec i, v⟫_ℂ‖ ^ 2 := (B.vec.sum_sq_norm_inner_right v).symm
theorem norm_le_of_inner_le {C : ℝ} (hC : 0 ≤ C) (h : ∀ i, ‖⟪B.vec i, v⟫_ℂ‖ ≤ C * ‖⟪B.vec i, w⟫_ℂ‖) : ‖v‖ ≤ C * ‖w‖ := by
  refine le_of_sq_le_sq ?_ (by positivity)
  --> ⊢ ‖v‖ ^ 2 ≤ (C * ‖w‖) ^ 2
  rw [mul_pow, B.norm_sq, B.norm_sq, Finset.mul_sum]
  --> ⊢ ∑ i, ‖⟪B.vec i, v⟫_ℂ‖ ^ 2 ≤ ∑ i, C ^ 2 * ‖⟪B.vec i, w⟫_ℂ‖ ^ 2
  gcongr with i; /-> i : Cfg L;  a✝ : i ∈ Finset.univ  ⊢ ‖⟪B.vec i, v⟫_ℂ‖ ^ 2 ≤ C ^ 2 * ‖⟪B.vec i, w⟫_ℂ‖ ^ 2 -/ grw [h, mul_pow]

theorem inner_ham (i) (v : Vec L) : ⟪B.vec i, ham b L ⊳ v⟫_ℂ = B.en i * ⟪B.vec i, v⟫_ℂ :=
  inner_act_of_eig (ham_isHermitian B.herm L) (B.ham_vec i) v

theorem inner_shift (i) (v : Vec L) : ⟪B.vec i, shift L ⊳ v⟫_ℂ = B.mom i * ⟪B.vec i, v⟫_ℂ := by
  rw [inner_act_right, conjTranspose_act_of_eig (shift_isometry L) (B.shift_vec i), inner_smul_left, Complex.conj_conj]

theorem ev_vec (i) : ev (ham b L) (B.vec i) = B.en i := by simp [ev_of_eig (B.ham_vec i)]
theorem ev_ham (v : Vec L) : ev (ham b L) v = ∑ i, B.en i * ‖⟪B.vec i, v⟫_ℂ‖ ^ 2 := by
  apply Complex.ofReal_injective
  --> ⊢ ↑(ev (ham b L) v) = ↑(∑ i, B.en i * ‖⟪B.vec i, v⟫_ℂ‖ ^ 2)
  rw [← inner_act_self (ham_isHermitian B.herm L), B.inner_eq]
  --> ⊢ ∑ i, (starRingEnd ℂ) ⟪B.vec i, v⟫_ℂ * ⟪B.vec i, ham b L ⊳ v⟫_ℂ = ↑(∑ i, B.en i * ‖⟪B.vec i, v⟫_ℂ‖ ^ 2)
  push_cast [B.inner_ham, ← Complex.conj_mul']
  --> ⊢ ∑ x, (starRingEnd ℂ) ⟪B.vec x, v⟫_ℂ * (↑(B.en x) * ⟪B.vec x, v⟫_ℂ) = ∑ x, ↑(B.en x) * ((starRingEnd ℂ) ⟪B.vec x, v⟫_ℂ * ⟪B.vec x, v⟫_ℂ)
  simp only [mul_left_comm]

theorem en_eq (hv : ham b L ⊳ v = (E : ℂ) • v) (h : ⟪B.vec i, v⟫_ℂ ≠ 0) : B.en i = E :=
  eig_eq_of_inner_ne (ham_isHermitian B.herm L) (B.ham_vec i) hv h

theorem mom_eq (hv : shift L ⊳ v = t • v) (h : ⟪B.vec i, v⟫_ℂ ≠ 0) : B.mom i = t :=
  eig_eq_of_isometry (shift_isometry L) (B.shift_vec i) hv h

theorem ch_eq (hv : HasCharge m v) (h : ⟪B.vec i, v⟫_ℂ ≠ 0) : B.ch i = m := (B.charge_vec i).eq_of_inner_ne hv h
theorem sector (hv : Sector b L v) (h : ⟪B.vec i, v⟫_ℂ ≠ 0) : Sector b L (B.vec i) :=
  ⟨fun t ht => B.mom_eq (hv.1 t ht) h ▸ B.shift_vec i, fun m hm => B.ch_eq (hv.2 m hm) h ▸ B.charge_vec i⟩

theorem le_ev (h : ∀ i, ⟪B.vec i, v⟫_ℂ ≠ 0 → E ≤ B.en i) : E * ‖v‖ ^ 2 ≤ ev (ham b L) v := by
  rw [B.ev_ham, B.norm_sq, Finset.mul_sum]
  --> ⊢ ∑ i, E * ‖⟪B.vec i, v⟫_ℂ‖ ^ 2 ≤ ∑ i, B.en i * ‖⟪B.vec i, v⟫_ℂ‖ ^ 2
  refine Finset.sum_le_sum fun i _ => ?_
  --> i : Cfg L;  x✝ : i ∈ Finset.univ  ⊢ E * ‖⟪B.vec i, v⟫_ℂ‖ ^ 2 ≤ B.en i * ‖⟪B.vec i, v⟫_ℂ‖ ^ 2
  by_cases hi : ⟪B.vec i, v⟫_ℂ = 0
  --> hi : ⟪B.vec i, v⟫_ℂ = 0
  · simp [hi]
  --> hi : ¬⟪B.vec i, v⟫_ℂ = 0
  · grw [h i hi]

theorem ev_le (h : ∀ i, ⟪B.vec i, v⟫_ℂ ≠ 0 → B.en i ≤ E) : ev (ham b L) v ≤ E * ‖v‖ ^ 2 := by
  rw [B.ev_ham, B.norm_sq, Finset.mul_sum]
  --> ⊢ ∑ i, B.en i * ‖⟪B.vec i, v⟫_ℂ‖ ^ 2 ≤ ∑ i, E * ‖⟪B.vec i, v⟫_ℂ‖ ^ 2
  refine Finset.sum_le_sum fun i _ => ?_
  --> i : Cfg L;  x✝ : i ∈ Finset.univ  ⊢ B.en i * ‖⟪B.vec i, v⟫_ℂ‖ ^ 2 ≤ E * ‖⟪B.vec i, v⟫_ℂ‖ ^ 2
  by_cases hi : ⟪B.vec i, v⟫_ℂ = 0
  --> hi : ⟪B.vec i, v⟫_ℂ = 0
  · simp [hi]
  --> hi : ¬⟪B.vec i, v⟫_ℂ = 0
  · grw [h i hi]

/-- Rayleigh-Ritz. -/
theorem exists_le (hv : v ≠ 0) : ∃ i, ⟪B.vec i, v⟫_ℂ ≠ 0 ∧ B.en i * ‖v‖ ^ 2 ≤ ev (ham b L) v := by
  obtain ⟨i, hi, h⟩ := Set.exists_min_image {i | ⟪B.vec i, v⟫_ℂ ≠ 0} B.en (Set.toFinite _)
    (not_forall.1 fun h : ∀ i, ⟪B.vec i, v⟫_ℂ = 0 => hv (B.ext_inner fun i => by simp [h]))
  --> i : Cfg L;  hi : i ∈ {i | ⟪B.vec i, v⟫_ℂ ≠ 0}
  --> h : ∀ b_1 ∈ {i | ⟪B.vec i, v⟫_ℂ ≠ 0}, B.en i ≤ B.en b_1
  exact ⟨i, hi, B.le_ev h⟩

end Eig

namespace IsBond

theorem gs_spec (hB : IsBond b) (L : ℕ) : IsTVec (gs b L) ∧ ∀ v, E0 b L * ‖v‖ ^ 2 ≤ ev (ham b L) v := by
  obtain ⟨B⟩ := hB.nonempty_eig L
  --> B : Eig b L
  obtain ⟨i, hi⟩ := Finite.exists_min B.en
  --> i : Cfg L;  hi : ∀ (x : Cfg L), B.en i ≤ B.en x
  have : ∃ ψ, IsTVec ψ ∧ ∀ v, ev (ham b L) ψ * ‖v‖ ^ 2 ≤ ev (ham b L) v :=
    ⟨_, B.isTVec i, fun v => B.le_ev fun j _ => (B.ev_vec i).trans_le (hi j)⟩
  rw [E0, gs_def]; /-> ⊢ IsTVec (Classical.epsilon fun ψ => IsTVec ψ ∧ ∀ (v : EuclideanSpace ℂ (Cfg L)), ev (ham b L) ψ * ‖v‖ ^ 2 ≤ ev (ham b L) v) ∧ ∀ (v : EuclideanSpace ℂ (Cfg L)), ev (ham b L) (Classical.epsilon fun ψ => IsTVec ψ ∧ ∀ (v : EuclideanSpace ℂ (Cfg L)), ev (ham b L) ψ * ‖v‖ ^ 2 ≤ ev (ham b L) v) * ‖v‖ ^ 2 ≤ ev (ham b L) v -/ exact Classical.epsilon_spec this

theorem isTVec_gs (hB : IsBond b) (L : ℕ) : IsTVec (gs b L) := (hB.gs_spec L).1
theorem norm_gs (hB : IsBond b) (L : ℕ) : ‖gs b L‖ = 1 := (hB.isTVec_gs L).1
theorem inner_gs (hB : IsBond b) (L : ℕ) : ⟪gs b L, gs b L⟫_ℂ = 1 := by simp [hB.norm_gs]
theorem E0_le (hB : IsBond b) (v : Vec L) : E0 b L * ‖v‖ ^ 2 ≤ ev (ham b L) v := (hB.gs_spec L).2 v
theorem E0_le_en (hB : IsBond b) (B : Eig b L) (i) : E0 b L ≤ B.en i := by
  simpa [B.ev_vec] using hB.E0_le (B.vec i)

theorem ham_gs (hB : IsBond b) (L : ℕ) : ham b L ⊳ gs b L = (E0 b L : ℂ) • gs b L := by
  obtain ⟨B⟩ := hB.nonempty_eig L
  --> B : Eig b L
  have : ∑ i, E0 b L * ‖⟪B.vec i, gs b L⟫_ℂ‖ ^ 2 = ∑ i, B.en i * ‖⟪B.vec i, gs b L⟫_ℂ‖ ^ 2 := by
    rw [← B.ev_ham, ← Finset.mul_sum, ← B.norm_sq, hB.norm_gs, one_pow, mul_one, E0]
  rw [Finset.sum_eq_sum_iff_of_le fun i _ => by grw [hB.E0_le_en B i]] at this
  --> this : ∀ i ∈ Finset.univ, E0 b L * ‖⟪B.vec i, gs b L⟫_ℂ‖ ^ 2 = B.en i * ‖⟪B.vec i, gs b L⟫_ℂ‖ ^ 2
  refine B.ext_inner fun i => ?_
  --> i : Cfg L  ⊢ ⟪B.vec i, ham b L ⊳ gs b L⟫_ℂ = ⟪B.vec i, ↑(E0 b L) • gs b L⟫_ℂ
  rw [B.inner_ham, inner_smul_right, eq_comm]
  --> ⊢ ↑(E0 b L) * ⟪B.vec i, gs b L⟫_ℂ = ↑(B.en i) * ⟪B.vec i, gs b L⟫_ℂ
  simpa using this i (Finset.mem_univ i)

theorem gapped_zero (hB : IsBond b) (L : ℕ) : Gapped b L 0 := fun v _ => by simpa using hB.E0_le v
/-- To prove a gap it is enough to look at joint eigenvectors of energy and shift. -/
theorem gapped_of_eig (hB : IsBond b) (h : ∀ ψ d, IsTVec ψ → ⟪gs b L, ψ⟫_ℂ = 0 → 0 ≤ d →
    ham b L ⊳ ψ = ((E0 b L + d : ℝ) : ℂ) • ψ → γ ≤ d) : Gapped b L γ := by
  obtain ⟨B⟩ := hB.nonempty_eig L
  --> B : Eig b L
  obtain ⟨t, ht⟩ := (hB.isTVec_gs L).2
  --> t : ℂ;  ht : shift L ⊳ gs b L = t • gs b L
  refine fun v hv => B.le_ev fun i hi => ?_
  --> v : Vec L;  hv : ⟪gs b L, v⟫_ℂ = 0;  i : Cfg L;  hi : ⟪B.vec i, v⟫_ℂ ≠ 0  ⊢ E0 b L + γ ≤ B.en i
  obtain ⟨ψ, h0, h1, h2, h3⟩ : ∃ ψ, ψ ≠ 0 ∧ ⟪gs b L, ψ⟫_ℂ = 0 ∧ shift L ⊳ ψ = B.mom i • ψ ∧
      ham b L ⊳ ψ = (B.en i : ℂ) • ψ := by
    refine ⟨_, fun e => hi ?_, inner_sub_proj (hB.norm_gs L) (B.vec i), ?_⟩
    --> e : B.vec i - ⟪gs b L, B.vec i⟫_ℂ • gs b L = 0  ⊢ ⟪B.vec i, v⟫_ℂ = 0
    · rw [sub_eq_zero.1 e, inner_smul_left, hv, mul_zero]
    --> ⊢ shift L ⊳ (B.vec i - ⟪gs b L, B.vec i⟫_ℂ • gs b L) = B.mom i • (B.vec i - ⟪gs b L, B.vec i⟫_ℂ • gs b L) ∧ ham b L ⊳ (B.vec i - ⟪gs b L, B.vec i⟫_ℂ • gs b L) = ↑(B.en i) • (B.vec i - ⟪gs b L, B.vec i⟫_ℂ • gs b L)
    simp only [act_sub, act_smul, B.shift_vec, B.ham_vec, ht, hB.ham_gs]
    --> ⊢ B.mom i • B.vec i - ⟪gs b L, B.vec i⟫_ℂ • t • gs b L = … ∧ ↑(B.en i) • B.vec i - ⟪gs b L, B.vec i⟫_ℂ • ↑(E0 b L) • gs b L = …
    by_cases e : ⟪gs b L, B.vec i⟫_ℂ = 0
    --> e : ⟪gs b L, B.vec i⟫_ℂ = 0
    · simp [e]
    --> e : ¬⟪gs b L, B.vec i⟫_ℂ = 0
    rw [inner_eq_zero_symm] at e
    --> e : ¬⟪B.vec i, gs b L⟫_ℂ = 0
    rw [B.mom_eq ht e, B.en_eq (hB.ham_gs L) e]
    --> ⊢ t • B.vec i - ⟪gs b L, B.vec i⟫_ℂ • t • gs b L = t • … ∧ ↑(E0 b L) • B.vec i - … = ↑(E0 b L) • …
    constructor <;> module
  refine le_sub_iff_add_le'.1 (h _ _ ⟨norm_smul_inv_norm (𝕜 := ℂ) h0, B.mom i, ?_⟩ ?_ (sub_nonneg.2 (hB.E0_le_en B i)) ?_)
  --> ⊢ shift L ⊳ (↑‖ψ‖)⁻¹ • ψ = B.mom i • (↑‖ψ‖)⁻¹ • ψ
  · rw [act_smul, h2, smul_comm]
  --> ⊢ ⟪gs b L, (↑‖ψ‖)⁻¹ • ψ⟫_ℂ = 0
  · rw [inner_smul_right, h1, mul_zero]
  --> ⊢ ham b L ⊳ (↑‖ψ‖)⁻¹ • ψ = ↑(E0 b L + (B.en i - E0 b L)) • (↑‖ψ‖)⁻¹ • ψ
  · rw [act_smul, h3, smul_comm, add_sub_cancel]

/-- Min-max: a bound on the shift eigenvectors orthogonal to ANY shift eigenvector `u` (e.g. the ring MPS) gives the gap. -/
theorem gapped_of_perp (hB : IsBond b) {u : Vec L} (hu : shift L ⊳ u = t • u)
    (h : ∀ ψ, IsTVec ψ → ⟪u, ψ⟫_ℂ = 0 → E0 b L + γ ≤ ev (ham b L) ψ) : Gapped b L γ := by
  refine hB.gapped_of_eig fun ψ d hψ h0 hd hH => not_lt.1 fun hγ => ?_
  --> ψ : Vec L;  d : ℝ;  hψ : IsTVec ψ;  h0 : ⟪gs b L, ψ⟫_ℂ = 0;  hd : 0 ≤ d
  --> hH : ham b L ⊳ ψ = ↑(E0 b L + d) • ψ;  hγ : d < γ  ⊢ False
  have key (φ) (hφ : IsTVec φ) (hE : ev (ham b L) φ < E0 b L + γ) : shift L ⊳ φ = t • φ :=
    hφ.2.elim fun t' ht' => eig_eq_of_isometry (shift_isometry L) hu ht' (fun e => (h φ hφ e).not_gt hE) ▸ ht'
  have h1 := key _ (hB.isTVec_gs L) (by rw [← E0]; /-> ⊢ E0 b L < E0 b L + γ -/ linarith)
  --> h1 : shift L ⊳ gs b L = t • gs b L
  have h2 := key _ hψ (by rw [ev_of_eig hH, hψ.1]; /-> ⊢ (E0 b L + d) * 1 ^ 2 < E0 b L + γ -/ linarith)
  --> h2 : shift L ⊳ ψ = t • ψ
  obtain ⟨a, c, h3, h4⟩ := exists_low_comb (E := E0 b L + γ) (ham_isHermitian hB.herm L) (hB.ham_gs L) hH (hB.norm_gs L)
    hψ.1 h0 (by linarith) (by linarith) u
  --> a c : ℂ;  h3 : ⟪u, a • gs b L + c • ψ⟫_ℂ = 0
  --> h4 : ev (ham b L) (a • gs b L + c • ψ) < (E0 b L + γ) * ‖a • gs b L + c • ψ‖ ^ 2
  refine h4.not_ge (le_ev_of_unit fun z hz => h _ ⟨hz, t, ?_⟩ (by rw [inner_smul_right, h3, mul_zero]))
  --> z : ℂ;  hz : ‖z • (a • gs b L + c • ψ)‖ = 1
  --> ⊢ shift L ⊳ z • (a • gs b L + c • ψ) = t • z • (a • gs b L + c • ψ)
  simp only [act_smul, act_add, h1, h2]; /-> ⊢ z • (a • t • gs b L + c • t • ψ) = t • z • (a • gs b L + c • ψ) -/ module

theorem simple_of_eig (hB : IsBond b) {Λ : ℝ} (h : ∀ (ψ ψ' : Vec L) (d d' : ℝ), ‖ψ‖ = 1 → ‖ψ'‖ = 1 → ⟪ψ, ψ'⟫_ℂ = 0 →
    Sector b L ψ → Sector b L ψ' → ham b L ⊳ ψ = ((E0 b L + d : ℝ) : ℂ) • ψ →
    ham b L ⊳ ψ' = ((E0 b L + d' : ℝ) : ℂ) • ψ' → d < Λ → d' < Λ → False) : Simple b L Λ := by
  obtain ⟨B⟩ := hB.nonempty_eig L
  --> B : Eig b L
  obtain ⟨i, hi⟩ : ∃ i, ∀ j, Sector b L (B.vec j) → B.en j < E0 b L + Λ → j = i := by
    by_cases e : ∃ i, Sector b L (B.vec i) ∧ B.en i < E0 b L + Λ
    --> e : ∃ i, Sector b L (B.vec i) ∧ B.en i < E0 b L + Λ
    · refine e.imp fun i hi j hj hj' => by_contra fun e => ?_
      --> i : Cfg L;  hi : Sector b L (B.vec i) ∧ B.en i < E0 b L + Λ;  j : Cfg L;  hj : Sector b L (B.vec j)
      --> hj' : B.en j < E0 b L + Λ;  e : ¬j = i  ⊢ False
      exact h _ _ (B.en j - E0 b L) (B.en i - E0 b L) (B.isTVec j).1 (B.isTVec i).1 (B.vec.inner_eq_zero e) hj hi.1
        (by rw [B.ham_vec, add_sub_cancel]) (by rw [B.ham_vec, add_sub_cancel]) (by linarith) (by linarith [hi.2])
    --> e : ¬∃ i, Sector b L (B.vec i) ∧ B.en i < E0 b L + Λ
    · exact ⟨Classical.arbitrary _, fun j hj hj' => (e ⟨j, hj, hj'⟩).elim⟩
  exact ⟨B.vec i, fun v hv h0 => B.le_ev fun j hj => not_lt.1 fun e => hj (hi j (B.sector hv hj) e ▸ h0)⟩

end IsBond

namespace Gapped

theorem mono (h : Gapped b L γ) (h' : γ' ≤ γ) : Gapped b L γ' := fun v hv => by grw [h', h v hv]
theorem le_ev (h : Gapped b L γ) (hB : IsBond b) (v : Vec L) :
    E0 b L * ‖v‖ ^ 2 + γ * (‖v‖ ^ 2 - ‖⟪gs b L, v⟫_ℂ‖ ^ 2) ≤ ev (ham b L) v := by
  have h1 := h _ (inner_sub_proj (hB.norm_gs L) v)
  --> h1 : (E0 b L + γ) * ‖v - ⟪gs b L, v⟫_ℂ • gs b L‖ ^ 2 ≤ ev (ham b L) (v - ⟪gs b L, v⟫_ℂ • gs b L)
  rw [norm_sub_proj_sq (hB.norm_gs L)] at h1
  --> h1 : (E0 b L + γ) * (‖v‖ ^ 2 - ‖⟪gs b L, v⟫_ℂ‖ ^ 2) ≤ ev (ham b L) (v - ⟪gs b L, v⟫_ℂ • gs b L)
  linarith [ev_eq_add_proj (ham_isHermitian hB.herm L) (hB.norm_gs L) (hB.ham_gs L) v]

/-- The ground state is unique. -/
theorem eq_smul (h : Gapped b L γ) (hB : IsBond b) (hγ : 0 < γ) (hv : ev (ham b L) v ≤ E0 b L * ‖v‖ ^ 2) :
    v = ⟪gs b L, v⟫_ℂ • gs b L := by
  rw [← sub_eq_zero, ← norm_eq_zero, ← sq_nonpos_iff, norm_sub_proj_sq (hB.norm_gs L)]
  --> ⊢ ‖v‖ ^ 2 - ‖⟪gs b L, v⟫_ℂ‖ ^ 2 ≤ 0
  exact nonpos_of_mul_nonpos_right (by linarith [h.le_ev hB v]) hγ

theorem eig_cases (h : Gapped b L γ) (hB : IsBond b) (hv : ham b L ⊳ v = (E : ℂ) • v) (h0 : v ≠ 0) :
    (E = E0 b L ∧ v = ⟪gs b L, v⟫_ℂ • gs b L) ∨ E0 b L + γ ≤ E := by
  have hp : 0 < ‖v‖ ^ 2 := by positivity
  refine or_iff_not_imp_right.2 fun hE => ?_
  --> hE : ¬E0 b L + γ ≤ E  ⊢ E = E0 b L ∧ v = ⟪gs b L, v⟫_ℂ • gs b L
  obtain rfl := eig_eq_of_inner_ne (ham_isHermitian hB.herm L) (hB.ham_gs L) hv fun e =>
    hE (le_of_mul_le_mul_right (ev_of_eig hv ▸ h v e) hp)
  --> hv : ham b L ⊳ v = ↑(E0 b L) • v;  hE : ¬E0 b L + γ ≤ E0 b L
  --> ⊢ E0 b L = E0 b L ∧ v = ⟪gs b L, v⟫_ℂ • gs b L
  exact ⟨rfl, h.eq_smul hB (by linarith) (ev_of_eig hv).le⟩

theorem le_en (h : Gapped b L γ) (hB : IsBond b) (B : Eig b L) {i} (hv : ⟪gs b L, v⟫_ℂ = 0)
    (hi : ⟪B.vec i, v⟫_ℂ ≠ 0) : E0 b L + γ ≤ B.en i :=
  (h.eig_cases hB (B.ham_vec i) (B.isTVec i).ne_zero).resolve_left fun e => hi (by rw [e.2, inner_smul_left, hv, mul_zero])

theorem exists_charge (h : Gapped b L γ) (hB : IsBond b) (hγ : 0 < γ) : ∃ m, HasCharge m (gs b L) := by
  have h3 : Commute (chargeOp L) (ham b L) := (raises_ham hB.charge L).commute Nat.cast
  exact exists_hasCharge (h.eq_smul hB hγ (ev_of_eig (by rw [← mul_act, ← h3, mul_act, hB.ham_gs, act_smul])).le)

end Gapped

theorem sector_iff (hB : IsBond b) (ht : shift L ⊳ gs b L = t • gs b L) (hm : HasCharge m (gs b L)) :
    Sector b L v ↔ shift L ⊳ v = t • v ∧ HasCharge (m + 1) v :=
  have h0 := (hB.isTVec_gs L).ne_zero
  ⟨fun h => ⟨h.1 t ht, h.2 m hm⟩, fun h =>
    ⟨fun _ ht' => smul_left_injective ℂ h0 (ht.symm.trans ht') ▸ h.1, fun _ hm' => hm.unique hm' h0 ▸ h.2⟩⟩

namespace Sector

theorem zero : Sector b L 0 := ⟨by simp, fun _ _ => .zero⟩
theorem add (hv : Sector b L v) (hw : Sector b L w) : Sector b L (v + w) :=
  ⟨fun t ht => by rw [act_add, hv.1 t ht, hw.1 t ht, smul_add], fun m hm => (hv.2 m hm).add (hw.2 m hm)⟩

theorem smul (hv : Sector b L v) (c : ℂ) : Sector b L (c • v) :=
  ⟨fun t ht => by rw [act_smul, hv.1 t ht, smul_comm], fun m hm => (hv.2 m hm).smul c⟩

theorem sub (hv : Sector b L v) (hw : Sector b L w) : Sector b L (v - w) := by
  simpa [sub_eq_add_neg] using hv.add (hw.smul (-1))

theorem ham_act (hv : Sector b L v) (hB : IsBond b) : Sector b L (ham b L ⊳ v) :=
  ⟨fun t ht => by rw [← mul_act, commute_shift_ham, mul_act, hv.1 t ht, act_smul],
    fun m hm => (raises_ham hB.charge L).act (hv.2 m hm)⟩

theorem isTVec (hv : Sector b L v) (hB : IsBond b) (h : ‖v‖ = 1) : IsTVec v := ⟨h, (hB.isTVec_gs L).2.imp hv.1⟩
theorem inner_gs (hv : Sector b L v) (hB : IsBond b) (h : Gapped b L γ) (hγ : 0 < γ) : ⟪gs b L, v⟫_ℂ = 0 :=
  (h.exists_charge hB hγ).elim fun m hm => hm.inner_eq_zero (hv.2 m hm) (by omega)

end Sector

theorem Simple.mono (h : Simple b L γ) (h' : γ' ≤ γ) : Simple b L γ' :=
  h.imp fun u h v hv h0 => by grw [h', h v hv h0]

/-- At most one basis vector of the sector lies below `Λ`. -/
theorem Simple.index_unique {Λ : ℝ} (h : Simple b L Λ) (B : Eig b L) {i j} (hi : Sector b L (B.vec i))
    (hj : Sector b L (B.vec j)) (hi' : B.en i < E0 b L + Λ) (hj' : B.en j < E0 b L + Λ) : i = j := by
  by_contra e
  --> e : ¬i = j  ⊢ False
  obtain ⟨u, h⟩ := h
  --> u : Vec L;  h : ∀ (v : Vec L), Sector b L v → ⟪u, v⟫_ℂ = 0 → (E0 b L + Λ) * ‖v‖ ^ 2 ≤ ev (ham b L) v
  obtain ⟨a, c, h3, h4⟩ := exists_low_comb (ham_isHermitian B.herm L) (B.ham_vec i) (B.ham_vec j) (B.isTVec i).1
    (B.isTVec j).1 (B.vec.inner_eq_zero e) hi' hj' u
  --> a c : ℂ;  h3 : ⟪u, a • B.vec i + c • B.vec j⟫_ℂ = 0
  --> h4 : ev (ham b L) (a • B.vec i + c • B.vec j) < (E0 b L + Λ) * ‖a • B.vec i + c • B.vec j‖ ^ 2
  exact h4.not_ge (h _ ((hi.smul a).add (hj.smul c)) h3)

theorem Eig.level_iff (B : Eig b L) {d : ℝ} : Level b L d ↔ ∃ i, Sector b L (B.vec i) ∧ B.en i = E0 b L + d := by
  refine ⟨fun ⟨φ, h1, h2, h3⟩ => ?_, fun ⟨i, h1, h2⟩ => ⟨_, (B.isTVec i).1, h1, h2 ▸ B.ham_vec i⟩⟩
  --> x✝ : Level b L d;  φ : Vec L;  h1 : ‖φ‖ = 1;  h2 : Sector b L φ;  h3 : ham b L ⊳ φ = ↑(E0 b L + d) • φ
  --> ⊢ ∃ i, Sector b L (B.vec i) ∧ B.en i = E0 b L + d
  obtain ⟨i, hi, -⟩ := B.exists_le (v := φ) (norm_ne_zero_iff.1 (by simp [h1]))
  --> i : Cfg L;  hi : ⟪B.vec i, φ⟫_ℂ ≠ 0
  exact ⟨i, B.sector h2 hi, B.en_eq h3 hi⟩

theorem Simple.level_unique {Λ d d' : ℝ} (h : Simple b L Λ) (hB : IsBond b) (hd : Level b L d) (hd' : Level b L d')
    (h1 : d < Λ) (h2 : d' < Λ) : d = d' := by
  obtain ⟨B⟩ := hB.nonempty_eig L
  --> B : Eig b L
  obtain ⟨i, hi, hi'⟩ := B.level_iff.1 hd
  --> i : Cfg L;  hi : Sector b L (B.vec i);  hi' : B.en i = E0 b L + d
  obtain ⟨j, hj, hj'⟩ := B.level_iff.1 hd'
  --> j : Cfg L;  hj : Sector b L (B.vec j);  hj' : B.en j = E0 b L + d'
  obtain rfl := h.index_unique B hi hj (by linarith) (by linarith)
  --> hj : Sector b L (B.vec i);  hj' : B.en i = E0 b L + d'
  linarith

theorem Gapped.le_level {d : ℝ} (h : Gapped b L γ) (hB : IsBond b) (hd : Level b L d) : γ ≤ d := by
  obtain ⟨φ, h1, h2, h3⟩ := hd
  --> φ : Vec L;  h1 : ‖φ‖ = 1;  h2 : Sector b L φ;  h3 : ham b L ⊳ φ = ↑(E0 b L + d) • φ
  obtain hγ | hγ := le_or_gt γ 0
  --> hγ : γ ≤ 0
  · exact hγ.trans (by simpa [ev_of_eig h3, h1] using hB.E0_le φ)
  --> hγ : 0 < γ
  · simpa [ev_of_eig h3, h1] using h φ (h2.inner_gs hB h hγ)

theorem Crude.gapped {e eUp Λ : ℝ} (h : Crude b L e eUp γ Λ) : Gapped b L (γ - L * (eUp - e)) := fun v hv =>
  le_trans (by gcongr ?_ * _; linarith [h.E0_le]) (h.gap v hv)

theorem Crude.toSimple {e eUp Λ : ℝ} (h : Crude b L e eUp γ Λ) : Simple b L (Λ - L * (eUp - e)) :=
  h.simple.imp fun u hu v hv h0 =>
    le_trans (by gcongr ?_ * _; /-> ⊢ E0 b L + (Λ - ↑L * (eUp - e)) ≤ ↑L * e + Λ -/ linarith [h.E0_le])
      (hu v (by simpa using hv.1 1 (by simpa using h.shift_gs)) (hv.2 L h.charge_gs) h0)

end Gap
end
end

section -- Gap.Bond
/-! The twisted bond `hb k`, and the gauge unitary (helper7). -/

noncomputable section
namespace Gap
open Matrix
open scoped Matrix.Norms.L2Operator InnerProductSpace ComplexConjugate

namespace Asm

/-- Three times the projector on the singlet. -/
def cupcap (s t u v : Fin 3) : ℤ := if s.val + t = 2 ∧ u.val + v = 2 then (-1) ^ (s.val + u) else 0

/-- Five times the bond. -/
def bond5 (s t u v : Fin 3) : ℤ :=
  (if s = v ∧ t = u then 5 else 0) - 4 * cupcap s t u v + if s = u ∧ t = v then 1 else 0

theorem bond_eq (s t u v : Fin 3) : Problem.bond (s, t) (u, v) = bond5 s t u v / 5 := by
  have e (s t u v : Fin 3) : Problem.exchange (s, t) (u, v) = ((if s = v ∧ t = u then 1 else 0) - cupcap s t u v : ℤ) := by
    have h1 (s t) : Problem.Sz s t = (if s = t then s.val - 1 else 0 : ℤ) := by
      fin_cases s <;> fin_cases t <;> simp [Problem.Sz]
    have h2 (s t) : Problem.raise s t = (if s.val = t + 1 then 1 else 0 : ℤ) * √2 := by
      fin_cases s <;> fin_cases t <;> simp [Problem.raise]
    have h3 (a b c d : ℝ) : 1 / 2 * (a * √2 * (b * √2) + c * √2 * (d * √2)) = a * b + c * d := by
      linear_combination (a * b + c * d) / 2 * Real.mul_self_sqrt zero_le_two
    simp only [Problem.exchange, Matrix.add_apply, Matrix.smul_apply, kroneckerMap_apply, transpose_apply, h1, h2, h3,
      smul_eq_mul, ← Int.cast_mul, ← Int.cast_add, Int.cast_inj]
    --> ⊢ ((if s = u then ↑↑s - 1 else 0) * if t = v then ↑↑t - 1 else 0) + (((if ↑s = ↑u + 1 then 1 else 0) * if ↑v = ↑t + 1 then 1 else 0) + (if ↑u = ↑s + 1 then 1 else 0) * if ↑t = ↑v + 1 then 1 else 0) = (if s = v ∧ t = u then 1 else 0) - cupcap s t u v
    revert s t u v; /-> ⊢ ∀ (s t u v : Fin 3), … -/ decide
  have h4 (a b c : ℤ) (h : 5 * a + b = c) : (a + 1 / 5 * b : ℝ) = c / 5 := by rw [← h]; push_cast; /-> ⊢ ↑a + 1 / 5 * ↑b = (5 * ↑a + ↑b) / 5 -/ ring
  simp only [Problem.bond, Matrix.add_apply, Matrix.smul_apply, mul_apply, Fintype.sum_prod_type, e, ← Int.cast_mul,
    ← Int.cast_sum]
  --> ⊢ ↑((if s = v ∧ t = u then 1 else 0) - cupcap s t u v) + (1 / 5) • ↑(∑ x, ∑ x_1, ((if s = x_1 ∧ t = x then 1 else 0) - cupcap s t x x_1) * ((if x = v ∧ x_1 = u then 1 else 0) - cupcap x x_1 u v)) = ↑(bond5 s t u v) / 5
  exact h4 _ _ _ (by revert s t u v; /-> ⊢ ∀ (s t u v : Fin 3), 5 * … + ∑ x, … = bond5 s t u v -/ decide)

theorem bond_symm (s t u v : Fin 3) : Problem.bond (s, t) (u, v) = Problem.bond (u, v) (s, t) := by
  rw [bond_eq, bond_eq]; congr 2; revert s t u v; /-> ⊢ ∀ (s t u v : Fin 3), bond5 s t u v = bond5 u v s t -/ decide

theorem bond_rev (s t u v : Fin 3) : Problem.bond (s.rev, t.rev) (u.rev, v.rev) = Problem.bond (s, t) (u, v) := by
  rw [bond_eq, bond_eq]; congr 2; revert s t u v; /-> ⊢ ∀ (s t u v : Fin 3), bond5 s.rev t.rev u.rev v.rev = bond5 s t u v -/ decide

theorem bond_charge {s t u v : Fin 3} (h : Problem.bond (s, t) (u, v) ≠ 0) : s.val + t = u + v := by
  replace h : bond5 s t u v ≠ 0 := by simpa [bond_eq] using h
  revert s t u v; /-> ⊢ ∀ {s t u v : Fin 3}, bond5 s t u v ≠ 0 → ↑s + ↑t = ↑u + ↑v -/ decide

theorem bond_sq_le (x : Fin 3 → Fin 3 → ℝ) :
    ∑ s, ∑ t, (∑ u, ∑ v, Problem.bond (s, t) (u, v) * x u v) ^ 2 ≤ (6 / 5) ^ 2 * ∑ u, ∑ v, x u v ^ 2 := by
  have : bond5 = fun s t u v => ![![![![6, 0, 0], 0, 0], ![![0, 1, 0], ![5, 0, 0], 0], ![![0, 0, -3], ![0, 4, 0], ![1, 0, 0]]],
      ![![![0, 5, 0], ![1, 0, 0], 0], ![![0, 0, 4], ![0, 2, 0], ![4, 0, 0]], ![0, ![0, 0, 1], ![0, 5, 0]]],
      ![![![0, 0, 1], ![0, 4, 0], ![-3, 0, 0]], ![0, ![0, 0, 5], ![0, 1, 0]], ![0, 0, ![0, 0, 6]]]] s t u v := by
    ext s t u v; revert s t u v; /-> ⊢ ∀ (s t u v : Fin 3), bond5 s t u v = … -/ decide
  simp only [bond_eq, this, Fin.sum_univ_three, cons_val, Pi.zero_apply]
  push_cast
  linarith [sq_nonneg (x 0 1 - x 1 0), sq_nonneg (x 0 2 - x 2 0), sq_nonneg (x 1 2 - x 2 1)]

theorem ext_ker_two {X Y : Op 2} (h : ∀ s t u v, ker X [s, t] [u, v] = ker Y [s, t] [u, v]) : X = Y :=
  ext_ker fun | [_, _], [_, _], _, _ => h ..

end Asm

theorem ker_hb (k : ℝ) (s t u v : Fin 3) :
    ker (hb k) [s, t] [u, v] = cis (k * ((t.val : ℝ) - v.val)) * (Problem.bond (s, t) (u, v) : ℝ) := ker_mat rfl rfl

theorem isBond_hb (k : ℝ) : IsBond (hb k) where
  herm := Asm.ext_ker_two fun s t u v => by
    --> ⊢ ker (hb k)ᴴ [s, t] [u, v] = ker (hb k) [s, t] [u, v]
    rw [ker_conjTranspose, ker_hb, ker_hb, map_mul, conj_cis, Complex.conj_ofReal, Asm.bond_symm, ← mul_neg, neg_sub]
  norm_le := norm_le_of_act_sq (by norm_num) fun x => by
    --> ⊢ ‖hb k ⊳ x‖ ^ 2 ≤ (6 / 5) ^ 2 * ‖x‖ ^ 2
    have h1 (z : ℂ) : z.re ^ 2 + z.im ^ 2 = ‖z‖ ^ 2 := by rw [Complex.sq_norm, Complex.normSq_apply, sq, sq]
    have h2 (y : Fin 3 → Fin 3 → ℂ) := add_le_add (Asm.bond_sq_le fun u v => (y u v).re) (Asm.bond_sq_le fun u v => (y u v).im)
    --> h2 : ∀ (y : Fin 3 → Fin 3 → ℂ), ∑ s, ∑ t, (∑ u, ∑ v, Problem.bond (s, t) (u, v) * (y u v).re) ^ 2 + ∑ s, ∑ t, (∑ u, ∑ v, Problem.bond (s, t) (u, v) * (y u v).im) ^ 2 ≤ (6 / 5) ^ 2 * ∑ u, ∑ v, (y u v).re ^ 2 + (6 / 5) ^ 2 * ∑ u, ∑ v, (y u v).im ^ 2
    simp only [← mul_add, ← Finset.sum_add_distrib, ← Complex.re_ofReal_mul, ← Complex.im_ofReal_mul, ← Complex.re_sum,
      ← Complex.im_sum, h1] at h2
    --> h2 : ∀ (y : Fin 3 → Fin 3 → ℂ), ∑ x, ∑ x_1, ‖∑ i, ∑ i_1, ↑(Problem.bond (x, x_1) (i, i_1)) * y i i_1‖ ^ 2 ≤ (6 / 5) ^ 2 * ∑ x, ∑ x_1, ‖y x x_1‖ ^ 2
    simp only [norm_sq_eq_amp, amp_act, sum_words_two, ker_hb, sub_eq_add_neg, mul_add, cis_add, mul_assoc, ← Finset.mul_sum]
    --> ⊢ ∑ x_1, ∑ x_2, ‖cis (k * ↑↑x_2) * ∑ i, ∑ i_1, cis (k * -↑↑i_1) * (↑(Problem.bond (x_1, x_2) (i, i_1)) * amp x [i, i_1])‖ ^ 2 ≤ (6 / 5) ^ 2 * ∑ s, ∑ t, ‖amp x [s, t]‖ ^ 2
    simpa only [norm_mul, norm_cis, one_mul, mul_left_comm (cis _) (Complex.ofReal _)] using
      h2 fun u v => cis (k * -v.val) * amp x [u, v]
  charge u w h := match u, w, length_of_ker h with
    | [s, t], [u, v], _ => by rw [ker_hb] at h; /-> h : cis (k * (↑↑t - ↑↑v)) * ↑(Problem.bond (s, t) (u, v)) ≠ 0  ⊢ wt [s, t] = wt [u, v] + 0 -/ simpa using Asm.bond_charge (by simpa using h)

namespace Asm
variable {L m : ℕ} {k : ℝ}

/-- `∑ x, x * w[x]`. -/
def dipole : Word → ℕ
  | [] => 0
  | _ :: w => wt w + dipole w

theorem dipole_concat (w : Word) (s : Fin 3) : dipole (w ++ [s]) = dipole w + s * w.length := by
  induction w with
  --> ⊢ dipole ([] ++ [s]) = dipole [] + ↑s * [].length
  | nil => rfl
  --> t : Fin 3;  w : List (Fin 3);  ih : dipole (w ++ [s]) = dipole w + ↑s * w.length
  --> ⊢ dipole (t :: w ++ [s]) = dipole (t :: w) + ↑s * (t :: w).length
  | cons t w ih => simp [dipole, ih]; /-> ⊢ wt w + ↑s + (dipole w + ↑s * w.length) = wt w + dipole w + ↑s * (w.length + 1) -/ ring

theorem cis_dipole_rotate (hk : cis k ^ L = 1) {w : Word} (hw : w.length = L) (x : ℕ) :
    cis k ^ dipole w = cis k ^ (x * wt w) * cis k ^ dipole (w.rotate x) := by
  induction x generalizing w with
  --> ⊢ cis k ^ dipole w = cis k ^ (0 * wt w) * cis k ^ dipole (List.rotate w 0)
  | zero => simp
  | succ x ih =>
    --> ih : ∀ {w : Word}, List.length w = L → cis k ^ dipole w = cis k ^ (x * wt w) * cis k ^ dipole (List.rotate w x)
    --> ⊢ cis k ^ dipole w = cis k ^ ((x + 1) * wt w) * cis k ^ dipole (List.rotate w (x + 1))
    obtain _ | ⟨s, w⟩ := w
    --> hw : [].length = L
    --> ⊢ cis k ^ dipole [] = cis k ^ ((x + 1) * wt []) * cis k ^ dipole ([].rotate (x + 1))
    · simp
    --> s : Fin 3;  w : List (Fin 3);  hw : (s :: w).length = L
    --> ⊢ cis k ^ dipole (s :: w) = cis k ^ ((x + 1) * wt (s :: w)) * cis k ^ dipole ((s :: w).rotate (x + 1))
    have := ih (w := w ++ [s]) (by simpa using hw)
    --> this : cis k ^ dipole (w ++ [s]) = cis k ^ (x * wt (w ++ [s])) * cis k ^ dipole ((w ++ [s]).rotate x)
    have h1 := congrArg (· ^ s.val) hk
    --> h1 : (cis k ^ L) ^ ↑s = 1 ^ ↑s
    simp only [dipole_concat, dipole, wt_append, wt_cons, wt_nil, List.rotate_cons_succ, ← hw, List.length_cons] at *
    --> hk : cis k ^ (w.length + 1) = 1
    --> ih : ∀ {w_1 : Word}, List.length w_1 = w.length + 1 → cis k ^ dipole w_1 = cis k ^ (x * wt w_1) * cis k ^ dipole (List.rotate w_1 x)
    --> hw : True
    --> this : cis k ^ (dipole w + ↑s * w.length) = cis k ^ (x * (wt w + (↑s + 0))) * cis k ^ dipole ((w ++ [s]).rotate x)
    --> h1 : (cis k ^ (w.length + 1)) ^ ↑s = 1 ^ ↑s
    --> ⊢ cis k ^ (wt w + dipole w) = cis k ^ ((x + 1) * (↑s + wt w)) * cis k ^ dipole ((w ++ [s]).rotate x)
    linear_combination cis k ^ (s + wt w) * this - cis k ^ (wt w + dipole w) * h1

/-- The gauge unitary. -/
def gauge (L : ℕ) (k : ℝ) : Op L := mulOp L fun w => cis k ^ dipole w

theorem gauge_isometry (L : ℕ) (k : ℝ) : (gauge L k)ᴴ * gauge L k = 1 := mulOp_isometry (by simp)

theorem hasCharge_gauge {v : Vec L} : HasCharge m (gauge L k ⊳ v) ↔ HasCharge m v := by simp [HasCharge, gauge]

theorem gauge_cancel (k : ℝ) (v : Vec L) : gauge L k ⊳ gauge L (-k) ⊳ v = v :=
  ext_amp fun w _ => by simp [gauge, ← mul_assoc, ← mul_pow, ← cis_add]

theorem shift_gauge (hk : cis k ^ L = 1) {v : Vec L} {t : ℂ} (hm : HasCharge m v) (hv : shift L ⊳ v = t • v) :
    shift L ⊳ gauge L k ⊳ v = (t / cis k ^ m) • gauge L k ⊳ v :=
  ext_amp fun w hw => by
    --> ⊢ amp (shift L ⊳ gauge L k ⊳ v) w = amp ((t / cis k ^ m) • gauge L k ⊳ v) w
    have := congrArg (amp · w) hv
    --> this : amp (shift L ⊳ v) w = amp (t • v) w
    simp only [gauge, amp_shift_act, amp_smul, amp_mulOp_act] at this ⊢
    --> this : amp v (List.rotate w 1) = t * amp v w
    --> ⊢ cis k ^ dipole (List.rotate w 1) * amp v (List.rotate w 1) = t / cis k ^ m * (cis k ^ dipole w * amp v w)
    by_cases h : amp v w = 0
    --> h : amp v w = 0
    · simp [this, h]
    --> h : ¬amp v w = 0
    rw [this, cis_dipole_rotate hk hw 1, hm w h, one_mul]
    --> ⊢ cis k ^ dipole (List.rotate w 1) * (t * amp v w) = t / cis k ^ m * (cis k ^ m * cis k ^ dipole (List.rotate w 1) * amp v w)
    have := cis_ne_zero k
    --> this : cis k ≠ 0
    field_simp

theorem ham_mul_gauge (hk : cis k ^ L = 1) (j : ℝ) : ham (hb (j + k)) L * gauge L k = gauge L k * ham (hb j) L := by
  rw [ham, ham, Finset.sum_mul, Finset.mul_sum]
  --> ⊢ ∑ i ∈ Finset.range L, emb L i (hb (j + k)) * gauge L k = ∑ i ∈ Finset.range L, gauge L k * emb L i (hb j)
  refine Finset.sum_congr rfl fun x _ => ext_ker fun u w hu hw => ?_
  --> x : ℕ;  x✝ : x ∈ Finset.range L;  u w : Word;  hu : List.length u = L;  hw : List.length w = L
  --> ⊢ ker (emb L x (hb (j + k)) * gauge L k) u w = ker (gauge L k * emb L x (hb j)) u w
  obtain h | h := lt_or_ge L 2
  --> h : L < 2
  · simp [emb_of_lt h]
  --> h : 2 ≤ L
  rw [gauge, ker_mulOp_mul, ker_mul_mulOp, emb, emb, ker_mat hu hw, ker_mat hu hw, cis_dipole_rotate hk hu x,
    cis_dipole_rotate hk hw x, ← wt_rotate u x, ← wt_rotate w x]
  have key (u : Word) (hu : u.length = L) : ∃ s t r, u = s :: t :: r := by
    rcases u with _ | ⟨s, _ | ⟨t, r⟩⟩ <;> simp at hu ⊢ <;> omega
  obtain ⟨s, t, r, e⟩ := key (u.rotate x) (by simpa)
  --> s t : Fin 3;  r : List (Fin 3);  e : List.rotate u x = s :: t :: r  ⊢ (long)
  obtain ⟨s', t', r', e'⟩ := key (w.rotate x) (by simpa)
  --> s' t' : Fin 3;  r' : List (Fin 3);  e' : List.rotate w x = s' :: t' :: r'  ⊢ (long)
  simp only [e, e', List.drop, List.take, ker_hb, dipole, wt_cons, ← add_assoc]
  --> ⊢ (if r = r' then cis ((j + k) * (↑↑t - ↑↑t')) * ↑(Problem.bond (s, t) (s', t')) else 0) * (cis k ^ (x * (↑s' + ↑t' + wt r')) * cis k ^ (↑t' + wt r' + wt r' + dipole r')) = cis k ^ (x * (↑s + ↑t + wt r)) * cis k ^ (↑t + wt r + wt r + dipole r) * if r = r' then cis (j * (↑↑t - ↑↑t')) * ↑(Problem.bond (s, t) (s', t')) else 0
  by_cases h0 : Problem.bond (s, t) (s', t') = 0
  --> h0 : Problem.bond (s, t) (s', t') = 0
  · simp [h0]
  --> h0 : ¬Problem.bond (s, t) (s', t') = 0
  split_ifs with hr
  --> hr : r = r'  ⊢ … * … = … * (cis (j * (↑↑t - ↑↑t')) * ↑(Problem.bond (s, t) (s', t')))
  · simp only [hr, bond_charge h0, cis_pow, mul_comm (cis _) (Complex.ofReal _), mul_assoc, ← cis_add,
      mul_left_comm (cis _) (Complex.ofReal _)]
    --> ⊢ ↑(Problem.bond (s, t) (s', t')) * cis ((j + k) * (↑↑t - ↑↑t') + (↑(x * (↑s' + ↑t' + wt r')) * k + ↑(↑t' + wt r' + wt r' + dipole r') * k)) = ↑(Problem.bond (s, t) (s', t')) * cis (↑(x * (↑s' + ↑t' + wt r')) * k + ↑(↑t + wt r' + wt r' + dipole r') * k + j * (↑↑t - ↑↑t'))
    congr 2; push_cast; /-> ⊢ (j + k) * (↑↑t - ↑↑t') + (↑x * (↑↑s' + ↑↑t' + ↑(wt r')) * k + (↑↑t' + ↑(wt r') + ↑(wt r') + ↑(dipole r')) * k) = ↑x * (↑↑s' + ↑↑t' + ↑(wt r')) * k + (↑↑t + ↑(wt r') + ↑(wt r') + ↑(dipole r')) * k + j * (↑↑t - ↑↑t') -/ ring
  --> hr : ¬r = r'
  --> ⊢ 0 * (cis k ^ (x * (↑s' + ↑t' + wt r')) * cis k ^ (↑t' + wt r' + wt r' + dipole r')) = cis k ^ (x * (↑s + ↑t + wt r)) * cis k ^ (↑t + wt r + wt r + dipole r) * 0
  · simp

theorem ham_gauge (hk : cis k ^ L = 1) {j : ℝ} {v : Vec L} {E : ℂ} (hv : ham (hb j) L ⊳ v = E • v) :
    ham (hb (j + k)) L ⊳ gauge L k ⊳ v = E • gauge L k ⊳ v := by
  rw [← mul_act, ham_mul_gauge hk, mul_act, hv, act_smul]

end Asm
end Gap
end
end

section -- Gap.Assemble
/-! Section 8: from the levels of the twisted rings to `Lower` and `Upper` (helper7). -/

noncomputable section
namespace Gap
open Matrix
open scoped Matrix.Norms.L2Operator InnerProductSpace ComplexConjugate

namespace Asm
variable {L m : ℕ} {k γ : ℝ}

/-! ### Spin flip -/

def flipVec (v : Vec L) : Vec L := vect L fun w => amp v (w.map Fin.rev)

theorem amp_flipVec (v : Vec L) (w : Word) : amp (flipVec v) w = amp v (w.map Fin.rev) := by
  by_cases h : w.length = L <;> simp [flipVec, h, amp_of_ne]

theorem sum_words_flip (f : Word → ℂ) : ∑ w ∈ words L, f (w.map Fin.rev) = ∑ w ∈ words L, f w := by
  refine Finset.sum_nbij' (.map Fin.rev) (.map Fin.rev) ?_ ?_ ?_ ?_ ?_ <;> simp [Function.comp_def]

theorem wt_flip (w : Word) : wt (w.map Fin.rev) + wt w = 2 * w.length := by
  induction w with
  --> ⊢ wt (List.map Fin.rev []) + wt [] = 2 * [].length
  | nil => rfl
  --> s : Fin 3;  w : List (Fin 3);  ih : wt (List.map Fin.rev w) + wt w = 2 * w.length
  --> ⊢ wt (List.map Fin.rev (s :: w)) + wt (s :: w) = 2 * (s :: w).length
  | cons s w ih => simp; /-> ⊢ 2 - ↑s + wt (List.map Fin.rev w) + (↑s + wt w) = 2 * (w.length + 1) -/ omega

theorem ev_flipVec {X : Op L} (h : ∀ u w : Word, u.length = L → w.length = L → ker X (u.map .rev) (w.map .rev) = ker X u w)
    (v : Vec L) : ev X (flipVec v) = ev X v := by
  rw [ev, ev, inner_act_eq_amp, inner_act_eq_amp, eq_comm, ← sum_words_flip]
  --> ⊢ (∑ w ∈ words L, ∑ t ∈ words L, (starRingEnd ℂ) (amp v (List.map Fin.rev w)) * ker X (List.map Fin.rev w) t * amp v t).re = (∑ s ∈ words L, ∑ t ∈ words L, (starRingEnd ℂ) (amp (flipVec v) s) * ker X s t * amp (flipVec v) t).re
  refine congrArg _ (sum_words_congr fun u hu => (sum_words_flip _).symm.trans (sum_words_congr fun w hw => ?_))
  --> u : Word;  hu : List.length u = L;  w : Word;  hw : List.length w = L
  --> ⊢ (starRingEnd ℂ) (amp v (List.map Fin.rev u)) * ker X (List.map Fin.rev u) (List.map Fin.rev w) * amp v (List.map Fin.rev w) = (starRingEnd ℂ) (amp (flipVec v) u) * ker X u w * amp (flipVec v) w
  rw [h u w hu hw, amp_flipVec, amp_flipVec]

theorem charge_gs (hg : Gapped (hb 0) L γ) (hγ : 0 < γ) : HasCharge L (gs (hb 0) L) := by
  have hB := isBond_hb 0
  --> hB : IsBond (hb 0)
  have inj (u w : Word) : u.map Fin.rev = w.map Fin.rev ↔ u = w := Fin.rev_injective.list_map.eq_iff
  have h0 (u w : Word) : ker (hb 0) (u.map .rev) (w.map .rev) = ker (hb 0) u w := by
    by_cases h : u.length = 2 ∧ w.length = 2
    --> h : List.length u = 2 ∧ List.length w = 2
    · match u, w, h with | [s, t], [u, v], _ => simp only [List.map, ker_hb, zero_mul, bond_rev]
    --> h : ¬(List.length u = 2 ∧ List.length w = 2)
    · simp only [hb, ker_mat', List.length_map, if_neg h]
  have h1 := ev_flipVec (X := 1) (fun u w hu hw => by simp [ker_one, hu, inj]) (gs (hb 0) L)
  --> h1 : ev 1 (flipVec (gs (hb 0) L)) = ev 1 (gs (hb 0) L)
  have h2 := ev_flipVec (X := ham (hb 0) L) (fun u w hu hw => by
    --> u w : Word;  hu : List.length u = L;  hw : List.length w = L
    --> ⊢ ker (ham (hb 0) L) (List.map Fin.rev u) (List.map Fin.rev w) = ker (ham (hb 0) L) u w
    simp only [ham, ker_sum, emb, ker_mat', List.length_map, ← List.map_rotate, ← List.map_drop, ← List.map_take, inj, h0])
    (gs (hb 0) L)
  --> h2 : ev (ham (hb 0) L) (flipVec (gs (hb 0) L)) = ev (ham (hb 0) L) (gs (hb 0) L)
  simp only [ev_one, hB.norm_gs, one_pow] at h1
  --> h1 : ‖flipVec (gs (hb 0) L)‖ ^ 2 = 1
  have h3 := hg.eq_smul hB hγ (v := flipVec (gs (hb 0) L)) (by rw [h1, h2, mul_one, E0])
  --> h3 : flipVec (gs (hb 0) L) = ⟪gs (hb 0) L, flipVec (gs (hb 0) L)⟫_ℂ • gs (hb 0) L
  obtain ⟨m, hm⟩ := hg.exists_charge hB hγ
  --> m : ℕ;  hm : HasCharge m (gs (hb 0) L)
  intro w hw
  --> w : Word;  hw : amp (gs (hb 0) L) w ≠ 0  ⊢ wt w = L
  have h4 := (h3 ▸ hm.smul _ : HasCharge m (flipVec _)) (w.map .rev) (by simpa [amp_flipVec, Function.comp_def] using hw)
  --> h4 : wt (List.map Fin.rev w) = m
  linarith [hm w hw, wt_flip w, length_of_amp hw]

/-! ### The gauge unitary -/

theorem cis_neg_pow (hk : cis k ^ L = 1) : cis (-k) ^ L = 1 := by rw [← conj_cis, ← map_pow, hk, map_one]

theorem E0_gauge (hk : cis k ^ L = 1) : E0 (hb k) L = E0 (hb 0) L := by
  have key {k : ℝ} (hk : cis k ^ L = 1) (j) : E0 (hb (j + k)) L ≤ E0 (hb j) L := by
    simpa [norm_act_of_isometry (gauge_isometry L k), (isBond_hb j).norm_gs] using
      ((isBond_hb _).E0_le _).trans_eq (ev_of_eig (ham_gauge hk ((isBond_hb j).ham_gs L)))
  exact le_antisymm (by simpa using key hk 0) (by simpa using key (cis_neg_pow hk) k)

/-- The levels of the twisted ring are the energies at relative momentum `k`. -/
theorem level_iff_gauge (hg : Gapped (hb 0) L γ) (hγ : 0 < γ) (hk : cis k ^ L = 1) {t : ℂ}
    (ht : shift L ⊳ gs (hb 0) L = t • gs (hb 0) L) {w : ℝ} : Level (hb k) L w ↔ ∃ φ, ‖φ‖ = 1 ∧
      (shift L ⊳ φ = (t * cis k) • φ ∧ HasCharge (L + 1) φ) ∧ ham (hb 0) L ⊳ φ = ((E0 (hb 0) L + w : ℝ) : ℂ) • φ := by
  have h0 := cis_ne_zero k
  --> h0 : cis k ≠ 0
  have back {v E} (h : ham (hb k) L ⊳ v = E • v) := ham_gauge (cis_neg_pow hk) h
  --> back : ∀ {v : EuclideanSpace ℂ (Cfg L)} {E : ℂ}, ham (hb k) L ⊳ v = E • v → ham (hb (k + -k)) L ⊳ gauge L (-k) ⊳ v = E • gauge L (-k) ⊳ v
  rw [add_neg_cancel] at back
  --> back : ∀ {v : EuclideanSpace ℂ (Cfg L)} {E : ℂ}, ham (hb k) L ⊳ v = E • v → ham (hb 0) L ⊳ gauge L (-k) ⊳ v = E • gauge L (-k) ⊳ v
  have h1 := congrArg (gauge L k ⊳ ·) <|
    hg.eq_smul (isBond_hb 0) hγ (ev_of_eig (E0_gauge hk ▸ back ((isBond_hb k).ham_gs L))).le
  --> h1 : gauge L k ⊳ gauge L (-k) ⊳ gs (hb k) L = gauge L k ⊳ ⟪gs (hb 0) L, gauge L (-k) ⊳ gs (hb k) L⟫_ℂ • gs (hb 0) L
  simp only [gauge_cancel, act_smul] at h1
  --> h1 : gs (hb k) L = ⟪gs (hb 0) L, gauge L (-k) ⊳ gs (hb k) L⟫_ℂ • gauge L k ⊳ gs (hb 0) L
  generalize ⟪gs (hb 0) L, _⟫_ℂ = c at h1
  --> c : ℂ;  h1 : gs (hb k) L = c • gauge L k ⊳ gs (hb 0) L
  have h2 : shift L ⊳ gs (hb k) L = (t / cis k ^ L) • gs (hb k) L := by
    rw [h1, act_smul, shift_gauge hk (charge_gs hg hγ) ht, smul_comm]
  simp only [Level, sector_iff (isBond_hb k) h2 (h1 ▸ (hasCharge_gauge.2 (charge_gs hg hγ)).smul c), E0_gauge hk]
  --> ⊢ (∃ φ, ‖φ‖ = 1 ∧ (shift L ⊳ φ = (t / cis k ^ L) • φ ∧ HasCharge (L + 1) φ) ∧ ham (hb k) L ⊳ φ = ↑(E0 (hb 0) L + w) • φ) ↔ …
  constructor <;> rintro ⟨φ, h3, ⟨h4, h5⟩, h6⟩
  --> φ : Vec L;  h3 : ‖φ‖ = 1;  h6 : ham (hb k) L ⊳ φ = ↑(E0 (hb 0) L + w) • φ
  --> h4 : shift L ⊳ φ = (t / cis k ^ L) • φ;  h5 : HasCharge (L + 1) φ
  --> ⊢ ∃ φ, ‖φ‖ = 1 ∧ (shift L ⊳ φ = (t * cis k) • φ ∧ HasCharge (L + 1) φ) ∧ ham (hb 0) L ⊳ φ = ↑(E0 (hb 0) L + w) • φ
  · refine ⟨_, by rwa [norm_act_of_isometry (gauge_isometry ..)], ⟨?_, hasCharge_gauge.2 h5⟩, back h6⟩
    --> ⊢ shift L ⊳ gauge L (-k) ⊳ φ = (t * cis k) • gauge L (-k) ⊳ φ
    rw [shift_gauge (cis_neg_pow hk) h5 h4, pow_succ, cis_neg_pow hk, hk, ← conj_cis, ← Complex.inv_eq_conj (norm_cis k)]
    --> ⊢ (t / 1 / (1 * (cis k)⁻¹)) • gauge L (-k) ⊳ φ = (t * cis k) • gauge L (-k) ⊳ φ
    simp
  --> φ : EuclideanSpace ℂ (Cfg L);  h3 : ‖φ‖ = 1;  h6 : ham (hb 0) L ⊳ φ = ↑(E0 (hb 0) L + w) • φ
  --> h4 : shift L ⊳ φ = (t * cis k) • φ;  h5 : HasCharge (L + 1) φ
  --> ⊢ ∃ φ, ‖φ‖ = 1 ∧ (shift L ⊳ φ = (t / cis k ^ L) • φ ∧ HasCharge (L + 1) φ) ∧ ham (hb k) L ⊳ φ = ↑(E0 (hb 0) L + w) • φ
  · refine ⟨gauge L k ⊳ φ, by rwa [norm_act_of_isometry (gauge_isometry ..)], ⟨?_, hasCharge_gauge.2 h5⟩,
      by simpa only [zero_add] using ham_gauge hk h6⟩
    --> ⊢ shift L ⊳ gauge L k ⊳ φ = (t / cis k ^ L) • gauge L k ⊳ φ
    rw [shift_gauge hk h5 h4, pow_succ, mul_div_mul_right _ _ h0]

/-! ### The definition in `Problem.lean` -/

def toWord (s : ZMod L → Fin 3) : Word := (List.range L).map fun i : ℕ => s i

theorem toWord_rotate (s : ZMod L → Fin 3) (x : ℕ) : (toWord s).rotate x = (List.range L).map fun i : ℕ => s (x + i) :=
  List.ext_getElem (by simp [toWord]) fun i _ _ => by simp [toWord, add_comm]

theorem amp_emb_toWord (hL : 2 ≤ L) (O : Op 2) (v : Vec L) (s : ZMod L → Fin 3) (x : ℕ) :
    amp (emb L x O ⊳ v) (toWord s) = ∑ a, ∑ b,
      ker O [s x, s (x + 1)] [a, b] * amp v (toWord (Function.update (Function.update s x a) (x + 1) b)) := by
  obtain ⟨v, rfl⟩ : ∃ v', v = (shift L ^ x) ⊳ v' := ⟨(shift L ^ x)ᴴ ⊳ v, by rw [← mul_act, shift_pow_coisometry, one_act]⟩
  --> ⊢ amp (emb L x O ⊳ shift L ^ x ⊳ v) (toWord s) = ∑ a, ∑ b, ker O [s ↑x, s (↑x + 1)] [a, b] * amp (shift L ^ x ⊳ v) …
  obtain ⟨n, rfl⟩ := Nat.exists_eq_add_of_le hL
  --> n : ℕ;  hL : 2 ≤ 2 + n;  s : ZMod (2 + n) → Fin 3;  v : EuclideanSpace ℂ (Cfg (2 + n))
  --> ⊢ amp (emb (2 + n) x O ⊳ shift (2 + n) ^ x ⊳ v) (toWord s) = ∑ a, ∑ b, ker O [s ↑x, s (↑x + 1)] [a, b] * amp (shift (2 + n) ^ x ⊳ v) …
  have h1 := shift_pow_mul_emb (2 + n) 0 x O
  --> h1 : shift (2 + n) ^ x * emb (2 + n) 0 O = emb (2 + n) (0 + x) O * shift (2 + n) ^ x
  have h2 {i j : ℕ} (h : i < j) (hj : j < 2 + n) : (x + j : ZMod (2 + n)) ≠ x + i := by
    rw [ne_eq, add_right_inj, ZMod.natCast_eq_natCast_iff', Nat.mod_eq_of_lt hj, Nat.mod_eq_of_lt (h.trans hj)]; /-> ⊢ ¬j = i -/ omega
  rw [zero_add] at h1
  --> h1 : shift (2 + n) ^ x * emb (2 + n) 0 O = emb (2 + n) x O * shift (2 + n) ^ x
  rw [← mul_act, ← h1, mul_act]
  --> ⊢ amp (shift (2 + n) ^ x ⊳ emb (2 + n) 0 O ⊳ v) (toWord s) = …
  simp only [amp_shift_pow_act, toWord_rotate, List.range_add (n := 2), List.map_append]
  rw [amp_emb_zero_act O _ rfl, sum_words_two]
  refine Finset.sum_congr rfl fun a _ => Finset.sum_congr rfl fun b _ => ?_
  --> a : Fin 3;  x✝¹ : a ∈ Finset.univ;  b : Fin 3;  x✝ : b ∈ Finset.univ  ⊢ (long)
  refine congrArg₂ (ker O · _ * amp v ·) (by simp [List.range_succ]) (congrArg₂ _ ?_ (List.map_congr_left fun i hi => ?_))
  --> ⊢ [a, b] = List.map (fun i => Function.update (Function.update s (↑x) a) (↑x + 1) b (↑x + ↑i)) (List.range 2)
  · simp [List.range_succ, Function.update_of_ne (by simpa using (h2 one_pos (by omega)).symm : (x : ZMod (2 + n)) ≠ x + 1)]
  --> i : ℕ;  hi : i ∈ List.map (fun x => 2 + x) (List.range n)
  --> ⊢ s (↑x + ↑i) = Function.update (Function.update s (↑x) a) (↑x + 1) b (↑x + ↑i)
  · have : 1 < i ∧ i < 2 + n := by simp at hi; /-> hi : ∃ a < n, 2 + a = i -/ omega
    rw [Function.update_of_ne (by simpa using h2 this.1 this.2),
      Function.update_of_ne (by simpa using h2 (one_pos.trans this.1) this.2)]

variable [NeZero L]

def ofWord (w : Word) (x : ZMod L) : Fin 3 := w.getD x.val 0

theorem ofWord_toWord (s : ZMod L → Fin 3) : ofWord (toWord s) = s := funext fun x => by simp [ofWord, toWord, x.val_lt]

theorem toWord_ofWord {w : Word} (h : w.length = L) : toWord (ofWord (L := L) w) = w :=
  List.ext_getElem (by simp [toWord, h]) fun i _ hi => by simp [toWord, ofWord, Nat.mod_eq_of_lt (h ▸ hi), hi]

theorem sum_toWord {M : Type} [AddCommMonoid M] (f : Word → M) : ∑ w ∈ words L, f w = ∑ s, f (toWord (L := L) s) :=
  (Finset.sum_nbij' toWord ofWord (by simp [toWord]) (by simp) (by simp [ofWord_toWord])
    (by simp +contextual [toWord_ofWord]) fun _ _ => rfl).symm

theorem sum_zmod {M : Type} [AddCommMonoid M] (f : ZMod L → M) : ∑ x, f x = ∑ x ∈ Finset.range L, f x := by
  refine Finset.sum_nbij' ZMod.val Nat.cast ?_ ?_ ?_ ?_ ?_ <;> simp +contextual [ZMod.val_lt, Nat.mod_eq_of_lt]

theorem wt_toWord (s : ZMod L → Fin 3) : wt (toWord s) = ∑ x, (s x).val := by
  rw [sum_zmod, wt, toWord, List.map_map]; /-> ⊢ (List.map (Fin.val ∘ fun i => s ↑i) (List.range L)).sum = ∑ x ∈ Finset.range L, ↑(s ↑x) -/ rfl

theorem norm_sq_eq_parts (v : Vec L) :
    ‖v‖ ^ 2 = ∑ s, (amp v (toWord (L := L) s)).re ^ 2 + ∑ s, (amp v (toWord (L := L) s)).im ^ 2 := by
  rw [norm_sq_eq_amp, sum_toWord]
  --> ⊢ ∑ s, ‖amp v (toWord s)‖ ^ 2 = ∑ s, (amp v (toWord s)).re ^ 2 + ∑ s, (amp v (toWord s)).im ^ 2
  simp only [Complex.sq_norm]
  --> ⊢ ∑ x, Complex.normSq (amp v (toWord x)) = ∑ s, (amp v (toWord s)).re ^ 2 + ∑ s, (amp v (toWord s)).im ^ 2
  simp only [Complex.normSq_apply, sq, Finset.sum_add_distrib]

theorem ev_eq_energy (hL : 2 ≤ L) (v : Vec L) : ev (ham (hb 0) L) v =
    Problem.energy L (fun s => (amp v (toWord s)).re) + Problem.energy L fun s => (amp v (toWord s)).im := by
  rw [ham, ev_sum]
  --> ⊢ ∑ a ∈ Finset.range L, ev (emb L a (hb 0)) v = …
  simp only [Problem.energy, sum_zmod, ← Finset.sum_add_distrib, ev, inner_eq_amp, sum_toWord, amp_emb_toWord hL,
    Finset.mul_sum, Complex.re_sum, ker_hb]
  simp [mul_assoc]

theorem lowest_spec (hL : 2 ≤ L) {M : ℕ} (hM : M ≤ L) :
    IsLeast (ev (ham (hb 0) L) '' {v | ‖v‖ = 1 ∧ HasCharge (L + M) v}) (Problem.lowest L M) := by
  let S := {ψ : (ZMod L → Fin 3) → ℝ | ∑ s, ψ s ^ 2 = 1 ∧ ∀ s, ψ s ≠ 0 → ∑ x, (s x).val = L + M}
  have h1 : IsCompact S := by
    refine (isCompact_Icc (a := -1) (b := 1)).of_isClosed_subset ((isClosed_eq (by fun_prop) (by fun_prop)).and ?_) ?_
    --> ⊢ IsClosed {x | ∀ (s : ZMod L → Fin 3), x s ≠ 0 → ∑ x, ↑(s x) = L + M}
    · rw [Set.setOf_forall]
      --> ⊢ IsClosed (⋂ i, {x | x i ≠ 0 → ∑ x, ↑(i x) = L + M})
      exact isClosed_iInter fun s => isClosed_imp (isOpen_ne_fun (by fun_prop) (by fun_prop)) isClosed_const
    --> ⊢ S ⊆ Set.Icc (-1) 1
    · exact fun ψ h => forall_and.1 fun s => abs_le.1 ((sq_le_one_iff_abs_le_one (ψ s)).1
        (h.1 ▸ Finset.single_le_sum (fun s _ => sq_nonneg (ψ s)) (Finset.mem_univ s)))
  have h2 : S.Nonempty := by
    refine ⟨Pi.single (ofWord (.replicate M 2 ++ .replicate (L - M) 1)) 1, by simp [Pi.single_apply], fun s hs => ?_⟩
    --> s : ZMod L → Fin 3;  hs : Pi.single (ofWord (List.replicate M 2 ++ List.replicate (L - M) 1)) 1 s ≠ 0
    --> ⊢ ∑ x, ↑(s x) = L + M
    rw [Pi.single_apply, ite_ne_right_iff] at hs
    --> hs : s = ofWord (List.replicate M 2 ++ List.replicate (L - M) 1) ∧ 1 ≠ 0
    rw [← wt_toWord, hs.1, toWord_ofWord (by simp; /-> ⊢ M + (L - M) = L -/ omega)]
    --> ⊢ wt (List.replicate M 2 ++ List.replicate (L - M) 1) = L + M
    simp [wt]; /-> ⊢ M * 2 + (L - M) = L + M -/ omega
  obtain ⟨⟨ψ, ⟨h3, h4⟩, h5⟩, h6⟩ : IsLeast (Problem.energy L '' S) (Problem.lowest L M) :=
    (h1.image (by unfold Problem.energy; fun_prop)).isLeast_sInf (h2.image _)
  constructor
  --> ⊢ Problem.lowest L M ∈ ev (ham (hb 0) L) '' {v | ‖v‖ = 1 ∧ HasCharge (L + M) v}
  · have e (s) : amp (vect L fun w => ψ (ofWord w)) (toWord s) = ψ s := by rw [amp_vect (by simp [toWord]), ofWord_toWord]
    refine ⟨vect L fun w => ψ (ofWord w), ⟨?_, fun w hw => ?_⟩, ?_⟩
    --> ⊢ ‖vect L fun w => ↑(ψ (ofWord w))‖ = 1
    · rw [← sq_eq_sq₀ (norm_nonneg _) zero_le_one, norm_sq_eq_parts]; /-> ⊢ ∑ s, (amp (vect L fun w => ↑(ψ (ofWord w))) (toWord s)).re ^ 2 + ∑ s, (amp (vect L fun w => ↑(ψ (ofWord w))) (toWord s)).im ^ 2 = 1 ^ 2 -/ simpa [e] using h3
    --> w : Word;  hw : amp (vect L fun w => ↑(ψ (ofWord w))) w ≠ 0  ⊢ wt w = L + M
    · have := length_of_amp hw
      --> this : List.length w = L
      rw [← toWord_ofWord this] at hw ⊢
      --> hw : amp (vect L fun w => ↑(ψ (ofWord w))) (toWord (ofWord w)) ≠ 0  ⊢ wt (toWord (ofWord w)) = L + M
      exact (wt_toWord _).trans (h4 _ (by simpa [e] using hw))
    --> ⊢ ev (ham (hb 0) L) (vect L fun w => ↑(ψ (ofWord w))) = Problem.lowest L M
    · rw [ev_eq_energy hL, ← h5]; /-> ⊢ ((Problem.energy L fun s => (amp (vect L fun w => ↑(ψ (ofWord w))) (toWord s)).re) + Problem.energy L fun s => (amp (vect L fun w => ↑(ψ (ofWord w))) (toWord s)).im) = Problem.energy L ψ -/ simp [e, Problem.energy]
  --> ⊢ Problem.lowest L M ∈ lowerBounds (ev (ham (hb 0) L) '' {v | ‖v‖ = 1 ∧ HasCharge (L + M) v})
  rintro _ ⟨v, ⟨hv, hQ⟩, rfl⟩
  --> v : EuclideanSpace ℂ (Cfg L);  hv : ‖v‖ = 1;  hQ : HasCharge (L + M) v
  --> ⊢ Problem.lowest L M ≤ ev (ham (hb 0) L) v
  have key (ψ : (ZMod L → Fin 3) → ℝ) (h : ∀ s, amp v (toWord s) = 0 → ψ s = 0) :
      Problem.lowest L M * ∑ s, ψ s ^ 2 ≤ Problem.energy L ψ := by
    obtain h0 | h0 := (show 0 ≤ ∑ s, ψ s ^ 2 by positivity).eq_or_lt'
    --> h0 : ∑ s, ψ s ^ 2 = 0
    · have : ∀ s, ψ s = 0 := by simpa [Finset.sum_eq_zero_iff_of_nonneg, sq_nonneg] using h0
      simp [Problem.energy, this]
    --> h0 : 0 < ∑ s, ψ s ^ 2
    refine (le_div_iff₀ h0).1 (h6 ⟨fun s => ψ s / √(∑ s, ψ s ^ 2), ⟨?_, fun s hs => ?_⟩, ?_⟩)
    --> ⊢ ∑ s, (fun s => ψ s / √(∑ s, ψ s ^ 2)) s ^ 2 = 1
    · simp only [div_pow, Real.sq_sqrt h0.le, ← Finset.sum_div, div_self h0.ne']
    --> s : ZMod L → Fin 3;  hs : (fun s => ψ s / √(∑ s, ψ s ^ 2)) s ≠ 0  ⊢ ∑ x, ↑(s x) = L + M
    · exact wt_toWord s ▸ hQ _ (mt (h s) (div_ne_zero_iff.1 hs).1)
    --> ⊢ (Problem.energy L fun s => ψ s / √(∑ s, ψ s ^ 2)) = Problem.energy L ψ / ∑ s, ψ s ^ 2
    · simp only [Problem.energy, div_mul_eq_mul_div, ← mul_div_assoc, div_div, Real.mul_self_sqrt h0.le, ← Finset.sum_div]
  grw [ev_eq_energy hL, ← key _ (by simp +contextual), ← key _ (by simp +contextual), ← mul_add, ← norm_sq_eq_parts, hv]
  --> ⊢ Problem.lowest L M ≤ Problem.lowest L M * 1 ^ 2
  simp

theorem lowest_zero (hL : 2 ≤ L) (hg : Gapped (hb 0) L γ) (hγ : 0 < γ) : Problem.lowest L 0 = E0 (hb 0) L :=
  (lowest_spec hL L.zero_le).unique ⟨⟨_, ⟨(isBond_hb 0).norm_gs L, charge_gs hg hγ⟩, rfl⟩, by
    --> ⊢ E0 (hb 0) L ∈ lowerBounds (ev (ham (hb 0) L) '' {v | ‖v‖ = 1 ∧ HasCharge (L + 0) v})
    rintro _ ⟨v, hv, rfl⟩; /-> v : EuclideanSpace ℂ (Cfg L);  hv : v ∈ {v | ‖v‖ = 1 ∧ HasCharge (L + 0) v}  ⊢ E0 (hb 0) L ≤ ev (ham (hb 0) L) v -/ simpa [hv.1] using (isBond_hb 0).E0_le v⟩

theorem level_gap (hL : 2 ≤ L) (hg : Gapped (hb 0) L γ) (hγ : 0 < γ) :
    ∃ k, Level (hb k) L (Problem.lowest L 1 - Problem.lowest L 0) := by
  have hB := isBond_hb 0
  --> hB : IsBond (hb 0)
  obtain ⟨⟨v, ⟨h1, h2⟩, h3⟩, h4⟩ := lowest_spec hL (M := 1) (by omega)
  --> h4 : Problem.lowest L 1 ∈ lowerBounds (ev (ham (hb 0) L) '' {v | ‖v‖ = 1 ∧ HasCharge (L + 1) v})
  --> v : EuclideanSpace ℂ (Cfg L);  h3 : ev (ham (hb 0) L) v = Problem.lowest L 1;  h1 : ‖v‖ = 1
  --> h2 : HasCharge (L + 1) v
  obtain ⟨B⟩ := hB.nonempty_eig L
  --> B : Eig (hb 0) L
  obtain ⟨i, hi, hE⟩ := B.exists_le (v := v) (norm_ne_zero_iff.1 (by simp [h1]))
  --> i : Cfg L;  hi : ⟪B.vec i, v⟫_ℂ ≠ 0;  hE : B.en i * ‖v‖ ^ 2 ≤ ev (ham (hb 0) L) v
  obtain ⟨t, ht⟩ := (hB.isTVec_gs L).2
  --> t : ℂ;  ht : shift L ⊳ gs (hb 0) L = t • gs (hb 0) L
  have t1 := norm_eig_of_isometry (shift_isometry L) ht (hB.isTVec_gs L).ne_zero
  --> t1 : ‖t‖ = 1
  have t0 : t ≠ 0 := norm_ne_zero_iff.1 (by simp [t1])
  obtain ⟨k, hk⟩ := exists_cis (t := B.mom i / t)
    (by simp [t1, norm_eig_of_isometry (shift_isometry L) (B.shift_vec i) (B.isTVec i).ne_zero])
  --> k : ℝ;  hk : B.mom i / t = cis k
  have hQ := B.ch_eq h2 hi ▸ B.charge_vec i
  --> hQ : HasCharge (L + 1) (B.vec i)
  refine ⟨k, (level_iff_gauge hg hγ ?_ ht).2 ⟨_, (B.isTVec i).1, ⟨by rw [B.shift_vec, ← hk, mul_div_cancel₀ _ t0], hQ⟩, ?_⟩⟩
  --> ⊢ cis k ^ L = 1
  · rw [← hk, div_pow, pow_eq_one_of_shift ht (hB.isTVec_gs L).ne_zero,
      pow_eq_one_of_shift (B.shift_vec i) (B.isTVec i).ne_zero, div_one]
  --> ⊢ ham (hb 0) L ⊳ B.vec i = ↑(E0 (hb 0) L + (Problem.lowest L 1 - Problem.lowest L 0)) • B.vec i
  · rw [lowest_zero hL hg hγ, add_sub_cancel, B.ham_vec,
      le_antisymm (h4 ⟨_, ⟨(B.isTVec i).1, hQ⟩, B.ev_vec i⟩) (by simpa [h1, h3] using hE)]

theorem gap_le_level (hL : 2 ≤ L) (hg : Gapped (hb 0) L γ) (hγ : 0 < γ) (hk : cis k ^ L = 1) {w : ℝ}
    (h : Level (hb k) L w) : Problem.lowest L 1 - Problem.lowest L 0 ≤ w := by
  obtain ⟨t, ht⟩ := ((isBond_hb 0).isTVec_gs L).2
  --> t : ℂ;  ht : shift L ⊳ gs (hb 0) L = t • gs (hb 0) L
  obtain ⟨φ, h1, h2, h3⟩ := (level_iff_gauge hg hγ hk ht).1 h
  --> φ : EuclideanSpace ℂ (Cfg L);  h1 : ‖φ‖ = 1;  h2 : shift L ⊳ φ = (t * cis k) • φ ∧ HasCharge (L + 1) φ
  --> h3 : ham (hb 0) L ⊳ φ = ↑(E0 (hb 0) L + w) • φ
  grw [(lowest_spec hL (by omega)).2 ⟨φ, ⟨h1, h2.2⟩, ev_of_eig h3⟩, lowest_zero hL hg hγ, h1]
  --> ⊢ (E0 (hb 0) L + w) * 1 ^ 2 - E0 (hb 0) L ≤ w
  simp

/-- A crude bound, which only serves to make the sequence bounded. -/
theorem gap_bounded (hγ : 0 < γ) : ∃ C, ∀ n, Gapped (hb 0) (n + 2) γ → Problem.lowest (n + 2) 1 - Problem.lowest (n + 2) 0 ≤ C := by
  let R : Op 1 := mask 1 (mat 1 1 1)
  have hR : Rᴴ * R = mulOp 1 (fun w => ((if wt w = 2 then 0 else 1 : ℕ) : ℂ)) * 1 := ext_ker fun
    | [s], [t], _, _ => by
      --> s t : Fin 3;  x✝¹ : [s].length = 1;  x✝ : [t].length = 1
      --> ⊢ ker (Rᴴ * R) [s] [t] = ker ((mulOp 1 fun w => ↑(if wt w = 2 then 0 else 1)) * 1) [s] [t]
      rw [ker_mulOp_mul, ker_mul, sum_words_one]
      --> ⊢ ∑ s_1, ker Rᴴ [s] [s_1] * ker R [s_1] [t] = ↑(if wt [s] = 2 then 0 else 1) * ker 1 [s] [t]
      simp only [ker_conjTranspose, R, ker_mask, ker_mat, ker_one, List.length_singleton, Fin.sum_univ_three]
      --> ⊢ ((((starRingEnd ℂ) (if wt [0] = wt [s] + 1 then 1 [0] [s] else 0) * if wt [0] = wt [t] + 1 then 1 [0] [t] else 0) + (starRingEnd ℂ) (if wt [1] = wt [s] + 1 then 1 [1] [s] else 0) * if wt [1] = wt [t] + 1 then 1 [1] [t] else 0) + (starRingEnd ℂ) (if wt [2] = wt [s] + 1 then 1 [2] [s] else 0) * if wt [2] = wt [t] + 1 then 1 [2] [t] else 0) = ↑(if wt [s] = 2 then 0 else 1) * if [s] = [t] then 1 else 0
      fin_cases s <;> fin_cases t <;> simp
  refine ⟨10 * ‖R‖ ^ 2, fun n hg => ?_⟩
  --> n : ℕ;  hg : Gapped (hb 0) (n + 2) γ
  --> ⊢ Problem.lowest (n + 2) 1 - Problem.lowest (n + 2) 0 ≤ 10 * ‖R‖ ^ 2
  have hB := isBond_hb 0
  --> hB : IsBond (hb 0)
  have hT := hB.isTVec_gs (n + 2)
  --> hT : IsTVec (gs (hb 0) (n + 2))
  have hQ := charge_gs hg hγ
  --> hQ : HasCharge (n + 2) (gs (hb 0) (n + 2))
  have hH := hB.ham_gs (n + 2)
  --> hH : ham (hb 0) (n + 2) ⊳ gs (hb 0) (n + 2) = ↑(E0 (hb 0) (n + 2)) • gs (hb 0) (n + 2)
  generalize gs (hb 0) (n + 2) = ψ at hT hQ hH
  --> ψ : Vec (n + 2);  hT : IsTVec ψ;  hQ : HasCharge (n + 2) ψ
  --> hH : ham (hb 0) (n + 2) ⊳ ψ = ↑(E0 (hb 0) (n + 2)) • ψ
  have h1 (f : Word → ℕ) (x) : ev (emb (n + 2) x (mulOp 1 (f ·) * 1)) ψ =
      ∑ w ∈ words (n + 2), f ((w.rotate x).take 1) * ‖amp ψ w‖ ^ 2 := by
    have : emb (n + 2) x (mulOp 1 (f ·) * 1) = mulOp _ (fun w => f ((w.rotate x).take 1)) * 1 := ext_ker fun u w hu hw => by
      --> u w : Word;  hu : List.length u = n + 2;  hw : List.length w = n + 2
      --> ⊢ ker … u w = ker ((mulOp (n + 2) fun w => …) * 1) u w
      rw [emb, ker_mat hu hw, ker_mulOp_mul, ker_mulOp_mul, ker_one hu, ker_one (by simp [hu]), ← mul_ite_zero, ← ite_and]
      --> ⊢ (↑(f (List.take 1 (List.rotate u x))) * if List.drop 1 (List.rotate u x) = List.drop 1 (List.rotate w x) ∧ List.take 1 (List.rotate u x) = List.take 1 (List.rotate w x) then 1 else 0) = ↑(f (List.take 1 (List.rotate u x))) * if u = w then 1 else 0
      refine congrArg _ (if_congr ⟨fun h => List.rotate_eq_rotate (n := x).1 ?_, by rintro rfl; simp⟩ rfl rfl)
      --> h : List.drop 1 (List.rotate u x) = List.drop 1 (List.rotate w x) ∧ List.take 1 (List.rotate u x) = List.take 1 (List.rotate w x)
      --> ⊢ List.rotate u x = List.rotate w x
      rw [← (u.rotate x).take_append_drop 1, h.1, h.2, List.take_append_drop]
    --> this : emb (n + 2) x ((mulOp 1 fun x => ↑(f x)) * 1) = (mulOp (n + 2) fun w => ↑(f (List.take 1 (List.rotate w x)))) * 1
    simp only [this]
    --> ⊢ ev ((mulOp (n + 2) fun w => …) * 1) ψ = ∑ w ∈ words (n + 2), ↑(f (List.take 1 (List.rotate w x))) * ‖amp ψ w‖ ^ 2
    simp only [ev, mul_one, inner_eq_amp, amp_mulOp_act, mul_left_comm (conj _), Complex.conj_mul']
    --> ⊢ (∑ x_1 ∈ words (n + 2), ↑(f (List.take 1 (List.rotate x_1 x))) * ↑‖amp ψ x_1‖ ^ 2).re = …
    norm_cast
  have h2 : 1 / 2 ≤ ‖emb (n + 2) 1 R ⊳ ψ‖ ^ 2 := by
    suffices (n + 2) * (1 / 2) * ‖ψ‖ ^ 2 ≤ ∑ x ∈ Finset.range (n + 2), ‖emb (n + 2) x R ⊳ ψ‖ ^ 2 from
      le_of_mul_le_mul_left (a := (n + 2 : ℝ)) (by simpa [hT.norm_emb_act _ 1, hT.1] using this) (by positivity)
    --> ⊢ (↑n + 2) * (1 / 2) * ‖ψ‖ ^ 2 ≤ ∑ x ∈ Finset.range (n + 2), ‖emb (n + 2) x R ⊳ ψ‖ ^ 2
    simp only [norm_act_sq, ← emb_conjTranspose, ← emb_mul, hR, h1]
    --> ⊢ (↑n + 2) * (1 / 2) * ‖ψ‖ ^ 2 ≤ ∑ x ∈ Finset.range (n + 2), ∑ w ∈ words (n + 2), ↑(if wt (List.take 1 (List.rotate w x)) = 2 then 0 else 1) * ‖amp ψ w‖ ^ 2
    rw [Finset.sum_comm, norm_sq_eq_amp, Finset.mul_sum, sum_toWord, sum_toWord]
    --> ⊢ ∑ s, (↑n + 2) * (1 / 2) * ‖amp ψ (toWord s)‖ ^ 2 ≤ ∑ s, ∑ x ∈ Finset.range (n + 2), ↑(if wt (List.take 1 (List.rotate (toWord s) x)) = 2 then 0 else 1) * ‖amp ψ (toWord s)‖ ^ 2
    refine Finset.sum_le_sum fun s _ => ?_
    --> s : ZMod (n + 2) → Fin 3;  x✝ : s ∈ Finset.univ
    --> ⊢ (↑n + 2) * (1 / 2) * ‖amp ψ (toWord s)‖ ^ 2 ≤ ∑ x ∈ Finset.range (n + 2), ↑(if wt (List.take 1 (List.rotate (toWord s) x)) = 2 then 0 else 1) * ‖amp ψ (toWord s)‖ ^ 2
    by_cases h : amp ψ (toWord s) = 0
    --> h : amp ψ (toWord s) = 0
    · simp [h]
    --> h : ¬amp ψ (toWord s) = 0
    rw [← Finset.sum_mul]
    --> ⊢ … ≤ (∑ i ∈ Finset.range (n + 2), ↑(if wt (List.take 1 (List.rotate (toWord s) i)) = 2 then 0 else 1)) * ‖amp ψ (toWord s)‖ ^ 2
    gcongr
    --> ⊢ (↑n + 2) * (1 / 2) ≤ ∑ i ∈ Finset.range (n + 2), …
    rw [show (n + 2 : ℝ) = ∑ x, (2 - s x : ℝ) by
      rw [Finset.sum_sub_distrib, ← Nat.cast_sum, ← wt_toWord, hQ _ h]; simp; ring, sum_zmod, Finset.sum_mul]
    --> ⊢ ∑ i ∈ Finset.range (n + 2), (2 - ↑↑(s ↑i)) * (1 / 2) ≤ …
    gcongr with x
    --> x : ℕ;  a✝ : x ∈ Finset.range (n + 2)
    --> ⊢ (2 - ↑↑(s ↑x)) * (1 / 2) ≤ ↑(if wt (List.take 1 (List.rotate (toWord s) x)) = 2 then 0 else 1)
    simp only [toWord_rotate, List.range_succ_eq_map, List.map, List.take, Nat.cast_zero, add_zero]
    --> ⊢ (2 - ↑↑(s ↑x)) * (1 / 2) ≤ ↑(if wt [s ↑x] = 2 then 0 else 1)
    generalize s x = a
    --> a : Fin 3  ⊢ (2 - ↑↑a) * (1 / 2) ≤ ↑(if wt [a] = 2 then 0 else 1)
    fin_cases a <;> norm_num
  have h3 : ‖ham (hb 0) (n + 2) * emb (n + 2) 1 R - emb (n + 2) 1 R * ham (hb 0) (n + 2)‖ ≤ 5 * ‖R‖ := by
    have (x : ℕ) : ‖emb (n + 2) x (hb 0) * emb (n + 2) 1 R - emb (n + 2) 1 R * emb (n + 2) x (hb 0)‖ ≤ 5 / 2 * ‖R‖ := by
      grw [norm_sub_le, norm_mul_le, norm_mul_le, norm_emb_le, norm_emb_le, hB.norm_le]; /-> ⊢ 6 / 5 * ‖R‖ + ‖R‖ * (6 / 5) ≤ 5 / 2 * ‖R‖ -/ linarith only [norm_nonneg R]
    rw [ham, Finset.sum_mul, Finset.mul_sum, ← Finset.sum_sub_distrib, Finset.sum_range_succ', Finset.sum_range_succ',
      Finset.sum_eq_zero fun x hx => sub_eq_zero.2 (emb_commute (by omega) (by simp at hx; omega) _ _).symm, zero_add]
    --> ⊢ ‖emb (n + 2) (0 + 1) (hb 0) * emb (n + 2) 1 R - emb (n + 2) 1 R * emb (n + 2) (0 + 1) (hb 0) + (emb (n + 2) 0 (hb 0) * emb (n + 2) 1 R - emb (n + 2) 1 R * emb (n + 2) 0 (hb 0))‖ ≤ 5 * ‖R‖
    grw [norm_add_le, this, this]; /-> ⊢ 5 / 2 * ‖R‖ + 5 / 2 * ‖R‖ ≤ 5 * ‖R‖ -/ linarith only
  have h4 : Problem.lowest (n + 2) 1 * ‖emb (n + 2) 1 R ⊳ ψ‖ ^ 2 ≤ _ := le_ev_of_unit fun c hc =>
    (lowest_spec (by omega) (by omega)).2 ⟨_, ⟨hc, (((raises_mask 1 _).emb _ 1).act hQ).smul c⟩, rfl⟩
  --> h4 : Problem.lowest (n + 2) 1 * ‖emb (n + 2) 1 R ⊳ ψ‖ ^ 2 ≤ ev (ham (hb 0) (n + 2)) (emb (n + 2) 1 R ⊳ ψ)
  have h5 := (Complex.re_le_norm _).trans ((norm_inner_act_le _ ψ (emb (n + 2) 1 R ⊳ ψ)).trans
    (mul_le_mul (norm_act_le_of_le (norm_emb_le ..) _) (mul_le_mul_of_nonneg_right h3 (norm_nonneg _)) (by positivity) (by positivity)))
  --> h5 : (⟪emb (n + 2) 1 R ⊳ ψ, (ham (hb 0) (n + 2) * emb (n + 2) 1 R - emb (n + 2) 1 R * ham (hb 0) (n + 2)) ⊳ ψ⟫_ℂ).re ≤ ‖R‖ * ‖ψ‖ * (5 * ‖R‖ * ‖ψ‖)
  rw [sub_act, mul_act, mul_act, hH, act_smul, inner_sub_right, inner_smul_right, inner_self_eq, Complex.sub_re, ← ev,
    Complex.re_ofReal_mul, Complex.ofReal_re, hT.1] at h5
  --> h5 : ev (ham (hb 0) (n + 2)) (emb (n + 2) 1 R ⊳ ψ) - E0 (hb 0) (n + 2) * ‖emb (n + 2) 1 R ⊳ ψ‖ ^ 2 ≤ ‖R‖ * 1 * (5 * ‖R‖ * 1)
  rw [lowest_zero (by omega) hg hγ]
  --> ⊢ Problem.lowest (n + 2) 1 - E0 (hb 0) (n + 2) ≤ 10 * ‖R‖ ^ 2
  exact le_of_mul_le_mul_right (by linarith only [h4, h5, mul_le_mul_of_nonneg_left h2 (sq_nonneg ‖R‖)]) (one_half_pos.trans_le h2)

theorem eventually_even {P : ℕ → Prop} (h : ∀ L, m ≤ L → P L) : ∀ᶠ n in .atTop, P (2 * n + 2) :=
  Filter.eventually_atTop.2 ⟨m, fun _ _ => h _ (by omega)⟩

end Asm

theorem Level.nonneg {b : Op 2} {L : ℕ} {w : ℝ} (h : Level b L w) (hB : IsBond b) : 0 ≤ w :=
  (hB.gapped_zero L).le_level hB h

variable {L0 : ℕ} {tiny lo hi x : ℝ}

theorem upper_of_levels (h : ∀ L, L0 ≤ L → Gapped (hb 0) L (1 / 10) ∧ ∃ w ≤ x, Level (hb Real.pi) L w) : Upper x := by
  refine Filter.limsup_le_of_le (Filter.isCoboundedUnder_le_of_eventually_le _ (x := 0) ?_) ?_ <;>
    filter_upwards [Asm.eventually_even h] with n ⟨hg, w, hw, h⟩
  --> n : ℕ;  hg : Gapped (hb 0) (2 * n + 2) (1 / 10);  w : ℝ;  hw : w ≤ x
  --> h : Level (hb Real.pi) (2 * n + 2) w
  --> ⊢ 0 ≤ Problem.lowest (2 * n + 2) 1 - Problem.lowest (2 * n + 2) 0
  · exact (Asm.level_gap (by omega) hg (by norm_num)).elim fun k h => h.nonneg (isBond_hb k)
  --> n : ℕ;  hg : Gapped (hb 0) (2 * n + 2) (1 / 10);  w : ℝ;  hw : w ≤ x
  --> h : Level (hb Real.pi) (2 * n + 2) w
  --> ⊢ Problem.lowest (2 * n + 2) 1 - Problem.lowest (2 * n + 2) 0 ≤ x
  · exact (Asm.gap_le_level (by omega) hg (by norm_num) (by simp [pow_add]) h).trans hw

theorem lower_of_levels (h : ∀ L, L0 ≤ L → Gapped (hb 0) L (1 / 10) ∧ ∀ k w, Level (hb k) L w → x ≤ w) : Lower x :=
  Filter.le_limsup_of_frequently_le
    ((Asm.eventually_even h).mono fun _ h => (Asm.level_gap (by omega) h.1 (by norm_num)).elim (h.2 · _)).frequently
    ((Asm.gap_bounded (γ := 1 / 10) (by norm_num)).imp fun _ hC =>
      Filter.eventually_map.2 ((Asm.eventually_even h).mono fun _ h => hC _ h.1))

theorem upper_of_finiteSize (hF : ∀ k, FiniteSize (hb k) L0 tiny) (h : ∃ w ≤ hi, Level (hb Real.pi) L0 w)
    (h1 : hi ≤ 0.5752) (hx : hi + tiny ≤ x) : Upper x := by
  obtain ⟨w, hw, h⟩ := h
  --> w : ℝ;  hw : w ≤ hi;  h : Level (hb Real.pi) L0 w
  exact upper_of_levels fun L hL =>
    ⟨(hF 0 L hL).1, ((hF _ L hL).2.2 w (hw.trans h1) h).imp fun w' h => ⟨by linarith [(abs_le.1 h.2).1], h.1⟩⟩

theorem lower_of_finiteSize (hF : ∀ k, FiniteSize (hb k) L0 tiny) (h : ∀ k w, Level (hb k) L0 w → lo ≤ w)
    (h1 : x ≤ 0.5752) (hx : x + tiny ≤ lo) : Lower x :=
  lower_of_levels fun L hL => ⟨(hF 0 L hL).1, fun k w hw => (le_total 0.5752 w).elim h1.trans fun h2 =>
    ((hF k L hL).2.1 w h2 hw).elim fun w' h3 => by linarith [h k w' h3.1, (abs_le.1 h3.2).1]⟩

end Gap
end
end

section -- Gap.AuTools
/-! Quadratic forms and contractions acting on some of the indices of a tensor (helper1). -/

namespace Gap.Au

theorem sum_pull {α β M : Type} [AddCommMonoid M] (s : Finset α) (t : Finset β) (f : α → M) (F : α → β → M)
    (h : ∀ i, f i = ∑ j ∈ t, F i j) : ∑ i ∈ s, f i = ∑ j ∈ t, ∑ i ∈ s, F i j := by
  simp only [h]; /-> ⊢ ∑ x ∈ s, ∑ j ∈ t, F x j = ∑ j ∈ t, ∑ i ∈ s, F i j -/ exact Finset.sum_comm

section Meta
open Lean Meta Elab Tactic

/-- Moves the `k`-th of some nested sums to the front. -/
def pullSum (e : Expr) : Nat → MetaM (Expr × Expr)
  | 0 => return (e, ← mkEqRefl e)
  | k + 1 => do
    let_expr Finset.sum α _ _ s f := e.consumeMData | throwError "not a sum: {e}"
    let (h, F, t) ← withLocalDeclD `i α fun i => do
      let (r, p) ← pullSum (f.beta #[i]) k
      let_expr Finset.sum _ _ _ t g := r.consumeMData | throwError "not a sum: {r}"
      return (← mkLambdaFVars #[i] p, ← mkLambdaFVars #[i] g, t)
    let p ← mkAppM ``sum_pull #[s, t, f, F, h]
    return (← Core.betaReduce (← inferType p).appArg!, p)

def pullSums (k l : Nat) : TacticM Unit := liftMetaTactic1 fun g => do
  let .app (.app r a) b := (← Core.betaReduce (← instantiateMVars (← g.getType))).consumeMData | failure
  let (a', p) ← pullSum a k
  let (b', q) ← pullSum b l
  g.replaceTargetEq (mkApp2 r a' b') (← mkCongr (← mkCongrArg r p) q)

/-- `pull_sum k l` moves sum number `k` on the left and number `l` on the right to the front. -/
scoped elab "pull_sum " k:num l:num : tactic => pullSums k.getNat l.getNat

/-- A hash of the set of argument slots in which the bound variable `i` occurs. -/
def slots (i : Nat) : Expr → UInt64
  | .app f a => slots i f ||| slots i a ||| if a == .bvar i then 1 <<< mixHash f.getAppFn.hash (hash f.getAppNumArgs) else 0
  | .lam _ _ b _ => slots (i + 1) b
  | .mdata _ e => slots i e
  | _ => 0

def sumSlots : Expr → List UInt64
  | .app f (.lam _ _ b _) => if f.isAppOf ``Finset.sum then slots 0 b :: sumSlots b else []
  | .mdata _ e => sumSlots e
  | e => if e.isAppOf ``Finset.sum then [0] else []

def matchSums (fin : TacticM Unit) : Nat → TacticM Unit
  | 0 => fin
  | n + 1 => do
    let .app (.app _ a) b := (← Core.betaReduce (← getMainTarget)).consumeMData | failure
    let s :: _ := sumSlots b | fin
    let (likely, rest) := (sumSlots a).zipIdx.partition (·.1 == s)
    (likely ++ rest).firstM fun (_, k) => do
      pullSums k 0
      evalTactic (← `(tactic| with_reducible_and_instances refine Finset.sum_congr rfl fun _ _ => ?_))
      matchSums fin n

/-- Proves that two nested sums are equal by trying all orders of summation, and `t` on the summands. -/
scoped elab "match_sums " t:tactic : tactic =>
  withoutRecover <| Term.withoutErrToSorry <| focus <| matchSums (do evalTactic t; done) 20

end Meta

/-- Strips sum number `k` on the left and number `l` on the right. -/
scoped macro "peel_sum " k:num l:num x:(ppSpace colGt rintroPat)* : tactic =>
  `(tactic| (pull_sum $k $l; (first | refine Finset.sum_le_sum ?_ | refine Finset.sum_congr rfl ?_); rintro $x*))

scoped macro "flat_sums" : tactic =>
  `(tactic| try simp only [Finset.mul_sum, Finset.sum_mul, map_sum, map_mul, Complex.conj_conj, Complex.conj_ofReal,
    Matrix.mul_apply, Finset.sum_product, Fintype.sum_prod_type])

scoped macro "sum_ring" : tactic => `(tactic| (flat_sums <;> match_sums ring1))

noncomputable section
open Matrix Finset
open scoped InnerProductSpace ComplexConjugate

variable {α β γ δ E F G : Type} [AddCommGroup E] [Module ℂ E] [AddCommGroup F] [Module ℂ F] [AddCommGroup G] [Module ℂ G]

@[fun_prop] def Lin (f : E → F) : Prop := ∀ (c : ℂ) x y, f (c • x + y) = c • f x + f y

@[fun_prop] theorem Lin.id : Lin fun x : E => x := fun _ _ _ => rfl
@[fun_prop] theorem Lin.comp {f : F → G} {g : E → F} (hf : Lin f) (hg : Lin g) : Lin fun x => f (g x) :=
  fun c x y => by simp only [hg c, hf c]
@[fun_prop] theorem Lin.apply (i : α) : Lin fun x : α → E => x i := fun _ _ _ => rfl
@[fun_prop] theorem Lin.pi {f : E → α → F} (h : ∀ i, Lin fun x => f x i) : Lin fun x i => f x i :=
  fun c x y => funext fun i => h i c x y
@[fun_prop] theorem Lin.sum {f : α → E → F} {s : Finset α} (h : ∀ i, Lin (f i)) : Lin fun x => ∑ i ∈ s, f i x :=
  fun c x y => by simp only [h _ c, sum_add_distrib, smul_sum]
@[fun_prop] theorem Lin.const_mul {f : E → ℂ} (a : ℂ) (h : Lin f) : Lin fun x => a * f x :=
  fun c x y => by simp only [h c, mul_add, mul_smul_comm]
@[fun_prop] theorem Lin.mul_const {f : E → ℂ} (a : ℂ) (h : Lin f) : Lin fun x => f x * a :=
  fun c x y => by simp only [h c, add_mul, smul_mul_assoc]
theorem Lin.eval {f : E → α → F} (h : Lin f) (i : α) : Lin fun x => f x i := (Lin.apply i).comp h

theorem Lin.exists {f : E → F} (h : Lin f) : ∃ g : E →ₗ[ℂ] F, f = g := by
  have h0 : f 0 = 0 := by simpa using h 1 0 0
  exact ⟨⟨⟨f, fun x y => by simpa using h 1 x y⟩, fun c x => by simpa [h0] using h c x 0⟩, rfl⟩

def Quad (Q : E → ℝ) : Prop := ∃ B : E →ₗ⋆[ℂ] E →ₗ[ℂ] ℂ, ∀ x, Q x = (B x x).re

/-- A positive quadratic form. -/
structure PQ (Q : E → ℝ) : Prop where
  quad : Quad Q
  nonneg : ∀ x, 0 ≤ Q x

variable {Q Q' : E → ℝ} {s : Finset α} {t : Finset β}

theorem re_conj_mul_self (z : ℂ) : (conj z * z).re = ‖z‖ ^ 2 := by
  rw [Complex.conj_mul']; /-> ⊢ (↑‖z‖ ^ 2).re = ‖z‖ ^ 2 -/ norm_cast

namespace Quad

theorem comp {f : F → E} (h : Quad Q) (hf : Lin f) : Quad fun x => Q (f x) := by
  obtain ⟨B, hB⟩ := h
  --> B : E →ₗ⋆[ℂ] E →ₗ[ℂ] ℂ;  hB : ∀ (x : E), Q x = ((B x) x).re
  obtain ⟨g, rfl⟩ := hf.exists
  --> g : F →ₗ[ℂ] E;  hf : Lin ⇑g  ⊢ Quad fun x => Q (g x)
  exact ⟨(B.comp g).compl₂ g, fun x => hB _⟩

theorem zero : Quad fun _ : E => 0 := ⟨0, by simp⟩

theorem add (h : Quad Q) (h' : Quad Q') : Quad fun x => Q x + Q' x := by
  obtain ⟨B, hB⟩ := h
  --> B : E →ₗ⋆[ℂ] E →ₗ[ℂ] ℂ;  hB : ∀ (x : E), Q x = ((B x) x).re
  obtain ⟨B', hB'⟩ := h'
  --> B' : E →ₗ⋆[ℂ] E →ₗ[ℂ] ℂ;  hB' : ∀ (x : E), Q' x = ((B' x) x).re
  exact ⟨B + B', by simp [hB, hB']⟩

theorem mul (h : Quad Q) (r : ℝ) : Quad fun x => r * Q x := by
  obtain ⟨B, hB⟩ := h
  --> B : E →ₗ⋆[ℂ] E →ₗ[ℂ] ℂ;  hB : ∀ (x : E), Q x = ((B x) x).re
  exact ⟨(r : ℂ) • B, by simp [hB]⟩

theorem sub (h : Quad Q) (h' : Quad Q') : Quad fun x => Q x - Q' x := by
  simpa [sub_eq_add_neg] using h.add (h'.mul (-1))

theorem sum {Q : α → E → ℝ} (h : ∀ i, Quad (Q i)) : Quad fun x => ∑ i ∈ s, Q i x := by
  choose B hB using h
  --> B : α → E →ₗ⋆[ℂ] E →ₗ[ℂ] ℂ;  hB : ∀ (i : α) (x : E), Q i x = (((B i) x) x).re
  exact ⟨∑ i ∈ s, B i, by simp [hB]⟩

theorem conj_mul {f g : E → ℂ} (hf : Lin f) (hg : Lin g) : Quad fun x => (conj (f x) * g x).re := by
  obtain ⟨f, rfl⟩ := hf.exists
  --> f : E →ₗ[ℂ] ℂ;  hf : Lin ⇑f
  obtain ⟨g, rfl⟩ := hg.exists
  --> g : E →ₗ[ℂ] ℂ;  hg : Lin ⇑g
  exact ⟨((innerₛₗ ℂ).comp f).compl₂ g, fun x => congrArg _ (mul_comm _ _)⟩

theorem smul (h : Quad Q) (c : ℂ) (x : E) : Q (c • x) = ‖c‖ ^ 2 * Q x := by
  obtain ⟨B, hB⟩ := h
  --> B : E →ₗ⋆[ℂ] E →ₗ[ℂ] ℂ;  hB : ∀ (x : E), Q x = ((B x) x).re
  rw [hB, hB, ← Complex.re_ofReal_mul, Complex.ofReal_pow, ← Complex.mul_conj', mul_assoc, map_smul,
    LinearMap.map_smulₛₗ]
  --> ⊢ (c • ((starRingEnd ℂ) c • B x) x).re = (c * ((starRingEnd ℂ) c * (B x) x)).re
  rfl

theorem const_mul {Q : (γ → ℂ) → ℝ} (h : Quad Q) (c : ℂ) (x : γ → ℂ) : Q (fun k => c * x k) = ‖c‖ ^ 2 * Q x :=
  h.smul c x

theorem mul_const {Q : (γ → ℂ) → ℝ} (h : Quad Q) (c : ℂ) (x : γ → ℂ) : Q (fun k => x k * c) = ‖c‖ ^ 2 * Q x := by
  simp only [mul_comm _ c, h.const_mul]

/-- Isometries on another index preserve every form. -/
theorem iso [Fintype β] [DecidableEq β] (h : Quad Q) {M : α → β → ℂ}
    (hM : ∀ j j', ∑ i ∈ s, conj (M i j) * M i j' = if j = j' then 1 else 0) (x : β → E) :
    ∑ i ∈ s, Q (∑ j, M i j • x j) = ∑ j, Q (x j) := by
  obtain ⟨B, hB⟩ := h
  --> B : E →ₗ⋆[ℂ] E →ₗ[ℂ] ℂ;  hB : ∀ (x : E), Q x = ((B x) x).re
  simp only [hB, ← Complex.re_sum]
  --> ⊢ (∑ i ∈ s, (B (∑ j, M i j • x j)) (∑ j, M i j • x j)).re = (∑ i, (B (x i)) (x i)).re
  congr 1
  --> ⊢ ∑ i ∈ s, (B (∑ j, M i j • x j)) (∑ j, M i j • x j) = ∑ i, (B (x i)) (x i)
  trans ∑ j, ∑ j', (∑ i ∈ s, conj (M i j) * M i j') * B (x j) (x j')
  --> ⊢ … = ∑ j, ∑ j', (∑ i ∈ s, (starRingEnd ℂ) (M i j) * M i j') * (B (x j)) (x j')
  · simp only [map_sum, LinearMap.sum_apply, LinearMap.map_smulₛₗ, LinearMap.smul_apply, smul_eq_mul, RingHom.id_apply]
    --> ⊢ ∑ x_1 ∈ s, ∑ x_2, M x_1 x_2 * ∑ x_3, (starRingEnd ℂ) (M x_1 x_3) * (B (x x_3)) (x x_2) = …
    sum_ring
  --> ⊢ ∑ j, ∑ j', (∑ i ∈ s, (starRingEnd ℂ) (M i j) * M i j') * (B (x j)) (x j') = ∑ i, (B (x i)) (x i)
  · simp [hM]

end Quad

namespace PQ

theorem comp {f : F → E} (h : PQ Q) (hf : Lin f) : PQ fun x => Q (f x) := ⟨h.1.comp hf, fun _ => h.2 _⟩

theorem sum {Q : α → E → ℝ} (h : ∀ i, PQ (Q i)) : PQ fun x => ∑ i ∈ s, Q i x :=
  ⟨.sum fun i => (h i).1, fun _ => sum_nonneg fun i _ => (h i).2 _⟩

theorem sq {f : E → ℂ} (hf : Lin f) : PQ fun x => ‖f x‖ ^ 2 :=
  ⟨by simpa only [re_conj_mul_self] using Quad.conj_mul hf hf, fun _ => sq_nonneg _⟩

theorem sub (h : PQ Q) (h' : PQ Q') (hle : ∀ x, Q' x ≤ Q x) : PQ fun x => Q x - Q' x :=
  ⟨h.1.sub h'.1, fun x => sub_nonneg.2 (hle x)⟩

theorem add_le (h : PQ Q) {x y : E} {a b : ℝ} (ha : 0 ≤ a) (hb : 0 ≤ b) (hx : Q x ≤ a ^ 2) (hy : Q y ≤ b ^ 2) :
    Q (x + y) ≤ (a + b) ^ 2 := by
  obtain ⟨B, hB⟩ := h.1
  --> B : E →ₗ⋆[ℂ] E →ₗ[ℂ] ℂ;  hB : ∀ (x : E), Q x = ((B x) x).re
  have key (r : ℝ) : Q ((r : ℂ) • x + y) = Q x * (r * r) + (B x y + B y x).re * r + Q y := by
    simp [hB, -Complex.coe_smul]; /-> ⊢ r * (r * ((B x) x).re + ((B x) y).re) + (r * ((B y) x).re + ((B y) y).re) = ((B x) x).re * (r * r) + (((B x) y).re + ((B y) x).re) * r + ((B y) y).re -/ ring
  have h1 := discrim_le_zero fun r => key r ▸ h.2 _
  --> h1 : discrim (Q x) ((B x) y + (B y) x).re (Q y) ≤ 0
  have h2 : (B x y + B y x).re ≤ 2 * a * b := by
    refine le_of_sq_le_sq ?_ (by positivity)
    --> ⊢ ((B x) y + (B y) x).re ^ 2 ≤ (2 * a * b) ^ 2
    unfold discrim at h1
    --> h1 : ((B x) y + (B y) x).re ^ 2 - 4 * Q x * Q y ≤ 0
    linarith [mul_le_mul hx hy (h.2 _) (sq_nonneg _)]
  have h3 := key 1
  --> h3 : Q (↑1 • x + y) = Q x * (1 * 1) + ((B x) y + (B y) x).re * 1 + Q y
  rw [Complex.ofReal_one, one_smul] at h3
  --> h3 : Q (x + y) = Q x * (1 * 1) + ((B x) y + (B y) x).re * 1 + Q y
  linarith

end PQ

/-- Proves that sums of squares, and of the given forms, of linear expressions are positive forms. -/
scoped syntax "pq" (ppSpace colGt term:max)? : tactic
scoped macro_rules
  | `(tactic| pq $h) => `(tactic| ((repeat with_reducible refine PQ.sum fun _ => ?_); exact PQ.comp $h (by fun_prop)))
  | `(tactic| pq) => `(tactic| ((repeat with_reducible refine PQ.sum fun _ => ?_); exact PQ.sq (by fun_prop)))

theorem cauchy (s : Finset α) (f g : α → ℂ) :
    ‖∑ i ∈ s, f i * g i‖ ^ 2 ≤ (∑ i ∈ s, ‖f i‖ ^ 2) * ∑ i ∈ s, ‖g i‖ ^ 2 := by
  refine le_trans ?_ (sum_mul_sq_le_sq_mul_sq ..)
  --> ⊢ ‖∑ i ∈ s, f i * g i‖ ^ 2 ≤ (∑ i ∈ s, ‖f i‖ * ‖g i‖) ^ 2
  gcongr
  --> ⊢ ‖∑ i ∈ s, f i * g i‖ ≤ ∑ i ∈ s, ‖f i‖ * ‖g i‖
  simpa using norm_sum_le s fun i => f i * g i

theorem cauchy_one {f : α → ℂ} (h : ∑ i ∈ s, ‖f i‖ ^ 2 ≤ 1) (g : α → ℂ) :
    ‖∑ i ∈ s, f i * g i‖ ^ 2 ≤ ∑ i ∈ s, ‖g i‖ ^ 2 :=
  (cauchy ..).trans (mul_le_of_le_one_left (by positivity) h)

/-- A linear contraction from `ℓ²(t)` to `ℓ²(s)`. -/
structure Ctr (s : Finset α) (t : Finset β) (Φ : (β → ℂ) → α → ℂ) : Prop where
  lin : Lin Φ
  le : ∀ x, ∑ i ∈ s, ‖Φ x i‖ ^ 2 ≤ ∑ j ∈ t, ‖x j‖ ^ 2

/-- `exists_sqrt` without the functional calculus, which is slow to replay. -/
theorem exists_gram [Fintype β] [DecidableEq β] {X : Matrix β β ℂ} (hX : X.IsHermitian) (h : ∀ v, 0 ≤ ev X v) :
    ∃ Y : Matrix β β ℂ, X = Yᴴ * Y := by
  obtain ⟨B, hB⟩ := exists_joint_basis (fun _ : Unit => X) (fun _ => hX) fun _ _ => rfl
  --> B : OrthonormalBasis β ℂ (EuclideanSpace ℂ β);  hB : ∀ (i : β) (a : Unit), ∃ c, X ⊳ B i = c • B i
  refine ⟨.of fun r j => √(ev X (B r)) * conj (B r j), ext fun j j' => ?_⟩
  --> j j' : β
  --> ⊢ X j j' = ((of fun r j => ↑√(ev X (B r)) * (starRingEnd ((fun x => ℂ) j)) ((B r).ofLp j))ᴴ * of fun r j => ↑√(ev X (B r)) * (starRingEnd ((fun x => ℂ) j)) ((B r).ofLp j)) j j'
  rw [show X j j' = (X ⊳ EuclideanSpace.single j' 1) j by simp [act_apply], ← B.sum_repr' (EuclideanSpace.single ..), act_sum,
    WithLp.ofLp_sum, Finset.sum_apply]
  --> ⊢ ∑ c, (X ⊳ ⟪B c, EuclideanSpace.single j' 1⟫_ℂ • B c).ofLp j = …
  refine sum_congr rfl fun r _ => ?_
  --> r : β;  x✝ : r ∈ univ
  --> ⊢ (X ⊳ ⟪B r, EuclideanSpace.single j' 1⟫_ℂ • B r).ofLp j = (fun j_1 => … j j_1) r * (fun j => of (fun r j => …) j j') r
  obtain ⟨c, hc⟩ := hB r ()
  --> c : ℂ;  hc : X ⊳ B r = c • B r
  have : c = √(ev X (B r)) * √(ev X (B r)) := by
    rw [← Complex.ofReal_mul, Real.mul_self_sqrt (h _), ← inner_act_self hX, hc]; /-> ⊢ c = ⟪B r, c • B r⟫_ℂ -/ simp
  simp [hc, this, EuclideanSpace.inner_single_right]; /-> ⊢ (starRingEnd ℂ) ((B r).ofLp j') * (↑√(ev X (B r)) * ↑√(ev X (B r)) * (B r).ofLp j) = ↑√(ev X (B r)) * (B r).ofLp j * (↑√(ev X (B r)) * (starRingEnd ℂ) ((B r).ofLp j')) -/ ring

theorem exists_complete [Fintype β] [DecidableEq β] {M : α → β → ℂ}
    (h : ∀ x : β → ℂ, ∑ i ∈ s, ‖∑ j, M i j * x j‖ ^ 2 ≤ ∑ j, ‖x j‖ ^ 2) :
    ∃ R : β → β → ℂ, ∀ j j', ∑ i ∈ s, conj (M i j) * M i j' + ∑ r, conj (R r j) * R r j' = if j = j' then 1 else 0 := by
  let N : Matrix s β ℂ := .of fun i j => M i j
  obtain ⟨R, hR⟩ := exists_gram (X := 1 - Nᴴ * N) (isHermitian_one.sub (isHermitian_conjTranspose_mul_self _)) fun v => by
    --> v : EuclideanSpace ℂ β  ⊢ 0 ≤ ev (1 - Nᴴ * N) v
    rw [ev_sub, ev_one, ← norm_act_sq, sub_nonneg, EuclideanSpace.norm_sq_eq, EuclideanSpace.norm_sq_eq]
    --> ⊢ ∑ i, ‖(N ⊳ v).ofLp i‖ ^ 2 ≤ ∑ i, ‖v.ofLp i‖ ^ 2
    exact (sum_coe_sort s _).trans_le (h v)
  --> R : Matrix β β ℂ;  hR : 1 - Nᴴ * N = Rᴴ * R
  refine ⟨R, fun j j' => ?_⟩
  --> j j' : β
  rw [← sum_coe_sort]
  --> ⊢ ∑ i, (starRingEnd ℂ) (M (↑i) j) * M (↑i) j' + ∑ r, (starRingEnd ℂ) (R r j) * R r j' = if j = j' then 1 else 0
  exact (congrFun₂ (sub_eq_iff_eq_add'.1 hR) j j').symm

theorem adj_le {M : α → β → ℂ} (h : ∀ x : β → ℂ, ∑ i ∈ s, ‖∑ j ∈ t, M i j * x j‖ ^ 2 ≤ ∑ j ∈ t, ‖x j‖ ^ 2) (y : α → ℂ) :
    ∑ j ∈ t, ‖∑ i ∈ s, conj (M i j) * y i‖ ^ 2 ≤ ∑ i ∈ s, ‖y i‖ ^ 2 := by
  have key (x : β → ℂ) :
      ∑ i ∈ s, conj (y i) * ∑ j ∈ t, M i j * x j = ∑ j ∈ t, conj (∑ i ∈ s, conj (M i j) * y i) * x j := by sum_ring
  have h1 := (cauchy s (fun i => conj (y i)) _).trans
    (mul_le_mul_of_nonneg_left (h fun j => ∑ i ∈ s, conj (M i j) * y i) (by positivity))
  --> h1 : ‖∑ i ∈ s, (starRingEnd ℂ) (y i) * ∑ j ∈ t, M i j * ∑ i ∈ s, (starRingEnd ℂ) (M i j) * y i‖ ^ 2 ≤ (∑ i ∈ s, ‖(starRingEnd ℂ) (y i)‖ ^ 2) * ∑ j ∈ t, ‖∑ i ∈ s, (starRingEnd ℂ) (M i j) * y i‖ ^ 2
  simp only [key, Complex.conj_mul', Complex.norm_conj, ← Complex.ofReal_pow, ← Complex.ofReal_sum, Complex.norm_real,
    Real.norm_eq_abs, sq_abs] at h1
  --> h1 : (∑ i ∈ t, ‖∑ i_1 ∈ s, (starRingEnd ℂ) (M i_1 i) * y i_1‖ ^ 2) ^ 2 ≤ (∑ x ∈ s, ‖y x‖ ^ 2) * ∑ i ∈ t, ‖∑ i_1 ∈ s, (starRingEnd ℂ) (M i_1 i) * y i_1‖ ^ 2
  have : 0 ≤ ∑ i ∈ s, ‖y i‖ ^ 2 := by positivity
  nlinarith

namespace Ctr
variable {Φ : (β → ℂ) → α → ℂ}

theorem comp {u : Finset γ} {Ψ : (γ → ℂ) → β → ℂ} (h : Ctr s t Φ) (h' : Ctr t u Ψ) : Ctr s u fun x => Φ (Ψ x) :=
  ⟨h.1.comp h'.1, fun _ => (h.2 _).trans (h'.2 _)⟩

theorem matrix (h : Ctr s t Φ) : ∃ M : α → β → ℂ, ∀ i ∈ s, ∀ x, Φ x i = ∑ j ∈ t, M i j * x j := by
  classical
  obtain ⟨g, rfl⟩ := h.1.exists
  --> g : (β → ℂ) →ₗ[ℂ] α → ℂ;  h : Ctr s t ⇑g  ⊢ ∃ M, ∀ i ∈ s, ∀ (x : β → ℂ), g x i = ∑ j ∈ t, M i j * x j
  refine ⟨fun i j => g (Pi.single j 1) i, fun i hi x => ?_⟩
  --> i : α;  hi : i ∈ s;  x : β → ℂ  ⊢ g x i = ∑ j ∈ t, (fun i j => g (Pi.single j 1) i) i j * x j
  have h1 := (single_le_sum (fun _ _ => sq_nonneg _) hi).trans (h.2 (x - ∑ j ∈ t, x j • Pi.single j 1))
  --> h1 : ‖g (x - ∑ j ∈ t, x j • Pi.single j 1) i‖ ^ 2 ≤ ∑ j ∈ t, ‖(x - ∑ j ∈ t, x j • Pi.single j 1) j‖ ^ 2
  rw [sum_eq_zero (M := ℝ) fun j hj => by simp [Pi.single_apply, hj]] at h1
  --> h1 : ‖g (x - ∑ j ∈ t, x j • Pi.single j 1) i‖ ^ 2 ≤ 0
  simpa [sub_eq_zero, mul_comm] using h1

theorem adj (h : Ctr s t Φ) :
    ∃ Ψ, Ctr t s Ψ ∧ ∀ x y, ∑ i ∈ s, conj (y i) * Φ x i = ∑ j ∈ t, conj (Ψ y j) * x j := by
  obtain ⟨M, hM⟩ := h.matrix
  --> M : α → β → ℂ;  hM : ∀ i ∈ s, ∀ (x : β → ℂ), Φ x i = ∑ j ∈ t, M i j * x j
  refine ⟨fun y j => ∑ i ∈ s, conj (M i j) * y i, ⟨by fun_prop, adj_le ?_⟩, fun x y => ?_⟩
  --> ⊢ ∀ (x : β → ℂ), ∑ i ∈ s, ‖∑ j ∈ t, M i j * x j‖ ^ 2 ≤ ∑ j ∈ t, ‖x j‖ ^ 2
  · simpa +contextual only [hM] using h.2
  --> x : β → ℂ;  y : α → ℂ
  --> ⊢ … = ∑ j ∈ t, (starRingEnd ℂ) ((fun y j => ∑ i ∈ s, (starRingEnd ℂ) (M i j) * y i) y j) * x j
  · simp +contextual only [hM]; /-> ⊢ ∑ x_1 ∈ s, (starRingEnd ℂ) (y x_1) * ∑ j ∈ t, M x_1 j * x j = ∑ x_1 ∈ t, (starRingEnd ℂ) (∑ i ∈ s, (starRingEnd ℂ) (M i x_1) * y i) * x x_1 -/ sum_ring

/-- Contractions on another index decrease every positive form. -/
theorem mono (h : Ctr s t Φ) {Q : (γ → ℂ) → ℝ} (hQ : PQ Q) (x : β → γ → ℂ) :
    ∑ i ∈ s, Q (fun k => Φ (fun j => x j k) i) ≤ ∑ j ∈ t, Q (x j) := by
  classical
  obtain ⟨M, hM⟩ := h.matrix
  --> M : α → β → ℂ;  hM : ∀ i ∈ s, ∀ (x : β → ℂ), Φ x i = ∑ j ∈ t, M i j * x j
  simp only [← sum_coe_sort t] at hM ⊢
  --> hM : ∀ i ∈ s, ∀ (x : β → ℂ), Φ x i = ∑ i_1, M i ↑i_1 * x ↑i_1
  --> ⊢ (∑ i ∈ s, Q fun k => Φ (fun j => x j k) i) ≤ ∑ i, Q (x ↑i)
  obtain ⟨R, hR⟩ := exists_complete (s := s) (M := fun i (j : t) => M i j) fun y => by
    --> y : ↥t → ℂ  ⊢ ∑ i ∈ s, ‖∑ j, M i ↑j * y j‖ ^ 2 ≤ ∑ j, ‖y j‖ ^ 2
    have := h.2 (Function.extend Subtype.val y 0)
    --> this : ∑ i ∈ s, ‖Φ (Function.extend Subtype.val y 0) i‖ ^ 2 ≤ ∑ j ∈ t, ‖Function.extend Subtype.val y 0 j‖ ^ 2
    simpa +contextual only [hM, ← sum_coe_sort t, Subtype.val_injective.extend_apply] using this
  --> R : ↥t → ↥t → ℂ
  --> hR : ∀ (j j' : ↥t), ∑ i ∈ s, (starRingEnd ℂ) (M i ↑j) * M i ↑j' + ∑ r, (starRingEnd ℂ) (R r j) * R r j' = if j = j' then 1 else 0
  rw [← hQ.1.iso (β := t) (s := s.disjSum univ) (M := Sum.elim (fun i j => M i j) R)
    (by simpa only [sum_disjSum, Sum.elim_inl, Sum.elim_inr] using hR), sum_disjSum]
  --> ⊢ … ≤ ∑ x_1 ∈ s, Q (∑ j, ((fun i j => M i ↑j) ⊕ᵥ R) (Sum.inl x_1) j • x ↑j) + ∑ x_1, Q (∑ j, ((fun i j => M i ↑j) ⊕ᵥ R) (Sum.inr x_1) j • x ↑j)
  refine le_add_of_le_of_nonneg (sum_le_sum fun i hi => le_of_eq ?_) (sum_nonneg fun _ _ => hQ.2 _)
  --> i : α;  hi : i ∈ s
  --> ⊢ (Q fun k => Φ (fun j => x j k) i) = Q (∑ j, ((fun i j => M i ↑j) ⊕ᵥ R) (Sum.inl i) j • x ↑j)
  congr 1; ext k; /-> k : γ  ⊢ Φ (fun j => x j k) i = (∑ j, ((fun i j => M i ↑j) ⊕ᵥ R) (Sum.inl i) j • x ↑j) k -/ simp [hM i hi]

/-- The union bound for contractions on different indices. -/
theorem union {s' : Finset γ} {t' : Finset δ} {Ψ : (δ → ℂ) → γ → ℂ} (h : Ctr s t Φ) (h' : Ctr s' t' Ψ)
    (x : β → δ → ℂ) :
    ∑ i ∈ s, ∑ l ∈ t', ‖Φ (fun j => x j l) i‖ ^ 2 + ∑ j ∈ t, ∑ k ∈ s', ‖Ψ (x j) k‖ ^ 2 ≤
      ∑ j ∈ t, ∑ l ∈ t', ‖x j l‖ ^ 2 + ∑ i ∈ s, ∑ k ∈ s', ‖Ψ (fun l => Φ (fun j => x j l) i) k‖ ^ 2 := by
  have := h.mono (PQ.sub (by pq) (.sum fun k => .sq (h'.1.eval k)) h'.2) x
  --> this : ∑ i ∈ s, (∑ j ∈ t', ‖(fun k => Φ (fun j => x j k) i) j‖ ^ 2 - ∑ i_1 ∈ s', ‖Ψ (fun k => Φ (fun j => x j k) i) i_1‖ ^ 2) ≤ ∑ j ∈ t, (∑ j_1 ∈ t', ‖x j j_1‖ ^ 2 - ∑ i ∈ s', ‖Ψ (x j) i‖ ^ 2)
  simp only [sum_sub_distrib] at this
  --> this : ∑ x_1 ∈ s, ∑ x_2 ∈ t', ‖Φ (fun j => x j x_2) x_1‖ ^ 2 - ∑ x_1 ∈ s, ∑ i ∈ s', ‖Ψ (fun k => Φ (fun j => x j k) x_1) i‖ ^ 2 ≤ ∑ x_1 ∈ t, ∑ j ∈ t', ‖x x_1 j‖ ^ 2 - ∑ x_1 ∈ t, ∑ i ∈ s', ‖Ψ (x x_1) i‖ ^ 2
  linarith

end Ctr

end
end Gap.Au
end

section -- Gap.AuFid
/-! Fidelity with arbitrary environments (helper1). -/

noncomputable section
namespace Gap.Au
open Finset
open scoped ComplexConjugate

variable {α β β' γ δ : Type} {sys : Finset γ} {s : Finset α} {t : Finset β} {t' : Finset β'} {g : α → γ → ℂ}
  {x : β → γ → ℂ} {x' : β' → γ → ℂ} {p p' : ℝ}

theorem amp_vect_mem {n : ℕ} {f : Word → ℂ} {w : Word} (h : w ∈ words n) : amp (vect n f) w = f w :=
  amp_vect (mem_words.1 h)

theorem ker_mat_mem {m n : ℕ} {k : Word → Word → ℂ} {u w : Word} (hu : u ∈ words m) (h : w ∈ words n) :
    ker (mat m n k) u w = k u w := ker_mat (mem_words.1 hu) (mem_words.1 h)

theorem norm_sq_re_im (z : ℂ) : ‖z‖ ^ 2 = z.re * z.re + z.im * z.im := Complex.sq_norm z

theorem exists_unit (s : Finset α) (ξ : α → ℂ) :
    ∃ c : α → ℂ, ∑ i ∈ s, ‖c i‖ ^ 2 ≤ 1 ∧ ∑ i ∈ s, c i * ξ i = √(∑ i ∈ s, ‖ξ i‖ ^ 2) := by
  have h : 0 ≤ ∑ i ∈ s, ‖ξ i‖ ^ 2 := by positivity
  refine ⟨fun i => conj (ξ i) / √(∑ i ∈ s, ‖ξ i‖ ^ 2), ?_, ?_⟩
  --> ⊢ ∑ i ∈ s, ‖(fun i => (starRingEnd ℂ) (ξ i) / ↑√(∑ i ∈ s, ‖ξ i‖ ^ 2)) i‖ ^ 2 ≤ 1
  · simpa [div_pow, ← sum_div, Real.sq_sqrt h] using div_self_le_one _
  --> ⊢ ∑ i ∈ s, (fun i => (starRingEnd ℂ) (ξ i) / ↑√(∑ i ∈ s, ‖ξ i‖ ^ 2)) i * ξ i = ↑√(∑ i ∈ s, ‖ξ i‖ ^ 2)
  · simp only [div_mul_eq_mul_div, Complex.conj_mul', ← sum_div]
    --> ⊢ (∑ i ∈ s, ↑‖ξ i‖ ^ 2) / ↑√(∑ i ∈ s, ‖ξ i‖ ^ 2) = ↑√(∑ i ∈ s, ‖ξ i‖ ^ 2)
    norm_cast
    --> ⊢ (∑ i ∈ s, ‖ξ i‖ ^ 2) / √(∑ i ∈ s, ‖ξ i‖ ^ 2) = √(∑ i ∈ s, ‖ξ i‖ ^ 2)
    exact Real.div_sqrt

/-- The fidelity of `g` and `x` on their second index is at least `p`. -/
structure GFid (sys : Finset γ) (s : Finset α) (g : α → γ → ℂ) (t : Finset β) (x : β → γ → ℂ) (p : ℝ) : Prop where
  left : ∑ i ∈ s, ∑ k ∈ sys, ‖g i k‖ ^ 2 ≤ 1
  right : ∑ j ∈ t, ∑ k ∈ sys, ‖x j k‖ ^ 2 ≤ 1
  nonneg : 0 ≤ p
  ex : ∃ Φ, Ctr s t Φ ∧ p ≤ (∑ i ∈ s, ∑ k ∈ sys, conj (g i k) * Φ (fun j => x j k) i).re

theorem Ctr.le₂ {Φ} (h : Ctr s t Φ) (sys : Finset γ) (x : β → γ → ℂ) :
    ∑ i ∈ s, ∑ k ∈ sys, ‖Φ (fun j => x j k) i‖ ^ 2 ≤ ∑ j ∈ t, ∑ k ∈ sys, ‖x j k‖ ^ 2 := by
  peel_sum 1 1 k -
  --> k : γ  ⊢ ∑ i ∈ s, ‖Φ (fun j => x j k) i‖ ^ 2 ≤ ∑ i ∈ t, ‖x i k‖ ^ 2
  exact h.2 _

namespace GFid

theorem mono (h : GFid sys s g t x p) (h0 : 0 ≤ p') (hp : p' ≤ p) : GFid sys s g t x p' :=
  ⟨h.1, h.2, h0, h.4.imp fun _ h => ⟨h.1, hp.trans h.2⟩⟩

theorem symm (h : GFid sys s g t x p) : GFid sys t x s g p := by
  obtain ⟨Φ, hΦ, hp⟩ := h.4
  --> Φ : (β → ℂ) → α → ℂ;  hΦ : Ctr s t Φ
  --> hp : p ≤ (∑ i ∈ s, ∑ k ∈ sys, (starRingEnd ℂ) (g i k) * Φ (fun j => x j k) i).re
  obtain ⟨Ψ, hΨ, e⟩ := hΦ.adj
  --> Ψ : (α → ℂ) → β → ℂ;  hΨ : Ctr t s Ψ
  --> e : ∀ (x : β → ℂ) (y : α → ℂ), ∑ i ∈ s, (starRingEnd ℂ) (y i) * Φ x i = ∑ j ∈ t, (starRingEnd ℂ) (Ψ y j) * x j
  refine ⟨h.2, h.1, h.3, Ψ, hΨ, hp.trans_eq ?_⟩
  --> ⊢ (∑ i ∈ s, ∑ k ∈ sys, (starRingEnd ℂ) (g i k) * Φ (fun j => x j k) i).re = (∑ i ∈ t, ∑ k ∈ sys, (starRingEnd ℂ) (x i k) * Ψ (fun j => g j k) i).re
  rw [sum_comm, ← Complex.conj_re]
  --> ⊢ ((starRingEnd ℂ) (∑ y ∈ sys, ∑ x_1 ∈ s, (starRingEnd ℂ) (g x_1 y) * Φ (fun j => x j y) x_1)).re = …
  simp only [e]
  --> ⊢ ((starRingEnd ℂ) (∑ x_1 ∈ sys, ∑ j ∈ t, (starRingEnd ℂ) (Ψ (fun i => g i x_1) j) * x j x_1)).re = …
  congr 1
  --> ⊢ (starRingEnd ℂ) … = ∑ i ∈ t, …
  sum_ring

theorem of_weight (o : Finset δ) (Φ : (β → ℂ) → δ → α → ℂ) (hl : Lin Φ)
    (hΦ : ∀ y, ∑ i ∈ s, ∑ l ∈ o, ‖Φ y l i‖ ^ 2 ≤ ∑ j ∈ t, ‖y j‖ ^ 2)
    (hg : ∑ i ∈ s, ∑ k ∈ sys, ‖g i k‖ ^ 2 ≤ 1) (hx : ∑ j ∈ t, ∑ k ∈ sys, ‖x j k‖ ^ 2 ≤ 1)
    (hp : p ≤ ∑ l ∈ o, ‖∑ i ∈ s, ∑ k ∈ sys, conj (g i k) * Φ (fun j => x j k) l i‖ ^ 2) :
    GFid sys s g t x √p := by
  obtain ⟨c, hc, e⟩ := exists_unit o fun l => ∑ i ∈ s, ∑ k ∈ sys, conj (g i k) * Φ (fun j => x j k) l i
  --> c : δ → ℂ;  hc : ∑ i ∈ o, ‖c i‖ ^ 2 ≤ 1
  --> e : ∑ i ∈ o, c i * ∑ i_1 ∈ s, ∑ k ∈ sys, (starRingEnd ℂ) (g i_1 k) * Φ (fun j => x j k) i i_1 = ↑√(∑ i ∈ o, ‖∑ i_1 ∈ s, ∑ k ∈ sys, (starRingEnd ℂ) (g i_1 k) * Φ (fun j => x j k) i i_1‖ ^ 2)
  refine ⟨hg, hx, by positivity, fun y i => ∑ l ∈ o, c l * Φ y l i,
    ⟨.pi fun i => .sum fun l => ((hl.eval l).eval i).const_mul _,
      fun y => (sum_le_sum fun i _ => cauchy_one hc _).trans (hΦ y)⟩, (Real.sqrt_le_sqrt hp).trans_eq ?_⟩
  --> ⊢ √(∑ l ∈ o, ‖∑ i ∈ s, ∑ k ∈ sys, (starRingEnd ℂ) (g i k) * Φ (fun j => x j k) l i‖ ^ 2) = (∑ i ∈ s, ∑ k ∈ sys, (starRingEnd ℂ) (g i k) * (fun y i => ∑ l ∈ o, c l * Φ y l i) (fun j => x j k) i).re
  rw [← Complex.ofReal_re √_, ← e]
  --> ⊢ (∑ i ∈ o, c i * ∑ i_1 ∈ s, ∑ k ∈ sys, (starRingEnd ℂ) (g i_1 k) * Φ (fun j => x j k) i i_1).re = …
  congr 1
  --> ⊢ ∑ i ∈ o, … = ∑ i ∈ s, …
  sum_ring

theorem sq_le (h : GFid sys s g t x p) : p ^ 2 ≤ ∑ i ∈ s, ∑ k ∈ sys, ‖g i k‖ ^ 2 := by
  obtain ⟨Φ, hΦ, hp⟩ := h.4
  --> Φ : (β → ℂ) → α → ℂ;  hΦ : Ctr s t Φ
  --> hp : p ≤ (∑ i ∈ s, ∑ k ∈ sys, (starRingEnd ℂ) (g i k) * Φ (fun j => x j k) i).re
  have h0 := h.3
  --> h0 : 0 ≤ p
  have h1 := cauchy (s ×ˢ sys) (fun k => conj (g k.1 k.2)) fun k => Φ (fun j => x j k.2) k.1
  --> h1 : ‖∑ i ∈ s ×ˢ sys, (starRingEnd ℂ) (g i.1 i.2) * Φ (fun j => x j i.2) i.1‖ ^ 2 ≤ (∑ i ∈ s ×ˢ sys, ‖(starRingEnd ℂ) (g i.1 i.2)‖ ^ 2) * ∑ i ∈ s ×ˢ sys, ‖Φ (fun j => x j i.2) i.1‖ ^ 2
  simp only [sum_product, Complex.norm_conj] at h1
  --> h1 : ‖∑ x_1 ∈ s, ∑ x_2 ∈ sys, (starRingEnd ℂ) (g x_1 x_2) * Φ (fun j => x j x_2) x_1‖ ^ 2 ≤ (∑ x ∈ s, ∑ x_1 ∈ sys, ‖g x x_1‖ ^ 2) * ∑ x_1 ∈ s, ∑ x_2 ∈ sys, ‖Φ (fun j => x j x_2) x_1‖ ^ 2
  grw [hp.trans (Complex.re_le_norm _), h1, hΦ.le₂, h.2, mul_one]

theorem le_one (h : GFid sys s g t x p) : p ≤ 1 := (sq_le_one_iff₀ h.3).1 (h.sq_le.trans h.1)

theorem form_le (h : GFid sys s g t x p) {Y : (γ → ℂ) → ℝ} (hY : PQ Y) {K a d : ℝ} (hK : 0 ≤ K) (ha : 0 ≤ a)
    (hd : 0 ≤ d) (hYK : ∀ z, Y z ≤ K * ∑ k ∈ sys, ‖z k‖ ^ 2) (hpd : K * (1 - p ^ 2) ≤ d ^ 2)
    (hx : ∑ j ∈ t, Y (x j) ≤ a ^ 2) : ∑ i ∈ s, Y (g i) ≤ (a + d) ^ 2 := by
  obtain ⟨Φ, hΦ, hp⟩ := h.4
  --> Φ : (β → ℂ) → α → ℂ;  hΦ : Ctr s t Φ
  --> hp : p ≤ (∑ i ∈ s, ∑ k ∈ sys, (starRingEnd ℂ) (g i k) * Φ (fun j => x j k) i).re
  have hS : PQ fun z : α → γ → ℂ => ∑ i ∈ s, Y (z i) := by pq hY
  rw [← add_sub_cancel (fun i k => p * Φ (fun j => x j k) i) g]
  --> ⊢ ∑ i ∈ s, Y (((fun i k => ↑p * Φ (fun j => x j k) i) + (g - fun i k => ↑p * Φ (fun j => x j k) i)) i) ≤ (a + d) ^ 2
  refine hS.add_le ha hd ?_ ((sum_le_sum fun i _ => hYK _).trans (le_trans ?_ hpd))
  --> ⊢ (∑ i ∈ s, Y fun k => ↑p * Φ (fun j => x j k) i) ≤ a ^ 2
  · simp only [hY.1.const_mul, ← mul_sum, Complex.norm_of_nonneg h.3]
    --> ⊢ (p ^ 2 * ∑ i ∈ s, Y fun k => Φ (fun j => x j k) i) ≤ a ^ 2
    exact (mul_le_of_le_one_left (hS.2 _) (pow_le_one₀ h.3 h.le_one)).trans ((hΦ.mono hY x).trans hx)
  --> ⊢ ∑ i ∈ s, K * ∑ k ∈ sys, ‖(g - fun i k => ↑p * Φ (fun j => x j k) i) i k‖ ^ 2 ≤ K * (1 - p ^ 2)
  · have key (a b : ℂ) : ‖a - p * b‖ ^ 2 = ‖a‖ ^ 2 + p ^ 2 * ‖b‖ ^ 2 + -2 * p * (conj a * b).re := by
      simp [norm_sq_re_im]; /-> ⊢ (a.re - p * b.re) * (a.re - p * b.re) + (a.im - p * b.im) * (a.im - p * b.im) = a.re * a.re + a.im * a.im + p ^ 2 * (b.re * b.re + b.im * b.im) + -(2 * p * (a.re * b.re + a.im * b.im)) -/ ring
    simp only [Pi.sub_apply, key, sum_add_distrib, ← mul_sum, ← Complex.re_sum]
    --> ⊢ K * (∑ x ∈ s, ∑ x_1 ∈ sys, ‖g x x_1‖ ^ 2 + p ^ 2 * ∑ i ∈ s, ∑ i_1 ∈ sys, ‖Φ (fun j => x j i_1) i‖ ^ 2 + -2 * p * (∑ i ∈ s, ∑ i_1 ∈ sys, (starRingEnd ℂ) (g i i_1) * Φ (fun j => x j i_1) i).re) ≤ K * (1 - p ^ 2)
    gcongr K * ?_
    --> ⊢ … + … ≤ 1 - p ^ 2
    linarith [h.1, mul_le_mul_of_nonneg_left ((hΦ.le₂ sys x).trans h.2) (sq_nonneg p), mul_le_mul_of_nonneg_left hp h.3]

theorem tri (h : GFid sys s g t x p) (h' : GFid sys s g t' x' p') (u v : ℝ) {r} (u0 : 0 < u) (v0 : 0 < v) (r0 : 0 ≤ r)
    (hr : u ^ 2 + v ^ 2 + 2 * u * v * r ≤ (u * p + v * p') ^ 2) : GFid sys t x t' x' r := by
  obtain ⟨Φ, hΦ, hp⟩ := h.4
  --> Φ : (β → ℂ) → α → ℂ;  hΦ : Ctr s t Φ
  --> hp : p ≤ (∑ i ∈ s, ∑ k ∈ sys, (starRingEnd ℂ) (g i k) * Φ (fun j => x j k) i).re
  obtain ⟨Φ', hΦ', hp'⟩ := h'.4
  --> Φ' : (β' → ℂ) → α → ℂ;  hΦ' : Ctr s t' Φ'
  --> hp' : p' ≤ (∑ i ∈ s, ∑ k ∈ sys, (starRingEnd ℂ) (g i k) * Φ' (fun j => x' j k) i).re
  obtain ⟨Ψ, hΨ, e⟩ := hΦ.adj
  --> Ψ : (α → ℂ) → β → ℂ;  hΨ : Ctr t s Ψ
  --> e : ∀ (x : β → ℂ) (y : α → ℂ), ∑ i ∈ s, (starRingEnd ℂ) (y i) * Φ x i = ∑ j ∈ t, (starRingEnd ℂ) (Ψ y j) * x j
  have e' (x y) : ∑ j ∈ t, conj (x j) * Ψ y j = ∑ i ∈ s, conj (Φ x i) * y i := by
    simpa [mul_comm] using congrArg conj (e x y).symm
  refine ⟨h.2, h'.2, r0, _, hΨ.comp hΦ', ?_⟩
  --> ⊢ r ≤ (∑ i ∈ t, ∑ k ∈ sys, (starRingEnd ℂ) (x i k) * Ψ (Φ' fun j => x' j k) i).re
  rw [sum_comm]
  --> ⊢ r ≤ (∑ y ∈ sys, ∑ x_1 ∈ t, (starRingEnd ℂ) (x x_1 y) * Ψ (Φ' fun j => x' j y) x_1).re
  simp only [e']
  --> ⊢ r ≤ (∑ x_1 ∈ sys, ∑ i ∈ s, (starRingEnd ℂ) (Φ (fun j => x j x_1) i) * Φ' (fun j => x' j x_1) i).re
  rw [sum_comm]
  --> ⊢ r ≤ (∑ y ∈ s, ∑ x_1 ∈ sys, (starRingEnd ℂ) (Φ (fun j => x j x_1) y) * Φ' (fun j => x' j x_1) y).re
  have key (S : ℝ) (g a c : ℂ) : 2 * S * (u * (conj g * a).re + v * (conj g * c).re) ≤
      u ^ 2 * ‖a‖ ^ 2 + v ^ 2 * ‖c‖ ^ 2 + S ^ 2 * ‖g‖ ^ 2 + 2 * u * v * (conj a * c).re := by
    simp only [norm_sq_re_im, Complex.mul_re, Complex.conj_re, Complex.conj_im]
    --> ⊢ 2 * S * (u * (g.re * a.re - -g.im * a.im) + v * (g.re * c.re - -g.im * c.im)) ≤ u ^ 2 * (a.re * a.re + a.im * a.im) + v ^ 2 * (c.re * c.re + c.im * c.im) + S ^ 2 * (g.re * g.re + g.im * g.im) + 2 * u * v * (a.re * c.re - -a.im * c.im)
    linarith only [sq_nonneg (u * a.re + v * c.re - S * g.re), sq_nonneg (u * a.im + v * c.im - S * g.im)]
  have := h.3
  --> this : 0 ≤ p
  have := h'.3
  --> this : 0 ≤ p'
  have h1 := sum_le_sum (s := s) fun i _ => sum_le_sum (s := sys) fun k _ =>
    key (u * p + v * p') (g i k) (Φ (fun j => x j k) i) (Φ' (fun j => x' j k) i)
  --> h1 : ∑ i ∈ s, ∑ i_1 ∈ sys, 2 * (u * p + v * p') * (u * ((starRingEnd ℂ) (g i i_1) * Φ (fun j => x j i_1) i).re + v * ((starRingEnd ℂ) (g i i_1) * Φ' (fun j => x' j i_1) i).re) ≤ ∑ i ∈ s, ∑ i_1 ∈ sys, (u ^ 2 * ‖Φ (fun j => x j i_1) i‖ ^ 2 + v ^ 2 * ‖Φ' (fun j => x' j i_1) i‖ ^ 2 + (u * p + v * p') ^ 2 * ‖g i i_1‖ ^ 2 + 2 * u * v * ((starRingEnd ℂ) (Φ (fun j => x j i_1) i) * Φ' (fun j => x' j i_1) i).re)
  simp only [sum_add_distrib, ← mul_sum, ← Complex.re_sum] at h1
  grw [← hp, ← hp', hΦ.le₂, hΦ'.le₂, h.1, h.2, h'.2] at h1
  --> h1 : 2 * (u * p + v * p') * (u * p + v * p') ≤ u ^ 2 * 1 + v ^ 2 * 1 + (u * p + v * p') ^ 2 * 1 + 2 * u * v * (∑ i ∈ s, ∑ i_1 ∈ sys, … * Φ' (fun j => x' j i_1) i).re
  exact le_of_mul_le_mul_left (by linarith only [h1, hr]) (mul_pos u0 v0)

theorem trans (h : GFid sys s g t x p) (h' : GFid sys s g t' x' p') (hS : 1 < p ^ 2 + p' ^ 2) :
    GFid sys t x t' x' (p ^ 2 + p' ^ 2 - 1) := by
  refine h.tri h' p p' ?_ ?_ ?_ ?_ <;> linarith [mul_nonneg (sq_nonneg (p - p')) (sub_pos.2 hS).le, h.le_one, h'.le_one,
    mul_le_of_le_one_left h.3 h.le_one, mul_le_of_le_one_left h'.3 h'.le_one]

end GFid
end Gap.Au
end
end

section -- Gap.AuForm
/-! Forms on amplitude functions, partial traces, and the decoding of matrix products (helper1). -/

noncomputable section
namespace Gap.Au
open Matrix Finset
open scoped Matrix.Norms.L2Operator InnerProductSpace ComplexConjugate

abbrev Amp := Word → ℂ

def nw (n : ℕ) (f : Amp) : ℝ := ∑ w ∈ words n, ‖f w‖ ^ 2

/-- `Q`, with `n` sites traced out on the left. -/
def tl (n : ℕ) (Q : Amp → ℝ) (f : Amp) : ℝ := ∑ u ∈ words n, Q fun w => f (u ++ w)

/-- `Q`, with `n` sites traced out on the right. -/
def tr (n : ℕ) (Q : Amp → ℝ) (f : Amp) : ℝ := ∑ v ∈ words n, Q fun w => f (w ++ v)

/-- The energy of `n` bonds. -/
def eo (b : Op 2) (n : ℕ) (f : Amp) : ℝ := ev (hamOpen b (n + 1)) (vect (n + 1) f)

variable {Q Q' : Amp → ℝ} {f g : Amp} {n n' d m L : ℕ} {b : Op 2}

theorem pq_nw (n : ℕ) : PQ (nw n) := by unfold nw; /-> ⊢ PQ fun f => ∑ w ∈ words n, ‖f w‖ ^ 2 -/ pq
protected theorem Quad.tl (h : Quad Q) (n : ℕ) : Quad (tl n Q) := .sum fun _ => h.comp (by fun_prop)
protected theorem Quad.tr (h : Quad Q) (n : ℕ) : Quad (tr n Q) := .sum fun _ => h.comp (by fun_prop)
protected theorem PQ.tl (h : PQ Q) (n : ℕ) : PQ (tl n Q) := by unfold tl; /-> ⊢ PQ fun f => ∑ u ∈ words n, Q fun w => f (u ++ w) -/ pq h
protected theorem PQ.tr (h : PQ Q) (n : ℕ) : PQ (tr n Q) := by unfold tr; /-> ⊢ PQ fun f => ∑ v ∈ words n, Q fun w => f (w ++ v) -/ pq h

@[simp] theorem tl_zero : tl 0 Q = Q := by ext; /-> x✝ : Amp  ⊢ tl 0 Q x✝ = Q x✝ -/ simp [tl]
@[simp] theorem tr_zero : tr 0 Q = Q := by ext; /-> x✝ : Amp  ⊢ tr 0 Q x✝ = Q x✝ -/ simp [tr]
theorem tl_tl : tl n (tl n' Q) = tl (n + n') Q := by ext; /-> x✝ : Amp  ⊢ tl n (tl n' Q) x✝ = tl (n + n') Q x✝ -/ simp [tl, sum_words_add]
theorem tr_tr : tr n (tr n' Q) = tr (n' + n) Q := by ext; /-> x✝ : Amp  ⊢ tr n (tr n' Q) x✝ = tr (n' + n) Q x✝ -/ simpa [tr, sum_words_add] using sum_comm
theorem tr_tl : tr n' (tl n Q) = tl n (tr n' Q) := by ext; /-> x✝ : Amp  ⊢ tr n' (tl n Q) x✝ = tl n (tr n' Q) x✝ -/ simpa [tr, tl] using sum_comm
theorem tl_nw : tl n (nw n') = nw (n + n') := by ext; /-> x✝ : Amp  ⊢ tl n (nw n') x✝ = nw (n + n') x✝ -/ simp [tl, nw, sum_words_add]
theorem tr_nw : tr n (nw n') = nw (n' + n) := by ext; /-> x✝ : Amp  ⊢ tr n (nw n') x✝ = nw (n' + n) x✝ -/ simpa [tr, nw, sum_words_add] using sum_comm
theorem tl_add : tl n (fun f => Q f + Q' f) = fun f => tl n Q f + tl n Q' f := funext fun _ => sum_add_distrib
theorem tr_add : tr n (fun f => Q f + Q' f) = fun f => tr n Q f + tr n Q' f := funext fun _ => sum_add_distrib
theorem tl_sub : tl n (fun f => Q f - Q' f) = fun f => tl n Q f - tl n Q' f := funext fun _ => sum_sub_distrib ..
theorem tr_sub : tr n (fun f => Q f - Q' f) = fun f => tr n Q f - tr n Q' f := funext fun _ => sum_sub_distrib ..
theorem tl_mul (r : ℝ) : tl n (fun f => r * Q f) = fun f => r * tl n Q f := funext fun _ => (mul_sum ..).symm
theorem tr_mul (r : ℝ) : tr n (fun f => r * Q f) = fun f => r * tr n Q f := funext fun _ => (mul_sum ..).symm
theorem tl_mono (h : ∀ f, Q f ≤ Q' f) (n f) : tl n Q f ≤ tl n Q' f := sum_le_sum fun _ _ => h _
theorem tr_mono (h : ∀ f, Q f ≤ Q' f) (n f) : tr n Q f ≤ tr n Q' f := sum_le_sum fun _ _ => h _

theorem nw_amp {φ : Vec L} (h : IsTVec φ) (hn : n = L) : nw n (amp φ) = 1 := by
  rw [hn, nw, ← norm_sq_eq_amp, h.1, one_pow]

theorem vect_congr (h : ∀ w, w.length = n → f w = g w) : vect n f = vect n g :=
  ext_amp fun w hw => by simp [hw, h]

theorem quad_eo (b : Op 2) (n : ℕ) : Quad (eo b n) := by
  unfold eo
  --> ⊢ Quad fun f => ev (hamOpen b (n + 1)) (vect (n + 1) f)
  simp only [ev, inner_eq_sum, act_apply, vect_apply, Complex.re_sum]
  --> ⊢ Quad fun f => ∑ i, ((starRingEnd ℂ) (f ↑i) * ∑ j, hamOpen b (n + 1) i j * f ↑j).re
  exact .sum fun _ => .conj_mul (by fun_prop) (by fun_prop)

theorem eo_congr (h : ∀ w, w.length = n + 1 → f w = g w) : eo b n f = eo b n g := congrArg (ev _) (vect_congr h)

@[simp] theorem eo_zero : eo b 0 f = 0 := by simp [eo, hamOpen]

theorem eo_one : eo b 1 f = ev b (vect 2 f) := by simp [eo, hamOpen]

theorem abs_eo_le (hB : IsBond b) (n f) : |eo b n f| ≤ n * (6 / 5) * nw (n + 1) f := by
  rw [nw, ← norm_sq_vect]
  --> ⊢ |eo b n f| ≤ ↑n * (6 / 5) * ‖vect (n + 1) f‖ ^ 2
  grw [eo, abs_ev_le, norm_hamOpen_le, hB.norm_le]

theorem sum_ev_emb (x d : ℕ) (h : L = x + (n + 1) + d) (φ : Vec L) :
    ∑ y ∈ range n, ev (emb L (x + y) b) φ = tl x (tr d (eo b n)) (amp φ) := by
  rw [← ev_sum]
  --> ⊢ ev (∑ a ∈ range n, emb L (x + a) b) φ = tl x (tr d (eo b n)) (amp φ)
  erw [← emb_hamOpen (n := n + 1) (by omega)]
  --> ⊢ ev (emb L x (hamOpen b (n + 1))) φ = tl x (tr d (eo b n)) (amp φ)
  simp only [ev_emb_eq_slice d h, slice, tl, tr, eo, List.append_assoc]

theorem sum_ev_vect (x d : ℕ) (h : L = x + (n + 1) + d) (f : Amp) :
    ∑ y ∈ range n, ev (emb L (x + y) b) (vect L f) = tl x (tr d (eo b n)) f := by
  rw [sum_ev_emb x d h]
  --> ⊢ tl x (tr d (eo b n)) (amp (vect L f)) = tl x (tr d (eo b n)) f
  exact sum_words_congr fun u hu => sum_words_congr fun v hv => eo_congr fun w hw => amp_vect (by simp; /-> u : Word;  hu : List.length u = x;  v : Word;  hv : List.length v = d;  w : Word;  hw : List.length w = n + 1  ⊢ List.length u + (List.length w + List.length v) = L -/ omega)

theorem eo_add (n n' : ℕ) (f) : eo b (n + n') f = tr n' (eo b n) f + tl n (eo b n') f := by
  rw [eo, hamOpen, ev_sum, Nat.add_sub_cancel, sum_range_add, sum_ev_vect n 0 (by omega)]
  --> ⊢ ∑ x ∈ range n, ev (emb (n + n' + 1) x b) (vect (n + n' + 1) f) + tl n (tr 0 (eo b n')) f = tr n' (eo b n) f + tl n (eo b n') f
  simpa using sum_ev_vect (L := n + n' + 1) (n := n) (b := b) 0 n' (by omega) f

theorem tr_eo {φ : Vec L} (hφ : IsTVec φ) (h : L = n + 1 + d) {e : ℝ} (he : ev (ham b L) φ ≤ L * e) :
    tr d (eo b n) (amp φ) ≤ n * e := by
  have h1 (x) : ev (emb L x b) φ ≤ e := le_of_mul_le_mul_left (hφ.ev_ham b x ▸ he) (by rw [h]; /-> x : ℕ  ⊢ 0 < ↑(n + 1 + d) -/ positivity)
  rw [← tl_zero (Q := tr _ _), ← sum_ev_emb 0 d (by omega)]
  --> ⊢ ∑ y ∈ range n, ev (emb L (0 + y) b) φ ≤ ↑n * e
  simpa using sum_le_sum (s := range n) fun x _ => h1 x

theorem exists_phase {φ : Vec L} (hφ : IsTVec φ) (n : ℕ) :
    ∃ τ : ℂ, ‖τ‖ = 1 ∧ ∀ u w : Word, u.length = n → amp φ (w ++ u) = τ * amp φ (u ++ w) := by
  obtain ⟨t, ht⟩ := hφ.2
  --> t : ℂ;  ht : shift L ⊳ φ = t • φ
  refine ⟨t ^ n, by simp [norm_eig_of_isometry (shift_isometry L) ht hφ.ne_zero], ?_⟩
  --> ⊢ ∀ (u w : Word), List.length u = n → amp φ (w ++ u) = t ^ n * amp φ (u ++ w)
  rintro u w rfl
  --> u w : Word  ⊢ amp φ (w ++ u) = t ^ List.length u * amp φ (u ++ w)
  rw [← amp_smul, ← pow_act_of_eig ht, amp_shift_pow_act, List.rotate_append_length_eq]

theorem tl_eq_tr {φ : Vec L} (hφ : IsTVec φ) (hQ : Quad Q) (n : ℕ) : tl n Q (amp φ) = tr n Q (amp φ) := by
  obtain ⟨τ, h1, h⟩ := exists_phase hφ n
  --> τ : ℂ;  h1 : ‖τ‖ = 1;  h : ∀ (u w : Word), List.length u = n → amp φ (w ++ u) = τ * amp φ (u ++ w)
  exact sum_words_congr fun u hu => by simp only [h u _ hu, hQ.const_mul, h1, one_pow, one_mul]

/-! ### Matrix products -/

variable {ι κ : Type} [Fintype ι] [DecidableEq ι] [Fintype κ] {A B : Fin 3 → Matrix ι ι ℂ} {s : ι → ℝ}
  {F F' F'' : Word → Matrix ι ι ℂ}

@[simp] theorem wp_nil : wprod A [] = 1 := rfl
theorem wp_cons (t w) : wprod A (t :: w) = A t * wprod A w := rfl
theorem wp_append (u w) : wprod A (u ++ w) = wprod A u * wprod A w := by simp [wprod]

/-- The product with `B` at position `x`. -/
def ins (A B : Fin 3 → Matrix ι ι ℂ) : ℕ → Word → Matrix ι ι ℂ
  | _, [] => 1
  | 0, t :: w => B t * wprod A w
  | x + 1, t :: w => A t * ins A B x w

theorem ins_self (x : ℕ) : ins A A x = wprod A := by
  funext w
  --> w : Word  ⊢ ins A A x w = wprod A w
  induction w generalizing x <;> cases x <;> simp [ins, wp_cons, *]

theorem ins_append_right {u : Word} (h : u.length = n) (x w) : ins A B (n + x) (u ++ w) = wprod A u * ins A B x w := by
  subst h
  --> ⊢ ins A B (List.length u + x) (u ++ w) = wprod A u * ins A B x w
  induction u <;> simp [ins, wp_cons, Nat.succ_add, mul_assoc, *]

theorem ins_append_left {u : Word} {x : ℕ} (h : x < u.length) (w) : ins A B x (u ++ w) = ins A B x u * wprod A w := by
  induction u generalizing x <;> cases x <;> simp_all [ins, wp_append, mul_assoc]

def gg (s : ι → ℝ) (X : Matrix ι ι ℂ) (a c : ι) : ℂ := X a c / s a
def ch (s : ι → ℝ) (X : Matrix ι ι ℂ) (a c : ι) : ℂ := X a c * s c

def dec (s : ι → ℝ) (n : ℕ) (F : Word → Matrix ι ι ℂ) (f : Amp) (a c : ι) : ℂ :=
  ∑ w ∈ words n, conj (gg s (F w) a c) * f w

def wgt (s : ι → ℝ) (n : ℕ) (F : Word → Matrix ι ι ℂ) (f : Amp) : ℝ := ∑ a, ∑ c, ‖dec s n F f a c‖ ^ 2

def enc (s : ι → ℝ) (A : Fin 3 → Matrix ι ι ℂ) (X : ι × ι → ℂ) (w : Word) : ℂ := ∑ a, ∑ c, gg s (wprod A w) a c * X (a, c)

def pr (n : ℕ) (F : Word → Matrix ι ι ℂ) (y : ι → Amp) (c : ι) : ℂ := ∑ u ∈ words n, ∑ a, conj (F u a c) * y a u

/-- The weight of the matrix product form on `n` sites of a ring. -/
def pw (s : ι → ℝ) (A : Fin 3 → Matrix ι ι ℂ) (n : ℕ) (φ : Vec L) : ℝ := tr (L - n) (wgt s n (wprod A)) (amp φ)

theorem pq_wgt (s : ι → ℝ) (n F) : PQ (wgt s n F) := by unfold wgt dec; /-> ⊢ PQ fun f => ∑ a, ∑ c, ‖∑ w ∈ words n, (starRingEnd ℂ) (gg s (F w) a c) * f w‖ ^ 2 -/ pq

theorem pw_eq {φ : Vec L} (hφ : IsTVec φ) {x : ℕ} (h : x + n + d = L) :
    tl x (tr d (wgt s n (wprod A))) (amp φ) = pw s A n φ := by
  rw [tl_eq_tr hφ ((pq_wgt ..).1.tr _), tr_tr, pw]
  --> ⊢ tr (d + x) (wgt s n (wprod A)) (amp φ) = tr (L - n) (wgt s n (wprod A)) (amp φ)
  congr; /-> ⊢ d + x = L - n -/ omega

theorem pr_add (h : ∀ u ∈ words n, ∀ w, F'' (u ++ w) = F u * F' w) (y c) :
    pr (n + n') F'' y c = pr n' F' (fun a w => pr n F (fun a u => y a (u ++ w)) a) c := by
  simp +contextual only [pr, sum_words_add, h]
  --> ⊢ ∑ x ∈ words n, ∑ x_1 ∈ words n', ∑ x_2, (starRingEnd ℂ) ((F x * F' x_1) x_2 c) * y x_2 (x ++ x_1) = ∑ x ∈ words n', ∑ x_1, (starRingEnd ℂ) (F' x x_1 c) * ∑ x_2 ∈ words n, ∑ x_3, (starRingEnd ℂ) (F x_2 x_3 x_1) * y x_3 (x_2 ++ x)
  sum_ring

theorem dec_add (h : ∀ u ∈ words n, ∀ w, F'' (u ++ w) = F u * F' w) (f a c) :
    dec s (n + n') F'' f a c = pr n' F' (fun b w => dec s n F (fun u => f (u ++ w)) a b) c := by
  simp +contextual only [pr, dec, gg, div_eq_mul_inv, sum_words_add, h]
  --> ⊢ ∑ x ∈ words n, ∑ x_1 ∈ words n', (starRingEnd ℂ) ((F x * F' x_1) a c * (↑(s a))⁻¹) * f (x ++ x_1) = ∑ x ∈ words n', ∑ x_1, (starRingEnd ℂ) (F' x x_1 c) * ∑ x_2 ∈ words n, (starRingEnd ℂ) (F x_2 a x_1 * (↑(s a))⁻¹) * f (x_2 ++ x)
  sum_ring

/-- The squared norm of `A ⋯ A x`. -/
def gen (A : Fin 3 → Matrix ι ι ℂ) (n : ℕ) (x : ι → ℂ) : ℝ := ∑ u ∈ words n, ∑ a, ‖(wprod A u *ᵥ x) a‖ ^ 2

theorem gen_zero (x) : gen A 0 x = ∑ a, ‖x a‖ ^ 2 := by simp [gen]

theorem gen_add (n n' x) : gen A (n + n') x = ∑ u ∈ words n, gen A n' (wprod A u *ᵥ x) := by
  simp only [gen, add_comm n, sum_words_add, wp_append, mulVec_mulVec]
  --> ⊢ ∑ x_1 ∈ words n', ∑ x_2 ∈ words n, ∑ x_3, ‖((wprod A x_1 * wprod A x_2) *ᵥ x) x_3‖ ^ 2 = ∑ u ∈ words n, ∑ x_1 ∈ words n', ∑ x_2, ‖((wprod A x_1 * wprod A u) *ᵥ x) x_2‖ ^ 2
  exact sum_comm

theorem gen_le {r : ℝ} (hr : 0 ≤ r) (h : ∀ x, gen A 1 x ≤ r * gen A 0 x) (n x) : gen A n x ≤ r ^ n * gen A 0 x := by
  induction n with
  --> ⊢ gen A 0 x ≤ r ^ 0 * gen A 0 x
  | zero => simp
  --> ih : gen A n x ≤ r ^ n * gen A 0 x  ⊢ gen A (n + 1) x ≤ r ^ (n + 1) * gen A 0 x
  | succ n ih => grw [gen_add, sum_le_sum fun _ _ => h _, ← mul_sum, ← gen_add, add_zero, ih, pow_succ', mul_assoc]

theorem le_gen {r : ℝ} (hr : 0 ≤ r) (h : ∀ x, r * gen A 0 x ≤ gen A 1 x) (n x) : r ^ n * gen A 0 x ≤ gen A n x := by
  induction n with
  --> ⊢ r ^ 0 * gen A 0 x ≤ gen A 0 x
  | zero => simp
  --> ih : r ^ n * gen A 0 x ≤ gen A n x  ⊢ r ^ (n + 1) * gen A 0 x ≤ gen A (n + 1) x
  | succ n ih => grw [gen_add, ← sum_le_sum fun _ _ => h _, ← mul_sum, ← gen_add, add_zero, ← ih, pow_succ', mul_assoc]

structure Mps (m : ℕ) (A : Fin 3 → Matrix ι ι ℂ) (s : ι → ℝ) : Prop where
  s_ne : ∀ a, (s a : ℂ) ≠ 0
  s_sum : ∑ a, ‖(s a : ℂ)‖ ^ 2 ≤ 1
  gen_one : ∀ x, gen A 1 x ≤ 1 * gen A 0 x
  mix : Ctr (words m) univ (enc s A)

namespace Mps
variable (h : Mps m A s)
include h

theorem gg_mul (X Y Z : Matrix ι ι ℂ) (a c) :
    gg s (X * (Y * Z)) a c = ∑ β, ∑ ν, gg s X a β * ch s Y β ν * gg s Z ν c := by
  simp only [gg, ch, Matrix.mul_apply, Finset.mul_sum, sum_div]
  --> ⊢ ∑ x, ∑ i, X a x * (Y x i * Z i c) / ↑(s a) = ∑ β, ∑ ν, X a β / ↑(s a) * (Y β ν * ↑(s ν)) * (Z ν c / ↑(s ν))
  congr! 2
  --> a✝¹ : x✝¹ ∈ univ;  a✝ : x✝ ∈ univ
  --> ⊢ X a x✝¹ * (Y x✝¹ x✝ * Z x✝ c) / ↑(s a) = X a x✝¹ / ↑(s a) * (Y x✝¹ x✝ * ↑(s x✝)) * (Z x✝ c / ↑(s x✝))
  field_simp [h.s_ne]

theorem trace_mul (X Y : Matrix ι ι ℂ) : (X * Y).trace = ∑ a, ∑ c, ch s X a c * gg s Y c a := by
  simp only [gg, ch, mul_apply, trace, diag_apply]
  --> ⊢ ∑ i, ∑ j, X i j * Y j i = ∑ a, ∑ c, X a c * ↑(s c) * (Y c a / ↑(s c))
  match_sums field_simp [h.s_ne]

theorem pr_eq (y c) : pr n F y c = ∑ a, s a * dec s n F (y a) a c := by
  simp only [pr, dec, gg, mul_sum, map_div₀, Complex.conj_ofReal]
  --> ⊢ ∑ u ∈ words n, ∑ a, (starRingEnd ℂ) (F u a c) * y a u = ∑ x, ∑ i ∈ words n, ↑(s x) * ((starRingEnd ℂ) (F i x c) / ↑(s x) * y x i)
  match_sums field_simp [h.s_ne]

theorem pr_le_wgt (n F y) : ∑ c, ‖pr n F y c‖ ^ 2 ≤ ∑ a, wgt s n F (y a) := by
  simp only [h.pr_eq]
  --> ⊢ ∑ x, ‖∑ a, ↑(s a) * dec s n F (y a) a x‖ ^ 2 ≤ ∑ a, wgt s n F (y a)
  refine (sum_le_sum fun c _ => cauchy_one h.s_sum _).trans ?_
  --> ⊢ ∑ i, ∑ i_1, ‖dec s n F (y i_1) i_1 i‖ ^ 2 ≤ ∑ a, wgt s n F (y a)
  peel_sum 1 0 a ha
  --> a : ι;  ha : a ∈ univ  ⊢ ∑ i, ‖dec s n F (y a) a i‖ ^ 2 ≤ wgt s n F (y a)
  exact single_le_sum (f := fun b => ∑ c, ‖dec s n F (y a) b c‖ ^ 2) (fun _ _ => by positivity) ha

theorem pr_le (n y) : ∑ c, ‖pr n (wprod A) y c‖ ^ 2 ≤ ∑ a, nw n (y a) := by
  have := adj_le (s := words n ×ˢ univ) (t := univ) (M := fun p c => wprod A p.1 p.2 c)
    (fun x => by simpa [sum_product, gen, mulVec, dotProduct, one_apply] using gen_le zero_le_one h.gen_one n x) fun p => y p.2 p.1
  --> this : ∑ j, ‖∑ i ∈ words n ×ˢ univ, (starRingEnd ℂ) (wprod A i.1 i.2 j) * y i.2 i.1‖ ^ 2 ≤ ∑ i ∈ words n ×ˢ univ, ‖y i.2 i.1‖ ^ 2
  simp only [sum_product] at this
  --> this : ∑ x, ‖∑ x_1 ∈ words n, ∑ x_2, (starRingEnd ℂ) (wprod A x_1 x_2 x) * y x_2 x_1‖ ^ 2 ≤ ∑ x ∈ words n, ∑ x_1, ‖y x_1 x‖ ^ 2
  exact this.trans_eq sum_comm

theorem wgt_le (f) : wgt s m (wprod A) f ≤ nw m f := by
  have := adj_le (s := words m) (t := univ) (M := fun w (p : ι × ι) => gg s (wprod A w) p.1 p.2)
    (fun x => by simpa only [enc, Fintype.sum_prod_type] using h.mix.2 x) f
  --> this : ∑ j, ‖∑ i ∈ words m, (starRingEnd ℂ) (gg s (wprod A i) j.1 j.2) * f i‖ ^ 2 ≤ ∑ i ∈ words m, ‖f i‖ ^ 2
  rwa [Fintype.sum_prod_type] at this

theorem ctr_dec : Ctr univ (words m) fun f (p : ι × ι) => dec s m (wprod A) f p.1 p.2 :=
  ⟨by unfold dec; fun_prop, fun f => (Fintype.sum_prod_type _).trans_le (h.wgt_le f)⟩

theorem dec_mono {γ : Type} {Y : (γ → ℂ) → ℝ} (hY : PQ Y) (x : Word → γ → ℂ) :
    ∑ a, ∑ c, Y (fun k => dec s m (wprod A) (fun w => x w k) a c) ≤ ∑ w ∈ words m, Y (x w) := by
  simpa only [Fintype.sum_prod_type] using h.ctr_dec.mono hY x

theorem dec_dec_le (x : Word → Word → ℂ) :
    ∑ a, ∑ c, ∑ a', ∑ c', ‖dec s m (wprod A) (fun w' => dec s m (wprod A) (fun w => x w w') a c) a' c'‖ ^ 2 ≤
      ∑ w ∈ words m, ∑ w' ∈ words m, ‖x w w'‖ ^ 2 :=
  (h.dec_mono (pq_wgt s m _) x).trans (sum_le_sum fun _ _ => h.wgt_le _)

theorem chi_le (n) : ∑ u ∈ words n, ∑ a, ∑ c, ‖ch s (wprod A u) a c‖ ^ 2 ≤ 1 := by
  refine le_trans ?_ h.s_sum
  --> ⊢ ∑ u ∈ words n, ∑ a, ∑ c, ‖ch s (wprod A u) a c‖ ^ 2 ≤ ∑ a, ‖↑(s a)‖ ^ 2
  peel_sum 2 0 c -
  --> c : ι  ⊢ ∑ i ∈ words n, ∑ i_1, ‖ch s (wprod A i) i_1 c‖ ^ 2 ≤ ‖↑(s c)‖ ^ 2
  have := gen_le zero_le_one h.gen_one n (Pi.single c (s c))
  --> this : gen A n (Pi.single c ↑(s c)) ≤ 1 ^ n * gen A 0 (Pi.single c ↑(s c))
  rw [gen_zero, sum_eq_single c (by simp +contextual) (by simp)] at this
  --> this : gen A n (Pi.single c ↑(s c)) ≤ 1 ^ n * ‖Pi.single c (↑(s c)) c‖ ^ 2
  simpa [gen, ch] using this

end Mps
end Gap.Au
end
end

section -- Gap.Cert
/-! The rough certificate (what the numerics must supply), and the notions in which its consequences are stated. -/

noncomputable section
namespace Gap
open Matrix
open scoped Matrix.Norms.L2Operator InnerProductSpace ComplexConjugate

section Cert
variable {ι κ ρ : Type} [Fintype ι] [DecidableEq ι] [Fintype κ] [DecidableEq κ] [Fintype ρ]

/-- The quadratic form of `M` is nonnegative (no symmetry is required). -/
def NN (M : ι → ι → ℝ) : Prop := ∀ x : ι → ℝ, 0 ≤ ∑ i, ∑ j, x i * M i j * x j

/-- `K`, on memory ⊗ site, is symmetric and conserves the charge. -/
structure IsStore (J : ι → ℤ) (K : ι × Fin 3 → ι × Fin 3 → ℝ) : Prop where
  symm : ∀ p q, K p q = K q p
  charge : ∀ p q, K p q ≠ 0 → J p.1 + p.2.val = J q.1 + q.2.val

/-- `1 - ∑ V Vᵀ` on memory ⊗ site.  In `V i s a c`, `i` is the emitted letter, `s` the site, `a` the old and `c` the
new memory. -/
def leak (V : ρ → Fin 3 → Matrix ι κ ℝ) (p q : ι × Fin 3) : ℝ :=
  (if p = q then 1 else 0) - ∑ i, ∑ c, V i p.2 p.1 c * V i q.2 q.1 c

/-- One step of an automaton: `K ⊗ 1 + 1 ⊗ h - e ≥ ∑ V i (K' + r i) (V i)ᵀ + z * leak V ⊗ 1`. -/
structure RStep (e z : ℝ) (K : ι × Fin 3 → ι × Fin 3 → ℝ) (V : ρ → Fin 3 → Matrix ι κ ℝ) (r : ρ → ℝ)
    (K' : κ × Fin 3 → κ × Fin 3 → ℝ) : Prop where
  leak_nn : NN (leak V)
  reset : ∃ c, ∀ s, K' (c, s) (c, s) + 2 ≤ z
  lmi : NN fun p q : (ι × Fin 3) × Fin 3 =>
    (if p.2 = q.2 then K p.1 q.1 - z * leak V p.1 q.1 else 0)
      + (if p.1.1 = q.1.1 then Problem.bond (p.1.2, p.2) (q.1.2, q.2) else 0) - (if p = q then e else 0)
      - ∑ i, ∑ c, ∑ d,
        V i p.1.2 p.1.1 c * (K' (c, p.2) (d, q.2) + if (c, p.2) = (d, q.2) then r i else 0) * V i q.1.2 q.1.1 d

/-- The memory `K` can be initialised from `n` sites, one at a time, at the loss `c`.  Each step may have its own memory
and any number of letters. -/
inductive Start (e c : ℝ) : ℕ → ∀ (ι : Type) [Fintype ι] [DecidableEq ι], (ι × Fin 3 → ι × Fin 3 → ℝ) → Prop
  | zero {ι : Type} [Fintype ι] [DecidableEq ι] (J : ι → ℤ) (K : ι × Fin 3 → ι × Fin 3 → ℝ) (a : ι) :
      IsStore J K → (∀ s, K (a, s) (a, s) ≤ c) → Start e c 0 ι K
  | succ {ι κ ρ : Type} [Fintype ι] [DecidableEq ι] [Fintype κ] [DecidableEq κ] [Fintype ρ] {n : ℕ}
      {K : ι × Fin 3 → ι × Fin 3 → ℝ} (J : κ → ℤ) (K' : κ × Fin 3 → κ × Fin 3 → ℝ) (z : ℝ)
      (V : ρ → Fin 3 → Matrix ι κ ℝ) :
      Start e c n ι K → IsStore J K' → RStep e z K V 0 K' → Start e c (n + 1) κ K'

/-- The constants of a certificate. -/
structure Par where
  /-- Lower bound on the energy density. -/
  e : ℝ
  /-- Upper bound on the energy density of the MPS. -/
  eA : ℝ
  /-- Reward for a letter other than `0`. -/
  μ : ℝ
  /-- Loss at both ends together (`K` is normalised to be nonnegative). -/
  c : ℝ
  /-- `Aᵀ A = 1 - δ1`, up to a relative error `δ2`.  We will need `2 m δ1 + L δ2 ≪ 1 / L` for `L ≤ L2`. -/
  (δ1 δ2 : ℝ)
  /-- Length of the start-up, and mixing length. -/
  (k0 m : ℕ)

/-- The rough certificate for the untwisted bond.  `V 0` is the MPS; `V 1`, `V 2`, `V 3` emit `Sz = 1, 0, -1`. -/
structure Cert (P : Par) (J : ι → ℤ) (V : Fin 4 → Fin 3 → Matrix ι ι ℝ) (K : ι × Fin 3 → ι × Fin 3 → ℝ)
    (σ : ι → ℝ) : Prop where
  par : -19 / 20 ≤ P.e ∧ P.e ≤ P.eA ∧ P.eA ≤ 0 ∧ 1 / 3 ≤ P.μ ∧ P.μ ≤ 1 ∧ 0 ≤ P.c ∧ P.c ≤ 1 ∧
    0 ≤ P.δ1 ∧ 0 ≤ P.δ2 ∧ P.k0 < P.m
  cov : ∀ i s a c, V i s a c ≠ 0 → J c + ![0, 1, 0, -1] i = J a + ((s.val : ℤ) - 1)
  store : IsStore J K
  K_nn : NN K
  step : ∃ z, RStep P.e z K V (fun i => if i = 0 then 0 else P.μ) K
  start : Start P.e P.c P.k0 ι K
  σ_pos : ∀ a, 0 < σ a
  σ_sum : ∑ a, σ a ≤ 1
  mix : ∀ X : ι → ι → ℝ,
    ∑ w ∈ words P.m, (∑ a, ∑ c, (w.map (V 0)).prod a c * X a c) ^ 2 ≤ ∑ a, ∑ c, σ a * X a c ^ 2
  iso_le : ∀ x : ι → ℝ, ∑ s, ∑ a, (∑ c, V 0 s a c * x c) ^ 2 ≤ (1 - P.δ1) * ∑ c, x c ^ 2
  le_iso : ∀ x : ι → ℝ, (1 - P.δ1) * (1 - P.δ2) * ∑ c, x c ^ 2 ≤ ∑ s, ∑ a, (∑ c, V 0 s a c * x c) ^ 2
  energy : ∑ a, ∑ c, σ c * ∑ p : Fin 3 × Fin 3, ∑ q : Fin 3 × Fin 3,
    (V 0 p.1 * V 0 p.2) a c * (Problem.bond p q + if p = q then 6 / 5 else 0) * (V 0 q.1 * V 0 q.2) a c
      ≤ (P.eA + 6 / 5) * ∑ a, σ a

/-- A real tensor, made complex and twisted. -/
def twistR (J : ι → ℤ) (k : ℝ) (G : Fin 3 → Matrix ι ι ℝ) : Fin 3 → Matrix ι ι ℂ :=
  twist J k fun s => (G s).map Complex.ofReal

end Cert

/-- The ring `L` is in the base range: long enough for the healing loss to be at most `η`, and short enough for the periodic
MPS to have energy density at most `e + ε`. -/
structure Par.InRange (P : Par) (ε η : ℝ) (L : ℕ) : Prop where
  two_le : 2 ≤ P.m
  long : 10 * P.m ≤ L
  heal : (2 * P.m + P.k0 + 1) * (1 + 2 * η) ≤ η * L
  ε_pos : 0 < ε
  var : P.eA + 6 / 5 ≤ (P.e + ε + 6 / 5) * (1 - L * P.δ2 - 2 * P.m * P.δ1)
  gap : L * ε + P.c < P.μ / (1 + η)

/-- The fidelity of `φ` and `ψ` on the first `n` sites is at least `p`.  Meaningful for `n ≤ A`, `n ≤ B`. -/
def Fid {A B : ℕ} (n : ℕ) (φ : Vec A) (ψ : Vec B) (p : ℝ) : Prop :=
  ∃ X : Mat (A - n) (B - n), ‖X‖ ≤ 1 ∧ p ≤ ‖⟪φ, pad A B n X ⊳ ψ⟫_ℂ‖

/-- Every T-vector at most `dv` above the ground state has fidelity `p` with it on `n` sites. -/
def Visible (b : Op 2) (L n : ℕ) (dv p : ℝ) : Prop :=
  ∀ φ : Vec L, IsTVec φ → ev (ham b L) φ ≤ E0 b L + dv → Fid n φ (gs b L) p

/-- Theorem G: `na` sites of `φ` and `nb` sites of `ψ` can be glued into a ring at the cost `cG`. -/
def Glue (b : Op 2) (m L1 : ℕ) (e1 cG : ℝ) : Prop :=
  ∀ ⦃La Lb L na nb : ℕ⦄ ⦃φ : Vec La⦄ ⦃ψ : Vec Lb⦄ ⦃ea eb γ : ℝ⦄,
    IsTVec φ → ev (ham b La) φ ≤ La * ea → ea ≤ e1 → IsTVec ψ → ev (ham b Lb) ψ ≤ Lb * eb → eb ≤ e1 →
    0 ≤ γ → γ ≤ 1 → Gapped b L γ →
    L1 ≤ La ∧ L1 ≤ Lb ∧ m < na ∧ m < nb ∧ na + 2 * m ≤ La ∧ nb + 2 * m ≤ Lb ∧ L = na + nb + 2 * m →
    ∃ p, 0 ≤ p ∧ Fid na (gs b L) φ p ∧ E0 b L + γ * (1 - p ^ 2) ≤ (na + m) * ea + (nb + m) * eb + cG

end Gap
end
end

section -- Gap.Hop
/-! The part of the rough certificate that rewards the kinetic energy of the letters (helper6). -/

noncomputable section
namespace Gap

variable {ι κ ρ : Type} [Fintype ι] [DecidableEq ι] [Fintype κ] [DecidableEq κ] [Fintype ρ]

/-- The matrix of `RStep.lmi`. -/
def lmiMat (e z : ℝ) (K : ι × Fin 3 → ι × Fin 3 → ℝ) (V : ρ → Fin 3 → Matrix ι κ ℝ) (r : ρ → ℝ)
    (K' : κ × Fin 3 → κ × Fin 3 → ℝ) (p q : (ι × Fin 3) × Fin 3) : ℝ :=
  (if p.2 = q.2 then K p.1 q.1 - z * leak V p.1 q.1 else 0)
    + (if p.1.1 = q.1.1 then Problem.bond (p.1.2, p.2) (q.1.2, q.2) else 0) - (if p = q then e else 0)
    - ∑ i, ∑ c, ∑ d,
      V i p.1.2 p.1.1 c * (K' (c, p.2) (d, q.2) + if (c, p.2) = (d, q.2) then r i else 0) * V i q.1.2 q.1.1 d

def hopT (V : Fin 4 → Fin 3 → Matrix ι ι ℝ) (i : Fin 4) (p : (ι × Fin 3) × Fin 3) (c : ι) : ℝ :=
  (V 0 p.1.2 * V i p.2) p.1.1 c + (V i p.1.2 * V 0 p.2) p.1.1 c

def hopMat (V : Fin 4 → Fin 3 → Matrix ι ι ℝ) (p q : (ι × Fin 3) × Fin 3) : ℝ :=
  ∑ i : Fin 3, ∑ c, hopT V i.succ p c * hopT V i.succ q c

/-- A single letter of momentum `k` earns `μ + τ |1 + exp (i k)|²`; `K ≤ kmax`, and `K` is at most `kv` in the vacuum. -/
structure Hop (P : Par) (τ kmax kv : ℝ) (V : Fin 4 → Fin 3 → Matrix ι ι ℝ) (K : ι × Fin 3 → ι × Fin 3 → ℝ)
    (σ : ι → ℝ) : Prop where
  τ_nonneg : 0 ≤ τ
  step : ∃ z, 2 * kmax + 2 ≤ z ∧ RStep P.e z K V (fun i => if i = 0 then 0 else P.μ) K ∧
    NN fun p q => lmiMat P.e z K V (fun i => if i = 0 then 0 else P.μ) K p q - τ * hopMat V p q
  K_le : NN fun p q => (if p = q then kmax else 0) - K p q
  vac : ∑ c, σ c * ∑ p : ι × Fin 3, ∑ q : ι × Fin 3, V 0 p.2 p.1 c * K p q * V 0 q.2 q.1 c ≤ kv

end Gap
end
end

section -- Gap.AuStep
/-! One step of the automaton, made complex, twisted and complete (helper1). -/

noncomputable section
namespace Gap.Au
open Matrix Finset
open scoped InnerProductSpace ComplexConjugate

variable {ι κ ρ : Type} [Fintype ι] [DecidableEq ι] [Fintype κ] [DecidableEq κ] [Fintype ρ]

/-- The quadratic form of a real matrix. -/
def rf (M : ι → ι → ℝ) (x : ι → ℝ) : ℝ := ∑ i, ∑ j, x i * M i j * x j

def hf (M : ι → ι → ℝ) (x : ι → ℂ) : ℝ := rf M (fun i => (x i).re) + rf M fun i => (x i).im

theorem hf_eq (M : ι → ι → ℝ) (x) : hf M x = (∑ i, ∑ j, conj (x i) * M i j * x j).re := by
  simp [hf, rf, sum_add_distrib]

theorem norm_sq_eq (z : ℂ) : ‖z‖ ^ 2 = z.re ^ 2 + z.im ^ 2 := by rw [norm_sq_re_im]; ring

theorem conj_cis_mul (x : ℝ) : conj (cis x) * cis x = 1 := by simp [Complex.conj_mul']

variable {e z c : ℝ} {K : ι × Fin 3 → ι × Fin 3 → ℝ} {V : ρ → Fin 3 → Matrix ι κ ℝ} {r : ρ → ℝ}
  {K' : κ × Fin 3 → κ × Fin 3 → ℝ} {J : κ → ℤ} {Q : Amp → ℝ} {k : ℝ} {d n : ℕ}

theorem rf_leak (x : ι × Fin 3 → ℝ) :
    rf (leak V) x = ∑ p, x p ^ 2 - ∑ i, ∑ c, (∑ p : ι × Fin 3, V i p.2 p.1 c * x p) ^ 2 := by
  simp only [rf, leak, mul_sub, sub_mul, sum_sub_distrib, sq]
  --> ⊢ ∑ x_1, ∑ x_2, (x x_1 * if x_1 = x_2 then 1 else 0) * x x_2 - ∑ x_1, ∑ x_2, (x x_1 * ∑ i, ∑ c, V i x_1.2 x_1.1 c * V i x_2.2 x_2.1 c) * x x_2 = ∑ x_1, x x_1 * x x_1 - ∑ x_1, ∑ x_2, (∑ p, V x_1 p.2 p.1 x_2 * x p) * ∑ p, V x_1 p.2 p.1 x_2 * x p
  congr 1
  --> ⊢ ∑ x_1, ∑ x_2, (x x_1 * if x_1 = x_2 then 1 else 0) * x x_2 = ∑ x_1, x x_1 * x x_1
  · simp
  --> ⊢ ∑ x_1, ∑ x_2, (x x_1 * ∑ i, ∑ c, V i x_1.2 x_1.1 c * V i x_2.2 x_2.1 c) * x x_2 = ∑ x_1, ∑ x_2, (∑ p, V x_1 p.2 p.1 x_2 * x p) * ∑ p, V x_1 p.2 p.1 x_2 * x p
  · simp only [mul_sum, sum_mul]; /-> ⊢ ∑ x_1, ∑ x_2, ∑ x_3, ∑ i, x x_1 * (V x_3 x_1.2 x_1.1 i * V x_3 x_2.2 x_2.1 i) * x x_2 = ∑ x_1, ∑ x_2, ∑ x_3, ∑ i, V x_1 i.2 i.1 x_2 * x i * (V x_1 x_3.2 x_3.1 x_2 * x x_3) -/ match_sums ring1

theorem step_real (_ : RStep e z K V r K') (x : ι × Fin 3 → Fin 3 → ℝ) :
    ∑ i, (rf K' (fun q => ∑ p : ι × Fin 3, V i p.2 p.1 q.1 * x p q.2)
        + r i * ∑ q : κ × Fin 3, (∑ p : ι × Fin 3, V i p.2 p.1 q.1 * x p q.2) ^ 2)
      + z * ∑ t, rf (leak V) (x · t) + e * ∑ p, ∑ t, x p t ^ 2
      ≤ ∑ t, rf K (x · t) + (∑ a, rf Problem.bond fun q => x (a, q.1) q.2) - rf (lmiMat e z K V r K') fun p => x p.1 p.2 := by
  generalize h0 : rf (lmiMat e z K V r K') _ = u
  --> u : ℝ;  h0 : (rf (lmiMat e z K V r K') fun p => x p.1 p.2) = u
  --> ⊢ (∑ i, ((rf K' fun q => ∑ p, V i p.2 p.1 q.1 * x p q.2) + r i * ∑ q, (∑ p, V i p.2 p.1 q.1 * x p q.2) ^ 2) + z * ∑ t, rf (leak V) fun x_1 => x x_1 t) + e * ∑ p, ∑ t, x p t ^ 2 ≤ ((∑ t, rf K fun x_1 => x x_1 t) + ∑ a, rf Problem.bond fun q => x (a, q.1) q.2) - u
  unfold rf lmiMat at h0
  --> h0 : ∑ i, ∑ j, (fun p => x p.1 p.2) i * ((((if i.2 = j.2 then K i.1 j.1 - z * leak V i.1 j.1 else 0) + if i.1.1 = j.1.1 then Problem.bond (i.1.2, i.2) (j.1.2, j.2) else 0) - if i = j then e else 0) - ∑ i_1, ∑ c, ∑ d, V i_1 i.1.2 i.1.1 c * (K' (c, i.2) (d, j.2) + if (c, i.2) = (d, j.2) then r i_1 else 0) * V i_1 j.1.2 j.1.1 d) * (fun p => x p.1 p.2) j = u
  have h1 (i) (y : κ × Fin 3 → ℝ) :
      rf K' y + r i * ∑ q, y q ^ 2 = rf (fun p q => K' p q + if p = q then r i else 0) y := by
    simp [rf, mul_add, add_mul, sum_add_distrib]; /-> ⊢ r i * ∑ q, y q ^ 2 = ∑ x, y x * r i * y x -/ sum_ring
  simp only [h1]
  --> ⊢ ((∑ x_1, rf (fun p q => K' p q + if p = q then r x_1 else 0) fun q => ∑ p, V x_1 p.2 p.1 q.1 * x p q.2) + …) + e * ∑ p, ∑ t, x p t ^ 2 ≤ …
  generalize hM : (fun i p q => K' p q + if p = q then r i else 0) = M
  --> M : ρ → κ × Fin 3 → κ × Fin 3 → ℝ;  hM : (fun i p q => K' p q + if p = q then r i else 0) = M
  generalize leak V = N at *
  --> N : ι × Fin 3 → ι × Fin 3 → ℝ
  --> h0 : ∑ i, ∑ j, (fun p => x p.1 p.2) i * ((((if i.2 = j.2 then K i.1 j.1 - z * N i.1 j.1 else 0) + …) - if i = j then e else 0) - …) * (fun p => x p.1 p.2) j = u
  --> ⊢ (… + z * ∑ t, rf N fun x_1 => x x_1 t) + e * ∑ p, ∑ t, x p t ^ 2 ≤ …
  simp only [fun i p q => congrFun₃ hM i p q] at h0 ⊢
  --> h0 : ∑ x_1, ∑ x_2, x x_1.1 x_1.2 * ((((if x_1.2 = x_2.2 then K x_1.1 x_2.1 - z * N x_1.1 x_2.1 else 0) + if x_1.1.1 = x_2.1.1 then Problem.bond (x_1.1.2, x_1.2) (x_2.1.2, x_2.2) else 0) - if x_1 = x_2 then e else 0) - ∑ x, ∑ x_3, ∑ x_4, V x x_1.1.2 x_1.1.1 x_3 * M x (x_3, x_1.2) (x_4, x_2.2) * V x x_2.1.2 x_2.1.1 x_4) * x x_2.1 x_2.2 = u
  --> ⊢ ((∑ x_1, rf (fun p q => M x_1 p q) …) + z * ∑ t, rf N fun x_1 => x x_1 t) + e * ∑ p, ∑ t, x p t ^ 2 ≤ …
  simp only [mul_sub, sub_mul, mul_add, add_mul, sum_sub_distrib, sum_add_distrib] at h0
  --> h0 : ∑ x_1, ∑ x_2, (x x_1.1 x_1.2 * if x_1.2 = x_2.2 then K x_1.1 x_2.1 - z * N x_1.1 x_2.1 else 0) * x x_2.1 x_2.2 + ∑ x_1, ∑ x_2, (x x_1.1 x_1.2 * …) * x x_2.1 x_2.2 - ∑ x_1, ∑ x_2, (x x_1.1 x_1.2 * if x_1 = x_2 then e else 0) * x x_2.1 x_2.2 - ∑ x_1, ∑ x_2, (x x_1.1 x_1.2 * …) * x x_2.1 x_2.2 = u
  suffices ∀ {a b c d a1 a2 b' c' d' : ℝ}, a + b - c - d = u → a = a1 - a2 → b = b' → c = c' → d = d' →
      d' + a2 + c' ≤ a1 + b' - u by
    --> this : ∀ {a b c d a1 a2 b' c' d' : ℝ}, a + b - c - d = u → a = a1 - a2 → b = b' → c = c' → d = d' → d' + a2 + c' ≤ a1 + b' - u
    apply this h0
    --> ⊢ ∑ x_1, ∑ x_2, (x x_1.1 x_1.2 * if x_1.2 = x_2.2 then K x_1.1 x_2.1 - z * N x_1.1 x_2.1 else 0) * x x_2.1 x_2.2 = (∑ t, rf K fun x_1 => x x_1 t) - z * ∑ t, rf N fun x_1 => x x_1 t
    · simp [rf, Fintype.sum_prod_type (α₁ := ι × Fin 3), mul_sub, sub_mul]
      --> ⊢ ∑ x_1, ∑ x_2, ∑ x_3, x x_1 x_2 * K x_1 x_3 * x x_3 x_2 - ∑ x_1, ∑ x_2, ∑ x_3, x x_1 x_2 * (z * N x_1 x_3) * x x_3 x_2 = ∑ t, ∑ x_1, ∑ x_2, x x_1 t * K x_1 x_2 * x x_2 t - z * ∑ t, ∑ x_1, ∑ x_2, x x_1 t * N x_1 x_2 * x x_2 t
      congr 1 <;> (try simp only [mul_sum]) <;> match_sums ring1
    --> ⊢ ∑ x_1, ∑ x_2, (x x_1.1 x_1.2 * if x_1.1.1 = x_2.1.1 then Problem.bond (x_1.1.2, x_1.2) (x_2.1.2, x_2.2) else 0) * x x_2.1 x_2.2 = …
    · simp [rf, Fintype.sum_prod_type]
    --> ⊢ ∑ x_1, ∑ x_2, (x x_1.1 x_1.2 * if x_1 = x_2 then e else 0) * x x_2.1 x_2.2 = e * ∑ p, ∑ t, x p t ^ 2
    · simp; /-> ⊢ ∑ x_1, x x_1.1 x_1.2 * e * x x_1.1 x_1.2 = e * ∑ p, ∑ t, x p t ^ 2 -/ sum_ring
    --> ⊢ ∑ x_1, ∑ x_2, (x x_1.1 x_1.2 * ∑ x, ∑ x_3, ∑ x_4, V x x_1.1.2 x_1.1.1 x_3 * M x (x_3, x_1.2) (x_4, x_2.2) * V x x_2.1.2 x_2.1.1 x_4) * x x_2.1 x_2.2 = ∑ x_1, …
    · simp only [rf, Fintype.sum_prod_type (α₁ := ι × Fin 3), Fintype.sum_prod_type (α₁ := κ), mul_sum, sum_mul]
      --> ⊢ ∑ x_1, ∑ x_2, ∑ x_3, ∑ x_4, ∑ x_5, ∑ x_6, ∑ x_7, x x_1 x_2 * (V x_5 x_1.2 x_1.1 x_6 * M x_5 (x_6, x_2) (x_7, x_4) * V x_5 x_3.2 x_3.1 x_7) * x x_3 x_4 = ∑ x_1, ∑ x_2, ∑ x_3, ∑ x_4, ∑ x_5, ∑ x_6, ∑ x_7, V x_1 x_7.2 x_7.1 x_2 * x x_7 x_3 * M x_1 (x_2, x_3) (x_4, x_5) * (V x_1 x_6.2 x_6.1 x_4 * x x_6 x_5)
      match_sums ring1
  clear h0; intros; /-> a✝⁴ : a✝⁵ + b✝ - c✝ - d✝ = u;  a✝³ : a✝⁵ = a1✝ - a2✝;  a✝² : b✝ = b'✝;  a✝¹ : c✝ = c'✝;  a✝ : d✝ = d'✝  ⊢ d'✝ + a2✝ + c'✝ ≤ a1✝ + b'✝ - u -/ linarith

theorem step_complex (h : RStep e z K V r K') (x : ι × Fin 3 → Fin 3 → ℂ) :
    ∑ i, (hf K' (fun q => ∑ p : ι × Fin 3, V i p.2 p.1 q.1 * x p q.2)
        + r i * ∑ q : κ × Fin 3, ‖∑ p : ι × Fin 3, V i p.2 p.1 q.1 * x p q.2‖ ^ 2)
      + z * ∑ t, hf (leak V) (x · t) + e * ∑ p, ∑ t, ‖x p t‖ ^ 2
      ≤ ∑ t, hf K (x · t) + (∑ a, hf Problem.bond fun q => x (a, q.1) q.2) - hf (lmiMat e z K V r K') fun p => x p.1 p.2 := by
  have := add_le_add (step_real h fun p t => (x p t).re) (step_real h fun p t => (x p t).im)
  unfold hf
  simp only [norm_sq_eq, Complex.re_sum, Complex.im_sum, Complex.re_ofReal_mul, Complex.im_ofReal_mul,
    sum_add_distrib, mul_add] at this ⊢
  linarith

theorem hf_leak (x : ι × Fin 3 → ℂ) :
    hf (leak V) x = ∑ p, ‖x p‖ ^ 2 - ∑ i, ∑ c, ‖∑ p : ι × Fin 3, V i p.2 p.1 c * x p‖ ^ 2 := by
  simp only [hf, rf_leak, norm_sq_eq, Complex.re_sum, Complex.im_sum, Complex.re_ofReal_mul, Complex.im_ofReal_mul,
    sum_add_distrib]
  --> ⊢ ∑ p, (x p).re ^ 2 - ∑ i, ∑ c, (∑ p, V i p.2 p.1 c * (x p).re) ^ 2 + (∑ p, (x p).im ^ 2 - ∑ i, ∑ c, (∑ p, V i p.2 p.1 c * (x p).im) ^ 2) = ∑ p, (x p).re ^ 2 + ∑ p, (x p).im ^ 2 - (∑ i, ∑ c, (∑ p, V i p.2 p.1 c * (x p).re) ^ 2 + ∑ i, ∑ c, (∑ p, V i p.2 p.1 c * (x p).im) ^ 2)
  ring

theorem hf_phase {M : ι → ι → ℝ} (θ : ι → ℝ) (h : ∀ i j, M i j ≠ 0 → θ i = θ j) (x : ι → ℂ) :
    hf M (fun i => cis (θ i) * x i) = hf M x := by
  simp only [hf_eq, map_mul]
  --> ⊢ (∑ x_1, ∑ x_2, (starRingEnd ℂ) (cis (θ x_1)) * (starRingEnd ℂ) (x x_1) * ↑(M x_1 x_2) * (cis (θ x_2) * x x_2)).re = (∑ i, ∑ j, (starRingEnd ℂ) (x i) * ↑(M i j) * x j).re
  congr 1
  --> ⊢ ∑ x_1, … = ∑ i, …
  peel_sum 0 0 i -
  --> i : ι
  --> ⊢ ∑ x_1, (starRingEnd ℂ) (cis (θ i)) * (starRingEnd ℂ) (x i) * ↑(M i x_1) * (cis (θ x_1) * x x_1) = …
  peel_sum 0 0 j -
  --> j : ι  ⊢ … * ↑(M i j) * (cis (θ j) * x j) = …
  by_cases h0 : M i j = 0
  --> h0 : M i j = 0
  · simp [h0]
  --> h0 : ¬M i j = 0
  · rw [h i j h0]; /-> ⊢ (starRingEnd ℂ) (cis (θ j)) * (starRingEnd ℂ) (x i) * ↑(M i j) * (cis (θ j) * x j) = … -/ linear_combination conj (x i) * M i j * x j * conj_cis_mul (θ j)

/-- `Q`, with the memory traced out. -/
def tm (Q : Amp → ℝ) (y : ι → Amp) : ℝ := ∑ a, Q (y a)

def stp (V : Fin 3 → Matrix ι κ ℂ) (y : ι → Amp) (c : κ) (w : Word) : ℂ :=
  ∑ p : ι × Fin 3, conj (V p.2 p.1 c) * y p.1 (p.2 :: w)

def tw (J : κ → ℤ) (k : ℝ) (G : Fin 3 → Matrix ι κ ℝ) (s : Fin 3) : Matrix ι κ ℂ :=
  .of fun a c => G s a c * cis (-k * J c)

/-- The energy of the memory and `d` bonds, less `d * e`. -/
def En (b : Op 2) (e : ℝ) (K : ι × Fin 3 → ι × Fin 3 → ℝ) (d : ℕ) (y : ι → Amp) : ℝ :=
  ∑ v ∈ words d, hf K (fun p => y p.1 (p.2 :: v)) + tm (eo b d) y - d * e * tm (nw (d + 1)) y

theorem stp_tw (G : Fin 3 → Matrix ι κ ℝ) (y c) :
    stp (tw J k G) y c = fun w => cis (k * J c) * ∑ p : ι × Fin 3, G p.2 p.1 c * y p.1 (p.2 :: w) := by
  ext w
  --> w : Word  ⊢ stp (tw J k G) y c w = cis (k * ↑(J c)) * ∑ p, ↑(G p.2 p.1 c) * y p.1 (p.2 :: w)
  simp only [stp, tw, of_apply, map_mul, conj_cis, neg_mul, neg_neg]
  --> ⊢ ∑ x, (starRingEnd ℂ) ↑(G x.2 x.1 c) * cis (k * ↑(J c)) * y x.1 (x.2 :: w) = …
  sum_ring

theorem tm_tl_one (y : ι → Amp) : tm (tl 1 Q) y = ∑ p : ι × Fin 3, Q fun w => y p.1 (p.2 :: w) := by
  simp [tm, tl, sum_words_one, Fintype.sum_prod_type]

theorem tm_nw_succ (y : ι → Amp) : tm (nw (d + 1)) y = ∑ v ∈ words d, ∑ p : ι × Fin 3, ‖y p.1 (p.2 :: v)‖ ^ 2 := by
  simp only [tm, nw, sum_words_succ]; /-> ⊢ ∑ a, ∑ s, ∑ w ∈ words d, ‖y a (s :: w)‖ ^ 2 = ∑ v ∈ words d, ∑ p, ‖y p.1 (p.2 :: v)‖ ^ 2 -/ sum_ring

theorem step_complete (h : RStep e z K V r K') (J : κ → ℤ) (k : ℝ) (y : ι → Amp) :
    ∃ g : ι × Fin 3 → Amp, ∀ Q, Quad Q → tm (tl 1 Q) y = ∑ i, tm Q (stp (tw J k (V i)) y) + tm Q g := by
  obtain ⟨R, hR⟩ := exists_complete (s := univ) (M := fun (i : ρ × κ) (p : ι × Fin 3) => V i.1 p.2 p.1 i.2) fun x => by
    --> x : ι × Fin 3 → ℂ  ⊢ ∑ i, ‖∑ j, ↑(V i.1 j.2 j.1 i.2) * x j‖ ^ 2 ≤ ∑ j, ‖x j‖ ^ 2
    rw [Fintype.sum_prod_type, ← sub_nonneg, ← hf_leak]
    --> ⊢ 0 ≤ hf (leak V) x
    exact add_nonneg (h.leak_nn _) (h.leak_nn _)
  --> R : ι × Fin 3 → ι × Fin 3 → ℂ
  --> hR : ∀ (j j' : ι × Fin 3), ∑ i, (starRingEnd ℂ) ↑(V i.1 j.2 j.1 i.2) * ↑(V i.1 j'.2 j'.1 i.2) + ∑ r, (starRingEnd ℂ) (R r j) * R r j' = if j = j' then 1 else 0
  refine ⟨fun q => ∑ p, R q p • fun w => y p.1 (p.2 :: w), fun Q hQ => ?_⟩
  --> Q : Amp → ℝ;  hQ : Quad Q
  --> ⊢ tm (tl 1 Q) y = ∑ i, tm Q (stp (tw J k (V i)) y) + tm Q fun q => ∑ p, R q p • fun w => y p.1 (p.2 :: w)
  rw [tm_tl_one, ← hQ.iso (s := univ) (M := Sum.elim (fun (i : ρ × κ) (p : ι × Fin 3) => V i.1 p.2 p.1 i.2) R)
    (by simpa only [Fintype.sum_sum_type, Sum.elim_inl, Sum.elim_inr] using hR), Fintype.sum_sum_type,
    Fintype.sum_prod_type]
  --> ⊢ ∑ x, ∑ y_1, Q (∑ j, ((fun i p => ↑(V i.1 p.2 p.1 i.2)) ⊕ᵥ R) (Sum.inl (x, y_1)) j • fun w => y j.1 (j.2 :: w)) + ∑ a₂, Q (∑ j, ((fun i p => ↑(V i.1 p.2 p.1 i.2)) ⊕ᵥ R) (Sum.inr a₂) j • fun w => y j.1 (j.2 :: w)) = …
  congr 1
  --> ⊢ … = ∑ i, tm Q (stp (tw J k (V i)) y)
  simp only [tm, stp_tw, hQ.const_mul, norm_cis, one_pow, one_mul]
  --> ⊢ … = ∑ i, ∑ x, Q fun k => ∑ p, ↑(V i p.2 p.1 x) * y p.1 (p.2 :: k)
  congr! 3
  --> x✝¹ : ρ;  a✝¹ : x✝¹ ∈ univ;  x✝ : κ;  a✝ : x✝ ∈ univ
  --> ⊢ (∑ j, … (Sum.inl (x✝¹, x✝)) j • fun w => y j.1 (j.2 :: w)) = fun k => ∑ p, ↑(V x✝¹ p.2 p.1 x✝) * y p.1 (p.2 :: k)
  ext; /-> a✝¹ : x✝² ∈ univ;  x✝ : Word  ⊢ (∑ j, … (Sum.inl (x✝², x✝¹)) j • fun w => y j.1 (j.2 :: w)) x✝ = ∑ p, ↑(V x✝² p.2 p.1 x✝¹) * y p.1 (p.2 :: x✝) -/ simp

def slack (k : ℝ) (M : (ι × Fin 3) × Fin 3 → (ι × Fin 3) × Fin 3 → ℝ) (d : ℕ) (y : ι → Amp) : ℝ :=
  ∑ v ∈ words d, hf M fun p => cis (-(k * p.2.val)) * y p.1.1 (p.1.2 :: p.2 :: v)

theorem hf_nonneg {M : ι → ι → ℝ} (h : NN M) (x) : 0 ≤ hf M x := add_nonneg (h _) (h _)

theorem step_En (h : RStep e z K V r K') (hK : IsStore J K') (d y) :
    ∑ i, (∑ v ∈ words d, hf K' (fun q => stp (tw J k (V i)) y q.1 (q.2 :: v)) + r i * tm (nw (d + 1)) (stp (tw J k (V i)) y))
      + z * (tm (nw (d + 1 + 1)) y - ∑ i, tm (nw (d + 1)) (stp (tw J k (V i)) y)) + e * tm (nw (d + 1 + 1)) y
      ≤ ∑ v ∈ words (d + 1), hf K (fun p => y p.1 (p.2 :: v)) + tm (tr d (eo (hb k) 1)) y
        - slack k (lmiMat e z K V r K') d y := by
  have h0 := sum_le_sum (s := words d) fun v _ => step_complex h fun p t => cis (-(k * t.val)) * y p.1 (p.2 :: t :: v)
  have h1 (i v) (q : κ × Fin 3) : ∑ p : ι × Fin 3, V i p.2 p.1 q.1 * (cis (-(k * q.2.val)) * y p.1 (p.2 :: q.2 :: v)) =
      cis (-(k * (J q.1 + q.2.val : ℤ))) * stp (tw J k (V i)) y q.1 (q.2 :: v) := by
    rw [stp_tw, ← mul_assoc, ← cis_add, mul_sum]
    --> ⊢ … = ∑ i_1, cis (-(k * ↑(J q.1 + ↑↑q.2)) + k * ↑(J q.1)) * (↑(V i i_1.2 i_1.1 q.1) * y i_1.1 (i_1.2 :: q.2 :: v))
    peel_sum 0 0 p -
    --> p : ι × Fin 3  ⊢ … = … * (↑(V i p.2 p.1 q.1) * y p.1 (p.2 :: q.2 :: v))
    push_cast; /-> ⊢ … = cis (-(k * (↑(J q.1) + ↑↑q.2)) + k * ↑(J q.1)) * … -/ ring_nf
  have h2 := hf_phase (M := K') (fun q => -(k * (J q.1 + q.2.val : ℤ))) fun p q hpq => by rw [hK.2 p q hpq]
  --> h2 : ∀ (x : κ × Fin 3 → ℂ), (hf K' fun i => cis (-(k * ↑(J i.1 + ↑↑i.2))) * x i) = hf K' x
  have h3 (M : ι × Fin 3 → _) (θ : ℝ) := hf_phase (M := M) (fun _ => θ) fun _ _ _ => rfl
  --> h3 : ∀ (M : ι × Fin 3 → ι × Fin 3 → ℝ) (θ : ℝ) (x : ι × Fin 3 → ℂ), (hf M fun i => cis θ * x i) = hf M x
  simp only [h1, h2, h3, norm_mul, norm_cis, one_mul] at h0
  rw [sum_sub_distrib, sum_add_distrib, sum_add_distrib, sum_add_distrib, ← mul_sum, ← mul_sum] at h0
  refine le_trans (le_of_eq ?_) (h0.trans (sub_le_sub_right (ge_of_eq ?_) _))
  --> ⊢ … = (∑ x ∈ words d, ∑ x_1, ((hf K' fun i => stp (tw J k (V x_1)) y i.1 (i.2 :: x)) + r x_1 * ∑ x_2, ‖stp (tw J k (V x_1)) y x_2.1 (x_2.2 :: x)‖ ^ 2) + z * ∑ i ∈ words d, ∑ x, hf (leak V) fun i_1 => y i_1.1 (i_1.2 :: x :: i)) + e * ∑ i ∈ words d, ∑ x, ∑ x_1, ‖y x.1 (x.2 :: x_1 :: i)‖ ^ 2
  · congr 2
    --> ⊢ ∑ i, ((∑ v ∈ words d, hf K' fun q => stp (tw J k (V i)) y q.1 (q.2 :: v)) + r i * tm (nw (d + 1)) (stp (tw J k (V i)) y)) = ∑ x ∈ words d, ∑ x_1, ((hf K' fun i => stp (tw J k (V x_1)) y i.1 (i.2 :: x)) + r x_1 * ∑ x_2, ‖stp (tw J k (V x_1)) y x_2.1 (x_2.2 :: x)‖ ^ 2)
    · rw [sum_comm]; /-> ⊢ … = ∑ y_1, ∑ x ∈ words d, ((hf K' fun i => stp (tw J k (V y_1)) y i.1 (i.2 :: x)) + r y_1 * ∑ x_1, ‖stp (tw J k (V y_1)) y x_1.1 (x_1.2 :: x)‖ ^ 2) -/ simp only [tm_nw_succ, sum_add_distrib, mul_sum]
    --> ⊢ z * (tm (nw (d + 1 + 1)) y - ∑ i, tm (nw (d + 1)) (stp (tw J k (V i)) y)) = z * ∑ i ∈ words d, ∑ x, hf (leak V) fun i_1 => y i_1.1 (i_1.2 :: x :: i)
    · rw [tm_nw_succ]
      --> ⊢ z * (∑ v ∈ words (d + 1), ∑ p, ‖y p.1 (p.2 :: v)‖ ^ 2 - …) = …
      simp only [hf_leak, sum_sub_distrib, tm, nw, stp_tw, norm_mul, norm_cis, one_mul, sum_words_succ]
      --> ⊢ z * (∑ s, ∑ w ∈ words d, ∑ p, ‖y p.1 (p.2 :: s :: w)‖ ^ 2 - ∑ i, ∑ a, ∑ s, ∑ w ∈ words d, ‖∑ p, ↑(V i p.2 p.1 a) * y p.1 (p.2 :: s :: w)‖ ^ 2) = z * (∑ x ∈ words d, ∑ x_1, ∑ p, ‖y p.1 (p.2 :: x_1 :: x)‖ ^ 2 - ∑ x ∈ words d, ∑ x_1, ∑ i, ∑ c, ‖∑ p, ↑(V i p.2 p.1 c) * y p.1 (p.2 :: x_1 :: x)‖ ^ 2)
      congr 2 <;> match_sums rfl
    --> ⊢ tm (nw (d + 1 + 1)) y = ∑ i ∈ words d, ∑ x, ∑ x_1, ‖y x.1 (x.2 :: x_1 :: i)‖ ^ 2
    · rw [tm_nw_succ, sum_words_succ]; /-> ⊢ ∑ s, ∑ w ∈ words d, ∑ p, ‖y p.1 (p.2 :: s :: w)‖ ^ 2 = … -/ match_sums rfl
  --> ⊢ … = (∑ x ∈ words d, ∑ x_1, hf K fun i => y i.1 (i.2 :: x_1 :: x)) + ∑ x ∈ words d, ∑ x_1, hf Problem.bond fun q => cis (-(k * ↑↑q.2)) * y x_1 (q.1 :: q.2 :: x)
  · congr 1
    --> ⊢ … = ∑ x ∈ words d, …
    · rw [sum_words_succ, sum_comm]
    --> ⊢ tm (tr d (eo (hb k) 1)) y = …
    · unfold tm tr
      --> ⊢ (∑ a, ∑ v ∈ words d, eo (hb k) 1 fun w => y a (w ++ v)) = …
      peel_sum 1 0 v -
      --> v : Word
      --> ⊢ (∑ i, eo (hb k) 1 fun w => y i (w ++ v)) = ∑ x, hf Problem.bond fun q => cis (-(k * ↑↑q.2)) * y x (q.1 :: q.2 :: v)
      peel_sum 0 0 a -
      --> a : ι
      --> ⊢ (eo (hb k) 1 fun w => y a (w ++ v)) = hf Problem.bond fun q => cis (-(k * ↑↑q.2)) * y a (q.1 :: q.2 :: v)
      refine eo_one.trans (.trans ?_ (hf_eq ..).symm)
      --> ⊢ ev (hb k) (vect 2 fun w => y a (w ++ v)) = (∑ i, ∑ j, (starRingEnd ℂ) (cis (-(k * ↑↑i.2)) * y a (i.1 :: i.2 :: v)) * ↑(Problem.bond i j) * (cis (-(k * ↑↑j.2)) * y a (j.1 :: j.2 :: v))).re
      simp only [ev, inner_act_eq_amp, sum_words_two, Fintype.sum_prod_type]
      --> ⊢ (∑ s, ∑ t, ∑ s_1, ∑ t_1, (starRingEnd ℂ) (amp (vect 2 fun w => y a (w ++ v)) [s, t]) * ker (hb k) [s, t] [s_1, t_1] * amp (vect 2 fun w => y a (w ++ v)) [s_1, t_1]).re = (∑ x, ∑ x_1, ∑ x_2, ∑ x_3, (starRingEnd ℂ) (cis (-(k * ↑↑x_1)) * y a (x :: x_1 :: v)) * ↑(Problem.bond (x, x_1) (x_2, x_3)) * (cis (-(k * ↑↑x_3)) * y a (x_2 :: x_3 :: v))).re
      congr! 5 with s _ t _ s' _ t'
      --> s : Fin 3;  a✝³ : s ∈ univ;  t : Fin 3;  a✝² : t ∈ univ;  s' : Fin 3;  a✝¹ : s' ∈ univ;  t' : Fin 3
      --> a✝ : t' ∈ univ
      --> ⊢ … * ker (hb k) [s, t] [s', t'] * amp (vect 2 fun w => y a (w ++ v)) [s', t'] = (starRingEnd ℂ) (cis (-(k * ↑↑t)) * y a (s :: t :: v)) * ↑(Problem.bond (s, t) (s', t')) * (cis (-(k * ↑↑t')) * y a (s' :: t' :: v))
      simp [hb, sub_eq_add_neg, mul_add, cis_add, conj_cis]
      --> ⊢ (starRingEnd ℂ) (y a (s :: t :: v)) * (cis (k * ↑↑t) * cis (-(k * ↑↑t')) * ↑(Problem.bond (s, t) (s', t'))) * y a (s' :: t' :: v) = cis (k * ↑↑t) * (starRingEnd ℂ) (y a (s :: t :: v)) * ↑(Problem.bond (s, t) (s', t')) * …
      ring

theorem reset (hK : IsStore J K') {a : κ} (ha : ∀ s, K' (a, s) (a, s) ≤ c) {b} (hQ : Quad Q)
    (h : ∀ y, tm Q y ≤ En b e K' d y) (f) : Q f ≤ eo b d f + (c - d * e) * nw (d + 1) f := by
  have h0 := h fun a' w => (if a' = a then 1 else 0) * f w
  --> h0 : (tm Q fun a' w => (if a' = a then 1 else 0) * f w) ≤ En b e K' d fun a' w => (if a' = a then 1 else 0) * f w
  have h1 {Q} (hQ : Quad Q) : tm Q (fun a' w => (if a' = a then 1 else 0) * f w) = Q f := by
    simp only [tm, hQ.const_mul]; /-> ⊢ ∑ x, ‖if x = a then 1 else 0‖ ^ 2 * Q f = Q f -/ simp [apply_ite norm]
  rw [En, h1 hQ, h1 (quad_eo ..), h1 (pq_nw _).1] at h0
  --> h0 : Q f ≤ (∑ v ∈ words d, hf K' fun p => (if p.1 = a then 1 else 0) * f (p.2 :: v)) + eo b d f - ↑d * e * nw (d + 1) f
  suffices ∑ v ∈ words d, hf K' (fun p => (if p.1 = a then 1 else 0) * f (p.2 :: v)) ≤ c * nw (d + 1) f by linarith
  simp only [hf_eq, Fintype.sum_prod_type, ite_mul, mul_ite, zero_mul, mul_zero, one_mul, apply_ite conj, map_zero,
    sum_ite_irrel, sum_const_zero, sum_ite_eq', mem_univ, if_true, nw, sum_words_succ, mul_sum, Complex.re_sum]
  --> ⊢ ∑ x ∈ words d, ∑ x_1, ∑ i, ((starRingEnd ℂ) (f (x_1 :: x)) * ↑(K' (a, x_1) (a, i)) * f (i :: x)).re ≤ ∑ x, ∑ i ∈ words d, c * ‖f (x :: i)‖ ^ 2
  peel_sum 1 0 s -
  --> s : Fin 3
  --> ⊢ ∑ i ∈ words d, ∑ i_1, ((starRingEnd ℂ) (f (s :: i)) * ↑(K' (a, s) (a, i_1)) * f (i_1 :: i)).re ≤ ∑ i ∈ words d, c * ‖f (s :: i)‖ ^ 2
  peel_sum 0 0 v -
  --> v : Word
  --> ⊢ ∑ i, ((starRingEnd ℂ) (f (s :: v)) * ↑(K' (a, s) (a, i)) * f (i :: v)).re ≤ c * ‖f (s :: v)‖ ^ 2
  rw [Fintype.sum_eq_single s fun t ht => ?_]
  --> ⊢ ((starRingEnd ℂ) (f (s :: v)) * ↑(K' (a, s) (a, s)) * f (s :: v)).re ≤ c * ‖f (s :: v)‖ ^ 2
  · grw [mul_right_comm, Complex.re_mul_ofReal, re_conj_mul_self, ha, mul_comm]
  --> t : Fin 3;  ht : t ≠ s  ⊢ ((starRingEnd ℂ) (f (s :: v)) * ↑(K' (a, s) (a, t)) * f (t :: v)).re = 0
  · simp [not_imp_comm.1 (hK.2 (a, s) (a, t)) (by simp; /-> ⊢ ¬↑s = ↑t -/ omega)]

/-- One step, relative to a lower bound `Q` for the rest of the chain.  What leaks costs `u`. -/
theorem step (h : RStep e z K V r K') (hK : IsStore J K') (hQ : Quad Q) (hE : ∀ y, tm Q y ≤ En (hb k) e K' d y) (y)
    {u : ℝ} (hu : ∃ a, ∀ s, K' (a, s) (a, s) + u ≤ z) :
    tm (tl 1 Q) y + u * tm (nw (d + 1 + 1)) y + ∑ i, (En (hb k) e K' d (stp (tw J k (V i)) y)
      - tm Q (stp (tw J k (V i)) y) + (r i - u) * tm (nw (d + 1)) (stp (tw J k (V i)) y))
      ≤ En (hb k) e K (d + 1) y - slack k (lmiMat e z K V r K') d y := by
  obtain ⟨g, hg⟩ := step_complete h J k y
  --> g : ι × Fin 3 → Amp
  --> hg : ∀ (Q : Amp → ℝ), Quad Q → tm (tl 1 Q) y = ∑ i, tm Q (stp (tw J k (V i)) y) + tm Q g
  obtain ⟨a, ha⟩ := hu
  --> a : κ;  ha : ∀ (s : Fin 3), K' (a, s) (a, s) + u ≤ z
  have h1 : tm Q g ≤ tm (eo (hb k) d) g + (z - u - d * e) * tm (nw (d + 1)) g := by
    simp only [tm, mul_sum, ← sum_add_distrib]
    --> ⊢ ∑ a, Q (g a) ≤ ∑ x, (eo (hb k) d (g x) + (z - u - ↑d * e) * nw (d + 1) (g x))
    exact sum_le_sum fun p _ => reset hK (fun s => le_sub_iff_add_le.2 (ha s)) hQ hE _
  have h2 := step_En (k := k) h hK d y
  --> h2 : ∑ i, ((∑ v ∈ words d, hf K' fun q => stp (tw J k (V i)) y q.1 (q.2 :: v)) + r i * tm (nw (d + 1)) (stp (tw J k (V i)) y)) + z * (tm (nw (d + 1 + 1)) y - ∑ i, tm (nw (d + 1)) (stp (tw J k (V i)) y)) + e * tm (nw (d + 1 + 1)) y ≤ (∑ v ∈ words (d + 1), hf K fun p => y p.1 (p.2 :: v)) + tm (tr d (eo (hb k) 1)) y - slack k (lmiMat e z K V r K') d y
  have h3 := hg _ (pq_nw (d + 1)).1
  --> h3 : tm (tl 1 (nw (d + 1))) y = ∑ i, tm (nw (d + 1)) (stp (tw J k (V i)) y) + tm (nw (d + 1)) g
  have h4 : tm (eo (hb k) (d + 1)) y = tm (tr d (eo (hb k) 1)) y + tm (tl 1 (eo (hb k) d)) y := by
    simp only [tm, add_comm d, eo_add, sum_add_distrib]
  rw [tl_nw, add_comm 1] at h3
  --> h3 : tm (nw (d + 1 + 1)) y = ∑ i, tm (nw (d + 1)) (stp (tw J k (V i)) y) + tm (nw (d + 1)) g
  simp only [En, h4, hg Q hQ, hg _ (quad_eo ..), h3, sub_mul, sum_add_distrib, sum_sub_distrib, ← mul_sum] at h2 ⊢
  --> h2 : (∑ x, ∑ v ∈ words d, hf K' fun q => stp (tw J k (V x)) y q.1 (q.2 :: v)) + ∑ x, r x * tm (nw (d + 1)) (stp (tw J k (V x)) y) + z * (… + tm (nw (d + 1)) g - ∑ i, tm (nw (d + 1)) (stp (tw J k (V i)) y)) + e * (∑ i, tm (nw (d + 1)) (stp (tw J k (V i)) y) + tm (nw (d + 1)) g) ≤ …
  --> ⊢ (long)
  push_cast
  linarith

theorem sub_slack_le (h : RStep e z K V r K') {y} : c - slack k (lmiMat e z K V r K') d y ≤ c :=
  sub_le_self _ (sum_nonneg fun _ _ => hf_nonneg h.lmi _)

theorem start (h : Start e c n ι K) (hQ : Quad Q) (hE : ∀ y, tm Q y ≤ En (hb k) e K d y) (f) :
    tl n Q f ≤ eo (hb k) (n + d) f + (c - (n + d : ℕ) * e) * nw (n + d + 1) f := by
  induction h generalizing Q d with
  --> J : ι✝ → ℤ;  K : ι✝ × Fin 3 → ι✝ × Fin 3 → ℝ;  a : ι✝;  hK : IsStore J K
  --> ha : ∀ (s : Fin 3), K (a, s) (a, s) ≤ c;  hE : ∀ (y : ι✝ → Amp), tm Q y ≤ En (hb k) e K d y
  --> ⊢ tl 0 Q f ≤ eo (hb k) (0 + d) f + (c - ↑(0 + d) * e) * nw (0 + d + 1) f
  | zero J K a hK ha => simpa using reset hK ha hQ hE f
  | @succ _ _ _ _ _ _ _ _ n _ J K' z V _ hK h ih =>
    --> K✝ : ι✝ × Fin 3 → ι✝ × Fin 3 → ℝ;  J : κ✝ → ℤ;  K' : κ✝ × Fin 3 → κ✝ × Fin 3 → ℝ;  z : ℝ
    --> V : ρ✝ → Fin 3 → Matrix ι✝ κ✝ ℝ;  a✝ : Start e c n ι✝ K✝;  hK : IsStore J K';  h : RStep e z K✝ V 0 K'
    --> ih : ∀ {Q : Amp → ℝ} {d : ℕ}, Quad Q → (∀ (y : ι✝ → Amp), tm Q y ≤ En (hb k) e K✝ d y) → tl n Q f ≤ eo (hb k) (n + d) f + (c - ↑(n + d) * e) * nw (n + d + 1) f
    --> hE : ∀ (y : κ✝ → Amp), tm Q y ≤ En (hb k) e K' d y
    --> ⊢ tl (n + 1) Q f ≤ eo (hb k) (n + 1 + d) f + (c - ↑(n + 1 + d) * e) * nw (n + 1 + d + 1) f
    rw [← tl_tl, show n + 1 + d = n + (d + 1) by omega]
    --> ⊢ tl n (tl 1 Q) f ≤ eo (hb k) (n + (d + 1)) f + (c - ↑(n + (d + 1)) * e) * nw (n + (d + 1) + 1) f
    refine ih (hQ.tl 1) fun y => ?_
    --> y : ι✝ → Amp  ⊢ tm (tl 1 Q) y ≤ En (hb k) e K✝ (d + 1) y
    obtain ⟨g, hg⟩ := step_complete h J k y
    --> g : ι✝ × Fin 3 → Amp
    --> hg : ∀ (Q : Amp → ℝ), Quad Q → tm (tl 1 Q) y = ∑ i, tm Q (stp (tw J k (V i)) y) + tm Q g
    have h3 := hg _ (pq_nw (d + 1)).1
    --> h3 : tm (tl 1 (nw (d + 1))) y = ∑ i, tm (nw (d + 1)) (stp (tw J k (V i)) y) + tm (nw (d + 1)) g
    rw [tl_nw, add_comm 1] at h3
    --> h3 : tm (nw (d + 1 + 1)) y = ∑ i, tm (nw (d + 1)) (stp (tw J k (V i)) y) + tm (nw (d + 1)) g
    have h1 := (step h hK hQ hE y h.reset).trans (sub_slack_le h)
    --> h1 : tm (tl 1 Q) y + 2 * tm (nw (d + 1 + 1)) y + ∑ i, (En (hb k) e K' d (stp (tw J k (V i)) y) - tm Q (stp (tw J k (V i)) y) + (0 i - 2) * tm (nw (d + 1)) (stp (tw J k (V i)) y)) ≤ En (hb k) e K✝ (d + 1) y
    simp only [Pi.zero_apply, sum_add_distrib, sum_sub_distrib, ← mul_sum] at h1
    --> h1 : … + (∑ x, En (hb k) e K' d (stp (tw J k (V x)) y) - ∑ x, tm Q (stp (tw J k (V x)) y) + (0 - 2) * ∑ i, …) ≤ En (hb k) e K✝ (d + 1) y
    have h2 : 0 ≤ tm (nw (d + 1)) g := sum_nonneg fun _ _ => (pq_nw _).2 _
    linarith [sum_le_sum (s := univ) fun i _ => hE (stp (tw J k (V i)) y)]

end Gap.Au
end
end

section -- Gap.AuRun
/-! Running the automaton along an open chain (helper1). -/

noncomputable section
namespace Gap.Au
open Matrix Finset
open scoped InnerProductSpace ComplexConjugate

variable {ι : Type} [Fintype ι] [DecidableEq ι] {b : Op 2} {P : Par} {V : Fin 4 → Fin 3 → Matrix ι ι ℂ} {s : ι → ℝ}
  {E : ℕ → (ι → Amp) → ℝ} {Q Q' : Amp → ℝ} {F F' F'' : Word → Matrix ι ι ℂ} {A B : Fin 3 → Matrix ι ι ℂ} {n n' d L : ℕ}

/-- What is used of the automaton.  `E d y` is the energy of the memory and `d` bonds. -/
structure Auto (b : Op 2) (P : Par) (V : Fin 4 → Fin 3 → Matrix ι ι ℂ) (s : ι → ℝ) (E : ℕ → (ι → Amp) → ℝ) : Prop where
  bond : IsBond b
  mps : Mps P.m (V 0) s
  μ_pos : 0 < P.μ
  c_nonneg : 0 ≤ P.c
  k0_lt : P.k0 < P.m
  ctr : ∀ {Q}, PQ Q → ∀ y, ∑ i, tm Q (stp (V i) y) ≤ tm (tl 1 Q) y
  zero : ∀ y, tm (fun _ => 0) y ≤ E 0 y
  step : ∀ {d Q}, Quad Q → (∀ y, tm Q y ≤ E d y) → ∀ y,
    tm (tl 1 Q) y + P.μ * (2 * tm (nw (d + 1 + 1)) y - tm (nw (d + 1)) (stp (V 0) y))
      + ∑ i, (E d (stp (V i) y) - tm Q (stp (V i) y) - P.μ * tm (nw (d + 1)) (stp (V i) y)) ≤ E (d + 1) y
  start : ∀ {d Q}, Quad Q → (∀ y, tm Q y ≤ E d y) → ∀ f,
    tl P.k0 Q f ≤ eo b (P.k0 + d) f + (P.c - (P.k0 + d : ℕ) * P.e) * nw (P.k0 + d + 1) f

def run (n : ℕ) (F : Word → Matrix ι ι ℂ) (y : ι → Amp) (c : ι) (w : Word) : ℂ := pr n F (fun a u => y a (u ++ w)) c

theorem run_zero (y) : run 0 (wprod A) y = y := by ext; /-> x✝¹ : ι;  x✝ : Word  ⊢ run 0 (wprod A) y x✝¹ x✝ = y x✝¹ x✝ -/ simp [run, pr, one_apply]

theorem run_succ (h : ∀ t w, F (t :: w) = B t * F' w) (y) : run (n + 1) F y = run n F' (stp B y) := by
  ext; simp only [run, pr, stp, sum_words_succ, h, List.cons_append]; /-> x✝¹ : ι;  x✝ : Word  ⊢ ∑ x, ∑ x_1 ∈ words n, ∑ x_2, (starRingEnd ℂ) ((B x * F' x_1) x_2 x✝¹) * y x_2 (x :: (x_1 ++ x✝)) = ∑ u ∈ words n, ∑ a, (starRingEnd ℂ) (F' u a x✝¹) * ∑ p, (starRingEnd ℂ) (B p.2 p.1 a) * y p.1 (p.2 :: (u ++ x✝)) -/ sum_ring

theorem run_add (h : ∀ u ∈ words n, ∀ w, F'' (u ++ w) = F u * F' w) (y) :
    run (n + n') F'' y = run n' F' (run n F y) := by
  ext; /-> x✝¹ : ι;  x✝ : Word  ⊢ run (n + n') F'' y x✝¹ x✝ = run n' F' (run n F y) x✝¹ x✝ -/ simp only [run, pr_add h, List.append_assoc]

@[simp] theorem tm_zero (y : ι → Amp) : tm (fun _ => 0) y = 0 := sum_const_zero

/-- The sum of `g` over the records with at most one letter, which lies in `[x0, x0 + n)`. -/
def low (V : Fin 4 → Fin 3 → Matrix ι ι ℂ) (x0 n : ℕ) (g : (Word → Matrix ι ι ℂ) → ℝ) : ℝ :=
  g (wprod (V 0)) + ∑ x ∈ range n, ∑ i : Fin 3, g (ins (V 0) (V i.succ) (x0 + x))

theorem exists_low (V : Fin 4 → Fin 3 → Matrix ι ι ℂ) (n : ℕ) : ∃ R : Finset (ℕ × Fin 4),
    (∀ r ∈ R, r.2 = 0 ∨ r.1 < n) ∧ ∀ x0 g, low V x0 n g = ∑ r ∈ R, g (ins (V 0) (V r.2) (x0 + r.1)) := by
  refine ⟨insert (0, 0) (range n ×ˢ univ.map (Fin.succEmb 3)), by grind, fun x0 g => ?_⟩
  --> x0 : ℕ;  g : (Word → Matrix ι ι ℂ) → ℝ
  --> ⊢ low V x0 n g = ∑ r ∈ insert (0, 0) (range n ×ˢ Finset.map (Fin.succEmb 3) univ), g (ins (V 0) (V r.2) (x0 + r.1))
  rw [sum_insert (by simp), sum_product]
  --> ⊢ low V x0 n g = g (ins (V 0) (V (0, 0).2) (x0 + (0, 0).1)) + ∑ x ∈ range n, ∑ y ∈ Finset.map (Fin.succEmb 3) univ, g (ins (V 0) (V (x, y).2) (x0 + (x, y).1))
  simp only [sum_map, ins_self]
  --> ⊢ low V x0 n g = g (wprod (V 0)) + ∑ x ∈ range n, ∑ x_1, g (ins (V 0) (V ((Fin.succEmb 3) x_1)) (x0 + x))
  rfl

theorem quad_low {Q : (Word → Matrix ι ι ℂ) → Amp → ℝ} (h : ∀ F, Quad (Q F)) (x0 n) :
    Quad fun f => low V x0 n fun F => Q F f := (h _).add (.sum fun _ => .sum fun _ => h _)

namespace Auto
variable (h : Auto b P V s E)
include h

theorem run_le_wgt (n F d y) : tm (nw d) (run n F y) ≤ tm (tr d (wgt s n F)) y := by
  unfold tm nw tr
  --> ⊢ ∑ a, ∑ w ∈ words d, ‖run n F y a w‖ ^ 2 ≤ ∑ a, ∑ v ∈ words d, wgt s n F fun w => y a (w ++ v)
  peel_sum 1 1 v -
  --> v : Word  ⊢ ∑ i, ‖run n F y i v‖ ^ 2 ≤ ∑ i, wgt s n F fun w => y i (w ++ v)
  exact h.mps.pr_le_wgt ..

theorem run_le (n d y) : tm (nw d) (run n (wprod (V 0)) y) ≤ tm (nw (n + d)) y := by
  rw [← tr_nw]
  --> ⊢ tm (nw d) (run n (wprod (V 0)) y) ≤ tm (tr d (nw n)) y
  unfold tm nw tr
  --> ⊢ ∑ a, ∑ w ∈ words d, ‖run n (wprod (V 0)) y a w‖ ^ 2 ≤ ∑ a, ∑ v ∈ words d, (fun f => ∑ w ∈ words n, ‖f w‖ ^ 2) fun w => y a (w ++ v)
  peel_sum 1 1 v -
  --> v : Word  ⊢ ∑ i, ‖run n (wprod (V 0)) y i v‖ ^ 2 ≤ ∑ i, ∑ w ∈ words n, ‖y i (w ++ v)‖ ^ 2
  exact h.mps.pr_le ..

theorem low_le (hQ : PQ Q) (n y) : low V 0 n (fun F => tm Q (run n F y)) ≤ tm (tl n Q) y := by
  simp only [low, zero_add]
  --> ⊢ tm Q (run n (wprod (V 0)) y) + ∑ x ∈ range n, ∑ x_1, tm Q (run n (ins (V 0) (V x_1.succ) x) y) ≤ tm (tl n Q) y
  induction n generalizing y with
  --> ⊢ tm Q (run 0 (wprod (V 0)) y) + ∑ x ∈ range 0, ∑ x_1, tm Q (run 0 (ins (V 0) (V x_1.succ) x) y) ≤ tm (tl 0 Q) y
  | zero => simp [run_zero]
  | succ n ih =>
    --> ih : ∀ (y : ι → Amp), tm Q (run n (wprod (V 0)) y) + ∑ x ∈ range n, ∑ x_1, tm Q (run n (ins (V 0) (V x_1.succ) x) y) ≤ tm (tl n Q) y
    --> ⊢ tm Q (run (n + 1) (wprod (V 0)) y) + ∑ x ∈ range (n + 1), ∑ x_1, tm Q (run (n + 1) (ins (V 0) (V x_1.succ) x) y) ≤ tm (tl (n + 1) Q) y
    have h1 (y) := le_of_add_le_of_nonneg_left (ih y)
      (sum_nonneg fun _ _ => sum_nonneg fun _ _ => sum_nonneg fun _ _ => hQ.2 _)
    --> h1 : ∀ (y : ι → Amp), tm Q (run n (wprod (V 0)) y) ≤ tm (tl n Q) y
    have h2 := h.ctr (hQ.tl n) y
    --> h2 : ∑ i, tm (tl n Q) (stp (V i) y) ≤ tm (tl 1 (tl n Q)) y
    rw [tl_tl, add_comm 1, Fin.sum_univ_succ] at h2
    --> h2 : tm (tl n Q) (stp (V 0) y) + ∑ i, tm (tl n Q) (stp (V i.succ) y) ≤ tm (tl (n + 1) Q) y
    simp only [sum_range_succ', run_succ wp_cons, run_succ (ins.eq_2 _ _), run_succ (ins.eq_3 _ _ _)]
    --> ⊢ tm Q (run n (wprod (V 0)) (stp (V 0) y)) + (∑ x ∈ range n, ∑ x_1, tm Q (run n (ins (V 0) (V x_1.succ) x) (stp (V 0) y)) + ∑ x, tm Q (run n (wprod (V 0)) (stp (V x.succ) y))) ≤ tm (tl (n + 1) Q) y
    linarith [ih (stp (V 0) y), sum_le_sum (s := univ) fun (i : Fin 3) _ => h1 (stp (V i.succ) y)]

theorem window (hQ : Quad Q) (hE : ∀ y, tm Q y ≤ E d y) (n y) :
    tm (tl n Q) y + P.μ * (tm (nw (n + d + 1)) y - tm (nw (d + 1)) (run n (wprod (V 0)) y)) ≤ E (n + d) y := by
  induction n generalizing y with
  --> ⊢ tm (tl 0 Q) y + P.μ * (tm (nw (0 + d + 1)) y - tm (nw (d + 1)) (run 0 (wprod (V 0)) y)) ≤ E (0 + d) y
  | zero => simp [run_zero, hE]
  | succ n ih =>
    --> ih : ∀ (y : ι → Amp), tm (tl n Q) y + P.μ * (tm (nw (n + d + 1)) y - tm (nw (d + 1)) (run n (wprod (V 0)) y)) ≤ E (n + d) y
    --> ⊢ tm (tl (n + 1) Q) y + P.μ * (tm (nw (n + 1 + d + 1)) y - tm (nw (d + 1)) (run (n + 1) (wprod (V 0)) y)) ≤ E (n + 1 + d) y
    have h1 (y) := le_of_add_le_of_nonneg_left (ih y) (mul_nonneg h.μ_pos.le (sub_nonneg.2 (h.run_le ..)))
    --> h1 : ∀ (y : ι → Amp), tm (tl n Q) y ≤ E (n + d) y
    have h2 := h.step (hQ.tl n) h1 y
    --> h2 : tm (tl 1 (tl n Q)) y + P.μ * (2 * tm (nw (n + d + 1 + 1)) y - tm (nw (n + d + 1)) (stp (V 0) y)) + ∑ i, (E (n + d) (stp (V i) y) - tm (tl n Q) (stp (V i) y) - P.μ * tm (nw (n + d + 1)) (stp (V i) y)) ≤ E (n + d + 1) y
    have h3 := mul_le_mul_of_nonneg_left (h.ctr (pq_nw (n + d + 1)) y) h.μ_pos.le
    --> h3 : P.μ * ∑ i, tm (nw (n + d + 1)) (stp (V i) y) ≤ P.μ * tm (tl 1 (nw (n + d + 1))) y
    simp only [tl_tl, tl_nw, add_comm 1, Fin.sum_univ_four] at h2 h3
    --> h3 : P.μ * (tm (nw (n + d + 1)) (stp (V 0) y) + tm (nw (n + d + 1)) (stp (V 1) y) + tm (nw (n + d + 1)) (stp (V 2) y) + tm (nw (n + d + 1)) (stp (V 3) y)) ≤ P.μ * tm (nw (n + d + 1 + 1)) y
    rw [run_succ wp_cons, add_right_comm n]
    --> ⊢ tm (tl (n + 1) Q) y + P.μ * (tm (nw (n + d + 1 + 1)) y - tm (nw (d + 1)) (run n (wprod (V 0)) (stp (V 0) y))) ≤ E (n + d + 1) y
    linarith [ih (stp (V 0) y), h1 (stp (V 1) y), h1 (stp (V 2) y), h1 (stp (V 3) y)]

theorem one_le (n y) : P.μ * (tm (nw (n + 1)) y - tm (nw 1) (run n (wprod (V 0)) y)) ≤ E n y := by
  simpa [tm, tl] using h.window .zero h.zero n y

theorem nonneg (n y) : tm (fun _ => 0) y ≤ E n y :=
  (tm_zero y).trans_le ((mul_nonneg h.μ_pos.le (sub_nonneg.2 (h.run_le ..))).trans (h.one_le n y))

theorem two_le (n y) : P.μ * (2 * tm (nw (n + 1)) y - tm (nw 1) (run n (wprod (V 0)) y)
    - low V 0 n fun F => tm (nw 1) (run n F y)) ≤ E n y := by
  simp only [low, zero_add]
  --> ⊢ P.μ * (… - (tm (nw 1) (run n (wprod (V 0)) y) + ∑ x ∈ range n, ∑ x_1, tm (nw 1) (run n (ins (V 0) (V x_1.succ) x) y))) ≤ E n y
  induction n generalizing y with
  --> ⊢ P.μ * (2 * tm (nw (0 + 1)) y - tm (nw 1) (run 0 (wprod (V 0)) y) - (tm (nw 1) (run 0 (wprod (V 0)) y) + ∑ x ∈ range 0, ∑ x_1, tm (nw 1) (run 0 (ins (V 0) (V x_1.succ) x) y))) ≤ E 0 y
  | zero => simpa [run_zero, two_mul] using h.zero y
  | succ n ih =>
    --> ih : ∀ (y : ι → Amp), P.μ * (2 * tm (nw (n + 1)) y - tm (nw 1) (run n (wprod (V 0)) y) - (tm (nw 1) (run n (wprod (V 0)) y) + ∑ x ∈ range n, ∑ x_1, tm (nw 1) (run n (ins (V 0) (V x_1.succ) x) y))) ≤ E n y
    --> ⊢ P.μ * (2 * tm (nw (n + 1 + 1)) y - tm (nw 1) (run (n + 1) (wprod (V 0)) y) - (tm (nw 1) (run (n + 1) (wprod (V 0)) y) + ∑ x ∈ range (n + 1), ∑ x_1, tm (nw 1) (run (n + 1) (ins (V 0) (V x_1.succ) x) y))) ≤ E (n + 1) y
    have h2 := h.step .zero (h.nonneg n) y
    --> h2 : tm (tl 1 fun x => 0) y + P.μ * (2 * tm (nw (n + 1 + 1)) y - tm (nw (n + 1)) (stp (V 0) y)) + ∑ i, (E n (stp (V i) y) - tm (fun x => 0) (stp (V i) y) - P.μ * tm (nw (n + 1)) (stp (V i) y)) ≤ E (n + 1) y
    rw [show tl 1 (fun _ => 0) = fun _ => 0 from funext fun _ => sum_const_zero] at h2
    --> h2 : tm (fun x => 0) y + … + … ≤ E (n + 1) y
    simp only [Fin.sum_univ_succ (n := 3), tm_zero] at h2
    --> h2 : 0 + … + (E n (stp (V 0) y) - 0 - P.μ * tm (nw (n + 1)) (stp (V 0) y) + ∑ i, (E n (stp (V i.succ) y) - 0 - P.μ * tm (nw (n + 1)) (stp (V i.succ) y))) ≤ E (n + 1) y
    have h3 := sum_le_sum (s := univ) fun (i : Fin 3) _ => h.one_le n (stp (V i.succ) y)
    --> h3 : ∑ i, P.μ * (tm (nw (n + 1)) (stp (V i.succ) y) - tm (nw 1) (run n (wprod (V 0)) (stp (V i.succ) y))) ≤ ∑ i, E n (stp (V i.succ) y)
    simp only [sum_sub_distrib, ← mul_sum, sub_zero] at h2 h3
    --> h2 : … + (E n (stp (V 0) y) - P.μ * tm (nw (n + 1)) (stp (V 0) y) + (∑ x, E n (stp (V x.succ) y) - P.μ * ∑ i, tm (nw (n + 1)) (stp (V i.succ) y))) ≤ E (n + 1) y
    --> h3 : P.μ * (∑ x, tm (nw (n + 1)) (stp (V x.succ) y) - ∑ x, tm (nw 1) (run n (wprod (V 0)) (stp (V x.succ) y))) ≤ ∑ i, E n (stp (V i.succ) y)
    simp only [sum_range_succ', run_succ wp_cons, run_succ (ins.eq_2 _ _), run_succ (ins.eq_3 _ _ _)]
    --> ⊢ P.μ * (2 * tm (nw (n + 1 + 1)) y - tm (nw 1) (run n (wprod (V 0)) (stp (V 0) y)) - (tm (nw 1) (run n (wprod (V 0)) (stp (V 0) y)) + (∑ x ∈ range n, ∑ x_1, tm (nw 1) (run n (ins (V 0) (V x_1.succ) x) (stp (V 0) y)) + ∑ x, tm (nw 1) (run n (wprod (V 0)) (stp (V x.succ) y))))) ≤ E (n + 1) y
    linarith [ih (stp (V 0) y)]

/-- Letters in the first or last `m` steps are lumped together with the empty record. -/
theorem low_split (m n y) : tm (nw 1) (run (m + (n + m)) (wprod (V 0)) y)
      + low V 0 (m + (n + m)) (fun F => tm (nw 1) (run (m + (n + m)) F y))
    ≤ tm (tl m (tr (m + 1) (wgt s n (wprod (V 0))))) y
      + tm (tr 1 fun f => low V m n fun F => wgt s (m + (n + m)) F f) y := by
  have hA (n n' y) := run_add (n := n) (n' := n') (fun u _ => wp_append (A := V 0) u) y
  --> hA : ∀ (n n' : ℕ) (y : ι → Amp), run (n + n') (wprod (V 0)) y = run n' (wprod (V 0)) (run n (wprod (V 0)) y)
  have hB (n n' x i y) := run_add (n := n) (n' := n') (fun u hu => ins_append_right (A := V 0) (B := V i) (mem_words.1 hu) x) y
  --> hB : ∀ (n n' x : ℕ) (i : Fin 4) (y : ι → Amp), run (n + n') (ins (V 0) (V i) (n + x)) y = run n' (ins (V 0) (V i) x) (run n (wprod (V 0)) y)
  have h1 : low V m n (fun F => tm (nw 1) (run (m + (n + m)) F y))
      ≤ tm (tr 1 fun f => low V m n fun F => wgt s (m + (n + m)) F f) y := by
    obtain ⟨R, -, hR⟩ := exists_low V n
    --> R : Finset (ℕ × Fin 4)
    --> hR : ∀ (x0 : ℕ) (g : (Word → Matrix ι ι ℂ) → ℝ), low V x0 n g = ∑ r ∈ R, g (ins (V 0) (V r.2) (x0 + r.1))
    simp only [hR, tm, tr]
    --> ⊢ ∑ r ∈ R, ∑ a, nw 1 (run (m + (n + m)) (ins (V 0) (V r.2) (m + r.1)) y a) ≤ ∑ a, ∑ x ∈ words 1, ∑ r ∈ R, wgt s (m + (n + m)) (ins (V 0) (V r.2) (m + r.1)) fun w => y a (w ++ x)
    peel_sum 0 2 r -
    --> r : ℕ × Fin 4
    --> ⊢ … ≤ ∑ i, ∑ i_1 ∈ words 1, wgt s (m + (n + m)) (ins (V 0) (V r.2) (m + r.1)) fun w => y i (w ++ i_1)
    exact h.run_le_wgt ..
  have h2 := h.low_le (pq_nw 1) m (run n (wprod (V 0)) (run m (wprod (V 0)) y))
  --> h2 : (low V 0 m fun F => tm (nw 1) (run m F (run n (wprod (V 0)) (run m (wprod (V 0)) y)))) ≤ tm (tl m (nw 1)) (run n (wprod (V 0)) (run m (wprod (V 0)) y))
  grw [tl_nw, h.run_le_wgt n] at h2
  --> h2 : … ≤ tm (tr (m + 1) (wgt s n (wprod (V 0)))) (run m (wprod (V 0)) y)
  have h3 := h.low_le ((pq_wgt s n (wprod (V 0))).tr (m + 1)) m y
  --> h3 : (low V 0 m fun F => tm (tr (m + 1) (wgt s n (wprod (V 0)))) (run m F y)) ≤ tm (tl m (tr (m + 1) (wgt s n (wprod (V 0))))) y
  have h4 : ∑ x ∈ range m, ∑ i : Fin 3, tm (nw 1) (run (m + (n + m)) (ins (V 0) (V i.succ) x) y)
      ≤ ∑ x ∈ range m, ∑ i : Fin 3, tm (tr (m + 1) (wgt s n (wprod (V 0)))) (run m (ins (V 0) (V i.succ) x) y) := by
    gcongr with x hx i
    --> x : ℕ;  hx : x ∈ range m;  i : Fin 3;  a✝ : i ∈ univ
    --> ⊢ tm (nw 1) (run (m + (n + m)) (ins (V 0) (V i.succ) x) y) ≤ tm (tr (m + 1) (wgt s n (wprod (V 0)))) (run m (ins (V 0) (V i.succ) x) y)
    rw [run_add fun u hu => ins_append_left (by simp_all only [mem_range, mem_words]), hA]
    --> ⊢ tm (nw 1) (run m (wprod (V 0)) (run n (wprod (V 0)) (run m (ins (V 0) (V i.succ) x) y))) ≤ …
    exact (h.run_le ..).trans (h.run_le_wgt ..)
  rw [low] at h1 h2 h3 ⊢
  --> h1 : tm (nw 1) (run (m + (n + m)) (wprod (V 0)) y) + ∑ x ∈ range n, ∑ i, tm (nw 1) (run (m + (n + m)) (ins (V 0) (V i.succ) (m + x)) y) ≤ …
  --> h2 : tm (nw 1) (run m (wprod (V 0)) …) + ∑ x ∈ range m, ∑ i, tm (nw 1) (run m (ins (V 0) (V i.succ) (0 + x)) (run n (wprod (V 0)) (run m (wprod (V 0)) y))) ≤ …
  --> h3 : tm … (run m (wprod (V 0)) y) + ∑ x ∈ range m, ∑ i, tm … (run m (ins (V 0) (V i.succ) (0 + x)) y) ≤ tm (tl m (tr (m + 1) (wgt s n (wprod (V 0))))) y
  --> ⊢ … + (tm (nw 1) (run (m + (n + m)) (wprod (V 0)) y) + ∑ x ∈ range (m + (n + m)), ∑ i, tm (nw 1) (run (m + (n + m)) (ins (V 0) (V i.succ) (0 + x)) y)) ≤ …
  simp only [zero_add, sum_range_add, hA, hB] at h1 h2 h3 ⊢
  --> h1 : tm (nw 1) (run m (wprod (V 0)) (run n (wprod (V 0)) (run m (wprod (V 0)) y))) + ∑ x ∈ range n, ∑ x_1, tm (nw 1) (run (n + m) (ins (V 0) (V x_1.succ) x) (run m (wprod (V 0)) y)) ≤ …
  --> h2 : … + ∑ x ∈ range m, ∑ x_1, tm (nw 1) (run m (ins (V 0) (V x_1.succ) x) …) ≤ …
  --> h3 : … + ∑ x ∈ range m, ∑ x_1, tm … (run m (ins (V 0) (V x_1.succ) x) y) ≤ …  ⊢ (long)
  linarith

theorem open_nonneg (hn : P.k0 ≤ n) (f) : 0 ≤ eo b n f + (P.c - n * P.e) * nw (n + 1) f := by
  obtain ⟨d, rfl⟩ := exists_add_of_le hn
  --> d : ℕ;  hn : P.k0 ≤ P.k0 + d
  --> ⊢ 0 ≤ eo b (P.k0 + d) f + (P.c - ↑(P.k0 + d) * P.e) * nw (P.k0 + d + 1) f
  simpa [tl] using h.start .zero (h.nonneg d) f

variable {φ : Vec L} {x : ℝ} (hφ : IsTVec φ) (hx : ev (ham b L) φ ≤ L * (P.e + x))
include hφ hx

theorem on_ring (hQ : Quad Q) (hE : ∀ y, tm Q y ≤ E n y) (hL : L = P.k0 + n + 1 + d) :
    tl P.k0 (tr d Q) (amp φ) ≤ (P.k0 + n : ℕ) * x + P.c := by
  have := tr_mono (h.start hQ hE) d (amp φ)
  --> this : tr d (tl P.k0 Q) (amp φ) ≤ tr d (fun f => eo b (P.k0 + n) f + (P.c - ↑(P.k0 + n) * P.e) * nw (P.k0 + n + 1) f) (amp φ)
  simp only [tr_tl, tr_add, tr_mul, tr_nw, nw_amp hφ hL.symm] at this
  --> this : tl P.k0 (tr d Q) (amp φ) ≤ tr d (eo b (P.k0 + n)) (amp φ) + (P.c - ↑(P.k0 + n) * P.e) * 1
  linarith [tr_eo hφ hL hx]

/-- (L2): the defects of `t` disjoint windows add up. -/
theorem windows (t : ℕ) (hL : P.k0 + t * n < L) : t * P.μ * (1 - pw s (V 0) n φ) ≤ (P.k0 + t * n : ℕ) * x + P.c := by
  suffices ∃ Q, Quad Q ∧ (∀ y, tm Q y ≤ E (t * n) y) ∧
      ∀ x d, L = x + t * n + 1 + d → tl x (tr d Q) (amp φ) = t * P.μ * (1 - pw s (V 0) n φ) by
    --> this : ∃ Q, Quad Q ∧ (∀ (y : ι → Amp), tm Q y ≤ E (t * n) y) ∧ ∀ (x d : ℕ), L = x + t * n + 1 + d → tl x (tr d Q) (amp φ) = ↑t * P.μ * (1 - pw s (V 0) n φ)
    obtain ⟨Q, hQ, hE, e⟩ := this
    --> Q : Amp → ℝ;  hQ : Quad Q;  hE : ∀ (y : ι → Amp), tm Q y ≤ E (t * n) y
    --> e : ∀ (x d : ℕ), L = x + t * n + 1 + d → tl x (tr d Q) (amp φ) = ↑t * P.μ * (1 - pw s (V 0) n φ)
    obtain ⟨d, hd⟩ := Nat.exists_eq_add_of_le hL
    --> d : ℕ;  hd : L = (P.k0 + t * n).succ + d
    exact e _ _ hd ▸ h.on_ring hφ hx hQ hE hd
  clear hL
  induction t with
  --> ⊢ ∃ Q, Quad Q ∧ (∀ (y : ι → Amp), tm Q y ≤ E (0 * n) y) ∧ ∀ (x d : ℕ), L = x + 0 * n + 1 + d → tl x (tr d Q) (amp φ) = ↑0 * P.μ * (1 - pw s (V 0) n φ)
  | zero => exact ⟨_, .zero, h.nonneg _, by simp [tl, tr]⟩
  | succ t ih =>
    --> ih : ∃ Q, Quad Q ∧ (∀ (y : ι → Amp), tm Q y ≤ E (t * n) y) ∧ ∀ (x d : ℕ), L = x + t * n + 1 + d → tl x (tr d Q) (amp φ) = ↑t * P.μ * (1 - pw s (V 0) n φ)
    --> ⊢ ∃ Q, Quad Q ∧ (∀ (y : ι → Amp), tm Q y ≤ E ((t + 1) * n) y) ∧ ∀ (x d : ℕ), L = x + (t + 1) * n + 1 + d → tl x (tr d Q) (amp φ) = ↑(t + 1) * P.μ * (1 - pw s (V 0) n φ)
    obtain ⟨Q, hQ, hE, e⟩ := ih
    --> Q : Amp → ℝ;  hQ : Quad Q;  hE : ∀ (y : ι → Amp), tm Q y ≤ E (t * n) y
    --> e : ∀ (x d : ℕ), L = x + t * n + 1 + d → tl x (tr d Q) (amp φ) = ↑t * P.μ * (1 - pw s (V 0) n φ)
    rw [Nat.succ_mul, add_comm _ n]
    --> ⊢ ∃ Q, Quad Q ∧ (∀ (y : ι → Amp), tm Q y ≤ E (n + t * n) y) ∧ ∀ (x d : ℕ), L = x + (n + t * n) + 1 + d → …
    refine ⟨_, (hQ.tl n).add (((pq_nw (n + t * n + 1)).1.sub ((pq_wgt s n (wprod (V 0))).1.tr (t * n + 1))).mul P.μ),
      fun y => ?_, fun x d hL => ?_⟩
    --> y : ι → Amp
    --> ⊢ tm (fun x => tl n Q x + P.μ * (nw (n + t * n + 1) x - tr (t * n + 1) (wgt s n (wprod (V 0))) x)) y ≤ E (n + t * n) y
    · have := h.μ_pos
      --> this : 0 < P.μ
      grw [← h.window hQ hE, h.run_le_wgt]
      --> ⊢ … ≤ tm (tl n Q) y + P.μ * (tm (nw (n + t * n + 1)) y - tm (tr (t * n + 1) (wgt s n (wprod (V 0)))) y)
      simp only [tm, sum_add_distrib, ← mul_sum, sum_sub_distrib, le_refl]
    --> hx : ev (ham b L) φ ≤ ↑L * (P.e + x✝);  x d : ℕ;  hL : L = x + (n + t * n) + 1 + d
    --> ⊢ tl x (tr d fun x => tl n Q x + P.μ * (nw (n + t * n + 1) x - tr (t * n + 1) (wgt s n (wprod (V 0))) x)) (amp φ) = …
    · simp only [tr_add, tl_add, tr_mul, tl_mul, tr_sub, tl_sub, tr_nw, tl_nw, tr_tl, tl_tl, tr_tr]
      --> ⊢ tl (x + n) (tr d Q) (amp φ) + P.μ * (nw (x + (n + t * n + 1 + d)) (amp φ) - tl x (tr (t * n + 1 + d) (wgt s n (wprod (V 0)))) (amp φ)) = …
      rw [e _ _ (by omega), nw_amp hφ (by omega), pw_eq hφ (by omega)]
      --> ⊢ ↑t * P.μ * (1 - pw s (V 0) n φ) + P.μ * (1 - pw s (V 0) n φ) = ↑(t + 1) * P.μ * (1 - pw s (V 0) n φ)
      push_cast; /-> ⊢ ↑t * P.μ * (1 - pw s (V 0) n φ) + P.μ * (1 - pw s (V 0) n φ) = (↑t + 1) * P.μ * (1 - pw s (V 0) n φ) -/ ring

/-- (2b) -/
theorem defect_le {N q : ℝ} (h0 : 0 ≤ x) (hN : L * x + P.c ≤ P.μ * N) (hq : 0 ≤ q) (hn : 0 < n) (hL : P.k0 + n < L)
    (hqN : n * N ≤ q * (L - P.k0 - n)) : 1 - q ≤ pw s (V 0) n φ := by
  obtain ⟨t, h1, h2⟩ : ∃ t, P.k0 + t * n < L ∧ L ≤ t * n + n + P.k0 :=
    ⟨(L - P.k0 - 1) / n, by have := Nat.div_add_mod' (L - P.k0 - 1) n; have := Nat.mod_lt (L - P.k0 - 1) hn; /-> this✝ : (L - P.k0 - 1) / n * n + (L - P.k0 - 1) % n = L - P.k0 - 1;  this : (L - P.k0 - 1) % n < n  ⊢ P.k0 + (L - P.k0 - 1) / n * n < L ∧ L ≤ (L - P.k0 - 1) / n * n + n + P.k0 -/ omega⟩
  have h3 := h.windows hφ hx t h1
  --> h3 : ↑t * P.μ * (1 - pw s (V 0) n φ) ≤ ↑(P.k0 + t * n) * x + P.c
  grw [h1.le, hN] at h3
  --> h3 : ↑t * P.μ * (1 - pw s (V 0) n φ) ≤ P.μ * N
  have h4 : t * (1 - pw s (V 0) n φ) ≤ N := le_of_mul_le_mul_left (by linarith) h.μ_pos
  grw [show (L : ℝ) ≤ t * n + n + P.k0 from mod_cast h2, ← h4] at hqN
  --> hqN : ↑n * (↑t * (1 - pw s (V 0) n φ)) ≤ q * (↑t * ↑n + ↑n + ↑P.k0 - ↑P.k0 - ↑n)
  exact le_of_mul_le_mul_left (a := (t * n : ℝ)) (by linarith) (by norm_cast; /-> ⊢ 0 < t * n -/ omega)

end Auto
end Gap.Au
end
end

section -- Gap.AuHeal
/-! Healing the cut: Theorem R (helper1). -/

noncomputable section
namespace Gap.Au
open Matrix Finset
open scoped InnerProductSpace ComplexConjugate

variable {ι ρ : Type} [Fintype ι] [DecidableEq ι] {b : Op 2} {P : Par} {V : Fin 4 → Fin 3 → Matrix ι ι ℂ} {s : ι → ℝ}
  {E : ℕ → (ι → Amp) → ℝ} {A B : Fin 3 → Matrix ι ι ℂ} {m n n' L : ℕ} {φ : Vec L}

/-- The overlap with a periodic matrix product. -/
def ov (F : Word → Matrix ι ι ℂ) (φ : Vec L) : ℂ := ∑ w ∈ words L, conj (F w).trace * amp φ w

theorem norm_ov_ins (hφ : IsTVec φ) {x : ℕ} (hx : x < L) : ‖ov (ins A B x) φ‖ = ‖⟪ringVec L A B, φ⟫_ℂ‖ := by
  obtain ⟨n, rfl⟩ : ∃ n, L = n + 1 := ⟨L - 1, by omega⟩
  --> ⊢ ‖ov (ins A B x) φ‖ = ‖⟪ringVec (n + 1) A B, φ⟫_ℂ‖
  induction x with
  | zero => 
    --> hx : 0 < n + 1  ⊢ ‖ov (ins A B 0) φ‖ = ‖⟪ringVec (n + 1) A B, φ⟫_ℂ‖
    simp +contextual only [ov, ringVec, inner_eq_amp, amp_vect_mem]
    --> ⊢ ‖∑ w ∈ words (n + 1), (starRingEnd ℂ) (ins A B 0 w).trace * amp φ w‖ = ‖∑ x ∈ words (n + 1), (starRingEnd ℂ) (match x with | s :: w => (B s * wprod A w).trace | [] => 0) * amp φ x‖
    simp only [sum_words_succ, ins]
  | succ x ih =>
    --> ih : x < n + 1 → ‖ov (ins A B x) φ‖ = ‖⟪ringVec (n + 1) A B, φ⟫_ℂ‖;  hx : x + 1 < n + 1
    --> ⊢ ‖ov (ins A B (x + 1)) φ‖ = ‖⟪ringVec (n + 1) A B, φ⟫_ℂ‖
    obtain ⟨τ, h1, h⟩ := exists_phase hφ 1
    --> τ : ℂ;  h1 : ‖τ‖ = 1;  h : ∀ (u w : Word), List.length u = 1 → amp φ (w ++ u) = τ * amp φ (u ++ w)
    suffices ov (ins A B x) φ = τ * ov (ins A B (x + 1)) φ by rw [← ih (by omega), this, norm_mul, h1, one_mul]
    rw [ov, ov, sum_words_succ', sum_words_succ]
    --> ⊢ ∑ w ∈ words n, ∑ s, (starRingEnd ℂ) (ins A B x (w ++ [s])).trace * amp φ (w ++ [s]) = τ * ∑ s, ∑ w ∈ words n, (starRingEnd ℂ) (ins A B (x + 1) (s :: w)).trace * amp φ (s :: w)
    flat_sums
    --> ⊢ … = ∑ x_1, ∑ i ∈ words n, τ * ((starRingEnd ℂ) (ins A B (x + 1) (x_1 :: i)).trace * amp φ (x_1 :: i))
    peel_sum 1 0 t -
    --> t : Fin 3
    --> ⊢ ∑ i ∈ words n, (starRingEnd ℂ) (ins A B x (i ++ [t])).trace * amp φ (i ++ [t]) = ∑ i ∈ words n, τ * ((starRingEnd ℂ) (ins A B (x + 1) (t :: i)).trace * amp φ (t :: i))
    peel_sum 0 0 w hw
    --> w : Word;  hw : w ∈ words n
    --> ⊢ (starRingEnd ℂ) (ins A B x (w ++ [t])).trace * amp φ (w ++ [t]) = τ * ((starRingEnd ℂ) (ins A B (x + 1) (t :: w)).trace * amp φ (t :: w))
    rw [ins_append_left (by rw [mem_words.1 hw]; omega), h [t] w rfl, ins, trace_mul_comm, wp_cons, wp_nil, mul_one]
    --> ⊢ (starRingEnd ℂ) (A t * ins A B x w).trace * (τ * amp φ ([t] ++ w)) = τ * ((starRingEnd ℂ) (A t * ins A B x w).trace * amp φ (t :: w))
    exact mul_left_comm ..

/-- Decodes the blocks on both sides of `u`. -/
def dec2 (s : ι → ℝ) (m : ℕ) (A : Fin 3 → Matrix ι ι ℂ) (f : Amp) (a c : ι) (u : Word) (β ν : ι) : ℂ :=
  dec s m (wprod A) (fun w' => dec s m (wprod A) (fun w => f (w ++ (u ++ w'))) a β) ν c

namespace Mps
variable (h : Mps m A s)
include h

theorem dec_eq {F F' : Word → Matrix ι ι ℂ}
    (hF : ∀ w ∈ words m, ∀ u ∈ words n, ∀ w', F' (w ++ (u ++ w')) = wprod A w * (F u * wprod A w')) (f a c) :
    dec s (m + (n + m)) F' f a c = ∑ u ∈ words n, ∑ β, ∑ ν, conj (ch s (F u) β ν) * dec2 s m A f a c u β ν := by
  simp +contextual only [dec2, dec, sum_words_add, hF, h.gg_mul]
  --> ⊢ ∑ x ∈ words m, ∑ x_1 ∈ words n, ∑ x_2 ∈ words m, (starRingEnd ℂ) (∑ β, ∑ ν, gg s (wprod A x) a β * ch s (F x_1) β ν * gg s (wprod A x_2) ν c) * f (x ++ (x_1 ++ x_2)) = ∑ x ∈ words n, ∑ x_1, ∑ x_2, (starRingEnd ℂ) (ch s (F x) x_1 x_2) * ∑ x_3 ∈ words m, (starRingEnd ℂ) (gg s (wprod A x_3) x_2 c) * ∑ x_4 ∈ words m, (starRingEnd ℂ) (gg s (wprod A x_4) a x_1) * f (x_4 ++ (x ++ x_3))
  sum_ring

theorem dec_wp (f a c) : dec s (m + (n + m)) (wprod A) f a c =
    ∑ u ∈ words n, ∑ β, ∑ ν, conj (ch s (wprod A u) β ν) * dec2 s m A f a c u β ν :=
  h.dec_eq (by simp [wp_append]) ..

theorem ctr_ch {R : Finset ρ} {F : ρ → Word → Matrix ι ι ℂ}
    (hF : ∀ y, ∑ r ∈ R, ∑ c, ‖pr n (F r) y c‖ ^ 2 ≤ ∑ a, nw n (y a)) :
    Ctr R (words n ×ˢ univ) fun x r => ∑ u ∈ words n, ∑ β, ∑ ν, conj (ch s (F r u) β ν) * x (u, β, ν) := by
  refine ⟨by fun_prop, fun x => ?_⟩
  --> x : Word × ι × ι → ℂ
  --> ⊢ ∑ i ∈ R, ‖∑ u ∈ words n, ∑ β, ∑ ν, (starRingEnd ℂ) (ch s (F i u) β ν) * x (u, β, ν)‖ ^ 2 ≤ ∑ j ∈ words n ×ˢ univ, ‖x j‖ ^ 2
  have e (r) : ∑ u ∈ words n, ∑ β, ∑ ν, conj (ch s (F r u) β ν) * x (u, β, ν) =
      ∑ ν, s ν * pr n (F r) (fun β u => x (u, β, ν)) ν := by unfold pr ch; /-> ⊢ ∑ u ∈ words n, ∑ β, ∑ ν, (starRingEnd ℂ) (F r u β ν * ↑(s ν)) * x (u, β, ν) = ∑ ν, ↑(s ν) * ∑ u ∈ words n, ∑ a, (starRingEnd ℂ) (F r u a ν) * (fun β u => x (u, β, ν)) a u -/ sum_ring
  simp only [e, sum_product, Fintype.sum_prod_type]
  --> ⊢ ∑ x_1 ∈ R, ‖∑ ν, ↑(s ν) * pr n (F x_1) (fun β u => x (u, β, ν)) ν‖ ^ 2 ≤ ∑ x_1 ∈ words n, ∑ x_2, ∑ y, ‖x (x_1, x_2, y)‖ ^ 2
  refine (sum_le_sum fun _ _ => cauchy_one h.s_sum _).trans ?_
  --> ⊢ ∑ i ∈ R, ∑ i_1, ‖pr n (F i) (fun β u => x (u, β, i_1)) i_1‖ ^ 2 ≤ …
  peel_sum 1 2 ν hν
  --> ν : ι;  hν : ν ∈ univ
  --> ⊢ ∑ i ∈ R, ‖pr n (F i) (fun β u => x (u, β, ν)) ν‖ ^ 2 ≤ ∑ i ∈ words n, ∑ i_1, ‖x (i, i_1, ν)‖ ^ 2
  refine le_trans (sum_le_sum fun r _ => ?_) ((hF fun β u => x (u, β, ν)).trans_eq sum_comm)
  --> r : ρ;  x✝ : r ∈ R
  --> ⊢ ‖pr n (F r) (fun β u => x (u, β, ν)) ν‖ ^ 2 ≤ ∑ c, ‖pr n (F r) (fun β u => x (u, β, ν)) c‖ ^ 2
  exact single_le_sum (f := fun c => ‖pr n (F r) _ c‖ ^ 2) (fun _ _ => sq_nonneg _) hν

/-- (L3) -/
theorem heal (hφ : IsTVec φ) (hL : L = n + (m + (n' + m))) {R : Finset ρ} {F F' F'' : ρ → Word → Matrix ι ι ℂ}
    (hF : ∀ y, ∑ r ∈ R, ∑ c, ‖pr n' (F r) y c‖ ^ 2 ≤ ∑ a, nw n' (y a))
    (hF' : ∀ r ∈ R, ∀ w ∈ words m, ∀ u ∈ words n', ∀ w', F' r (w ++ (u ++ w')) = wprod A w * (F r u * wprod A w'))
    (hF'' : ∀ r, ∀ u ∈ words n, ∀ w, F'' r (u ++ w) = wprod A u * F' r w) :
    tl n (fun f => ∑ r ∈ R, wgt s (m + (n' + m)) (F' r) f) (amp φ) + pw s A (m + (n + m)) φ
      ≤ 1 + ∑ r ∈ R, ‖ov (F'' r) φ‖ ^ 2 := by
  have h0 := (h.ctr_ch hF).union (h.ctr_ch (n := n) (R := {()}) (F := fun _ => wprod A) (by simpa using h.pr_le n))
    fun p q => dec2 s m A (fun w => amp φ (q.1 ++ w)) q.2.2 q.2.1 p.1 p.2.1 p.2.2
  have e (r) (hr : r ∈ R) (f a c) := (h.dec_eq (hF' r hr) f a c).symm
  --> e : ∀ r ∈ R, ∀ (f : Amp) (a c : ι), ∑ u ∈ words n', ∑ β, ∑ ν, (starRingEnd ℂ) (ch s (F r u) β ν) * dec2 s m A f a c u β ν = dec s (m + (n' + m)) (F' r) f a c
  simp +contextual only [sum_singleton, sum_product, Fintype.sum_prod_type, e] at h0
  refine le_trans (add_le_add (le_of_eq ?_) (le_of_eq ?_)) (h0.trans (add_le_add ?_ (le_of_eq ?_)))
  --> ⊢ … = ∑ x ∈ R, ∑ x_1 ∈ words n, ∑ x_2, ∑ x_3, ‖dec s (m + (n' + m)) (F' x) (fun w => amp φ (x_1 ++ w)) x_3 x_2‖ ^ 2
  · unfold tl wgt; /-> ⊢ (∑ u ∈ words n, (fun f => ∑ r ∈ R, ∑ a, ∑ c, ‖dec s (m + (n' + m)) (F' r) f a c‖ ^ 2) fun w => amp φ (u ++ w)) = … -/ match_sums with_reducible rfl
  --> ⊢ pw s A (m + (n + m)) φ = ∑ x ∈ words n', ∑ x_1, ∑ x_2, ‖∑ x_3 ∈ words n, ∑ x_4, ∑ x_5, (starRingEnd ℂ) (ch s (wprod A x_3) x_4 x_5) * dec2 s m A (fun w => amp φ (x_3 ++ w)) x_5 x_4 x x_1 x_2‖ ^ 2
  · rw [← pw_eq hφ (x := n') (d := 0) (by omega), tr_zero]
    --> ⊢ tl n' (wgt s (m + (n + m)) (wprod A)) (amp φ) = …
    unfold tl wgt
    --> ⊢ ∑ u ∈ words n', ∑ a, ∑ c, ‖dec s (m + (n + m)) (wprod A) (fun w => amp φ (u ++ w)) a c‖ ^ 2 = …
    peel_sum 0 0 v hv
    --> v : Word;  hv : v ∈ words n'
    --> ⊢ ∑ a, ∑ c, ‖dec s (m + (n + m)) (wprod A) (fun w => amp φ (v ++ w)) a c‖ ^ 2 = ∑ x, ∑ x_1, ‖∑ x_2 ∈ words n, ∑ x_3, ∑ x_4, (starRingEnd ℂ) (ch s (wprod A x_2) x_3 x_4) * dec2 s m A (fun w => amp φ (x_2 ++ w)) x_4 x_3 v x x_1‖ ^ 2
    peel_sum 1 0 c -
    --> c : ι
    --> ⊢ ∑ i, ‖dec s (m + (n + m)) (wprod A) (fun w => amp φ (v ++ w)) i c‖ ^ 2 = ∑ x, ‖∑ x_1 ∈ words n, ∑ x_2, ∑ x_3, (starRingEnd ℂ) (ch s (wprod A x_1) x_2 x_3) * dec2 s m A (fun w => amp φ (x_1 ++ w)) x_3 x_2 v c x‖ ^ 2
    peel_sum 0 0 a -
    --> a : ι
    --> ⊢ ‖dec s (m + (n + m)) (wprod A) (fun w => amp φ (v ++ w)) a c‖ ^ 2 = ‖∑ x ∈ words n, ∑ x_1, ∑ x_2, (starRingEnd ℂ) (ch s (wprod A x) x_1 x_2) * dec2 s m A (fun w => amp φ (x ++ w)) x_2 x_1 v c a‖ ^ 2
    obtain ⟨τ, h1, hτ⟩ := exists_phase hφ (n + m)
    --> τ : ℂ;  h1 : ‖τ‖ = 1
    --> hτ : ∀ (u w : Word), List.length u = n + m → amp φ (w ++ u) = τ * amp φ (u ++ w)
    have : ∀ u ∈ words n, ∀ w' ∈ words m, ∀ w, amp φ (v ++ (w ++ (u ++ w'))) = τ * amp φ (u ++ (w' ++ (v ++ w))) :=
      fun u hu w' hw w => by simpa using hτ (u ++ w') (v ++ w) (by simp [mem_words.1 hu, mem_words.1 hw])
    conv_rhs => rw [← one_mul ‖_‖, ← h1, ← norm_mul]
    --> ⊢ … = ‖τ * …‖ ^ 2
    rw [h.dec_wp]
    --> ⊢ ‖∑ u ∈ words n, ∑ β, ∑ ν, (starRingEnd ℂ) (ch s (wprod A u) β ν) * dec2 s m A (fun w => amp φ (v ++ w)) a c u β ν‖ ^ 2 = …
    congr 2
    --> ⊢ ∑ u ∈ words n, ∑ β, ∑ ν, (starRingEnd ℂ) (ch s (wprod A u) β ν) * dec2 s m A (fun w => amp φ (v ++ w)) a c u β ν = τ * ∑ x ∈ words n, ∑ x_1, ∑ x_2, (starRingEnd ℂ) (ch s (wprod A x) x_1 x_2) * dec2 s m A (fun w => amp φ (x ++ w)) x_2 x_1 v c a
    simp +contextual only [dec2, dec, this]
    sum_ring
  --> ⊢ ∑ x ∈ words n', ∑ x_1, ∑ x_2, ∑ x_3 ∈ words n, ∑ x_4, ∑ x_5, ‖dec2 s m A (fun w => amp φ (x_3 ++ w)) x_5 x_4 x x_1 x_2‖ ^ 2 ≤ 1
  · rw [← nw_amp hφ hL.symm]
    --> ⊢ … ≤ nw (n + (m + (n' + m))) (amp φ)
    simp only [nw, sum_words_add]
    --> ⊢ … ≤ ∑ x ∈ words n, ∑ x_1 ∈ words m, ∑ u ∈ words n', ∑ v ∈ words m, ‖amp φ (x ++ (x_1 ++ (u ++ v)))‖ ^ 2
    peel_sum 3 0 u -
    --> u : Word
    --> ⊢ ∑ i ∈ words n', ∑ i_1, ∑ i_2, ∑ x, ∑ x_1, ‖dec2 s m A (fun w => amp φ (u ++ w)) x_1 x i i_1 i_2‖ ^ 2 ≤ ∑ x ∈ words m, ∑ u_1 ∈ words n', ∑ v ∈ words m, ‖amp φ (u ++ (x ++ (u_1 ++ v)))‖ ^ 2
    peel_sum 0 1 v -
    --> v : Word
    --> ⊢ ∑ i, ∑ i_1, ∑ x, ∑ x_1, ‖dec2 s m A (fun w => amp φ (u ++ w)) x_1 x v i i_1‖ ^ 2 ≤ ∑ i ∈ words m, ∑ v_1 ∈ words m, ‖amp φ (u ++ (i ++ (v ++ v_1)))‖ ^ 2
    refine le_trans (le_of_eq ?_) (h.dec_dec_le _)
    --> ⊢ … = ∑ a, ∑ c, ∑ a', ∑ c', ‖dec s m (wprod A) (fun w' => dec s m (wprod A) (fun w => amp φ (u ++ (w ++ (v ++ w')))) a c) a' c'‖ ^ 2
    unfold dec2
    --> ⊢ ∑ i, ∑ i_1, ∑ x, ∑ x_1, ‖dec s m (wprod A) (fun w' => dec s m (wprod A) (fun w => (fun w => amp φ (u ++ w)) (w ++ (v ++ w'))) x_1 i) i_1 x‖ ^ 2 = …
    match_sums with_reducible rfl
  --> ⊢ ∑ x ∈ R, ‖∑ x_1 ∈ words n, ∑ x_2, ∑ x_3, (starRingEnd ℂ) (ch s (wprod A x_1) x_2 x_3) * dec s (m + (n' + m)) (F' x) (fun w => amp φ (x_1 ++ w)) x_3 x_2‖ ^ 2 = ∑ r ∈ R, ‖ov (F'' r) φ‖ ^ 2
  · peel_sum 0 0 r -
    --> r : ρ
    --> ⊢ ‖∑ x ∈ words n, ∑ x_1, ∑ x_2, (starRingEnd ℂ) (ch s (wprod A x) x_1 x_2) * dec s (m + (n' + m)) (F' r) (fun w => amp φ (x ++ w)) x_2 x_1‖ ^ 2 = ‖ov (F'' r) φ‖ ^ 2
    congr 2
    --> ⊢ … = ov (F'' r) φ
    simp +contextual only [ov, sum_words_split _ _ hL, hF'', h.trace_mul, dec]
    --> ⊢ ∑ x ∈ words n, ∑ x_1, ∑ x_2, … * ∑ x_3 ∈ words (m + (n' + m)), (starRingEnd ℂ) (gg s (F' r x_3) x_2 x_1) * amp φ (x ++ x_3) = ∑ x ∈ words n, ∑ x_1 ∈ words (m + (n' + m)), (starRingEnd ℂ) (∑ a, ∑ c, ch s (wprod A x) a c * gg s (F' r x_1) c a) * amp φ (x ++ x_1)
    sum_ring

end Mps

namespace Auto
variable (h : Auto b P V s E) (hφ : IsTVec φ) (h0 : ⟪ringVec L (V 0) (V 0), φ⟫_ℂ = 0)
include h hφ h0

theorem heal {n2 : ℕ} (hn : n2 ≤ n') (hL : L = n + (P.m + (n' + P.m))) :
    tl n (fun f => low V P.m n2 fun F => wgt s (P.m + (n' + P.m)) F f) (amp φ) + pw s (V 0) (P.m + (n + P.m)) φ
      ≤ 1 + n2 * ∑ i : Fin 3, ‖⟪ringVec L (V 0) (V i.succ), φ⟫_ℂ‖ ^ 2 := by
  obtain ⟨R, hR, e⟩ := exists_low V n2
  --> R : Finset (ℕ × Fin 4);  hR : ∀ r ∈ R, r.2 = 0 ∨ r.1 < n2
  --> e : ∀ (x0 : ℕ) (g : (Word → Matrix ι ι ℂ) → ℝ), low V x0 n2 g = ∑ r ∈ R, g (ins (V 0) (V r.2) (x0 + r.1))
  have := h.k0_lt
  --> this : P.k0 < P.m
  simp only [e]
  --> ⊢ tl n (fun f => ∑ r ∈ R, wgt s (P.m + (n' + P.m)) (ins (V 0) (V r.2) (P.m + r.1)) f) (amp φ) + pw s (V 0) (P.m + (n + P.m)) φ ≤ …
  refine (h.mps.heal hφ hL (F := fun r : ℕ × Fin 4 => ins (V 0) (V r.2) r.1) (fun y => ?_) (fun r hr w hw u hu w' => ?_)
    fun r u hu => ins_append_right (mem_words.1 hu) _).trans_eq ?_
  --> y : ι → Amp  ⊢ ∑ r ∈ R, ∑ c, ‖pr n' (ins (V 0) (V r.2) r.1) y c‖ ^ 2 ≤ ∑ a, nw n' (y a)
  · have h1 : low V 0 n2 (fun F => tm (nw 0) (run n' F y)) ≤ tm (tl n' (nw 0)) y := by
      refine le_trans ?_ (h.low_le (pq_nw 0) n' y)
      --> ⊢ (low V 0 n2 fun F => tm (nw 0) (run n' F y)) ≤ low V 0 n' fun F => tm (nw 0) (run n' F y)
      unfold low tm nw
      --> ⊢ (fun F => ∑ a, ∑ w ∈ words 0, ‖run n' F y a w‖ ^ 2) (wprod (V 0)) + ∑ x ∈ range n2, ∑ i, (fun F => ∑ a, ∑ w ∈ words 0, ‖run n' F y a w‖ ^ 2) (ins (V 0) (V i.succ) (0 + x)) ≤ (fun F => ∑ a, ∑ w ∈ words 0, ‖run n' F y a w‖ ^ 2) (wprod (V 0)) + ∑ x ∈ range n', ∑ i, (fun F => ∑ a, ∑ w ∈ words 0, ‖run n' F y a w‖ ^ 2) (ins (V 0) (V i.succ) (0 + x))
      gcongr
    rw [tl_nw] at h1
    --> h1 : (low V 0 n2 fun F => tm (nw 0) (run n' F y)) ≤ tm (nw (n' + 0)) y
    simpa [e, tm, nw, run] using h1
  --> r : ℕ × Fin 4;  hr : r ∈ R;  w : Word;  hw : w ∈ words P.m;  u : Word;  hu : u ∈ words n';  w' : Word
  --> ⊢ ins (V 0) (V r.2) (P.m + r.1) (w ++ (u ++ w')) = wprod (V 0) w * (ins (V 0) (V r.2) r.1 u * wprod (V 0) w')
  · rcases hR r hr with h1 | h1
    --> h1 : r.2 = 0
    · simp only [h1, ins_self, wp_append]
    --> h1 : r.1 < n2
    · rw [ins_append_right (mem_words.1 hw), ins_append_left (mem_words.1 hu ▸ h1.trans_le hn)]
  --> ⊢ 1 + ∑ r ∈ R, ‖ov (ins (V 0) (V r.2) (n + (P.m + r.1))) φ‖ ^ 2 = …
  · simp only [← add_assoc]
    --> ⊢ 1 + ∑ x ∈ R, ‖ov (ins (V 0) (V x.2) (n + P.m + x.1)) φ‖ ^ 2 = …
    rw [← e _ fun F => ‖ov F φ‖ ^ 2, low, ← ins_self 0, norm_ov_ins hφ (by omega), h0,
      sum_congr (s₁ := range n2) rfl fun x hx => sum_congr rfl fun i _ => by rw [norm_ov_ins hφ (by rw [mem_range] at hx; /-> x : ℕ;  hx : x < n2;  i : Fin 3;  x✝ : i ∈ univ  ⊢ n + P.m + x < L -/ omega)]]
    --> ⊢ 1 + (‖0‖ ^ 2 + ∑ x ∈ range n2, …) = 1 + ↑n2 * ∑ i, ‖⟪ringVec L (V 0) (V i.succ), φ⟫_ℂ‖ ^ 2
    simp

/-- Theorem R. -/
theorem count {x N η : ℝ} (hx : ev (ham b L) φ ≤ L * (P.e + x)) (hx0 : 0 ≤ x) (hN : L * x + P.c ≤ P.μ * N)
    (hL : 10 * P.m ≤ L) (hη0 : 0 ≤ η) (hη : (2 * P.m + P.k0 + 1) * (1 + 2 * η) ≤ η * L) :
    1 ≤ (1 + η) * N ∧ 2 ≤ (1 + 3 * η) * N + L * ∑ i : Fin 3, ‖⟪ringVec L (V 0) (V i.succ), φ⟫_ℂ‖ ^ 2 := by
  have := h.k0_lt
  --> this : P.k0 < P.m
  have := h.c_nonneg
  --> this : 0 ≤ P.c
  have hN0 : 0 ≤ N := nonneg_of_mul_nonneg_right (le_trans (by positivity) hN) h.μ_pos
  have hηN := mul_le_mul_of_nonneg_right hη hN0
  --> hηN : (2 * ↑P.m + ↑P.k0 + 1) * (1 + 2 * η) * N ≤ η * ↑L * N
  have p1 : 0 ≤ η * N := by positivity
  have p2 : 0 ≤ η * N * P.k0 := by positivity
  have p3 : 0 ≤ η * N * P.m := by positivity
  have p4 : 0 ≤ N * P.k0 := by positivity
  have q1 := h.defect_le hφ hx hx0 hN (n := P.m + (P.k0 + 1 + P.m)) p1 (by omega) (by omega) (by push_cast; /-> ⊢ (↑P.m + (↑P.k0 + 1 + ↑P.m)) * N ≤ η * N * (↑L - ↑P.k0 - (↑P.m + (↑P.k0 + 1 + ↑P.m))) -/ linarith)
  --> q1 : 1 - η * N ≤ pw s (V 0) (P.m + (P.k0 + 1 + P.m)) φ
  have q2 := h.defect_le hφ hx hx0 hN (n := P.m + (P.k0 + P.m + (P.m + 1) + P.m)) (q := 2 * η * N) (by linarith)
    (by omega) (by omega) (by push_cast; /-> ⊢ (↑P.m + (↑P.k0 + ↑P.m + (↑P.m + 1) + ↑P.m)) * N ≤ 2 * η * N * (↑L - ↑P.k0 - (↑P.m + (↑P.k0 + ↑P.m + (↑P.m + 1) + ↑P.m))) -/ linarith)
  --> q2 : 1 - 2 * η * N ≤ pw s (V 0) (P.m + (P.k0 + P.m + (P.m + 1) + P.m)) φ
  have e {Q} (hQ : Quad Q) (a d) : tl a (tr d Q) (amp φ) = tl (a + d) Q (amp φ) := by
    rw [tl_eq_tr hφ (hQ.tr _), tl_eq_tr hφ hQ, tr_tr, add_comm]
  obtain ⟨n, hn⟩ : ∃ n, L = P.k0 + 1 + (P.m + (P.m + (n + P.m) + P.m)) := ⟨L - P.k0 - 1 - 4 * P.m, by omega⟩
  have h1 := h.heal hφ h0 (Nat.zero_le _) hn
  --> h1 : tl (P.k0 + 1) (fun f => low V P.m 0 fun F => wgt s (P.m + (P.m + (n + P.m) + P.m)) F f) (amp φ) + pw s (V 0) (P.m + (P.k0 + 1 + P.m)) φ ≤ 1 + ↑0 * ∑ i, ‖⟪ringVec L (V 0) (V i.succ), φ⟫_ℂ‖ ^ 2
  have h2 := h.heal hφ h0 le_rfl hn
  --> h2 : tl (P.k0 + 1) (fun f => low V P.m (P.m + (n + P.m)) fun F => wgt s (P.m + (P.m + (n + P.m) + P.m)) F f) (amp φ) + pw s (V 0) (P.m + (P.k0 + 1 + P.m)) φ ≤ 1 + ↑(P.m + (n + P.m)) * ∑ i, ‖⟪ringVec L (V 0) (V i.succ), φ⟫_ℂ‖ ^ 2
  have h3 := h.heal hφ h0 (n := P.k0 + P.m + (P.m + 1)) (Nat.zero_le n) (by omega)
  --> h3 : tl (P.k0 + P.m + (P.m + 1)) (fun f => low V P.m 0 fun F => wgt s (P.m + (n + P.m)) F f) (amp φ) + pw s (V 0) (P.m + (P.k0 + P.m + (P.m + 1) + P.m)) φ ≤ 1 + ↑0 * ∑ i, ‖⟪ringVec L (V 0) (V i.succ), φ⟫_ℂ‖ ^ 2
  generalize P.m + (n + P.m) = n at *
  --> hn : L = P.k0 + 1 + (P.m + (n + P.m))
  --> h1 : tl (P.k0 + 1) (fun f => low V P.m 0 fun F => wgt s (P.m + (n + P.m)) F f) (amp φ) + … ≤ …
  --> h2 : tl (P.k0 + 1) (fun f => low V P.m n fun F => wgt s (P.m + (n + P.m)) F f) (amp φ) + … ≤ 1 + ↑n * …
  --> h3 : tl (P.k0 + P.m + (P.m + 1)) (fun f => low V P.m 0 fun F => wgt s n F f) (amp φ) + … ≤ …
  simp only [low, sum_range_zero, add_zero, Nat.cast_zero, zero_mul] at h1 h3
  --> h1 : tl (P.k0 + 1) (fun f => wgt s (P.m + (n + P.m)) (wprod (V 0)) f) (amp φ) + … ≤ 1
  --> h3 : tl (P.k0 + P.m + (P.m + 1)) (fun f => wgt s n (wprod (V 0)) f) (amp φ) + … ≤ 1
  grw [show (n : ℝ) ≤ L by norm_cast; omega] at h2
  --> h2 : … ≤ 1 + ↑L * …
  grw [← show P.k0 + (P.m + (n + P.m)) ≤ L by omega] at hN
  --> hN : ↑(P.k0 + (P.m + (n + P.m))) * x + P.c ≤ P.μ * N
  constructor
  --> ⊢ 1 ≤ (1 + η) * N
  · have h4 := h.windows hφ hx (n := P.m + (n + P.m)) 1 (by omega)
    --> h4 : ↑1 * P.μ * (1 - pw s (V 0) (P.m + (n + P.m)) φ) ≤ ↑(P.k0 + 1 * (P.m + (n + P.m))) * x + P.c
    rw [Nat.cast_one, one_mul, one_mul, ← pw_eq hφ (x := P.k0 + 1) (d := 0) (by omega), tr_zero] at h4
    --> h4 : P.μ * (1 - tl (P.k0 + 1) (wgt s (P.m + (n + P.m)) (wprod (V 0))) (amp φ)) ≤ ↑(P.k0 + (P.m + (n + P.m))) * x + P.c
    linarith [le_of_mul_le_mul_left (h4.trans hN) h.μ_pos]
  --> ⊢ 2 ≤ (1 + 3 * η) * N + ↑L * ∑ i, ‖⟪ringVec L (V 0) (V i.succ), φ⟫_ℂ‖ ^ 2
  · have Q1 := (pq_wgt s n (wprod (V 0))).1
    --> Q1 : Quad (wgt s n (wprod (V 0)))
    have Q2 := quad_low (V := V) (fun F => (pq_wgt s (P.m + (n + P.m)) F).1) P.m n
    --> Q2 : Quad fun f => low V P.m n fun F => wgt s (P.m + (n + P.m)) F f
    have h4 := h.on_ring hφ hx (n := P.m + (n + P.m)) (d := 0)
      ((((pq_nw (P.m + (n + P.m) + 1)).1.mul 2).sub (((Q1.tr (P.m + 1)).tl P.m).add (Q2.tr 1))).mul P.μ)
      (fun y => le_trans ?_ (h.two_le ..)) (by omega)
    --> h4 : tl P.k0 (tr 0 fun x => P.μ * (2 * nw (P.m + (n + P.m) + 1) x - (tl P.m (tr (P.m + 1) (wgt s n (wprod (V 0)))) x + tr 1 (fun f => low V P.m n fun F => wgt s (P.m + (n + P.m)) F f) x))) (amp φ) ≤ ↑(P.k0 + (P.m + (n + P.m))) * x + P.c
    · simp only [tr_zero, tl_mul, tl_sub, tl_add, tl_nw, tl_tl, e Q1, e Q2] at h4
      --> h4 : P.μ * (2 * nw (P.k0 + (P.m + (n + P.m) + 1)) (amp φ) - (tl (P.k0 + P.m + (P.m + 1)) (wgt s n (wprod (V 0))) (amp φ) + tl (P.k0 + 1) … (amp φ))) ≤ …
      rw [nw_amp hφ (by omega)] at h4
      --> h4 : P.μ * (2 * 1 - …) ≤ …
      linarith [le_of_mul_le_mul_left (h4.trans hN) h.μ_pos]
    --> y : ι → Amp
    --> ⊢ tm (fun x => P.μ * (2 * nw (P.m + (n + P.m) + 1) x - (tl P.m (tr (P.m + 1) (wgt s n (wprod (V 0)))) x + tr 1 (fun f => low V P.m n fun F => wgt s (P.m + (n + P.m)) F f) x))) y ≤ P.μ * (2 * tm (nw (P.m + (n + P.m) + 1)) y - tm (nw 1) (run (P.m + (n + P.m)) (wprod (V 0)) y) - low V 0 (P.m + (n + P.m)) fun F => tm (nw 1) (run (P.m + (n + P.m)) F y))
    · rw [tm, ← mul_sum, sum_sub_distrib, sum_add_distrib, ← mul_sum, sub_sub]
      --> ⊢ P.μ * (2 * ∑ i, nw (P.m + (n + P.m) + 1) (y i) - (∑ x, tl P.m … (y x) + ∑ x, tr 1 … (y x))) ≤ P.μ * (2 * tm (nw (P.m + (n + P.m) + 1)) y - (… + …))
      exact mul_le_mul_of_nonneg_left (sub_le_sub_left (h.low_split ..) _) h.μ_pos.le

end Auto
end Gap.Au
end
end

section -- Gap.AuSeg
/-! Cutting a segment out of a ring, with its two bond indices (helper1). -/

noncomputable section
namespace Gap.Au
open Matrix Finset
open scoped InnerProductSpace ComplexConjugate

variable {ι α β γ ω : Type} [Fintype ι] [DecidableEq ι] [Fintype γ] {s : ι → ℝ} {A : Fin 3 → Matrix ι ι ℂ}
  {m n d L : ℕ} {φ : Vec L} {p q : ℝ}

/-- The expectation `X` exceeds `X0` by no more than an infidelity `q` allows. -/
def Dom (q : ℝ) (X X0 : ((γ → ℂ) → ℝ) → ℝ) : Prop := ∀ ⦃Y K a d⦄, PQ Y → 0 ≤ K → 0 ≤ a → 0 ≤ d →
  (∀ z, Y z ≤ K * ∑ k, ‖z k‖ ^ 2) → K * q ≤ d ^ 2 → X0 Y ≤ a ^ 2 → X Y ≤ (a + d) ^ 2

theorem GFid.dom {u : Finset α} {t : Finset β} {g x} (h : GFid (univ : Finset γ) u g t x √(1 - q)) (hq : q ≤ 1)
    {X : _ → ℝ} (hX : ∀ Y, PQ Y → X Y ≤ ∑ j ∈ t, Y (x j)) : Dom q X fun Y => ∑ i ∈ u, Y (g i) :=
  fun Y K a d hY hK ha hd h1 h2 h3 => (hX Y hY).trans <| h.symm.form_le hY hK ha hd h1
    (by rwa [Real.sq_sqrt (by linarith), sub_sub_cancel]) h3

/-- `t` is the mixed state of `n + 1` sites of `φ` and the two adjacent bond indices. -/
structure Seg (s : ι → ℝ) (A : Fin 3 → Matrix ι ι ℂ) (q : ℝ) (n : ℕ) (φ : Vec L) (O : Finset ω)
    (t : ω → Word → ι → ι → ℂ) : Prop where
  ex : ∃ Φ, Ctr (O ×ˢ univ) (words (L - (n + 1))) Φ ∧ ∀ o u β ν, t o u β ν = Φ (fun r => amp φ (u ++ r)) (o, β, ν)
  norm : 1 - 2 * q ≤ ∑ o ∈ O, ∑ β, ∑ ν, nw (n + 1) (t o · β ν)
  right : Dom q (fun Y => ∑ o ∈ O, ∑ β, ∑ u ∈ words n, Y fun k : Fin 3 × ι => t o (u ++ [k.1]) β k.2)
    fun Y => ∑ β, Y fun k => ch s (A k.1) β k.2
  left : Dom q (fun Y => ∑ o ∈ O, ∑ ν, ∑ u ∈ words n, Y fun k : Fin 3 × ι => t o (k.1 :: u) k.2 ν)
    fun Y => ∑ ν, Y fun k => ch s (A k.1) k.2 ν

theorem Seg.mono {O : Finset ω} {t} (h : Seg s A q n φ O t) {Q : Amp → ℝ} (hQ : PQ Q) :
    ∑ o ∈ O, ∑ β, ∑ ν, Q (t o · β ν) ≤ tr (L - (n + 1)) Q (amp φ) := by
  obtain ⟨Φ, hΦ, e⟩ := h.ex
  --> Φ : (Word → ℂ) → ω × ι × ι → ℂ;  hΦ : Ctr (O ×ˢ univ) (words (L - (n + 1))) Φ
  --> e : ∀ (o : ω) (u : Word) (β ν : ι), t o u β ν = Φ (fun r => amp φ (u ++ r)) (o, β, ν)
  simpa only [e, sum_product, Fintype.sum_prod_type, tr] using hΦ.mono hQ fun r u => amp φ (u ++ r)

/-- Decodes both ends of the complement of a segment. -/
def dd (s : ι → ℝ) (m : ℕ) (A : Fin 3 → Matrix ι ι ℂ) (y : Amp) (o : Word × ι × ι) (k : ι × ι) : ℂ :=
  dec s m (wprod A) (fun w' => dec s m (wprod A) (fun w => y (w' ++ (o.1 ++ w))) o.2.1 k.1) k.2 o.2.2

theorem dec_comm (F) (x : Word → Word → ℂ) (a c a' c') : dec s m F (fun w' => dec s m F (x · w') a c) a' c' =
    dec s m F (fun w => dec s m F (x w) a' c') a c := by unfold dec; /-> ⊢ ∑ w ∈ words m, (starRingEnd ℂ) (gg s (F w) a' c') * (fun w' => ∑ w ∈ words m, (starRingEnd ℂ) (gg s (F w) a c) * (fun x_1 => x x_1 w') w) w = ∑ w ∈ words m, (starRingEnd ℂ) (gg s (F w) a c) * (fun w => ∑ w_1 ∈ words m, (starRingEnd ℂ) (gg s (F w_1) a' c') * x w w_1) w -/ sum_ring

theorem dec_mul (F) (τ : ℂ) (x : Amp) (a c) : dec s m F (fun w => τ * x w) a c = τ * dec s m F x a c := by
  unfold dec; /-> ⊢ ∑ w ∈ words m, (starRingEnd ℂ) (gg s (F w) a c) * (fun w => τ * x w) w = τ * ∑ w ∈ words m, (starRingEnd ℂ) (gg s (F w) a c) * x w -/ sum_ring

theorem dd_eq (hφ : IsTVec φ) (s : ι → ℝ) (m A) : ∃ τ : ℂ, ‖τ‖ = 1 ∧ ∀ u o k, dd s m A (fun r => amp φ (u ++ r)) o k =
    τ * dec2 s m A (fun z => amp φ (z ++ o.1)) o.2.1 o.2.2 u k.1 k.2 := by
  obtain ⟨τ, h1, hτ⟩ := exists_phase hφ m
  --> τ : ℂ;  h1 : ‖τ‖ = 1;  hτ : ∀ (u w : Word), List.length u = m → amp φ (w ++ u) = τ * amp φ (u ++ w)
  have e (w) (hw : w ∈ words m) (u w' v) : amp φ (u ++ (w' ++ (v ++ w))) = τ * amp φ (w ++ (u ++ w') ++ v) := by
    simpa using hτ w (u ++ w' ++ v) (mem_words.1 hw)
  refine ⟨τ, h1, fun u o k => ?_⟩
  --> u : Word;  o : Word × ι × ι;  k : ι × ι
  simp only [dec2, ← dec_mul]
  --> ⊢ … = dec s m (wprod A) (fun w => dec s m (wprod A) (fun w_1 => τ * amp φ (w_1 ++ (u ++ w) ++ o.1)) o.2.1 k.1) k.2 o.2.2
  simp +contextual only [dd, dec, e]

namespace Mps
variable (h : Mps m A s)
include h

theorem ctr_dd (d) : Ctr ((words d ×ˢ univ) ×ˢ univ) (words (m + (d + m))) fun y k => dd s m A y k.1 k.2 := by
  refine ⟨by unfold dd dec; fun_prop, fun y => ?_⟩
  --> y : Word → ℂ
  --> ⊢ ∑ i ∈ (words d ×ˢ univ) ×ˢ univ, ‖dd s m A y i.1 i.2‖ ^ 2 ≤ ∑ j ∈ words (m + (d + m)), ‖y j‖ ^ 2
  simp only [sum_words_add, sum_product, Fintype.sum_prod_type, dd]
  --> ⊢ ∑ x ∈ words d, ∑ x_1, ∑ x_2, ∑ x_3, ∑ x_4, ‖dec s m (wprod A) (fun w' => dec s m (wprod A) (fun w => y (w' ++ (x ++ w))) x_1 x_3) x_4 x_2‖ ^ 2 ≤ ∑ x ∈ words m, ∑ u ∈ words d, ∑ v ∈ words m, ‖y (x ++ (u ++ v))‖ ^ 2
  peel_sum 0 1 v -
  --> v : Word
  --> ⊢ ∑ x, ∑ x_1, ∑ x_2, ∑ x_3, ‖dec s m (wprod A) (fun w' => dec s m (wprod A) (fun w => y (w' ++ (v ++ w))) x x_2) x_3 x_1‖ ^ 2 ≤ ∑ i ∈ words m, ∑ v_1 ∈ words m, ‖y (i ++ (v ++ v_1))‖ ^ 2
  pull_sum 0 1
  --> ⊢ … ≤ ∑ j ∈ words m, ∑ i ∈ words m, ‖y (i ++ (v ++ j))‖ ^ 2
  refine le_trans (le_of_eq ?_) (h.dec_dec_le _)
  --> ⊢ … = ∑ a, ∑ c, ∑ a', ∑ c', ‖dec s m (wprod A) (fun w' => dec s m (wprod A) (fun w => y (w' ++ (v ++ w))) a c) a' c'‖ ^ 2
  match_sums with_reducible rfl

variable (hφ : IsTVec φ)
include hφ

theorem near (hL : m + (n + m) ≤ L) (hp : p ≤ pw s A (m + (n + m)) φ) :
    GFid (words n) univ (fun (k : ι × ι) u => ch s (wprod A u) k.1 k.2) (words (L - n)) (fun v u => amp φ (u ++ v)) √p := by
  obtain ⟨τ, h1, e⟩ := dd_eq hφ s m A
  --> τ : ℂ;  h1 : ‖τ‖ = 1
  --> e : ∀ (u : Word) (o : Word × ι × ι) (k : ι × ι), dd s m A (fun r => amp φ (u ++ r)) o k = τ * dec2 s m A (fun z => amp φ (z ++ o.1)) o.2.1 o.2.2 u k.1 k.2
  refine .of_weight (words (L - (m + (n + m))) ×ˢ univ) (dd s m A) (by unfold dd dec; fun_prop) (fun y => ?_) ?_ ?_
    (hp.trans_eq ?_)
  --> y : Word → ℂ
  --> ⊢ ∑ i, ∑ l ∈ words (L - (m + (n + m))) ×ˢ univ, ‖dd s m A y l i‖ ^ 2 ≤ ∑ j ∈ words (L - n), ‖y j‖ ^ 2
  · rw [sum_comm, ← sum_product', show L - n = m + (L - (m + (n + m)) + m) by omega]
    --> ⊢ ∑ x ∈ (words (L - (m + (n + m))) ×ˢ univ) ×ˢ univ, ‖dd s m A y x.1 x.2‖ ^ 2 ≤ ∑ j ∈ words (m + (L - (m + (n + m)) + m)), ‖y j‖ ^ 2
    exact (h.ctr_dd _).2 y
  --> ⊢ ∑ i, ∑ k ∈ words n, ‖ch s (wprod A k) i.1 i.2‖ ^ 2 ≤ 1
  · rw [sum_comm]; /-> ⊢ ∑ y ∈ words n, ∑ x, ‖ch s (wprod A y) x.1 x.2‖ ^ 2 ≤ 1 -/ simpa only [Fintype.sum_prod_type] using h.chi_le n
  --> ⊢ ∑ j ∈ words (L - n), ∑ k ∈ words n, ‖amp φ (k ++ j)‖ ^ 2 ≤ 1
  · exact ((congrFun tr_nw _).trans (nw_amp hφ (by omega))).le
  --> ⊢ pw s A (m + (n + m)) φ = ∑ l ∈ words (L - (m + (n + m))) ×ˢ univ, ‖∑ i, ∑ k ∈ words n, (starRingEnd ℂ) (ch s (wprod A k) i.1 i.2) * dd s m A (fun j => amp φ (k ++ j)) l i‖ ^ 2
  · simp only [pw, tr, wgt, h.dec_wp, e, mul_left_comm _ τ, ← mul_sum, norm_mul, h1, one_mul, sum_product,
      Fintype.sum_prod_type, sum_comm (t := words n)]

theorem dom_right (hL : m + (1 + m) ≤ L) (hq : q ≤ 1) (hp : 1 - q ≤ pw s A (m + (1 + m)) φ) {X : _ → ℝ}
    (hX : ∀ Y, PQ Y → X Y ≤ tl (L - (1 + m))
      (fun f => ∑ c, Y fun k : Fin 3 × ι => dec s m (wprod A) (fun w => f (k.1 :: w)) k.2 c) (amp φ)) :
    Dom q X fun Y => ∑ β, Y fun k => ch s (A k.1) β k.2 := by
  obtain ⟨d, hd⟩ : ∃ d, L - (1 + m) = d + m := ⟨L - (m + (1 + m)), by omega⟩
  rw [← pw_eq hφ (x := d) (d := 0) (by omega), tr_zero] at hp
  --> hp : 1 - q ≤ tl d (wgt s (m + (1 + m)) (wprod A)) (amp φ)
  refine GFid.dom (.of_weight (words d ×ˢ univ)
    (fun y (o : Word × ι × ι) β => dec s m (wprod A) (fun w => y (o.1 ++ w, o.2.2)) o.2.1 β)
    (by unfold dec; fun_prop) (fun y => ?a) ?b ?c (hp.trans_eq ?d)) hq
    fun Y hY => (hX Y hY).trans_eq (sum_product' ..).symm
  --> y : Word × ι → ℂ
  --> ⊢ ∑ i, ∑ l ∈ words d ×ˢ univ, ‖dec s m (wprod A) (fun w => y (l.1 ++ w, l.2.2)) l.2.1 i‖ ^ 2 ≤ ∑ j ∈ words (L - (1 + m)) ×ˢ univ, ‖y j‖ ^ 2
  all_goals simp only [sum_product, Fintype.sum_prod_type, tl, wgt, h.dec_wp]
  --> ⊢ ∑ x, ∑ x_1 ∈ words d, ∑ x_2, ∑ x_3, ‖dec s m (wprod A) (fun w => y (x_1 ++ w, x_3)) x_2 x‖ ^ 2 ≤ ∑ x ∈ words (L - (1 + m)), ∑ y_1, ‖y (x, y_1)‖ ^ 2
  case a =>
    rw [hd, sum_words_add]
    --> ⊢ … ≤ ∑ u ∈ words d, ∑ v ∈ words m, ∑ y_1, ‖y (u ++ v, y_1)‖ ^ 2
    peel_sum 1 0 v -
    --> v : Word
    --> ⊢ ∑ i, ∑ x, ∑ x_1, ‖dec s m (wprod A) (fun w => y (v ++ w, x_1)) x i‖ ^ 2 ≤ ∑ v_1 ∈ words m, ∑ y_1, ‖y (v ++ v_1, y_1)‖ ^ 2
    peel_sum 2 1 c -
    --> c : ι
    --> ⊢ ∑ i, ∑ i_1, ‖dec s m (wprod A) (fun w => y (v ++ w, c)) i_1 i‖ ^ 2 ≤ ∑ i ∈ words m, ‖y (v ++ i, c)‖ ^ 2
    exact sum_comm.trans_le (h.wgt_le _)
  --> ⊢ ∑ x, ∑ x_1, ∑ x_2, ‖ch s (A x_1) x x_2‖ ^ 2 ≤ 1
  case b => rw [sum_comm]; /-> ⊢ ∑ y, ∑ x, ∑ x_1, ‖ch s (A y) x x_1‖ ^ 2 ≤ 1 -/ simpa [sum_words_one, wp_cons] using h.chi_le 1
  --> ⊢ ∑ x ∈ words (L - (1 + m)), ∑ x_1, ∑ x_2, ∑ x_3, ‖dec s m (wprod A) (fun w => amp φ (x ++ x_2 :: w)) x_3 x_1‖ ^ 2 ≤ 1
  case c =>
    rw [← nw_amp hφ (show L - (1 + m) + (m + 1) = L by omega), nw, sum_words_add]
    --> ⊢ … ≤ ∑ u ∈ words (L - (1 + m)), ∑ v ∈ words (m + 1), ‖amp φ (u ++ v)‖ ^ 2
    simp only [sum_words_succ]
    --> ⊢ … ≤ ∑ x ∈ words (L - (1 + m)), ∑ s, ∑ w ∈ words m, ‖amp φ (x ++ s :: w)‖ ^ 2
    peel_sum 0 0 v -
    --> v : Word
    --> ⊢ ∑ x, ∑ x_1, ∑ x_2, ‖dec s m (wprod A) (fun w => amp φ (v ++ x_1 :: w)) x_2 x‖ ^ 2 ≤ ∑ s, ∑ w ∈ words m, ‖amp φ (v ++ s :: w)‖ ^ 2
    peel_sum 1 0 t -
    --> t : Fin 3
    --> ⊢ ∑ i, ∑ x, ‖dec s m (wprod A) (fun w => amp φ (v ++ t :: w)) x i‖ ^ 2 ≤ ∑ w ∈ words m, ‖amp φ (v ++ t :: w)‖ ^ 2
    exact sum_comm.trans_le (h.wgt_le _)
  --> ⊢ ∑ u ∈ words d, ∑ x, ∑ x_1, ‖∑ u_1 ∈ words 1, ∑ β, ∑ ν, (starRingEnd ℂ) (ch s (wprod A u_1) β ν) * dec2 s m A (fun w => amp φ (u ++ w)) x x_1 u_1 β ν‖ ^ 2 = ∑ x ∈ words d, ∑ x_1, ∑ x_2, ‖∑ x_3, ∑ x_4, ∑ x_5, (starRingEnd ℂ) (ch s (A x_4) x_3 x_5) * dec s m (wprod A) (fun w => dec s m (wprod A) (fun w_1 => amp φ (x ++ w ++ x_4 :: w_1)) x_5 x_2) x_1 x_3‖ ^ 2
  case d =>
    congr! 5
    --> x✝² : Word;  a✝² : x✝² ∈ words d;  x✝¹ : ι;  a✝¹ : x✝¹ ∈ univ;  x✝ : ι;  a✝ : x✝ ∈ univ
    --> ⊢ ∑ u ∈ words 1, ∑ β, ∑ ν, (starRingEnd ℂ) (ch s (wprod A u) β ν) * dec2 s m A (fun w => amp φ (x✝² ++ w)) x✝¹ x✝ u β ν = ∑ x, ∑ x_1, ∑ x_2, (starRingEnd ℂ) (ch s (A x_1) x x_2) * dec s m (wprod A) (fun w => dec s m (wprod A) (fun w_1 => amp φ (x✝² ++ w ++ x_1 :: w_1)) x_2 x✝) x✝¹ x
    rw [sum_words_one, sum_comm]
    --> ⊢ ∑ y, ∑ x, ∑ ν, (starRingEnd ℂ) (ch s (wprod A [x]) y ν) * dec2 s m A (fun w => amp φ (x✝² ++ w)) x✝¹ x✝ [x] y ν = …
    simp [wp_cons, dec2, dec_comm _ fun w w' => amp φ (_ ++ (w ++ _ :: w'))]

theorem dom_left (hL : m + (1 + m) ≤ L) (hq : q ≤ 1) (hp : 1 - q ≤ pw s A (m + (1 + m)) φ) {X : _ → ℝ}
    (hX : ∀ Y, PQ Y → X Y ≤ tr (L - (1 + m))
      (fun f => ∑ a, Y fun k : Fin 3 × ι => dec s m (wprod A) (fun w => f (w ++ [k.1])) a k.2) (amp φ)) :
    Dom q X fun Y => ∑ ν, Y fun k => ch s (A k.1) k.2 ν := by
  refine GFid.dom (.of_weight (words (L - (m + (1 + m))) ×ˢ univ)
    (fun y (o : Word × ι × ι) ν => dec s m (wprod A) (fun w => y (w ++ o.1, o.2.1)) ν o.2.2)
    (by unfold dec; fun_prop) (fun y => ?a) ?b ?c (hp.trans_eq ?d)) hq
    fun Y hY => (hX Y hY).trans_eq (sum_product' ..).symm
  --> y : Word × ι → ℂ
  --> ⊢ ∑ i, ∑ l ∈ words (L - (m + (1 + m))) ×ˢ univ, ‖dec s m (wprod A) (fun w => y (w ++ l.1, l.2.1)) i l.2.2‖ ^ 2 ≤ ∑ j ∈ words (L - (1 + m)) ×ˢ univ, ‖y j‖ ^ 2
  all_goals simp only [sum_product, Fintype.sum_prod_type, pw, tr, wgt, h.dec_wp]
  --> ⊢ ∑ x, ∑ x_1 ∈ words (L - (m + (1 + m))), ∑ x_2, ∑ x_3, ‖dec s m (wprod A) (fun w => y (w ++ x_1, x_2)) x x_3‖ ^ 2 ≤ ∑ x ∈ words (L - (1 + m)), ∑ y_1, ‖y (x, y_1)‖ ^ 2
  case a =>
    rw [sum_words_split (L := L - (1 + m)) m (L - (m + (1 + m))) (by omega)]
    --> ⊢ … ≤ ∑ u ∈ words m, ∑ v ∈ words (L - (m + (1 + m))), ∑ y_1, ‖y (u ++ v, y_1)‖ ^ 2
    peel_sum 1 1 v -
    --> v : Word
    --> ⊢ ∑ i, ∑ x, ∑ x_1, ‖dec s m (wprod A) (fun w => y (w ++ v, x)) i x_1‖ ^ 2 ≤ ∑ i ∈ words m, ∑ y_1, ‖y (i ++ v, y_1)‖ ^ 2
    peel_sum 1 1 a -
    --> a : ι
    --> ⊢ ∑ i, ∑ x, ‖dec s m (wprod A) (fun w => y (w ++ v, a)) i x‖ ^ 2 ≤ ∑ i ∈ words m, ‖y (i ++ v, a)‖ ^ 2
    exact h.wgt_le _
  --> ⊢ ∑ x, ∑ x_1, ∑ x_2, ‖ch s (A x_1) x_2 x‖ ^ 2 ≤ 1
  case b =>
    refine le_trans (le_of_eq ?_) (h.chi_le 1)
    --> ⊢ ∑ x, ∑ x_1, ∑ x_2, ‖ch s (A x_1) x_2 x‖ ^ 2 = ∑ u ∈ words 1, ∑ a, ∑ c, ‖ch s (wprod A u) a c‖ ^ 2
    simp only [sum_words_one, wp_cons, wp_nil, mul_one]; /-> ⊢ ∑ x, ∑ x_1, ∑ x_2, ‖ch s (A x_1) x_2 x‖ ^ 2 = ∑ x, ∑ x_1, ∑ x_2, ‖ch s (A x) x_1 x_2‖ ^ 2 -/ match_sums with_reducible rfl
  --> ⊢ ∑ x ∈ words (L - (1 + m)), ∑ x_1, ∑ x_2, ∑ x_3, ‖dec s m (wprod A) (fun w => amp φ (w ++ [x_2] ++ x)) x_1 x_3‖ ^ 2 ≤ 1
  case c =>
    rw [← nw_amp hφ (show m + 1 + (L - (1 + m)) = L by omega), nw, sum_words_add, sum_words_succ']
    --> ⊢ … ≤ ∑ w ∈ words m, ∑ s, ∑ v ∈ words (L - (1 + m)), ‖amp φ (w ++ [s] ++ v)‖ ^ 2
    peel_sum 0 2 v -
    --> v : Word
    --> ⊢ ∑ x, ∑ x_1, ∑ x_2, ‖dec s m (wprod A) (fun w => amp φ (w ++ [x_1] ++ v)) x x_2‖ ^ 2 ≤ ∑ i ∈ words m, ∑ i_1, ‖amp φ (i ++ [i_1] ++ v)‖ ^ 2
    peel_sum 1 1 t -
    --> t : Fin 3
    --> ⊢ ∑ i, ∑ x, ‖dec s m (wprod A) (fun w => amp φ (w ++ [t] ++ v)) i x‖ ^ 2 ≤ ∑ i ∈ words m, ‖amp φ (i ++ [t] ++ v)‖ ^ 2
    exact h.wgt_le _
  --> ⊢ ∑ v ∈ words (L - (m + (1 + m))), ∑ x, ∑ x_1, ‖∑ u ∈ words 1, ∑ β, ∑ ν, (starRingEnd ℂ) (ch s (wprod A u) β ν) * dec2 s m A (fun w => amp φ (w ++ v)) x x_1 u β ν‖ ^ 2 = ∑ x ∈ words (L - (m + (1 + m))), ∑ x_1, ∑ x_2, ‖∑ x_3, ∑ x_4, ∑ x_5, (starRingEnd ℂ) (ch s (A x_4) x_5 x_3) * dec s m (wprod A) (fun w => dec s m (wprod A) (fun w_1 => amp φ (w_1 ++ [x_4] ++ (w ++ x))) x_1 x_5) x_3 x_2‖ ^ 2
  case d =>
    congr! 5
    --> x✝² : Word;  a✝² : x✝² ∈ words (L - (m + (1 + m)));  x✝¹ : ι;  a✝¹ : x✝¹ ∈ univ;  x✝ : ι
    --> a✝ : x✝ ∈ univ
    --> ⊢ ∑ u ∈ words 1, ∑ β, ∑ ν, … * dec2 s m A (fun w => amp φ (w ++ x✝²)) x✝¹ x✝ u β ν = ∑ x, ∑ x_1, ∑ x_2, (starRingEnd ℂ) (ch s (A x_1) x_2 x) * dec s m (wprod A) (fun w => dec s m (wprod A) (fun w_1 => amp φ (w_1 ++ [x_1] ++ (w ++ x✝²))) x✝¹ x_2) x x✝
    simp only [sum_words_one, wp_cons, wp_nil, mul_one, dec2, List.append_assoc]; /-> ⊢ ∑ x, ∑ x_1, ∑ x_2, (starRingEnd ℂ) (ch s (A x) x_1 x_2) * dec s m (wprod A) (fun w' => dec s m (wprod A) (fun w => amp φ (w ++ ([x] ++ (w' ++ x✝²)))) x✝¹ x_1) x_2 x✝ = ∑ x, ∑ x_1, ∑ x_2, … * dec s m (wprod A) (fun w => dec s m (wprod A) (fun w_1 => amp φ (w_1 ++ ([x_1] ++ (w ++ x✝²)))) x✝¹ x_2) x x✝ -/ match_sums with_reducible rfl

theorem seg (hL : L = m + (n + 1 + m) + d) (hq : q ≤ 1) (hp : 1 - q ≤ pw s A (m + (1 + m)) φ) (hm : 1 - q ≤ pw s A m φ) :
    Seg s A q n φ (words d ×ˢ univ) fun o u β ν => dd s m A (fun r => amp φ (u ++ r)) o (β, ν) := by
  obtain ⟨τ, h1, e⟩ := dd_eq hφ s m A
  --> τ : ℂ;  h1 : ‖τ‖ = 1
  --> e : ∀ (u : Word) (o : Word × ι × ι) (k : ι × ι), dd s m A (fun r => amp φ (u ++ r)) o k = τ * dec2 s m A (fun z => amp φ (z ++ o.1)) o.2.1 o.2.2 u k.1 k.2
  refine ⟨⟨_, (show m + (d + m) = L - (n + 1) by omega) ▸ h.ctr_dd d, fun _ _ _ _ => rfl⟩, ?_,
    h.dom_right hφ (by omega) hq hp fun Y hY => ?_, h.dom_left hφ (by omega) hq hp fun Y hY => ?_⟩
  --> ⊢ 1 - 2 * q ≤ ∑ o ∈ words d ×ˢ univ, ∑ β, ∑ ν, nw (n + 1) fun x => dd s m A (fun r => amp φ (x ++ r)) o (β, ν)
  · have h0 := sum_le_sum (s := words d) fun v _ => sum_le_sum (s := words (n + 1)) fun u _ =>
      h.ctr_dec.union h.ctr_dec fun w w' => amp φ (w ++ (u ++ w') ++ v)
    simp only [sum_add_distrib, Fintype.sum_prod_type] at h0
    trans tl 0 (tr (n + 1 + m + d) (wgt s m (wprod A))) (amp φ) + tl (m + (n + 1)) (tr d (wgt s m (wprod A))) (amp φ)
      - nw (m + (n + 1 + m) + d) (amp φ)
    --> ⊢ 1 - 2 * q ≤ tl 0 (tr (n + 1 + m + d) (wgt s m (wprod A))) (amp φ) + tl (m + (n + 1)) (tr d (wgt s m (wprod A))) (amp φ) - nw (m + (n + 1 + m) + d) (amp φ)
    · rw [pw_eq hφ (by omega), pw_eq hφ (by omega), nw_amp hφ hL.symm]; /-> ⊢ 1 - 2 * q ≤ pw s A m φ + pw s A m φ - 1 -/ linarith only [hm]
    --> ⊢ tl 0 (tr (n + 1 + m + d) (wgt s m (wprod A))) (amp φ) + tl (m + (n + 1)) (tr d (wgt s m (wprod A))) (amp φ) - nw (m + (n + 1 + m) + d) (amp φ) ≤ …
    rw [sub_le_iff_le_add']
    --> ⊢ … ≤ nw (m + (n + 1 + m) + d) (amp φ) + …
    generalize n + 1 = n at *
    --> hL : L = m + (n + m) + d
    --> ⊢ tl 0 (tr (n + m + d) (wgt s m (wprod A))) (amp φ) + tl (m + n) (tr d (wgt s m (wprod A))) (amp φ) ≤ nw (m + (n + m) + d) (amp φ) + ∑ o ∈ words d ×ˢ univ, ∑ β, ∑ ν, nw n …
    simp only [tl_zero]
    --> ⊢ tr (n + m + d) (wgt s m (wprod A)) (amp φ) + … ≤ …
    simp only [tl, tr, wgt, nw, sum_words_add, e, dec2, norm_mul, h1, one_mul, sum_product, Fintype.sum_prod_type,
      List.append_assoc] at h0 ⊢
    refine le_trans (add_le_add (le_of_eq ?_) (le_of_eq ?_)) (h0.trans (add_le_add (le_of_eq ?_) (le_of_eq ?_))) <;>
      match_sums with_reducible rfl
  --> Y : (Fin 3 × ι → ℂ) → ℝ;  hY : PQ Y
  --> ⊢ (∑ o ∈ words d ×ˢ univ, ∑ β, ∑ u ∈ words n, Y fun k => dd s m A (fun r => amp φ (u ++ [k.1] ++ r)) o (β, k.2)) ≤ tl (L - (1 + m)) (fun f => ∑ c, Y fun k => dec s m (wprod A) (fun w => f (k.1 :: w)) k.2 c) (amp φ)
  · have hQ : PQ fun f : Amp => ∑ c, Y fun k : Fin 3 × ι => dec s m (wprod A) (fun w => f (k.1 :: w)) k.2 c := by
      unfold dec; /-> ⊢ PQ fun f => ∑ c, Y fun k => ∑ w ∈ words m, (starRingEnd ℂ) (gg s (wprod A w) k.2 c) * (fun w => f (k.1 :: w)) w -/ pq hY
    rw [tl_eq_tr hφ hQ.1, show L - (1 + m) = d + (m + n) by omega, ← tr_tr, ← tl_eq_tr hφ (hQ.1.tr _)]
    --> ⊢ … ≤ tl (m + n) (tr d fun f => …) (amp φ)
    simp only [e, hY.1.const_mul, h1, one_pow, one_mul, sum_product, Fintype.sum_prod_type, tl, tr, sum_words_add, dec2]
    --> ⊢ (∑ x ∈ words d, ∑ x_1, ∑ x_2, ∑ x_3, ∑ x_4 ∈ words n, Y fun k => dec s m (wprod A) (fun w' => dec s m (wprod A) (fun w => amp φ (w ++ (x_4 ++ [k.1] ++ w') ++ x)) x_1 x_3) k.2 x_2) ≤ ∑ u ∈ words m, ∑ v ∈ words n, ∑ x ∈ words d, ∑ x_1, Y fun k => dec s m (wprod A) (fun w => amp φ (u ++ v ++ (k.1 :: w ++ x))) k.2 x_1
    peel_sum 0 2 v -
    --> v : Word
    --> ⊢ (∑ x, ∑ x_1, ∑ x_2, ∑ x_3 ∈ words n, Y fun k => dec s m (wprod A) (fun w' => dec s m (wprod A) (fun w => amp φ (w ++ (x_3 ++ [k.1] ++ w') ++ v)) x x_2) k.2 x_1) ≤ ∑ i ∈ words m, ∑ i_1 ∈ words n, ∑ x, Y fun k => dec s m (wprod A) (fun w => amp φ (i ++ i_1 ++ (k.1 :: w ++ v))) k.2 x
    peel_sum 3 1 u -
    --> u : Word
    --> ⊢ (∑ i, ∑ i_1, ∑ i_2, Y fun k => dec s m (wprod A) (fun w' => dec s m (wprod A) (fun w => amp φ (w ++ (u ++ [k.1] ++ w') ++ v)) i i_2) k.2 i_1) ≤ ∑ i ∈ words m, ∑ x, Y fun k => dec s m (wprod A) (fun w => amp φ (i ++ u ++ (k.1 :: w ++ v))) k.2 x
    peel_sum 1 1 c -
    --> c : ι
    --> ⊢ (∑ i, ∑ i_1, Y fun k => dec s m (wprod A) (fun w' => dec s m (wprod A) … i i_1) k.2 c) ≤ ∑ i ∈ words m, Y fun k => dec s m (wprod A) … k.2 c
    refine le_trans (le_of_eq ?_) (h.dec_mono hY _)
    --> ⊢ … = ∑ a, ∑ c_1, Y fun k => dec s m (wprod A) (fun w => dec s m (wprod A) (fun w_1 => amp φ (w ++ u ++ (k.1 :: w_1 ++ v))) k.2 c) a c_1
    simp [dec_comm _ fun w w' => amp φ (w ++ (u ++ _ :: (w' ++ v)))]
  --> Y : (Fin 3 × ι → ℂ) → ℝ;  hY : PQ Y
  --> ⊢ (∑ o ∈ words d ×ˢ univ, ∑ ν, ∑ u ∈ words n, Y fun k => dd s m A (fun r => amp φ (k.1 :: u ++ r)) o (k.2, ν)) ≤ tr (L - (1 + m)) (fun f => ∑ a, Y fun k => dec s m (wprod A) (fun w => f (w ++ [k.1])) a k.2) (amp φ)
  · rw [show L - (1 + m) = n + m + d by omega]
    --> ⊢ … ≤ tr (n + m + d) … (amp φ)
    simp only [e, hY.1.const_mul, h1, one_pow, one_mul, sum_product, Fintype.sum_prod_type, tr, sum_words_add, dec2]
    --> ⊢ (∑ x ∈ words d, ∑ x_1, ∑ x_2, ∑ x_3, ∑ x_4 ∈ words n, Y fun k => dec s m (wprod A) (fun w' => dec s m (wprod A) (fun w => amp φ (w ++ (k.1 :: x_4 ++ w') ++ x)) x_1 k.2) x_3 x_2) ≤ ∑ u ∈ words n, ∑ v ∈ words m, ∑ v_1 ∈ words d, ∑ x, Y fun k => dec s m (wprod A) (fun w => amp φ (w ++ [k.1] ++ (u ++ v ++ v_1))) x k.2
    peel_sum 0 2 v -
    --> v : Word
    --> ⊢ (∑ x, ∑ x_1, ∑ x_2, ∑ x_3 ∈ words n, Y fun k => dec s m (wprod A) (fun w' => dec s m (wprod A) (fun w => amp φ (w ++ (k.1 :: x_3 ++ w') ++ v)) x k.2) x_2 x_1) ≤ ∑ i ∈ words n, ∑ i_1 ∈ words m, ∑ x, Y fun k => dec s m (wprod A) (fun w => amp φ (w ++ [k.1] ++ (i ++ i_1 ++ v))) x k.2
    peel_sum 3 0 u -
    --> u : Word
    --> ⊢ (∑ i, ∑ i_1, ∑ i_2, Y fun k => dec s m (wprod A) (fun w' => dec s m (wprod A) (fun w => amp φ (w ++ (k.1 :: u ++ w') ++ v)) i k.2) i_2 i_1) ≤ ∑ i ∈ words m, ∑ x, Y fun k => dec s m (wprod A) (fun w => amp φ (w ++ [k.1] ++ (u ++ i ++ v))) x k.2
    peel_sum 0 1 a -
    --> a : ι
    --> ⊢ (∑ i, ∑ i_1, Y fun k => dec s m (wprod A) (fun w' => dec s m (wprod A) … a k.2) i_1 i) ≤ ∑ i ∈ words m, Y fun k => dec s m (wprod A) … a k.2
    refine le_trans (sum_comm.trans ?_).le (h.dec_mono hY _)
    --> ⊢ (∑ y, ∑ x, Y fun k => dec s m (wprod A) … y x) = ∑ a_1, ∑ c, Y fun k => dec s m (wprod A) (fun w => dec s m (wprod A) (fun w_1 => amp φ (w_1 ++ [k.1] ++ (u ++ w ++ v))) a k.2) a_1 c
    simp

end Mps
end Gap.Au
end
end

section -- Gap.Fid
/-! Properties of the fidelity. -/

noncomputable section
namespace Gap
open Matrix
open scoped Matrix.Norms.L2Operator InnerProductSpace ComplexConjugate

variable {A B C n : ℕ} {φ : Vec A} {ψ : Vec B} {χ : Vec C} {p p' : ℝ}

theorem Fid.mono (h : Fid n φ ψ p) (hp : p' ≤ p) : Fid n φ ψ p' :=
  h.imp fun _ h => ⟨h.1, hp.trans h.2⟩

namespace Au

theorem inner_pad (hA : n ≤ A) (hB : n ≤ B) (X : Mat (A - n) (B - n)) : ⟪φ, pad A B n X ⊳ ψ⟫_ℂ =
    ∑ v ∈ words (A - n), ∑ u ∈ words n, conj (amp φ (u ++ v)) * ∑ w ∈ words (B - n), ker X v w * amp ψ (u ++ w) := by
  rw [inner_eq_amp, sum_words_split n (A - n) (by omega)]
  --> ⊢ ∑ u ∈ words n, ∑ v ∈ words (A - n), (starRingEnd ℂ) (amp φ (u ++ v)) * amp (pad A B n X ⊳ ψ) (u ++ v) = …
  peel_sum 1 0 v -
  --> v : Word  ⊢ ∑ i ∈ words n, (starRingEnd ℂ) (amp φ (i ++ v)) * amp (pad A B n X ⊳ ψ) (i ++ v) = …
  peel_sum 0 0 u hu
  --> u : Word;  hu : u ∈ words n  ⊢ (starRingEnd ℂ) (amp φ (u ++ v)) * amp (pad A B n X ⊳ ψ) (u ++ v) = …
  rw [amp_pad_act (by omega) (by omega) _ _ (mem_words.1 hu)]

theorem norm_env (hA : n ≤ A) (hφ : ‖φ‖ = 1) : ∑ v ∈ words (A - n), ∑ u ∈ words n, ‖amp φ (u ++ v)‖ ^ 2 = 1 := by
  rw [← one_pow 2, ← hφ, norm_sq_eq_amp, sum_words_split (L := A) n (A - n) (by omega), Finset.sum_comm]

/-- `φ` has fidelity `p` with `g` on the first `n` sites. -/
abbrev Near {α : Type} (n : ℕ) (s : Finset α) (g : α → Word → ℂ) (φ : Vec A) (p : ℝ) : Prop :=
  GFid (words n) s g (words (A - n)) (fun v u => amp φ (u ++ v)) p

theorem fid_of_near (h : Near n (words (A - n)) (fun v u => amp φ (u ++ v)) ψ p) (hA : n ≤ A) (hB : n ≤ B) :
    Fid n φ ψ p := by
  obtain ⟨Φ, hΦ, hp⟩ := h.4
  --> Φ : (Word → ℂ) → Word → ℂ;  hΦ : Ctr (words (A - n)) (words (B - n)) Φ
  --> hp : p ≤ (∑ i ∈ words (A - n), ∑ k ∈ words n, (starRingEnd ℂ) (amp φ (k ++ i)) * Φ (fun j => amp ψ (k ++ j)) i).re
  obtain ⟨M, hM⟩ := hΦ.matrix
  --> M : Word → Word → ℂ
  --> hM : ∀ i ∈ words (A - n), ∀ (x : Word → ℂ), Φ x i = ∑ j ∈ words (B - n), M i j * x j
  have e : ∀ v ∈ words (A - n), ∀ x, ∑ w ∈ words (B - n), ker (mat (A - n) (B - n) M) v w * x w = Φ x v := by
    simp +contextual [hM, ker_mat_mem, -mem_words]
  refine ⟨mat _ _ M, norm_le_of_act_sq zero_le_one fun v => ?_, hp.trans ((Complex.re_le_norm _).trans_eq ?_)⟩
  --> v : EuclideanSpace ℂ (Cfg (B - n))  ⊢ ‖mat (A - n) (B - n) M ⊳ v‖ ^ 2 ≤ 1 ^ 2 * ‖v‖ ^ 2
  · simpa +contextual only [norm_sq_eq_amp, amp_act, e, one_pow, one_mul] using hΦ.2 (amp v)
  --> ⊢ ‖∑ i ∈ words (A - n), ∑ k ∈ words n, (starRingEnd ℂ) (amp φ (k ++ i)) * Φ (fun j => amp ψ (k ++ j)) i‖ = ‖⟪φ, pad A B n (mat (A - n) (B - n) M) ⊳ ψ⟫_ℂ‖
  · simp +contextual only [inner_pad hA hB, e]

theorem near_of_fid (h : Fid n φ ψ p) (hp : 0 ≤ p) (hφ : ‖φ‖ = 1) (hψ : ‖ψ‖ = 1) (hA : n ≤ A) (hB : n ≤ B) :
    Near n (words (A - n)) (fun v u => amp φ (u ++ v)) ψ p := by
  obtain ⟨X, hX, h⟩ := h
  --> X : Mat (A - n) (B - n);  hX : ‖X‖ ≤ 1;  h : p ≤ ‖⟪φ, pad A B n X ⊳ ψ⟫_ℂ‖
  rw [← Real.sqrt_sq hp]
  --> ⊢ Near n (words (A - n)) (fun v u => amp φ (u ++ v)) ψ √(p ^ 2)
  refine .of_weight {()} (fun y _ v => ∑ w ∈ words (B - n), ker X v w * y w) (by fun_prop) (fun y => ?_)
    (norm_env hA hφ).le (norm_env hB hψ).le ?_
  --> y : Word → ℂ
  --> ⊢ ∑ i ∈ words (A - n), ∑ l ∈ {()}, ‖∑ w ∈ words (B - n), ker X i w * y w‖ ^ 2 ≤ ∑ j ∈ words (B - n), ‖y j‖ ^ 2
  · have := pow_le_pow_left₀ (norm_nonneg _) (norm_act_le_self hX (vect _ y)) 2
    --> this : ‖X ⊳ vect (B - n) y‖ ^ 2 ≤ ‖vect (B - n) y‖ ^ 2
    simpa +contextual [norm_sq_eq_amp, amp_act, amp_vect_mem, -mem_words] using this
  --> ⊢ p ^ 2 ≤ ∑ l ∈ {()}, ‖∑ i ∈ words (A - n), ∑ k ∈ words n, (starRingEnd ℂ) (amp φ (k ++ i)) * ∑ w ∈ words (B - n), ker X i w * (fun j => amp ψ (k ++ j)) w‖ ^ 2
  · rw [Finset.sum_singleton, ← inner_pad hA hB]
    --> ⊢ p ^ 2 ≤ ‖⟪φ, pad A B n X ⊳ ψ⟫_ℂ‖ ^ 2
    gcongr

theorem fid_of_near₂ {α : Type} {s : Finset α} {g} (h : Near n s g φ p) (h' : Near n s g ψ p') (hA : n ≤ A) (hB : n ≤ B) :
    Fid n φ ψ (p ^ 2 + p' ^ 2 - 1) := by
  by_cases! hS : 1 < p ^ 2 + p' ^ 2
  --> hS : 1 < p ^ 2 + p' ^ 2
  · exact fid_of_near (h.trans h' hS) hA hB
  --> hS : p ^ 2 + p' ^ 2 ≤ 1
  · exact ⟨0, by simp, by simpa⟩

end Au

theorem Fid.symm (h : Fid n φ ψ p) : Fid n ψ φ p := by
  obtain ⟨X, hX, h⟩ := h
  --> X : Mat (A - n) (B - n);  hX : ‖X‖ ≤ 1;  h : p ≤ ‖⟪φ, pad A B n X ⊳ ψ⟫_ℂ‖
  exact ⟨Xᴴ, by rwa [l2_opNorm_conjTranspose], by rwa [pad_conjTranspose, ← inner_act_left, norm_inner_symm]⟩

/-- (F2) -/
theorem Fid.trans (h : Fid n φ ψ p) (h' : Fid n ψ χ p') (hp : 0 ≤ p) (hp' : 0 ≤ p') (hφ : ‖φ‖ = 1) (hψ : ‖ψ‖ = 1)
    (hχ : ‖χ‖ = 1) (hn : n ≤ A ∧ n ≤ B ∧ n ≤ C) : Fid n φ χ (p ^ 2 + p' ^ 2 - 1) := 
  Au.fid_of_near₂ (Au.near_of_fid h.symm hp hψ hφ hn.2.1 hn.1) (Au.near_of_fid h' hp' hψ hχ hn.2.1 hn.2.2) hn.1 hn.2.2

/-- (F3) -/
theorem Fid.norm_le (h : Fid n φ ψ p) (hp : 0 ≤ p) (hφ : ‖φ‖ = 1) (hψ : ‖ψ‖ = 1) (hn : n ≤ A ∧ n ≤ B) (Y : Op n) :
    ‖emb A 0 Y ⊳ φ‖ ≤ ‖emb B 0 Y ⊳ ψ‖ + ‖Y‖ * √(1 - p ^ 2) := by
  have h1 := (Au.near_of_fid h hp hφ hψ hn.1 hn.2).le_one
  --> h1 : p ≤ 1
  obtain ⟨X, hX, h⟩ := h
  --> X : Mat (A - n) (B - n);  hX : ‖X‖ ≤ 1;  h : p ≤ ‖⟪φ, pad A B n X ⊳ ψ⟫_ℂ‖
  have hP := (norm_pad_le (A := A) (B := B) (a := n) (by omega) (by omega) X).trans hX
  --> hP : ‖pad A B n X‖ ≤ 1
  obtain ⟨c, hc, e⟩ := Complex.exists_norm_eq_mul_self ⟪φ, pad A B n X ⊳ ψ⟫_ℂ
  --> c : ℂ;  hc : ‖c‖ = 1;  e : ↑‖⟪φ, pad A B n X ⊳ ψ⟫_ℂ‖ = c * ⟪φ, pad A B n X ⊳ ψ⟫_ℂ
  have hc' : ‖p * c‖ = p := by simp [hc, hp]
  rw [← add_sub_cancel ((p * c) • pad A B n X ⊳ ψ) φ, act_add]
  --> ⊢ ‖emb A 0 Y ⊳ (↑p * c) • pad A B n X ⊳ ψ + emb A 0 Y ⊳ (φ - (↑p * c) • pad A B n X ⊳ ψ)‖ ≤ …
  refine norm_add_le_of_le ?_ ((norm_act_le_of_le (norm_emb_le ..) _).trans ?_)
  --> ⊢ ‖emb A 0 Y ⊳ (↑p * c) • pad A B n X ⊳ ψ‖ ≤ ‖emb B 0 Y ⊳ ψ‖
  · rw [act_smul, ← mul_act, ← pad_mul_emb (by omega) (by omega) (by omega), mul_act, norm_smul, hc']
    --> ⊢ p * ‖pad A B n X ⊳ emb B 0 Y ⊳ ψ‖ ≤ ‖emb B 0 Y ⊳ ψ‖
    exact (mul_le_of_le_one_left (norm_nonneg _) h1).trans (norm_act_le_self hP _)
  --> ⊢ ‖Y‖ * ‖φ - (↑p * c) • pad A B n X ⊳ ψ‖ ≤ ‖Y‖ * √(1 - p ^ 2)
  · gcongr
    --> ⊢ ‖φ - (↑p * c) • pad A B n X ⊳ ψ‖ ≤ √(1 - p ^ 2)
    refine Real.le_sqrt_of_sq_le ?_
    --> ⊢ ‖φ - (↑p * c) • pad A B n X ⊳ ψ‖ ^ 2 ≤ 1 - p ^ 2
    rw [norm_sub_sq (𝕜 := ℂ), inner_smul_right, mul_assoc, ← e, norm_smul, hc', hφ, RCLike.re_to_complex,
      Complex.re_ofReal_mul, Complex.ofReal_re]
    --> ⊢ 1 ^ 2 - 2 * (p * ‖⟪φ, pad A B n X ⊳ ψ⟫_ℂ‖) + (p * ‖pad A B n X ⊳ ψ‖) ^ 2 ≤ 1 - p ^ 2
    grw [← h, norm_act_le_self hP, hψ]
    --> ⊢ 1 ^ 2 - 2 * (p * p) + (p * 1) ^ 2 ≤ 1 - p ^ 2
    linarith

/-- (F4) -/
theorem Fid.exists_op {r : ℕ} {ψ : Vec A} (h : Fid n φ ψ p) (hφ : IsTVec φ) (hψ : IsTVec ψ) (hr : n + r = A) :
    ∃ O : Op r, ‖O‖ ≤ 1 ∧ ∀ x, p ≤ ‖⟪φ, emb A x O ⊳ ψ⟫_ℂ‖ := by
  obtain rfl : r = A - n := by omega
  obtain ⟨X, hX, h⟩ := h
  --> X : Mat (A - n) (A - n);  hX : ‖X‖ ≤ 1;  h : p ≤ ‖⟪φ, pad A A n X ⊳ ψ⟫_ℂ‖
  exact ⟨X, hX, fun x => by rwa [hφ.norm_inner_emb hψ x n, ← pad_eq_emb hr.symm]⟩

/-- (F4) with charges. -/
theorem Fid.exists_raises {r q : ℕ} {ψ : Vec A} (h : Fid n φ ψ p) (hφ : IsTVec φ) (hψ : IsTVec ψ) (hr : n + r = A)
    (qφ : HasCharge (q + 1) φ) (qψ : HasCharge q ψ) :
    ∃ O : Op r, ‖O‖ ≤ 1 ∧ Raises 1 O ∧ ∀ x, p ≤ ‖⟪φ, emb A x O ⊳ ψ⟫_ℂ‖ := by
  obtain ⟨O, hO, h⟩ := h.exists_op hφ hψ hr
  --> O : Op r;  hO : ‖O‖ ≤ 1;  h : ∀ (x : ℕ), p ≤ ‖⟪φ, emb A x O ⊳ ψ⟫_ℂ‖
  exact ⟨mask 1 O, (norm_mask_le ..).trans hO, raises_mask 1 O, by simpa only [emb_mask, inner_mask qφ qψ]⟩

end Gap
end
end

section -- Gap.AuGlue
/-! Gluing two segments into a ring (helper1). -/

noncomputable section
namespace Gap.Au
open Matrix Finset
open scoped InnerProductSpace ComplexConjugate

variable {ι γ ω : Type} [Fintype ι] [DecidableEq ι] {s : ι → ℝ} {A : Fin 3 → Matrix ι ι ℂ} {b : Op 2}
  {m n n' L La Lb : ℕ} {v : Vec L} {Ψ : Word → Word → Word → Word → ℂ} {Q : Amp → ℝ}

/-! ### The energy of a ring made of four arcs -/

def w3 (g : Fin 3 → Word → Fin 3 → ℂ) (z : Word) : ℂ := g z.headI z.tail.dropLast (z.tail.getLastD 0)

@[simp] theorem w3_eq (g t w t') : w3 g (t :: (w ++ [t'])) = g t w t' := by simp [w3]

theorem exists_w3 {z : Word} (h : z.length = m + 1 + 1) : ∃ t w t', w.length = m ∧ z = t :: (w ++ [t']) := by
  obtain ⟨t, z, rfl⟩ := List.exists_of_length_succ _ h
  --> t : Fin 3;  z : List (Fin 3);  h : (t :: z).length = m + 1 + 1
  --> ⊢ ∃ t_1 w t', w.length = m ∧ t :: z = t_1 :: (w ++ [t'])
  obtain rfl | ⟨w, t', rfl⟩ := z.eq_nil_or_concat' <;> simp at h
  --> w : List (Fin 3);  t' : Fin 3;  h : w.length = m
  --> ⊢ ∃ t_1 w_1 t'_1, w_1.length = m ∧ t :: (w ++ [t']) = t_1 :: (w_1 ++ [t'_1])
  exact ⟨t, w, t', h, rfl⟩

theorem nw_w3 (g) : nw (m + 1 + 1) (w3 g) = ∑ t, ∑ w ∈ words m, ∑ t', ‖g t w t'‖ ^ 2 := by
  rw [nw, sum_words_succ]; /-> ⊢ ∑ s, ∑ w ∈ words (m + 1), ‖w3 g (s :: w)‖ ^ 2 = ∑ t, ∑ w ∈ words m, ∑ t', ‖g t w t'‖ ^ 2 -/ simp only [sum_words_succ', w3_eq]

def Rep (m n n' : ℕ) (v : Vec L) (Ψ : Word → Word → Word → Word → ℂ) : Prop := L = n + 1 + (m + (n' + 1 + m)) ∧
  ∀ u ∈ words (n + 1), ∀ w ∈ words m, ∀ u' ∈ words (n' + 1), ∀ w' ∈ words m, amp v (u ++ (w ++ (u' ++ w'))) = Ψ u w u' w'

def cut3 (m n : ℕ) (g : Word → Word → Word → ℂ) (r : Word) : ℂ := g (r.take m) ((r.drop m).take n) ((r.drop m).drop n)

theorem cut3_eq {g w u w'} (hw : w ∈ words m) (hu : u ∈ words n) : cut3 m n g (w ++ (u ++ w')) = g w u w' := by
  simp_all [cut3, -List.drop_drop]

theorem exists_rep (hL : L = n + 1 + (m + (n' + 1 + m))) (Ψ) : ∃ v : Vec L, Rep m n n' v Ψ :=
  ⟨vect L fun z => cut3 m (n' + 1) (Ψ (z.take (n + 1))) (z.drop (n + 1)), hL, by simp +contextual [cut3_eq, hL]⟩

/-- `Q` on the arc `w` and its two neighbours. -/
def atJ (m n n' : ℕ) (Q : Amp → ℝ) (Ψ : Word → Word → Word → Word → ℂ) : ℝ :=
  ∑ u ∈ words n, ∑ u' ∈ words n', ∑ w' ∈ words m, Q (w3 fun t w t' => Ψ (u ++ [t]) w (t' :: u') w')

def bulk (b : Op 2) (n n' : ℕ) (r : ℝ) (g : Word × Word → ℂ) : ℝ :=
  ∑ u' ∈ words (n' + 1), eo b n (fun u => g (u, u')) + ∑ u ∈ words (n + 1), eo b n' (fun u' => g (u, u'))
    + r * ∑ u ∈ words (n + 1), nw (n' + 1) fun u' => g (u, u')

namespace Rep
variable (h : Rep m n n' v Ψ)
include h

theorem swap : Rep m n' n ((shift L ^ (n' + 1 + m)) ⊳ v) fun u' w' u w => Ψ u w u' w' := by
  refine ⟨h.1.trans (by omega), fun u' hu' w' hw' u hu w hw => ?_⟩
  --> u' : Word;  hu' : u' ∈ words (n' + 1);  w' : Word;  hw' : w' ∈ words m;  u : Word
  --> hu : u ∈ words (n + 1);  w : Word;  hw : w ∈ words m
  --> ⊢ amp (shift L ^ (n' + 1 + m) ⊳ v) (u' ++ (w' ++ (u ++ w))) = (fun u' w' u w => Ψ u w u' w') u' w' u w
  rw [amp_shift_pow_act, ← List.append_assoc, show n' + 1 + m = (u' ++ w').length by simp_all,
    List.rotate_append_length_eq, List.append_assoc, h.2 u hu w hw u' hu' w' hw']

theorem norm_sq : ‖v‖ ^ 2 = ∑ u ∈ words (n + 1), ∑ w ∈ words m, ∑ u' ∈ words (n' + 1), ∑ w' ∈ words m, ‖Ψ u w u' w'‖ ^ 2 := by
  simp +contextual only [norm_sq_eq_amp, sum_words_split _ _ h.1, sum_words_add m, sum_words_add _ m, h.2]

theorem atJ_nw : atJ m n n' (nw (m + 1 + 1)) Ψ = ‖v‖ ^ 2 := by
  simp only [h.norm_sq, atJ, nw_w3, sum_words_succ' n, sum_words_succ n']
  --> ⊢ ∑ x ∈ words n, ∑ x_1 ∈ words n', ∑ x_2 ∈ words m, ∑ t, ∑ w ∈ words m, ∑ t', ‖Ψ (x ++ [t]) w (t' :: x_1) x_2‖ ^ 2 = ∑ w ∈ words n, ∑ s, ∑ x ∈ words m, ∑ s_1, ∑ w_1 ∈ words n', ∑ w' ∈ words m, ‖Ψ (w ++ [s]) x (s_1 :: w_1) w'‖ ^ 2
  match_sums with_reducible rfl

theorem half (c : ℝ) : ∑ x ∈ range (n + (m + 1)), ev (emb L x b) v + c * ‖v‖ ^ 2 =
    ∑ w ∈ words m, ∑ w' ∈ words m, ∑ u' ∈ words (n' + 1), eo b n (Ψ · w u' w')
      + atJ m n n' (fun f => eo b (m + 1) f + c * nw (m + 1 + 1) f) Ψ := by
  have hL := h.1
  --> hL : L = n + 1 + (m + (n' + 1 + m))
  have h1 := sum_ev_emb (n := n) (b := b) 0 (m + (n' + 1 + m)) (by omega) v
  --> h1 : ∑ y ∈ range n, ev (emb L (0 + y) b) v = tl 0 (tr (m + (n' + 1 + m)) (eo b n)) (amp v)
  simp only [zero_add, tl_zero] at h1
  --> h1 : ∑ x ∈ range n, ev (emb L x b) v = tr (m + (n' + 1 + m)) (eo b n) (amp v)
  rw [sum_range_add, h1, sum_ev_emb n (n' + m) (by omega), ← h.atJ_nw, add_assoc]
  --> ⊢ tr (m + (n' + 1 + m)) (eo b n) (amp v) + (tl n (tr (n' + m) (eo b (m + 1))) (amp v) + c * atJ m n n' (nw (m + 1 + 1)) Ψ) = …
  simp only [atJ, sum_add_distrib, ← mul_sum, tr, tl, sum_words_add m, sum_words_add _ m]
  refine congrArg₂ (· + ·) ?_ ?_
  --> ⊢ (∑ x ∈ words m, ∑ u ∈ words (n' + 1), ∑ v_1 ∈ words m, eo b n fun w => amp v (w ++ (x ++ (u ++ v_1)))) = ∑ w ∈ words m, …
  · match_sums exact eo_congr fun u hu => h.2 u (mem_words.2 hu) _ ‹_› _ ‹_› _ ‹_›
  congr! 4 with u hu u' hu' w' hw'
  --> u : Word;  hu : u ∈ words n;  u' : Word;  hu' : u' ∈ words n';  w' : Word;  hw' : w' ∈ words m
  --> ⊢ (eo b (m + 1) fun w => amp v (u ++ (w ++ (u' ++ w')))) = eo b (m + 1) (w3 fun t w t' => Ψ (u ++ [t]) w (t' :: u') w')
  refine eo_congr fun z hz => ?_
  --> z : Word;  hz : List.length z = m + 1 + 1
  --> ⊢ amp v (u ++ (z ++ (u' ++ w'))) = w3 (fun t w t' => Ψ (u ++ [t]) w (t' :: u') w') z
  obtain ⟨t, w, t', hw, rfl⟩ := exists_w3 hz
  --> t : Fin 3;  w : List (Fin 3);  t' : Fin 3;  hw : w.length = m
  --> hz : (t :: (w ++ [t'])).length = m + 1 + 1
  --> ⊢ amp v (u ++ (t :: (w ++ [t']) ++ (u' ++ w'))) = w3 … (t :: (w ++ [t']))
  simpa using h.2 (u ++ [t]) (by simpa using hu) w (by simpa) (t' :: u') (by simpa using hu') w' hw'

theorem ev_ham (c r : ℝ) : ev (ham b L) v + (2 * c + r) * ‖v‖ ^ 2 =
    ∑ w ∈ words m, ∑ w' ∈ words m, bulk b n n' r (fun k => Ψ k.1 w k.2 w')
      + atJ m n n' (fun f => eo b (m + 1) f + c * nw (m + 1 + 1) f) Ψ
      + atJ m n' n (fun f => eo b (m + 1) f + c * nw (m + 1 + 1) f) fun u' w' u w => Ψ u w u' w' := by
  have hL := h.1
  --> hL : L = n + 1 + (m + (n' + 1 + m))
  have e (x) : ev (emb L x b) ((shift L ^ (n' + 1 + m)) ⊳ v) = ev (emb L (n + (m + 1) + x) b) v := by
    rw [← emb_add_period, show x + L = n + (m + 1) + x + (n' + 1 + m) by omega, ← ev_conj, mul_assoc,
      ← shift_pow_mul_emb, ← mul_assoc, shift_pow_isometry, one_mul]
  have h1 := h.swap.half (b := b) c
  --> h1 : ∑ x ∈ range (n' + (m + 1)), ev (emb L x b) (shift L ^ (n' + 1 + m) ⊳ v) + c * ‖shift L ^ (n' + 1 + m) ⊳ v‖ ^ 2 = (∑ w ∈ words m, ∑ w' ∈ words m, ∑ u' ∈ words (n + 1), eo b n' fun x => Ψ u' w' x w) + atJ m n' n (fun f => eo b (m + 1) f + c * nw (m + 1 + 1) f) fun u' w' u w => Ψ u w u' w'
  rw [sum_comm, norm_act_of_isometry (shift_pow_isometry ..)] at h1
  --> h1 : … + c * ‖v‖ ^ 2 = (∑ y ∈ words m, ∑ x ∈ words m, ∑ u' ∈ words (n + 1), eo b n' fun x_1 => Ψ u' y x_1 x) + …
  have h2 : ‖v‖ ^ 2 = ∑ w ∈ words m, ∑ w' ∈ words m, ∑ u ∈ words (n + 1), nw (n' + 1) (Ψ u w · w') := by
    simp only [h.norm_sq, nw]; /-> ⊢ ∑ u ∈ words (n + 1), ∑ w ∈ words m, ∑ u' ∈ words (n' + 1), ∑ w' ∈ words m, ‖Ψ u w u' w'‖ ^ 2 = ∑ x ∈ words m, ∑ x_1 ∈ words m, ∑ u ∈ words (n + 1), ∑ x_2 ∈ words (n' + 1), ‖Ψ u x x_2 x_1‖ ^ 2 -/ match_sums with_reducible rfl
  rw [ham, ev_sum, show range L = range (n + (m + 1) + (n' + (m + 1))) from congrArg _ (by omega), sum_range_add]
  --> ⊢ ∑ x ∈ range (n + (m + 1)), ev (emb L x b) v + ∑ x ∈ range (n' + (m + 1)), ev (emb L (n + (m + 1) + x) b) v + (2 * c + r) * ‖v‖ ^ 2 = …
  simp only [e, bulk, sum_add_distrib, ← mul_sum, ← h2] at h1 ⊢
  --> h1 : ∑ x ∈ range (n' + (m + 1)), ev (emb L (n + (m + 1) + x) b) v + c * ‖v‖ ^ 2 = …
  --> ⊢ … = ((∑ x ∈ words m, ∑ x_1 ∈ words m, ∑ x_2 ∈ words (n' + 1), eo b n fun u => Ψ u x x_2 x_1) + ∑ x ∈ words m, ∑ x_1 ∈ words m, ∑ x_2 ∈ words (n + 1), eo b n' fun u' => Ψ x_2 x u' x_1) + r * ‖v‖ ^ 2 + … + …
  linarith [h.half (b := b) c]

theorem atJ_le {K : ℝ} (hK : ∀ f, Q f ≤ K * nw (m + 1 + 1) f) : atJ m n n' Q Ψ ≤ K * ‖v‖ ^ 2 := by
  simp only [← h.atJ_nw, atJ, mul_sum]
  --> ⊢ ∑ u ∈ words n, ∑ u' ∈ words n', ∑ w' ∈ words m, Q (w3 fun t w t' => Ψ (u ++ [t]) w (t' :: u') w') ≤ ∑ x ∈ words n, ∑ x_1 ∈ words n', ∑ i ∈ words m, K * nw (m + 1 + 1) (w3 fun t w t' => Ψ (x ++ [t]) w (t' :: x_1) i)
  gcongr; /-> u : Word;  a✝² : u ∈ words n;  u' : Word;  a✝¹ : u' ∈ words n';  w' : Word;  a✝ : w' ∈ words m  ⊢ … ≤ K * nw (m + 1 + 1) (w3 fun t w t' => Ψ (u ++ [t]) w (t' :: u') w') -/ apply hK

end Rep

theorem pq_bulk (hB : IsBond b) (hL : L = n + 1 + (m + (n' + 1 + m))) {c K : ℝ}
    (hK : ∀ f, eo b (m + 1) f + c * nw (m + 1 + 1) f ≤ K * nw (m + 1 + 1) f) :
    PQ (bulk b n n' (2 * K - 2 * c - E0 b L)) := by
  refine ⟨.add (.add (.sum fun _ => (quad_eo ..).comp (by fun_prop)) (.sum fun _ => (quad_eo ..).comp (by fun_prop)))
    (.mul (.sum fun _ => (pq_nw _).1.comp (by fun_prop)) _), fun g => ?_⟩
  --> g : Word × Word → ℂ  ⊢ 0 ≤ bulk b n n' (2 * K - 2 * c - E0 b L) g
  obtain ⟨v, h⟩ := exists_rep hL fun u _ u' _ => g (u, u')
  --> v : Vec L;  h : Rep m n n' v fun u x u' x_1 => g (u, u')
  have h1 := (h.ev_ham (b := b) c (2 * K - 2 * c - E0 b L)).le
  --> h1 : ev (ham b L) v + (2 * c + (2 * K - 2 * c - E0 b L)) * ‖v‖ ^ 2 ≤ ((∑ w ∈ words m, ∑ w' ∈ words m, bulk b n n' (2 * K - 2 * c - E0 b L) fun k => g (k.1, k.2)) + atJ m n n' (fun f => eo b (m + 1) f + c * nw (m + 1 + 1) f) fun u x u' x_1 => g (u, u')) + atJ m n' n (fun f => eo b (m + 1) f + c * nw (m + 1 + 1) f) fun u' w' u w => g (u, u')
  grw [h.atJ_le hK, h.swap.atJ_le hK, norm_act_of_isometry (shift_pow_isometry ..), ← hB.E0_le] at h1
  --> h1 : E0 b L * ‖v‖ ^ 2 + … ≤ … + K * ‖v‖ ^ 2 + K * ‖v‖ ^ 2
  simp only [sum_const, card_words, nsmul_eq_mul] at h1
  --> h1 : … ≤ ↑(3 ^ m) * (↑(3 ^ m) * …) + K * ‖v‖ ^ 2 + K * ‖v‖ ^ 2
  exact nonneg_of_mul_nonneg_right (a := ((3 ^ m : ℕ) * (3 ^ m : ℕ) : ℝ)) (by linarith) (by positivity)

/-! ### The glued state -/

def glu (s : ι → ℝ) (A : Fin 3 → Matrix ι ι ℂ) (t t' : Word → ι → ι → ℂ) (u w u' w' : Word) : ℂ :=
  enc s A (fun p' => enc s A (fun p => t u p'.2 p.1 * t' u' p.2 p'.1) w) w'

theorem glu_swap (t t') : (fun u' w' u w => glu s A t t' u w u' w') = glu s A t' t := by
  ext; simp only [glu, enc]; /-> x✝³ x✝² x✝¹ x✝ : Word  ⊢ ∑ x, ∑ x_1, gg s (wprod A x✝²) x x_1 * ∑ x_2, ∑ x_3, gg s (wprod A x✝) x_2 x_3 * (t x✝¹ x_1 x_2 * t' x✝³ x_3 x) = ∑ x, ∑ x_1, gg s (wprod A x✝) x x_1 * ∑ x_2, ∑ x_3, gg s (wprod A x✝²) x_2 x_3 * (t' x✝³ x_1 x_2 * t x✝¹ x_3 x) -/ sum_ring

def jw (s : ι → ℝ) (A : Fin 3 → Matrix ι ι ℂ) (z : (Fin 3 × ι) × Fin 3 × ι → ℂ) : Amp :=
  w3 fun t w t' => enc s A (fun p => z ((t, p.1), t', p.2)) w

theorem lin_jw : Lin (jw s A) := by unfold jw w3 enc; /-> ⊢ Lin fun z z_1 => (fun t w t' => ∑ a, ∑ c, gg s (wprod A w) a c * (fun p => z ((t, p.1), t', p.2)) (a, c)) (List.headI z_1) (List.tail z_1).dropLast ((List.tail z_1).getLastD 0) -/ fun_prop

variable {O O' : Finset ω} {t t' : ω → Word → ι → ι → ℂ} {φ : Vec La} {ψ : Vec Lb} {q K a a' d : ℝ}

/-- `Z` on the last site and index of `t` and the first ones of `t'`. -/
def jun (n n' : ℕ) (Z : ((Fin 3 × ι) × Fin 3 × ι → ℂ) → ℝ) (t t' : Word → ι → ι → ℂ) : ℝ :=
  ∑ u ∈ words n, ∑ u' ∈ words n', ∑ ν, ∑ β, Z fun k => t (u ++ [k.1.1]) β k.1.2 * t' (k.2.1 :: u') k.2.2 ν

theorem Seg.jun_le (S : Seg s A q n φ O t) (S' : Seg s A q n' ψ O' t') {Z : ((Fin 3 × ι) × Fin 3 × ι → ℂ) → ℝ}
    (hZ : PQ Z) (hK : 0 ≤ K) (ha : 0 ≤ a) (hd : 0 ≤ d) (h1 : ∀ z, Z z ≤ K * ∑ k, ‖z k‖ ^ 2) (h2 : K * q ≤ d ^ 2)
    (h : Mps m A s) (hψ : IsTVec ψ) (hn : n' < Lb)
    (h3 : ∑ β, ∑ ν, Z (fun k => ch s (A k.1.1) β k.1.2 * ch s (A k.2.1) k.2.2 ν) ≤ a ^ 2) :
    ∑ o ∈ O, ∑ o' ∈ O', jun n n' Z (t o) (t' o') ≤ (a + d + d) ^ 2 := by
  have h4 (x y : Fin 3 × ι → ℂ) : Z (fun k => x k.1 * y k.2) ≤ K * ((∑ k, ‖x k‖ ^ 2) * ∑ k, ‖y k‖ ^ 2) :=
    (h1 _).trans_eq (by rw [Fintype.sum_prod_type, sum_mul_sum]; /-> x y : Fin 3 × ι → ℂ  ⊢ K * ∑ x_1, ∑ y_1, ‖x (x_1, y_1).1 * y (x_1, y_1).2‖ ^ 2 = K * ∑ i, ∑ j, ‖x i‖ ^ 2 * ‖y j‖ ^ 2 -/ simp only [norm_mul, mul_pow])
  refine le_trans (le_of_eq ?_) (S.right
    (Y := fun z => ∑ o' ∈ O', ∑ ν, ∑ u' ∈ words n', Z fun k => z k.1 * t' o' (k.2.1 :: u') k.2.2 ν)
    (by pq hZ) hK (add_nonneg ha hd) hd (fun z => ?_) h2 (le_trans (le_of_eq ?_)
      (S'.left (Y := fun z => ∑ β, Z fun k => ch s (A k.1.1) β k.1.2 * z k.2) (by pq hZ) hK ha hd (fun z => ?_) h2
        (sum_comm.trans_le h3))))
  --> ⊢ … = (fun Y => ∑ o ∈ O, ∑ β, ∑ u ∈ words n, Y fun k => t o (u ++ [k.1]) β k.2) fun z => ∑ o' ∈ O', ∑ ν, ∑ u' ∈ words n', Z fun k => z k.1 * t' o' (k.2.1 :: u') k.2.2 ν
  · simp only [jun]; /-> ⊢ (∑ o ∈ O, ∑ o' ∈ O', ∑ u ∈ words n, ∑ u' ∈ words n', ∑ ν, ∑ β, Z fun k => t o (u ++ [k.1.1]) β k.1.2 * t' o' (k.2.1 :: u') k.2.2 ν) = ∑ x ∈ O, ∑ x_1, ∑ x_2 ∈ words n, ∑ x_3 ∈ O', ∑ x_4, ∑ x_5 ∈ words n', Z fun k => t x (x_2 ++ [k.1.1]) x_1 k.1.2 * t' x_3 (k.2.1 :: x_5) k.2.2 x_4 -/ match_sums with_reducible rfl
  --> z : Fin 3 × ι → ℂ
  --> ⊢ (∑ o' ∈ O', ∑ ν, ∑ u' ∈ words n', Z fun k => z k.1 * t' o' (k.2.1 :: u') k.2.2 ν) ≤ K * ∑ k, ‖z k‖ ^ 2
  · refine (sum_le_sum fun o _ => sum_le_sum fun ν _ => sum_le_sum fun u _ => h4 z fun k => t' o (k.1 :: u) k.2 ν).trans ?_
    --> ⊢ ∑ i ∈ O', ∑ i_1, ∑ i_2 ∈ words n', K * ((∑ k, ‖z k‖ ^ 2) * ∑ k, ‖t' i (k.1 :: i_2) k.2 i_1‖ ^ 2) ≤ K * ∑ k, ‖z k‖ ^ 2
    simp only [← mul_sum]
    --> ⊢ K * ((∑ k, ‖z k‖ ^ 2) * ∑ i ∈ O', ∑ i_1, ∑ i_2 ∈ words n', …) ≤ K * ∑ k, ‖z k‖ ^ 2
    refine mul_le_mul_of_nonneg_left (mul_le_of_le_one_right (by positivity) ?_) hK
    --> ⊢ ∑ i ∈ O', ∑ i_1, ∑ i_2 ∈ words n', ∑ k, ‖t' i (k.1 :: i_2) k.2 i_1‖ ^ 2 ≤ 1
    have := S'.mono (pq_nw (n' + 1))
    --> this : (∑ o ∈ O', ∑ β, ∑ ν, nw (n' + 1) fun x => t' o x β ν) ≤ tr (Lb - (n' + 1)) (nw (n' + 1)) (amp ψ)
    rw [tr_nw, nw_amp hψ (by omega)] at this
    --> this : (∑ o ∈ O', ∑ β, ∑ ν, nw (n' + 1) fun x => t' o x β ν) ≤ 1
    refine le_trans (le_of_eq ?_) this
    --> ⊢ … = ∑ o ∈ O', ∑ β, ∑ ν, nw (n' + 1) fun x => t' o x β ν
    simp only [nw, sum_words_succ]; /-> ⊢ … = ∑ x ∈ O', ∑ x_1, ∑ ν, ∑ s, ∑ w ∈ words n', ‖t' x (s :: w) x_1 ν‖ ^ 2 -/ sum_ring
  --> ⊢ ((fun Y => ∑ β, Y fun k => ch s (A k.1) β k.2) fun z => ∑ o' ∈ O', ∑ ν, ∑ u' ∈ words n', Z fun k => z k.1 * t' o' (k.2.1 :: u') k.2.2 ν) = (fun Y => ∑ o ∈ O', ∑ ν, ∑ u ∈ words n', Y fun k => t' o (k.1 :: u) k.2 ν) fun z => ∑ β, Z fun k => ch s (A k.1.1) β k.1.2 * z k.2
  · dsimp only; /-> ⊢ (∑ β, ∑ o' ∈ O', ∑ ν, ∑ u' ∈ words n', Z fun k => ch s (A k.1.1) β k.1.2 * t' o' (k.2.1 :: u') k.2.2 ν) = ∑ o ∈ O', ∑ ν, ∑ u ∈ words n', ∑ β, Z fun k => ch s (A k.1.1) β k.1.2 * t' o (k.2.1 :: u) k.2.2 ν -/ match_sums with_reducible rfl
  --> z : Fin 3 × ι → ℂ  ⊢ (∑ β, Z fun k => ch s (A k.1.1) β k.1.2 * z k.2) ≤ K * ∑ k, ‖z k‖ ^ 2
  · refine (sum_le_sum fun β _ => h4 (fun k => ch s (A k.1) β k.2) z).trans ?_
    --> ⊢ ∑ i, K * ((∑ k, ‖ch s (A k.1) i k.2‖ ^ 2) * ∑ k, ‖z k‖ ^ 2) ≤ K * ∑ k, ‖z k‖ ^ 2
    rw [← mul_sum, ← sum_mul]
    --> ⊢ K * ((∑ i, ∑ k, ‖ch s (A k.1) i k.2‖ ^ 2) * ∑ k, ‖z k‖ ^ 2) ≤ K * ∑ k, ‖z k‖ ^ 2
    refine mul_le_mul_of_nonneg_left (mul_le_of_le_one_left (by positivity) (le_trans (le_of_eq ?_) (h.chi_le 1))) hK
    --> ⊢ ∑ i, ∑ k, ‖ch s (A k.1) i k.2‖ ^ 2 = ∑ u ∈ words 1, ∑ a, ∑ c, ‖ch s (wprod A u) a c‖ ^ 2
    simp only [sum_words_one, wp_cons, wp_nil, mul_one]; /-> ⊢ ∑ i, ∑ k, ‖ch s (A k.1) i k.2‖ ^ 2 = ∑ x, ∑ x_1, ∑ x_2, ‖ch s (A x) x_1 x_2‖ ^ 2 -/ sum_ring

namespace Mps
variable (h : Mps m A s)
include h

theorem jw_le (z) : nw (m + 1 + 1) (jw s A z) ≤ ∑ k, ‖z k‖ ^ 2 := by
  simp only [jw, nw_w3, Fintype.sum_prod_type]
  --> ⊢ ∑ t, ∑ w ∈ words m, ∑ t', ‖enc s A (fun p => z ((t, p.1), t', p.2)) w‖ ^ 2 ≤ ∑ x, ∑ y, ∑ x_1, ∑ y_1, ‖z ((x, y), x_1, y_1)‖ ^ 2
  peel_sum 0 0 t -
  --> t : Fin 3  ⊢ … ≤ ∑ y, ∑ x, ∑ y_1, ‖z ((t, y), x, y_1)‖ ^ 2
  peel_sum 1 1 t' -
  --> t' : Fin 3
  --> ⊢ ∑ i ∈ words m, ‖enc s A (fun p => z ((t, p.1), t', p.2)) i‖ ^ 2 ≤ ∑ i, ∑ y, ‖z ((t, i), t', y)‖ ^ 2
  exact (h.mix.2 _).trans_eq (Fintype.sum_prod_type _)

theorem jw_ch (β ν) (z : Word) (hz : z.length = m + 1 + 1) :
    jw s A (fun k => ch s (A k.1.1) β k.1.2 * ch s (A k.2.1) k.2.2 ν) z = ch s (wprod A z) β ν := by
  obtain ⟨t, w, t', -, rfl⟩ := exists_w3 hz
  --> t : Fin 3;  w : List (Fin 3);  t' : Fin 3;  hz : (t :: (w ++ [t'])).length = m + 1 + 1
  --> ⊢ jw s A … (t :: (w ++ [t'])) = ch s (wprod A (t :: (w ++ [t']))) β ν
  simp only [jw, w3_eq, enc, gg, ch, wp_cons, wp_append, wp_nil, mul_one]
  --> ⊢ ∑ a, ∑ c, wprod A w a c / ↑(s a) * (A t β a * ↑(s a) * (A t' c ν * ↑(s ν))) = (A t * (wprod A w * A t')) β ν * ↑(s ν)
  flat_sums
  --> ⊢ … = ∑ x, ∑ i, A t β x * (wprod A w x i * A t' i ν) * ↑(s ν)
  congr! 2
  --> a✝¹ : x✝¹ ∈ univ;  a✝ : x✝ ∈ univ
  --> ⊢ wprod A w x✝¹ x✝ / ↑(s x✝¹) * (A t β x✝¹ * ↑(s x✝¹) * (A t' x✝ ν * ↑(s ν))) = A t β x✝¹ * (wprod A w x✝¹ x✝ * A t' x✝ ν) * ↑(s ν)
  field_simp [h.s_ne]

theorem enc_mono {Y : (γ → ℂ) → ℝ} (hY : PQ Y) (x : ι × ι → ι × ι → γ → ℂ) :
    ∑ w ∈ words m, ∑ w' ∈ words m, Y (fun k => enc s A (fun p' => enc s A (fun p => x p p' k) w) w')
      ≤ ∑ p', ∑ p, Y (x p p') :=
  (sum_le_sum fun _ _ => h.mix.mono hY _).trans (sum_comm.trans_le (sum_le_sum fun _ _ => h.mix.mono hY _))

theorem glu_le (t t' u u') : ∑ w ∈ words m, ∑ w' ∈ words m, ‖glu s A t t' u w u' w'‖ ^ 2
    ≤ (∑ β, ∑ ν, ‖t u β ν‖ ^ 2) * ∑ β, ∑ ν, ‖t' u' β ν‖ ^ 2 := by
  refine (h.enc_mono (Y := fun z => ‖z ()‖ ^ 2) (by pq) fun p p' _ => t u p'.2 p.1 * t' u' p.2 p'.1).trans_eq ?_
  --> ⊢ ∑ p', ∑ p, ‖(fun x => t u p'.2 p.1 * t' u' p.2 p'.1) ()‖ ^ 2 = …
  simp only [norm_mul]; /-> ⊢ ∑ x, ∑ x_1, (‖t u x.2 x_1.1‖ * ‖t' u' x_1.2 x.1‖) ^ 2 = (∑ β, ∑ ν, ‖t u β ν‖ ^ 2) * ∑ β, ∑ ν, ‖t' u' β ν‖ ^ 2 -/ sum_ring

theorem atJ_glu (hQ : PQ Q) (t t') : atJ m n n' Q (glu s A t t') ≤ jun n n' (fun z => Q (jw s A z)) t t' :=
  sum_le_sum fun u _ => sum_le_sum fun u' _ => (h.mix.mono hQ
    fun p => jw s A fun k => t (u ++ [k.1.1]) p.2 k.1.2 * t' (k.2.1 :: u') k.2.2 p.1).trans_eq (Fintype.sum_prod_type _)

theorem le_glu {t t'} (hv : Rep m n n' v (glu s A t t')) :
    (∑ β, ∑ ν, nw (n + 1) (t · β ν)) * (∑ β, ∑ ν, nw (n' + 1) (t' · β ν)) ≤ ‖v‖ ^ 2
      + jun n n' (fun z => ∑ k, ‖z k‖ ^ 2 - nw (m + 1 + 1) (jw s A z)) t t'
      + jun n' n (fun z => ∑ k, ‖z k‖ ^ 2 - nw (m + 1 + 1) (jw s A z)) t' t := by
  have e (n n') (t t' : Word → ι → ι → ℂ) : jun n n' (fun z => ∑ k, ‖z k‖ ^ 2 - nw (m + 1 + 1) (jw s A z)) t t' =
      (∑ β, ∑ ν, nw (n + 1) (t · β ν)) * (∑ β, ∑ ν, nw (n' + 1) (t' · β ν)) - ∑ u ∈ words (n + 1), ∑ u' ∈ words (n' + 1),
        ∑ w ∈ words m, ∑ p' : ι × ι, ‖enc s A (fun p => t u p'.2 p.1 * t' u' p.2 p'.1) w‖ ^ 2 := by
    simp only [jun, sum_sub_distrib, jw, nw_w3]
    --> ⊢ ∑ x ∈ words n, ∑ x_1 ∈ words n', ∑ x_2, ∑ x_3, ∑ x_4, ‖t (x ++ [x_4.1.1]) x_3 x_4.1.2 * t' (x_4.2.1 :: x_1) x_4.2.2 x_2‖ ^ 2 - ∑ x ∈ words n, ∑ x_1 ∈ words n', ∑ x_2, ∑ x_3, ∑ t_1, ∑ w ∈ words m, ∑ t'_1, ‖enc s A (fun p => t (x ++ [t_1]) x_3 p.1 * t' (t'_1 :: x_1) p.2 x_2) w‖ ^ 2 = …
    simp only [nw, sum_words_succ' n, sum_words_succ n', norm_mul]
    --> ⊢ ∑ x ∈ words n, ∑ x_1 ∈ words n', ∑ x_2, ∑ x_3, ∑ x_4, (‖t (x ++ [x_4.1.1]) x_3 x_4.1.2‖ * ‖t' (x_4.2.1 :: x_1) x_4.2.2 x_2‖) ^ 2 - … = (∑ x, ∑ ν, ∑ w ∈ words n, ∑ s, ‖t (w ++ [s]) x ν‖ ^ 2) * ∑ x, ∑ ν, ∑ s, ∑ w ∈ words n', ‖t' (s :: w) x ν‖ ^ 2 - ∑ w ∈ words n, ∑ s_1, ∑ s_2, ∑ w_1 ∈ words n', ∑ w_2 ∈ words m, ∑ p', ‖enc s A (fun p => t (w ++ [s_1]) p'.2 p.1 * t' (s_2 :: w_1) p.2 p'.1) w_2‖ ^ 2
    congr 1 <;> sum_ring
  have h0 := sum_le_sum (s := words (n + 1)) fun u _ => sum_le_sum (s := words (n' + 1)) fun u' _ =>
    h.mix.union h.mix fun p p' => t u p'.2 p.1 * t' u' p.2 p'.1
  --> h0 : ∑ i ∈ words (n + 1), ∑ i_1 ∈ words (n' + 1), (∑ i_2 ∈ words m, ∑ l, ‖enc s A (fun j => t i l.2 j.1 * t' i_1 j.2 l.1) i_2‖ ^ 2 + ∑ j, ∑ k ∈ words m, ‖enc s A (fun p' => t i p'.2 j.1 * t' i_1 j.2 p'.1) k‖ ^ 2) ≤ ∑ i ∈ words (n + 1), ∑ i_1 ∈ words (n' + 1), (∑ j, ∑ l, ‖t i l.2 j.1 * t' i_1 j.2 l.1‖ ^ 2 + ∑ i_2 ∈ words m, ∑ k ∈ words m, ‖enc s A (fun l => enc s A (fun j => t i l.2 j.1 * t' i_1 j.2 l.1) i_2) k‖ ^ 2)
  simp only [sum_add_distrib] at h0
  rw [e, e, hv.norm_sq]
  suffices ∀ {a b c d b' x y d' : ℝ}, a + b ≤ c + d → b = b' → c = x * y → d = d' →
      x * y ≤ d' + (x * y - a) + (y * x - b') by
    --> this : ∀ {a b c d b' x y d' : ℝ}, a + b ≤ c + d → b = b' → c = x * y → d = d' → x * y ≤ d' + (x * y - a) + (y * x - b')
    --> ⊢ (long)
    apply this h0
    --> ⊢ ∑ x ∈ words (n + 1), ∑ x_1 ∈ words (n' + 1), ∑ j, ∑ k ∈ words m, ‖enc s A (fun p' => t x p'.2 j.1 * t' x_1 j.2 p'.1) k‖ ^ 2 = ∑ u ∈ words (n' + 1), ∑ u' ∈ words (n + 1), ∑ w ∈ words m, ∑ p', ‖enc s A (fun p => t' u p'.2 p.1 * t u' p.2 p'.1) w‖ ^ 2
    · simp only [mul_comm (t' _ _ _)]; /-> ⊢ … = ∑ x ∈ words (n' + 1), ∑ x_1 ∈ words (n + 1), ∑ x_2 ∈ words m, ∑ x_3, ‖enc s A (fun p => t x_1 p.2 x_3.1 * t' x x_3.2 p.1) x_2‖ ^ 2 -/ match_sums with_reducible rfl
    --> ⊢ ∑ x ∈ words (n + 1), ∑ x_1 ∈ words (n' + 1), ∑ j, ∑ l, ‖t x l.2 j.1 * t' x_1 j.2 l.1‖ ^ 2 = … * …
    · simp only [nw, norm_mul]; /-> ⊢ ∑ x ∈ words (n + 1), ∑ x_1 ∈ words (n' + 1), ∑ x_2, ∑ x_3, (‖t x x_3.2 x_2.1‖ * ‖t' x_1 x_2.2 x_3.1‖) ^ 2 = (∑ x, ∑ ν, ∑ x_1 ∈ words (n + 1), ‖t x_1 x ν‖ ^ 2) * ∑ x, ∑ ν, ∑ x_1 ∈ words (n' + 1), ‖t' x_1 x ν‖ ^ 2 -/ sum_ring
    --> ⊢ ∑ x ∈ words (n + 1), ∑ x_1 ∈ words (n' + 1), ∑ i ∈ words m, ∑ k ∈ words m, ‖enc s A (fun l => enc s A (fun j => t x l.2 j.1 * t' x_1 j.2 l.1) i) k‖ ^ 2 = ∑ u ∈ words (n + 1), ∑ w ∈ words m, ∑ u' ∈ words (n' + 1), ∑ w' ∈ words m, ‖glu s A t t' u w u' w'‖ ^ 2
    · unfold glu; /-> ⊢ … = ∑ u ∈ words (n + 1), ∑ w ∈ words m, ∑ u' ∈ words (n' + 1), ∑ w' ∈ words m, ‖enc s A (fun p' => enc s A (fun p => t u p'.2 p.1 * t' u' p.2 p'.1) w) w'‖ ^ 2 -/ match_sums with_reducible rfl
  clear h0; intros; /-> a✝⁴ b✝ c✝ d✝ b'✝ x✝ y✝ d'✝ : ℝ;  a✝³ : a✝⁴ + b✝ ≤ c✝ + d✝;  a✝² : b✝ = b'✝;  a✝¹ : c✝ = x✝ * y✝;  a✝ : d✝ = d'✝  ⊢ x✝ * y✝ ≤ d'✝ + (x✝ * y✝ - a✝⁴) + (y✝ * x✝ - b'✝) -/ linarith

/-- Theorem G, in terms of the vacuum values of the junction forms. -/
theorem glue {c g : ℝ} (hB : IsBond b) (hφ : IsTVec φ) (hψ : IsTVec ψ) (S : Seg s A q n φ O t) (S' : Seg s A q n' ψ O' t')
    (hn : n < La) (hn' : n' < Lb) (hL : L = n + 1 + (m + (n' + 1 + m))) (hg : Gapped b L g) (g0 : 0 ≤ g) (q0 : 0 ≤ q)
    (q1 : 2 * q ≤ 1) (K0 : 0 ≤ K) (a0 : 0 ≤ a) (a0' : 0 ≤ a') (d0 : 0 ≤ d) (hd : K * q ≤ d ^ 2)
    (eQ : Q = fun f => eo b (m + 1) f + c * nw (m + 1 + 1) f) (hQ : PQ Q) (hK : ∀ f, Q f ≤ K * nw (m + 1 + 1) f)
    (ha : ∑ β, ∑ ν, Q (fun u => ch s (wprod A u) β ν) ≤ a ^ 2) (ha' : ∑ β, ∑ ν, Q (fun u => ch s (wprod A u) β ν) ≤ a' ^ 2)
    (hχ : 1 - q ≤ ∑ β, ∑ ν, nw (m + 1 + 1) fun u => ch s (wprod A u) β ν) :
    ∃ p, 0 ≤ p ∧ Fid (n + 1) (gs b L) φ p ∧ E0 b L + g * (1 - p ^ 2) + 2 * c ≤ tr (La - (n + 1)) (eo b n) (amp φ)
      + tr (Lb - (n' + 1)) (eo b n') (amp ψ) + (a + d + d) ^ 2 + (a' + d + d) ^ 2 + (2 * K + g) * (22 * q) := by
  choose v hv using fun o o' => exists_rep hL (glu s A (t o) (t' o'))
  --> v : ω → ω → Vec L;  hv : ∀ (o o' : ω), Rep m n n' (v o o') (glu s A (t o) (t' o'))
  have nφ : tr (La - (n + 1)) (nw (n + 1)) (amp φ) = 1 := by rw [tr_nw, nw_amp hφ (by omega)]
  have nψ : tr (Lb - (n' + 1)) (nw (n' + 1)) (amp ψ) = 1 := by rw [tr_nw, nw_amp hψ (by omega)]
  refine ⟨√(∑ o ∈ O, ∑ o' ∈ O', ‖⟪gs b L, v o o'⟫_ℂ‖ ^ 2), by positivity, fid_of_near ?_ (by omega) hn, ?_⟩
  --> ⊢ Near (n + 1) (words (L - (n + 1))) (fun v u => amp (gs b L) (u ++ v)) φ √(∑ o ∈ O, ∑ o' ∈ O', ‖⟪gs b L, v o o'⟫_ℂ‖ ^ 2)
  · obtain ⟨Φ, hΦ, e⟩ := S.ex
    --> Φ : (Word → ℂ) → ω × ι × ι → ℂ;  hΦ : Ctr (O ×ˢ univ) (words (La - (n + 1))) Φ
    --> e : ∀ (o : ω) (u : Word) (β ν : ι), t o u β ν = Φ (fun r => amp φ (u ++ r)) (o, β, ν)
    have hl := hΦ.1.eval
    --> hl : ∀ (i : ω × ι × ι), Lin fun x => Φ x i
    refine .of_weight (O ×ˢ O') (fun y o => cut3 m (n' + 1) (glu s A (fun _ β ν => Φ y (o.1, β, ν)) (t' o.2) []))
      (by unfold cut3 glu enc; fun_prop) (fun y => ?_) (norm_env (by omega) (hB.norm_gs L)).le nφ.le (le_of_eq ?_)
    --> y : Word → ℂ
    --> ⊢ ∑ i ∈ words (L - (n + 1)), ∑ l ∈ O ×ˢ O', ‖cut3 m (n' + 1) (glu s A (fun x β ν => Φ y (l.1, β, ν)) (t' l.2) []) i‖ ^ 2 ≤ ∑ j ∈ words (La - (n + 1)), ‖y j‖ ^ 2
    all_goals simp +contextual only [show L - (n + 1) = m + (n' + 1 + m) by omega, sum_words_add m, sum_words_add _ m,
      sum_product, cut3_eq]
    --> ⊢ ∑ x ∈ words m, ∑ x_1 ∈ words (n' + 1), ∑ x_2 ∈ words m, ∑ x_3 ∈ O, ∑ x_4 ∈ O', ‖glu s A (fun x β ν => Φ y (x_3, β, ν)) (t' x_4) [] x x_1 x_2‖ ^ 2 ≤ …
    · refine le_trans ?_ ((mul_le_of_le_one_right (by positivity) ((S'.mono (pq_nw _)).trans_eq nψ)).trans (hΦ.2 y))
      --> ⊢ … ≤ (∑ i ∈ O ×ˢ univ, ‖Φ y i‖ ^ 2) * ∑ o ∈ O', ∑ β, ∑ ν, nw (n' + 1) fun x => t' o x β ν
      simp only [sum_product, Fintype.sum_prod_type, nw, sum_comm (s := univ) (t := words (n' + 1))]
      --> ⊢ … ≤ (∑ x ∈ O, ∑ x_1, ∑ y_1, ‖Φ y (x, x_1, y_1)‖ ^ 2) * ∑ x ∈ O', ∑ y ∈ words (n' + 1), ∑ x_1, ∑ x_2, ‖t' x y x_1 x_2‖ ^ 2
      rw [sum_mul_sum]
      --> ⊢ … ≤ ∑ i ∈ O, ∑ j ∈ O', (∑ x, ∑ y_1, ‖Φ y (i, x, y_1)‖ ^ 2) * ∑ y ∈ words (n' + 1), ∑ x, ∑ x_1, ‖t' j y x x_1‖ ^ 2
      peel_sum 3 0 o -
      --> o : ω
      --> ⊢ ∑ i ∈ words m, ∑ i_1 ∈ words (n' + 1), ∑ i_2 ∈ words m, ∑ x ∈ O', ‖glu s A (fun x β ν => Φ y (o, β, ν)) (t' x) [] i i_1 i_2‖ ^ 2 ≤ ∑ j ∈ O', (∑ x, ∑ y_1, ‖Φ y (o, x, y_1)‖ ^ 2) * …
      peel_sum 3 0 o' -
      --> o' : ω
      --> ⊢ ∑ i ∈ words m, ∑ i_1 ∈ words (n' + 1), ∑ i_2 ∈ words m, ‖glu s A (fun x β ν => Φ y (o, β, ν)) (t' o') [] i i_1 i_2‖ ^ 2 ≤ (∑ x, ∑ y_1, ‖Φ y (o, x, y_1)‖ ^ 2) * ∑ y ∈ words (n' + 1), ∑ x, ∑ x_1, ‖t' o' y x x_1‖ ^ 2
      rw [mul_sum]
      --> ⊢ … ≤ ∑ i ∈ words (n' + 1), (∑ x, ∑ y_1, ‖Φ y (o, x, y_1)‖ ^ 2) * ∑ x, ∑ x_1, ‖t' o' i x x_1‖ ^ 2
      peel_sum 1 0 u' -
      --> u' : Word
      --> ⊢ ∑ i ∈ words m, ∑ i_1 ∈ words m, ‖glu s A (fun x β ν => Φ y (o, β, ν)) (t' o') [] i u' i_1‖ ^ 2 ≤ (∑ x, ∑ y_1, ‖Φ y (o, x, y_1)‖ ^ 2) * ∑ x, ∑ x_1, ‖t' o' u' x x_1‖ ^ 2
      exact h.glu_le ..
    --> ⊢ ∑ o ∈ O, ∑ o' ∈ O', ‖⟪gs b L, v o o'⟫_ℂ‖ ^ 2 = ∑ x ∈ O, ∑ x_1 ∈ O', ‖∑ x_2 ∈ words m, ∑ x_3 ∈ words (n' + 1), ∑ x_4 ∈ words m, ∑ x_5 ∈ words (n + 1), (starRingEnd ℂ) (amp (gs b L) (x_5 ++ (x_2 ++ (x_3 ++ x_4)))) * glu s A (fun x_6 β ν => Φ (fun j => amp φ (x_5 ++ j)) (x, β, ν)) (t' x_1) [] x_2 x_3 x_4‖ ^ 2
    · congr! 4 with o _ o'
      --> o : ω;  a✝¹ : o ∈ O;  o' : ω;  a✝ : o' ∈ O'
      --> ⊢ ⟪gs b L, v o o'⟫_ℂ = ∑ x ∈ words m, ∑ x_1 ∈ words (n' + 1), ∑ x_2 ∈ words m, ∑ x_3 ∈ words (n + 1), (starRingEnd ℂ) (amp (gs b L) (x_3 ++ (x ++ (x_1 ++ x_2)))) * glu s A (fun x β ν => Φ (fun j => amp φ (x_3 ++ j)) (o, β, ν)) (t' o') [] x x_1 x_2
      simp +contextual only [inner_eq_amp, sum_words_split _ _ hL, sum_words_add m, sum_words_add _ m, (hv o o').2, glu, e]
      match_sums with_reducible rfl
  --> ⊢ E0 b L + g * (1 - √(∑ o ∈ O, ∑ o' ∈ O', ‖⟪gs b L, v o o'⟫_ℂ‖ ^ 2) ^ 2) + 2 * c ≤ …
  have hD := PQ.sub (by pq) ((pq_nw _).comp lin_jw) h.jw_le
  --> hD : PQ fun x => ∑ k, ‖x k‖ ^ 2 - nw (m + 1 + 1) (jw s A x)
  have D1 (z) : ∑ k, ‖z k‖ ^ 2 - nw (m + 1 + 1) (jw s A z) ≤ 1 * ∑ k, ‖z k‖ ^ 2 := by simp [(pq_nw _).2]
  have D2 : 1 * q ≤ √q ^ 2 := by simp [q0]
  have D3 := fun h3 => add_le_add (S.jun_le S' hD zero_le_one q.sqrt_nonneg q.sqrt_nonneg D1 D2 h hψ hn' h3)
    (S'.jun_le S hD zero_le_one q.sqrt_nonneg q.sqrt_nonneg D1 D2 h hφ hn h3)
  --> D3 : ∑ β, ∑ ν, (∑ k, ‖(fun k => ch s (A k.1.1) β k.1.2 * ch s (A k.2.1) k.2.2 ν) k‖ ^ 2 - nw (m + 1 + 1) (jw s A fun k => ch s (A k.1.1) β k.1.2 * ch s (A k.2.1) k.2.2 ν)) ≤ √q ^ 2 → ∑ o ∈ O, ∑ o' ∈ O', jun n n' (fun x => ∑ k, ‖x k‖ ^ 2 - nw (m + 1 + 1) (jw s A x)) (t o) (t' o') + ∑ o ∈ O', ∑ o' ∈ O, jun n' n (fun x => ∑ k, ‖x k‖ ^ 2 - nw (m + 1 + 1) (jw s A x)) (t' o) (t o') ≤ (√q + √q + √q) ^ 2 + (√q + √q + √q) ^ 2
  specialize D3 (by
    --> ⊢ ∑ β, ∑ ν, (∑ k, ‖(fun k => ch s (A k.1.1) β k.1.2 * ch s (A k.2.1) k.2.2 ν) k‖ ^ 2 - nw (m + 1 + 1) (jw s A fun k => ch s (A k.1.1) β k.1.2 * ch s (A k.2.1) k.2.2 ν)) ≤ √q ^ 2
    simp +contextual only [sum_sub_distrib, nw, fun β ν z hz => h.jw_ch β ν z (mem_words.1 hz)]
    --> ⊢ ∑ x, ∑ x_1, ∑ x_2, ‖ch s (A x_2.1.1) x x_2.1.2 * ch s (A x_2.2.1) x_2.2.2 x_1‖ ^ 2 - ∑ x, ∑ x_1, ∑ x_2 ∈ words (m + 1 + 1), ‖ch s (wprod A x_2) x x_1‖ ^ 2 ≤ √q ^ 2
    refine le_trans (sub_le_sub (le_trans (le_of_eq ?_) (mul_le_one₀ (h.chi_le 1) (by positivity) (h.chi_le 1))) hχ)
      (by linarith)
    --> ⊢ … = (∑ u ∈ words 1, ∑ a, ∑ c, ‖ch s (wprod A u) a c‖ ^ 2) * ∑ u ∈ words 1, ∑ a, ∑ c, ‖ch s (wprod A u) a c‖ ^ 2
    simp only [sum_words_one, wp_cons, wp_nil, mul_one, norm_mul]; /-> ⊢ ∑ x, ∑ x_1, ∑ x_2, (‖ch s (A x_2.1.1) x x_2.1.2‖ * ‖ch s (A x_2.2.1) x_2.2.2 x_1‖) ^ 2 = (∑ x, ∑ x_1, ∑ x_2, ‖ch s (A x) x_1 x_2‖ ^ 2) * ∑ x, ∑ x_1, ∑ x_2, ‖ch s (A x) x_1 x_2‖ ^ 2 -/ sum_ring)
  --> D3 : ∑ o ∈ O, ∑ o' ∈ O', jun n n' (fun x => ∑ k, ‖x k‖ ^ 2 - nw (m + 1 + 1) (jw s A x)) (t o) (t' o') + ∑ o ∈ O', ∑ o' ∈ O, jun n' n (fun x => ∑ k, ‖x k‖ ^ 2 - nw (m + 1 + 1) (jw s A x)) (t' o) (t o') ≤ (√q + √q + √q) ^ 2 + (√q + √q + √q) ^ 2
  have N1 : 1 - 22 * q ≤ ∑ o ∈ O, ∑ o' ∈ O', ‖v o o'‖ ^ 2 := by
    have h1 := sum_le_sum (s := O) fun o _ => sum_le_sum (s := O') fun o' _ => h.le_glu (hv o o')
    --> h1 : (∑ i ∈ O, ∑ i_1 ∈ O', (∑ β, ∑ ν, nw (n + 1) fun x => t i x β ν) * ∑ β, ∑ ν, nw (n' + 1) fun x => t' i_1 x β ν) ≤ ∑ i ∈ O, ∑ i_1 ∈ O', (‖v i i_1‖ ^ 2 + jun n n' (fun z => ∑ k, ‖z k‖ ^ 2 - nw (m + 1 + 1) (jw s A z)) (t i) (t' i_1) + jun n' n (fun z => ∑ k, ‖z k‖ ^ 2 - nw (m + 1 + 1) (jw s A z)) (t' i_1) (t i))
    rw [← sum_mul_sum] at h1
    --> h1 : ((∑ i ∈ O, ∑ β, ∑ ν, nw (n + 1) fun x => t i x β ν) * ∑ j ∈ O', ∑ β, ∑ ν, nw (n' + 1) fun x => t' j x β ν) ≤ …
    simp only [sum_add_distrib] at h1
    --> h1 : … ≤ ∑ x ∈ O, ∑ x_1 ∈ O', ‖v x x_1‖ ^ 2 + ∑ x ∈ O, ∑ x_1 ∈ O', jun n n' … (t x) (t' x_1) + ∑ x ∈ O, ∑ x_1 ∈ O', jun n' n … (t' x_1) (t x)
    rw [sum_comm (s := O')] at D3
    --> D3 : … + ∑ y ∈ O, ∑ x ∈ O', jun n' n … (t' x) (t y) ≤ …
    linarith only [h1, D3, mul_le_mul S.norm S'.norm (sub_nonneg.2 q1) ((sub_nonneg.2 q1).trans S.norm), sq_nonneg q, Real.sq_sqrt q0]
  have X0 (z) := (hK _).trans (mul_le_mul_of_nonneg_left (h.jw_le z) K0)
  --> X0 : ∀ (z : (Fin 3 × ι) × Fin 3 × ι → ℂ), Q (jw s A z) ≤ K * ∑ k, ‖z k‖ ^ 2
  have X1 (β ν) : Q (jw s A fun k => ch s (A k.1.1) β k.1.2 * ch s (A k.2.1) k.2.2 ν) = Q fun u => ch s (wprod A u) β ν := by
    simp only [eQ, eo, nw, ← norm_sq_vect, vect_congr (h.jw_ch β ν)]
  have X2 := S.jun_le S' (hQ.comp lin_jw) K0 a0 d0 X0 hd h hψ hn' (by simpa only [X1])
  --> X2 : ∑ o ∈ O, ∑ o' ∈ O', jun n n' (fun x => Q (jw s A x)) (t o) (t' o') ≤ (a + d + d) ^ 2
  have X3 := S'.jun_le S (hQ.comp lin_jw) K0 a0' d0 X0 hd h hφ hn (by simpa only [X1])
  --> X3 : ∑ o ∈ O', ∑ o' ∈ O, jun n' n (fun x => Q (jw s A x)) (t' o) (t o') ≤ (a' + d + d) ^ 2
  rw [sum_comm] at X3
  --> X3 : ∑ y ∈ O, ∑ x ∈ O', jun n' n (fun x => Q (jw s A x)) (t' x) (t y) ≤ (a' + d + d) ^ 2
  have hY := pq_bulk (c := c) (K := K) hB hL (by rwa [eQ] at hK)
  --> hY : PQ (bulk b n n' (2 * K - 2 * c - E0 b L))
  generalize hr : 2 * K - 2 * c - E0 b L = r at hY
  --> r : ℝ;  hr : 2 * K - 2 * c - E0 b L = r;  hY : PQ (bulk b n n' r)
  have B1 : ∑ o ∈ O, ∑ o' ∈ O', ∑ p' : ι × ι, ∑ p : ι × ι, bulk b n n' r (fun k => t o k.1 p'.2 p.1 * t' o' k.2 p.2 p'.1)
      ≤ tr (La - (n + 1)) (eo b n) (amp φ) * tr (Lb - (n' + 1)) (nw (n' + 1)) (amp ψ)
        + tr (La - (n + 1)) (nw (n + 1)) (amp φ) * tr (Lb - (n' + 1)) (eo b n') (amp ψ)
        + r * (tr (La - (n + 1)) (nw (n + 1)) (amp φ) * tr (Lb - (n' + 1)) (nw (n' + 1)) (amp ψ)) := by
    refine le_trans (le_of_eq (by sum_ring))
      (((S.mono (Q := fun f => ∑ o' ∈ O', ∑ β, ∑ ν, bulk b n n' r fun k => f k.1 * t' o' k.2 β ν) (by pq hY)).trans
        (tr_mono (fun f => S'.mono (Q := fun f' => bulk b n n' r fun k => f k.1 * f' k.2) (by pq hY)) _ _)).trans_eq ?_)
    --> ⊢ tr (La - (n + 1)) (fun f => tr (Lb - (n' + 1)) (fun f' => bulk b n n' r fun k => f k.1 * f' k.2) (amp ψ)) (amp φ) = …
    simp only [tr, bulk, sum_add_distrib, ← mul_sum, (quad_eo ..).const_mul, (quad_eo ..).mul_const]
    simp only [nw, norm_mul]
    congr 2 <;> sum_ring
  have E1 := sum_le_sum (s := O) fun o _ => sum_le_sum (s := O') fun o' _ =>
    (add_le_add (hg.le_ev hB (v o o')) le_rfl).trans (((hv o o').ev_ham c r).trans_le
      (add_le_add (add_le_add (h.enc_mono hY _) (h.atJ_glu (eQ ▸ hQ) ..))
        ((congrArg _ (glu_swap ..)).trans_le (h.atJ_glu (eQ ▸ hQ) ..))))
  --> E1 : ∑ i ∈ O, ∑ i_1 ∈ O', (E0 b L * ‖v i i_1‖ ^ 2 + g * (‖v i i_1‖ ^ 2 - ‖⟪gs b L, v i i_1⟫_ℂ‖ ^ 2) + (2 * c + r) * ‖v i i_1‖ ^ 2) ≤ ∑ i ∈ O, ∑ i_1 ∈ O', ((∑ p', ∑ p, bulk b n n' r fun k => t i k.1 p'.2 p.1 * t' i_1 k.2 p.2 p'.1) + jun n n' (fun z => eo b (m + 1) (jw s A z) + c * nw (m + 1 + 1) (jw s A z)) (t i) (t' i_1) + jun n' n (fun z => eo b (m + 1) (jw s A z) + c * nw (m + 1 + 1) (jw s A z)) (t' i_1) (t i))
  subst eQ
  --> hQ : PQ fun f => eo b (m + 1) f + c * nw (m + 1 + 1) f
  --> hK : ∀ (f : Amp), (fun f => eo b (m + 1) f + c * nw (m + 1 + 1) f) f ≤ K * nw (m + 1 + 1) f
  --> ha : (∑ β, ∑ ν, (fun f => eo b (m + 1) f + c * nw (m + 1 + 1) f) fun u => ch s (wprod A u) β ν) ≤ a ^ 2
  --> ha' : (∑ β, ∑ ν, (fun f => eo b (m + 1) f + c * nw (m + 1 + 1) f) fun u => ch s (wprod A u) β ν) ≤ a' ^ 2
  --> X0 : ∀ (z : (Fin 3 × ι) × Fin 3 × ι → ℂ), (fun f => eo b (m + 1) f + c * nw (m + 1 + 1) f) (jw s A z) ≤ K * ∑ k, ‖z k‖ ^ 2
  --> X1 : ∀ (β ν : ι), (fun f => eo b (m + 1) f + c * nw (m + 1 + 1) f) … = (fun f => eo b (m + 1) f + c * nw (m + 1 + 1) f) fun u => ch s (wprod A u) β ν
  --> X2 : ∑ o ∈ O, ∑ o' ∈ O', jun n n' (fun x => (fun f => eo b (m + 1) f + c * nw (m + 1 + 1) f) (jw s A x)) (t o) (t' o') ≤ (a + d + d) ^ 2
  --> X3 : ∑ y ∈ O, ∑ x ∈ O', jun n' n (fun x => (fun f => eo b (m + 1) f + c * nw (m + 1 + 1) f) (jw s A x)) (t' x) (t y) ≤ (a' + d + d) ^ 2
  simp only [sum_add_distrib, ← mul_sum, sum_sub_distrib] at E1 X2 X3
  --> E1 : E0 b L * ∑ i ∈ O, ∑ i_1 ∈ O', ‖v i i_1‖ ^ 2 + g * (∑ x ∈ O, ∑ i ∈ O', ‖v x i‖ ^ 2 - ∑ x ∈ O, ∑ x_1 ∈ O', ‖⟪gs b L, v x x_1⟫_ℂ‖ ^ 2) + (2 * c + r) * ∑ i ∈ O, ∑ i_1 ∈ O', ‖v i i_1‖ ^ 2 ≤ (∑ x ∈ O, ∑ x_1 ∈ O', ∑ p', ∑ p, bulk b n n' r fun k => t x k.1 p'.2 p.1 * t' x_1 k.2 p.2 p'.1) + ∑ x ∈ O, ∑ x_1 ∈ O', jun n n' … (t x) (t' x_1) + ∑ x ∈ O, ∑ x_1 ∈ O', jun n' n … (t' x_1) (t x)
  --> X2 : ∑ x ∈ O, ∑ x_1 ∈ O', jun n n' (fun x => eo b (m + 1) (jw s A x) + c * nw (m + 1 + 1) (jw s A x)) (t x) (t' x_1) ≤ (a + d + d) ^ 2
  --> X3 : ∑ x ∈ O, ∑ x_1 ∈ O', jun n' n (fun x => eo b (m + 1) (jw s A x) + c * nw (m + 1 + 1) (jw s A x)) (t' x_1) (t x) ≤ (a' + d + d) ^ 2
  rw [Real.sq_sqrt (by positivity)]
  --> ⊢ E0 b L + g * (1 - ∑ o ∈ O, ∑ o' ∈ O', ‖⟪gs b L, v o o'⟫_ℂ‖ ^ 2) + 2 * c ≤ …
  subst hr
  --> hY : PQ (bulk b n n' (2 * K - 2 * c - E0 b L))
  --> B1 : (∑ o ∈ O, ∑ o' ∈ O', ∑ p', ∑ p, bulk b n n' (2 * K - 2 * c - E0 b L) …) ≤ … + (2 * K - 2 * c - E0 b L) * …
  --> E1 : … + (2 * c + (2 * K - 2 * c - E0 b L)) * ∑ i ∈ O, ∑ i_1 ∈ O', ‖v i i_1‖ ^ 2 ≤ (∑ x ∈ O, ∑ x_1 ∈ O', ∑ p', ∑ p, bulk b n n' (2 * K - 2 * c - E0 b L) …) + … + …
  linarith only [E1, X2, X3, B1.trans_eq (by rw [nφ, nψ]), mul_le_mul_of_nonneg_left N1 (show 0 ≤ 2 * K + g by positivity)]

end Mps
end Gap.Au
end
end

section -- Gap.AuRec
/-! Sums over all records of the automaton, started from the decoder (helper1). -/

noncomputable section
namespace Gap.Au
open Matrix Finset
open scoped InnerProductSpace ComplexConjugate

abbrev Rec := List (Fin 4)

variable {ι : Type} [Fintype ι] [DecidableEq ι] {b : Op 2} {P : Par} {V : Fin 4 → Fin 3 → Matrix ι ι ℂ} {s : ι → ℝ}
  {E : ℕ → (ι → Amp) → ℝ} {F : Word → Matrix ι ι ℂ} {Q : Amp → ℝ} {r : Rec} {i : Fin 4} {m n n' d j L : ℕ} {φ : Vec L} {t : ℂ}

def recs : ℕ → Finset Rec
  | 0 => {[]}
  | n + 1 => (univ ×ˢ recs n).image fun p => p.1 :: p.2

theorem sum_recs (g : Rec → ℝ) : ∑ r ∈ recs (n + 1), g r = ∑ i, ∑ r ∈ recs n, g (i :: r) := by
  rw [recs, sum_image fun _ _ _ _ h => by simpa [Prod.ext_iff] using h, sum_product]

theorem mem_recs : r ∈ recs n ↔ r.length = n := by induction n generalizing r <;> cases r <;> simp [recs, *]

/-- The matrix product along a record, continued by `V 0`. -/
def vp (V : Fin 4 → Fin 3 → Matrix ι ι ℂ) (r : Rec) : Word → Matrix ι ι ℂ
  | [] => 1
  | t :: w => V (r.headD 0) t * vp V r.tail w

def ind (i : Fin 4) : ℕ := if i = 0 then 0 else 1

def cnt (r : Rec) : ℕ := (r.map ind).sum

abbrev zs (n : ℕ) : Rec := List.replicate n 0

theorem cnt_cons : cnt (i :: r) = cnt r + ind i := add_comm ..

theorem eq_zs (h : cnt r = 0) (hr : r ∈ recs n) : r = zs n :=
  List.eq_replicate_iff.2 ⟨mem_recs.1 hr, by simpa [cnt, List.sum_eq_zero_iff, ind] using h⟩

theorem zs_mem : zs n ∈ recs n := by simp [mem_recs]

theorem vp_cons (t w) : vp V (i :: r) (t :: w) = V i t * vp V r w := rfl

theorem vp_zs (n) : vp V (zs n) = wprod (V 0) := by
  funext w
  --> w : Word  ⊢ vp V (zs n) w = wprod (V 0) w
  induction w generalizing n with
  --> ⊢ vp V (zs n) [] = wprod (V 0) []
  | nil => rfl
  --> t : Fin 3;  w : List (Fin 3);  ih : ∀ (n : ℕ), vp V (zs n) w = wprod (V 0) w
  --> ⊢ vp V (zs n) (t :: w) = wprod (V 0) (t :: w)
  | cons t w ih => rw [wp_cons, ← ih (n - 1)]; /-> ⊢ vp V (zs n) (t :: w) = V 0 t * vp V (zs (n - 1)) w -/ cases n <;> rfl

theorem vp_append (h : r.length ≤ n) : ∀ u ∈ words n, ∀ w, vp V r (u ++ w) = vp V r u * wprod (V 0) w := by
  intro u hu w
  --> u : Word;  hu : u ∈ words n;  w : Word
  rw [← mem_words.1 hu] at h
  --> h : List.length r ≤ List.length u
  clear hu
  induction u generalizing r with
  --> h : List.length r ≤ [].length  ⊢ vp V r ([] ++ w) = vp V r [] * wprod (V 0) w
  | nil => rw [← vp_zs 0]; /-> ⊢ vp V r ([] ++ w) = vp V r [] * vp V (zs 0) w -/ simp_all [vp]
  --> t : Fin 3;  u : List (Fin 3)
  --> ih : ∀ {r : Rec}, List.length r ≤ u.length → vp V r (u ++ w) = vp V r u * wprod (V 0) w
  --> h : List.length r ≤ (t :: u).length  ⊢ vp V r (t :: u ++ w) = vp V r (t :: u) * wprod (V 0) w
  | cons t u ih => simp [vp, mul_assoc, @ih r.tail (by simpa)]

theorem vp_pre : ∀ u ∈ words n, ∀ w, vp V (zs n ++ r) (u ++ w) = wprod (V 0) u * vp V r w := by
  simp only [mem_words]
  --> ⊢ ∀ (u : Word), List.length u = n → ∀ (w : Word), vp V (zs n ++ r) (u ++ w) = wprod (V 0) u * vp V r w
  rintro u rfl w
  --> u w : Word  ⊢ vp V (zs (List.length u) ++ r) (u ++ w) = wprod (V 0) u * vp V r w
  induction u <;> simp [vp_cons, List.replicate_succ, wp_cons, mul_assoc, *]

theorem run_nil (y) : run 0 (vp V r) y = y := by ext; /-> x✝¹ : ι;  x✝ : Word  ⊢ run 0 (vp V r) y x✝¹ x✝ = y x✝¹ x✝ -/ simp [run, pr, vp, one_apply]

theorem sum_run_add (X : (ι → Amp) → ℝ) (y) : ∑ r ∈ recs (n' + n), X (run (n' + n) (vp V r) y) =
    ∑ r ∈ recs n, ∑ r' ∈ recs n', X (run n' (vp V r') (run n (vp V r) y)) := by
  induction n generalizing y with
  --> ⊢ ∑ r ∈ recs (n' + 0), X (run (n' + 0) (vp V r) y) = ∑ r ∈ recs 0, ∑ r' ∈ recs n', X (run n' (vp V r') (run 0 (vp V r) y))
  | zero => simp [recs, run_nil]
  --> ih : ∀ (y : ι → Amp), ∑ r ∈ recs (n' + n), X (run (n' + n) (vp V r) y) = ∑ r ∈ recs n, ∑ r' ∈ recs n', X (run n' (vp V r') (run n (vp V r) y))
  --> ⊢ ∑ r ∈ recs (n' + (n + 1)), X (run (n' + (n + 1)) (vp V r) y) = ∑ r ∈ recs (n + 1), ∑ r' ∈ recs n', X (run n' (vp V r') (run (n + 1) (vp V r) y))
  | succ n ih => simp only [← add_assoc, sum_recs, run_succ vp_cons, ih]

/-- The state of the automaton that the decoder prepares. -/
def gy (s : ι → ℝ) (n : ℕ) (F : Word → Matrix ι ι ℂ) (f : Amp) (ν c : ι) (w : Word) : ℂ := dec s n F (fun u => f (u ++ w)) ν c

/-- A form on the memory and the first site. -/
def kt (Y : (ι × Fin 3 → ℂ) → ℝ) (j : ℕ) (y : ι → Amp) : ℝ := ∑ v ∈ words j, Y fun p => y p.1 (p.2 :: v)

theorem kt_add (Y) (y : ι → Amp) : kt Y (j + d) y = ∑ v ∈ words d, kt Y j fun a w => y a (w ++ v) :=
  (sum_words_add ..).trans sum_comm

theorem run_gy (f ν) : run n (vp V r) (gy s m (wprod (V 0)) f ν) = gy s (m + n) (vp V (zs m ++ r)) f ν := by
  ext; /-> x✝ : Word  ⊢ run n (vp V r) (gy s m (wprod (V 0)) f ν) x✝¹ x✝ = gy s (m + n) (vp V (zs m ++ r)) f ν x✝¹ x✝ -/ simp only [run, gy, dec_add vp_pre, List.append_assoc]

theorem gy_nw (f) : ∑ ν, tm (nw d) (gy s n F f ν) = tr d (wgt s n F) f := by
  unfold tm nw gy tr wgt; /-> ⊢ ∑ ν, ∑ a, ∑ w ∈ words d, ‖dec s n F (fun u => f (u ++ w)) ν a‖ ^ 2 = ∑ v ∈ words d, ∑ a, ∑ c, ‖dec s n F (fun w => f (w ++ v)) a c‖ ^ 2 -/ match_sums with_reducible rfl

section Shift
variable (ht : shift L ⊳ φ = t • φ)
include ht

theorem ov_cons (hr : r.length < L) : ov (vp V r) φ = t * ov (vp V (0 :: r)) φ := by
  obtain ⟨n, rfl⟩ : ∃ n, L = n + 1 := ⟨L - 1, by omega⟩
  rw [ov, ov, sum_words_succ', sum_words_succ]
  --> ⊢ ∑ w ∈ words n, ∑ s, (starRingEnd ℂ) (vp V r (w ++ [s])).trace * amp φ (w ++ [s]) = t * ∑ s, ∑ w ∈ words n, (starRingEnd ℂ) (vp V (0 :: r) (s :: w)).trace * amp φ (s :: w)
  flat_sums
  --> ⊢ … = ∑ x, ∑ i ∈ words n, t * ((starRingEnd ℂ) (vp V (0 :: r) (x :: i)).trace * amp φ (x :: i))
  peel_sum 1 0 a -
  --> a : Fin 3
  --> ⊢ ∑ i ∈ words n, (starRingEnd ℂ) (vp V r (i ++ [a])).trace * amp φ (i ++ [a]) = ∑ i ∈ words n, t * ((starRingEnd ℂ) (vp V (0 :: r) (a :: i)).trace * amp φ (a :: i))
  peel_sum 0 0 w hw
  --> w : Word;  hw : w ∈ words n
  --> ⊢ (starRingEnd ℂ) (vp V r (w ++ [a])).trace * amp φ (w ++ [a]) = t * ((starRingEnd ℂ) (vp V (0 :: r) (a :: w)).trace * amp φ (a :: w))
  rw [vp_append (by omega) w hw, mul_left_comm, ← amp_smul φ _ t, ← ht, trace_mul_comm]
  --> ⊢ (starRingEnd ℂ) (wprod (V 0) [a] * vp V r w).trace * amp φ (w ++ [a]) = … * amp (shift (n + 1) ⊳ φ) (a :: w)
  simp [wp_cons, vp_cons]

theorem ov_zs (n) (hr : n + r.length ≤ L) : ov (vp V r) φ = t ^ n * ov (vp V (zs n ++ r)) φ := by
  induction n with
  --> hr : 0 + List.length r ≤ L  ⊢ ov (vp V r) φ = t ^ 0 * ov (vp V (zs 0 ++ r)) φ
  | zero => simp
  --> ih : n + List.length r ≤ L → ov (vp V r) φ = t ^ n * ov (vp V (zs n ++ r)) φ
  --> hr : n + 1 + List.length r ≤ L  ⊢ ov (vp V r) φ = t ^ (n + 1) * ov (vp V (zs (n + 1) ++ r)) φ
  | succ n ih => rw [ih (by omega), ov_cons ht (by simp; omega), pow_succ, mul_assoc]; /-> ⊢ t ^ n * (t * ov (vp V (0 :: (zs n ++ r))) φ) = t ^ n * (t * ov (vp V (zs (n + 1) ++ r)) φ) -/ rfl

theorem sum_ov (hφ : IsTVec φ) {w : ℕ → ℝ} (hw : ∀ N ≠ 0, w (N + 1) = 0) (hn : n < L) :
    ∑ r ∈ recs n, w (cnt r) * ‖ov (vp V r) φ‖ ^ 2 =
      w 0 * ‖⟪ringVec L (V 0) (V 0), φ⟫_ℂ‖ ^ 2 + n * ∑ i : Fin 3, w 1 * ‖⟪ringVec L (V 0) (V i.succ), φ⟫_ℂ‖ ^ 2 := by
  have e (i n) : ‖ov (vp V (i :: zs n)) φ‖ = ‖⟪ringVec L (V 0) (V i), φ⟫_ℂ‖ := by
    rw [← norm_ov_ins hφ (x := 0) (by omega)]
    --> ⊢ ‖ov (vp V (i :: zs n)) φ‖ = ‖ov (ins (V 0) (V i) 0) φ‖
    congr 2; funext w; /-> hw : ∀ (N : ℕ), N ≠ 0 → w✝ (N + 1) = 0;  w : Word  ⊢ vp V (i :: zs n) w = ins (V 0) (V i) 0 w -/ cases w <;> simp [vp, ins, vp_zs]
  induction n with
  --> hn : 0 < L  ⊢ ∑ r ∈ recs 0, w (cnt r) * ‖ov (vp V r) φ‖ ^ 2 = … + ↑0 * …
  | zero => rw [← e 0 0, recs, sum_singleton]; erw [vp_zs 0, vp_zs 1]; /-> ⊢ w (cnt []) * ‖ov (wprod (V 0)) φ‖ ^ 2 = w 0 * ‖ov (wprod (V 0)) φ‖ ^ 2 + … -/ simp [cnt]
  | succ n ih =>
    --> ih : n < L → ∑ r ∈ recs n, w (cnt r) * ‖ov (vp V r) φ‖ ^ 2 = w 0 * ‖⟪ringVec L (V 0) (V 0), φ⟫_ℂ‖ ^ 2 + ↑n * ∑ i, w 1 * ‖⟪ringVec L (V 0) (V i.succ), φ⟫_ℂ‖ ^ 2
    --> hn : n + 1 < L  ⊢ ∑ r ∈ recs (n + 1), w (cnt r) * ‖ov (vp V r) φ‖ ^ 2 = … + ↑(n + 1) * …
    rw [sum_recs, Fin.sum_univ_succ, Nat.cast_succ, add_one_mul, ← add_assoc, ← ih (by omega)]
    --> ⊢ ∑ r ∈ recs n, w (cnt (0 :: r)) * ‖ov (vp V (0 :: r)) φ‖ ^ 2 + ∑ i, ∑ r ∈ recs n, w (cnt (i.succ :: r)) * ‖ov (vp V (i.succ :: r)) φ‖ ^ 2 = ∑ r ∈ recs n, w (cnt r) * ‖ov (vp V r) φ‖ ^ 2 + …
    refine congrArg₂ _ (sum_congr rfl fun r hr => ?_) (sum_congr rfl fun i _ => ?_)
    --> r : Rec;  hr : r ∈ recs n
    --> ⊢ w (cnt (0 :: r)) * ‖ov (vp V (0 :: r)) φ‖ ^ 2 = w (cnt r) * ‖ov (vp V r) φ‖ ^ 2
    · rw [ov_cons (r := r) ht (by rw [mem_recs.1 hr]; omega), norm_mul, norm_eig_of_isometry (shift_isometry L) ht hφ.ne_zero,
        one_mul, cnt_cons]; /-> ⊢ w (cnt r + ind 0) * ‖ov (vp V (0 :: r)) φ‖ ^ 2 = w (cnt r) * ‖ov (vp V (0 :: r)) φ‖ ^ 2 -/ rfl
    --> i : Fin 3;  x✝ : i ∈ univ
    --> ⊢ ∑ r ∈ recs n, w (cnt (i.succ :: r)) * ‖ov (vp V (i.succ :: r)) φ‖ ^ 2 = w 1 * ‖⟪ringVec L (V 0) (V i.succ), φ⟫_ℂ‖ ^ 2
    · rw [sum_eq_single_of_mem _ zs_mem fun r hr h => by simp [cnt_cons, ind, hw _ (mt (eq_zs · hr) h)], e]
      --> ⊢ w (cnt (i.succ :: zs n)) * … = w 1 * ‖⟪ringVec L (V 0) (V i.succ), φ⟫_ℂ‖ ^ 2
      simp [cnt, ind]

end Shift

namespace Auto
variable (h : Auto b P V s E)
include h

theorem recs_le (hQ : PQ Q) (n y) : ∑ r ∈ recs n, tm Q (run n (vp V r) y) ≤ tm (tl n Q) y := by
  induction n generalizing y with
  --> ⊢ ∑ r ∈ recs 0, tm Q (run 0 (vp V r) y) ≤ tm (tl 0 Q) y
  | zero => simp [recs, run_nil]
  | succ n ih =>
    --> ih : ∀ (y : ι → Amp), ∑ r ∈ recs n, tm Q (run n (vp V r) y) ≤ tm (tl n Q) y
    --> ⊢ ∑ r ∈ recs (n + 1), tm Q (run (n + 1) (vp V r) y) ≤ tm (tl (n + 1) Q) y
    simp only [sum_recs, run_succ vp_cons]
    --> ⊢ ∑ x, ∑ x_1 ∈ recs n, tm Q (run n (vp V x_1) (stp (V x) y)) ≤ tm (tl (n + 1) Q) y
    grw [sum_le_sum fun _ _ => ih _, h.ctr (hQ.tl n), tl_tl, add_comm]

theorem recs_nw (n y) (e : n + d = j) : ∑ r ∈ recs n, tm (nw d) (run n (vp V r) y) ≤ tm (nw j) y := by
  grw [h.recs_le (pq_nw d), tl_nw, e]

/-- After `m` empty steps the memory is dominated by the one that the decoder prepares. -/
theorem end_le (hφ : IsTVec φ) {Y} (hY : PQ Y) (j n) :
    ∑ ν, ∑ r ∈ recs n, kt Y j (run P.m (wprod (V 0)) (run n (vp V r) (gy s P.m (wprod (V 0)) (amp φ) ν)))
      ≤ ∑ ν, kt Y (j + (P.m + n)) (gy s P.m (wprod (V 0)) (amp φ) ν) := by
  let Q (f : Amp) := ∑ ν, kt Y j (gy s P.m (wprod (V 0)) f ν)
  have hQ : PQ Q := by unfold Q kt gy dec; /-> ⊢ PQ fun f => ∑ ν, ∑ v ∈ words j, Y fun p => ∑ w ∈ words P.m, (starRingEnd ℂ) (gg s (wprod (V 0) w) ν p.1) * (fun u => f (u ++ p.2 :: v)) w -/ pq hY
  have h1 : Ctr {()} univ fun (x : ι → ℂ) _ => ∑ a, s a * x a := ⟨by fun_prop, by simpa using cauchy_one h.mps.s_sum⟩
  --> h1 : Ctr {()} univ fun x x_1 => ∑ a, ↑(s a) * x a
  have h2 (y) : kt Y j (run P.m (wprod (V 0)) y) ≤ tm Q y := by
    simp only [Q, kt, run, tm, h.mps.pr_eq]
    --> ⊢ (∑ x ∈ words j, Y fun p => ∑ a, ↑(s a) * dec s P.m (wprod (V 0)) (fun u => y a (u ++ p.2 :: x)) a p.1) ≤ ∑ a, ∑ ν, ∑ v ∈ words j, Y fun p => gy s P.m (wprod (V 0)) (y a) ν p.1 (p.2 :: v)
    peel_sum 0 2 v -
    --> v : Word
    --> ⊢ (Y fun p => ∑ a, ↑(s a) * dec s P.m (wprod (V 0)) (fun u => y a (u ++ p.2 :: v)) a p.1) ≤ ∑ i, ∑ i_1, Y fun p => gy s P.m (wprod (V 0)) (y i) i_1 p.1 (p.2 :: v)
    have := h1.mono hY fun a p => gy s P.m (wprod (V 0)) (y a) a p.1 (p.2 :: v)
    --> this : (∑ i ∈ {()}, Y fun k => ∑ a, ↑(s a) * (fun j => gy s P.m (wprod (V 0)) (y j) j k.1 (k.2 :: v)) a) ≤ ∑ j, Y fun p => gy s P.m (wprod (V 0)) (y j) j p.1 (p.2 :: v)
    rw [sum_singleton] at this
    --> this : (Y fun k => ∑ a, ↑(s a) * (fun j => gy s P.m (wprod (V 0)) (y j) j k.1 (k.2 :: v)) a) ≤ ∑ j, Y fun p => gy s P.m (wprod (V 0)) (y j) j p.1 (p.2 :: v)
    exact this.trans (sum_le_sum fun a ha => le_trans (by rfl) (single_le_sum (fun _ _ => hY.2 _) ha))
  refine (sum_le_sum fun ν _ => (sum_le_sum fun r _ => h2 _).trans (h.recs_le hQ ..)).trans
    ((h.mps.dec_mono (hQ.tl n) _).trans_eq ?_)
  --> ⊢ (∑ w ∈ words P.m, tl n Q fun k => amp φ (w ++ k)) = …
  rw [← tl, tl_tl, tl_eq_tr hφ hQ.1]
  --> ⊢ tr (P.m + n) Q (amp φ) = ∑ ν, kt Y (j + (P.m + n)) (gy s P.m (wprod (V 0)) (amp φ) ν)
  simp only [kt_add (j := j), tr, Q]
  --> ⊢ ∑ x ∈ words (P.m + n), ∑ ν, kt Y j (gy s P.m (wprod (V 0)) (fun w => amp φ (w ++ x)) ν) = ∑ x, ∑ v ∈ words (P.m + n), kt Y j fun a w => gy s P.m (wprod (V 0)) (amp φ) x a (w ++ v)
  unfold gy
  --> ⊢ (∑ x ∈ words (P.m + n), ∑ ν, kt Y j fun c w => dec s P.m (wprod (V 0)) (fun u => (fun w => amp φ (w ++ x)) (u ++ w)) ν c) = ∑ x, ∑ v ∈ words (P.m + n), kt Y j fun a w => dec s P.m (wprod (V 0)) (fun u => amp φ (u ++ (w ++ v))) x a
  simp only [List.append_assoc]
  --> ⊢ (∑ x ∈ words (P.m + n), ∑ x_1, kt Y j fun c w => dec s P.m (wprod (V 0)) (fun u => amp φ (u ++ (w ++ x))) x_1 c) = …
  exact sum_comm

theorem clean_le (hφ : IsTVec φ) (ht : shift L ⊳ φ = t • φ) (hL : L = j + (P.m + (n + P.m))) :
    ∑ ν, ∑ r ∈ recs n, tm (nw j) (run P.m (wprod (V 0)) (run n (vp V r) (gy s P.m (wprod (V 0)) (amp φ) ν)))
      + pw s (V 0) (P.m + (j + P.m)) φ ≤ 1 + ∑ r ∈ recs n, ‖ov (vp V r) φ‖ ^ 2 := by
  have := h.mps.heal hφ hL (R := recs n) (F := vp V) (F' := fun r => vp V (zs P.m ++ r))
    (fun y => by simpa [tm, nw, run] using h.recs_nw n y (add_zero n))
    (fun r hr w hw u hu w' => by rw [vp_pre w hw, vp_append (mem_recs.1 hr).le u hu]) fun r => vp_pre
  --> this : tl j (fun f => ∑ r ∈ recs n, wgt s (P.m + (n + P.m)) (vp V (zs P.m ++ r)) f) (amp φ) + pw s (V 0) (P.m + (j + P.m)) φ ≤ 1 + ∑ r ∈ recs n, ‖ov (vp V (zs j ++ (zs P.m ++ r))) φ‖ ^ 2
  refine le_trans (le_of_eq ?_) (this.trans_eq (congrArg _ (sum_congr rfl fun r hr => ?_)))
  --> ⊢ … = tl j (fun f => ∑ r ∈ recs n, wgt s (P.m + (n + P.m)) (vp V (zs P.m ++ r)) f) (amp φ) + pw s (V 0) (P.m + (j + P.m)) φ
  · rw [add_left_inj, tl_eq_tr hφ (.sum fun _ => (pq_wgt ..).1), tr]
    --> ⊢ … = ∑ v ∈ words j, ∑ i ∈ recs n, wgt s (P.m + (n + P.m)) (vp V (zs P.m ++ i)) fun w => amp φ (w ++ v)
    peel_sum 1 1 r hr
    --> r : Rec;  hr : r ∈ recs n
    --> ⊢ ∑ i, tm (nw j) (run P.m (wprod (V 0)) (run n (vp V r) (gy s P.m (wprod (V 0)) (amp φ) i))) = ∑ i ∈ words j, wgt s (P.m + (n + P.m)) (vp V (zs P.m ++ r)) fun w => amp φ (w ++ i)
    simp only [← run_add (vp_append (mem_recs.1 hr).le)]
    --> ⊢ ∑ x, tm (nw j) (run (n + P.m) (vp V r) (gy s P.m (wprod (V 0)) (amp φ) x)) = …
    simp only [run_gy, gy_nw, tr]
  --> r : Rec;  hr : r ∈ recs n  ⊢ ‖ov (vp V (zs j ++ (zs P.m ++ r))) φ‖ ^ 2 = ‖ov (vp V r) φ‖ ^ 2
  · rw [ov_zs (r := r) ht (j + P.m) (by rw [mem_recs.1 hr]; /-> ⊢ j + P.m + n ≤ L -/ omega)]
    --> ⊢ ‖ov (vp V (zs j ++ (zs P.m ++ r))) φ‖ ^ 2 = ‖t ^ (j + P.m) * ov (vp V (zs (j + P.m) ++ r)) φ‖ ^ 2
    simp [norm_eig_of_isometry (shift_isometry L) ht hφ.ne_zero, ← List.append_assoc]

/-- Closing the ring. -/
theorem close (t1 : ‖t‖ = 1) (ht : shift L ⊳ φ = t • φ) (hL : P.m + (n + d) = L) : ∃ Z : (ι → ι → Amp) →ₗ[ℂ] ℂ,
    (∀ Y, ‖Z Y‖ ^ 2 ≤ ∑ ν, tm (nw d) (Y ν)) ∧
    ∀ r, r.length ≤ n → ov (vp V r) φ = Z fun ν => run n (vp V r) (gy s P.m (wprod (V 0)) (amp φ) ν) := by
  obtain ⟨Z, hZ⟩ := Lin.exists (f := fun Y : ι → ι → Amp => t ^ P.m * ∑ ν, s ν * run d (wprod (V 0)) (Y ν) ν [])
    (by unfold run pr; /-> ⊢ Lin fun Y => t ^ P.m * ∑ ν, ↑(s ν) * ∑ u ∈ words d, ∑ a, (starRingEnd ℂ) (wprod (V 0) u a ν) * (fun a u => Y ν a (u ++ [])) a u -/ fun_prop)
  --> Z : (ι → ι → Amp) →ₗ[ℂ] ℂ
  --> hZ : (fun Y => t ^ P.m * ∑ ν, ↑(s ν) * run d (wprod (V 0)) (Y ν) ν []) = ⇑Z
  refine ⟨Z, hZ ▸ ⟨fun Y => ?_, fun r hr => ?_⟩⟩
  --> Y : ι → ι → Amp
  --> ⊢ ‖(fun Y => t ^ P.m * ∑ ν, ↑(s ν) * run d (wprod (V 0)) (Y ν) ν []) Y‖ ^ 2 ≤ ∑ ν, tm (nw d) (Y ν)
  · grw [norm_mul, norm_pow, t1, one_pow, one_mul, cauchy_one h.mps.s_sum]
    --> ⊢ ∑ i, ‖run d (wprod (V 0)) (Y i) i []‖ ^ 2 ≤ ∑ ν, tm (nw d) (Y ν)
    peel_sum 0 0 ν hν
    --> ν : ι;  hν : ν ∈ univ  ⊢ ‖run d (wprod (V 0)) (Y ν) ν []‖ ^ 2 ≤ tm (nw d) (Y ν)
    exact le_trans (le_trans (by simp [nw]) (single_le_sum (fun _ _ => (pq_nw _).2 _) hν)) (h.run_le d 0 (Y ν))
  --> r : Rec;  hr : List.length r ≤ n
  --> ⊢ ov (vp V r) φ = (fun Y => t ^ P.m * ∑ ν, ↑(s ν) * run d (wprod (V 0)) (Y ν) ν []) …
  · simp only [← run_add (vp_append hr)]
    --> ⊢ ov (vp V r) φ = t ^ P.m * ∑ x, ↑(s x) * run (n + d) (vp V r) (gy s P.m (wprod (V 0)) (amp φ) x) x []
    simp only [run_gy, hL, ov_zs (r := r) ht P.m (by omega)]
    --> ⊢ t ^ P.m * ov (vp V (zs P.m ++ r)) φ = t ^ P.m * ∑ x, ↑(s x) * gy s L (vp V (zs P.m ++ r)) (amp φ) x x []
    refine congrArg _ ?_
    --> ⊢ ov (vp V (zs P.m ++ r)) φ = ∑ x, ↑(s x) * gy s L (vp V (zs P.m ++ r)) (amp φ) x x []
    simp only [ov, gy, dec, gg, trace, diag_apply, List.append_nil, map_div₀]
    --> ⊢ ∑ w ∈ words L, (starRingEnd ℂ) (∑ i, vp V (zs P.m ++ r) w i i) * amp φ w = ∑ x, ↑(s x) * ∑ x_1 ∈ words L, (starRingEnd ℂ) (vp V (zs P.m ++ r) x_1 x x) / (starRingEnd ℂ) ↑(s x) * amp φ x_1
    flat_sums
    --> ⊢ ∑ x ∈ words L, ∑ i, (starRingEnd ℂ) (vp V (zs P.m ++ r) x i i) * amp φ x = ∑ x, ∑ i ∈ words L, ↑(s x) * ((starRingEnd ℂ) (vp V (zs P.m ++ r) i x x) / ↑(s x) * amp φ i)
    match_sums field_simp [h.mps.s_ne]

end Auto
end Gap.Au
end
end

section -- Gap.AuHop
/-! The kinetic energy of the letters, on a large ring and without the loss `c` (helper1). -/

noncomputable section
namespace Gap.Au
open Matrix Finset
open scoped InnerProductSpace ComplexConjugate

variable {ι : Type} [Fintype ι] [DecidableEq ι] {b : Op 2} {P : Par} {V : Fin 4 → Fin 3 → Matrix ι ι ℂ} {s : ι → ℝ}
  {K : ι × Fin 3 → ι × Fin 3 → ℝ} {ζ : Fin 4 → ℂ} {τ κ kv x : ℝ} {r : Rec} {n d j L : ℕ} {φ : Vec L} {t : ℂ}

theorem PQ.sedrakyan {M : Type} [AddCommGroup M] [Module ℂ M] {Q : M → ℝ} (h : PQ Q) {x : M} (h0 : n = 0 → x = 0) (y) :
    Q (x + y) / (n + 1) ≤ Q x / n + Q y := by
  obtain rfl | hn := eq_zero_or_pos n
  --> h0 : 0 = 0 → x = 0  ⊢ Q (x + y) / (↑0 + 1) ≤ Q x / ↑0 + Q y
  · simp [h0]
  --> hn : 0 < n
  obtain ⟨B, hB⟩ := h.1
  --> B : M →ₗ⋆[ℂ] M →ₗ[ℂ] ℂ;  hB : ∀ (x : M), Q x = ((B x) x).re
  have := h.2 (x - (n : ℂ) • y)
  --> this : 0 ≤ Q (x - ↑n • y)
  simp [hB] at this ⊢
  --> this : ↑n * (((B y) x).re - ↑n * ((B y) y).re) ≤ ((B x) x).re - ↑n * ((B x) y).re
  --> ⊢ (((B x) x).re + ((B x) y).re + (((B y) x).re + ((B y) y).re)) / (↑n + 1) ≤ ((B x) x).re / ↑n + ((B y) y).re
  field_simp
  --> ⊢ … * ↑n ≤ (↑n + 1) * (((B x) x).re + ((B y) y).re * ↑n)
  linarith

theorem pq_tm (n) : PQ (tm (ι := ι) (nw n)) := by unfold tm nw; /-> ⊢ PQ fun y => ∑ a, ∑ w ∈ words n, ‖y a w‖ ^ 2 -/ pq

def hop (V : Fin 4 → Fin 3 → Matrix ι ι ℂ) (ζ : Fin 4 → ℂ) (i : Fin 4) (y : ι → Amp) : ι → Amp :=
  stp (V 0) (stp (V i) y) - ζ i • stp (V i) (stp (V 0) y)

def dif (V : Fin 4 → Fin 3 → Matrix ι ι ℂ) (ζ : Fin 4 → ℂ) (n : ℕ) (r : Rec) (y : ι → Amp) : ι → Amp :=
  run (n + 1) (vp V r) y - (r.map ζ).prod • run (n + 1) (vp V (0 :: r)) y

/-- `En d`, with `j` more sites traced out. -/
def Et (b : Op 2) (e : ℝ) (K : ι × Fin 3 → ι × Fin 3 → ℝ) (j d : ℕ) (y : ι → Amp) : ℝ :=
  ∑ v ∈ words j, En b e K d fun a w => y a (w ++ v)

theorem sum_tm (Q) (y : ι → Amp) : ∑ v ∈ words j, tm Q (fun a w => y a (w ++ v)) = tm (tr j Q) y := sum_comm

theorem sum_nw (y : ι → Amp) : ∑ v ∈ words j, tm (nw d) (fun a w => y a (w ++ v)) = tm (nw (j + d)) y := by
  rw [sum_tm, tr_nw, add_comm]

theorem Et_eq (e y) : Et b e K j d y = kt (hf K) (j + d) y + tm (tr j (eo b d)) y - d * e * tm (nw (j + d + 1)) y := by
  simp only [Et, En, sum_sub_distrib, sum_add_distrib, ← mul_sum]
  --> ⊢ (((∑ x ∈ words j, ∑ x_1 ∈ words d, hf K fun p => y p.1 (p.2 :: x_1 ++ x)) + ∑ x ∈ words j, tm (eo b d) fun a w => y a (w ++ x)) - ↑d * e * ∑ i ∈ words j, tm (nw (d + 1)) fun a w => y a (w ++ i)) = …
  rw [sum_nw, sum_tm, add_assoc j, add_comm j d, kt_add]; /-> ⊢ … + tm (tr j (eo b d)) y - ↑d * e * tm (nw (j + (d + 1))) y = (∑ v ∈ words j, kt (hf K) d fun a w => y a (w ++ v)) + tm (tr j (eo b d)) y - ↑d * e * tm (nw (j + (d + 1))) y -/ rfl

/-- The sum of `X` over the records of length `n`. -/
def av (V : Fin 4 → Fin 3 → Matrix ι ι ℂ) (Y : ι → ι → Amp) (n : ℕ) (X : (ι → Amp) → ℝ) : ℝ :=
  ∑ ν, ∑ r ∈ recs n, X (run n (vp V r) (Y ν))

def cost (μ τ : ℝ) (ζ : Fin 4 → ℂ) (t : ℂ) (r : Rec) : ℝ := μ * cnt r + τ * (‖t - (r.map ζ).prod‖ ^ 2 / cnt r)

structure Kin (b : Op 2) (P : Par) (V : Fin 4 → Fin 3 → Matrix ι ι ℂ) (s : ι → ℝ) (K : ι × Fin 3 → ι × Fin 3 → ℝ)
    (ζ : Fin 4 → ℂ) (τ κ kv : ℝ) : Prop extends Auto b P V s (En b P.e K) where
  τ_nonneg : 0 ≤ τ
  κ_nonneg : 0 ≤ κ
  μ_le : P.μ ≤ 1
  ζ_zero : ζ 0 = 1
  norm_ζ : ∀ i, ‖ζ i‖ = 1
  K_pq : PQ (hf K)
  K_le : ∀ x, hf K x ≤ κ * ∑ p, ‖x p‖ ^ 2
  vac : ∑ ν, hf K (fun p => ch s (V 0 p.2) p.1 ν) ≤ kv
  hop_le : ∀ d y, ∑ i, (En b P.e K d (stp (V i) y) + (P.μ * ind i - (κ + 2)) * tm (nw (d + 1)) (stp (V i) y)
    + τ * tm (nw d) (hop V ζ i y)) + (κ + 2) * tm (nw (d + 1 + 1)) y ≤ En b P.e K (d + 1) y

namespace Kin
variable (h : Kin b P V s K ζ τ κ kv)
include h

theorem dif_le (hr : r ∈ recs n) (i y) : tm (nw d) (dif V ζ (n + 1) (i :: r) y) / cnt (i :: r)
    ≤ tm (nw d) (dif V ζ n r (stp (V i) y)) / cnt r + tm (nw d) (run n (vp V r) (hop V ζ i y)) := by
  obtain ⟨g, hg⟩ := Lin.exists (f := run n (vp V r)) (by unfold run pr; /-> ⊢ Lin fun y c w => ∑ u ∈ words n, ∑ a, (starRingEnd ℂ) (vp V r u a c) * (fun a u => y a (u ++ w)) a u -/ fun_prop)
  --> g : (ι → Amp) →ₗ[ℂ] ι → Word → ℂ;  hg : run n (vp V r) = ⇑g
  rw [cnt_cons, show dif V ζ (n + 1) (i :: r) y = dif V ζ n r (stp (V i) y) + (r.map ζ).prod • g (hop V ζ i y) by
    simp only [dif, hop, run_succ vp_cons, hg, map_sub, map_smul, List.map_cons, List.prod_cons]; module, hg, ind]
  --> ⊢ tm (nw d) (dif V ζ n r (stp (V i) y) + (List.map ζ r).prod • g (hop V ζ i y)) / ↑(cnt r + if i = 0 then 0 else 1) ≤ … + tm (nw d) (g (hop V ζ i y))
  split_ifs with hi
  --> hi : i = 0  ⊢ … / ↑(cnt r + 0) ≤ …
  · simp [hi, hop, h.ζ_zero, tm, nw]
  --> hi : ¬i = 0  ⊢ … / ↑(cnt r + 1) ≤ …
  · grw [Nat.cast_succ, (pq_tm d).sedrakyan fun e => ?_, (pq_tm d).1.smul]
    --> ⊢ … + ‖(List.map ζ r).prod‖ ^ 2 * tm (nw d) (g (hop V ζ i y)) ≤ tm (nw d) (dif V ζ n r (stp (V i) y)) / ↑(cnt r) + tm (nw d) (g (hop V ζ i y))
    · simp [List.norm_prod, Function.comp_def, h.norm_ζ]
    --> e : cnt r = 0  ⊢ dif V ζ n r (stp (V i) y) = 0
    · simp [eq_zs e hr, dif, h.ζ_zero, ← List.replicate_succ, vp_zs]

theorem main (n j d y) : ∑ r ∈ recs n, (Et b P.e K j d (run n (vp V r) y)
      + (P.μ * cnt r - (κ + 2)) * tm (nw (j + d + 1)) (run n (vp V r) y) + τ * (tm (nw (j + d)) (dif V ζ n r y) / cnt r))
    + (κ + 2) * tm (nw (j + d + n + 1)) y ≤ Et b P.e K j (d + n) y := by
  induction n generalizing y with
  --> ⊢ ∑ r ∈ recs 0, (Et b P.e K j d (run 0 (vp V r) y) + (P.μ * ↑(cnt r) - (κ + 2)) * tm (nw (j + d + 1)) (run 0 (vp V r) y) + τ * (tm (nw (j + d)) (dif V ζ 0 r y) / ↑(cnt r))) + (κ + 2) * tm (nw (j + d + 0 + 1)) y ≤ Et b P.e K j (d + 0) y
  | zero => simp [recs, run_nil, cnt]; /-> ⊢ Et b P.e K j d y + (-2 + -κ) * tm (nw (j + d + 1)) y + (κ + 2) * tm (nw (j + d + 1)) y ≤ Et b P.e K j d y -/ linarith
  | succ n ih =>
    --> ih : ∀ (y : ι → Amp), ∑ r ∈ recs n, (Et b P.e K j d (run n (vp V r) y) + (P.μ * ↑(cnt r) - (κ + 2)) * tm (nw (j + d + 1)) (run n (vp V r) y) + τ * (tm (nw (j + d)) (dif V ζ n r y) / ↑(cnt r))) + (κ + 2) * tm (nw (j + d + n + 1)) y ≤ Et b P.e K j (d + n) y
    --> ⊢ ∑ r ∈ recs (n + 1), (Et b P.e K j d (run (n + 1) (vp V r) y) + (P.μ * ↑(cnt r) - (κ + 2)) * tm (nw (j + d + 1)) (run (n + 1) (vp V r) y) + τ * (tm (nw (j + d)) (dif V ζ (n + 1) r y) / ↑(cnt r))) + (κ + 2) * tm (nw (j + d + (n + 1) + 1)) y ≤ Et b P.e K j (d + (n + 1)) y
    refine le_trans ?_ (sum_le_sum fun v _ => h.hop_le (d + n) _)
    --> ⊢ … ≤ ∑ i ∈ words j, (∑ i_1, (En b P.e K (d + n) (stp (V i_1) fun a w => y a (w ++ i)) + (P.μ * ↑(ind i_1) - (κ + 2)) * tm (nw (d + n + 1)) (stp (V i_1) fun a w => y a (w ++ i)) + τ * tm (nw (d + n)) (hop V ζ i_1 fun a w => y a (w ++ i))) + (κ + 2) * tm (nw (d + n + 1 + 1)) fun a w => y a (w ++ i))
    rw [sum_add_distrib (s := words j), ← mul_sum, sum_nw, sum_recs, sum_comm (s := words j)]
    refine add_le_add (sum_le_sum fun i _ => ?_) (by simp only [add_assoc, le_refl])
    --> i : Fin 4;  x✝ : i ∈ univ  ⊢ (long)
    have h1 := ih (stp (V i) y)
    --> h1 : ∑ r ∈ recs n, (Et b P.e K j d (run n (vp V r) (stp (V i) y)) + (P.μ * ↑(cnt r) - (κ + 2)) * tm (nw (j + d + 1)) (run n (vp V r) (stp (V i) y)) + τ * (tm (nw (j + d)) (dif V ζ n r (stp (V i) y)) / ↑(cnt r))) + (κ + 2) * tm (nw (j + d + n + 1)) (stp (V i) y) ≤ Et b P.e K j (d + n) (stp (V i) y)
    --> ⊢ (long)
    have h2 := sum_le_sum fun r hr => h.dif_le (n := n) (d := j + d) hr i y
    --> h2 : ∑ i_1 ∈ recs n, tm (nw (j + d)) (dif V ζ (n + 1) (i :: i_1) y) / ↑(cnt (i :: i_1)) ≤ ∑ i_1 ∈ recs n, (tm (nw (j + d)) (dif V ζ n i_1 (stp (V i) y)) / ↑(cnt i_1) + tm (nw (j + d)) (run n (vp V i_1) (hop V ζ i y)))
    --> ⊢ (long)
    grw [sum_add_distrib, h.recs_nw n _ (add_comm ..)] at h2
    --> h2 : … ≤ ∑ x ∈ recs n, tm (nw (j + d)) (dif V ζ n x (stp (V i) y)) / ↑(cnt x) + tm (nw (j + d + n)) (hop V ζ i y)
    --> ⊢ (long)
    have h3 := mul_le_mul_of_nonneg_left (h.recs_nw (d := j + d + 1) (j := j + d + n + 1) n (stp (V i) y) (by omega))
      (mul_nonneg h.μ_pos.le (ind i).cast_nonneg)
    --> h3 : P.μ * ↑(ind i) * ∑ r ∈ recs n, tm (nw (j + d + 1)) (run n (vp V r) (stp (V i) y)) ≤ P.μ * ↑(ind i) * tm (nw (j + d + n + 1)) (stp (V i) y)
    --> ⊢ (long)
    have h4 := mul_le_mul_of_nonneg_left h2 h.τ_nonneg
    --> h4 : τ * ∑ i_1 ∈ recs n, tm (nw (j + d)) (dif V ζ (n + 1) (i :: i_1) y) / ↑(cnt (i :: i_1)) ≤ τ * (∑ x ∈ recs n, tm (nw (j + d)) (dif V ζ n x (stp (V i) y)) / ↑(cnt x) + tm (nw (j + d + n)) (hop V ζ i y))
    --> ⊢ (long)
    simp only [sum_add_distrib (s := words j), ← mul_sum]
    erw [sum_nw (stp (V i) y), sum_nw (hop V ζ i y), ← Et.eq_1 b P.e K j (d + n) (stp (V i) y)]
    --> ⊢ ∑ r ∈ recs n, (Et b P.e K j d (run (n + 1) (vp V (i :: r)) y) + (P.μ * ↑(cnt (i :: r)) - (κ + 2)) * tm (nw (j + d + 1)) (run (n + 1) (vp V (i :: r)) y) + τ * (tm (nw (j + d)) (dif V ζ (n + 1) (i :: r) y) / ↑(cnt (i :: r)))) ≤ Et b P.e K j (d + n) (stp (V i) y) + (P.μ * ↑(ind i) - (κ + 2)) * tm (nw (j + (d + n + 1))) (stp (V i) y) + τ * tm (nw (j + (d + n))) (hop V ζ i y)
    simp only [← add_assoc, run_succ vp_cons, cnt_cons, Nat.cast_add, mul_add, add_mul, sub_mul, sum_add_distrib,
      sum_sub_distrib, ← mul_sum] at h1 h4 ⊢
    --> h4 : τ * ∑ x ∈ recs n, tm (nw (j + d)) (dif V ζ (n + 1) (i :: x) y) / (↑(cnt x) + ↑(ind i)) ≤ τ * … + τ * tm (nw (j + d + n)) (hop V ζ i y)
    --> ⊢ (long)
    linarith only [h1, h3, h4]

theorem dirty (n j d y) : ∑ r ∈ recs n, Et b P.e K j d (run n (vp V r) y)
    + P.μ * (tm (nw (j + d + n + 1)) y - tm (nw (j + d + 1)) (run n (wprod (V 0)) y)) ≤ Et b P.e K j (d + n) y := by
  have h1 := h.main n j d y
  --> h1 : ∑ r ∈ recs n, (Et b P.e K j d (run n (vp V r) y) + (P.μ * ↑(cnt r) - (κ + 2)) * tm (nw (j + d + 1)) (run n (vp V r) y) + τ * (tm (nw (j + d)) (dif V ζ n r y) / ↑(cnt r))) + (κ + 2) * tm (nw (j + d + n + 1)) y ≤ Et b P.e K j (d + n) y
  have h2 := mul_le_mul_of_nonneg_left (h.recs_nw (d := j + d + 1) (j := j + d + n + 1) n y (by omega))
    (show 0 ≤ κ + 2 - P.μ by linarith [h.μ_le, h.κ_nonneg])
  --> h2 : (κ + 2 - P.μ) * ∑ r ∈ recs n, tm (nw (j + d + 1)) (run n (vp V r) y) ≤ (κ + 2 - P.μ) * tm (nw (j + d + n + 1)) y
  have h3 := sum_le_sum_of_subset_of_nonneg (f := fun r => (P.μ * cnt r - P.μ) * tm (nw (j + d + 1)) (run n (vp V r) y))
    (singleton_subset_iff.2 (zs_mem (n := n))) fun r hr h0 => mul_nonneg (sub_nonneg.2 (le_mul_of_one_le_right h.μ_pos.le
      (Nat.one_le_cast_iff_ne_zero.2 fun e => h0 (mem_singleton.2 (eq_zs e hr))))) ((pq_tm _).2 _)
  --> h3 : ∑ i ∈ {zs n}, (P.μ * ↑(cnt i) - P.μ) * tm (nw (j + d + 1)) (run n (vp V i) y) ≤ ∑ i ∈ recs n, (P.μ * ↑(cnt i) - P.μ) * tm (nw (j + d + 1)) (run n (vp V i) y)
  have h4 := h.τ_nonneg
  --> h4 : 0 ≤ τ
  grw [sum_add_distrib, ← sum_nonneg (f := fun r => τ * _) fun r _ => by unfold tm nw; positivity] at h1
  --> h1 : ∑ x ∈ recs n, (Et b P.e K j d (run n (vp V x) y) + (P.μ * ↑(cnt x) - (κ + 2)) * tm (nw (j + d + 1)) (run n (vp V x) y)) + 0 + (κ + 2) * tm (nw (j + d + n + 1)) y ≤ Et b P.e K j (d + n) y
  simp only [sum_singleton, vp_zs, show cnt (zs n) = 0 by simp [cnt, ind], Nat.cast_zero, sum_add_distrib, sub_mul,
    sum_sub_distrib, ← mul_sum] at h1 h3
  --> h1 : ∑ x ∈ recs n, Et b P.e K j d (run n (vp V x) y) + (∑ x ∈ recs n, P.μ * ↑(cnt x) * … - (κ + 2) * ∑ i ∈ recs n, tm (nw (j + d + 1)) (run n (vp V i) y)) + 0 + (κ + 2) * tm (nw (j + d + n + 1)) y ≤ Et b P.e K j (d + n) y
  --> h3 : P.μ * 0 * tm (nw (j + d + 1)) (run n (wprod (V 0)) y) - P.μ * tm (nw (j + d + 1)) (run n (wprod (V 0)) y) ≤ ∑ x ∈ recs n, P.μ * ↑(cnt x) * tm (nw (j + d + 1)) (run n (vp V x) y) - P.μ * ∑ i ∈ recs n, …
  linarith

theorem Et_nonneg (j d y) : 0 ≤ Et b P.e K j d y := sum_nonneg fun _ _ => (tm_zero _).ge.trans (h.nonneg ..)

theorem kt_le (n j y) : kt (hf K) j (run n (wprod (V 0)) y) ≤ Et b P.e K j n y := by
  have h1 := le_of_add_le_of_nonneg_left (h.dirty n j 0 y)
    (mul_nonneg h.μ_pos.le (sub_nonneg.2 ((h.run_le ..).trans_eq (by ring_nf))))
  --> h1 : ∑ r ∈ recs n, Et b P.e K j 0 (run n (vp V r) y) ≤ Et b P.e K j (0 + n) y
  grw [← single_le_sum (fun _ _ => h.Et_nonneg ..) zs_mem, Et_eq] at h1
  --> h1 : kt (hf K) (j + 0) (run n (vp V (zs n)) y) + tm (tr j (eo b 0)) (run n (vp V (zs n)) y) - ↑0 * P.e * tm (nw (j + 0 + 1)) (run n (vp V (zs n)) y) ≤ Et b P.e K j (0 + n) y
  simpa [vp_zs, tm, tr] using h1

set_option quotPrecheck false in
local notation "Y₀" => gy s P.m (wprod (V 0)) (amp φ)

theorem cost_le (t1 : ‖t‖ = 1) (ht : shift L ⊳ φ = t • φ) (hL : P.m + (n + 1 + d) = L) (r) (hr : r ∈ recs n) :
    cost P.μ τ ζ t r * ‖ov (vp V r) φ‖ ^ 2
      ≤ ∑ ν, (P.μ * cnt r * tm (nw (d + 1)) (run n (vp V r) (Y₀ ν)) + τ * (tm (nw d) (dif V ζ n r (Y₀ ν)) / cnt r)) := by
  obtain ⟨Z, hZ, e⟩ := h.close (n := n) (d := d + 1) t1 ht (by omega)
  --> Z : (ι → ι → Amp) →ₗ[ℂ] ℂ;  hZ : ∀ (Y : ι → ι → Amp), ‖Z Y‖ ^ 2 ≤ ∑ ν, tm (nw (d + 1)) (Y ν)
  --> e : ∀ (r : Rec), List.length r ≤ n → ov (vp V r) φ = Z fun ν => run n (vp V r) (gy s P.m (wprod (V 0)) (amp φ) ν)
  obtain ⟨Z', hZ', e'⟩ := h.close t1 ht hL
  --> Z' : (ι → ι → Amp) →ₗ[ℂ] ℂ;  hZ' : ∀ (Y : ι → ι → Amp), ‖Z' Y‖ ^ 2 ≤ ∑ ν, tm (nw d) (Y ν)
  --> e' : ∀ (r : Rec), List.length r ≤ n + 1 → ov (vp V r) φ = Z' fun ν => run (n + 1) (vp V r) (gy s P.m (wprod (V 0)) (amp φ) ν)
  rw [mem_recs] at hr
  --> hr : List.length r = n
  have := h.μ_pos
  --> this : 0 < P.μ
  have := h.τ_nonneg
  --> this : 0 ≤ τ
  have h1 := ov_cons (V := V) (r := r) ht (by omega)
  --> h1 : ov (vp V r) φ = t * ov (vp V (0 :: r)) φ
  have h2 : Z' (fun ν => dif V ζ n r (Y₀ ν)) = (t - (r.map ζ).prod) * ov (vp V (0 :: r)) φ := by
    rw [sub_mul, ← h1, e' r (by omega), e' (0 :: r) (by simp [hr]), ← smul_eq_mul, ← map_smul, ← map_sub]; /-> ⊢ … = Z' ((fun ν => run (n + 1) (vp V r) (gy s P.m (wprod (V 0)) (amp φ) ν)) - (List.map ζ r).prod • fun ν => run (n + 1) (vp V (0 :: r)) (gy s P.m (wprod (V 0)) (amp φ) ν)) -/ rfl
  grw [sum_add_distrib, ← mul_sum, ← mul_sum, ← sum_div, ← hZ, ← hZ', h2, ← e r hr.le, h1, norm_mul, norm_mul, t1, cost]
  --> ⊢ (P.μ * ↑(cnt r) + τ * (‖t - (List.map ζ r).prod‖ ^ 2 / ↑(cnt r))) * (1 * ‖ov (vp V (0 :: r)) φ‖) ^ 2 ≤ P.μ * ↑(cnt r) * (1 * ‖ov (vp V (0 :: r)) φ‖) ^ 2 + τ * ((‖t - (List.map ζ r).prod‖ * ‖ov (vp V (0 :: r)) φ‖) ^ 2 / ↑(cnt r))
  exact le_of_eq (by ring)

variable (hφ : IsTVec φ)
include hφ

theorem vac_le {q : ℝ} (hL : P.m + (1 + P.m) ≤ L) (hj : L - (1 + P.m) = j) (q0 : 0 ≤ q) (q1 : q ≤ 1)
    (hp : 1 - q ≤ pw s (V 0) (P.m + (1 + P.m)) φ) : ∑ ν, kt (hf K) j (Y₀ ν) ≤ 2 * (kv + κ * q) := by
  have h1 := Real.sq_sqrt (mul_nonneg h.κ_nonneg q0)
  --> h1 : √(κ * q) ^ 2 = κ * q
  have h2 := Real.sq_sqrt ((sum_nonneg fun _ _ => h.K_pq.2 _).trans h.vac)
  --> h2 : √kv ^ 2 = kv
  grw [← h1, ← h2, ← add_sq_le, ← hj]
  --> ⊢ ∑ ν, kt (hf K) (L - (1 + P.m)) (gy s P.m (wprod (V 0)) (amp φ) ν) ≤ (√kv + √(κ * q)) ^ 2
  refine le_trans ?_ (h.mps.dom_left hφ hL q1 hp (fun _ _ => le_rfl) (Y := fun z => hf K fun p => z p.swap) (by pq h.K_pq)
    h.κ_nonneg (Real.sqrt_nonneg _) (Real.sqrt_nonneg _) (fun z => (h.K_le _).trans_eq ?_) h1.ge (h.vac.trans h2.ge))
  --> ⊢ … ≤ tr (L - (1 + P.m)) (fun f => ∑ a, hf K fun p => (fun k => dec s P.m (wprod (V 0)) (fun w => f (w ++ [k.1])) a k.2) p.swap) (amp φ)
  · exact (sum_comm.trans (by simp [tr, gy])).le
  --> z : Fin 3 × ι → ℂ  ⊢ κ * ∑ p, ‖z p.swap‖ ^ 2 = κ * ∑ k, ‖z k‖ ^ 2
  · exact congrArg _ ((Equiv.prodComm ..).sum_comp (‖z ·‖ ^ 2))

variable (hx : ev (ham b L) φ ≤ L * (P.e + x)) (x0 : 0 ≤ x)
include hx x0

theorem start_le (hd : P.k0 ≤ d) (hL : L = d + 1 + (j + P.m)) :
    ∑ ν, Et b P.e K j d (Y₀ ν) ≤ ∑ ν, kt (hf K) (j + d) (Y₀ ν) + L * x + P.c * (1 - pw s (V 0) P.m φ) := by
  have hQ : PQ _ := ⟨(quad_eo ..).add ((pq_nw _).1.mul _), h.open_nonneg hd⟩
  --> hQ : PQ fun x => eo b d x + (P.c - ↑d * P.e) * nw (d + 1) x
  have h1 {Q} (hQ : PQ Q) : ∑ ν, tm Q (Y₀ ν) ≤ tr P.m Q (amp φ) := (h.mps.dec_mono hQ _).trans_eq (tl_eq_tr hφ hQ.1 _)
  have h2 := h1 (hQ.tr j)
  --> h2 : ∑ ν, tm (tr j fun x => eo b d x + (P.c - ↑d * P.e) * nw (d + 1) x) (gy s P.m (wprod (V 0)) (amp φ) ν) ≤ tr P.m (tr j fun x => eo b d x + (P.c - ↑d * P.e) * nw (d + 1) x) (amp φ)
  rw [pw, ← gy_nw, show L - P.m = j + d + 1 by omega]
  --> ⊢ … ≤ … + P.c * (1 - ∑ ν, tm (nw (j + d + 1)) (gy s P.m (wprod (V 0)) (amp φ) ν))
  simp only [Et_eq, tm, tr_add, tr_mul, tr_nw, tr_tr, sum_add_distrib, sum_sub_distrib, ← mul_sum, ← add_rotate j d 1] at h2 ⊢
  --> h2 : ∑ x, ∑ x_1, tr j (eo b d) (gy s P.m (wprod (V 0)) (amp φ) x x_1) + (P.c - ↑d * P.e) * ∑ i, ∑ i_1, nw (j + d + 1) (gy s P.m (wprod (V 0)) (amp φ) i i_1) ≤ tr (j + P.m) (eo b d) (amp φ) + (P.c - ↑d * P.e) * nw (j + d + 1 + P.m) (amp φ)
  --> ⊢ ∑ x, kt (hf K) (j + d) (gy s P.m (wprod (V 0)) (amp φ) x) + ∑ x, ∑ a, tr j (eo b d) (gy s P.m (wprod (V 0)) (amp φ) x a) - ↑d * P.e * ∑ i, ∑ a, nw (j + d + 1) (gy s P.m (wprod (V 0)) (amp φ) i a) ≤ ∑ x, kt (hf K) (j + d) (gy s P.m (wprod (V 0)) (amp φ) x) + ↑L * x + P.c * (1 - ∑ i, ∑ a, nw (j + d + 1) (gy s P.m (wprod (V 0)) (amp φ) i a))
  grw [nw_amp hφ (by omega), tr_eo hφ hL hx] at h2
  --> h2 : … ≤ ↑d * (P.e + x) + (P.c - ↑d * P.e) * 1
  linarith [mul_le_mul_of_nonneg_right (Nat.cast_le.2 (show d ≤ L by omega)) x0]

variable (ht : shift L ⊳ φ = t • φ) {Λ W : ℝ} (Λ0 : 0 ≤ Λ) (Λ2 : Λ ≤ 2)
  (hW : ∀ n < L, Λ * ∑ r ∈ recs n, ‖ov (vp V r) φ‖ ^ 2 ≤ ∑ r ∈ recs n, cost P.μ τ ζ t r * ‖ov (vp V r) φ‖ ^ 2 + W)
include ht Λ0 Λ2 hW

theorem stop (hL : L = j + 1 + (P.m + (n + P.m))) :
    Λ * pw s (V 0) (P.m + (j + 1 + P.m)) φ - (Λ + P.c) * (1 - pw s (V 0) P.m φ) - L * x - W
      ≤ (κ + Λ) * av V Y₀ n fun y => tm (nw (j + P.m + 1)) y - tm (nw (j + 1)) (run P.m (wprod (V 0)) y) := by
  have := h.k0_lt
  --> this : P.k0 < P.m
  have h1 := h.start_le hφ hx x0 (d := P.m + n) (j := j) (by omega) (by omega)
  --> h1 : ∑ ν, Et b P.e K j (P.m + n) (gy s P.m (wprod (V 0)) (amp φ) ν) ≤ ∑ ν, kt (hf K) (j + (P.m + n)) (gy s P.m (wprod (V 0)) (amp φ) ν) + ↑L * x + P.c * (1 - pw s (V 0) P.m φ)
  have h2 := sum_le_sum (s := univ) fun ν _ => h.main n j P.m (Y₀ ν)
  --> h2 : ∑ i, (∑ r ∈ recs n, (Et b P.e K j P.m (run n (vp V r) (gy s P.m (wprod (V 0)) (amp φ) i)) + (P.μ * ↑(cnt r) - (κ + 2)) * tm (nw (j + P.m + 1)) (run n (vp V r) (gy s P.m (wprod (V 0)) (amp φ) i)) + τ * (tm (nw (j + P.m)) (dif V ζ n r (gy s P.m (wprod (V 0)) (amp φ) i)) / ↑(cnt r))) + (κ + 2) * tm (nw (j + P.m + n + 1)) (gy s P.m (wprod (V 0)) (amp φ) i)) ≤ ∑ i, Et b P.e K j (P.m + n) (gy s P.m (wprod (V 0)) (amp φ) i)
  have h3 := h.end_le hφ (Y := fun x => κ * ∑ p, ‖x p‖ ^ 2 - hf K x)
    ⟨((PQ.quad (by pq)).mul _).sub h.K_pq.1, fun x => sub_nonneg.2 (h.K_le x)⟩ j n
  --> h3 : ∑ ν, ∑ r ∈ recs n, kt (fun x => κ * ∑ p, ‖x p‖ ^ 2 - hf K x) j (run P.m (wprod (V 0)) (run n (vp V r) (gy s P.m (wprod (V 0)) (amp φ) ν))) ≤ ∑ ν, kt (fun x => κ * ∑ p, ‖x p‖ ^ 2 - hf K x) (j + (P.m + n)) (gy s P.m (wprod (V 0)) (amp φ) ν)
  have h4 := mul_le_mul_of_nonneg_left (h.clean_le hφ ht hL) Λ0
  --> h4 : Λ * (∑ ν, ∑ r ∈ recs n, tm (nw (j + 1)) (run P.m (wprod (V 0)) (run n (vp V r) (gy s P.m (wprod (V 0)) (amp φ) ν))) + pw s (V 0) (P.m + (j + 1 + P.m)) φ) ≤ Λ * (1 + ∑ r ∈ recs n, ‖ov (vp V r) φ‖ ^ 2)
  have h5 := (sum_le_sum (h.cost_le (n := n) (d := j + P.m) (norm_eig_of_isometry (shift_isometry L) ht hφ.ne_zero) ht
    (by omega))).trans_eq sum_comm
  --> h5 : ∑ i ∈ recs n, cost P.μ τ ζ t i * ‖ov (vp V i) φ‖ ^ 2 ≤ ∑ y, ∑ x ∈ recs n, (P.μ * ↑(cnt x) * tm (nw (j + P.m + 1)) (run n (vp V x) (gy s P.m (wprod (V 0)) (amp φ) y)) + τ * (tm (nw (j + P.m)) (dif V ζ n x (gy s P.m (wprod (V 0)) (amp φ) y)) / ↑(cnt x)))
  have h6 := sum_le_sum (s := univ) fun ν _ => sum_le_sum (s := recs n) fun r _ => h.kt_le P.m j (run n (vp V r) (Y₀ ν))
  --> h6 : ∑ i, ∑ i_1 ∈ recs n, kt (hf K) j (run P.m (wprod (V 0)) (run n (vp V i_1) (gy s P.m (wprod (V 0)) (amp φ) i))) ≤ ∑ i, ∑ i_1 ∈ recs n, Et b P.e K j P.m (run n (vp V i_1) (gy s P.m (wprod (V 0)) (amp φ) i))
  have h7 := mul_le_mul_of_nonneg_left (sum_le_sum (s := univ) fun ν _ =>
    h.recs_nw (d := j + P.m + 1) (j := j + P.m + n + 1) n (Y₀ ν) (by omega)) (sub_nonneg.2 Λ2)
  --> h7 : (2 - Λ) * ∑ i, ∑ r ∈ recs n, tm (nw (j + P.m + 1)) (run n (vp V r) (gy s P.m (wprod (V 0)) (amp φ) i)) ≤ (2 - Λ) * ∑ i, tm (nw (j + P.m + n + 1)) (gy s P.m (wprod (V 0)) (amp φ) i)
  have e (j y) : kt (fun x => κ * ∑ p, ‖x p‖ ^ 2 - hf K x) j y = κ * tm (nw (j + 1)) y - kt (hf K) j y := by
    rw [kt, sum_sub_distrib, ← mul_sum, tm_nw_succ, kt]
  rw [pw.eq_1 _ _ P.m, ← gy_nw, show L - P.m = j + P.m + n + 1 by omega] at h1 ⊢
  --> h1 : … ≤ … + P.c * (1 - ∑ ν, tm (nw (j + P.m + n + 1)) (gy s P.m (wprod (V 0)) (amp φ) ν))
  --> ⊢ … - (Λ + P.c) * (1 - ∑ ν, tm (nw (j + P.m + n + 1)) (gy s P.m (wprod (V 0)) (amp φ) ν)) - ↑L * x - W ≤ …
  simp only [av, e, sub_mul, sum_add_distrib, sum_sub_distrib, ← mul_sum, ← add_assoc j P.m] at h1 h2 h3 h5 ⊢
  --> h1 : … ≤ ∑ x, kt (hf K) (j + P.m + n) (gy s P.m (wprod (V 0)) (amp φ) x) + ↑L * x + …
  --> h3 : κ * ∑ i, ∑ i_1 ∈ recs n, tm (nw (j + 1)) (run P.m (wprod (V 0)) (run n (vp V i_1) (gy s P.m (wprod (V 0)) (amp φ) i))) - ∑ x, ∑ x_1 ∈ recs n, kt (hf K) j (run P.m (wprod (V 0)) (run n (vp V x_1) (gy s P.m (wprod (V 0)) (amp φ) x))) ≤ κ * ∑ i, tm (nw (j + P.m + n + 1)) (gy s P.m (wprod (V 0)) (amp φ) i) - ∑ x, kt (hf K) (j + P.m + n) (gy s P.m (wprod (V 0)) (amp φ) x)
  --> h5 : … ≤ ∑ x, ∑ x_1 ∈ recs n, P.μ * ↑(cnt x_1) * tm (nw (j + P.m + 1)) (run n (vp V x_1) (gy s P.m (wprod (V 0)) (amp φ) x)) + τ * ∑ i, ∑ i_1 ∈ recs n, tm (nw (j + P.m)) (dif V ζ n i_1 (gy s P.m (wprod (V 0)) (amp φ) i)) / ↑(cnt i_1)
  --> ⊢ … ≤ (κ + Λ) * (∑ x, ∑ x_1 ∈ recs n, tm (nw (j + P.m + 1)) (run n (vp V x_1) (gy s P.m (wprod (V 0)) (amp φ) x)) - ∑ x, ∑ x_1 ∈ recs n, tm (nw (j + 1)) (run P.m (wprod (V 0)) (run n (vp V x_1) (gy s P.m (wprod (V 0)) (amp φ) x))))
  linarith only [h1, h2, h3, h4, h5, h6, h7, hW n (by omega)]

/-- One of the last `T` windows is nearly always empty. -/
theorem ring {T : ℕ} {u : ℝ} (hL : (T + 3) * P.m ≤ L) (u0 : 0 ≤ u) (u1 : 3 * P.m * u ≤ 1)
    (hp : ∀ n, 0 < n → n ≤ (T + 3) * P.m → 1 - n * u ≤ pw s (V 0) n φ) :
    T * P.μ * (Λ - (Λ * (T + 4) + P.c) * P.m * u - L * x - W) ≤ (κ + Λ) * (2 * kv + (6 * κ + P.c) * P.m * u + L * x) := by
  have := h.k0_lt
  --> this : P.k0 < P.m
  have := h.κ_nonneg
  --> this : 0 ≤ κ
  have := h.c_nonneg
  --> this : 0 ≤ P.c
  have p (k n) (h0 : 0 < n) (h1 : n ≤ k * P.m) (h2 : k ≤ T + 3) : 1 - k * P.m * u ≤ pw s (V 0) n φ := by
    grw [← hp n h0 (by grw [h1, h2]), h1, Nat.cast_mul]
  have p1 := p 1 P.m (by omega) (by omega) (by omega)
  --> p1 : 1 - ↑1 * ↑P.m * u ≤ pw s (V 0) P.m φ
  rw [add_mul] at hL
  --> hL : T * P.m + 3 * P.m ≤ L
  generalize hX : Λ - (Λ * (T + 4) + P.c) * P.m * u - L * x - W = X
  --> X : ℝ;  hX : Λ - (Λ * (↑T + 4) + P.c) * ↑P.m * u - ↑L * x - W = X
  --> ⊢ ↑T * P.μ * X ≤ (κ + Λ) * (2 * kv + (6 * κ + P.c) * ↑P.m * u + ↑L * x)
  have key (i) (hi : i ≤ T) (n) (hn : L = P.m + n + i * P.m + 1) :
      i * P.μ * X ≤ (κ + Λ) * av V Y₀ n (Et b P.e K 0 (i * P.m)) := by
    induction i generalizing n with
    | zero =>
      --> hi : 0 ≤ T;  hn : L = P.m + n + 0 * P.m + 1
      --> ⊢ ↑0 * P.μ * X ≤ (κ + Λ) * av V (gy s P.m (wprod (V 0)) (amp φ)) n (Et b P.e K 0 (0 * P.m))
      simpa [av] using mul_nonneg (add_nonneg h.κ_nonneg Λ0) (sum_nonneg fun _ _ => sum_nonneg fun _ _ => h.Et_nonneg ..)
    | succ i ih =>
      --> ih : i ≤ T → ∀ (n : ℕ), L = P.m + n + i * P.m + 1 → ↑i * P.μ * X ≤ (κ + Λ) * av V (gy s P.m (wprod (V 0)) (amp φ)) n (Et b P.e K 0 (i * P.m))
      --> hi : i + 1 ≤ T;  hn : L = P.m + n + (i + 1) * P.m + 1
      --> ⊢ ↑(i + 1) * P.μ * X ≤ (κ + Λ) * av V (gy s P.m (wprod (V 0)) (amp φ)) n (Et b P.e K 0 ((i + 1) * P.m))
      have h0 := Nat.mul_le_mul_right P.m hi
      --> h0 : (i + 1) * P.m ≤ T * P.m
      rw [add_one_mul] at hn h0 ⊢
      --> hn : L = P.m + n + (i * P.m + P.m) + 1;  h0 : i * P.m + P.m ≤ T * P.m
      --> ⊢ ↑(i + 1) * P.μ * X ≤ (κ + Λ) * av V (gy s P.m (wprod (V 0)) (amp φ)) n (Et b P.e K 0 (i * P.m + P.m))
      have h1 := ih (by omega) (P.m + n) (by omega)
      --> h1 : ↑i * P.μ * X ≤ (κ + Λ) * av V (gy s P.m (wprod (V 0)) (amp φ)) (P.m + n) (Et b P.e K 0 (i * P.m))
      have h2 := h.stop hφ hx x0 ht Λ0 Λ2 hW (n := n) (j := i * P.m) (by omega)
      --> h2 : Λ * pw s (V 0) (P.m + (i * P.m + 1 + P.m)) φ - (Λ + P.c) * (1 - pw s (V 0) P.m φ) - ↑L * x - W ≤ (κ + Λ) * av V (gy s P.m (wprod (V 0)) (amp φ)) n fun y => tm (nw (i * P.m + P.m + 1)) y - tm (nw (i * P.m + 1)) (run P.m (wprod (V 0)) y)
      grw [← p1, ← p (T + 3) _ (by omega) (by rw [add_mul]; omega) le_rfl] at h2
      --> h2 : Λ * (1 - ↑(T + 3) * ↑P.m * u) - (Λ + P.c) * (1 - (1 - ↑1 * ↑P.m * u)) - ↑L * x - W ≤ …
      have h3 := sum_le_sum (s := univ) fun ν _ => sum_le_sum (s := recs n) fun r _ =>
        h.dirty P.m 0 (i * P.m) (run n (vp V r) (Y₀ ν))
      simp only [av, sum_run_add, sum_add_distrib, ← mul_sum, zero_add] at h1 h2 h3 ⊢
      --> h1 : ↑i * P.μ * X ≤ (κ + Λ) * ∑ x, ∑ r ∈ recs n, ∑ r' ∈ recs P.m, Et b P.e K 0 (i * P.m) (run P.m (vp V r') (run n (vp V r) (gy s P.m (wprod (V 0)) (amp φ) x)))
      --> h2 : … ≤ (κ + Λ) * ∑ x, ∑ x_1 ∈ recs n, (tm (nw (i * P.m + P.m + 1)) (run n (vp V x_1) (gy s P.m (wprod (V 0)) (amp φ) x)) - tm (nw (i * P.m + 1)) (run P.m (wprod (V 0)) (run n (vp V x_1) (gy s P.m (wprod (V 0)) (amp φ) x))))
      --> ⊢ ↑(i + 1) * P.μ * X ≤ (κ + Λ) * ∑ ν, ∑ r ∈ recs n, Et b P.e K 0 (i * P.m + P.m) (run n (vp V r) (gy s P.m (wprod (V 0)) (amp φ) ν))
      push_cast at h2 ⊢
      --> h2 : Λ * (1 - (↑T + 3) * ↑P.m * u) - (Λ + P.c) * (1 - (1 - 1 * ↑P.m * u)) - ↑L * x - W ≤ …
      --> ⊢ (↑i + 1) * P.μ * X ≤ …
      have := h.μ_pos
      --> this : 0 < P.μ
      linear_combination h1 + P.μ * h2 + (κ + Λ) * h3 - P.μ * hX
  obtain ⟨n, hn⟩ : ∃ n, L = P.m + n + T * P.m + 1 := ⟨L - P.m - T * P.m - 1, by omega⟩
  refine (key T le_rfl n hn).trans (mul_le_mul_of_nonneg_left ((sum_le_sum fun ν _ => le_of_add_le_of_nonneg_left (h.dirty ..)
    (mul_nonneg h.μ_pos.le (sub_nonneg.2 ((h.run_le ..).trans_eq (by ring_nf))))).trans ?_) (by positivity))
  --> ⊢ ∑ i, Et b P.e K 0 (T * P.m + n) (gy s P.m (wprod (V 0)) (amp φ) i) ≤ 2 * kv + (6 * κ + P.c) * ↑P.m * u + ↑L * x
  grw [h.start_le hφ hx x0 (by omega) (by omega), ← p1,
    h.vac_le hφ (by omega) (by omega) (by positivity) u1 (p 3 _ (by omega) (by omega) (by omega))]
  --> ⊢ 2 * (kv + κ * (3 * ↑P.m * u)) + ↑L * x + P.c * (1 - (1 - ↑1 * ↑P.m * u)) ≤ …
  push_cast; /-> ⊢ … + P.c * (1 - (1 - 1 * ↑P.m * u)) ≤ … -/ linarith only

end Kin
end Gap.Au
end
end

section -- Gap.AuVar
/-! The energy of the periodic MPS; from `Cert` to `Auto` (helper1). -/

noncomputable section
namespace Gap.Au
open Matrix Finset
open scoped InnerProductSpace ComplexConjugate

variable {ι : Type} [Fintype ι] [DecidableEq ι] {b : Op 2} {P : Par} {m n L : ℕ}

theorem mono_scaled {α β γ : Type} {s : Finset α} {t : Finset β} {r : ℝ} (hr : 0 < r) (Φ : (β → ℂ) → α → ℂ) (hl : Lin Φ)
    (h : ∀ x, ∑ i ∈ s, ‖Φ x i‖ ^ 2 ≤ r * ∑ j ∈ t, ‖x j‖ ^ 2) {Q : (γ → ℂ) → ℝ} (hQ : PQ Q) (x : β → γ → ℂ) :
    ∑ i ∈ s, Q (fun k => Φ (fun j => x j k) i) ≤ r * ∑ j ∈ t, Q (x j) := by
  obtain ⟨c, hc⟩ : ∃ c : ℂ, ‖c‖ ^ 2 = r⁻¹ := ⟨√r⁻¹, by simp [hr.le]⟩
  have : Ctr s t fun x i => c * Φ x i := ⟨.pi fun i => (hl.eval i).const_mul c,
    by simpa only [norm_mul, mul_pow, hc, ← mul_sum, inv_mul_le_iff₀ hr]⟩
  simpa only [hQ.1.const_mul, hc, ← mul_sum, inv_mul_le_iff₀ hr] using this.mono hQ x

theorem ringVec_self (A : Fin 3 → Matrix ι ι ℂ) (hL : 0 < L) : ringVec L A A = vect L fun w => (wprod A w).trace :=
  vect_congr fun | [], h => absurd h hL.ne | _ :: _, _ => rfl

theorem shift_ringVec (A : Fin 3 → Matrix ι ι ℂ) (hL : 0 < L) : shift L ⊳ ringVec L A A = (1 : ℂ) • ringVec L A A := by
  rw [one_smul, ringVec_self A hL]
  --> ⊢ (shift L ⊳ vect L fun w => (wprod A w).trace) = vect L fun w => (wprod A w).trace
  refine ext_amp fun | [], h => absurd h hL.ne | t :: w, h => ?_
  --> t : Fin 3;  w : List (Fin 3);  h : (t :: w).length = L
  --> ⊢ amp (shift L ⊳ vect L fun w => (wprod A w).trace) (t :: w) = amp (vect L fun w => (wprod A w).trace) (t :: w)
  rw [amp_shift_act, amp_vect h, amp_vect (by simpa using h)]
  --> ⊢ (wprod A ((t :: w).rotate 1)).trace = (wprod A (t :: w)).trace
  simp [wp_append, wp_cons, trace_mul_comm (A t)]

namespace Mps
variable {A : Fin 3 → Matrix ι ι ℂ} {s : ι → ℝ} (h : Mps m A s) {lo hi : ℝ} (hi0 : 0 < hi)
  (hhi : ∀ x, gen A 1 x ≤ hi * gen A 0 x)
include h

theorem trace_eq (u w) : (wprod A (u ++ w)).trace = enc s A (fun p => ch s (wprod A u) p.2 p.1) w := by
  rw [wp_append, h.trace_mul, enc]; /-> ⊢ ∑ a, ∑ c, ch s (wprod A u) a c * gg s (wprod A w) c a = ∑ a, ∑ c, gg s (wprod A w) a c * ch s (wprod A u) (a, c).2 (a, c).1 -/ sum_ring

theorem enc_le (X) : nw m (enc s A X) ≤ ∑ p, ‖X p‖ ^ 2 := h.mix.2 X

theorem le_sum (lo0 : 0 ≤ lo) (hlo : ∀ x, lo * gen A 0 x ≤ gen A 1 x) (c : ι) : lo ^ m ≤ ∑ a, ‖(s a : ℂ)‖ ^ 2 := by
  refine le_trans (by simp [gen_zero, Pi.single_apply, apply_ite norm])
    ((le_gen lo0 hlo m (Pi.single c 1)).trans (sum_comm.trans_le (sum_le_sum fun a _ => ?_)))
  --> a : ι;  x✝ : a ∈ univ  ⊢ ∑ x ∈ words m, ‖(wprod A x *ᵥ Pi.single c 1) a‖ ^ 2 ≤ ‖↑(s a)‖ ^ 2
  simpa [nw, enc, gg, ite_and, apply_ite norm, Fintype.sum_prod_type, div_mul_cancel₀ _ (h.s_ne _)] using
    h.enc_le fun p => if p = (a, c) then s a else 0

include hi0 hhi

theorem enc_add_le (n X) : nw (m + n) (enc s A X) ≤ hi ^ n * ∑ p, ‖X p‖ ^ 2 := by
  have e (u w) : enc s A X (w ++ u) = enc s A (fun p => (wprod A u *ᵥ fun c => X (p.1, c)) p.2) w := by
    simp only [enc, gg, wp_append, div_eq_mul_inv, mulVec, dotProduct]; /-> ⊢ ∑ x, ∑ x_1, (wprod A w * wprod A u) x x_1 * (↑(s x))⁻¹ * X (x, x_1) = ∑ x, ∑ x_1, wprod A w x x_1 * (↑(s x))⁻¹ * ∑ x_2, wprod A u x_1 x_2 * X (x, x_2) -/ sum_ring
  simp only [← tr_nw, tr, e]
  --> ⊢ (∑ x ∈ words n, nw m fun w => enc s A (fun p => (wprod A x *ᵥ fun c => X (p.1, c)) p.2) w) ≤ hi ^ n * ∑ p, ‖X p‖ ^ 2
  refine (sum_le_sum fun u _ => h.enc_le _).trans ?_
  --> ⊢ ∑ i ∈ words n, ∑ p, ‖(wprod A i *ᵥ fun c => X (p.1, c)) p.2‖ ^ 2 ≤ hi ^ n * ∑ p, ‖X p‖ ^ 2
  rw [Fintype.sum_prod_type, mul_sum]
  --> ⊢ ∑ i ∈ words n, ∑ p, ‖(wprod A i *ᵥ fun c => X (p.1, c)) p.2‖ ^ 2 ≤ ∑ i, hi ^ n * ∑ y, ‖X (i, y)‖ ^ 2
  simp only [Fintype.sum_prod_type]
  --> ⊢ ∑ x ∈ words n, ∑ x_1, ∑ x_2, ‖(wprod A x *ᵥ fun c => X (x_1, c)) x_2‖ ^ 2 ≤ ∑ i, hi ^ n * ∑ y, ‖X (i, y)‖ ^ 2
  peel_sum 1 0 a -
  --> a : ι  ⊢ ∑ i ∈ words n, ∑ x, ‖(wprod A i *ᵥ fun c => X (a, c)) x‖ ^ 2 ≤ hi ^ n * ∑ y, ‖X (a, y)‖ ^ 2
  exact (gen_le hi0.le hhi ..).trans_eq (by rw [gen_zero])

theorem le_norm (lo0 : 0 ≤ lo) (hlo : ∀ x, lo * gen A 0 x ≤ gen A 1 x) (n) :
    (lo ^ (m + n) - hi ^ n * (1 - lo ^ m)) * ∑ a, ‖(s a : ℂ)‖ ^ 2 ≤ nw (m + n + m) fun w => (wprod A w).trace := by
  have h1 (n) : lo ^ n * ∑ a, ‖(s a : ℂ)‖ ^ 2 ≤ ∑ u ∈ words n, ∑ p : ι × ι, ‖ch s (wprod A u) p.2 p.1‖ ^ 2 := by
    flat_sums
    --> ⊢ ∑ i, lo ^ n * ‖↑(s i)‖ ^ 2 ≤ ∑ x ∈ words n, ∑ x_1, ∑ x_2, ‖ch s (wprod A x) x_2 x_1‖ ^ 2
    peel_sum 0 1 c -
    --> c : ι  ⊢ lo ^ n * ‖↑(s c)‖ ^ 2 ≤ ∑ i ∈ words n, ∑ x, ‖ch s (wprod A i) x c‖ ^ 2
    have := le_gen lo0 hlo n (Pi.single c (s c))
    --> this : lo ^ n * gen A 0 (Pi.single c ↑(s c)) ≤ gen A n (Pi.single c ↑(s c))
    rw [gen_zero, sum_eq_single c (by simp +contextual) (by simp)] at this
    --> this : lo ^ n * ‖Pi.single c (↑(s c)) c‖ ^ 2 ≤ gen A n (Pi.single c ↑(s c))
    simpa [gen, ch] using this
  have h2 := mono_scaled (pow_pos hi0 n) (enc s A) (by unfold enc; fun_prop) (h.enc_add_le hi0 hhi n)
    (PQ.sub (by pq) ((pq_nw m).comp h.mix.1) h.enc_le) fun p q => if p = q.swap then s p.1 * s p.2 else 0
  --> h2 : ∑ i ∈ words (m + n), (∑ p, ‖(fun k => enc s A (fun j => if j = k.swap then ↑(s j.1) * ↑(s j.2) else 0) i) p‖ ^ 2 - nw m (enc s A fun k => enc s A (fun j => if j = k.swap then ↑(s j.1) * ↑(s j.2) else 0) i)) ≤ hi ^ n * ∑ j, (∑ p, ‖(fun q => if j = q.swap then ↑(s j.1) * ↑(s j.2) else 0) p‖ ^ 2 - nw m (enc s A fun q => if j = q.swap then ↑(s j.1) * ↑(s j.2) else 0))
  have e1 (q : ι × ι) (u) : enc s A (fun p => if p = q.swap then s p.1 * s p.2 else 0) u = ch s (wprod A u) q.2 q.1 := by
    simp [enc, Prod.swap, ite_and, gg, ch, ← mul_assoc, div_mul_cancel₀ _ (h.s_ne _)]
  have e2 (p : ι × ι) (u) : enc s A (fun q => if p = q.swap then s p.1 * s p.2 else 0) u = ch s (wprod A u) p.2 p.1 := by
    simp [enc, Prod.ext_iff, ite_and, gg, ch]; /-> ⊢ wprod A u p.2 p.1 / ↑(s p.2) * (↑(s p.1) * ↑(s p.2)) = wprod A u p.2 p.1 * ↑(s p.1) -/ field_simp [h.s_ne]
  have e3 : ∑ p : ι × ι, ∑ q : ι × ι, ‖if p = q.swap then (s p.1 * s p.2 : ℂ) else 0‖ ^ 2 ≤ ∑ a, ‖(s a : ℂ)‖ ^ 2 := by
    refine le_trans (le_of_eq ?_) (mul_le_of_le_one_left (by positivity) h.s_sum)
    --> ⊢ ∑ p, ∑ q, ‖if p = q.swap then ↑(s p.1) * ↑(s p.2) else 0‖ ^ 2 = (∑ a, ‖↑(s a)‖ ^ 2) * ∑ a, ‖↑(s a)‖ ^ 2
    simp [Fintype.sum_prod_type, apply_ite norm, ite_and, mul_pow, sum_mul_sum]
  have e4 : ∑ p : ι × ι, ∑ u ∈ words m, ‖ch s (wprod A u) p.2 p.1‖ ^ 2 =
      ∑ u ∈ words m, ∑ p : ι × ι, ‖ch s (wprod A u) p.2 p.1‖ ^ 2 := sum_comm
  simp only [nw, e1, e2, sum_sub_distrib, e4] at h2
  --> h2 : ∑ x ∈ words (m + n), ∑ x_1, ‖ch s (wprod A x) x_1.2 x_1.1‖ ^ 2 - ∑ x ∈ words (m + n), ∑ x_1 ∈ words m, ‖enc s A (fun k => ch s (wprod A x) k.2 k.1) x_1‖ ^ 2 ≤ hi ^ n * (∑ x, ∑ x_1, ‖if x = x_1.swap then ↑(s x.1) * ↑(s x.2) else 0‖ ^ 2 - ∑ x ∈ words m, ∑ x_1, ‖ch s (wprod A x) x_1.2 x_1.1‖ ^ 2)
  grw [e3, ← h1 m, ← h1] at h2
  --> h2 : lo ^ (m + n) * ∑ a, ‖↑(s a)‖ ^ 2 - … ≤ hi ^ n * (∑ a, ‖↑(s a)‖ ^ 2 - lo ^ m * ∑ a, ‖↑(s a)‖ ^ 2)
  simp only [nw, sum_words_add (m + n), h.trace_eq]
  --> ⊢ … ≤ ∑ x ∈ words (m + n), ∑ x_1 ∈ words m, ‖enc s A (fun p => ch s (wprod A x) p.2 p.1) x_1‖ ^ 2
  linarith

theorem form_le {X : Amp → ℝ} (hX : PQ X) (n) :
    tl n (tr m X) (fun w => (wprod A w).trace) ≤ hi ^ n * ∑ c, ∑ a, X fun u => ch s (wprod A u) a c := by
  simp only [tl, tr, ← List.append_assoc, h.trace_eq]
  --> ⊢ (∑ u ∈ words n, ∑ x ∈ words m, X fun w => enc s A (fun p => ch s (wprod A (u ++ w)) p.2 p.1) x) ≤ …
  refine (sum_le_sum fun u _ => h.mix.mono hX fun p v => ch s (wprod A (u ++ v)) p.2 p.1).trans ?_
  --> ⊢ (∑ i ∈ words n, ∑ j, X fun v => ch s (wprod A (i ++ v)) j.2 j.1) ≤ …
  rw [mul_sum]
  --> ⊢ … ≤ ∑ i, hi ^ n * ∑ a, X fun u => ch s (wprod A u) a i
  simp only [Fintype.sum_prod_type]
  --> ⊢ (∑ x ∈ words n, ∑ x_1, ∑ x_2, X fun v => ch s (wprod A (x ++ v)) x_2 x_1) ≤ …
  peel_sum 1 0 c -
  --> c : ι
  --> ⊢ (∑ i ∈ words n, ∑ x, X fun v => ch s (wprod A (i ++ v)) x c) ≤ hi ^ n * ∑ a, X fun u => ch s (wprod A u) a c
  have := mono_scaled (s := words n ×ˢ univ) (t := univ) (pow_pos hi0 n) (fun x p => ∑ a, wprod A p.1 p.2 a * x a)
    (by fun_prop) (fun x => by rw [sum_product, ← gen_zero (A := A)]; exact gen_le hi0.le hhi n x) hX
    fun a u => ch s (wprod A u) a c
  --> this : (∑ i ∈ words n ×ˢ univ, X fun k => ∑ a, wprod A i.1 i.2 a * (fun j => ch s (wprod A k) j c) a) ≤ hi ^ n * ∑ j, X fun u => ch s (wprod A u) j c
  simpa only [sum_product, ch, wp_append, Matrix.mul_apply, sum_mul, mul_assoc] using this

theorem var (hB : IsBond b) {δ eA eUp : ℝ} (hδ : 0 ≤ δ) (hδ1 : δ ≤ 1) (hi1 : hi ≤ 1) (hm : 2 ≤ m) (hL : 2 * m ≤ L)
    (hlo : ∀ x, hi * (1 - δ) * gen A 0 x ≤ gen A 1 x) (c : ι) (h0 : 0 ≤ eUp + 6 / 5)
    (hE : ∑ c, ∑ a, (eo b 1 (fun u => ch s (wprod A u) a c) + 6 / 5 * nw 2 fun u => ch s (wprod A u) a c)
      ≤ (eA + 6 / 5) * ∑ a, ‖(s a : ℂ)‖ ^ 2)
    (hζ : 0 < 1 - L * δ - 2 * m * (1 - hi)) (hv : eA + 6 / 5 ≤ (eUp + 6 / 5) * (1 - L * δ - 2 * m * (1 - hi))) :
    (hi * (1 - δ)) ^ L * (1 - L * δ - 2 * m * (1 - hi)) ≤ ‖ringVec L A A‖ ^ 2 ∧
      ev (ham b L) (ringVec L A A) ≤ L * eUp * ‖ringVec L A A‖ ^ 2 := by
  obtain ⟨n, hn⟩ : ∃ n, L = m + n + m := ⟨L - 2 * m, by omega⟩
  have hX : PQ fun f => eo b 1 f + 6 / 5 * nw 2 f := ⟨(quad_eo ..).add ((pq_nw 2).1.mul _), fun f => by
    --> f : Amp  ⊢ 0 ≤ eo b 1 f + 6 / 5 * nw 2 f
    have := (abs_le.1 (abs_eo_le hB 1 f)).1; norm_num at this; /-> this : -(6 / 5 * nw 2 f) ≤ eo b 1 f -/ linarith⟩
  have h1 := h.form_le hi0 hhi hX (m + n - 2)
  --> h1 : (tl (m + n - 2) (tr m fun f => eo b 1 f + 6 / 5 * nw 2 f) fun w => (wprod A w).trace) ≤ hi ^ (m + n - 2) * ∑ c, ∑ a, ((eo b 1 fun u => ch s (wprod A u) a c) + 6 / 5 * nw 2 fun u => ch s (wprod A u) a c)
  replace h1 := h1.trans (mul_le_mul (pow_le_pow_of_le_one hi0.le hi1 (show n ≤ _ by omega)) hE
    (sum_nonneg fun _ _ => sum_nonneg fun _ _ => hX.2 _) (by positivity))
  --> h1 : … ≤ hi ^ n * ((eA + 6 / 5) * ∑ a, ‖↑(s a)‖ ^ 2)
  have lo0 := mul_nonneg hi0.le (sub_nonneg.2 hδ1)
  --> lo0 : 0 ≤ hi * (1 - δ)
  have lo1 := mul_le_of_le_one_right hi0.le (sub_le_self _ hδ)
  --> lo1 : hi * (1 - δ) ≤ hi
  have h2 := h.le_norm hi0 hhi lo0 hlo n
  --> h2 : ((hi * (1 - δ)) ^ (m + n) - hi ^ n * (1 - (hi * (1 - δ)) ^ m)) * ∑ a, ‖↑(s a)‖ ^ 2 ≤ nw (m + n + m) fun w => (wprod A w).trace
  have h3 (k : ℕ) : 1 - m * (1 - hi) - k * δ ≤ hi ^ m * (1 - δ) ^ k := by
    linarith [one_add_mul_sub_le_pow (a := hi) (by linarith) m, one_add_mul_sub_le_pow (a := 1 - δ) (by linarith) k,
      mul_nonneg (sub_nonneg.2 (pow_le_one₀ (n := m) hi0.le hi1))
        (sub_nonneg.2 (pow_le_one₀ (n := k) (sub_nonneg.2 hδ1) (sub_le_self _ hδ)))]
  have h4 : hi ^ n * (1 - L * δ - 2 * m * (1 - hi)) ≤ (hi * (1 - δ)) ^ (m + n) - hi ^ n * (1 - (hi * (1 - δ)) ^ m) := by
    have := mul_le_mul_of_nonneg_left (add_le_add (h3 (m + n)) (h3 m)) (pow_pos hi0 n).le
    --> this : hi ^ n * (1 - ↑m * (1 - hi) - ↑(m + n) * δ + (1 - ↑m * (1 - hi) - ↑m * δ)) ≤ hi ^ n * (hi ^ m * (1 - δ) ^ (m + n) + hi ^ m * (1 - δ) ^ m)
    rw [hn, mul_pow, mul_pow, pow_add hi]; push_cast at this ⊢; /-> this : hi ^ n * (1 - ↑m * (1 - hi) - (↑m + ↑n) * δ + (1 - ↑m * (1 - hi) - ↑m * δ)) ≤ …  ⊢ hi ^ n * (1 - (↑m + ↑n + ↑m) * δ - 2 * ↑m * (1 - hi)) ≤ hi ^ m * hi ^ n * (1 - δ) ^ (m + n) - hi ^ n * (1 - hi ^ m * (1 - δ) ^ m) -/ linarith
  grw [← h4, ← hn] at h2
  --> h2 : hi ^ n * (1 - ↑L * δ - 2 * ↑m * (1 - hi)) * ∑ a, ‖↑(s a)‖ ^ 2 ≤ nw L fun w => (wprod A w).trace
  simp only [tr_add, tl_add, tr_mul, tl_mul, tr_nw, tl_nw] at h1
  --> h1 : ((tl (m + n - 2) (tr m (eo b 1)) fun w => (wprod A w).trace) + 6 / 5 * nw (m + n - 2 + (2 + m)) fun w => (wprod A w).trace) ≤ …
  rw [← sum_ev_vect (L := L) _ _ (by omega), sum_range_one, show m + n - 2 + (2 + m) = L by omega] at h1
  --> h1 : (ev (emb L (m + n - 2 + 0) b) (vect L fun w => (wprod A w).trace) + 6 / 5 * nw L fun w => (wprod A w).trace) ≤ …
  rw [nw, ← norm_sq_vect, ← ringVec_self A (by omega)] at h1 h2
  --> h2 : hi ^ n * (1 - ↑L * δ - 2 * ↑m * (1 - hi)) * ∑ a, ‖↑(s a)‖ ^ 2 ≤ ‖ringVec L A A‖ ^ 2
  --> h1 : ev (emb L (m + n - 2 + 0) b) (ringVec L A A) + 6 / 5 * ‖ringVec L A A‖ ^ 2 ≤ …
  refine ⟨le_trans ?_ h2, ?_⟩
  --> ⊢ … ≤ hi ^ n * (1 - ↑L * δ - 2 * ↑m * (1 - hi)) * ∑ a, ‖↑(s a)‖ ^ 2
  · grw [← h.le_sum lo0 hlo c, ← pow_le_pow_left₀ lo0 lo1 n, pow_le_pow_of_le_one lo0 (lo1.trans hi1) (show n + m ≤ L by omega),
      pow_add, mul_right_comm]
  --> ⊢ ev (ham b L) (ringVec L A A) ≤ ↑L * eUp * ‖ringVec L A A‖ ^ 2
  rw [ham, ev_sum, mul_assoc]
  --> ⊢ ∑ a ∈ range L, ev (emb L a b) (ringVec L A A) ≤ ↑L * (eUp * ‖ringVec L A A‖ ^ 2)
  refine (sum_le_card_nsmul _ _ (eUp * ‖ringVec L A A‖ ^ 2) fun x _ => ?_).trans_eq (by simp)
  --> x : ℕ;  x✝ : x ∈ range L  ⊢ ev (emb L x b) (ringVec L A A) ≤ eUp * ‖ringVec L A A‖ ^ 2
  have hT := shift_ringVec (L := L) A (by omega)
  --> hT : shift L ⊳ ringVec L A A = 1 • ringVec L A A
  rw [ev, inner_emb_eq hT hT _ x, ← ev] at h1
  --> h1 : ev (emb L x b) (ringVec L A A) + 6 / 5 * ‖ringVec L A A‖ ^ 2 ≤ hi ^ n * ((eA + 6 / 5) * ∑ a, ‖↑(s a)‖ ^ 2)
  grw [hv] at h1
  --> h1 : … ≤ hi ^ n * ((eUp + 6 / 5) * (1 - ↑L * δ - 2 * ↑m * (1 - hi)) * ∑ a, ‖↑(s a)‖ ^ 2)
  linarith [mul_le_mul_of_nonneg_left h2 h0]

end Mps

variable {J : ι → ℤ} {V : Fin 4 → Fin 3 → Matrix ι ι ℝ} {K : ι × Fin 3 → ι × Fin 3 → ℝ} {σ : ι → ℝ}
  {A : Fin 3 → Matrix ι ι ℝ}

theorem wp_tw (hA : ∀ s a c, A s a c ≠ 0 → J c + 0 = J a + ((s.val : ℤ) - 1)) (k : ℝ) (w : Word) :
    ∃ θ, ∀ a c, wprod (tw J k A) w a c = cis θ * cis (-k * w.length * J a) * (w.map A).prod a c := by
  induction w with
  --> ⊢ ∃ θ, ∀ (a c : ι), wprod (tw J k A) [] a c = cis θ * cis (-k * ↑[].length * ↑(J a)) * ↑((List.map A []).prod a c)
  | nil => exact ⟨0, by simp [one_apply, apply_ite Complex.ofReal]⟩
  | cons t w ih =>
    --> t : Fin 3;  w : List (Fin 3)
    --> ih : ∃ θ, ∀ (a c : ι), wprod (tw J k A) w a c = cis θ * cis (-k * ↑w.length * ↑(J a)) * ↑((List.map A w).prod a c)
    --> ⊢ ∃ θ, ∀ (a c : ι), wprod (tw J k A) (t :: w) a c = cis θ * cis (-k * ↑(t :: w).length * ↑(J a)) * ↑((List.map A (t :: w)).prod a c)
    obtain ⟨θ, ih⟩ := ih
    --> θ : ℝ
    --> ih : ∀ (a c : ι), wprod (tw J k A) w a c = cis θ * cis (-k * ↑w.length * ↑(J a)) * ↑((List.map A w).prod a c)
    refine ⟨θ - k * (w.length + 1) * (t.val - 1), fun a c => ?_⟩
    --> a c : ι
    --> ⊢ wprod (tw J k A) (t :: w) a c = cis (θ - k * (↑w.length + 1) * (↑↑t - 1)) * … * ↑((List.map A (t :: w)).prod a c)
    simp only [wp_cons, List.map_cons, List.prod_cons, Matrix.mul_apply, ih]
    --> ⊢ ∑ x, tw J k A t a x * (cis θ * cis (-k * ↑w.length * ↑(J x)) * ↑((List.map A w).prod x c)) = … * ↑(∑ j, A t a j * (List.map A w).prod j c)
    push_cast [mul_sum, tw, of_apply, List.length_cons]
    --> ⊢ ∑ x, ↑(A t a x) * cis (-k * ↑(J x)) * … = ∑ i, … * cis (-k * (↑w.length + 1) * ↑(J a)) * (↑(A t a i) * ↑((List.map A w).prod i c))
    peel_sum 0 0 b -
    --> b : ι
    --> ⊢ ↑(A t a b) * cis (-k * ↑(J b)) * (cis θ * cis (-k * ↑w.length * ↑(J b)) * ↑((List.map A w).prod b c)) = … * (↑(A t a b) * ↑((List.map A w).prod b c))
    by_cases h0 : A t a b = 0
    --> h0 : A t a b = 0
    · simp [h0]
    --> h0 : ¬A t a b = 0
    rw [← add_zero (J b), hA _ _ _ h0, ← mul_assoc, mul_assoc (A t a b : ℂ)]
    --> ⊢ ↑(A t a b) * (cis (-k * ↑(J a + (↑↑t - 1))) * (cis θ * cis (-k * ↑w.length * ↑(J a + (↑↑t - 1))))) * ↑((List.map A w).prod b c) = …
    simp only [← cis_add]
    --> ⊢ ↑(A t a b) * cis (-k * ↑(J a + (↑↑t - 1)) + (θ + -k * ↑w.length * ↑(J a + (↑↑t - 1)))) * ↑((List.map A w).prod b c) = cis (θ - k * (↑w.length + 1) * (↑↑t - 1) + -k * (↑w.length + 1) * ↑(J a)) * …
    push_cast; /-> ⊢ ↑(A t a b) * cis (-k * (↑(J a) + (↑↑t - 1)) + (θ + -k * ↑w.length * (↑(J a) + (↑↑t - 1)))) * ↑((List.map A w).prod b c) = … -/ ring_nf

theorem gen_tw (k x) : gen (tw J k A) 1 x =
    ∑ s, ∑ a, (∑ c, A s a c * (cis (-k * J c) * x c).re) ^ 2 + ∑ s, ∑ a, (∑ c, A s a c * (cis (-k * J c) * x c).im) ^ 2 := by
  simp only [gen, sum_words_one, wp_cons, wp_nil, mul_one, mulVec, dotProduct, tw, of_apply, mul_assoc, norm_sq_eq,
    Complex.re_sum, Complex.im_sum, Complex.re_ofReal_mul, Complex.im_ofReal_mul, sum_add_distrib]

theorem gen_tw_zero (k x) : gen (tw J k A) 0 x = ∑ c, (cis (-k * J c) * x c).re ^ 2 + ∑ c, (cis (-k * J c) * x c).im ^ 2 := by
  simp only [gen_zero, ← sum_add_distrib, ← norm_sq_eq, norm_mul, norm_cis, one_mul]

variable (h : Cert P J V K σ) (k : ℝ)
include h

theorem cert_sq (a) : ‖(√(σ a) : ℂ)‖ ^ 2 = σ a := by simp [(h.σ_pos a).le]

theorem cert_hi (x) : gen (tw J k (V 0)) 1 x ≤ (1 - P.δ1) * gen (tw J k (V 0)) 0 x := by
  grw [gen_tw, gen_tw_zero, h.iso_le, h.iso_le, mul_add]

theorem cert_mps : Mps P.m (tw J k (V 0)) fun a => √(σ a) := by
  refine ⟨fun a => mod_cast (Real.sqrt_pos.2 (h.σ_pos a)).ne', by simpa only [cert_sq h] using h.σ_sum,
    fun x => (cert_hi h k x).trans ?_, by unfold enc; fun_prop, fun X => ?_⟩
  --> x : ι → ℂ  ⊢ (1 - P.δ1) * gen (tw J k (V 0)) 0 x ≤ 1 * gen (tw J k (V 0)) 0 x
  · rw [gen_zero]; gcongr; /-> ⊢ 1 - P.δ1 ≤ 1 -/ linarith [h.par.2.2.2.2.2.2.2.1]
  --> X : ι × ι → ℂ  ⊢ ∑ i ∈ words P.m, ‖enc (fun a => √(σ a)) (tw J k (V 0)) X i‖ ^ 2 ≤ ∑ j, ‖X j‖ ^ 2
  obtain ⟨Y, hY⟩ : ∃ Y : ι → ι → ℂ, ∀ a c, Y a c = cis (-k * P.m * J a) * X (a, c) / √(σ a) := ⟨_, fun _ _ => rfl⟩
  refine le_trans (le_of_eq ?_) ((add_le_add (h.mix fun a c => (Y a c).re) (h.mix fun a c => (Y a c).im)).trans_eq ?_)
  --> ⊢ … = ∑ w ∈ words P.m, (∑ a, ∑ c, (List.map (V 0) w).prod a c * (Y a c).re) ^ 2 + ∑ w ∈ words P.m, (∑ a, ∑ c, (List.map (V 0) w).prod a c * (Y a c).im) ^ 2
  · simp only [← sum_add_distrib, ← Complex.re_ofReal_mul, ← Complex.im_ofReal_mul, ← Complex.re_sum, ← Complex.im_sum,
      ← norm_sq_eq]
    --> ⊢ … = ∑ x ∈ words P.m, ‖∑ i, ∑ i_1, ↑((List.map (V 0) x).prod i i_1) * Y i i_1‖ ^ 2
    refine sum_words_congr fun w hw => ?_
    --> w : Word;  hw : List.length w = P.m
    --> ⊢ ‖enc (fun a => √(σ a)) (tw J k (V 0)) X w‖ ^ 2 = ‖∑ i, ∑ i_1, ↑((List.map (V 0) w).prod i i_1) * Y i i_1‖ ^ 2
    obtain ⟨θ, e⟩ := wp_tw (h.cov 0) k w
    --> θ : ℝ
    --> e : ∀ (a c : ι), wprod (tw J k (V 0)) w a c = cis θ * cis (-k * ↑(List.length w) * ↑(J a)) * ↑((List.map (V 0) w).prod a c)
    conv_rhs => rw [← one_mul ‖_‖, ← norm_cis θ, ← norm_mul]
    --> ⊢ … = ‖cis θ * …‖ ^ 2
    congr 2
    --> ⊢ enc (fun a => √(σ a)) (tw J k (V 0)) X w = cis θ * ∑ i, ∑ i_1, ↑((List.map (V 0) w).prod i i_1) * Y i i_1
    simp only [enc, gg, e, hY, hw]; /-> ⊢ ∑ x, ∑ x_1, cis θ * cis (-k * ↑P.m * ↑(J x)) * ↑((List.map (V 0) w).prod x x_1) / ↑√(σ x) * X (x, x_1) = cis θ * ∑ x, ∑ x_1, ↑((List.map (V 0) w).prod x x_1) * (cis (-k * ↑P.m * ↑(J x)) * X (x, x_1) / ↑√(σ x)) -/ sum_ring
  --> ⊢ ∑ a, ∑ c, σ a * (Y a c).re ^ 2 + ∑ a, ∑ c, σ a * (Y a c).im ^ 2 = ∑ j, ‖X j‖ ^ 2
  · simp only [← sum_add_distrib, ← mul_add, ← norm_sq_eq, hY, norm_div, div_pow, cert_sq h, norm_mul, norm_cis, one_mul,
      mul_div_cancel₀ _ (h.σ_pos _).ne', Fintype.sum_prod_type]

theorem cert_auto (hB : IsBond (hb k)) : Auto (hb k) P (fun i => tw J k (V i)) (fun a => √(σ a)) (En (hb k) P.e K) := by
  obtain ⟨-, -, -, μ0, μ1, c0, -, -, -, k0⟩ := h.par
  --> μ0 : 1 / 3 ≤ P.μ;  μ1 : P.μ ≤ 1;  c0 : 0 ≤ P.c;  k0 : P.k0 < P.m
  obtain ⟨z, hz⟩ := h.step
  --> z : ℝ;  hz : RStep P.e z K V (fun i => if i = 0 then 0 else P.μ) K
  have ctr {Q} (hQ : PQ Q) (y) : ∑ i, tm Q (stp (tw J k (V i)) y) ≤ tm (tl 1 Q) y := by
    obtain ⟨g, hg⟩ := step_complete hz J k y
    --> g : ι × Fin 3 → Amp
    --> hg : ∀ (Q : Amp → ℝ), Quad Q → tm (tl 1 Q) y = ∑ i, tm Q (stp (tw J k (V i)) y) + tm Q g
    exact hg Q hQ.1 ▸ le_add_of_nonneg_right (sum_nonneg fun _ _ => hQ.2 _)
  refine ⟨hB, cert_mps h k, by linarith, c0, k0, ctr, fun y => ?_, fun {d Q} hQ hE y => ?_, start h.start⟩
  --> y : ι → Amp  ⊢ tm (fun x => 0) y ≤ En (hb k) P.e K 0 y
  · simpa [En, tm, hf, rf] using add_nonneg (h.K_nn fun p => (y p.1 [p.2]).re) (h.K_nn fun p => (y p.1 [p.2]).im)
  --> d : ℕ;  Q : Amp → ℝ;  hQ : Quad Q;  hE : ∀ (y : ι → Amp), tm Q y ≤ En (hb k) P.e K d y;  y : ι → Amp
  --> ⊢ tm (tl 1 Q) y + P.μ * (2 * tm (nw (d + 1 + 1)) y - tm (nw (d + 1)) (stp (tw J k (V 0)) y)) + ∑ i, (En (hb k) P.e K d (stp (tw J k (V i)) y) - tm Q (stp (tw J k (V i)) y) - P.μ * tm (nw (d + 1)) (stp (tw J k (V i)) y)) ≤ En (hb k) P.e K (d + 1) y
  · have h1 := (step hz h.store hQ hE y hz.reset).trans (sub_slack_le hz)
    --> h1 : tm (tl 1 Q) y + 2 * tm (nw (d + 1 + 1)) y + ∑ i, (En (hb k) P.e K d (stp (tw J k (V i)) y) - tm Q (stp (tw J k (V i)) y) + ((if i = 0 then 0 else P.μ) - 2) * tm (nw (d + 1)) (stp (tw J k (V i)) y)) ≤ En (hb k) P.e K (d + 1) y
    have h2 := mul_le_mul_of_nonneg_left (ctr (pq_nw (d + 1)) y) (sub_nonneg.2 μ1)
    --> h2 : (1 - P.μ) * ∑ i, tm (nw (d + 1)) (stp (tw J k (V i)) y) ≤ (1 - P.μ) * tm (tl 1 (nw (d + 1))) y
    simp only [Fin.sum_univ_four, tl_nw, add_comm 1, Fin.reduceEq, reduceIte] at h1 h2 ⊢
    --> h2 : (1 - P.μ) * (tm (nw (d + 1)) (stp (tw J k (V 0)) y) + tm (nw (d + 1)) (stp (tw J k (V 1)) y) + tm (nw (d + 1)) (stp (tw J k (V 2)) y) + tm (nw (d + 1)) (stp (tw J k (V 3)) y)) ≤ (1 - P.μ) * tm (nw (d + 1 + 1)) y
    --> ⊢ (long)
    linarith

theorem cert_vac (hB : IsBond (hb k)) {ε η : ℝ} (hL : P.InRange ε η L) : letI Ψ := ringVec L (tw J k (V 0)) (tw J k (V 0))
    (0 < ‖Ψ‖ ^ 2 ∧ 1 - 2 * L * (P.δ1 + P.δ2) ≤ ‖Ψ‖ ^ 2) ∧ ev (ham (hb k) L) Ψ ≤ L * (P.e + ε) * ‖Ψ‖ ^ 2 := by
  obtain ⟨e0, e1, -, -, -, -, -, δ1, δ2, -⟩ := h.par
  --> e0 : -19 / 20 ≤ P.e;  e1 : P.e ≤ P.eA;  δ1 : 0 ≤ P.δ1;  δ2 : 0 ≤ P.δ2
  obtain ⟨z, -, ⟨a, -⟩, -⟩ := h.step
  --> z : ℝ;  a : ι
  have hm := hL.two_le
  --> hm : 2 ≤ P.m
  have hl := hL.long
  --> hl : 10 * P.m ≤ L
  have h0 : 0 ≤ P.e + ε + 6 / 5 := by linarith [hL.ε_pos]
  have hζ := pos_of_mul_pos_right (lt_of_lt_of_le (by linarith) hL.var) h0
  --> hζ : 0 < 1 - ↑L * P.δ2 - 2 * ↑P.m * P.δ1
  have hζ' := hζ
  --> hζ' : 0 < 1 - ↑L * P.δ2 - 2 * ↑P.m * P.δ1
  grw [← show (1 : ℝ) ≤ L by norm_cast; omega, ← show (1 : ℝ) ≤ P.m by norm_cast; omega] at hζ'
  --> hζ' : 0 < 1 - 1 * P.δ2 - 2 * 1 * P.δ1
  obtain ⟨p1, p2⟩ : 0 < 1 - P.δ1 ∧ 0 < 1 - P.δ2 := by constructor <;> linarith only [hζ', δ1, δ2]
  refine ((cert_mps h k).var (eA := P.eA) p1 (cert_hi h k) hB δ2 (by linarith) (by linarith) hm (by omega)
    (fun x => ?_) a h0 ?_ (by linarith) (by linarith [hL.var])).imp_left fun h => ?nrm
  case nrm =>
    --> h : ((1 - P.δ1) * (1 - P.δ2)) ^ L * (1 - ↑L * P.δ2 - 2 * ↑P.m * (1 - (1 - P.δ1))) ≤ ‖ringVec L (tw J k (V 0)) (tw J k (V 0))‖ ^ 2
    --> ⊢ 0 < ‖ringVec L (tw J k (V 0)) (tw J k (V 0))‖ ^ 2 ∧ 1 - 2 * ↑L * (P.δ1 + P.δ2) ≤ ‖ringVec L (tw J k (V 0)) (tw J k (V 0))‖ ^ 2
    grw [← h, sub_sub_cancel]
    --> ⊢ 0 < ((1 - P.δ1) * (1 - P.δ2)) ^ L * (1 - ↑L * P.δ2 - 2 * ↑P.m * P.δ1) ∧ 1 - 2 * ↑L * (P.δ1 + P.δ2) ≤ ((1 - P.δ1) * (1 - P.δ2)) ^ L * (1 - ↑L * P.δ2 - 2 * ↑P.m * P.δ1)
    refine ⟨by positivity, ?_⟩
    --> ⊢ 1 - 2 * ↑L * (P.δ1 + P.δ2) ≤ ((1 - P.δ1) * (1 - P.δ2)) ^ L * (1 - ↑L * P.δ2 - 2 * ↑P.m * P.δ1)
    grw [← one_add_mul_sub_le_pow (by linarith only [mul_pos p1 p2])]
    --> ⊢ 1 - 2 * ↑L * (P.δ1 + P.δ2) ≤ (1 + ↑L * ((1 - P.δ1) * (1 - P.δ2) - 1)) * (1 - ↑L * P.δ2 - 2 * ↑P.m * P.δ1)
    linear_combination P.δ1 * (by norm_cast; omega : (2 * P.m : ℝ) ≤ L)
      + (by positivity : 0 ≤ L * (P.δ1 + P.δ2) * (L * P.δ2 + 2 * P.m * P.δ1)) + L * P.δ1 * P.δ2 * hζ.le
  --> x : ι → ℂ  ⊢ (1 - P.δ1) * (1 - P.δ2) * gen (tw J k (V 0)) 0 x ≤ gen (tw J k (V 0)) 1 x
  · grw [gen_tw, gen_tw_zero, mul_add, h.le_iso, h.le_iso]
  --> ⊢ ∑ c, ∑ a, ((eo (hb k) 1 fun u => ch (fun a => √(σ a)) (wprod (tw J k (V 0)) u) a c) + 6 / 5 * nw 2 fun u => ch (fun a => √(σ a)) (wprod (tw J k (V 0)) u) a c) ≤ (P.eA + 6 / 5) * ∑ a, ‖↑√(σ a)‖ ^ 2
  simp only [cert_sq h]
  --> ⊢ … ≤ (P.eA + 6 / 5) * ∑ x, σ x
  refine le_trans (le_of_eq ?_) h.energy
  --> ⊢ … = ∑ a, ∑ c, σ c * ∑ p, ∑ q, (V 0 p.1 * V 0 p.2) a c * (Problem.bond p q + if p = q then 6 / 5 else 0) * (V 0 q.1 * V 0 q.2) a c
  peel_sum 1 0 a -
  --> ⊢ ∑ i, ((eo (hb k) 1 fun u => ch (fun a => √(σ a)) (wprod (tw J k (V 0)) u) a i) + 6 / 5 * nw 2 fun u => ch (fun a => √(σ a)) (wprod (tw J k (V 0)) u) a i) = …
  peel_sum 0 0 c -
  --> c : ι
  --> ⊢ ((eo (hb k) 1 fun u => ch (fun a => √(σ a)) (wprod (tw J k (V 0)) u) a c) + 6 / 5 * nw 2 fun u => ch (fun a => √(σ a)) (wprod (tw J k (V 0)) u) a c) = …
  obtain ⟨u, hu, e⟩ : ∃ u : ℂ, conj u * u = σ c ∧ ∀ s t,
      ch (fun a => √(σ a)) (wprod (tw J k (V 0)) [s, t]) a c = u * cis (k * t.val) * (V 0 s * V 0 t) a c := by
    refine ⟨√(σ c) * cis (-k * (2 * J c + 1)), ?_, fun s t => ?_⟩
    --> ⊢ (starRingEnd ℂ) (↑√(σ c) * cis (-k * (2 * ↑(J c) + 1))) * (↑√(σ c) * cis (-k * (2 * ↑(J c) + 1))) = ↑(σ c)
    · rw [Complex.conj_mul', norm_mul, norm_cis, mul_one, ← Complex.ofReal_pow, cert_sq h]
    --> s t : Fin 3  ⊢ … = ↑√(σ c) * cis (-k * (2 * ↑(J c) + 1)) * cis (k * ↑↑t) * ↑((V 0 s * V 0 t) a c)
    simp only [ch, wp_cons, wp_nil, mul_one, mul_assoc _ (cis _) (cis _), ← cis_add]
    --> ⊢ (tw J k (V 0) s * tw J k (V 0) t) a c * ↑√(σ c) = ↑√(σ c) * cis (-k * (2 * ↑(J c) + 1) + k * ↑↑t) * ↑((V 0 s * V 0 t) a c)
    push_cast [Matrix.mul_apply, mul_sum, sum_mul, tw, of_apply]
    --> ⊢ ∑ i, ↑(V 0 s a i) * cis (-k * ↑(J i)) * (↑(V 0 t i c) * cis (-k * ↑(J c))) * ↑√(σ c) = ∑ i, … * (↑(V 0 s a i) * ↑(V 0 t i c))
    peel_sum 0 0 b -
    --> b : ι
    --> ⊢ ↑(V 0 s a b) * cis (-k * ↑(J b)) * (↑(V 0 t b c) * cis (-k * ↑(J c))) * ↑√(σ c) = … * (↑(V 0 s a b) * ↑(V 0 t b c))
    by_cases h0 : V 0 t b c = 0
    --> h0 : V 0 t b c = 0
    · simp [h0]
    --> h0 : ¬V 0 t b c = 0
    rw [mul_mul_mul_comm, ← cis_add, (add_zero _).symm.trans (h.cov 0 _ _ _ h0)]
    --> ⊢ ↑(V 0 s a b) * ↑(V 0 t b c) * cis (-k * ↑(J b) + -k * ↑(J b + (↑↑t - 1))) * ↑√(σ c) = ↑√(σ c) * cis (-k * (2 * ↑(J b + (↑↑t - 1)) + 1) + k * ↑↑t) * (↑(V 0 s a b) * ↑(V 0 t b c))
    push_cast; /-> ⊢ ↑(V 0 s a b) * ↑(V 0 t b c) * cis (-k * ↑(J b) + -k * (↑(J b) + (↑↑t - 1))) * ↑√(σ c) = ↑√(σ c) * cis (-k * (2 * (↑(J b) + (↑↑t - 1)) + 1) + k * ↑↑t) * (↑(V 0 s a b) * ↑(V 0 t b c)) -/ ring_nf
  rw [eo_one, nw, ← norm_sq_vect, ← ev_one, ← ev_smul, ← ev_add, ev, ← Complex.ofReal_re (_ * _)]
  --> ⊢ (⟪vect 2 …, (hb k + ↑(6 / 5) • 1) ⊳ vect 2 …⟫_ℂ).re = (↑(σ c * …)).re
  congr 1
  --> ⊢ ⟪…, …⟫_ℂ = ↑…
  push_cast [inner_act_eq_amp, sum_words_two, Fintype.sum_prod_type, mul_sum]
  --> ⊢ ∑ s, ∑ t, ∑ s_1, ∑ t_1, (starRingEnd ℂ) (amp (vect 2 …) [s, t]) * ker (hb k + (6 / 5) • 1) [s, t] [s_1, t_1] * amp (vect 2 …) [s_1, t_1] = ∑ x, ∑ x_1, ∑ x_2, ∑ x_3, ↑(σ c) * (↑((V 0 x * V 0 x_1) a c) * (↑(Problem.bond (x, x_1) (x_2, x_3)) + ↑(if (x, x_1) = (x_2, x_3) then 6 / 5 else 0)) * ↑((V 0 x_2 * V 0 x_3) a c))
  congr! 4 with s _ t _ s' _ t'
  --> s : Fin 3;  a✝³ : s ∈ univ;  t : Fin 3;  a✝² : t ∈ univ;  s' : Fin 3;  a✝¹ : s' ∈ univ;  t' : Fin 3
  --> a✝ : t' ∈ univ
  --> ⊢ … * ker (hb k + (6 / 5) • 1) [s, t] [s', t'] * amp … [s', t'] = ↑(σ c) * (↑((V 0 s * V 0 t) a c) * (↑(Problem.bond (s, t) (s', t')) + ↑(if (s, t) = (s', t') then 6 / 5 else 0)) * ↑((V 0 s' * V 0 t') a c))
  have hk : ker (hb k + (6 / 5 : ℂ) • 1) [s, t] [s', t'] = cis (k * t.val) * conj (cis (k * t'.val)) *
      (Problem.bond (s, t) (s', t') + (if (s, t) = (s', t') then 6 / 5 else 0 : ℝ)) := by
    rw [conj_cis, ← cis_add, ← sub_eq_add_neg, ← mul_sub]
    --> ⊢ … = cis (k * (↑↑t - ↑↑t')) * …
    by_cases h : s = s' ∧ t = t' <;> simp [hb, ker_one, h]
  rw [amp_vect (by rfl), amp_vect (by rfl), e, e, hk, ← hu]
  --> ⊢ (starRingEnd ℂ) (u * cis (k * ↑↑t) * ↑((V 0 s * V 0 t) a c)) * (cis (k * ↑↑t) * (starRingEnd ℂ) (cis (k * ↑↑t')) * …) * (u * cis (k * ↑↑t') * ↑((V 0 s' * V 0 t') a c)) = (starRingEnd ℂ) u * u * (↑((V 0 s * V 0 t) a c) * (↑(Problem.bond (s, t) (s', t')) + ↑(if (s, t) = (s', t') then 6 / 5 else 0)) * ↑((V 0 s' * V 0 t') a c))
  simp only [map_mul, Complex.conj_ofReal, eq_inv_of_mul_eq_one_left (conj_cis_mul _)]
  --> ⊢ (starRingEnd ℂ) u * (cis (k * ↑↑t))⁻¹ * ↑((V 0 s * V 0 t) a c) * (cis (k * ↑↑t) * (cis (k * ↑↑t'))⁻¹ * …) * … = …
  field_simp [cis_ne_zero]

theorem cert_var (hB : IsBond (hb k)) {ε η : ℝ} (hL : P.InRange ε η L) : E0 (hb k) L ≤ L * (P.e + ε) :=
  le_of_mul_le_mul_right ((hB.E0_le _).trans (cert_vac h k hB hL).2) (cert_vac h k hB hL).1.1

theorem cert_charge (i : Fin 4) {q : ℕ} (hq : (q : ℤ) = L + ![0, 1, 0, -1] i) :
    HasCharge q (ringVec L (tw J k (V 0)) (tw J k (V i))) := by
  have h1 (w : Word) (a c) (h0 : wprod (tw J k (V 0)) w a c ≠ 0) : J c + w.length = J a + wt w := by
    induction w generalizing a with
    --> h0 : wprod (tw J k (V 0)) [] a c ≠ 0  ⊢ J c + ↑[].length = J a + ↑(wt [])
    | nil => simp_all [one_apply]
    | cons t w ih =>
      --> t : Fin 3;  w : List (Fin 3)
      --> ih : ∀ (a : ι), wprod (tw J k (V 0)) w a c ≠ 0 → J c + ↑w.length = J a + ↑(wt w)
      --> h0 : wprod (tw J k (V 0)) (t :: w) a c ≠ 0  ⊢ J c + ↑(t :: w).length = J a + ↑(wt (t :: w))
      obtain ⟨b, -, hb⟩ := exists_ne_zero_of_sum_ne_zero h0
      --> b : ι
      --> hb : (fun j => tw J k (V 0) t a j) b * (fun j => List.foldr (fun x1 x2 => x1 * x2) 1 (List.map (tw J k (V 0)) w) j c) b ≠ 0
      have := ih b (right_ne_zero_of_mul hb)
      --> this : J c + ↑w.length = J b + ↑(wt w)
      have : J b + 0 = _ := h.cov 0 t a b (Complex.ofReal_ne_zero.1 (left_ne_zero_of_mul (left_ne_zero_of_mul hb)))
      --> this : J b + 0 = J a + (↑↑t - 1)
      rw [wt_cons, List.length_cons]; /-> ⊢ J c + ↑(w.length + 1) = J a + ↑(↑t + wt w) -/ omega
  intro w hw
  --> w : Word;  hw : amp (ringVec L (tw J k (V 0)) (tw J k (V i))) w ≠ 0  ⊢ wt w = q
  have hl := length_of_amp hw
  --> hl : List.length w = L
  rw [ringVec, amp_vect hl] at hw
  --> hw : (match w with | s :: w => (tw J k (V i) s * wprod (tw J k (V 0)) w).trace | [] => 0) ≠ 0
  rcases w with _ | ⟨t, w⟩
  --> hw : (match [] with | s :: w => (tw J k (V i) s * wprod (tw J k (V 0)) w).trace | [] => 0) ≠ 0
  --> hl : [].length = L  ⊢ wt [] = q
  · exact absurd rfl hw
  --> t : Fin 3;  w : List (Fin 3)
  --> hw : (match t :: w with | s :: w => (tw J k (V i) s * wprod (tw J k (V 0)) w).trace | [] => 0) ≠ 0
  --> hl : (t :: w).length = L  ⊢ wt (t :: w) = q
  obtain ⟨a, -, ha⟩ := exists_ne_zero_of_sum_ne_zero hw
  --> a : ι;  ha : (tw J k (V i) t * wprod (tw J k (V 0)) w).diag a ≠ 0
  obtain ⟨b, -, hb⟩ := exists_ne_zero_of_sum_ne_zero ha
  --> b : ι;  hb : (fun j => tw J k (V i) t a j) b * (fun j => wprod (tw J k (V 0)) w j a) b ≠ 0
  have := h1 w b a (right_ne_zero_of_mul hb)
  --> this : J a + ↑w.length = J b + ↑(wt w)
  have := h.cov i t a b (Complex.ofReal_ne_zero.1 (left_ne_zero_of_mul (left_ne_zero_of_mul hb)))
  --> this : J b + ![0, 1, 0, -1] i = J a + (↑↑t - 1)
  rw [List.length_cons] at hl
  --> hl : w.length + 1 = L
  rw [wt_cons]; /-> ⊢ ↑t + wt w = q -/ omega

end Gap.Au
end
end

section -- Gap.Cheb
/-! Dolph-Chebyshev filters for finite exponential sums (helper1). -/

noncomputable section
namespace Gap
namespace Ch
open Finset Polynomial.Chebyshev Filter Topology Real

variable {ι : Type} [Fintype ι] {x z : ι → ℂ} {y ω : ι → ℝ} {d : ℕ → ℝ} {u ε s a c M : ℝ}

def tn (n : ℕ) (y : ℝ) : ℝ := (T ℝ n).eval y

section Pos
variable (hz : ∀ j, z j ≠ 0) (h : ∀ k : ℤ, 0 ≤ (∑ j, x j * z j ^ k).re) (hu : 0 ≤ u)
  (hy : ∀ j, y j = (z j + (z j)⁻¹) / 2 + u) (n : ℕ)
include hz h hu hy

theorem pos_half (k : ℤ) : 0 ≤ (∑ j, x j * z j ^ k * (U ℂ (n - 1)).eval ↑(y j)).re ∧
    0 ≤ (∑ j, x j * z j ^ k * ((U ℂ n).eval ↑(y j) - (z j + u) * (U ℂ (n - 1)).eval ↑(y j))).re := by
  induction n generalizing k with
  --> ⊢ 0 ≤ (∑ j, x j * z j ^ k * Polynomial.eval (↑(y j)) (U ℂ (↑0 - 1))).re ∧ 0 ≤ (∑ j, x j * z j ^ k * (Polynomial.eval (↑(y j)) (U ℂ ↑0) - (z j + ↑u) * Polynomial.eval (↑(y j)) (U ℂ (↑0 - 1)))).re
  | zero => simpa using h k
  | succ n ih =>
    --> ih : ∀ (k : ℤ), 0 ≤ (∑ j, x j * z j ^ k * Polynomial.eval (↑(y j)) (U ℂ (↑n - 1))).re ∧ 0 ≤ (∑ j, x j * z j ^ k * (Polynomial.eval (↑(y j)) (U ℂ ↑n) - (z j + ↑u) * Polynomial.eval (↑(y j)) (U ℂ (↑n - 1)))).re
    --> ⊢ 0 ≤ (∑ j, x j * z j ^ k * Polynomial.eval (↑(y j)) (U ℂ (↑(n + 1) - 1))).re ∧ 0 ≤ (∑ j, x j * z j ^ k * (Polynomial.eval (↑(y j)) (U ℂ ↑(n + 1)) - (z j + ↑u) * Polynomial.eval (↑(y j)) (U ℂ (↑(n + 1) - 1)))).re
    have h1 := add_nonneg (add_nonneg (ih k).2 (ih (k + 1)).1) (mul_nonneg hu (ih k).1)
    --> h1 : 0 ≤ (∑ j, x j * z j ^ k * (Polynomial.eval (↑(y j)) (U ℂ ↑n) - (z j + ↑u) * Polynomial.eval (↑(y j)) (U ℂ (↑n - 1)))).re + (∑ j, x j * z j ^ (k + 1) * Polynomial.eval (↑(y j)) (U ℂ (↑n - 1))).re + u * (∑ j, x j * z j ^ k * Polynomial.eval (↑(y j)) (U ℂ (↑n - 1))).re
    refine ⟨h1.trans_eq ?_, (add_nonneg (ih (k - 1)).2 (mul_nonneg hu (add_nonneg h1 (ih (k - 1)).1))).trans_eq ?_⟩
    --> ⊢ (∑ j, x j * z j ^ k * (Polynomial.eval (↑(y j)) (U ℂ ↑n) - (z j + ↑u) * Polynomial.eval (↑(y j)) (U ℂ (↑n - 1)))).re + (∑ j, x j * z j ^ (k + 1) * Polynomial.eval (↑(y j)) (U ℂ (↑n - 1))).re + u * (∑ j, x j * z j ^ k * Polynomial.eval (↑(y j)) (U ℂ (↑n - 1))).re = …
    all_goals
      simp only [← Complex.re_ofReal_mul, ← Complex.add_re, mul_sum, ← sum_add_distrib]
      refine congrArg _ (sum_congr rfl fun j _ => ?_)
      simp [U_add_one, zpow_add_one₀ (hz j), zpow_sub_one₀ (hz j), hy]
      field [hz j]

theorem pos : 0 ≤ (∑ j, x j * tn n (y j)).re := by
  refine nonneg_of_mul_nonneg_right ((add_nonneg (pos_half hz h hu hy n 0).2 (pos_half (x := x) (y := y) (z := z⁻¹) (by simpa)
    (fun k => by simpa only [Pi.inv_apply, inv_zpow'] using h (-k)) hu (by simp [hy, add_comm]) n 0).2).trans_eq ?_) two_pos
  --> ⊢ (∑ j, x j * z j ^ 0 * (Polynomial.eval (↑(y j)) (U ℂ ↑n) - (z j + ↑u) * Polynomial.eval (↑(y j)) (U ℂ (↑n - 1)))).re + (∑ j, x j * z⁻¹ j ^ 0 * (Polynomial.eval (↑(y j)) (U ℂ ↑n) - (z⁻¹ j + ↑u) * Polynomial.eval (↑(y j)) (U ℂ (↑n - 1)))).re = 2 * (∑ j, x j * ↑(tn n (y j))).re
  simp only [← Complex.re_ofReal_mul, ← Complex.add_re, mul_sum, ← sum_add_distrib]
  --> ⊢ (∑ x_1, (x x_1 * z x_1 ^ 0 * (Polynomial.eval (↑(y x_1)) (U ℂ ↑n) - (z x_1 + ↑u) * Polynomial.eval (↑(y x_1)) (U ℂ (↑n - 1))) + x x_1 * z⁻¹ x_1 ^ 0 * (Polynomial.eval (↑(y x_1)) (U ℂ ↑n) - (z⁻¹ x_1 + ↑u) * Polynomial.eval (↑(y x_1)) (U ℂ (↑n - 1))))).re = (∑ i, ↑2 * (x i * ↑(tn n (y i)))).re
  refine congrArg _ (sum_congr rfl fun j _ => ?_)
  --> j : ι;  x✝ : j ∈ univ
  --> ⊢ x j * z j ^ 0 * (Polynomial.eval (↑(y j)) (U ℂ ↑n) - (z j + ↑u) * Polynomial.eval (↑(y j)) (U ℂ (↑n - 1))) + x j * z⁻¹ j ^ 0 * (Polynomial.eval (↑(y j)) (U ℂ ↑n) - (z⁻¹ j + ↑u) * Polynomial.eval (↑(y j)) (U ℂ (↑n - 1))) = ↑2 * (x j * ↑(tn n (y j)))
  simp [tn, T_eq_U_sub_X_mul_U, hy]; ring

end Pos

theorem cheb (hz : ∀ j, ‖z j‖ = 1) (h : ∀ k : ℤ, ‖∑ j, x j * z j ^ k‖ ≤ ε * cosh (s * k)) (hu : 0 ≤ u) (n) :
    ‖∑ j, x j * tn n ((z j).re + u)‖ ≤ ε * tn n (cosh s + u) := by
  obtain ⟨c, hc, e⟩ := Complex.exists_norm_eq_mul_self (∑ j, x j * tn n ((z j).re + u))
  --> c : ℂ;  hc : ‖c‖ = 1
  --> e : ↑‖∑ j, x j * ↑(tn n ((z j).re + u))‖ = c * ∑ j, x j * ↑(tn n ((z j).re + u))
  have := pos (x := Sum.elim (fun j => -c * x j) fun _ : Bool => (ε / 2 : ℝ))
    (z := Sum.elim z fun i => exp (bif i then s else -s)) (y := Sum.elim (fun j => (z j).re + u) fun _ => cosh s + u) (u := u)
    (Sum.forall.2 ⟨fun j => norm_ne_zero_iff.1 (by simp [hz]), by simp⟩)
  simp only [Fintype.sum_sum_type, Fintype.sum_bool, Sum.elim_inl, Sum.elim_inr, mul_assoc, ← mul_sum, Complex.add_re, cond,
    ← Complex.ofReal_zpow, Complex.re_ofReal_mul, Complex.ofReal_re] at this
  simp only [neg_mul, Complex.neg_re] at this
  replace this := this (fun k => ?_) hu ?_ n
  --> this : 0 ≤ -(c * ∑ i, x i * ↑(tn n ((z i).re + u))).re + ε / 2 * (tn n (cosh s + u) + tn n (cosh s + u))
  · rw [← e, Complex.ofReal_re] at this; /-> this : 0 ≤ -‖∑ j, x j * ↑(tn n ((z j).re + u))‖ + ε / 2 * (tn n (cosh s + u) + tn n (cosh s + u)) -/ linarith
  --> k : ℤ  ⊢ 0 ≤ -(c * ∑ i, x i * z i ^ k).re + ε / 2 * (rexp s ^ k + rexp (-s) ^ k)
  · grw [Complex.re_le_norm, norm_mul, hc, h, cosh_eq, ← neg_mul s, exp_mul, exp_mul, rpow_intCast, rpow_intCast]; /-> ⊢ 0 ≤ -(1 * (ε * ((rexp s ^ k + rexp (-s) ^ k) / 2))) + ε / 2 * (rexp s ^ k + rexp (-s) ^ k) -/ linarith
  --> ⊢ ∀ (j : ι ⊕ Bool), ↑(Sum.elim (fun j => (z j).re + u) (fun x => cosh s + u) j) = (Sum.elim z (fun i => ↑(rexp (match i with | true => s | false => -s))) j + (Sum.elim z (fun i => ↑(rexp (match i with | true => s | false => -s))) j)⁻¹) / 2 + ↑u
  · simp [Complex.inv_eq_conj (hz _), Complex.re_eq_add_conj, Complex.cosh, Complex.exp_neg, add_comm]

/-- `cosh √x`, continued to negative `x`. -/
def kb (x : ℝ) : ℝ := cosh √x * cos √(-x)

theorem tn_eq (n) (h : -1 ≤ u) : tn n (1 + 2 * u) = cosh (2 * n * arsinh √u) * cos (2 * n * arcsin √(-u)) := by
  obtain h0 | h0 := le_total 0 u
  --> h0 : 0 ≤ u
  · rw [show 1 + 2 * u = cosh (2 * arsinh √u) by rw [cosh_two_mul, cosh_sq, sinh_arsinh, sq_sqrt h0]; /-> ⊢ 1 + 2 * u = u + 1 + u -/ ring]
    --> ⊢ tn n (cosh (2 * arsinh √u)) = cosh (2 * ↑n * arsinh √u) * cos (2 * ↑n * arcsin √(-u))
    simp [tn, sqrt_eq_zero'.2 (neg_nonpos.2 h0), mul_assoc, mul_left_comm]
  --> h0 : u ≤ 0
  · rw [show 1 + 2 * u = cos (2 * arcsin √(-u)) by
      rw [cos_two_mul, cos_arcsin, sq_sqrt (neg_nonneg.2 h0), sq_sqrt (by linarith)]; /-> ⊢ 1 + 2 * u = 2 * (1 - -u) - 1 -/ ring]
    --> ⊢ tn n (cos (2 * arcsin √(-u))) = cosh (2 * ↑n * arsinh √u) * cos (2 * ↑n * arcsin √(-u))
    simp [tn, sqrt_eq_zero'.2 h0, mul_assoc, mul_left_comm]

theorem lim (h : Tendsto (fun n : ℕ => 2 * n * d n) atTop (𝓝 u)) {f : ℝ → ℝ} (hf : HasDerivAt f c 0)
    (h0 : f 0 = 0 ∧ c = 1 := by simp) : Tendsto (fun n : ℕ => 2 * n * f (d n)) atTop (𝓝 u) := by
  simpa [h0] using (hf.hasFDerivAt.hasFDerivWithinAt (s := .univ)).lim (c := fun n : ℕ => 2 * n)
    ((h.div_atTop (tendsto_natCast_atTop_atTop.const_mul_atTop two_pos)).congr'
      ((eventually_ne_atTop 0).mono fun n hn => by field)) (by simp) h

theorem lim_tn (h : Tendsto (fun n : ℕ => (2 * n) ^ 2 * d n) atTop (𝓝 u)) (hd : ∀ n, -1 ≤ d n) :
    Tendsto (fun n => tn n (1 + 2 * d n)) atTop (𝓝 (kb u)) := by
  simp only [tn_eq _ (hd _)]
  --> ⊢ Tendsto (fun n => cosh (2 * ↑n * arsinh √(d n)) * cos (2 * ↑n * arcsin √(-d n))) atTop (𝓝 (kb u))
  refine ((continuous_cosh.tendsto _).comp (lim ?_ (hasDerivAt_arsinh 0))).mul
    ((continuous_cos.tendsto _).comp (lim ?_ ((hasDerivAt_sin _).of_local_left_inverse continuousAt_arcsin (by simp)
      (mem_of_superset (Icc_mem_nhds neg_one_lt_zero one_pos) fun _ => sin_arcsin'))))
  --> ⊢ Tendsto (fun n => 2 * ↑n * √(d n)) atTop (𝓝 √u)
  · exact h.sqrt.congr fun n => by rw [sqrt_mul (sq_nonneg _)]; /-> n : ℕ  ⊢ √((2 * ↑n) ^ 2) * √(d n) = 2 * ↑n * √(d n) -/ simp
  --> ⊢ Tendsto (fun n => 2 * ↑n * √(-d n)) atTop (𝓝 √(-u))
  · exact h.neg.sqrt.congr fun n => by rw [← mul_neg, sqrt_mul (sq_nonneg _)]; /-> n : ℕ  ⊢ √((2 * ↑n) ^ 2) * √(-d n) = 2 * ↑n * √(-d n) -/ simp

theorem kaiser (h : ∀ t, ‖∑ j, x j * cis (ω j * t)‖ ≤ ε * cosh (s * t)) (g : ℝ) :
    ‖∑ j, x j * kb (g ^ 2 - ω j ^ 2)‖ ≤ ε * kb (g ^ 2 + s ^ 2) := by
  have e (u : ℝ) : Tendsto (fun n : ℕ => 2 * n * (u / (2 * n))) atTop (𝓝 u) :=
    tendsto_const_nhds.congr' ((eventually_ne_atTop 0).mono fun n hn => by field)
  have h1 (j) := ((e g).pow 2).sub ((lim (e (ω j)) (hasDerivAt_sin 0)).pow 2)
  --> h1 : ∀ (j : ι), Tendsto (fun x => (2 * ↑x * (g / (2 * ↑x))) ^ 2 - (2 * ↑x * sin (ω j / (2 * ↑x))) ^ 2) atTop (𝓝 (g ^ 2 - ω j ^ 2))
  have h2 := ((e g).pow 2).add ((lim (e s) (hasDerivAt_sinh 0)).pow 2)
  --> h2 : Tendsto (fun x => (2 * ↑x * (g / (2 * ↑x))) ^ 2 + (2 * ↑x * sinh (s / (2 * ↑x))) ^ 2) atTop (𝓝 (g ^ 2 + s ^ 2))
  simp only [mul_pow (2 * _ : ℝ), ← mul_add, ← mul_sub] at h1 h2
  --> h1 : ∀ (j : ι), Tendsto (fun x => (2 * ↑x) ^ 2 * ((g / (2 * ↑x)) ^ 2 - sin (ω j / (2 * ↑x)) ^ 2)) atTop (𝓝 (g ^ 2 - ω j ^ 2))
  --> h2 : Tendsto (fun x => (2 * ↑x) ^ 2 * ((g / (2 * ↑x)) ^ 2 + sinh (s / (2 * ↑x)) ^ 2)) atTop (𝓝 (g ^ 2 + s ^ 2))
  refine le_of_tendsto_of_tendsto' (tendsto_finsetSum _ fun j _ => (lim_tn (h1 j) fun n => ?_).ofReal.const_mul _).norm
    ((lim_tn h2 fun n => neg_one_lt_zero.le.trans (by positivity)).const_mul _) fun n => ?_
  --> j : ι;  x✝ : j ∈ univ;  n : ℕ  ⊢ -1 ≤ (g / (2 * ↑n)) ^ 2 - sin (ω j / (2 * ↑n)) ^ 2
  · grw [sin_sq_le_one, ← sq_nonneg, zero_sub]
  --> n : ℕ
  --> ⊢ ‖∑ c, x c * ↑(tn n (1 + 2 * ((g / (2 * ↑n)) ^ 2 - sin (ω c / (2 * ↑n)) ^ 2)))‖ ≤ ε * tn n (1 + 2 * ((g / (2 * ↑n)) ^ 2 + sinh (s / (2 * ↑n)) ^ 2))
  have := cheb (x := x) (ε := ε) (s := 2 * (s / (2 * n))) (fun j => norm_cis (2 * (ω j / (2 * n)))) (fun k => ?_)
    (u := 2 * (g / (2 * n)) ^ 2) (by positivity) n
  --> this : ‖∑ j, x j * ↑(tn n ((cis (2 * (ω j / (2 * ↑n)))).re + 2 * (g / (2 * ↑n)) ^ 2))‖ ≤ ε * tn n (cosh (2 * (s / (2 * ↑n))) + 2 * (g / (2 * ↑n)) ^ 2)
  · simp only [cis, Complex.exp_ofReal_mul_I_re, cos_two_mul_eq_one_sub, cosh_two_mul, cosh_sq] at this
    --> this : ‖∑ x_1, x x_1 * ↑(tn n (1 - 2 * sin (ω x_1 / (2 * ↑n)) ^ 2 + 2 * (g / (2 * ↑n)) ^ 2))‖ ≤ ε * tn n (sinh (s / (2 * ↑n)) ^ 2 + 1 + sinh (s / (2 * ↑n)) ^ 2 + 2 * (g / (2 * ↑n)) ^ 2)
    exact le_trans (le_of_eq (by congr! 5; ring)) (this.trans_eq (by ring_nf))
  --> k : ℤ  ⊢ ‖∑ j, x j * cis (2 * (ω j / (2 * ↑n))) ^ k‖ ≤ ε * cosh (2 * (s / (2 * ↑n)) * ↑k)
  · refine le_trans (le_of_eq ?_) ((h (k / n)).trans_eq (by ring_nf))
    --> ⊢ ‖∑ j, x j * cis (2 * (ω j / (2 * ↑n))) ^ k‖ = ‖∑ j, x j * cis (ω j * (↑k / ↑n))‖
    push_cast [cis, ← Complex.exp_int_mul]
    --> ⊢ ‖∑ x_1, x x_1 * Complex.exp (↑k * (2 * (↑(ω x_1) / (2 * ↑n)) * Complex.I))‖ = ‖∑ x_1, x x_1 * Complex.exp (↑(ω x_1) * (↑k / ↑n) * Complex.I)‖
    congr! 4; /-> x✝ : ι;  a✝ : x✝ ∈ univ  ⊢ ↑k * (2 * (↑(ω x✝) / (2 * ↑n)) * Complex.I) = ↑(ω x✝) * (↑k / ↑n) * Complex.I -/ ring

theorem kb_eq (h : 0 ≤ u) : kb u = cosh √u := by simp [kb, sqrt_eq_zero'.2 (neg_nonpos.2 h)]

theorem abs_kb_le (h : u ≤ M ^ 2) : |kb u| ≤ cosh M := by
  grw [kb, abs_mul, abs_cos_le_one, mul_one, abs_of_pos (cosh_pos _), cosh_le_cosh, abs_of_nonneg u.sqrt_nonneg, h,
    sqrt_sq_eq_abs]

theorem abs_kb_le_one (hu : 0 ≤ u) (hac : a ≤ c) (w : ℝ) : |kb (u * ((w - a) * (c - w)))| ≤ 1 ∨ a < w ∧ w < c := by
  refine or_iff_not_imp_right.2 fun h => (abs_kb_le ((mul_nonpos_of_nonneg_of_nonpos hu ?_).trans (sq_nonneg 0))).trans_eq cosh_zero
  --> h : ¬(a < w ∧ w < c)  ⊢ (w - a) * (c - w) ≤ 0
  rw [mul_nonpos_iff]; /-> ⊢ 0 ≤ w - a ∧ c - w ≤ 0 ∨ w - a ≤ 0 ∧ 0 ≤ c - w -/ grind

theorem le_kb (h : M ^ 2 ≤ u) : cosh M ≤ kb u := by
  rw [kb_eq ((sq_nonneg _).trans h), cosh_le_cosh]; /-> ⊢ |M| ≤ |√u| -/ exact (abs_le_sqrt h).trans (le_abs_self _)

theorem le_cosh (M) : exp M / 2 ≤ cosh M := by grw [cosh_eq, ← exp_nonneg (-_), add_zero]

theorem enough (M) : (0 : ℝ) ≤ 1 ∧ 1.05 + 1 ≤ 5 * exp (-M) * cosh M :=
  ⟨zero_le_one, by grw [← le_cosh, exp_neg]; field_simp; /-> ⊢ (1.05 + 1) * 2 ≤ 5 -/ norm_num⟩

theorem cosh_two : 3.76 ≤ cosh 2 := by
  grw [cosh_eq, ← one_add_one_eq_two, neg_add, exp_add, exp_add, ← sq, ← sq, ← exp_one_gt_d9, ← exp_neg_one_gt_d9]; /-> ⊢ 3.76 ≤ (2.7182818283 ^ 2 + 0.36787944116 ^ 2) / (1 + 1) -/ norm_num

theorem tn_cosh (n) : tn n (cosh s) = cosh (n * s) := by simp [tn]

theorem abs_tn_le (n) (h : -1 ≤ u) (hs : u ≤ cosh s) : |tn n u| ≤ cosh (n * s) := by
  obtain h1 | h1 := le_total u 1
  --> h1 : u ≤ 1
  · grw [← cos_arccos h h1, tn, T_real_cos, abs_cos_le_one, one_le_cosh]
  --> h1 : 1 ≤ u
  · rw [← cosh_arcosh h1] at hs ⊢
    --> hs : cosh (arcosh u) ≤ cosh s  ⊢ |tn n (cosh (arcosh u))| ≤ cosh (↑n * s)
    grw [tn_cosh, abs_of_pos (cosh_pos _), cosh_le_cosh, abs_mul, abs_mul, cosh_le_cosh.1 hs]

theorem exp_abs_le (s t : ℝ) : exp (s * |t|) ≤ 2 * cosh (s * t) := by
  obtain h | h := abs_choice t <;> simp [h, cosh_eq, mul_div_cancel₀, exp_nonneg]

theorem cosh_add_le (h : 0 ≤ M) : cosh (s + M) ≤ cosh s * exp M := by
  grw [cosh_add, ← cosh_add_sinh, mul_add, (sinh_lt_cosh s).le]

theorem band (h : ∀ t, ‖∑ j, x j * cis (ω j * t)‖ ≤ ε * exp (s * |t|)) (hu : 0 ≤ u) (M0 : 0 ≤ M)
    (hM : u * (((c - a) / 2) ^ 2 + s ^ 2) ≤ M ^ 2) : ‖∑ j, x j * kb (u * ((ω j - a) * (c - ω j)))‖ ≤ ε * 2 * exp M := by
  have ε0 := nonneg_of_mul_nonneg_left ((norm_nonneg _).trans (h 0)) (exp_pos _)
  --> ε0 : 0 ≤ ε
  obtain ⟨T, rfl⟩ : ∃ T, T ^ 2 = u := ⟨_, sq_sqrt hu⟩
  --> ⊢ ‖∑ j, x j * ↑(kb (T ^ 2 * ((ω j - a) * (c - ω j))))‖ ≤ ε * 2 * rexp M
  refine le_trans (le_of_eq ?_) ((kaiser (x := x) (ω := fun j => T * (ω j - (a + c) / 2)) (ε := ε * 2) (s := s * T)
    (fun t => ?_) (T * ((c - a) / 2))).trans ?_)
  --> ⊢ … = ‖∑ j, x j * ↑(kb ((T * ((c - a) / 2)) ^ 2 - (T * (ω j - (a + c) / 2)) ^ 2))‖
  · congr! 5; /-> x✝ : ι;  a✝ : x✝ ∈ univ  ⊢ T ^ 2 * ((ω x✝ - a) * (c - ω x✝)) = (T * ((c - a) / 2)) ^ 2 - (T * (ω x✝ - (a + c) / 2)) ^ 2 -/ ring
  --> t : ℝ  ⊢ ‖∑ j, x j * cis (T * (ω j - (a + c) / 2) * t)‖ ≤ ε * 2 * cosh (s * T * t)
  · grw [mul_assoc, mul_assoc, ← exp_abs_le, ← h, ← mul_one ‖_‖, ← norm_cis (T * ((a + c) / 2) * t), ← norm_mul]
    --> ⊢ ‖(∑ j, …) * cis (T * ((a + c) / 2) * t)‖ ≤ ‖∑ j, x j * cis (ω j * (T * t))‖
    simp only [sum_mul, mul_assoc, ← cis_add]
    --> ⊢ ‖∑ x_1, x x_1 * cis (T * ((ω x_1 - (a + c) / 2) * t) + T * ((a + c) / 2 * t))‖ ≤ ‖∑ j, x j * cis (ω j * (T * t))‖
    exact le_of_eq (by congr! 4; /-> x✝ : ι;  a✝ : x✝ ∈ univ  ⊢ T * ((ω x✝ - (a + c) / 2) * t) + T * ((a + c) / 2 * t) = ω x✝ * (T * t) -/ ring)
  --> ⊢ ε * 2 * kb ((T * ((c - a) / 2)) ^ 2 + (s * T) ^ 2) ≤ ε * 2 * rexp M
  · grw [le_of_abs_le (abs_kb_le (M := 0 + M) (by linarith)), cosh_add_le M0, cosh_zero, one_mul]

/-- The momentum filter with pass band `‖z - 1‖ ≤ ρ` costs `ζ` sites per e-fold. -/
def Mom (ρ ζ : ℝ) : Prop := 0 ≤ ρ ∧ ∃ (p q : ℝ) (i : ℕ), 1 < p ∧ 1 ≤ q ∧ q ≤ 3 ∧ p + p⁻¹ ≤ 2 + ρ ^ 2 ∧
  p + p⁻¹ + 1.087 ≤ p * q + (p * q)⁻¹ ∧ q ^ 25 ≤ p ^ i ∧ i ≤ 25 * ζ

theorem Mom.filter {ρ ζ : ℝ} (h : Mom ρ ζ) (M0 : 0 ≤ M) : ∃ F : ℂ → ℝ, F 1 = 1 ∧
    (∀ z, ‖z‖ = 1 → |F z| ≤ 1 ∧ (|F z| * cosh M ≤ 1 ∨ ‖z - 1‖ ≤ ρ)) ∧ ∀ {x z : ι → ℂ} {ε}, (∀ j, ‖z j‖ = 1) →
    (∀ k : ℤ, ‖∑ j, x j * z j ^ k‖ ≤ ε * exp |k|) → ‖∑ j, x j * F (z j)‖ ≤ ε * (6 * exp (ζ * M)) := by
  obtain ⟨ρ0, p, q, i, p1, q1, q3, h1, h2, h3, h4⟩ := h
  --> ρ0 : 0 ≤ ρ;  p q : ℝ;  i : ℕ;  p1 : 1 < p;  q1 : 1 ≤ q;  q3 : q ≤ 3;  h1 : p + p⁻¹ ≤ 2 + ρ ^ 2
  --> h2 : p + p⁻¹ + 1.087 ≤ p * q + (p * q)⁻¹;  h3 : q ^ 25 ≤ p ^ i;  h4 : ↑i ≤ 25 * ζ
  obtain ⟨β, β0, rfl⟩ : ∃ β, 0 < β ∧ exp β = p := ⟨_, log_pos p1, exp_log (by positivity)⟩
  obtain ⟨l, l0, rfl⟩ : ∃ l, 0 ≤ l ∧ exp l = q := ⟨_, log_nonneg q1, exp_log (by positivity)⟩
  obtain ⟨S, S1, S2⟩ : ∃ S : ℕ, M ≤ S * β ∧ S ≤ M / β + 1 :=
    ⟨_, (div_le_iff₀ β0).1 (Nat.le_ceil _), (Nat.ceil_lt_add_one (by positivity)).le⟩
  simp only [← exp_add, ← exp_neg, ← exp_nat_mul, exp_le_exp] at h1 h2 h3
  --> h1 : rexp β + rexp (-β) ≤ 2 + ρ ^ 2;  h2 : rexp β + rexp (-β) + 1.087 ≤ rexp (β + l) + rexp (-(β + l))
  --> h3 : ↑25 * l ≤ ↑i * β
  grw [h4, ← le_div_iff₀' (by simp)] at h3
  --> h3 : l ≤ 25 * ζ * β / ↑25
  have c1 := one_le_cosh β
  --> c1 : 1 ≤ cosh β
  have c0 := cosh_pos (S * β)
  --> c0 : 0 < cosh (↑S * β)
  refine ⟨fun z => tn S (z.re + (cosh β - 1)) / cosh (S * β), by simp [tn_cosh, c0.ne'], fun z hz => ?_, fun {x z ε} hz h => ?_⟩
  --> z : ℂ;  hz : ‖z‖ = 1
  --> ⊢ |(fun z => tn S (z.re + (cosh β - 1)) / cosh (↑S * β)) z| ≤ 1 ∧ (|(fun z => tn S (z.re + (cosh β - 1)) / cosh (↑S * β)) z| * cosh M ≤ 1 ∨ ‖z - 1‖ ≤ ρ)
  · have := abs_le.1 (hz ▸ z.abs_re_le_norm)
    --> this : -1 ≤ z.re ∧ z.re ≤ 1
    rw [abs_div, abs_of_pos c0, div_mul_eq_mul_div, div_le_one c0, div_le_one c0]
    --> ⊢ |tn S (z.re + (cosh β - 1))| ≤ cosh (↑S * β) ∧ (|tn S (z.re + (cosh β - 1))| * cosh M ≤ cosh (↑S * β) ∨ ‖z - 1‖ ≤ ρ)
    refine ⟨abs_tn_le _ (by linarith) (by linarith), (le_total (z.re + (cosh β - 1)) 1).imp (fun h => ?_) fun h => ?_⟩
    --> h : z.re + (cosh β - 1) ≤ 1  ⊢ |tn S (z.re + (cosh β - 1))| * cosh M ≤ cosh (↑S * β)
    · grw [abs_tn_le _ (by linarith) (h.trans cosh_zero.ge), mul_zero, cosh_zero, one_mul, cosh_le_cosh, abs_le_abs_of_nonneg M0 S1]
    --> h : 1 ≤ z.re + (cosh β - 1)  ⊢ ‖z - 1‖ ≤ ρ
    · refine le_of_sq_le_sq ?_ ρ0
      --> ⊢ ‖z - 1‖ ^ 2 ≤ ρ ^ 2
      linarith [Complex.norm_sub_one_sq_eq_of_norm_eq_one hz, cosh_eq β]
  --> x z : ι → ℂ;  ε : ℝ;  hz : ∀ (j : ι), ‖z j‖ = 1;  h : ∀ (k : ℤ), ‖∑ j, x j * z j ^ k‖ ≤ ε * rexp |↑k|
  --> ⊢ ‖∑ j, x j * ↑((fun z => tn S (z.re + (cosh β - 1)) / cosh (↑S * β)) (z j))‖ ≤ ε * (6 * rexp (ζ * M))
  have ε0 := nonneg_of_mul_nonneg_left ((norm_nonneg _).trans (h 0)) (exp_pos _)
  --> ε0 : 0 ≤ ε
  simp only [Complex.ofReal_div, ← mul_div_assoc, ← sum_div, norm_div, Complex.norm_of_nonneg c0.le]
  --> ⊢ ‖∑ i, x i * ↑(tn S ((z i).re + (cosh β - 1)))‖ / cosh (↑S * β) ≤ ε * (6 * rexp (ζ * M))
  grw [cheb (ε := ε * 2) (s := 1) hz (fun k => by grw [h, mul_assoc, ← exp_abs_le, one_mul]) (sub_nonneg.2 c1),
    le_of_abs_le (abs_tn_le (s := β + l) S (by linarith [one_le_cosh 1])
      (by simp only [cosh_eq]; linarith only [h2, exp_one_lt_d9, exp_neg_one_lt_d9])), mul_add, cosh_add_le (by positivity),
    show S * l ≤ ζ * M + l by grw [S2, add_one_mul, add_le_add_iff_right, h3]; exact le_of_eq (by field), exp_add, q3]
  --> ⊢ ε * 2 * (cosh (↑S * β) * (rexp (ζ * M) * 3)) / cosh (↑S * β) ≤ ε * (6 * rexp (ζ * M))
  exact le_of_eq (by field)

end Ch

/-- Every pass band of width `δ + γ` with margin `δ` on both sides, times `‖z - 1‖ ≤ ρ`, costs `ξ` sites per e-fold. -/
def Res (δ γ ρ ξ : ℝ) : Prop := (0 < δ ∧ δ ≤ γ ∧ 0 ≤ ξ) ∧
  ∃ κ ζ, Ch.Mom ρ ζ ∧ δ + γ ≤ 2.3 ∧ 0 ≤ κ ∧ 1 ≤ κ ^ 2 * (δ * γ) ∧ κ * (6.63 + ζ * ((δ + γ) / 2)) ≤ ξ

open Real Ch in
theorem Res.filter {δ γ ρ ξ g N R : ℝ} (h : Res δ γ ρ ξ) (g0 : δ ≤ g) (g1 : g ≤ γ) (N0 : 0 ≤ N) (hR : ξ * N + 7 ≤ R)
    (ι : Type) [Fintype ι] : ∃ F : ℂ → ℝ → ℝ, cosh N ≤ F 1 0 ∧
    (∀ z ω, ‖z‖ = 1 → (δ = γ → |F z ω| ≤ F 1 0) ∧ (|F z ω| ≤ 1 ∨ ‖z - 1‖ ≤ ρ ∧ -g < ω ∧ ω < δ + γ - g)) ∧
    ∀ (x z : ι → ℂ) (ω : ι → ℝ) (ε), 0 ≤ ε → (∀ j, ‖z j‖ = 1) →
      (∀ t (k : ℤ), ‖∑ j, x j * cis (ω j * t) * z j ^ k‖ ≤ ε * exp (6.525 * |t| - (R - |(k : ℝ)|))) →
      ‖∑ j, x j * F (z j) (ω j)‖ ≤ ε / 80 := by
  obtain ⟨⟨δ0, -⟩, κ, ζ, h, h1, κ0, h2, h3⟩ := h
  --> δ0 : 0 < δ;  κ ζ : ℝ;  h : Mom ρ ζ;  h1 : δ + γ ≤ 2.3;  κ0 : 0 ≤ κ;  h2 : 1 ≤ κ ^ 2 * (δ * γ)
  --> h3 : κ * (6.63 + ζ * ((δ + γ) / 2)) ≤ ξ
  have γ0 := δ0.trans_le (g0.trans g1)
  --> γ0 : 0 < γ
  obtain ⟨G, G1, hG, hG'⟩ := h.filter (ι := ι) (M := κ * N * ((δ + γ) / 2)) (by positivity)
  --> G : ℂ → ℝ;  G1 : G 1 = 1
  --> hG : ∀ (z : ℂ), ‖z‖ = 1 → |G z| ≤ 1 ∧ (|G z| * cosh (κ * N * ((δ + γ) / 2)) ≤ 1 ∨ ‖z - 1‖ ≤ ρ)
  --> hG' : ∀ {x z : ι → ℂ} {ε : ℝ}, (∀ (j : ι), ‖z j‖ = 1) → (∀ (k : ℤ), ‖∑ j, x j * z j ^ k‖ ≤ ε * rexp |↑k|) → ‖∑ j, x j * ↑(G (z j))‖ ≤ ε * (6 * rexp (ζ * (κ * N * ((δ + γ) / 2))))
  refine ⟨fun z ω => G z * kb ((κ * N) ^ 2 * ((ω - -g) * (δ + γ - g - ω))), ?_, fun z ω hz => ⟨?_, ?_⟩, fun x z ω ε ε0 hz h => ?_⟩
  --> ⊢ cosh N ≤ (fun z ω => G z * kb ((κ * N) ^ 2 * ((ω - -g) * (δ + γ - g - ω)))) 1 0
  all_goals simp only [G1, one_mul, abs_mul, Complex.ofReal_mul]
  --> ⊢ cosh N ≤ kb ((κ * N) ^ 2 * ((0 - -g) * (δ + γ - g - 0)))
  · refine le_kb ?_
    --> ⊢ N ^ 2 ≤ (κ * N) ^ 2 * ((0 - -g) * (δ + γ - g - 0))
    linear_combination N ^ 2 * h2 + (κ * N) ^ 2 * mul_nonneg (sub_nonneg.2 g0) (sub_nonneg.2 g1)
  --> z : ℂ;  ω : ℝ;  hz : ‖z‖ = 1  ⊢ δ = γ → |G z| * |…| ≤ kb ((κ * N) ^ 2 * ((0 - -g) * (δ + γ - g - 0)))
  · rintro rfl
    --> g1 : g ≤ δ;  h1 : δ + δ ≤ 2.3;  h2 : 1 ≤ κ ^ 2 * (δ * δ);  h3 : κ * (6.63 + ζ * ((δ + δ) / 2)) ≤ ξ
    --> γ0 : 0 < δ
    --> hG : ∀ (z : ℂ), ‖z‖ = 1 → |G z| ≤ 1 ∧ (|G z| * cosh (κ * N * ((δ + δ) / 2)) ≤ 1 ∨ ‖z - 1‖ ≤ ρ)
    --> hG' : ∀ {x z : ι → ℂ} {ε : ℝ}, (∀ (j : ι), ‖z j‖ = 1) → … → ‖∑ j, x j * ↑(G (z j))‖ ≤ ε * (6 * rexp (ζ * (κ * N * ((δ + δ) / 2))))
    --> ⊢ |G z| * |kb ((κ * N) ^ 2 * ((ω - -g) * (δ + δ - g - ω)))| ≤ kb ((κ * N) ^ 2 * ((0 - -g) * (δ + δ - g - 0)))
    grw [(hG z hz).1, one_mul, g1.antisymm g0, zero_sub, neg_neg, sub_zero, add_sub_cancel_right,
      kb_eq (u := _ * (δ * δ)) (by positivity)]
    --> ⊢ |kb ((κ * N) ^ 2 * ((ω - -δ) * (δ - ω)))| ≤ cosh √((κ * N) ^ 2 * (δ * δ))
    refine abs_kb_le ?_
    --> ⊢ (κ * N) ^ 2 * ((ω - -δ) * (δ - ω)) ≤ √((κ * N) ^ 2 * (δ * δ)) ^ 2
    rw [sq_sqrt (by positivity)]; /-> ⊢ (κ * N) ^ 2 * ((ω - -δ) * (δ - ω)) ≤ (κ * N) ^ 2 * (δ * δ) -/ linarith only [sq_nonneg (κ * N * ω)]
  --> z : ℂ;  ω : ℝ;  hz : ‖z‖ = 1
  --> ⊢ |G z| * |kb ((κ * N) ^ 2 * ((ω - -g) * (δ + γ - g - ω)))| ≤ 1 ∨ ‖z - 1‖ ≤ ρ ∧ -g < ω ∧ ω < δ + γ - g
  · refine or_and_left.2 ⟨(hG z hz).2.imp_left (le_trans ?_), (abs_kb_le_one (sq_nonneg (κ * N)) (by linarith) ω).imp_left
      (mul_le_one₀ (hG z hz).1 (abs_nonneg _))⟩
    --> ⊢ |G z| * |kb ((κ * N) ^ 2 * ((ω - -g) * (δ + γ - g - ω)))| ≤ |G z| * cosh (κ * N * ((δ + γ) / 2))
    gcongr
    --> ⊢ |kb ((κ * N) ^ 2 * ((ω - -g) * (δ + γ - g - ω)))| ≤ cosh (κ * N * ((δ + γ) / 2))
    exact abs_kb_le (by linarith only [sq_nonneg (κ * N * (ω + g - (δ + γ) / 2))])
  --> x z : ι → ℂ;  ω : ι → ℝ;  ε : ℝ;  ε0 : 0 ≤ ε;  hz : ∀ (j : ι), ‖z j‖ = 1
  --> h : ∀ (t : ℝ) (k : ℤ), ‖∑ j, x j * cis (ω j * t) * z j ^ k‖ ≤ ε * rexp (6.525 * |t| - (R - |↑k|))
  --> ⊢ ‖∑ x_1, x x_1 * (↑(G (z x_1)) * ↑(kb ((κ * N) ^ 2 * ((ω x_1 - -g) * (δ + γ - g - ω x_1)))))‖ ≤ ε / 80
  simp only [← mul_assoc (x _)]
  --> ⊢ ‖∑ x_1, x x_1 * ↑(G (z x_1)) * ↑(kb ((κ * N) ^ 2 * ((ω x_1 - -g) * (δ + γ - g - ω x_1))))‖ ≤ ε / 80
  refine (band (ε := ε * 6 * exp (ζ * (κ * N * ((δ + γ) / 2)) - R)) (s := 6.525) (M := κ * N * 6.63) (fun t => ?_) (sq_nonneg _)
    (by positivity) ?_).trans ?_
  --> t : ℝ
  --> ⊢ ‖∑ j, x j * ↑(G (z j)) * cis (ω j * t)‖ ≤ ε * 6 * rexp (ζ * (κ * N * ((δ + γ) / 2)) - R) * rexp (6.525 * |t|)
  · simp only [mul_right_comm _ _ (cis _)]
    --> ⊢ ‖∑ x_1, x x_1 * cis (ω x_1 * t) * ↑(G (z x_1))‖ ≤ …
    refine (hG' hz fun k => (h t k).trans_eq (by rw [← sub_add, exp_add, ← mul_assoc])).trans_eq ?_
    --> ⊢ ε * rexp (6.525 * |t| - R) * (6 * rexp (ζ * (κ * N * ((δ + γ) / 2)))) = …
    simp only [exp_sub]; /-> ⊢ ε * (rexp (6.525 * |t|) / rexp R) * … = ε * 6 * (rexp (ζ * (κ * N * ((δ + γ) / 2))) / rexp R) * rexp (6.525 * |t|) -/ ring
  --> ⊢ (κ * N) ^ 2 * (((δ + γ - g - -g) / 2) ^ 2 + 6.525 ^ 2) ≤ (κ * N * 6.63) ^ 2
  · grw [sub_neg_eq_add, sub_add_cancel, h1]; /-> ⊢ (κ * N) ^ 2 * ((2.3 / 2) ^ 2 + 6.525 ^ 2) ≤ (κ * N * 6.63) ^ 2 -/ linarith only [sq_nonneg (κ * N)]
  --> ⊢ ε * 6 * rexp (ζ * (κ * N * ((δ + γ) / 2)) - R) * 2 * rexp (κ * N * 6.63) ≤ ε / 80
  · grw [mul_right_comm, mul_assoc (ε * 6), ← exp_add, exp_le_exp.2 (show _ ≤ (7 : ℕ) * (-1 : ℝ) by linear_combination hR + N * h3),
      exp_nat_mul, exp_neg_one_lt_d9]
    --> ⊢ ε * 6 * 0.3678794412 ^ 7 * 2 ≤ ε / 80
    linarith only [ε0]

end Gap
end
end

section -- Gap.TrDefs
/-! The language in which the trace engine proves inequalities (owner: helper3; see docs/fine.md). -/

noncomputable section
namespace Gap.Tr
open Matrix

/-- A tensor with spin-1 legs.  Only its values on words of the right length matter. -/
abbrev Tn (ι : Type) := Word → Matrix ι ι ℝ

inductive Ex
  /-- The free tensor number `i`, which has `k` legs. -/
  | var (i k : ℕ)
  | one
  | add (a b : Ex)
  /-- The denominator of `q` may only have prime factors below 30. -/
  | smul (q : ℚ) (a : Ex)
  | mul (a b : Ex)
  /-- Exchanges the legs `i` and `i + 1`. -/
  | swap (i : ℕ) (a : Ex)
  /-- Contracts the legs `i` and `i + 1`. -/
  | cap (i : ℕ) (a : Ex)
  /-- Inserts a singlet as the legs `i` and `i + 1`. -/
  | cup (i : ℕ) (a : Ex)
  | tr (a : Ex)

def Ex.legs : Ex → ℕ
  | var _ k => k
  | one => 0
  | add a _ => a.legs
  | smul _ a => a.legs
  | mul a b => a.legs + b.legs
  | swap _ a => a.legs
  | cap _ a => a.legs - 2
  | cup _ a => a.legs + 2
  | tr a => a.legs

/-- The invariant pairing of two legs is `sg s` on `(s.rev, s)`. -/
def sg (s : Fin 3) : ℝ := if s = 1 then 1 else -1

section Legs
variable {M : Type} [AddCommGroup M] [Module ℝ M]

def swap0 (U : Word → M) : Word → M
  | s :: t :: w => U (t :: s :: w)
  | _ => 0

def cap0 (U : Word → M) : Word → M := fun w => ∑ s, sg s • U (s.rev :: s :: w)

def cup0 (U : Word → M) : Word → M
  | s :: t :: w => (if s = t.rev then sg t else 0) • U w
  | _ => 0

/-- `f` acting behind the first `i` legs. -/
def behind (f : (Word → M) → Word → M) : ℕ → (Word → M) → Word → M
  | 0, U, w => f U w
  | i + 1, U, s :: w => behind f i (fun v => U (s :: v)) w
  | _ + 1, _, [] => 0

end Legs

variable {ι : Type} [Fintype ι] [DecidableEq ι]

/-- The product, if `U` has `k` legs. -/
def tmul (k : ℕ) (U V : Tn ι) : Tn ι := fun w => U (w.take k) * V (w.drop k)

/-- The mirror image.  For one leg, `cap0 (tmul 1 (ttr A) V) w = ∑ s, (A [s])ᵀ * V (s :: w)`. -/
def ttr (U : Tn ι) : Tn ι := fun w => (w.map sg).prod • (U (w.reverse.map Fin.rev))ᵀ

def Ex.eval (env : ℕ → Tn ι) : Ex → Tn ι
  | var i _ => env i
  | one => fun _ => 1
  | add a b => a.eval env + b.eval env
  | smul q a => (q : ℝ) • a.eval env
  | mul a b => tmul a.legs (a.eval env) (b.eval env)
  | swap i a => behind swap0 i (a.eval env)
  | cap i a => behind cap0 i (a.eval env)
  | cup i a => behind cup0 i (a.eval env)
  | tr a => ttr (a.eval env)

/-- The Frobenius inner product of tensors with `k` legs. -/
def ip : ℕ → Tn ι → Tn ι → ℝ
  | 0, U, V => ∑ x, ∑ y, U [] x y * V [] x y
  | k + 1, U, V => ∑ s, ip k (fun w => U (s :: w)) (fun w => V (s :: w))

/-- A claim says that a combination of inner products is nonnegative. -/
abbrev Claim := List (ℚ × Ex × Ex)

def Claim.val (env : ℕ → Tn ι) (c : Claim) : ℝ :=
  (c.map fun t => (t.1 : ℝ) * ip t.2.1.legs (t.2.1.eval env) (t.2.2.eval env)).sum

/-- The sum over the legs of `S` acting on that leg. -/
def legSum (S : Matrix (Fin 3) (Fin 3) ℝ) : Tn ι → Tn ι
  | _, [] => 0
  | U, s :: w => ∑ t, S s t • U (t :: w) + legSum S (fun v => U (s :: v)) w

/-- The free tensors, of which number `i` has `ar[i]` legs, are SU(2) invariant.
Number 0 projects on a doublet, and number 1 is `√3` times the AKLT tensor on that doublet. -/
structure Frame (ar : List ℕ) (env : ℕ → Tn ι) : Prop where
  charge : ∃ J : ι → ℤ, ∀ i w, ar[i]? = some w.length →
    ∀ x y, env i w x y ≠ 0 → J y + w.length = J x + wt w
  ladder : ∃ J : Matrix ι ι ℝ, ∀ i w, ar[i]? = some w.length →
    legSum Problem.raise (env i) w = env i w * J - J * env i w ∧
    legSum Problem.raiseᵀ (env i) w = env i w * Jᵀ - Jᵀ * env i w
  proj_symm : (env 0 [])ᵀ = env 0 []
  proj_idem : env 0 [] * env 0 [] = env 0 []
  proj_trace : (env 0 []).trace = 2
  aklt_proj : ∀ s, env 0 [] * env 1 [s] * env 0 [] = env 1 [s]
  aklt_symm : ∀ s, ttr (env 1) [s] = env 1 [s]
  aklt : ∀ x, ∑ s, (env 1 [s])ᵀ * x * env 1 [s] =
    (2 * (env 0 [] * x).trace) • env 0 [] - env 0 [] * x * env 0 []

/-- What the engine proves from `Facts`. -/
def Holds (ar : List ℕ) (spec : List Claim) : Prop :=
  ∃ (ι : Type) (_ : Fintype ι) (_ : DecidableEq ι) (env : ℕ → Tn ι),
    Frame ar env ∧ ∀ c ∈ spec, 0 ≤ c.val env

end Gap.Tr
end
end

section -- Gap.FnMat
/-! Norms of real matrices and of families of them (helper5). -/

noncomputable section
namespace Gap.Fn
open Matrix
open scoped Matrix.Norms.L2Operator InnerProductSpace

variable {ι κ σ V : Type} [Fintype ι] [Fintype κ] [Fintype σ] [AddCommGroup V] [Module ℝ V]

def l2 (f : σ → ℝ) : ℝ := √(∑ s, f s ^ 2)

@[simp] theorem l2_nonneg (f : σ → ℝ) : 0 ≤ l2 f := Real.sqrt_nonneg _
@[simp] theorem l2_zero : l2 (fun _ : σ => 0) = 0 := by simp [l2]
theorem l2_sq (f : σ → ℝ) : l2 f ^ 2 = ∑ s, f s ^ 2 := Real.sq_sqrt (by positivity)
theorem l2_eq_norm (f : σ → ℝ) : l2 f = ‖WithLp.toLp 2 f‖ := by simp [l2, EuclideanSpace.norm_eq]
theorem l2_mono {f g : σ → ℝ} (h0 : ∀ s, 0 ≤ f s) (h : ∀ s, f s ≤ g s) : l2 f ≤ l2 g :=
  Real.sqrt_le_sqrt (Finset.sum_le_sum fun s _ => pow_le_pow_left₀ (h0 s) (h s) 2)
theorem l2_add_le (f g : σ → ℝ) : l2 (fun s => f s + g s) ≤ l2 f + l2 g := by
  simp only [l2_eq_norm]; /-> ⊢ ‖WithLp.toLp 2 fun s => f s + g s‖ ≤ ‖WithLp.toLp 2 f‖ + ‖WithLp.toLp 2 g‖ -/ exact norm_add_le (WithLp.toLp 2 f) (.toLp 2 g)
theorem l2_mul {c : ℝ} (h : 0 ≤ c) (f : σ → ℝ) : l2 (fun s => c * f s) = c * l2 f := by
  simp [l2, mul_pow, ← Finset.mul_sum, h]
theorem l2_le_mul {c : ℝ} {f g : σ → ℝ} (hc : 0 ≤ c) (h0 : ∀ s, 0 ≤ f s) (h : ∀ s, f s ≤ c * g s) : l2 f ≤ c * l2 g :=
  (l2_mono h0 h).trans_eq (l2_mul hc g)
theorem sum_mul_le_l2 (f g : σ → ℝ) : ∑ s, f s * g s ≤ l2 f * l2 g := Real.sum_mul_le_sqrt_mul_sqrt ..
theorem le_l2 (f : σ → ℝ) (s) : f s ≤ l2 f :=
  Real.le_sqrt_of_sq_le (Finset.single_le_sum (fun s _ => sq_nonneg (f s)) (Finset.mem_univ s))
theorem l2_comm (f : ι → σ → ℝ) : l2 (fun i => l2 (f i)) = l2 fun s => l2 (f · s) := by
  rw [l2, l2]; simp only [l2_sq]; /-> ⊢ √(∑ x, ∑ s, f x s ^ 2) = √(∑ x, ∑ s, f s x ^ 2) -/ rw [Finset.sum_comm]
theorem l2_rev (f : Fin 3 → ℝ) : l2 (fun s : Fin 3 => f s.rev) = l2 f := congrArg Real.sqrt (Equiv.sum_comp Fin.revPerm (f · ^ 2))

theorem seminorm_sum_le {α : Type} (p : Seminorm ℝ V) (S : Finset α) (f : α → V) : p (∑ a ∈ S, f a) ≤ ∑ a ∈ S, p (f a) :=
  Finset.le_sum_of_subadditive p (map_zero p).le (map_add_le_add p) S f

def lsum (p : Seminorm ℝ V) : Seminorm ℝ (σ → V) := .of (fun T => l2 fun s => p (T s))
  (fun _ _ => (l2_mono (by simp) fun _ => map_add_le_add ..).trans (l2_add_le ..)) fun _ _ => by simp [map_smul_eq_mul, l2_mul]

theorem lsum_apply (p : Seminorm ℝ V) (T : σ → V) : lsum p T = l2 fun s => p (T s) := rfl

abbrev Mx (ι : Type) := Matrix ι ι ℝ

/-- A matrix as a Euclidean vector. -/
def hs : Matrix ι κ ℝ →ₗ[ℝ] EuclideanSpace ℝ (ι × κ) := ⟨⟨fun x => .toLp 2 fun p => x p.1 p.2, fun _ _ => rfl⟩, fun _ _ => rfl⟩

@[simp] theorem hs_apply (x : Matrix ι κ ℝ) (p) : hs x p = x p.1 p.2 := rfl

/-- The Frobenius norm. -/
def fro : Seminorm ℝ (Matrix ι κ ℝ) := (normSeminorm ℝ _).comp hs

theorem inner_hs (x y : Matrix ι κ ℝ) : ⟪hs x, hs y⟫_ℝ = (xᵀ * y).trace := by
  rw [trace_mul_comm]; /-> ⊢ ⟪hs x, hs y⟫_ℝ = (y * xᵀ).trace -/ simp [PiLp.inner_apply, trace, mul_apply, Fintype.sum_prod_type]
theorem fro_sq_trace (x : Matrix ι κ ℝ) : fro x ^ 2 = (xᵀ * x).trace := (real_inner_self_eq_norm_sq _).symm.trans (inner_hs x x)
theorem fro_sq (x : Matrix ι κ ℝ) : fro x ^ 2 = ∑ i, ∑ j, x i j ^ 2 := by
  rw [fro_sq_trace, Finset.sum_comm]; /-> ⊢ (xᵀ * x).trace = ∑ y, ∑ x_1, x x_1 y ^ 2 -/ simp [trace, mul_apply, sq]
theorem fro_eq_l2 (x : Matrix ι κ ℝ) : fro x = l2 fun i => l2 (x i) := by rw [l2]; /-> ⊢ fro x = √(∑ s, l2 (x s) ^ 2) -/ simp [l2_sq, ← fro_sq]
@[simp] theorem fro_transpose (x : Matrix ι κ ℝ) : fro xᵀ = fro x := by rw [fro_eq_l2, fro_eq_l2]; /-> ⊢ (l2 fun i => l2 (xᵀ i)) = l2 fun i => l2 (x i) -/ exact l2_comm _
theorem fro_eq_zero {x : Matrix ι κ ℝ} : fro x = 0 ↔ x = 0 := by simp [fro, PiLp.ext_iff, ← Matrix.ext_iff]
theorem abs_trace_le (x : Matrix ι κ ℝ) (y : Matrix κ ι ℝ) : |(x * y).trace| ≤ fro x * fro y := by
  rw [← fro_transpose x]; /-> ⊢ |(x * y).trace| ≤ fro xᵀ * fro y -/ exact (congrArg _ (inner_hs xᵀ y)).ge.trans (abs_real_inner_le_norm ..)

variable [DecidableEq ι]

theorem l2_mulVec_le (x : Matrix κ ι ℝ) (v : ι → ℝ) : l2 (x *ᵥ v) ≤ ‖x‖ * l2 v := by
  rw [l2_eq_norm, l2_eq_norm]; /-> ⊢ ‖WithLp.toLp 2 (x *ᵥ v)‖ ≤ ‖x‖ * ‖WithLp.toLp 2 v‖ -/ exact l2_opNorm_mulVec x (.toLp 2 v)
theorem norm_le_of_l2 {x : Matrix κ ι ℝ} {c : ℝ} (hc : 0 ≤ c) (h : ∀ v, l2 (x *ᵥ v) ≤ c * l2 v) : ‖x‖ ≤ c := by
  simp only [l2_eq_norm] at h; rw [l2_opNorm_def]; /-> h : ∀ (v : ι → ℝ), ‖WithLp.toLp 2 (x *ᵥ v)‖ ≤ c * ‖WithLp.toLp 2 v‖  ⊢ ‖(toEuclideanLin ≪≫ₗ LinearMap.toContinuousLinearMap) x‖ ≤ c -/ exact ContinuousLinearMap.opNorm_le_bound _ hc fun v => h v
theorem opnorm_transpose [DecidableEq κ] (x : Matrix ι κ ℝ) : ‖xᵀ‖ = ‖x‖ := l2_opNorm_conjTranspose x
theorem fro_mul_le (x : Matrix κ ι ℝ) (y : Matrix ι σ ℝ) : fro (x * y) ≤ ‖x‖ * fro y := by
  rw [← fro_transpose, ← fro_transpose y, fro_eq_l2, fro_eq_l2]
  --> ⊢ (l2 fun i => l2 ((x * y)ᵀ i)) ≤ ‖x‖ * l2 fun i => l2 (yᵀ i)
  exact l2_le_mul (norm_nonneg _) (by simp) fun s => l2_mulVec_le x (yᵀ s)
theorem fro_mul_le' [DecidableEq σ] (x : Matrix κ ι ℝ) (y : Matrix ι σ ℝ) : fro (x * y) ≤ fro x * ‖y‖ := by
  simpa [← transpose_mul, opnorm_transpose, mul_comm] using fro_mul_le yᵀ xᵀ
theorem norm_le_fro (x : Matrix κ ι ℝ) : ‖x‖ ≤ fro x := by
  refine norm_le_of_l2 (by simp) fun v => le_of_sq_le_sq ?_ (mul_nonneg (by simp) (by simp))
  --> v : ι → ℝ  ⊢ l2 (x *ᵥ v) ^ 2 ≤ (fro x * l2 v) ^ 2
  rw [mul_pow, l2_sq, l2_sq, fro_sq, Finset.sum_mul]
  --> ⊢ ∑ s, (x *ᵥ v) s ^ 2 ≤ ∑ i, (∑ j, x i j ^ 2) * ∑ s, v s ^ 2
  exact Finset.sum_le_sum fun i _ => Finset.sum_mul_sq_le_sq_mul_sq ..

/-- The matrices `T s` on top of each other. -/
def stack : (σ → Mx ι) →ₗ[ℝ] Matrix (σ × ι) ι ℝ := ⟨⟨fun T => .of fun p => T p.1 p.2, fun _ _ => rfl⟩, fun _ _ => rfl⟩

@[simp] theorem stack_apply (T : σ → Mx ι) (p) : stack T p = T p.1 p.2 := rfl

def cnorm : Seminorm ℝ (σ → Mx ι) := (normSeminorm ℝ _).comp stack

/-- The transfer operator on left environments, with `S` in the bra and `T` in the ket. -/
def tf (S T : σ → Mx ι) : Mx ι →ₗ[ℝ] Mx ι :=
  ⟨⟨fun x => ∑ s, (S s)ᵀ * (x * T s), by simp [mul_add, add_mul, Finset.sum_add_distrib]⟩, by simp [Finset.smul_sum]⟩

variable (S T : σ → Mx ι) (x : Mx ι)

theorem tf_apply : tf S T x = ∑ s, (S s)ᵀ * (x * T s) := rfl
theorem stack_con : (stack S)ᵀ * stack T = ∑ s, (S s)ᵀ * T s := by
  ext; /-> i✝ j✝ : ι  ⊢ ((stack S)ᵀ * stack T) i✝ j✝ = (∑ s, (S s)ᵀ * T s) i✝ j✝ -/ simp [mul_apply, Matrix.sum_apply, Fintype.sum_prod_type]
theorem cnorm_sq : cnorm T ^ 2 = ‖∑ s, (T s)ᵀ * T s‖ := by rw [← stack_con, sq]; /-> ⊢ cnorm T * cnorm T = ‖(stack T)ᵀ * stack T‖ -/ exact (l2_opNorm_conjTranspose_mul_self _).symm
theorem fro_stack : fro (stack T) = lsum fro T := by
  rw [← sq_eq_sq₀ (by simp) (by simp)]; /-> ⊢ fro (stack T) ^ 2 = (lsum fro) T ^ 2 -/ simp [lsum_apply, l2_sq, fro_sq_trace, stack_con]
theorem lsum_mul_le : lsum fro (fun s => T s * x) ≤ cnorm T * fro x := by rw [← fro_stack]; /-> ⊢ fro (stack fun s => T s * x) ≤ cnorm T * fro x -/ exact fro_mul_le (stack T) x
theorem cnorm_mul_le : cnorm (fun s => x * T s) ≤ ‖x‖ * cnorm T := by
  have (T : σ → Mx ι) (v) : l2 (stack T *ᵥ v) = l2 fun s => l2 (T s *ᵥ v) := by
    rw [l2, l2]; simp only [l2_sq, Fintype.sum_prod_type]; /-> ⊢ √(∑ x, ∑ y, (stack T *ᵥ v) (x, y) ^ 2) = √(∑ x, ∑ s, (T x *ᵥ v) s ^ 2) -/ rfl
  refine norm_le_of_l2 (by positivity) fun v => le_trans (b := ‖x‖ * l2 (stack T *ᵥ v)) ?_ (by grw [l2_mulVec_le, mul_assoc]; /-> v : ι → ℝ  ⊢ ‖x‖ * (‖stack T‖ * l2 v) ≤ ‖x‖ * (cnorm T * l2 v) -/ rfl)
  --> v : ι → ℝ  ⊢ l2 ((stack fun s => x * T s) *ᵥ v) ≤ ‖x‖ * l2 (stack T *ᵥ v)
  simp only [this, ← mulVec_mulVec]
  --> ⊢ (l2 fun s => l2 (x *ᵥ T s *ᵥ v)) ≤ ‖x‖ * l2 fun s => l2 (T s *ᵥ v)
  exact l2_le_mul (norm_nonneg _) (by simp) fun s => l2_mulVec_le ..

variable [DecidableEq σ]

theorem fro_con_le : fro (∑ s, (S s)ᵀ * T s) ≤ cnorm S * lsum fro T := by
  grw [← stack_con, fro_mul_le, opnorm_transpose, fro_stack]; /-> ⊢ ‖stack S‖ * (lsum fro) T ≤ cnorm S * (lsum fro) T -/ rfl
theorem norm_con_le : ‖∑ s, (S s)ᵀ * T s‖ ≤ cnorm S * cnorm T := by grw [← stack_con, l2_opNorm_mul, opnorm_transpose]; /-> ⊢ ‖stack S‖ * ‖stack T‖ ≤ cnorm S * cnorm T -/ rfl
theorem norm_tf_le : ‖tf S T x‖ ≤ cnorm S * (‖x‖ * cnorm T) := by grw [tf_apply, norm_con_le, cnorm_mul_le]

end Gap.Fn
end
end

section -- Gap.FnTrace
/-! Inner products of ring states are traces of transfer operators (helper5). -/

noncomputable section
namespace Gap.Fn
open Matrix
open scoped Matrix.Norms.L2Operator

variable {ι α R 𝕜 : Type} [Fintype ι] [DecidableEq ι] [CommRing R] [RCLike 𝕜]

/-- The trace of an operator on matrices. -/
def optr (F : Matrix ι ι R → Matrix ι ι R) : R := ∑ a, ∑ b, F (single a b 1) a b

theorem sum_star_trace_mul [StarRing R] (S : Finset α) (U V : α → Matrix ι ι R) :
    ∑ w ∈ S, star (U w).trace * (V w).trace = optr fun x => ∑ w ∈ S, (U w)ᴴ * (x * V w) := by
  simp only [optr, Matrix.sum_apply, Finset.sum_comm (t := S), trace, star_sum, Finset.sum_mul_sum]
  --> ⊢ ∑ w ∈ S, ∑ i, ∑ j, star ((U w).diag i) * (V w).diag j = ∑ y ∈ S, ∑ x, ∑ x_1, ((U y)ᴴ * (single x x_1 1 * V y)) x x_1
  simp [mul_apply, single_apply, ite_and]

theorem norm_entry_le (x : Matrix ι ι 𝕜) (a b) : ‖x a b‖ ≤ ‖x‖ := by
  simpa using (PiLp.norm_apply_le _ a).trans (l2_opNorm_mulVec x (.single b 1))

theorem norm_single_le (a b : ι) : ‖single a b (1 : 𝕜)‖ ≤ 1 := by
  have := l2_opNorm_conjTranspose_mul_self (single a b (1 : 𝕜))
  --> this : ‖(single a b 1)ᴴ * single a b 1‖ = ‖single a b 1‖ * ‖single a b 1‖
  rw [conjTranspose_single, single_mul_single_same, ← diagonal_single, l2_opNorm_diagonal, Pi.norm_single] at this
  --> this : ‖star 1 * 1‖ = ‖single a b 1‖ * ‖single a b 1‖
  simp at this; /-> this : 1 = ‖single a b 1‖ * ‖single a b 1‖ -/ nlinarith

theorem norm_optr_sub_le {F : Matrix ι ι 𝕜 → Matrix ι ι 𝕜} {y l : Matrix ι ι 𝕜} {c : ℝ}
    (h : ∀ x, ‖x‖ ≤ 1 → ‖F x - (x * y).trace • l‖ ≤ c) : ‖optr F - (l * y).trace‖ ≤ Fintype.card ι ^ 2 * c := by
  have : optr F - (l * y).trace = optr fun x => F x - (x * y).trace • l := by
    simp [optr, trace_single_mul]; /-> ⊢ (l * y).trace = ∑ x, ∑ x_1, y x_1 x * l x x_1 -/ simp [trace, mul_apply, mul_comm]
  rw [this]
  --> ⊢ ‖optr fun x => F x - (x * y).trace • l‖ ≤ ↑(Fintype.card ι) ^ 2 * c
  refine (norm_sum_le_of_le _ fun a _ => norm_sum_le_of_le _ fun b _ => (norm_entry_le ..).trans (h _ (norm_single_le a b))).trans ?_
  --> ⊢ ∑ b, ∑ b, c ≤ ↑(Fintype.card ι) ^ 2 * c
  simp [sq, mul_assoc]

theorem tf_pow (A : Fin 3 → Mx ι) (n : ℕ) (x) : (tf A A ^ n) x = ∑ w ∈ words n, (w.map A).prodᵀ * (x * (w.map A).prod) := by
  induction n generalizing x with
  --> ⊢ (tf A A ^ 0) x = ∑ w ∈ words 0, (List.map A w).prodᵀ * (x * (List.map A w).prod)
  | zero => simp
  --> h : ∀ (x : Mx ι), (tf A A ^ n) x = ∑ w ∈ words n, (List.map A w).prodᵀ * (x * (List.map A w).prod)
  --> ⊢ (tf A A ^ (n + 1)) x = ∑ w ∈ words (n + 1), (List.map A w).prodᵀ * (x * (List.map A w).prod)
  | succ n h => rw [pow_succ, Module.End.mul_apply, tf_apply, map_sum]; /-> ⊢ ∑ x_1, (tf A A ^ n) ((A x_1)ᵀ * (x * A x_1)) = … -/ simp [h, sum_words_succ, mul_assoc]

theorem ring_formula [Fintype α] [DecidableEq α] {A : Fin 3 → Mx ι} {l r : Mx ι} {n : ℕ} {ε : ℝ}
    (h : ∀ x, ‖x‖ ≤ 1 → ‖(tf A A ^ n) x - (x * r).trace • l‖ ≤ ε) (G G' : α → Mx ι) :
    |∑ u, ∑ w ∈ words n, (G u * (w.map A).prod).trace * (G' u * (w.map A).prod).trace - (tf G G' l * r).trace| ≤
      Fintype.card ι ^ 2 * (cnorm G * (ε * cnorm G')) := by
  refine le_trans (le_of_eq ?_) (norm_optr_sub_le (F := fun x => tf G G' ((tf A A ^ n) x)) (y := r) (l := tf G G' l) fun x hx => by
    --> x : Matrix ι ι ℝ;  hx : ‖x‖ ≤ 1
    --> ⊢ ‖(tf G G') ((tf A A ^ n) x) - (x * r).trace • (tf G G') l‖ ≤ cnorm G * (ε * cnorm G')
    grw [← map_smul, ← map_sub, norm_tf_le, h x hx])
  --> ⊢ … = ‖(optr fun x => (tf G G') ((tf A A ^ n) x)) - ((tf G G') l * r).trace‖
  have := sum_star_trace_mul (.univ ×ˢ words n) (fun p => (p.2.map A).prod * G p.1) fun p => (p.2.map A).prod * G' p.1
  --> this : ∑ w ∈ Finset.univ ×ˢ words n, star ((List.map A w.2).prod * G w.1).trace * ((List.map A w.2).prod * G' w.1).trace = optr fun x => ∑ w ∈ Finset.univ ×ˢ words n, ((List.map A w.2).prod * G w.1)ᴴ * (x * ((List.map A w.2).prod * G' w.1))
  congr 2
  --> ⊢ … = optr fun x => (tf G G') ((tf A A ^ n) x)
  simpa [Finset.sum_product, trace_mul_comm (List.prod _), tf_apply G, tf_pow, Finset.mul_sum, Finset.sum_mul, mul_assoc] using this

end Gap.Fn
end
end

section -- Gap.FnJet
/-! Jets: one magnon in the ket (`t`) and one in the bra (`s`), each with a spin index (helper5). -/

noncomputable section
namespace Gap.Fn
open Matrix Tr

/-- `c + ∑ t g • t_g + ∑ s g • s_g + e • ε`, where `s_g t_g = ε`, all other products vanish, and `star t_g = s_g`. -/
@[ext] structure J (V : Type) where
  c : V
  (t s : Fin 3 → V)
  e : V

variable {U V W α ι : Type}

namespace J

@[simps] def map (f : U → V) (x : J U) : J V := ⟨f x.c, fun g => f (x.t g), fun g => f (x.s g), f x.e⟩
@[simps] def zip (f : U → V → W) (x : J U) (y : J V) : J W :=
  ⟨f x.c y.c, fun g => f (x.t g) (y.t g), fun g => f (x.s g) (y.s g), f x.e y.e⟩
@[simps -fullyApplied] def pi (f : α → J V) : J (α → V) :=
  ⟨fun a => (f a).c, fun g a => (f a).t g, fun g a => (f a).s g, fun a => (f a).e⟩
@[simps] def flip (x : J V) : J V := ⟨x.c, x.s, x.t, x.e⟩

variable [AddCommGroup W] [Module ℝ W]

@[simps] def const (a : W) : J W := ⟨a, fun _ => 0, fun _ => 0, 0⟩
/-- The Leibniz rule. -/
@[simps] def conv (m : U → V → W) (x : J U) (y : J V) : J W :=
  ⟨m x.c y.c, fun g => m x.c (y.t g) + m (x.t g) y.c, fun g => m x.c (y.s g) + m (x.s g) y.c,
    m x.c y.e + m x.e y.c + (∑ g, m (x.s g) (y.t g) + ∑ g, m (x.t g) (y.s g))⟩
/-- Moving the origin by `n` sites. -/
@[simps] def par (n : ℕ) (x : J W) : J W := ⟨x.c, fun g => (-1 : ℝ) ^ n • x.t g, fun g => (-1 : ℝ) ^ n • x.s g, x.e⟩
@[simps] def der (x : J W) : J W := ⟨0, x.t, fun g => -x.s g, 0⟩
@[simps] def mu (x : J W) : J W := ⟨x.c, fun g => sg g • x.t g.rev, fun g => sg g • x.s g.rev, x.e⟩
@[simps] def scale (a b : ℝ) (x : J W) : J W := ⟨a • x.c, fun g => a • x.t g, fun g => a • x.s g, a • x.e + b • x.c⟩

end J

/-- The even scalars `c + e • ε`. -/
@[ext] structure Du where
  (c e : ℝ)

local macro "ring_laws " t:tactic : tactic => `(tactic| refine' {
    nsmul := nsmulRec, zsmul := zsmulRec, sub := (· - ·), natCast := Nat.unaryCast, intCast := @Int.castDef _ ⟨Nat.unaryCast⟩ _,
    npow := npowRec, sub_eq_add_neg := _, .. } <;> intros <;> first | rfl | $t:tactic)

namespace Du

@[simps zero_c zero_e] instance zero : Zero Du := ⟨⟨0, 0⟩⟩
@[simps one_c one_e] instance one : One Du := ⟨⟨1, 0⟩⟩
@[simps add_c add_e] instance add : Add Du := ⟨fun x y => ⟨x.c + y.c, x.e + y.e⟩⟩
@[simps sub_c sub_e] instance sub : Sub Du := ⟨fun x y => ⟨x.c - y.c, x.e - y.e⟩⟩
@[simps neg_c neg_e] instance neg : Neg Du := ⟨fun x => ⟨-x.c, -x.e⟩⟩
@[simps mul_c mul_e] instance mul : Mul Du := ⟨fun x y => ⟨x.c * y.c, x.c * y.e + x.e * y.c⟩⟩
@[simps inv_c inv_e] instance inv : Inv Du := ⟨fun x => ⟨x.c⁻¹, -x.e / x.c ^ 2⟩⟩
@[simps smul_c smul_e] instance smul : SMul ℝ Du := ⟨fun a x => ⟨a * x.c, a * x.e⟩⟩

instance commRing : CommRing Du := by ring_laws (ext <;> simp <;> ring)
instance module : Module ℝ Du := by apply Module.ofMinimalAxioms <;> intros <;> ext <;> simp <;> ring
instance algebra : Algebra ℝ Du := by apply Algebra.ofModule <;> intros <;> ext <;> simp <;> ring

theorem inv_mul {x : Du} (h : x.c ≠ 0) : x⁻¹ * x = 1 := by ext <;> simp <;> field

@[simp] theorem sum_cmp (S : Finset α) (f : α → Du) :
    (∑ a ∈ S, f a).c = ∑ a ∈ S, (f a).c ∧ (∑ a ∈ S, f a).e = ∑ a ∈ S, (f a).e := by
  induction S using Finset.cons_induction <;> simp [*]

end Du

namespace J
variable {R : Type} [Ring R]

@[simps! zero_c zero_t zero_s zero_e] instance zero : Zero (J R) := ⟨.const 0⟩
@[simps! one_c one_t one_s one_e] instance one : One (J R) := ⟨.const 1⟩
@[simps! add_c add_t add_s add_e] instance add : Add (J R) := ⟨.zip (· + ·)⟩
@[simps! sub_c sub_t sub_s sub_e] instance sub : Sub (J R) := ⟨.zip (· - ·)⟩
@[simps! neg_c neg_t neg_s neg_e] instance neg : Neg (J R) := ⟨.map (-·)⟩
@[simps! mul_c mul_t mul_s mul_e] instance mul : Mul (J R) := ⟨.conv (· * ·)⟩

instance ring : Ring (J R) := by ring_laws (ext <;> simp [Fin.sum_univ_three, mul_add, add_mul, mul_assoc] <;> abel)

@[simp] theorem sum_cmp (S : Finset α) (f : α → J R) : (∑ a ∈ S, f a).c = ∑ a ∈ S, (f a).c ∧ (∑ a ∈ S, f a).e = ∑ a ∈ S, (f a).e ∧
    ∀ g, (∑ a ∈ S, f a).t g = ∑ a ∈ S, (f a).t g ∧ (∑ a ∈ S, f a).s g = ∑ a ∈ S, (f a).s g := by
  induction S using Finset.cons_induction <;> simp [*]

@[simps! star_c star_t star_s star_e] instance conj [StarRing R] : Star (J R) := ⟨fun x => x.flip.map star⟩

instance starRing [StarRing R] : StarRing (J R) := by
  refine' { star := star, star_involutive := fun _ => _, .. } <;> intros <;> ext <;> simp <;> abel

variable [Algebra ℝ R]

@[simps! smul_c smul_t smul_s smul_e] instance smul : SMul ℝ (J R) := ⟨fun a => .map (a • ·)⟩
instance dsmul : SMul Du (J R) := ⟨fun a => .scale a.c a.e⟩

@[simp] theorem dsmul_cmp (a : Du) (x : J R) : (a • x).c = a.c • x.c ∧ (a • x).e = a.c • x.e + a.e • x.c ∧
    ∀ g, (a • x).t g = a.c • x.t g ∧ (a • x).s g = a.c • x.s g := ⟨rfl, rfl, fun _ => ⟨rfl, rfl⟩⟩

instance module : Module ℝ (J R) := by apply Module.ofMinimalAxioms <;> intros <;> ext <;> simp <;> module
instance dmodule : Module Du (J R) := by apply Module.ofMinimalAxioms <;> intros <;> ext <;> simp <;> module
instance algebra : Algebra ℝ (J R) := by apply Algebra.ofModule <;> intros <;> ext <;> simp [Finset.smul_sum]
instance dalgebra : Algebra Du (J R) := by
  apply Algebra.ofModule <;> intros <;> ext <;> simp [Finset.smul_sum, mul_add, add_mul] <;> abel
instance tower : IsScalarTower ℝ Du (J R) := ⟨by intros; /-> x✝ : ℝ;  y✝ : Du;  z✝ : J R  ⊢ (x✝ • y✝) • z✝ = x✝ • y✝ • z✝ -/ ext <;> simp [mul_smul]⟩
instance starModule [StarRing R] [StarModule ℝ R] : StarModule ℝ (J R) := ⟨by intros; /-> r✝ : ℝ;  a✝ : J R  ⊢ star (r✝ • a✝) = star r✝ • star a✝ -/ ext <;> simp⟩
instance finite [Module.Finite ℝ R] : Module.Finite ℝ (J R) :=
  .of_injective (⟨⟨fun x : J R => (x.c, x.t, x.s, x.e), fun _ _ => rfl⟩, fun _ _ => rfl⟩ : _ →ₗ[ℝ] _) fun _ _ h => by
    --> ⊢ x✝¹ = x✝
    simpa [J.ext_iff] using (id h : (_, _, _, _) = (_, _, _, _))

end J

section
variable {R : Type} [Ring R] [Algebra ℝ R] (x y : J R) (a b : R) (n m : ℕ)

def sh : Module.End Du (J R) := by refine ⟨⟨J.par n, ?_⟩, ?_⟩ <;> intros <;> ext <;> simp [smul_smul, mul_comm]
def der : Module.End Du (J R) := by refine ⟨⟨J.der, ?_⟩, ?_⟩ <;> intros <;> ext <;> simp [add_comm]
@[simps!] def cst : J R := .const a

@[simp] theorem sh_cmp : (sh n x).c = x.c ∧ (sh n x).e = x.e ∧
    ∀ g, (sh n x).t g = (-1 : ℝ) ^ n • x.t g ∧ (sh n x).s g = (-1 : ℝ) ^ n • x.s g := ⟨rfl, rfl, fun _ => ⟨rfl, rfl⟩⟩
@[simp] theorem der_cmp : (der x).c = 0 ∧ (der x).e = 0 ∧ ∀ g, (der x).t g = x.t g ∧ (der x).s g = -x.s g :=
  ⟨rfl, rfl, fun _ => ⟨rfl, rfl⟩⟩

@[simp] theorem cst_one : cst (1 : R) = 1 := rfl
theorem cst_mul : cst (a * b) = cst a * cst b := by ext <;> simp
@[simp] theorem sh_mul : sh n (x * y) = sh n x * sh n y := by ext <;> simp [smul_smul, ← mul_pow]
@[simp] theorem sh_one : sh n (1 : J R) = 1 := by ext <;> simp
@[simp] theorem sh_sh : sh n (sh m x) = sh (n + m) x := by ext <;> simp [pow_add, mul_smul]
theorem sh_even {n} (h : Even n) : sh n x = x := by ext <;> simp [h]
@[simp] theorem sh_zero : sh 0 x = x := sh_even x .zero
@[simp] theorem sh_twice : sh (n + m + m) x = sh n x := by rw [add_assoc, ← sh_sh, sh_even x ⟨m, rfl⟩]
@[simp] theorem sh_two : sh (n + 2) x = sh n x := sh_twice x n 1
@[simp] theorem sh_cst : sh n (cst a) = cst a := by ext <;> simp
@[simp] theorem der_mul : der (x * y) = der x * y + x * der y := by ext <;> simp <;> abel
@[simp] theorem der_sh : der (sh n x) = sh n (der x) := by ext <;> simp
@[simp] theorem der_cst : der (cst a) = 0 := by ext <;> simp

variable [StarRing R] [StarModule ℝ R]

@[simp] theorem star_dsmul (a : Du) : star (a • x) = a • star x := by ext <;> simp
@[simp] theorem star_cst : star (cst a) = cst (star a) := by ext <;> simp
@[simp] theorem star_sh : star (sh n x) = sh n (star x) := by ext <;> simp
@[simp] theorem star_der : star (der x) = -der (star x) := by ext <;> simp

end

@[simp] theorem sg_flip (s : Fin 3) : sg s.rev = sg s := by fin_cases s <;> rfl
@[simp] theorem sg_mul_sg (s) : sg s * sg s = 1 := by unfold sg; /-> ⊢ ((if s = 1 then 1 else -1) * if s = 1 then 1 else -1) = 1 -/ split <;> simp
@[simp] theorem abs_sg (s) : |sg s| = 1 := by unfold sg; /-> ⊢ |if s = 1 then 1 else -1| = 1 -/ split <;> simp
theorem sum_flip [AddCommMonoid V] (f : Fin 3 → V) : ∑ s : Fin 3, f s.rev = ∑ s, f s := Equiv.sum_comp Fin.revPerm f

abbrev Jet := J ℝ
abbrev JM (ι : Type) := J (Mx ι)

variable [Fintype ι] [DecidableEq ι] (x y : JM ι) (a : Mx ι) (n : ℕ)

/-- The mirror image. -/
def mir : Module.End Du (JM ι) := by
  refine ⟨⟨fun x => x.mu.map star, ?_⟩, ?_⟩ <;> intros <;> ext : 2 <;> simp [smul_smul, mul_comm]

/-- The even part of the trace. -/
def etr : JM ι →ₗ[Du] Du := by refine ⟨⟨fun x => ⟨x.c.trace, x.e.trace⟩, ?_⟩, ?_⟩ <;> intros <;> ext <;> simp

theorem jext {x y : J V} (c : x.c = y.c) (t : ∀ g, x.t g = y.t g) (s : ∀ g, x.s g = y.s g) (e : x.e = y.e) : x = y :=
  J.ext c (funext t) (funext s) e

@[simp] theorem mir_cmp : (mir x).c = star x.c ∧ (mir x).e = star x.e ∧
    ∀ g, (mir x).t g = sg g • star (x.t g.rev) ∧ (mir x).s g = sg g • star (x.s g.rev) := ⟨rfl, rfl, fun _ => ⟨rfl, rfl⟩⟩
@[simp] theorem etr_cmp : (etr x).c = x.c.trace ∧ (etr x).e = x.e.trace := ⟨rfl, rfl⟩

theorem star_mx : star a = aᵀ := rfl
@[simp] theorem mir_mul : mir (x * y) = mir y * mir x := by
  apply jext <;> simp [smul_smul, Fin.sum_univ_three] <;> intros <;> abel
@[simp] theorem mir_mir : mir (mir x) = x := by apply jext <;> simp [smul_smul]
@[simp] theorem mir_sh : mir (sh n x) = sh n (mir x) := by apply jext <;> simp [smul_smul, mul_comm]
@[simp] theorem mir_der : mir (der x) = der (mir x) := by apply jext <;> simp
@[simp] theorem mir_star : mir (star x) = star (mir x) := rfl
@[simp] theorem mir_cst : mir (cst a) = cst (star a) := by apply jext <;> simp

theorem etr_comm : etr (x * y) = etr (y * x) := by
  ext <;> simp [trace_mul_comm x.c, trace_mul_comm x.e, trace_mul_comm (x.t _), trace_mul_comm (x.s _), add_comm]
@[simp] theorem etr_sh : etr (sh n x) = etr x := rfl
@[simp] theorem etr_mir : etr (mir x) = etr x := rfl
theorem etr_star : etr (star x) = etr x := rfl
theorem etr_der : etr (der x) = 0 := by ext <;> simp

end Gap.Fn
end
end

section -- Gap.FnTen
/-! Jets of tensors, their transfer operators, and the mirror (helper5). -/

noncomputable section
namespace Gap.Fn
open Matrix Tr Asm Finset

variable {ι : Type} [Fintype ι] [DecidableEq ι]

/-- The sign of a magnon refers to the first leg. -/
abbrev JT (ι : Type) := Word → JM ι
abbrev JE (ι : Type) [Fintype ι] [DecidableEq ι] := Module.End Du (JM ι)

variable (u : Du) (n m : ℕ) (A X S T S' T' : JT ι) (x y : JM ι) (C : Mx ι) (e w : ℝ)

def wmul : JT ι := fun w => S (w.take n) * sh n (T (w.drop n))
def wmir : JT ι := fun w => (w.map sg).prod • sh w.length (mir (S (w.reverse.map Fin.rev)))
def con : JT ι := fun w => u • sh 1 (∑ s, star (S [s]) * T (s :: w))
def lmul : JT ι := fun w => x * S w
def cen : JT ι := fun w => S w * cst C
def prodw : JT ι
  | [] => 1
  | s :: w => A [s] * sh 1 (prodw w)
def bnd : JT ι := swap0 T - (4 / 5 : ℝ) • cup0 (cap0 T) + (1 / 5 : ℝ) • T
def resid : JT ι := bnd (prodw A) - e • prodw A - (w / 2) • (der ∘ prodw A) + wmul 1 X A - wmul 1 A X
def wip : Du := ∑ w ∈ words n, etr (star (S w) * T w)

/-- The transfer operator across `n` sites, each of weight `u`, with `S` in the bra and `T` in the ket. -/
def TW : JE ι := by
  refine ⟨⟨fun x => u ^ n • sh n (∑ w ∈ words n, star (S w) * (x * T w)), ?_⟩, ?_⟩
  --> ⊢ ∀ (x y : JM ι), u ^ n • (sh n) (∑ w ∈ words n, star (S w) * ((x + y) * T w)) = u ^ n • (sh n) (∑ w ∈ words n, star (S w) * (x * T w)) + u ^ n • (sh n) (∑ w ∈ words n, star (S w) * (y * T w))
  · simp [mul_add, add_mul, sum_add_distrib]
  --> ⊢ ∀ (m : Du) (x : JM ι), { toFun := fun x => u ^ n • (sh n) (∑ w ∈ words n, star (S w) * (x * T w)), map_add' := ⋯ }.toFun (m • x) = (RingHom.id Du) m • { toFun := fun x => u ^ n • (sh n) (∑ w ∈ words n, star (S w) * (x * T w)), map_add' := ⋯ }.toFun x
  · simp [← smul_sum, smul_comm (u ^ n)]

abbrev TE := TW u 1 A A
abbrev TR := TW u 2 (prodw A)
def skew : JE ι := TW u 1 A X - TW u 1 X A + (w / 2) • (TE u A * der + der * TE u A)

theorem TW_apply : TW u n S T x = u ^ n • sh n (∑ w ∈ words n, star (S w) * (x * T w)) := rfl
theorem skew_apply : skew u A X w x = TW u 1 A X x - TW u 1 X A x + (w / 2) • (TE u A (der x) + der (TE u A x)) := rfl

theorem sum_pairs : ∑ w ∈ words 2, T w = ∑ t, ∑ s, T [s, t] := by rw [sum_words_two, sum_comm]

theorem bnd_apply (s t) : bnd T [s, t] = ∑ a, ∑ b, Problem.bond (s, t) (a, b) • T [a, b] := by
  fin_cases s <;> fin_cases t <;>
    simp [bnd, swap0, cup0, cap0, bond_eq, bond5, cupcap, Fin.sum_univ_three, sg] <;> module

theorem wmul_assoc : wmul (n + m) (wmul n S T) A = wmul n S (wmul m T A) := by
  ext1 w; /-> w : Word  ⊢ wmul (n + m) (wmul n S T) A w = wmul n S (wmul m T A) w -/ simp [wmul, mul_assoc, List.take_take, List.drop_take]

theorem prodw_append (v w) : prodw A (v ++ w) = prodw A v * sh v.length (prodw A w) := by
  induction v <;> simp [prodw, *, mul_assoc, add_comm]

@[simp] theorem wmul_prodw : wmul n (prodw A) (prodw A) = prodw A := by
  ext1 w
  --> w : Word  ⊢ wmul n (prodw A) (prodw A) w = prodw A w
  rcases le_total n w.length with h | h
  --> h : n ≤ List.length w
  · simpa [h, wmul] using (prodw_append A (w.take n) (w.drop n)).symm
  --> h : List.length w ≤ n
  · simp [wmul, List.take_of_length_le h, List.drop_of_length_le h, prodw]

theorem con_wmul : con u A (wmul (n + 1) S T) = wmul n (con u A S) T := by
  ext1 w; /-> w : Word  ⊢ con u A (wmul (n + 1) S T) w = wmul n (con u A S) T w -/ simp [con, wmul, Finset.sum_mul, mul_assoc, add_comm 1]

theorem lmul_wmul : lmul (wmul n S T) x = wmul n (lmul S x) T := funext fun _ => (mul_assoc ..).symm

theorem TW_wmul : TW u (n + m) (wmul n S S') (wmul n T T') = TW u m S' T' * TW u n S T := by
  ext1 x
  --> x : JM ι  ⊢ (TW u (n + m) (wmul n S S') (wmul n T T')) x = (TW u m S' T' * TW u n S T) x
  simp only [Module.End.mul_apply, TW_apply u n, map_sum, map_smul]
  --> ⊢ … = u ^ n • ∑ x_1 ∈ words n, (TW u m S' T') ((sh n) (star (S x_1) * (x * T x_1)))
  rw [TW_apply, sum_words_add, map_sum, pow_add, mul_smul, smul_sum]
  --> ⊢ u ^ n • ∑ x_1 ∈ words n, u ^ m • (sh (n + m)) (∑ v ∈ words m, star (wmul n S S' (x_1 ++ v)) * (x * wmul n T T' (x_1 ++ v))) = …
  exact congrArg _ (sum_words_congr fun v hv => by simp [TW_apply, wmul, hv, mul_assoc, add_comm n])

theorem TW_prodw : TW u n (prodw A) (prodw A) = TE u A ^ n := by
  induction n with
  --> ⊢ TW u 0 (prodw A) (prodw A) = TE u A ^ 0
  | zero => ext1; /-> x✝ : JM ι  ⊢ (TW u 0 (prodw A) (prodw A)) x✝ = (TE u A ^ 0) x✝ -/ simp [TW_apply, prodw]
  --> h : TW u n (prodw A) (prodw A) = TE u A ^ n  ⊢ TW u (n + 1) (prodw A) (prodw A) = TE u A ^ (n + 1)
  | succ n h => rw [← wmul_prodw n, TW_wmul, h, pow_succ']; congr 1; ext1; /-> x✝ : JM ι  ⊢ (TW u 1 (prodw A) (prodw A)) x✝ = (TE u A) x✝ -/ simp [TW_apply, prodw, sum_words_one]

@[simp] theorem TW_adj : star (TW u n S T x) = TW u n T S (star x) := by simp [TW_apply, mul_assoc]
theorem TW_scale (a : Du) : TW (a * u) n S T = a ^ n • TW u n S T := by ext1; /-> x✝ : JM ι  ⊢ (TW (a * u) n S T) x✝ = (a ^ n • TW u n S T) x✝ -/ simp [TW_apply, mul_pow, mul_smul]
theorem TW_one : TW u 1 S T x = con u S (lmul T x) [] := by simp [TW_apply, con, lmul, sum_words_one]
theorem TR_eq : TR u A T x = con u A (con u A (lmul T x)) [] := by
  simp [TW_apply, con, lmul, sum_pairs, prodw, Finset.mul_sum, mul_assoc, ← smul_sum, sq, mul_smul]
theorem cen_con : cen (con u A T) C = con u A (cen T C) := by ext1; /-> x✝ : Word  ⊢ cen (con u A T) C x✝ = con u A (cen T C) x✝ -/ simp [cen, con, Finset.sum_mul, mul_assoc]
theorem cen_lmul : cen (lmul T x) C = lmul (cen T C) x := funext fun _ => mul_assoc ..

theorem skew_adj : star (skew u A X w x) = -skew u A X w (star x) := by simp [skew_apply]; /-> ⊢ (TW u 1 X A) (star x) - (TW u 1 A X) (star x) + (-((w / 2) • (TW u 1 A A) (der (star x))) + -((w / 2) • der ((TW u 1 A A) (star x)))) = -((w / 2) • der ((TE u A) (star x))) + -((w / 2) • (TE u A) (der (star x))) + ((TW u 1 X A) (star x) - (TW u 1 A X) (star x)) -/ module

/-- The Hamiltonian is symmetric. -/
theorem TR_resid : TR u A (resid A X e w) x = TW u 2 (resid A X e w) (prodw A) x +
    (TE u A (skew u A X w x) - skew u A X w (TE u A x)) := by
  have h (T : JT ι) : ∑ w ∈ words 2, star (T w) * (x * bnd T w) = ∑ w ∈ words 2, star (bnd T w) * (x * T w) := by
    simp [sum_words_two, bnd_apply, Finset.mul_sum, Finset.sum_mul]
    --> ⊢ ∑ x_1, ∑ x_2, ∑ x_3, ∑ x_4, Problem.bond (x_1, x_2) (x_3, x_4) • (star (T [x_1, x_2]) * (x * T [x_3, x_4])) = ∑ x_1, ∑ x_2, ∑ x_3, ∑ x_4, Problem.bond (x_1, x_2) (x_3, x_4) • (star (T [x_3, x_4]) * (x * T [x_1, x_2]))
    rw [sum_comm_cycle]; congr! 1; rw [sum_comm_cycle]; congr! 4; /-> x✝³ : Fin 3;  a✝³ : x✝³ ∈ univ;  x✝² : Fin 3;  a✝² : x✝² ∈ univ;  x✝¹ : Fin 3;  a✝¹ : x✝¹ ∈ univ;  x✝ : Fin 3;  a✝ : x✝ ∈ univ  ⊢ Problem.bond (x✝¹, x✝) (x✝³, x✝²) = Problem.bond (x✝³, x✝²) (x✝¹, x✝) -/ apply bond_symm
  simp [resid, TW_apply u 2, mul_add, mul_sub, add_mul, sub_mul, sum_add_distrib, h]
  simp [↓skew_apply, ↓TW_apply, sum_words_one, sum_pairs, prodw, wmul, mul_add, add_mul, Finset.mul_sum, Finset.sum_mul, sum_add_distrib,
    mul_sub, sub_mul, mul_assoc, ← smul_sum]
  simp only [← algebraMap_smul Du (w / 2)]
  module

/-! ### The mirror -/

@[simp] theorem wmir_wmir : wmir (wmir S) = S := by
  ext1 w; /-> w : Word  ⊢ wmir (wmir S) w = S w -/ simp [wmir, smul_smul, Function.comp_def, ← List.prod_map_mul, sh_even]

theorem wmir_wmul {v w : Word} : wmir (wmul w.length S T) (v ++ w) = wmir T v * sh v.length (wmir S w) := by
  have (x : JM ι) : sh (v.length + w.length + w.length) x = sh v.length x := by rw [add_assoc, ← sh_sh, sh_even x (by simp)]
  simp [wmir, wmul, smul_smul, mul_comm, this]

theorem wip_comm : wip n S T = wip n T S := sum_congr rfl fun w _ => by rw [← etr_star]; /-> ⊢ etr (star (star (S w) * T w)) = etr (star (T w) * S w) -/ simp

theorem wip_wmir : wip n (wmir S) (wmir T) = wip n S T := by
  refine sum_nbij' (·.reverse.map Fin.rev) (·.reverse.map Fin.rev) ?_ ?_ ?_ ?_ fun w _ => ?_
  on_goal 5 => rw [etr_comm (star (S _)), ← etr_mir (T _ * _), ← etr_sh (mir _) w.length]
  --> ⊢ ∀ a ∈ words n, List.map Fin.rev (List.reverse a) ∈ words n
  all_goals simp [wmir, smul_smul, Function.comp_def, ← List.prod_map_mul]

/-- Pairs a tensor with the mirror image of another. -/
def wbeta : Du := wip n (wmir (cen T C)) (cen S C)

theorem wbeta_comm : wbeta n S T C = wbeta n T S C := by rw [wbeta, ← wip_wmir, wmir_wmir, wip_comm, wbeta]

def beta : LinearMap.BilinForm Du (JM ι) := by
  apply LinearMap.mk₂ Du fun x y => etr (star (mir (y * cst C)) * (x * cst C)) <;> simp [mul_add, add_mul]

theorem beta_apply : beta C x y = etr (star (mir (y * cst C)) * (x * cst C)) := rfl
theorem beta_eq : beta C x y = wbeta 0 (fun _ => x) (fun _ => y) C := by simp [beta_apply, wbeta, wip, wmir, cen]
theorem beta_comm : beta C x y = beta C y x := by rw [beta_eq, wbeta_comm, beta_eq]

/-- As centre forms, `S` is the mirror image of `S'`. -/
def Mir : Prop := ∀ w, w.length = n → cst C * wmir S' w = S w * cst C

variable {n m A X S T S' T' C}

theorem Mir.wmul (hS : Mir n S S' C) (hT : Mir m T T' C) : Mir (n + m) (wmul n S T) (wmul m T' S') C := fun w hw => by
  --> ⊢ cst C * wmir (Fn.wmul m T' S') w = Fn.wmul n S T w * cst C
  obtain ⟨v, w, rfl, rfl, rfl⟩ := exists_append n m hw
  --> v : Word;  hS : Mir (List.length v) S S' C;  hT : Mir (List.length w) T T' C
  --> hw : List.length (v ++ w) = List.length v + List.length w
  --> ⊢ cst C * wmir (Fn.wmul (List.length w) T' S') (v ++ w) = Fn.wmul (List.length v) S T (v ++ w) * cst C
  rw [wmir_wmul, ← mul_assoc, hS v rfl]
  --> ⊢ S v * cst C * (sh (List.length v)) (wmir T' w) = Fn.wmul (List.length v) S T (v ++ w) * cst C
  simpa [Fn.wmul, mul_assoc] using congr(S v * sh v.length $(hT w rfl))

theorem masked_mean {V : Type} [AddCommGroup V] [Module Du V] (β : V →ₗ[Du] V →ₗ[Du] Du) (E R R' Y : V →ₗ[Du] V) {μ κ : Du} {x v v' : V}
    (hβ : ∀ x y, β x y = β y x) (hE : ∀ x y, β (E x) y = β x (E y)) (hY : ∀ x y, β (Y x) y = β x (Y y))
    (hR : ∀ x y, β (R' x) y = β x (R y)) (H : ∀ x, R x = R' x + (E (Y x) - Y (E x))) {l} (hl : l = x + (v + v')) (h : E l = μ • l)
    (h1 : β (R' v) l = β (R v') l) (h2 : β x (Y x) = -β x (Y x)) (h3 : β v' (R x) = β v (R' x))
    (h4 : β v' (Y (μ • v - E v)) = -β v (Y (μ • v' - E v'))) :
    β (R l) l = β (R x) x + 2 * β (μ • v - E v + κ • x) (Y x) + 2 * β v (R x + R l + Y (μ • v - E v)) := by
  have h5 := congr(β $(H v) l)
  --> h5 : (β (R v)) l = (β (R' v + (E (Y v) - Y (E v)))) l
  have h6 := congr(β v ($(H x) - Y $h))
  --> h6 : (β v) (R x - Y (E l)) = (β v) (R' x + (E (Y x) - Y (E x)) - Y (μ • l))
  have h7 := (hY (μ • v - E v) (v + v')).symm.trans (hβ ..)
  --> h7 : (β (μ • v - E v)) (Y (v + v')) = (β (v + v')) (Y (μ • v - E v))
  simp only [map_add, map_sub, LinearMap.add_apply, LinearMap.sub_apply, hE, hY, hR, h] at h5
  --> h5 : (β (R v)) l = (β v) (R l) + ((β v) (Y (μ • l)) - (β v) (E (Y l)))
  simp only [hl, map_add, map_sub, map_smul, LinearMap.add_apply, LinearMap.sub_apply, LinearMap.smul_apply, smul_eq_mul, hE, hR,
    hβ (R x)] at h1 h4 h5 h6 h7 ⊢
  --> h1 : (β v) (R x) + ((β v) (R v) + (β v) (R v')) = (β (R v')) x + ((β (R v')) v + (β (R v')) v')
  --> h4 : μ * (β v') (Y v) - (β v') (Y (E v)) = -(μ * (β v) (Y v') - (β v) (Y (E v')))
  --> h5 : (β (R v)) x + ((β (R v)) v + (β (R v)) v') = (β v) (R x) + ((β v) (R v) + (β v) (R v')) + (μ * ((β v) (Y x) + ((β v) (Y v) + (β v) (Y v'))) - ((β v) (E (Y x)) + ((β v) (E (Y v)) + (β v) (E (Y v')))))
  --> h6 : (β v) (R x) - ((β v) (Y (E x)) + ((β v) (Y (E v)) + (β v) (Y (E v')))) = (β v) (R' x) + ((β v) (E (Y x)) - (β v) (Y (E x))) - μ * ((β v) (Y x) + ((β v) (Y v) + (β v) (Y v')))
  --> h7 : μ * (β v) (Y v) - (β v) (E (Y v)) + (μ * (β v) (Y v') - (β v) (E (Y v'))) = μ * ((β v) (Y v) + (β v') (Y v)) - ((β v) (Y (E v)) + (β v') (Y (E v)))
  --> ⊢ (β x) (R x) + ((β (R v)) x + (β (R v')) x) + ((β v) (R x) + ((β (R v)) v + (β (R v')) v) + ((β v') (R x) + ((β (R v)) v' + (β (R v')) v'))) = (β x) (R x) + 2 * (μ * (β v) (Y x) - (β v) (E (Y x)) + κ * (β x) (Y x)) + 2 * ((β v) (R x) + ((β v) (R x) + ((β v) (R v) + (β v) (R v'))) + (μ * (β v) (Y v) - (β v) (Y (E v))))
  linear_combination h3 + h4 + h5 + h7 - h1 - h6 - κ * h2

structure Symm (C : Mx ι) (A X : JT ι) : Prop where
  symm : star C = C
  A : Mir 1 A A C
  X : Mir 1 X (-X) C

variable (hC : star C = C) (h : Symm C A X)

section
include hC

theorem wmir_cen (w) : wmir (cen S C) w = cst C * wmir S w := by simp [wmir, cen, hC]

theorem beta_trace : beta C x y = etr (x * (cst C * star (mir y) * cst C)) := by rw [beta_apply, etr_comm]; /-> ⊢ etr (x * cst C * star (mir (y * cst C))) = etr (x * (cst C * star (mir y) * cst C)) -/ simp [mul_assoc, hC]

theorem beta_adj : beta C (star x) y = beta C x (star y) := by
  rw [beta_trace _ _ hC, ← etr_star, star_mul, etr_comm]; /-> ⊢ etr (star (star x) * star (cst C * star (mir y) * cst C)) = ((beta C) x) (star y) -/ simp [beta_trace, hC, mul_assoc]

theorem beta_der : beta C (der x) y = beta C x (der y) := by
  simpa [beta_trace, hC, add_eq_zero_iff_eq_neg] using etr_der (x * (cst C * star (mir y) * cst C))

theorem beta_TW (hS : Mir n S S' C) : beta C (TW u n S T x) y = u ^ n * wbeta n (lmul T x) (lmul S' y) C := by
  simp only [TW_apply, map_smul, map_sum, LinearMap.smul_apply, LinearMap.sum_apply]
  --> ⊢ u ^ n • ∑ d ∈ words n, ((beta C) ((sh n) (star (S d) * (x * T d)))) y = …
  refine congrArg _ (sum_congr rfl fun w hw => ?_)
  --> w : Word;  hw : w ∈ words n
  --> ⊢ ((beta C) ((sh n) (star (S w) * (x * T w)))) y = etr (star (wmir (cen (lmul S' y) C) w) * cen (lmul T x) C w)
  have : wmir (lmul S' y) w = wmir S' w * sh n (mir y) := by simp [wmir, lmul, mem_words.1 hw]
  rw [wmir_cen hC, this, ← mul_assoc (cst C), hS w (mem_words.1 hw), ← etr_sh _ n]
  --> ⊢ … = etr ((sh n) (star (S w * cst C * (sh n) (mir y)) * cen (lmul T x) C w))
  simp [beta_apply, cen, lmul, hC, mul_assoc, sh_even]

theorem TW_adjoint (hS : Mir n S S' C) (hT : Mir n T' T C) : beta C (TW u n S T x) y = beta C x (TW u n T' S' y) := by
  rw [beta_TW _ _ _ hC hS, beta_comm, beta_TW _ _ _ hC hT, wbeta_comm]

end

namespace Symm
include h

theorem wbeta_con : wbeta n (con u A S) T C = u * wbeta (n + 1) S (wmul n T A) C := by
  rw [wbeta, wbeta, wip, wip, sum_words_succ, sum_comm, Finset.mul_sum, cen_con]
  --> ⊢ ∑ w ∈ words n, etr (star (wmir (cen T C) w) * con u A (cen S C) w) = ∑ i ∈ words n, u * ∑ x, etr (star (wmir (cen (wmul n T A) C) (x :: i)) * cen S C (x :: i))
  refine sum_words_congr fun w hw => ?_
  --> w : Word;  hw : List.length w = n
  --> ⊢ … = u * ∑ x, etr (star (wmir (cen (wmul n T A) C) (x :: w)) * cen S C (x :: w))
  subst hw
  --> ⊢ … = u * ∑ x, etr (star (wmir (cen (wmul (List.length w) T A) C) (x :: w)) * cen S C (x :: w))
  simp only [con, map_sum, Finset.mul_sum, smul_sum]
  --> ⊢ ∑ x, etr (star (wmir (cen T C) w) * u • (sh 1) (star (A [x]) * cen S C (x :: w))) = ∑ i, u * etr (star (wmir (cen (wmul (List.length w) T A) C) (i :: w)) * cen S C (i :: w))
  refine sum_congr rfl fun s _ => ?_
  --> s : Fin 3;  x✝ : s ∈ univ
  --> ⊢ etr (star (wmir (cen T C) w) * u • (sh 1) (star (A [s]) * cen S C (s :: w))) = u * etr (star (wmir (cen (wmul (List.length w) T A) C) (s :: w)) * cen S C (s :: w))
  rw [← etr_sh _ 1, wmir_cen h.symm (s :: w), ← List.singleton_append (l := w), wmir_wmul, ← mul_assoc, h.A _ rfl]
  --> ⊢ etr ((sh 1) (star (wmir (cen T C) w) * u • (sh 1) (star (A [s]) * cen S C ([s] ++ w)))) = u * etr (star (A [s] * cst C * (sh [s].length) (wmir T w)) * cen S C ([s] ++ w))
  simp [wmir_cen h.symm, mul_assoc]

theorem prodw : Mir 2 (prodw A) (prodw A) C := fun
  | [s, t], _ => by simpa [wmir, wmul, Fn.prodw] using h.A.wmul h.A [s, t] rfl

theorem resid : Mir 2 (resid A X e w) (resid A X e w) C := fun
  | [s, t], _ => by
    --> ⊢ cst C * wmir (Fn.resid A X e w) [s, t] = Fn.resid A X e w [s, t] * cst C
    have h1 (T : JT ι) : wmir (bnd T) [s, t] = bnd (wmir T) [s, t] := by
      fin_cases s <;> fin_cases t <;> simp [bnd, wmir, swap0, cup0, cap0, Fin.sum_univ_three, sg]
    have h2 (s t) := h.prodw [s, t] rfl
    --> h2 : ∀ (s t : Fin 3), cst C * wmir (Fn.prodw A) [s, t] = Fn.prodw A [s, t] * cst C
    have h3 := congrArg der (h2 s t)
    --> h3 : der (cst C * wmir (Fn.prodw A) [s, t]) = der (Fn.prodw A [s, t] * cst C)
    have : wmir (Fn.resid A X e w) [s, t] = wmir (bnd (Fn.prodw A)) [s, t] - e • wmir (Fn.prodw A) [s, t] -
        (w / 2) • der (wmir (Fn.prodw A) [s, t]) + wmir (wmul 1 A (-X)) [s, t] - wmir (wmul 1 (-X) A) [s, t] := by
      simp [wmir, Fn.resid, wmul]; module
    simp at h3
    --> h3 : cst C * der (wmir (Fn.prodw A) [s, t]) = der (Fn.prodw A [s, t]) * cst C
    rw [this]
    --> ⊢ cst C * (wmir (bnd (Fn.prodw A)) [s, t] - e • wmir (Fn.prodw A) [s, t] - (w / 2) • der (wmir (Fn.prodw A) [s, t]) + wmir (wmul 1 A (-X)) [s, t] - wmir (wmul 1 (-X) A) [s, t]) = Fn.resid A X e w [s, t] * cst C
    simp [Fn.resid, h1, bnd_apply, mul_add, mul_sub, add_mul, sub_mul, Finset.mul_sum, Finset.sum_mul, h2, h3,
      h.A.wmul h.X [s, t] rfl, h.X.wmul h.A [s, t] rfl]

theorem TE : beta C (TE u A x) y = beta C x (TE u A y) := TW_adjoint _ _ _ h.symm h.A h.A

theorem TR : beta C (TW u 2 (Fn.resid A X e w) (Fn.prodw A) x) y = beta C x (TR u A (Fn.resid A X e w) y) :=
  TW_adjoint _ _ _ h.symm (h.resid e w) h.prodw

theorem skew : beta C (skew u A X w x) y = beta C x (skew u A X w y) := by
  have hX : Mir 1 (-X) X C := fun w hw => by simpa [wmir, neg_eq_iff_eq_neg] using h.X w hw
  have : TW u 1 (-X) A y = -TW u 1 X A y ∧ TW u 1 A (-X) y = -TW u 1 A X y := by simp [TW_apply]
  simp [skew_apply, h.TE, beta_der _ _ h.symm, TW_adjoint _ _ _ h.symm h.A hX, TW_adjoint _ _ _ h.symm h.X h.A, this]
  --> ⊢ -((beta C) x) ((TW u 1 X A) y) + ((beta C) x) ((TW u 1 A X) y) + ((w / 2) • ((beta C) x) (der ((Fn.TE u A) y)) + (w / 2) • ((beta C) x) ((Fn.TE u A) (der y))) = ((beta C) x) ((TW u 1 A X) y) - ((beta C) x) ((TW u 1 X A) y) + ((w / 2) • ((beta C) x) ((Fn.TE u A) (der y)) + (w / 2) • ((beta C) x) (der ((Fn.TE u A) y)))
  abel

/-- Two insertions that share a site. -/
theorem overlap (hS : Mir 2 S S C) :
    beta C (TW u 3 (wmul 1 A S) (wmul 2 S A) x) x = u * wbeta 1 (con u A (lmul S x)) (con u A (lmul S x)) C := by
  rw [beta_TW _ _ _ h.symm (h.A.wmul hS), h.wbeta_con, wbeta_comm 2, ← con_wmul, h.wbeta_con, lmul_wmul]
  --> ⊢ u ^ (1 + 2) * wbeta (1 + 2) (wmul 2 (lmul S x) A) (wmul 2 (lmul S x) A) C = u * (u * (u * wbeta (2 + 1) (wmul (1 + 1) (lmul S x) A) (wmul 2 (lmul S x) A) C))
  ring

/-- The mean of the residual, if the fixed point is corrected by `v + star v` and only `v` is small. -/
theorem masked {μ κ : Du} {l v p : JM ι} (hx : star x = x) (hl : l = x + (v + star v)) (hE : Fn.TE u A l = μ • l)
    (hp : μ • v - Fn.TE u A v + κ • x = p) :
    let R := Fn.TR u A (Fn.resid A X e w); let Y := Fn.skew u A X w
    beta C (R l) l = beta C (R x) x + 2 * beta C p (Y x) + 2 * beta C v (R x + R l + Y (p - κ • x)) := by
  dsimp only
  --> ⊢ ((beta C) ((Fn.TR u A (Fn.resid A X e w)) l)) l = ((beta C) ((Fn.TR u A (Fn.resid A X e w)) x)) x + 2 * ((beta C) p) ((Fn.skew u A X w) x) + 2 * ((beta C) v) ((Fn.TR u A (Fn.resid A X e w)) x + (Fn.TR u A (Fn.resid A X e w)) l + (Fn.skew u A X w) (p - κ • x))
  have adj (x y) := beta_adj x y h.symm
  --> adj : ∀ (x y : JM ι), ((beta C) (star x)) y = ((beta C) x) (star y)
  have lH : star l = l := by rw [hl, star_add, star_add, star_star, hx, add_comm v]
  rw [← hp, add_sub_cancel_right]
  --> ⊢ … = … + 2 * ((beta C) (μ • v - (Fn.TE u A) v + κ • x)) ((Fn.skew u A X w) x) + 2 * ((beta C) v) (… + (Fn.skew u A X w) (μ • v - (Fn.TE u A) v))
  refine masked_mean _ _ _ _ _ (beta_comm · · C) (h.TE u) (h.skew u · · w) (h.TR u · · e w) (TR_resid u A X · e w) hl hE ?_ ?_ ?_ ?_
  --> ⊢ ((beta C) ((TW u 2 (Fn.resid A X e w) (Fn.prodw A)) v)) l = ((beta C) ((Fn.TR u A (Fn.resid A X e w)) (star v))) l
  · simpa only [TW_adj, star_star, lH] using adj (Fn.TR u A _ (star v)) l
  --> ⊢ ((beta C) x) ((Fn.skew u A X w) x) = -((beta C) x) ((Fn.skew u A X w) x)
  · simpa only [hx, skew_adj, map_neg] using adj x (Fn.skew u A X w x)
  --> ⊢ ((beta C) (star v)) ((Fn.TR u A (Fn.resid A X e w)) x) = ((beta C) v) ((TW u 2 (Fn.resid A X e w) (Fn.prodw A)) x)
  all_goals simp only [adj, TW_adj, skew_adj, hx, star_sub, star_dsmul, map_neg]

end Symm

end Gap.Fn
end
end

section -- Gap.FnSpec
/-! Jets of terms, and the exact identities of the fine certificate at `k = π` (helper5; docs/dense.md). -/

namespace Gap.Fn
open Tr

/-- One entry for each of the components `1`, `t`, `s`, `s t` of a jet. -/
@[ext] structure Bd (R : Type) where
  (c t s e : R)

@[simps] def Bd.map {R S : Type} (f : R → S) (x : Bd R) : Bd S := ⟨f x.c, f x.t, f x.s, f x.e⟩

/-- A term, or zero. -/
abbrev Ox := Option Ex

def oadd : Ox → Ox → Ox
  | some a, some b => some (a.add b)
  | a, none => a
  | none, b => b

def omul : Ox → Ox → Ox
  | some a, some b => some (a.mul b)
  | _, _ => none

/-- Moves the leg `k` to the front. -/
def front : ℕ → Ex → Ex
  | 0, a => a
  | k + 1, a => front k (a.swap k)

def sign (k : ℕ) (a : Ex) : Ex := if k % 2 = 0 then a else a.smul (-1)

/-- A jet of terms with `k` physical legs.  The ghost is the first leg of `t` and `s`, and is summed in `e`. -/
structure Jx extends Bd Ox where
  k : ℕ

namespace Jx

def map (f : ℕ → Ex → Ex) (k : ℕ) (x : Jx) : Jx := ⟨⟨x.c.map (f 0), x.t.map (f 1), x.s.map (f 1), x.e.map (f 0)⟩, k⟩

def const (a : Ex) : Jx := ⟨⟨a, none, none, none⟩, a.legs⟩

instance instAdd : Add Jx := ⟨fun x y => ⟨⟨oadd x.c y.c, oadd x.t y.t, oadd x.s y.s, oadd x.e y.e⟩, x.k⟩⟩

instance instSMul : SMul ℚ Jx := ⟨fun q x => x.map (fun _ => .smul q) x.k⟩

instance instSub : Sub Jx := ⟨fun x y => x + (-1 : ℚ) • y⟩

/-- A magnon in `y` gets the factor `-1` for each site of `x`. -/
instance instMul : Mul Jx := ⟨fun x y =>
  let f (a : Ex) := sign x.k (front x.k a)
  ⟨⟨omul x.c y.c, oadd ((omul x.c y.t).map f) (omul x.t y.c), oadd ((omul x.c y.s).map f) (omul x.s y.c),
    oadd (oadd (omul x.c y.e) (omul x.e y.c))
      ((oadd (omul x.s y.t) (omul x.t y.s)).map fun a => .cap 0 (sign x.k (front (x.k + 1) a)))⟩, x.k + y.k⟩⟩

def swap (x : Jx) : Jx := x.map .swap x.k
def cap (x : Jx) : Jx := x.map .cap (x.k - 2)
def cup (x : Jx) : Jx := x.map .cup (x.k + 2)
def mir (x : Jx) : Jx := x.map (fun g a => if g = 0 then a.tr else sign x.k (front x.k a.tr)) x.k
def adj (x : Jx) : Jx := mir ⟨⟨x.c, x.s, x.t, x.e⟩, x.k⟩
def der (x : Jx) : Jx := ⟨⟨none, x.t, x.s.map (.smul (-1)), none⟩, x.k⟩
def eps (x : Jx) : Jx := ⟨⟨none, none, none, x.c⟩, x.k⟩

end Jx

def term (q : ℚ) : Ox → Ox → Claim
  | some a, some b => if q = 0 then [] else [(q, a, b)]
  | _, _ => []

/-- Weighted squared norms of the components. -/
def Jx.sq (w : Bd ℚ) (x : Jx) : Claim := term w.c x.c x.c ++ term w.t x.t x.t ++ term w.s x.s x.s ++ term w.e x.e x.e

/-- `a` times the vacuum part plus `b` times the magnon part of the inner product. -/
def Jx.ip (a b : ℚ) (x y : Jx) : Claim :=
  term a x.c y.c ++ term b x.c y.e ++ term b x.e y.c ++ term b x.t y.t ++ term b x.s y.s

/-- The claim that the value of `c` is at most `b`. -/
def atMost (b : ℚ) (c : Claim) : Claim := (b / 2, .var 0 0, .var 0 0) :: c.map fun t => (-t.1, t.2)

/-- Variables 0-19: `P a C Ci M X B Y l G N L`, then the four components of `p` and of `d`. -/
def arities : List ℕ := [0, 1, 0, 0, 1, 1, 2, 2, 0, 1, 0, 0, 0, 1, 1, 0, 0, 1, 1, 0]

/-- The approximate energy density, gap and squared norm of the magnon per site. -/
structure Num where
  (e w ν : ℚ)

def jC : Jx := .const (.var 2 0)
def jCi : Jx := .const (.var 3 0)
def jL : Jx := .const (.var 11 0)
def jM : Jx := ⟨⟨Ex.var 4 1, Ex.var 6 2, none, none⟩, 1⟩
def jX : Jx := ⟨⟨Ex.var 5 1, Ex.var 7 2, none, none⟩, 1⟩
def jl : Jx := ⟨⟨Ex.var 8 0, Ex.var 9 1, (Ex.var 9 1).tr, Ex.var 10 0⟩, 0⟩
def jvar (i : ℕ) : Jx := ⟨⟨Ex.var i 0, Ex.var (i + 1) 1, Ex.var (i + 2) 1, Ex.var (i + 3) 0⟩, 0⟩
def jp : Jx := jvar 12
def jd : Jx := jvar 16
def jA : Jx := jM * jCi
def jXL : Jx := jX * jCi

namespace Num
variable (n : Num)

def con (x y : Jx) : Jx := (x.adj * y).cap - n.ν • (x.adj * y).cap.eps
def jR : Jx :=
  let T := jA * jM
  T.swap - (4 / 5 : ℚ) • T.cap.cup + (1 / 5 - n.e) • T - (n.w / 2) • T.der + jXL * jM - jA * jX
def jres (x : Jx) : Jx := n.con jA (x * jA) - x

end Num

end Gap.Fn
end

section -- Gap.FnBd
/-! The ordered semiring in which norms of jets take their values (helper5). -/

namespace Gap.Fn
open scoped NNReal

namespace Bd
variable {R : Type}

instance instOrder [PartialOrder R] : PartialOrder (Bd R) :=
  .lift (fun x => (x.c, x.t, x.s, x.e)) fun _ _ h => by simpa [Bd.ext_iff] using h

theorem le_def [PartialOrder R] {x y : Bd R} : x ≤ y ↔ x.c ≤ y.c ∧ x.t ≤ y.t ∧ x.s ≤ y.s ∧ x.e ≤ y.e := .rfl

instance instDecLE [PartialOrder R] [DecidableLE R] : DecidableLE (Bd R) := fun _ _ => decidable_of_iff' _ le_def

variable [CommSemiring R]

@[simps zero_c zero_t zero_s zero_e] instance zero : Zero (Bd R) := ⟨⟨0, 0, 0, 0⟩⟩
@[simps one_c one_t one_s one_e] instance one : One (Bd R) := ⟨⟨1, 0, 0, 0⟩⟩
@[simps add_c add_t add_s add_e] instance add : Add (Bd R) := ⟨fun x y => ⟨x.c + y.c, x.t + y.t, x.s + y.s, x.e + y.e⟩⟩
@[simps mul_c mul_t mul_s mul_e] instance mul : Mul (Bd R) :=
  ⟨fun x y => ⟨x.c * y.c, x.c * y.t + x.t * y.c, x.c * y.s + x.s * y.c, x.c * y.e + x.e * y.c + (x.s * y.t + x.t * y.s)⟩⟩

instance semiring : CommSemiring (Bd R) := by
  refine' { nsmul := nsmulRec, natCast := fun n => ⟨n, 0, 0, 0⟩, npow := npowRec, natCast_zero := _, natCast_succ := _, .. } <;>
    intros <;> first | rfl | ext <;> simp <;> ring

@[simps] def sc : R →+* Bd R := by refine' { toFun := fun a => ⟨a, 0, 0, 0⟩, .. } <;> intros <;> ext <;> simp

@[simps] def fl : Bd R →+* Bd R := by
  refine' { toFun := fun x => ⟨x.c, x.s, x.t, x.e⟩, .. } <;> intros <;> ext <;> simp [add_comm]

theorem natCast_eq (n : ℕ) : (n : Bd R) = ⟨n, 0, 0, 0⟩ := rfl
theorem ofNat_eq (n : ℕ) [n.AtLeastTwo] : (ofNat(n) : Bd R) = ⟨ofNat(n), 0, 0, 0⟩ := by
  rw [← Nat.cast_ofNat, natCast_eq, Nat.cast_ofNat]
@[simp] theorem fl_fl (x : Bd R) : fl (fl x) = x := rfl
@[simp] theorem fl_sc (a : R) : fl (sc a) = sc a := rfl

end Bd

export Bd (sc fl)

abbrev BR := Bd ℝ≥0
abbrev BQ := Bd ℚ≥0

theorem le_br {x y : BR} : x ≤ y ↔ (x.c : ℝ) ≤ y.c ∧ (x.t : ℝ) ≤ y.t ∧ (x.s : ℝ) ≤ y.s ∧ (x.e : ℝ) ≤ y.e := .rfl

instance BR.canonical : CanonicallyOrderedAdd BR where
  exists_add_of_le {x y} h := ⟨⟨y.c - x.c, y.t - x.t, y.s - x.s, y.e - x.e⟩, by ext1 <;> simp [Bd.le_def.1 h]⟩
  le_add_self := by simp [Bd.le_def]
  le_self_add := by simp [Bd.le_def]

instance BR.cancel : IsOrderedCancelAddMonoid BR := by refine' { .. } <;> simp [Bd.le_def]

instance BR.ordered : IsOrderedRing BR := CanonicallyOrderedAdd.toIsOrderedRing

@[gcongr] theorem fl_mono {x y : BR} (h : x ≤ y) : fl x ≤ fl y := ⟨h.1, h.2.2.1, h.2.1, h.2.2.2⟩

noncomputable def up : BQ →+* BR := by refine' { toFun := Bd.map NNRat.cast, .. } <;> intros <;> ext1 <;> simp

@[simp] theorem up_cmp (x) : (up x).c = x.c ∧ (up x).t = x.t ∧ (up x).s = x.s ∧ (up x).e = x.e := ⟨rfl, rfl, rfl, rfl⟩

theorem up_fl (x : BQ) : up (fl x) = fl (up x) := (rfl)
theorem up_sc (a : ℚ≥0) : up (sc a) = sc (a : ℝ≥0) := by ext1 <;> simp
@[gcongr] theorem up_mono {x y : BQ} (h : x ≤ y) : up x ≤ up y := by simpa [Bd.le_def] using h

/-- Summing a geometric series. -/
theorem absorb {Y y : BR} {ν n : BQ} (hn : 1 + n * ν ≤ n) (h : Y ≤ y + up ν * Y) : Y ≤ up n * y := by
  refine le_of_add_le_add_right (a := up n * (up ν * Y)) ?_
  --> ⊢ Y + up n * (up ν * Y) ≤ up n * y + up n * (up ν * Y)
  calc _ = up (1 + n * ν) * Y := by simp; /-> ⊢ Y + up n * (up ν * Y) = (1 + up n * up ν) * Y -/ ring
    _ ≤ _ := by grw [hn, ← mul_add, ← h]

end Gap.Fn
end

section -- Gap.FnNorm
/-! Norms of jets (helper5). -/

noncomputable section
namespace Gap.Fn
open Matrix Tr Finset
open scoped Matrix.Norms.L2Operator NNReal
set_option maxHeartbeats 100000

/-- Closes an inequality in `BR` that is an identity. -/
macro "bd_ring" : tactic =>
  `(tactic| (apply le_of_eq; (try simp only [map_add, map_mul, map_pow, map_one, map_ofNat, up_fl, up_sc, Bd.fl_fl, Bd.fl_sc]); try ring1))

def un (a : Du) : BR := ⟨‖a.c‖₊, 0, 0, ‖a.e‖₊⟩

section
variable (a b : Du)

@[simp] theorem un_cmp : (un a).c = |a.c| ∧ (un a).t = 0 ∧ (un a).s = 0 ∧ (un a).e = |a.e| := ⟨rfl, rfl, rfl, rfl⟩
theorem un_le {a} {x : BR} : un a ≤ x ↔ |a.c| ≤ x.c ∧ |a.e| ≤ x.e := by rw [le_br]; /-> ⊢ ↑(un a).c ≤ ↑x.c ∧ ↑(un a).t ≤ ↑x.t ∧ ↑(un a).s ≤ ↑x.s ∧ ↑(un a).e ≤ ↑x.e ↔ |a.c| ≤ ↑x.c ∧ |a.e| ≤ ↑x.e -/ simp
theorem un_zero : un 0 = 0 := by ext <;> simp
theorem un_one : un 1 = 1 := by ext <;> simp
theorem un_neg : un (-a) = un a := by ext <;> simp
theorem un_add : un (a + b) ≤ un a + un b := by simp [un_le, abs_add_le]
theorem un_sub : un (a - b) ≤ un a + un b := by simp [un_le, abs_sub]
theorem un_two : un (2 * a) ≤ 2 * un a := by simpa only [two_mul] using un_add a a
theorem un_mul : un (a * b) ≤ un a * un b := by simpa [un_le] using abs_add_le (a.c * b.e) (a.e * b.c)
theorem un_pow (n : ℕ) : un (a ^ n) ≤ un a ^ n := by
  induction n with | zero => exact un_one.le | succ n h => grw [pow_succ, un_mul, h, pow_succ]
theorem un_sum {α : Type} {S : Finset α} {f : α → Du} {x} (h : ∀ i ∈ S, un (f i) ≤ x) : un (∑ i ∈ S, f i) ≤ S.card * x :=
  (le_sum_of_subadditive un un_zero.le un_add S f).trans ((sum_le_card_nsmul _ _ _ h).trans_eq (nsmul_eq_mul ..))

end

section
variable {U V W : Type} [AddCommGroup U] [Module ℝ U] [AddCommGroup V] [Module ℝ V] [AddCommGroup W] [Module ℝ W]
  (p : Seminorm ℝ U) (q : Seminorm ℝ V) (r : Seminorm ℝ W) (x : J U) (y : J V)

def jn : BR := ⟨⟨p x.c, by simp⟩, ⟨lsum p x.t, by simp⟩, ⟨lsum p x.s, by simp⟩, ⟨p x.e, by simp⟩⟩

@[simp] theorem jn_cmp : (jn p x).c = p x.c ∧ (jn p x).t = l2 (fun g => p (x.t g)) ∧ (jn p x).s = l2 (fun g => p (x.s g)) ∧
    (jn p x).e = p x.e := ⟨rfl, rfl, rfl, rfl⟩

theorem l2_le_add {f g h : Fin 3 → ℝ} {a b : ℝ} (H : ∀ s, f s ≤ a * g s + b * h s) (h0 : 0 ≤ a ∧ 0 ≤ b ∧ ∀ s, 0 ≤ f s := by simp) :
    l2 f ≤ a * l2 g + b * l2 h := by grw [l2_mono h0.2.2 H, l2_add_le, l2_mul h0.1, l2_mul h0.2.1]

variable {p q r x y}

theorem jn_map {f : U → V} {c : ℝ≥0} (h : ∀ a, q (f a) ≤ c * p a) (x) : jn q (x.map f) ≤ sc c * jn p x := by
  simp [le_br, h, l2_le_mul]

theorem jn_le {q : Seminorm ℝ U} {c : ℝ≥0} (h : ∀ a, q a ≤ c * p a) (x) : jn q x ≤ sc c * jn p x := jn_map h x

theorem jn_conv {m : U → V → W} {z} (h : ∀ a b, r (m a b) ≤ p a * q b) (hz : z = J.conv m x y) : jn r z ≤ jn p x * jn q y := by
  have (a : Fin 3 → U) (b : Fin 3 → V) :
      l2 (fun g => r (m x.c (b g) + m (a g) y.c)) ≤ p x.c * l2 (fun g => q (b g)) + l2 (fun g => p (a g)) * q y.c := by
    rw [mul_comm _ (q _)]; /-> ⊢ (l2 fun g => r (m x.c (b g) + m (a g) y.c)) ≤ (p x.c * l2 fun g => q (b g)) + q y.c * l2 fun g => p (a g) -/ exact l2_le_add fun g => by grw [map_add_le_add, h, h, mul_comm (q _)]
  simp [hz, le_br, h, this]
  --> ⊢ r (m x.c y.e + m x.e y.c + (∑ g, m (x.s g) (y.t g) + ∑ g, m (x.t g) (y.s g))) ≤ p x.c * q y.e + p x.e * q y.c + (((l2 fun g => p (x.s g)) * l2 fun g => q (y.t g)) + (l2 fun g => p (x.t g)) * l2 fun g => q (y.s g))
  grw [map_add_le_add, map_add_le_add, map_add_le_add, seminorm_sum_le, seminorm_sum_le, ← sum_mul_le_l2, ← sum_mul_le_l2]
  --> ⊢ r (m x.c y.e) + r (m x.e y.c) + (∑ a, r (m (x.s a) (y.t a)) + ∑ a, r (m (x.t a) (y.s a))) ≤ p x.c * q y.e + p x.e * q y.c + (∑ s, p (x.s s) * q (y.t s) + ∑ s, p (x.t s) * q (y.s s))
  gcongr <;> apply h

theorem un_conv {m : U → V → ℝ} {z : Du} (h : ∀ a b, |m a b| ≤ p a * q b)
    (hz : z.c = (J.conv m x y.flip).c ∧ z.e = (J.conv m x y.flip).e) : un z ≤ jn p x * fl (jn q y) :=
  le_trans (by simp [un_le, hz]) (jn_conv (r := normSeminorm ℝ ℝ) (x := x) (y := y.flip) h rfl)

end

section
variable {R : Type} [Ring R] [Algebra ℝ R] (p : Seminorm ℝ R) (x y : J R)

theorem jn_zero : jn p 0 = 0 := by ext <;> simp
theorem jn_neg : jn p (-x) = jn p x := by ext <;> simp
theorem jn_sh (n) : jn p (sh n x) = jn p x := by ext <;> simp [map_smul_eq_mul]
theorem jn_der : jn p (der x) ≤ jn p x := by simp [le_br]
theorem jn_add : jn p (x + y) ≤ jn p x + jn p y :=
  ⟨map_add_le_add p .., map_add_le_add (lsum p) .., map_add_le_add (lsum p) .., map_add_le_add p ..⟩
theorem jn_sub : jn p (x - y) ≤ jn p x + jn p y := by grw [sub_eq_add_neg, jn_add, jn_neg]
theorem jn_sum {α : Type} {S : Finset α} {f : α → J R} {x} (h : ∀ i ∈ S, jn p (f i) ≤ x) : jn p (∑ i ∈ S, f i) ≤ S.card * x :=
  (le_sum_of_subadditive _ (jn_zero p).le (jn_add p) S f).trans ((sum_le_card_nsmul _ _ _ h).trans_eq (nsmul_eq_mul ..))
theorem jn_smul (a : Du) : jn p (a • x) ≤ un a * jn p x := by
  simpa [le_br, map_smul_eq_mul, l2_mul] using map_add_le_add p (a.c • x.e) (a.e • x.c)
theorem jn_rsmul {a : ℝ} (h : |a| ≤ 1) : jn p (a • x) ≤ jn p x := by
  simp [le_br, map_smul_eq_mul, l2_mul, mul_le_of_le_one_left, h]

end

variable {ι : Type} [Fintype ι] [DecidableEq ι] (p : Seminorm ℝ (Mx ι)) (u : Du) (n : ℕ) (A X S T : JT ι) (x y : JM ι) (C : Mx ι)

def opn : Seminorm ℝ (Mx ι) := normSeminorm ℝ _
def frc : Seminorm ℝ (Mx ι) := fro.comp (.mulRight ℝ C)
def frw : Seminorm ℝ (Tn ι) := (lsum fro).comp (.funLeft ℝ _ fun w : Cfg n => w.1)
def nf : BR := jn (frw n) (.pi T)
def nc : BR := jn cnorm (.pi fun s => T [s])

@[simp] theorem opn_apply (a : Mx ι) : opn a = ‖a‖ := rfl
@[simp] theorem frc_apply (a : Mx ι) : frc C a = fro (a * C) := rfl
theorem frw_apply (T : Tn ι) : frw n T = l2 fun w : Cfg n => fro (T w) := rfl
theorem frw_sq (T : Tn ι) : frw n T ^ 2 = ∑ w ∈ words n, fro (T w) ^ 2 := (l2_sq _).trans (sum_cfg n fun w => fro (T w) ^ 2)
theorem frw_eq (T : Tn ι) : frw n T = √(∑ w ∈ words n, fro (T w) ^ 2) := by simp [← frw_sq]

theorem nf_zero : nf 0 T = jn fro (T []) := by ext <;> simp [nf, frw_eq]
theorem jn_frc : jn (frc C) x = jn fro (x * cst C) := by ext <;> simp
theorem opn_star : jn opn (star x) = fl (jn opn x) := by ext <;> simp
theorem fro_star : jn fro (star x) = fl (jn fro x) := by ext <;> simp [star_mx]
theorem fro_mir : jn fro (mir x) = jn fro x := by
  ext <;> simp [star_mx, map_smul_eq_mul, l2_rev fun g => fro (x.t g), l2_rev fun g => fro (x.s g)]
theorem opn_mul : jn opn (x * y) ≤ jn opn x * jn opn y := jn_conv (m := (· * ·)) norm_mul_le rfl
theorem opn_le_fro : jn opn x ≤ jn fro x := by simpa using jn_le (c := 1) (by simp [norm_le_fro]) x (p := fro) (q := opn)

theorem nf_add : nf n (S + T) ≤ nf n S + nf n T := jn_add _ (.pi S) (.pi T)

variable {n S T} in
theorem nf_mono (h : ∀ w, w.length = n → jn fro (S w) ≤ jn fro (T w)) : nf n S ≤ nf n T := by
  simp only [le_br, nf, jn_cmp, frw_apply, l2_comm (ι := Fin 3)] at h ⊢
  --> h : ∀ (w : Word), List.length w = n → fro (S w).c ≤ fro (T w).c ∧ ((l2 fun g => fro ((S w).t g)) ≤ l2 fun g => fro ((T w).t g)) ∧ ((l2 fun g => fro ((S w).s g)) ≤ l2 fun g => fro ((T w).s g)) ∧ fro (S w).e ≤ fro (T w).e
  --> ⊢ ((l2 fun w => fro ((J.pi S).c ↑w)) ≤ l2 fun w => fro ((J.pi T).c ↑w)) ∧ ((l2 fun s => l2 fun x => fro ((J.pi S).t x ↑s)) ≤ l2 fun s => l2 fun x => fro ((J.pi T).t x ↑s)) ∧ ((l2 fun s => l2 fun x => fro ((J.pi S).s x ↑s)) ≤ l2 fun s => l2 fun x => fro ((J.pi T).s x ↑s)) ∧ (l2 fun w => fro ((J.pi S).e ↑w)) ≤ l2 fun w => fro ((J.pi T).e ↑w)
  simp [l2_mono, h]

theorem nf_wmir : nf n (wmir T) ≤ nf n T := by
  have (T : Tn ι) : frw n (fun w => T (w.reverse.map Fin.rev)) = frw n T := by
    rw [frw_eq, frw_eq]; congr 1
    --> ⊢ ∑ w ∈ words n, fro (T (List.map Fin.rev (List.reverse w))) ^ 2 = ∑ w ∈ words n, fro (T w) ^ 2
    apply sum_nbij' (·.reverse.map Fin.rev) (·.reverse.map Fin.rev) <;> simp [Function.comp_def]
  refine (nf_mono (T := fun w => T (w.reverse.map Fin.rev)) fun w _ => ?_).trans_eq ?_
  --> w : Word;  x✝ : List.length w = n
  --> ⊢ jn fro (wmir T w) ≤ jn fro (T (List.map Fin.rev (List.reverse w)))
  · grw [wmir, jn_rsmul, jn_sh, fro_mir]; clear * -; /-> ⊢ |(List.map sg w).prod| ≤ 1 -/ induction w <;> simp [*]
  --> ⊢ (nf n fun w => T (List.map Fin.rev (List.reverse w))) = nf n T
  · ext <;> simp only [nf, jn_cmp] <;> conv_rhs => simp +singlePass only [← this]
    --> ⊢ (frw n) (J.pi …).c = (frw n) fun w => (J.pi T).c (List.map Fin.rev (List.reverse w))
    all_goals rfl

theorem nf_lmul : nf n (lmul T x) ≤ jn opn x * nf n T := by
  refine jn_conv (m := fun a T w => a * T w) (fun a _ => ?_) (by apply jext <;> intros <;> ext1 <;> simp [lmul])
  --> a : Mx ι;  x✝ : Tn ι  ⊢ ((frw n) fun w => a * x✝ w) ≤ opn a * (frw n) x✝
  simp [frw_apply, l2_le_mul, fro_mul_le]

theorem nf_con : nf n (con u S T) ≤ un u * fl (nc S) * nf (n + 1) T := by
  refine (jn_smul _ (sh 1 (.pi fun w => ∑ s, star (S [s]) * T (s :: w))) u).trans ?_
  --> ⊢ un u * jn (frw n) ((sh 1) (J.pi fun w => ∑ s, star (S [s]) * T (s :: w))) ≤ un u * fl (nc S) * nf (n + 1) T
  rw [jn_sh, mul_assoc]; gcongr
  --> ⊢ jn (frw n) (J.pi fun w => ∑ s, star (S [s]) * T (s :: w)) ≤ fl (nc S) * nf (n + 1) T
  refine jn_conv (x := .flip (.pi fun s => S [s])) (m := fun S T w => ∑ s, (S s)ᵀ * T (s :: w)) (fun S T => ?_) ?_
  --> S : Fin 3 → Mx ι;  T : Tn ι
  --> ⊢ ((frw n) fun w => ∑ s, (S s)ᵀ * T (s :: w)) ≤ cnorm S * (frw (n + 1)) T
  · grw [frw_apply, l2_le_mul (apply_nonneg cnorm S) (by simp) fun w : Cfg n => fro_con_le S fun s => T (s :: w)]
    --> ⊢ (cnorm S * l2 fun w => (lsum fro) fun s => T (s :: ↑w)) ≤ cnorm S * (frw (n + 1)) T
    rw [frw_eq, l2, sum_words_succ, sum_comm, ← sum_cfg]; /-> ⊢ cnorm S * √(∑ s, ((lsum fro) fun s_1 => T (s_1 :: ↑s)) ^ 2) ≤ cnorm S * √(∑ s, ∑ x, fro (T (x :: ↑s)) ^ 2) -/ simp only [lsum_apply, l2_sq, le_rfl]
  --> ⊢ … = J.conv (fun S T w => ∑ s, (S s)ᵀ * T (s :: w)) (J.pi fun s => S [s]).flip (J.pi T)
  · apply jext <;> intros <;> ext1 <;> simp [sum_add_distrib, star_mx]
    --> x✝ : List (Fin 3)
    --> ⊢ ∑ x, ∑ x_1, ((S [x]).t x_1)ᵀ * (T (x :: x✝)).t x_1 + ∑ x, ∑ x_1, ((S [x]).s x_1)ᵀ * (T (x :: x✝)).s x_1 = ∑ c, ∑ x, ((S [x]).t c)ᵀ * (T (x :: x✝)).t c + ∑ c, ∑ x, ((S [x]).s c)ᵀ * (T (x :: x✝)).s c
    congr 1 <;> exact sum_comm

theorem nf_mul : nf 1 (fun w => T w * x) ≤ nc T * jn fro x := by
  refine le_trans (le_of_eq ?_) (jn_conv (z := .pi fun s => T [s] * x) lsum_mul_le rfl)
  --> ⊢ (nf 1 fun w => T w * x) = jn (lsum fro) (J.pi fun s => T [s] * x)
  ext <;> simp [nf, frw_eq, sum_words_one, lsum_apply, l2]

theorem un_wip : un (wip n S T) ≤ nf n T * fl (nf n S) := by
  refine un_conv (m := fun T S => ∑ w ∈ words n, (T w * star (S w)).trace) (fun T S => ?_) ?_
  --> T S : Tn ι  ⊢ |∑ w ∈ words n, (T w * star (S w)).trace| ≤ (frw n) T * (frw n) S
  · grw [← sum_cfg, abs_sum_le_sum_abs]
    --> ⊢ ∑ i, |(T ↑i * star (S ↑i)).trace| ≤ (frw n) T * (frw n) S
    exact (sum_le_sum fun w _ => (abs_trace_le ..).trans (by simp [star_mx])).trans (sum_mul_le_l2 ..)
  --> ⊢ (wip n S T).c = (J.conv (fun T S => ∑ w ∈ words n, (T w * star (S w)).trace) (J.pi T) (J.pi S).flip).c ∧ (wip n S T).e = (J.conv (fun T S => ∑ w ∈ words n, (T w * star (S w)).trace) (J.pi T) (J.pi S).flip).e
  · simp [wip, etr_comm (star _), sum_add_distrib, Fin.sum_univ_three]

theorem un_wbeta : un (wbeta n S T C) ≤ nf n (cen S C) * fl (nf n (cen T C)) := by grw [wbeta, un_wip, nf_wmir]

theorem un_beta {p q : Seminorm ℝ (Mx ι)} (h : ∀ a b, |(a * C * (b * C)).trace| ≤ p a * q b) :
    un (beta C x y) ≤ jn p x * fl (jn q y) := by
  refine (un_conv (x := x) (y := y.mu) h ?_).trans_eq ?_
  --> ⊢ (((beta C) x) y).c = (J.conv (fun a b => (a * C * (b * C)).trace) x (J.mu y).flip).c ∧ (((beta C) x) y).e = (J.conv (fun a b => (a * C * (b * C)).trace) x (J.mu y).flip).e
  · rw [beta_apply, etr_comm]; /-> ⊢ (etr (x * cst C * star (mir (y * cst C)))).c = … ∧ (etr (x * cst C * star (mir (y * cst C)))).e = … -/ simp
  --> ⊢ jn p x * fl (jn q (J.mu y)) = jn p x * fl (jn q y)
  · congr 2; /-> ⊢ jn q (J.mu y) = jn q y -/ ext <;> simp [map_smul_eq_mul, l2_rev fun g => q (y.t g), l2_rev fun g => q (y.s g)]

variable {n T C} {T' : JT ι} (hC : star C = C)
include hC

theorem Mir.nf_le (h : Mir n T T' C) : nf n (fun w => T w * cst C * x) ≤ nf n (lmul (cen T' C) (sh n (mir x))) := by
  refine le_trans (nf_mono fun w hw => ?_) (nf_wmir ..)
  --> w : Word;  hw : List.length w = n
  --> ⊢ jn fro (T w * cst C * x) ≤ jn fro (wmir (lmul (cen T' C) ((sh n) (mir x))) w)
  rw [← h w hw]; /-> ⊢ jn fro (cst C * wmir T' w * x) ≤ jn fro (wmir (lmul (cen T' C) ((sh n) (mir x))) w) -/ simp [wmir, lmul, cen, hC, hw, sh_even]

theorem Mir.frc_TW (h : Mir 1 T' T C) : jn (frc C) (TW u 1 S T x) ≤ un u * fl (nc S) * (nc T' * jn (frc C) x) := by
  grw [jn_frc, TW_one, ← cen, ← nf_zero, cen_con, nf_con, ← wmir_wmir (cen _ C), nf_wmir, jn_frc,
    ← fro_mir, ← jn_sh _ _ 1, ← nf_mul]
  --> ⊢ un u * fl (nc S) * nf (0 + 1) (wmir (cen (lmul T x) C)) ≤ un u * fl (nc S) * nf 1 fun w => T' w * (sh 1) (mir (x * cst C))
  gcongr
  --> ⊢ nf (0 + 1) (wmir (cen (lmul T x) C)) ≤ nf 1 fun w => T' w * (sh 1) (mir (x * cst C))
  refine nf_mono fun w hw => ?_
  --> w : Word;  hw : List.length w = 0 + 1
  --> ⊢ jn fro (wmir (cen (lmul T x) C) w) ≤ jn fro (T' w * (sh 1) (mir (x * cst C)))
  simp [hC, ← mul_assoc, ← h w hw]; /-> ⊢ jn fro (wmir (cen (lmul T x) C) w) ≤ jn fro (cst C * wmir T w * (sh 1) (mir x)) -/ simp [wmir, lmul, cen, hC, hw, mul_assoc]

end Gap.Fn
end
end

section -- Gap.FnPar
/-! The constants of the dense theory, all computable (helper5). -/

namespace Gap.Fn

/-- The constants of `Vac`, then crude bounds on `ka p`, on the Frobenius norm of `jres (jl + jd)`, on the operator norm of `jd`, and on more Frobenius norms. -/
structure Cs where
  (η n γ κ cl Kop KP a b x y ν ν2 K θ K' θ' : ℚ≥0)
  (p ro rd res dC sl lC lF one Ci C : BQ) (L : ℕ) (τ : ℚ≥0)

/-- `x - 1`. -/
def excess (x : BQ) : BQ := { x with c := x.c - 1 }

/-- About `1 / (1 - ν)`, for a tiny `ν.c`. -/
def geom (ν : BQ) : BQ :=
  let f (x : ℚ≥0) : ℚ≥0 := (x.num * 1001 / x.den / 1000 + 1 : ℕ)
  ⟨10001 / 10000, f ν.t, f ν.s, f (ν.e + 2 * f ν.t * f ν.s)⟩

namespace Cs
variable (k : Cs)

def U : BQ := ⟨1, 0, 0, 2⟩
def A : BQ := ⟨k.a, k.b, 0, 0⟩
def X : BQ := ⟨k.x, k.y, 0, 0⟩
def con : BQ := U * fl k.A
def sk (w : ℚ≥0) : BQ := k.con * k.X + U * fl k.X * k.A + 2 * sc w * k.con * k.A
def νD : BQ := sc k.γ * (⟨0, k.ν, k.ν, k.ν2 + 2 * (k.a * k.κ) ^ 2⟩ + sc (k.κ * k.κ) * ⟨2 * k.p.c * k.cl, 0, 0, 1⟩) +
  sc (k.cl * k.κ) * { k.lC with c := 0 }
def gD : BQ := sc k.γ * geom k.νD
def cD : BQ := sc k.cl * geom k.νD
def dF : BQ := sc (k.κ * k.κ) * k.gD * k.res
def νO : BQ := sc k.Kop * (⟨0, k.a * k.b, k.a * k.b, k.b * k.b + 2 * (k.a * k.a)⟩ + ⟨0, 0, 0, 1⟩)
/-- The distance from `l + d` to the fixed point. -/
def dO : BQ := geom k.νO * (sc k.Kop * (k.ro + 2 * k.cD * k.p * (k.lF + k.rd)) + sc k.KP * (k.dF + k.dC + fl (k.dF + k.dC)))
def lB : BQ := k.lC + k.dF
def lO : BQ := k.lF + (k.dO + k.rd)
def N : BQ := k.lB * fl k.lB
def ζ : BQ := ⟨1000001 / 1000000, 0, 0, 1 / 100⟩
def Z : BQ := ⟨1, 0, 0, k.N.e / k.n⟩ * (ζ * ζ)
def σ : BQ := sc (k.N * (ζ * ζ)).c
def Zn : BQ := sc k.n⁻¹ * ⟨1, 0, 0, k.N.e / k.n⟩

def ρ : BQ := k.Zn * k.C * fl k.lB
def Q : BQ := 1 + k.ρ * k.lO
def K1 : ℚ≥0 := 1 + k.K' * k.Q.c
def F : BQ := sc (k.K1 / k.θ') * (3 * ζ * k.con * k.A * k.Q)
def KK : BQ := sc k.K1 * ⟨1, k.L * (3 * k.F.t), k.L * (3 * k.F.s), k.L * (k.F.e + k.L * (3 * k.F.t) * (3 * k.F.s))⟩ * k.Q
def W : BQ := (3 * (ζ * U)) ^ 3 * k.A ^ 3 * k.KK * sc (k.one.c ^ 2)
/-- The finite-size error, divided by `θ ^ (L - 6)`. -/
def tail : BQ := k.W * ((3 * (ζ * U)) ^ 3 * fl (k.A ^ 3) * k.KK * sc (k.one.c ^ 2))
def T : BQ := sc k.τ * ⟨1 / 10 ^ 16, 1 / 10 ^ 8, 1 / 10 ^ 8, 1⟩

abbrev Ok : Prop := 0 < k.n ∧ 1 + geom k.νD * k.νD ≤ geom k.νD ∧ 1 + geom k.νO * k.νO ≤ geom k.νO ∧
  2 * (k.cD * k.p) ≤ ⟨1 / 10 ^ 7, 1, 1, 1 / 1000⟩ ∧ k.L % 2 = 0 ∧ 6 ≤ k.L ∧ (1 ≤ k.a ∧ 1 ≤ k.one.c) ∧ k.θ' ≠ 0 ∧ k.θ' ≤ 1 ∧ sc (k.θ' ^ (k.L - 6)) * k.tail ≤ k.T

end Cs

end Gap.Fn
end

section -- Gap.FnDefs
/-! What the dense fine theory needs to know about the vacuum (helper5; docs/dense.md). -/

noncomputable section
namespace Gap.Fn
open Matrix Tr
open scoped Matrix.Norms.L2Operator

variable {ι : Type} [Fintype ι] [DecidableEq ι]

/-- The centre forms `C, M, X, B, Y` (the ghost comes first), the approximate left fixed point `l`, and `L ≈ D ^ (-1/2)`. -/
structure Dat (ι : Type) where
  (C Ci l L : Mx ι)
  (M X : Fin 3 → Mx ι)
  (B Y : Fin 3 → Fin 3 → Mx ι)

def dat (env : ℕ → Tn ι) : Dat ι :=
  ⟨env 2 [], env 3 [], env 8 [], env 11 [], (env 4 [·]), (env 5 [·]), (env 6 [·, ·]), (env 7 [·, ·])⟩

namespace Dat
variable (d : Dat ι)

/-- The left form of a centre form. -/
def lf (T : Fin 3 → Mx ι) (s : Fin 3) : Mx ι := T s * d.Ci

abbrev A := d.lf d.M
abbrev T := tf d.A d.A

/-- The right environment that mirrors a symmetric `y` is `C * y * C`. -/
def pr (x y : Mx ι) : ℝ := (x * d.C * (y * d.C)).trace

structure Sym : Prop where
  inv : d.C * d.Ci = 1
  C : d.Cᵀ = d.C
  l : d.lᵀ = d.l
  M : ∀ s, (d.M s)ᵀ = sg s • d.M s.rev
  X : ∀ s, (d.X s)ᵀ = -(sg s • d.X s.rev)
  B : ∀ g s, (d.B g s)ᵀ = -(sg g • sg s • d.B g.rev s.rev)
  Y : ∀ g s, (d.Y g s)ᵀ = sg g • sg s • d.Y g.rev s.rev

end Dat

/-- Constants, with their typical sizes.  The score is sensitive to `n, γ, ν`, and mildly to `Kop, a, b`. -/
structure VacPar where
  /-- `1e-7, 2, 1.005, 5.6, 0.2 to 0.7, 7, 100` -/
  (η n γ κ cl Kop KP : ℝ)
  /-- `1.01, 18, 8, 110, 90, 300 to 3000` -/
  (a b x y ν ν2 : ℝ)
  /-- `90, 0.945, 1e6, 0.89` -/
  (K θ K' θ' : ℝ)

structure Nest (ν : ℝ) (p q : Seminorm ℝ (Mx ι)) (F : Fin 3 → Module.End ℝ (Mx ι)) : Prop where
  up : ∀ x, lsum q (F · x) ≤ ν * p x
  down : ∀ x, q (∑ g, F g (x g)) ≤ ν * lsum p x

/-- The exact fixed point `l` near `d.l`.  `dn x = |x C|_D`, and `ka x` is the dual norm of `x C`. -/
structure Vac (P : VacPar) (d : Dat ι) (μ : ℝ) (l : Mx ι) (dn ka : Seminorm ℝ (Mx ι)) : Prop where
  μ_near : |μ - 1| ≤ P.η
  near : fro ((l - d.l) * d.C) ≤ P.η
  fix : d.T l = μ • l
  symm : lᵀ = l
  gauge : d.pr d.l l = d.pr l l
  n_le : P.n ≤ d.pr l l
  decay : ∀ n x, d.pr x l = 0 → ‖(d.T ^ n) x‖ ≤ P.K * (μ * P.θ) ^ n * ‖x‖
  decay' : ∀ n x, d.pr x l = 0 → ‖(d.T ^ n) x‖ ≤ P.K' * (μ * P.θ') ^ n * ‖x‖
  decayF : ∀ n x, d.pr x l = 0 → fro ((d.T ^ n) x * d.C) ≤ 2 * (μ * P.θ) ^ n * fro (x * d.C)
  solve : ∀ (c : ℝ) x, d.pr x l = 0 → dn x ≤ P.γ * ka (μ • x - d.T x + c • d.l)
  solve_neg : ∀ x, dn x ≤ P.γ * ka (μ • x + d.T x)
  op : ∀ (z : ℝ) x, |z| = 1 → ‖x‖ ≤ P.Kop * ‖μ • x - z • d.T x‖ + P.KP * (fro (x * d.C) + fro (xᵀ * d.C))
  pair : ∀ x y, |d.pr x y| ≤ dn x * ka y
  fro_le : ∀ x, fro (x * d.C) ≤ P.κ * dn x
  dn_l : dn l ≤ P.cl * P.n
  ka_le : ∀ x, ka x ≤ P.κ * fro (x * d.C)
  ka_L : ∀ x, ka x ≤ fro (d.L * (x * d.C))
  a : cnorm d.A ≤ P.a
  b : l2 (fun g => cnorm (d.lf (d.B g))) ≤ P.b
  x : cnorm (d.lf d.X) ≤ P.x
  y : l2 (fun g => cnorm (d.lf (d.Y g))) ≤ P.y
  nest_t : Nest P.ν dn ka fun g => tf d.A (d.lf (d.B g))
  nest_s : Nest P.ν dn ka fun g => tf (d.lf (d.B g)) d.A
  nest_e : ∀ x, ka (∑ g, tf (d.lf (d.B g)) (d.lf (d.B g)) x) ≤ P.ν2 * dn x

end Gap.Fn
end
end

section -- Gap.FnSolve
/-! Solving `μ x - 𝕋 x = y` in jets (helper5). -/

noncomputable section
namespace Gap.Fn
open Matrix Tr Finset
open scoped Matrix.Norms.L2Operator NNReal
set_option maxHeartbeats 100000

variable {ι : Type} [Fintype ι] [DecidableEq ι] {k : Cs}

@[scoped simp] theorem coe_nnrat (q : ℚ≥0) : ((q : ℝ≥0) : ℝ) = q := rfl
@[scoped simp] theorem nnrat_nonneg (q : ℚ≥0) : (0 : ℝ) ≤ q := (q : ℝ≥0).2

def tens (A : Fin 3 → Mx ι) (B : Fin 3 → Fin 3 → Mx ι) : JT ι := fun w => ⟨A w.headI, (B · w.headI), fun _ => 0, 0⟩
abbrev Dat.jA (d : Dat ι) := tens d.A fun g => d.lf (d.B g)
abbrev Dat.jX (d : Dat ι) := tens (d.lf d.X) fun g => d.lf (d.Y g)

theorem TE_tens (ν : ℝ) (A B) (x : JM ι) : TE ⟨1, -ν⟩ (tens A B) x = sh 1 (x.map (tf A A)) +
    ⟨0, fun g => -tf A (B g) x.c, fun g => -tf (B g) A x.c,
      ∑ g, tf (B g) (B g) x.c - ν • tf A A x.c + (∑ g, tf (B g) A (x.t g) + ∑ g, tf A (B g) (x.s g))⟩ := by
  have (f : Fin 3 → Fin 3 → Mx ι) := sum_comm (s := univ) (t := univ) (f := f)
  --> this : ∀ (f : Fin 3 → Fin 3 → Mx ι), ∑ x, ∑ y, f x y = ∑ y, ∑ x, f x y
  apply jext <;> simp [TW_one, con, lmul, tens, tf_apply, star_mx, mul_add, sum_add_distrib, Finset.mul_sum, -map_sum,
    this fun g s => (B g s)ᵀ * (x.c * B g s), this fun g s => (B g s)ᵀ * (x.t g * A s), this fun g s => (A s)ᵀ * (x.s g * B g s)] <;>
    intros <;> abel

theorem off_le {p q : Seminorm ℝ (Mx ι)} {u : ℝ} {ν ν2 τ : ℚ≥0} {A B} (hu : |u| ≤ 2) (ht : Nest ν p q fun g => tf A (B g))
    (hs : Nest ν p q fun g => tf (B g) A) (he : ∀ x, q (∑ g, tf (B g) (B g) x) ≤ ν2 * p x) (hT : ∀ x, q (tf A A x) ≤ τ * p x) (x) :
    jn q (TE ⟨1, -u⟩ (tens A B) x - sh 1 (x.map (tf A A))) ≤ up ⟨0, ν, ν, ν2 + 2 * τ⟩ * jn p x := by
  have h1 := ht.up x.c; have h2 := hs.up x.c
  --> h1 : ((lsum q) fun x_1 => (tf A (B x_1)) x.c) ≤ ↑ν * p x.c
  --> h2 : ((lsum q) fun x_1 => (tf (B x_1) A) x.c) ≤ ↑ν * p x.c
  rw [lsum_apply] at h1 h2
  --> h1 : (l2 fun s => q ((tf A (B s)) x.c)) ≤ ↑ν * p x.c
  --> h2 : (l2 fun s => q ((tf (B s) A) x.c)) ≤ ↑ν * p x.c
  simp [TE_tens, le_br, h1, h2]
  --> ⊢ q (∑ g, (tf (B g) (B g)) x.c - u • (tf A A) x.c + (∑ g, (tf (B g) A) (x.t g) + ∑ g, (tf A (B g)) (x.s g))) ≤ (↑ν2 + 2 * ↑τ) * p x.c + ((↑ν * l2 fun g => p (x.t g)) + ↑ν * l2 fun g => p (x.s g))
  grw [map_add_le_add, map_add_le_add, map_sub_le_add, map_smul_eq_mul, he, hT, ht.down, hs.down, Real.norm_eq_abs, hu]
  --> ⊢ ↑ν2 * p x.c + 2 * (↑τ * p x.c) + (↑ν * (lsum p) x.t + ↑ν * (lsum p) x.s) ≤ …
  simp [lsum_apply, add_mul, mul_assoc]

theorem nest_of_le {p : Seminorm ℝ (Mx ι)} {F : Fin 3 → Module.End ℝ (Mx ι)} {a b : ℚ≥0} {f} (hf : l2 f ≤ b)
    (h : ∀ g x, p (F g x) ≤ a * p x * f g) : Nest (a * b : ℚ≥0) p p F := by
  constructor <;> intro x <;> grw [NNRat.cast_mul, ← hf, lsum_apply]
  --> x : Mx ι  ⊢ (l2 fun s => p ((F s) x)) ≤ ↑a * l2 f * p x
  · grw [l2_le_mul (by positivity) (by simp) (h · x), mul_right_comm]
  --> x : Fin 3 → Mx ι  ⊢ p (∑ g, (F g) (x g)) ≤ ↑a * l2 f * l2 fun s => p (x s)
  · grw [seminorm_sum_le, mul_assoc, ← sum_mul_le_l2, Finset.mul_sum]; gcongr with g; /-> g : Fin 3;  a✝ : g ∈ univ  ⊢ p ((F g) (x g)) ≤ ↑a * (f g * p (x g)) -/ linarith [h g (x g)]

abbrev Cs.vac (k : Cs) : VacPar :=
  { η := k.η, n := k.n, γ := k.γ, κ := k.κ, cl := k.cl, Kop := k.Kop, KP := k.KP, a := k.a, b := k.b, x := k.x, y := k.y,
    ν := k.ν, ν2 := k.ν2, K := k.K, θ := k.θ, K' := k.K', θ' := k.θ' }

/-- The certificate, with everything that is known about it crudely. -/
structure Ctx (k : Cs) (ι : Type) [Fintype ι] [DecidableEq ι] extends Dat ι where
  (ν μ : ℝ) (l0 : Mx ι) (dn ka : Seminorm ℝ (Mx ι)) (lt p d : JM ι)
  ok : k.Ok
  sym : toDat.Sym
  vac : Vac k.vac toDat μ l0 dn ka
  ν_le : |ν| ≤ 2
  lt_c : lt.c = l
  lt_star : star lt = lt
  d_star : star d = d
  split : p + star p = TE ⟨1, -ν⟩ toDat.jA lt - lt
  p_le : jn ka p ≤ up k.p
  ro_le : jn opn (TE ⟨1, -ν⟩ toDat.jA (lt + d) - (lt + d)) ≤ up k.ro
  rd_le : jn opn d ≤ up k.rd
  dC_le : jn (frc C) d ≤ up k.dC
  res_le : jn (frc C) (p + star p) ≤ up k.res
  lC_le : jn (frc C) lt ≤ up k.lC
  lF_le : jn fro lt ≤ up k.lF
  one_le : jn fro (1 : JM ι) ≤ up k.one
  Ci_le : jn fro (cst Ci) ≤ up k.Ci
  C_le : jn fro (cst C) ≤ up k.C

namespace Ctx
variable (c : Ctx k ι)

abbrev u : Du := ⟨1, -c.ν⟩
abbrev E := TE c.u c.jA
abbrev β := beta c.C

theorem inv' : c.Ci * c.C = 1 := mul_eq_one_comm.1 c.sym.inv

theorem symm : Symm c.C c.jA c.jX := by
  have : c.C * c.Ciᵀ = 1 := by simpa [c.sym.C] using congr($c.inv'ᵀ)
  refine ⟨c.sym.C, fun | [s], _ => ?_, fun | [s], _ => ?_⟩ <;> apply jext <;>
    simp [wmir, tens, Dat.lf, star_mx, ← mul_assoc c.C, mul_assoc _ c.Ci, this, c.inv', c.sym.M, c.sym.X, c.sym.B, c.sym.Y, smul_smul,
      ← mul_assoc (sg _)]

theorem u_le : un c.u ≤ up Cs.U := by simp [un_le, Cs.U, c.ν_le]
theorem A_le : nc c.jA ≤ up k.A := by simpa [le_br, nc, tens, Cs.A, ← Pi.zero_def] using ⟨c.vac.a, c.vac.b, l2_zero.le⟩
theorem X_le : nc c.jX ≤ up k.X := by simpa [le_br, nc, tens, Cs.X, ← Pi.zero_def] using ⟨c.vac.x, c.vac.y, l2_zero.le⟩
theorem ka_le (x) : jn c.ka x ≤ sc (k.κ : ℝ≥0) * jn (frc c.C) x := jn_le c.vac.ka_le x
theorem fro_le (x) : jn (frc c.C) x ≤ sc (k.κ : ℝ≥0) * jn c.dn x := jn_le c.vac.fro_le x
theorem n_pos : 0 < c.pr c.l0 c.l0 := (NNRat.cast_pos.2 c.ok.1).trans_le c.vac.n_le

theorem beta_c (x y) : (c.β x y).c = c.pr x.c y.c := by rw [beta_apply, etr_comm]; /-> ⊢ (etr (x * cst c.C * star (mir (y * cst c.C)))).c = c.pr x.c y.c -/ simp [Dat.pr]
theorem E_c (x) : (c.E x).c = c.T x.c := by simp [TE_tens]

theorem pr_T (x) : c.pr (c.T x) c.l0 = c.μ * c.pr x c.l0 := by
  simpa [beta_c, E_c, c.vac.fix, Dat.pr] using congr($(c.symm.TE c.u (cst x) (cst c.l0)).c)

theorem pr_eq (x m) (a : ℝ) : c.pr (c.μ • x - c.T x + a • m) c.l0 = a * c.pr m c.l0 := by
  simpa [Dat.pr, add_mul, sub_mul, sub_eq_zero] using (c.pr_T x).symm

theorem eq_zero {x} (h : c.dn x ≤ 0) : x = 0 := by
  have := c.vac.fro_le x
  --> this : fro (x * c.C) ≤ k.vac.κ * c.dn x
  grw [h, mul_zero] at this
  --> this : fro (x * c.C) ≤ 0
  simpa [mul_assoc, c.sym.inv] using congr($(fro_eq_zero.1 (this.antisymm (by simp))) * c.Ci)

theorem unique {x m} {a : ℝ} (hm : c.pr m c.l0 = c.pr c.l0 c.l0) (hx : c.pr x c.l0 = 0) (h : c.μ • x - c.T x + a • m = 0) :
    a = 0 ∧ x = 0 := by
  obtain rfl : a = 0 := by have := c.pr_eq x m a; rw [h, hm, Dat.pr] at this; /-> this : (0 * c.C * (c.l0 * c.C)).trace = a * c.pr c.l0 c.l0 -/ simpa [c.n_pos.ne'] using this
  --> ⊢ 0 = 0 ∧ x = 0
  exact ⟨rfl, c.eq_zero (by have := c.vac.solve 0 x hx; /-> this : c.dn x ≤ k.vac.γ * c.ka (c.μ • x - c.T x + 0 • c.l)  ⊢ c.dn x ≤ 0 -/ simp_all)⟩

theorem solvable {μ : Du} {m : JM ι} (hμ : μ.c = c.μ) (hm : c.pr m.c c.l0 = c.pr c.l0 c.l0) (y) :
    ∃ (x : JM ι) (κ : Du), μ • x - c.E x + κ • m = y ∧ c.β x (cst c.l0) = 0 := by
  have : Module.Finite ℝ Du := .of_surjective ((etr (ι := Unit)).restrictScalars ℝ) fun a => ⟨a • 1, by ext <;> simp⟩
  let F := ((μ • 1 - c.E).coprod (.toSpanSingleton Du _ m)).prod (c.β.flip (cst c.l0) ∘ₗ .fst Du _ Du)
  suffices Function.Injective F by simpa [F] using LinearMap.surjective_of_injective (f := F.restrictScalars ℝ) this (y, 0)
  refine (injective_iff_map_eq_zero F).2 fun (x, κ) h => ?_
  --> x✝ : JM ι × Du;  x : JM ι;  κ : Du;  h : F (x, κ) = 0  ⊢ (x, κ) = 0
  obtain ⟨h, g⟩ : μ • x - c.E x + κ • m = 0 ∧ c.β x (cst c.l0) = 0 := Prod.ext_iff.1 h
  rw [beta_apply, etr_comm] at g
  --> g : etr (x * cst c.C * star (mir (cst c.l0 * cst c.C))) = 0
  simp [Du.ext_iff] at g
  --> g : trace (x.c * c.C * (c.l0 * c.C)) = 0 ∧ trace (x.e * c.C * (c.l0 * c.C)) = 0
  simp [TE_tens, J.ext_iff, funext_iff, hμ] at h
  obtain ⟨h0, hc⟩ := c.unique hm g.1 h.1
  --> h0 : κ.c = 0;  hc : x.c = 0
  have (x) (h : c.μ • x + c.T x = 0) : x = 0 := c.eq_zero (by simpa [h] using c.vac.solve_neg x)
  simp [h0, hc] at h
  --> h : (∀ (x_1 : Fin 3), c.μ • x.t x_1 + (tf c.A c.A) (x.t x_1) = 0) ∧ (∀ (x_1 : Fin 3), c.μ • x.s x_1 + (tf c.A c.A) (x.s x_1) = 0) ∧ c.μ • x.e - ((tf c.A c.A) x.e + (∑ g, (tf (c.lf (c.B g)) c.A) (x.t g) + ∑ g, (tf c.A (c.lf (c.B g))) (x.s g))) + κ.e • m.c = 0
  have ht g := this _ (h.1 g); have hs g := this _ (h.2.1 g)
  --> ht : ∀ (g : Fin 3), x.t g = 0;  hs : ∀ (g : Fin 3), x.s g = 0
  simp [ht, hs] at h
  --> h : c.μ • x.e - (tf c.A c.A) x.e + κ.e • m.c = 0
  have := c.unique hm g.2 h
  --> this : κ.e = 0 ∧ x.e = 0
  exact Prod.ext (jext hc ht hs this.2) (Du.ext h0 this.1)

theorem diag_eq {μ : Du} (hμ : μ.c = c.μ) (x : JM ι) :
    c.μ • x - sh 1 (x.map c.T) = μ • x - c.E x + (c.E x - sh 1 (x.map c.T)) - (⟨0, μ.e⟩ : Du) • x := by
  have : μ • x = c.μ • x + (⟨0, μ.e⟩ : Du) • x := by apply jext <;> simp [hμ]
  rw [this]; /-> ⊢ c.μ • x - (sh 1) (J.map (⇑c.T) x) = c.μ • x + { c := 0, e := μ.e } • x - c.E x + (c.E x - (sh 1) (J.map (⇑c.T) x)) - { c := 0, e := μ.e } • x -/ abel

theorem apriori {μ κ : Du} {x y : JM ι} (hμ : μ.c = c.μ) (h : μ • x - c.E x + κ • c.lt = y) (g : c.β x (cst c.l0) = 0)
    (he : |μ.e| * c.ka y.c ≤ 2 * k.p.c * |κ.e| + c.ka y.c) :
    jn c.dn x ≤ up k.gD * jn c.ka y ∧ un κ ≤ up k.cD * jn c.ka y := by
  rw [beta_apply, etr_comm] at g
  --> g : etr (x * cst c.C * star (mir (cst c.l0 * cst c.C))) = 0
  simp [Du.ext_iff] at g
  --> g : trace (x.c * c.C * (c.l0 * c.C)) = 0 ∧ trace (x.e * c.C * (c.l0 * c.C)) = 0
  obtain ⟨z, hz⟩ : ∃ z, z = c.μ • x - sh 1 (x.map c.T) + κ • cst c.l := ⟨_, rfl⟩
  have h1 : jn c.dn x ≤ sc (k.γ : ℝ≥0) * jn c.ka z := by
    simp [le_br, hz, l2_le_mul, c.vac.solve_neg, c.vac.solve _ _ g.1, c.vac.solve _ _ g.2]
  have h2 : un κ ≤ sc (k.cl : ℝ≥0) * jn c.ka z := by
    suffices ∀ x (a : ℝ), |a| ≤ k.cl * c.ka (c.μ • x - c.T x + a • c.l) by simp [un_le, hz, this]
    refine fun x a => le_of_mul_le_mul_right ?_ c.n_pos
    --> h : μ • x✝ - c.E x✝ + κ • c.lt = y
    --> g : trace (x✝.c * c.C * (c.l0 * c.C)) = 0 ∧ trace (x✝.e * c.C * (c.l0 * c.C)) = 0
    --> hz : z = c.μ • x✝ - (sh 1) (J.map (⇑c.T) x✝) + κ • cst c.l;  h1 : jn c.dn x✝ ≤ sc ↑k.γ * jn c.ka z
    --> x : Mx ι;  a : ℝ  ⊢ |a| * c.pr c.l0 c.l0 ≤ ↑k.cl * c.ka (c.μ • x - c.T x + a • c.l) * c.pr c.l0 c.l0
    nth_grw 1 [le_abs_self (c.pr ..), ← abs_mul, ← c.vac.gauge, ← c.pr_eq x, Dat.pr, trace_mul_comm, ← Dat.pr, c.vac.pair, c.vac.dn_l,
      c.vac.n_le, mul_right_comm]
  have h3 : un ⟨0, μ.e⟩ * jn c.ka z ≤ up ⟨2 * k.p.c * k.cl, 0, 0, 1⟩ * jn c.ka z := by
    have : z.c = y.c := by simp [hz, ← h, E_c, hμ, c.lt_c]
    grw [(un_le.1 h2).2] at he
    --> he : |μ.e| * c.ka y.c ≤ 2 * ↑k.p.c * ↑(sc ↑k.cl * jn c.ka z).e + c.ka y.c
    simp [le_br, this, mul_assoc, mul_nonneg] at he ⊢; /-> he : |μ.e| * c.ka y.c ≤ 2 * (↑k.p.c * (↑k.cl * c.ka z.e)) + c.ka y.c  ⊢ |μ.e| * c.ka y.c ≤ 2 * (↑k.p.c * (↑k.cl * c.ka z.e)) + c.ka y.c -/ exact he
  have h4 : jn (frc c.C) (c.lt - cst c.l) ≤ up { k.lC with c := 0 } := by simpa [le_br, c.lt_c] using (le_br.1 c.lC_le).2
  have h5 (x) : c.ka (c.T x) ≤ ((k.a * k.κ) ^ 2 : ℚ≥0) * c.dn x := by
    have := c.ka_le (c.E (cst x))
    --> this : jn c.ka (c.E (cst x)) ≤ sc ↑k.κ * jn (frc c.C) (c.E (cst x))
    grw [c.symm.A.frc_TW _ _ _ c.sym.C, A_le, fro_le] at this
    --> this : jn c.ka (c.E (cst x)) ≤ sc ↑k.κ * (un c.u * fl (up k.A) * (up k.A * (sc ↑k.κ * jn c.dn (cst x))))
    have := (le_br.1 this).1
    --> this : ↑(jn c.ka (c.E (cst x))).c ≤ ↑(sc ↑k.κ * (un c.u * fl (up k.A) * (up k.A * (sc ↑k.κ * jn c.dn (cst x))))).c
    simp [E_c, Cs.A] at this ⊢; /-> this : c.ka (c.T x) ≤ ↑k.κ * (↑k.a * (↑k.a * (↑k.κ * c.dn x)))  ⊢ c.ka (c.T x) ≤ (↑k.a * ↑k.κ) ^ 2 * c.dn x -/ linarith
  suffices jn c.ka z ≤ up (geom k.νD) * jn c.ka y by grw [h1, h2, this, Cs.gD, Cs.cD]; /-> this : jn c.ka z ≤ up (geom k.νD) * jn c.ka y  ⊢ sc ↑k.γ * (up (geom k.νD) * jn c.ka y) ≤ up (sc k.γ * geom k.νD) * jn c.ka y ∧ sc ↑k.cl * (up (geom k.νD) * jn c.ka y) ≤ up (sc k.cl * geom k.νD) * jn c.ka y -/ constructor <;> bd_ring
  refine absorb c.ok.2.1 ?_
  --> ⊢ jn c.ka z ≤ jn c.ka y + up k.νD * jn c.ka z
  have : z = y + (c.E x - sh 1 (x.map c.T)) - (⟨0, μ.e⟩ : Du) • x - κ • (c.lt - cst c.l) := by
    rw [hz, c.diag_eq hμ, ← h, smul_sub]; /-> ⊢ μ • x - c.E x + (c.E x - (sh 1) (J.map (⇑c.T) x)) - { c := 0, e := μ.e } • x + κ • cst c.l = μ • x - c.E x + κ • c.lt + (c.E x - (sh 1) (J.map (⇑c.T) x)) - { c := 0, e := μ.e } • x - (κ • c.lt - κ • cst c.l) -/ abel
  nth_rw 1 [this]
  --> ⊢ jn c.ka (y + (c.E x - (sh 1) (J.map (⇑c.T) x)) - { c := 0, e := μ.e } • x - κ • (c.lt - cst c.l)) ≤ jn c.ka y + up k.νD * jn c.ka z
  grw [jn_sub, jn_sub, jn_add, jn_smul, jn_smul, off_le c.ν_le c.vac.nest_t c.vac.nest_s c.vac.nest_e h5, c.ka_le (_ - _), h4, h2,
    c.ka_le x, fro_le, h1]
  --> ⊢ jn c.ka y + up { c := 0, t := k.ν, s := k.ν, e := k.ν2 + 2 * (k.a * k.κ) ^ 2 } * (sc ↑k.γ * jn c.ka z) + un { c := 0, e := μ.e } * (sc ↑k.κ * (sc ↑k.κ * (sc ↑k.γ * jn c.ka z))) + sc ↑k.cl * jn c.ka z * (sc ↑k.κ * up (let __src := k.lC; { c := 0, t := __src.t, s := __src.s, e := __src.e })) ≤ jn c.ka y + up k.νD * jn c.ka z
  simp only [mul_left_comm (un _)]
  --> ⊢ … + sc ↑k.κ * (sc ↑k.κ * (sc ↑k.γ * (un { c := 0, e := μ.e } * jn c.ka z))) + sc ↑k.cl * jn c.ka z * (sc ↑k.κ * up { c := 0, t := k.lC.t, s := k.lC.s, e := k.lC.e }) ≤ jn c.ka y + up k.νD * jn c.ka z
  grw [h3, Cs.νD]
  --> ⊢ … + sc ↑k.κ * (sc ↑k.κ * (sc ↑k.γ * (up { c := 2 * k.p.c * k.cl, t := 0, s := 0, e := 1 } * jn c.ka z))) + … ≤ jn c.ka y + up (sc k.γ * ({ c := 0, t := k.ν, s := k.ν, e := k.ν2 + 2 * (k.a * k.κ) ^ 2 } + sc (k.κ * k.κ) * { c := 2 * k.p.c * k.cl, t := 0, s := 0, e := 1 }) + sc (k.cl * k.κ) * have __src := k.lC; { c := 0, t := __src.t, s := __src.s, e := __src.e }) * jn c.ka z
  bd_ring

theorem op_le {μ : Du} (hμ : μ.c = c.μ) (he : |μ.e| ≤ 1) {x : JM ι} (hx : star x = x) : jn opn x ≤ up (geom k.νO) *
    (sc (k.Kop : ℝ≥0) * jn opn (μ • x - c.E x) + sc (k.KP : ℝ≥0) * (jn (frc c.C) x + fl (jn (frc c.C) x))) := by
  have h1 : jn opn x ≤ sc (k.Kop : ℝ≥0) * jn opn (c.μ • x - sh 1 (x.map c.T)) +
      sc (k.KP : ℝ≥0) * (jn (frc c.C) x + fl (jn (frc c.C) (star x))) := by
    have h x := c.vac.op 1 x (by simp); have h' x := c.vac.op (-1) x (by simp)
    --> h : ∀ (x : Mx ι), ‖x‖ ≤ k.vac.Kop * ‖c.μ • x - 1 • c.T x‖ + k.vac.KP * (fro (x * c.C) + fro (xᵀ * c.C))
    --> h' : ∀ (x : Mx ι), ‖x‖ ≤ k.vac.Kop * ‖c.μ • x - -1 • c.T x‖ + k.vac.KP * (fro (x * c.C) + fro (xᵀ * c.C))
    simp at h h'
    --> h : ∀ (x : Mx ι), ‖x‖ ≤ ↑k.Kop * ‖c.μ • x - c.T x‖ + ↑k.KP * (fro (x * c.C) + fro (xᵀ * c.C))
    --> h' : ∀ (x : Mx ι), ‖x‖ ≤ ↑k.Kop * ‖c.μ • x + c.T x‖ + ↑k.KP * (fro (x * c.C) + fro (xᵀ * c.C))
    simp [le_br, star_mx, h]
    --> ⊢ (l2 fun g => ‖x.t g‖) ≤ (↑k.Kop * l2 fun g => ‖c.μ • x.t g + c.T (x.t g)‖) + ↑k.KP * ((l2 fun g => fro (x.t g * c.C)) + l2 fun g => fro ((x.t g)ᵀ * c.C)) ∧ (l2 fun g => ‖x.s g‖) ≤ (↑k.Kop * l2 fun g => ‖c.μ • x.s g + c.T (x.s g)‖) + ↑k.KP * ((l2 fun g => fro (x.s g * c.C)) + l2 fun g => fro ((x.s g)ᵀ * c.C))
    constructor <;> grw [← l2_add_le] <;> exact l2_le_add fun _ => h' _
  have ha : cnorm c.A ≤ k.a := c.vac.a
  have hb : _ ≤ (k.b : ℝ) := c.vac.b
  --> hb : (l2 fun g => cnorm (c.lf (c.B g))) ≤ ↑k.b
  have h2 := off_le (p := opn) (ν2 := k.b * k.b) (τ := k.a * k.a) (A := c.A) (B := fun g => c.lf (c.B g)) c.ν_le
    (nest_of_le (a := k.a) hb fun g x => by grw [opn_apply, opn_apply, norm_tf_le, ha, mul_assoc])
    (nest_of_le hb fun g x => by grw [opn_apply, opn_apply, norm_tf_le, ha]; /-> hx : star x✝ = x✝;  h1 : jn opn x✝ ≤ sc ↑k.Kop * jn opn (c.μ • x✝ - (sh 1) (J.map (⇑c.T) x✝)) + sc ↑k.KP * (jn (frc c.C) x✝ + fl (jn (frc c.C) (star x✝)));  g : Fin 3;  x : Mx ι  ⊢ cnorm (c.lf (c.B g)) * (‖x‖ * ↑k.a) ≤ ↑k.a * ‖x‖ * cnorm (c.lf (c.B g)) -/ linarith)
    (fun x => by
      --> hx : star x✝ = x✝
      --> h1 : jn opn x✝ ≤ sc ↑k.Kop * jn opn (c.μ • x✝ - (sh 1) (J.map (⇑c.T) x✝)) + sc ↑k.KP * (jn (frc c.C) x✝ + fl (jn (frc c.C) (star x✝)))
      --> x : Mx ι  ⊢ opn (∑ g, (tf (c.lf (c.B g)) (c.lf (c.B g))) x) ≤ ↑(k.b * k.b) * opn x
      grw [NNRat.cast_mul, ← mul_self_le_mul_self (l2_nonneg _) hb, ← sum_mul_le_l2, seminorm_sum_le, Finset.sum_mul]; gcongr
      --> a : Fin 3;  a✝ : a ∈ univ
      --> ⊢ opn ((tf (c.lf (c.B a)) (c.lf (c.B a))) x) ≤ cnorm (c.lf (c.B a)) * cnorm (c.lf (c.B a)) * opn x
      grw [opn_apply, opn_apply, norm_tf_le]; /-> ⊢ cnorm (c.lf (c.B a)) * (‖x‖ * cnorm (c.lf (c.B a))) ≤ cnorm (c.lf (c.B a)) * cnorm (c.lf (c.B a)) * ‖x‖ -/ linarith)
    (fun x => by grw [opn_apply, opn_apply, norm_tf_le, mul_left_comm, mul_self_le_mul_self (by simp) ha]; simp [mul_comm]) x
  --> h2 : jn opn ((TE { c := 1, e := -c.ν } (tens c.A fun g => c.lf (c.B g))) x - (sh 1) (J.map (⇑(tf c.A c.A)) x)) ≤ up { c := 0, t := k.a * k.b, s := k.a * k.b, e := k.b * k.b + 2 * (k.a * k.a) } * jn opn x
  have h3 : un ⟨0, μ.e⟩ ≤ up ⟨0, 0, 0, 1⟩ := by simpa [un_le]
  refine absorb c.ok.2.2.1 (h1.trans ?_)
  --> ⊢ sc ↑k.Kop * jn opn (c.μ • x - (sh 1) (J.map (⇑c.T) x)) + sc ↑k.KP * (jn (frc c.C) x + fl (jn (frc c.C) (star x))) ≤ sc ↑k.Kop * jn opn (μ • x - c.E x) + … + up k.νO * jn opn x
  grw [hx, c.diag_eq hμ, jn_sub, jn_add, h2, jn_smul, h3, Cs.νO]
  --> ⊢ sc ↑k.Kop * (jn opn (μ • x - c.E x) + up { c := 0, t := k.a * k.b, s := k.a * k.b, e := k.b * k.b + 2 * (k.a * k.a) } * jn opn x + up { c := 0, t := 0, s := 0, e := 1 } * jn opn x) + … ≤ sc ↑k.Kop * jn opn (μ • x - c.E x) + sc ↑k.KP * (jn (frc c.C) x + fl (jn (frc c.C) x)) + up (sc k.Kop * ({ c := 0, t := k.a * k.b, s := k.a * k.b, e := k.b * k.b + 2 * (k.a * k.a) } + { c := 0, t := 0, s := 0, e := 1 })) * jn opn x
  bd_ring

theorem exists_eigen : ∃ (μ : Du) (l : JM ι), μ.c = c.μ ∧ l.c = c.l0 ∧ c.E l = μ • l := by
  obtain ⟨x, κ, h, g⟩ := c.solvable (μ := ⟨c.μ, 0⟩) (m := cst c.l0) rfl (by rw [cst_c]) (c.E (cst c.l0) - (⟨c.μ, 0⟩ : Du) • cst c.l0)
  --> x : JM ι;  κ : Du
  --> h : { c := c.μ, e := 0 } • x - c.E x + κ • cst c.l0 = c.E (cst c.l0) - { c := c.μ, e := 0 } • cst c.l0
  --> g : (c.β x) (cst c.l0) = 0
  obtain ⟨h0, hc⟩ := c.unique (a := κ.c) (x := x.c) (m := c.l0) rfl (by simpa [beta_c] using congr(($g).c))
    (by simpa [E_c, c.vac.fix] using congr(($h).c))
  --> h0 : κ.c = 0;  hc : x.c = 0
  have : κ • x = 0 := by apply jext <;> simp [h0, hc]
  refine ⟨⟨c.μ, 0⟩ + κ, cst c.l0 + x, by simpa, by simpa, ?_⟩
  --> ⊢ c.E (cst c.l0 + x) = ({ c := c.μ, e := 0 } + κ) • (cst c.l0 + x)
  rw [map_add]; /-> ⊢ c.E (cst c.l0) + c.E x = ({ c := c.μ, e := 0 } + κ) • (cst c.l0 + x) -/ linear_combination (norm := module) -h - this

/-- The exact fixed point. -/
structure Fix where
  (μ κ : Du) (v l : JM ι)
  l_eq : l = c.lt + (v + star v)
  fix : c.E l = μ • l
  eqn : μ • v - c.E v + κ • c.lt = c.p
  μ_c : μ.c = c.μ
  μ_near : |μ.c - 1| ≤ (10 ^ 7)⁻¹ ∧ |μ.e| ≤ 1000⁻¹
  l_c : l.c = c.l0
  v_le : jn c.dn v ≤ up k.gD * jn c.ka c.p
  κ_le : un κ ≤ up k.cD * jn c.ka c.p
  dF : jn (frc c.C) (v + star v) ≤ up k.dF
  dO : jn opn (v + star v - c.d) ≤ up k.dO

theorem coeff_eq {μ κ κ' : Du} {l x y} (hl : l.c = c.l0) (hE : c.E l = μ • l) (h : μ • x - c.E x + κ • c.lt = y)
    (hy : c.β y l = κ' * c.β c.lt l) : κ = κ' := by
  have := Du.inv_mul (x := c.β c.lt l) (by simp [beta_c, c.lt_c, hl, c.vac.gauge, c.n_pos.ne'])
  --> this : ((c.β c.lt) l)⁻¹ * (c.β c.lt) l = 1
  simp [← h, c.symm.TE, hE] at hy
  --> hy : κ * (c.β c.lt) l = κ' * (c.β c.lt) l
  linear_combination (c.β c.lt l)⁻¹ * hy - (κ - κ') * this

theorem nonempty_fix : Nonempty c.Fix := by
  obtain ⟨μ, l, hμ, hl, hE⟩ := c.exists_eigen
  --> μ : Du;  l : JM ι;  hμ : μ.c = c.μ;  hl : l.c = c.l0;  hE : c.E l = μ • l
  obtain ⟨v, κ, h, g⟩ := c.solvable (m := c.lt) hμ (c.lt_c ▸ c.vac.gauge) c.p
  --> v : JM ι;  κ : Du;  h : μ • v - c.E v + κ • c.lt = c.p;  g : (c.β v) (cst c.l0) = 0
  have h' : μ • (v + star v) - c.E (v + star v) + (2 * κ) • c.lt = c.p + star c.p := by simp [← h, c.lt_star]; /-> ⊢ μ • v + μ • star v - (c.E v + c.E (star v)) + (2 * κ) • c.lt = μ • v - c.E v + κ • c.lt + (μ • star v - (TW c.u 1 c.jA c.jA) (star v) + κ • c.lt) -/ module
  have g' : c.β (v + star v) (cst c.l0) = 0 := by simp [beta_adj _ _ c.symm.symm, star_mx, c.vac.symm, g]
  have hκ : 2 * κ = μ - 1 := c.coeff_eq hl hE h' (by simp [c.split, c.symm.TE, hE, sub_mul])
  have hE : c.E (c.lt + (v + star v)) = μ • (c.lt + (v + star v)) := by
    rw [map_add]; /-> ⊢ c.E c.lt + c.E (v + star v) = μ • (c.lt + (v + star v)) -/ linear_combination (norm := module) hκ • c.lt - h' - c.split
  have he : μ.e = (2 * κ).e := by simp [hκ]
  have hp : c.ka c.p.c ≤ k.p.c := c.p_le.1
  obtain ⟨h1, h2⟩ := c.apriori hμ h g (by
    --> ⊢ |μ.e| * c.ka c.p.c ≤ 2 * ↑k.p.c * |κ.e| + c.ka c.p.c
    simp [he, two_mul]; grw [abs_add_le, ← hp]; /-> ⊢ (|κ.e| + |κ.e|) * c.ka c.p.c ≤ (c.ka c.p.c + c.ka c.p.c) * |κ.e| + c.ka c.p.c -/ linarith [apply_nonneg c.ka c.p.c])
  --> h1 : jn c.dn v ≤ up k.gD * jn c.ka c.p;  h2 : un κ ≤ up k.cD * jn c.ka c.p
  have h3 : un (2 * κ) ≤ up (2 * (k.cD * k.p)) := by grw [un_two, h2, c.p_le]; /-> ⊢ 2 * (up k.cD * up k.p) ≤ up (2 * (k.cD * k.p)) -/ bd_ring
  have he' := un_le.1 (h3.trans (up_mono c.ok.2.2.2.1))
  --> he' : |(2 * κ).c| ≤ ↑(up { c := 1 / 10 ^ 7, t := 1, s := 1, e := 1 / 1000 }).c ∧ |(2 * κ).e| ≤ ↑(up { c := 1 / 10 ^ 7, t := 1, s := 1, e := 1 / 1000 }).e
  simp [hκ] at he'
  --> he' : |μ.c - 1| ≤ (10 ^ 7)⁻¹ ∧ |μ.e| ≤ 1000⁻¹
  replace he : |μ.e| ≤ 1 := by linarith
  have hF : jn (frc c.C) (v + star v) ≤ up k.dF := by
    grw [fro_le, (c.apriori hμ h' g' (by grw [he]; simp [mul_nonneg])).1, ka_le, c.res_le, Cs.dF]; /-> ⊢ sc ↑k.κ * (up k.gD * (sc ↑k.κ * up k.res)) ≤ up (sc (k.κ * k.κ) * k.gD * k.res) -/ bd_ring
  refine ⟨μ, κ, v, _, rfl, hE, h, hμ, he', sub_eq_zero.1 (c.unique (a := 0) rfl ?_ ?_).2, h1, h2, hF, ?_⟩
  --> ⊢ c.pr ((c.lt + (v + star v)).c - c.l0) c.l0 = 0
  · have := congr($c.vac.gauge + ($g').c)
    --> this : c.pr c.l c.l0 + ((c.β (v + star v)) (cst c.l0)).c = c.pr c.l0 c.l0 + Du.c 0
    rw [beta_c] at this; /-> this : c.pr c.l c.l0 + c.pr (v + star v).c (cst c.l0).c = c.pr c.l0 c.l0 + Du.c 0 -/ simpa [Dat.pr, add_mul, sub_mul, sub_eq_zero, c.lt_c] using this
  --> ⊢ c.μ • ((c.lt + (v + star v)).c - c.l0) - c.T ((c.lt + (v + star v)).c - c.l0) + 0 • c.l0 = 0
  · rw [map_sub, ← E_c, hE]; /-> ⊢ c.μ • ((c.lt + (v + star v)).c - c.l0) - ((μ • (c.lt + (v + star v))).c - c.T c.l0) + 0 • c.l0 = 0 -/ simp [c.vac.fix, hμ, smul_sub]
  --> ⊢ jn opn (v + star v - c.d) ≤ up k.dO
  · have : μ • (v + star v - c.d) - c.E (v + star v - c.d) = c.E (c.lt + c.d) - (c.lt + c.d) - (2 * κ) • (c.lt + c.d) := by
      simp only [map_add, map_sub, hκ] at hE ⊢; /-> hE : c.E c.lt + (c.E v + c.E (star v)) = μ • (c.lt + (v + star v))  ⊢ μ • (v + star v - c.d) - (c.E v + c.E (star v) - c.E c.d) = c.E c.lt + c.E c.d - (c.lt + c.d) - (μ - 1) • (c.lt + c.d) -/ linear_combination (norm := module) -hE
    grw [c.op_le hμ he (by simp [add_comm, c.d_star]), this, jn_sub, jn_smul, h3, c.ro_le, jn_sub, hF, jn_add, c.rd_le, opn_le_fro, c.lF_le,
      c.dC_le, Cs.dO]
    --> ⊢ up (geom k.νO) * (sc ↑k.Kop * (up k.ro + up (2 * (k.cD * k.p)) * (up k.lF + up k.rd)) + sc ↑k.KP * (up k.dF + up k.dC + fl (up k.dF + up k.dC))) ≤ up (geom k.νO * (sc k.Kop * (k.ro + 2 * k.cD * k.p * (k.lF + k.rd)) + sc k.KP * (k.dF + k.dC + fl (k.dF + k.dC))))
    bd_ring

theorem Fix.solve {c : Ctx k ι} (f : c.Fix) {y} (hy : c.β y f.l = 0) : ∃ x, f.μ • x - c.E x = y ∧ jn c.dn x ≤ up k.gD * jn c.ka y := by
  obtain ⟨x, κ, h, g⟩ := c.solvable (m := c.lt) f.μ_c (c.lt_c ▸ c.vac.gauge) y
  --> x : JM ι;  κ : Du;  h : f.μ • x - c.E x + κ • c.lt = y;  g : (c.β x) (cst c.l0) = 0
  obtain rfl : κ = 0 := c.coeff_eq f.l_c f.fix h (by simpa)
  exact ⟨x, by simpa using h, (c.apriori f.μ_c h g (by grw [show |f.μ.e| ≤ 1 by linarith [f.μ_near]]; simp)).1⟩

end Ctx

end Gap.Fn
end
end

section -- Gap.FnDecay
/-! Semilinear operators on jets: traces, and decay of their powers (helper5). -/

noncomputable section
namespace Gap.Fn
open Matrix Tr Finset
open scoped Matrix.Norms.L2Operator NNReal InnerProductSpace
set_option maxHeartbeats 100000

variable {ι : Type} [Fintype ι] [DecidableEq ι]

def jtr : JM ι →ₗ[Du] Jet := by refine ⟨⟨J.map trace, ?_⟩, ?_⟩ <;> intros <;> apply jext <;> simp
def jsc : Jet →ₗ[Du] JM ι := by refine ⟨⟨J.map (· • 1), ?_⟩, ?_⟩ <;> intros <;> apply jext <;> simp [add_smul, mul_smul]
def evn : Jet →ₗ[Du] Du := ⟨⟨fun x => ⟨x.c, x.e⟩, fun _ _ => rfl⟩, fun _ _ => rfl⟩

variable (x y : JM ι) (j : Jet) (n : ℕ)

theorem jtr_apply : jtr x = x.map trace := rfl
theorem jsc_apply : (jsc j : JM ι) = j.map (· • 1) := rfl
@[simp] theorem evn_cmp : (evn j).c = j.c ∧ (evn j).e = j.e := ⟨rfl, rfl⟩
theorem evn_sh : evn (sh n j) = evn j := rfl
theorem etr_eq : etr x = evn (jtr x) := rfl
theorem jsc_comm : x * jsc j = jsc j * x := by apply jext <;> simp [jsc_apply, add_comm]
theorem jet_comm (i : Jet) : i * j = j * i := by apply jext <;> simp [add_comm, mul_comm]
theorem jtr_jsc : jtr (jsc j * x) = j * jtr x := by apply jext <;> simp [jtr_apply, jsc_apply]
theorem sh_jsc : sh n (jsc j : JM ι) = jsc (sh n j) := by apply jext <;> simp [jsc_apply, mul_smul]
theorem sh_jtr : sh n (jtr x) = jtr (sh n x) := by apply jext <;> simp [jtr_apply]
theorem star_jsc : star (jsc j : JM ι) = jsc (star j) := by apply jext <;> simp [jsc_apply]
theorem star_jtr : star (jtr x) = jtr (star x) := rfl
theorem jtr_comm : jtr (x * y) = jtr (y * x) := by
  apply jext <;> simp [jtr_apply, trace_mul_comm x.c, trace_mul_comm x.e, trace_mul_comm (x.t _), trace_mul_comm (x.s _), add_comm]

def uu (a b : ι) : JM ι := cst (single a b 1)
def trc (F : JE ι) : Du := ∑ a, ∑ b, etr (uu b a * F (uu a b))
/-- The projector on the fixed point. -/
def proj (l r : JM ι) : JE ι := .mulRight Du l ∘ₗ jsc ∘ₗ jtr ∘ₗ .mulRight Du r
def Semi (F : JE ι) : Prop := ∀ j x, F (jsc j * x) = jsc (sh n j) * F x
def OpB (F : JE ι) (b : BR) : Prop := ∀ x, jn opn (F x) ≤ b * jn opn x

variable {n} {m : ℕ} {F G : JE ι} {l r : JM ι} {a b : BR} {u : Du} {S T : JT ι}

theorem proj_apply : proj l r x = jsc (jtr (x * r)) * l := rfl
theorem trc_sub : trc (F - G) = trc F - trc G := by simp [trc, mul_sub]

theorem semi_TW : Semi n (TW u n S T) := fun j x => by simp [TW_apply, sh_jsc, Finset.mul_sum, ← mul_assoc, jsc_comm]
theorem semi_proj : Semi 0 (proj l r) := fun j x => by
  --> ⊢ (proj l r) (jsc j * x) = jsc ((sh 0) j) * (proj l r) x
  rw [proj_apply, proj_apply, mul_assoc, jtr_jsc, ← mul_assoc]; congr 1
  --> ⊢ jsc (j * jtr (x * r)) = jsc ((sh 0) j) * jsc (jtr (x * r))
  apply jext <;> simp [jsc_apply, add_smul, smul_smul, sum_smul, mul_comm]
theorem semi_compl : Semi 0 (1 - proj l r) := fun j x => by simp [semi_proj j x, mul_sub]
theorem Semi.mul (hF : Semi n F) (hG : Semi m G) : Semi (n + m) (F * G) := fun j x => by simp [hG j x, hF _ _]
theorem Semi.pow (hF : Semi 1 F) : ∀ n, Semi n (F ^ n)
  | 0 => fun j x => by simp
  | n + 1 => (hF.pow n).mul hF

theorem trc_proj (hF : Semi n F) (hG : Semi m G) (h : Even (n + m)) : trc (F * proj l r * G) = etr (G (F l) * r) := by
  have (x : JM ι) : x = ∑ a, ∑ b, jsc (jtr (uu b a * x)) * uu a b := by
    apply jext <;> simp [jtr_apply, jsc_apply, uu, trace_single_mul, ← matrix_eq_sum_single]
  rw [this (F l)]
  --> ⊢ trc (F * proj l r * G) = etr (G (∑ a, ∑ b, jsc (jtr (uu b a * F l)) * uu a b) * r)
  simp only [trc, Module.End.mul_apply, proj_apply, map_sum, hF _ _, hG _ _, Finset.sum_mul]
  --> ⊢ ∑ x, ∑ x_1, etr (uu x_1 x * (jsc ((sh n) (jtr (G (uu x x_1) * r))) * F l)) = ∑ x, ∑ x_1, etr (jsc ((sh m) (jtr (uu x_1 x * F l))) * G (uu x x_1) * r)
  congr! 2
  --> x✝¹ : ι;  a✝¹ : x✝¹ ∈ univ;  x✝ : ι;  a✝ : x✝ ∈ univ
  --> ⊢ etr (uu x✝ x✝¹ * (jsc ((sh n) (jtr (G (uu x✝¹ x✝) * r))) * F l)) = etr (jsc ((sh m) (jtr (uu x✝ x✝¹ * F l))) * G (uu x✝¹ x✝) * r)
  rw [← mul_assoc, jsc_comm, etr_eq, etr_eq, mul_assoc, mul_assoc, jtr_jsc, jtr_jsc, jet_comm, ← evn_sh _ m, sh_mul, sh_sh, add_comm,
    sh_even _ h]

theorem trc_TW (h : Even n) : trc (TW u n S T) = u ^ n * ∑ w ∈ words n, evn (star (jtr (S w)) * jtr (T w)) := by
  have (x : JM ι) : jsc (jtr x) = ∑ a, ∑ b, uu b a * x * uu a b := by
    have (x : Mx ι) : x.trace • (1 : Mx ι) = ∑ a, ∑ b, single b b (x a a) := by
      simp only [trace, sum_smul]; /-> ⊢ ∑ i, Matrix.diag x i • 1 = ∑ a, ∑ b, single b b (x a a) -/ simp [← sum_single_one, smul_sum]
    apply jext <;> simp [jtr_apply, jsc_apply, uu, this]
  simp only [star_jtr, ← jtr_jsc, this, ← etr_eq]
  --> ⊢ trc (TW u n S T) = u ^ n * ∑ w ∈ words n, etr ((∑ a, ∑ b, uu b a * star (S w) * uu a b) * T w)
  simp [trc, TW_apply, sh_even _ h, Finset.sum_mul, Finset.mul_sum, mul_assoc, sum_comm (t := words n)]

theorem OpB.mul (hF : OpB F a) (hG : OpB G b) : OpB (F * G) (a * b) := fun x => by grw [Module.End.mul_apply, hF _, hG x, mul_assoc]
theorem OpB.mono (hF : OpB F a) (h : a ≤ b) : OpB F b := fun x => by grw [hF x, h]

theorem OpB.trc (hF : OpB F b) (h : Fintype.card ι ≤ a) : un (trc F) ≤ a * (a * b) := by
  grw [← h]
  --> ⊢ un (Fn.trc F) ≤ ↑(Fintype.card ι) * (↑(Fintype.card ι) * b)
  refine un_sum fun i _ => un_sum fun j _ => le_trans ?_ ((hF (uu i j)).trans (mul_le_of_le_one_right' ?_))
  --> i : ι;  x✝¹ : i ∈ univ;  j : ι;  x✝ : j ∈ univ
  --> ⊢ un (etr (uu j i * F (uu i j))) ≤ jn opn (F (uu i j))
  · simp [un_le, uu, trace_single_mul, show ∀ x : Mx ι, |x i j| ≤ ‖x‖ from (norm_entry_le · i j)]
  --> i : ι;  x✝¹ : i ∈ univ;  j : ι;  x✝ : j ∈ univ  ⊢ jn opn (uu i j) ≤ 1
  · simp [le_br, uu, norm_single_le]

theorem opB_TW (hS : ∀ w, w.length = n → jn opn (S w) ≤ a) (hT : ∀ w, w.length = n → jn opn (T w) ≤ b) :
    OpB (TW u n S T) ((3 * un u) ^ n * fl a * b) := fun x => by
  --> ⊢ jn opn ((TW u n S T) x) ≤ (3 * un u) ^ n * fl a * b * jn opn x
  have : ∀ w ∈ words n, jn opn (star (S w) * (x * T w)) ≤ fl a * (jn opn x * b) := fun w h => by
    --> w : Word;  h : w ∈ words n  ⊢ jn opn (star (S w) * (x * T w)) ≤ fl a * (jn opn x * b)
    grw [opn_mul, opn_mul, opn_star, hS w (mem_words.1 h), hT w (mem_words.1 h)]
  grw [TW_apply, jn_smul, un_pow, jn_sh, jn_sum _ this, card_words]
  --> ⊢ un u ^ n * (↑(3 ^ n) * (fl a * (jn opn x * b))) ≤ (3 * un u) ^ n * fl a * b * jn opn x
  push_cast; /-> ⊢ un u ^ n * (3 ^ n * (fl a * (jn opn x * b))) ≤ (3 * un u) ^ n * fl a * b * jn opn x -/ bd_ring

theorem Semi.off_le (hF : Semi 1 F) (hb : OpB F b) :
    jn opn (F y - sh 1 (y.map fun z => (F (cst z)).c)) ≤ ⟨0, 3 * b.t, 3 * b.s, b.e⟩ * jn opn y := by
  have : y = cst y.c + (⟨0, 1⟩ : Du) • cst y.e + (∑ g, jsc ⟨0, Pi.single g 1, 0, 0⟩ * cst (y.t g) +
      ∑ g, jsc ⟨0, 0, Pi.single g 1, 0⟩ * cst (y.s g)) := by apply jext <;> simp [jsc_apply, Pi.single_apply]
  nth_rw 1 [this]
  --> ⊢ jn opn (F (cst y.c + { c := 0, e := 1 } • cst y.e + (∑ g, jsc { c := 0, t := Pi.single g 1, s := 0, e := 0 } * cst (y.t g) + ∑ g, jsc { c := 0, t := 0, s := Pi.single g 1, e := 0 } * cst (y.s g))) - …) ≤ …
  simp only [map_add, map_sum, hF _ _]
  --> ⊢ jn opn (F (cst y.c) + F ({ c := 0, e := 1 } • cst y.e) + (∑ x, jsc ((sh 1) { c := 0, t := Pi.single x 1, s := 0, e := 0 }) * F (cst (y.t x)) + ∑ x, jsc ((sh 1) { c := 0, t := 0, s := Pi.single x 1, e := 0 }) * F (cst (y.s x))) - …) ≤ …
  have h z := le_br.1 (hb (cst z))
  --> h : ∀ (z : Mx ι), ↑(jn opn (F (cst z))).c ≤ ↑(b * jn opn (cst z)).c ∧ ↑(jn opn (F (cst z))).t ≤ ↑(b * jn opn (cst z)).t ∧ ↑(jn opn (F (cst z))).s ≤ ↑(b * jn opn (cst z)).s ∧ ↑(jn opn (F (cst z))).e ≤ ↑(b * jn opn (cst z)).e
  simp [forall_and] at h
  --> h : (∀ (x : Mx ι), ‖(F (cst x)).c‖ ≤ ↑b.c * ‖x‖) ∧ (∀ (x : Mx ι), (l2 fun g => ‖(F (cst x)).t g‖) ≤ ↑b.t * ‖x‖) ∧ (∀ (x : Mx ι), (l2 fun g => ‖(F (cst x)).s g‖) ≤ ↑b.s * ‖x‖) ∧ ∀ (x : Mx ι), ‖(F (cst x)).e‖ ≤ ↑b.e * ‖x‖
  obtain ⟨-, ht, hs, he⟩ := h
  --> ht : ∀ (x : Mx ι), (l2 fun g => ‖(F (cst x)).t g‖) ≤ ↑b.t * ‖x‖
  --> hs : ∀ (x : Mx ι), (l2 fun g => ‖(F (cst x)).s g‖) ≤ ↑b.s * ‖x‖
  --> he : ∀ (x : Mx ι), ‖(F (cst x)).e‖ ≤ ↑b.e * ‖x‖
  simp [le_br, jsc_apply, Pi.single_apply]
  --> ⊢ (l2 fun g => ‖(F (cst y.c)).t g‖) ≤ 3 * ↑b.t * ‖y.c‖ ∧ (l2 fun g => ‖(F (cst y.c)).s g‖) ≤ 3 * ↑b.s * ‖y.c‖ ∧ ‖(F (cst y.c)).e + (F (cst y.e)).c + (-∑ x, (F (cst (y.t x))).s x + -∑ x, (F (cst (y.s x))).t x) - (F (cst y.e)).c‖ ≤ ↑b.e * ‖y.c‖ + ((3 * ↑b.s * l2 fun g => ‖y.t g‖) + 3 * ↑b.t * l2 fun g => ‖y.s g‖)
  have (a b c d : Mx ι) : ‖a + b + (-c + -d) - b‖ ≤ ‖a‖ + (‖c‖ + ‖d‖) :=
    le_of_eq_of_le (by abel_nf) (norm_sub_le_of_le le_rfl (norm_add_le c d))
  have h1 (g) (_ : g ∈ univ) : ‖(F (cst (y.t g))).s g‖ ≤ b.s * l2 (‖y.t ·‖) := by grw [← le_l2 _ g, ← hs, ← le_l2 _ g]
  have h2 (g) (_ : g ∈ univ) : ‖(F (cst (y.s g))).t g‖ ≤ b.t * l2 (‖y.s ·‖) := by grw [← le_l2 _ g, ← ht, ← le_l2 _ g]
  grw [ht, hs, this, he, norm_sum_le_of_le _ h1, norm_sum_le_of_le _ h2]
  --> ⊢ ↑b.t * ‖y.c‖ ≤ 3 * ↑b.t * ‖y.c‖ ∧ ↑b.s * ‖y.c‖ ≤ 3 * ↑b.s * ‖y.c‖ ∧ ↑b.e * ‖y.c‖ + ((∑ b_1, ↑b.s * l2 fun x => ‖y.t x‖) + ∑ b_1, ↑b.t * l2 fun x => ‖y.s x‖) ≤ …
  simp [mul_assoc, le_mul_of_one_le_left, mul_nonneg]

theorem Semi.decay (hF : Semi 1 F) (hb : OpB F b) {K θ : ℝ≥0} (h : ∀ n y, ‖((F ^ n) y).c‖ ≤ K * θ ^ n * ‖y.c‖) (n) :
    OpB (F ^ n) (sc K * (sc θ + sc K * ⟨0, 3 * b.t, 3 * b.s, b.e⟩) ^ n) := fun y => by
  --> ⊢ jn opn ((F ^ n) y) ≤ sc K * (sc θ + sc K * { c := 0, t := 3 * b.t, s := 3 * b.s, e := b.e }) ^ n * jn opn y
  set Θ : BR := sc θ + _ with hΘ
  --> ⊢ jn opn ((F ^ n) y) ≤ sc K * Θ ^ n * jn opn y
  let D (j : ℕ) (y : JM ι) := y.map fun z => ((F ^ j) (cst z)).c
  have hD (j y) : jn opn (D j y) ≤ sc (K * θ ^ j) * jn opn y := jn_map (fun z => by simpa using h j (cst z)) y
  have hc (j : ℕ) (y) : ((F ^ j) (cst y.c)).c = ((F ^ j) y).c := by simpa [sub_eq_zero] using h j (cst y.c - y)
  suffices ∀ j, jn opn (D j ((F ^ n) y)) ≤ sc (K * θ ^ j) * Θ ^ n * jn opn y from (this 0).trans (by simp)
  induction n with
  --> ⊢ ∀ (j : ℕ), jn opn (D j ((F ^ 0) y)) ≤ sc (K * θ ^ j) * Θ ^ 0 * jn opn y
  | zero => simpa using (hD · y)
  | succ n ih =>
    --> ih : ∀ (j : ℕ), jn opn (D j ((F ^ n) y)) ≤ sc (K * θ ^ j) * Θ ^ n * jn opn y
    --> ⊢ ∀ (j : ℕ), jn opn (D j ((F ^ (n + 1)) y)) ≤ sc (K * θ ^ j) * Θ ^ (n + 1) * jn opn y
    intro j
    --> j : ℕ
    have (y : JM ι) : D j (F y) = sh 1 (D (j + 1) y) + D j (F y - sh 1 (y.map fun z => (F (cst z)).c)) := by
      have (a b : Mx ι) : cst (a + b) = cst a + cst b ∧ cst (a - b) = cst a - cst b := by simp [J.ext_iff, funext_iff]
      apply jext <;> simp [D, this, hc, pow_succ]
    have h0 : jn opn ((F ^ n) y) ≤ sc K * Θ ^ n * jn opn y := by simpa [D, J.map] using ih 0
    grw [pow_succ' F, Module.End.mul_apply, this, jn_add, jn_sh, ih, hD, hF.off_le _ hb, h0, pow_succ Θ]
    --> ⊢ sc (K * θ ^ (j + 1)) * Θ ^ n * jn opn y + sc (K * θ ^ j) * ({ c := 0, t := 3 * b.t, s := 3 * b.s, e := b.e } * (sc K * Θ ^ n * jn opn y)) ≤ sc (K * θ ^ j) * (Θ ^ n * Θ) * jn opn y
    generalize Θ ^ n = z
    --> z : BR
    --> ⊢ sc (K * θ ^ (j + 1)) * z * jn opn y + sc (K * θ ^ j) * (… * (sc K * z * jn opn y)) ≤ sc (K * θ ^ j) * (z * Θ) * jn opn y
    rw [hΘ]; /-> ⊢ … ≤ sc (K * θ ^ j) * (z * (sc θ + sc K * { c := 0, t := 3 * b.t, s := 3 * b.s, e := b.e })) * jn opn y -/ bd_ring

theorem nil_pow (t s e : ℝ≥0) {L : ℕ} (h : n ≤ L) : (⟨1, t, s, e⟩ : BR) ^ n ≤ ⟨1, L * t, L * s, L * (e + L * t * s)⟩ := by
  grw [pow_le_pow_right₀ (by simp [Bd.le_def]) h]; clear h
  --> ⊢ { c := 1, t := t, s := s, e := e } ^ L ≤ { c := 1, t := ↑L * t, s := ↑L * s, e := ↑L * (e + ↑L * t * s) }
  induction L with
  --> ⊢ { c := 1, t := t, s := s, e := e } ^ 0 ≤ { c := 1, t := ↑0 * t, s := ↑0 * s, e := ↑0 * (e + ↑0 * t * s) }
  | zero => simp [Bd.le_def]
  --> h : { c := 1, t := t, s := s, e := e } ^ n ≤ { c := 1, t := ↑n * t, s := ↑n * s, e := ↑n * (e + ↑n * t * s) }
  --> ⊢ { c := 1, t := t, s := s, e := e } ^ (n + 1) ≤ { c := 1, t := ↑(n + 1) * t, s := ↑(n + 1) * s, e := ↑(n + 1) * (e + ↑(n + 1) * t * s) }
  | succ n h => grw [pow_succ, h]; simp [le_br]; /-> ⊢ ↑t + ↑n * ↑t ≤ (↑n + 1) * ↑t ∧ ↑s + ↑n * ↑s ≤ (↑n + 1) * ↑s ∧ ↑e + ↑n * (↑e + ↑n * ↑t * ↑s) + (↑n * ↑s * ↑t + ↑n * ↑t * ↑s) ≤ (↑n + 1) * (↑e + (↑n + 1) * ↑t * ↑s) -/ and_intros <;> linarith [mul_nonneg t.coe_nonneg s.coe_nonneg]

end Gap.Fn
end
end

section -- Gap.FnRing
/-! A long ring has the means and the correlations of the infinite chain (helper5). -/

noncomputable section
namespace Gap.Fn
open Matrix Tr Finset
open scoped Matrix.Norms.L2Operator NNReal InnerProductSpace
set_option maxHeartbeats 100000

variable {ι : Type} [Fintype ι] [DecidableEq ι]

@[simp] theorem Du.natCast_cmp (n : ℕ) : (n : Du).c = n ∧ (n : Du).e = 0 := by induction n <;> simp [*]
theorem un_natCast (n : ℕ) : un n = n := by simp [un, Bd.natCast_eq]

/-- Jets of states of a ring. -/
abbrev RV (L : ℕ) := Cfg L → Jet

variable (u : Du) (L n : ℕ) (A R T : JT ι) (l r x : JM ι)

def crot (w : Cfg L) : Cfg L := ⟨w.1.rotate n, by simp⟩
def rot : Module.End Du (RV L) := .pi fun w => sh n ∘ₗ .proj (crot L n w)
def avg : Module.End Du (RV L) := ∑ x ∈ range L, rot L x
def trv : RV L := fun w => jtr (T w)
/-- `T` on the first `n` sites. -/
def put : RV L := trv L (wmul n T (prodw A))
def rip : LinearMap.BilinForm Du (RV L) := by
  apply LinearMap.mk₂ Du fun f g => u ^ L * ∑ w, evn (star (f w) * g w) <;>
    simp [mul_add, add_mul, sum_add_distrib, ← Finset.mul_sum, mul_left_comm]

def Sz (a : BR) : Prop := ∀ w, w.length = n → jn opn (T w) ≤ a

structure Env (E : JE ι) (l r : JM ι) : Prop where
  semi : Semi 1 E
  left : E l = l
  right : ∀ y, etr (E y * r) = etr (y * r)
  star_l : star l = l
  star_r : star r = r
  one : etr (l * r) = 1

structure Long (c K θ w α τ : BR) : Prop extends Env (TE u A) l r where
  even : Even L
  six : 6 ≤ L
  card : Fintype.card ι ≤ c
  decay : ∀ n ≤ L, OpB (TE u A ^ n * (1 - proj l r)) (θ ^ n * K)
  u_le : ∀ n ≤ 3, (3 * un u) ^ n ≤ w
  A_le : ∀ n ≤ 3, Sz n (prodw A) α
  θ_le : θ ≤ 1
  large : 1 ≤ c ∧ 1 ≤ K ∧ 1 ≤ α
  τ_ge : c * (c * (θ ^ (L - 6) * (K * K * (w * w * α * fl α)))) ≤ τ

abbrev mean : Du := etr (TW u n (prodw A) T l * r)
def tip : Du := etr (TW u n T (prodw A) x * r) - mean u n A T l r * etr (x * r)
def green : JM ι := ∑ b ∈ range n, (TE u A ^ b * (1 - proj l r)) x + (1 / 2 : ℝ) • proj l r x
/-- The terms in which `R` is to the left of `T`. -/
def side (k N m : ℕ) : Du := tip u k A T l r (green u N A l r (TW u n (prodw A) R l)) +
  ∑ j ∈ range m, etr (TW u (n + (k - (j + 1))) (wmul (n - (j + 1)) (prodw A) T) (wmul n R (prodw A)) l * r)

variable {u L n A R T l r x} {f g : RV L} {S : JT ι} {E F G : JE ι}

theorem rot_apply (w) : rot L n f w = sh n (f (crot L n w)) := rfl
theorem rip_apply : rip u L f g = u ^ L * ∑ w, evn (star (f w) * g w) := rfl
theorem rot_rot (m) : rot L n (rot L m f) = rot L (n + m) f := by ext1; /-> x✝ : Cfg L  ⊢ (rot L n) ((rot L m) f) x✝ = (rot L (n + m)) f x✝ -/ simp [rot_apply, crot]
theorem rot_zero : rot L 0 f = f := by ext1; /-> x✝ : Cfg L  ⊢ (rot L 0) f x✝ = f x✝ -/ simp [rot_apply, crot]
theorem rip_comm : rip u L f g = rip u L g f := by
  rw [rip_apply, rip_apply]; congr! 2; /-> x✝ : Cfg L;  a✝ : x✝ ∈ univ  ⊢ evn (star (f x✝) * g x✝) = evn (star (g x✝) * f x✝) -/ exact (congrArg evn (star_star_mul ..) :)
theorem rip_rot (n) : rip u L (rot L n f) (rot L n g) = rip u L f g := by
  simp only [rip_apply, rot_apply, star_sh, ← sh_mul, evn_sh]
  --> ⊢ u ^ L * ∑ w, evn (star (f (crot L n w)) * g (crot L n w)) = u ^ L * ∑ w, evn (star (f w) * g w)
  have : (crot L n).Injective := fun _ _ => by simp [crot]
  rw [this.bijective_of_finite.sum_comp fun w => evn (star (f w) * g w)]
theorem rip_avg (h : ∀ n, rot L n f = f) : rip u L f (avg L g) = L * rip u L f g := by
  have (n : ℕ) : rip u L f (rot L n g) = rip u L f g := by rw [← rip_rot (g := g) n, h]
  simp [avg, this]
theorem put_right (m) : put L (n + m) A (wmul n T (prodw A)) = put L n A T := by rw [put, wmul_assoc, wmul_prodw, put]
theorem put_prodw (n) : put L n A (prodw A) = trv L (prodw A) := by rw [put, wmul_prodw]
theorem put_congr (hn : n ≤ L) (h : ∀ w, w.length = n → S w = T w) : put L n A S = put L n A T := by
  ext1; /-> x✝ : Cfg L  ⊢ put L n A S x✝ = put L n A T x✝ -/ simp [put, trv, wmul, h, hn]

section
variable (hL : Even L)
include hL

theorem rot_self : rot L L f = f := by ext1 w; /-> w : Cfg L  ⊢ (rot L L) f w = f w -/ simp [rot_apply, crot, sh_even _ hL, length_cfg w ▸ w.1.rotate_length]

theorem avg_rot (n) : avg L (rot L n f) = avg L f := by
  induction n with
  --> ⊢ (avg L) ((rot L 0) f) = (avg L) f
  | zero => rw [rot_zero]
  | succ n h =>
    --> h : (avg L) ((rot L n) f) = (avg L) f  ⊢ (avg L) ((rot L (n + 1)) f) = (avg L) f
    rw [← h]
    --> ⊢ (avg L) ((rot L (n + 1)) f) = (avg L) ((rot L n) f)
    simpa [avg, rot_rot, sum_range_succ, ← rot_rot (n := L), rot_self hL, add_right_comm _ 1, add_assoc] using
      (sum_range_succ' (fun x => rot L x (rot L n f)) L).symm

theorem rot_avg (n) : rot L n (avg L f) = avg L f := .trans (by simp [avg, rot_rot, add_comm]) (avg_rot hL n)

theorem put_left {m} (h : n + m ≤ L) : put L (n + m) A (wmul n (prodw A) T) = rot L n (put L m A T) := by
  obtain ⟨j, hj⟩ := Nat.exists_eq_add_of_le h
  --> j : ℕ;  hj : L = n + m + j
  rw [← put_right (n := m) j]; ext1 ⟨w, hw⟩
  --> w : Word;  hw : w ∈ words L
  --> ⊢ put L (n + m) A (wmul n (prodw A) T) ⟨w, hw⟩ = (rot L n) (put L (m + j) A (wmul m T (prodw A))) ⟨w, hw⟩
  obtain ⟨a, b, ha, hb, rfl⟩ := exists_append n (m + j) (w := w) (by rw [mem_words.1 hw]; /-> ⊢ L = n + (m + j) -/ omega)
  --> a b : Word;  ha : List.length a = n;  hb : List.length b = m + j;  hw : a ++ b ∈ words L
  --> ⊢ put L (n + m) A (wmul n (prodw A) T) ⟨a ++ b, hw⟩ = (rot L n) … ⟨a ++ b, hw⟩
  simp only [rot_apply, put, trv, crot, wmul_assoc n, sh_jtr]
  --> ⊢ jtr (wmul n (prodw A) (wmul m T (prodw A)) (a ++ b)) = jtr ((sh n) (wmul (m + j) (wmul m T (prodw A)) (prodw A) (List.rotate (a ++ b) n)))
  generalize wmul m T (prodw A) = V
  --> V : JT ι
  --> ⊢ jtr (wmul n (prodw A) V (a ++ b)) = jtr ((sh n) (wmul (m + j) V (prodw A) (List.rotate (a ++ b) n)))
  subst ha
  --> h : List.length a + m ≤ L;  hj : L = List.length a + m + j
  --> ⊢ jtr (wmul (List.length a) (prodw A) V (a ++ b)) = jtr ((sh (List.length a)) (wmul (m + j) V (prodw A) (List.rotate (a ++ b) (List.length a))))
  simpa [wmul, hb, ← add_assoc, ← hj, sh_even _ hL] using jtr_comm ..

theorem rot_prodw (n) : rot L n (trv L (prodw A)) = trv L (prodw A) := by
  induction n with
  --> ⊢ (rot L 0) (trv L (prodw A)) = trv L (prodw A)
  | zero => exact rot_zero
  | succ n h =>
    --> h : (rot L n) (trv L (prodw A)) = trv L (prodw A)
    --> ⊢ (rot L (n + 1)) (trv L (prodw A)) = trv L (prodw A)
    rw [add_comm, ← rot_rot, h]
    --> ⊢ (rot L 1) (trv L (prodw A)) = trv L (prodw A)
    rcases L.eq_zero_or_pos with rfl | h
    --> hL : Even 0;  h : (rot 0 n) (trv 0 (prodw A)) = trv 0 (prodw A)
    --> ⊢ (rot 0 1) (trv 0 (prodw A)) = trv 0 (prodw A)
    · ext1 ⟨w, hw⟩; /-> w : Word;  hw : w ∈ words 0  ⊢ (rot 0 1) (trv 0 (prodw A)) ⟨w, hw⟩ = trv 0 (prodw A) ⟨w, hw⟩ -/ simp [show w = [] by simpa using hw, rot_apply, trv, crot, prodw, sh_jtr]
    --> h : L > 0
    · simpa [put_prodw] using (put_left (A := A) (T := prodw A) (n := 1) (m := 0) hL h).symm

theorem rip_put {a} (h : L = n + a) : rip u L (put L n A S) (put L n A T) = trc (TE u A ^ a * TW u n S T) := by
  rw [← TW_prodw, ← TW_wmul, ← h, trc_TW hL, ← sum_cfg]; /-> ⊢ … = u ^ L * ∑ s, evn (star (jtr (wmul n S (prodw A) ↑s)) * jtr (wmul n T (prodw A) ↑s)) -/ rfl

end

namespace Env
variable (h : Env E l r)
include h

theorem jright (y) : jtr (E y * r) = sh 1 (jtr (y * r)) := by
  have H j := h.right (jsc j * y)
  --> H : ∀ (j : Jet), etr (E (jsc j * y) * r) = etr (jsc j * y * r)
  simp only [h.semi _ _, etr_eq, mul_assoc, jtr_jsc, Du.ext_iff] at H
  --> H : ∀ (j : Jet), (evn ((sh 1) j * jtr (E y * r))).c = (evn (j * jtr (y * r))).c ∧ (evn ((sh 1) j * jtr (E y * r))).e = (evn (j * jtr (y * r))).e
  refine jext (by simpa using (H 1).1) (fun g => ?_) (fun g => ?_) (by simpa using (H 1).2)
  --> g : Fin 3  ⊢ (jtr (E y * r)).t g = ((sh 1) (jtr (y * r))).t g
  · simpa [Pi.single_apply, neg_eq_iff_eq_neg] using (H ⟨0, 0, Pi.single g 1, 0⟩).2
  --> g : Fin 3  ⊢ (jtr (E y * r)).s g = ((sh 1) (jtr (y * r))).s g
  · simpa [Pi.single_apply, neg_eq_iff_eq_neg] using (H ⟨0, Pi.single g 1, 0, 0⟩).2

theorem proj_comm : Commute E (proj l r) := LinearMap.ext fun y => by simp [proj_apply, h.jright, h.semi _ _, h.left]
theorem pow_left (n : ℕ) : (E ^ n) l = l := by rw [Module.End.pow_apply, Function.iterate_fixed h.left]

theorem proj_add (hn : Odd n) (y) : proj l r y + (E ^ n) (proj l r y) = etr (y * r) • (l + l) := by
  rw [proj_apply, h.semi.pow n, h.pow_left, etr_eq, ← add_mul]; /-> ⊢ (jsc (jtr (y * r)) + jsc ((sh n) (jtr (y * r)))) * l = evn (jtr (y * r)) • (l + l) -/ apply jext <;> simp [hn, jsc_apply, add_mul] <;> intros <;> abel

theorem proj_left : proj l r l = l := by
  have := h.proj_add odd_one l
  --> this : (proj l r) l + (E ^ 1) ((proj l r) l) = etr (l * r) • (l + l)
  rw [pow_one, ← Module.End.mul_apply, h.proj_comm, Module.End.mul_apply, h.left, h.one, one_smul] at this
  --> this : (proj l r) l + (proj l r) l = l + l
  linear_combination (norm := module) (1 / 2 : ℝ) • this

theorem one_point {a} (hF : Semi n F) (hn : Even (a + n)) : trc (E ^ a * F) = etr (F l * r) + trc (E ^ a * (1 - proj l r) * F) := by
  rw [mul_sub, sub_mul, trc_sub, trc_proj (h.semi.pow a) hF hn, h.pow_left, mul_one, add_sub_cancel]

theorem two_point {a b k} (hF : Semi k F) (hG : Semi n G) (hn : Even (a + b + n + k)) : trc (E ^ a * (F * (E ^ b * G))) =
    etr (F ((E ^ b) (G l)) * r) + etr (G ((E ^ a * (1 - proj l r)) (F l)) * r) +
      trc (E ^ a * (1 - proj l r) * F * (E ^ b * (1 - proj l r)) * G) := by
  rw [h.one_point (hF.mul ((h.semi.pow b).mul hG)) (by grind), ← mul_assoc _ (E ^ b) (_ - _), mul_sub (_ * _), sub_mul, trc_sub,
    trc_proj ((((h.semi.pow a).mul semi_compl).mul hF).mul (h.semi.pow b)) hG (by grind)]
  --> ⊢ etr ((F * (E ^ b * G)) l * r) + trc (E ^ a * (1 - proj l r) * (F * (E ^ b * G))) = … + (trc (E ^ a * (1 - proj l r) * F * E ^ b * 1 * G) - etr (G ((E ^ a * (1 - proj l r) * F * E ^ b) l) * r))
  simp only [mul_assoc, mul_one, Module.End.mul_apply, h.pow_left]; /-> ⊢ etr (F ((E ^ b) (G l)) * r) + trc (E ^ a * ((1 - proj l r) * (F * (E ^ b * G)))) = etr (F ((E ^ b) (G l)) * r) + etr (G ((E ^ a) ((1 - proj l r) (F l))) * r) + (trc (E ^ a * ((1 - proj l r) * (F * (E ^ b * G)))) - etr (G ((E ^ a) ((1 - proj l r) (F l))) * r)) -/ ring

theorem pow_right (n : ℕ) (y) : etr ((E ^ n) y * r) = etr (y * r) := by induction n <;> simp [pow_succ', h.right, *]

theorem etr_proj (y) : etr (proj l r y * r) = etr (y * r) := by
  have := congr(etr (($(h.proj_add odd_one y)) * r))
  --> this : etr (((proj l r) y + (E ^ 1) ((proj l r) y)) * r) = etr (etr (y * r) • (l + l) * r)
  simp [add_mul, h.right, h.one] at this
  --> this : etr ((proj l r) y * r) + etr ((proj l r) y * r) = etr (y * r) + etr (y * r)
  linear_combination (norm := module) (1 / 2 : ℝ) • this

end Env

theorem Sz.mul {m a b} (hS : Sz n S a) (hT : Sz m T b) : Sz (n + m) (wmul n S T) (a * b) := fun v h => by
  --> ⊢ jn opn (wmul n S T v) ≤ a * b
  grw [wmul, opn_mul, jn_sh, hS _ (by simp [h]), hT _ (by simp [h])]

theorem un_fl {z : Du} {a : BR} : un z ≤ fl a ↔ un z ≤ a := by simp only [un_le]; /-> ⊢ |z.c| ≤ ↑(fl a).c ∧ |z.e| ≤ ↑(fl a).e ↔ |z.c| ≤ ↑a.c ∧ |z.e| ≤ ↑a.e -/ rfl

namespace Env
variable (h : Env (TE u A) l r)
include h

theorem flip (y) : etr (TW u n S T y * r) = etr (TW u n T S (star y) * r) := by rw [← etr_star, star_mul, etr_comm, h.star_r, TW_adj]

theorem green_eq : green u n A l r x - TE u A (green u n A l r x) = x - (etr (x * r) • l + (TE u A ^ n * (1 - proj l r)) x) := by
  have h1 := sum_range_sub' (fun b => (TE u A ^ b * (1 - proj l r)) x) n
  --> h1 : ∑ i ∈ range n, ((TE u A ^ i * (1 - proj l r)) x - (TE u A ^ (i + 1) * (1 - proj l r)) x) = (TE u A ^ 0 * (1 - proj l r)) x - (TE u A ^ n * (1 - proj l r)) x
  have h2 := h.proj_add odd_one x
  --> h2 : (proj l r) x + (TE u A ^ 1) ((proj l r) x) = etr (x * r) • (l + l)
  simp [green, pow_succ'] at h1 h2 ⊢
  --> h1 : ∑ x_1 ∈ range n, (TE u A ^ x_1) x - ∑ x_1 ∈ range n, (TE u A ^ x_1) ((proj l r) x) - (∑ x_1 ∈ range n, (TE u A) ((TE u A ^ x_1) x) - ∑ x_1 ∈ range n, (TE u A) ((TE u A ^ x_1) ((proj l r) x))) = x - (proj l r) x - ((TE u A ^ n) x - (TE u A ^ n) ((proj l r) x))
  --> h2 : (proj l r) x + (TE u A) ((proj l r) x) = etr (x * r) • l + etr (x * r) • l
  --> ⊢ ∑ x_1 ∈ range n, (TE u A ^ x_1) x - ∑ x_1 ∈ range n, (TE u A ^ x_1) ((proj l r) x) + 2⁻¹ • (proj l r) x - (∑ x_1 ∈ range n, (TE u A) ((TE u A ^ x_1) x) - ∑ x_1 ∈ range n, (TE u A) ((TE u A ^ x_1) ((proj l r) x)) + 2⁻¹ • (TE u A) ((proj l r) x)) = x - (etr (x * r) • l + ((TE u A ^ n) x - (TE u A ^ n) ((proj l r) x)))
  generalize etr (x * r) • l = y at *
  --> y : JM ι;  h2 : (proj l r) x + (TE u A) ((proj l r) x) = y + y
  --> ⊢ ∑ x_1 ∈ range n, (TE u A ^ x_1) x - ∑ x_1 ∈ range n, (TE u A ^ x_1) ((proj l r) x) + 2⁻¹ • (proj l r) x - (∑ x_1 ∈ range n, (TE u A) ((TE u A ^ x_1) x) - ∑ x_1 ∈ range n, (TE u A) ((TE u A ^ x_1) ((proj l r) x)) + 2⁻¹ • (TE u A) ((proj l r) x)) = x - (y + ((TE u A ^ n) x - (TE u A ^ n) ((proj l r) x)))
  linear_combination (norm := module) h1 - (1 / 2 : ℝ) • h2

theorem telescope {N k} (hn : Even (N + n + k)) : ∑ b ∈ range (N + 1), (etr (TW u k T (prodw A) ((TE u A ^ b) (TW u n (prodw A) S l)) * r) +
      etr (TW u n (prodw A) S ((TE u A ^ b * (1 - proj l r)) (TW u k T (prodw A) l)) * r)) =
    tip u k A T l r (green u (N + 1) A l r (TW u n (prodw A) S l)) + tip u n A S l r (green u (N + 1) A l r (TW u k (prodw A) T l)) +
      (N + 1) * (mean u n A S l r * mean u k A T l r) := by
  have h1 (y) : etr (green u (N + 1) A l r y * r) = (1 / 2 : ℝ) • etr (y * r) := by
    simp [green, add_mul, sub_mul, Finset.sum_mul, h.pow_right, h.etr_proj]
  have h2 (y) : star (proj l r y) = proj l r (star y) := by
    simp [proj_apply, star_jsc, star_jtr, jsc_comm, h.star_l, h.star_r, jtr_comm r]
  have h3 (a : ℕ) (y) : star ((TE u A ^ a) y) = (TE u A ^ a) (star y) := by rw [← TW_prodw, TW_adj]
  have h4 (k b : ℕ) (T y) : etr (TW u k T (prodw A) ((TE u A ^ b) (proj l r y)) * r) =
      evn (sh (k + b) (jtr (y * r)) * star (jtr (TW u k (prodw A) T l * r))) := by
    simp [proj_apply, h.semi.pow b _ _, h.pow_left, semi_TW _ _, etr_eq, mul_assoc, jtr_jsc, star_jtr, h.star_l, h.star_r, jtr_comm r]
  have h5 (k) := h4 k 0
  --> h5 : ∀ (k : ℕ) (T : JT ι) (y : JM ι), etr ((TW u k T (prodw A)) ((TE u A ^ 0) ((proj l r) y)) * r) = evn ((sh (k + 0)) (jtr (y * r)) * star (jtr ((TW u k (prodw A) T) l * r)))
  have h6 : (-1 : ℝ) ^ n = (-1) ^ (k + N) := neg_one_pow_congr (by grind)
  have h7 := geom_sum_eq (x := (-1 : ℝ)) (by norm_num) (N + 1)
  --> h7 : ∑ i ∈ range (N + 1), (-1) ^ i = ((-1) ^ (N + 1) - 1) / (-1 - 1)
  simp only [pow_zero, Module.End.one_apply] at h5
  --> h5 : ∀ (k : ℕ) (T : JT ι) (y : JM ι), etr ((TW u k T (prodw A)) ((proj l r) y) * r) = …
  simp only [tip, h1, h.flip ((_ * _ : JE ι) _)]
  --> ⊢ ∑ x ∈ range (N + 1), (etr ((TW u k T (prodw A)) ((TE u A ^ x) ((TW u n (prodw A) S) l)) * r) + etr ((TW u n S (prodw A)) (star ((TE u A ^ x * (1 - proj l r)) ((TW u k T (prodw A)) l))) * r)) = etr ((TW u k T (prodw A)) … * r) - mean u k A T l r * (1 / 2) • etr ((TW u n (prodw A) S) l * r) + (etr ((TW u n S (prodw A)) … * r) - mean u n A S l r * (1 / 2) • etr ((TW u k (prodw A) T) l * r)) + …
  simp [green, add_mul, sub_mul, Finset.sum_mul, h2, h3, h.star_l, sum_add_distrib, h4 k, h5, mean]
  simp only [etr_eq (TW _ _ _ _ l * r)]
  generalize jtr (TW u n _ _ l * r) = i, jtr (TW u k _ _ l * r) = j
  --> i j : Jet  ⊢ (long)
  ext <;> simp [Fin.sum_univ_three, sum_add_distrib, pow_add, ← Finset.sum_mul, ← Finset.mul_sum, h6, h7, -neg_one_geom_sum, -etr_cmp] <;> ring

end Env

namespace Long
variable {c K θ w α τ a b : BR} {k : ℕ} (h : Long u L A l r c K θ w α τ)
include h

theorem one_le : 1 ≤ w * α := one_le_mul (by simpa using h.u_le 0) h.large.2.2

theorem opB (hn : n ≤ 3) (hS : Sz n S a) (hT : Sz n T b) : OpB (TW u n S T) (w * fl a * b) := (opB_TW hS hT).mono (by grw [h.u_le n hn])

theorem window (hn : n ≤ 6) (hb : OpB (TW u n S T) (w * α * (w * fl α * b))) :
    un (rip u L (put L n A S) (put L n A T) - etr (TW u n S T l * r)) ≤ τ * b := by
  have := h.six
  --> this : 6 ≤ L
  grw [rip_put h.even (a := L - n) (by omega), h.one_point semi_TW (by grind [h.even]), add_sub_cancel_left,
    ((h.decay _ (L.sub_le n)).mul hb).trc h.card, pow_le_pow_right_of_le_one' h.θ_le (show L - 6 ≤ L - n by omega), ← h.τ_ge,
    ← le_mul_of_one_le_right' (a := K) h.large.2.1]
  --> ⊢ c * (c * (θ ^ (L - 6) * K * (w * α * (w * fl α * b)))) ≤ c * (c * (θ ^ (L - 6) * (K * (w * w * α * fl α)))) * b
  bd_ring

theorem norm : un (rip u L (trv L (prodw A)) (trv L (prodw A)) - 1) ≤ τ := by
  simpa [TW_prodw, put_prodw, h.one] using h.window (S := prodw A) (T := prodw A) (b := 1) (Nat.zero_le _) fun x => by
    --> x : JM ι  ⊢ jn opn ((TW u 0 (prodw A) (prodw A)) x) ≤ w * α * (w * fl α * 1) * jn opn x
    grw [← h.one_le, ← h.large.2.2, ← h.u_le 0 (by simp)]; /-> ⊢ jn opn ((TW u 0 (prodw A) (prodw A)) x) ≤ 1 * ((3 * un u) ^ 0 * fl 1 * 1) * jn opn x -/ simp [TW_prodw]

theorem mean_le (hn : n ≤ 3) (hS : Sz n S a) : un (rip u L (trv L (prodw A)) (put L n A S) - mean u n A S l r) ≤ τ * a :=
  put_prodw (A := A) n ▸ h.window (by omega) ((h.opB hn (h.A_le n hn) hS).mono (le_mul_of_one_le_left' h.one_le))

theorem rem_le (hn : n ≤ 3) (hS : Sz n S a) (hk : L - 6 ≤ k ∧ k ≤ L) :
    jn opn ((TE u A ^ k * (1 - proj l r)) (TW u n (prodw A) S l)) ≤ τ * a * jn opn l := by
  grw [h.decay k hk.2 _, h.opB hn (h.A_le n hn) hS _, pow_le_pow_right_of_le_one' h.θ_le hk.1, ← h.τ_ge]
  --> ⊢ θ ^ (L - 6) * K * (w * fl α * a * jn opn l) ≤ c * (c * (θ ^ (L - 6) * (K * K * (w * w * α * fl α)))) * a * jn opn l
  refine (le_mul_of_one_le_left' (b := c * c * K * (w * α)) (by grw [← h.one_le, ← h.large.1, ← h.large.2.1]; simp)).trans ?_
  --> ⊢ c * c * K * (w * α) * (θ ^ (L - 6) * K * (w * fl α * a * jn opn l)) ≤ …
  bd_ring

theorem overlap {j} (hj : n ≤ 3 ∧ k ≤ 3 ∧ j ≤ n ∧ j ≤ k) (hS : Sz n S a) (hT : Sz k T b) :
    un (rip u L (rot L (n - j) (put L k A T)) (put L n A S) -
      etr (TW u (n + (k - j)) (wmul (n - j) (prodw A) T) (wmul n S (prodw A)) l * r)) ≤ τ * (a * fl b) := by
  have := h.six; have e : n - j + k = n + (k - j) := by omega
  --> this : 6 ≤ L
  rw [← put_left h.even (by omega), e, ← put_right (n := n) (k - j)]
  --> ⊢ un (((rip u L) (put L (n + (k - j)) A (wmul (n - j) (prodw A) T))) (put L (n + (k - j)) A (wmul n S (prodw A))) - …) ≤ τ * (a * fl b)
  refine h.window (by omega) ((opB_TW (e ▸ (h.A_le _ (by omega)).mul hT) (hS.mul (h.A_le _ (by omega)))).mono ?_)
  --> ⊢ (3 * un u) ^ (n + (k - j)) * fl (α * b) * (a * α) ≤ w * α * (w * fl α * (a * fl b))
  grw [pow_add, h.u_le _ hj.1, h.u_le _ (by omega)]; /-> ⊢ w * w * fl (α * b) * (a * α) ≤ w * α * (w * fl α * (a * fl b)) -/ bd_ring

theorem corr {N} (hN : L = n + (N + 1) + k) (hn : n ≤ k + 1 ∧ k ≤ n ∧ k ≤ 2) (hS : Sz n S a) (hT : Sz (k + 1) T b) :
    un (rip u L (avg L (put L (k + 1) A T)) (put L n A S) - (side u n A S T l r (k + 1) (N + 1) n + side u (k + 1) A T S l r n (N + 1) k +
      (N + 1) * (mean u n A S l r * mean u (k + 1) A T l r))) ≤ L * (τ * (a * fl b)) + L * (τ * (b * fl a)) := by
  let D (x) := rip u L (rot L x (put L (k + 1) A T)) (put L n A S)
  have h1 := un_sum (S := range n) fun j hj => h.overlap (j := j + 1) (by rw [mem_range] at hj; omega) hS hT
  --> h1 : un (∑ i ∈ range n, (((rip u L) ((rot L (n - (i + 1))) (put L (k + 1) A T))) (put L n A S) - etr ((TW u (n + (k + 1 - (i + 1))) (wmul (n - (i + 1)) (prodw A) T) (wmul n S (prodw A))) l * r))) ≤ ↑(#(range n)) * (τ * (a * fl b))
  have h2 := un_sum (S := range k) fun j hj => h.overlap (j := j + 1) (by rw [mem_range] at hj; omega) hT hS
  --> h2 : un (∑ i ∈ range k, (((rip u L) ((rot L (k + 1 - (i + 1))) (put L n A S))) (put L (k + 1) A T) - etr ((TW u (k + 1 + (n - (i + 1))) (wmul (k + 1 - (i + 1)) (prodw A) S) (wmul (k + 1) T (prodw A))) l * r))) ≤ ↑(#(range k)) * (τ * (b * fl a))
  have h3 := un_sum (S := range (N + 1)) (x := τ * (a * fl b)) fun j hj => (((((h.decay (N - j) (by omega)).mul
    (h.opB (by omega) hT (h.A_le _ (by omega)))).mul (h.decay j (by rw [mem_range] at hj; omega))).mul
    (h.opB (by omega) (h.A_le _ (by omega)) hS)).trc h.card).trans (by
      --> j : ℕ;  hj : j ∈ range (N + 1)
      --> ⊢ c * (c * (θ ^ (N - j) * K * (w * fl b * α) * (θ ^ j * K) * (w * fl α * a))) ≤ τ * (a * fl b)
      grw [← h.τ_ge, ← pow_le_pow_right_of_le_one' h.θ_le (show L - 6 ≤ N - j + j by omega)]; /-> ⊢ … ≤ c * (c * (θ ^ (N - j + j) * (K * K * (w * w * α * fl α)))) * (a * fl b) -/ bd_ring)
  --> h3 : un (∑ i ∈ range (N + 1), trc (TE u A ^ (N - i) * (1 - proj l r) * TW u (k + 1) T (prodw A) * (TE u A ^ i * (1 - proj l r)) * TW u n (prodw A) S)) ≤ ↑(#(range (N + 1))) * (τ * (a * fl b))
  have e1 : rip u L (avg L (put L (k + 1) A T)) (put L n A S) = ∑ x ∈ range (n + (N + 1) + k), D x := by simp [avg, ← hN, D]
  have e2 (j) (hj : j ∈ range k) : D (n + (N + 1) + j) = rip u L (rot L (k + 1 - (j + 1)) (put L n A S)) (put L (k + 1) A T) := by
    refine (rip_rot (k + 1 - (j + 1))).symm.trans ?_
    --> ⊢ ((rip u L) ((rot L (k + 1 - (j + 1))) ((rot L (n + (N + 1) + j)) (put L (k + 1) A T)))) … = ((rip u L) ((rot L (k + 1 - (j + 1))) (put L n A S))) (put L (k + 1) A T)
    rw [rip_comm, rot_rot, show _ - _ + _ = L from ?_, rot_self h.even]; rw [mem_range] at hj; /-> hj : j < k  ⊢ k + 1 - (j + 1) + (n + (N + 1) + j) = L -/ omega
  have e3 (j) (hj : j ∈ range (N + 1)) := Eq.trans (a := D (n + j)) (by
      --> j : ℕ;  hj : j ∈ range (N + 1)
      --> ⊢ D (n + j) = trc (TE u A ^ (N - j) * (TW u (k + 1) T (prodw A) * (TE u A ^ j * TW u n (prodw A) S)))
      rw [mem_range] at hj; unfold D
      --> hj : j < N + 1  ⊢ ((rip u L) ((rot L (n + j)) (put L (k + 1) A T))) (put L n A S) = …
      rw [← put_left h.even (by omega), ← put_right (n := n) j, ← put_right (n := n + j) (k + 1), rip_put h.even (a := N - j) (by omega),
        TW_wmul, ← TW_prodw u j, ← TW_wmul u n j, wmul_prodw])
    (h.two_point (a := N - j) (b := j) (F := TW u (k + 1) T (prodw A)) (G := TW u n (prodw A) S) semi_TW semi_TW
      (by convert h.even; rw [mem_range] at hj; /-> j : ℕ;  hj : j < N + 1  ⊢ N - j + j + n + (k + 1) = L -/ omega))
  --> e3 : ∀ j ∈ range (N + 1), D (n + j) = etr ((TW u (k + 1) T (prodw A)) ((TE u A ^ j) ((TW u n (prodw A) S) l)) * r) + etr ((TW u n (prodw A) S) ((TE u A ^ (N - j) * (1 - proj l r)) ((TW u (k + 1) T (prodw A)) l)) * r) + trc (TE u A ^ (N - j) * (1 - proj l r) * TW u (k + 1) T (prodw A) * (TE u A ^ j * (1 - proj l r)) * TW u n (prodw A) S)
  have e4 := h.telescope (N := N) (n := n) (k := k + 1) (S := S) (T := T) (by convert h.even; /-> ⊢ N + n + (k + 1) = L -/ omega)
  --> e4 : ∑ b ∈ range (N + 1), (etr ((TW u (k + 1) T (prodw A)) ((TE u A ^ b) ((TW u n (prodw A) S) l)) * r) + etr ((TW u n (prodw A) S) ((TE u A ^ b * (1 - proj l r)) ((TW u (k + 1) T (prodw A)) l)) * r)) = tip u (k + 1) A T l r (green u (N + 1) A l r ((TW u n (prodw A) S) l)) + tip u n A S l r (green u (N + 1) A l r ((TW u (k + 1) (prodw A) T) l)) + (↑N + 1) * (mean u n A S l r * mean u (k + 1) A T l r)
  have {x y a b} (hx : un x ≤ a) (hy : un y ≤ b) := (un_add ..).trans (add_le_add hx hy)
  --> this : ∀ {x y : Du} {a b : BR}, un x ≤ a → un y ≤ b → un (x + y) ≤ a + b
  refine (congrArg un ?_).trans_le ((this (this h1 h3) h2).trans ?_)
  · rw [sum_add_distrib, add_comm, ← sum_range_reflect] at e4
    --> e4 : ∑ j ∈ range (N + 1), etr ((TW u n (prodw A) S) ((TE u A ^ (N + 1 - 1 - j) * (1 - proj l r)) ((TW u (k + 1) T (prodw A)) l)) * r) + ∑ x ∈ range (N + 1), etr ((TW u (k + 1) T (prodw A)) ((TE u A ^ x) ((TW u n (prodw A) S) l)) * r) = …
    --> ⊢ (long)
    rw [e1, sum_range_add, sum_range_add, sum_congr rfl e2, sum_congr rfl e3, ← sum_range_reflect D]
    simp only [side, sum_add_distrib, sum_sub_distrib, Nat.sub_sub n, add_comm 1, Nat.add_sub_cancel, D] at e4 ⊢
    --> e4 : ∑ x ∈ range (N + 1), etr ((TW u n (prodw A) S) ((TE u A ^ (N - x) * (1 - proj l r)) ((TW u (k + 1) T (prodw A)) l)) * r) + … = …
    --> ⊢ (long)
    linear_combination e4
  --> ⊢ ↑(#(range n)) * (τ * (a * fl b)) + ↑(#(range (N + 1))) * (τ * (a * fl b)) + ↑(#(range k)) * (τ * (b * fl a)) ≤ …
  · rw [← add_mul, ← Nat.cast_add]; /-> ⊢ ↑(#(range n) + #(range (N + 1))) * (τ * (a * fl b)) + ↑(#(range k)) * (τ * (b * fl a)) ≤ … -/ gcongr <;> simp [hN]

end Long

end Gap.Fn
end
end

section -- Gap.FnThermo
/-! The infinite chain (helper5). -/

noncomputable section
namespace Gap.Fn
open Matrix Tr Finset
open scoped Matrix.Norms.L2Operator NNReal InnerProductSpace
set_option maxHeartbeats 100000

variable {ι : Type} [Fintype ι] [DecidableEq ι]

/-- `a` is near `1`. -/
def Nr (a : Du) (z : BQ) : Prop := 1 + un (a - 1) ≤ up z

section
variable {a b : Du} {y z : BQ}

theorem Nr.mul (ha : Nr a y) (hb : Nr b z) : Nr (a * b) (y * z) := by
  unfold Nr at *
  --> ha : 1 + un (a - 1) ≤ up y;  hb : 1 + un (b - 1) ≤ up z  ⊢ 1 + un (a * b - 1) ≤ up (y * z)
  grw [map_mul, ← ha, ← hb, show a * b - 1 = a - 1 + (b - 1) + (a - 1) * (b - 1) by ring, un_add, un_add, un_mul]; /-> ⊢ 1 + (un (a - 1) + un (b - 1) + un (a - 1) * un (b - 1)) ≤ (1 + un (a - 1)) * (1 + un (b - 1)) -/ bd_ring
theorem Nr.pow (h : Nr a z) : ∀ n : ℕ, Nr (a ^ n) (z ^ n) | 0 => by simp [Nr, un_zero] | n + 1 => (h.pow n).mul h
theorem Nr.le (h : Nr a z) : un a ≤ up z := le_trans (by simpa [un_one] using un_add 1 (a - 1)) h
theorem Nr.sub (h : Nr a z) : un (a - 1) ≤ up (excess z) :=
  le_of_add_le_add_left (h.trans (by rw [← map_one up, ← map_add]; /-> ⊢ up z ≤ up (1 + excess z) -/ exact up_mono (by simp [Bd.le_def, excess, le_add_tsub])))

end

variable {k : Cs}

section
variable {u : Du} {n : ℕ} {A X S T T' : JT ι} {C : Mx ι}

theorem cons_apply (n v) : (con u A)^[n] T v = u ^ n • sh n (∑ w ∈ words n, star (prodw A w) * T (w ++ v)) := by
  induction n generalizing T with
  --> ⊢ (con u A)^[0] T v = u ^ 0 • (sh 0) (∑ w ∈ words 0, star (prodw A w) * T (w ++ v))
  | zero => simp [prodw]
  --> h : ∀ {T : JT ι}, (con u A)^[n] T v = u ^ n • (sh n) (∑ w ∈ words n, star (prodw A w) * T (w ++ v))
  --> ⊢ (con u A)^[n + 1] T v = u ^ (n + 1) • (sh (n + 1)) (∑ w ∈ words (n + 1), star (prodw A w) * T (w ++ v))
  | succ n h => rw [Nat.iterate, h, sum_words_succ, sum_comm]; /-> ⊢ u ^ n • (sh n) (∑ w ∈ words n, star (prodw A w) * con u A T (w ++ v)) = u ^ (n + 1) • (sh (n + 1)) (∑ y ∈ words n, ∑ x, star (prodw A (x :: y)) * T (x :: y ++ v)) -/ simp [con, prodw, Finset.mul_sum, mul_assoc, ← smul_sum, pow_succ, mul_smul]

theorem TW_cons (x) : TW u n (prodw A) S x = (con u A)^[n] (lmul S x) [] := by simp [cons_apply, TW_apply, lmul]

theorem Mir.symm (h : Mir n T T' C) (hC : star C = C) : Mir n T' T C := fun w hw => by
  --> ⊢ cst C * wmir T w = T' w * cst C
  rw [← wmir_cen hC, wmir, cen, ← h _ (by simpa), ← wmir_cen hC, ← wmir, wmir_wmir, cen]

theorem Mir.prodw (h : Mir 1 A A C) : ∀ n, Mir n (prodw A) (prodw A) C
  | 0 => fun | [], _ => by simp [wmir, Fn.prodw, show mir (1 : JM ι) = 1 by simpa using mir_cst (1 : Mx ι)]
  | n + 1 => by simpa using (h.prodw n).wmul (m := 1) (T := Fn.prodw A) (T' := Fn.prodw A) fun | [s], _ => by simpa [wmir, Fn.prodw] using h [s] rfl

theorem Symm.wbeta_cons (h : Symm C A X) (a) : wbeta n ((con u A)^[a] S) T C = u ^ a * wbeta (n + a) (wmul n T (Fn.prodw A)) S C := by
  have {n} {S T U : JT ι} (h : ∀ w, w.length = n → S w = T w) : wbeta n U S C = wbeta n T U C :=
    (wbeta_comm ..).trans (sum_words_congr fun w hw => by rw [cen, cen, h w hw])
  induction a generalizing S with
  --> ⊢ wbeta n ((con u A)^[0] S) T C = u ^ 0 * wbeta (n + 0) (wmul n T (Fn.prodw A)) S C
  | zero => exact .trans (this (by simp +contextual [wmul, List.take_of_length_le, List.drop_of_length_le, Fn.prodw])) (one_mul _).symm
  | succ a ih =>
    --> ih : ∀ {S : JT ι}, wbeta n ((con u A)^[a] S) T C = u ^ a * wbeta (n + a) (wmul n T (Fn.prodw A)) S C
    --> ⊢ wbeta n ((con u A)^[a + 1] S) T C = u ^ (a + 1) * wbeta (n + (a + 1)) (wmul n T (Fn.prodw A)) S C
    rw [Nat.iterate, ih, wbeta_comm, h.wbeta_con, pow_succ, mul_assoc, ← add_assoc, this fun w hw => ?_]
    --> w : Word;  hw : List.length w = n + a + 1
    --> ⊢ wmul (n + a) (wmul n T (Fn.prodw A)) A w = wmul n T (Fn.prodw A) w
    nth_rw 2 [← wmul_prodw a]
    --> ⊢ wmul (n + a) (wmul n T (Fn.prodw A)) A w = wmul n T (wmul a (Fn.prodw A) (Fn.prodw A)) w
    obtain ⟨s, hs⟩ := List.length_eq_one_iff.1 (show (w.drop (n + a)).length = 1 by simp [hw])
    --> s : Fin 3;  hs : List.drop (n + a) w = [s]
    rw [← wmul_assoc]; generalize wmul n T _ = U; /-> U : JT ι  ⊢ wmul (n + a) U A w = wmul (n + a) U (Fn.prodw A) w -/ simp [wmul, hs, Fn.prodw]

theorem Symm.overlaps (h : Symm C A X) {a b} (hT : Mir (n + b) T T' C) (x) :
    beta C (TW u (n + a + b) (wmul a (Fn.prodw A) T) (wmul (n + a) S (Fn.prodw A)) x) x =
      u ^ n * wbeta n ((con u A)^[a] (lmul S x)) ((con u A)^[b] (lmul T' x)) C := by
  have (S T : JT ι) : wmul n ((con u A)^[b] S) T = (con u A)^[b] (wmul (n + b) S T) := by
    clear hT; induction b generalizing S <;> simp [← add_assoc, con_wmul, *]
  rw [h.wbeta_cons, this, h.wbeta_cons, show n + a + b = a + (n + b) by omega, beta_TW _ _ _ h.symm ((h.A.prodw a).wmul hT), lmul_wmul, lmul_wmul]
  --> ⊢ u ^ (a + (n + b)) * wbeta (a + (n + b)) (wmul (n + a) (lmul S x) (Fn.prodw A)) (wmul (n + b) (lmul T' x) (Fn.prodw A)) C = u ^ n * (u ^ a * (u ^ b * wbeta (a + (n + b)) (wmul (n + a) (lmul S x) (Fn.prodw A)) (wmul (n + b) (lmul T' x) (Fn.prodw A)) C))
  ring

theorem skew_eq (w x) : skew u A X w x =
    TW u 1 A (X + (w / 2) • (der ∘ A)) x - TW u 1 (X + (w / 2) • (der ∘ A)) A x + w • TE u A (der x) := by
  simp only [skew_apply, TW_apply, Pi.add_apply, Pi.smul_apply, Function.comp, star_add, star_dsmul, star_der, map_smul, der_sh,
    map_sum der, der_mul, mul_add, add_mul, neg_mul, mul_smul_comm, smul_mul_assoc, sum_add_distrib, sum_neg_distrib, ← smul_sum, map_add, map_neg,
    ← algebraMap_smul Du (_ : ℝ)]
  linear_combination (norm := module) ((map_add ..).symm.trans congr(algebraMap ℝ Du $(add_halves w))) • (u ^ 1 • sh 1 (∑ v ∈ words 1, star (A v) * (der x * A v)))

theorem cast_nnabs (q : ℚ) : (q.nnabs : ℝ) = |(q : ℝ)| := by rw [← Rat.cast_nnratCast, Rat.coe_nnabs, Rat.cast_abs]

theorem fro_mul (x y : JM ι) : jn fro (x * y) ≤ jn opn x * jn fro y := jn_conv (m := (· * ·)) fro_mul_le rfl

theorem un_beta_fro (x y : JM ι) (C) : un (beta C x y) ≤ jn (frc C) x * fl (jn (frc C) y) :=
  un_beta _ _ _ fun _ _ => by simp only [frc_apply, abs_trace_le]

theorem Vac.ka_left {P μ l dn ka} {d : Dat ι} (h : Vac P d μ l dn ka) (x) : jn ka x ≤ jn fro (cst d.L * (x * cst d.C)) := by
  simp [le_br, l2_mono, h.ka_L]

namespace Ctx
variable (c : Ctx k ι)

theorem con_le (n T) : nf n (con c.u c.jA T) ≤ up k.con * nf (n + 1) T := by grw [nf_con, u_le, A_le, Cs.con]; /-> ⊢ up Cs.U * fl (up k.A) * nf (n + 1) T ≤ up (Cs.U * fl k.A) * nf (n + 1) T -/ bd_ring

theorem sk_le (w : ℚ) (x) : jn (frc c.C) (skew c.u c.jA c.jX w x) ≤ up (k.sk (w / 2).nnabs) * jn (frc c.C) x := by
  have h (p) (x : JM ι) : jn p ((w / 2 : ℝ) • x) = up (sc (w / 2).nnabs) * jn p x := by
    have : ‖(w / 2 : ℝ)‖ = (w / 2).nnabs := by rw [cast_nnabs]; push_cast; /-> ⊢ ‖↑w / 2‖ = |↑w / 2| -/ rfl
    ext <;> simp [map_smul_eq_mul, l2_mul, ↓this]
  grw [skew_apply, jn_add, jn_sub, h, jn_add, jn_der, (c.symm.X.symm c.sym.C).frc_TW _ _ _ c.sym.C]
  --> ⊢ un c.u * fl (nc c.jA) * (nc (-c.jX) * jn (frc c.toDat.1) x) + jn (frc c.C) ((TW c.u 1 c.jX c.jA) x) + up (sc (Rat.nnabs (w / 2))) * (jn (frc c.C) ((TE c.u c.jA) (der x)) + jn (frc c.C) ((TE c.u c.jA) x)) ≤ …
  repeat grw [c.symm.A.frc_TW _ _ _ c.sym.C]
  --> ⊢ … + un c.u * fl (nc c.jX) * (nc c.jA * jn (frc c.toDat.1) x) + up (sc (Rat.nnabs (w / 2))) * (un c.u * fl (nc c.jA) * (nc c.jA * jn (frc c.toDat.1) (der x)) + un c.u * fl (nc c.jA) * (nc c.jA * jn (frc c.toDat.1) x)) ≤ …
  grw [jn_der, show nc (-c.jX) = nc c.jX by ext <;> simp [nc, ← Pi.neg_def], u_le, A_le, X_le, Cs.sk, Cs.con]
  --> ⊢ up Cs.U * fl (up k.A) * (up k.X * jn (frc c.toDat.1) x) + up Cs.U * fl (up k.X) * (up k.A * jn (frc c.toDat.1) x) + up (sc (Rat.nnabs (w / 2))) * (up Cs.U * fl (up k.A) * (up k.A * jn (frc c.toDat.1) x) + up Cs.U * fl (up k.A) * (up k.A * jn (frc c.toDat.1) x)) ≤ up (Cs.U * fl k.A * k.X + Cs.U * fl k.X * k.A + 2 * sc (Rat.nnabs (w / 2)) * (Cs.U * fl k.A) * k.A) * jn (frc c.C) x
  bd_ring

end Ctx
end

namespace Ctx.Fix
variable {c : Ctx k ι} (f : c.Fix)

def n : Du := c.β f.l f.l
def u : Du := f.μ⁻¹ * c.u
def r : JM ι := f.n⁻¹ • (cst c.C * star (mir f.l) * cst c.C)
def σ : Du := ⟨(f.n * (f.μ * f.μ)).c, 0⟩

theorem n_le : k.n ≤ f.n.c := by rw [n, beta_c, f.l_c]; /-> ⊢ ↑k.n ≤ c.pr c.l0 c.l0 -/ exact c.vac.n_le
theorem n_pos : 0 < f.n.c := (NNRat.cast_pos.2 c.ok.1).trans_le f.n_le
theorem μ_pos : 0 < f.μ.c := by linarith [abs_le.1 f.μ_near.1]
theorem star_l : star f.l = f.l := by simp [f.l_eq, c.lt_star, add_comm]
theorem l_le : jn (frc c.C) f.l ≤ up k.lB := by grw [f.l_eq, jn_add, f.dF, c.lC_le, Cs.lB, map_add]
theorem etr_r (x) : etr (x * f.r) = f.n⁻¹ * c.β x f.l := by simp [r, beta_trace _ _ c.symm.symm]
theorem un_n : un f.n ≤ up k.N := by grw [n, un_beta_fro, l_le, Cs.N]; /-> ⊢ up k.lB * fl (up k.lB) ≤ up (k.lB * fl k.lB) -/ bd_ring
theorem opn_v : jn opn (f.v + star f.v) ≤ up (k.dO + k.rd) := by grw [map_add, ← f.dO, ← c.rd_le, ← jn_add, sub_add_cancel]
theorem opn_l : jn opn f.l ≤ up k.lO := by grw [f.l_eq, jn_add, opn_v, opn_le_fro, c.lF_le, Cs.lO, ← map_add]
theorem step (x) : x - TE f.u c.jA x = f.μ⁻¹ • (f.μ • x - c.E x) := by simp [u, TW_scale, smul_sub, smul_smul, Du.inv_mul f.μ_pos.ne']

theorem env : Env (TE f.u c.jA) f.l f.r := by
  have := Du.inv_mul f.μ_pos.ne'
  --> this : f.μ⁻¹ * f.μ = 1
  refine ⟨semi_TW, ?_, fun y => ?_, f.star_l, ?_, (f.etr_r _).trans (Du.inv_mul f.n_pos.ne')⟩
  --> ⊢ (TE f.u c.jA) f.l = f.l
  · simp [u, TW_scale, f.fix, smul_smul, this]
  --> y : JM ι  ⊢ etr ((TE f.u c.jA) y * f.r) = etr (y * f.r)
  · rw [etr_r, etr_r, c.symm.TE]; /-> ⊢ f.n⁻¹ * ((beta c.C) y) ((TE f.u c.jA) f.l) = f.n⁻¹ * (c.β y) f.l -/ simp [u, TW_scale, f.fix, smul_smul, this]
  --> ⊢ star f.r = f.r
  · simp [r, ← mir_star, f.star_l, c.symm.symm, mul_assoc]

theorem near : Nr f.μ Cs.ζ ∧ Nr f.μ⁻¹ Cs.ζ ∧ Nr ⟨f.μ.c, 0⟩ Cs.ζ := by
  have h := f.μ_near; have := f.μ_pos
  --> h : |f.μ.c - 1| ≤ (10 ^ 7)⁻¹ ∧ |f.μ.e| ≤ 1000⁻¹;  this : 0 < f.μ.c
  simp [Nr, le_br, Cs.ζ, abs_div, ← le_sub_iff_add_le', abs_le (a := _ - _)]
  --> ⊢ ((1 ≤ f.μ.c - 1 + 1000001 / 1000000 ∧ f.μ.c ≤ 1000001 / 1000000) ∧ |f.μ.e| ≤ 100⁻¹) ∧ ((1 ≤ f.μ.c⁻¹ - 1 + 1000001 / 1000000 ∧ f.μ.c⁻¹ ≤ 1000001 / 1000000) ∧ |f.μ.e| / f.μ.c ^ 2 ≤ 100⁻¹) ∧ 1 ≤ f.μ.c - 1 + 1000001 / 1000000 ∧ f.μ.c ≤ 1000001 / 1000000
  field_simp; /-> ⊢ ((1000000 ≤ (f.μ.c - 1) * 1000000 + 1000001 ∧ f.μ.c * 1000000 ≤ 1000001) ∧ |f.μ.e| * 100 ≤ 1) ∧ ((f.μ.c * 1000000 ≤ 1000000 * (1 - f.μ.c) + f.μ.c * 1000001 ∧ 1000000 ≤ f.μ.c * 1000001) ∧ |f.μ.e| * 100 ≤ f.μ.c ^ 2) ∧ 1000000 ≤ (f.μ.c - 1) * 1000000 + 1000001 ∧ f.μ.c * 1000000 ≤ 1000001 -/ and_intros <;> nlinarith only [h.2, abs_le.1 h.1]

theorem near_u : Nr f.u (Cs.ζ * Cs.U) := f.near.2.1.mul (by simp [Nr, le_br, Cs.U, c.ν_le])

theorem near_n : Nr (⟨f.n.c, 0⟩ * f.n⁻¹) ⟨1, 0, 0, k.N.e / k.n⟩ := by
  have := div_le_div₀ (by simp) (un_le.1 f.un_n).2 (NNRat.cast_pos.2 c.ok.1) f.n_le
  --> this : |f.n.e| / f.n.c ≤ ↑(up k.N).e / ↑k.n
  simp [Nr, le_br, f.n_pos.ne', abs_div, abs_of_pos f.n_pos]
  --> ⊢ f.n.c * (|f.n.e| / f.n.c ^ 2) ≤ ↑k.N.e / ↑k.n
  exact le_of_eq_of_le (by field) this

theorem near_σ : Nr (f.σ * f.n⁻¹) k.Z := by
  rw [show f.σ = ⟨f.n.c, 0⟩ * (⟨f.μ.c, 0⟩ * ⟨f.μ.c, 0⟩) by ext <;> simp [σ], mul_right_comm]; /-> ⊢ Nr ({ c := f.n.c, e := 0 } * f.n⁻¹ * ({ c := f.μ.c, e := 0 } * { c := f.μ.c, e := 0 })) k.Z -/ exact f.near_n.mul (f.near.2.2.mul f.near.2.2)

theorem σ_le : un f.σ ≤ up k.σ := by
  have : un (f.n * (f.μ * f.μ)) ≤ up (k.N * (Cs.ζ * Cs.ζ)) := by grw [un_mul, un_n, (f.near.1.mul f.near.1).le, ← map_mul]
  exact un_le.2 ⟨(un_le.1 this).1, by simp [σ]⟩

theorem σ_ge : k.n * (0.999999 * 0.999999) ≤ f.σ.c := by
  have := abs_le.1 f.μ_near.1; have := f.n_le; have := f.n_pos
  --> this✝¹ : -(10 ^ 7)⁻¹ ≤ f.μ.c - 1 ∧ f.μ.c - 1 ≤ (10 ^ 7)⁻¹;  this✝ : ↑k.n ≤ f.n.c;  this : 0 < f.n.c
  change _ ≤ f.n.c * (f.μ.c * f.μ.c); /-> ⊢ ↑k.n * (0.999999 * 0.999999) ≤ f.n.c * (f.μ.c * f.μ.c) -/ gcongr <;> linarith

theorem n_inv_le : un f.n⁻¹ ≤ up k.Zn := by
  grw [Cs.Zn, map_mul, ← f.near_n.le, ← show un ⟨f.n.c⁻¹, 0⟩ ≤ up (sc k.n⁻¹) by
    simpa [un_le, abs_of_pos f.n_pos] using inv_anti₀ (NNRat.cast_pos.2 c.ok.1) f.n_le, ← un_mul]
  --> ⊢ un f.n⁻¹ ≤ un ({ c := f.n.c⁻¹, e := 0 } * ({ c := f.n.c, e := 0 } * f.n⁻¹))
  generalize f.n⁻¹ = z
  --> z : Du  ⊢ un z ≤ un ({ c := f.n.c⁻¹, e := 0 } * ({ c := f.n.c, e := 0 } * z))
  simp [un_le, f.n_pos.ne']

theorem rate : 0 < f.u.c ∧ |f.u.e / f.u.c + c.ν| ≤ 0.0011 := by
  have := f.μ_pos
  --> this : 0 < f.μ.c
  simp [u, abs_le, this]; field_simp; /-> ⊢ -(11e-4 * f.μ.c) ≤ -(f.μ.c * c.ν) + -f.μ.e + f.μ.c * c.ν ∧ -(f.μ.c * c.ν) + -f.μ.e + f.μ.c * c.ν ≤ 11e-4 * f.μ.c -/ constructor <;> linarith [abs_le.1 f.μ_near.1, abs_le.1 f.μ_near.2]

end Ctx.Fix

end Gap.Fn
end
end

section -- Gap.CoRing
/-! Kets, and the rotations and the reflection of a ring (helper1; docs/corrector.md). -/

noncomputable section
namespace Gap.Co
open Matrix Tr Fn Finset
open scoped Matrix.Norms.L2Operator NNReal InnerProductSpace
set_option maxHeartbeats 100000

variable {ι : Type} [Fintype ι] [DecidableEq ι]

section
variable {R α : Type} [Ring R] [Algebra ℝ R] {x y : J R}

structure Ket (x : J R) : Prop where
  s : ∀ g, x.s g = 0
  e : x.e = 0

theorem ket_iff : Ket x ↔ (∀ g, x.s g = 0) ∧ x.e = 0 := ⟨fun h => ⟨h.1, h.2⟩, fun h => ⟨h.1, h.2⟩⟩

@[simp] theorem ket_const : Ket (0 : J R) ∧ Ket (1 : J R) ∧ ∀ a : R, Ket (cst a) := by simp [ket_iff]
@[simp] theorem Ket.unary (h : Ket x) : (∀ a : ℝ, Ket (a • x)) ∧ (∀ n, Ket (sh n x)) ∧ Ket (der x) := by simp_all [ket_iff]
@[simp] theorem Ket.binary (hx : Ket x) (hy : Ket y) : Ket (x + y) ∧ Ket (x - y) ∧ Ket (x * y) := by simp_all [ket_iff]
@[simp] theorem Ket.sum {S : Finset α} {f : α → J R} (h : ∀ a, Ket (f a)) : Ket (∑ a ∈ S, f a) := by simp_all [ket_iff]
@[simp] theorem Ket.mx {x : JM ι} (h : Ket x) : Ket (jtr x) ∧ Ket (mir x) := by simp_all [ket_iff, jtr_apply]

abbrev Kets (f : α → J R) : Prop := ∀ w, Ket (f w)

end

macro "ket_tac" "[" ts:Lean.Parser.Tactic.simpLemma,* "]" : tactic => `(tactic| simp (maxDischargeDepth := 12) only [Kets, ket_const, Ket.unary,
  Ket.binary, Ket.sum, Ket.mx, Pi.add_apply, Pi.sub_apply, Pi.smul_apply, Pi.zero_apply, Finset.sum_apply, Function.comp, wmul, implies_true, $ts,*])

variable {L n m : ℕ} {A X S S' T T' : JT ι} {C Ci : Mx ι} {f g : RV L} {u : Du} {α : Type}

theorem kets_prodw (h : Kets A) : Kets (prodw A) := fun w => by induction w with | nil => simp [prodw] | cons _ _ ih => ket_tac [prodw, h, ih]
theorem kets_bnd (h : Kets T) : Kets (bnd T) | [] | [_] | _ :: _ :: _ => by ket_tac [bnd, swap0, cup0, cap0, h]

theorem wmul_add : wmul n (S + S') T = wmul n S T + wmul n S' T ∧ wmul n (S - S') T = wmul n S T - wmul n S' T := by
  simp [funext_iff, wmul, add_mul, sub_mul]
theorem wmul_smul (a : ℝ) : wmul n (a • S) T = a • wmul n S T ∧ wmul n S (a • T) = a • wmul n S T := by simp [funext_iff, wmul]
theorem wmul_sum (s : Finset α) (F : α → JT ι) : wmul n (∑ i ∈ s, F i) T = ∑ i ∈ s, wmul n (F i) T ∧
    wmul n T (∑ i ∈ s, F i) = ∑ i ∈ s, wmul n T (F i) := by simp [funext_iff, wmul, Finset.sum_mul, Finset.mul_sum]
theorem der_wmul : der ∘ wmul n S T = wmul n (der ∘ S) T + wmul n S (der ∘ T) := by ext1; /-> x✝ : Word  ⊢ (⇑der ∘ wmul n S T) x✝ = (wmul n (⇑der ∘ S) T + wmul n S (⇑der ∘ T)) x✝ -/ simp [wmul]

abbrev pad (A : JT ι) (n : ℕ) (T : JT ι) := wmul n (prodw A) T

theorem pad_zero : pad A 0 T = T := by ext1; /-> x✝ : Word  ⊢ pad A 0 T x✝ = T x✝ -/ simp [wmul, prodw]
theorem pad_add : pad A (m + n) T = pad A n (pad A m T) := by rw [pad, pad, pad, ← wmul_assoc, wmul_prodw, add_comm]

theorem bnd_cons (s t w) : bnd T (s :: t :: w) = ∑ a, ∑ b, Problem.bond (s, t) (a, b) • T (a :: b :: w) := bnd_apply (fun v => T (v ++ w)) s t

/-- After `m` sites, `T` continues with `A`. -/
def Ends (A : JT ι) (m : ℕ) (T : JT ι) : Prop := ∀ n, m ≤ n → wmul n T (prodw A) = T

theorem ends_prodw : Ends A 0 (prodw A) := fun _ _ => wmul_prodw ..
theorem Ends.mul (h : Ends A m T) : Ends A (n + m) (wmul n S T) := fun k hk => by
  --> ⊢ wmul k (wmul n S T) (prodw A) = wmul n S T
  rw [show k = n + (k - n) by omega, wmul_assoc, h _ (by omega)]

variable (L) in
def loop : JT ι →ₗ[ℝ] RV L := (avg L).restrictScalars ℝ ∘ₗ .pi fun w => jtr.restrictScalars ℝ ∘ₗ .proj w.1

abbrev ins (L n : ℕ) (A T : JT ι) : RV L := loop L (wmul n T (prodw A))

theorem loop_apply : loop L T = avg L (trv L T) := rfl
theorem loop_congr (h : ∀ w, w.length = L → S w = T w) : loop L S = loop L T := congrArg (avg L) (funext fun w => congrArg jtr (h _ (length_cfg w)))
theorem loop_left (hn : n ≤ L) (h : ∀ w, w.length = n → S w = S' w) : loop L (wmul n S T) = loop L (wmul n S' T) :=
  loop_congr fun w hw => by simp [wmul, h, hw, hn]
theorem kets_loop (h : Kets T) : Kets (loop L T) := by ket_tac [loop_apply, avg, LinearMap.sum_apply, rot_apply, trv, h]
theorem der_loop : der ∘ loop L T = loop L (der ∘ T) := by
  have (x : JM ι) : jtr (der x) = der (jtr x) := by apply jext <;> simp [jtr_apply]
  ext1; /-> x✝ : Cfg L  ⊢ (⇑der ∘ (loop L) T) x✝ = (loop L) (⇑der ∘ T) x✝ -/ simp [loop_apply, avg, rot_apply, trv, this]

def crev (w : Cfg L) : Cfg L := ⟨w.1.reverse.map Fin.rev, by simp⟩

variable (L) in
def refl : Module.End ℝ (RV L) := .pi fun w => (w.1.map sg).prod • (by
  refine ⟨⟨J.mu, ?_⟩, ?_⟩ <;> intros <;> apply jext <;> simp [mul_add, mul_left_comm] : Module.End ℝ Jet) ∘ₗ .proj (crev w)

theorem refl_apply (w) : refl L f w = (w.1.map sg).prod • (f (crev w)).mu := rfl

theorem rip_refl : rip u L (refl L f) (refl L g) = rip u L f g := by
  refine congrArg (u ^ L * · : Du → Du) (Fintype.sum_bijective crev (Function.Involutive.bijective fun _ => by simp [crev, Function.comp_def]) _ _ fun w => ?_)
  --> w : Cfg L  ⊢ evn (star ((refl L) f w) * (refl L) g w) = evn (star (f (crev w)) * g (crev w))
  simp [refl_apply, smul_smul, ← List.prod_map_mul]
  --> ⊢ evn (star (J.mu (f (crev w))) * J.mu (g (crev w))) = evn (star (f (crev w)) * g (crev w))
  ext <;> simp [Fin.sum_univ_three, sg]; ring

theorem rip_nonneg (h : Kets f) : 0 ≤ (rip 1 L f f).c ∧ 0 ≤ (rip 1 L f f).e := by simp [rip_apply, (h _).s, (h _).e, ← sq]; /-> ⊢ 0 ≤ ∑ x ∈ (words L).attach, (f x).c ^ 2 ∧ 0 ≤ ∑ x ∈ (words L).attach, ∑ x_1, (f x).t x_1 ^ 2 -/ constructor <;> positivity

theorem _root_.Gap.Fn.Mir.add (hS : Mir n S S' C) (hT : Mir n T T' C) : Mir n (S + T) (S' + T') C := fun w h => by
  --> ⊢ cst C * wmir (S' + T') w = (S + T) w * cst C
  simp [add_mul, ← hS w h, ← hT w h, wmir, mul_add]
theorem _root_.Gap.Fn.Mir.smul (hS : Mir n S S' C) (a : ℝ) : Mir n (a • S) (a • S') C := fun w h => by simp [← hS w h, wmir, smul_comm a]
theorem _root_.Gap.Fn.Mir.sub (hS : Mir n S S' C) (hT : Mir n T T' C) : Mir n (S - T) (S' - T') C := by
  simpa [sub_eq_add_neg] using hS.add (hT.smul (-1))
theorem mir_deriv (hS : Mir n S S' C) : Mir n (der ∘ S) (der ∘ S') C := fun w h => by simpa [wmir] using congrArg der (hS w h)
theorem mir_sum {s : Finset α} {F G : α → JT ι} (h : ∀ i ∈ s, Mir n (F i) (G i) C) : Mir n (∑ i ∈ s, F i) (∑ i ∈ s, G i) C := fun w hw => by
  --> ⊢ cst C * wmir (∑ i ∈ s, G i) w = (∑ i ∈ s, F i) w * cst C
  simpa [wmir, Finset.sum_mul, Finset.mul_sum, smul_sum] using sum_congr rfl fun i hi => h i hi w hw

theorem mir_bnd (h : Mir (n + 2) S S' C) : Mir (n + 2) (behind bnd n S) (bnd S') C := fun w hw => by
  --> ⊢ cst C * wmir (bnd S') w = behind bnd n S w * cst C
  obtain ⟨v, w, rfl, h2, rfl⟩ := exists_append n 2 hw
  --> v : Word;  h : Mir (List.length v + 2) S S' C;  h2 : List.length w = 2
  --> hw : List.length (v ++ w) = List.length v + 2
  --> ⊢ cst C * wmir (bnd S') (v ++ w) = behind bnd (List.length v) S (v ++ w) * cst C
  obtain ⟨s, t, rfl⟩ := List.length_eq_two.1 h2
  --> s t : Fin 3;  h2 : [s, t].length = 2;  hw : List.length (v ++ [s, t]) = List.length v + 2
  --> ⊢ cst C * wmir (bnd S') (v ++ [s, t]) = behind bnd (List.length v) S (v ++ [s, t]) * cst C
  have (v w : Word) (U : JT ι) : behind bnd v.length U (v ++ w) = bnd (fun w => U (v ++ w)) w := by induction v generalizing U <;> simp [behind, *]
  have h1 : wmir (bnd S') (v ++ [s, t]) = bnd (fun w => wmir S' (v ++ w)) [s, t] := by
    fin_cases s <;> fin_cases t <;> simp [bnd, wmir, swap0, cup0, cap0, Fin.sum_univ_three, sg, smul_sub, smul_comm (List.prod _ : ℝ) (_ : ℝ)]
  simp [this, h1, bnd_apply, Finset.sum_mul, Finset.mul_sum, h (v ++ [_, _])]

theorem mir_pad (h : Mir 1 A A C) (hS : Mir n S S' C) (x y) :
    Mir (x + (n + y)) (pad A x (wmul n S (prodw A))) (pad A y (wmul n S' (prodw A))) C := by
  simpa only [add_comm n, wmul_assoc] using (h.prodw x).wmul (hS.wmul (h.prodw y))

variable (hL : Even L)
include hL

theorem Ends.trv_pad (h : Ends A m T) (hn : n + m ≤ L) : trv L (pad A n T) = rot L n (trv L T) := by
  simpa only [put, wmul_assoc, h m le_rfl] using put_left (A := A) (T := T) hL hn

theorem Ends.loop_pad (h : Ends A m T) (hn : n + m ≤ L := by omega) : loop L (pad A n T) = loop L T := by
  rw [loop_apply, h.trv_pad hL hn, avg_rot hL, loop_apply]

theorem loop_comm (h : n + m = L) : loop L (wmul n S (wmul m T (prodw A))) = loop L (wmul m T S) := by
  refine .trans (congrArg (avg L) (funext fun ⟨w, hw⟩ => ?_)) (avg_rot hL n)
  --> x✝ : Cfg L;  w : Word;  hw : w ∈ words L
  --> ⊢ (LinearMap.pi fun w => ↑ℝ jtr ∘ₗ LinearMap.proj ↑w) (wmul n S (wmul m T (prodw A))) ⟨w, hw⟩ = (rot L n) ((LinearMap.pi fun w => ↑ℝ jtr ∘ₗ LinearMap.proj ↑w) (wmul m T S)) ⟨w, hw⟩
  obtain ⟨a, b, rfl, rfl, rfl⟩ := exists_append n m ((mem_words.1 hw).trans h.symm)
  --> a b : Word;  h : List.length a + List.length b = L;  hw : a ++ b ∈ words L
  --> ⊢ … (wmul (List.length a) S (wmul (List.length b) T (prodw A))) ⟨a ++ b, hw⟩ = (rot L (List.length a)) (… (wmul (List.length b) T S)) ⟨a ++ b, hw⟩
  simpa [rot_apply, crot, sh_jtr, wmul, prodw, h, sh_even _ hL] using jtr_comm ..

theorem refl_avg : refl L (avg L f) = avg L (refl L f) := by
  have h1 (f) : rot L 1 (refl L (rot L 1 f)) = refl L f := by
    ext1 ⟨_ | _, _⟩ <;> apply jext <;> simp [rot_apply, refl_apply, crot, crev, mul_comm]
  have h2 (n) : rot L n (refl L (rot L n f)) = refl L f := by
    induction n with | zero => simp only [rot_zero] | succ n h => rw [← rot_rot, add_comm, ← rot_rot, h1, h]
  rw [← rot_avg hL 1 (f := f), avg, LinearMap.sum_apply, LinearMap.sum_apply, map_sum, map_sum, ← sum_range_reflect]
  --> ⊢ ∑ j ∈ range L, (refl L) ((rot L 1) ((rot L (L - 1 - j)) f)) = ∑ d ∈ range L, (rot L d) ((refl L) f)
  refine sum_congr rfl fun x hx => ?_
  --> x : ℕ;  hx : x ∈ range L  ⊢ (refl L) ((rot L 1) ((rot L (L - 1 - x)) f)) = (rot L x) ((refl L) f)
  rw [← h2 (1 + (L - 1 - x)), rot_rot, rot_rot, show x + _ = L by rw [mem_range] at hx; omega, rot_self hL]

variable (hC : C * Ci = 1)
include hC

theorem refl_loop (h : Mir L S S' C) : refl L (loop L S') = loop L S := by
  refine (refl_avg hL).trans (congrArg (avg L) (funext fun w => ?_))
  --> w : Cfg L
  --> ⊢ (refl L) ((LinearMap.pi fun w => ↑ℝ jtr ∘ₗ LinearMap.proj ↑w) S') w = (LinearMap.pi fun w => ↑ℝ jtr ∘ₗ LinearMap.proj ↑w) S w
  have := congr(jtr ($(h w (length_cfg w)) * cst Ci))
  --> this : jtr (cst C * wmir S' ↑w * cst Ci) = jtr (S ↑w * cst C * cst Ci)
  rw [jtr_comm, ← mul_assoc, mul_assoc (S _), ← cst_mul, ← cst_mul, hC, mul_eq_one_comm.1 hC, cst_one, mul_one] at this
  --> this : jtr (1 * wmir S' ↑w) = jtr (S ↑w)
  refine .trans ?_ this
  --> ⊢ (refl L) ((LinearMap.pi fun w => ↑ℝ jtr ∘ₗ LinearMap.proj ↑w) S') w = jtr (1 * wmir S' ↑w)
  apply jext <;> simp [refl_apply, wmir, sh_even _ hL, crev, jtr_apply, star_mx]

theorem refl_ins (hA : Mir 1 A A C) (h : Mir n S S' C) (hn : n ≤ L := by omega) : refl L (ins L n A S') = ins L n A S := by
  have := mir_pad hA h 0 (L - n)
  --> this : Mir (0 + (n + (L - n))) (pad A 0 (wmul n S (prodw A))) (pad A (L - n) (wmul n S' (prodw A))) C
  rw [zero_add, Nat.add_sub_cancel' hn, pad_zero] at this
  --> this : Mir L (wmul n S (prodw A)) (pad A (L - n) (wmul n S' (prodw A))) C
  rw [ins, ins, ← refl_loop hL hC this, ends_prodw.mul.loop_pad hL]

end Gap.Co
end
end

section -- Gap.FnSpin
/-! The three magnons form a triplet (helper5). -/

noncomputable section
namespace Gap.Fn
open Matrix Tr Finset
open scoped Matrix.Norms.L2Operator NNReal InnerProductSpace
set_option maxHeartbeats 100000

variable {ι : Type} [Fintype ι] [DecidableEq ι]

variable (L : ℕ) (S : Matrix (Fin 3) (Fin 3) ℝ) (G : Mx ι) (A : Fin 3 → Mx ι) (B : Fin 3 → Fin 3 → Mx ι)

/-- The generator `S` acts on the bonds as `G`. -/
def Gen : Prop := (∀ s, ∑ t, S s t • A t = A s * G - G * A s) ∧
  ∀ g s, ∑ h, S g h • B h s + ∑ t, S s t • B g t = B g s * G - G * B g s

def SU2 : Prop := ∀ S ∈ [Problem.Sz, Problem.raise, Problem.raiseᵀ], ∃ G, Gen S G A B

def spin1 : Op 1 := mat 1 1 fun s t => S s.headI t.headI
def stot : Op L := ∑ x ∈ range L, emb L x (spin1 S)
def tvec (U : Tn ι) : Vec L := vect L fun w => ((U w).trace : ℝ)
def vacuum : Vec L := tvec L fun w => (prodw (tens A B) w).c
def magnon (g : Fin 3) : Vec L := tvec L fun w => (prodw (tens A B) w).t g

theorem legSum_lin (a b : Mx ι) (U V : Tn ι) (w) : legSum S (fun w => a * U w + b * V w) w = a * legSum S U w + b * legSum S V w := by
  induction w generalizing U V <;> simp [legSum, *, mul_add, Finset.mul_sum, sum_add_distrib, add_add_add_comm]

theorem legSum_Sz (U : Tn ι) (w) : legSum Problem.Sz U w = (wt w - w.length : ℝ) • U w := by
  induction w generalizing U with
  --> ⊢ legSum Problem.Sz U [] = (↑(wt []) - ↑[].length) • U []
  | nil => simp [legSum]
  --> s : Fin 3;  w : List (Fin 3);  h : ∀ (U : Tn ι), legSum Problem.Sz U w = (↑(wt w) - ↑w.length) • U w
  --> ⊢ legSum Problem.Sz U (s :: w) = (↑(wt (s :: w)) - ↑(s :: w).length) • U (s :: w)
  | cons s w h => rw [legSum, h]; /-> ⊢ ∑ t, Problem.Sz s t • U (t :: w) + (↑(wt w) - ↑w.length) • U (s :: w) = … -/ fin_cases s <;> simp [Problem.Sz, Fin.sum_univ_three] <;> module

theorem stot_tvec (U : Tn ι) : stot L S ⊳ tvec L U = tvec L (legSum S U) := by
  suffices ∀ w u : Word, u.length + w.length = L → ∑ x ∈ range w.length, amp (emb L (u.length + x) (spin1 S) ⊳ tvec L U) (u ++ w) =
      (legSum S (fun v => U (u ++ v)) w).trace from ext_amp fun w hw => by simpa [hw, stot, sum_act, tvec] using this w []
  intro w
  --> w : Word  ⊢ ∀ (u : Word), …
  induction w with
  --> ⊢ ∀ (u : Word), List.length u + [].length = L → ∑ x ∈ range [].length, amp … (u ++ []) = ↑(legSum S (fun v => U (u ++ v)) []).trace
  | nil => simp [legSum]
  | cons s w ih =>
    --> s : Fin 3;  w : List (Fin 3)
    --> ih : ∀ (u : Word), List.length u + w.length = L → ∑ x ∈ range w.length, amp (emb L (List.length u + x) (spin1 S) ⊳ tvec L U) (u ++ w) = ↑(legSum S (fun v => U (u ++ v)) w).trace
    --> ⊢ ∀ (u : Word), List.length u + (s :: w).length = L → ∑ x ∈ range (s :: w).length, amp … (u ++ s :: w) = ↑(legSum S (fun v => U (u ++ v)) (s :: w)).trace
    intro u h
    --> u : Word;  h : List.length u + (s :: w).length = L
    have h1 := ih (u ++ [s]) (by simp [← h]; /-> ⊢ List.length u + 1 + w.length = List.length u + (w.length + 1) -/ omega)
    --> h1 : ∑ x ∈ range w.length, amp (emb L (List.length (u ++ [s]) + x) (spin1 S) ⊳ tvec L U) (u ++ [s] ++ w) = ↑(legSum S (fun v => U (u ++ [s] ++ v)) w).trace
    have h2 := amp_emb_act (spin1 S) (tvec L U) (u := u) (s := [s]) (w := w) rfl rfl
    --> h2 : amp (emb L (List.length u) (spin1 S) ⊳ tvec L U) (u ++ [s] ++ w) = ∑ t ∈ words 1, ker (spin1 S) [s] t * amp (tvec L U) (u ++ t ++ w)
    simp [add_assoc, add_comm 1] at h h1 h2
    --> h : List.length u + (w.length + 1) = L
    --> h1 : ∑ x ∈ range w.length, amp (emb L (List.length u + (x + 1)) (spin1 S) ⊳ tvec L U) (u ++ s :: w) = ↑(legSum S (fun v => U (u ++ s :: v)) w).trace
    --> h2 : amp … (u ++ s :: w) = ∑ x ∈ words 1, ker (spin1 S) [s] x * amp (tvec L U) (u ++ (x ++ w))
    simp [sum_range_succ', h1, h2, sum_words_one, legSum]; simp [tvec, h, spin1]; /-> ⊢ ↑(legSum S (fun v => U (u ++ s :: v)) w).trace + ∑ x, ↑(S s x) * ↑(U (u ++ x :: w)).trace = ∑ x, ↑(S s x) * ↑(U (u ++ x :: w)).trace + ↑(legSum S (fun v => U (u ++ s :: v)) w).trace -/ ring

theorem stot_adj : (stot L S)ᴴ = stot L Sᵀ := by
  simp only [stot, conjTranspose_sum, ← emb_conjTranspose]; congr! 2; ext; /-> a✝ : x✝ ∈ range L;  i✝ j✝ : Cfg 1  ⊢ (spin1 S)ᴴ i✝ j✝ = spin1 Sᵀ i✝ j✝ -/ simp [spin1]

theorem commute_raise (hL : 2 ≤ L) : Commute (stot L Problem.raise) (ham (hb 0) L) := by
  let S (s t : Fin 3) : ℤ := if s.val = t + 1 then 1 else 0
  have h1 (s t) : Problem.raise s t = √2 * S s t := by fin_cases s <;> fin_cases t <;> simp [Problem.raise, S]
  have h2 : ∀ s t u v, ∑ a, S s a * Asm.bond5 a t u v + ∑ a, S t a * Asm.bond5 s a u v =
    ∑ a, Asm.bond5 s t a v * S a u + ∑ a, Asm.bond5 s t u a * S a v := by decide
  have h3 : stot 2 Problem.raise * hb 0 = hb 0 * stot 2 Problem.raise := Asm.ext_ker_two fun s t u v => by
    --> s t u v : Fin 3
    --> ⊢ ker (stot 2 Problem.raise * hb 0) [s, t] [u, v] = ker (hb 0 * stot 2 Problem.raise) [s, t] [u, v]
    have := congrArg (Int.cast (R := ℂ)) (h2 s t u v)
    --> this : ↑(∑ a, S s a * Asm.bond5 a t u v + ∑ a, S t a * Asm.bond5 s a u v) = ↑(∑ a, Asm.bond5 s t a v * S a u + ∑ a, Asm.bond5 s t u a * S a v)
    simp [ker_mul, sum_words_two, stot, sum_range_succ, emb, spin1, ker_hb, add_mul, mul_add, h1, Asm.bond_eq]
    --> ⊢ ∑ x, ↑√2 * ↑(S s x) * (↑(Asm.bond5 x t u v) / 5) + ∑ x, ↑√2 * ↑(S t x) * (↑(Asm.bond5 s x u v) / 5) = ∑ x, ↑(Asm.bond5 s t x v) / 5 * (↑√2 * ↑(S x u)) + ∑ x, ↑(Asm.bond5 s t u x) / 5 * (↑√2 * ↑(S x v))
    push_cast [Fin.sum_univ_three] at this ⊢; linear_combination (√2 : ℝ) / 5 * this
  obtain ⟨n, hn⟩ := Nat.exists_eq_add_of_le hL
  --> n : ℕ;  hn : L = 2 + n
  have h4 : Commute (stot L Problem.raise) (emb L 0 (hb 0)) := by
    rw [stot, congrArg range hn, sum_range_add]
    --> ⊢ Commute (∑ x ∈ range 2, emb L x (spin1 Problem.raise) + ∑ x ∈ range n, emb L (2 + x) (spin1 Problem.raise)) (emb L 0 (hb 0))
    refine .add_left ?_ (.sum_left _ _ _ fun x hx => (emb_commute (by omega) (by rw [mem_range] at hx; omega) _ _).symm)
    --> ⊢ Commute (∑ x ∈ range 2, emb L x (spin1 Problem.raise)) (emb L 0 (hb 0))
    simpa [commute_iff_eq, emb_mul, stot, sum_range_succ, emb_add, emb_emb, hL] using congrArg (emb L 0) h3
  refine .sum_right _ _ _ fun x _ => ?_
  --> x : ℕ;  x✝ : x ∈ range L  ⊢ Commute (stot L Problem.raise) (emb L x (hb 0))
  have h5 (S) : Commute (shift L ^ x) (stot L S) := (commute_shift_sum_emb ..).pow_left x
  rw [← zero_add x, emb_eq_conj]
  --> ⊢ Commute (stot L Problem.raise) (shift L ^ x * emb L 0 (hb 0) * (shift L ^ x)ᴴ)
  exact ((h5 _).symm.mul_right h4).mul_right (by simpa [commute_iff_eq, stot_adj] using congr($((h5 Problem.raiseᵀ).eq)ᴴ))

variable {L S G A B}

theorem Gen.prodw (h : Gen S G A B) (w) : let W := prodw (tens A B); legSum S (fun w => (W w).c) w = (W w).c * G - G * (W w).c ∧
    ∀ g, legSum S (fun w => (W w).t g) w = (W w).t g * G - G * (W w).t g - ∑ h, S g h • (W w).t h := by
  intro W
  --> W : JT ι
  --> ⊢ legSum S (fun w => (W w).c) w = (W w).c * G - G * (W w).c ∧ ∀ (g : Fin 3), legSum S (fun w => (W w).t g) w = (W w).t g * G - G * (W w).t g - ∑ h, S g h • (W w).t h
  have h1 (s w) : (W (s :: w)).c = A s * (W w).c + 0 * 0 := by simp [W, Fn.prodw, tens]
  have h2 (s w g) : (W (s :: w)).t g = -A s * (W w).t g + B g s * (W w).c := by simp [W, Fn.prodw, tens]
  induction w with
  --> ⊢ legSum S (fun w => (W w).c) [] = (W []).c * G - G * (W []).c ∧ ∀ (g : Fin 3), legSum S (fun w => (W w).t g) [] = (W []).t g * G - G * (W []).t g - ∑ h, S g h • (W []).t h
  | nil => simp [legSum, W, Fn.prodw]
  | cons s w ih =>
    --> s : Fin 3;  w : List (Fin 3)
    --> ih : legSum S (fun w => (W w).c) w = (W w).c * G - G * (W w).c ∧ ∀ (g : Fin 3), legSum S (fun w => (W w).t g) w = (W w).t g * G - G * (W w).t g - ∑ h, S g h • (W w).t h
    --> ⊢ legSum S (fun w => (W w).c) (s :: w) = (W (s :: w)).c * G - G * (W (s :: w)).c ∧ ∀ (g : Fin 3), legSum S (fun w => (W w).t g) (s :: w) = (W (s :: w)).t g * G - G * (W (s :: w)).t g - ∑ h, S g h • (W (s :: w)).t h
    simp only [legSum, h1, h2, legSum_lin, ih]
    simp only [smul_add, sum_add_distrib, neg_mul, smul_neg, sum_neg_distrib, ← smul_mul_assoc (S s _), ← Finset.sum_mul, h.1,
      eq_sub_of_add_eq' (h.2 _ s)]
    simp [Fin.sum_univ_three, mul_sub, sub_mul, mul_add, add_mul, mul_assoc]; intros; abel

namespace SU2
variable (h : SU2 A B)
include h

theorem charge : HasCharge L (vacuum L A B) ∧ HasCharge (L + 1) (magnon L A B 0) := by
  obtain ⟨G, h⟩ := h Problem.Sz (by simp)
  --> G : Mx ι;  h : Gen Problem.Sz G A B
  constructor <;> intro w hw <;> have hl := length_of_amp hw <;> simp [vacuum, magnon, tvec, hl] at hw
  --> w : Word;  hl : List.length w = L;  hw : ¬trace (prodw (tens A B) w).c = 0  ⊢ wt w = L
  · simpa [legSum_Sz, trace_mul_comm G, hw, hl, sub_eq_zero] using congrArg trace (h.prodw w).1
  --> w : Word;  hl : List.length w = L;  hw : ¬trace ((prodw (tens A B) w).t 0) = 0  ⊢ wt w = L + 1
  · have := congrArg trace ((h.prodw w).2 0)
    --> this : (legSum Problem.Sz (fun w => (prodw (tens A B) w).t 0) w).trace = ((prodw (tens A B) w).t 0 * G - G * (prodw (tens A B) w).t 0 - ∑ h, Problem.Sz 0 h • (prodw (tens A B) w).t h).trace
    rw [legSum_Sz] at this
    --> this : ((↑(wt w) - ↑(List.length w)) • (prodw (tens A B) w).t 0).trace = …
    simp [trace_mul_comm G, hw, hl, Problem.Sz, Fin.sum_univ_three, sub_eq_iff_eq_add'] at this
    --> this : ↑(wt w) = ↑L + 1
    exact_mod_cast this

theorem ev_eq {O : Op L} (hO : Commute (stot L Problem.raise) O) (g) : ev O (magnon L A B g) = ev O (magnon L A B 0) := by
  have H (S) (hS : S = Problem.raise ∨ S = Problem.raiseᵀ) (g) : stot L S ⊳ magnon L A B g = -∑ h, (S g h : ℂ) • magnon L A B h := by
    obtain ⟨G, h⟩ := h S (by simp [hS])
    --> G : Mx ι;  h : Gen S G A B
    rw [magnon, stot_tvec]; ext; /-> i✝ : Cfg L  ⊢ (tvec L (legSum S fun w => (prodw (tens A B) w).t g)).ofLp i✝ = (-∑ h, ↑(S g h) • magnon L A B h).ofLp i✝ -/ simp [magnon, tvec, (h.prodw _).2, trace_mul_comm G]
  have H' (a b) := inner_act_right (X := stot L Problem.raise) (u := magnon L A B a) (v := O ⊳ magnon L A B b)
  --> H' : ∀ (a b : Fin 3), ⟪magnon L A B a, stot L Problem.raise ⊳ O ⊳ magnon L A B b⟫_ℂ = ⟪(stot L Problem.raise)ᴴ ⊳ magnon L A B a, O ⊳ magnon L A B b⟫_ℂ
  simp only [← mul_act, hO.eq] at H'
  --> H' : ∀ (a b : Fin 3), ⟪magnon L A B a, (O * stot L Problem.raise) ⊳ magnon L A B b⟫_ℂ = …
  simp only [mul_act, stot_adj, H _ (.inl rfl), H _ (.inr rfl)] at H'
  --> H' : ∀ (a b : Fin 3), ⟪magnon L A B a, O ⊳ -∑ h, ↑(Problem.raise b h) • magnon L A B h⟫_ℂ = ⟪-∑ h, ↑(Problem.raiseᵀ a h) • magnon L A B h, O ⊳ magnon L A B b⟫_ℂ
  have := And.intro (H' 0 1).symm (H' 1 2).symm
  --> this : ⟪-∑ h, ↑(Problem.raiseᵀ 0 h) • magnon L A B h, O ⊳ magnon L A B 1⟫_ℂ = ⟪magnon L A B 0, O ⊳ -∑ h, ↑(Problem.raise 1 h) • magnon L A B h⟫_ℂ ∧ ⟪-∑ h, ↑(Problem.raiseᵀ 1 h) • magnon L A B h, O ⊳ magnon L A B 2⟫_ℂ = ⟪magnon L A B 1, O ⊳ -∑ h, ↑(Problem.raise 2 h) • magnon L A B h⟫_ℂ
  simp [Fin.sum_univ_three, Problem.raise, -Complex.coe_smul, inner_smul_left, inner_smul_right] at this
  --> this : ⟪magnon L A B 1, O ⊳ magnon L A B 1⟫_ℂ = ⟪magnon L A B 0, O ⊳ magnon L A B 0⟫_ℂ ∧ ⟪magnon L A B 2, O ⊳ magnon L A B 2⟫_ℂ = ⟪magnon L A B 1, O ⊳ magnon L A B 1⟫_ℂ
  fin_cases g <;> simp [ev, this]

end SU2

end Gap.Fn
end
end

section -- Gap.Temple
/-! The bottom of a zero-momentum sector: Weinstein's and Temple's bounds (helper7). -/

noncomputable section
namespace Gap
open Matrix
open scoped Matrix.Norms.L2Operator InnerProductSpace ComplexConjugate

variable {L m : ℕ} {b : Op 2} {v : Vec L} {E E' E2 E2' ρ ρ' x k e eUp γ Λ w : ℝ}

/-- Momentum zero and charge `m`. -/
def sec (L m : ℕ) : Submodule ℂ (Vec L) where
  carrier := {v | shift L ⊳ v = v ∧ HasCharge m v}
  add_mem' h h' := ⟨by rw [act_add, h.1, h'.1], h.2.add h'.2⟩
  zero_mem' := ⟨act_zero _, .zero⟩
  smul_mem' c _ h := ⟨by rw [act_smul, h.1], h.2.smul c⟩

/-- The second eigenvalue of the sector is at least `E2`. -/
def Second (b : Op 2) (L m : ℕ) (E2 : ℝ) : Prop := ∃ u, ∀ v ∈ sec L m, ⟪u, v⟫_ℂ = 0 → E2 * ‖v‖ ^ 2 ≤ ev (ham b L) v

/-- The lowest eigenvalue of the sector is `E`, and the second is at least `E2`. -/
def Bottom (b : Op 2) (L m : ℕ) (E E2 : ℝ) : Prop := E ≤ E2 ∧ ∃ φ ∈ sec L m, ‖φ‖ = 1 ∧ ham b L ⊳ φ = (E : ℂ) • φ ∧
  ∀ v ∈ sec L m, ⟪φ, v⟫_ℂ = 0 → E2 * ‖v‖ ^ 2 ≤ ev (ham b L) v

/-- A trial vector with residual `ρ` at the energy `E`, and Rayleigh quotient `x`. -/
def Trial (b : Op 2) (L m : ℕ) (E ρ x : ℝ) : Prop :=
  ∃ v ∈ sec L m, v ≠ 0 ∧ ‖ham b L ⊳ v - (E : ℂ) • v‖ ≤ ρ * ‖v‖ ∧ ev (ham b L) v = x * ‖v‖ ^ 2

theorem trial_of_sec (hv : v ∈ sec L m) (h0 : v ≠ 0) (h : ‖ham b L ⊳ v - (E : ℂ) • v‖ ≤ ρ * ‖v‖) :
    Trial b L m E ρ (ev (ham b L) v / ‖v‖ ^ 2) := ⟨v, hv, h0, h, (div_mul_cancel₀ _ (by positivity)).symm⟩

/-- A vector of the untwisted ring is a trial vector for the twisted one. -/
theorem trial_of_untwisted (hk : cis k ^ L = 1) (hT : shift L ⊳ v = cis k ^ m • v) (hQ : HasCharge m v) (h0 : v ≠ 0)
    (h : ‖ham (hb 0) L ⊳ v - (E : ℂ) • v‖ ≤ ρ * ‖v‖) : Trial (hb k) L m E ρ (ev (ham (hb 0) L) v / ‖v‖ ^ 2) := by
  have hU := Asm.gauge_isometry L k
  --> hU : (Asm.gauge L k)ᴴ * Asm.gauge L k = 1
  have h1 := congrArg (· ⊳ v) (Asm.ham_mul_gauge hk 0)
  --> h1 : (ham (hb (0 + k)) L * Asm.gauge L k) ⊳ v = (Asm.gauge L k * ham (hb 0) L) ⊳ v
  simp only [zero_add, mul_act] at h1
  --> h1 : ham (hb k) L ⊳ Asm.gauge L k ⊳ v = Asm.gauge L k ⊳ ham (hb 0) L ⊳ v
  refine ⟨Asm.gauge L k ⊳ v, ⟨by simp [Asm.shift_gauge hk hQ hT], Asm.hasCharge_gauge.2 hQ⟩, ?_⟩
  --> ⊢ Asm.gauge L k ⊳ v ≠ 0 ∧ ‖ham (hb k) L ⊳ Asm.gauge L k ⊳ v - ↑E • Asm.gauge L k ⊳ v‖ ≤ ρ * ‖Asm.gauge L k ⊳ v‖ ∧ ev (ham (hb k) L) (Asm.gauge L k ⊳ v) = ev (ham (hb 0) L) v / ‖v‖ ^ 2 * ‖Asm.gauge L k ⊳ v‖ ^ 2
  rw [← norm_ne_zero_iff, ev, h1, ← act_smul, ← act_sub, inner_act_of_isometry hU]
  --> ⊢ ‖Asm.gauge L k ⊳ v‖ ≠ 0 ∧ ‖Asm.gauge L k ⊳ (ham (hb 0) L ⊳ v - ↑E • v)‖ ≤ ρ * ‖Asm.gauge L k ⊳ v‖ ∧ (⟪v, ham (hb 0) L ⊳ v⟫_ℂ).re = …
  simpa [norm_act_of_isometry hU, h0, ev] using h

theorem Second.mono (h : Second b L m E2) (h' : E2' ≤ E2) : Second b L m E2' :=
  h.imp fun u h v hv h0 => by grw [h', h v hv h0]

theorem Crude.second_vac (h : Crude b L e eUp γ Λ) : Second b L L (L * e + γ) := ⟨_, fun v _ => h.gap v⟩

theorem Crude.second (h : Crude b L e eUp γ Λ) : Second b L (L + 1) (L * e + Λ) :=
  h.simple.imp fun _ h v hv => h v hv.1 hv.2

theorem Eig.mem_sec (B : Eig b L) {i} (hv : v ∈ sec L m) (h : ⟪B.vec i, v⟫_ℂ ≠ 0) : B.vec i ∈ sec L m :=
  ⟨by rw [B.shift_vec, B.mom_eq (hv.1.trans (one_smul ..).symm) h, one_smul], B.ch_eq hv.2 h ▸ B.charge_vec i⟩

/-- Weinstein. -/
theorem Trial.bottom (h : Trial b L m E ρ x) (hB : IsBond b) (h2 : Second b L m E2) (hE : E + ρ < E2) :
    ∃ E', Bottom b L m E' E2 ∧ |E' - E| ≤ ρ := by
  obtain ⟨B⟩ := hB.nonempty_eig L
  --> B : Eig b L
  obtain ⟨v, hv, h0, h, -⟩ := h
  --> v : Vec L;  hv : v ∈ sec L m;  h0 : v ≠ 0;  h : ‖ham b L ⊳ v - ↑E • v‖ ≤ ρ * ‖v‖
  obtain ⟨u, h2⟩ := h2
  --> u : Vec L;  h2 : ∀ v ∈ sec L m, ⟪u, v⟫_ℂ = 0 → E2 * ‖v‖ ^ 2 ≤ ev (ham b L) v
  obtain ⟨i, hi, h1⟩ := Set.exists_min_image {i | ⟪B.vec i, v⟫_ℂ ≠ 0} (|B.en · - E|) (Set.toFinite _)
    ((B.exists_le h0).imp fun _ h => h.1)
  --> i : Cfg L;  hi : i ∈ {i | ⟪B.vec i, v⟫_ℂ ≠ 0}
  --> h1 : ∀ b_1 ∈ {i | ⟪B.vec i, v⟫_ℂ ≠ 0}, |B.en i - E| ≤ |B.en b_1 - E|
  have h3 : |B.en i - E| ≤ ρ := by
    refine le_of_mul_le_mul_right (le_trans ?_ h) (norm_pos_iff.2 h0)
    --> ⊢ |B.en i - E| * ‖v‖ ≤ ‖ham b L ⊳ v - ↑E • v‖
    refine le_of_sq_le_sq ?_ (norm_nonneg _)
    --> ⊢ (|B.en i - E| * ‖v‖) ^ 2 ≤ ‖ham b L ⊳ v - ↑E • v‖ ^ 2
    rw [mul_pow, B.norm_sq, B.norm_sq, Finset.mul_sum]
    --> ⊢ ∑ i_1, |B.en i - E| ^ 2 * ‖⟪B.vec i_1, v⟫_ℂ‖ ^ 2 ≤ ∑ i, ‖⟪B.vec i, ham b L ⊳ v - ↑E • v⟫_ℂ‖ ^ 2
    refine Finset.sum_le_sum fun j _ => ?_
    --> j : Cfg L;  x✝ : j ∈ Finset.univ
    --> ⊢ |B.en i - E| ^ 2 * ‖⟪B.vec j, v⟫_ℂ‖ ^ 2 ≤ ‖⟪B.vec j, ham b L ⊳ v - ↑E • v⟫_ℂ‖ ^ 2
    rw [inner_sub_right, inner_smul_right, B.inner_ham, ← sub_mul, norm_mul, mul_pow, ← Complex.ofReal_sub, Complex.norm_real]
    --> ⊢ |B.en i - E| ^ 2 * ‖⟪B.vec j, v⟫_ℂ‖ ^ 2 ≤ ‖B.en j - E‖ ^ 2 * ‖⟪B.vec j, v⟫_ℂ‖ ^ 2
    by_cases hj : ⟪B.vec j, v⟫_ℂ = 0
    --> hj : ⟪B.vec j, v⟫_ℂ = 0
    · simp [hj]
    --> hj : ¬⟪B.vec j, v⟫_ℂ = 0
    · grw [h1 j hj]; /-> ⊢ |B.en j - E| ^ 2 * ‖⟪B.vec j, v⟫_ℂ‖ ^ 2 ≤ ‖B.en j - E‖ ^ 2 * ‖⟪B.vec j, v⟫_ℂ‖ ^ 2 -/ rfl
  have h4 : B.en i < E2 := by linarith [le_of_abs_le h3]
  refine ⟨_, ⟨h4.le, _, B.mem_sec hv hi, (B.isTVec i).1, B.ham_vec i, fun w hw h5 => B.le_ev fun j hj => not_lt.1 fun h6 => ?_⟩, h3⟩
  --> w : Vec L;  hw : w ∈ sec L m;  h5 : ⟪B.vec i, w⟫_ℂ = 0;  j : Cfg L;  hj : ⟪B.vec j, w⟫_ℂ ≠ 0
  --> h6 : B.en j < E2  ⊢ False
  obtain ⟨a, c, h7, h8⟩ := exists_low_comb (ham_isHermitian B.herm L) (B.ham_vec i) (B.ham_vec j) (B.isTVec i).1
    (B.isTVec j).1 (B.vec.inner_eq_zero fun e => hj (e ▸ h5)) h4 h6 u
  --> a c : ℂ;  h7 : ⟪u, a • B.vec i + c • B.vec j⟫_ℂ = 0
  --> h8 : ev (ham b L) (a • B.vec i + c • B.vec j) < E2 * ‖a • B.vec i + c • B.vec j‖ ^ 2
  exact h8.not_ge (h2 _ (add_mem (Submodule.smul_mem _ a (B.mem_sec hv hi)) (Submodule.smul_mem _ c (B.mem_sec hw hj))) h7)

namespace Bottom
variable (h : Bottom b L m E E2)
include h

theorem mono (h1 : E ≤ E2') (h2 : E2' ≤ E2) : Bottom b L m E E2' :=
  ⟨h1, h.2.imp fun _ => .imp_right (.imp_right (.imp_right fun h v hv h0 => by grw [h2, h v hv h0]))⟩

theorem en_cases (B : Eig b L) {i} (hv : v ∈ sec L m) (hi : ⟪B.vec i, v⟫_ℂ ≠ 0) : B.en i = E ∨ E2 ≤ B.en i := by
  obtain ⟨-, φ, -, -, h1, h2⟩ := h
  --> φ : Vec L;  h1 : ham b L ⊳ φ = ↑E • φ
  --> h2 : ∀ v ∈ sec L m, ⟪φ, v⟫_ℂ = 0 → E2 * ‖v‖ ^ 2 ≤ ev (ham b L) v
  refine (em' _).imp (B.en_eq h1) fun e => ?_
  --> e : ⟪B.vec i, φ⟫_ℂ = 0  ⊢ E2 ≤ B.en i
  simpa [B.ev_vec] using h2 _ (B.mem_sec hv hi) (inner_eq_zero_symm.1 e)

theorem le_ev (hB : IsBond b) (hv : v ∈ sec L m) : E * ‖v‖ ^ 2 ≤ ev (ham b L) v :=
  (hB.nonempty_eig L).elim fun B => B.le_ev fun _ hi => (h.en_cases B hv hi).elim Eq.ge h.1.trans

theorem unique (hB : IsBond b) (h' : Bottom b L m E' E2') : E = E' := by
  obtain ⟨φ, h1, h2, h3, -⟩ := h.2
  --> φ : Vec L;  h1 : φ ∈ sec L m;  h2 : ‖φ‖ = 1;  h3 : ham b L ⊳ φ = ↑E • φ
  obtain ⟨φ', h4, h5, h6, -⟩ := h'.2
  --> φ' : Vec L;  h4 : φ' ∈ sec L m;  h5 : ‖φ'‖ = 1;  h6 : ham b L ⊳ φ' = ↑E' • φ'
  exact le_antisymm (by simpa [ev_of_eig h6, h5] using h.le_ev hB h4) (by simpa [ev_of_eig h3, h2] using h'.le_ev hB h1)

theorem temple (hB : IsBond b) (ht : Trial b L m E' ρ x) : E ≤ x ∧ (x - E) * (E2 - x) + (x - E') ^ 2 ≤ ρ ^ 2 := by
  obtain ⟨B⟩ := hB.nonempty_eig L
  --> B : Eig b L
  obtain ⟨v, hv, h0, h1, h2⟩ := ht
  --> v : Vec L;  hv : v ∈ sec L m;  h0 : v ≠ 0;  h1 : ‖ham b L ⊳ v - ↑E' • v‖ ≤ ρ * ‖v‖
  --> h2 : ev (ham b L) v = x * ‖v‖ ^ 2
  refine ⟨?_, ?_⟩ <;> refine le_of_mul_le_mul_right ?_ (show 0 < ‖v‖ ^ 2 by positivity)
  --> ⊢ E * ‖v‖ ^ 2 ≤ x * ‖v‖ ^ 2
  · exact h2 ▸ h.le_ev hB hv
  --> ⊢ ((x - E) * (E2 - x) + (x - E') ^ 2) * ‖v‖ ^ 2 ≤ ρ ^ 2 * ‖v‖ ^ 2
  suffices (E + E2 - 2 * E') * ev (ham b L) v + (E' ^ 2 - E * E2) * ‖v‖ ^ 2 ≤ (ρ * ‖v‖) ^ 2 by rw [h2] at this; /-> this : (E + E2 - 2 * E') * (x * ‖v‖ ^ 2) + (E' ^ 2 - E * E2) * ‖v‖ ^ 2 ≤ (ρ * ‖v‖) ^ 2 -/ linarith
  grw [← h1, B.ev_ham, B.norm_sq, B.norm_sq, Finset.mul_sum, Finset.mul_sum, ← Finset.sum_add_distrib]
  --> ⊢ ∑ x, ((E + E2 - 2 * E') * (B.en x * ‖⟪B.vec x, v⟫_ℂ‖ ^ 2) + (E' ^ 2 - E * E2) * ‖⟪B.vec x, v⟫_ℂ‖ ^ 2) ≤ ∑ i, ‖⟪B.vec i, ham b L ⊳ v - ↑E' • v⟫_ℂ‖ ^ 2
  refine Finset.sum_le_sum fun j _ => ?_
  --> j : Cfg L;  x✝ : j ∈ Finset.univ
  --> ⊢ (E + E2 - 2 * E') * (B.en j * ‖⟪B.vec j, v⟫_ℂ‖ ^ 2) + (E' ^ 2 - E * E2) * ‖⟪B.vec j, v⟫_ℂ‖ ^ 2 ≤ ‖⟪B.vec j, ham b L ⊳ v - ↑E' • v⟫_ℂ‖ ^ 2
  rw [inner_sub_right, inner_smul_right, B.inner_ham, ← sub_mul, norm_mul, mul_pow, ← Complex.ofReal_sub, Complex.norm_real,
    Real.norm_eq_abs, sq_abs, ← mul_assoc, ← add_mul]
  --> ⊢ ((E + E2 - 2 * E') * B.en j + (E' ^ 2 - E * E2)) * ‖⟪B.vec j, v⟫_ℂ‖ ^ 2 ≤ (B.en j - E') ^ 2 * ‖⟪B.vec j, v⟫_ℂ‖ ^ 2
  by_cases hj : ⟪B.vec j, v⟫_ℂ = 0
  --> hj : ⟪B.vec j, v⟫_ℂ = 0
  · simp [hj]
  --> hj : ¬⟪B.vec j, v⟫_ℂ = 0
  gcongr
  --> ⊢ (E + E2 - 2 * E') * B.en j + (E' ^ 2 - E * E2) ≤ (B.en j - E') ^ 2
  obtain e | e := h.en_cases B hv hj
  --> e : B.en j = E
  · rw [e]; /-> ⊢ (E + E2 - 2 * E') * E + (E' ^ 2 - E * E2) ≤ (E - E') ^ 2 -/ linarith only
  --> e : E2 ≤ B.en j
  · linarith only [mul_nonneg (sub_nonneg.2 e) (sub_nonneg.2 (h.1.trans e))]

end Bottom

/-- Temple. -/
theorem Trial.temple (h : Trial b L m E ρ x) (hB : IsBond b) (h2 : Second b L m (E + ρ + γ)) (hγ : 0 < γ) :
    ∃ E', Bottom b L m E' (E + ρ + γ) ∧ E' ≤ x ∧ x - E' ≤ ρ ^ 2 / γ := by
  obtain ⟨E', h1, h3⟩ := h.bottom hB h2 (by simpa)
  --> E' : ℝ;  h1 : Bottom b L m E' (E + ρ + γ);  h3 : |E' - E| ≤ ρ
  obtain ⟨h4, h5⟩ := h1.temple hB h
  --> h4 : E' ≤ x;  h5 : (x - E') * (E + ρ + γ - x) + (x - E) ^ 2 ≤ ρ ^ 2
  have : x - E ≤ ρ := by
    obtain ⟨v, -, h0, h1, h2⟩ := h
    --> v : Vec L;  h0 : v ≠ 0;  h1 : ‖ham b L ⊳ v - ↑E • v‖ ≤ ρ * ‖v‖;  h2 : ev (ham b L) v = x * ‖v‖ ^ 2
    have := (Complex.re_le_norm _).trans ((norm_inner_le_norm v _).trans (mul_le_mul_of_nonneg_left h1 (norm_nonneg v)))
    --> this : (⟪v, ham b L ⊳ v - ↑E • v⟫_ℂ).re ≤ ‖v‖ * (ρ * ‖v‖)
    rw [inner_sub_right, inner_smul_right, inner_self_eq, Complex.sub_re, ← ev, h2, Complex.re_ofReal_mul, Complex.ofReal_re] at this
    --> this : x * ‖v‖ ^ 2 - E * ‖v‖ ^ 2 ≤ ‖v‖ * (ρ * ‖v‖)
    exact le_of_mul_le_mul_right (by linarith only [this]) (show 0 < ‖v‖ ^ 2 by positivity)
  exact ⟨E', h1, h4, (le_div_iff₀ hγ).2 (by linarith only [h5, sq_nonneg (x - E), mul_le_mul_of_nonneg_left this (sub_nonneg.2 h4)])⟩

section
variable (h : gs b L ∈ sec L L) (hB : IsBond b) (h0 : Bottom b L L E E2) (h1 : Bottom b L (L + 1) E' E2')
include h hB

theorem sector_iff_sec : Sector b L v ↔ v ∈ sec L (L + 1) := by
  rw [sector_iff hB (h.1.trans (one_smul ..).symm) h.2, one_smul]; /-> ⊢ shift L ⊳ v = v ∧ HasCharge (L + 1) v ↔ v ∈ sec L (L + 1) -/ rfl

include h0

theorem Bottom.E0_eq : E0 b L = E := by
  obtain ⟨φ, -, h2, h3, -⟩ := h0.2
  --> φ : Vec L;  h2 : ‖φ‖ = 1;  h3 : ham b L ⊳ φ = ↑E • φ
  exact le_antisymm (by simpa [ev_of_eig h3, h2] using hB.E0_le φ)
    (by simpa [hB.norm_gs, E0] using h0.le_ev hB h)

include h1

theorem isLeast_level : IsLeast {w | Level b L w} (E' - E) := by
  simp only [Level, sector_iff_sec h hB, h0.E0_eq h hB]
  --> ⊢ IsLeast {w | ∃ φ, ‖φ‖ = 1 ∧ φ ∈ sec L (L + 1) ∧ ham b L ⊳ φ = ↑(E + w) • φ} (E' - E)
  refine ⟨h1.2.imp fun φ h => ⟨h.2.1, h.1, by rw [h.2.2.1, add_sub_cancel]⟩, fun w ⟨φ, h2, h3, h4⟩ => ?_⟩
  --> w : ℝ;  x✝ : w ∈ {w | ∃ φ, ‖φ‖ = 1 ∧ φ ∈ sec L (L + 1) ∧ ham b L ⊳ φ = ↑(E + w) • φ};  φ : Vec L
  --> h2 : ‖φ‖ = 1;  h3 : φ ∈ sec L (L + 1);  h4 : ham b L ⊳ φ = ↑(E + w) • φ  ⊢ E' - E ≤ w
  simpa [ev_of_eig h4, h2, add_comm] using h1.le_ev hB h3

end

/-! ### Complex conjugation reverses the twist -/

def Asm.conjVec (v : Vec L) : Vec L := vect L fun w => conj (amp v w)

theorem Asm.amp_conjVec (v : Vec L) (w : Word) : amp (conjVec v) w = conj (amp v w) := by
  by_cases h : w.length = L <;> simp [conjVec, h, amp_of_ne]

open Asm in
theorem Bottom.neg (h : Bottom (hb k) L m E E2) : Bottom (hb (-k)) L m E E2 := by
  have c0 (u w : Word) : ker (hb (-k)) u w = conj (ker (hb k) u w) := by
    by_cases h : u.length = 2 ∧ w.length = 2
    --> h : List.length u = 2 ∧ List.length w = 2
    · match u, w, h with | [s, t], [u, v], _ => simp [ker_hb, conj_cis]
    --> h : ¬(List.length u = 2 ∧ List.length w = 2)
    · simp only [hb, ker_mat', if_neg h, map_zero]
  have c1 (v : Vec L) : ham (hb (-k)) L ⊳ conjVec v = conjVec (ham (hb k) L ⊳ v) := ext_amp fun w _ => by
    --> v : Vec L;  w : Word;  x✝ : List.length w = L
    --> ⊢ amp (ham (hb (-k)) L ⊳ conjVec v) w = amp (conjVec (ham (hb k) L ⊳ v)) w
    simp only [amp_conjVec, amp_act, ham, ker_sum, emb, ker_mat', c0, map_sum, map_mul, apply_ite conj, map_zero]
  have c2 (u v : Vec L) : ⟪conjVec u, conjVec v⟫_ℂ = conj ⟪u, v⟫_ℂ := by simp only [inner_eq_amp, amp_conjVec, map_sum, map_mul]
  have c3 (v : Vec L) : ‖conjVec v‖ = ‖v‖ := by simp only [norm_eq_sqrt_re_inner (𝕜 := ℂ), c2, inner_conj_symm]
  have c4 {v} (h : v ∈ sec L m) : conjVec v ∈ sec L m :=
    ⟨ext_amp fun w _ => by rw [amp_shift_act, amp_conjVec, ← amp_shift_act, h.1, amp_conjVec],
      fun w hw => h.2 w (by simpa [amp_conjVec] using hw)⟩
  have c5 (v : Vec L) : conjVec (conjVec v) = v := ext_amp (by simp [amp_conjVec])
  obtain ⟨hE, φ, h1, h2, h3, h4⟩ := h
  --> hE : E ≤ E2;  φ : Vec L;  h1 : φ ∈ sec L m;  h2 : ‖φ‖ = 1;  h3 : ham (hb k) L ⊳ φ = ↑E • φ
  --> h4 : ∀ v ∈ sec L m, ⟪φ, v⟫_ℂ = 0 → E2 * ‖v‖ ^ 2 ≤ ev (ham (hb k) L) v
  refine ⟨hE, _, c4 h1, (c3 φ).trans h2, ext_amp (by simp [c1, h3, amp_conjVec, -Complex.coe_smul]), fun v hv h0 => ?_⟩
  --> v : Vec L;  hv : v ∈ sec L m;  h0 : ⟪conjVec φ, v⟫_ℂ = 0  ⊢ E2 * ‖v‖ ^ 2 ≤ ev (ham (hb (-k)) L) v
  rw [← c5 v, ev, c1, c2, c3, Complex.conj_re]
  --> ⊢ E2 * ‖conjVec v‖ ^ 2 ≤ (⟪conjVec v, ham (hb k) L ⊳ conjVec v⟫_ℂ).re
  exact h4 _ (c4 hv) (by rw [← c5 φ, c2, h0, map_zero])

end Gap
end
end

section -- Gap.Perturb
/-! Second-order perturbation theory in the twist, around `k = π`, on one ring (helper7). -/

noncomputable section
namespace Gap
open Matrix
open scoped Matrix.Norms.L2Operator InnerProductSpace ComplexConjugate

namespace Pt

/-- The bottom of `h + y j + y² k` is `c y² + O(y⁴)` plus an odd function of `y`. -/
theorem second_order {V : Type} [AddCommGroup V] [Module ℝ V] [FiniteDimensional ℝ V] (U : Submodule ℝ V) (φ : V)
    (n h j k : LinearMap.BilinForm ℝ V) (sn : ∀ u v, n u v = n v u) (sh : ∀ u v, h u v = h v u) (sj : ∀ u v, j u v = j v u)
    (sk : ∀ u v, k u v = k v u) (n1 : ∀ v, n v v ≤ 0 → v = 0) (nφ : n φ φ = 1) (nU : ∀ u ∈ U, n φ u = 0)
    (hφ : ∀ v, h φ v = 0) (hU : ∀ u ∈ U, 2 * n u u ≤ h u u)
    (hj : ∀ v, v ∈ U ∨ v - φ ∈ U → |j v v| ≤ h v v + n v v) (hk : ∀ v, |k v v| ≤ n v v) :
    ∃ c, ∀ x : ℝ, |x| ≤ 1 / 100 →
      (∃ y, (y = x ∨ y = -x) ∧ ∃ v, v - φ ∈ U ∧ h v v + y * j v v + y ^ 2 * k v v ≤ (c + 4 * y ^ 2) * y ^ 2 * n v v) ∧
      ∃ y, (y = x ∨ y = -x) ∧ ∀ v, v ∈ U ∨ v - φ ∈ U → (c - 12 * y ^ 2) * y ^ 2 * n v v ≤ h v v + y * j v v + y ^ 2 * k v v := by
  have n0 (v : V) : 0 ≤ n v v := (abs_nonneg _).trans (hk v)
  obtain ⟨χ, χU, hχ⟩ : ∃ χ ∈ U, ∀ u ∈ U, j φ u = -h χ u := by
    have (u : U) (e : h u u = 0) : u = 0 := Subtype.ext (n1 _ (by linarith [hU u u.2]))
    obtain ⟨χ, e⟩ := ((h.restrict U).toDual ⟨fun u e => this u (e u), fun u e => this u (e u)⟩).surjective (-j φ ∘ₗ U.subtype)
    --> χ : ↥U;  e : ((h.restrict U).toDual ⋯) χ = -j φ ∘ₗ U.subtype
    exact ⟨χ, χ.2, fun u hu => neg_eq_iff_eq_neg.1 (LinearMap.congr_fun e ⟨u, hu⟩).symm⟩
  have ex (f : LinearMap.BilinForm ℝ V) (sf : ∀ u v, f u v = f v u) (u v : V) (t : ℝ) :
      f (u + t • v) (u + t • v) = f u u + 2 * t * f u v + t ^ 2 * f v v := by simp [sf v u]; /-> ⊢ (f u) u + t * (f u) v + t * ((f u) v + t * (f v) v) = (f u) u + 2 * t * (f u) v + t ^ 2 * (f v) v -/ ring
  have e1 := le_of_abs_le (hj (φ + (-1 : ℝ) • χ) (.inr (by simpa)))
  --> e1 : (j (φ + -1 • χ)) (φ + -1 • χ) ≤ (h (φ + -1 • χ)) (φ + -1 • χ) + (n (φ + -1 • χ)) (φ + -1 • χ)
  have e2 := neg_le_of_abs_le (hj (φ + (1 : ℝ) • χ) (.inr (by simpa)))
  --> e2 : -((h (φ + 1 • χ)) (φ + 1 • χ) + (n (φ + 1 • χ)) (φ + 1 • χ)) ≤ (j (φ + 1 • χ)) (φ + 1 • χ)
  simp only [ex n sn, ex h sh, ex j sj, hφ, nφ, hχ χ χU] at e1 e2
  --> e1 : (j φ) φ + 2 * -1 * -(h χ) χ + (-1) ^ 2 * (j χ) χ ≤ 0 + 2 * -1 * 0 + (-1) ^ 2 * (h χ) χ + (1 + 2 * -1 * (n φ) χ + (-1) ^ 2 * (n χ) χ)
  --> e2 : -(0 + 2 * 1 * 0 + 1 ^ 2 * (h χ) χ + (1 + 2 * 1 * (n φ) χ + 1 ^ 2 * (n χ) χ)) ≤ (j φ) φ + 2 * 1 * -(h χ) χ + 1 ^ 2 * (j χ) χ
  have N1 : n χ χ ≤ 1 := by linarith [hU χ χU]
  have β2 : h χ χ ≤ 2 := by linarith
  have N0 := n0 χ
  --> N0 : 0 ≤ (n χ) χ
  have kχ := abs_le.1 ((hk χ).trans N1)
  --> kχ : -1 ≤ (k χ) χ ∧ (k χ) χ ≤ 1
  obtain ⟨c, hc⟩ : ∃ c, k φ φ = c + h χ χ := ⟨_, (sub_add_cancel ..).symm⟩
  have c1 : -3 ≤ c ∧ c ≤ 1 := by constructor <;> linarith only [hc, abs_le.1 (hk φ), nφ, β2, N0, hU χ χU]
  have sign (x t : ℝ) : ∃ y, (y = x ∨ y = -x) ∧ 0 ≤ t * (y * j φ φ + y ^ 3 * (j χ χ + 2 * k φ χ)) :=
    (le_total 0 (t * (x * j φ φ + x ^ 3 * (j χ χ + 2 * k φ χ)))).elim (⟨x, .inl rfl, ·⟩) fun h => ⟨-x, .inr rfl, by linarith only [h]⟩
  refine ⟨c, fun x hx => ⟨(sign x (-1)).imp fun y hy => ⟨hy.1, φ + y • χ, by simpa using U.smul_mem y χU, ?_⟩,
    (sign x 1).imp fun y hy => ⟨hy.1, fun v hv => ?_⟩⟩⟩
  --> x : ℝ;  hx : |x| ≤ 1 / 100;  y : ℝ
  --> hy : (y = x ∨ y = -x) ∧ 0 ≤ -1 * (y * (j φ) φ + y ^ 3 * ((j χ) χ + 2 * (k φ) χ))
  --> ⊢ (h (φ + y • χ)) (φ + y • χ) + y * (j (φ + y • χ)) (φ + y • χ) + y ^ 2 * (k (φ + y • χ)) (φ + y • χ) ≤ (c + 4 * y ^ 2) * y ^ 2 * (n (φ + y • χ)) (φ + y • χ)
  · simp only [ex n sn, ex h sh, ex j sj, ex k sk, hφ, nφ, hχ χ χU, nU χ χU, hc]
    --> ⊢ 0 + 2 * y * 0 + y ^ 2 * (h χ) χ + y * ((j φ) φ + 2 * y * -(h χ) χ + y ^ 2 * (j χ) χ) + y ^ 2 * (c + (h χ) χ + 2 * y * (k φ) χ + y ^ 2 * (k χ) χ) ≤ (c + 4 * y ^ 2) * y ^ 2 * (1 + 2 * y * 0 + y ^ 2 * (n χ) χ)
    have : k χ χ ≤ 4 + c * n χ χ := by grw [← c1.1]; /-> ⊢ (k χ) χ ≤ 4 + -3 * (n χ) χ -/ linarith only [kχ, N1]
    linarith only [hy.2, mul_le_mul_of_nonneg_left this (sq_nonneg (y ^ 2)), mul_nonneg (sq_nonneg (y ^ 3)) N0]
  --> x : ℝ;  hx : |x| ≤ 1 / 100;  y : ℝ
  --> hy : (y = x ∨ y = -x) ∧ 0 ≤ 1 * (y * (j φ) φ + y ^ 3 * ((j χ) χ + 2 * (k φ) χ));  v : V
  --> hv : v ∈ U ∨ v - φ ∈ U
  have y1 : |y| ≤ 1 / 100 := by obtain rfl | rfl := hy.1 <;> simpa only [abs_neg]
  have y2 : y ^ 2 ≤ (1 / 100) ^ 2 := by grw [← sq_abs, y1]
  have y0 := sq_nonneg y
  --> y0 : 0 ≤ y ^ 2
  have y4 := sq_nonneg (y ^ 2)
  --> y4 : 0 ≤ (y ^ 2) ^ 2
  obtain ⟨e, rfl⟩ : ∃ e, c = e + 12 * y ^ 2 := ⟨_, (sub_add_cancel ..).symm⟩
  --> ⊢ (e + 12 * y ^ 2 - 12 * y ^ 2) * y ^ 2 * (n v) v ≤ (h v) v + y * (j v) v + y ^ 2 * (k v) v
  have e1 : e ≤ 1 := by linarith only [c1, y0]
  have e2 : e ^ 2 ≤ 4 ^ 2 := sq_le_sq' (by linarith only [c1, y2]) (by linarith only [e1])
  have jU (u) (hu : u ∈ U) : |j u u| ≤ 3 / 2 * h u u := by linarith only [hj u (.inl hu), hU u hu]
  have last (u) (hu : u ∈ U) : y ^ 2 * (e * n u u - k u u) ≤ h u u / 50 + y * j u u := by
    have := n0 u
    --> this : 0 ≤ (n u) u
    grw [← neg_abs_le (y * _), abs_mul, y1, jU u hu, e1, ← neg_le_of_abs_le (hk u), sub_neg_eq_add, y2]
    --> ⊢ (1 / 100) ^ 2 * (1 * (n u) u + (n u) u) ≤ (h u) u / 50 + -(1 / 100 * (3 / 2 * (h u) u))
    linarith only [this, hU u hu]
  obtain hv | hv := hv
  --> hv : v ∈ U
  · linarith only [last v hv, hU v hv, n0 v]
  --> hv : v - φ ∈ U
  obtain ⟨u, hu, rfl⟩ : ∃ u ∈ U, v = φ + y • χ + (1 : ℝ) • u := ⟨_, sub_mem hv (U.smul_mem y χU), by module⟩
  --> ⊢ … * (n (φ + y • χ + 1 • u)) (φ + y • χ + 1 • u) ≤ (h (φ + y • χ + 1 • u)) (φ + y • χ + 1 • u) + y * (j (φ + y • χ + 1 • u)) (φ + y • χ + 1 • u) + y ^ 2 * (k (φ + y • χ + 1 • u)) (φ + y • χ + 1 • u)
  have m1 := le_of_abs_le (jU _ (add_mem hu (U.smul_mem (-2 * y ^ 2) χU)))
  --> m1 : (j (u + (-2 * y ^ 2) • χ)) (u + (-2 * y ^ 2) • χ) ≤ 3 / 2 * (h (u + (-2 * y ^ 2) • χ)) (u + (-2 * y ^ 2) • χ)
  have m2 := neg_le_of_abs_le (jU _ (add_mem hu (U.smul_mem (2 * y ^ 2) χU)))
  --> m2 : -(3 / 2 * (h (u + (2 * y ^ 2) • χ)) (u + (2 * y ^ 2) • χ)) ≤ (j (u + (2 * y ^ 2) • χ)) (u + (2 * y ^ 2) • χ)
  have m3 := le_of_abs_le (hk (u + (-3 * y ^ 2) • (φ + y • χ)))
  --> m3 : (k (u + (-3 * y ^ 2) • (φ + y • χ))) (u + (-3 * y ^ 2) • (φ + y • χ)) ≤ (n (u + (-3 * y ^ 2) • (φ + y • χ))) (u + (-3 * y ^ 2) • (φ + y • χ))
  have m4 := neg_le_of_abs_le (hk (u + (3 * y ^ 2) • (φ + y • χ)))
  --> m4 : -(n (u + (3 * y ^ 2) • (φ + y • χ))) (u + (3 * y ^ 2) • (φ + y • χ)) ≤ (k (u + (3 * y ^ 2) • (φ + y • χ))) (u + (3 * y ^ 2) • (φ + y • χ))
  have m5 := n0 (u + (-30 * e * y ^ 3) • χ)
  --> m5 : 0 ≤ (n (u + (-30 * e * y ^ 3) • χ)) (u + (-30 * e * y ^ 3) • χ)
  simp only [ex n sn, ex h sh, ex j sj, ex k sk] at m1 m2 m3 m4 m5 ⊢
  --> m1 : (j u) u + 2 * (-2 * y ^ 2) * (j u) χ + (-2 * y ^ 2) ^ 2 * (j χ) χ ≤ 3 / 2 * ((h u) u + 2 * (-2 * y ^ 2) * (h u) χ + (-2 * y ^ 2) ^ 2 * (h χ) χ)
  --> m2 : -(3 / 2 * ((h u) u + 2 * (2 * y ^ 2) * (h u) χ + (2 * y ^ 2) ^ 2 * (h χ) χ)) ≤ (j u) u + 2 * (2 * y ^ 2) * (j u) χ + (2 * y ^ 2) ^ 2 * (j χ) χ
  --> m3 : (k u) u + 2 * (-3 * y ^ 2) * (k u) (φ + y • χ) + (-3 * y ^ 2) ^ 2 * ((k φ) φ + 2 * y * (k φ) χ + y ^ 2 * (k χ) χ) ≤ (n u) u + 2 * (-3 * y ^ 2) * (n u) (φ + y • χ) + (-3 * y ^ 2) ^ 2 * ((n φ) φ + 2 * y * (n φ) χ + y ^ 2 * (n χ) χ)
  --> m4 : -((n u) u + 2 * (3 * y ^ 2) * (n u) (φ + y • χ) + (3 * y ^ 2) ^ 2 * ((n φ) φ + 2 * y * (n φ) χ + y ^ 2 * (n χ) χ)) ≤ (k u) u + 2 * (3 * y ^ 2) * (k u) (φ + y • χ) + (3 * y ^ 2) ^ 2 * ((k φ) φ + 2 * y * (k φ) χ + y ^ 2 * (k χ) χ)
  --> m5 : 0 ≤ (n u) u + 2 * (-30 * e * y ^ 3) * (n u) χ + (-30 * e * y ^ 3) ^ 2 * (n χ) χ
  --> ⊢ … * ((n φ) φ + 2 * y * (n φ) χ + y ^ 2 * (n χ) χ + 2 * 1 * (n (φ + y • χ)) u + 1 ^ 2 * (n u) u) ≤ (h φ) φ + 2 * y * (h φ) χ + y ^ 2 * (h χ) χ + 2 * 1 * (h (φ + y • χ)) u + 1 ^ 2 * (h u) u + y * ((j φ) φ + 2 * y * (j φ) χ + y ^ 2 * (j χ) χ + 2 * 1 * (j (φ + y • χ)) u + 1 ^ 2 * (j u) u) + y ^ 2 * ((k φ) φ + 2 * y * (k φ) χ + y ^ 2 * (k χ) χ + 2 * 1 * (k (φ + y • χ)) u + 1 ^ 2 * (k u) u)
  simp only [map_add, map_smul, LinearMap.add_apply, LinearMap.smul_apply, smul_eq_mul, hφ, nφ, hχ _ χU, nU _ χU, hχ _ hu,
    nU _ hu, hc, sn u χ, sh u χ, sj u χ, sk u χ, sk u φ] at m1 m2 m3 m4 m5 ⊢
  --> m1 : (j u) u + 2 * (-2 * y ^ 2) * (j χ) u + (-2 * y ^ 2) ^ 2 * (j χ) χ ≤ 3 / 2 * ((h u) u + 2 * (-2 * y ^ 2) * (h χ) u + (-2 * y ^ 2) ^ 2 * (h χ) χ)
  --> m2 : -(3 / 2 * ((h u) u + 2 * (2 * y ^ 2) * (h χ) u + (2 * y ^ 2) ^ 2 * (h χ) χ)) ≤ (j u) u + 2 * (2 * y ^ 2) * (j χ) u + (2 * y ^ 2) ^ 2 * (j χ) χ
  --> m3 : (k u) u + 2 * (-3 * y ^ 2) * ((k φ) u + y * (k χ) u) + (-3 * y ^ 2) ^ 2 * (e + 12 * y ^ 2 + (h χ) χ + 2 * y * (k φ) χ + y ^ 2 * (k χ) χ) ≤ (n u) u + 2 * (-3 * y ^ 2) * ((n u) φ + y * (n χ) u) + (-3 * y ^ 2) ^ 2 * (1 + 2 * y * 0 + y ^ 2 * (n χ) χ)
  --> m4 : -((n u) u + 2 * (3 * y ^ 2) * ((n u) φ + y * (n χ) u) + (3 * y ^ 2) ^ 2 * (1 + 2 * y * 0 + y ^ 2 * (n χ) χ)) ≤ (k u) u + 2 * (3 * y ^ 2) * ((k φ) u + y * (k χ) u) + (3 * y ^ 2) ^ 2 * (e + 12 * y ^ 2 + (h χ) χ + 2 * y * (k φ) χ + y ^ 2 * (k χ) χ)
  --> m5 : 0 ≤ (n u) u + 2 * (-30 * e * y ^ 3) * (n χ) u + (-30 * e * y ^ 3) ^ 2 * (n χ) χ
  --> ⊢ … * (1 + 2 * y * 0 + y ^ 2 * (n χ) χ + 2 * 1 * (0 + y * (n χ) u) + 1 ^ 2 * (n u) u) ≤ 0 + 2 * y * 0 + y ^ 2 * (h χ) χ + 2 * 1 * (0 + y * (h χ) u) + 1 ^ 2 * (h u) u + y * ((j φ) φ + 2 * y * -(h χ) χ + y ^ 2 * (j χ) χ + 2 * 1 * (-(h χ) u + y * (j χ) u) + 1 ^ 2 * (j u) u) + y ^ 2 * (e + 12 * y ^ 2 + (h χ) χ + 2 * y * (k φ) χ + y ^ 2 * (k χ) χ + 2 * 1 * ((k φ) u + y * (k χ) u) + 1 ^ 2 * (k u) u)
  have m6 : 3 * h χ χ + (3 * y ^ 2 + 30 * e ^ 2 * y ^ 2 + e) * n χ χ - k χ χ ≤ 9 := by
    grw [β2, e2, y2, e1, N1, ← kχ.1]; /-> ⊢ 3 * 2 + (3 * (1 / 100) ^ 2 + 30 * 4 ^ 2 * (1 / 100) ^ 2 + 1) * 1 - -1 ≤ 9 -/ norm_num
  linear_combination (m1 + m2) / 4 + (m3 + m4) / 6 + m5 / 30 + mul_le_mul_of_nonneg_left m6 y4 + hy.2 + last u hu
    + 23 / 100 * hU u hu + 7 / 75 * n0 u

variable {L m : ℕ} {E E2 g : ℝ}

/-- The real bilinear form whose quadratic form is `a * ev X`. -/
def form (a : ℝ) (X : Op L) : LinearMap.BilinForm ℝ (Vec L) := by
  refine .mk₂ ℝ (fun u v => a * (⟪u, X ⊳ v⟫_ℂ + ⟪v, X ⊳ u⟫_ℂ).re / 2) ?_ ?_ ?_ ?_ <;> intros <;>
    simp only [← Complex.coe_smul, act_add, act_smul, inner_add_left, inner_add_right, inner_smul_left, inner_smul_right,
      Complex.conj_ofReal, Complex.add_re, Complex.re_ofReal_mul, smul_eq_mul] <;> ring

theorem form_apply (a : ℝ) (X : Op L) (u v) : form a X u v = a * (⟪u, X ⊳ v⟫_ℂ + ⟪v, X ⊳ u⟫_ℂ).re / 2 := rfl
theorem form_symm {a : ℝ} {X : Op L} (u v) : form a X u v = form a X v u := by rw [form_apply, add_comm, form_apply]
theorem form_self (a : ℝ) (X : Op L) (v) : form a X v v = a * ev X v := by rw [form_apply, Complex.add_re, ev]; /-> ⊢ a * ((⟪v, X ⊳ v⟫_ℂ).re + (⟪v, X ⊳ v⟫_ℂ).re) / 2 = a * (⟪v, X ⊳ v⟫_ℂ).re -/ ring

/-- The hopping terms of the bond, by one and by two units, with amplitudes `z` and `z'`. -/
def hop (z z' : ℂ) : Op 2 := mat 2 2 fun
  | [s, t], [u, v] => ![![0, conj z, conj z'], ![z, 0, conj z], ![z', z, 0]] t v * (Problem.bond (s, t) (u, v) : ℝ)
  | _, _ => 0

theorem ker_hop (z z' : ℂ) (s t u v : Fin 3) : ker (hop z z') [s, t] [u, v] =
    ![![0, conj z, conj z'], ![z, 0, conj z], ![z', z, 0]] t v * (Problem.bond (s, t) (u, v) : ℝ) := ker_mat rfl rfl

theorem abs_ev_hop {z z' : ℂ} {c : ℝ} (h : ‖z‖ ≤ c / 2) (h' : ‖z'‖ ≤ 2 * c) (v : Vec 2) : |ev (hop z z') v| ≤ 4 / 5 * c * ‖v‖ ^ 2 := by
  have c0 : 0 ≤ c := by linarith [norm_nonneg z]
  let M (s t u v : Fin 3) : ℤ := ![![0, 1, 4], ![1, 0, 1], ![4, 1, 0]] t v * |Asm.bond5 s t u v|
  have h1 (s t u v) : ‖ker (hop z z') [s, t] [u, v]‖ ≤ c / 10 * M s t u v := by
    have : ‖![![0, conj z, conj z'], ![z, 0, conj z], ![z', z, 0]] t v‖ ≤ c / 2 * (![![0, 1, 4], ![1, 0, 1], ![4, 1, 0]] t v : ℤ) := by
      fin_cases t <;> fin_cases v <;> simp <;> linarith
    grw [ker_hop, norm_mul, this, Asm.bond_eq]
    --> ⊢ c / 2 * ↑(![![0, 1, 4], ![1, 0, 1], ![4, 1, 0]] t v) * ‖↑(↑(Asm.bond5 s t u v) / 5)‖ ≤ c / 10 * ↑(M s t u v)
    simp [M]; /-> ⊢ c / 2 * ↑(vecCons (![0, 1, 4] v) (fun i => vecCons (![1, 0, 1] v) (fun i => ![4, 1, 0] v) i) t) * (|↑(Asm.bond5 s t u v)| / 5) ≤ c / 10 * (↑(vecCons (![0, 1, 4] v) (fun i => vecCons (![1, 0, 1] v) (fun i => ![4, 1, 0] v) i) t) * |↑(Asm.bond5 s t u v)|) -/ linarith only
  have h2 : ∀ s t, (∑ u, ∑ v, M s t u v : ℝ) ≤ 8 ∧ (∑ u, ∑ v, M u v s t : ℝ) ≤ 8 := by norm_cast
  calc _ ≤ ∑ p : Fin 3 × Fin 3, ∑ q : Fin 3 × Fin 3, (c / 20 * ‖amp v [p.1, p.2]‖ ^ 2 * M p.1 p.2 q.1 q.2
        + c / 20 * ‖amp v [q.1, q.2]‖ ^ 2 * M p.1 p.2 q.1 q.2) := by
        simp only [ev, inner_act_eq_amp, sum_words_two, Fintype.sum_prod_type]
        --> ⊢ |(∑ s, ∑ t, ∑ s_1, ∑ t_1, (starRingEnd ℂ) (amp v [s, t]) * ker (hop z z') [s, t] [s_1, t_1] * amp v [s_1, t_1]).re| ≤ ∑ x, ∑ x_1, ∑ x_2, ∑ x_3, (c / 20 * ‖amp v [x, x_1]‖ ^ 2 * ↑(M x x_1 x_2 x_3) + c / 20 * ‖amp v [x_2, x_3]‖ ^ 2 * ↑(M x x_1 x_2 x_3))
        refine (Complex.abs_re_le_norm _).trans (norm_sum_le_of_le _ fun s _ => norm_sum_le_of_le _ fun t _ =>
          norm_sum_le_of_le _ fun u _ => norm_sum_le_of_le _ fun w _ => ?_)
        --> s : Fin 3;  x✝³ : s ∈ Finset.univ;  t : Fin 3;  x✝² : t ∈ Finset.univ;  u : Fin 3
        --> x✝¹ : u ∈ Finset.univ;  w : Fin 3;  x✝ : w ∈ Finset.univ
        --> ⊢ ‖(starRingEnd ℂ) (amp v [s, t]) * ker (hop z z') [s, t] [u, w] * amp v [u, w]‖ ≤ c / 20 * ‖amp v [s, t]‖ ^ 2 * ↑(M s t u w) + c / 20 * ‖amp v [u, w]‖ ^ 2 * ↑(M s t u w)
        rw [norm_mul, norm_mul, Complex.norm_conj]
        --> ⊢ ‖amp v [s, t]‖ * ‖ker (hop z z') [s, t] [u, w]‖ * ‖amp v [u, w]‖ ≤ …
        linarith only [mul_le_mul (two_mul_le_add_sq ‖amp v [s, t]‖ ‖amp v [u, w]‖) (h1 s t u w) (norm_nonneg _) (by positivity)]
    _ ≤ _ := by
      simp only [Finset.sum_add_distrib]
      --> ⊢ ∑ x, ∑ x_1, c / 20 * ‖amp v [x.1, x.2]‖ ^ 2 * ↑(M x.1 x.2 x_1.1 x_1.2) + ∑ x, ∑ x_1, c / 20 * ‖amp v [x_1.1, x_1.2]‖ ^ 2 * ↑(M x.1 x.2 x_1.1 x_1.2) ≤ 4 / 5 * c * ‖v‖ ^ 2
      nth_rw 2 [Finset.sum_comm]
      --> ⊢ … + ∑ y, ∑ x, c / 20 * ‖amp v [y.1, y.2]‖ ^ 2 * ↑(M x.1 x.2 y.1 y.2) ≤ 4 / 5 * c * ‖v‖ ^ 2
      rw [norm_sq_eq_amp, sum_words_two, ← Fintype.sum_prod_type' (‖amp v [·, ·]‖ ^ 2), Finset.mul_sum, ← Finset.sum_add_distrib]
      --> ⊢ ∑ x, (… + ∑ x_1, c / 20 * ‖amp v [x.1, x.2]‖ ^ 2 * ↑(M x_1.1 x_1.2 x.1 x.2)) ≤ ∑ i, 4 / 5 * c * ‖amp v [i.1, i.2]‖ ^ 2
      gcongr with p
      --> p : Fin 3 × Fin 3;  a✝ : p ∈ Finset.univ
      --> ⊢ ∑ x, c / 20 * ‖amp v [p.1, p.2]‖ ^ 2 * ↑(M p.1 p.2 x.1 x.2) + ∑ x, c / 20 * ‖amp v [p.1, p.2]‖ ^ 2 * ↑(M x.1 x.2 p.1 p.2) ≤ 4 / 5 * c * ‖amp v [p.1, p.2]‖ ^ 2
      simp only [← Finset.mul_sum, Fintype.sum_prod_type]
      --> ⊢ c / 20 * ‖amp v [p.1, p.2]‖ ^ 2 * ∑ x, ∑ x_1, ↑(M p.1 p.2 x x_1) + c / 20 * ‖amp v [p.1, p.2]‖ ^ 2 * ∑ x, ∑ x_1, ↑(M x x_1 p.1 p.2) ≤ 4 / 5 * c * ‖amp v [p.1, p.2]‖ ^ 2
      grw [(h2 ..).1, (h2 ..).2]; /-> ⊢ c / 20 * ‖amp v [p.1, p.2]‖ ^ 2 * 8 + c / 20 * ‖amp v [p.1, p.2]‖ ^ 2 * 8 ≤ 4 / 5 * c * ‖amp v [p.1, p.2]‖ ^ 2 -/ linarith only

theorem abs_ev_ham {b : Op 2} {c : ℝ} (h : ∀ v, |ev b v| ≤ c * ‖v‖ ^ 2) (hL : 2 ≤ L) (v : Vec L) :
    |ev (ham b L) v| ≤ L * (c * ‖v‖ ^ 2) := by
  have e (c : ℝ) (x) : c * ‖v‖ ^ 2 = ev (emb L x ((c : ℂ) • (1 : Op 2))) v := by rw [emb_smul, emb_one hL, ev_smul, ev_one]
  rw [ham, ev_sum, ← Real.norm_eq_abs]
  --> ⊢ ‖∑ a ∈ Finset.range L, ev (emb L a b) v‖ ≤ ↑L * (c * ‖v‖ ^ 2)
  refine (norm_sum_le_of_le (n := fun _ => c * ‖v‖ ^ 2) _ fun x _ => ?_).trans (by simp)
  --> x : ℕ;  x✝ : x ∈ Finset.range L  ⊢ ‖ev (emb L x b) v‖ ≤ c * ‖v‖ ^ 2
  rw [Real.norm_eq_abs, abs_le, ← neg_mul, e c x, e _ x]
  --> ⊢ ev (emb L x (↑(-c) • 1)) v ≤ ev (emb L x b) v ∧ ev (emb L x b) v ≤ ev (emb L x (↑c • 1)) v
  constructor <;> refine ev_emb_mono (fun v => ?_) x v <;> rw [ev_smul, ev_one] <;> linarith [abs_le.1 (h v)]

theorem taylor {k : ℝ} (hk : k.cos ≤ 0) (hL : 2 ≤ L) (v : Vec L) : |ev (ham (hb k) L) v - (ev (ham (hb Real.pi) L) v
    + k.sin * ev (ham (hop .I (-2 * .I)) L) v + k.sin ^ 2 * ev (ham (hop (1 / 2) (-2)) L) v)| ≤ L * (4 / 5 * |k.sin| ^ 3 * ‖v‖ ^ 2) := by
  have h0 := k.sin_sq
  --> h0 : Real.sin k ^ 2 = 1 - Real.cos k ^ 2
  have h1 : 0 ≤ 1 + k.cos := by linarith [k.neg_one_le_cos]
  have h2 : 1 + k.cos ≤ |k.sin| ^ 2 := by rw [sq_abs]; /-> ⊢ 1 + Real.cos k ≤ Real.sin k ^ 2 -/ linarith [mul_nonpos_of_nonneg_of_nonpos h1 hk]
  have : hb k = hb Real.pi + (k.sin : ℂ) • hop .I (-2 * .I) + ((k.sin ^ 2 : ℝ) : ℂ) • hop (1 / 2) (-2)
      + hop ((1 + k.cos) ^ 2 / 2 : ℝ) (2 * .I * k.sin * (1 + k.cos : ℝ)) := Asm.ext_ker_two fun s t u v => by
    --> s t u v : Fin 3
    --> ⊢ ker (hb k) [s, t] [u, v] = ker (hb Real.pi + ↑(Real.sin k) • hop Complex.I (-2 * Complex.I) + ↑(Real.sin k ^ 2) • hop (1 / 2) (-2) + hop (↑((1 + Real.cos k) ^ 2 / 2)) (2 * Complex.I * ↑(Real.sin k) * ↑(1 + Real.cos k))) [s, t] [u, v]
    have e (k : ℝ) : cis (k * (t.val - v.val)) = ![![1, conj (cis k), conj (cis k * cis k)], ![cis k, 1, conj (cis k)], ![cis k * cis k, cis k, 1]] t v := by
      simp only [← cis_add, conj_cis]
      --> ⊢ cis (k * (↑↑t - ↑↑v)) = ![![1, cis (-k), cis (-(k + k))], ![cis k, 1, cis (-k)], ![cis (k + k), cis k, 1]] t v
      fin_cases t <;> fin_cases v <;> norm_num [mul_two]
    have e' : cis k = k.cos + k.sin * .I := by simp [cis, Complex.exp_mul_I]
    simp only [ker_add, ker_smul, ker_hb, ker_hop, ← mul_assoc, ← add_mul, e, cis_pi, e']
    generalize k.cos = c, k.sin = d at h0
    --> c d : ℝ;  h0 : d ^ 2 = 1 - c ^ 2  ⊢ (long)
    congr 1
    clear * - h0
    fin_cases t <;> fin_cases v <;> simp [Complex.ext_iff, sq, map_ofNat] <;> grind only
  simp only [this, ham, emb_add, emb_smul, Finset.sum_add_distrib, ← Finset.smul_sum, ev_add, ev_smul, add_sub_cancel_left]
  --> ⊢ |ev (∑ x ∈ Finset.range L, emb L x (hop (↑((1 + Real.cos k) ^ 2 / 2)) (2 * Complex.I * ↑(Real.sin k) * ↑(1 + Real.cos k)))) v| ≤ …
  refine abs_ev_ham (abs_ev_hop ?_ ?_) hL v
  --> ⊢ ‖↑((1 + Real.cos k) ^ 2 / 2)‖ ≤ |Real.sin k| ^ 3 / 2
  · grw [Complex.norm_of_nonneg (by positivity), h2, ← pow_mul, pow_le_pow_of_le_one (m := 3) (abs_nonneg _) k.abs_sin_le_one (by omega)]
  --> ⊢ ‖2 * Complex.I * ↑(Real.sin k) * ↑(1 + Real.cos k)‖ ≤ 2 * |Real.sin k| ^ 3
  · rw [norm_mul, norm_mul, Complex.norm_of_nonneg h1, Complex.norm_real]
    --> ⊢ ‖2 * Complex.I‖ * ‖Real.sin k‖ * (1 + Real.cos k) ≤ 2 * |Real.sin k| ^ 3
    grw [h2]; simp; /-> ⊢ 2 * |Real.sin k| * Real.sin k ^ 2 ≤ 2 * |Real.sin k| ^ 3 -/ linarith only [congrArg (|k.sin| * ·) (sq_abs k.sin)]

/-- `E` is the bottom of the sector at a twist near `π` with sine `t`. -/
def Bt (L m : ℕ) (E2 t E : ℝ) : Prop := ∃ k : ℝ, k.cos ≤ 0 ∧ k.sin = t ∧ Bottom (hb k) L m E E2

def quad (t : ℝ) (v : Vec L) : ℝ :=
  ev (ham (hb Real.pi) L) v + t * ev (ham (hop .I (-2 * .I)) L) v + t ^ 2 * ev (ham (hop (1 / 2) (-2)) L) v

theorem Bt.bounds {t t' : ℝ} (h : Bt L m E2 t E) (ht : t' = t ∨ t' = -t) (hL : 2 ≤ L) (φ : Vec L) :
    (∀ v ∈ sec L m, (E - 4 / 5 * L * |t| ^ 3) * ‖v‖ ^ 2 ≤ quad t' v) ∧
    ∃ v ∈ sec L m, (v ≠ 0 ∧ (⟪φ, v⟫_ℂ = 0 ∨ ⟪φ, v⟫_ℂ = 1)) ∧ quad t' v ≤ (E + 4 / 5 * L * |t| ^ 3) * ‖v‖ ^ 2 := by
  obtain ⟨k, hk, rfl, h⟩ : Bt L m E2 t' E :=
    ht.elim (· ▸ h) fun e => h.elim fun k h => ⟨-k, by simpa [e] using h.imp_right (.imp_right .neg)⟩
  --> ⊢ (∀ v ∈ sec L m, … ≤ quad (Real.sin k) v) ∧ ∃ v ∈ sec L m, … ∧ quad (Real.sin k) v ≤ …
  rw [← abs_eq_abs.2 ht]; unfold quad
  --> ⊢ (∀ v ∈ sec L m, (E - 4 / 5 * ↑L * |Real.sin k| ^ 3) * ‖v‖ ^ 2 ≤ ev (ham (hb Real.pi) L) v + Real.sin k * ev (ham (hop Complex.I (-2 * Complex.I)) L) v + Real.sin k ^ 2 * ev (ham (hop (1 / 2) (-2)) L) v) ∧ ∃ v ∈ sec L m, … ∧ ev (ham (hb Real.pi) L) v + Real.sin k * ev (ham (hop Complex.I (-2 * Complex.I)) L) v + Real.sin k ^ 2 * ev (ham (hop (1 / 2) (-2)) L) v ≤ (E + 4 / 5 * ↑L * |Real.sin k| ^ 3) * ‖v‖ ^ 2
  obtain ⟨ψ, h1, h2, h3, -⟩ := h.2
  --> ψ : Vec L;  h1 : ψ ∈ sec L m;  h2 : ‖ψ‖ = 1;  h3 : ham (hb k) L ⊳ ψ = ↑E • ψ
  obtain ⟨c, hc⟩ : ∃ c : ℂ, c • ψ ≠ 0 ∧ (⟪φ, c • ψ⟫_ℂ = 0 ∨ ⟪φ, c • ψ⟫_ℂ = 1) := by
    have : ψ ≠ 0 := norm_ne_zero_iff.1 (h2 ▸ one_ne_zero)
    by_cases e : ⟪φ, ψ⟫_ℂ = 0
    --> e : ⟪φ, ψ⟫_ℂ = 0
    exacts [⟨1, by simpa [e]⟩, ⟨(⟪φ, ψ⟫_ℂ)⁻¹, by simpa [e]⟩]
  refine ⟨fun v hv => by linarith only [h.le_ev (isBond_hb k) hv, le_of_abs_le (taylor hk hL v)], _, Submodule.smul_mem _ c h1, hc, ?_⟩
  --> ⊢ ev (ham (hb Real.pi) L) (c • ψ) + Real.sin k * ev … (c • ψ) + Real.sin k ^ 2 * ev (ham (hop (1 / 2) (-2)) L) (c • ψ) ≤ (E + 4 / 5 * ↑L * |Real.sin k| ^ 3) * ‖c • ψ‖ ^ 2
  have : ham (hb k) L ⊳ c • ψ = (E : ℂ) • c • ψ := by rw [act_smul, h3, smul_comm]
  linarith only [ev_of_eig this, neg_le_of_abs_le (taylor hk hL (c • ψ))]

theorem expand {T E1 : ℝ} (hL : 600 ≤ L) (h0 : Bottom (hb Real.pi) L m E E2) (h1 : Bt L m E2 T E1) (hT : L * T ^ 2 = 6 / 25)
    (hE : E + 2 / 5 ≤ E2 ∧ E ≤ E1 + 1 / 250) :
    ∃ c : ℝ, ∀ t E' : ℝ, L * |t| ≤ 13 / 200 → Bt L m E2 t E' → c * t ^ 2 ≤ E' - E ∧ E' - E ≤ (c + 17 / 50) * t ^ 2 := by
  obtain ⟨-, φ, hφ, n1, h2, h3⟩ := h0
  --> φ : Vec L;  hφ : φ ∈ sec L m;  n1 : ‖φ‖ = 1;  h2 : ham (hb Real.pi) L ⊳ φ = ↑E • φ
  --> h3 : ∀ v ∈ sec L m, ⟪φ, v⟫_ℂ = 0 → E2 * ‖v‖ ^ 2 ≤ ev (ham (hb Real.pi) L) v
  let U := (sec L m ⊓ (ℂ ∙ φ)ᗮ).restrictScalars ℝ
  have m0 (v) : v ∈ U ↔ v ∈ sec L m ∧ ⟪φ, v⟫_ℂ = 0 := and_congr_right' Submodule.mem_orthogonal_singleton_iff_inner_right
  have m1 (v) : v - φ ∈ U ↔ v ∈ sec L m ∧ ⟪φ, v⟫_ℂ = 1 := by simp [m0, Submodule.sub_mem_iff_left _ hφ, n1, sub_eq_zero]
  have L1 : (600 : ℝ) ≤ L := mod_cast hL
  have T1 : |T| ≤ 1 / 50 := abs_le_of_sq_le_sq (by linarith only [hT, mul_le_mul_of_nonneg_right L1 (sq_nonneg T)]) (by simp)
  have T2 := sq_abs T ▸ hT
  --> T2 : ↑L * |T| ^ 2 = 6 / 25
  have := second_order U φ (form 1 1) (form 5 (ham (hb Real.pi) L - (E : ℂ) • 1)) (form (5 * T) (ham (hop .I (-2 * .I)) L))
    (form (5 * T ^ 2) (ham (hop (1 / 2) (-2)) L)) form_symm form_symm form_symm form_symm
  simp only [form_self, m1, ev_sub, ev_smul, ev_one, one_mul] at this
  simp only [m0, ← and_or_left] at this
  refine Exists.imp' (fun c : ℝ => c * L * (5 / 6) - 229 / 1000) (fun c hc t E' ht h => ?_) (this (by simp) (by simp [n1]) (fun u h => by simp [form_apply, h.2, inner_eq_zero_symm.1 h.2]) (fun v => ?_)
    (fun u h => ?_) (fun v h => ?_) fun v => ?_); rotate_left
  --> v : Vec L  ⊢ ((form 5 (ham (hb Real.pi) L - ↑E • 1)) φ) v = 0
  · simp [form_apply, sub_act, h2, inner_act_of_eig (ham_isHermitian (isBond_hb _).herm L) h2, -Complex.coe_smul]
  --> u : Vec L;  h : u ∈ sec L m ∧ ⟪φ, u⟫_ℂ = 0
  --> ⊢ 2 * ‖u‖ ^ 2 ≤ 5 * (ev (ham (hb Real.pi) L) u - E * ‖u‖ ^ 2)
  · linarith only [h3 u h.1 h.2, mul_le_mul_of_nonneg_right hE.1 (sq_nonneg ‖u‖)]
  --> v : Vec L;  h : v ∈ sec L m ∧ (⟪φ, v⟫_ℂ = 0 ∨ ⟪φ, v⟫_ℂ = 1)
  --> ⊢ |5 * T * ev (ham (hop Complex.I (-2 * Complex.I)) L) v| ≤ 5 * (ev (ham (hb Real.pi) L) v - E * ‖v‖ ^ 2) + ‖v‖ ^ 2
  · have e : E - 1 / 125 ≤ E1 - 4 / 5 * L * |T| ^ 3 := by linarith only [hE.2, T1, congrArg (· * |T|) T2]
    have e' (t ht) := (mul_le_mul_of_nonneg_right e (sq_nonneg ‖v‖)).trans ((h1.bounds (t' := t) ht (by omega) φ).1 v h.1)
    --> e' : ∀ (t : ℝ), t = T ∨ t = -T → (E - 1 / 125) * ‖v‖ ^ 2 ≤ quad t v
    have := le_of_abs_le (abs_ev_ham (abs_ev_hop (z := 1 / 2) (z' := -2) (c := 1) (by simp) (by simp)) (by omega) v)
    --> this : ev (ham (hop (1 / 2) (-2)) L) v ≤ ↑L * (4 / 5 * 1 * ‖v‖ ^ 2)
    unfold quad at e'
    --> e' : ∀ (t : ℝ), t = T ∨ t = -T → (E - 1 / 125) * ‖v‖ ^ 2 ≤ ev (ham (hb Real.pi) L) v + t * ev (ham (hop Complex.I (-2 * Complex.I)) L) v + t ^ 2 * ev (ham (hop (1 / 2) (-2)) L) v
    rw [abs_le]; constructor <;> linarith only [e' _ (.inl rfl), e' _ (.inr rfl), mul_le_mul_of_nonneg_right this (sq_nonneg T),
      congrArg (· * ‖v‖ ^ 2) hT, sq_nonneg ‖v‖]
  --> v : Vec L  ⊢ |5 * T ^ 2 * ev (ham (hop (1 / 2) (-2)) L) v| ≤ ‖v‖ ^ 2
  · grw [abs_mul, abs_ev_ham (abs_ev_hop (c := 1) (by simp) (by simp)) (by omega) v, abs_of_nonneg (by positivity)]
    --> ⊢ 5 * T ^ 2 * (↑L * (4 / 5 * 1 * ‖v‖ ^ 2)) ≤ ‖v‖ ^ 2
    linarith only [congrArg (· * ‖v‖ ^ 2) hT, sq_nonneg ‖v‖]
  --> c t E' : ℝ;  ht : ↑L * |t| ≤ 13 / 200;  h : Bt L m E2 t E'
  --> ⊢ (c * ↑L * (5 / 6) - 229 / 1000) * t ^ 2 ≤ E' - E ∧ E' - E ≤ (c * ↑L * (5 / 6) - 229 / 1000 + 17 / 50) * t ^ 2
  obtain ⟨x, rfl⟩ : ∃ x, t = x * T := ⟨t * L * T * (25 / 6), by linear_combination -25 / 6 * t * hT⟩
  --> ⊢ (c * ↑L * (5 / 6) - 229 / 1000) * (x * T) ^ 2 ≤ E' - E ∧ E' - E ≤ … * (x * T) ^ 2
  have x1 : L * x ^ 2 ≤ 169 / 9600 := by
    have := pow_le_pow_left₀ (by positivity) ht 2
    --> this : (↑L * |x * T|) ^ 2 ≤ (13 / 200) ^ 2
    rw [mul_pow, sq_abs] at this
    --> this : ↑L ^ 2 * (x * T) ^ 2 ≤ (13 / 200) ^ 2
    linarith only [this, congrArg (· * (L * x ^ 2)) hT]
  obtain ⟨⟨y, hy, v, hv, a1⟩, y', hy', a2⟩ :=
    hc x (abs_le_of_sq_le_sq (by linarith only [x1, mul_le_mul_of_nonneg_right L1 (sq_nonneg x)]) (by simp))
  --> y : ℝ;  hy : y = x ∨ y = -x;  v : Vec L;  hv : v ∈ sec L m ∧ ⟪φ, v⟫_ℂ = 1
  --> a1 : 5 * (ev (ham (hb Real.pi) L) v - E * ‖v‖ ^ 2) + y * (5 * T * ev (ham (hop Complex.I (-2 * Complex.I)) L) v) + y ^ 2 * (5 * T ^ 2 * ev (ham (hop (1 / 2) (-2)) L) v) ≤ (c + 4 * y ^ 2) * y ^ 2 * ‖v‖ ^ 2
  --> y' : ℝ;  hy' : y' = x ∨ y' = -x
  --> a2 : ∀ (v : Vec L), v ∈ sec L m ∧ (⟪φ, v⟫_ℂ = 0 ∨ ⟪φ, v⟫_ℂ = 1) → (c - 12 * y' ^ 2) * y' ^ 2 * ‖v‖ ^ 2 ≤ 5 * (ev (ham (hb Real.pi) L) v - E * ‖v‖ ^ 2) + y' * (5 * T * ev (ham (hop Complex.I (-2 * Complex.I)) L) v) + y' ^ 2 * (5 * T ^ 2 * ev (ham (hop (1 / 2) (-2)) L) v)
  have B {y} (hy : y = x ∨ y = -x) := h.bounds (t' := y * T) (hy.imp (by simp [·]) (by simp [·])) (by omega) φ
  --> B : ∀ {y : ℝ}, y = x ∨ y = -x → (∀ v ∈ sec L m, (E' - 4 / 5 * ↑L * |x * T| ^ 3) * ‖v‖ ^ 2 ≤ quad (y * T) v) ∧ ∃ v ∈ sec L m, (v ≠ 0 ∧ (⟪φ, v⟫_ℂ = 0 ∨ ⟪φ, v⟫_ℂ = 1)) ∧ quad (y * T) v ≤ (E' + 4 / 5 * ↑L * |x * T| ^ 3) * ‖v‖ ^ 2
  obtain ⟨u, hu, ⟨u0, hu'⟩, a3⟩ := (B hy').2
  --> u : Vec L;  hu : u ∈ sec L m;  a3 : quad (y' * T) u ≤ (E' + 4 / 5 * ↑L * |x * T| ^ 3) * ‖u‖ ^ 2
  --> u0 : u ≠ 0;  hu' : ⟪φ, u⟫_ℂ = 0 ∨ ⟪φ, u⟫_ℂ = 1
  have : v ≠ 0 := by rintro rfl; /-> hv : 0 ∈ sec L m ∧ ⟪φ, 0⟫_ℂ = 1;  a1 : 5 * (ev (ham (hb Real.pi) L) 0 - E * ‖0‖ ^ 2) + y * (5 * T * ev … 0) + y ^ 2 * (5 * T ^ 2 * ev (ham (hop (1 / 2) (-2)) L) 0) ≤ (c + 4 * y ^ 2) * y ^ 2 * ‖0‖ ^ 2  ⊢ False -/ simp at hv
  replace a1 := le_of_mul_le_mul_right (((B hy).1 v hv.1).trans (show _ ≤ (E + (c + 4 * y ^ 2) * y ^ 2 / 5) * _ by
    unfold quad; linarith only [a1])) (by positivity)
  --> a1 : E' - 4 / 5 * ↑L * |x * T| ^ 3 ≤ E + (c + 4 * y ^ 2) * y ^ 2 / 5
  replace a2 := le_of_mul_le_mul_right (a3.trans' (show (E + (c - 12 * y' ^ 2) * y' ^ 2 / 5) * _ ≤ _ by
    unfold quad; linarith only [a2 u ⟨hu, hu'⟩])) (by positivity)
  --> a2 : E + (c - 12 * y' ^ 2) * y' ^ 2 / 5 ≤ E' + 4 / 5 * ↑L * |x * T| ^ 3
  rw [sq_eq_sq_iff_eq_or_eq_neg.2 ‹_›, pow_succ _ 2, sq_abs] at a1 a2
  --> a1 : E' - 4 / 5 * ↑L * ((x * T) ^ 2 * |x * T|) ≤ E + (c + 4 * x ^ 2) * x ^ 2 / 5
  --> a2 : E + (c - 12 * x ^ 2) * x ^ 2 / 5 ≤ E' + 4 / 5 * ↑L * ((x * T) ^ 2 * |x * T|)
  have t0 := sq_nonneg (x * T)
  --> t0 : 0 ≤ (x * T) ^ 2
  constructor <;> linarith only [a1, a2, t0, mul_le_mul_of_nonneg_right ht t0, mul_le_mul_of_nonneg_right x1 t0,
    congrArg (· * (c * x ^ 2)) hT, congrArg (· * x ^ 4) hT]

end Pt

/-- First-order bounds on the vacuum and the magnon at one twist, with `s = |1 + cis k| ^ 2`. -/
def Near (b : Op 2) (L : ℕ) (e w ρ0 ρ1 s : ℝ) : Prop :=
  (∃ x, Trial b L L (L * e) ρ0 x) ∧ ∃ x, Trial b L (L + 1) (L * e + w + 9 / 4 * s) (ρ1 + s) x

/-- The vacuum is in `sec L L`, and the two sectors have gaps `g0`, `g1` above `L * e`, `L * e + w`. -/
structure Sectors (b : Op 2) (L : ℕ) (e w g0 g1 : ℝ) : Prop where
  gs : gs b L ∈ sec L L
  vac : Second b L L (L * e + g0)
  mag : Second b L (L + 1) (L * e + w + g1)

variable {L : ℕ} {e w ρ0 ρ1 g0 g1 s S k x : ℝ}

theorem Near.bottom (h : Near (hb k) L e w ρ0 ρ1 s) (hS : Sectors (hb k) L e w g0 g1) (hn : ρ0 < g0 ∧ ρ1 + 13 / 4 * s < g1) :
    ∃ E0 E1, (Bottom (hb k) L L E0 (L * e + g0) ∧ |E0 - L * e| ≤ ρ0) ∧ (Bottom (hb k) L (L + 1) E1 (L * e + w + g1) ∧
      |E1 - (L * e + w + 9 / 4 * s)| ≤ ρ1 + s) ∧ IsLeast {x | Level (hb k) L x} (E1 - E0) := by
  obtain ⟨⟨_, h0⟩, _, h1⟩ := h
  --> h0 : Trial (hb k) L L (↑L * e) ρ0 w✝¹
  --> h1 : Trial (hb k) L (L + 1) (↑L * e + w + 9 / 4 * s) (ρ1 + s) w✝
  obtain ⟨_, h0⟩ := h0.bottom (isBond_hb k) hS.vac (by linarith)
  --> h0✝ : Trial (hb k) L L (↑L * e) ρ0 w✝²
  --> h1 : Trial (hb k) L (L + 1) (↑L * e + w + 9 / 4 * s) (ρ1 + s) w✝¹
  --> h0 : Bottom (hb k) L L w✝ (↑L * e + g0) ∧ |w✝ - ↑L * e| ≤ ρ0
  obtain ⟨_, h1⟩ := h1.bottom (isBond_hb k) hS.mag (by linarith)
  --> h0✝ : Trial (hb k) L L (↑L * e) ρ0 w✝³
  --> h1✝ : Trial (hb k) L (L + 1) (↑L * e + w + 9 / 4 * s) (ρ1 + s) w✝²
  --> h0 : Bottom (hb k) L L w✝¹ (↑L * e + g0) ∧ |w✝¹ - ↑L * e| ≤ ρ0
  --> h1 : Bottom (hb k) L (L + 1) w✝ (↑L * e + w + g1) ∧ |w✝ - (↑L * e + w + 9 / 4 * s)| ≤ ρ1 + s
  exact ⟨_, _, h0, h1, isLeast_level hS.gs (isBond_hb k) h0.1 h1.1⟩

theorem Near.band (h : Near (hb k) L e w ρ0 ρ1 s) (hS : Sectors (hb k) L e w g0 g1) (hn : ρ0 < g0 ∧ ρ1 + 13 / 4 * s < g1) :
    ∃ x, IsLeast {x | Level (hb k) L x} x ∧ |x - (w + 9 / 4 * s)| ≤ ρ0 + ρ1 + s := by
  obtain ⟨_, _, ⟨-, h0⟩, ⟨-, h1⟩, h⟩ := h.bottom hS hn
  --> h0 : |w✝¹ - ↑L * e| ≤ ρ0;  h : IsLeast {x | Level (hb k) L x} (w✝ - w✝¹)
  --> h1 : |w✝ - (↑L * e + w + 9 / 4 * s)| ≤ ρ1 + s
  exact ⟨_, h, by rw [abs_le] at *; /-> h0 : -ρ0 ≤ w✝¹ - ↑L * e ∧ w✝¹ - ↑L * e ≤ ρ0;  h1 : -(ρ1 + s) ≤ w✝ - (↑L * e + w + 9 / 4 * s) ∧ w✝ - (↑L * e + w + 9 / 4 * s) ≤ ρ1 + s  ⊢ -(ρ0 + ρ1 + s) ≤ w✝ - w✝¹ - (w + 9 / 4 * s) ∧ w✝ - w✝¹ - (w + 9 / 4 * s) ≤ ρ0 + ρ1 + s -/ constructor <;> linarith⟩

/-- The minimum of the band is exactly at `π`. -/
theorem near_pi (h : ∀ k : ℝ, 2 + 2 * k.cos ≤ S → Near (hb k) L e w ρ0 ρ1 (2 + 2 * k.cos) ∧ Sectors (hb k) L e w g0 g1)
    (hn : 600 ≤ L ∧ (ρ0 + ρ1) * L ^ 2 ≤ 0.0012 ∧ 0 ≤ ρ0 ∧ 0 ≤ ρ1 ∧ 0.001 ≤ S ∧ S ≤ 0.1 ∧ 0.41 ≤ g0 ∧ 0.41 ≤ g1)
    (hk : 2 + 2 * k.cos ≤ S) (hx : Level (hb k) L x) : ∃ y ≤ x, Level (hb Real.pi) L y := by
  obtain ⟨hL, hρ, r0, r1, hn⟩ := hn
  --> hL : 600 ≤ L;  hρ : (ρ0 + ρ1) * ↑L ^ 2 ≤ 12e-4;  r0 : 0 ≤ ρ0;  r1 : 0 ≤ ρ1
  --> hn : 1e-3 ≤ S ∧ S ≤ 0.1 ∧ 0.41 ≤ g0 ∧ 0.41 ≤ g1
  have L1 : (600 : ℝ) ≤ L := mod_cast hL
  have r2 : (ρ0 + ρ1) * 600 ^ 2 ≤ 0.0012 := by grw [L1, hρ]
  choose! E0 E1 h0 h1 h2 using fun k hk => (h k hk).1.bottom (h k hk).2 (by constructor <;> linarith)
  --> E0 E1 : ℝ → ℝ
  --> h0 : ∀ (k : ℝ), 2 + 2 * Real.cos k ≤ S → Bottom (hb k) L L (E0 k) (↑L * e + g0) ∧ |E0 k - ↑L * e| ≤ ρ0
  --> h1 : ∀ (k : ℝ), 2 + 2 * Real.cos k ≤ S → Bottom (hb k) L (L + 1) (E1 k) (↑L * e + w + g1) ∧ |E1 k - (↑L * e + w + 9 / 4 * (2 + 2 * Real.cos k))| ≤ ρ1 + (2 + 2 * Real.cos k)
  --> h2 : ∀ (k : ℝ), 2 + 2 * Real.cos k ≤ S → IsLeast {x | Level (hb k) L x} (E1 k - E0 k)
  simp only [abs_le] at h0 h1
  --> h0 : ∀ (k : ℝ), 2 + 2 * Real.cos k ≤ S → … ∧ -ρ0 ≤ E0 k - ↑L * e ∧ E0 k - ↑L * e ≤ ρ0
  --> h1 : ∀ (k : ℝ), 2 + 2 * Real.cos k ≤ S → … ∧ -(ρ1 + (2 + 2 * Real.cos k)) ≤ … ∧ E1 k - (↑L * e + w + 9 / 4 * (2 + 2 * Real.cos k)) ≤ ρ1 + (2 + 2 * Real.cos k)
  have hπ : 2 + 2 * Real.pi.cos ≤ S := by linarith [Real.cos_pi]
  obtain ⟨⟨b0, p0⟩, b1, p1⟩ := And.intro (h0 _ hπ) (h1 _ hπ)
  --> b0 : Bottom (hb Real.pi) L L (E0 Real.pi) (↑L * e + g0)
  --> p0 : -ρ0 ≤ E0 Real.pi - ↑L * e ∧ E0 Real.pi - ↑L * e ≤ ρ0
  --> b1 : Bottom (hb Real.pi) L (L + 1) (E1 Real.pi) (↑L * e + w + g1)
  --> p1 : -(ρ1 + (2 + 2 * Real.cos Real.pi)) ≤ E1 Real.pi - (↑L * e + w + 9 / 4 * (2 + 2 * Real.cos Real.pi)) ∧ E1 Real.pi - (↑L * e + w + 9 / 4 * (2 + 2 * Real.cos Real.pi)) ≤ ρ1 + (2 + 2 * Real.cos Real.pi)
  rw [Real.cos_pi] at p1
  --> p1 : -(ρ1 + (2 + 2 * -1)) ≤ E1 Real.pi - (↑L * e + w + 9 / 4 * (2 + 2 * -1)) ∧ E1 Real.pi - (↑L * e + w + 9 / 4 * (2 + 2 * -1)) ≤ ρ1 + (2 + 2 * -1)
  have ex (u : ℝ) (u0 : 0 ≤ u) (u1 : u ≤ 6 / 25) : ∃ k : ℝ, k.cos ≤ 0 ∧ L * k.sin ^ 2 = u ∧ 2 + 2 * k.cos ≤ S := by
    obtain ⟨k, hk, e : L * k.sin ^ 2 = u⟩ := intermediate_value_Icc' (f := fun k : ℝ => L * k.sin ^ 2) (half_le_self Real.pi_nonneg)
      (by fun_prop) (show u ∈ _ by simp [u0]; /-> ⊢ u ≤ ↑L -/ linarith only [u1, L1])
    --> h : ∀ (k : ℝ), 2 + 2 * Real.cos k ≤ S → Near (hb k) L e✝ w ρ0 ρ1 (2 + 2 * Real.cos k) ∧ Sectors (hb k) L e✝ w g0 g1
    --> hk✝ : 2 + 2 * Real.cos k✝ ≤ S;  hx : Level (hb k✝) L x
    --> h0 : ∀ (k : ℝ), 2 + 2 * Real.cos k ≤ S → Bottom (hb k) L L (E0 k) (↑L * e✝ + g0) ∧ -ρ0 ≤ E0 k - ↑L * e✝ ∧ E0 k - ↑L * e✝ ≤ ρ0
    --> h1 : ∀ (k : ℝ), 2 + 2 * Real.cos k ≤ S → Bottom (hb k) L (L + 1) (E1 k) (↑L * e✝ + w + g1) ∧ -(ρ1 + (2 + 2 * Real.cos k)) ≤ E1 k - (↑L * e✝ + w + 9 / 4 * (2 + 2 * Real.cos k)) ∧ E1 k - (↑L * e✝ + w + 9 / 4 * (2 + 2 * Real.cos k)) ≤ ρ1 + (2 + 2 * Real.cos k)
    --> b0 : Bottom (hb Real.pi) L L (E0 Real.pi) (↑L * e✝ + g0)
    --> p0 : -ρ0 ≤ E0 Real.pi - ↑L * e✝ ∧ E0 Real.pi - ↑L * e✝ ≤ ρ0
    --> b1 : Bottom (hb Real.pi) L (L + 1) (E1 Real.pi) (↑L * e✝ + w + g1)
    --> p1 : -(ρ1 + (2 + 2 * -1)) ≤ E1 Real.pi - (↑L * e✝ + w + 9 / 4 * (2 + 2 * -1)) ∧ E1 Real.pi - (↑L * e✝ + w + 9 / 4 * (2 + 2 * -1)) ≤ ρ1 + (2 + 2 * -1)
    --> hk : k ∈ Set.Icc (Real.pi / 2) Real.pi;  e : ↑L * Real.sin k ^ 2 = u
    have := Real.cos_nonpos_of_pi_div_two_le_of_le hk.1 (by linarith only [hk.1, hk.2])
    --> this : Real.cos k ≤ 0
    exact ⟨k, this, e, by linarith only [hn.1, e, u1, mul_le_mul_of_nonneg_right L1 (sq_nonneg k.sin), k.sin_sq,
      mul_le_mul_of_nonpos_right k.neg_one_le_cos this]⟩
  obtain ⟨j, j0, j1, j2⟩ := ex _ (by positivity) le_rfl
  --> j : ℝ;  j0 : Real.cos j ≤ 0;  j1 : ↑L * Real.sin j ^ 2 = 6 / 25;  j2 : 2 + 2 * Real.cos j ≤ S
  obtain ⟨c0, x0⟩ := Pt.expand hL b0 ⟨j, j0, rfl, (h0 j j2).1⟩ j1 (by constructor <;> linarith [(h0 j j2).2])
  --> c0 : ℝ
  --> x0 : ∀ (t E' : ℝ), ↑L * |t| ≤ 13 / 200 → Pt.Bt L L (↑L * e + g0) t E' → c0 * t ^ 2 ≤ E' - E0 Real.pi ∧ E' - E0 Real.pi ≤ (c0 + 17 / 50) * t ^ 2
  obtain ⟨c1, x1⟩ := Pt.expand hL b1 ⟨j, j0, rfl, (h1 j j2).1⟩ j1 (by constructor <;> linarith [(h1 j j2).2, j.neg_one_le_cos])
  --> c1 : ℝ
  --> x1 : ∀ (t E' : ℝ), ↑L * |t| ≤ 13 / 200 → Pt.Bt L (L + 1) (↑L * e + w + g1) t E' → c1 * t ^ 2 ≤ E' - E1 Real.pi ∧ E' - E1 Real.pi ≤ (c1 + 17 / 50) * t ^ 2
  have big (k : ℝ) (hk : 2 + 2 * k.cos ≤ S) (e : 13 / 200 ≤ L * |k.sin|) :
      E1 Real.pi - E0 Real.pi + 17 / 25 * k.sin ^ 2 < E1 k - E0 k := by
    have : ρ0 + ρ1 < 57 / 200 * |k.sin| ^ 2 :=
      lt_of_mul_lt_mul_right (by linarith only [hρ, pow_le_pow_left₀ (by positivity) e 2]) (sq_nonneg (L : ℝ))
    linarith only [this, sq_abs k.sin, k.sin_sq, sq_nonneg (1 + k.cos), (h0 k hk).2, (h1 k hk).2, p0, p1]
  have small (k : ℝ) (hk : 2 + 2 * k.cos ≤ S) (e) :=
    have : k.cos ≤ 0 := by linarith only [hn, hk]
    And.intro (x0 _ _ e ⟨k, this, rfl, (h0 k hk).1⟩) (x1 _ _ e ⟨k, this, rfl, (h1 k hk).1⟩)
  --> small : ∀ (k : ℝ), 2 + 2 * Real.cos k ≤ S → ↑L * |Real.sin k| ≤ 13 / 200 → (c0 * Real.sin k ^ 2 ≤ E0 k - E0 Real.pi ∧ E0 k - E0 Real.pi ≤ (c0 + 17 / 50) * Real.sin k ^ 2) ∧ c1 * Real.sin k ^ 2 ≤ E1 k - E1 Real.pi ∧ E1 k - E1 Real.pi ≤ (c1 + 17 / 50) * Real.sin k ^ 2
  refine ⟨_, le_trans ?_ ((h2 k hk).2 hx), (h2 _ hπ).1⟩
  --> ⊢ E1 Real.pi - E0 Real.pi ≤ E1 k - E0 k
  obtain e | e := le_total (13 / 200) (L * |k.sin|)
  --> h : ∀ (k : ℝ), 2 + 2 * Real.cos k ≤ S → Near (hb k) L e✝ w ρ0 ρ1 (2 + 2 * Real.cos k) ∧ Sectors (hb k) L e✝ w g0 g1
  --> h0 : ∀ (k : ℝ), 2 + 2 * Real.cos k ≤ S → Bottom (hb k) L L (E0 k) (↑L * e✝ + g0) ∧ -ρ0 ≤ E0 k - ↑L * e✝ ∧ E0 k - ↑L * e✝ ≤ ρ0
  --> h1 : ∀ (k : ℝ), 2 + 2 * Real.cos k ≤ S → Bottom (hb k) L (L + 1) (E1 k) (↑L * e✝ + w + g1) ∧ -(ρ1 + (2 + 2 * Real.cos k)) ≤ E1 k - (↑L * e✝ + w + 9 / 4 * (2 + 2 * Real.cos k)) ∧ E1 k - (↑L * e✝ + w + 9 / 4 * (2 + 2 * Real.cos k)) ≤ ρ1 + (2 + 2 * Real.cos k)
  --> b0 : Bottom (hb Real.pi) L L (E0 Real.pi) (↑L * e✝ + g0)
  --> p0 : -ρ0 ≤ E0 Real.pi - ↑L * e✝ ∧ E0 Real.pi - ↑L * e✝ ≤ ρ0
  --> b1 : Bottom (hb Real.pi) L (L + 1) (E1 Real.pi) (↑L * e✝ + w + g1)
  --> p1 : -(ρ1 + (2 + 2 * -1)) ≤ E1 Real.pi - (↑L * e✝ + w + 9 / 4 * (2 + 2 * -1)) ∧ E1 Real.pi - (↑L * e✝ + w + 9 / 4 * (2 + 2 * -1)) ≤ ρ1 + (2 + 2 * -1)
  --> x0 : ∀ (t E' : ℝ), ↑L * |t| ≤ 13 / 200 → Pt.Bt L L (↑L * e✝ + g0) t E' → …
  --> x1 : ∀ (t E' : ℝ), ↑L * |t| ≤ 13 / 200 → Pt.Bt L (L + 1) (↑L * e✝ + w + g1) t E' → …
  --> e : 13 / 200 ≤ ↑L * |Real.sin k|
  · linarith only [big k hk e, sq_nonneg k.sin]
  --> h : ∀ (k : ℝ), 2 + 2 * Real.cos k ≤ S → Near (hb k) L e✝ w ρ0 ρ1 (2 + 2 * Real.cos k) ∧ Sectors (hb k) L e✝ w g0 g1
  --> h0 : ∀ (k : ℝ), 2 + 2 * Real.cos k ≤ S → Bottom (hb k) L L (E0 k) (↑L * e✝ + g0) ∧ -ρ0 ≤ E0 k - ↑L * e✝ ∧ E0 k - ↑L * e✝ ≤ ρ0
  --> h1 : ∀ (k : ℝ), 2 + 2 * Real.cos k ≤ S → Bottom (hb k) L (L + 1) (E1 k) (↑L * e✝ + w + g1) ∧ -(ρ1 + (2 + 2 * Real.cos k)) ≤ E1 k - (↑L * e✝ + w + 9 / 4 * (2 + 2 * Real.cos k)) ∧ E1 k - (↑L * e✝ + w + 9 / 4 * (2 + 2 * Real.cos k)) ≤ ρ1 + (2 + 2 * Real.cos k)
  --> b0 : Bottom (hb Real.pi) L L (E0 Real.pi) (↑L * e✝ + g0)
  --> p0 : -ρ0 ≤ E0 Real.pi - ↑L * e✝ ∧ E0 Real.pi - ↑L * e✝ ≤ ρ0
  --> b1 : Bottom (hb Real.pi) L (L + 1) (E1 Real.pi) (↑L * e✝ + w + g1)
  --> p1 : -(ρ1 + (2 + 2 * -1)) ≤ E1 Real.pi - (↑L * e✝ + w + 9 / 4 * (2 + 2 * -1)) ∧ E1 Real.pi - (↑L * e✝ + w + 9 / 4 * (2 + 2 * -1)) ≤ ρ1 + (2 + 2 * -1)
  --> x0 : ∀ (t E' : ℝ), ↑L * |t| ≤ 13 / 200 → Pt.Bt L L (↑L * e✝ + g0) t E' → …
  --> x1 : ∀ (t E' : ℝ), ↑L * |t| ≤ 13 / 200 → Pt.Bt L (L + 1) (↑L * e✝ + w + g1) t E' → …
  --> e : ↑L * |Real.sin k| ≤ 13 / 200
  obtain ⟨i, -, i1, i2⟩ := ex ((13 / 200) ^ 2 / L) (by positivity) (by grw [← L1]; /-> ⊢ (13 / 200) ^ 2 / 600 ≤ 6 / 25 -/ norm_num)
  --> i : ℝ;  i1 : ↑L * Real.sin i ^ 2 = (13 / 200) ^ 2 / ↑L;  i2 : 2 + 2 * Real.cos i ≤ S
  have i3 : L * |i.sin| = 13 / 200 := by
    rw [← sq_eq_sq₀ (by positivity) (by positivity), mul_pow, sq_abs, sq, mul_assoc, i1, mul_div_cancel₀ _ (by positivity)]
  have : c0 + 17 / 50 < c1 := lt_of_mul_lt_mul_right (by linarith only [big i i2 i3.ge, small i i2 i3.le]) (sq_nonneg i.sin)
  linarith only [small k hk e, mul_le_mul_of_nonneg_right this.le (sq_nonneg k.sin)]

end Gap
end
end

section -- Gap.Top
/-! From the parts to `Upper` and `Lower` (helper7). -/

noncomputable section
namespace Gap

variable {L : ℕ} {b : Op 2} {e w ρ0 ρ1 δ g0 g1 lo hi S tiny x : ℝ}

/-- What the fine theory delivers. -/
def Sharp (b : Op 2) (L : ℕ) (e w ρ0 ρ1 δ : ℝ) : Prop :=
  ∃ x0 x1, Trial b L L (L * e) ρ0 x0 ∧ Trial b L (L + 1) (L * e + w) ρ1 x1 ∧ |x1 - x0 - w| ≤ δ

/-- The lowest level lies between `lo` and `hi`. -/
def Bracket (b : Op 2) (L : ℕ) (lo hi : ℝ) : Prop := ∃ x, IsLeast {x | Level b L x} x ∧ lo ≤ x ∧ x ≤ hi

theorem Crude.sectors {e' eUp γ Λ : ℝ} (h : Crude b L e' eUp γ Λ) (hn : L * e + g0 ≤ L * e' + γ ∧ L * e + w + g1 ≤ L * e' + Λ) :
    Sectors b L e w g0 g1 := ⟨⟨h.shift_gs, h.charge_gs⟩, h.second_vac.mono hn.1, h.second.mono hn.2⟩

theorem Sharp.bracket (h : Sharp b L e w ρ0 ρ1 δ) (hB : IsBond b) (hS : Sectors b L e w g0 g1)
    (hn : ρ0 < g0 ∧ ρ1 < g1 ∧ lo ≤ w - δ - ρ1 ^ 2 / (g1 - ρ1) ∧ w + δ + ρ0 ^ 2 / (g0 - ρ0) ≤ hi) : Bracket b L lo hi := by
  obtain ⟨_, _, t0, t1, h⟩ := h
  --> t0 : Trial b L L (↑L * e) ρ0 w✝¹;  t1 : Trial b L (L + 1) (↑L * e + w) ρ1 w✝;  h : |w✝ - w✝¹ - w| ≤ δ
  obtain ⟨_, b0, h0⟩ := t0.temple hB (by simpa using hS.vac) (sub_pos.2 hn.1)
  --> t0 : Trial b L L (↑L * e) ρ0 w✝²;  t1 : Trial b L (L + 1) (↑L * e + w) ρ1 w✝¹
  --> h : |w✝¹ - w✝² - w| ≤ δ;  b0 : Bottom b L L w✝ (↑L * e + ρ0 + (g0 - ρ0))
  --> h0 : w✝ ≤ w✝² ∧ w✝² - w✝ ≤ ρ0 ^ 2 / (g0 - ρ0)
  obtain ⟨_, b1, h1⟩ := t1.temple hB (by simpa using hS.mag) (sub_pos.2 hn.2.1)
  --> t0 : Trial b L L (↑L * e) ρ0 w✝³;  t1 : Trial b L (L + 1) (↑L * e + w) ρ1 w✝²
  --> h : |w✝² - w✝³ - w| ≤ δ;  b0 : Bottom b L L w✝¹ (↑L * e + ρ0 + (g0 - ρ0))
  --> h0 : w✝¹ ≤ w✝³ ∧ w✝³ - w✝¹ ≤ ρ0 ^ 2 / (g0 - ρ0)
  --> b1 : Bottom b L (L + 1) w✝ (↑L * e + w + ρ1 + (g1 - ρ1))
  --> h1 : w✝ ≤ w✝² ∧ w✝² - w✝ ≤ ρ1 ^ 2 / (g1 - ρ1)
  exact ⟨_, isLeast_level hS.gs hB b0 b1, by constructor <;> linarith only [hn.2.2, h0, h1, abs_le.1 h]⟩

theorem Bracket.upper (h : Bracket (hb Real.pi) L lo hi) (hF : ∀ k, FiniteSize (hb k) L tiny) (hn : hi ≤ 0.5752 ∧ hi + tiny ≤ x) :
    Upper x := upper_of_finiteSize hF (h.imp fun _ h => ⟨h.2.2, h.1.1⟩) hn.1 hn.2

/-- Use `near_pi` and `Cert.far`. -/
theorem Bracket.lower (h : Bracket (hb Real.pi) L lo hi) (hF : ∀ k, FiniteSize (hb k) L tiny)
    (near : ∀ k w : ℝ, 2 + 2 * k.cos ≤ S → Level (hb k) L w → ∃ y ≤ w, Level (hb Real.pi) L y)
    (far : ∀ k w : ℝ, S ≤ 2 + 2 * k.cos → Level (hb k) L w → 0.5752 ≤ w) (hn : x ≤ 0.5752 ∧ lo ≤ 0.5752 ∧ x + tiny ≤ lo) : Lower x := by
  obtain ⟨_, h, h1, -⟩ := h
  --> h : IsLeast {x | Level (hb Real.pi) L x} w✝;  h1 : lo ≤ w✝
  refine lower_of_finiteSize hF (fun k w hw => (le_total _ _).elim (fun e => hn.2.1.trans (far k w e hw)) fun e => ?_) hn.1 hn.2.2
  --> k w : ℝ;  hw : Level (hb k) L w;  e : 2 + 2 * Real.cos k ≤ S  ⊢ lo ≤ w
  exact (near k w e hw).elim fun y hy => h1.trans ((h.2 hy.2).trans hy.1)

end Gap
end
end

section -- Gap.FnVec
/-! From jets on a ring to two trial vectors (helper5). -/

noncomputable section
namespace Gap.Fn
open Matrix Tr Finset
open scoped Matrix.Norms.L2Operator NNReal InnerProductSpace
set_option maxHeartbeats 100000

variable {ι : Type} [Fintype ι] [DecidableEq ι]

variable {L : ℕ} {φ ψ : Jet →ₗ[ℝ] ℝ} {e w : ℝ}

theorem put_der (hL : Even L) (A : JT ι) (n) (h : n ≤ L) :
    put L n A (der ∘ prodw A) = ∑ x ∈ range n, rot L x (put L 1 A (der ∘ prodw A)) := by
    induction n with
    --> h : 0 ≤ L  ⊢ put L 0 A (⇑der ∘ prodw A) = ∑ x ∈ range 0, (rot L x) (put L 1 A (⇑der ∘ prodw A))
    | zero => ext1; /-> x✝ : Cfg L  ⊢ put L 0 A (⇑der ∘ prodw A) x✝ = (∑ x ∈ range 0, (rot L x) (put L 1 A (⇑der ∘ prodw A))) x✝ -/ simp [put, trv, wmul, prodw, show der (1 : JM ι) = 0 from der_cst 1]
    | succ n ih =>
      --> ih : n ≤ L → put L n A (⇑der ∘ prodw A) = ∑ x ∈ range n, (rot L x) (put L 1 A (⇑der ∘ prodw A))
      --> h : n + 1 ≤ L
      --> ⊢ put L (n + 1) A (⇑der ∘ prodw A) = ∑ x ∈ range (n + 1), (rot L x) (put L 1 A (⇑der ∘ prodw A))
      rw [sum_range_succ, ← ih (by omega), ← put_left hL h, ← put_right (n := n) 1]
      --> ⊢ put L (n + 1) A (⇑der ∘ prodw A) = put L (n + 1) A (wmul n (⇑der ∘ prodw A) (prodw A)) + put L (n + 1) A (wmul n (prodw A) (⇑der ∘ prodw A))
      nth_rw 1 [← wmul_prodw n]; ext1; /-> x✝ : Cfg L  ⊢ put L (n + 1) A (⇑der ∘ wmul n (prodw A) (prodw A)) x✝ = (… + …) x✝ -/ simp [put, trv, wmul, -wmul_prodw, add_mul]

theorem avg_resid (hL : Even L) (h2 : 2 ≤ L) (A X : JT ι) : avg L (put L 2 A (resid A X e w)) =
    avg L (put L 2 A (bnd (prodw A))) - (L * e) • trv L (prodw A) - w • trv L (der ∘ prodw A) := by
  have h1 := put_der hL A
  --> h1 : ∀ n ≤ L, put L n A (⇑der ∘ prodw A) = ∑ x ∈ range n, (rot L x) (put L 1 A (⇑der ∘ prodw A))
  have h3 : trv L (der ∘ prodw A) = put L L A (der ∘ prodw A) := by
    ext1; /-> x✝ : Cfg L  ⊢ trv L (⇑der ∘ prodw A) x✝ = put L L A (⇑der ∘ prodw A) x✝ -/ simp [put, trv, wmul, List.take_of_length_le, List.drop_of_length_le, prodw]
  have h4 : put L 2 A (wmul 1 X A) = put L 1 A X := by
    rw [← put_right (n := 1) 1]; /-> ⊢ put L 2 A (wmul 1 X A) = put L (1 + 1) A (wmul 1 X (prodw A)) -/ exact put_congr h2 fun | [_, _], _ => by simp [wmul, prodw]
  have h5 : put L 2 A (wmul 1 A X) = rot L 1 (put L 1 A X) := by
    rw [← put_left hL (by omega)]; /-> ⊢ put L 2 A (wmul 1 A X) = put L (1 + 1) A (wmul 1 (prodw A) X) -/ exact put_congr h2 fun | [_, _], _ => by simp [wmul, prodw]
  have : put L 2 A (resid A X e w) = put L 2 A (bnd (prodw A)) - e • put L 2 A (prodw A) - (w / 2) • put L 2 A (der ∘ prodw A) +
      put L 2 A (wmul 1 X A) - put L 2 A (wmul 1 A X) := by ext1; /-> x✝ : Cfg L  ⊢ put L 2 A (resid A X e w) x✝ = (… - put L 2 A (wmul 1 A X)) x✝ -/ simp [put, trv, wmul, resid, -wmul_prodw, add_mul, sub_mul]
  have h6 : avg L (trv L (prodw A)) = L • trv L (prodw A) := by simp only [avg, LinearMap.sum_apply, rot_prodw hL, sum_const, card_range]
  rw [this, h3, h4, h5, h1 _ h2, h1 L le_rfl, ← LinearMap.sum_apply (range L), ← avg]
  --> ⊢ (avg L) (put L 2 A (bnd (prodw A)) - e • put L 2 A (prodw A) - (w / 2) • ∑ x ∈ range 2, (rot L x) (put L 1 A (⇑der ∘ prodw A)) + put L 1 A X - (rot L 1) (put L 1 A X)) = … - w • (avg L) (put L 1 A (⇑der ∘ prodw A))
  simp only [map_add, map_sub, map_sum, LinearMap.map_smul_of_tower, avg_rot hL, put_prodw, h6, sum_const, card_range]
  --> ⊢ (avg L) (put L 2 A (bnd (prodw A))) - e • L • trv L (prodw A) - (w / 2) • 2 • … + (avg L) (put L 1 A X) - (avg L) (put L 1 A X) = (avg L) (put L 2 A (bnd (prodw A))) - (↑L * e) • trv L (prodw A) - w • (avg L) (put L 1 A (⇑der ∘ prodw A))
  module

def vecf (φ : Jet →ₗ[ℝ] ℝ) : RV L →ₗ[ℝ] Vec L := by refine ⟨⟨fun f => .toLp 2 fun w => φ (f w), ?_⟩, ?_⟩ <;> intros <;> ext <;> simp

@[simp] theorem vecf_apply (f : RV L) (w) : vecf φ f w = φ (f w) := rfl

theorem inner_vecf (f g : RV L) : (⟪vecf φ f, vecf ψ g⟫_ℂ).re = ∑ w, φ (f w) * ψ (g w) := by simp [inner_eq_sum]

theorem shift_vecf {z : ℝ} (h : ∀ j, φ (sh 1 j) = z * φ j) (f : RV L) : shift L ⊳ vecf φ f = (z : ℂ) • vecf φ (rot L 1 f) := by
  ext w
  --> w : Cfg L  ⊢ (shift L ⊳ (vecf φ) f).ofLp w = (↑z • (vecf φ) ((rot L 1) f)).ofLp w
  rw [← amp_coe, amp_shift_act]
  --> ⊢ amp ((vecf φ) f) (List.rotate (↑w) 1) = (↑z • (vecf φ) ((rot L 1) f)).ofLp w
  exact (amp_coe _ (crot L 1 w)).trans (by simp [rot_apply, ← Complex.ofReal_mul, ← h])

theorem ham_vecf (hL : Even L) (h2 : 2 ≤ L) (A X : JT ι) (φ : Jet →ₗ[ℝ] ℝ) (z d : ℝ)
    (h : z ≠ 0 ∧ (∀ j, φ (sh 1 j) = z * φ j) ∧ ∀ j, φ (der j) = d * φ j) : vecf φ (avg L (put L 2 A (resid A X e w))) =
      ham (hb 0) L ⊳ vecf φ (trv L (prodw A)) - ((L * e + d * w : ℝ) : ℂ) • vecf φ (trv L (prodw A)) := by
  have h1 (x) : emb L x (hb 0) ⊳ vecf φ (trv L (prodw A)) = vecf φ (rot L x (put L 2 A (bnd (prodw A)))) := by
    induction x with
    | zero =>
      --> ⊢ emb L 0 (hb 0) ⊳ (vecf φ) (trv L (prodw A)) = (vecf φ) ((rot L 0) (put L 2 A (bnd (prodw A))))
      have (T : JT ι) : vecf φ (trv L T) = vect L fun w => φ (jtr (T w)) := rfl
      refine ext_amp fun w hw => ?_
      --> w : Word;  hw : List.length w = L
      --> ⊢ amp (emb L 0 (hb 0) ⊳ (vecf φ) (trv L (prodw A))) w = amp ((vecf φ) ((rot L 0) (put L 2 A (bnd (prodw A))))) w
      obtain ⟨u, w, hu, -, rfl⟩ := exists_append 2 (L - 2) (w := w) (by omega)
      --> u : Word;  hu : List.length u = 2;  hw : List.length (u ++ w) = L  ⊢ amp … (u ++ w) = amp … (u ++ w)
      rw [amp_emb_zero_act _ _ hu]
      --> ⊢ ∑ t ∈ words 2, ker (hb 0) u t * amp ((vecf φ) (trv L (prodw A))) (t ++ w) = …
      obtain ⟨s, t, rfl⟩ := List.length_eq_two.1 hu
      --> s t : Fin 3;  hu : [s, t].length = 2;  hw : List.length ([s, t] ++ w) = L
      --> ⊢ ∑ t_1 ∈ words 2, ker (hb 0) [s, t] t_1 * amp ((vecf φ) (trv L (prodw A))) (t_1 ++ w) = amp … ([s, t] ++ w)
      simp at hw
      --> hw : List.length w + 1 + 1 = L
      simp [rot_zero, put, this, sum_words_two, hw, ker_hb, wmul, bnd_apply, Finset.sum_mul, prodw, mul_assoc]
    | succ x ih =>
      --> ih : emb L x (hb 0) ⊳ (vecf φ) (trv L (prodw A)) = (vecf φ) ((rot L x) (put L 2 A (bnd (prodw A))))
      --> ⊢ emb L (x + 1) (hb 0) ⊳ (vecf φ) (trv L (prodw A)) = (vecf φ) ((rot L (x + 1)) (put L 2 A (bnd (prodw A))))
      have := congr(shift L ⊳ $ih)
      --> this : shift L ⊳ emb L x (hb 0) ⊳ (vecf φ) (trv L (prodw A)) = shift L ⊳ (vecf φ) ((rot L x) (put L 2 A (bnd (prodw A))))
      rw [← mul_act, shift_mul_emb] at this
      --> this : (emb L (x + 1) (hb 0) * shift L) ⊳ (vecf φ) (trv L (prodw A)) = …
      simpa [mul_act, shift_vecf h.2.1, rot_prodw hL, rot_rot, add_comm 1, -Complex.coe_smul, h.1] using this
  have h3 (x : JM ι) : jtr (der x) = der (jtr x) := by apply jext <;> simp [jtr_apply]
  rw [avg_resid hL h2]; ext; simp [ham, sum_act, h1, avg, trv, h3, h.2.2]; /-> i✝ : Cfg L  ⊢ ∑ c ∈ range L, ↑(φ ((rot L c) (put L 2 A (bnd (prodw A))) i✝)) - ↑L * ↑e * ↑(φ (jtr (prodw A ↑i✝))) - ↑w * (↑d * ↑(φ (jtr (prodw A ↑i✝)))) = ∑ c ∈ range L, ↑(φ ((rot L c) (put L 2 A (bnd (prodw A))) i✝)) - (↑L * ↑e + ↑d * ↑w) * ↑(φ (jtr (prodw A ↑i✝))) -/ ring

def cmps : J (Jet →ₗ[ℝ] ℝ) := by
  refine ⟨⟨⟨J.c, ?_⟩, ?_⟩, fun g => ⟨⟨(·.t g), ?_⟩, ?_⟩, fun g => ⟨⟨(·.s g), ?_⟩, ?_⟩, ⟨⟨J.e, ?_⟩, ?_⟩⟩ <;> intros <;> rfl

@[simp] theorem cmps_apply (j) : cmps.c j = j.c ∧ cmps.e j = j.e ∧ ∀ g, cmps.t g j = j.t g ∧ cmps.s g j = j.s g :=
  ⟨rfl, rfl, fun _ => ⟨rfl, rfl⟩⟩

/-- `f` is `O` applied to the vacuum and the magnons. -/
structure Acts (A : Fin 3 → Mx ι) (B : Fin 3 → Fin 3 → Mx ι) (f : RV L) (O O' : Op L) : Prop where
  c : vecf cmps.c f = O ⊳ vacuum L A B
  t : ∀ g, vecf (cmps.t g) f = O' ⊳ magnon L A B g
  s : ∀ g, vecf (cmps.s g) f = 0
  e : vecf cmps.e f = 0
  herm : O'.IsHermitian
  comm : Commute (stot L Problem.raise) O'

theorem Acts.rip {A : Fin 3 → Mx ι} {B f g} {O O' P P' : Op L} (hf : Acts A B f O O') (hg : Acts A B g P P') (h : SU2 A B) (u) :
    rip u L f g = u ^ L * ⟨(⟪O ⊳ vacuum L A B, P ⊳ vacuum L A B⟫_ℂ).re, 3 * (⟪O' ⊳ magnon L A B 0, P' ⊳ magnon L A B 0⟫_ℂ).re⟩ := by
  have h1 (v) : (⟪O' ⊳ v, P' ⊳ v⟫_ℂ).re = ev (O' * P') v := by rw [inner_act_herm hf.herm, ev, mul_act]
  let I (φ ψ) := (⟪vecf φ f, vecf ψ g⟫_ℂ).re
  have : Fn.rip u L f g = u ^ L * evn (J.conv I cmps.flip cmps) := by
    rw [rip_apply]; congr 1; /-> ⊢ ∑ w, evn (star (f w) * g w) = evn (J.conv I cmps.flip cmps) -/ ext <;> simp [I, inner_vecf, sum_add_distrib, Fin.sum_univ_three]
  rw [this]; congr 1; ext <;> simp [I, hf.c, hf.t, hf.s, hf.e, hg.c, hg.t, hg.e, h1]
  --> ⊢ ∑ x, ev (O' * P') (magnon L A B x) = 3 * ev (O' * P') (magnon L A B 0)
  simp only [Fin.sum_univ_three, h.ev_eq (hf.comm.mul_right hg.comm) 1, h.ev_eq (hf.comm.mul_right hg.comm) 2]; /-> ⊢ ev (O' * P') (magnon L A B 0) + ev (O' * P') (magnon L A B 0) + ev (O' * P') (magnon L A B 0) = 3 * ev (O' * P') (magnon L A B 0) -/ ring

theorem ratio {U Λ n0 n1 y0 y1 τ : ℝ} {z : Du} (hτ : τ ≤ 1 / 2) (hz : z.c ≤ 1) (hy : -1 ≤ z.c ∨ 0 ≤ y0) (h1 : |U * n0 - 1| ≤ τ)
    (h2 : |U * (3 * n1) + Λ * U * n0| ≤ τ) (h3 : U * (y0 * n0) = z.c)
    (h4 : U * (3 * (y1 * n1)) + Λ * U * (y0 * n0) = z.e) : y0 ≤ z.c + 4 * τ ∧ |(y1 - y0) * (U * (3 * n1)) - z.e| ≤ 4 * τ := by
  have hy : |y0| ≤ 3 := by rw [abs_le] at *; /-> h1 : -τ ≤ U * n0 - 1 ∧ U * n0 - 1 ≤ τ;  h2 : -τ ≤ U * (3 * n1) + Λ * U * n0 ∧ U * (3 * n1) + Λ * U * n0 ≤ τ  ⊢ -3 ≤ y0 ∧ y0 ≤ 3 -/ constructor <;> by_contra! <;> cases hy <;> clear h2 h4 <;> nlinarith
  have h5 := mul_le_mul hy h1 (by simp) (by simp); have h6 := mul_le_mul hy h2 (by simp) (by simp)
  --> h5 : |y0| * |U * n0 - 1| ≤ 3 * τ;  h6 : |y0| * |U * (3 * n1) + Λ * U * n0| ≤ 3 * τ
  simp only [← abs_mul, abs_le] at h1 h5 h6 ⊢
  --> h1 : -τ ≤ U * n0 - 1 ∧ U * n0 - 1 ≤ τ;  h5 : -(3 * τ) ≤ y0 * (U * n0 - 1) ∧ y0 * (U * n0 - 1) ≤ 3 * τ
  --> h6 : -(3 * τ) ≤ y0 * (U * (3 * n1) + Λ * U * n0) ∧ y0 * (U * (3 * n1) + Λ * U * n0) ≤ 3 * τ
  --> ⊢ y0 ≤ z.c + 4 * τ ∧ -(4 * τ) ≤ (y1 - y0) * (U * (3 * n1)) - z.e ∧ (y1 - y0) * (U * (3 * n1)) - z.e ≤ 4 * τ
  and_intros <;> linarith

theorem temple_sqrt {m} {E g x y : ℝ} (h : Trial (hb Real.pi) L m E √y x) (h2 : Second (hb Real.pi) L m (E + g)) (y0 : 0 ≤ y) (y1 : y ≤ 1e-13)
    (hg : 0.5 ≤ g) : ∃ E', Bottom (hb Real.pi) L m E' (E + g) ∧ E' ≤ x ∧ x - E' ≤ 1e-6 ∧ ∀ c, 1 ≤ c * (g - 1e-6) → x - E' ≤ c * y := by
  have : √y ≤ 1e-6 := Real.sqrt_le_iff.2 ⟨by norm_num, by linarith⟩
  obtain ⟨E', h, h1, h2⟩ := h.temple (γ := g - √y) (isBond_hb _) (by simpa) (by linarith)
  --> E' : ℝ;  h : Bottom (hb Real.pi) L m E' (E + √y + (g - √y));  h1 : E' ≤ x
  --> h2 : x - E' ≤ √y ^ 2 / (g - √y)
  have g0 : 0 < g - 1e-6 := by linarith
  have (c) (hc : 1 ≤ c * (g - 1e-6)) : x - E' ≤ c * y := by grw [h2, Real.sq_sqrt y0, this, div_le_iff₀ g0]; /-> ⊢ y ≤ c * y * (g - 1e-6) -/ nlinarith only [hc, y0]
  exact ⟨E', by simpa using h, h1, by linarith [this 3 (by linarith)], this⟩

theorem small_moments {x0 x1 y0 y1 b m0 m2 v0 v2 t : ℝ} (t0 : 0 < t) (t1 : t ≤ 1e-8) (b1 : 1 ≤ b) (h0 : x0 ^ 2 ≤ y0) (h1 : x1 ^ 2 ≤ y1)
    (hm : |m0| ≤ t ^ 2) (hv : v0 ≤ t ^ 2 ∧ v2 ≤ t ^ 2) (e : |(x1 - x0) * b - m2| ≤ t ^ 3) (e0 : y0 ≤ v0 + m0 * m0 + t ^ 3)
    (e1 : (y1 - y0) * b ≤ v2 + 2 * (m0 * m2) + t ^ 3) :
    (y0 ≤ 1e-13 ∧ y1 ≤ 1e-13 ∧ y0 ≤ v0 + 2 * t ^ 3) ∧ |x1 - x0| ≤ 1e-6 ∧ (y1 - y0) * b ≤ v2 + 19 * t ^ 3 * b := by
  have p (n) := mul_le_mul_of_nonneg_left t1 (pow_pos t0 n).le
  --> p : ∀ (n : ℕ), t ^ n * t ≤ t ^ n * 1e-8
  have q {x a} (h : |x| ≤ a) : m0 * x ≤ t ^ 2 * a := by grw [le_abs_self (m0 * x), abs_mul, hm, h]
  have r {x y} (h : x ^ 2 ≤ y) : t * |x| ≤ t ^ 2 + y := by linarith [sq_nonneg (t - |x|), sq_abs x, sq_nonneg x, sq_nonneg t]
  have := pow_pos t0 2; have := pow_pos t0 3
  --> this✝ : 0 < t ^ 2;  this : 0 < t ^ 3
  replace e0 : y0 ≤ v0 + 2 * t ^ 3 := by linarith [q hm, p 3]
  have hx : t * |x1 - x0| ≤ 4 * t ^ 2 + y1 := by grw [abs_sub]; /-> ⊢ t * (|x1| + |x0|) ≤ 4 * t ^ 2 + y1 -/ linarith [r h0, r h1, p 2]
  have b0 := one_pos.trans_le b1
  --> b0 : 0 < b
  have hb := mul_le_mul_of_nonneg_left b1 this.le
  --> hb : t ^ 3 * 1 ≤ t ^ 3 * b
  replace e := q (x := m2) (a := |x1 - x0| * |b| + t ^ 3) (by grw [← e, ← abs_mul, ← abs_sub, sub_sub_cancel])
  --> e : m0 * m2 ≤ t ^ 2 * (|x1 - x0| * |b| + t ^ 3)
  rw [abs_of_pos b0] at e
  --> e : m0 * m2 ≤ t ^ 2 * (|x1 - x0| * b + t ^ 3)
  replace e1 : (y1 - y0) * b ≤ v2 + (11 * t ^ 3 + 2 * t * y1) * b := by linarith [mul_le_mul_of_nonneg_left hx (mul_pos t0 b0).le, p 3, p 4]
  have : y1 - y0 ≤ t ^ 2 + 11 * t ^ 3 + 2 * t * y1 := le_of_mul_le_mul_right (by linarith [mul_le_mul_of_nonneg_left b1 (sq_nonneg t)]) b0
  have : y1 ≤ 4 * t ^ 2 := by linarith [mul_le_mul_of_nonneg_left t1 ((sq_nonneg _).trans h1), p 2]
  exact ⟨by and_intros <;> linarith [p 1, p 2], le_of_mul_le_mul_left (by linarith [p 1]) t0, by grw [e1, this]; /-> ⊢ v2 + (11 * t ^ 3 + 2 * t * (4 * t ^ 2)) * b ≤ v2 + 19 * t ^ 3 * b -/ linarith⟩

/-- The bound `δ` is from above if `z = 1`, and from below if `z = -1`.  `c0` and `c1` weigh the variances, and `t` bounds the residuals crudely. -/
structure Res where
  (z g0 g1 c0 c1 ν δ t : ℚ) (o ε : ℚ≥0)

abbrev Res.Ok (r : Res) (L : ℕ) (τ : ℚ≥0) : Prop :=
  (r.z = 1 ∧ 1 ≤ r.c0 * (r.g0 - 1e-6) ∨ r.z = -1 ∧ 1 ≤ r.c1 * (r.g1 - 1e-6)) ∧ 0.5 ≤ r.g0 ∧ 0.5 ≤ r.g1 ∧ 0 ≤ r.c0 ∧ 0 ≤ r.c1 ∧ r.c0 + r.c1 ≤ 3 ∧
    0 < r.t ∧ r.t ≤ 1e-8 ∧ 4 * τ ≤ r.t ^ 3 ∧ 1 ≤ L * r.ν ∧ 0 ≤ r.δ

def Res.width (r : Res) (z : ℚ) : ℚ := if r.z = z then r.δ + 70 * r.t ^ 3 else 2e-6

theorem bracket_of_ring {A : Fin 3 → Mx ι} {B X u} {m v : Du} {τ : ℚ≥0} {r : Res}
    (h : letI Ψ := trv L (prodw (tens A B)); letI r := avg L (put L 2 (tens A B) (resid (tens A B) X e w))
      un (rip u L Ψ Ψ - 1) ≤ up ⟨τ, 0, 0, τ⟩ ∧ rip u L Ψ r = L * m ∧ rip u L r r = L * (v + L * (m * m))) (hS : SU2 A B) (hL : Even L) (h2 : 2 ≤ L)
    (hu : 0 < u.c) (hν : r.ν * 1.001 ≤ -(u.e / u.c) ∧ -(u.e / u.c) ≤ r.ν * 1.004) (hm : |L * m.c| ≤ r.t ^ 2) (hv : L * v.c ≤ r.t ^ 2 ∧ L * v.e ≤ r.t ^ 2)
    (main : r.z * m.e + r.c1 * v.e + (r.c0 + r.c1) * (1.005 * (L * r.ν)) * v.c ≤ r.ν * r.δ)
    (H : r.Ok L τ) (S : Sectors (hb Real.pi) L e w r.g0 r.g1) : Bracket (hb Real.pi) L (w - r.width (-1)) (w + r.width 1) := by
  have h0 (w) : (prodw (tens A B) w).e = 0 ∧ ∀ g, (prodw (tens A B) w).s g = 0 := by induction w <;> simp [prodw, tens, *]
  have a1 : Acts A B (trv L (prodw (tens A B))) 1 1 := by
    refine ⟨(one_act _).symm, fun _ => (one_act _).symm, fun _ => ?_, ?_, by simp, by simp⟩ <;> ext <;> simp [trv, jtr_apply, h0]
  have hv' := ham_vecf (e := e) (w := w) hL h2 (tens A B) X
  --> hv' : ∀ (φ : Jet →ₗ[ℝ] ℝ) (z d : ℝ), (z ≠ 0 ∧ (∀ (j : J ℝ), φ ((sh 1) j) = z * φ j) ∧ ∀ (j : J ℝ), φ (der j) = d * φ j) → (vecf φ) ((avg L) (put L 2 (tens A B) (resid (tens A B) X e w))) = ham (hb 0) L ⊳ (vecf φ) (trv L (prodw (tens A B))) - ↑(↑L * e + d * w) • (vecf φ) (trv L (prodw (tens A B)))
  have a2 : Acts A B (avg L (put L 2 (tens A B) (resid (tens A B) X e w))) (ham (hb 0) L - ((L * e : ℝ) : ℂ) • 1)
      (ham (hb 0) L - ((L * e + w : ℝ) : ℂ) • 1) := by
    refine ⟨(hv' _ 1 0 ?_).trans ?_, fun _ => (hv' _ (-1) 1 ?_).trans ?_, fun _ => (hv' _ (-1) (-1) ?_).trans ?_, (hv' _ 1 0 ?_).trans ?_,
      (ham_isHermitian (isBond_hb 0).herm L).sub ?_, (commute_raise L h2).sub_right (.smul_right (.one_right _) _)⟩ <;>
      simp [a1.c, a1.t, a1.s, a1.e, sub_act, IsHermitian]
  have s0 := shift_vecf (φ := cmps.c) (z := 1) (by simp) (trv L (prodw (tens A B)))
  --> s0 : shift L ⊳ (vecf cmps.c) (trv L (prodw (tens A B))) = ↑1 • (vecf cmps.c) ((rot L 1) (trv L (prodw (tens A B))))
  have s1 := shift_vecf (φ := cmps.t 0) (z := -1) (by simp) (trv L (prodw (tens A B)))
  --> s1 : shift L ⊳ (vecf (cmps.t 0)) (trv L (prodw (tens A B))) = ↑(-1) • (vecf (cmps.t 0)) ((rot L 1) (trv L (prodw (tens A B))))
  have hU (n : ℕ) : u ^ n = ⟨u.c ^ n, n * (u.e / u.c) * u.c ^ n⟩ := by
    induction n with | zero => ext <;> simp | succ n h => ext <;> simp [pow_succ, h]; /-> h : u ^ n = { c := u.c ^ n, e := ↑n * (u.e / u.c) * u.c ^ n }  ⊢ u.c ^ n * u.e + ↑n * (u.e / u.c) * u.c ^ n * u.c = (↑n + 1) * (u.e / u.c) * (u.c ^ n * u.c) -/ field
  obtain ⟨r1, r2, r3⟩ := h
  --> r1 : un (((rip u L) (trv L (prodw (tens A B)))) (trv L (prodw (tens A B))) - 1) ≤ up { c := τ, t := 0, s := 0, e := τ }
  --> r2 : ((rip u L) (trv L (prodw (tens A B)))) ((avg L) (put L 2 (tens A B) (resid (tens A B) X e w))) = ↑L * m
  --> r3 : ((rip u L) ((avg L) (put L 2 (tens A B) (resid (tens A B) X e w)))) ((avg L) (put L 2 (tens A B) (resid (tens A B) X e w))) = ↑L * (v + ↑L * (m * m))
  simp only [a1.rip a1 hS, a1.rip a2 hS, a2.rip a2 hS, rot_prodw hL, a1.c, a1.t, sub_act, smul_act, one_act, inner_self_eq,
    Complex.ofReal_re, hU] at r1 r2 r3 s0 s1
  --> r1 : un ({ c := u.c ^ L, e := ↑L * (u.e / u.c) * u.c ^ L } * { c := ‖vacuum L A B‖ ^ 2, e := 3 * ‖magnon L A B 0‖ ^ 2 } - 1) ≤ …
  --> r2 : { c := u.c ^ L, e := ↑L * (u.e / u.c) * u.c ^ L } * { c := (⟪vacuum L A B, ham (hb 0) L ⊳ vacuum L A B - ↑(↑L * e) • vacuum L A B⟫_ℂ).re, e := 3 * (⟪magnon L A B 0, ham (hb 0) L ⊳ magnon L A B 0 - ↑(↑L * e + w) • magnon L A B 0⟫_ℂ).re } = ↑L * m
  --> r3 : { c := u.c ^ L, e := ↑L * (u.e / u.c) * u.c ^ L } * { c := ‖ham (hb 0) L ⊳ vacuum L A B - ↑(↑L * e) • vacuum L A B‖ ^ 2, e := 3 * ‖ham (hb 0) L ⊳ magnon L A B 0 - ↑(↑L * e + w) • magnon L A B 0‖ ^ 2 } = ↑L * (v + ↑L * (m * m))
  --> s0 : shift L ⊳ vacuum L A B = ↑1 • vacuum L A B
  --> s1 : shift L ⊳ magnon L A B 0 = ↑(-1) • magnon L A B 0
  obtain ⟨q0, q1⟩ := hS.charge (L := L)
  --> q0 : HasCharge L (vacuum L A B);  q1 : HasCharge (L + 1) (magnon L A B 0)
  clear a1 a2 hv' h0 hU
  generalize vacuum L A B = Ψ, magnon L A B 0 = Φ, u.c ^ L = U at *
  --> Ψ Φ : Vec L;  U : ℝ
  --> r1 : un ({ c := U, e := ↑L * (u.e / u.c) * U } * { c := ‖Ψ‖ ^ 2, e := 3 * ‖Φ‖ ^ 2 } - 1) ≤ …
  --> r2 : { c := U, e := ↑L * (u.e / u.c) * U } * { c := (⟪Ψ, ham (hb 0) L ⊳ Ψ - ↑(↑L * e) • Ψ⟫_ℂ).re, e := 3 * (⟪Φ, ham (hb 0) L ⊳ Φ - ↑(↑L * e + w) • Φ⟫_ℂ).re } = ↑L * m
  --> r3 : { c := U, e := ↑L * (u.e / u.c) * U } * { c := ‖ham (hb 0) L ⊳ Ψ - ↑(↑L * e) • Ψ‖ ^ 2, e := 3 * ‖ham (hb 0) L ⊳ Φ - ↑(↑L * e + w) • Φ‖ ^ 2 } = ↑L * (v + ↑L * (m * m))
  --> s0 : shift L ⊳ Ψ = ↑1 • Ψ;  s1 : shift L ⊳ Φ = ↑(-1) • Φ;  q0 : HasCharge L Ψ
  --> q1 : HasCharge (L + 1) Φ
  simp only [Res.Ok, ← Rat.cast_le (K := ℝ), ← Rat.cast_lt (K := ℝ), ← Rat.cast_inj (α := ℝ)] at H
  --> H : (↑r.z = ↑1 ∧ ↑1 ≤ ↑(r.c0 * (r.g0 - 1e-6)) ∨ ↑r.z = ↑(-1) ∧ ↑1 ≤ ↑(r.c1 * (r.g1 - 1e-6))) ∧ ↑0.5 ≤ ↑r.g0 ∧ ↑0.5 ≤ ↑r.g1 ∧ ↑0 ≤ ↑r.c0 ∧ ↑0 ≤ ↑r.c1 ∧ ↑(r.c0 + r.c1) ≤ ↑3 ∧ ↑0 < ↑r.t ∧ ↑r.t ≤ ↑1e-8 ∧ ↑(4 * ↑τ) ≤ ↑(r.t ^ 3) ∧ ↑1 ≤ ↑(↑L * r.ν) ∧ ↑0 ≤ ↑r.δ
  push_cast at H
  --> H : (↑r.z = 1 ∧ 1 ≤ ↑r.c0 * (↑r.g0 - 1e-6) ∨ ↑r.z = -1 ∧ 1 ≤ ↑r.c1 * (↑r.g1 - 1e-6)) ∧ 0.5 ≤ ↑r.g0 ∧ 0.5 ≤ ↑r.g1 ∧ 0 ≤ ↑r.c0 ∧ 0 ≤ ↑r.c1 ∧ ↑r.c0 + ↑r.c1 ≤ 3 ∧ 0 < ↑r.t ∧ ↑r.t ≤ 1e-8 ∧ 4 * ↑τ ≤ ↑r.t ^ 3 ∧ 1 ≤ ↑L * ↑r.ν ∧ 0 ≤ ↑r.δ
  obtain ⟨hz, g0, g1, c0, c1, c3, t0, t1, hτ, Λ1, δ0⟩ := H
  --> hz : ↑r.z = 1 ∧ 1 ≤ ↑r.c0 * (↑r.g0 - 1e-6) ∨ ↑r.z = -1 ∧ 1 ≤ ↑r.c1 * (↑r.g1 - 1e-6);  g0 : 0.5 ≤ ↑r.g0
  --> g1 : 0.5 ≤ ↑r.g1;  c0 : 0 ≤ ↑r.c0;  c1 : 0 ≤ ↑r.c1;  c3 : ↑r.c0 + ↑r.c1 ≤ 3;  t0 : 0 < ↑r.t
  --> t1 : ↑r.t ≤ 1e-8;  hτ : 4 * ↑τ ≤ ↑r.t ^ 3;  Λ1 : 1 ≤ ↑L * ↑r.ν;  δ0 : 0 ≤ ↑r.δ
  have t2 := pow_le_pow_left₀ t0.le t1 2; have t3 := pow_le_pow_left₀ t0.le t1 3
  --> t2 : ↑r.t ^ 2 ≤ 1e-8 ^ 2;  t3 : ↑r.t ^ 3 ≤ 1e-8 ^ 3
  simp [un_le] at r1
  --> r1 : |U * ‖Ψ‖ ^ 2 - 1| ≤ ↑τ ∧ |U * (3 * ‖Φ‖ ^ 2) + ↑L * (u.e / u.c) * U * ‖Ψ‖ ^ 2| ≤ ↑τ
  have hn : L * r.ν ≤ U * (3 * ‖Φ‖ ^ 2) ∧ U * (3 * ‖Φ‖ ^ 2) ≤ 1.005 * (L * r.ν) := by
    simp only [abs_le] at r1
    --> r1 : (-↑τ ≤ U * ‖Ψ‖ ^ 2 - 1 ∧ U * ‖Ψ‖ ^ 2 - 1 ≤ ↑τ) ∧ -↑τ ≤ … ∧ U * (3 * ‖Φ‖ ^ 2) + ↑L * (u.e / u.c) * U * ‖Ψ‖ ^ 2 ≤ ↑τ
    have h1 := mul_le_mul_of_nonneg_left hν.1 L.cast_nonneg; have h2 := mul_le_mul_of_nonneg_left hν.2 L.cast_nonneg
    --> h1 : ↑L * (↑r.ν * 1.001) ≤ ↑L * -(u.e / u.c);  h2 : ↑L * -(u.e / u.c) ≤ ↑L * (↑r.ν * 1.004)
    have := mul_le_mul h1 (show 0.9999 ≤ U * ‖Ψ‖ ^ 2 by linarith) (by norm_num) (by linarith)
    --> this : ↑L * (↑r.ν * 1.001) * 0.9999 ≤ ↑L * -(u.e / u.c) * (U * ‖Ψ‖ ^ 2)
    have := mul_le_mul h2 (show U * ‖Ψ‖ ^ 2 ≤ 1.0001 by linarith) (by linarith) (by linarith)
    --> this : ↑L * -(u.e / u.c) * (U * ‖Ψ‖ ^ 2) ≤ ↑L * (↑r.ν * 1.004) * 1.0001
    constructor <;> linarith
  have n0 : Ψ ≠ 0 := by rintro rfl; rw [norm_zero, abs_le] at r1; /-> r2 : … * { c := (⟪0, ham (hb 0) L ⊳ 0 - ↑(↑L * e) • 0⟫_ℂ).re, e := … } = ↑L * m;  r3 : … * { c := ‖ham (hb 0) L ⊳ 0 - ↑(↑L * e) • 0‖ ^ 2, e := … } = ↑L * (v + ↑L * (m * m));  s0 : shift L ⊳ 0 = ↑1 • 0;  q0 : HasCharge L 0;  r1 : (-↑τ ≤ U * 0 ^ 2 - 1 ∧ U * 0 ^ 2 - 1 ≤ ↑τ) ∧ |U * (3 * ‖Φ‖ ^ 2) + ↑L * (u.e / u.c) * U * 0 ^ 2| ≤ ↑τ  ⊢ False -/ linarith
  have n1 : Φ ≠ 0 := by rintro rfl; simp at hn; /-> r2 : … * { c := …, e := 3 * (⟪0, ham (hb 0) L ⊳ 0 - ↑(↑L * e + w) • 0⟫_ℂ).re } = ↑L * m;  r3 : … * { c := …, e := 3 * ‖ham (hb 0) L ⊳ 0 - ↑(↑L * e + w) • 0‖ ^ 2 } = ↑L * (v + ↑L * (m * m));  s1 : shift L ⊳ 0 = ↑(-1) • 0;  q1 : HasCharge (L + 1) 0;  r1 : |U * ‖Ψ‖ ^ 2 - 1| ≤ ↑τ ∧ |U * (3 * ‖0‖ ^ 2) + ↑L * (u.e / u.c) * U * ‖Ψ‖ ^ 2| ≤ ↑τ;  hn : ↑L * ↑r.ν ≤ 0 ∧ 0 ≤ 1.005 * (↑L * ↑r.ν)  ⊢ False -/ linarith
  have key {Ψ : Vec L} (h : Ψ ≠ 0) (E : ℝ) : ∃ x y, x ^ 2 ≤ y ∧ (⟪Ψ, ham (hb 0) L ⊳ Ψ - (E : ℂ) • Ψ⟫_ℂ).re = x * ‖Ψ‖ ^ 2 ∧
      ‖ham (hb 0) L ⊳ Ψ - (E : ℂ) • Ψ‖ ^ 2 = y * ‖Ψ‖ ^ 2 ∧
      ∀ {m}, HasCharge m Ψ → shift L ⊳ Ψ = cis Real.pi ^ m • Ψ → Trial (hb Real.pi) L m E √y (x + E) := by
    have : ‖Ψ‖ ^ 2 ≠ 0 := by simpa
    refine ⟨_, _, ?_, (div_mul_cancel₀ _ this).symm, (div_mul_cancel₀ _ this).symm, fun q s => ?_⟩
    --> ⊢ ((⟪Ψ, ham (hb 0) L ⊳ Ψ - ↑E • Ψ⟫_ℂ).re / ‖Ψ‖ ^ 2) ^ 2 ≤ ‖ham (hb 0) L ⊳ Ψ - ↑E • Ψ‖ ^ 2 / ‖Ψ‖ ^ 2
    · grw [div_pow, ← sq_abs, Complex.abs_re_le_norm, norm_inner_le_norm]; /-> ⊢ (‖Ψ‖ * ‖ham (hb 0) L ⊳ Ψ - ↑E • Ψ‖) ^ 2 / (‖Ψ‖ ^ 2) ^ 2 ≤ ‖ham (hb 0) L ⊳ Ψ - ↑E • Ψ‖ ^ 2 / ‖Ψ‖ ^ 2 -/ exact le_of_eq (by field)
    --> q : HasCharge m✝ Ψ;  s : shift L ⊳ Ψ = cis Real.pi ^ m✝ • Ψ
    --> ⊢ Trial (hb Real.pi) L m✝ E (√(‖ham (hb 0) L ⊳ Ψ - ↑E • Ψ‖ ^ 2 / ‖Ψ‖ ^ 2)) (… / ‖Ψ‖ ^ 2 + E)
    convert trial_of_untwisted (by simp [hL]) s q h ?_ using 1
    --> ⊢ (⟪Ψ, ham (hb 0) L ⊳ Ψ - ↑E • Ψ⟫_ℂ).re / ‖Ψ‖ ^ 2 + E = ev (ham (hb 0) L) Ψ / ‖Ψ‖ ^ 2
    · rw [inner_sub_right, inner_smul_right, inner_self_eq, div_add' _ _ _ this]; congr 1; apply eq_sub_iff_add_eq.1; /-> ⊢ (⟪Ψ, ham (hb 0) L ⊳ Ψ⟫_ℂ - ↑E * ↑(‖Ψ‖ ^ 2)).re = ev (ham (hb 0) L) Ψ - E * ‖Ψ‖ ^ 2 -/ norm_cast
    --> ⊢ ‖ham (hb 0) L ⊳ Ψ - ↑E • Ψ‖ ≤ √(‖ham (hb 0) L ⊳ Ψ - ↑E • Ψ‖ ^ 2 / ‖Ψ‖ ^ 2) * ‖Ψ‖
    · simp [h]
  obtain ⟨x0, y0, p0, e0, f0, T0⟩ := key n0 (L * e)
  --> x0 y0 : ℝ;  p0 : x0 ^ 2 ≤ y0;  e0 : (⟪Ψ, ham (hb 0) L ⊳ Ψ - ↑(↑L * e) • Ψ⟫_ℂ).re = x0 * ‖Ψ‖ ^ 2
  --> f0 : ‖ham (hb 0) L ⊳ Ψ - ↑(↑L * e) • Ψ‖ ^ 2 = y0 * ‖Ψ‖ ^ 2
  --> T0 : ∀ {m : ℕ}, HasCharge m Ψ → shift L ⊳ Ψ = cis Real.pi ^ m • Ψ → Trial (hb Real.pi) L m (↑L * e) (√y0) (x0 + ↑L * e)
  obtain ⟨x1, y1, p1, e1, f1, T1⟩ := key n1 (L * e + w)
  --> x1 y1 : ℝ;  p1 : x1 ^ 2 ≤ y1;  e1 : (⟪Φ, ham (hb 0) L ⊳ Φ - ↑(↑L * e + w) • Φ⟫_ℂ).re = x1 * ‖Φ‖ ^ 2
  --> f1 : ‖ham (hb 0) L ⊳ Φ - ↑(↑L * e + w) • Φ‖ ^ 2 = y1 * ‖Φ‖ ^ 2
  --> T1 : ∀ {m : ℕ}, HasCharge m Φ → shift L ⊳ Φ = cis Real.pi ^ m • Φ → Trial (hb Real.pi) L m (↑L * e + w) (√y1) (x1 + (↑L * e + w))
  rw [e0, e1] at r2; rw [f0, f1] at r3
  --> r2 : { c := U, e := ↑L * (u.e / u.c) * U } * { c := x0 * ‖Ψ‖ ^ 2, e := 3 * (x1 * ‖Φ‖ ^ 2) } = ↑L * m
  --> r3 : … * { c := y0 * ‖Ψ‖ ^ 2, e := 3 * (y1 * ‖Φ‖ ^ 2) } = ↑L * (v + ↑L * (m * m))
  clear key e0 e1 f0 f1
  have pos := (sq_nonneg _).trans p0
  --> pos : 0 ≤ y0
  have m2 := pow_le_pow_left₀ (abs_nonneg _) (hm.trans t2) 2
  --> m2 : |↑L * m.c| ^ 2 ≤ (1e-8 ^ 2) ^ 2
  rw [sq_abs] at m2
  --> m2 : (↑L * m.c) ^ 2 ≤ (1e-8 ^ 2) ^ 2
  generalize e2 : L * m = z, e3 : L * (v + _) = z' at r2 r3
  --> z z' : Du;  e2 : ↑L * m = z;  e3 : ↑L * (v + ↑L * (m * m)) = z'
  --> r2 : { c := U, e := ↑L * (u.e / u.c) * U } * { c := x0 * ‖Ψ‖ ^ 2, e := 3 * (x1 * ‖Φ‖ ^ 2) } = z
  --> r3 : { c := U, e := ↑L * (u.e / u.c) * U } * { c := y0 * ‖Ψ‖ ^ 2, e := 3 * (y1 * ‖Φ‖ ^ 2) } = z'
  simp [Du.ext_iff] at r2 r3 e2 e3
  --> r2 : U * (x0 * ‖Ψ‖ ^ 2) = z.c ∧ U * (3 * (x1 * ‖Φ‖ ^ 2)) + ↑L * (u.e / u.c) * U * (x0 * ‖Ψ‖ ^ 2) = z.e
  --> r3 : U * (y0 * ‖Ψ‖ ^ 2) = z'.c ∧ U * (3 * (y1 * ‖Φ‖ ^ 2)) + ↑L * (u.e / u.c) * U * (y0 * ‖Ψ‖ ^ 2) = z'.e
  --> e2 : ↑L * m.c = z.c ∧ ↑L * m.e = z.e
  --> e3 : ↑L * (v.c + ↑L * (m.c * m.c)) = z'.c ∧ ↑L * (v.e + ↑L * (m.c * m.e + m.e * m.c)) = z'.e
  replace r2 := (ratio (by linarith) (by linarith [abs_le.1 hm]) (.inl (by linarith [abs_le.1 hm])) r1.1 r1.2 r2.1 r2.2).2.trans hτ
  --> r2 : |(x1 - x0) * (U * (3 * ‖Φ‖ ^ 2)) - z.e| ≤ ↑r.t ^ 3
  replace r3 := ratio (by linarith) (by linarith) (.inr pos) r1.1 r1.2 r3.1 r3.2
  --> r3 : y0 ≤ z'.c + 4 * ↑τ ∧ |(y1 - y0) * (U * (3 * ‖Φ‖ ^ 2)) - z'.e| ≤ 4 * ↑τ
  rw [← e2.2] at r2
  --> r2 : |(x1 - x0) * (U * (3 * ‖Φ‖ ^ 2)) - ↑L * m.e| ≤ ↑r.t ^ 3
  generalize U * (3 * _) = b at *
  --> b : ℝ;  r1 : |U * ‖Ψ‖ ^ 2 - 1| ≤ ↑τ ∧ |b + ↑L * (u.e / u.c) * U * ‖Ψ‖ ^ 2| ≤ ↑τ
  --> hn : ↑L * ↑r.ν ≤ b ∧ b ≤ 1.005 * (↑L * ↑r.ν);  r2 : |(x1 - x0) * b - ↑L * m.e| ≤ ↑r.t ^ 3
  --> r3 : y0 ≤ z'.c + 4 * ↑τ ∧ |(y1 - y0) * b - z'.e| ≤ 4 * ↑τ
  have b1 := Λ1.trans hn.1
  --> b1 : 1 ≤ b
  obtain ⟨hy, hx, h⟩ := small_moments t0 t1 b1 p0 p1 hm hv r2 (by linarith) (by linarith [abs_le.1 r3.2])
  --> hy : y0 ≤ 1e-13 ∧ y1 ≤ 1e-13 ∧ y0 ≤ ↑L * v.c + 2 * ↑r.t ^ 3;  hx : |x1 - x0| ≤ 1e-6
  --> h : (y1 - y0) * b ≤ ↑L * v.e + 19 * ↑r.t ^ 3 * b
  obtain ⟨E0, B0, a0, k0, l0⟩ := temple_sqrt (T0 q0 (by simp [s0, hL])) S.vac pos hy.1 g0
  --> E0 : ℝ;  B0 : Bottom (hb Real.pi) L L E0 (↑L * e + ↑r.g0);  a0 : E0 ≤ x0 + ↑L * e
  --> k0 : x0 + ↑L * e - E0 ≤ 1e-6;  l0 : ∀ (c : ℝ), 1 ≤ c * (↑r.g0 - 1e-6) → x0 + ↑L * e - E0 ≤ c * y0
  obtain ⟨E1, B1, a1, k1, l1⟩ := temple_sqrt (T1 q1 (by simp [s1, hL, pow_succ])) S.mag ((sq_nonneg _).trans p1) hy.2.1 g1
  --> E1 : ℝ;  B1 : Bottom (hb Real.pi) L (L + 1) E1 (↑L * e + w + ↑r.g1);  a1 : E1 ≤ x1 + (↑L * e + w)
  --> k1 : x1 + (↑L * e + w) - E1 ≤ 1e-6
  --> l1 : ∀ (c : ℝ), 1 ≤ c * (↑r.g1 - 1e-6) → x1 + (↑L * e + w) - E1 ≤ c * y1
  rw [abs_le] at hx r2
  --> r2 : -↑r.t ^ 3 ≤ (x1 - x0) * b - ↑L * m.e ∧ (x1 - x0) * b - ↑L * m.e ≤ ↑r.t ^ 3
  --> hx : -1e-6 ≤ x1 - x0 ∧ x1 - x0 ≤ 1e-6
  have : r.z * (x1 - x0) + r.c0 * y0 + r.c1 * y1 ≤ r.δ + 70 * r.t ^ 3 := by
    have b0 := one_pos.trans_le b1
    --> b0 : 0 < b
    have : r.z * ((x1 - x0) * b - L * m.e) ≤ r.t ^ 3 := by rcases hz with h | h <;> rw [h.1] <;> linarith only [r2]
    have h3 := mul_le_mul hy.2.2 hn.2 b0.le (pos.trans hy.2.2)
    --> h3 : y0 * b ≤ (↑L * v.c + 2 * ↑r.t ^ 3) * (1.005 * (↑L * ↑r.ν))
    refine le_of_mul_le_mul_right ?_ b0
    --> ⊢ (↑r.z * (x1 - x0) + ↑r.c0 * y0 + ↑r.c1 * y1) * b ≤ (↑r.δ + 70 * ↑r.t ^ 3) * b
    generalize (r.c0 : ℝ) = a, (r.c1 : ℝ) = c, (r.δ : ℝ) = δ, (r.t : ℝ) = t at *
    --> a c δ t : ℝ;  hm : |↑L * m.c| ≤ t ^ 2;  hv : ↑L * v.c ≤ t ^ 2 ∧ ↑L * v.e ≤ t ^ 2
    --> main : ↑r.z * m.e + c * v.e + (a + c) * (1.005 * (↑L * ↑r.ν)) * v.c ≤ ↑r.ν * δ
    --> hz : ↑r.z = 1 ∧ 1 ≤ a * (↑r.g0 - 1e-6) ∨ ↑r.z = -1 ∧ 1 ≤ c * (↑r.g1 - 1e-6);  c0 : 0 ≤ a;  c1 : 0 ≤ c
    --> c3 : a + c ≤ 3;  t0 : 0 < t;  t1 : t ≤ 1e-8;  hτ : 4 * ↑τ ≤ t ^ 3;  δ0 : 0 ≤ δ;  t2 : t ^ 2 ≤ 1e-8 ^ 2
    --> t3 : t ^ 3 ≤ 1e-8 ^ 3;  r2 : -t ^ 3 ≤ (x1 - x0) * b - ↑L * m.e ∧ (x1 - x0) * b - ↑L * m.e ≤ t ^ 3
    --> hy : y0 ≤ 1e-13 ∧ y1 ≤ 1e-13 ∧ y0 ≤ ↑L * v.c + 2 * t ^ 3
    --> h : (y1 - y0) * b ≤ ↑L * v.e + 19 * t ^ 3 * b;  this : ↑r.z * ((x1 - x0) * b - ↑L * m.e) ≤ t ^ 3
    --> h3 : y0 * b ≤ (↑L * v.c + 2 * t ^ 3) * (1.005 * (↑L * ↑r.ν))
    --> ⊢ (↑r.z * (x1 - x0) + a * y0 + c * y1) * b ≤ (δ + 70 * t ^ 3) * b
    linear_combination (L : ℝ) * main + this + c * h + (a + c) * h3 + (δ + 2.01 * (a + c) * t ^ 3) * hn.1 +
      t ^ 3 * (b1 + 21.01 * b * c3 + 19 * b * c0 + 5.97 * b0.le)
  refine ⟨_, isLeast_level S.gs (isBond_hb _) B0 B1, ?_⟩
  --> ⊢ w - ↑(r.width (-1)) ≤ E1 - E0 ∧ E1 - E0 ≤ w + ↑(r.width 1)
  simp only [Res.width, ← Rat.cast_inj (α := ℝ)]
  --> ⊢ w - ↑(if ↑r.z = ↑(-1) then r.δ + 70 * r.t ^ 3 else 2e-6) ≤ E1 - E0 ∧ E1 - E0 ≤ w + ↑(if ↑r.z = ↑1 then r.δ + 70 * r.t ^ 3 else 2e-6)
  rcases hz.imp (And.imp_right (l0 _)) (And.imp_right (l1 _)) with ⟨e, h⟩ | ⟨e, h⟩ <;> norm_num [e] at this ⊢ <;> constructor <;>
    linarith only [this, h, hx, a0, a1, k0, k1, mul_nonneg c0 pos, mul_nonneg c1 ((sq_nonneg _).trans p1)]

end Gap.Fn
end
end

section -- Gap.CoAlg
/-! The Hamiltonian applied to a two-site insertion (helper1; docs/corrector.md). -/

noncomputable section
namespace Gap.Co
open Matrix Tr Fn Finset
open scoped Matrix.Norms.L2Operator NNReal InnerProductSpace
set_option maxHeartbeats 100000

variable {ι : Type} [Fintype ι] [DecidableEq ι]

variable (L : ℕ) (e w : ℝ) (A X R χ κ τ : JT ι) (V : ℕ → JT ι) (c : ℕ → ℝ) (n : ℕ)

def bond0 : Module.End ℝ (RV L) :=
  .pi fun w => ∑ a, ∑ b, Problem.bond (w.1.headI, w.1.tail.headI) (a, b) • .proj ⟨(w.1.set 0 a).set 1 b, by simp⟩

/-- `H - L e - w ∂`, on invariant states. -/
def kop : Module.End ℝ (RV L) := (avg L).restrictScalars ℝ * bond0 L - (L * e) • 1 - w • (der.restrictScalars ℝ).compLeft _
def sym : Module.End ℝ (RV L) := (1 / 2 : ℝ) • (1 + refl L)

def leak : JT ι := bnd (wmul 1 A χ) + wmul 1 (X - e • A - (w / 2) • (der ∘ A)) χ
def rest : JT ι := resid A X e w - (bnd χ - e • χ - w • (der ∘ χ))
def pair (d : ℕ) : RV L := loop L (wmul 2 R (pad A d (wmul 2 χ (prodw A))))
def pairs : RV L := ∑ d ∈ range (L - 3), pair L A R χ d

def sand : JT ι := ∑ p ∈ antidiagonal n, pad A p.2 (wmul 2 R (V p.1))
def sand' : JT ι := ∑ p ∈ antidiagonal n, c p.1 • pad A p.1 (wmul 2 χ (prodw A))

variable {L e w A X R χ κ τ c n} {M : ℕ} {C Ci : Mx ι} {κ' T : JT ι}

theorem bond0_apply (f : RV L) (w) :
    bond0 L f w = ∑ a, ∑ b, Problem.bond (w.1.headI, w.1.tail.headI) (a, b) • f ⟨(w.1.set 0 a).set 1 b, by simp⟩ := by simp [bond0]
theorem kop_apply (f) : kop L e w f = avg L (bond0 L f) - (L * e) • f - w • (der ∘ f) := rfl
theorem sym_apply (f) : sym L f = (1 / 2 : ℝ) • (f + refl L f) := rfl

theorem mir_sand (hA : Mir 1 A A C) (hχ : Mir 2 χ χ C) (n) : Mir (n + 2) (sand' A χ c n) (sand A χ (c · • prodw A) n) C := mir_sum fun p hp => by
  --> ⊢ Mir (n + 2) (c p.1 • pad A p.1 (wmul 2 χ (prodw A))) (pad A p.2 (wmul 2 χ ((fun x => c x • prodw A) p.1))) C
  simpa only [pad, wmul_smul, add_comm 2, ← add_assoc, mem_antidiagonal.1 hp] using (mir_pad hA hχ p.1 p.2).smul (c p.1)

theorem mir_rest (h : Symm C A X) (hχ : Mir 2 χ χ C) (e w) : Mir 2 (rest e w A X χ) (rest e w A X χ) C :=
  (h.resid e w).sub (((mir_bnd (n := 0) hχ).sub (hχ.smul _)).sub ((mir_deriv hχ).smul _))

theorem sum_windows {G : Type} [AddCommMonoid G] (hn : n ≤ M) (f : ℕ → G) :
    ∑ p ∈ antidiagonal n, ∑ q ∈ antidiagonal p.1, f q.1 = ∑ p ∈ antidiagonal M, (n + 1 - p.1) • f p.1 := by
  simp only [Nat.sum_antidiagonal_eq_sum_range_succ_mk, ← Nat.card_Ico, ← sum_const]
  --> ⊢ ∑ x ∈ range n.succ, ∑ x ∈ range x.succ, f x = ∑ x ∈ range M.succ, ∑ x_1 ∈ Ico x (n + 1), f x
  exact sum_comm' (by simp only [mem_range, mem_Ico]; /-> ⊢ ∀ (x y : ℕ), x < n.succ ∧ y < x.succ ↔ (y ≤ x ∧ x < n + 1) ∧ y < M.succ -/ omega)

variable (hL : Even (M + 4))
include hL

theorem bond0_trv : bond0 (M + 4) (trv _ T) = trv _ (bnd T) ∧ rot _ 1 (bond0 (M + 4) (rot _ (M + 3) (trv _ T))) = trv _ (behind bnd 1 T) := by
  constructor <;> ext1 ⟨_ | ⟨r, _ | ⟨s, _ | ⟨t, v⟩⟩⟩, h⟩ <;> have := mem_words.1 h <;> simp at this <;>
    simp [bond0_apply, rot_apply, trv, crot, bnd_cons, behind, ← this, sh_even _ (show Even (1 + v.length) by grind)]

theorem loop_resid {m} (h : Ends A m T) (hm : m ≤ M + 2) : loop (M + 4) (bnd (pad A 2 T)) = loop _ (wmul 2 (resid A X e w) T) + e • loop _ T +
    loop _ (wmul 1 ((w / 2) • (der ∘ A) - X) (pad A 1 T)) + loop _ (wmul 1 ((w / 2) • (der ∘ A) + X) T) := by
  rw [← h.loop_pad (n := 2) hL, ← (h.mul (n := 1)).loop_pad (n := 1) hL, ← map_smul, ← map_add, ← map_add, ← map_add]
  --> ⊢ (loop (M + 4)) (bnd (pad A 2 T)) = (loop (M + 4)) (wmul 2 (resid A X e w) T + e • pad A 2 T + wmul 1 ((w / 2) • ⇑der ∘ A - X) (pad A 1 T) + pad A 1 (wmul 1 ((w / 2) • ⇑der ∘ A + X) T))
  exact loop_congr fun | _ :: _ :: _, _ => by simp [wmul, resid, bnd_cons, prodw, add_mul, sub_mul, mul_add, Finset.sum_mul, mul_assoc]; /-> head✝¹ head✝ : Fin 3;  tail✝ : List (Fin 3);  x✝ : (head✝¹ :: head✝ :: tail✝).length = M + 4  ⊢ (long) -/ module

theorem kop_prodw : kop (M + 4) e w (trv _ (prodw A)) = ins _ 2 A (resid A X e w) := by
  rw [kop_apply, (bond0_trv hL).1, ins, loop_apply, ← put, avg_resid hL (by simp)]
  --> ⊢ (avg (M + 4)) (trv (M + 4) (bnd (prodw A))) - (↑(M + 4) * e) • trv (M + 4) (prodw A) - w • ⇑der ∘ trv (M + 4) (prodw A) = (avg (M + 4)) (put (M + 4) 2 A (bnd (prodw A))) - (↑(M + 4) * e) • trv (M + 4) (prodw A) - w • trv (M + 4) (⇑der ∘ prodw A)
  congr 2
  --> ⊢ (avg (M + 4)) (trv (M + 4) (bnd (prodw A))) = (avg (M + 4)) (put (M + 4) 2 A (bnd (prodw A)))
  · rw [put, ← loop_apply, ← loop_apply]
    --> ⊢ (loop (M + 4)) (bnd (prodw A)) = (loop (M + 4)) (wmul 2 (bnd (prodw A)) (prodw A))
    exact loop_congr fun | _ :: _ :: _, _ => by simp [wmul, bnd_cons, prodw, Finset.sum_mul, mul_assoc]
  --> ⊢ ⇑der ∘ trv (M + 4) (prodw A) = trv (M + 4) (⇑der ∘ prodw A)
  · ext1; /-> x✝ : Cfg (M + 4)  ⊢ (⇑der ∘ trv (M + 4) (prodw A)) x✝ = trv (M + 4) (⇑der ∘ prodw A) x✝ -/ apply jext <;> simp [trv, jtr_apply]

theorem loop_der {m} (h : Ends A m T) (hm : n + m ≤ M + 4) :
    loop (M + 4) (wmul n (der ∘ prodw A) T) = ∑ d ∈ range n, loop _ (wmul 1 (der ∘ A) (pad A d T)) := by
  induction n with
  --> hm : 0 + m ≤ M + 4
  --> ⊢ (loop (M + 4)) (wmul 0 (⇑der ∘ prodw A) T) = ∑ d ∈ range 0, (loop (M + 4)) (wmul 1 (⇑der ∘ A) (pad A d T))
  | zero => exact (loop_congr (T := 0) (by simp [wmul, prodw, show der (1 : JM ι) = 0 from der_cst 1])).trans (map_zero _)
  | succ n ih =>
    --> ih : n + m ≤ M + 4 → (loop (M + 4)) (wmul n (⇑der ∘ prodw A) T) = ∑ d ∈ range n, (loop (M + 4)) (wmul 1 (⇑der ∘ A) (pad A d T))
    --> hm : n + 1 + m ≤ M + 4  ⊢ (loop (M + 4)) (wmul (n + 1) (⇑der ∘ prodw A) T) = ∑ d ∈ range (n + 1), …
    rw [sum_range_succ, ← ih (by omega), ← (h.mul (n := n)).loop_pad (n := 1) hL, ← map_add]
    --> ⊢ … = (loop (M + 4)) (pad A 1 (wmul n (⇑der ∘ prodw A) T) + wmul 1 (⇑der ∘ A) (pad A n T))
    exact loop_congr fun | _ :: _, _ => by simp [wmul, prodw, add_mul, mul_assoc, add_comm]

variable (hC : C * Ci = 1) (h : Symm C A X) (hχ : Mir 2 χ χ C)
include hC h hχ

theorem kop_ins : ins _ 2 A (resid A X e w) - kop (M + 4) e w (ins _ 2 A χ) + pairs _ A (resid A X e w) χ =
    ins _ 2 A (rest e w A X χ) - (2 : ℝ) • sym _ (ins _ 3 A (leak e w A X χ)) := by
  have h0 : Ends A 2 (wmul 2 χ (prodw A)) := ends_prodw.mul
  let F (U d) := loop (M + 4) (wmul 1 U (pad A d (wmul 2 χ (prodw A))))
  have h1 : avg _ (bond0 _ (ins (M + 4) 2 A χ)) =
      ∑ d ∈ range (M + 3), loop _ (bnd (pad A d (wmul 2 χ (prodw A)))) + loop _ (behind bnd 1 (wmul 2 χ (prodw A))) := by
    rw [ins, loop_apply]; nth_rw 2 [avg]
    --> ⊢ (avg (M + 4)) ((bond0 (M + 4)) ((∑ x ∈ range (M + 4), rot (M + 4) x) (trv (M + 4) (wmul 2 χ (prodw A))))) = …
    rw [LinearMap.sum_apply, map_sum, map_sum, sum_range_succ, ← avg_rot hL 1 (f := bond0 _ _), (bond0_trv hL).2]
    --> ⊢ ∑ x ∈ range (M + 3), (avg (M + 4)) ((bond0 (M + 4)) ((rot (M + 4) x) (trv (M + 4) (wmul 2 χ (prodw A))))) + (avg (M + 4)) (trv (M + 4) (behind bnd 1 (wmul 2 χ (prodw A)))) = …
    congr! 2 with d hd
    --> d : ℕ;  hd : d ∈ range (M + 3)
    --> ⊢ (avg (M + 4)) ((bond0 (M + 4)) ((rot (M + 4) d) (trv (M + 4) (wmul 2 χ (prodw A))))) = …
    rw [← h0.trv_pad hL (by rw [mem_range] at hd; omega), (bond0_trv hL).1, loop_apply]
  --> h1 : (avg (M + 4)) ((bond0 (M + 4)) (ins (M + 4) 2 A χ)) = ∑ d ∈ range (M + 3), (loop (M + 4)) (bnd (pad A d (wmul 2 χ (prodw A)))) + (loop (M + 4)) (behind bnd 1 (wmul 2 χ (prodw A)))
  have h2 := sum_congr rfl fun d (hd : d ∈ range (M + 1)) =>
    loop_resid (X := X) (e := e) (w := w) (T := pad A d _) hL h0.mul (by rw [mem_range] at hd; /-> d : ℕ;  hd : d < M + 1  ⊢ d + 2 ≤ M + 2 -/ omega)
  --> h2 : ∑ d ∈ range (M + 1), (loop (M + 4)) (bnd (pad A 2 (pad A d (wmul 2 χ (prodw A))))) = ∑ d ∈ range (M + 1), ((loop (M + 4)) (wmul 2 (resid A X e w) (pad A d (wmul 2 χ (prodw A)))) + e • (loop (M + 4)) (pad A d (wmul 2 χ (prodw A))) + (loop (M + 4)) (wmul 1 ((w / 2) • ⇑der ∘ A - X) (pad A 1 (pad A d (wmul 2 χ (prodw A))))) + (loop (M + 4)) (wmul 1 ((w / 2) • ⇑der ∘ A + X) (pad A d (wmul 2 χ (prodw A)))))
  have h3 := loop_der (n := M + 2) hL h0 (by omega)
  --> h3 : (loop (M + 4)) (wmul (M + 2) (⇑der ∘ prodw A) (wmul 2 χ (prodw A))) = ∑ d ∈ range (M + 2), (loop (M + 4)) (wmul 1 (⇑der ∘ A) (pad A d (wmul 2 χ (prodw A))))
  rw [loop_comm hL (by omega)] at h3
  --> h3 : (loop (M + 4)) (wmul 2 χ (⇑der ∘ prodw A)) = …
  have h4 (U) : ins _ 3 A (bnd (wmul 1 A χ) + wmul 1 U χ) = loop _ (bnd (pad A 1 (wmul 2 χ (prodw A)))) + F U 0 ∧
      ins _ 3 A (behind bnd 1 (wmul 2 χ A) + wmul 2 χ U) = loop _ (behind bnd 1 (wmul 2 χ (prodw A))) + F U (M + 1) ∧
      loop (M + 4) (bnd (wmul 2 χ (prodw A))) = ins _ 2 A (bnd χ) := by
    simp only [F]
    --> ⊢ … = … + (loop (M + 4)) (wmul 1 U (pad A 0 (wmul 2 χ (prodw A)))) ∧ … = … + (loop (M + 4)) (wmul 1 U (pad A (M + 1) (wmul 2 χ (prodw A)))) ∧ …
    rw [← wmul_assoc 1 (M + 1), loop_comm hL (n := 1 + (M + 1)) (by omega), ← map_add, ← map_add]
    --> ⊢ … = (loop (M + 4)) (bnd (pad A 1 (wmul 2 χ (prodw A))) + wmul 1 U (pad A 0 (wmul 2 χ (prodw A)))) ∧ … = (loop (M + 4)) (behind bnd 1 (wmul 2 χ (prodw A)) + wmul 2 χ (wmul 1 U (prodw A))) ∧ …
    and_intros <;> exact loop_congr fun | _ :: _ :: _ :: _, _ => by simp [wmul, prodw, behind, bnd_cons, add_mul, Finset.sum_mul, mul_assoc]
  --> h4 : ∀ (U : JT ι), ins (M + 4) 3 A (bnd (wmul 1 A χ) + wmul 1 U χ) = (loop (M + 4)) (bnd (pad A 1 (wmul 2 χ (prodw A)))) + F U 0 ∧ ins (M + 4) 3 A (behind bnd 1 (wmul 2 χ A) + wmul 2 χ U) = (loop (M + 4)) (behind bnd 1 (wmul 2 χ (prodw A))) + F U (M + 1) ∧ (loop (M + 4)) (bnd (wmul 2 χ (prodw A))) = ins (M + 4) 2 A (bnd χ)
  have h5 := refl_ins hL hC h.A (S' := leak e w A X χ) <| (mir_bnd (n := 1) (hχ.wmul h.A)).add <|
    hχ.wmul (((show Mir 1 ((-1 : ℝ) • X) X C by simpa using h.X.smul (-1)).sub (h.A.smul _)).sub ((mir_deriv h.A).smul _))
  --> h5 : (refl (M + 4)) (ins (M + 4) (1 + 2) A (leak e w A X χ)) = ins (M + 4) (1 + 2) A (behind bnd 1 (wmul 2 χ A) + wmul 2 χ (-1 • X - e • A - (w / 2) • ⇑der ∘ A))
  have h6 (d) (hd : d ≤ M + 1) : F A d = ins _ 2 A χ := by
    rw [ins, ← h0.loop_pad hL (n := d + 1), pad_add]; /-> ⊢ F A d = (loop (M + 4)) (pad A 1 (pad A d (wmul 2 χ (prodw A)))) -/ exact loop_left (by simp) fun | [_], _ => by simp [prodw]
  --> h6 : ∀ d ≤ M + 1, F A d = ins (M + 4) 2 A χ
  have h7 (U) := (sum_range_succ (F U) (M + 1)).symm.trans (sum_range_succ' ..)
  --> h7 : ∀ (U : JT ι), ∑ x ∈ range (M + 1), F U x + F U (M + 1) = ∑ k ∈ range (M + 1), F U (k + 1) + F U 0
  have h8 := congr($h2 + (w / 2) • $((h7 (der ∘ A)).symm) + $(h7 X) - w • $(h3.trans (sum_range_succ ..)) + e • ($(h6 0 (by simp)) + $(h6 _ le_rfl)))
  rw [sym_apply, h5, leak, (h4 _).1, (h4 _).2.1, kop_apply, h1, sum_range_succ', sum_range_succ', pad_zero, (h4 0).2.2, der_loop, der_wmul]
  simp only [F, ins, pairs, pair, rest, wmul_add, wmul_smul, ← pad_add, map_add, map_sub, map_smul, sum_add_distrib, sum_sub_distrib, ← smul_sum,
    sum_congr rfl fun d (hd : d ∈ range (M + 1)) => h0.loop_pad (n := d) hL (by rw [mem_range] at hd; omega), sum_const, card_range, Nat.reduceSubDiff] at h8 ⊢
  linear_combination (norm := module) -h8

theorem kop_corrected (hκ : Mir 2 κ' (κ + τ) C) : kop (M + 4) e w (trv _ (prodw A) - ins _ 2 A χ) = sym _ (ins _ 2 A (rest e w A X χ - (κ + τ + κ')) -
    (2 : ℝ) • ins _ 3 A (leak e w A X χ - (wmul 1 A κ + wmul 2 τ A))) - pairs _ A (resid A X e w) χ := by
  have h1 := refl_ins hL hC h.A (mir_rest h hχ e w)
  --> h1 : (refl (M + 4)) (ins (M + 4) 2 A (rest e w A X χ)) = ins (M + 4) 2 A (rest e w A X χ)
  have h2 := refl_ins hL hC h.A hκ
  --> h2 : (refl (M + 4)) (ins (M + 4) 2 A (κ + τ)) = ins (M + 4) 2 A κ'
  have h3 (f) : refl (M + 4) (refl _ f) = f := by
    ext1; /-> x✝ : Cfg (M + 4)  ⊢ (refl (M + 4)) ((refl (M + 4)) f) x✝ = f x✝ -/ apply jext <;> simp [refl_apply, crev, Function.comp_def, ← mul_assoc, mul_right_comm _ (sg _) (List.prod _), ← List.prod_map_mul]
  --> h3 : ∀ (f : RV (M + 4)), (refl (M + 4)) ((refl (M + 4)) f) = f
  have h4 : ins (M + 4) 3 A (wmul 1 A κ + wmul 2 τ A) = ins _ 2 A (κ + τ) := by
    rw [ins, ins, wmul_add (n := 2) |>.1, map_add, ← (ends_prodw.mul (n := 2)).loop_pad hL (n := 1), ← map_add]
    --> ⊢ (loop (M + 4)) (wmul 3 (wmul 1 A κ + wmul 2 τ A) (prodw A)) = (loop (M + 4)) (pad A 1 (wmul 2 κ (prodw A)) + wmul 2 τ (prodw A))
    exact loop_congr fun | _ :: _ :: _ :: _, _ => by simp [wmul, prodw, add_mul, mul_assoc]
  --> h4 : ins (M + 4) 3 A (wmul 1 A κ + wmul 2 τ A) = ins (M + 4) 2 A (κ + τ)
  rw [map_sub, kop_prodw hL, eq_sub_iff_add_eq, kop_ins hL hC h hχ]
  --> ⊢ ins (M + 4) 2 A (rest e w A X χ) - 2 • (sym (M + 4)) (ins (M + 4) 3 A (leak e w A X χ)) = …
  generalize κ + τ = y, wmul 1 A κ + _ = z at *
  --> y z : JT ι;  hκ : Mir 2 κ' y C;  h2 : (refl (M + 4)) (ins (M + 4) 2 A y) = ins (M + 4) 2 A κ'
  --> h4 : ins (M + 4) 3 A z = ins (M + 4) 2 A y
  --> ⊢ … = (sym (M + 4)) (ins (M + 4) 2 A (rest e w A X χ - (y + κ')) - 2 • ins (M + 4) 3 A (leak e w A X χ - z))
  simp only [ins, sym_apply, wmul_add, map_add, map_sub, map_smul] at h1 h2 h4 ⊢
  --> h1 : (refl (M + 4)) ((loop (M + 4)) (wmul 2 (rest e w A X χ) (prodw A))) = (loop (M + 4)) (wmul 2 (rest e w A X χ) (prodw A))
  --> h2 : (refl (M + 4)) ((loop (M + 4)) (wmul 2 y (prodw A))) = (loop (M + 4)) (wmul 2 κ' (prodw A))
  --> h4 : (loop (M + 4)) (wmul 3 z (prodw A)) = (loop (M + 4)) (wmul 2 y (prodw A))  ⊢ (long)
  rw [h1, h4, ← h2, h3]; module

/-- Every pair lies in a window of `n + 4` sites, in one order or the other. -/
theorem pairs_eq (hR : Mir 2 R R C) (hn : n ≤ M) (hc : ∀ d d', d + d' = M → (n + 1 - d : ℕ) * c d + (n + 1 - d' : ℕ) * c d' = 2) :
    pairs (M + 4) A R χ = sym _ (ins _ (n + 4) A (sand A R (sand' A χ c) n)) := by
  have h1 : ins (M + 4) (n + 4) A (sand A R (sand' A χ c) n) = ∑ p ∈ antidiagonal n, ∑ q ∈ antidiagonal p.1, c q.1 • pair _ A R χ q.1 := by
    simp only [ins, sand, sand', pad, wmul_sum, wmul_smul, map_sum, map_smul]
    --> ⊢ ∑ x ∈ HasAntidiagonal.antidiagonal n, ∑ x_1 ∈ HasAntidiagonal.antidiagonal x.1, c x_1.1 • (loop (M + 4)) (wmul (n + 4) (wmul x.2 (prodw A) (wmul 2 R (wmul x_1.1 (prodw A) (wmul 2 χ (prodw A))))) (prodw A)) = …
    congr! 3 with p hp q hq
    --> p : ℕ × ℕ;  hp : p ∈ HasAntidiagonal.antidiagonal n;  q : ℕ × ℕ
    --> hq : q ∈ HasAntidiagonal.antidiagonal p.1
    --> ⊢ (loop (M + 4)) (wmul (n + 4) (wmul p.2 (prodw A) (wmul 2 R (wmul q.1 (prodw A) (wmul 2 χ (prodw A))))) (prodw A)) = pair (M + 4) A R χ q.1
    rw [HasAntidiagonal.mem_antidiagonal] at hp hq
    --> hp : p.1 + p.2 = n;  hq : q.1 + q.2 = p.1
    rw [ends_prodw.mul.mul.mul.mul _ (by omega), ends_prodw.mul.mul.mul.loop_pad hL, pair]
  --> h1 : ins (M + 4) (n + 4) A (sand A R (sand' A χ c) n) = ∑ p ∈ HasAntidiagonal.antidiagonal n, ∑ q ∈ HasAntidiagonal.antidiagonal p.1, c q.1 • pair (M + 4) A R χ q.1
  have h3 (p) (hp : p ∈ antidiagonal M) : refl _ (pair (M + 4) A R χ p.2) = pair _ A R χ p.1 := by
    rw [HasAntidiagonal.mem_antidiagonal] at hp
    --> hp : p.1 + p.2 = M
    have := (hR.wmul (h.A.prodw p.1)).wmul (hχ.wmul (h.A.prodw p.2))
    --> this : Mir (2 + p.1 + (2 + p.2)) (wmul (2 + p.1) (wmul 2 R (prodw A)) (wmul 2 χ (prodw A))) (wmul (2 + p.2) (wmul p.2 (prodw A) χ) (wmul p.1 (prodw A) R)) C
    rw [show _ + _ + _ = M + 4 by omega, wmul_assoc, add_comm 2] at this
    --> this : Mir (M + 4) (wmul 2 R (wmul p.1 (prodw A) (wmul 2 χ (prodw A)))) (wmul (p.2 + 2) (wmul p.2 (prodw A) χ) (wmul p.1 (prodw A) R)) C
    rw [pair, pair, ← refl_loop hL hC this, ← loop_comm hL (n := p.1 + 2) (m := p.2 + 2) (by omega), wmul_assoc, wmul_assoc,
      ends_prodw.mul.mul.mul.loop_pad hL]
  --> h3 : ∀ p ∈ HasAntidiagonal.antidiagonal M, (refl (M + 4)) (pair (M + 4) A R χ p.2) = pair (M + 4) A R χ p.1
  rw [h1, sum_windows hn fun d => c d • pair _ A R χ d, sym_apply, map_sum]; nth_rw 2 [← Nat.sum_antidiagonal_swap]
  --> ⊢ pairs (M + 4) A R χ = (1 / 2) • (∑ p ∈ HasAntidiagonal.antidiagonal M, (n + 1 - p.1) • c p.1 • pair (M + 4) A R χ p.1 + ∑ p ∈ HasAntidiagonal.antidiagonal M, (refl (M + 4)) ((n + 1 - p.swap.1) • c p.swap.1 • pair (M + 4) A R χ p.swap.1))
  rw [← sum_add_distrib, smul_sum]
  --> ⊢ pairs (M + 4) A R χ = ∑ x ∈ HasAntidiagonal.antidiagonal M, (1 / 2) • ((n + 1 - x.1) • c x.1 • pair (M + 4) A R χ x.1 + (refl (M + 4)) ((n + 1 - x.swap.1) • c x.swap.1 • pair (M + 4) A R χ x.swap.1))
  refine (Nat.sum_antidiagonal_eq_sum_range_succ_mk (pair _ A R χ ·.1) M).symm.trans (sum_congr rfl fun p hp => ?_)
  --> p : ℕ × ℕ;  hp : p ∈ HasAntidiagonal.antidiagonal M
  --> ⊢ pair (M + 4) A R χ p.1 = (1 / 2) • ((n + 1 - p.1) • c p.1 • pair (M + 4) A R χ p.1 + (refl (M + 4)) ((n + 1 - p.swap.1) • c p.swap.1 • pair (M + 4) A R χ p.swap.1))
  rw [map_nsmul, map_smul, Prod.fst_swap, h3 p hp]
  --> ⊢ pair (M + 4) A R χ p.1 = (1 / 2) • (… + (n + 1 - p.2) • c p.2 • pair (M + 4) A R χ p.1)
  linear_combination (norm := module) (-hc _ _ (mem_antidiagonal.1 hp) / 2) • pair _ A R χ p.1

end Gap.Co
end
end

section -- Gap.VaPos
/-! Positivity and operator norms of terms, from one bound on a sum of squared Frobenius norms (helper6; docs/vacuum.md). -/

namespace Gap.Va
open Matrix Tr Fn
open scoped Matrix.Norms.L2Operator

def caps : ℕ → Ex → Ex
  | 0, a => a
  | k + 1, a => caps k (a.cap k)

/-- `∑ w, (a w)ᵀ * b w` -/
def dot (a b : Ex) : Ex := caps a.legs (a.tr.mul b)
def gram (a : Ex) : Ex := dot a a
def diff (a b : Ex) : Ex := a.add (b.smul (-1))
def lin (c : ℚ) (l : List (ℚ × Ex)) : Ex := l.foldr (fun t r => r.add (t.2.smul t.1)) (.smul c .one)

/-- The goal `n ‖a‖² ≤ c²`, for the matrices `a w` on top of each other. -/
def normLe (c n : ℚ) (a : Ex) : Ex := lin (c ^ 2) [(-n, gram a)]

/-- `S ≤ x`, because the polynomial with these roots is smaller on `S` than at `x`. -/
structure Filt where
  S : Ex
  (x w : ℚ)
  roots : List ℚ

def poly (S : Ex) (l : List ℚ) : Ex := l.foldr (fun r => (Ex.add (.smul (-r) .one) S).mul) .one
def fact (fs : List Filt) (i : ℕ) : Ex := fs[i]?.elim .one fun f => lin f.x [(-1, f.S)]

/-- A goal is within `ε` of `ε + ∑ q Wᵀ (fact i) W`, in the Schatten norm with the exponent `2 ^ (k + 1)`. -/
structure Sos where
  terms : List (ℚ × Ex × ℕ)
  (ε w : ℚ)
  k : ℕ

def Sos.err (s : Sos) (fs : List Filt) (T : Ex) : Ex :=
  lin s.ε ((-1, T) :: s.terms.map fun t => (t.1, dot t.2.1 ((fact fs t.2.2).mul t.2.1)))

structure Wit where
  filts : List Filt
  sos : List Sos

def sqs (l : List (ℚ × Ex)) : Claim := l.map fun t => (t.1, t.2, t.2)

namespace Wit
variable (w : Wit) (goals : List Ex) (more : List (ℚ × Ex))

def zero : List (ℚ × Ex) := w.filts.map fun f => (1, diff f.S f.S.tr)
def big : List (ℚ × Ex) := more ++ w.filts.map (fun f => (f.w, poly f.S f.roots)) ++
  (goals.zip w.sos).map fun s => (s.2.w, gram^[s.2.k] (s.2.err w.filts s.1))

/-- For `decide +kernel`. -/
abbrev Ok : Prop := goals.length ≤ w.sos.length ∧ (∀ t ∈ w.zero ++ w.big goals more, 0 ≤ t.1 ∧ t.2.legs = 0) ∧
  (∀ f ∈ w.filts, (∀ r ∈ f.roots, r ≤ f.x) ∧ 1 < f.w * (f.roots.map (f.x - ·)).prod ^ 2) ∧
  ∀ s ∈ w.sos, 0 ≤ s.ε ∧ 1 ≤ s.w * (s.ε ^ 2 ^ s.k) ^ 2 ∧ ∀ t ∈ s.terms, 0 ≤ t.1

end Wit

noncomputable section

variable {ι σ : Type} [Fintype ι] [DecidableEq ι] [Fintype σ] {S T : Mx ι} {c n : ℝ} {env : ℕ → Tn ι} (a b : Ex) (q : ℚ) (w : Word)

def Pos (S : Mx ι) : Prop := ∀ v, 0 ≤ v ⬝ᵥ S *ᵥ v

theorem dot_self (v : σ → ℝ) : v ⬝ᵥ v = l2 v ^ 2 := by rw [l2_sq]; /-> ⊢ v ⬝ᵥ v = ∑ s, v s ^ 2 -/ simp [dotProduct, sq]
theorem dot_conj (W : Matrix σ ι ℝ) (v u) : v ⬝ᵥ Wᵀ *ᵥ u = W *ᵥ v ⬝ᵥ u := by rw [dotProduct_mulVec, vecMul_transpose]
theorem pos_one : Pos (1 : Mx ι) := fun v => by simp [dot_self]
theorem Pos.add (h : Pos S) (h' : Pos T) (hc : 0 ≤ c) : Pos (S + c • T) := fun v => by
  --> ⊢ 0 ≤ v ⬝ᵥ (S + c • T) *ᵥ v
  simpa [add_mulVec, smul_mulVec] using add_nonneg (h v) (mul_nonneg hc (h' v))
theorem Pos.conj {α : Type} (h : Pos S) (s : Finset α) (W : α → Mx ι) : Pos (∑ i ∈ s, (W i)ᵀ * (S * W i)) := fun v => by
  --> ⊢ 0 ≤ v ⬝ᵥ (∑ i ∈ s, (W i)ᵀ * (S * W i)) *ᵥ v
  simpa only [sum_mulVec, dotProduct_sum, ← mulVec_mulVec, dot_conj] using Finset.sum_nonneg fun i _ => h _
theorem Pos.near (h : Pos S) (hT : ‖c • 1 + S - T‖ ≤ c) : Pos T := fun v => by
  --> ⊢ 0 ≤ v ⬝ᵥ T *ᵥ v
  have : v ⬝ᵥ (c • 1 + S - T) *ᵥ v ≤ _ := sum_mul_le_l2 ..
  --> this : v ⬝ᵥ (c • 1 + S - T) *ᵥ v ≤ l2 v * l2 ((c • 1 + S - T) *ᵥ v)
  grw [l2_mulVec_le, hT] at this <;> try simp
  --> this : v ⬝ᵥ (c • 1 + S - T) *ᵥ v ≤ l2 v * (c * l2 v)
  simp [sub_mulVec, add_mulVec, smul_mulVec, dot_self] at this
  --> this : c * l2 v ^ 2 + v ⬝ᵥ S *ᵥ v ≤ l2 v * (c * l2 v) + v ⬝ᵥ T *ᵥ v
  linarith [h v]

theorem Pos.norm_le {W : Matrix σ ι ℝ} (h : Pos (c ^ 2 • 1 - n • (Wᵀ * W + S))) (hS : Pos S) (hn : 0 < n) : ‖W‖ ^ 2 ≤ c ^ 2 / n := by
  refine (Real.le_sqrt (norm_nonneg _) (by positivity)).1 <| norm_le_of_l2 (by positivity) fun v =>
    le_of_sq_le_sq ?_ (mul_nonneg (by positivity) (by simp))
  --> v : ι → ℝ  ⊢ l2 (W *ᵥ v) ^ 2 ≤ (√(c ^ 2 / n) * l2 v) ^ 2
  rw [mul_pow, Real.sq_sqrt (by positivity), div_mul_eq_mul_div, le_div_iff₀' hn]
  --> ⊢ n * l2 (W *ᵥ v) ^ 2 ≤ c ^ 2 * l2 v ^ 2
  simpa [sub_add_eq_sub_sub, sub_mulVec, smul_mulVec, ← mulVec_mulVec, dot_conj, dot_self] using h.add hS hn.le v

theorem pos_of_eigen (hS : Sᵀ = S) (h : ∀ (x : ℝ) v, S *ᵥ v = x • v → l2 v = 1 → 0 ≤ x) : Pos S :=
  have hS : S.IsHermitian := hS
  (hS.posSemidef_iff_eigenvalues_nonneg.2 fun i =>
    h _ _ (hS.mulVec_eigenvectorBasis i) ((l2_eq_norm _).trans (hS.eigenvectorBasis.orthonormal.1 i))).dotProduct_mulVec_nonneg

theorem behind_eq (f : Tn ι → Tn ι) (U : Tn ι) (u : Word) : behind f u.length U (u ++ w) = f (fun v => U (u ++ v)) w := by
  induction u generalizing U <;> simp [behind, *]

theorem eval_caps (k) : (caps k a).eval env [] = ∑ w ∈ words k, (w.map sg).prod • a.eval env (w.reverse.map Fin.rev ++ w) := by
  induction k generalizing a with
  --> ⊢ Ex.eval env (caps 0 a) [] = ∑ w ∈ words 0, …
  | zero => simp [caps]
  | succ k ih =>
    --> ih : ∀ (a : Ex), Ex.eval env (caps k a) [] = ∑ w ∈ words k, (List.map sg w).prod • Ex.eval env a (List.map Fin.rev (List.reverse w) ++ w)
    --> ⊢ Ex.eval env (caps (k + 1) a) [] = ∑ w ∈ words (k + 1), …
    rw [caps, ih, sum_words_succ, Finset.sum_comm]
    --> ⊢ ∑ w ∈ words k, (List.map sg w).prod • Ex.eval env (Ex.cap k a) … = ∑ y ∈ words k, ∑ x, (List.map sg (x :: y)).prod • Ex.eval env a (List.map Fin.rev (x :: y).reverse ++ x :: y)
    refine sum_words_congr fun w hw => ?_
    --> w : Word;  hw : List.length w = k
    --> ⊢ … = ∑ x, (List.map sg (x :: w)).prod • Ex.eval env a (List.map Fin.rev (x :: w).reverse ++ x :: w)
    rw [Ex.eval, show k = (w.reverse.map Fin.rev).length by simp [hw], behind_eq]
    --> ⊢ (List.map sg w).prod • cap0 (fun v => Ex.eval env a (List.map Fin.rev (List.reverse w) ++ v)) w = …
    simp [cap0, Finset.smul_sum, smul_smul, mul_comm]

theorem eval_dot : (dot a b).eval env [] = ∑ w ∈ words a.legs, (a.eval env w)ᵀ * b.eval env w :=
  (eval_caps ..).trans <| sum_words_congr fun w hw => by
    --> ⊢ (List.map sg w).prod • Ex.eval env (a.tr.mul b) (List.map Fin.rev (List.reverse w) ++ w) = (Ex.eval env a w)ᵀ * Ex.eval env b w
    have (s : Fin 3) : sg s * sg s.rev = 1 := by fin_cases s <;> simp [sg]
    simp [Ex.eval, Ex.legs, tmul, hw, ttr, smul_smul, Function.comp_def, ← List.prod_map_mul, this]

theorem eval_gram : (gram a).eval env [] = ∑ w ∈ words a.legs, (a.eval env w)ᵀ * a.eval env w := eval_dot a a
theorem eval_diff : (diff a b).eval env w = a.eval env w - b.eval env w := by simp [diff, Ex.eval, sub_eq_add_neg]

theorem eval_lin (l) : (lin q l).eval env w = (q : ℝ) • 1 + (l.map fun t => (t.1 : ℝ) • t.2.eval env w).sum := by
  induction l <;> simp_all [lin, Ex.eval]; /-> head✝ : ℚ × Ex;  tail_ih✝ : Ex.eval env (List.foldr (fun t r => r.add (Ex.smul t.1 t.2)) (Ex.smul q Ex.one) tail✝) w = ↑q • 1 + (List.map (fun t => ↑t.1 • Ex.eval env t.2 w) tail✝).sum  ⊢ ↑q • 1 + (List.map (fun t => ↑t.1 • Ex.eval env t.2 w) tail✝).sum + ↑head✝.1 • Ex.eval env head✝.2 w = ↑q • 1 + (↑head✝.1 • Ex.eval env head✝.2 w + (List.map (fun t => ↑t.1 • Ex.eval env t.2 w) tail✝).sum) -/ abel

theorem norm_gram (h : a.legs = 0) (k) : ‖(gram^[k] a).eval env []‖ = ‖a.eval env []‖ ^ 2 ^ k := by
  induction k generalizing a with
  --> ⊢ ‖Ex.eval env (gram^[0] a) []‖ = ‖Ex.eval env a []‖ ^ 2 ^ 0
  | zero => simp
  | succ k ih =>
    --> ih : ∀ (a : Ex), a.legs = 0 → ‖Ex.eval env (gram^[k] a) []‖ = ‖Ex.eval env a []‖ ^ 2 ^ k
    --> ⊢ ‖Ex.eval env (gram^[k + 1] a) []‖ = ‖Ex.eval env a []‖ ^ 2 ^ (k + 1)
    rw [Nat.iterate, ih _ (by simp [gram, dot, h, caps, Ex.legs]), pow_succ', pow_mul, sq, ← l2_opNorm_conjTranspose_mul_self]
    --> ⊢ ‖Ex.eval env (gram a) []‖ ^ 2 ^ k = ‖(Ex.eval env a [])ᴴ * Ex.eval env a []‖ ^ 2 ^ k
    simp [eval_gram, h]

theorem sqs_le {l : List (ℚ × Ex)} (h0 : ∀ t ∈ l, 0 ≤ t.1 ∧ t.2.legs = 0) :
    0 ≤ (sqs l).val env ∧ ∀ t ∈ l, t.1 * fro (t.2.eval env []) ^ 2 ≤ (sqs l).val env := by
  rw [Claim.val, sqs, List.map_map, List.map_congr_left (g := fun t => t.1 * fro (t.2.eval env []) ^ 2) fun t h => by simp [h0 t h, ip, fro_sq, ← sq]]
  --> ⊢ 0 ≤ (List.map (fun t => ↑t.1 * fro (Ex.eval env t.2 []) ^ 2) l).sum ∧ ∀ t ∈ l, ↑t.1 * fro (Ex.eval env t.2 []) ^ 2 ≤ (List.map (fun t => ↑t.1 * fro (Ex.eval env t.2 []) ^ 2) l).sum
  refine ⟨List.sum_nonneg ?a, fun t h => List.single_le_sum ?a _ (List.mem_map_of_mem h)⟩
  --> ⊢ ∀ x ∈ List.map (fun t => ↑t.1 * fro (Ex.eval env t.2 []) ^ 2) l, 0 ≤ x
  exact List.forall_mem_map.2 fun t h => by have := (h0 t h).1; /-> t : ℚ × Ex;  h : t ∈ l;  this : 0 ≤ t.1  ⊢ 0 ≤ ↑t.1 * fro (Ex.eval env t.2 []) ^ 2 -/ positivity

theorem Filt.pos {f : Filt} (hS : (f.S.eval env [])ᵀ = f.S.eval env []) (h1 : ∀ r ∈ f.roots, r ≤ f.x)
    (h2 : 1 < f.w * (f.roots.map (f.x - ·)).prod ^ 2) (h : f.w * fro ((poly f.S f.roots).eval env []) ^ 2 ≤ 1) :
    Pos ((lin f.x [(-1, f.S)]).eval env []) := pos_of_eigen (by simp [eval_lin, hS]) fun x v hv v1 => not_lt.1 fun x0 => by
  --> ⊢ False
  have w0 := pos_of_mul_pos_left (one_pos.trans h2) (sq_nonneg _)
  --> w0 : 0 < f.w
  replace hv : f.S.eval env [] *ᵥ v = (f.x - x) • v := by simp [sub_smul, ← hv, eval_lin, add_mulVec, smul_mulVec, neg_mulVec]
  obtain ⟨y, p0, hy, e⟩ : ∃ y : ℝ, 0 ≤ (f.roots.map (f.x - ·)).prod ∧ (f.roots.map (f.x - ·)).prod ≤ y ∧
      (poly f.S f.roots).eval env [] *ᵥ v = y • v := by
    generalize f.roots = l at h1
    --> l : List ℚ;  h1 : ∀ r ∈ l, r ≤ f.x
    --> ⊢ ∃ y, 0 ≤ (List.map (fun x => f.x - x) l).prod ∧ ↑(List.map (fun x => f.x - x) l).prod ≤ y ∧ Ex.eval env (poly f.S l) [] *ᵥ v = y • v
    induction l with
    --> h1 : ∀ r ∈ [], r ≤ f.x
    --> ⊢ ∃ y, 0 ≤ (List.map (fun x => f.x - x) []).prod ∧ ↑(List.map (fun x => f.x - x) []).prod ≤ y ∧ Ex.eval env (poly f.S []) [] *ᵥ v = y • v
    | nil => exact ⟨1, by simp [poly, Ex.eval]⟩
    | cons r l ih =>
      --> r : ℚ
      --> ih : (∀ r ∈ l, r ≤ f.x) → ∃ y, 0 ≤ (List.map (fun x => f.x - x) l).prod ∧ ↑(List.map (fun x => f.x - x) l).prod ≤ y ∧ Ex.eval env (poly f.S l) [] *ᵥ v = y • v
      --> h1 : ∀ r_1 ∈ r :: l, r_1 ≤ f.x
      --> ⊢ ∃ y, 0 ≤ (List.map (fun x => f.x - x) (r :: l)).prod ∧ ↑(List.map (fun x => f.x - x) (r :: l)).prod ≤ y ∧ Ex.eval env (poly f.S (r :: l)) [] *ᵥ v = y • v
      obtain ⟨r0, h1⟩ := List.forall_mem_cons.1 h1
      --> r0 : r ≤ f.x;  h1 : ∀ x ∈ l, x ≤ f.x
      obtain ⟨y, p0, hy, e⟩ := ih h1
      --> y : ℝ;  p0 : 0 ≤ (List.map (fun x => f.x - x) l).prod;  hy : ↑(List.map (fun x => f.x - x) l).prod ≤ y
      --> e : Ex.eval env (poly f.S l) [] *ᵥ v = y • v
      replace r0 := sub_nonneg.2 r0
      --> r0 : 0 ≤ f.x - r
      refine ⟨(↑(f.x - r) - x) * y, mul_nonneg r0 p0, ?_, ?_⟩
      --> ⊢ ↑(List.map (fun x => f.x - x) (r :: l)).prod ≤ (↑(f.x - r) - x) * y
      · rw [List.map_cons, List.prod_cons, Rat.cast_mul]
        --> ⊢ ↑(f.x - r) * ↑(List.map (fun x => f.x - x) l).prod ≤ (↑(f.x - r) - x) * y
        exact mul_le_mul_of_nonneg (by linarith) hy (mod_cast r0) (le_trans (mod_cast p0) hy)
      --> ⊢ Ex.eval env (poly f.S (r :: l)) [] *ᵥ v = ((↑(f.x - r) - x) * y) • v
      · rw [poly] at e
        --> e : Ex.eval env (List.foldr (fun r => ((Ex.smul (-r) Ex.one).add f.S).mul) Ex.one l) [] *ᵥ v = y • v
        simp [poly, Ex.eval, tmul, ← mulVec_mulVec, e, add_mulVec, smul_mulVec, neg_mulVec, mulVec_smul, hv]; /-> ⊢ -(y • ↑r • v) + y • (↑f.x - x) • v = ((↑f.x - ↑r - x) * y) • v -/ module
  have := l2_mulVec_le ((poly f.S f.roots).eval env []) v
  --> this : l2 (Ex.eval env (poly f.S f.roots) [] *ᵥ v) ≤ ‖Ex.eval env (poly f.S f.roots) []‖ * l2 v
  grw [e, l2_eq_norm, WithLp.toLp_smul, norm_smul, ← l2_eq_norm, v1, mul_one, mul_one, norm_le_fro, ← Real.le_norm_self, ← hy] at this
  --> this : ↑(List.map (fun x => f.x - x) f.roots).prod ≤ fro (Ex.eval env (poly f.S f.roots) [])
  grw [← this] at h
  --> h : ↑f.w * ↑(List.map (fun x => f.x - x) f.roots).prod ^ 2 ≤ 1
  exact h2.not_ge (mod_cast h)

theorem Sos.pos {s : Sos} {fs : List Filt} (hf : ∀ f ∈ fs, Pos ((lin f.x [(-1, f.S)]).eval env [])) (ε0 : 0 ≤ s.ε)
    (h1 : 1 ≤ s.w * (s.ε ^ 2 ^ s.k) ^ 2) (h2 : ∀ t ∈ s.terms, 0 ≤ t.1) (h : s.w * fro ((gram^[s.k] (s.err fs a)).eval env []) ^ 2 ≤ 1) :
    Pos (a.eval env []) := by
  have w0 := pos_of_mul_pos_left (one_pos.trans_le h1) (sq_nonneg _)
  --> w0 : 0 < s.w
  grw [← norm_le_fro, norm_gram _ (by unfold err; generalize _ :: _ = l; induction l <;> trivial)] at h
  --> h : ↑s.w * (‖Ex.eval env (s.err fs a) []‖ ^ 2 ^ s.k) ^ 2 ≤ 1
  have : ‖(s.err fs a).eval env []‖ ≤ s.ε := not_lt.1 fun l => h.not_gt <|
    lt_of_le_of_lt (b := s.w * ((s.ε : ℝ) ^ 2 ^ s.k) ^ 2) (mod_cast h1) (by gcongr)
  rw [err, eval_lin, List.map_cons, List.sum_cons, add_left_comm] at this
  --> this : ‖↑(-1, a).1 • Ex.eval env (-1, a).2 [] + (↑s.ε • 1 + (List.map (fun t => ↑t.1 • Ex.eval env t.2 []) (List.map (fun t => (t.1, dot t.2.1 ((fact fs t.2.2).mul t.2.1))) s.terms)).sum)‖ ≤ ↑s.ε
  simp [neg_add_eq_sub] at this
  --> this : ‖↑s.ε • 1 + (List.map (… ∘ fun t => …) s.terms).sum - Ex.eval env a []‖ ≤ ↑s.ε
  refine .near (List.sum_induction Pos (fun _ _ a b => by simpa using a.add b zero_le_one) (by simp [Pos]) <|
    List.forall_mem_map.2 fun t ht => ?_) this
  --> t : ℚ × Ex × ℕ;  ht : t ∈ s.terms
  --> ⊢ Pos (((fun t => ↑t.1 • Ex.eval env t.2 []) ∘ fun t => (t.1, dot t.2.1 ((fact fs t.2.2).mul t.2.1))) t)
  have : (fact fs t.2.2).legs = 0 ∧ Pos ((fact fs t.2.2).eval env []) := by
    unfold fact; cases e : fs[t.2.2]?
    --> e : fs[t.2.2]? = none
    --> ⊢ (none.elim Ex.one fun f => lin f.x [(-1, f.S)]).legs = 0 ∧ Pos (Ex.eval env (none.elim Ex.one fun f => lin f.x [(-1, f.S)]) [])
    exacts [⟨rfl, pos_one⟩, ⟨rfl, hf _ (List.mem_of_getElem? e)⟩]
  simpa [eval_dot, Ex.eval, tmul, this.1] using Pos.add (S := 0) (by simp [Pos]) (this.2.conj _ _) (Rat.cast_nonneg.2 (h2 t ht))

theorem Wit.pos {w : Wit} {goals more} (ok : w.Ok goals more) (h0 : (sqs w.zero).val env ≤ 0) (h1 : (sqs (w.big goals more)).val env ≤ 1) :
    (∀ t ∈ more, t.1 * fro (t.2.eval env []) ^ 2 ≤ 1) ∧ ∀ T ∈ goals, Pos (T.eval env []) := by
  obtain ⟨len, h, hf, hs⟩ := ok
  --> len : goals.length ≤ w.sos.length;  h : ∀ t ∈ w.zero ++ w.big goals more, 0 ≤ t.1 ∧ t.2.legs = 0
  --> hf : ∀ f ∈ w.filts, (∀ r ∈ f.roots, r ≤ f.x) ∧ 1 < f.w * (List.map (fun x => f.x - x) f.roots).prod ^ 2
  --> hs : ∀ s ∈ w.sos, 0 ≤ s.ε ∧ 1 ≤ s.w * (s.ε ^ 2 ^ s.k) ^ 2 ∧ ∀ t ∈ s.terms, 0 ≤ t.1
  rw [List.forall_mem_append] at h
  --> h : (∀ x ∈ w.zero, 0 ≤ x.1 ∧ x.2.legs = 0) ∧ ∀ x ∈ w.big goals more, 0 ≤ x.1 ∧ x.2.legs = 0
  replace h0 := fun t ht => ((sqs_le h.1).2 t ht).trans h0
  --> h0 : ∀ t ∈ w.zero, ↑t.1 * fro (Ex.eval env t.2 []) ^ 2 ≤ 0
  replace h1 := fun t ht => ((sqs_le h.2).2 t ht).trans h1
  --> h1 : ∀ t ∈ w.big goals more, ↑t.1 * fro (Ex.eval env t.2 []) ^ 2 ≤ 1
  simp only [zero, big, List.forall_mem_append, List.forall_mem_map] at h0 h1
  --> h0 : ∀ j ∈ w.filts, ↑1 * fro (Ex.eval env (diff j.S j.S.tr) []) ^ 2 ≤ 0
  --> h1 : ((∀ x ∈ more, ↑x.1 * fro (Ex.eval env x.2 []) ^ 2 ≤ 1) ∧ ∀ j ∈ w.filts, ↑j.w * fro (Ex.eval env (poly j.S j.roots) []) ^ 2 ≤ 1) ∧ ∀ j ∈ goals.zip w.sos, ↑j.2.w * fro (Ex.eval env (gram^[j.2.k] (j.2.err w.filts j.1)) []) ^ 2 ≤ 1
  rw [← List.map_fst_zip len, List.forall_mem_map]
  --> ⊢ (∀ t ∈ more, ↑t.1 * fro (Ex.eval env t.2 []) ^ 2 ≤ 1) ∧ ∀ j ∈ goals.zip w.sos, Pos (Ex.eval env j.1 [])
  refine ⟨h1.1.1, fun s m => ?_⟩
  --> s : Ex × Sos;  m : s ∈ goals.zip w.sos  ⊢ Pos (Ex.eval env s.1 [])
  obtain ⟨a, b, c⟩ := hs _ (List.of_mem_zip m).2
  --> a : 0 ≤ s.2.ε;  b : 1 ≤ s.2.w * (s.2.ε ^ 2 ^ s.2.k) ^ 2;  c : ∀ t ∈ s.2.terms, 0 ≤ t.1
  refine Sos.pos _ (fun f m => f.pos (.symm ?_) (hf f m).1 (hf f m).2 (h1.1.2 f m)) a b c (h1.2 s m)
  --> f : Filt;  m : f ∈ w.filts  ⊢ Ex.eval env f.S [] = (Ex.eval env f.S [])ᵀ
  simpa [eval_diff, Ex.eval, ttr, fro_eq_zero, sub_eq_zero] using h0 f m

/-! ### What `normLe` gives -/

variable {a q}

theorem eval_normLe (n : ℚ) : (normLe q n a).eval env [] = (q : ℝ) ^ 2 • 1 - (n : ℝ) • ∑ w ∈ words a.legs, (a.eval env w)ᵀ * a.eval env w := by
  simp [normLe, eval_lin, eval_gram, sub_eq_add_neg]

theorem Pos.le_one {W : Matrix σ ι ℝ} (h : Pos (c ^ 2 • 1 - Wᵀ * W)) : ‖W‖ ≤ |c| :=
  le_of_sq_le_sq (by simpa using Pos.norm_le (S := 0) (W := W) (c := c) (by simpa) (by simp [Pos]) one_pos) (abs_nonneg c)

theorem Pos.le_three {W : Fin 3 → Matrix σ ι ℝ} (h : Pos (c ^ 2 • 1 - (3 : ℝ) • ∑ g, (W g)ᵀ * W g)) : l2 (‖W ·‖) ≤ |c| := by
  have this (g) := Pos.norm_le (W := W g) (S := ∑ g ∈ Finset.univ.erase g, (W g)ᵀ * W g) (c := c) (by simpa using h) (fun v => by
    --> g : Fin 3;  v : ι → ℝ  ⊢ 0 ≤ v ⬝ᵥ (∑ g ∈ Finset.univ.erase g, (W g)ᵀ * W g) *ᵥ v
    simp only [sum_mulVec, dotProduct_sum, ← mulVec_mulVec, dot_conj, dot_self]; positivity) three_pos
  --> this : ∀ (g : Fin 3), ‖W g‖ ^ 2 ≤ c ^ 2 / 3
  exact le_of_sq_le_sq (by grw [l2_sq, Fin.sum_univ_three, this 0, this 1, this 2, sq_abs]; linarith) (abs_nonneg c)

theorem Pos.norm (h : Pos ((normLe q 1 a).eval env [])) (hl : a.legs = 0 := by rfl) : ‖a.eval env []‖ ≤ |(q : ℝ)| :=
  le_one (by simpa [eval_normLe, hl] using h)
theorem Pos.cnorm (h : Pos ((normLe q 1 a).eval env [])) (hl : a.legs = 1 := by rfl) : cnorm (a.eval env [·]) ≤ |(q : ℝ)| :=
  le_one (by simpa [eval_normLe, hl, sum_words_one, stack_con] using h)
theorem Pos.l2_norm (h : Pos ((normLe q 3 a).eval env [])) (hl : a.legs = 1 := by rfl) : l2 (‖a.eval env [·]‖) ≤ |(q : ℝ)| :=
  le_three (by simpa [eval_normLe, hl, sum_words_one] using h)
theorem Pos.l2_cnorm (h : Pos ((normLe q 3 a).eval env [])) (hl : a.legs = 2 := by rfl) : l2 (fun g => Fn.cnorm (a.eval env [g, ·])) ≤ |(q : ℝ)| :=
  le_three (by simpa [eval_normLe, hl, sum_words_two, stack_con] using h)

end

end Gap.Va
end

section -- Gap.VaStep
/-! The Lyapunov inequality for the transfer operator of a tensor whose corner resembles the AKLT tensor (helper6; docs/vacuum.md). -/

noncomputable section
namespace Gap.Va
open Matrix Tr Fn
open scoped Matrix.Norms.L2Operator

variable {ι : Type} [Fintype ι] [DecidableEq ι] (A a : Fin 3 → Mx ι) (X Y S p : Mx ι) (c k σ : ℝ)

def qf : Mx ι →ₗ[ℝ] ℝ := ⟨⟨fun S => (Xᵀ * (S * X)).trace, by simp [add_mul, mul_add]⟩, by simp⟩
def gr : Mx ι := ∑ s, (A s)ᵀ * A s
def mr (s : Fin 3) : Mx ι := sg s • (A s.rev)ᵀ
def ham : Mx ι := gr A + k • gr fun s => p * A s - σ • a s
def lyap : ℝ := qf X (ham A a p k σ) - c * fro (p * X * p) ^ 2

theorem qf_apply : qf X S = (Xᵀ * (S * X)).trace := rfl
@[simp] theorem qf_one : qf X 1 = fro X ^ 2 := by simp [qf_apply, fro_sq_trace]
theorem qf_gr : qf X (gr A) = ∑ s, fro (A s * X) ^ 2 := by simp [gr, qf_apply, fro_sq_trace, mul_assoc]
theorem Pos.qf {S : Mx ι} (h : Pos S) : 0 ≤ qf X S := Finset.sum_nonneg fun i _ => h (Xᵀ i)

theorem fro_add_sq : fro (X + Y) ^ 2 = fro X ^ 2 + 2 * (Xᵀ * Y).trace + fro Y ^ 2 := inner_hs X Y ▸ norm_add_sq_real (hs X) (hs Y)
theorem fro_sub_sq : fro (X - Y) ^ 2 = fro X ^ 2 - 2 * (Xᵀ * Y).trace + fro Y ^ 2 := inner_hs X Y ▸ norm_sub_sq_real (hs X) (hs Y)
@[simp] theorem fro_sg (s) : fro (sg s • X) = fro X := by unfold sg; /-> ⊢ fro ((if s = 1 then 1 else -1) • X) = fro X -/ split <;> simp
theorem fro_flip : fro (X * Y) = fro (Yᵀ * Xᵀ) := by rw [← transpose_mul, fro_transpose]

theorem sum_mr : ∑ s, fro (X * mr A s) ^ 2 = qf Xᵀ (gr A) := by
  rw [qf_gr, ← Equiv.sum_comp Fin.revPerm]; /-> ⊢ ∑ i, fro (X * mr A (Fin.revPerm i)) ^ 2 = ∑ s, fro (A s * Xᵀ) ^ 2 -/ simp [mr, fro_flip X]

theorem sum_diff : ∑ s, fro (A s * Y - X * mr A s) ^ 2 = qf Y (gr A) - 2 * (Yᵀ * tf A (mr A) X).trace + qf Xᵀ (gr A) := by
  simp [fro_sub_sq, Finset.sum_add_distrib, sum_mr, qf_gr A Y, tf_apply, Finset.mul_sum, mul_assoc]

structure Proj : Prop where
  symm : pᵀ = p
  idem : p * p = p

structure Corner : Prop extends Proj p where
  trace : p.trace = 2
  proj : ∀ s, p * a s * p = a s
  mir : mr a = a
  aklt : ∀ x, tf a a x = (2 * (p * x).trace) • p - p * x * p

variable {p a c k σ}

namespace Proj
variable (h : Proj p)
include h

theorem compl : Proj (1 - p) := ⟨by simp [h.1], by simp [mul_sub, sub_mul, h.2]⟩
theorem idem' : p * (p * X) = p * X := by rw [← mul_assoc, h.2]
theorem norm_le : ‖p‖ ≤ 1 := not_lt.1 fun l => by
  --> ⊢ False
  have := l2_opNorm_conjTranspose_mul_self p
  --> this : ‖pᴴ * p‖ = ‖p‖ * ‖p‖
  simp [h.1, h.2] at this
  --> this : ‖p‖ = ‖p‖ * ‖p‖
  exact (lt_mul_self l).ne this
theorem left : fro (p * X) ≤ fro X := by grw [fro_mul_le, h.norm_le, one_mul]
theorem right : fro (X * p) ≤ fro X := by grw [fro_mul_le', h.norm_le, mul_one]
theorem qf : qf X p = fro (p * X) ^ 2 := by simp [qf_apply, fro_sq_trace, mul_assoc, h.1, h.idem']
theorem trace_conj : (p * X * p).trace = (p * X).trace := by rw [trace_mul_comm, h.idem']
theorem fro_conj : fro (p * Xᵀ * p) = fro (p * X * p) := by rw [fro_flip]; /-> ⊢ fro (pᵀ * (p * Xᵀ)ᵀ) = fro (p * X * p) -/ simp [h.1, mul_assoc]

theorem both : Va.qf X p + Va.qf Xᵀ p ≤ fro X ^ 2 + fro (p * X * p) ^ 2 := by
  have := pow_le_pow_left₀ (by simp) (h.right ((1 - p) * X)) 2
  --> this : fro ((1 - p) * X * p) ^ 2 ≤ fro ((1 - p) * X) ^ 2
  simp only [mul_assoc, ← h.compl.qf, map_sub, qf_one, h.qf, fro_flip X, h.1] at this ⊢
  --> this : fro (p * Xᵀ) ^ 2 - fro (p * (X * p)) ^ 2 ≤ fro X ^ 2 - fro (p * X) ^ 2
  --> ⊢ fro (p * X) ^ 2 + fro (p * Xᵀ) ^ 2 ≤ fro X ^ 2 + fro (p * (X * p)) ^ 2
  linarith

end Proj

namespace Corner
variable (h : Corner a p)
include h

theorem fro_sq : fro p ^ 2 = 2 := by rw [fro_sq_trace, h.symm, h.idem, h.trace]

theorem gap : 2 * (fro (p * Y * p) ^ 2 + fro (p * X * p) ^ 2 - (p * Y).trace * (p * X).trace) ≤
    ∑ s, fro (a s * (p * Y * p) - p * X * p * mr a s) ^ 2 := by
  have e (X) : ∃ x, p * X * p = x ∧ (p * X).trace = x.trace ∧ p * x = x ∧ x * p = x :=
    ⟨_, rfl, (h.trace_conj X).symm, by simp [mul_assoc, h.idem, h.idem']⟩
  obtain ⟨x, x0, x1, x2, x3⟩ := e X
  --> x : Mx ι;  x0 : p * X * p = x;  x1 : (p * X).trace = Matrix.trace x;  x2 : p * x = x;  x3 : x * p = x
  obtain ⟨y, y0, y1, y2, y3⟩ := e Y
  --> y : Mx ι;  y0 : p * Y * p = y;  y1 : (p * Y).trace = Matrix.trace y;  y2 : p * y = y;  y3 : y * p = y
  have g : gr a = (4 : ℝ) • p - p := by simpa [tf_apply, gr, h.trace, h.idem, show (2 * 2 : ℝ) = 4 by norm_num] using h.aklt 1
  have t := pow_le_pow_left₀ (by simp) (abs_trace_le p (y + x)) 2
  --> t : |(p * (y + x)).trace| ^ 2 ≤ (fro p * fro (y + x)) ^ 2
  have y4 : yᵀ * p = yᵀ := by simpa [h.symm] using congr($y2ᵀ)
  rw [x0, y0, x1, y1, sum_diff, h.mir, h.aklt, g]
  --> ⊢ 2 * (fro y ^ 2 + fro x ^ 2 - Matrix.trace y * Matrix.trace x) ≤ (qf y) (4 • p - p) - 2 * (yᵀ * ((2 * (p * x).trace) • p - p * x * p)).trace + (qf xᵀ) (4 • p - p)
  simp [mul_pow, h.fro_sq, fro_add_sq, h.qf, mul_sub, mul_add, x2, x3, y2, y4, fro_flip p xᵀ, h.symm] at t ⊢
  --> t : (Matrix.trace y + Matrix.trace x) ^ 2 ≤ 2 * fro y ^ 2 + 2 * (2 * (yᵀ * x).trace) + 2 * fro x ^ 2
  --> ⊢ 2 * fro y ^ 2 + 2 * fro x ^ 2 ≤ 4 * fro y ^ 2 - fro y ^ 2 - (2 * (2 * Matrix.trace x * Matrix.trace y) - 2 * (yᵀ * x).trace) + (4 * fro x ^ 2 - fro x ^ 2) + 2 * (Matrix.trace y * Matrix.trace x)
  linear_combination (t + sq_nonneg (x.trace - y.trace)) / 2

theorem step (c0 : 0 ≤ c) (k0 : 0 < k) (hc : c * (k + 2) ≤ 2 * k * σ ^ 2) :
    2 * (Yᵀ * tf A (mr A) X).trace ≤ lyap A a Y p c k σ + lyap A a Xᵀ p c k σ + c * (p * Y).trace * (p * X).trace := by
  set U := fun s => p * A s - σ • a s
  have key (u v w : Mx ι) {z} (e : σ • z = p * u * p - v * p + p * w) : c / 2 * fro z ^ 2 ≤ fro u ^ 2 + k * fro v ^ 2 + k * fro w ^ 2 := by
    have : fro (σ • z) ^ 2 ≤ (fro u + fro v + fro w) ^ 2 := by grw [e, map_add_le_add, map_sub_le_add, h.right, h.right v, h.left, h.left]
    rw [map_smul_eq_mul, mul_pow, Real.norm_eq_abs, sq_abs] at this
    --> this : σ ^ 2 * fro z ^ 2 ≤ (fro u + fro v + fro w) ^ 2
    refine le_of_mul_le_mul_left (a := k + 2) ?_ (by positivity)
    --> ⊢ (k + 2) * (c / 2 * fro z ^ 2) ≤ (k + 2) * (fro u ^ 2 + k * fro v ^ 2 + k * fro w ^ 2)
    linear_combination fro z ^ 2 / 2 * hc + k * this + sq_nonneg (fro u - k * fro v) + sq_nonneg (fro u - k * fro w) + k * sq_nonneg (fro v - fro w)
  have := Finset.sum_le_sum (s := .univ) fun s _ =>
    key (A s * Y - X * mr A s) (U s * Y) (X * mr U s) (z := a s * (p * Y * p) - p * X * p * mr a s) (by
      --> s : Fin 3;  x✝ : s ∈ Finset.univ
      --> ⊢ σ • (a s * (p * Y * p) - p * X * p * mr a s) = p * (A s * Y - X * mr A s) * p - U s * Y * p + p * (X * mr U s)
      have e : mr U s = mr A s * p - σ • mr a s := by simp [mr, U, h.symm]; /-> ⊢ sg s • ((A s.rev)ᵀ * p - σ • (a s.rev)ᵀ) = sg s • ((A s.rev)ᵀ * p) - σ • sg s • (a s.rev)ᵀ -/ module
      simp only [e, h.mir, U]
      --> ⊢ σ • (a s * (p * Y * p) - p * X * p * a s) = p * (A s * Y - X * mr A s) * p - (p * A s - σ • a s) * Y * p + p * (X * (mr A s * p - σ • a s))
      rw [← h.proj]
      --> ⊢ σ • (p * a s * p * (p * Y * p) - p * X * p * (p * a s * p)) = p * (A s * Y - X * mr A s) * p - (p * A s - σ • (p * a s * p)) * Y * p + p * (X * (mr A s * p - σ • (p * a s * p)))
      simp [mul_sub, sub_mul, mul_assoc, h.idem']; /-> ⊢ σ • (p * (a s * (p * (Y * p))) - p * (X * (p * (a s * p)))) = σ • (p * (a s * (p * (Y * p)))) - σ • (p * (X * (p * (a s * p)))) -/ module)
  --> this : ∑ i, c / 2 * fro (a i * (p * Y * p) - p * X * p * mr a i) ^ 2 ≤ ∑ i, (fro (A i * Y - X * mr A i) ^ 2 + k * fro (U i * Y) ^ 2 + k * fro (X * mr U i) ^ 2)
  simp only [Finset.sum_add_distrib, ← Finset.mul_sum, sum_mr, ← qf_gr, sum_diff A] at this
  --> this : c / 2 * ∑ i, … ≤ (qf Y) (gr A) - 2 * (Yᵀ * (tf A (mr A)) X).trace + (qf Xᵀ) (gr A) + k * (qf Y) (gr U) + k * (qf Xᵀ) (gr U)
  simp only [lyap, ham, map_add, map_smul, smul_eq_mul, h.fro_conj]
  --> ⊢ 2 * (Yᵀ * (tf A (mr A)) X).trace ≤ (qf Y) (gr A) + k * (qf Y) (gr fun s => p * A s - σ • a s) - c * fro (p * Y * p) ^ 2 + ((qf Xᵀ) (gr A) + k * (qf Xᵀ) (gr fun s => p * A s - σ • a s) - c * fro (p * X * p) ^ 2) + c * (p * Y).trace * (p * X).trace
  linear_combination this + c / 2 * h.gap X Y

end Corner

end Gap.Va
end
end

section -- Gap.CoCone
/-! Positive jets (helper1; docs/corrector.md). -/

noncomputable section
namespace Gap.Co
open Matrix Tr Fn Finset
open scoped Matrix.Norms.L2Operator NNReal InnerProductSpace
set_option maxHeartbeats 100000

variable {ι : Type} [Fintype ι] [DecidableEq ι]

@[reducible] def duOrder : PartialOrder Du := .lift (fun x => (x.c, x.e)) fun _ _ h => by simpa [Du.ext_iff] using h

attribute [scoped instance] duOrder

section
variable {a b : Du} {η ν : ℝ} {n : ℕ}

theorem le_du : a ≤ b ↔ a.c ≤ b.c ∧ a.e ≤ b.e := .rfl

scoped instance duOrdered : IsOrderedRing Du :=
  @IsOrderedRing.of_mul_nonneg _ _ _ { add_le_add_left := by simp [le_du] } ⟨by simp [le_du]⟩ fun _ _ a b =>
    ⟨mul_nonneg a.1 b.1, add_nonneg (mul_nonneg a.1 b.2) (mul_nonneg a.2 b.1)⟩

@[simps] def du : ℝ →+* Du := by refine' { toFun := fun a => ⟨a, 0⟩, .. } <;> intros <;> ext <;> simp

@[simp, gcongr] theorem du_le : du η ≤ du ν ↔ η ≤ ν := by simp [le_du]
@[simp] theorem du_nonneg : 0 ≤ du η ↔ 0 ≤ η := by simp [le_du]
theorem du_smul (x : JM ι) : du η • x = η • x := by apply jext <;> simp

@[simps] def grow (c ν : ℝ) : Du := ⟨c, c * ν⟩

theorem grow_pow : grow η ν ^ n = grow (η ^ n) (n * ν) := by induction n <;> ext <;> simp [pow_succ, *]; /-> a✝ : grow η ν ^ n✝ = grow (η ^ n✝) (↑n✝ * ν)  ⊢ η ^ n✝ * (η * ν) + η ^ n✝ * (↑n✝ * ν) * η = η ^ n✝ * η * ((↑n✝ + 1) * ν) -/ ring

@[simp] theorem pow_c : (a ^ n).c = a.c ^ n := by induction n <;> simp [pow_succ, *]

end

variable (A S T : JT ι) (x y z : JM ι) (a b D L X : Mx ι) (n : ℕ) (ρ : ℝ)

def form : JM ι →ₗ[Du] Du := etr ∘ₗ .mulLeft Du (star y) ∘ₗ .mulRight Du y
@[simps] def jeven : JM ι := ⟨a, fun _ => 0, fun _ => 0, b⟩
@[simps] def ket (t : Fin 3 → Mx ι) : JM ι := ⟨a, t, fun _ => 0, 0⟩
def evenise : JM ι := jeven ((1 + ρ⁻¹) • x.c) ((1 + ρ) • x.e)

@[simp] theorem ket_ket (t) : Ket (ket a t) := ⟨fun _ => rfl, rfl⟩
theorem form_apply : form y x = etr (star y * (x * y)) := rfl
theorem form_mul : form z (star y * (x * y)) = form (y * z) x := by simp only [form_apply, star_mul, mul_assoc]
theorem form_sh : form y (sh n x) = form (sh n y) x := by rw [form_apply, ← etr_sh _ n]; /-> ⊢ etr ((sh n) (star y * ((sh n) x * y))) = (form ((sh n) y)) x -/ simp [form_apply, sh_even, -etr_sh]
theorem form_TW : form y (TW 1 n T T x) = ∑ w ∈ words n, form (T w * sh n y) x := by simp only [TW_apply, one_pow, one_smul, form_sh, form_mul, map_sum]

theorem form_ket {y : JM ι} (h : Ket y) : (form y x).c = Va.qf y.c x.c ∧
    (form y x).e = Va.qf y.c x.e + ∑ g, (Va.qf (y.t g) x.c + ((y.t g)ᵀ * (x.t g * y.c)).trace + (y.cᵀ * (x.s g * y.t g)).trace) := by
  simp [form_apply, Va.qf_apply, h.s, h.e, star_mx, mul_add, Finset.mul_sum, sum_add_distrib]; /-> ⊢ trace (y.cᵀ * (x.e * y.c)) + ∑ i, trace (y.cᵀ * (x.s i * y.t i)) + (∑ i, trace ((y.t i)ᵀ * (x.c * y.t i)) + ∑ i, trace ((y.t i)ᵀ * (x.t i * y.c))) = (y.cᵀ * (x.e * y.c)).trace + (∑ x_1, ((y.t x_1)ᵀ * (x.c * y.t x_1)).trace + ∑ x_1, ((y.t x_1)ᵀ * (x.t x_1 * y.c)).trace + ∑ x_1, (y.cᵀ * (x.s x_1 * y.t x_1)).trace) -/ ring

@[reducible] def jetOrder : Preorder (JM ι) where
  le x z := ∀ y, Ket y → form y x ≤ form y z
  le_refl _ _ _ := le_rfl
  le_trans _ _ _ a b y h := (a y h).trans (b y h)

attribute [scoped instance] jetOrder

scoped instance jetOrdered : IsOrderedAddMonoid (JM ι) where add_le_add_left _ _ h _ y hy := by simpa using h y hy

scoped instance jetModule : IsOrderedModule Du (JM ι) where
  smul_le_smul_of_nonneg_left _ a _ _ h y hy := by simpa using mul_le_mul_of_nonneg_left (h y hy) a
  smul_le_smul_of_nonneg_right _ h _ _ a y hy := by simpa using mul_le_mul_of_nonneg_right a (map_zero (form y) ▸ h y hy)

/-- `Lᵀ L ≥ 1 / D`. -/
def Dual : Prop := ∀ U Y, 2 * (Uᵀ * Y).trace ≤ Va.qf U D + fro (L * Y) ^ 2

structure JDual : Prop where
  pos : 0 < ρ
  symm : ∀ g, x.s g = (x.t g)ᵀ
  c : Dual ((ρ / (1 + ρ)) • x.c) a
  e : Dual (x.e - ρ • Va.gr (a * x.t ·)) b

def gamma : JM ι := star (cst a * ket y.c y.t) * (cst a * ket y.c y.t) + jeven ((6 : ℝ) • Va.gr (b * y.s ·)) ((2 : ℝ) • ((b * y.e)ᵀ * (b * y.e)))

variable {A S T x y z a b D L X n ρ} {C : Mx ι} {x' : JM ι} {c : Du}

theorem jet_le (h : ∀ y, Ket y → (form y x).e ≤ (form y z).e) : x ≤ z := fun y hy =>
  le_du.2 ⟨by simpa [form_ket, hy, Va.qf_apply] using h (ket 0 fun _ => y.c), h y hy⟩

theorem conj_mono (hy : Ket y) (h : x ≤ z) : star y * (x * y) ≤ star y * (z * y) := fun _ hz => by
  --> ⊢ (form x✝) (star y * (x * y)) ≤ (form x✝) (star y * (z * y))
  simpa only [form_mul] using h _ (hy.binary hz).2.2
theorem TW_mono (hT : Kets T) (h : x ≤ z) : TW 1 n T T x ≤ TW 1 n T T z := fun _ hy => by
  --> ⊢ (form x✝) ((TW 1 n T T) x) ≤ (form x✝) ((TW 1 n T T) z)
  rw [form_TW, form_TW]; /-> ⊢ ∑ w ∈ words n, (form (T w * (sh n) x✝)) x ≤ ∑ w ∈ words n, (form (T w * (sh n) x✝)) z -/ exact sum_le_sum fun _ _ => h _ (by ket_tac [hT, hy])
theorem TE_mono (hA : Kets A) (h : x ≤ z) : (TE 1 A ^ n) x ≤ (TE 1 A ^ n) z := TW_prodw 1 n A ▸ TW_mono (kets_prodw hA) h
theorem TW_nonneg (hT : Kets T) (h : 0 ≤ x) : 0 ≤ TW 1 n T T x := by simpa using TW_mono hT h
theorem TE_nonneg (hA : Kets A) (h : 0 ≤ x) : 0 ≤ (TE 1 A ^ n) x := by simpa using TE_mono hA h

theorem TE_pow_le (hA : Kets A) (hc : 0 ≤ c) (h : TE 1 A x ≤ c • x) : (TE 1 A ^ n) x ≤ c ^ n • x := by
  induction n with | zero => simp | succ n ih => grw [pow_succ, Module.End.mul_apply, TE_mono hA h, map_smul, ih, pow_succ', mul_smul]

theorem pos_parts (h : 0 ≤ x) : Va.Pos x.c ∧ Va.Pos x.e := by
  have {D : Mx ι} (h : ∀ X, 0 ≤ Va.qf X D) : Va.Pos D := fun v => by
    --> D : Mx ι;  h : ∀ (X : Mx ι), 0 ≤ (Va.qf X) D;  v : ι → ℝ  ⊢ 0 ≤ v ⬝ᵥ D *ᵥ v
    cases isEmpty_or_nonempty ι
    --> h✝ : IsEmpty ι
    · simp [dotProduct]
    --> h✝ : Nonempty ι
    · simpa [Fintype.card_pos] using show 0 ≤ ∑ _ : ι, v ⬝ᵥ D *ᵥ v from h (of fun i _ => v i)
  exact ⟨this fun X => by simpa [form_ket] using (h (cst X) (by simp)).1, this fun X => by simpa [form_ket, Va.qf_apply] using (h (cst X) (by simp)).2⟩

theorem cst_nonneg (h : Va.Pos a) : 0 ≤ cst a := jet_le fun y hy => by simp [form_ket, hy, sum_nonneg, h.qf]

theorem le_evenise (hρ : 0 < ρ) (h : 0 ≤ x) : x ≤ evenise x ρ := jet_le fun y hy => by
  --> ⊢ ((form y) x).e ≤ ((form y) (evenise x ρ)).e
  have := (le_du.1 (h (ket (-ρ • y.c) y.t) (by simp))).2
  --> this : ((form (ket (-ρ • y.c) y.t)) 0).e ≤ ((form (ket (-ρ • y.c) y.t)) x).e
  simp [form_ket, hy, evenise, Va.qf_apply, Fin.sum_univ_three] at this ⊢
  --> this : 0 ≤ ρ * (ρ * (y.cᵀ * (x.e * y.c)).trace) + (((y.t 0)ᵀ * (x.c * y.t 0)).trace + -(ρ * ((y.t 0)ᵀ * (x.t 0 * y.c)).trace) + -(ρ * (y.cᵀ * (x.s 0 * y.t 0)).trace) + (((y.t 1)ᵀ * (x.c * y.t 1)).trace + -(ρ * ((y.t 1)ᵀ * (x.t 1 * y.c)).trace) + -(ρ * (y.cᵀ * (x.s 1 * y.t 1)).trace)) + (((y.t 2)ᵀ * (x.c * y.t 2)).trace + -(ρ * ((y.t 2)ᵀ * (x.t 2 * y.c)).trace) + -(ρ * (y.cᵀ * (x.s 2 * y.t 2)).trace)))
  --> ⊢ (long)
  linear_combination (norm := exact le_of_eq (by field)) this / ρ

theorem trace_nonneg (ha : Va.Pos a) (hb : Va.Pos b) (h : b.IsHermitian) : 0 ≤ (a * b).trace := by
  rw [← mul_one (a * b), ← h.eigenvectorUnitary.2.2, ← mul_assoc, trace_mul_comm]
  --> ⊢ 0 ≤ (star ↑h.eigenvectorUnitary * (a * b * ↑h.eigenvectorUnitary)).trace
  refine sum_nonneg fun i _ => show 0 ≤ h.eigenvectorBasis i ⬝ᵥ (a * b) *ᵥ h.eigenvectorBasis i from ?_
  --> i : ι;  x✝ : i ∈ univ  ⊢ 0 ≤ (h.eigenvectorBasis i).ofLp ⬝ᵥ (a * b) *ᵥ (h.eigenvectorBasis i).ofLp
  rw [← mulVec_mulVec, h.mulVec_eigenvectorBasis, mulVec_smul, dotProduct_smul, h.eigenvalues_eq]
  --> ⊢ 0 ≤ RCLike.re (star (h.eigenvectorBasis i).ofLp ⬝ᵥ b *ᵥ (h.eigenvectorBasis i).ofLp) • ((h.eigenvectorBasis i).ofLp ⬝ᵥ a *ᵥ (h.eigenvectorBasis i).ofLp)
  exact mul_nonneg (hb _) (ha _)

theorem self_dual (hx : 0 ≤ x) (hy : 0 ≤ y) (h : star y = y) : 0 ≤ etr (x * mir y) := by
  wlog hu : IsUnit y.c generalizing y
  --> this : ∀ {y : JM ι}, 0 ≤ y → star y = y → IsUnit y.c → 0 ≤ etr (x * mir y);  hu : ¬IsUnit y.c
  · have H (ε : ℝ) (h0 : 0 < ε) := @this (y + du ε • 1) (add_nonneg hy (smul_nonneg (by simp [h0.le]) (cst_nonneg Va.pos_one))) (by simp [h]) <|
      mulVec_injective_iff_isUnit.1 <| (injective_iff_map_eq_zero (mulVecLin _)).2 fun v hv => dotProduct_self_eq_zero.1 <| by
        --> ε : ℝ;  h0 : 0 < ε;  v : ι → ℝ;  hv : (mulVecLin (y + du ε • 1).c) v = 0  ⊢ v ⬝ᵥ v = 0
        have h1 : v ⬝ᵥ y.c *ᵥ v + ε * v ⬝ᵥ v = 0 := by simpa [add_mulVec, smul_mulVec] using congr(v ⬝ᵥ $hv)
        exact (nonpos_of_mul_nonpos_right (by linarith [(pos_parts hy).1 v]) h0).antisymm (by simp [Va.dot_self])
    --> H : ∀ (ε : ℝ), 0 < ε → 0 ≤ etr (x * mir (y + du ε • 1))
    have lim {a b : ℝ} (h : ∀ ε, 0 < ε → 0 ≤ a + ε * b) : 0 ≤ a :=
      ge_of_tendsto (tendsto_nhdsWithin_of_tendsto_nhds (s := Set.Ioi 0) (Continuous.tendsto' (by fun_prop) 0 a (by simp))) (eventually_nhdsWithin_of_forall h)
    simp only [map_add, map_smul, mul_add, mul_smul_comm] at H
    --> H : ∀ (ε : ℝ), 0 < ε → 0 ≤ etr (x * mir y) + du ε • etr (x * mir 1)
    simp [le_du, -etr_cmp, forall_and] at H
    --> H : (∀ (x_1 : ℝ), 0 < x_1 → 0 ≤ (etr (x * mir y)).c + x_1 * (etr (x * mir 1)).c) ∧ ∀ (x_1 : ℝ), 0 < x_1 → 0 ≤ (etr (x * mir y)).e + x_1 * (etr (x * mir 1)).e
    exact ⟨lim H.1, lim H.2⟩
  --> hu : IsUnit y.c
  obtain ⟨t, ht⟩ : ∃ t : Fin 3 → Mx ι, ∀ g, y.t g = y.c * t g := Classical.skolem.1 fun g => hu.dvd
  have hc : star y.c = y.c := congr(($h).c)
  have hs (g) : y.s g = star (t g) * y.c := by simpa [ht, hc] using congr(($h).s g).symm
  have h1 := pos_parts (by simpa using conj_mono (ket_ket 1 (-t)) hy)
  --> h1 : Va.Pos (star (ket 1 (-t)) * (y * ket 1 (-t))).c ∧ Va.Pos (star (ket 1 (-t)) * (y * ket 1 (-t))).e
  have h2 := pos_parts (by simpa using conj_mono (ket_ket 1 t).mx.2 hx)
  --> h2 : Va.Pos (star (mir (ket 1 t)) * (x * mir (ket 1 t))).c ∧ Va.Pos (star (mir (ket 1 t)) * (x * mir (ket 1 t))).e
  have h3 : star (star (ket 1 (-t)) * (y * ket 1 (-t))) = star (ket 1 (-t)) * (y * ket 1 (-t)) := by simp [h, mul_assoc]
  refine le_du.2 ⟨trace_nonneg (pos_parts hx).1 (by simpa [hc] using (pos_parts hy).1) (congrArg star hc),
    (add_nonneg (trace_nonneg h2.1 h1.2 (congrArg J.e h3)) (trace_nonneg h2.2 h1.1 (congrArg J.c h3))).trans_eq ?_⟩
  --> ⊢ ((star (mir (ket 1 t)) * (x * mir (ket 1 t))).c * (star (ket 1 (-t)) * (y * ket 1 (-t))).e).trace + ((star (mir (ket 1 t)) * (x * mir (ket 1 t))).e * (star (ket 1 (-t)) * (y * ket 1 (-t))).c).trace = (etr (x * mir y)).e
  simp [ht, hs, hc, show star y.e = y.e from congr(($h).e), Fin.sum_univ_three, mul_add, add_mul, mul_assoc, sg, trace_mul_comm (t _)]; ring

theorem beta_mono (hC : star C = C) (hy : 0 ≤ y) (hx : x ≤ x') (h : star y = y := by simp [*]) : beta C x y ≤ beta C x' y := by
  have := self_dual (sub_nonneg.2 (conj_mono (y := cst C) (by simp) hx)) hy h
  --> this : 0 ≤ etr ((star (cst C) * (x' * cst C) - star (cst C) * (x * cst C)) * mir y)
  simpa [beta_trace, hC, ← mir_star, h, sub_mul, mul_assoc, etr_comm (cst C)] using this

theorem beta_nonneg (hC : star C = C) (hy : 0 ≤ y) (hx : 0 ≤ x) (h : star y = y := by simp [*]) : 0 ≤ beta C x y := by
  simpa using beta_mono hC hy hx h

theorem beta_TW_le (hC : star C = C) (hT : Kets T) (hx : star x = x) (hy : star y = y) (h1 : x ≤ y) (h2 : -x ≤ y) :
    beta C (TW 1 n T T x) x ≤ beta C (TW 1 n T T y) y := by
  rw [← sub_nonneg] at h1 h2
  --> h1 : 0 ≤ y - x;  h2 : 0 ≤ y - -x
  have := add_nonneg (beta_nonneg hC h1 (TW_nonneg (n := n) hT h2)) (beta_nonneg hC h2 (TW_nonneg (n := n) hT h1))
  --> this : 0 ≤ ((beta C) ((TW 1 n T T) (y - -x))) (y - x) + ((beta C) ((TW 1 n T T) (y - x))) (y - -x)
  simp [le_du] at this ⊢; /-> ⊢ (((beta C) ((TW 1 n T T) x)) x).c ≤ (((beta C) ((TW 1 n T T) y)) y).c ∧ (((beta C) ((TW 1 n T T) x)) x).e ≤ (((beta C) ((TW 1 n T T) y)) y).e -/ constructor <;> linarith only [this]

theorem le_wip {τ : ℝ≥0} (hT : Kets T) (h : un c ≤ ⟨τ, τ, τ, τ⟩ * (nf n T * fl (nf n T))) : c ≤ grow (2 * τ) 1 * wip n T T := by
  have : (wip n T T).c = (nf n T).c ^ 2 ∧ (wip n T T).e = (nf n T).t ^ 2 ∧ ((nf n T).s : ℝ) = 0 ∧ ((nf n T).e : ℝ) = 0 := by
    simp [wip, nf, l2_sq, frw_sq, fro_sq_trace, (hT _).s, (hT _).e, star_mx, sum_comm (s := words n), frw_eq _ fun _ => 0]
  simp [un_le, le_du, this, abs_le] at h ⊢
  --> h : (-(↑τ * (↑(nf n T).c * ↑(nf n T).c)) ≤ c.c ∧ c.c ≤ ↑τ * (↑(nf n T).c * ↑(nf n T).c)) ∧ -(↑τ * (↑(nf n T).c * ↑(nf n T).t)) + -(↑τ * (↑(nf n T).t * ↑(nf n T).c)) + (-(↑τ * (↑(nf n T).c * ↑(nf n T).c)) + -(↑τ * (↑(nf n T).t * ↑(nf n T).t))) ≤ c.e ∧ c.e ≤ ↑τ * (↑(nf n T).t * ↑(nf n T).t) + ↑τ * (↑(nf n T).c * ↑(nf n T).c) + (↑τ * (↑(nf n T).t * ↑(nf n T).c) + ↑τ * (↑(nf n T).c * ↑(nf n T).t))
  --> ⊢ c.c ≤ 2 * ↑τ * ↑(nf n T).c ^ 2 ∧ c.e ≤ 2 * ↑τ * ↑(nf n T).t ^ 2 + 2 * ↑τ * ↑(nf n T).c ^ 2
  exact ⟨by linear_combination h.1.2 + (τ : ℝ) * sq_nonneg ((nf n T).c : ℝ),
    by linear_combination h.2.2 + (τ : ℝ) * sq_nonneg ((nf n T).c - (nf n T).t : ℝ)⟩

theorem le_of_opn {τ : ℝ≥0} (h : jn opn x ≤ ⟨τ, τ, τ, τ⟩) : x ≤ grow (2 * τ) 1 • 1 := fun y hy => by
  --> ⊢ (form y) x ≤ (form y) (grow (2 * ↑τ) 1 • 1)
  simpa [wip, lmul, form_apply] using
    le_wip (n := 0) (τ := τ) (c := wip 0 (fun _ => y) (lmul (fun _ => y) x)) (fun _ => hy) (by grw [un_wip, nf_lmul, h, mul_assoc])

theorem dual_of_pos (h : Va.Pos (L * D * Lᵀ - 1)) : Dual D L := fun U Y => by
  --> ⊢ 2 * (Uᵀ * Y).trace ≤ (Va.qf U) D + fro (L * Y) ^ 2
  have a (w) : fro w ^ 2 ≤ Va.qf (Lᵀ * w) D := by simpa [Va.qf_apply w (_ * _), Va.qf_apply _ D, mul_assoc] using h.qf w
  obtain ⟨w, rfl⟩ := (LinearMap.mulLeft ℝ Lᵀ).surjective_of_injective ((injective_iff_map_eq_zero _).2 fun w (e : Lᵀ * w = 0) => by
    --> w : Matrix ι ι ℝ;  e : Lᵀ * w = 0  ⊢ w = 0
    simpa [e, Va.qf_apply, fro_eq_zero] using a w) U
  --> w : Matrix ι ι ℝ
  --> ⊢ 2 * (((LinearMap.mulLeft ℝ Lᵀ) w)ᵀ * Y).trace ≤ (Va.qf ((LinearMap.mulLeft ℝ Lᵀ) w)) D + fro (L * Y) ^ 2
  simp [mul_assoc]; /-> ⊢ 2 * (wᵀ * (L * Y)).trace ≤ (Va.qf (Lᵀ * w)) D + fro (L * Y) ^ 2 -/ linarith [a w, (sq_nonneg _).trans_eq (Va.fro_sub_sq w (L * Y))]

theorem JDual.pair (h : JDual x a b ρ) (Y) (hy : Ket y) (hz : Ket z) : 2 * (etr (star z * (Y * y))).e ≤ (form z x).e + (form y (gamma Y a b)).e := by
  have h0 := h.pos
  --> h0 : 0 < ρ
  have h1 (g) : Va.qf (z.t g) ((ρ / (1 + ρ)) • x.c) - ρ * fro (a * x.t g * z.c) ^ 2 ≤
      Va.qf (z.t g) x.c + ((z.t g)ᵀ * (x.t g * z.c)).trace + (z.cᵀ * (x.s g * z.t g)).trace := by
    have := h.c (z.t g) (-ρ • (x.t g * z.c))
    --> this : 2 * ((z.t g)ᵀ * -ρ • (x.t g * z.c)).trace ≤ (Va.qf (z.t g)) ((ρ / (1 + ρ)) • x.c) + fro (a * -ρ • (x.t g * z.c)) ^ 2
    rw [← trace_transpose (z.cᵀ * _)]
    --> ⊢ … ≤ … + (z.cᵀ * (x.s g * z.t g))ᵀ.trace
    simp [h.symm, mul_assoc, map_smul_eq_mul, mul_pow] at this ⊢
    --> this : -(2 * (ρ * ((z.t g)ᵀ * (x.t g * z.c)).trace)) ≤ ρ / (1 + ρ) * (Va.qf (z.t g)) x.c + ρ ^ 2 * fro (a * (x.t g * z.c)) ^ 2
    --> ⊢ ρ / (1 + ρ) * (Va.qf (z.t g)) x.c ≤ … + ((z.t g)ᵀ * (x.t g * z.c)).trace + ρ * fro (a * (x.t g * z.c)) ^ 2
    linear_combination (norm := exact le_of_eq (by field)) this / ρ
  have h2 (g) := add_le_add (h1 g) (h.c (z.t g) ((Y * y).t g))
  --> h2 : ∀ (g : Fin 3), (Va.qf (z.t g)) ((ρ / (1 + ρ)) • x.c) - ρ * fro (a * x.t g * z.c) ^ 2 + 2 * ((z.t g)ᵀ * (Y * y).t g).trace ≤ (Va.qf (z.t g)) x.c + ((z.t g)ᵀ * (x.t g * z.c)).trace + (z.cᵀ * (x.s g * z.t g)).trace + ((Va.qf (z.t g)) ((ρ / (1 + ρ)) • x.c) + fro (a * (Y * y).t g) ^ 2)
  have h3 (X Y : Mx ι) : fro (X + Y) ^ 2 ≤ 2 * fro X ^ 2 + 2 * fro Y ^ 2 := by grw [map_add_le_add, add_sq_le, mul_add]
  have h4 : fro (b * (Y * y).e) ^ 2 ≤ (form y (jeven ((6 : ℝ) • Va.gr (b * Y.s ·)) ((2 : ℝ) • ((b * Y.e)ᵀ * (b * Y.e))))).e := by
    simp [form_ket, hy, hy.s, hy.e, mul_add, Finset.mul_sum _ _ b]
    --> ⊢ fro (b * (Y.e * y.c) + ∑ i, b * (Y.s i * y.t i)) ^ 2 ≤ 2 * (Va.qf y.c) (Y.eᵀ * bᵀ * (b * Y.e)) + ∑ x, 6 * (Va.qf (y.t x)) (Va.gr fun x => b * Y.s x)
    grw [h3, seminorm_sum_le, sq_sum_le_card_mul_sum_sq, Finset.mul_sum, Finset.mul_sum]
    --> ⊢ 2 * fro (b * (Y.e * y.c)) ^ 2 + ∑ i, 2 * (↑(#univ) * fro (b * (Y.s i * y.t i)) ^ 2) ≤ …
    gcongr 2 * ?_ + ∑ g, ?_ with g
    --> ⊢ fro (b * (Y.e * y.c)) ^ 2 ≤ (Va.qf y.c) (Y.eᵀ * bᵀ * (b * Y.e))
    · simp [fro_sq_trace, Va.qf_apply, mul_assoc]
    --> g : Fin 3;  a✝ : g ∈ univ
    --> ⊢ 2 * (↑(#univ) * fro (b * (Y.s g * y.t g)) ^ 2) ≤ 6 * (Va.qf (y.t g)) (Va.gr fun x => b * Y.s x)
    · grw [Va.qf_gr, ← single_le_sum (by simp) (mem_univ g), mul_assoc]; simp; /-> ⊢ 2 * (3 * fro (b * (Y.s g * y.t g)) ^ 2) ≤ 6 * fro (b * (Y.s g * y.t g)) ^ 2 -/ linarith only
  have h5 : (form y (star (cst a * ket Y.c Y.t) * (cst a * ket Y.c Y.t))).e = ∑ g, fro (a * (Y * y).t g) ^ 2 := by
    nth_rw 2 [← one_mul (cst a * _)]; rw [form_mul, mul_assoc, (form_ket _ (by ket_tac [hy, ket_ket])).2]; /-> ⊢ (Va.qf (cst a * (ket Y.c Y.t * y)).c) (J.e 1) + ∑ g, ((Va.qf ((cst a * (ket Y.c Y.t * y)).t g)) (J.c 1) + (((cst a * (ket Y.c Y.t * y)).t g)ᵀ * (J.t 1 g * (cst a * (ket Y.c Y.t * y)).c)).trace + ((cst a * (ket Y.c Y.t * y)).cᵀ * (J.s 1 g * (cst a * (ket Y.c Y.t * y)).t g)).trace) = ∑ g, fro (a * (Y * y).t g) ^ 2 -/ simp
  have h6 := h.e z.c (Y * y).e
  --> h6 : 2 * (z.cᵀ * (Y * y).e).trace ≤ (Va.qf z.c) (x.e - ρ • Va.gr fun x_1 => a * x.t x_1) + fro (b * (Y * y).e) ^ 2
  have h7 : (etr (star z * (Y * y))).e = (z.cᵀ * (Y * y).e).trace + ∑ g, ((z.t g)ᵀ * (Y * y).t g).trace := by
    generalize Y * y = y; simp [hz.s, hz.e, star_mx]
  simp only [gamma, map_add, Du.add_add_e, h5, h7, form_ket _ hz, map_sub, map_smul, Va.qf_gr, Fin.sum_univ_three, smul_eq_mul] at h6 ⊢
  --> h6 : 2 * (z.cᵀ * (Y * y).e).trace ≤ (Va.qf z.c) x.e - ρ * (fro (a * x.t 0 * z.c) ^ 2 + fro (a * x.t 1 * z.c) ^ 2 + fro (a * x.t 2 * z.c) ^ 2) + fro (b * (Y * y).e) ^ 2
  --> ⊢ (long)
  linarith only [h2 0, h2 1, h2 2, h4, h6]

theorem JDual.nonneg (h : JDual x a b ρ) : 0 ≤ x := jet_le fun z hz => by simpa [form_apply] using h.pair 0 ket_const.1 hz

end Gap.Co
end
end

section -- Gap.VaFix
/-! An operator whose numerical radius is below 1, up to a perturbation of rank one, and its leading eigenvector (helper6; docs/vacuum.md). -/

noncomputable section
namespace Gap.Va
open Fn
open scoped RealInnerProductSpace

variable {V E : Type} [AddCommGroup V] [Module ℝ V] [NormedAddCommGroup E] [InnerProductSpace ℝ E]

theorem le_of_sq_le_mul {a b : ℝ} (hb : 0 ≤ b) (h : a ^ 2 ≤ a * b) : a ≤ b :=
  not_lt.1 fun l => h.not_gt (sq a ▸ mul_lt_mul_of_pos_left l (hb.trans_lt l))

theorem exists_seminorm (B : LinearMap.BilinForm ℝ V) (h : ∀ x, 0 ≤ B x x) : ∃ p : Seminorm ℝ V, ∀ x, p x ^ 2 = B x x := by
  refine ⟨.of (fun x => √(B x x)) (fun x y => Real.sqrt_le_iff.2 ⟨by positivity, ?_⟩) fun a x => ?_, fun x => Real.sq_sqrt (h x)⟩
  --> x y : V  ⊢ (B (x + y)) (x + y) ≤ (√((B x) x) + √((B y) y)) ^ 2
  · have h1 := discrim_le_zero (a := B x x) (b := B x y + B y x) (c := B y y) fun t => (h (t • x + y)).trans_eq (by simp; /-> t : ℝ  ⊢ t * (t * (B x) x + (B x) y) + (t * (B y) x + (B y) y) = (B x) x * (t * t) + ((B x) y + (B y) x) * t + (B y) y -/ ring)
    --> h1 : discrim ((B x) x) ((B x) y + (B y) x) ((B y) y) ≤ 0
    have : B x y + B y x ≤ 2 * √(B x x) * √(B y y) :=
      le_of_sq_le_sq (by simp only [mul_pow, Real.sq_sqrt (h _), discrim] at h1 ⊢; linarith) (by positivity)
    simp [add_sq, h]; /-> ⊢ (B x) x + (B x) y + ((B y) x + (B y) y) ≤ (B x) x + 2 * √((B x) x) * √((B y) y) + (B y) y -/ linarith
  --> a : ℝ;  x : V  ⊢ √((B (a • x)) (a • x)) = ‖a‖ * √((B x) x)
  · simp [← mul_assoc, h, Real.sqrt_mul_self_eq_abs]

structure Dual (β : LinearMap.BilinForm ℝ V) (p q : Seminorm ℝ V) : Prop where
  pair : ∀ x y, |β x y| ≤ p x * q y
  le : ∀ {y c}, 0 ≤ c → (∀ x, β x y ≤ p x * c) → q y ≤ c

theorem exists_dual {β : LinearMap.BilinForm ℝ V} {p : Seminorm ℝ V} (h : ∀ y, ∃ c, 0 ≤ c ∧ ∀ x, β x y ≤ p x * c) : ∃ q, Dual β p q := by
  let f (x) := (normSeminorm ℝ ℝ).comp ((p x)⁻¹ • β x)
  have ab {y c} (h : ∀ x, β x y ≤ p x * c) (x) : |β x y| ≤ p x * c := abs_le'.2 ⟨h x, by simpa using h (-x)⟩
  have le {y c} (c0 : 0 ≤ c) (h : ∀ x, β x y ≤ p x * c) (x) : f x y ≤ c := by simpa [f, abs_of_nonneg] using inv_mul_le_of_le_mul₀ (by simp) c0 (ab h x)
  have bd (y) : BddAbove (Set.range (f · y)) := (h y).imp fun c h => Set.forall_mem_range.2 (le h.1 h.2)
  refine ⟨iSup f, fun x y => ?_, fun c0 h => ?_⟩ <;> rw [Seminorm.iSup_apply (Seminorm.bddAbove_range_iff.2 bd)]
  --> x y : V  ⊢ |(β x) y| ≤ p x * ⨆ i, (f i) y
  · obtain ⟨c, -, h⟩ := h y
    --> c : ℝ;  h : ∀ (x : V), (β x) y ≤ p x * c
    by_cases z : p x = 0
    --> z : p x = 0
    · simpa [z] using ab h x
    --> z : ¬p x = 0
    · grw [← le_ciSup (bd y) x]; /-> ⊢ |(β x) y| ≤ p x * (f x) y -/ simp [f, z, abs_of_nonneg]
  --> y✝ : V;  c✝ : ℝ;  c0 : 0 ≤ c✝;  h : ∀ (x : V), (β x) y✝ ≤ p x * c✝  ⊢ ⨆ i, (f i) y✝ ≤ c✝
  · exact ciSup_le (le c0 h)

/-- Berger's power inequality. -/
theorem berger {u f g : ℕ → ℝ} {θ : ℝ} (θ0 : 0 < θ) (u0 : 0 ≤ u 0) (f0 : 0 ≤ f 0)
    (h1 : ∀ n s t, 2 * s * t * u (n + 1) ^ 2 ≤ s ^ 2 * f (n + 1) + t ^ 2 * g n) (h2 : ∀ n, f n + g n ≤ 2 * θ * u n ^ 2) (n) :
    u n ≤ 2 * θ ^ n * u 0 := by
  obtain _ | n := n
  --> ⊢ u 0 ≤ 2 * θ ^ 0 * u 0
  · linarith
  --> ⊢ u (n + 1) ≤ 2 * θ ^ (n + 1) * u 0
  have a : g n ≤ (θ ^ 2) ^ n * g 0 := le_geom (sq_nonneg θ) n fun n _ => by linear_combination h1 n 1 θ + h2 (n + 1)
  grw [show g 0 ≤ 2 * θ * u 0 ^ 2 by linarith [h2 0], pow_right_comm] at a
  --> a : g n ≤ (θ ^ n) ^ 2 * (2 * θ * u 0 ^ 2)
  refine le_of_sq_le_sq (le_of_mul_le_mul_left ?_ θ0) (by positivity)
  --> ⊢ θ * u (n + 1) ^ 2 ≤ θ * (2 * θ ^ (n + 1) * u 0) ^ 2
  linear_combination (h1 n 1 (2 * θ) + h2 (n + 1) + h1 (n + 1) 0 1) / 2 + 2 * θ ^ 2 * a

theorem exists_root [FiniteDimensional ℝ E] (L : E →ₗ[ℝ] E) {v r : E} {K R : ℝ} (K0 : 0 ≤ K) (hL : ∀ z, ‖z‖ ≤ K * ‖L z‖) (hv : ‖v‖ ≤ 2)
    (hr : K * ‖r‖ ≤ 2 / 3 * R) (hR : 8 * K * R ≤ 1) : ∃ z, ‖z‖ ≤ R ∧ L z = r - ⟪v, z⟫ • z := by
  have R0 : 0 ≤ R := by linarith [mul_nonneg K0 (norm_nonneg r)]
  choose f hf using fun z => L.surjective_of_injective ((injective_iff_map_eq_zero L).2 fun z h => by simpa [h] using hL z) (r - ⟪v, z⟫ • z)
  --> f : E → E;  hf : ∀ (z : E), L (f z) = r - ⟪v, z⟫ • z
  have b (x y : E) : ‖⟪v, x⟫ • y‖ ≤ 2 * ‖x‖ * ‖y‖ := by grw [norm_smul, norm_inner_le_norm, hv]
  have m : Set.MapsTo f {z | ‖z‖ ≤ R} {z | ‖z‖ ≤ R} := fun z (h : _ ≤ R) => (hL _).trans (by
    --> z : E;  h : ‖z‖ ≤ R  ⊢ K * ‖L (f z)‖ ≤ R
    grw [hf, norm_sub_le, b, h, h]; /-> ⊢ K * (‖r‖ + 2 * R * R) ≤ R -/ linear_combination hr + R / 4 * hR + R0 / 12)
  refine (ContractingWith.exists_fixedPoint' (K := 2⁻¹) (x := 0) (isClosed_le continuous_norm continuous_const).isComplete m
    ⟨by norm_num, .of_dist_le_mul fun ⟨x, (hx : _ ≤ R)⟩ ⟨y, (hy : _ ≤ R)⟩ => ?_⟩ (by simpa) (edist_ne_top _ _)).imp
    fun z h => ⟨h.1, by rw [← hf, h.2.1]⟩
  --> x✝¹ x✝ : ↑{z | ‖z‖ ≤ R};  x : E;  hx : ‖x‖ ≤ R;  y : E;  hy : ‖y‖ ≤ R
  --> ⊢ dist (Set.MapsTo.restrict f {z | ‖z‖ ≤ R} {z | ‖z‖ ≤ R} m ⟨x, hx⟩) (Set.MapsTo.restrict f {z | ‖z‖ ≤ R} {z | ‖z‖ ≤ R} m ⟨y, hy⟩) ≤ ↑2⁻¹ * dist ⟨x, hx⟩ ⟨y, hy⟩
  show dist (f x) (f y) ≤ 2⁻¹ * dist x y
  have : L (f y - f x) = ⟪v, x⟫ • (x - y) + ⟪v, x - y⟫ • y := by rw [map_sub, hf, hf, inner_sub_right]; /-> ⊢ r - ⟪v, y⟫ • y - (r - ⟪v, x⟫ • x) = ⟪v, x⟫ • (x - y) + (⟪v, x⟫ - ⟪v, y⟫) • y -/ module
  grw [dist_eq_norm', dist_eq_norm, hL (f y - _), this, norm_add_le, b, b, hx, hy]
  --> ⊢ K * (2 * R * ‖x - y‖ + 2 * ‖x - y‖ * R) ≤ 2⁻¹ * ‖x - y‖
  linear_combination ‖x - y‖ / 2 * hR

/-- The weight of the perturbation is `c / 2`, and `δ` bounds its distance from the eigenvector. -/
structure Small (P : VacPar) (c δ : ℝ) : Prop where
  (η0 : 0 ≤ P.η) (c0 : 0 ≤ c) (c1 : c ≤ 1) (δ1 : δ ≤ 1 / 4) (κ1 : 1 ≤ P.κ) (n1 : 3 / 2 ≤ P.n) (γ0 : 0 ≤ P.γ) (θ0 : 0 < P.θ) (θ1 : P.θ ≤ 1)
  (cl0 : 0 ≤ P.cl) (cl1 : P.cl ≤ 1) (η1 : P.η < 1)
  η : 6 * P.η * P.κ ^ 2 ≤ 1
  cδ : 2 * c * δ ^ 2 * P.κ ^ 2 ≤ 1
  γ : 1 + 2 * P.η * P.κ ≤ P.γ * (1 - (P.η + c * δ ^ 2 / 2) * P.κ ^ 2)
  θ : (1 - P.θ + P.η + c * δ ^ 2 / 2) * P.κ ^ 2 ≤ 1
  cl : 6 * (P.η + c) ≤ (P.cl * P.n) ^ 2

variable (P : VacPar) (c δ : ℝ) (e : V ≃ₗ[ℝ] E) (T : Module.End ℝ V) (β : LinearMap.BilinForm ℝ V) (dn : Seminorm ℝ V) (p : E) (l0 : V)
  (F G : V → ℝ) (μ : ℝ) (l : V)

structure Mix : Prop extends Small P c δ where
  step : ∀ s t x y, 2 * s * t * ⟪e y, e (T x)⟫ ≤ s ^ 2 * F y + t ^ 2 * G x + c * s * t * ⟪p, e y⟫ * ⟪p, e x⟫
  sum_le : ∀ x, F x + G x + 2 * dn x ^ 2 ≤ 2 * ‖e x‖ ^ 2
  norm_le : ∀ x, ‖e x‖ ≤ P.κ * dn x
  comm : ∀ x y, β x y = β y x
  adj : ∀ x y, β (T x) y = β x (T y)
  β_le : ∀ x y, |β x y| ≤ ‖e x‖ * ‖e y‖
  p_sq : ‖p‖ ^ 2 = 2
  near : ‖e l0 - p‖ ≤ δ - 2 * P.η
  res : 9 * P.κ ^ 2 * ‖e (T l0 - l0)‖ ≤ P.η
  skew : ∀ x, |⟪e l0, e x⟫ - β l0 x| ≤ P.η * ‖e x‖
  n0 : P.n + 4 * P.η ≤ β l0 l0

structure Fix : Prop where
  μ_near : |μ - 1| ≤ P.η
  near : ‖e (l - l0)‖ ≤ P.η
  fix : T l = μ • l
  gauge : β l0 l = β l l

namespace Mix
variable {P c δ e T β dn p l0 F G μ l} {x y : V} {k u v : ℝ} (h : Mix P c δ e T β dn p l0 F G)
include h

theorem coercive (hμ : |μ - 1| ≤ P.η) (z : ℝ) (hz : z ^ 2 = 1) (x) :
    dn x ^ 2 ≤ μ * ‖e x‖ ^ 2 - z * ⟪e x, e (T x)⟫ + P.η * ‖e x‖ ^ 2 + z * c / 2 * ⟪p, e x⟫ ^ 2 := by
  linear_combination (h.step 1 z x x + h.sum_le x + G x * hz) / 2 + ‖e x‖ ^ 2 * (abs_le.1 hμ).1

theorem size (hl : ‖e (l - l0)‖ ≤ P.η) : ‖e l‖ ≤ 1.7 := by
  have : ‖p‖ ≤ 1.45 := le_of_sq_le_sq (by norm_num [h.p_sq]) (by norm_num)
  rw [map_sub] at hl
  --> hl : ‖e l - e l0‖ ≤ P.η
  linarith [norm_sub_norm_le (e l) (e l0), norm_sub_norm_le (e l0) p, h.near, h.δ1, h.η0]

theorem size0 : ‖e l0‖ ≤ 2 := (h.size (by simp [h.η0])).trans (by norm_num)

theorem n_le (hl : ‖e (l - l0)‖ ≤ P.η) : P.n ≤ β l l := by
  have η0 := h.η0
  --> η0 : 0 ≤ P.η
  have := h.β_le (l - l0) (l + l0)
  --> this : |(β (l - l0)) (l + l0)| ≤ ‖e (l - l0)‖ * ‖e (l + l0)‖
  grw [hl, e.map_add, norm_add_le, h.size hl, h.size0, ← neg_le_abs] at this
  --> this : -(β (l - l0)) (l + l0) ≤ P.η * (1.7 + 2)
  simp [h.comm l0 l] at this
  --> this : (β l) l0 + (β l0) l0 ≤ P.η * (1.7 + 2) + ((β l) l + (β l) l0)
  linarith [h.n0]

theorem exists_fix [FiniteDimensional ℝ E] : ∃ μ l, Fix P e T β l0 μ l := by
  have { η0, c0, c1, .. } := h
  --> η0 : 0 ≤ P.η;  c0 : 0 ≤ c;  c1 : c ≤ 1;  δ1✝ : δ ≤ 1 / 4;  κ1✝ : 1 ≤ P.κ;  n1✝ : 3 / 2 ≤ P.n
  --> γ0✝ : 0 ≤ P.γ;  θ0✝ : 0 < P.θ;  θ1✝ : P.θ ≤ 1;  cl0✝ : 0 ≤ P.cl;  cl1✝ : P.cl ≤ 1;  η1✝ : P.η < 1
  --> η✝ : 6 * P.η * P.κ ^ 2 ≤ 1;  cδ✝ : 2 * c * δ ^ 2 * P.κ ^ 2 ≤ 1
  --> γ✝ : 1 + 2 * P.η * P.κ ≤ P.γ * (1 - (P.η + c * δ ^ 2 / 2) * P.κ ^ 2)
  --> θ✝ : (1 - P.θ + P.η + c * δ ^ 2 / 2) * P.κ ^ 2 ≤ 1;  cl✝ : 6 * (P.η + c) ≤ (P.cl * P.n) ^ 2
  --> step✝ : ∀ (s t : ℝ) (x y : V), 2 * s * t * ⟪e y, e (T x)⟫ ≤ s ^ 2 * F y + t ^ 2 * G x + c * s * t * ⟪p, e y⟫ * ⟪p, e x⟫
  --> sum_le✝ : ∀ (x : V), F x + G x + 2 * dn x ^ 2 ≤ 2 * ‖e x‖ ^ 2
  --> norm_le✝ : ∀ (x : V), ‖e x‖ ≤ P.κ * dn x;  comm✝ : ∀ (x y : V), (β x) y = (β y) x
  --> adj✝ : ∀ (x y : V), (β (T x)) y = (β x) (T y);  β_le✝ : ∀ (x y : V), |(β x) y| ≤ ‖e x‖ * ‖e y‖
  --> p_sq✝ : ‖p‖ ^ 2 = 2;  near✝ : ‖e l0 - p‖ ≤ δ - 2 * P.η;  res✝ : 9 * P.κ ^ 2 * ‖e (T l0 - l0)‖ ≤ P.η
  --> skew✝ : ∀ (x : V), |⟪e l0, e x⟫ - (β l0) x| ≤ P.η * ‖e x‖;  n0✝ : P.n + 4 * P.η ≤ (β l0) l0
  let L := .id - e.conj T + (innerₗ E (e l0)).smulRight (e l0)
  have hL (z) : L (e z) = e z - e (T z) + ⟪e l0, e z⟫ • e l0 := by simp [L]
  obtain ⟨z, hz, eq⟩ := e.surjective.exists.1 <| exists_root L (r := e (T l0 - l0)) (K := 2 * P.κ ^ 2) (R := P.η / 3) (by positivity)
    (e.surjective.forall.2 fun z => le_of_sq_le_mul (by positivity) (by
      --> z : V  ⊢ ‖e z‖ ^ 2 ≤ ‖e z‖ * (2 * P.κ ^ 2 * ‖L (e z)‖)
      have h1 : ⟪e l0 - p, e z⟫ ^ 2 ≤ (δ * ‖e z‖) ^ 2 := by grw [← sq_abs, abs_real_inner_le_norm, h.near.trans (by linarith : _ ≤ δ)]
      have h2 := real_inner_le_norm (L (e z)) (e z)
      --> h2 : ⟪L (e z), e z⟫ ≤ ‖L (e z)‖ * ‖e z‖
      rw [inner_sub_left] at h1
      --> h1 : (⟪e l0, e z⟫ - ⟪p, e z⟫) ^ 2 ≤ (δ * ‖e z‖) ^ 2
      conv_lhs at h2 => rw [hL, inner_add_left, inner_sub_left, real_inner_smul_left, real_inner_self_eq_norm_sq, real_inner_comm]
      --> h2 : ‖e z‖ ^ 2 - ⟪e z, e (T z)⟫ + ⟪e l0, e z⟫ * ⟪e l0, e z⟫ ≤ ‖L (e z)‖ * ‖e z‖
      linear_combination 2 * pow_le_pow_left₀ (norm_nonneg _) (h.norm_le z) 2 + ‖e z‖ ^ 2 * h.cδ + P.κ ^ 2 * (h.step 1 1 z z + h.sum_le z +
        2 * h2 + 2 * c * h1 + c * sq_nonneg (2 * ⟪e l0, e z⟫ - ⟪p, e z⟫) + 2 * ⟪e l0, e z⟫ ^ 2 * c1)))
    h.size0 (by linarith [h.res]) (by linarith [h.η])
  --> z : V;  hz : ‖e z‖ ≤ P.η / 3;  eq : L (e z) = e (T l0 - l0) - ⟪e l0, e z⟫ • e z
  obtain ⟨l, rfl⟩ : ∃ l, z = l - l0 := ⟨z + l0, by simp⟩
  have hl : ‖e (l - l0)‖ ≤ P.η := by linarith
  have hn := h.n1.trans (h.n_le hl)
  --> hn : 3 / 2 ≤ (β l) l
  have n0 : 0 < β l l := by linarith
  refine ⟨1 + ⟪e l0, e (l - l0)⟫, (1 - β (l - l0) l / β l l) • l, ?_, ?_, ?_, by simp; left; /-> ⊢ (β l0) l = (1 - ((β l) l - (β l0) l) / (β l) l) * (β l) l -/ field⟩
  --> ⊢ |1 + ⟪e l0, e (l - l0)⟫ - 1| ≤ P.η
  · grw [add_sub_cancel_left, abs_real_inner_le_norm, h.size0, hz]; /-> ⊢ 2 * (P.η / 3) ≤ P.η -/ linarith
  --> ⊢ ‖e ((1 - (β (l - l0)) l / (β l) l) • l - l0)‖ ≤ P.η
  · grw [sub_smul, one_smul, sub_right_comm, map_sub, norm_sub_le, map_smul, norm_smul, norm_div, Real.norm_eq_abs, h.β_le,
      Real.norm_of_nonneg n0.le, ← hn, hz, h.size hl, h.size hl]
    --> ⊢ P.η / 3 + P.η / 3 * 1.7 / (3 / 2) * 1.7 ≤ P.η
    linarith
  --> ⊢ T ((1 - (β (l - l0)) l / (β l) l) • l) = (1 + ⟪e l0, e (l - l0)⟫) • (1 - (β (l - l0)) l / (β l) l) • l
  · rw [map_smul, smul_comm]
    --> ⊢ (1 - (β (l - l0)) l / (β l) l) • T l = (1 - (β (l - l0)) l / (β l) l) • (1 + ⟪e l0, e (l - l0)⟫) • l
    refine congrArg _ (e.injective ?_)
    --> ⊢ e (T l) = e ((1 + ⟪e l0, e (l - l0)⟫) • l)
    rw [hL] at eq
    --> eq : e (l - l0) - e (T (l - l0)) + ⟪e l0, e (l - l0)⟫ • e l0 = e (T l0 - l0) - ⟪e l0, e (l - l0)⟫ • e (l - l0)
    simp only [map_sub, map_smul] at eq ⊢
    --> eq : e l - e l0 - (e (T l) - e (T l0)) + ⟪e l0, e l - e l0⟫ • e l0 = e (T l0) - e l0 - ⟪e l0, e l - e l0⟫ • (e l - e l0)
    --> ⊢ e (T l) = (1 + ⟪e l0, e l - e l0⟫) • e l
    linear_combination (norm := module) -eq

theorem absorb (k0 : 0 ≤ k) (s : ‖e x‖ ≤ P.κ * u ∧ u ^ 2 + v ^ 2 = 2 * dn x ^ 2)
    (hx : dn x ^ 2 ≤ (u + 2 * P.η * ‖e x‖) * k + (P.η + c * δ ^ 2 / 2) * ‖e x‖ ^ 2) : v ≤ P.γ * k := by
  have { η0, c0, γ0, κ1, .. } := h
  --> η0 : 0 ≤ P.η;  c0 : 0 ≤ c;  c1✝ : c ≤ 1;  δ1✝ : δ ≤ 1 / 4;  κ1 : 1 ≤ P.κ;  n1✝ : 3 / 2 ≤ P.n
  --> γ0 : 0 ≤ P.γ;  θ0✝ : 0 < P.θ;  θ1✝ : P.θ ≤ 1;  cl0✝ : 0 ≤ P.cl;  cl1✝ : P.cl ≤ 1;  η1✝ : P.η < 1
  --> η✝ : 6 * P.η * P.κ ^ 2 ≤ 1;  cδ✝ : 2 * c * δ ^ 2 * P.κ ^ 2 ≤ 1
  --> γ✝ : 1 + 2 * P.η * P.κ ≤ P.γ * (1 - (P.η + c * δ ^ 2 / 2) * P.κ ^ 2)
  --> θ✝ : (1 - P.θ + P.η + c * δ ^ 2 / 2) * P.κ ^ 2 ≤ 1;  cl✝ : 6 * (P.η + c) ≤ (P.cl * P.n) ^ 2
  --> step✝ : ∀ (s t : ℝ) (x y : V), 2 * s * t * ⟪e y, e (T x)⟫ ≤ s ^ 2 * F y + t ^ 2 * G x + c * s * t * ⟪p, e y⟫ * ⟪p, e x⟫
  --> sum_le✝ : ∀ (x : V), F x + G x + 2 * dn x ^ 2 ≤ 2 * ‖e x‖ ^ 2
  --> norm_le✝ : ∀ (x : V), ‖e x‖ ≤ P.κ * dn x;  comm✝ : ∀ (x y : V), (β x) y = (β y) x
  --> adj✝ : ∀ (x y : V), (β (T x)) y = (β x) (T y);  β_le✝ : ∀ (x y : V), |(β x) y| ≤ ‖e x‖ * ‖e y‖
  --> p_sq✝ : ‖p‖ ^ 2 = 2;  near✝ : ‖e l0 - p‖ ≤ δ - 2 * P.η;  res✝ : 9 * P.κ ^ 2 * ‖e (T l0 - l0)‖ ≤ P.η
  --> skew✝ : ∀ (x : V), |⟪e l0, e x⟫ - (β l0) x| ≤ P.η * ‖e x‖;  n0✝ : P.n + 4 * P.η ≤ (β l0) l0
  nth_grw 1 [s.1, h.norm_le] at hx
  --> hx : dn x ^ 2 ≤ (u + 2 * P.η * (P.κ * u)) * k + (P.η + c * δ ^ 2 / 2) * (P.κ * dn x) ^ 2
  have : dn x ^ 2 ≤ u * (P.γ * k) := le_of_mul_le_mul_left (a := 1 + 2 * P.η * P.κ) (by linear_combination P.γ * hx + dn x ^ 2 * h.γ) (by positivity)
  exact le_of_sq_le_sq (by linarith [sq_nonneg (u - P.γ * k)]) (by positivity)

variable (f : Fix P e T β l0 μ l)
include f

theorem solve_neg (k0 : 0 ≤ k) (s : ‖e x‖ ≤ P.κ * u ∧ u ^ 2 + v ^ 2 = 2 * dn x ^ 2) (hk : ⟪e x, e (μ • x + T x)⟫ ≤ u * k) :
    v ≤ P.γ * k := h.absorb k0 s (by
  --> ⊢ dn x ^ 2 ≤ (u + 2 * P.η * ‖e x‖) * k + (P.η + c * δ ^ 2 / 2) * ‖e x‖ ^ 2
  have { η0, c0, .. } := h
  --> η0 : 0 ≤ P.η;  c0 : 0 ≤ c;  c1✝ : c ≤ 1;  δ1✝ : δ ≤ 1 / 4;  κ1✝ : 1 ≤ P.κ;  n1✝ : 3 / 2 ≤ P.n
  --> γ0✝ : 0 ≤ P.γ;  θ0✝ : 0 < P.θ;  θ1✝ : P.θ ≤ 1;  cl0✝ : 0 ≤ P.cl;  cl1✝ : P.cl ≤ 1;  η1✝ : P.η < 1
  --> η✝ : 6 * P.η * P.κ ^ 2 ≤ 1;  cδ✝ : 2 * c * δ ^ 2 * P.κ ^ 2 ≤ 1
  --> γ✝ : 1 + 2 * P.η * P.κ ≤ P.γ * (1 - (P.η + c * δ ^ 2 / 2) * P.κ ^ 2)
  --> θ✝ : (1 - P.θ + P.η + c * δ ^ 2 / 2) * P.κ ^ 2 ≤ 1;  cl✝ : 6 * (P.η + c) ≤ (P.cl * P.n) ^ 2
  --> step✝ : ∀ (s t : ℝ) (x y : V), 2 * s * t * ⟪e y, e (T x)⟫ ≤ s ^ 2 * F y + t ^ 2 * G x + c * s * t * ⟪p, e y⟫ * ⟪p, e x⟫
  --> sum_le✝ : ∀ (x : V), F x + G x + 2 * dn x ^ 2 ≤ 2 * ‖e x‖ ^ 2
  --> norm_le✝ : ∀ (x : V), ‖e x‖ ≤ P.κ * dn x;  comm✝ : ∀ (x y : V), (β x) y = (β y) x
  --> adj✝ : ∀ (x y : V), (β (T x)) y = (β x) (T y);  β_le✝ : ∀ (x y : V), |(β x) y| ≤ ‖e x‖ * ‖e y‖
  --> p_sq✝ : ‖p‖ ^ 2 = 2;  near✝ : ‖e l0 - p‖ ≤ δ - 2 * P.η;  res✝ : 9 * P.κ ^ 2 * ‖e (T l0 - l0)‖ ≤ P.η
  --> skew✝ : ∀ (x : V), |⟪e l0, e x⟫ - (β l0) x| ≤ P.η * ‖e x‖;  n0✝ : P.n + 4 * P.η ≤ (β l0) l0
  have : 0 ≤ 2 * P.η * ‖e x‖ * k + c / 2 * (⟪p, e x⟫ ^ 2 + δ ^ 2 * ‖e x‖ ^ 2) := by positivity
  simp [inner_add_right, inner_smul_right] at hk
  --> hk : μ * ‖e x‖ ^ 2 + ⟪e x, e (T x)⟫ ≤ u * k
  linear_combination h.coercive f.μ_near (-1) (by simp) x + hk + this)

theorem dn_l (s : v ^ 2 ≤ 2 * dn l ^ 2) : v ≤ P.cl * P.n := by
  have { η0, c0, cl0, n1, .. } := h
  --> η0 : 0 ≤ P.η;  c0 : 0 ≤ c;  c1✝ : c ≤ 1;  δ1✝ : δ ≤ 1 / 4;  κ1✝ : 1 ≤ P.κ;  n1 : 3 / 2 ≤ P.n
  --> γ0✝ : 0 ≤ P.γ;  θ0✝ : 0 < P.θ;  θ1✝ : P.θ ≤ 1;  cl0 : 0 ≤ P.cl;  cl1✝ : P.cl ≤ 1;  η1✝ : P.η < 1
  --> η✝ : 6 * P.η * P.κ ^ 2 ≤ 1;  cδ✝ : 2 * c * δ ^ 2 * P.κ ^ 2 ≤ 1
  --> γ✝ : 1 + 2 * P.η * P.κ ≤ P.γ * (1 - (P.η + c * δ ^ 2 / 2) * P.κ ^ 2)
  --> θ✝ : (1 - P.θ + P.η + c * δ ^ 2 / 2) * P.κ ^ 2 ≤ 1;  cl✝ : 6 * (P.η + c) ≤ (P.cl * P.n) ^ 2
  --> step✝ : ∀ (s t : ℝ) (x y : V), 2 * s * t * ⟪e y, e (T x)⟫ ≤ s ^ 2 * F y + t ^ 2 * G x + c * s * t * ⟪p, e y⟫ * ⟪p, e x⟫
  --> sum_le✝ : ∀ (x : V), F x + G x + 2 * dn x ^ 2 ≤ 2 * ‖e x‖ ^ 2
  --> norm_le✝ : ∀ (x : V), ‖e x‖ ≤ P.κ * dn x;  comm✝ : ∀ (x y : V), (β x) y = (β y) x
  --> adj✝ : ∀ (x y : V), (β (T x)) y = (β x) (T y);  β_le✝ : ∀ (x y : V), |(β x) y| ≤ ‖e x‖ * ‖e y‖
  --> p_sq✝ : ‖p‖ ^ 2 = 2;  near✝ : ‖e l0 - p‖ ≤ δ - 2 * P.η;  res✝ : 9 * P.κ ^ 2 * ‖e (T l0 - l0)‖ ≤ P.η
  --> skew✝ : ∀ (x : V), |⟪e l0, e x⟫ - (β l0) x| ≤ P.η * ‖e x‖;  n0✝ : P.n + 4 * P.η ≤ (β l0) l0
  refine le_of_sq_le_sq ?_ (by positivity)
  --> ⊢ v ^ 2 ≤ (P.cl * P.n) ^ 2
  grw [s, h.coercive f.μ_near 1 (by simp), ← sq_abs ⟪p, _⟫, abs_real_inner_le_norm, ← h.cl, ← (by grw [h.size f.near]; norm_num : 2 * ‖e l‖ ^ 2 ≤ 6)]
  --> ⊢ 2 * (μ * ‖e l‖ ^ 2 - 1 * ⟪e l, e (T l)⟫ + P.η * ‖e l‖ ^ 2 + 1 * c / 2 * (‖p‖ * ‖e l‖) ^ 2) ≤ 2 * ‖e l‖ ^ 2 * (P.η + c)
  simp [f.fix, inner_smul_right, mul_pow, h.p_sq]; /-> ⊢ 2 * (P.η * ‖e l‖ ^ 2 + c / 2 * (2 * ‖e l‖ ^ 2)) ≤ 2 * ‖e l‖ ^ 2 * (P.η + c) -/ linarith

theorem perp (hx : β x l = 0) (n : ℕ) : β ((T ^ n) x) l = 0 := by induction n <;> simp [pow_succ', h.adj, f.fix, *]

theorem ortho (hx : β x l = 0) : |⟪e l0, e x⟫| ≤ 2 * P.η * ‖e x‖ ∧ ⟪p, e x⟫ ^ 2 ≤ (δ * ‖e x‖) ^ 2 := by
  have h1 := h.β_le (l - l0) x
  --> h1 : |(β (l - l0)) x| ≤ ‖e (l - l0)‖ * ‖e x‖
  have h2 := abs_real_inner_le_norm (e l0 - p) (e x)
  --> h2 : |⟪e l0 - p, e x⟫| ≤ ‖e l0 - p‖ * ‖e x‖
  have h3 := h.skew x
  --> h3 : |⟪e l0, e x⟫ - (β l0) x| ≤ P.η * ‖e x‖
  grw [f.near, β.sub_left, h.comm, hx] at h1
  --> h1 : |0 - (β l0) x| ≤ P.η * ‖e x‖
  grw [h.near, inner_sub_left] at h2
  --> h2 : |⟪e l0, e x⟫ - ⟪p, e x⟫| ≤ (δ - 2 * P.η) * ‖e x‖
  rw [abs_le] at h1 h2 h3 ⊢
  --> h1 : -(P.η * ‖e x‖) ≤ 0 - (β l0) x ∧ 0 - (β l0) x ≤ P.η * ‖e x‖
  --> h2 : -((δ - 2 * P.η) * ‖e x‖) ≤ ⟪e l0, e x⟫ - ⟪p, e x⟫ ∧ ⟪e l0, e x⟫ - ⟪p, e x⟫ ≤ (δ - 2 * P.η) * ‖e x‖
  --> h3 : -(P.η * ‖e x‖) ≤ ⟪e l0, e x⟫ - (β l0) x ∧ ⟪e l0, e x⟫ - (β l0) x ≤ P.η * ‖e x‖
  --> ⊢ (-(2 * P.η * ‖e x‖) ≤ ⟪e l0, e x⟫ ∧ ⟪e l0, e x⟫ ≤ 2 * P.η * ‖e x‖) ∧ ⟪p, e x⟫ ^ 2 ≤ (δ * ‖e x‖) ^ 2
  refine ⟨⟨?_, ?_⟩, sq_le_sq' ?_ ?_⟩ <;> linarith

theorem solve {a : ℝ} (hx : β x l = 0) (hy : y = μ • x - T x + a • l0) (k0 : 0 ≤ k) (s : ‖e x‖ ≤ P.κ * u ∧ u ^ 2 + v ^ 2 = 2 * dn x ^ 2)
    (h1 : ⟪e x, e y⟫ ≤ u * k) (h2 : |β l y| ≤ P.cl * P.n * k) : v ≤ P.γ * k := h.absorb k0 s (by
  --> ⊢ dn x ^ 2 ≤ (u + 2 * P.η * ‖e x‖) * k + (P.η + c * δ ^ 2 / 2) * ‖e x‖ ^ 2
  have { η0, c0, n1, .. } := h
  --> η0 : 0 ≤ P.η;  c0 : 0 ≤ c;  c1✝ : c ≤ 1;  δ1✝ : δ ≤ 1 / 4;  κ1✝ : 1 ≤ P.κ;  n1 : 3 / 2 ≤ P.n
  --> γ0✝ : 0 ≤ P.γ;  θ0✝ : 0 < P.θ;  θ1✝ : P.θ ≤ 1;  cl0✝ : 0 ≤ P.cl;  cl1✝ : P.cl ≤ 1;  η1✝ : P.η < 1
  --> η✝ : 6 * P.η * P.κ ^ 2 ≤ 1;  cδ✝ : 2 * c * δ ^ 2 * P.κ ^ 2 ≤ 1
  --> γ✝ : 1 + 2 * P.η * P.κ ≤ P.γ * (1 - (P.η + c * δ ^ 2 / 2) * P.κ ^ 2)
  --> θ✝ : (1 - P.θ + P.η + c * δ ^ 2 / 2) * P.κ ^ 2 ≤ 1;  cl✝ : 6 * (P.η + c) ≤ (P.cl * P.n) ^ 2
  --> step✝ : ∀ (s t : ℝ) (x y : V), 2 * s * t * ⟪e y, e (T x)⟫ ≤ s ^ 2 * F y + t ^ 2 * G x + c * s * t * ⟪p, e y⟫ * ⟪p, e x⟫
  --> sum_le✝ : ∀ (x : V), F x + G x + 2 * dn x ^ 2 ≤ 2 * ‖e x‖ ^ 2
  --> norm_le✝ : ∀ (x : V), ‖e x‖ ≤ P.κ * dn x;  comm✝ : ∀ (x y : V), (β x) y = (β y) x
  --> adj✝ : ∀ (x y : V), (β (T x)) y = (β x) (T y);  β_le✝ : ∀ (x y : V), |(β x) y| ≤ ‖e x‖ * ‖e y‖
  --> p_sq✝ : ‖p‖ ^ 2 = 2;  near✝ : ‖e l0 - p‖ ≤ δ - 2 * P.η;  res✝ : 9 * P.κ ^ 2 * ‖e (T l0 - l0)‖ ≤ P.η
  --> skew✝ : ∀ (x : V), |⟪e l0, e x⟫ - (β l0) x| ≤ P.η * ‖e x‖;  n0✝ : P.n + 4 * P.η ≤ (β l0) l0
  have ha : |a| ≤ k := le_of_mul_le_mul_right (a := P.n) (by
    --> ⊢ |a| * P.n ≤ k * P.n
    grw [h.cl1, h.comm] at h2
    --> h2 : |(β y) l| ≤ 1 * P.n * k
    simp [hy, hx, h.adj, f.fix, f.gauge] at h2
    --> h2 : |a| * |(β l) l| ≤ P.n * k
    grw [mul_comm k, ← h2, h.n_le f.near, ← le_abs_self (β l l)]) (by positivity)
  have : -(a * ⟪e x, e l0⟫) ≤ k * (2 * P.η * ‖e x‖) := by grw [neg_le_abs, abs_mul, ha, real_inner_comm, (h.ortho f hx).1]
  simp [hy, inner_add_right, inner_sub_right, inner_smul_right] at h1
  --> h1 : μ * ‖e x‖ ^ 2 - ⟪e x, e (T x)⟫ + a * ⟪e x, e l0⟫ ≤ u * k
  linear_combination h.coercive f.μ_near 1 (by simp) x + h1 + this + c / 2 * (h.ortho f hx).2)

theorem unique {μ' : ℝ} (hμ : |μ' - 1| ≤ P.η) (hy : T y = μ' • y) : y = (β y l / β l l) • l := by
  have { η0, c0, n1, .. } := h
  --> η0 : 0 ≤ P.η;  c0 : 0 ≤ c;  c1✝ : c ≤ 1;  δ1✝ : δ ≤ 1 / 4;  κ1✝ : 1 ≤ P.κ;  n1 : 3 / 2 ≤ P.n
  --> γ0✝ : 0 ≤ P.γ;  θ0✝ : 0 < P.θ;  θ1✝ : P.θ ≤ 1;  cl0✝ : 0 ≤ P.cl;  cl1✝ : P.cl ≤ 1;  η1✝ : P.η < 1
  --> η✝ : 6 * P.η * P.κ ^ 2 ≤ 1;  cδ✝ : 2 * c * δ ^ 2 * P.κ ^ 2 ≤ 1
  --> γ✝ : 1 + 2 * P.η * P.κ ≤ P.γ * (1 - (P.η + c * δ ^ 2 / 2) * P.κ ^ 2)
  --> θ✝ : (1 - P.θ + P.η + c * δ ^ 2 / 2) * P.κ ^ 2 ≤ 1;  cl✝ : 6 * (P.η + c) ≤ (P.cl * P.n) ^ 2
  --> step✝ : ∀ (s t : ℝ) (x y : V), 2 * s * t * ⟪e y, e (T x)⟫ ≤ s ^ 2 * F y + t ^ 2 * G x + c * s * t * ⟪p, e y⟫ * ⟪p, e x⟫
  --> sum_le✝ : ∀ (x : V), F x + G x + 2 * dn x ^ 2 ≤ 2 * ‖e x‖ ^ 2
  --> norm_le✝ : ∀ (x : V), ‖e x‖ ≤ P.κ * dn x;  comm✝ : ∀ (x y : V), (β x) y = (β y) x
  --> adj✝ : ∀ (x y : V), (β (T x)) y = (β x) (T y);  β_le✝ : ∀ (x y : V), |(β x) y| ≤ ‖e x‖ * ‖e y‖
  --> p_sq✝ : ‖p‖ ^ 2 = 2;  near✝ : ‖e l0 - p‖ ≤ δ - 2 * P.η;  res✝ : 9 * P.κ ^ 2 * ‖e (T l0 - l0)‖ ≤ P.η
  --> skew✝ : ∀ (x : V), |⟪e l0, e x⟫ - (β l0) x| ≤ P.η * ‖e x‖;  n0✝ : P.n + 4 * P.η ≤ (β l0) l0
  have n0 : 0 < β l l := by linarith [h.n_le f.near]
  suffices ∀ x, β x l = 0 → T x = μ' • x → x = 0 from sub_eq_zero.1 <| this _ (by simp [n0.ne']) (by
    --> this : ∀ (x : V), (β x) l = 0 → T x = μ' • x → x = 0
    --> ⊢ T (y - ((β y) l / (β l) l) • l) = μ' • (y - ((β y) l / (β l) l) • l)
    have : μ' * β y l = μ * β y l := by simpa [hy, f.fix] using h.adj y l
    rw [map_sub, map_smul, hy, f.fix]; /-> ⊢ μ' • y - ((β y) l / (β l) l) • μ • l = μ' • (y - ((β y) l / (β l) l) • l) -/ linear_combination (norm := module) (this / β l l) • l)
  --> ⊢ ∀ (x : V), (β x) l = 0 → T x = μ' • x → x = 0
  intro x hx hT
  --> x : V;  hx : (β x) l = 0;  hT : T x = μ' • x
  have h1 := h.coercive hμ 1 (by simp) x
  --> h1 : dn x ^ 2 ≤ μ' * ‖e x‖ ^ 2 - 1 * ⟪e x, e (T x)⟫ + P.η * ‖e x‖ ^ 2 + 1 * c / 2 * ⟪p, e x⟫ ^ 2
  simp [hT, inner_smul_right] at h1
  --> h1 : dn x ^ 2 ≤ P.η * ‖e x‖ ^ 2 + c / 2 * ⟪p, e x⟫ ^ 2
  have := h.norm_le x
  --> this : ‖e x‖ ≤ P.κ * dn x
  grw [h.absorb le_rfl ⟨this, (two_mul _).symm⟩ (by linear_combination h1 + c / 2 * (h.ortho f hx).2)] at this
  --> this : ‖e x‖ ≤ P.κ * (P.γ * 0)
  simpa using this

theorem rate {θ} (θ0 : 0 < θ) (θ1 : θ ≤ 1) : 0 < μ * θ ∧ θ - P.η ≤ μ * θ := by
  have { η0, η1, .. } := h
  --> η0 : 0 ≤ P.η;  c0✝ : 0 ≤ c;  c1✝ : c ≤ 1;  δ1✝ : δ ≤ 1 / 4;  κ1✝ : 1 ≤ P.κ;  n1✝ : 3 / 2 ≤ P.n
  --> γ0✝ : 0 ≤ P.γ;  θ0✝ : 0 < P.θ;  θ1✝ : P.θ ≤ 1;  cl0✝ : 0 ≤ P.cl;  cl1✝ : P.cl ≤ 1;  η1 : P.η < 1
  --> η✝ : 6 * P.η * P.κ ^ 2 ≤ 1;  cδ✝ : 2 * c * δ ^ 2 * P.κ ^ 2 ≤ 1
  --> γ✝ : 1 + 2 * P.η * P.κ ≤ P.γ * (1 - (P.η + c * δ ^ 2 / 2) * P.κ ^ 2)
  --> θ✝ : (1 - P.θ + P.η + c * δ ^ 2 / 2) * P.κ ^ 2 ≤ 1;  cl✝ : 6 * (P.η + c) ≤ (P.cl * P.n) ^ 2
  --> step✝ : ∀ (s t : ℝ) (x y : V), 2 * s * t * ⟪e y, e (T x)⟫ ≤ s ^ 2 * F y + t ^ 2 * G x + c * s * t * ⟪p, e y⟫ * ⟪p, e x⟫
  --> sum_le✝ : ∀ (x : V), F x + G x + 2 * dn x ^ 2 ≤ 2 * ‖e x‖ ^ 2
  --> norm_le✝ : ∀ (x : V), ‖e x‖ ≤ P.κ * dn x;  comm✝ : ∀ (x y : V), (β x) y = (β y) x
  --> adj✝ : ∀ (x y : V), (β (T x)) y = (β x) (T y);  β_le✝ : ∀ (x y : V), |(β x) y| ≤ ‖e x‖ * ‖e y‖
  --> p_sq✝ : ‖p‖ ^ 2 = 2;  near✝ : ‖e l0 - p‖ ≤ δ - 2 * P.η;  res✝ : 9 * P.κ ^ 2 * ‖e (T l0 - l0)‖ ≤ P.η
  --> skew✝ : ∀ (x : V), |⟪e l0, e x⟫ - (β l0) x| ≤ P.η * ‖e x‖;  n0✝ : P.n + 4 * P.η ≤ (β l0) l0
  have := (abs_le.1 f.μ_near).1
  --> this : -P.η ≤ μ - 1
  exact ⟨mul_pos (by linarith) θ0, by linear_combination θ * this + P.η * θ1⟩

theorem decay (hx : β x l = 0) (n : ℕ) : ‖e ((T ^ n) x)‖ ≤ 2 * (μ * P.θ) ^ n * ‖e x‖ := by
  have { c0, κ1, .. } := h
  --> η0✝ : 0 ≤ P.η;  c0 : 0 ≤ c;  c1✝ : c ≤ 1;  δ1✝ : δ ≤ 1 / 4;  κ1 : 1 ≤ P.κ;  n1✝ : 3 / 2 ≤ P.n
  --> γ0✝ : 0 ≤ P.γ;  θ0✝ : 0 < P.θ;  θ1✝ : P.θ ≤ 1;  cl0✝ : 0 ≤ P.cl;  cl1✝ : P.cl ≤ 1;  η1✝ : P.η < 1
  --> η✝ : 6 * P.η * P.κ ^ 2 ≤ 1;  cδ✝ : 2 * c * δ ^ 2 * P.κ ^ 2 ≤ 1
  --> γ✝ : 1 + 2 * P.η * P.κ ≤ P.γ * (1 - (P.η + c * δ ^ 2 / 2) * P.κ ^ 2)
  --> θ✝ : (1 - P.θ + P.η + c * δ ^ 2 / 2) * P.κ ^ 2 ≤ 1;  cl✝ : 6 * (P.η + c) ≤ (P.cl * P.n) ^ 2
  --> step✝ : ∀ (s t : ℝ) (x y : V), 2 * s * t * ⟪e y, e (T x)⟫ ≤ s ^ 2 * F y + t ^ 2 * G x + c * s * t * ⟪p, e y⟫ * ⟪p, e x⟫
  --> sum_le✝ : ∀ (x : V), F x + G x + 2 * dn x ^ 2 ≤ 2 * ‖e x‖ ^ 2
  --> norm_le✝ : ∀ (x : V), ‖e x‖ ≤ P.κ * dn x;  comm✝ : ∀ (x y : V), (β x) y = (β y) x
  --> adj✝ : ∀ (x y : V), (β (T x)) y = (β x) (T y);  β_le✝ : ∀ (x y : V), |(β x) y| ≤ ‖e x‖ * ‖e y‖
  --> p_sq✝ : ‖p‖ ^ 2 = 2;  near✝ : ‖e l0 - p‖ ≤ δ - 2 * P.η;  res✝ : 9 * P.κ ^ 2 * ‖e (T l0 - l0)‖ ≤ P.η
  --> skew✝ : ∀ (x : V), |⟪e l0, e x⟫ - (β l0) x| ≤ P.η * ‖e x‖;  n0✝ : P.n + 4 * P.η ≤ (β l0) l0
  let Φ (F : V → ℝ) (x) := F x + c * δ ^ 2 / 2 * ‖e x‖ ^ 2
  have st {x y} (hx : β x l = 0) (hy : β y l = 0) (s t) : 2 * s * t * ⟪e y, e (T x)⟫ ≤ s ^ 2 * Φ F y + t ^ 2 * Φ G x := by
    linear_combination h.step s t x y + c / 2 * (sq_nonneg (s * ⟪p, e y⟫ - t * ⟪p, e x⟫) + s ^ 2 * (h.ortho f hy).2 + t ^ 2 * (h.ortho f hx).2)
  refine berger (u := fun n => ‖e ((T ^ n) x)‖) (f := fun n => Φ F ((T ^ n) x)) (g := fun n => Φ G ((T ^ n) x)) (h.rate f h.θ0 h.θ1).1 (norm_nonneg _)
    (by simpa using st hx hx 1 0) (fun n => by simpa [pow_succ' T] using st (h.perp f hx n) (h.perp f hx (n + 1))) (fun n => ?_) n
  --> ⊢ Φ F ((T ^ n) x) + Φ G ((T ^ n) x) ≤ 2 * (μ * P.θ) * ‖e ((T ^ n) x)‖ ^ 2
  generalize (T ^ n) x = x
  --> hx : (β x✝) l = 0  ⊢ Φ F x + Φ G x ≤ 2 * (μ * P.θ) * ‖e x‖ ^ 2
  grw [← (h.rate f h.θ0 h.θ1).2]
  --> ⊢ Φ F x + Φ G x ≤ 2 * (P.θ - P.η) * ‖e x‖ ^ 2
  refine le_of_mul_le_mul_left (a := P.κ ^ 2) ?_ (by positivity)
  --> ⊢ P.κ ^ 2 * (Φ F x + Φ G x) ≤ P.κ ^ 2 * (2 * (P.θ - P.η) * ‖e x‖ ^ 2)
  linear_combination P.κ ^ 2 * h.sum_le x + 2 * pow_le_pow_left₀ (norm_nonneg _) (h.norm_le x) 2 + 2 * ‖e x‖ ^ 2 * h.θ

end Mix

end Gap.Va
end
end

section -- Gap.CoMix
/-! Mixing in a second gauge, and closing the ring (helper1; docs/corrector.md). -/

noncomputable section
namespace Gap.Co
open Matrix Tr Fn Finset
open scoped Matrix.Norms.L2Operator NNReal InnerProductSpace
set_option maxHeartbeats 100000

variable {ι : Type} [Fintype ι] [DecidableEq ι]

def OpN (p : Seminorm ℝ (Mx ι)) (F : JE ι) (b : BR) : Prop := ∀ x, jn p (F x) ≤ b * jn p x

section
variable {p : Seminorm ℝ (Mx ι)} {F G : JE ι} {a b : BR} (y : JM ι) {n : ℕ} {l r : JM ι}

theorem OpN.mul (hF : OpN p F a) (hG : OpN p G b) : OpN p (F * G) (a * b) := fun x => by grw [Module.End.mul_apply, hF _, hG x, mul_assoc]

theorem semi_off (hF : Semi 1 F) (hb : OpN p F b) :
    jn p (F y - sh 1 (y.map fun z => (F (cst z)).c)) ≤ ⟨0, 3 * b.t, 3 * b.s, b.e⟩ * jn p y := by
  have : y = cst y.c + (⟨0, 1⟩ : Du) • cst y.e + (∑ g, jsc ⟨0, Pi.single g 1, 0, 0⟩ * cst (y.t g) +
      ∑ g, jsc ⟨0, 0, Pi.single g 1, 0⟩ * cst (y.s g)) := by apply jext <;> simp [jsc_apply, Pi.single_apply]
  nth_rw 1 [this]
  --> ⊢ jn p (F (cst y.c + { c := 0, e := 1 } • cst y.e + (∑ g, jsc { c := 0, t := Pi.single g 1, s := 0, e := 0 } * cst (y.t g) + ∑ g, jsc { c := 0, t := 0, s := Pi.single g 1, e := 0 } * cst (y.s g))) - …) ≤ …
  simp only [map_add, map_sum, hF _ _]
  --> ⊢ jn p (F (cst y.c) + F ({ c := 0, e := 1 } • cst y.e) + (∑ x, jsc ((sh 1) { c := 0, t := Pi.single x 1, s := 0, e := 0 }) * F (cst (y.t x)) + ∑ x, jsc ((sh 1) { c := 0, t := 0, s := Pi.single x 1, e := 0 }) * F (cst (y.s x))) - …) ≤ …
  have h z := le_br.1 (hb (cst z))
  --> h : ∀ (z : Mx ι), ↑(jn p (F (cst z))).c ≤ ↑(b * jn p (cst z)).c ∧ ↑(jn p (F (cst z))).t ≤ ↑(b * jn p (cst z)).t ∧ ↑(jn p (F (cst z))).s ≤ ↑(b * jn p (cst z)).s ∧ ↑(jn p (F (cst z))).e ≤ ↑(b * jn p (cst z)).e
  simp [forall_and] at h
  --> h : (∀ (x : Mx ι), p (F (cst x)).c ≤ ↑b.c * p x) ∧ (∀ (x : Mx ι), (l2 fun g => p ((F (cst x)).t g)) ≤ ↑b.t * p x) ∧ (∀ (x : Mx ι), (l2 fun g => p ((F (cst x)).s g)) ≤ ↑b.s * p x) ∧ ∀ (x : Mx ι), p (F (cst x)).e ≤ ↑b.e * p x
  obtain ⟨-, ht, hs, he⟩ := h
  --> ht : ∀ (x : Mx ι), (l2 fun g => p ((F (cst x)).t g)) ≤ ↑b.t * p x
  --> hs : ∀ (x : Mx ι), (l2 fun g => p ((F (cst x)).s g)) ≤ ↑b.s * p x
  --> he : ∀ (x : Mx ι), p (F (cst x)).e ≤ ↑b.e * p x
  simp [le_br, jsc_apply, Pi.single_apply]
  --> ⊢ (l2 fun g => p ((F (cst y.c)).t g)) ≤ 3 * ↑b.t * p y.c ∧ (l2 fun g => p ((F (cst y.c)).s g)) ≤ 3 * ↑b.s * p y.c ∧ p ((F (cst y.c)).e + (F (cst y.e)).c + (-∑ x, (F (cst (y.t x))).s x + -∑ x, (F (cst (y.s x))).t x) - (F (cst y.e)).c) ≤ ↑b.e * p y.c + ((3 * ↑b.s * l2 fun g => p (y.t g)) + 3 * ↑b.t * l2 fun g => p (y.s g))
  have (a b c d : Mx ι) : p (a + b + (-c + -d) - b) ≤ p (a) + (p (c) + p (d)) :=
    le_of_eq_of_le (by abel_nf) ((map_sub_le_add p a _).trans (add_le_add_right (map_add_le_add p c d) _))
  have h1 (g) (_ : g ∈ univ) : p ((F (cst (y.t g))).s g) ≤ b.s * l2 (fun g => p (y.t g)) := by grw [← le_l2 _ g, ← hs, ← le_l2 _ g]
  have h2 (g) (_ : g ∈ univ) : p ((F (cst (y.s g))).t g) ≤ b.t * l2 (fun g => p (y.s g)) := by grw [← le_l2 _ g, ← ht, ← le_l2 _ g]
  grw [ht, hs, this, he, seminorm_sum_le, sum_le_sum h1, seminorm_sum_le, sum_le_sum h2]
  --> ⊢ ↑b.t * p y.c ≤ 3 * ↑b.t * p y.c ∧ ↑b.s * p y.c ≤ 3 * ↑b.s * p y.c ∧ ↑b.e * p y.c + ((∑ i, ↑b.s * l2 fun g => p (y.t g)) + ∑ i, ↑b.t * l2 fun g => p (y.s g)) ≤ …
  simp [mul_assoc, le_mul_of_one_le_left, mul_nonneg]

theorem semi_decay (hF : Semi 1 F) (hb : OpN p F b) {K θ : ℝ≥0} (hp : ∀ x, p x ≤ 0 ↔ x = 0) (h : ∀ n y, p (((F ^ n) y).c) ≤ K * θ ^ n * p (y.c)) (n) :
    OpN p (F ^ n) (sc K * (sc θ + sc K * ⟨0, 3 * b.t, 3 * b.s, b.e⟩) ^ n) := fun y => by
  --> ⊢ jn p ((F ^ n) y) ≤ sc K * (sc θ + sc K * { c := 0, t := 3 * b.t, s := 3 * b.s, e := b.e }) ^ n * jn p y
  set Θ : BR := sc θ + _ with hΘ
  --> ⊢ jn p ((F ^ n) y) ≤ sc K * Θ ^ n * jn p y
  let D (j : ℕ) (y : JM ι) := y.map fun z => ((F ^ j) (cst z)).c
  have hD (j y) : jn p (D j y) ≤ sc (K * θ ^ j) * jn p y := jn_map (fun z => by simpa using h j (cst z)) y
  have hc (j : ℕ) (y) : ((F ^ j) (cst y.c)).c = ((F ^ j) y).c := by simpa [hp, sub_eq_zero] using h j (cst y.c - y)
  suffices ∀ j, jn p (D j ((F ^ n) y)) ≤ sc (K * θ ^ j) * Θ ^ n * jn p y from (this 0).trans (by simp)
  induction n with
  --> ⊢ ∀ (j : ℕ), jn p (D j ((F ^ 0) y)) ≤ sc (K * θ ^ j) * Θ ^ 0 * jn p y
  | zero => simpa using (hD · y)
  | succ n ih =>
    --> ih : ∀ (j : ℕ), jn p (D j ((F ^ n) y)) ≤ sc (K * θ ^ j) * Θ ^ n * jn p y
    --> ⊢ ∀ (j : ℕ), jn p (D j ((F ^ (n + 1)) y)) ≤ sc (K * θ ^ j) * Θ ^ (n + 1) * jn p y
    intro j
    --> j : ℕ
    have (y : JM ι) : D j (F y) = sh 1 (D (j + 1) y) + D j (F y - sh 1 (y.map fun z => (F (cst z)).c)) := by
      have (a b : Mx ι) : cst (a + b) = cst a + cst b ∧ cst (a - b) = cst a - cst b := by simp [J.ext_iff, funext_iff]
      apply jext <;> simp [D, this, hc, pow_succ]
    have h0 : jn p ((F ^ n) y) ≤ sc K * Θ ^ n * jn p y := by simpa [D, J.map] using ih 0
    grw [pow_succ' F, Module.End.mul_apply, this, jn_add, jn_sh, ih, hD, semi_off _ hF hb, h0, pow_succ Θ]
    --> ⊢ sc (K * θ ^ (j + 1)) * Θ ^ n * jn p y + sc (K * θ ^ j) * ({ c := 0, t := 3 * b.t, s := 3 * b.s, e := b.e } * (sc K * Θ ^ n * jn p y)) ≤ sc (K * θ ^ j) * (Θ ^ n * Θ) * jn p y
    generalize Θ ^ n = z
    --> z : BR
    --> ⊢ sc (K * θ ^ (j + 1)) * z * jn p y + sc (K * θ ^ j) * (… * (sc K * z * jn p y)) ≤ sc (K * θ ^ j) * (z * Θ) * jn p y
    rw [hΘ]; /-> ⊢ … ≤ sc (K * θ ^ j) * (z * (sc θ + sc K * { c := 0, t := 3 * b.t, s := 3 * b.s, e := b.e })) * jn p y -/ bd_ring

def prefactor (E Q : BQ) (L : ℕ) : BQ :=
  let F := sc (12 * Q.c) * (E * Q)
  sc (2 * Q.c) * ⟨1, L * F.t, L * F.s, L * (F.e + L * F.t * F.s)⟩ * Q

theorem jet_decay {E Q θ L} (h : Env F l r) (hp : ∀ x, p x ≤ 0 ↔ x = 0) (hE : OpN p F (up E)) (hQ : OpN p (1 - proj l r) (up Q))
    (θ1 : (1 : ℚ≥0) ≤ 2 * θ) (Q1 : 1 ≤ Q.c) (h0 : ∀ n y, etr (y * r) = 0 → p ((F ^ n) y).c ≤ 2 * θ ^ n * p y.c) (hn : n ≤ L) :
    OpN p (F ^ n * (1 - proj l r)) (up (sc (θ ^ n) * prefactor E Q L)) := fun y => by
  --> ⊢ jn p ((F ^ n * (1 - proj l r)) y) ≤ up (sc (θ ^ n) * prefactor E Q L) * jn p y
  have h1 := ((Commute.one_right _).sub_right h.proj_comm).mul_pow
  --> h1 : ∀ (n : ℕ), (F * (1 - proj l r)) ^ n = F ^ n * (1 - proj l r) ^ n
  have h2 : IsIdempotentElem (proj l r) := LinearMap.ext fun y => by simp [proj_apply y, semi_proj _ _, h.proj_left]
  replace h2 := h2.one_sub.pow_succ_eq
  --> h2 : ∀ (n : ℕ), (1 - proj l r) ^ (n + 1) = 1 - proj l r
  have h3 (y) : etr ((1 - proj l r) y * r) = 0 := by
    have := congr(etr (($(h.proj_add odd_one y)) * r))
    --> this : etr (((proj l r) y + (F ^ 1) ((proj l r) y)) * r) = etr (etr (y * r) • (l + l) * r)
    simp [add_mul, h.right, h.one] at this
    --> this : etr ((proj l r) y * r) + etr ((proj l r) y * r) = etr (y * r) + etr (y * r)
    simp [sub_mul]; /-> ⊢ etr (y * r) - etr ((proj l r) y * r) = 0 -/ linear_combination (norm := module) (-1 / 2 : ℝ) • this
  have h4 (y) : p ((1 - proj l r) y).c ≤ Q.c * p y.c := by simpa using (le_br.1 (hQ y)).1
  have h5 (n : ℕ) (y) : p (((F * (1 - proj l r)) ^ n) y).c ≤ ((2 * Q.c : ℚ≥0) : ℝ≥0) * (θ : ℝ≥0) ^ n * p y.c := by
    obtain _ | n := n
    --> hn : n ≤ L  ⊢ p (((F * (1 - proj l r)) ^ 0) y).c ≤ ↑↑(2 * Q.c) * ↑↑θ ^ 0 * p y.c
    · grw [← Q1]; /-> ⊢ p (((F * (1 - proj l r)) ^ 0) y).c ≤ ↑↑(2 * 1) * ↑↑θ ^ 0 * p y.c -/ simp [two_mul]
    --> ⊢ p (((F * (1 - proj l r)) ^ (n + 1)) y).c ≤ ↑↑(2 * Q.c) * ↑↑θ ^ (n + 1) * p y.c
    · grw [h1, h2, Module.End.mul_apply, h0 _ _ (h3 y), h4]; simp; /-> ⊢ 2 * ↑θ ^ (n + 1) * (↑Q.c * p y.c) ≤ 2 * ↑Q.c * ↑θ ^ (n + 1) * p y.c -/ linarith only
  have h6 := h.semi.mul (semi_compl (l := l) (r := r))
  --> h6 : Semi (1 + 0) (F * (1 - proj l r))
  rw [add_zero] at h6
  --> h6 : Semi 1 (F * (1 - proj l r))
  have := (semi_decay (K := (2 * Q.c : ℚ≥0)) (θ := θ) h6 (hE.mul hQ) hp h5 n).mul hQ y
  --> this : jn p (((F * (1 - proj l r)) ^ n * (1 - proj l r)) y) ≤ sc ↑(2 * Q.c) * (sc ↑θ + sc ↑(2 * Q.c) * { c := 0, t := 3 * (up E * up Q).t, s := 3 * (up E * up Q).s, e := (up E * up Q).e }) ^ n * up Q * jn p y
  rw [h1, mul_assoc, ← pow_succ, h2, ← map_mul up] at this
  --> this : jn p ((F ^ n * (1 - proj l r)) y) ≤ sc ↑(2 * Q.c) * (sc ↑θ + sc ↑(2 * Q.c) * { c := 0, t := 3 * (up (E * Q)).t, s := 3 * (up (E * Q)).s, e := (up (E * Q)).e }) ^ n * up Q * jn p y
  generalize hF : sc (12 * Q.c) * (E * Q) = F
  --> h : Env F✝ l r;  hE : OpN p F✝ (up E)
  --> h0 : ∀ (n : ℕ) (y : JM ι), etr (y * r) = 0 → p ((F✝ ^ n) y).c ≤ 2 * ↑θ ^ n * p y.c
  --> h1 : ∀ (n : ℕ), (F✝ * (1 - proj l r)) ^ n = F✝ ^ n * (1 - proj l r) ^ n
  --> h5 : ∀ (n : ℕ) (y : JM ι), p (((F✝ * (1 - proj l r)) ^ n) y).c ≤ ↑↑(2 * Q.c) * ↑↑θ ^ n * p y.c
  --> h6 : Semi 1 (F✝ * (1 - proj l r));  this : jn p ((F✝ ^ n * (1 - proj l r)) y) ≤ …;  F : Bd ℚ≥0
  --> hF : sc (12 * Q.c) * (E * Q) = F
  --> ⊢ jn p ((F✝ ^ n * (1 - proj l r)) y) ≤ up (sc (θ ^ n) * prefactor E Q L) * jn p y
  grw [this, prefactor, hF, show sc (θ : ℝ≥0) + _ ≤ up (sc θ) * ⟨1, F.t, F.s, F.e⟩ from ?_, mul_pow,
    (nil_pow F.t F.s F.e hn).trans (show _ ≤ up ⟨1, L * F.t, L * F.s, L * (F.e + L * F.t * F.s)⟩ by simp [le_br]), NNRat.cast_mul, NNRat.cast_ofNat]
  --> ⊢ sc (2 * ↑Q.c) * (up (sc θ) ^ n * up { c := 1, t := ↑L * F.t, s := ↑L * F.s, e := ↑L * (F.e + ↑L * F.t * F.s) }) * up Q * jn p y ≤ up (sc (θ ^ n) * (sc (2 * Q.c) * { c := 1, t := ↑L * F.t, s := ↑L * F.s, e := ↑L * (F.e + ↑L * F.t * F.s) } * Q)) * jn p y
  · bd_ring
  --> ⊢ sc ↑θ + sc ↑(2 * Q.c) * { c := 0, t := 3 * (up (E * Q)).t, s := 3 * (up (E * Q)).s, e := (up (E * Q)).e } ≤ up (sc θ) * { c := 1, t := ↑F.t, s := ↑F.s, e := ↑F.e }
  · generalize E * Q = z at hF
    --> z : BQ;  hF : sc (12 * Q.c) * z = F
    --> ⊢ sc ↑θ + sc ↑(2 * Q.c) * { c := 0, t := 3 * (up z).t, s := 3 * (up z).s, e := (up z).e } ≤ …
    have (x : ℚ≥0) : (2 * Q.c * (3 * x) : ℝ) ≤ θ * (12 * Q.c * x) := by norm_cast; /-> ⊢ 2 * Q.c * (3 * x) ≤ θ * (12 * Q.c * x) -/ linear_combination 6 * Q.c * x * θ1
    simp [le_br, ← hF, -map_mul, this]; /-> ⊢ 2 * ↑Q.c * ↑z.e ≤ ↑θ * (12 * ↑Q.c * ↑z.e) -/ grw [← this, ← le_mul_of_one_le_left (a := 3)] <;> simp

end

theorem corner_decay {A k : Fin 3 → Mx ι} {p l : Mx ι} {c κ σ x θ δ : ℝ} {X : ℕ → Mx ι} (h : Va.Corner k p)
    (ok : 0 ≤ c ∧ 0 < κ ∧ 0 < θ ∧ c * (κ + 2) ≤ 2 * κ * σ ^ 2 ∧ x + c + c * δ ^ 2 / 2 ≤ θ) (main : Va.Pos (x • 1 + (2 * c) • p - Va.ham A k p κ σ))
    (hl : fro (l - p) ≤ δ) (hX : ∀ n, tf A (Va.mr A) (X n) = X (n + 1)) (h0 : ∀ n, (l * X n).trace = 0) (n) : fro (X n) ≤ 2 * θ ^ n * fro (X 0) := by
  obtain ⟨c0, k0, θ0, hc, hθ⟩ := ok
  --> c0 : 0 ≤ c;  k0 : 0 < κ;  θ0 : 0 < θ;  hc : c * (κ + 2) ≤ 2 * κ * σ ^ 2
  --> hθ : x + c + c * δ ^ 2 / 2 ≤ θ
  let Φ X := Va.lyap A k X p c κ σ + c * δ ^ 2 / 2 * fro X ^ 2
  have h1 (n) : (p * X n).trace ^ 2 ≤ (δ * fro (X n)) ^ 2 := by grw [← hl, ← abs_trace_le]; /-> ⊢ (p * X n).trace ^ 2 ≤ |((l - p) * X n).trace| ^ 2 -/ simp [sub_mul, h0]
  have st (i j) (s t : ℝ) : 2 * s * t * ((X j)ᵀ * X (i + 1)).trace ≤ s ^ 2 * Φ (X j) + t ^ 2 * Φ (X i)ᵀ := by
    have := h.step A (t • X i) (s • X j) c0 k0 hc
    --> this : 2 * ((s • X j)ᵀ * (tf A (Va.mr A)) (t • X i)).trace ≤ Va.lyap A k (s • X j) p c κ σ + Va.lyap A k (t • X i)ᵀ p c κ σ + c * (p * s • X j).trace * (p * t • X i).trace
    simp [hX, Φ, Va.lyap, Va.qf_apply, map_smul_eq_mul, mul_pow] at this ⊢
    --> this : 2 * (t * (s * ((X j)ᵀ * X (i + 1)).trace)) ≤ s * (s * ((X j)ᵀ * (Va.ham A k p κ σ * X j)).trace) - c * (s ^ 2 * fro (p * X j * p) ^ 2) + (t * (t * (X i * (Va.ham A k p κ σ * (X i)ᵀ)).trace) - c * (t ^ 2 * fro (p * (X i)ᵀ * p) ^ 2)) + c * (s * trace (p * X j)) * (t * trace (p * X i))
    --> ⊢ … ≤ s ^ 2 * (((X j)ᵀ * (Va.ham A k p κ σ * X j)).trace - c * fro (p * X j * p) ^ 2 + c * δ ^ 2 / 2 * fro (X j) ^ 2) + t ^ 2 * ((X i * (Va.ham A k p κ σ * (X i)ᵀ)).trace - c * fro (p * (X i)ᵀ * p) ^ 2 + c * δ ^ 2 / 2 * fro (X i) ^ 2)
    linear_combination this + c / 2 * (sq_nonneg (s * (p * X j).trace - t * (p * X i).trace) + s ^ 2 * h1 j + t ^ 2 * h1 i)
  refine Va.berger (u := fun n => fro (X n)) (f := fun n => Φ (X n)) θ0 (by simp) (by simpa using st 0 0 1 0)
    (fun n => by simpa only [fro_sq_trace] using st n (n + 1)) (fun n => ?_) n
  --> ⊢ Φ (X n) + Φ (X n)ᵀ ≤ 2 * θ * fro (X n) ^ 2
  have := add_nonneg (main.qf (X n)) (main.qf (X n)ᵀ)
  --> this : 0 ≤ (Va.qf (X n)) (x • 1 + (2 * c) • p - Va.ham A k p κ σ) + (Va.qf (X n)ᵀ) (x • 1 + (2 * c) • p - Va.ham A k p κ σ)
  simp only [Φ, map_sub, map_add, map_smul, Va.qf_one, smul_eq_mul, fro_transpose, Va.lyap, h.fro_conj] at this ⊢
  --> this : 0 ≤ x * fro (X n) ^ 2 + 2 * c * (Va.qf (X n)) p - (Va.qf (X n)) (Va.ham A k p κ σ) + (x * fro (X n) ^ 2 + 2 * c * (Va.qf (X n)ᵀ) p - (Va.qf (X n)ᵀ) (Va.ham A k p κ σ))
  --> ⊢ (Va.qf (X n)) (Va.ham A k p κ σ) - c * fro (p * X n * p) ^ 2 + c * δ ^ 2 / 2 * fro (X n) ^ 2 + ((Va.qf (X n)ᵀ) (Va.ham A k p κ σ) - c * fro (p * X n * p) ^ 2 + c * δ ^ 2 / 2 * fro (X n) ^ 2) ≤ 2 * θ * fro (X n) ^ 2
  linear_combination this + 2 * c * h.both (X n) + 2 * fro (X n) ^ 2 * hθ

variable {A S T : JT ι} {x y l r P : JM ι} {a b C : Mx ι} {n m : ℕ} {u v : Du}

def fro2 (a b : Mx ι) : Seminorm ℝ (Mx ι) := fro.comp (.mulLeft ℝ a ∘ₗ .mulRight ℝ b)

@[simp] theorem fro2_apply (x) : fro2 a b x = fro (a * (x * b)) := rfl
theorem jn_fro2 : jn (fro2 a b) x = jn fro (cst a * (x * cst b)) := by ext <;> simp

theorem fro_dot : jn fro (∑ w ∈ words n, star (S w) * T w) ≤ fl (nf n S) * nf n T := by
  refine jn_conv (x := .flip (.pi S)) (m := fun S T => ∑ w ∈ words n, (S w)ᵀ * T w) (fun S T => ?_) ?_
  --> S : Word → Mx ι;  T : Tn ι  ⊢ fro (∑ w ∈ words n, (S w)ᵀ * T w) ≤ (frw n) S * (frw n) T
  · grw [← sum_cfg, seminorm_sum_le]
    --> ⊢ ∑ a, fro ((S ↑a)ᵀ * T ↑a) ≤ (frw n) S * (frw n) T
    exact (sum_le_sum fun w _ => by grw [fro_mul_le, norm_le_fro, fro_transpose]; rfl).trans (sum_mul_le_l2 ..)
  --> ⊢ ∑ w ∈ words n, star (S w) * T w = J.conv (fun S T => ∑ w ∈ words n, (S w)ᵀ * T w) (J.pi S).flip (J.pi T)
  · apply jext <;> simp [sum_add_distrib, star_mx, sum_comm (s := words n)]

theorem fro_TW : jn fro (TW 1 n S T x) ≤ nf n T * fl (nf n S) * jn opn x := by
  grw [TW_apply, one_pow, one_smul, jn_sh, fro_dot, show nf n (x * T ·) ≤ _ from nf_lmul ..]; /-> ⊢ fl (nf n S) * (jn opn x * nf n T) ≤ nf n T * fl (nf n S) * jn opn x -/ bd_ring

/-- The gauge in which an environment `x` becomes `b C x C a`, and `A` becomes `S`. -/
structure Gauge (C a b : Mx ι) (A S T : JT ι) : Prop where
  symm : star C = C
  inv : C * (a * b) = 1
  mir : Mir 1 A A C
  left : ∀ s, S [s] = cst (star a) * (A [s] * cst C * cst (star b))
  right : ∀ s, T [s] = cst b * (A [s] * cst C * cst a)

namespace Gauge
variable (h : Gauge C a b A S T)
include h

theorem cancel (x : Mx ι) : C * (a * (b * x)) = x ∧ a * (b * (C * x)) = x := by
  simpa [mul_assoc] using And.intro congr($h.inv * x) congr($(mul_eq_one_comm.1 h.inv) * x)

theorem jcancel (x : JM ι) : cst C * (cst a * (cst b * x)) = x ∧ cst a * (cst b * (cst C * x)) = x := by simp [J.ext_iff, funext_iff, h.cancel]

theorem TE_eq : cst (b * C) * (TE u A x * cst (C * a)) = u • TW 1 1 S T (cst (b * C) * (x * cst (C * a))) := by
  simp [TW_apply, sum_words_one, h.left, h.right, h.symm, cst_mul, Finset.sum_mul, Finset.mul_sum, mul_assoc, h.jcancel]

theorem mr_eq : Va.mr (fun s => (S [s]).c) = fun s => (T [s]).c := funext fun s => by
  --> ⊢ Va.mr (fun s => (S [s]).c) s = (T [s]).c
  rw [h.right, ← h.mir _ rfl]; /-> ⊢ Va.mr (fun s => (S [s]).c) s = (cst b * (cst C * wmir A [s] * cst a)).c -/ simp [Va.mr, h.left, wmir, ← star_mx, h.symm, mul_assoc]

theorem decay0 {k p c κ σ x θ δ ν} (e : Env (TE u A) l r) (hr : ∀ x, ν * etr (x * r) = beta C x l) (hk : Va.Corner k p)
    (ok : 0 ≤ c ∧ 0 < κ ∧ 0 < θ ∧ c * (κ + 2) ≤ 2 * κ * σ ^ 2 ∧ x + c + c * δ ^ 2 / 2 ≤ θ)
    (main : Va.Pos (x • 1 + (2 * c) • p - Va.ham (fun s => (S [s]).c) k p κ σ)) (hl : fro (b * C * (l.c * (C * a)) - p) ≤ δ) (u0 : 0 < u.c)
    (hy : etr (y * r) = 0) : fro2 (b * C) (C * a) ((TE u A ^ n) y).c ≤ 2 * (u.c * θ) ^ n * fro2 (b * C) (C * a) y.c := by
  have h1 (n : ℕ) : TE u A ^ n = u ^ n • TE 1 A ^ n := by rw [← TW_prodw, ← TW_prodw, ← TW_scale, mul_one]
  have h2 (n : ℕ) : etr ((TE u A ^ n) y * r) = 0 := by clear h1; induction n <;> simp [pow_succ', e.right, *]
  have := corner_decay (X := fun n => b * C * (((TE 1 A ^ n) y).c * (C * a))) hk ok main hl (fun n => ?_) (fun n => ?_) n
  --> this : fro (b * C * (((TE 1 A ^ n) y).c * (C * a))) ≤ 2 * θ ^ n * fro (b * C * (((TE 1 A ^ 0) y).c * (C * a)))
  · simp [h1, map_smul_eq_mul, abs_of_pos u0] at this ⊢; /-> this : fro (b * C * (((TE 1 A ^ n) y).c * (C * a))) ≤ 2 * θ ^ n * fro (b * C * (y.c * (C * a)))  ⊢ u.c ^ n * fro (b * C * (((TE 1 A ^ n) y).c * (C * a))) ≤ 2 * (u.c * θ) ^ n * fro (b * C * (y.c * (C * a))) -/ linear_combination u.c ^ n * this
  --> ⊢ (tf (fun s => (S [s]).c) (Va.mr fun s => (S [s]).c)) (b * C * (((TE 1 A ^ n) y).c * (C * a))) = b * C * (((TE 1 A ^ (n + 1)) y).c * (C * a))
  · simpa [h.mr_eq, tf_apply, TW_apply _ _ S, sum_words_one, pow_succ', star_mx] using congrArg J.c (h.TE_eq (u := 1) (x := (TE 1 A ^ n) y)).symm
  --> ⊢ (b * C * (l.c * (C * a)) * (b * C * (((TE 1 A ^ n) y).c * (C * a)))).trace = 0
  · have := congrArg Du.c (hr ((TE u A ^ n) y))
    --> this : (ν * etr ((TE u A ^ n) y * r)).c = (((beta C) ((TE u A ^ n) y)) l).c
    rw [h2, beta_apply] at this
    --> this : (ν * 0).c = (etr (star (Fn.mir (l * cst C)) * ((TE u A ^ n) y * cst C))).c
    simp [h1, u0.ne', mul_assoc] at this
    --> this : trace (l.c * (C * (((TE 1 A ^ n) y).c * C))) = 0
    simp only [mul_assoc, trace_mul_comm b, h.cancel, h.inv, mul_one]; /-> ⊢ (C * (l.c * (C * ((TE 1 A ^ n) y).c))).trace = 0 -/ rwa [trace_mul_comm, mul_assoc, mul_assoc]

theorem decay {E ρ lam θ L} (e : Env (TE u A) l r) (hE : un u * (nf 1 T * fl (nf 1 S)) ≤ up E) (hr : jn (fro2 b a) r ≤ up ρ)
    (hl : jn (fro2 (b * C) (C * a)) l ≤ up lam) (θ1 : (1 : ℚ≥0) ≤ 2 * θ)
    (h0 : ∀ n y, etr (y * r) = 0 → fro2 (b * C) (C * a) ((TE u A ^ n) y).c ≤ 2 * θ ^ n * fro2 (b * C) (C * a) y.c) (hn : n ≤ L) (x) :
    jn opn ((TE u A ^ n * (1 - proj l r)) x) ≤
      (jn fro (cst a) * jn fro (cst b)) ^ 2 * up (sc (θ ^ n) * prefactor E (1 + ρ * lam) L) * jn opn (cst C * (x * cst C)) := by
  have h1 (x : JM ι) : cst a * (cst (b * C) * (x * cst (C * a)) * cst b) = x := by simp [cst_mul, mul_assoc, h.jcancel]; /-> ⊢ x * (cst C * (cst a * cst b)) = x -/ simp [← cst_mul, h.inv]
  have h2 (a b) (x : JM ι) : jn fro (cst a * (x * cst b)) ≤ jn fro (cst a) * (jn opn x * jn fro (cst b)) := by grw [fro_mul, fro_mul, opn_le_fro]
  have := jet_decay (E := E) (Q := 1 + ρ * lam) e (fun x => ⟨fun h => ?_, fun h => by simp [h]⟩) (fun x => ?_) (fun x => ?_) θ1 le_self_add h0 hn x
  --> this : jn (fro2 (b * C) (C * a)) ((TE u A ^ n * (1 - proj l r)) x) ≤ up (sc (θ ^ n) * prefactor E (1 + ρ * lam) L) * jn (fro2 (b * C) (C * a)) x
  · grw [← h1 ((_ * _ : JE ι) x), opn_le_fro, h2, opn_le_fro, ← jn_fro2, this, jn_fro2,
      show cst (b * C) * (x * cst (C * a)) = cst b * (cst C * (x * cst C) * cst a) by simp only [cst_mul, mul_assoc], h2]
    --> ⊢ jn fro (cst a) * (… * (jn fro (cst b) * (jn opn (cst C * (x * cst C)) * jn fro (cst a))) * jn fro (cst b)) ≤ (jn fro (cst a) * jn fro (cst b)) ^ 2 * up (sc (θ ^ n) * prefactor E (1 + ρ * lam) L) * jn opn (cst C * (x * cst C))
    bd_ring
  --> x : Mx ι;  h : (fro2 (b * C) (C * a)) x ≤ 0  ⊢ x = 0
  · simpa [fro_eq_zero.1 (show fro (b * C * (x * (C * a))) = 0 from h.antisymm (by simp))] using congrArg J.c (h1 (cst x)).symm
  --> ⊢ jn (fro2 (b * C) (C * a)) ((TE u A) x) ≤ up E * jn (fro2 (b * C) (C * a)) x
  · grw [jn_fro2, h.TE_eq, jn_smul, fro_TW, opn_le_fro, ← jn_fro2, ← mul_assoc, hE]
  --> ⊢ jn (fro2 (b * C) (C * a)) ((1 - proj l r) x) ≤ up (1 + ρ * lam) * jn (fro2 (b * C) (C * a)) x
  have h3 (x y : JM ι) : jn (fro2 (b * C) (C * a)) (jsc (jtr (x * y)) * l) ≤ jn fro x * jn fro y * up lam :=
    (jn_conv (p := normSeminorm ℝ ℝ) (x := jtr (x * y)) (m := (· • ·)) (fun _ _ => (map_smul_eq_mul ..).le) (by apply jext <;> simp [jsc_apply])).trans <|
      mul_le_mul' (jn_conv (m := fun a b => (a * b).trace) (by simp [abs_trace_le]) (by apply jext <;> simp [jtr_apply])) hl
  have h4 : jtr (x * r) = jtr (cst (b * C) * (x * cst (C * a)) * (cst b * (r * cst a))) := by
    simp only [← mul_assoc, jtr_comm _ (cst a)]; /-> ⊢ jtr (x * r) = jtr (cst a * cst (b * C) * x * cst (C * a) * cst b * r) -/ simp only [cst_mul, mul_assoc, h.jcancel]
  grw [LinearMap.sub_apply, jn_sub, proj_apply, h4, h3, ← jn_fro2, ← jn_fro2, hr, Module.End.one_apply]; /-> ⊢ jn (fro2 (b * C) (C * a)) x + jn (fro2 (b * C) (C * a)) x * up ρ * up lam ≤ … -/ bd_ring

end Gauge

/-- Closing the ring with `m` sites. -/
theorem closing {a ζ k ν : Du} {b d : BR} {τ : ℝ≥0} (e : Env (TE u A) l r) (hr : ∀ x, ν * etr (x * r) = beta C x l) (hA : Kets A) (hT : Kets T)
    (hC : star C = C) (hP : star P = P) (P0 : 0 ≤ P) (hE : TE 1 A P ≤ a • P) (hζ : 1 ≤ ζ • P) (hv : v * u = 1) (v0 : 0 ≤ v) (va : v ≤ a)
    (ζ0 : 0 ≤ ζ) (k0 : 0 ≤ k * beta C P l ^ 2) (ν0 : 0 ≤ k * ν) (hm : Even (m + n))
    (hG : ∀ i, m ≤ i → i ≤ m + 1 → ∀ x, jn opn ((TE u A ^ i * (1 - proj l r)) x) ≤ b * jn opn (cst C * (x * cst C)))
    (hd : Fintype.card ι ≤ d) (τ1 : d * (d * b) ≤ ⟨τ, τ, τ, τ⟩) (τ2 : b * jn opn (cst C * (P * cst C)) ≤ ⟨τ, τ, τ, τ⟩) :
    k * beta C P l ^ 2 * v ^ (m + 2) * trc (TE 1 A ^ m * TW 1 n T T) ≤
      (k * ν * (1 + grow (2 * τ) 1 * ζ) ^ 2 + k * beta C P l ^ 2 * grow (2 * τ) 1 * ζ ^ 2) * a ^ (2 * m + 2) * beta C (TW 1 n T T P) P := by
  have a0 := v0.trans va
  --> a0 : 0 ≤ a
  have ε0 : 0 ≤ grow (2 * τ) 1 := by simp [le_du]
  have B0 := beta_nonneg hC P0 (TW_nonneg (n := n) hT P0) hP
  --> B0 : 0 ≤ ((beta C) ((TW 1 n T T) P)) P
  have h0 (n : ℕ) : v ^ n • TE u A ^ n = TE 1 A ^ n := by rw [← TW_prodw, ← TW_prodw, ← TW_scale, hv]
  have h1 : trc (TE u A ^ m * (1 - proj l r) * TW 1 n T T) ≤ grow (2 * τ) 1 * (ζ * (ζ * beta C (TW 1 n T T P) P)) := by
    have : OpB (TE u A ^ m * (1 - proj l r) * TW 1 n T T) (b * (nf n (cen T C) * fl (nf n (cen T C)))) := fun x => by
      --> x : JM ι
      --> ⊢ jn opn ((TE u A ^ m * (1 - proj l r) * TW 1 n T T) x) ≤ b * (nf n (cen T C) * fl (nf n (cen T C))) * jn opn x
      grw [Module.End.mul_apply, hG m le_rfl le_self_add, mul_assoc b, ← fro_TW, opn_le_fro]
      --> ⊢ b * jn fro (cst C * ((TW 1 n T T) x * cst C)) ≤ b * jn fro ((TW 1 n (cen T C) (cen T C)) x)
      simp [TW_apply, cen, hC, Finset.sum_mul, Finset.mul_sum, mul_assoc]
    refine (le_wip (n := n) (T := cen T C) (τ := τ) (by ket_tac [cen, hT]) (by grw [this.trc hd, ← τ1]; bd_ring)).trans (mul_le_mul_of_nonneg_left ?_ ε0)
    --> ⊢ wip n (cen T C) (cen T C) ≤ ζ * (ζ * ((beta C) ((TW 1 n T T) P)) P)
    have h : (0 : JM ι) ≤ 1 := cst_nonneg Va.pos_one
    refine le_of_eq_of_le ?_ ((beta_TW_le (n := n) hC hT (by simp) (by simp [hP]) hζ ((neg_le_self h).trans hζ)).trans_eq (by simp))
    --> ⊢ wip n (cen T C) (cen T C) = ((beta C) ((TW 1 n T T) 1)) 1
    rw [beta_apply, ← etr_sh _ n]; /-> ⊢ wip n (cen T C) (cen T C) = etr ((sh n) (star (mir (1 * cst C)) * ((TW 1 n T T) 1 * cst C))) -/ simp [wip, TW_apply, cen, hC, Finset.sum_mul, Finset.mul_sum, mul_assoc, sh_even, -etr_sh]
  have h2 (i) (i0 : m ≤ i) (i1 : i ≤ m + 1) : let x := v ^ (m + 1) • (TE u A ^ i) (proj l r P)
      x ≤ a ^ (m + 1) • (P + grow (2 * τ) 1 • ζ • P) ∧ -x ≤ a ^ (m + 1) • (P + grow (2 * τ) 1 • ζ • P) := by
    have h1 {x : JM ι} (h : jn opn x ≤ ⟨τ, τ, τ, τ⟩) : v ^ (m + 1) • x ≤ a ^ (m + 1) • grow (2 * τ) 1 • ζ • P := by
      grw [le_of_opn h, hζ, va]; /-> ⊢ 0 ≤ grow (2 * ↑τ) 1 • ζ • P -/ exact smul_nonneg ε0 (smul_nonneg ζ0 P0)
    have h2 := (hG i i0 i1 P).trans τ2
    --> h2 : jn opn ((TE u A ^ i * (1 - proj l r)) P) ≤ { c := τ, t := τ, s := τ, e := τ }
    obtain ⟨h3, h4⟩ : v ^ (m + 1) • (TE u A ^ i) P ∈ Set.Icc 0 (a ^ (m + 1) • P) := by
      rw [← pow_sub_mul_pow v i1, mul_smul, ← LinearMap.smul_apply (v ^ i), h0]
      --> ⊢ v ^ (m + 1 - i) • (TE 1 A ^ i) P ∈ Set.Icc 0 (a ^ (m + 1) • P)
      exact ⟨smul_nonneg (pow_nonneg v0 _) (TE_nonneg hA P0), by grw [TE_pow_le hA a0 hE, smul_smul, va, pow_sub_mul_pow a i1]⟩
    rw [smul_add]
    --> ⊢ let x := …; x ≤ a ^ (m + 1) • P + a ^ (m + 1) • grow (2 * ↑τ) 1 • ζ • P ∧ -x ≤ a ^ (m + 1) • P + a ^ (m + 1) • grow (2 * ↑τ) 1 • ζ • P
    refine ⟨le_of_eq_of_le ?_ (add_le_add h4 (h1 ((jn_neg ..).trans_le h2))), le_of_eq_of_le ?_ (add_le_add ((neg_le_self h3).trans h4) (h1 h2))⟩ <;>
      simp only [Module.End.mul_apply, LinearMap.sub_apply, map_sub, Module.End.one_apply] <;> module
  have h3 := add_le_add (h2 m le_rfl le_self_add).1 (h2 _ le_self_add le_rfl).1
  --> h3 : v ^ (m + 1) • (TE u A ^ m) ((proj l r) P) + v ^ (m + 1) • (TE u A ^ (m + 1)) ((proj l r) P) ≤ a ^ (m + 1) • (P + grow (2 * ↑τ) 1 • ζ • P) + a ^ (m + 1) • (P + grow (2 * ↑τ) 1 • ζ • P)
  have h4 := add_le_add (h2 m le_rfl le_self_add).2 (h2 _ le_self_add le_rfl).2
  --> h4 : -(v ^ (m + 1) • (TE u A ^ m) ((proj l r) P)) + -(v ^ (m + 1) • (TE u A ^ (m + 1)) ((proj l r) P)) ≤ a ^ (m + 1) • (P + grow (2 * ↑τ) 1 • ζ • P) + a ^ (m + 1) • (P + grow (2 * ↑τ) 1 • ζ • P)
  rw [← neg_add] at h4
  --> h4 : -(v ^ (m + 1) • (TE u A ^ m) ((proj l r) P) + v ^ (m + 1) • (TE u A ^ (m + 1)) ((proj l r) P)) ≤ …
  rw [← smul_add, pow_add (TE u A), Module.End.mul_apply, ← map_add, e.proj_add odd_one, map_smul, map_add, e.pow_left] at h3 h4
  --> h3 : v ^ (m + 1) • etr (P * r) • (l + l) ≤ …;  h4 : -(v ^ (m + 1) • etr (P * r) • (l + l)) ≤ …
  have h5 := beta_TW_le (n := n) hC hT (by simp [e.star_l]) (by simp [hP]) h3 h4
  --> h5 : ((beta C) ((TW 1 n T T) (v ^ (m + 1) • etr (P * r) • (l + l)))) (v ^ (m + 1) • etr (P * r) • (l + l)) ≤ ((beta C) ((TW 1 n T T) (a ^ (m + 1) • (P + grow (2 * ↑τ) 1 • ζ • P) + a ^ (m + 1) • (P + grow (2 * ↑τ) 1 • ζ • P)))) (a ^ (m + 1) • (P + grow (2 * ↑τ) 1 • ζ • P) + a ^ (m + 1) • (P + grow (2 * ↑τ) 1 • ζ • P))
  simp only [map_add, map_smul, LinearMap.add_apply, LinearMap.smul_apply, smul_eq_mul, ← hr] at h5
  have h6 (c : Du) (F : JE ι) : trc (c • F) = c * trc F := by simp [trc, Finset.mul_sum]
  have h7 := (mul_le_mul_of_nonneg_left h1 (pow_nonneg v0 (2 * m + 2))).trans (mul_le_mul_of_nonneg_right (pow_le_pow_left₀ v0 va _) (by positivity))
  --> h7 : v ^ (2 * m + 2) * trc (TE u A ^ m * (1 - proj l r) * TW 1 n T T) ≤ a ^ (2 * m + 2) * (grow (2 * ↑τ) 1 * (ζ * (ζ * ((beta C) ((TW 1 n T T) P)) P)))
  have h8 {x y : Du} (h : x + x ≤ y + y) : x ≤ y := by simpa [le_du, ← two_mul (α := ℝ)] using h
  replace h7 := mul_le_mul_of_nonneg_left h7 k0
  --> h7 : k * ((beta C) P) l ^ 2 * (v ^ (2 * m + 2) * …) ≤ k * ((beta C) P) l ^ 2 * (a ^ (2 * m + 2) * …)
  rw [← h0, smul_mul_assoc, h6, e.one_point semi_TW hm]
  --> ⊢ … * (v ^ m * (etr ((TW 1 n T T) l * r) + trc (TE u A ^ m * (1 - proj l r) * TW 1 n T T))) ≤ …
  rw [← hr] at h7 ⊢
  --> h7 : k * (ν * etr (P * r)) ^ 2 * … ≤ k * (ν * etr (P * r)) ^ 2 * …
  --> ⊢ k * (ν * etr (P * r)) ^ 2 * v ^ (m + 2) * … ≤ (… + k * (ν * etr (P * r)) ^ 2 * grow (2 * ↑τ) 1 * ζ ^ 2) * a ^ (2 * m + 2) * ((beta C) ((TW 1 n T T) P)) P
  refine h8 (h8 ?_)
  convert add_le_add (mul_le_mul_of_nonneg_left h5 ν0) (nsmul_le_nsmul_right h7 4) using 1 <;> ring

end Gap.Co
end
end

section -- Gap.CoWin
/-! Two insertions in a window (helper1; docs/corrector.md). -/

noncomputable section
namespace Gap.Co
open Matrix Tr Fn Finset
open scoped Matrix.Norms.L2Operator NNReal InnerProductSpace
set_option maxHeartbeats 100000

variable {ι : Type} [Fintype ι] [DecidableEq ι]

variable (A F : JT ι) (P V x : JM ι) (a γ g : Du) (L0 L1 : Mx ι) (ρ δ : ℝ) (M n d : ℕ)

def supply : JM ι := TW 1 2 F F P + sh 1 (∑ t, gamma (con 1 A (lmul F P) [t]) L0 L1)
def drift : JM ι := evenise (TE 1 A (cst x.c)) δ + TE 1 A { x with c := 0 }

/-- Dominates `∑ d > 0, (γ E) ^ d V`. -/
def later : ℕ → JM ι
  | 0 => g • V
  | k + 1 => γ • drift A (V + later k) δ

def share : ℝ := (min 2 (M + 1 - 2 * d) : ℕ) / (n + 1 - d : ℕ)

def outer (x : Mx ι) : JM ι := cst (x * star x)
def square (g : Mx ι) (τ : ℝ) : JM ι := (⟨9 / 8, 9 / 4 * τ⟩ : Du) • outer (x.c * g) + (⟨0, 9 / 4 / τ⟩ : Du) • outer (x.e * g)

structure Kyp : Prop where
  kets : Kets A
  herm : star P = P
  pos : 0 ≤ P
  one : 1 ≤ a
  dual : JDual (a • P - TE 1 A P) L0 L1 ρ

variable {A F P V x a γ g L0 L1 ρ δ M n d} {U T R χ : JT ι} {C : Mx ι} {S : JM ι} {θ η : Du} {c : ℕ → ℝ}

theorem form_add (h : star P = P) (y z) : form (y + z) P = form y P + 2 * etr (star y * (P * z)) + form z P := by
  have := etr_star (star y * (P * z))
  --> this : etr (star (star y * (P * z))) = etr (star y * (P * z))
  simp [h, mul_assoc] at this; simp [form_apply, mul_add, add_mul, this]; /-> this : etr (star z * (P * y)) = etr (star y * (P * z))  ⊢ etr (star y * (P * y)) + etr (star y * (P * z)) + (etr (star y * (P * z)) + etr (star z * (P * z))) = etr (star y * (P * y)) + 2 * etr (star y * (P * z)) + etr (star z * (P * z)) -/ ring

theorem le_drift (hA : Kets A) (hδ : 0 < δ) (h : 0 ≤ x) : TE 1 A x ≤ drift A x δ := by
  grw [drift, ← le_evenise hδ (TW_nonneg hA (cst_nonneg (pos_parts h).1)), ← map_add]
  --> ⊢ (TE 1 A) x ≤ (TW 1 1 A A) (cst x.c + { c := 0, t := x.t, s := x.s, e := x.e })
  exact (congrArg _ (by apply jext <;> simp)).le

theorem outer_nonneg : 0 ≤ outer C := cst_nonneg (by simpa [star_mx] using Va.pos_one.conj {()} fun _ => Cᵀ)
theorem square_nonneg (h : 0 < ρ) : 0 ≤ square x C ρ := by
  apply add_nonneg <;> refine smul_nonneg (le_du.2 ?_) outer_nonneg <;> norm_num <;> positivity

section
variable (hA : Kets A) (hC : star C = C) (hm : Mir 1 A A C)
include hA hC hm

theorem schwarz {a b f g : Mx ι} (hf : f * star a = 1) (hg : g * star b = 1) (ha : outer a ≤ V) (hb : outer b ≤ V) (x y) (h : 0 < ρ) :
    2 * beta C ((TE 1 A ^ d) (cst x)) (cst y) ≤ beta C ((TE 1 A ^ d) V) (du ρ • outer (x * f) + du ρ⁻¹ • outer (y * g)) := by
  let K (u v : Mx ι) : JT ι := fun w => cst (star u) * prodw A w * cst (C * v)
  have H (u v u' v') : wip d (K u v) (K u' v') = beta C ((TE 1 A ^ d) (cst (u * star u'))) (cst (v' * star v)) := by
    have this (x) : (star v * (C * x)).trace = (x * (star v * C)).trace := by rw [← mul_assoc, trace_mul_comm]
    rw [← TW_prodw, beta_trace _ _ hC, TW_apply, one_pow, one_smul, map_sum, Finset.sum_mul, map_sum]
    --> ⊢ wip d (K u v) (K u' v') = ∑ x ∈ words d, etr ((sh d) (star (prodw A x) * (cst (u * star u') * prodw A x)) * (cst C * star (mir (cst (v' * star v))) * cst C))
    refine sum_congr rfl fun w _ => ?_
    --> w : Word;  x✝ : w ∈ words d
    --> ⊢ etr (star (K u v w) * K u' v' w) = etr ((sh d) (star (prodw A w) * (cst (u * star u') * prodw A w)) * …)
    ext <;> simp [K, hC, mul_assoc, this, (kets_prodw hA w).s, (kets_prodw hA w).e, Finset.mul_sum, ← mul_assoc ((-1 : ℝ) ^ d), ← mul_pow]
  have h0 : 0 ≤ (fun T => wip d T T) (du ρ • K (x * f) b - K a (y * g)) := sum_nonneg fun w _ => by
    --> w : Word;  x✝ : w ∈ words d
    --> ⊢ 0 ≤ etr (star ((du ρ • K (x * f) b - K a (y * g)) w) * (du ρ • K (x * f) b - K a (y * g)) w)
    simpa only [form_apply, cst_one, one_mul, map_zero] using cst_nonneg Va.pos_one ((du ρ • K (x * f) b - K a (y * g)) w) (by rw [Pi.sub_apply, Pi.smul_apply, du_smul]; /-> ⊢ Ket (ρ • K (x * f) b w - K a (y * g) w) -/ ket_tac [K, kets_prodw hA])
  have m {a} (h : outer a ≤ V) (x) := beta_mono (y := outer x) hC outer_nonneg (TE_mono (n := d) hA h) (by simp [outer])
  --> m : ∀ {a : Mx ι}, outer a ≤ V → ∀ (x : Mx ι), ((beta C) ((TE 1 A ^ d) (outer a))) (outer x) ≤ ((beta C) ((TE 1 A ^ d) V)) (outer x)
  grw [map_add, map_smul, map_smul, ← m ha (y * g), ← m hb]
  any_goals exact du_nonneg.2 (by positivity)
  --> ⊢ … ≤ du ρ • ((beta C) ((TE 1 A ^ d) (outer b))) (outer (x * f)) + du ρ⁻¹ • ((beta C) ((TE 1 A ^ d) (outer a))) (outer (y * g))
  have (S T : JT ι) : wip d (du ρ • S - T) (du ρ • S - T) = du ρ * (du ρ * wip d S S - wip d S T - wip d S T) + wip d T T := by
    nth_rw 3 [wip_comm]; simp [wip, mul_sub, sub_mul, Finset.mul_sum]; /-> ⊢ ∑ x ∈ words d, du ρ * (du ρ * etr (star (S x) * S x)) - ∑ x ∈ words d, du ρ * etr (star (T x) * S x) - (∑ x ∈ words d, du ρ * etr (star (S x) * T x) - ∑ x ∈ words d, etr (star (T x) * T x)) = ∑ i ∈ words d, du ρ * (du ρ * etr (star (S i) * S i)) - ∑ i ∈ words d, du ρ * etr (star (T i) * S i) - ∑ i ∈ words d, du ρ * etr (star (S i) * T i) + ∑ w ∈ words d, etr (star (T w) * T w) -/ ring
  simp only [this, H, mul_assoc x f (star a), mul_assoc y g (star b), hf, hg, mul_one] at h0
  --> h0 : 0 ≤ du ρ * (du ρ * ((beta C) ((TE 1 A ^ d) (cst (x * f * star (x * f))))) (cst (b * star b)) - ((beta C) ((TE 1 A ^ d) (cst x))) (cst y) - ((beta C) ((TE 1 A ^ d) (cst x))) (cst y)) + ((beta C) ((TE 1 A ^ d) (cst (a * star a)))) (cst (y * g * star (y * g)))
  rw [← TW_prodw, TW_adjoint (x := outer b) _ _ hC (hm.prodw _) (hm.prodw _), beta_comm (x := outer b), TW_prodw, ← sub_nonneg]
  --> ⊢ 0 ≤ du ρ • ((beta C) ((TE 1 A ^ d) (outer (x * f)))) (outer b) + … - 2 * ((beta C) ((TE 1 A ^ d) (cst x))) (cst y)
  convert mul_nonneg (du_nonneg.2 (inv_pos.2 h).le) h0 using 1
  --> ⊢ … = du ρ⁻¹ * (du ρ * (du ρ * ((beta C) ((TE 1 A ^ d) (cst (x * f * star (x * f))))) (cst (b * star b)) - ((beta C) ((TE 1 A ^ d) (cst x))) (cst y) - ((beta C) ((TE 1 A ^ d) (cst x))) (cst y)) + ((beta C) ((TE 1 A ^ d) (cst (a * star a)))) (cst (y * g * star (y * g))))
  ext <;> simp [outer, two_mul] <;> field

theorem le_square {a b f g : Mx ι} {y} (hf : f * star a = 1) (hg : g * star b = 1) (ha : outer a ≤ V) (hb : outer b ≤ V) (hx : 0 ≤ x) (hy : 0 ≤ y)
    (sy : star y = y) (sx : star x = x) (h : 0 < ρ) (h' : 0 < δ) :
    beta C ((TE 1 A ^ d) x) y ≤ beta C ((TE 1 A ^ d) V) (du ρ • square x f δ + du ρ⁻¹ • square y g δ) := by
  have e (x : JM ι) : evenise x 2 = (⟨3 / 2, 0⟩ : Du) • cst x.c + (⟨0, 3⟩ : Du) • cst x.e := by apply jext <;> norm_num [evenise]
  have x2 := le_evenise two_pos hx
  --> x2 : x ≤ evenise x 2
  grw [beta_mono hC hy (TE_mono hA x2), ← TW_prodw, TW_adjoint _ _ _ hC (hm.prodw _) (hm.prodw _), beta_comm,
    beta_mono hC (hx.trans x2) (TW_mono (kets_prodw hA) (le_evenise two_pos hy)) (by nth_rw 2 [← sx]; /-> ⊢ star (evenise x 2) = evenise (star x) 2 -/ simp [e]),
    TW_adjoint _ _ _ hC (hm.prodw _) (hm.prodw _), beta_comm, TW_prodw]
  --> ⊢ ((beta C) ((TE 1 A ^ d) (evenise x 2))) (evenise y 2) ≤ …
  have H {ρ} (x y h) := le_du.1 (schwarz (d := d) (ρ := ρ) hA hC hm hf hg ha hb x y h)
  --> H : ∀ {ρ : ℝ} (x y : Mx ι), 0 < ρ → (2 * ((beta C) ((TE 1 A ^ d) (cst x))) (cst y)).c ≤ (((beta C) ((TE 1 A ^ d) V)) (du ρ • outer (x * f) + du ρ⁻¹ • outer (y * g))).c ∧ (2 * ((beta C) ((TE 1 A ^ d) (cst x))) (cst y)).e ≤ (((beta C) ((TE 1 A ^ d) V)) (du ρ • outer (x * f) + du ρ⁻¹ • outer (y * g))).e
  have h1 := H x.c y.c h; have h2 := (H x.c y.e (mul_pos h h')).1; have h3 := (H x.e y.c (div_pos h h')).1
  --> h1 : (2 * ((beta C) ((TE 1 A ^ d) (cst x.c))) (cst y.c)).c ≤ (((beta C) ((TE 1 A ^ d) V)) (du ρ • outer (x.c * f) + du ρ⁻¹ • outer (y.c * g))).c ∧ (2 * ((beta C) ((TE 1 A ^ d) (cst x.c))) (cst y.c)).e ≤ (((beta C) ((TE 1 A ^ d) V)) (du ρ • outer (x.c * f) + du ρ⁻¹ • outer (y.c * g))).e
  --> h2 : (2 * ((beta C) ((TE 1 A ^ d) (cst x.c))) (cst y.e)).c ≤ (((beta C) ((TE 1 A ^ d) V)) (du (ρ * δ) • outer (x.c * f) + du (ρ * δ)⁻¹ • outer (y.e * g))).c
  --> h3 : (2 * ((beta C) ((TE 1 A ^ d) (cst x.e))) (cst y.c)).c ≤ (((beta C) ((TE 1 A ^ d) V)) (du (ρ / δ) • outer (x.e * f) + du (ρ / δ)⁻¹ • outer (y.c * g))).c
  simp [e, square, le_du, two_mul] at h1 h2 h3 ⊢
  --> h2 : (((beta C) ((TE 1 A ^ d) (cst x.c))) (cst y.e)).c + (((beta C) ((TE 1 A ^ d) (cst x.c))) (cst y.e)).c ≤ ρ * δ * (((beta C) ((TE 1 A ^ d) V)) (outer (x.c * f))).c + δ⁻¹ * ρ⁻¹ * (((beta C) ((TE 1 A ^ d) V)) (outer (y.e * g))).c
  --> h3 : (((beta C) ((TE 1 A ^ d) (cst x.e))) (cst y.c)).c + (((beta C) ((TE 1 A ^ d) (cst x.e))) (cst y.c)).c ≤ ρ / δ * (((beta C) ((TE 1 A ^ d) V)) (outer (x.e * f))).c + δ / ρ * (((beta C) ((TE 1 A ^ d) V)) (outer (y.c * g))).c
  --> ⊢ (long)
  exact ⟨by linear_combination 9 / 8 * h1.1, by linear_combination 9 / 8 * h1.2 + 9 / 4 * (h2 + h3)⟩

end

theorem kets_sand (hA : Kets A) (hF : Kets F) {V : ℕ → JT ι} (hV : ∀ i, Kets (V i)) : Kets (sand A F V n) := by
  ket_tac [sand, kets_prodw hA, hF, hV]
theorem kets_sand' (hA : Kets A) (hF : Kets F) (n) : Kets (sand' A F c n) := by ket_tac [sand', kets_prodw hA, hF]

theorem mul_share (h : M ≤ 2 * n) : (n + 1 - d : ℕ) * share M n d = (min 2 (M + 1 - 2 * d) : ℕ) :=
  mul_div_cancel_of_imp' (by simp only [Nat.cast_eq_zero]; /-> ⊢ n + 1 - d = 0 → min 2 (M + 1 - 2 * d) = 0 -/ omega)

theorem share_le {j : ℕ} {γ : ℝ} (h : M + 2 * j ≤ 2 * n) (h4 : 4 ≤ j) (hγ : j + 1 ≤ γ * j) (d) :
    let w d := (n + 1 - d : ℕ) * share M n d ^ 2; w d ≤ 1 ∧ w (d + 1) ≤ w d * γ := by
  have h1 : 1 ≤ γ := le_of_mul_le_mul_right (a := (j : ℝ)) (by linarith) (by positivity)
  simp only [sq, ← mul_assoc, mul_share (le_self_add.trans h)]
  --> ⊢ ↑(min 2 (M + 1 - 2 * d)) * share M n d ≤ 1 ∧ ↑(min 2 (M + 1 - 2 * (d + 1))) * share M n (d + 1) ≤ ↑(min 2 (M + 1 - 2 * d)) * share M n d * γ
  simp only [share, ← mul_div_assoc]
  --> ⊢ ↑(min 2 (M + 1 - 2 * d)) * ↑(min 2 (M + 1 - 2 * d)) / ↑(n + 1 - d) ≤ 1 ∧ ↑(min 2 (M + 1 - 2 * (d + 1))) * ↑(min 2 (M + 1 - 2 * (d + 1))) / ↑(n + 1 - (d + 1)) ≤ ↑(min 2 (M + 1 - 2 * d)) * ↑(min 2 (M + 1 - 2 * d)) / ↑(n + 1 - d) * γ
  constructor
  --> ⊢ ↑(min 2 (M + 1 - 2 * d)) * ↑(min 2 (M + 1 - 2 * d)) / ↑(n + 1 - d) ≤ 1
  · obtain h0 | h0 := lt_or_ge M (2 * d)
    --> h0 : M < 2 * d
    · simp [Nat.sub_eq_zero_of_le h0]
    --> h0 : 2 * d ≤ M
    · grw [Nat.min_le_left, Nat.min_le_left, ← show 4 ≤ n + 1 - d by omega]; /-> ⊢ ↑2 * ↑2 / ↑4 ≤ 1 -/ norm_num
  --> ⊢ ↑(min 2 (M + 1 - 2 * (d + 1))) * ↑(min 2 (M + 1 - 2 * (d + 1))) / ↑(n + 1 - (d + 1)) ≤ ↑(min 2 (M + 1 - 2 * d)) * ↑(min 2 (M + 1 - 2 * d)) / ↑(n + 1 - d) * γ
  obtain h0 | h0 := lt_or_ge M (2 * (d + 1))
  --> h0 : M < 2 * (d + 1)
  · rw [Nat.sub_eq_zero_of_le h0, Nat.min_zero, Nat.cast_zero, mul_zero, zero_div]; /-> ⊢ 0 ≤ ↑(min 2 (M + 1 - 2 * d)) * ↑(min 2 (M + 1 - 2 * d)) / ↑(n + 1 - d) * γ -/ positivity
  --> h0 : 2 * (d + 1) ≤ M
  obtain ⟨i, hi⟩ := Nat.exists_eq_add_of_le (show j ≤ n + 1 - (d + 1) by omega)
  --> i : ℕ;  hi : n + 1 - (d + 1) = j + i
  grw [hi, show n + 1 - d = j + i + 1 by omega, div_mul, ← sq, ← sq]
  --> ⊢ ↑(min 2 (M + 1 - 2 * (d + 1))) ^ 2 / ↑(j + i) ≤ ↑(min 2 (M + 1 - 2 * d)) ^ 2 / (↑(j + i + 1) / γ)
  gcongr; /-> ⊢ d ≤ d + 1 -/ omega
  --> ⊢ ↑(j + i + 1) / γ ≤ ↑(j + i)
  rw [div_le_iff₀ (by positivity)]; push_cast; /-> ⊢ ↑j + ↑i + 1 ≤ (↑j + ↑i) * γ -/ linear_combination hγ + (i : ℝ) * h1

namespace Kyp
variable (h : Kyp A P a L0 L1 ρ) (hF : Kets F)
include h

theorem le : TE 1 A P ≤ a • P := sub_nonneg.1 h.dual.nonneg
theorem zero : 0 ≤ a := zero_le_one.trans h.one

theorem star_supply : star (supply A F P L0 L1) = supply A F P L0 L1 := by
  have (y : JM ι) : star (gamma y L0 L1) = gamma y L0 L1 := by
    rw [gamma, star_add, star_star_mul]; congr 1; /-> ⊢ star (jeven (6 • Va.gr fun x => L1 * y.s x) (2 • ((L1 * y.e)ᵀ * (L1 * y.e)))) = jeven (6 • Va.gr fun x => L1 * y.s x) (2 • ((L1 * y.e)ᵀ * (L1 * y.e))) -/ apply jext <;> simp [Va.gr, ← star_mx]
  simp [supply, h.herm, this]

theorem tail (hδ : 0 < δ) (hV : 0 ≤ V) (hE : TE 1 A V ≤ θ • V + η • P) (h0 : 0 ≤ γ ∧ 0 ≤ g ∧ 0 ≤ θ ∧ 0 ≤ η) (hg : γ * ((1 + g) * θ) ≤ g)
    (k) {w : ℕ → Du} (hw : ∀ d, 0 ≤ w d ∧ w d ≤ 1 ∧ w (d + 1) ≤ w d * γ) :
    ∑ d ∈ range M, w (d + 1) • (TE 1 A ^ (d + 1)) V ≤ w 0 • later A V γ g δ k + (M * a ^ M * ((1 + g) * η)) • P := by
  obtain ⟨γ0, g0, θ0, η0⟩ := h0
  --> γ0 : 0 ≤ γ;  g0 : 0 ≤ g;  θ0 : 0 ≤ θ;  η0 : 0 ≤ η
  have g1 := add_nonneg zero_le_one g0; have c0 := mul_nonneg g1 η0; have P0 := h.pos; have a0 := h.zero
  --> g1 : 0 ≤ 1 + g;  c0 : 0 ≤ (1 + g) * η;  P0 : 0 ≤ P;  a0 : 0 ≤ a
  have h1 {x} (hx : 0 ≤ x) := And.intro (TW_nonneg (n := 1) h.kets (add_nonneg hV hx)) (le_drift h.kets hδ (add_nonneg hV hx))
  --> h1 : ∀ {x : JM ι}, 0 ≤ x → 0 ≤ (TW 1 1 A A) (V + x) ∧ (TE 1 A) (V + x) ≤ drift A (V + x) δ
  have h2 (k) : 0 ≤ later A V γ g δ k := by
    induction k with | zero => exact smul_nonneg g0 hV | succ _ h => exact smul_nonneg γ0 ((h1 h).elim le_trans)
  induction M generalizing k w with
  --> ⊢ ∑ d ∈ range 0, w (d + 1) • (TE 1 A ^ (d + 1)) V ≤ w 0 • later A V γ g δ k + (↑0 * a ^ 0 * ((1 + g) * η)) • P
  | zero => simpa using smul_nonneg (hw 0).1 (h2 k)
  | succ M ih =>
    --> ih : ∀ (k : ℕ) {w : ℕ → Du}, (∀ (d : ℕ), 0 ≤ w d ∧ w d ≤ 1 ∧ w (d + 1) ≤ w d * γ) → ∑ d ∈ range M, w (d + 1) • (TE 1 A ^ (d + 1)) V ≤ w 0 • later A V γ g δ k + (↑M * a ^ M * ((1 + g) * η)) • P
    --> ⊢ ∑ d ∈ range (M + 1), w (d + 1) • (TE 1 A ^ (d + 1)) V ≤ w 0 • later A V γ g δ k + (↑(M + 1) * a ^ (M + 1) * ((1 + g) * η)) • P
    obtain ⟨j, X, X0, h3, h4⟩ : ∃ j X, 0 ≤ X ∧ TE 1 A (V + later A V γ g δ j) ≤ X + ((1 + g) * η) • P ∧ γ • X ≤ later A V γ g δ k := by
      obtain _ | k := k
      --> ⊢ ∃ j X, 0 ≤ X ∧ (TE 1 A) (V + later A V γ g δ j) ≤ X + ((1 + g) * η) • P ∧ γ • X ≤ later A V γ g δ 0
      · refine ⟨0, _, smul_nonneg (mul_nonneg g1 θ0) hV, ?_, by grw [smul_smul, hg, later]⟩
        --> ⊢ (TE 1 A) (V + later A V γ g δ 0) ≤ ((1 + g) * θ) • V + ((1 + g) * η) • P
        grw [mul_smul, mul_smul, ← smul_add, ← hE, later, map_add, map_smul, add_smul, one_smul]
      --> ⊢ ∃ j X, 0 ≤ X ∧ (TE 1 A) (V + later A V γ g δ j) ≤ X + ((1 + g) * η) • P ∧ γ • X ≤ later A V γ g δ (k + 1)
      · exact ⟨k, _, (h1 (h2 k)).elim le_trans, le_add_of_le_of_nonneg (h1 (h2 k)).2 (smul_nonneg c0 P0), le_rfl⟩
    obtain ⟨w0, -, w1⟩ := hw 0; obtain ⟨w2, w3, -⟩ := hw (0 + 1)
    --> w0 : 0 ≤ w 0;  w1 : w (0 + 1) ≤ w 0 * γ;  w2 : 0 ≤ w (0 + 1);  w3 : w (0 + 1) ≤ 1
    replace ih := TW_mono (n := 1) h.kets (ih j fun d => hw (d + 1))
    --> ih : (TW 1 1 A A) (∑ d ∈ range M, w (d + 1 + 1) • (TE 1 A ^ (d + 1)) V) ≤ (TW 1 1 A A) (w (0 + 1) • later A V γ g δ j + (↑M * a ^ M * ((1 + g) * η)) • P)
    simp only [map_sum, map_smul, map_add, ← Module.End.mul_apply, ← pow_succ'] at ih
    --> ih : ∑ x ∈ range M, w (x + 1 + 1) • (TW 1 1 A A ^ (x + 1 + 1)) V ≤ w (0 + 1) • (TW 1 1 A A) (later A V γ g δ j) + (↑M * a ^ M * ((1 + g) * η)) • (TW 1 1 A A) P
    grw [sum_range_succ', ih, h.le, add_comm, ← add_assoc, ← smul_add, pow_one, ← map_add, h3, smul_add, ← h4, ← mul_smul (w 0), ← w1,
      smul_smul (w _), mul_le_mul_of_nonneg_right (w3.trans (one_le_pow₀ (n := M + 1) h.one)) c0]
    --> ⊢ w (0 + 1) • X + (a ^ (M + 1) * ((1 + g) * η)) • P + (↑M * a ^ M * ((1 + g) * η)) • a • P ≤ w (0 + 1) • X + …
    exact le_of_eq (by module)

include hF

theorem step (hU : Kets U) (hT : Kets T) :
    TW 1 (n + 2) (wmul 2 F T + pad A 1 U) (wmul 2 F T + pad A 1 U) P ≤ TW 1 n T T (supply A F P L0 L1) + a • TW 1 (n + 1) U U P := by
  refine jet_le fun y hy => ?_
  --> y : Fn.J (Mx ι);  hy : Ket y
  --> ⊢ ((form y) (… P)).e ≤ ((form y) ((TW 1 n T T) (supply A F P L0 L1) + a • (TW 1 (n + 1) U U) P)).e
  simp only [map_add, map_smul, form_TW, sum_words_succ, sum_comm (t := words n), smul_sum, ← sum_add_distrib, (Du.sum_cmp (words n) _).2]
  --> ⊢ ∑ a ∈ words n, (∑ x, ∑ x_1, (form ((wmul 2 F T + pad A 1 U) (x :: x_1 :: a) * (sh (n + 2)) y)) P).e ≤ ∑ a_1 ∈ words n, ((form (T a_1 * (sh n) y)) (supply A F P L0 L1) + ∑ x, a • (form (U (x :: a_1) * (sh (n + 1)) y)) P).e
  refine sum_le_sum fun w _ => ?_
  --> w : Word;  x✝ : w ∈ words n
  --> ⊢ (∑ x, ∑ x_1, (form ((wmul 2 F T + pad A 1 U) (x :: x_1 :: w) * (sh (n + 2)) y)) P).e ≤ ((form (T w * (sh n) y)) (supply A F P L0 L1) + ∑ x, a • (form (U (x :: w) * (sh (n + 1)) y)) P).e
  rw [sum_comm, supply, map_add, form_TW, sum_words_two, sum_comm (f := fun _ _ => form (F _ * _) P), form_sh, map_sum, ← sum_add_distrib,
    ← sum_add_distrib, (Du.sum_cmp ..).2, (Du.sum_cmp ..).2]
  --> ⊢ ∑ a, (∑ x, (form ((wmul 2 F T + pad A 1 U) (x :: a :: w) * (sh (n + 2)) y)) P).e ≤ ∑ a_1, (∑ x, (form (F [x, a_1] * (sh 2) (T w * (sh n) y))) P + (form ((sh 1) (T w * (sh n) y))) (gamma (con 1 A (lmul F P) [a_1]) L0 L1) + a • (form (U (a_1 :: w) * (sh (n + 1)) y)) P).e
  refine sum_le_sum fun t _ => ?_
  --> t : Fin 3;  x✝ : t ∈ univ
  --> ⊢ (∑ x, (form ((wmul 2 F T + pad A 1 U) (x :: t :: w) * (sh (n + 2)) y)) P).e ≤ (∑ x, (form (F [x, t] * (sh 2) (T w * (sh n) y))) P + (form ((sh 1) (T w * (sh n) y))) (gamma (con 1 A (lmul F P) [t]) L0 L1) + a • (form (U (t :: w) * (sh (n + 1)) y)) P).e
  have := h.dual.pair (con 1 A (lmul F P) [t]) (y := sh 1 (T w * sh n y)) (z := U (t :: w) * sh (n + 1) y) (by ket_tac [hT, hy]) (by ket_tac [hU, hy])
  --> this : 2 * (etr (star (U (t :: w) * (sh (n + 1)) y) * (con 1 A (lmul F P) [t] * (sh 1) (T w * (sh n) y)))).e ≤ ((form (U (t :: w) * (sh (n + 1)) y)) (a • P - (TE 1 A) P)).e + ((form ((sh 1) (T w * (sh n) y))) (gamma (con 1 A (lmul F P) [t]) L0 L1)).e
  rw [← etr_sh _ 1] at this
  --> this : 2 * (etr ((sh 1) …)).e ≤ …
  simp [con, lmul, form_TW, sum_words_one, Finset.sum_mul, Finset.mul_sum, add_comm 1, add_assoc, mul_assoc, two_mul, sum_add_distrib,
    -etr_sh, -etr_cmp] at this
  simp [wmul, prodw, add_mul, add_comm (F _ * _), form_add h.herm, sum_add_distrib, two_mul, mul_assoc, con, lmul, add_comm 1, -etr_cmp]
  linarith only [this]

theorem base (hT : Kets T) : TW 1 (n + 2) (wmul 2 F T) (wmul 2 F T) P ≤ TW 1 n T T (supply A F P L0 L1) := by
  simpa [show pad A 1 0 = 0 by ext1; simp [wmul], TW_apply _ _ 0] using h.step (n := n) (U := 0) hF (by simp [Kets]) hT

theorem supply_nonneg : 0 ≤ supply A F P L0 L1 := by
  simpa [TW_apply] using (TW_nonneg (by ket_tac [hF]) h.pos).trans (h.base (n := 0) (T := fun _ => 1) hF (by simp [Kets]))

theorem sand_le {V : ℕ → JT ι} (hV : ∀ i, Kets (V i)) (j n) : TW 1 (n + j + 2) (sand A F V n) (sand A F V n) P ≤
    ∑ p ∈ antidiagonal n, a ^ p.2 • TW 1 (p.1 + j) (V p.1) (V p.1) (supply A F P L0 L1) := by
  have := h.zero
  --> this : 0 ≤ a
  induction n with
  --> ⊢ (TW 1 (0 + j + 2) (sand A F V 0) (sand A F V 0)) P ≤ ∑ p ∈ HasAntidiagonal.antidiagonal 0, …
  | zero => simpa [sand, pad_zero] using h.base hF (hV 0)
  | succ n ih =>
    --> ih : (TW 1 (n + j + 2) (sand A F V n) (sand A F V n)) P ≤ ∑ p ∈ HasAntidiagonal.antidiagonal n, a ^ p.2 • (TW 1 (p.1 + j) (V p.1) (V p.1)) (supply A F P L0 L1)
    --> ⊢ (TW 1 (n + 1 + j + 2) (sand A F V (n + 1)) (sand A F V (n + 1))) P ≤ ∑ p ∈ HasAntidiagonal.antidiagonal (n + 1), …
    simp only [sand, Nat.sum_antidiagonal_succ', pad_zero, pad_add, ← (wmul_sum (n := 1) ..).2, pow_succ', mul_smul, ← smul_sum]
    grw [← ih, ← sand, h.step hF (kets_sand h.kets hF hV) (hV _), add_right_comm n 1, pow_zero, one_smul]

theorem window (hχ : Kets χ) (hC : star C = C) (hA : Mir 1 A A C) (hm : Mir 2 χ χ C) (hn : n ≤ M) :
    beta C (TW 1 (n + 4) (sand A F (sand' A χ c) n) (sand A F (sand' A χ c) n) P) P ≤
      a ^ n * beta C (∑ d ∈ range (M + 1), du ((n + 1 - d : ℕ) * c d ^ 2) • (TE 1 A ^ d) (supply A F P L0 L1)) (supply A χ P L0 L1) := by
  have a0 (n) := pow_nonneg h.zero n
  --> a0 : ∀ (n : ℕ), 0 ≤ a ^ n
  have := sum_windows hn fun d => du (c d ^ 2) • (TE 1 A ^ d) (supply A F P L0 L1)
  --> this : ∑ p ∈ HasAntidiagonal.antidiagonal n, ∑ q ∈ HasAntidiagonal.antidiagonal p.1, du (c q.1 ^ 2) • (TE 1 A ^ q.1) (supply A F P L0 L1) = ∑ p ∈ HasAntidiagonal.antidiagonal M, (n + 1 - p.1) • du (c p.1 ^ 2) • (TE 1 A ^ p.1) (supply A F P L0 L1)
  simp only [← nsmul_eq_mul, map_nsmul, smul_assoc]
  --> ⊢ … ≤ a ^ n * ((beta C) (∑ x ∈ range (M + 1), (n + 1 - x) • du (c x ^ 2) • (TE 1 A ^ x) (supply A F P L0 L1))) (supply A χ P L0 L1)
  rw [Nat.sum_antidiagonal_eq_sum_range_succ_mk _ M] at this
  --> this : … = ∑ k ∈ range M.succ, (n + 1 - (k, M - k).1) • du (c (k, M - k).1 ^ 2) • (TE 1 A ^ (k, M - k).1) (supply A F P L0 L1)
  grw [beta_mono hC h.pos (h.sand_le hF (kets_sand' h.kets hχ) 2 n) h.herm, ← this, LinearMap.map_sum₂, LinearMap.map_sum₂, Finset.mul_sum]
  --> ⊢ ∑ i ∈ HasAntidiagonal.antidiagonal n, ((beta C) (a ^ i.2 • (TW 1 (i.1 + 2) (sand' A χ c i.1) (sand' A χ c i.1)) (supply A F P L0 L1))) P ≤ ∑ i ∈ HasAntidiagonal.antidiagonal n, a ^ n * ((beta C) (∑ q ∈ HasAntidiagonal.antidiagonal i.1, du (c q.1 ^ 2) • (TE 1 A ^ q.1) (supply A F P L0 L1))) (supply A χ P L0 L1)
  refine sum_le_sum fun p hp => ?_
  --> p : ℕ × ℕ;  hp : p ∈ HasAntidiagonal.antidiagonal n
  --> ⊢ ((beta C) (a ^ p.2 • (TW 1 (p.1 + 2) (sand' A χ c p.1) (sand' A χ c p.1)) (supply A F P L0 L1))) P ≤ a ^ n * ((beta C) (∑ q ∈ HasAntidiagonal.antidiagonal p.1, …)) (supply A χ P L0 L1)
  have h1 := mir_sand (c := c) hA hm p.1
  --> h1 : Mir (p.1 + 2) (sand' A χ c p.1) (sand A χ (fun x => c x • prodw A) p.1) C
  grw [LinearMap.map_smul₂, TW_adjoint _ _ _ hC h1 (h1.symm hC), beta_comm, smul_eq_mul,
    beta_mono hC (h.supply_nonneg hF) (h.sand_le hχ (by ket_tac [kets_prodw h.kets]) 0 p.1) h.star_supply]
  swap; /-> ⊢ 0 ≤ a ^ p.2 -/ apply a0
  --> ⊢ a ^ p.2 * ((beta C) (∑ p ∈ HasAntidiagonal.antidiagonal p.1, a ^ p.2 • (TW 1 (p.1 + 0) (c p.1 • prodw A) (c p.1 • prodw A)) (supply A χ P L0 L1))) (supply A F P L0 L1) ≤ …
  simp only [LinearMap.map_sum₂, LinearMap.map_smul₂, Finset.mul_sum]
  --> ⊢ ∑ i ∈ HasAntidiagonal.antidiagonal p.1, a ^ p.2 * a ^ i.2 • ((beta C) ((TW 1 (i.1 + 0) (c i.1 • prodw A) (c i.1 • prodw A)) (supply A χ P L0 L1))) (supply A F P L0 L1) ≤ ∑ i ∈ HasAntidiagonal.antidiagonal p.1, a ^ n * du (c i.1 ^ 2) • ((beta C) ((TE 1 A ^ i.1) (supply A F P L0 L1))) (supply A χ P L0 L1)
  refine sum_le_sum fun q hq => ?_
  --> q : ℕ × ℕ;  hq : q ∈ HasAntidiagonal.antidiagonal p.1
  --> ⊢ a ^ p.2 * a ^ q.2 • ((beta C) ((TW 1 (q.1 + 0) (c q.1 • prodw A) (c q.1 • prodw A)) (supply A χ P L0 L1))) (supply A F P L0 L1) ≤ a ^ n * du (c q.1 ^ 2) • ((beta C) ((TE 1 A ^ q.1) (supply A F P L0 L1))) (supply A χ P L0 L1)
  rw [HasAntidiagonal.mem_antidiagonal] at hp hq
  --> hp : p.1 + p.2 = n;  hq : q.1 + q.2 = p.1
  grw [← pow_le_pow_right₀ h.one (show p.2 + q.2 ≤ n by omega)]
  --> ⊢ … ≤ a ^ (p.2 + q.2) * …
  · have (c : ℝ) (T : JT ι) (x) : TW 1 (q.1 + 0) (c • T) (c • T) x = du (c ^ 2) • TW 1 q.1 T T x := by
      rw [du_smul]; /-> ⊢ (TW 1 (q.1 + 0) (c • T) (c • T)) x = c ^ 2 • (TW 1 q.1 T T) x -/ simp [TW_apply, smul_sum, sq, mul_smul]
    rw [this, LinearMap.map_smul₂, TW_adjoint _ _ _ hC (hA.prodw _) (hA.prodw _), beta_comm, TW_prodw, pow_add, mul_assoc]; /-> ⊢ a ^ p.2 * a ^ q.2 • … ≤ a ^ p.2 * (a ^ q.2 * du (c q.1 ^ 2) • ((beta C) ((TE 1 A ^ q.1) (supply A F P L0 L1))) (supply A χ P L0 L1)) -/ rfl
  --> ⊢ 0 ≤ du (c q.1 ^ 2) • ((beta C) ((TE 1 A ^ q.1) (supply A F P L0 L1))) (supply A χ P L0 L1)
  · exact mul_nonneg (du_nonneg.2 (sq_nonneg _)) (beta_nonneg hC (h.supply_nonneg hχ) (TE_nonneg h.kets (h.supply_nonneg hF)) h.star_supply)

end Kyp

theorem rip_self {L} {f : RV L} (h : Kets f) : 0 ≤ rip 1 L f f := rip_nonneg h

theorem rip_le {L} {f g : RV L} (hf : Kets f) (hg : Kets g) (h : rip 1 L g g = rip 1 L f f) : rip 1 L f g ≤ rip 1 L f f := by
  have := rip_self (f := f - g) (by ket_tac [hf, hg])
  --> this : 0 ≤ ((rip 1 L) (f - g)) (f - g)
  simp [h, rip_comm (f := g) (g := f), le_du] at this ⊢; /-> this : (((rip 1 L) f) g).c ≤ (((rip 1 L) f) f).c - (((rip 1 L) f) g).c + (((rip 1 L) f) f).c ∧ (((rip 1 L) f) g).e ≤ (((rip 1 L) f) f).e - (((rip 1 L) f) g).e + (((rip 1 L) f) f).e  ⊢ (((rip 1 L) f) g).c ≤ (((rip 1 L) f) f).c ∧ (((rip 1 L) f) g).e ≤ (((rip 1 L) f) f).e -/ constructor <;> linarith only [this]

theorem kets_refl {L} {f : RV L} (h : Kets f) : Kets (refl L f) := by simp [Kets, ket_iff, refl_apply, (h _).s, (h _).e]

theorem rip_sym_le {L} {f : RV L} (h : Kets f) : rip 1 L (sym L f) (sym L f) ≤ rip 1 L f f := by
  have := rip_le h (kets_refl h) rip_refl
  --> this : ((rip 1 L) f) ((refl L) f) ≤ ((rip 1 L) f) f
  simp [sym_apply, rip_refl, rip_comm (f := refl L f) (g := f), le_du] at this ⊢; constructor <;> linarith only [this]

theorem rip_ins_le {L m} (hL : Even L) (h : L = n + m) (hA : Kets A) (hT : Kets T) :
    rip 1 L (sym L (ins L n A T)) (sym L (ins L n A T)) ≤ L * (L * trc (TE 1 A ^ m * TW 1 n T T)) := by
  have h1 : Kets (put L n A T) := by ket_tac [put, trv, kets_prodw hA, hT]
  grw [rip_sym_le (kets_loop (by ket_tac [kets_prodw hA, hT])), loop_apply, rip_avg (rot_avg hL), rip_comm, ← rip_put hL h, avg,
    LinearMap.sum_apply, map_sum, ← put, sum_le_card_nsmul _ _ _ fun x _ => rip_le h1 (by ket_tac [rot_apply, h1]) (rip_rot x)]; /-> ⊢ ↑L * #(range L) • ((rip 1 L) (put L n A T)) (put L n A T) ≤ ↑L * (↑L * ((rip 1 L) (put L n A T)) (put L n A T)) -/ simp

end Gap.Co
end
end

section -- Gap.CoVec
/-! Temple's inequality with a corrector (helper1; docs/corrector.md). -/

noncomputable section
namespace Gap.Co
open Matrix Tr Fn Finset
open scoped Matrix.Norms.L2Operator NNReal InnerProductSpace
set_option maxHeartbeats 100000

variable {ι : Type} [Fintype ι] [DecidableEq ι]

variable {L m : ℕ} (f g : RV L) (S : Matrix (Fin 3) (Fin 3) ℝ) (G : Mx ι) (T : JT ι)

def Cov (w : Word) : Prop := legSum S (fun w => (T w).c) w = (T w).c * G - G * (T w).c ∧
  ∀ g, legSum S (fun w => (T w).t g) w = (T w).t g * G - G * (T w).t g - ∑ h, S g h • (T w).t h

def Trip : Prop := stot L S ⊳ vecf cmps.c f = 0 ∧ ∀ g, stot L S ⊳ vecf (cmps.t g) f = -∑ h, (S g h : ℂ) • vecf (cmps.t h) f

/-- A singlet and a triplet, with the momenta `0` and `π`. -/
structure Good : Prop where
  kets : Kets f
  rot : rot L 1 f = f
  trip : ∀ S ∈ [Problem.Sz, Problem.raise, Problem.raiseᵀ], Trip f S

/-- The moments of `H - E` in some vector. -/
def Mom (L m : ℕ) (E D n v : ℝ) : Prop := D ≠ 0 → Trial (hb Real.pi) L m E √(v / D) (E + n / D)

variable {f g S G T} {e w E D n v t z γ : ℝ} {u : Du}

theorem cov_wmul {χ : JT ι} (hχ : ∀ s t, Cov S G χ [s, t]) (hT : ∀ w, Cov S G T w) (s t w) : Cov S G (wmul 2 χ T) (s :: t :: w) := by
  have h1 (s t w) : (wmul 2 χ T (s :: t :: w)).c = (χ [s, t]).c * (T w).c + 0 * 0 := by simp [wmul]
  have h2 (s t w g) : (wmul 2 χ T (s :: t :: w)).t g = (χ [s, t]).c * (T w).t g + (χ [s, t]).t g * (T w).c := by simp [wmul]
  simp only [Cov, legSum, add_zero] at hχ
  --> hχ : ∀ (s t : Fin 3), ∑ x, S s x • (χ [x, t]).c + ∑ x, S t x • (χ [s, x]).c = (χ [s, t]).c * G - G * (χ [s, t]).c ∧ ∀ (g : Fin 3), ∑ x, S s x • (χ [x, t]).t g + ∑ x, S t x • (χ [s, x]).t g = (χ [s, t]).t g * G - G * (χ [s, t]).t g - ∑ h, S g h • (χ [s, t]).t h
  simp only [Cov, legSum, h1, h2, legSum_lin, (hT w).1, (hT w).2]
  refine ⟨?_, fun g => ?_⟩
  --> ⊢ ∑ x, S s x • ((χ [x, t]).c * (T w).c + 0 * 0) + (∑ x, S t x • ((χ [s, x]).c * (T w).c + 0 * 0) + ((χ [s, t]).c * ((T w).c * G - G * (T w).c) + 0 * legSum S (fun w => 0) w)) = ((χ [s, t]).c * (T w).c + 0 * 0) * G - G * ((χ [s, t]).c * (T w).c + 0 * 0)
  · linear_combination (norm := (simp [Fin.sum_univ_three, mul_sub, sub_mul, add_mul, mul_assoc]; abel)) (hχ s t).1 * (T w).c
  --> g : Fin 3  ⊢ (long)
  · linear_combination (norm := (simp [Fin.sum_univ_three, mul_sub, sub_mul, mul_add, add_mul, mul_assoc]; abel))
      (hχ s t).1 * (T w).t g + (hχ s t).2 g * (T w).c

theorem trip_trv (h : ∀ w, w.length = L → Cov S G T w) : Trip (trv L T) S := by
  refine ⟨(stot_tvec L S fun w => (T w).c).trans ?_, fun g => (stot_tvec L S fun w => (T w).t g).trans ?_⟩ <;> ext w <;>
    simp [tvec, trv, jtr_apply, (h _ (length_cfg w)).1, (h _ (length_cfg w)).2, trace_mul_comm G]

theorem Trip.add (hf : Trip f S) (hg : Trip g S) : Trip (f + g) S ∧ Trip (f - g) S := by
  simp [Trip, act_add, act_sub, hf.1, hf.2, hg.1, hg.2, smul_sub, sum_add_distrib, -Complex.coe_smul, neg_add_eq_sub, neg_sub_comm]

theorem Trip.avg (h : Trip f S) : Trip (avg L f) S := by
  rw [Fn.avg, LinearMap.sum_apply]
  --> ⊢ Trip (∑ d ∈ range L, (rot L d) f) S
  refine sum_induction _ (Trip · S) (fun _ _ a b => (a.add b).1) (by simp [Trip]) fun n hn => ?_
  --> n : ℕ;  hn : n ∈ range L  ⊢ Trip ((rot L n) f) S
  have h1 (v) : stot L S ⊳ (shift L ⊳ v) = shift L ⊳ (stot L S ⊳ v) := by rw [← mul_act, ← mul_act, stot, (commute_shift_sum_emb ..).eq]
  have h2 (f) : vecf cmps.c (rot L 1 f) = shift L ⊳ vecf cmps.c f := by simp [shift_vecf (z := 1)]
  have h3 (g f) : vecf (cmps.t g) (rot L 1 f) = -(shift L ⊳ vecf (cmps.t g) f) := by simp [shift_vecf (z := -1)]
  clear hn
  induction n with
  --> ⊢ Trip ((rot L 0) f) S
  | zero => rwa [rot_zero]
  --> h : Trip ((rot L n) f) S  ⊢ Trip ((rot L (n + 1)) f) S
  | succ n h => rw [add_comm, ← rot_rot]; /-> ⊢ Trip ((rot L 1) ((rot L n) f)) S -/ simp [Trip, h1, h2, h3, h.1, h.2, act_neg, act_sum, act_smul, -Complex.coe_smul]

theorem Good.sub (hf : Good f) (hg : Good g) : Good (f - g) :=
  ⟨by ket_tac [hf.1, hg.1], by rw [map_sub, hf.2, hg.2], fun S h => ((hf.3 S h).add (hg.3 S h)).2⟩

theorem good_ins {A B} {χ : JT ι} (hL : Even (m + 4)) (hχ : Kets χ)
    (h : ∀ S ∈ [Problem.Sz, Problem.raise, Problem.raiseᵀ], ∃ G, Gen S G A B ∧ ∀ s t, Cov S G χ [s, t]) :
    Good (trv (m + 4) (prodw (tens A B))) ∧ Good (ins (m + 4) 2 (tens A B) χ) := by
  have := kets_prodw (A := tens A B) fun _ => ⟨fun _ => rfl, rfl⟩
  --> this : Kets (prodw (tens A B))
  refine ⟨⟨by ket_tac [trv, this], rot_prodw hL 1, fun S m => (h S m).elim fun G h => trip_trv (G := G) fun w _ => h.1.prodw w⟩,
    kets_loop (by ket_tac [this, hχ]), ?_, ?_⟩ <;> rw [ins, loop_apply]
  --> ⊢ (rot (m + 4) 1) ((avg (m + 4)) (trv (m + 4) (wmul 2 χ (prodw (tens A B))))) = (avg (m + 4)) (trv (m + 4) (wmul 2 χ (prodw (tens A B))))
  exacts [rot_avg hL 1, fun S m => (h S m).elim fun G h => (trip_trv (G := G) fun | _ :: _ :: _, _ => cov_wmul h.2 (by exact h.1.prodw) ..).avg]

theorem charge_vecf {φ} (h : stot L Problem.Sz ⊳ vecf φ f = (m : ℂ) • vecf φ f) : HasCharge (L + m) (vecf φ f) := fun w hw => by
  --> ⊢ wt w = L + m
  have : vecf φ f = tvec L fun w => of fun _ _ : Unit => (amp (vecf φ f) w).re := by ext; /-> i✝ : Cfg L  ⊢ ((vecf φ) f).ofLp i✝ = (tvec L fun w => of fun x x_1 => (amp ((vecf φ) f) w).re).ofLp i✝ -/ simp [tvec, trace, amp_coe]
  --> this : (vecf φ) f = tvec L fun w => of fun x x_1 => (amp ((vecf φ) f) w).re
  have hl := length_of_amp hw
  --> hl : List.length w = L
  rw [this] at h hw
  --> h : (stot L Problem.Sz ⊳ tvec L fun w => of fun x x_1 => (amp ((vecf φ) f) w).re) = ↑m • tvec L fun w => of fun x x_1 => (amp ((vecf φ) f) w).re
  --> hw : amp (tvec L fun w => of fun x x_1 => (amp ((vecf φ) f) w).re) w ≠ 0
  replace h := congr(amp $h w)
  --> h : amp … w = amp (↑m • …) w
  rw [stot_tvec] at h
  --> h : amp (tvec L (legSum Problem.Sz …)) w = …
  simp [tvec, legSum_Sz, hl, trace] at h hw
  --> h : ↑(wt w) - ↑L = ↑m ∨ (amp ((vecf φ) f) w).re = 0;  hw : ¬(amp ((vecf φ) f) w).re = 0
  exact_mod_cast eq_add_of_sub_eq' (h.resolve_right hw)

theorem kets_kop (h : Kets f) : Kets (kop L e w f) := by ket_tac [kop_apply, avg, LinearMap.sum_apply, rot_apply, bond0_apply, h]

theorem kop_vecf (h2 : 2 ≤ L) (hf : rot L 1 f = f) : vecf cmps.c (kop L e w f) = (ham (hb 0) L - ((L * e : ℝ) : ℂ) • 1) ⊳ vecf cmps.c f ∧
    ∀ g, vecf (cmps.t g) (kop L e w f) = (ham (hb 0) L - ((L * e + w : ℝ) : ℂ) • 1) ⊳ vecf (cmps.t g) f := by
  have h1 (φ : Jet →ₗ[ℝ] ℝ) (z : ℝ) (h : z ≠ 0 ∧ ∀ j, φ (sh 1 j) = z * φ j) (x) : emb L x (hb 0) ⊳ vecf φ f = vecf φ (rot L x (bond0 L f)) := by
    induction x with
    | zero =>
      --> ⊢ emb L 0 (hb 0) ⊳ (vecf φ) f = (vecf φ) ((rot L 0) ((bond0 L) f))
      ext ⟨_ | ⟨s, _ | ⟨t, v⟩⟩, hw⟩ <;> obtain rfl := mem_words.1 hw <;> simp at h2
      --> s t : Fin 3;  v : List (Fin 3);  f : RV (s :: t :: v).length;  hf : (rot (s :: t :: v).length 1) f = f
      --> hw : s :: t :: v ∈ words (s :: t :: v).length;  h2 : True
      --> ⊢ (emb (s :: t :: v).length 0 (hb 0) ⊳ (vecf φ) f).ofLp ⟨s :: t :: v, hw⟩ = ((vecf φ) ((rot (s :: t :: v).length 0) ((bond0 (s :: t :: v).length) f))).ofLp ⟨s :: t :: v, hw⟩
      rw [← amp_coe, rot_zero]
      --> ⊢ amp … ↑⟨s :: t :: v, hw⟩ = ((vecf φ) ((bond0 (s :: t :: v).length) f)).ofLp ⟨s :: t :: v, hw⟩
      refine (amp_emb_zero_act (s := [s, t]) _ _ rfl).trans ?_
      --> ⊢ ∑ t_1 ∈ words [s, t].length, ker (hb 0) [s, t] t_1 * amp ((vecf φ) f) (t_1 ++ v) = …
      simp [sum_words_two, ker_hb, bond0_apply]; /-> ⊢ ∑ x, ∑ x_1, ↑(Problem.bond (s, t) (x, x_1)) * amp ((vecf φ) f) (x :: x_1 :: v) = ∑ x, ∑ x_1, ↑(Problem.bond (s, t) (x, x_1)) * ↑(φ (f ⟨x :: x_1 :: v, ⋯⟩)) -/ simp only [← vecf_apply, ← amp_coe]
    | succ x ih =>
      --> ih : emb L x (hb 0) ⊳ (vecf φ) f = (vecf φ) ((rot L x) ((bond0 L) f))
      --> ⊢ emb L (x + 1) (hb 0) ⊳ (vecf φ) f = (vecf φ) ((rot L (x + 1)) ((bond0 L) f))
      have := congr(shift L ⊳ $ih)
      --> this : shift L ⊳ emb L x (hb 0) ⊳ (vecf φ) f = shift L ⊳ (vecf φ) ((rot L x) ((bond0 L) f))
      rw [← mul_act, shift_mul_emb] at this
      --> this : (emb L (x + 1) (hb 0) * shift L) ⊳ (vecf φ) f = shift L ⊳ (vecf φ) ((rot L x) ((bond0 L) f))
      simpa [mul_act, shift_vecf h.2, hf, rot_rot, add_comm 1, -Complex.coe_smul, h.1] using this
  constructor <;> intros <;> ext <;> simp [kop_apply, sub_act, smul_act, ham, sum_act, h1 cmps.c 1, h1 (cmps.t _) (-1), avg]; /-> g✝ : Fin 3;  i✝ : Cfg L  ⊢ ∑ c ∈ range L, ↑(((rot L c) ((bond0 L) f) i✝).t g✝) - ↑L * ↑e * ↑((f i✝).t g✝) - ↑w * ↑((f i✝).t g✝) = ∑ c ∈ range L, ↑(((rot L c) ((bond0 L) f) i✝).t g✝) - (↑L * ↑e + ↑w) * ↑((f i✝).t g✝) -/ ring

theorem rip_kets (hf : Kets f) (hg : Kets g) :
    rip u L f g = u ^ L * ⟨(⟪vecf cmps.c f, vecf cmps.c g⟫_ℂ).re, ∑ i, (⟪vecf (cmps.t i) f, vecf (cmps.t i) g⟫_ℂ).re⟩ :=
  congrArg (u ^ L * ·) (by ext <;> simp [inner_vecf, (hf _).s, (hf _).e, (hg _).e, Fin.sum_univ_three, sum_add_distrib])

theorem Good.symm (h2 : 2 ≤ L) (hf : Good f) (hg : Good g) : rip u L f (kop L e w g) = rip u L g (kop L e w f) := by
  have (E : ℝ) : (ham (hb 0) L - (E : ℂ) • 1).IsHermitian := (ham_isHermitian (isBond_hb 0).herm L).sub (by simp [IsHermitian])
  rw [rip_comm, rip_kets (kets_kop hg.1) hf.1, rip_kets hg.1 (kets_kop hf.1)]
  --> ⊢ u ^ L * { c := (⟪(vecf cmps.c) ((kop L e w) g), (vecf cmps.c) f⟫_ℂ).re, e := ∑ i, (⟪(vecf (cmps.t i)) ((kop L e w) g), (vecf (cmps.t i)) f⟫_ℂ).re } = u ^ L * { c := (⟪(vecf cmps.c) g, (vecf cmps.c) ((kop L e w) f)⟫_ℂ).re, e := ∑ i, (⟪(vecf (cmps.t i)) g, (vecf (cmps.t i)) ((kop L e w) f)⟫_ℂ).re }
  simp only [kop_vecf h2 hf.2, kop_vecf h2 hg.2, inner_act_herm (this _)]

theorem Mom.mul (h : Mom L m E D n v) (c : ℝ) : Mom L m E (c * D) (c * n) (c * v) := fun h0 => by
  --> ⊢ Trial (hb Real.pi) L m E (√(c * v / (c * D))) (E + c * n / (c * D))
  simpa only [mul_div_mul_left _ _ (left_ne_zero_of_mul h0)] using h (right_ne_zero_of_mul h0)

theorem mom_vec {v : Vec L} (hL : Even L) (hQ : HasCharge m v) (hT : shift L ⊳ v = cis Real.pi ^ m • v) (E : ℝ) :
    let K := ham (hb 0) L - (E : ℂ) • 1; Mom L m E (⟪v, v⟫_ℂ).re (⟪v, K ⊳ v⟫_ℂ).re (⟪K ⊳ v, K ⊳ v⟫_ℂ).re := by
  simp only [inner_self_eq, Complex.ofReal_re, sub_act, smul_act, one_act]
  --> ⊢ Mom L m E (‖v‖ ^ 2) (⟪v, ham (hb 0) L ⊳ v - ↑E • v⟫_ℂ).re (‖ham (hb 0) L ⊳ v - ↑E • v‖ ^ 2)
  intro h
  --> h : ‖v‖ ^ 2 ≠ 0
  --> ⊢ Trial (hb Real.pi) L m E (√(‖ham (hb 0) L ⊳ v - ↑E • v‖ ^ 2 / ‖v‖ ^ 2)) (E + … / ‖v‖ ^ 2)
  convert trial_of_untwisted (by simp [hL]) hT hQ (by simpa using h) _ using 1
  --> ⊢ E + (⟪v, ham (hb 0) L ⊳ v - ↑E • v⟫_ℂ).re / ‖v‖ ^ 2 = ev (ham (hb 0) L) v / ‖v‖ ^ 2
  · rw [inner_sub_right, inner_smul_right, inner_self_eq, Complex.sub_re, ← ev, Complex.re_ofReal_mul, Complex.ofReal_re, sub_div,
      mul_div_cancel_right₀ _ h, add_sub_cancel]
  --> ⊢ ‖ham (hb 0) L ⊳ v - ↑E • v‖ ≤ √(‖ham (hb 0) L ⊳ v - ↑E • v‖ ^ 2 / ‖v‖ ^ 2) * ‖v‖
  · simp at h; /-> h : ¬v = 0 -/ simp [h]

theorem Good.mom (h : Good f) (hL : Even L) (h2 : 2 ≤ L) : let g := kop L e w f
    Mom L L (L * e) (rip 1 L f f).c (rip 1 L f g).c (rip 1 L g g).c ∧ Mom L (L + 1) (L * e + w) (rip 1 L f f).e (rip 1 L f g).e (rip 1 L g g).e := by
  have hK := kets_kop (e := e) (w := w) h.1
  --> hK : Kets ((kop L e w) f)
  have := h.3
  --> this : ∀ S ∈ [Problem.Sz, Problem.raise, Problem.raiseᵀ], Trip f S
  simp only [List.forall_mem_cons] at this
  --> this : Trip f Problem.Sz ∧ Trip f Problem.raise ∧ Trip f Problem.raiseᵀ ∧ ∀ x ∈ [], Trip f x
  obtain ⟨hz, hr, hl, -⟩ := this
  --> hz : Trip f Problem.Sz;  hr : Trip f Problem.raise;  hl : Trip f Problem.raiseᵀ
  have H {O : Op L} (hO : Commute (stot L Problem.raise) O) :
      ∑ i, (⟪vecf (cmps.t i) f, O ⊳ vecf (cmps.t i) f⟫_ℂ).re = 3 * (⟪vecf (cmps.t 0) f, O ⊳ vecf (cmps.t 0) f⟫_ℂ).re := by
    have H (a b) := inner_act_right (X := stot L Problem.raise) (u := vecf (cmps.t a) f) (v := O ⊳ vecf (cmps.t b) f)
    --> H : ∀ (a b : Fin 3), ⟪(vecf (cmps.t a)) f, stot L Problem.raise ⊳ O ⊳ (vecf (cmps.t b)) f⟫_ℂ = ⟪(stot L Problem.raise)ᴴ ⊳ (vecf (cmps.t a)) f, O ⊳ (vecf (cmps.t b)) f⟫_ℂ
    simp only [← mul_act, hO.eq] at H
    --> H : ∀ (a b : Fin 3), ⟪(vecf (cmps.t a)) f, (O * stot L Problem.raise) ⊳ (vecf (cmps.t b)) f⟫_ℂ = …
    have := And.intro (H 0 1).symm (H 1 2).symm
    --> this : ⟪(stot L Problem.raise)ᴴ ⊳ (vecf (cmps.t 0)) f, O ⊳ (vecf (cmps.t 1)) f⟫_ℂ = ⟪(vecf (cmps.t 0)) f, (O * stot L Problem.raise) ⊳ (vecf (cmps.t 1)) f⟫_ℂ ∧ ⟪(stot L Problem.raise)ᴴ ⊳ (vecf (cmps.t 1)) f, O ⊳ (vecf (cmps.t 2)) f⟫_ℂ = ⟪(vecf (cmps.t 1)) f, (O * stot L Problem.raise) ⊳ (vecf (cmps.t 2)) f⟫_ℂ
    simp only [mul_act, stot_adj, hr.2, hl.2] at this
    --> this : ⟪-∑ h, ↑(Problem.raiseᵀ 0 h) • (vecf (cmps.t h)) f, O ⊳ (vecf (cmps.t 1)) f⟫_ℂ = ⟪(vecf (cmps.t 0)) f, O ⊳ -∑ h, ↑(Problem.raise 1 h) • (vecf (cmps.t h)) f⟫_ℂ ∧ ⟪-∑ h, ↑(Problem.raiseᵀ 1 h) • (vecf (cmps.t h)) f, O ⊳ (vecf (cmps.t 2)) f⟫_ℂ = ⟪(vecf (cmps.t 1)) f, O ⊳ -∑ h, ↑(Problem.raise 2 h) • (vecf (cmps.t h)) f⟫_ℂ
    simp [Fin.sum_univ_three, Problem.raise, -Complex.coe_smul, inner_smul_left, inner_smul_right] at this
    --> this : ⟪(vecf (cmps.t 1)) f, O ⊳ (vecf (cmps.t 1)) f⟫_ℂ = ⟪(vecf (cmps.t 0)) f, O ⊳ (vecf (cmps.t 0)) f⟫_ℂ ∧ ⟪(vecf (cmps.t 2)) f, O ⊳ (vecf (cmps.t 2)) f⟫_ℂ = ⟪(vecf (cmps.t 1)) f, O ⊳ (vecf (cmps.t 1)) f⟫_ℂ
    simp only [Fin.sum_univ_three, this]; /-> ⊢ … + (⟪(vecf (cmps.t 0)) f, O ⊳ (vecf (cmps.t 0)) f⟫_ℂ).re + (⟪(vecf (cmps.t 0)) f, O ⊳ (vecf (cmps.t 0)) f⟫_ℂ).re = 3 * (⟪(vecf (cmps.t 0)) f, O ⊳ (vecf (cmps.t 0)) f⟫_ℂ).re -/ ring
  simp only [rip_kets h.1 h.1, rip_kets h.1 hK, rip_kets hK hK, one_pow, one_mul, kop_vecf h2 h.2]
  refine ⟨mom_vec hL (charge_vecf (m := 0) (by simp [hz.1])) (by simp [shift_vecf (z := 1), h.2, hL]) _, ?_⟩
  --> ⊢ Mom L (L + 1) (↑L * e + w) (∑ i, (⟪(vecf (cmps.t i)) f, (vecf (cmps.t i)) f⟫_ℂ).re) (∑ x, (⟪(vecf (cmps.t x)) f, (ham (hb 0) L - ↑(↑L * e + w) • 1) ⊳ (vecf (cmps.t x)) f⟫_ℂ).re) (∑ x, (⟪(ham (hb 0) L - ↑(↑L * e + w) • 1) ⊳ (vecf (cmps.t x)) f, (ham (hb 0) L - ↑(↑L * e + w) • 1) ⊳ (vecf (cmps.t x)) f⟫_ℂ).re)
  have hc := (commute_raise L h2).sub_right (.smul_right (.one_right _) ((L * e + w : ℝ) : ℂ))
  --> hc : Commute (stot L Problem.raise) (ham (hb 0) L - ↑(↑L * e + w) • 1)
  convert (mom_vec hL (charge_vecf (m := 1) ((hz.2 0).trans (by simp [Problem.Sz, Fin.sum_univ_three])))
    (by simp [shift_vecf (z := -1), h.2, hL, pow_succ]) (L * e + w)).mul 3 using 1
  --> ⊢ ∑ i, (⟪(vecf (cmps.t i)) f, (vecf (cmps.t i)) f⟫_ℂ).re = 3 * (⟪(vecf (cmps.t 0)) f, (vecf (cmps.t 0)) f⟫_ℂ).re
  · simpa only [one_act] using H (.one_right _)
  --> ⊢ ∑ x, … = 3 * (⟪(vecf (cmps.t 0)) f, (ham (hb 0) L - ↑(↑L * e + w) • 1) ⊳ (vecf (cmps.t 0)) f⟫_ℂ).re
  · exact H hc
  --> ⊢ ∑ x, … = 3 * (⟪(ham (hb 0) L - ↑(↑L * e + w) • 1) ⊳ (vecf (cmps.t 0)) f, (ham (hb 0) L - ↑(↑L * e + w) • 1) ⊳ (vecf (cmps.t 0)) f⟫_ℂ).re
  · have (E : ℝ) : (ham (hb 0) L - (E : ℂ) • 1).IsHermitian := (ham_isHermitian (isBond_hb 0).herm L).sub (by simp [IsHermitian])
    simpa only [inner_act_herm (this _), mul_act] using H (hc.mul_right hc)

theorem Mom.temple {N b r} (h : Mom L m E D n v) (h' : Mom L m E N b r) (h2 : Second (hb Real.pi) L m (E + γ)) (hγ : 1 / 3 ≤ γ) (t0 : 0 < t)
    (t1 : t ≤ 1e-8) (hN : |N - 1| ≤ t) (hD : |D - 1| ≤ 6 * t) (hr : r ≤ t ^ 2) (v0 : 0 ≤ v) :
    ∃ x, Bottom (hb Real.pi) L m (E + x) (E + γ) ∧ |x| ≤ 2 * t ∧ ∃ d, 0 ≤ d ∧ d ≤ (γ⁻¹ + 1e-6) * v ∧ |n - d - x| ≤ 6 * t * |x| := by
  obtain ⟨N0, D0⟩ : 1 / 4 ≤ N ∧ 0 < D := by rw [abs_le] at hN hD; /-> hN : -t ≤ N - 1 ∧ N - 1 ≤ t;  hD : -(6 * t) ≤ D - 1 ∧ D - 1 ≤ 6 * t -/ constructor <;> linarith
  obtain ⟨x, h3, h4⟩ := Trial.bottom (ρ := 2 * t) ((h' (by positivity)).imp fun _ => .imp_right (.imp_right (.imp_left fun h => by
    --> x✝ : Vec L;  h : ‖ham (hb Real.pi) L ⊳ x✝ - ↑E • x✝‖ ≤ √(r / N) * ‖x✝‖
    --> ⊢ ‖ham (hb Real.pi) L ⊳ x✝ - ↑?m.253 • x✝‖ ≤ 2 * t * ‖x✝‖
    grw [h, Real.sqrt_le_iff.2 ⟨by positivity, show r / N ≤ (2 * t) ^ 2 by grw [hr, ← N0]; linarith⟩]))) (isBond_hb _) h2 (by linarith)
  --> x : ℝ;  h3 : Bottom (hb Real.pi) L m x (E + γ);  h4 : |x - E| ≤ 2 * t
  obtain ⟨x, rfl⟩ := add_left_surjective E x
  --> h3 : Bottom (hb Real.pi) L m ((fun x => E + x) x) (E + γ);  h4 : |(fun x => E + x) x - E| ≤ 2 * t
  obtain ⟨n, rfl⟩ := mul_right_surjective₀ D0.ne' n
  --> h : Mom L m E D ((fun g => g * D) n) v
  --> ⊢ ∃ x, … ∧ |x| ≤ 2 * t ∧ ∃ d, 0 ≤ d ∧ d ≤ (γ⁻¹ + 1e-6) * v ∧ |(fun g => g * D) n - d - x| ≤ 6 * t * |x|
  obtain ⟨h5, h6⟩ := h3.temple (isBond_hb _) (h D0.ne')
  --> h5 : (fun x => E + x) x ≤ E + (fun g => g * D) n / D
  --> h6 : (E + (fun g => g * D) n / D - (fun x => E + x) x) * (E + γ - (E + (fun g => g * D) n / D)) + (E + (fun g => g * D) n / D - E) ^ 2 ≤ √(v / D) ^ 2
  rw [Real.sq_sqrt (by positivity), le_div_iff₀ D0] at h6
  --> h6 : ((E + (fun g => g * D) n / D - (fun x => E + x) x) * (E + γ - (E + (fun g => g * D) n / D)) + (E + (fun g => g * D) n / D - E) ^ 2) * D ≤ v
  simp [D0.ne'] at h4 h5 h6
  --> h4 : |x| ≤ 2 * t;  h5 : x ≤ n;  h6 : ((n - x) * (γ - n) + n ^ 2) * D ≤ v
  have d0 := mul_nonneg (sub_nonneg.2 h5) D0.le
  --> d0 : 0 ≤ (n - x) * D
  refine ⟨x, h3, h4, _, d0, ?_, by grw [← hD, ← abs_mul]; ring_nf; /-> ⊢ |D * x - x| ≤ |D * x - x| -/ rfl⟩
  --> ⊢ (n - x) * D ≤ (γ⁻¹ + 1e-6) * v
  have h7 : (n - x) * D * (γ - 2e-8) ≤ v := by linear_combination h6 + D * sq_nonneg x + (n - x) * D * ((abs_le.1 h4).1 + 2 * t1)
  grw [← h7, mul_left_comm]
  --> ⊢ (n - x) * D ≤ (n - x) * D * ((γ⁻¹ + 1e-6) * (γ - 2e-8))
  exact le_mul_of_one_le_right d0 (by linarith only [hγ, inv_mul_cancel₀ (show γ ≠ 0 by positivity), inv_anti₀ (by simp) hγ])

/-- The weights of `|ξ|²`, `|s|²` and `|q|²`. -/
structure Wt where
  (x s q : ℚ)

def Wt.Ok (c : Wt) (z γ : ℝ) : Prop :=
  let β := 1e-5 + (1 - z) / 2 * γ⁻¹; 1 / 3 ≤ γ ∧ (0 : ℝ) < c.x ∧ 0 < c.s - β ∧ β + β ^ 2 / (c.s - β) + 1 / (4 * c.x) ≤ c.q

def sect (y : ℝ) : Du →ₗ[ℝ] ℝ := by refine ⟨⟨fun x => x.c + y * x.e, ?_⟩, ?_⟩ <;> intros <;> simp <;> ring

theorem sect_apply (x) : sect t x = x.c + t * x.e := rfl
theorem rip_eq : rip u L f g = u ^ L * rip 1 L f g := by simp [rip_apply]

structure Corrected (u : Du) (e w t : ℝ) (ψ ξ s q : RV L) : Prop where
  (even : Even L) (two : 2 ≤ L) (hψ : Good ψ) (hξ : Good ξ) (hs : Kets s) (hq : Kets q) (t0 : 0 < t) (t1 : t ≤ 1e-8)
  refl : refl L ξ = ξ
  eq : kop L e w (ψ - ξ) = sym L s - q
  small : ∀ x ∈ [rip u L ψ ψ - 1, rip u L ξ ξ, rip u L (kop L e w ψ) (kop L e w ψ)], |x.c| + |x.e| ≤ t ^ 2
  mean : |(rip u L ψ (kop L e w ψ)).c| ≤ t ^ 2

namespace Corrected
variable {ψ ξ s q : RV L} (h : Corrected u e w t ψ ξ s q) (hz : z = 1 ∨ z = -1)
include h hz

theorem sector {c : Wt} {y : ℝ} (hy : |y| ≤ 1) (hc : c.Ok z γ) (h2 : Second (hb Real.pi) L m (E + γ)) (pos : ∀ x, 0 ≤ x → 0 ≤ sect y (u ^ L * x)) :
    let B (f g) := sect y (rip u L f g); let K := kop L e w
    (∀ f, Good f → Mom L m E (B f f) (B f (K f)) (B (K f) (K f))) →
    ∃ x v, Bottom (hb Real.pi) L m (E + x) (E + γ) ∧ |x| ≤ 2 * t ∧ 0 ≤ v ∧ |B ψ ξ| ≤ 2 * t ∧ |B ψ (K ψ) - x| ≤ 14 * t ^ 2 + 5 * v ∧
      z * x + 2e-6 * v ≤ z * (B ψ (K ψ) - B ξ (K ψ) - B ξ s) + c.x * B ξ ξ + c.s * B s s + c.q * B q q + 6 * t * |x| := by
  intro B K mom
  --> B : RV L → RV L → ℝ;  K : Module.End ℝ (RV L)
  --> mom : ∀ (f : RV L), Good f → Mom L m E (B f f) (B f (K f)) (B (K f) (K f))
  have { hψ, hξ, hs, hq, t0, t1, small, .. } := h
  --> even✝ : Even L;  two✝ : 2 ≤ L;  hψ : Good ψ;  hξ : Good ξ;  hs : Kets s;  hq : Kets q;  t0 : 0 < t
  --> t1 : t ≤ 1e-8;  refl✝ : (Co.refl L) ξ = ξ;  eq✝ : (kop L e w) (ψ - ξ) = (sym L) s - q
  --> small : ∀ x ∈ [((rip u L) ψ) ψ - 1, ((rip u L) ξ) ξ, ((rip u L) ((kop L e w) ψ)) ((kop L e w) ψ)], |x.c| + |x.e| ≤ t ^ 2
  --> mean✝ : |(((rip u L) ψ) ((kop L e w) ψ)).c| ≤ t ^ 2
  obtain ⟨hγ, cx, cs, cq⟩ := hc
  --> hγ : 1 / 3 ≤ γ;  cx : 0 < ↑c.x;  cs : 0 < ↑c.s - (1e-5 + (1 - z) / 2 * γ⁻¹)
  --> cq : 1e-5 + (1 - z) / 2 * γ⁻¹ + (1e-5 + (1 - z) / 2 * γ⁻¹) ^ 2 / (↑c.s - (1e-5 + (1 - z) / 2 * γ⁻¹)) + 1 / (4 * ↑c.x) ≤ ↑c.q
  generalize hβ : 1e-5 + (1 - z) / 2 * γ⁻¹ = β at cs cq
  --> β : ℝ;  hβ : 1e-5 + (1 - z) / 2 * γ⁻¹ = β;  cs : 0 < ↑c.s - β
  --> cq : β + β ^ 2 / (↑c.s - β) + 1 / (4 * ↑c.x) ≤ ↑c.q
  have B0 {f} (h : Kets f) : 0 ≤ B f f := (pos _ (rip_self h)).trans_eq (congrArg _ rip_eq.symm)
  have CS {f g} (hf : Kets f) (hg : Kets g) (a b : ℝ) : 0 ≤ a ^ 2 * B f f + 2 * a * b * B f g + b ^ 2 * B g g :=
    (B0 (f := a • f + b • g) (by ket_tac [hf, hg])).trans_eq (by simp [B, rip_comm (f := g) (g := f)]; /-> f g : Cfg L → Fn.J ℝ;  hf : Kets f;  hg : Kets g;  a b : ℝ  ⊢ a * (a * (sect y) (((rip u L) f) f)) + a * (b * (sect y) (((rip u L) f) g)) + (b * (a * (sect y) (((rip u L) f) g)) + b * (b * (sect y) (((rip u L) g) g))) = a ^ 2 * (sect y) (((rip u L) f) f) + 2 * a * b * (sect y) (((rip u L) f) g) + b ^ 2 * (sect y) (((rip u L) g) g) -/ ring)
  replace small (x hx) := le_trans (a := |sect y x|) (by grw [sect_apply, abs_add_le, abs_mul, hy, one_mul]) (small x hx)
  --> small : ∀ x ∈ …, |(sect y) x| ≤ t ^ 2
  simp only [List.forall_mem_cons, map_sub, show sect y 1 = 1 by simp [sect_apply]] at small
  --> small : |(sect y) (((rip u L) ψ) ψ) - 1| ≤ t ^ 2 ∧ |(sect y) (((rip u L) ξ) ξ)| ≤ t ^ 2 ∧ |(sect y) (((rip u L) ((kop L e w) ψ)) ((kop L e w) ψ))| ≤ t ^ 2 ∧ ∀ x ∈ [], |(sect y) x| ≤ t ^ 2
  obtain ⟨hN, hx, hr, -⟩ := small
  --> hN : |(sect y) (((rip u L) ψ) ψ) - 1| ≤ t ^ 2;  hx : |(sect y) (((rip u L) ξ) ξ)| ≤ t ^ 2
  --> hr : |(sect y) (((rip u L) ((kop L e w) ψ)) ((kop L e w) ψ))| ≤ t ^ 2
  have t2 : t ^ 2 ≤ t := by linear_combination t * t1 + (1 - 1e-8) * t0.le
  have hK := kets_kop (e := e) (w := w) (hψ.sub hξ).1
  --> hK : Kets ((kop L e w) (ψ - ξ))
  have ha : |B ψ ξ| ≤ 2 * t := by
    refine abs_le'.2 ⟨?_, ?_⟩ <;> refine le_of_mul_le_mul_left ?_ t0 <;> linarith only [CS hψ.1 hξ.1 t 1, CS hψ.1 hξ.1 t (-1), abs_le.1 hx,
      mul_le_mul_of_nonneg_left (show B ψ ψ ≤ 3 by linarith only [abs_le.1 hN, t1, t2]) (sq_nonneg t)]
  obtain ⟨x, h3, h4, d, d0, d1, hd⟩ := (mom _ (hψ.sub hξ)).temple (mom _ hψ) h2 hγ t0 t1 (hN.trans t2) (by
    --> ⊢ |B (ψ - ξ) (ψ - ξ) - 1| ≤ 6 * t
    simp only [B, map_sub, LinearMap.sub_apply, rip_comm (f := ξ) (g := ψ), abs_le] at ha hN hx ⊢
    --> ha : -(2 * t) ≤ (sect y) (((rip u L) ψ) ξ) ∧ (sect y) (((rip u L) ψ) ξ) ≤ 2 * t
    --> hN : -t ^ 2 ≤ (sect y) (((rip u L) ψ) ψ) - 1 ∧ (sect y) (((rip u L) ψ) ψ) - 1 ≤ t ^ 2
    --> hx : -t ^ 2 ≤ (sect y) (((rip u L) ξ) ξ) ∧ (sect y) (((rip u L) ξ) ξ) ≤ t ^ 2
    --> ⊢ -(6 * t) ≤ (sect y) (((rip u L) ψ) ψ) - (sect y) (((rip u L) ψ) ξ) - ((sect y) (((rip u L) ψ) ξ) - (sect y) (((rip u L) ξ) ξ)) - 1 ∧ (sect y) (((rip u L) ψ) ψ) - (sect y) (((rip u L) ψ) ξ) - ((sect y) (((rip u L) ψ) ξ) - (sect y) (((rip u L) ξ) ξ)) - 1 ≤ 6 * t
    constructor <;> linarith only [ha, hN, hx, t2]) (le_of_abs_le hr) (B0 hK)
  --> x : ℝ;  h3 : Bottom (hb Real.pi) L m (E + x) (E + γ);  h4 : |x| ≤ 2 * t;  d : ℝ;  d0 : 0 ≤ d
  --> d1 : d ≤ (γ⁻¹ + 1e-6) * B (K (ψ - ξ)) (K (ψ - ξ));  hd : |B (ψ - ξ) (K (ψ - ξ)) - d - x| ≤ 6 * t * |x|
  rw [show B (ψ - ξ) (K (ψ - ξ)) = B ψ (K ψ) - B ξ (K ψ) - B ξ (K (ψ - ξ)) by simp [B, K, hψ.symm h.two hξ], abs_le] at hd
  --> hd : -(6 * t * |x|) ≤ B ψ (K ψ) - B ξ (K ψ) - B ξ (K (ψ - ξ)) - d - x ∧ B ψ (K ψ) - B ξ (K ψ) - B ξ (K (ψ - ξ)) - d - x ≤ 6 * t * |x|
  refine ⟨x, _, h3, h4, B0 hK, ha, abs_le.2 ?_, ?_⟩
  --> ⊢ -(14 * t ^ 2 + 5 * B ((kop L e w) (ψ - ξ)) ((kop L e w) (ψ - ξ))) ≤ B ψ (K ψ) - x ∧ B ψ (K ψ) - x ≤ 14 * t ^ 2 + 5 * B ((kop L e w) (ψ - ξ)) ((kop L e w) (ψ - ξ))
  · have := B0 hK
    --> this : 0 ≤ B ((kop L e w) (ψ - ξ)) ((kop L e w) (ψ - ξ))
    grw [← hγ] at d1
    --> d1 : d ≤ ((1 / 3)⁻¹ + 1e-6) * B (K (ψ - ξ)) (K (ψ - ξ))
    have := CS hξ.1 (kets_kop (e := e) (w := w) hψ.1) 1
    --> this : ∀ (b : ℝ), 0 ≤ 1 ^ 2 * B ξ ξ + 2 * 1 * b * B ξ ((kop L e w) ψ) + b ^ 2 * B ((kop L e w) ψ) ((kop L e w) ψ)
    constructor <;> linarith only [hd, d0, d1, mul_le_mul_of_nonneg_left h4 t0.le, this 1, this (-1), CS hξ.1 hK 1 1, CS hξ.1 hK 1 (-1), abs_le.1 hx, abs_le.1 hr]
  --> ⊢ z * x + 2e-6 * B ((kop L e w) (ψ - ξ)) ((kop L e w) (ψ - ξ)) ≤ …
  have h5 : B (sym L s) (sym L s) ≤ B s s := by simpa [mul_sub, ← rip_eq] using pos _ (sub_nonneg.2 (rip_sym_le hs))
  have h6 : β * B (K (ψ - ξ)) (K (ψ - ξ)) + z * B ξ q ≤ c.x * B ξ ξ + c.s * B s s + c.q * B q q := by
    have := B0 hq
    --> this : 0 ≤ B q q
    have : (0 : ℝ) ≤ c.s := le_trans (by rw [← hβ]; rcases hz with rfl | rfl <;> positivity) (sub_pos.1 cs).le
    grw [h.eq, ← h5, ← cq, ← sq_eq_one_iff.2 hz]
    --> ⊢ β * B ((sym L) s - q) ((sym L) s - q) + z * B ξ q ≤ ↑c.x * B ξ ξ + ↑c.s * B ((sym L) s) ((sym L) s) + (β + β ^ 2 / (↑c.s - β) + z ^ 2 / (4 * ↑c.x)) * B q q
    linear_combination (norm := exact le_of_eq (by simp only [B, map_sub, LinearMap.sub_apply, rip_comm (f := q) (g := sym L s)]; field))
      CS hξ.1 hq (2 * c.x) (-z) / (4 * c.x : ℝ) + CS (f := sym L s) (by ket_tac [sym_apply, hs, kets_refl hs]) hq (c.s - β) β / (c.s - β)
  rw [show B ξ (K (ψ - ξ)) = B ξ s - B ξ q by rw [h.eq]; simp [B, sym_apply, h.refl ▸ rip_refl (u := u) (f := ξ) (g := s)]; ring] at hd
  --> hd : -(6 * t * |x|) ≤ B ψ (K ψ) - B ξ (K ψ) - (B ξ s - B ξ q) - d - x ∧ B ψ (K ψ) - B ξ (K ψ) - (B ξ s - B ξ q) - d - x ≤ 6 * t * |x|
  subst hβ
  --> cs : 0 < ↑c.s - (1e-5 + (1 - z) / 2 * γ⁻¹)
  --> cq : 1e-5 + (1 - z) / 2 * γ⁻¹ + (1e-5 + (1 - z) / 2 * γ⁻¹) ^ 2 / (↑c.s - (1e-5 + (1 - z) / 2 * γ⁻¹)) + 1 / (4 * ↑c.x) ≤ ↑c.q
  --> h6 : (1e-5 + (1 - z) / 2 * γ⁻¹) * B (K (ψ - ξ)) (K (ψ - ξ)) + z * B ξ q ≤ …
  rcases hz with rfl | rfl <;> linarith only [hd, d0, d1, h6, B0 hK]

theorem bracket {c0 c1 : Wt} {g0 g1 Λ δ U : ℝ} (hS : Sectors (hb Real.pi) L e w g0 g1) (h0 : c0.Ok (-z) g0) (h1 : c1.Ok z g1)
    (hu : u ^ L = grow U (-Λ)) (U0 : 0 < U) (hΛ : 1 ≤ Λ) :
    let cost (c : Wt → ℚ) (f) := (⟨c c1, (c c0 + c c1) * Λ⟩ * rip u L f f).e
    z * (rip u L ψ (kop L e w ψ) * (1 + rip u L ψ ξ) - rip u L ξ (kop L e w ψ) - rip u L ξ s).e + cost Wt.x ξ + cost Wt.s s + cost Wt.q q ≤ Λ * δ →
    ∃ x, IsLeast {x | Level (hb Real.pi) L x} x ∧ |x - w| ≤ 4 * t ∧ z * (x - w) ≤ δ + 1e-5 * |δ| + 401 * t ^ 3 := by
  intro cost H
  --> cost : (Wt → ℚ) → RV L → ℝ
  --> H : z * (((rip u L) ψ) ((kop L e w) ψ) * (1 + ((rip u L) ψ) ξ) - ((rip u L) ξ) ((kop L e w) ψ) - ((rip u L) ξ) s).e + cost Wt.x ξ + cost Wt.s s + cost Wt.q q ≤ Λ * δ
  have { t0, t1, mean, .. } := h
  --> even✝ : Even L;  two✝ : 2 ≤ L;  hψ✝ : Good ψ;  hξ✝ : Good ξ;  hs✝ : Kets s;  hq✝ : Kets q;  t0 : 0 < t
  --> t1 : t ≤ 1e-8;  refl✝ : (Co.refl L) ξ = ξ;  eq✝ : (kop L e w) (ψ - ξ) = (sym L) s - q
  --> small✝ : ∀ x ∈ [((rip u L) ψ) ψ - 1, ((rip u L) ξ) ξ, ((rip u L) ((kop L e w) ψ)) ((kop L e w) ψ)], |x.c| + |x.e| ≤ t ^ 2
  --> mean : |(((rip u L) ψ) ((kop L e w) ψ)).c| ≤ t ^ 2
  have Λ0 : 0 < Λ := by positivity
  have e0 (x) : sect 0 (u ^ L * x) = U * x.c ∧ sect Λ⁻¹ (u ^ L * x) = U / Λ * x.e := by simp [sect_apply, hu]; /-> ⊢ U * x.c + Λ⁻¹ * (U * x.e + -(U * Λ * x.c)) = U / Λ * x.e -/ field
  obtain ⟨x0, v0, b0, x0_le, v0_le, a0, d0, s0⟩ := h.sector (y := 0) (by rcases hz with rfl | rfl <;> simp) (by simp) h0 hS.vac
    (fun x h => (e0 x).1 ▸ mul_nonneg U0.le h.1) fun f hf => by simpa only [rip_eq (u := u), e0] using (hf.mom h.even h.two).1.mul U
  --> x0 v0 : ℝ;  b0 : Bottom (hb Real.pi) L L (↑L * e + x0) (↑L * e + g0);  x0_le : |x0| ≤ 2 * t
  --> v0_le : 0 ≤ v0;  a0 : |(fun f g => (sect 0) (((rip u L) f) g)) ψ ξ| ≤ 2 * t
  --> d0 : |(fun f g => (sect 0) (((rip u L) f) g)) ψ ((kop L e w) ψ) - x0| ≤ 14 * t ^ 2 + 5 * v0
  --> s0 : -z * x0 + 2e-6 * v0 ≤ -z * ((fun f g => (sect 0) (((rip u L) f) g)) ψ ((kop L e w) ψ) - (fun f g => (sect 0) (((rip u L) f) g)) ξ ((kop L e w) ψ) - (fun f g => (sect 0) (((rip u L) f) g)) ξ s) + ↑c0.x * (fun f g => (sect 0) (((rip u L) f) g)) ξ ξ + ↑c0.s * (fun f g => (sect 0) (((rip u L) f) g)) s s + ↑c0.q * (fun f g => (sect 0) (((rip u L) f) g)) q q + 6 * t * |x0|
  obtain ⟨x1, v1, b1, x1_le, v1_le, a1, d1, s1⟩ := h.sector (y := Λ⁻¹) hz (by grw [abs_inv, ← le_abs_self, ← hΛ, inv_one]) h1 hS.mag
    (fun x h => (e0 x).2 ▸ mul_nonneg (by positivity) h.2) fun f hf => by simpa only [rip_eq (u := u), e0] using (hf.mom h.even h.two).2.mul (U / Λ)
  --> x1 v1 : ℝ;  b1 : Bottom (hb Real.pi) L (L + 1) (↑L * e + w + x1) (↑L * e + w + g1)
  --> x1_le : |x1| ≤ 2 * t;  v1_le : 0 ≤ v1;  a1 : |(fun f g => (sect Λ⁻¹) (((rip u L) f) g)) ψ ξ| ≤ 2 * t
  --> d1 : |(fun f g => (sect Λ⁻¹) (((rip u L) f) g)) ψ ((kop L e w) ψ) - x1| ≤ 14 * t ^ 2 + 5 * v1
  --> s1 : z * x1 + 2e-6 * v1 ≤ z * ((fun f g => (sect Λ⁻¹) (((rip u L) f) g)) ψ ((kop L e w) ψ) - (fun f g => (sect Λ⁻¹) (((rip u L) f) g)) ξ ((kop L e w) ψ) - (fun f g => (sect Λ⁻¹) (((rip u L) f) g)) ξ s) + ↑c1.x * (fun f g => (sect Λ⁻¹) (((rip u L) f) g)) ξ ξ + ↑c1.s * (fun f g => (sect Λ⁻¹) (((rip u L) f) g)) s s + ↑c1.q * (fun f g => (sect Λ⁻¹) (((rip u L) f) g)) q q + 6 * t * |x1|
  refine ⟨_, isLeast_level hS.gs (isBond_hb _) b0 b1, ?_⟩
  --> ⊢ |↑L * e + w + x1 - (↑L * e + x0) - w| ≤ 4 * t ∧ z * (↑L * e + w + x1 - (↑L * e + x0) - w) ≤ δ + 1e-5 * |δ| + 401 * t ^ 3
  rw [show L * e + w + x1 - (L * e + x0) - w = x1 - x0 by ring]
  --> ⊢ |x1 - x0| ≤ 4 * t ∧ z * (x1 - x0) ≤ δ + 1e-5 * |δ| + 401 * t ^ 3
  refine ⟨by linarith only [abs_sub x1 x0, x0_le, x1_le], ?_⟩
  --> ⊢ z * (x1 - x0) ≤ δ + 1e-5 * |δ| + 401 * t ^ 3
  dsimp only at a0 a1 d0 d1 s0 s1
  --> a0 : |(sect 0) (((rip u L) ψ) ξ)| ≤ 2 * t
  --> d0 : |(sect 0) (((rip u L) ψ) ((kop L e w) ψ)) - x0| ≤ 14 * t ^ 2 + 5 * v0
  --> s0 : -z * x0 + 2e-6 * v0 ≤ -z * ((sect 0) (((rip u L) ψ) ((kop L e w) ψ)) - (sect 0) (((rip u L) ξ) ((kop L e w) ψ)) - (sect 0) (((rip u L) ξ) s)) + ↑c0.x * (sect 0) (((rip u L) ξ) ξ) + ↑c0.s * (sect 0) (((rip u L) s) s) + ↑c0.q * (sect 0) (((rip u L) q) q) + 6 * t * |x0|
  --> a1 : |(sect Λ⁻¹) (((rip u L) ψ) ξ)| ≤ 2 * t
  --> d1 : |(sect Λ⁻¹) (((rip u L) ψ) ((kop L e w) ψ)) - x1| ≤ 14 * t ^ 2 + 5 * v1
  --> s1 : z * x1 + 2e-6 * v1 ≤ z * ((sect Λ⁻¹) (((rip u L) ψ) ((kop L e w) ψ)) - (sect Λ⁻¹) (((rip u L) ξ) ((kop L e w) ψ)) - (sect Λ⁻¹) (((rip u L) ξ) s)) + ↑c1.x * (sect Λ⁻¹) (((rip u L) ξ) ξ) + ↑c1.s * (sect Λ⁻¹) (((rip u L) s) s) + ↑c1.q * (sect Λ⁻¹) (((rip u L) q) q) + 6 * t * |x1|
  generalize rip u L ψ (kop L e w ψ) = b, rip u L ψ ξ = a at *
  --> b a : Du
  --> H : z * (b * (1 + a) - ((rip u L) ξ) ((kop L e w) ψ) - ((rip u L) ξ) s).e + cost Wt.x ξ + cost Wt.s s + cost Wt.q q ≤ Λ * δ
  --> mean : |b.c| ≤ t ^ 2;  a0 : |(sect 0) a| ≤ 2 * t;  d0 : |(sect 0) b - x0| ≤ 14 * t ^ 2 + 5 * v0
  --> s0 : -z * x0 + 2e-6 * v0 ≤ -z * ((sect 0) b - … - (sect 0) (((rip u L) ξ) s)) + ↑c0.x * (sect 0) (((rip u L) ξ) ξ) + ↑c0.s * (sect 0) (((rip u L) s) s) + ↑c0.q * (sect 0) (((rip u L) q) q) + 6 * t * |x0|
  --> a1 : |(sect Λ⁻¹) a| ≤ 2 * t;  d1 : |(sect Λ⁻¹) b - x1| ≤ 14 * t ^ 2 + 5 * v1
  --> s1 : z * x1 + 2e-6 * v1 ≤ z * ((sect Λ⁻¹) b - … - (sect Λ⁻¹) (((rip u L) ξ) s)) + … + … + … + 6 * t * |x1|
  rw [sect_apply, zero_mul, add_zero] at a0 d0
  --> a0 : |a.c| ≤ 2 * t;  d0 : |b.c - x0| ≤ 14 * t ^ 2 + 5 * v0
  have h2 : z * (x1 - x0) + 2e-6 * (v0 + v1) ≤ δ + z * (b.c * (a.c + a.c - sect Λ⁻¹ a) - sect Λ⁻¹ b * a.c) + 6 * t * (|x0| + |x1|) := by
    linear_combination (norm := exact le_of_eq (by simp [cost, sect_apply]; field)) s0 + s1 + H / Λ
  have h3 : |x0| ≤ 15 * t ^ 2 + 5 * v0 := by linarith only [d0, mean, (abs_le.1 (abs_abs_sub_abs_le_abs_sub b.c x0)).1]
  grw [le_abs_self (z * (b.c * _ - _)), abs_mul, (abs_eq zero_le_one).2 hz, abs_sub, abs_mul, abs_mul, abs_sub, abs_add_le, a0, a1, mean,
    le_add_of_sub_left_le ((abs_sub_abs_le_abs_sub ..).trans d1), le_add_of_sub_left_le (abs_sub_abs_le_abs_sub x1 x0), h3] at h2
  --> h2 : z * (x1 - x0) + 2e-6 * (v0 + v1) ≤ δ + 1 * (t ^ 2 * (2 * t + 2 * t + 2 * t) + (15 * t ^ 2 + 5 * v0 + |x1 - x0| + (14 * t ^ 2 + 5 * v1)) * (2 * t)) + 6 * t * (15 * t ^ 2 + 5 * v0 + (15 * t ^ 2 + 5 * v0 + |x1 - x0|))
  rcases hz with rfl | rfl <;> rcases abs_choice (x1 - x0) with e | e <;> rw [e] at h2 <;>
    linarith only [h2, le_abs_self δ, neg_le_abs δ, pow_pos t0 3, e ▸ abs_nonneg (x1 - x0), v0_le, v1_le, mul_le_mul_of_nonneg_right t1 v0_le,
      mul_le_mul_of_nonneg_right t1 v1_le, e ▸ mul_le_mul_of_nonneg_right t1 (abs_nonneg (x1 - x0))]

end Corrected

end Gap.Co
end
end

section -- Gap.FnLong
/-! Crude bounds for the finite-size error (helper5). -/

noncomputable section
namespace Gap.Fn
open Matrix Tr Finset
open scoped Matrix.Norms.L2Operator NNReal InnerProductSpace
set_option maxHeartbeats 100000

variable {ι : Type} [Fintype ι] [DecidableEq ι]

theorem norm_le_cnorm (T : Fin 3 → Mx ι) (s) : ‖T s‖ ≤ cnorm T := by
  refine norm_le_of_l2 (by simp) fun v => le_trans ((le_l2 (fun s => l2 (T s *ᵥ v)) s).trans_eq ?_) (l2_mulVec_le (stack T) v)
  --> v : ι → ℝ  ⊢ (l2 fun s => l2 (T s *ᵥ v)) = l2 (stack T *ᵥ v)
  rw [l2, l2]; simp only [l2_sq, Fintype.sum_prod_type]; /-> ⊢ √(∑ x, ∑ s, (T x *ᵥ v) s ^ 2) = √(∑ x, ∑ y, (stack T *ᵥ v) (x, y) ^ 2) -/ rfl

theorem opn_le_nc (T : JT ι) (s) : jn opn (T [s]) ≤ nc T := by
  refine le_br.2 ⟨?_, l2_mono (by simp) fun g => ?_, l2_mono (by simp) fun g => ?_, ?_⟩ <;> simp only [nc, jn_cmp, opn_apply] <;>
    grw [← norm_le_cnorm _ s] <;> rfl

theorem fro_le_nf {n} (T : JT ι) {w : Word} (h : w.length = n) : jn fro (T w) ≤ nf n T := by
  simp only [le_br, nf, jn_cmp, frw_apply, l2_comm (ι := Fin 3)]
  --> ⊢ (fro (T w).c ≤ l2 fun w => fro ((J.pi T).c ↑w)) ∧ ((l2 fun g => fro ((T w).t g)) ≤ l2 fun s => l2 fun x => fro ((J.pi T).t x ↑s)) ∧ ((l2 fun g => fro ((T w).s g)) ≤ l2 fun s => l2 fun x => fro ((J.pi T).s x ↑s)) ∧ fro (T w).e ≤ l2 fun w => fro ((J.pi T).e ↑w)
  and_intros <;> grw [← le_l2 (σ := Cfg n) _ ⟨w, by simpa⟩] <;> rfl

namespace Ctx
variable {k : Cs} {c : Ctx k ι} (f : c.Fix)

theorem opn_A : Sz 1 c.jA (up k.A) | [_], _ => (opn_le_nc ..).trans c.A_le

theorem sz (n T) : Sz n T (nf n (cen T c.C) * up k.Ci) := fun w h => by
  --> ⊢ jn opn (T w) ≤ nf n (cen T c.C) * up k.Ci
  grw [← fro_le_nf _ h, ← c.Ci_le, ← opn_le_fro, ← opn_le_fro, ← opn_mul, cen, mul_assoc, ← cst_mul, c.sym.inv, cst_one, mul_one]

namespace Fix

theorem jtr_le (y) : jn (normSeminorm ℝ ℝ) (jtr (y * f.r)) ≤ up k.ρ * jn opn y := by
  have h1 (x y : JM ι) : jn (normSeminorm ℝ ℝ) (jtr (x * y)) ≤ jn fro x * jn fro y :=
    jn_conv (m := fun a b => (a * b).trace) (by simp [abs_trace_le]) (by apply jext <;> simp [jtr_apply])
  have h2 : y * f.r = f.n⁻¹ • (y * cst c.C * star (mir (f.l * cst c.C))) := by simp [r, mul_assoc]
  grw [h2, map_smul, jn_smul, h1, fro_star, fro_mir, ← jn_frc f.l, l_le, fro_mul, c.C_le, n_inv_le, Cs.ρ]; /-> ⊢ up k.Zn * (jn opn y * up k.C * fl (up k.lB)) ≤ up (k.Zn * k.C * fl k.lB) * jn opn y -/ bd_ring

theorem opB_Q : OpB (1 - proj f.l f.r) (up k.Q) := fun y => by
  --> ⊢ jn opn ((1 - proj f.l f.r) y) ≤ up k.Q * jn opn y
  have (j : Jet) : jn opn (jsc j * f.l) ≤ jn (normSeminorm ℝ ℝ) j * jn opn f.l :=
    jn_conv (m := (· • ·)) (fun a b => (map_smul_eq_mul opn a b).le) (by apply jext <;> simp [jsc_apply])
  grw [LinearMap.sub_apply, jn_sub, proj_apply, this, jtr_le, opn_l, Cs.Q, Module.End.one_apply]; /-> ⊢ jn opn y + up k.ρ * jn opn y * up k.lO ≤ up (1 + k.ρ * k.lO) * jn opn y -/ bd_ring

theorem decay0 (n : ℕ) (y) : ‖((TE f.u c.jA ^ n * (1 - proj f.l f.r)) y).c‖ ≤ k.K1 * k.θ' ^ n * ‖y.c‖ := by
  have h1 (y) : ((TE f.u c.jA ^ n) y).c = f.μ.c⁻¹ ^ n • (c.T ^ n) y.c := by
    induction n generalizing y with
    --> ⊢ ((TE f.u c.jA ^ 0) y).c = f.μ.c⁻¹ ^ 0 • (c.T ^ 0) y.c
    | zero => simp
    --> h : ∀ (y : JM ι), ((TE f.u c.jA ^ n) y).c = f.μ.c⁻¹ ^ n • (c.T ^ n) y.c
    --> ⊢ ((TE f.u c.jA ^ (n + 1)) y).c = f.μ.c⁻¹ ^ (n + 1) • (c.T ^ (n + 1)) y.c
    | succ n h => rw [pow_succ, Module.End.mul_apply, h]; /-> ⊢ f.μ.c⁻¹ ^ n • (c.T ^ n) ((TE f.u c.jA) y).c = f.μ.c⁻¹ ^ (n + 1) • (c.T ^ (n + 1)) y.c -/ simp [u, TW_scale, E_c, pow_succ, mul_smul]
  have h2 : etr ((1 - proj f.l f.r) y * f.r) = 0 := by simp [sub_mul, f.env.etr_proj]
  have h3 := (le_br.1 (f.opB_Q y)).1
  --> h3 : ↑(jn opn ((1 - proj f.l f.r) y)).c ≤ ↑(up k.Q * jn opn y).c
  rw [Module.End.mul_apply, h1, ← opn_apply, map_smul_eq_mul, opn_apply]
  --> ⊢ ‖f.μ.c⁻¹ ^ n‖ * ‖(c.T ^ n) ((1 - proj f.l f.r) y).c‖ ≤ ↑k.K1 * ↑k.θ' ^ n * ‖y.c‖
  generalize (1 - proj f.l f.r) y = z at *
  --> z : JM ι;  h2 : etr (z * f.r) = 0;  h3 : ↑(jn opn z).c ≤ ↑(up k.Q * jn opn y).c
  --> ⊢ ‖f.μ.c⁻¹ ^ n‖ * ‖(c.T ^ n) z.c‖ ≤ ↑k.K1 * ↑k.θ' ^ n * ‖y.c‖
  have := f.μ_pos
  --> this : 0 < f.μ.c
  simp at h3
  --> h3 : ‖z.c‖ ≤ ↑k.Q.c * ‖y.c‖
  grw [c.vac.decay' n _ (by simpa [etr_r, beta_c, f.l_c, f.n_pos.ne'] using congr(($h2).c)), ← f.μ_c]
  --> ⊢ ‖f.μ.c⁻¹ ^ n‖ * (k.vac.K' * (f.μ.c * k.vac.θ') ^ n * ‖z.c‖) ≤ ↑k.K1 * ↑k.θ' ^ n * ‖y.c‖
  simp only [Cs.vac]
  --> ⊢ ‖f.μ.c⁻¹ ^ n‖ * (↑k.K' * (f.μ.c * ↑k.θ') ^ n * ‖z.c‖) ≤ ↑k.K1 * ↑k.θ' ^ n * ‖y.c‖
  grw [h3, show (k.K1 : ℝ) = 1 + k.K' * k.Q.c by simp [Cs.K1], ← zero_le_one]
  --> ⊢ ‖f.μ.c⁻¹ ^ n‖ * (↑k.K' * (f.μ.c * ↑k.θ') ^ n * (↑k.Q.c * ‖y.c‖)) ≤ (0 + ↑k.K' * ↑k.Q.c) * ↑k.θ' ^ n * ‖y.c‖
  simp [abs_of_pos this, mul_pow]; /-> ⊢ (f.μ.c ^ n)⁻¹ * (↑k.K' * (f.μ.c ^ n * ↑k.θ' ^ n) * (↑k.Q.c * ‖y.c‖)) ≤ ↑k.K' * ↑k.Q.c * ↑k.θ' ^ n * ‖y.c‖ -/ exact le_of_eq (by field)

theorem decay (hθ : k.θ' ≠ 0) (n) (hn : n ≤ k.L) :
    OpB (TE f.u c.jA ^ n * (1 - proj f.l f.r)) (up (sc k.θ') ^ n * up k.KK) := by
  have h0 : OpB (TE f.u c.jA) (up (3 * Cs.ζ * k.con * k.A)) := (opB_TW opn_A opn_A).mono (by grw [f.near_u.le, Cs.con]; /-> ⊢ (3 * up (Cs.ζ * Cs.U)) ^ 1 * fl (up k.A) * up k.A ≤ up (3 * Cs.ζ * (Cs.U * fl k.A) * k.A) -/ bd_ring)
  have h1 := ((Commute.one_right _).sub_right f.env.proj_comm).mul_pow
  --> h1 : ∀ (n : ℕ), (TE f.u c.jA * (1 - proj f.l f.r)) ^ n = TE f.u c.jA ^ n * (1 - proj f.l f.r) ^ n
  have h2 : IsIdempotentElem (proj f.l f.r) := LinearMap.ext fun y => by simp [proj_apply y, semi_proj _ _, f.env.proj_left]
  replace h2 := h2.one_sub.pow_succ_eq
  --> h2 : ∀ (n : ℕ), (1 - proj f.l f.r) ^ (n + 1) = 1 - proj f.l f.r
  have := ((f.env.semi.mul semi_compl).decay (h0.mul f.opB_Q) (K := k.K1) (θ := k.θ') (fun
    | 0, y => by simp [Cs.K1, add_mul, mul_nonneg]
    | n + 1, y => by rw [h1, h2]; exact f.decay0 ..) n).mul f.opB_Q
  --> this : OpB ((TE f.u c.jA * (1 - proj f.l f.r)) ^ n * (1 - proj f.l f.r)) (sc ↑k.K1 * (sc ↑k.θ' + sc ↑k.K1 * { c := 0, t := 3 * (up (3 * Cs.ζ * k.con * k.A) * up k.Q).t, s := 3 * (up (3 * Cs.ζ * k.con * k.A) * up k.Q).s, e := (up (3 * Cs.ζ * k.con * k.A) * up k.Q).e }) ^ n * up k.Q)
  rw [h1, mul_assoc, ← pow_succ, h2, ← map_mul up] at this
  --> this : OpB (TE f.u c.jA ^ n * (1 - proj f.l f.r)) (sc ↑k.K1 * (sc ↑k.θ' + sc ↑k.K1 * { c := 0, t := 3 * (up (3 * Cs.ζ * k.con * k.A * k.Q)).t, s := 3 * (up (3 * Cs.ζ * k.con * k.A * k.Q)).s, e := (up (3 * Cs.ζ * k.con * k.A * k.Q)).e }) ^ n * up k.Q)
  refine this.mono (le_of_eq_of_le (b := sc (k.K1 : ℝ≥0) * (up (sc k.θ') * ⟨1, 3 * k.F.t, 3 * k.F.s, k.F.e⟩) ^ n * up k.Q) ?_ ?_)
  --> ⊢ sc ↑k.K1 * (sc ↑k.θ' + sc ↑k.K1 * { c := 0, t := 3 * (up (3 * Cs.ζ * k.con * k.A * k.Q)).t, s := 3 * (up (3 * Cs.ζ * k.con * k.A * k.Q)).s, e := (up (3 * Cs.ζ * k.con * k.A * k.Q)).e }) ^ n * up k.Q = sc ↑k.K1 * (up (sc k.θ') * { c := 1, t := 3 * ↑k.F.t, s := 3 * ↑k.F.s, e := ↑k.F.e }) ^ n * up k.Q
  · rw [Cs.F]; generalize _ * k.Q = z; congr 3; /-> z : BQ  ⊢ sc ↑k.θ' + sc ↑k.K1 * { c := 0, t := 3 * (up z).t, s := 3 * (up z).s, e := (up z).e } = up (sc k.θ') * { c := 1, t := 3 * ↑(sc (k.K1 / k.θ') * z).t, s := 3 * ↑(sc (k.K1 / k.θ') * z).s, e := ↑(sc (k.K1 / k.θ') * z).e } -/ ext <;> simp <;> field_simp [hθ]
  --> ⊢ sc ↑k.K1 * (up (sc k.θ') * { c := 1, t := 3 * ↑k.F.t, s := 3 * ↑k.F.s, e := ↑k.F.e }) ^ n * up k.Q ≤ up (sc k.θ') ^ n * up k.KK
  · grw [mul_pow, nil_pow _ _ _ hn, Cs.KK, map_mul, map_mul, up_sc k.K1, mul_left_comm, mul_assoc]; gcongr; /-> ⊢ { c := 1, t := ↑k.L * (3 * ↑k.F.t), s := ↑k.L * (3 * ↑k.F.s), e := ↑k.L * (↑k.F.e + ↑k.L * (3 * ↑k.F.t) * (3 * ↑k.F.s)) } ≤ up { c := 1, t := ↑k.L * (3 * k.F.t), s := ↑k.L * (3 * k.F.s), e := ↑k.L * (k.F.e + ↑k.L * (3 * k.F.t) * (3 * k.F.s)) } -/ simp [le_br]

theorem long : Long f.u k.L c.jA f.l f.r (up (sc (k.one.c ^ 2))) (up k.KK) (up (sc k.θ')) (up (3 * (Cs.ζ * Cs.U)) ^ 3) (up k.A ^ 3) (up k.T) := by
  obtain ⟨-, -, -, -, hL, h6, a1, θ0, θ1, hτ⟩ := c.ok
  --> hL : k.L % 2 = 0;  h6 : 6 ≤ k.L;  a1 : 1 ≤ k.a ∧ 1 ≤ k.one.c;  θ0 : k.θ' ≠ 0;  θ1 : k.θ' ≤ 1
  --> hτ : sc (k.θ' ^ (k.L - 6)) * k.tail ≤ k.T
  have one {x : BQ} (h : 1 ≤ x.c) : 1 ≤ up x := map_one up ▸ up_mono (by simpa [Bd.le_def])
  refine ⟨f.env, Nat.even_iff.2 hL, h6, ?_, f.decay θ0, fun n h => ?_, ?_, map_one up ▸ up_mono (by simpa [Bd.le_def]),
    ⟨one (one_le_pow₀ a1.2), one (by simp [Cs.KK, Cs.K1, Cs.Q, one_le_mul]), one_le_pow₀ (one a1.1)⟩, ?_⟩
  --> ⊢ ↑(Fintype.card ι) ≤ up (sc (k.one.c ^ 2))
  · have : fro (1 : Mx ι) ≤ k.one.c := c.one_le.1
    simpa [le_br, Bd.natCast_eq, -map_pow, fro_sq_trace] using pow_le_pow_left₀ (by simp) this 2
  --> n : ℕ;  h : n ≤ 3  ⊢ (3 * un f.u) ^ n ≤ up (3 * (Cs.ζ * Cs.U)) ^ 3
  · grw [← pow_le_pow_right₀ (one (by decide +kernel)) h, f.near_u.le]; /-> ⊢ (3 * up (Cs.ζ * Cs.U)) ^ n ≤ up (3 * (Cs.ζ * Cs.U)) ^ n -/ bd_ring
  --> ⊢ ∀ n ≤ 3, Sz n (prodw c.jA) (up k.A ^ 3)
  · rintro _ h w rfl
    --> w : Word;  h : List.length w ≤ 3  ⊢ jn opn (prodw c.jA w) ≤ up k.A ^ 3
    grw [← pow_le_pow_right₀ (one a1.1) h]; clear h
    --> ⊢ jn opn (prodw c.jA w) ≤ up k.A ^ List.length w
    induction w with
    --> ⊢ jn opn (prodw c.jA []) ≤ up k.A ^ [].length
    | nil => simpa [le_br, prodw] using norm_le_of_l2 (x := (1 : Mx ι)) zero_le_one
    --> s : Fin 3;  w : List (Fin 3);  h : jn opn (prodw c.jA w) ≤ up k.A ^ w.length
    --> ⊢ jn opn (prodw c.jA (s :: w)) ≤ up k.A ^ (s :: w).length
    | cons s w h => grw [prodw, opn_mul, jn_sh, h, opn_A _ rfl, ← pow_succ']; /-> ⊢ up k.A ^ (w.length + 1) ≤ up k.A ^ (s :: w).length -/ rfl
  --> ⊢ up (sc (k.one.c ^ 2)) * (up (sc (k.one.c ^ 2)) * (up (sc k.θ') ^ (k.L - 6) * (up k.KK * up k.KK * (up (3 * (Cs.ζ * Cs.U)) ^ 3 * up (3 * (Cs.ζ * Cs.U)) ^ 3 * up k.A ^ 3 * fl (up k.A ^ 3))))) ≤ up k.T
  · grw [← hτ, Cs.tail, Cs.W]; /-> ⊢ … ≤ up (sc (k.θ' ^ (k.L - 6)) * ((3 * (Cs.ζ * Cs.U)) ^ 3 * k.A ^ 3 * k.KK * sc (k.one.c ^ 2) * ((3 * (Cs.ζ * Cs.U)) ^ 3 * fl (k.A ^ 3) * k.KK * sc (k.one.c ^ 2)))) -/ bd_ring

end Fix
end Ctx

end Gap.Fn
end
end

section -- Gap.CoPar
/-! The constants of the corrector, and the norm of the pairs (helper1; docs/corrector.md). -/

noncomputable section
namespace Gap.Co
open Matrix Tr Fn Finset
open scoped Matrix.Norms.L2Operator NNReal InnerProductSpace
set_option maxHeartbeats 400000

variable {ι : Type} [Fintype ι] [DecidableEq ι]

scoped instance duNontrivial : Nontrivial Du := ⟨0, 1, by simp [Du.ext_iff]⟩

abbrev DQ := DualNumber ℚ
def qe (a b : ℚ) : DQ := (a, b)
abbrev LeQ (x y : DQ) : Prop := x.fst ≤ y.fst ∧ x.snd ≤ y.snd

def dq : DQ →+* Du := by refine' { toFun := fun a => ⟨a.fst, a.snd⟩, .. } <;> intros <;> ext <;> simp

theorem dq_qe (a b) : dq (qe a b) = ⟨a, b⟩ := rfl
theorem LeQ.le {x y} (h : LeQ x y) : dq x ≤ dq y := le_du.2 ⟨Rat.cast_mono h.1, Rat.cast_mono h.2⟩
theorem LeQ.nonneg {x} (h : LeQ 0 x) : 0 ≤ dq x := map_zero dq ▸ h.le

/-- The second gauge: the constants of vacuum.md, and Frobenius norms of `a`, of `b`, of `b C` and `C a`, of `b M a`, and of `Z C`. -/
structure Mixing where
  (c κ σ x : ℚ) (δ θ τ : ℚ≥0) (a b g A Z : BQ) (m : ℕ)

namespace Mixing
variable (p : Mixing) (k : Cs)

def bound : BQ := (p.a * p.b) ^ 2 * (sc (p.θ ^ p.m) *
  prefactor (Cs.ζ * Cs.U * (p.A * fl p.A)) (1 + k.Zn * (p.g * (fl k.lO * p.g)) * (p.g * (k.lO * p.g))) (p.m + 1))

abbrev Ok (lam : ℚ≥0) : Prop :=
  (0 ≤ p.c ∧ 0 < p.κ ∧ (0 : ℚ) < 0.999999 * p.θ ∧ p.c * (p.κ + 2) ≤ 2 * p.κ * p.σ ^ 2 ∧
    p.x + p.c + p.c * (p.δ + (p.g * ((k.dO + k.rd) * p.g)).c) ^ 2 / 2 ≤ 0.999999 * p.θ) ∧ 1 ≤ 2 * p.θ ∧ p.θ ≤ 1 ∧
  k.one ^ 2 * (k.one ^ 2 * p.bound k) ≤ ⟨p.τ, p.τ, p.τ, p.τ⟩ ∧ p.bound k * (k.C * (⟨1, 0, 0, lam⟩ * k.lC + p.Z)) ≤ ⟨p.τ, p.τ, p.τ, p.τ⟩

variable {k}

structure Hyp (c : Ctx k ι) (a b e : Mx ι) (α : Fin 3 → Mx ι) (S T : JT ι) : Prop where
  gauge : Gauge c.C a b c.jA S T
  corner : Va.Corner α e
  main : Va.Pos ((p.x : ℝ) • 1 + (2 * p.c : ℝ) • e - Va.ham (fun s => (S [s]).c) α e p.κ p.σ)
  δ : fro (b * c.C * (c.l * (c.C * a)) - e) ≤ p.δ
  (ha : jn fro (cst a) ≤ up p.a) (hb : jn fro (cst b) ≤ up p.b) (bC : jn fro (cst (b * c.C)) ≤ up p.g) (Ca : jn fro (cst (c.C * a)) ≤ up p.g)
  (hS : nf 1 S ≤ up p.A) (hT : nf 1 T ≤ up p.A)

def Mixes {c : Ctx k ι} (f : c.Fix) : Prop := ∀ i, p.m ≤ i → i ≤ p.m + 1 → ∀ x,
  jn opn ((TE f.u c.jA ^ i * (1 - proj f.l f.r)) x) ≤ up (p.bound k) * jn opn (cst c.C * (x * cst c.C))

variable {p} {c : Ctx k ι} {lam : ℚ≥0}

theorem Hyp.mixes {a b e α S T} (h : p.Hyp c a b e α S T) (ok : p.Ok k lam) (f : c.Fix) : p.Mixes f := fun i i0 i1 x => by
  --> ⊢ jn opn ((TE f.u c.jA ^ i * (1 - proj f.l f.r)) x) ≤ up (p.bound k) * jn opn (cst c.C * (x * cst c.C))
  obtain ⟨ok, θ0, θ1, -⟩ := ok
  --> ok : 0 ≤ p.c ∧ 0 < p.κ ∧ 0 < 0.999999 * ↑p.θ ∧ p.c * (p.κ + 2) ≤ 2 * p.κ * p.σ ^ 2 ∧ p.x + p.c + p.c * (↑p.δ + ↑(p.g * ((k.dO + k.rd) * p.g)).c) ^ 2 / 2 ≤ 0.999999 * ↑p.θ
  --> θ0 : 1 ≤ 2 * p.θ;  θ1 : p.θ ≤ 1
  have h1 {x z} (hx : jn opn x ≤ up z) : jn (fro2 (b * c.C) (c.C * a)) x ≤ up (p.g * (z * p.g)) := by
    grw [jn_fro2, fro_mul, fro_mul, hx, opn_le_fro, h.bC, h.Ca]; /-> ⊢ up p.g * (up z * up p.g) ≤ up (p.g * (z * p.g)) -/ bd_ring
  have h2 := (le_br.1 (h1 f.opn_v)).1
  --> h2 : ↑(jn (fro2 (b * c.C) (c.C * a)) (f.v + star f.v)).c ≤ ↑(up (p.g * ((k.dO + k.rd) * p.g))).c
  generalize p.g * _ = z at ok h2
  --> z : BQ
  --> ok : 0 ≤ p.c ∧ 0 < p.κ ∧ 0 < 0.999999 * ↑p.θ ∧ p.c * (p.κ + 2) ≤ 2 * p.κ * p.σ ^ 2 ∧ p.x + p.c + p.c * (↑p.δ + ↑z.c) ^ 2 / 2 ≤ 0.999999 * ↑p.θ
  --> h2 : ↑(jn (fro2 (b * c.C) (c.C * a)) (f.v + star f.v)).c ≤ ↑(up z).c
  simp only [← Rat.cast_le (K := ℝ), ← Rat.cast_lt (K := ℝ)] at ok; push_cast at ok
  --> ok : 0 ≤ ↑p.c ∧ 0 < ↑p.κ ∧ 0 < 0.999999 * ↑p.θ ∧ ↑p.c * (↑p.κ + 2) ≤ 2 * ↑p.κ * ↑p.σ ^ 2 ∧ ↑p.x + ↑p.c + ↑p.c * (↑p.δ + ↑z.c) ^ 2 / 2 ≤ 0.999999 * ↑p.θ
  grw [h.gauge.decay (E := Cs.ζ * Cs.U * (p.A * fl p.A)) (ρ := k.Zn * (p.g * (fl k.lO * p.g))) f.env (by grw [f.near_u.le, h.hS, h.hT]; bd_ring) ?_
    (h1 f.opn_l) θ0 (fun n y hy => ?_) i1, h.ha, h.hb, map_mul up,
    up_mono (x := sc (p.θ ^ i)) (y := sc (p.θ ^ p.m)) ⟨pow_le_pow_right_of_le_one' θ1 i0, le_rfl⟩, bound]
  --> ⊢ (up p.a * up p.b) ^ 2 * (up (sc (p.θ ^ p.m)) * up (prefactor (Cs.ζ * Cs.U * (p.A * fl p.A)) (1 + k.Zn * (p.g * (fl k.lO * p.g)) * (p.g * (k.lO * p.g))) (p.m + 1))) * jn opn (cst c.C * (x * cst c.C)) ≤ up ((p.a * p.b) ^ 2 * (sc (p.θ ^ p.m) * prefactor (Cs.ζ * Cs.U * (p.A * fl p.A)) (1 + k.Zn * (p.g * (fl k.lO * p.g)) * (p.g * (k.lO * p.g))) (p.m + 1))) * jn opn (cst c.C * (x * cst c.C))
  · bd_ring
  --> ⊢ jn (fro2 b a) f.r ≤ up (k.Zn * (p.g * (fl k.lO * p.g)))
  · grw [map_mul, ← f.n_inv_le, ← h1 (x := star (mir f.l)), Ctx.Fix.r, jn_smul]
    --> ⊢ un f.n⁻¹ * jn (fro2 b a) (cst c.C * star (mir f.l) * cst c.C) ≤ un f.n⁻¹ * jn (fro2 (b * c.C) (c.C * a)) (star (mir f.l))
    · simp only [jn_fro2, cst_mul, mul_assoc, le_rfl]
    --> ⊢ jn opn (star (mir f.l)) ≤ up (fl k.lO)
    · grw [opn_star, up_fl, ← f.opn_l]; /-> ⊢ fl (jn opn (mir f.l)) ≤ fl (jn opn f.l) -/ simp [le_br, norm_smul, l2_rev (‖f.l.t ·‖), l2_rev (‖f.l.s ·‖)]
  --> n : ℕ;  y : JM ι;  hy : etr (y * f.r) = 0
  --> ⊢ (fro2 (b * c.C) (c.C * a)) ((TE f.u c.jA ^ n) y).c ≤ 2 * ↑p.θ ^ n * (fro2 (b * c.C) (c.C * a)) y.c
  · have := f.rate.1
    --> this : 0 < f.u.c
    grw [h.gauge.decay0 (ν := f.n) f.env (fun x => by rw [f.etr_r, mul_left_comm, ← mul_assoc, Du.inv_mul f.n_pos.ne', one_mul]) h.corner ok h.main ?_ this hy]
    --> ⊢ 2 * (f.u.c * (0.999999 * ↑p.θ)) ^ n * (fro2 (b * c.C) (c.C * a)) y.c ≤ …
    · gcongr; grw [le_of_abs_le (un_le.1 f.near_u.le).1]; simp [Cs.ζ, Cs.U]; /-> ⊢ 1000001 / 1000000 * (0.999999 * ↑p.θ) ≤ ↑p.θ -/ linarith only [nnrat_nonneg p.θ]
    --> ⊢ fro (b * c.C * (f.l.c * (c.C * a)) - e) ≤ ↑p.δ + ↑z.c
    · refine le_trans (le_of_eq (congrArg fro ?_)) ((map_add_le_add ..).trans (add_le_add h.δ h2))
      --> ⊢ b * c.C * (f.l.c * (c.C * a)) - e = b * c.C * (c.l * (c.C * a)) - e + (LinearMap.mulLeft ℝ (b * c.C) ∘ₗ LinearMap.mulRight ℝ (c.C * a)) (f.v + star f.v).c
      simp [f.l_eq, c.lt_c, mul_add, add_mul, mul_assoc]; /-> ⊢ b * (c.C * (c.l * (c.C * a))) + (b * (c.C * (f.v.c * (c.C * a))) + b * (c.C * (star f.v.c * (c.C * a)))) - e = b * (c.C * (c.l * (c.C * a))) - e + (b * (c.C * (f.v.c * (c.C * a))) + b * (c.C * (star f.v.c * (c.C * a)))) -/ abel

end Mixing

/-- `P = (1 + lam ε) l + Z ≥ 1 / ζ` and `E P ≤ (1 + η) (1 + (ν + slack) ε) P`.  The window has `n + 4` sites, and `E V ≤ θ V + ω`. -/
structure Pairs where
  (mix : Mixing) (n j steps : ℕ) (lam : ℚ≥0) (η slack ζ γ δ : ℚ) (θ ω g tail ψ0 ψ : DQ)

namespace Pairs
variable (p : Pairs) (k : Cs) (ν : ℚ)

def a : DQ := qe (1 + p.η) ((1 + p.η) * (ν + p.slack))
def power : DQ := let L : ℕ := k.L + p.mix.m; qe (1 - L * p.η)⁻¹ ((1 - L * p.η)⁻¹ * (L * (ν + p.slack)))
def lo : DQ := let z := p.mix.Z * fl k.lB; qe 1 p.lam * qe k.n (-k.N.e) - qe z.c z.e
def hi : DQ := let z := p.mix.Z * fl k.lB; qe 1 p.lam * qe k.N.c k.N.e + qe z.c z.e
def w0 : DQ := qe (4 / (p.n + 1)) 0

structure Ok (c0 c1 : ℚ) : Prop where
  mix : p.mix.Ok k p.lam
  ring : k.L = p.n + p.mix.m + 4 ∧ k.L ≤ 10000 ∧ p.n + p.mix.m + 2 * p.j ≤ 2 * p.n ∧ 4 ≤ p.j
  real : p.j + 1 ≤ p.γ * p.j ∧ 0 < p.δ ∧ 0 < p.ζ ∧ 1e-7 ≤ p.η ∧ (k.L + p.mix.m) * p.η < 1 ∧ 512⁻¹ ≤ ν ∧ 0 ≤ c0 ∧ 0 ≤ c1 ∧ 512⁻¹ ≤ p.slack
  pos : ∀ x ∈ [qe p.γ 0, p.g, p.θ, p.ω, p.ψ0, p.lo k], LeQ 0 x
  g : LeQ (qe p.γ 0 * ((1 + p.g) * p.θ)) p.g
  tail : LeQ (k.L * p.power k ν * ((1 + p.g) * (p.ω * qe p.ζ 0))) (p.w0 * p.tail)
  ψ0 : LeQ (qe k.σ.c 0 * qe 1.002 0 * qe c1 (c0 * (k.L * (ν + 512⁻¹)))) (p.ψ0 * (qe k.n k.N.e * p.lo k ^ 2 * qe 0.999 (0.999 * ((p.mix.m + 2) * (ν - 512⁻¹)))))
  ψ : let ε := qe (2 * p.mix.τ) (2 * p.mix.τ)
    LeQ (p.ψ0 * k.L * qe k.n k.N.e * (qe k.N.c k.N.e * (1 + ε * qe p.ζ 0) ^ 2 + p.hi k ^ 2 * ε * qe p.ζ 0 ^ 2) * p.power k ν * p.w0) p.ψ

variable {p k ν} {c0 c1 : ℚ} {c : Ctx k ι} (f : c.Fix) (ok : p.Ok k ν c0 c1) {P Z V S : JM ι} {R χ : JT ι} {L0 L1 : Mx ι} {ρ : ℝ}

theorem rate : ∃ μ ρ : ℝ, f.u = grow μ⁻¹ (-ρ) ∧ 1 - 1e-7 ≤ μ ∧ μ ≤ 1 + 1e-7 ∧ c.ν - 512⁻¹ ≤ ρ ∧ ρ ≤ c.ν + 512⁻¹ := by
  refine ⟨f.μ.c, -(f.u.e / f.u.c), ?_, by and_intros <;> linarith only [abs_le.1 f.μ_near.1, abs_le.1 f.rate.2]⟩
  --> ⊢ f.u = grow f.μ.c⁻¹ (- -(f.u.e / f.u.c))
  rw [show f.μ.c⁻¹ = f.u.c from (mul_one _).symm, grow, neg_neg, mul_div_cancel₀ _ f.rate.1.ne']

theorem boxes (hZ : jn (frc c.C) Z ≤ up p.mix.Z) : c.β (dq (qe 1 p.lam) • c.lt + Z) f.l ∈ Set.Icc (dq (p.lo k)) (dq (p.hi k)) ∧
    0 ≤ dq (qe k.n k.N.e) * f.n ∧ f.n ≤ dq (qe k.N.c k.N.e) := by
  have h1 {x z} (h : un x ≤ up z) : -dq (qe z.c z.e) ≤ x ∧ x ≤ dq (qe z.c z.e) := by simp [un_le, abs_le] at h; /-> h : (-↑z.c ≤ x.c ∧ x.c ≤ ↑z.c) ∧ -↑z.e ≤ x.e ∧ x.e ≤ ↑z.e -/ simp [le_du, dq_qe, h]
  have h2 {x} (h : un x ≤ up k.N) (e : x.c = f.n.c) : dq (qe k.n (-k.N.e)) ≤ x := by simpa [le_du, dq_qe, e, f.n_le] using (le_du.1 (h1 h).1).2
  have h3 : un (c.β c.lt f.l) ≤ up k.N := by grw [un_beta_fro, f.l_le, c.lC_le, show k.lC ≤ k.lB by simp [Cs.lB, Bd.le_def], Cs.N]; bd_ring
  have h4 := h1 (show un (c.β Z f.l) ≤ up (p.mix.Z * fl k.lB) by grw [un_beta_fro, f.l_le, hZ]; /-> ⊢ up p.mix.Z * fl (up k.lB) ≤ up (p.mix.Z * fl k.lB) -/ bd_ring)
  --> h4 : -dq (qe ↑(p.mix.Z * fl k.lB).c ↑(p.mix.Z * fl k.lB).e) ≤ (c.β Z) f.l ∧ (c.β Z) f.l ≤ dq (qe ↑(p.mix.Z * fl k.lB).c ↑(p.mix.Z * fl k.lB).e)
  have : 0 ≤ dq (qe 1 p.lam) ∧ 0 ≤ dq (qe k.n k.N.e) := by simp [le_du, dq_qe]
  cases this
  --> left✝ : 0 ≤ dq (qe 1 ↑p.lam);  right✝ : 0 ≤ dq (qe ↑k.n ↑k.N.e)
  simp only [lo, hi, map_sub dq, map_add dq, map_mul dq, LinearMap.map_add₂, LinearMap.map_smul₂, smul_eq_mul]
  --> ⊢ dq (qe 1 ↑p.lam) * (c.β c.lt) f.l + (c.β Z) f.l ∈ Set.Icc (dq (qe 1 ↑p.lam) * dq (qe (↑k.n) (-↑k.N.e)) - dq (qe ↑(p.mix.Z * fl k.lB).c ↑(p.mix.Z * fl k.lB).e)) (dq (qe 1 ↑p.lam) * dq (qe ↑k.N.c ↑k.N.e) + dq (qe ↑(p.mix.Z * fl k.lB).c ↑(p.mix.Z * fl k.lB).e)) ∧ …
  refine ⟨⟨?_, by grw [h4.2, (h1 h3).2]⟩, by grw [← h2 f.un_n rfl]; simp [le_du, dq_qe, mul_comm, mul_self_nonneg], (h1 f.un_n).2⟩
  --> ⊢ … - … ≤ dq (qe 1 ↑p.lam) * (c.β c.lt) f.l + (c.β Z) f.l
  grw [← h4.1, h2 h3 (by rw [Ctx.Fix.n, c.beta_c, c.beta_c, f.l_c, c.lt_c, c.vac.gauge]), sub_eq_add_neg]

variable (p) in
def weight (A : JT ι) (P V : JM ι) : JM ι := later A V (dq (qe p.γ 0)) (dq p.g) p.δ p.steps + dq p.tail • evenise P 1

variable (p ν P Z V S R χ L0 L1 ρ) in
structure Hyp : Prop extends Kyp c.jA P (dq (p.a ν)) L0 L1 ρ where
  (hν : ν = c.ν) (hR : Kets R) (hχ : Kets χ) (mR : Mir 2 R R c.C) (mχ : Mir 2 χ χ c.C) (mix : p.mix.Mixes f)
  eq : dq (qe 1 p.lam) • c.lt + Z = P
  hZ : jn (frc c.C) Z ≤ up p.mix.Z
  low : 1 ≤ dq (qe p.ζ 0) • P
  (hV : 0 ≤ V) (hS : 0 ≤ S) (sS : star S = S)
  far (d : ℕ) : c.β ((TE 1 c.jA ^ d) (supply c.jA R P L0 L1)) (supply c.jA χ P L0 L1) ≤ c.β ((TE 1 c.jA ^ d) V) S
  drift : drift c.jA V p.δ ≤ dq p.θ • V + dq p.ω • 1

variable (p c P V S R χ L0 L1) in
def total : Du := c.β (supply c.jA R P L0 L1) (supply c.jA χ P L0 L1) + c.β (p.weight c.jA P V) S

include ok

theorem Ok.pow_le {i} (hi : i ≤ k.L + p.mix.m) (h : 1 ≤ dq (p.a ν)) : dq (p.a ν) ^ i ≤ dq (p.power k ν) := by
  have := ok.real
  --> this : ↑p.j + 1 ≤ p.γ * ↑p.j ∧ 0 < p.δ ∧ 0 < p.ζ ∧ 1e-7 ≤ p.η ∧ (↑k.L + ↑p.mix.m) * p.η < 1 ∧ 512⁻¹ ≤ ν ∧ 0 ≤ c0 ∧ 0 ≤ c1 ∧ 512⁻¹ ≤ p.slack
  simp only [← Rat.cast_le (K := ℝ), ← Rat.cast_lt (K := ℝ), ← Nat.cast_add] at this
  --> this : ↑(↑p.j + 1) ≤ ↑(p.γ * ↑p.j) ∧ ↑0 < ↑p.δ ∧ ↑0 < ↑p.ζ ∧ ↑1e-7 ≤ ↑p.η ∧ ↑(↑(k.L + p.mix.m) * p.η) < ↑1 ∧ ↑512⁻¹ ≤ ↑ν ∧ ↑0 ≤ ↑c0 ∧ ↑0 ≤ ↑c1 ∧ ↑512⁻¹ ≤ ↑p.slack
  grw [pow_le_pow_right₀ h hi, power]
  --> ⊢ dq (p.a ν) ^ (k.L + p.mix.m) ≤ dq (qe (1 - ↑(k.L + p.mix.m) * p.η)⁻¹ ((1 - ↑(k.L + p.mix.m) * p.η)⁻¹ * (↑(k.L + p.mix.m) * (ν + p.slack))))
  generalize k.L + _ = n at this
  --> n : ℕ
  --> this : ↑(↑p.j + 1) ≤ ↑(p.γ * ↑p.j) ∧ ↑0 < ↑p.δ ∧ ↑0 < ↑p.ζ ∧ ↑1e-7 ≤ ↑p.η ∧ ↑(↑n * p.η) < ↑1 ∧ …
  --> ⊢ dq (p.a ν) ^ n ≤ dq (qe (1 - ↑n * p.η)⁻¹ ((1 - ↑n * p.η)⁻¹ * (↑n * (ν + p.slack))))
  simp only [a, dq_qe]; push_cast at this ⊢
  --> this : ↑p.j + 1 ≤ ↑p.γ * ↑p.j ∧ 0 < ↑p.δ ∧ 0 < ↑p.ζ ∧ 1e-7 ≤ ↑p.η ∧ ↑n * ↑p.η < 1 ∧ 512⁻¹ ≤ ↑ν ∧ 0 ≤ ↑c0 ∧ 0 ≤ ↑c1 ∧ 512⁻¹ ≤ ↑p.slack
  --> ⊢ { c := 1 + ↑p.η, e := (1 + ↑p.η) * (↑ν + ↑p.slack) } ^ n ≤ { c := (1 - ↑n * ↑p.η)⁻¹, e := (1 - ↑n * ↑p.η)⁻¹ * (↑n * (↑ν + ↑p.slack)) }
  obtain ⟨-, -, -, η1, η2, ν0, -, -, s0⟩ := this
  --> η1 : 1e-7 ≤ ↑p.η;  η2 : ↑n * ↑p.η < 1;  ν0 : 512⁻¹ ≤ ↑ν;  s0 : 512⁻¹ ≤ ↑p.slack
  have : (0 : ℝ) < p.η := by positivity
  have : (1 + p.η : ℝ) ^ n ≤ (1 - n * p.η : ℝ)⁻¹ := le_inv_of_le_inv₀ (sub_pos.2 η2) (by
    --> ⊢ 1 - ↑n * ↑p.η ≤ ((1 + ↑p.η) ^ n)⁻¹
    grw [← inv_pow, ← one_add_mul_sub_le_pow (neg_one_lt_zero.le.trans (by positivity)), ← show 1 - p.η ≤ (1 + p.η : ℝ)⁻¹ by
      field_simp; linarith only [sq_nonneg (p.η : ℝ)]]; /-> ⊢ 1 - ↑n * ↑p.η ≤ 1 + ↑n * (1 - ↑p.η - 1) -/ simp)
  rw [← grow, grow_pow]; /-> ⊢ grow ((1 + ↑p.η) ^ n) (↑n * (↑ν + ↑p.slack)) ≤ … -/ exact ⟨this, mul_le_mul_of_nonneg_right this (by positivity)⟩

variable {f} (h : p.Hyp ν f P Z V S R χ L0 L1 ρ)
include h

theorem Ok.window : let W := sand c.jA R (sand' c.jA χ (share (p.n + p.mix.m) p.n)) p.n; let B := p.total c P V S R χ L0 L1
    0 ≤ B ∧ c.β (TW 1 (p.n + 4) W W P) P ≤ dq (p.a ν) ^ p.n * (dq p.w0 * B) := by
  obtain ⟨hL, -, hj, j4⟩ := ok.ring
  --> hL : k.L = p.n + p.mix.m + 4;  hj : p.n + p.mix.m + 2 * p.j ≤ 2 * p.n;  j4 : 4 ≤ p.j
  have := fun x h => (ok.pos x h).nonneg
  --> this : ∀ x ∈ [qe p.γ 0, p.g, p.θ, p.ω, p.ψ0, p.lo k], 0 ≤ dq x
  simp only [List.forall_mem_cons] at this
  --> this : 0 ≤ dq (qe p.γ 0) ∧ 0 ≤ dq p.g ∧ 0 ≤ dq p.θ ∧ 0 ≤ dq p.ω ∧ 0 ≤ dq p.ψ0 ∧ 0 ≤ dq (p.lo k) ∧ ∀ x ∈ [], 0 ≤ dq x
  obtain ⟨γ0, g0, θ0, ω0, -⟩ := this
  --> γ0 : 0 ≤ dq (qe p.γ 0);  g0 : 0 ≤ dq p.g;  θ0 : 0 ≤ dq p.θ;  ω0 : 0 ≤ dq p.ω
  have δ0 : (0 : ℝ) < p.δ := mod_cast ok.real.2.1
  have ζ0 := LeQ.nonneg (x := qe p.ζ 0) ⟨ok.real.2.2.1.le, le_rfl⟩
  --> ζ0 : 0 ≤ dq (qe p.ζ 0)
  have S0 := h.supply_nonneg h.hR; have V0 := h.hV; have P0 := h.pos; have a0 := h.zero
  --> S0 : 0 ≤ supply c.jA R P L0 L1;  V0 : 0 ≤ V;  P0 : 0 ≤ P;  a0 : 0 ≤ dq (p.a ν)
  let w (d) := du ((p.n + 1 - d : ℕ) * share (p.n + p.mix.m) p.n d ^ 2)
  have w0 (d) : 0 ≤ w d := du_nonneg.2 (by positivity)
  have w1 : dq p.w0 = w 0 := by ext <;> simp [w, Pairs.w0, dq_qe, share, -map_mul, -Nat.cast_min, show min 2 (p.n + p.mix.m + 1) = 2 by omega]; /-> ⊢ 4 / (↑p.n + 1) = (↑p.n + 1) * (2 / (↑p.n + 1)) ^ 2 -/ field
  have h1 := h.tail (M := p.n + p.mix.m) (w := w) δ0 V0 (by grw [le_drift h.kets δ0 V0, h.drift, h.low, smul_smul]) ⟨γ0, g0, θ0, mul_nonneg ω0 ζ0⟩
    (by simpa using ok.g.le) p.steps fun d => ⟨w0 d, by simpa [w, le_du, dq_qe, -map_mul] using share_le (γ := p.γ) hj j4 (mod_cast ok.real.1) d⟩
  --> h1 : ∑ d ∈ range (p.n + p.mix.m), w (d + 1) • (TE 1 c.jA ^ (d + 1)) V ≤ w 0 • later c.jA V (dq (qe p.γ 0)) (dq p.g) (↑p.δ) p.steps + (↑(p.n + p.mix.m) * dq (p.a ν) ^ (p.n + p.mix.m) * ((1 + dq p.g) * (dq p.ω * dq (qe p.ζ 0)))) • P
  have h2 : ∑ d ∈ range (p.n + p.mix.m), w (d + 1) • (TE 1 c.jA ^ (d + 1)) V ≤ dq p.w0 • p.weight c.jA P V := by
    have := ok.tail.le
    --> this : dq (↑k.L * p.power k ν * ((1 + p.g) * (p.ω * qe p.ζ 0))) ≤ dq (p.w0 * p.tail)
    simp only [map_mul, map_add, map_one, map_natCast] at this
    --> this : ↑k.L * dq (p.power k ν) * ((1 + dq p.g) * (dq p.ω * dq (qe p.ζ 0))) ≤ dq p.w0 * dq p.tail
    grw [← ok.pow_le (i := p.n + p.mix.m) (by omega) h.one, ← show p.n + p.mix.m ≤ k.L by omega] at this
    --> this : ↑(p.n + p.mix.m) * dq (p.a ν) ^ (p.n + p.mix.m) * … ≤ dq p.w0 * dq p.tail
    grw [h1, le_evenise one_pos P0, this, weight, ← w1]
    --> ⊢ dq p.w0 • later c.jA V (dq (qe p.γ 0)) (dq p.g) (↑p.δ) p.steps + (dq p.w0 * dq p.tail) • evenise P 1 ≤ dq p.w0 • (later c.jA V (dq (qe p.γ 0)) (dq p.g) (↑p.δ) p.steps + dq p.tail • evenise P 1)
    exacts [le_of_eq (by module), P0.trans (le_evenise one_pos P0)]
  have h3 := smul_nonneg (a := du ((p.n + 1) / 4)) (du_nonneg.2 (by positivity)) ((sum_nonneg fun d _ => smul_nonneg (w0 _) (TE_nonneg h.kets V0)).trans h2)
  --> h3 : 0 ≤ du ((↑p.n + 1) / 4) • dq p.w0 • p.weight c.jA P V
  rw [smul_smul, show du _ * _ = 1 by ext <;> simp [Pairs.w0, dq_qe]; field, one_smul] at h3
  --> h3 : 0 ≤ p.weight c.jA P V
  refine ⟨add_nonneg (beta_nonneg c.sym.C (h.supply_nonneg h.hχ) S0 h.star_supply) (beta_nonneg c.sym.C h.hS h3 h.sS), ?_⟩
  --> ⊢ (c.β ((TW 1 (p.n + 4) (sand c.jA R … p.n) (sand c.jA R (sand' c.jA χ (share (p.n + p.mix.m) p.n)) p.n)) P)) P ≤ dq (p.a ν) ^ p.n * (dq p.w0 * p.total c P V S R χ L0 L1)
  grw [h.window h.hR h.hχ c.sym.C c.symm.A h.mχ (p.n.le_add_right p.mix.m), LinearMap.map_sum₂, sum_range_succ', total, mul_add (dq p.w0)]
  replace h2 := beta_mono c.sym.C h.hS h2 h.sS
  --> h2 : ((beta c.toDat.1) (∑ d ∈ range (p.n + p.mix.m), w (d + 1) • (TE 1 c.jA ^ (d + 1)) V)) S ≤ ((beta c.toDat.1) (dq p.w0 • p.weight c.jA P V)) S
  --> ⊢ (long)
  simp only [LinearMap.map_sum₂, LinearMap.map_smul₂, smul_eq_mul, Ctx.β] at h2 ⊢
  --> h2 : ∑ x ∈ range (p.n + p.mix.m), w (x + 1) * ((beta c.toDat.1) ((TE 1 c.jA ^ (x + 1)) V)) S ≤ dq p.w0 * ((beta c.toDat.1) (p.weight c.jA P V)) S
  --> ⊢ (long)
  grw [← h2, w1, add_comm]
  exact mul_le_mul_of_nonneg_left (add_le_add le_rfl (sum_le_sum fun d _ => mul_le_mul_of_nonneg_left (h.far _) (w0 _))) (pow_nonneg a0 _)

theorem Ok.pairs {μ r : ℝ} (hu : f.u = grow μ⁻¹ (-r) ∧ 1 - 1e-7 ≤ μ ∧ μ ≤ 1 + 1e-7 ∧ c.ν - 512⁻¹ ≤ r ∧ r ≤ c.ν + 512⁻¹) :
    f.σ * (⟨c1, (c0 + c1) * (k.L * r)⟩ * rip f.u k.L (pairs _ c.jA R χ) (pairs _ c.jA R χ)) ≤
      k.L * (dq p.ψ * p.total c P V S R χ L0 L1) := by
  obtain ⟨hL, L4, hj, j4⟩ := ok.ring
  --> hL : k.L = p.n + p.mix.m + 4;  L4 : k.L ≤ 10000;  hj : p.n + p.mix.m + 2 * p.j ≤ 2 * p.n
  --> j4 : 4 ≤ p.j
  have L2 := c.ok.2.2.2.2.1; have ev := f.long.even
  --> L2 : k.L % 2 = 0;  ev : Even k.L
  have := ok.real
  --> this : ↑p.j + 1 ≤ p.γ * ↑p.j ∧ 0 < p.δ ∧ 0 < p.ζ ∧ 1e-7 ≤ p.η ∧ (↑k.L + ↑p.mix.m) * p.η < 1 ∧ 512⁻¹ ≤ ν ∧ 0 ≤ c0 ∧ 0 ≤ c1 ∧ 512⁻¹ ≤ p.slack
  simp only [← Rat.cast_le (K := ℝ), ← Rat.cast_lt (K := ℝ)] at this; push_cast at this
  --> this : ↑p.j + 1 ≤ ↑p.γ * ↑p.j ∧ 0 < ↑p.δ ∧ 0 < ↑p.ζ ∧ 1e-7 ≤ ↑p.η ∧ (↑k.L + ↑p.mix.m) * ↑p.η < 1 ∧ 512⁻¹ ≤ ↑ν ∧ 0 ≤ ↑c0 ∧ 0 ≤ ↑c1 ∧ 512⁻¹ ≤ ↑p.slack
  obtain ⟨-, -, ζ0, η1, -, ν0, c00, c10, s0⟩ := this
  --> ζ0 : 0 < ↑p.ζ;  η1 : 1e-7 ≤ ↑p.η;  ν0 : 512⁻¹ ≤ ↑ν;  c00 : 0 ≤ ↑c0;  c10 : 0 ≤ ↑c1
  --> s0 : 512⁻¹ ≤ ↑p.slack
  obtain ⟨hu, μ1, μ2, r1, r2⟩ := h.hν ▸ hu
  --> hu : f.u = grow μ⁻¹ (-r);  μ1 : 1 - 1e-7 ≤ μ;  μ2 : μ ≤ 1 + 1e-7;  r1 : ↑ν - 512⁻¹ ≤ r
  --> r2 : r ≤ ↑ν + 512⁻¹
  obtain ⟨μ0, ν1, r0⟩ : 0 < μ ∧ (0 : ℝ) ≤ ν - 512⁻¹ ∧ 0 ≤ r := by and_intros <;> linarith only [μ1, ν0, r1]
  have μ3 {i : ℕ} (h : i ≤ 10000) : 0.999 ≤ μ ^ i := by
    grw [← μ1, ← one_add_mul_sub_le_pow (by norm_num)]; /-> ⊢ 0.999 ≤ 1 + ↑i * (1 - 1e-7 - 1) -/ linarith only [show (i : ℝ) ≤ 10000 from mod_cast h]
  have kW := kets_sand (n := p.n) h.kets h.hR (kets_sand' (c := share (p.n + p.mix.m) p.n) h.kets h.hχ)
  --> kW : Kets (sand c.jA R (sand' c.jA χ (share (p.n + p.mix.m) p.n)) p.n)
  have h1 := rip_ins_le (n := p.n + 4) (m := p.mix.m) ev (by omega) h.kets kW
  --> h1 : ((rip 1 k.L) ((sym k.L) (ins k.L (p.n + 4) c.jA (sand c.jA R (sand' c.jA χ (share (p.n + p.mix.m) p.n)) p.n)))) ((sym k.L) (ins k.L (p.n + 4) c.jA (sand c.jA R (sand' c.jA χ (share (p.n + p.mix.m) p.n)) p.n))) ≤ ↑k.L * (↑k.L * trc (TE 1 c.jA ^ p.mix.m * TW 1 (p.n + 4) (sand c.jA R (sand' c.jA χ (share (p.n + p.mix.m) p.n)) p.n) (sand c.jA R (sand' c.jA χ (share (p.n + p.mix.m) p.n)) p.n)))
  have := pairs_eq (M := p.n + p.mix.m) (c := share _ p.n) (hL ▸ ev) c.sym.inv c.symm h.mχ h.mR le_self_add fun d d' e => by
    --> d d' : ℕ;  e : d + d' = p.n + p.mix.m
    --> ⊢ ↑(p.n + 1 - d) * share ?m.651 p.n d + ↑(p.n + 1 - d') * share ?m.651 p.n d' = 2
    rw [mul_share (le_self_add.trans hj), mul_share (by omega)]; norm_cast; /-> ⊢ min 2 (p.n + p.mix.m + 1 - 2 * d) + min 2 (p.n + p.mix.m + 1 - 2 * d') = 2 -/ omega
  --> this : Co.pairs (p.n + p.mix.m + 4) c.jA R χ = (sym (p.n + p.mix.m + 4)) (ins (p.n + p.mix.m + 4) (p.n + 4) c.jA (sand c.jA R (sand' c.jA χ (share (p.n + p.mix.m) p.n)) p.n))
  rw [← hL] at this; rw [← this] at h1
  --> h1 : ((rip 1 k.L) (Co.pairs k.L c.jA R χ)) (Co.pairs k.L c.jA R χ) ≤ …
  --> this : Co.pairs k.L c.jA R χ = (sym k.L) (ins k.L (p.n + 4) c.jA …)
  obtain ⟨⟨p1, p2⟩, n1, n2⟩ := h.eq ▸ boxes f h.hZ
  --> p1 : dq (p.lo k) ≤ (c.β P) f.l;  p2 : (c.β P) f.l ≤ dq (p.hi k);  n1 : 0 ≤ dq (qe ↑k.n ↑k.N.e) * f.n
  --> n2 : f.n ≤ dq (qe ↑k.N.c ↑k.N.e)
  have p0 := (ok.pos (p.lo k) (by simp)).nonneg; have ψ0 := (ok.pos p.ψ0 (by simp)).nonneg; have p3 := p0.trans p1; have a0 := h.zero
  --> p0 : 0 ≤ dq (p.lo k);  ψ0 : 0 ≤ dq p.ψ0;  p3 : 0 ≤ (c.β P) f.l;  a0 : 0 ≤ dq (p.a ν)
  obtain ⟨k0, N0, z0, v0, ε0⟩ : 0 ≤ dq (qe k.n k.N.e) ∧ 0 ≤ dq (qe k.N.c k.N.e) ∧ 0 ≤ dq (qe p.ζ 0) ∧ 0 ≤ grow μ r ∧ 0 ≤ grow (2 * (p.mix.τ : ℝ≥0)) 1 := by
    simp [le_du, dq_qe, ζ0.le, μ0.le, μ0, r0]
  have h2 := closing (n := p.n + 4) (v := grow μ r) (d := up k.one ^ 2) (τ := p.mix.τ) f.env
    (fun x => by rw [f.etr_r, mul_left_comm, ← mul_assoc, Du.inv_mul f.n_pos.ne', one_mul]) h.kets kW c.sym.C h.herm h.pos h.le h.low
    (by ext <;> simp [hu] <;> field) v0 (by simp [le_du, a, dq_qe]; grw [μ2, r2, η1, ← s0]; simp) z0 (by positivity) n1 (Nat.even_iff.2 (by omega)) h.mix
    (by grw [← c.one_le, sq]; simp [le_br, Bd.natCast_eq]; simp [← sq, fro_sq_trace]) (le_trans (by bd_ring) (up_mono ok.mix.2.2.2.1))
    (le_trans (by
      --> ⊢ up (p.mix.bound k) * jn opn (cst c.toDat.1 * (P * cst c.toDat.1)) ≤ up (p.mix.bound k * (k.C * ({ c := 1, t := 0, s := 0, e := p.lam } * k.lC + p.mix.Z)))
      grw [opn_mul, opn_le_fro, opn_le_fro, ← jn_frc, ← h.eq, jn_add, jn_smul, c.C_le, c.lC_le, h.hZ, show un _ ≤ up ⟨1, 0, 0, p.lam⟩ by simp [un_le, dq_qe, abs_of_nonneg]]
      --> ⊢ up (p.mix.bound k) * (up k.C * (up … * up k.lC + up p.mix.Z)) ≤ up (p.mix.bound k * (k.C * ({ c := 1, t := 0, s := 0, e := p.lam } * k.lC + p.mix.Z)))
      bd_ring) (up_mono ok.mix.2.2.2.2))
  have Q0 := rip_self (f := Co.pairs k.L c.jA R χ) (by ket_tac [Co.pairs, pair, kets_loop, kets_prodw h.kets, h.hR, h.hχ])
  --> Q0 : 0 ≤ ((rip 1 k.L) (Co.pairs k.L c.jA R χ)) (Co.pairs k.L c.jA R χ)
  have B1 := beta_nonneg c.sym.C h.pos (TW_nonneg (n := p.n + 4) kW h.pos) h.herm
  --> B1 : 0 ≤ ((beta c.toDat.1) ((TW 1 (p.n + 4) (sand c.jA R (sand' c.jA χ (share (p.n + p.mix.m) p.n)) p.n) (sand c.jA R (sand' c.jA χ (share (p.n + p.mix.m) p.n)) p.n)) P)) P
  have p4 := p3.trans p2; have w0 : 0 ≤ dq p.w0 := by simp [le_du, w0, dq_qe]; /-> p4 : 0 ≤ dq (p.hi k)  ⊢ 0 ≤ 4 / (↑p.n + 1) -/ positivity
  --> p4 : 0 ≤ dq (p.hi k)
  obtain ⟨B0, h3⟩ := ok.window h
  --> B0 : 0 ≤ p.total c P V S R χ L0 L1
  --> h3 : (c.β ((TW 1 (p.n + 4) (sand c.jA R (sand' c.jA χ (share (p.n + p.mix.m) p.n)) p.n) (sand c.jA R (sand' c.jA χ (share (p.n + p.mix.m) p.n)) p.n)) P)) P ≤ dq (p.a ν) ^ p.n * (dq p.w0 * p.total c P V S R χ L0 L1)
  have h4 := ok.ψ0.le; have h5 := ok.ψ.le
  --> h4 : dq (qe (↑k.σ.c) 0 * qe 1.002 0 * qe c1 (c0 * (↑k.L * (ν + 512⁻¹)))) ≤ dq (p.ψ0 * (qe ↑k.n ↑k.N.e * p.lo k ^ 2 * qe 0.999 (0.999 * ((↑p.mix.m + 2) * (ν - 512⁻¹)))))
  --> h5 : dq (p.ψ0 * ↑k.L * qe ↑k.n ↑k.N.e * (qe ↑k.N.c ↑k.N.e * (1 + qe (2 * ↑p.mix.τ) (2 * ↑p.mix.τ) * qe p.ζ 0) ^ 2 + p.hi k ^ 2 * qe (2 * ↑p.mix.τ) (2 * ↑p.mix.τ) * qe p.ζ 0 ^ 2) * p.power k ν * p.w0) ≤ dq p.ψ
  simp only [map_mul, map_add, map_pow, map_one, map_natCast, show dq (qe (2 * p.mix.τ) (2 * p.mix.τ)) = grow (2 * (p.mix.τ : ℝ≥0)) 1 by simp [dq_qe, grow]] at h4 h5
  --> h4 : dq (qe (↑k.σ.c) 0) * dq (qe 1.002 0) * dq (qe c1 (c0 * (↑k.L * (ν + 512⁻¹)))) ≤ dq p.ψ0 * (dq (qe ↑k.n ↑k.N.e) * dq (p.lo k) ^ 2 * dq (qe 0.999 …))
  --> h5 : dq p.ψ0 * ↑k.L * dq (qe ↑k.n ↑k.N.e) * (dq (qe ↑k.N.c ↑k.N.e) * (1 + grow (2 * ↑↑p.mix.τ) 1 * dq (qe p.ζ 0)) ^ 2 + dq (p.hi k) ^ 2 * grow (2 * ↑↑p.mix.τ) 1 * dq (qe p.ζ 0) ^ 2) * dq (p.power k ν) * dq p.w0 ≤ dq p.ψ
  grw [show dq (qe 0.999 _) ≤ grow μ r ^ (p.mix.m + 2) by simp [grow_pow, le_du, dq_qe]; grw [← μ3 (by omega), ← r1]; simp, p1] at h4
  --> h4 : … ≤ dq p.ψ0 * (dq (qe ↑k.n ↑k.N.e) * (c.β P) f.l ^ 2 * grow μ r ^ (p.mix.m + 2))
  grw [← ok.pow_le (i := 2 * p.mix.m + 2 + p.n) (by omega) h.one, ← p2] at h5
  --> h5 : … * (… + (c.β P) f.l ^ 2 * grow (2 * ↑↑p.mix.τ) 1 * dq (qe p.ζ 0) ^ 2) * dq (p.a ν) ^ (2 * p.mix.m + 2 + p.n) * dq p.w0 ≤ dq p.ψ
  grw [n2, h3] at h2
  have h6 : f.σ * (⟨c1, (c0 + c1) * (k.L * r)⟩ * f.u ^ k.L) ≤ _ := le_trans (by
    --> ⊢ f.σ * (… * f.u ^ k.L) ≤ dq (qe (↑k.σ.c) 0) * dq (qe 1.002 0) * dq (qe c1 (c0 * (↑k.L * (ν + 512⁻¹))))
    have : f.σ.c * (μ ^ k.L)⁻¹ ≤ k.σ.c * 1.002 := by grw [le_of_abs_le (un_le.1 f.σ_le).1, ← μ3 L4]; /-> ⊢ ↑(up k.σ).c * 0.999⁻¹ ≤ ↑k.σ.c * 1.002 -/ gcongr <;> norm_num
    simp [le_du, dq_qe, hu, grow_pow, show f.σ.e = 0 from rfl]; grw [← r2, ← this]; constructor <;> linarith only) h4
  --> h6 : f.σ * ({ c := ↑c1, e := (↑c0 + ↑c1) * (↑k.L * r) } * f.u ^ k.L) ≤ dq p.ψ0 * (dq (qe ↑k.n ↑k.N.e) * (c.β P) f.l ^ 2 * grow μ r ^ (p.mix.m + 2))
  grw [rip_eq, ← mul_assoc _ (f.u ^ _), ← mul_assoc, h6, h1, ← h5]
  convert mul_le_mul_of_nonneg_left h2 (show 0 ≤ dq p.ψ0 * k.L * k.L by positivity) using 1 <;> ring

end Pairs

end Gap.Co
end
end

section -- Gap.FnRep
/-! The meaning of a jet of terms (helper5). -/

noncomputable section
namespace Gap.Fn
open Matrix Tr Finset
open scoped Matrix.Norms.L2Operator NNReal InnerProductSpace
set_option maxHeartbeats 100000

variable {ι : Type} [Fintype ι] [DecidableEq ι]

variable (env : ℕ → Tn ι)

def oev : Ox → Tn ι
  | some a => a.eval env
  | none => 0

def jev (x : Jx) : JT ι := fun w =>
  ⟨oev env x.c w, fun g => oev env x.t (g :: w), fun g => sg g • oev env x.s (g.rev :: w), oev env x.e w⟩

def Legs (a : Ox) (n : ℕ) : Prop := ∀ x ∈ a, x.legs = n

structure Rep (x : Jx) (n : ℕ) (T : JT ι) : Prop where
  legs : x.k = n ∧ Legs x.c n ∧ Legs x.t (n + 1) ∧ Legs x.s (n + 1) ∧ Legs x.e n
  eq : ∀ w, w.length = n → jev env x w = T w

abbrev Rep0 (x : Jx) (y : JM ι) := Rep env x 0 fun _ => y

def wsq (w : Bd ℚ) (a : BR) : ℝ := w.c * a.c ^ 2 + w.t * a.t ^ 2 + w.s * a.s ^ 2 + w.e * a.e ^ 2

variable {env} {a b : Ox} {n m : ℕ} {x y : Jx} {S T : JT ι} {z : JM ι}

theorem Legs.add (ha : Legs a n) (hb : Legs b n) : Legs (oadd a b) n := by cases a <;> cases b <;> simp_all [Legs, oadd, Ex.legs]
theorem Legs.mul {j} (ha : Legs a n) (hb : Legs b m) (h : n + m = j := by omega) : Legs (omul a b) j := by
  cases a <;> cases b <;> simp_all [Legs, omul, Ex.legs]
theorem Legs.map {f} (ha : Legs a n) (h : ∀ x : Ex, x.legs = n → Ex.legs (f x) = m := by simp +contextual [Ex.legs]) :
    Legs (a.map f) m := by cases a <;> simp_all [Legs]
@[simp] theorem legs_none : Legs none n := nofun
@[simp] theorem legs_front (a) : (front n a).legs = a.legs := by induction n generalizing a <;> simp [front, Ex.legs, *]
@[simp] theorem legs_sign (a) : (sign n a).legs = a.legs := by unfold sign; /-> ⊢ (if n % 2 = 0 then a else Ex.smul (-1) a).legs = a.legs -/ split <;> rfl

theorem eval_sign (a) : (sign n a).eval env = (-1 : ℝ) ^ n • a.eval env := by
  rw [neg_one_pow_eq_pow_mod_two]; /-> ⊢ Ex.eval env (sign n a) = (-1) ^ (n % 2) • Ex.eval env a -/ rcases n.mod_two_eq_zero_or_one with h | h <;> simp [sign, h, Ex.eval]

theorem eval_front (a g) (u v : Word) : (front u.length a).eval env (g :: (u ++ v)) = a.eval env (u ++ g :: v) := by
  have h (u w : Word) (U : Tn ι) : behind swap0 u.length U (u ++ w) = swap0 (fun v => U (u ++ v)) w := by
    induction u generalizing U <;> simp [behind, *]
  induction u using List.reverseRecOn generalizing a v <;> simp [front, Ex.eval, swap0, *]

theorem oev_add : oev env (oadd a b) = oev env a + oev env b := by cases a <;> cases b <;> simp [oev, oadd, Ex.eval]
theorem oev_mul {u : Word} (ha : Legs a u.length) (v) : oev env (omul a b) (u ++ v) = oev env a u * oev env b v := by
  cases a <;> cases b <;> simp_all [oev, omul, Ex.eval, tmul, Legs]

theorem val_append (c d : Claim) : (c ++ d).val env = c.val env + d.val env := by simp [Claim.val]

theorem ip_words (U V : Tn ι) : ip n U V = ∑ w ∈ words n, ((U w)ᵀ * V w).trace := by
  induction n generalizing U V with
  --> ⊢ ip 0 U V = ∑ w ∈ words 0, ((U w)ᵀ * V w).trace
  | zero => rw [ip, sum_comm]; /-> ⊢ ∑ y, ∑ x, U [] x y * V [] x y = ∑ w ∈ words 0, ((U w)ᵀ * V w).trace -/ simp [trace, mul_apply]
  --> h : ∀ (U V : Tn ι), ip n U V = ∑ w ∈ words n, ((U w)ᵀ * V w).trace
  --> ⊢ ip (n + 1) U V = ∑ w ∈ words (n + 1), ((U w)ᵀ * V w).trace
  | succ n h => simp [ip, h, sum_words_succ]

theorem val_term (ha : Legs a n) (q) : (term q a b).val env = q * ip n (oev env a) (oev env b) := by
  cases a <;> cases b <;> by_cases h : q = 0 <;> simp_all [term, Claim.val, oev, ip_words, Legs]

namespace Rep
variable (hx : Rep env x n S)
include hx

theorem congr (h : ∀ w, w.length = n → S w = T w) : Rep env x n T := ⟨hx.1, fun w hw => (hx.eq w hw).trans (h w hw)⟩

theorem add (hy : Rep env y n T) : Rep env (x + y) n (S + T) := by
  change Rep env ⟨⟨oadd .., oadd .., oadd .., oadd ..⟩, x.k⟩ ..
  refine ⟨by simp [Legs.add, hx.1, hy.1], fun w hw => ?_⟩
  --> w : Word;  hw : List.length w = n
  --> ⊢ jev env { c := oadd x.c y.c, t := oadd x.t y.t, s := oadd x.s y.s, e := oadd x.e y.e, k := x.k } w = (S + T) w
  apply jext <;> simp [jev, oev_add, ← hx.eq w hw, ← hy.eq w hw]

/-- An operation that ignores the ghost. -/
theorem map (f : ℕ → Ex → Ex) (F : ∀ {M : Type} [AddCommGroup M] [Module ℝ M], (Word → M) → Word → M)
    (hl : ∀ i j a, a.legs = n + j → (f i a).legs = m + j)
    (he : ∀ a w, (f 0 a).eval env w = F (a.eval env) w ∧ ∀ g, (f 1 a).eval env (g :: w) = F (fun v => a.eval env (g :: v)) w)
    (hF : ∀ (φ : JM ι →ₗ[ℝ] Mx ι) S U w, w.length = m → (∀ v, v.length = n → φ (S v) = U v) → φ (F S w) = F U w) :
    Rep env (x.map f m) m (F S) := by
  obtain ⟨-, h1, h2, h3, h4⟩ := hx.1
  --> h1 : Legs x.c n;  h2 : Legs x.t (n + 1);  h3 : Legs x.s (n + 1);  h4 : Legs x.e n
  refine ⟨⟨rfl, h1.map (hl 0 0), h2.map (hl 1 1), h3.map (hl 1 1), h4.map (hl 0 0)⟩, fun w hw => ?_⟩
  --> w : Word;  hw : List.length w = m  ⊢ jev env (Jx.map f m x) w = F S w
  have h0 : F (0 : Tn ι) w = 0 := (hF 0 0 0 w hw (by simp)).symm
  have (a : Ox) : oev env (a.map (f 0)) w = F (oev env a) w ∧ ∀ g, oev env (a.map (f 1)) (g :: w) = F (fun v => oev env a (g :: v)) w := by
    cases a <;> simp [oev, he, h0, ← Pi.zero_def]
  have H (φ : JM ι → Mx ι) (h : IsLinearMap ℝ φ := by constructor <;> simp [smul_smul, mul_comm]) :
    φ (F S w) = F (fun v => φ (jev env x v)) w := hF h.mk' _ _ _ hw fun v hv => hx.eq v hv ▸ rfl
  have H' (g) := congrArg (sg g • ·) (H fun z => sg g • z.s g)
  --> H' : ∀ (g : Fin 3), sg g • sg g • (F S w).s g = sg g • F (fun v => sg g • (jev env x v).s g) w
  simp [smul_smul, jev] at H'
  --> H' : ∀ (g : Fin 3), (F S w).s g = sg g • F (fun v => oev env x.s (g.rev :: v)) w
  apply jext <;> simp [Jx.map, jev, this, H J.c, H J.e, fun g => H (·.t g), H']

theorem smul (q : ℚ) : Rep env (q • x) n ((q : ℝ) • S) := by
  have := hx.map (m := n) (fun _ => .smul q) ((q : ℝ) • ·) (by simp [Ex.legs]) (by simp [Ex.eval]) (by simp +contextual)
  --> this : Rep env (Jx.map (fun x => Ex.smul q) n x) n (↑q • S)
  rwa [← hx.1.1] at this ⊢

theorem sub (hy : Rep env y n T) : Rep env (x - y) n (S - T) := (hx.add (hy.smul (-1))).congr (by simp [sub_eq_add_neg])

theorem mul (hy : Rep env y m T) : Rep env (x * y) (n + m) (wmul n S T) := by
  obtain ⟨h0, h1, h2, h3, h4⟩ := hx.1
  --> h0 : x.k = n;  h1 : Legs x.c n;  h2 : Legs x.t (n + 1);  h3 : Legs x.s (n + 1);  h4 : Legs x.e n
  obtain ⟨g0, g1, g2, g3, g4⟩ := hy.1
  --> g0 : y.k = m;  g1 : Legs y.c m;  g2 : Legs y.t (m + 1);  g3 : Legs y.s (m + 1);  g4 : Legs y.e m
  simp only [HMul.hMul, Mul.mul, h0, g0]
  --> ⊢ Rep env { c := omul x.c y.c, t := oadd (Option.map (fun a => sign n (front n a)) (omul x.c y.t)) (omul x.t y.c), s := oadd (Option.map (fun a => sign n (front n a)) (omul x.c y.s)) (omul x.s y.c), e := oadd (oadd (omul x.c y.e) (omul x.e y.c)) (Option.map (fun a => Ex.cap 0 (sign n (front (n + 1) a))) (oadd (omul x.s y.t) (omul x.t y.s))), k := n + m } (n + m) (wmul n S T)
  refine ⟨⟨rfl, h1.mul g1, ((h1.mul g2 rfl).map (by simp [add_assoc])).add (h2.mul g1), ((h1.mul g3 rfl).map (by simp [add_assoc])).add
    (h3.mul g1), ((h1.mul g4).add (h4.mul g1)).add (((h3.mul g2).add (h2.mul g3)).map (n := n + m + 2))⟩, fun w hw => ?_⟩
  --> w : Word;  hw : List.length w = n + m  ⊢ jev env … w = wmul n S T w
  obtain ⟨u, v, rfl, rfl, rfl⟩ := exists_append n m hw
  --> u v : Word;  hx : Rep env x (List.length u) S;  h0 : x.k = List.length u
  --> h1 : Legs x.c (List.length u);  h2 : Legs x.t (List.length u + 1);  h3 : Legs x.s (List.length u + 1)
  --> h4 : Legs x.e (List.length u);  hy : Rep env y (List.length v) T;  g0 : y.k = List.length v
  --> g1 : Legs y.c (List.length v);  g2 : Legs y.t (List.length v + 1);  g3 : Legs y.s (List.length v + 1)
  --> g4 : Legs y.e (List.length v);  hw : List.length (u ++ v) = List.length u + List.length v  ⊢ (long)
  have e1 (a : Ox) (g) : oev env (a.map fun a => sign u.length (front u.length a)) (g :: (u ++ v)) =
      (-1 : ℝ) ^ u.length • oev env a (u ++ g :: v) := by cases a <;> simp [oev, eval_sign, eval_front]
  have e2 (a : Ox) : oev env (a.map fun a => .cap 0 (sign u.length (front (u.length + 1) a))) (u ++ v) =
      ∑ g, sg g • (-1 : ℝ) ^ u.length • oev env a (g :: (u ++ g.rev :: v)) := by
    cases a <;> simp [oev, eval_sign, Ex.eval, behind, cap0]
    --> val✝ : Ex
    --> ⊢ ∑ x, sg x • (-1) ^ List.length u • Ex.eval env (front (List.length u + 1) val✝) (x.rev :: x :: (u ++ v)) = ∑ g, sg g • (-1) ^ List.length u • Ex.eval env val✝ (g :: (u ++ g.rev :: v))
    congr! 3 with g; /-> g : Fin 3;  a✝ : g ∈ univ  ⊢ Ex.eval env (front (List.length u + 1) val✝) (g.rev :: g :: (u ++ v)) = … -/ exact eval_front _ _ (g :: u) _
  have e3 {a} (h : Legs a (u.length + 1)) (b g v) : oev env (omul a b) (g :: (u ++ v)) = _ := oev_mul (u := g :: u) h v
  --> e3 : ∀ {a : Ox}, Legs a (List.length u + 1) → ∀ (b : Ox) (g : Fin 3) (v : List (Fin 3)), oev env (omul a b) (g :: (u ++ v)) = oev env a (g :: u) * oev env b v
  --> ⊢ (long)
  rw [wmul, List.take_left, List.drop_left, ← hx.eq u rfl, ← hy.eq v rfl]
  apply jext <;> simp [jev, oev_add, e1, e2, e3 h2, e3 h3, oev_mul h1, oev_mul h4, smul_comm (sg _) (_ ^ _ : ℝ), Fin.sum_univ_three]
  simp [sg]; abel

theorem der : Rep env x.der n (der ∘ S) := by
  have := hx.smul (-1)
  --> this : Rep env (-1 • x) n (↑(-1) • S)
  refine ⟨⟨hx.1.1, nofun, hx.1.2.2.1, this.1.2.2.2.1, nofun⟩, fun w hw => jext rfl (fun g => ?_) (fun g => ?_) rfl⟩
  --> w : Word;  hw : List.length w = n;  g : Fin 3  ⊢ (jev env x.der w).t g = ((⇑Fn.der ∘ S) w).t g
  · exact congr($(hx.eq w hw).t g)
  --> w : Word;  hw : List.length w = n;  g : Fin 3  ⊢ (jev env x.der w).s g = ((⇑Fn.der ∘ S) w).s g
  · exact congr($(this.eq w hw).s g).trans (by simp)

theorem eps : Rep env x.eps n ((⟨0, 1⟩ : Du) • S) :=
  ⟨⟨hx.1.1, nofun, nofun, nofun, hx.1.2.1⟩, fun w hw => by apply jext <;> simp [← hx.eq w hw, jev, Jx.eps, oev]⟩

theorem mir : Rep env x.mir n (wmir S) := by
  obtain ⟨h0, h1, h2, h3, h4⟩ := hx.1
  --> h0 : x.k = n;  h1 : Legs x.c n;  h2 : Legs x.t (n + 1);  h3 : Legs x.s (n + 1);  h4 : Legs x.e n
  refine ⟨⟨h0, h1.map, h2.map, h3.map, h4.map⟩, fun w hw => ?_⟩
  --> w : Word;  hw : List.length w = n  ⊢ jev env x.mir w = wmir S w
  rw [wmir, ← hx.eq _ (by simpa)]
  --> ⊢ jev env x.mir w = (List.map sg w).prod • (sh (List.length w)) (Fn.mir (jev env x (List.map Fin.rev (List.reverse w))))
  have h (a g) := eval_front (env := env) a g w []
  --> h : ∀ (a : Ex) (g : Fin 3), Ex.eval env (front (List.length w) a) (g :: (w ++ [])) = Ex.eval env a (w ++ [g])
  simp only [List.append_nil] at h
  --> h : ∀ (a : Ex) (g : Fin 3), Ex.eval env (front (List.length w) a) (g :: w) = Ex.eval env a (w ++ [g])
  have (a : Ox) : oev env (a.map .tr) w = ttr (oev env a) w ∧ ∀ g, oev env (a.map fun a => sign w.length (front w.length a.tr)) (g :: w) =
      (-1 : ℝ) ^ w.length • ttr (oev env a) (w ++ [g]) := by cases a <;> simp [oev, eval_sign, h, Ex.eval, ttr]
  apply jext <;> simp [jev, Jx.mir, Jx.map, h0, ← hw, this, ttr, star_mx] <;> intros <;> module

theorem adj : Rep env x.adj n fun w => (w.map sg).prod • sh w.length (star (S (w.reverse.map Fin.rev))) := by
  refine (mir (S := fun w => star (Fn.mir (S w))) ⟨by simp [hx.1], fun w hw => ?_⟩).congr (by simp [wmir])
  --> w : Word;  hw : List.length w = n
  --> ⊢ jev env { c := x.c, t := x.s, s := x.t, e := x.e, k := x.k } w = star (Fn.mir (S w))
  apply jext <;> simp [← hx.eq w hw, jev, smul_smul]

theorem lmul (hy : Rep0 env y z) : Rep env (y * x) n (lmul S z) := by
  have := hy.mul hx; rw [zero_add] at this; /-> this : Rep env (y * x) n (wmul 0 (fun x => z) S) -/ exact this.congr (by simp [wmul, Fn.lmul])

theorem cen {C} (hy : Rep0 env y (cst C)) : Rep env (x * y) n (cen S C) :=
  (hx.mul hy).congr (by simp +contextual [wmul, Fn.cen, List.take_of_length_le])

theorem sq (w) : (x.sq w).val env = wsq w (nf n S) := by
  obtain ⟨-, h1, h2, h3, h4⟩ := hx.1
  --> h1 : Legs x.c n;  h2 : Legs x.t (n + 1);  h3 : Legs x.s (n + 1);  h4 : Legs x.e n
  rw [← (nf_mono fun w h => (congrArg _ (hx.eq w h)).le).antisymm (nf_mono fun w h => (congrArg _ (hx.eq w h)).ge)]
  --> ⊢ Claim.val env (Jx.sq w x) = wsq w (nf n (jev env x))
  simp only [Jx.sq, val_append, val_term h1, val_term h2, val_term h3, val_term h4, ip, wsq, nf, jn_cmp, l2_sq, frw_sq]
  congr 3 <;> simp [ip_words, fro_sq_trace, jev, smul_smul]
  --> ⊢ ∑ x_1, ∑ w ∈ words n, ((oev env x.s (x_1 :: w))ᵀ * oev env x.s (x_1 :: w)).trace = ∑ x_1, ∑ x_2 ∈ words n, ((oev env x.s (x_1.rev :: x_2))ᵀ * oev env x.s (x_1.rev :: x_2)).trace
  exact (sum_flip _).symm

theorem ip (hy : Rep env y n T) (a b) : (x.ip a b y).val env = a * (wip n S T).c + b * (wip n S T).e := by
  obtain ⟨-, h1, h2, h3, h4⟩ := hx.1
  --> h1 : Legs x.c n;  h2 : Legs x.t (n + 1);  h3 : Legs x.s (n + 1);  h4 : Legs x.e n
  rw [show wip n S T = wip n (jev env x) (jev env y) from sum_words_congr fun w h => by rw [hx.eq w h, hy.eq w h]]
  --> ⊢ Claim.val env (Jx.ip a b x y) = ↑a * (wip n (jev env x) (jev env y)).c + ↑b * (wip n (jev env x) (jev env y)).e
  simp only [Jx.ip, val_append, val_term h1, val_term h2, val_term h3, val_term h4, Tr.ip]
  --> ⊢ ((↑a * Tr.ip n (oev env x.c) (oev env y.c) + ↑b * Tr.ip n (oev env x.c) (oev env y.e) + ↑b * Tr.ip n (oev env x.e) (oev env y.c) + ↑b * ∑ s, Tr.ip n (fun w => oev env x.t (s :: w)) fun w => oev env y.t (s :: w)) + ↑b * ∑ s, Tr.ip n (fun w => oev env x.s (s :: w)) fun w => oev env y.s (s :: w)) = …
  simp [ip_words, wip, jev, smul_smul, star_mx, Fin.sum_univ_three, sum_add_distrib]; ring

end Rep

theorem Rep.con (N : Num) (hx : Rep env x 1 S) (hy : Rep env y (n + 1) T) : Rep env (N.con x y) n (con ⟨1, -N.ν⟩ S T) := by
  have h := hx.adj.mul hy
  --> h : Rep env (x.adj * y) (1 + (n + 1)) (wmul 1 (fun w => (List.map sg w).prod • (sh (List.length w)) (star (S (List.map Fin.rev (List.reverse w))))) T)
  have := h.map (m := n) .cap cap0 (by simp +contextual [Ex.legs]; omega) (by simp [Ex.eval, behind])
    (by simp +contextual [cap0, add_comm 1])
  --> this : Rep env (Jx.map Ex.cap n (x.adj * y)) n (cap0 (wmul 1 (fun w => (List.map sg w).prod • (sh (List.length w)) (star (S (List.map Fin.rev (List.reverse w))))) T))
  rw [show Jx.map .cap n _ = (x.adj * y).cap by rw [Jx.cap, h.1.1]; congr; omega] at this
  --> this : Rep env (x.adj * y).cap n …
  refine (this.sub (this.eps.smul _)).congr fun w _ => ?_
  --> w : Word;  x✝ : List.length w = n
  --> ⊢ (cap0 (wmul 1 (fun w => (List.map sg w).prod • (sh (List.length w)) (star (S (List.map Fin.rev (List.reverse w))))) T) - ↑N.ν • { c := 0, e := 1 } • cap0 (wmul 1 (fun w => (List.map sg w).prod • (sh (List.length w)) (star (S (List.map Fin.rev (List.reverse w))))) T)) w = Fn.con { c := 1, e := -↑N.ν } S T w
  have (z : JM ι) : z - (N.ν : ℝ) • (⟨0, 1⟩ : Du) • z = (⟨1, -N.ν⟩ : Du) • z := by apply jext <;> simp [sub_eq_add_neg]
  simp [this, Fn.con, cap0, wmul, smul_smul]

theorem Rep.bnd (hx : Rep env x 2 S) : Rep env (x.swap - (4 / 5 : ℚ) • x.cap.cup) 2 (bnd S - (1 / 5 : ℝ) • S) := by
  have h1 := hx.map (m := 2) .swap swap0 (by simp [Ex.legs]) (by simp [Ex.eval, behind]) fun | _, _, _, [_, _], _, h => h _ rfl
  --> h1 : Rep env (Jx.map Ex.swap 2 x) 2 (swap0 S)
  have h2 := hx.map (m := 0) .cap cap0 (by simp +contextual [Ex.legs]) (by simp [Ex.eval, behind]) (by simp +contextual [cap0])
  --> h2 : Rep env (Jx.map Ex.cap 0 x) 0 (cap0 S)
  have h3 := h2.map (m := 2) .cup cup0 (by simp +contextual [Ex.legs, add_comm]) (by simp [Ex.eval, behind])
    fun | _, _, _, [_, _], _, h => by simp only [cup0, map_smul, h [] rfl]
  --> h3 : Rep env (Jx.map Ex.cup 2 (Jx.map Ex.cap 0 x)) 2 (cup0 (cap0 S))
  rw [Jx.swap, Jx.cup, Jx.cap, hx.1.1]
  --> ⊢ Rep env (Jx.map Ex.swap 2 x - (4 / 5) • Jx.map Ex.cup ((Jx.map Ex.cap (2 - 2) x).k + 2) (Jx.map Ex.cap (2 - 2) x)) 2 (Fn.bnd S - (1 / 5) • S)
  exact (h1.sub (h3.smul _)).congr (by simp [Fn.bnd])

end Gap.Fn
end
end

section -- Gap.FnCalc
/-! Explicit terms with error bars, and the claims that bound them (helper5; docs/dense.md). -/

namespace Gap.Fn
open Tr

/-- Short names for jets of terms, all in left form.  The number of legs is imposed from above. -/
inductive Te
  | zero | base (i : ℕ) | add (a b : Te) | smul (q : ℚ) (a : Te) | lmul (x a : Te) | con (s a : Te) | der (a : Te)
  | left (a x : Te) | only (c t s e : Bool) (a : Te)
  deriving DecidableEq

/-- `kets` are the bases from 8 on. -/
structure Tab extends Num where
  kets : List Jx

def Jx.zero (n : ℕ) : Jx := ⟨⟨none, none, none, none⟩, n⟩
abbrev Jx.Wf (x : Jx) (n : ℕ) : Prop :=
  x.k = n ∧ (∀ a ∈ x.c, a.legs = n) ∧ (∀ a ∈ x.t, a.legs = n + 1) ∧ (∀ a ∈ x.s, a.legs = n + 1) ∧ ∀ a ∈ x.e, a.legs = n

def Tab.get (t : Tab) (i : ℕ) : Jx := (jC :: jL :: jA :: jXL :: jl :: jp :: jd :: t.jR * jCi :: t.kets).getD i jC

def Tab.jx (t : Tab) : Te → ℕ → Jx
  | .zero, n => .zero n
  | .base i, n => if (t.get i).Wf n then t.get i else .zero n
  | .add a b, n => t.jx a n + t.jx b n
  | .smul q a, n => q • t.jx a n
  | .lmul x a, n => t.jx x 0 * t.jx a n
  | .con s a, n => t.con (t.jx s 1) (t.jx a (n + 1))
  | .left a x, n => (t.jx a n).adj * t.jx x 0
  | .der a, n => (t.jx a n).der
  | .only c t' s e a, n => let x := t.jx a n; ⟨⟨cond c x.c none, cond t' x.t none, cond s x.s none, cond e x.e none⟩, n⟩

namespace Te

def C := base 0
def L := base 1
def A := base 2
def X := base 3
def l := base 4
def p := base 5
def d := base 6
def R := base 7

def sub (a b : Te) : Te := if b = zero then a else if a = b then zero else a.add (b.smul (-1))
def tw (a b x : Te) : Te := a.con (x.lmul b)
def E := tw A A
def X' (w : ℚ) := X.add (A.der.smul (w / 2))
def sk (w : ℚ) (x : Te) : Te := ((tw A (X' w) x).sub (tw (X' w) A x)).add (x.der.E.smul w)

end Te

/-- `1`, and the Frobenius norm of `x C`. -/
inductive Atom
  | one | fro (n : ℕ) (x : Te)
  deriving DecidableEq

inductive Lf
  | zero | atom (a : Atom) | add (f g : Lf) | smul (c : BQ) (f : Lf)

/-- A sum of pairings, with a radius that is quadratic in the atoms.  `wide` multiplies only the radius. -/
inductive Sc
  | add (s t : Sc) | smul (c e : ℚ) (s : Sc) | wide (z : BQ) (s : Sc) | ip (n : ℕ) (x y : Te) | err (f g : Lf)

instance Lf.instAdd : Add Lf := ⟨.add⟩
instance Lf.instSMul : SMul BQ Lf := ⟨.smul⟩
instance Sc.instAdd : Add Sc := ⟨.add⟩

def Te.fro (x : Te) (n : ℕ) : Lf := if x = .zero then .zero else .atom (.fro n x)

/-- The last component of `(c + e ε)` times the midpoint. -/
def Sc.terms (t : Tab) (c e : ℚ) : Sc → Claim
  | add s s' => s.terms t c e ++ s'.terms t c e
  | smul c' e' s => s.terms t (c * c') (c * e' + e * c')
  | wide _ s => s.terms t c e
  | ip n x y => (t.jx y n * jC).mir.ip e c (t.jx x n * jC)
  | err .. => []

/-- An atom, its typical size, and the weights of its squared components. -/
structure Row where
  (a : Atom) (r w : BQ)

def Jx.sqs (x : Jx) (w : BQ) (α : ℚ := 1) : Claim := x.sq (w.map (α ^ 2 * ·.1))

/-- `stair x 0` is the upper triangle of `x`, if the listed variables project on shells, the deepest first. -/
def stair (x T : Jx) : List ℕ → Jx
  | [] => .zero 0
  | i :: l => let D := Jx.const (.var i 0); D.adj * (T + (1 / 2 : ℚ) • (x * D)) + stair x (T + x * D) l

def total (l : List ℕ) : Jx := l.foldr (fun i x => .const (.var i 0) + x) (.zero 0)

def Num.zero (n : Num) (shells : List ℕ) : Claim :=
  [jC * jCi - .const .one, jC - jC.mir, jM - jM.mir, jX + jX.mir, jl - jl.adj, (jd - jd.adj) * jC,
    total shells - .const .one, (jp - stair (n.jres jl) (.zero 0) shells) * jC].flatMap (·.sqs ⟨1, 1, 1, 1⟩)

/-- The mirror image is cheaper to evaluate. -/
def Te.flips : Te → Bool | lmul x y => x = d ∧ y = R | _ => false

def Tab.row (t : Tab) (r : Row) : Claim := match r.a with
  | .one => atMost r.w.c []
  | .fro n x => (cond x.flips Jx.mir id (t.jx x n * jC)).sqs r.w

def Tab.rows (t : Tab) (T : List Row) : Claim := T.flatMap t.row

def Lf.ev {R : Type} [CommSemiring R] (h : BQ → R) (v : Atom → R) : Lf → R
  | zero => 0
  | atom a => v a
  | add f g => f.ev h v + g.ev h v
  | smul c f => h c * f.ev h v

def Lf.grad (c : BQ) (l : List (Atom × BQ)) : Lf → List (Atom × BQ)
  | zero => l
  | atom a => (a, c) :: l
  | add f g => f.grad c (g.grad c l)
  | smul d f => f.grad (c * d) l

def Sc.grad (r : Atom → BQ) (c : BQ) (l : List (Atom × BQ)) : Sc → List (Atom × BQ)
  | add s t => s.grad r c (t.grad r c l)
  | smul a b s => s.grad r (c * ⟨a.nnabs, 0, 0, b.nnabs⟩) l
  | wide z s => s.grad r (c * z) l
  | ip .. => l
  | err f g => f.grad (c * fl (g.ev id r)) (g.grad (fl (c * f.ev id r)) l)

def Atom.idx (T : List Row) (a : Atom) : ℕ := T.findIdx (·.a = a)
def Atom.row (T : List Row) (a : Atom) : Row := T.getD (a.idx T) ⟨a, ⟨1, 1, 1, 1⟩, 0⟩

abbrev Row.Covers (r : Row) (g : BQ) : Prop :=
  ∀ x ∈ [(g.e, r.r.c, r.w.c), (g.s, r.r.t, r.w.t), (g.t, r.r.s, r.w.s), (g.c, r.r.e, r.w.e)], 0 < x.2.1 ∧ x.1 ≤ 2 * x.2.1 * x.2.2

/-- By the Schur test, the rows dominate the last component of `c` times the radius. -/
abbrev Schur (T : List Row) (c : BQ) (s : Sc) : Prop :=
  let l := s.grad (fun a => (a.row T).r) c []
  (∀ g ∈ l, g.1.idx T < T.length) ∧ ∀ i : Fin T.length, T[i].Covers ((l.filter (·.1.idx T = i.1)).map (·.2)).sum

/-- A term, and a bound on the Frobenius norm of its error times `C`. -/
structure Ap where
  (x : Te) (e : Lf)

/-- An insertion with `n` legs, and its mirror image. -/
structure Ins where
  (n : ℕ) (x x' : Te)

def Ins.mir (U : Ins) : Ins := ⟨U.n, U.x', U.x⟩
def Ins.R : Ins := ⟨2, .R, .R⟩

/-- Arbitrary choices.  They trade the radius against the cost of the claims. -/
structure Plan (k : Cs) where
  /-- A cheap substitute for the first term, when it is paired with the second. -/
  alt : ℕ → Te → Te → Te
  /-- A guess at `(1 - E)⁻¹` of a term. -/
  pad : Te → Te
  /-- What to add to `l` in front of an insertion that is contracted to so many legs. -/
  start : ℕ → Te → Te
  /-- Whether to measure `d` times the insertion.  For `p`: whether to measure the left half of `sk p`. -/
  fine : Te → Bool

open Cs (ζ)

def Ap.norm (a : Ap) (n : ℕ) : Lf := a.x.fro n + a.e
def Ap.blur (a : Ap) (z : BQ) (n : ℕ) : Ap := ⟨a.x, z • a.e + excess z • a.x.fro n⟩
def Te.pad (z : Te) : Ap := ⟨z, excess ζ • z.fro 0⟩
def Ap.rest (b : Ap) (z : Te) : Ap := ⟨(b.x.sub z).add z.E, b.e + z.pad.e⟩

def Te.ka (x : Te) : Lf := (L.lmul x).fro 0

namespace Plan
variable {k : Cs} (P : Plan k) (U V : Ins) (a b : Ap) (x : Te) (w : ℚ)

variable (k) in def _root_.Gap.Fn.Cs.dual : Lf := a.x.ka + sc k.κ • a.e

def pair (n : ℕ) : Sc :=
  let x := P.alt n a.x b.x; let y := P.alt n b.x a.x
  .ip n a.x y + .ip n (b.x.sub y) x + .err ((a.x.sub x).fro n) ((b.x.sub y).fro n) + .err a.e (b.norm n) + .err (a.x.fro n) b.e

def env (s : Te) (n : ℕ) : Ap :=
  let e (d : Te) (z : BQ) := (if d = s then .zero else ((d.sub s).lmul x).fro n) + z • x.fro n
  ⟨(Te.l.add s).lmul x, if P.fine x then e .d k.dO else e .zero (k.dO + k.rd)⟩

variable (k) in def _root_.Gap.Fn.Cs.cons (i : ℕ) : Ap := ⟨Te.A.con^[i] a.x, k.con ^ i • a.e⟩
def lev (j : ℕ) : Ap := (k.cons (P.env U.x (P.start j U.x) U.n) (U.n - j)).blur (ζ ^ (U.n - j)) j
def bare : Te := Te.A.con^[U.n] ((Te.l.add .zero).lmul U.x)
def trace : Lf := let r := a.rest (P.pad a.x); k.Zn • (fl k.lF • (Te.C.lmul r.x).fro 0 + fl k.dF • r.x.fro 0 + fl k.lB • r.e)
variable (k) in def _root_.Gap.Fn.Cs.fin (z : BQ) : Lf := (z * (k.L * k.T * k.Ci)) • U.x.fro U.n
def mean : Lf := ζ ^ U.n • P.trace ⟨bare U, .zero⟩ + (k.Zn * fl k.dF) • (P.lev U.mir 0).norm 0 + k.fin U 1
def hat : Ap := ⟨(P.lev U 0).x, (P.lev U 0).e + (k.lB • P.mean U + k.fin U (k.lO * k.C))⟩
def green (g : Lf) (z : Te) : Sc := P.pair a z.pad 0 + .err g (k.dual (b.rest z))

def far : Sc :=
  let z := P.pad b.x
  P.pair a z.pad 0 + P.green (b.rest z) a ((ζ * k.gD) • k.dual (b.rest z)) (P.pad a.x)

def side : ℕ → Sc
  | 0 => P.far ((P.hat U).blur k.Z 0) (P.hat V.mir)
  | j + 1 => side j + P.pair ((P.lev U (j + 1)).blur (k.Z * (ζ * Cs.U) ^ (j + 1)) (j + 1)) (P.lev V.mir (j + 1)) (j + 1)

/-- The product of the means of two insertions, divided by `L`. -/
def prod : Sc := .err (k.σ • P.mean U) (P.mean V)
variable (k) in def _root_.Gap.Fn.Cs.ends : Sc := .err (k.fin U (k.σ * fl k.Ci)) (V.x.fro V.n)
/-- Their connected correlation. -/
def corr : Sc := P.side U V U.n + P.side V U (V.n - 1) + (k.ends U V + k.ends V U + (P.prod U V).wide 7)

variable (k) in def _root_.Gap.Fn.Cs.left : Lf :=
  let f (a x : Te) := (Te.L.lmul (a.left x)).fro 1
  (sc (7 / 4) * Cs.U * (k.X + sc (w / 2).nnabs * ⟨0, k.b, 0, 0⟩)) • f .A x + (sc (7 / 4) * Cs.U * k.A) • (f (.X' w) x + sc w.nnabs • f .A x.der)

def skew : Lf := bif P.fine .p then k.left .p w else (sc k.κ * k.sk (w / 2).nnabs) • Te.p.fro 0

def shift : Lf := P.trace ⟨.p, .zero⟩ + (k.Zn * k.dF * fl k.lB * k.cD) • Te.p.ka

def overlap : Sc :=
  let z := k.cons (P.env .R (P.start 0 .R) 2) 2
  let g := k.gD • Te.p.ka
  .ip 0 (bare .R) .l + Sc.smul 2 0 (.ip 0 .p (Te.l.sk w) +
    (P.green (.blur ⟨.p, k.lC • P.shift⟩ ζ 0) ⟨(bare .R).add z.x, z.e⟩ g ((P.pad z.x).smul 2) +
    .err g (P.skew w + (sc k.κ * k.sl) • P.shift)))

/-- The mean of the residual, if the first component of the midpoint is within `o` of zero. -/
def ray (o : ℚ≥0) : Sc := (P.overlap w).wide (k.Z * ζ ^ 2) + .err ((⟨0, 0, 0, (k.Z * ζ ^ 2).e * o⟩ : BQ) • .atom .one + k.fin .R k.σ) (.atom .one)

end Plan
end Gap.Fn
end

section -- Gap.FnSchur
/-! The meaning of FnCalc, and the Schur test (helper5). -/

noncomputable section
namespace Gap.Fn
open Matrix Tr Finset
open scoped Matrix.Norms.L2Operator NNReal InnerProductSpace
set_option maxHeartbeats 100000

variable {ι : Type} [Fintype ι] [DecidableEq ι]

@[simps] def lastBd : BR →+ ℝ := ⟨⟨(·.e), rfl⟩, fun _ _ => rfl⟩

theorem amgm (c a b r s : BR) (x y : BR) (ha : a.map (· ^ 2) ≤ ⟨r.c * x.c, r.t * x.t, r.s * x.s, r.e * x.e⟩)
    (hb : b.map (· ^ 2) ≤ ⟨s.c * y.c, s.t * y.t, s.s * y.s, s.e * y.e⟩) :
    2 * lastBd (c * a * fl b) ≤ lastBd (c * fl s * x) + lastBd (fl (c * r) * y) := by
  have {a b r s x y : ℝ≥0} (c : ℝ≥0) (ha : a ^ 2 ≤ r * x) (hb : b ^ 2 ≤ s * y) : (c * (2 * (a * b)) : ℝ) ≤ c * (s * x + r * y) := by
    norm_cast; gcongr
    --> ⊢ 2 * (a * b) ≤ s * x + r * y
    exact two_mul_le_add_of_sq_le_mul (by simp) (by simp) (by grw [mul_pow, ha, hb]; /-> ⊢ r * x * (s * y) ≤ s * x * (r * y) -/ exact le_of_eq (by ring))
  obtain ⟨a0, a1, a2, a3⟩ := Bd.le_def.1 ha; obtain ⟨b0, b1, b2, b3⟩ := Bd.le_def.1 hb
  --> a0 : (Bd.map (fun x => x ^ 2) a).c ≤ { c := r.c * x.c, t := r.t * x.t, s := r.s * x.s, e := r.e * x.e }.c
  --> a1 : (Bd.map (fun x => x ^ 2) a).t ≤ { c := r.c * x.c, t := r.t * x.t, s := r.s * x.s, e := r.e * x.e }.t
  --> a2 : (Bd.map (fun x => x ^ 2) a).s ≤ { c := r.c * x.c, t := r.t * x.t, s := r.s * x.s, e := r.e * x.e }.s
  --> a3 : (Bd.map (fun x => x ^ 2) a).e ≤ { c := r.c * x.c, t := r.t * x.t, s := r.s * x.s, e := r.e * x.e }.e
  --> b0 : (Bd.map (fun x => x ^ 2) b).c ≤ { c := s.c * y.c, t := s.t * y.t, s := s.s * y.s, e := s.e * y.e }.c
  --> b1 : (Bd.map (fun x => x ^ 2) b).t ≤ { c := s.c * y.c, t := s.t * y.t, s := s.s * y.s, e := s.e * y.e }.t
  --> b2 : (Bd.map (fun x => x ^ 2) b).s ≤ { c := s.c * y.c, t := s.t * y.t, s := s.s * y.s, e := s.e * y.e }.s
  --> b3 : (Bd.map (fun x => x ^ 2) b).e ≤ { c := s.c * y.c, t := s.t * y.t, s := s.s * y.s, e := s.e * y.e }.e
  simp
  linear_combination this c.e a0 b0 + this c.c a3 b0 + this c.c a0 b3 + this c.c a1 b1 + this c.c a2 b2 + this c.s a1 b0 +
    this c.s a0 b2 + this c.t a2 b0 + this c.t a0 b1

/-- `a ^ 2 ≤ r * x`, in a form that is linear. -/
def Lor (a r x : BR) : Prop := ∀ s t, sc (2 * s * t) * a ≤ sc (s ^ 2) * r + sc (t ^ 2) * x

theorem lor_iff {a r x} : Lor a r x ↔ a.map (· ^ 2) ≤ ⟨r.c * x.c, r.t * x.t, r.s * x.s, r.e * x.e⟩ := by
  suffices ∀ a r x : ℝ≥0, (∀ s t, 2 * s * t * a ≤ s ^ 2 * r + t ^ 2 * x) ↔ a ^ 2 ≤ r * x by simp [Lor, Bd.le_def, forall_and, this, -map_mul, -map_pow]
  refine fun a r x => ⟨fun h => ?_, fun h s t => ?_⟩
  --> a r x : ℝ≥0;  h : ∀ (s t : ℝ≥0), 2 * s * t * a ≤ s ^ 2 * r + t ^ 2 * x  ⊢ a ^ 2 ≤ r * x
  · simp only [← NNReal.coe_le_coe] at h ⊢; push_cast at h ⊢
    --> h : ∀ (s t : ℝ≥0), 2 * ↑s * ↑t * ↑a ≤ ↑s ^ 2 * ↑r + ↑t ^ 2 * ↑x  ⊢ ↑a ^ 2 ≤ ↑r * ↑x
    have := discrim_le_zero (a := (r : ℝ)) (b := 2 * a) (c := x) fun s => by have := h ‖s‖₊ 1; simp at this; /-> s : ℝ;  this : 2 * |s| * ↑a ≤ s ^ 2 * ↑r + ↑x  ⊢ 0 ≤ ↑r * (s * s) + 2 * ↑a * s + ↑x -/ nlinarith [neg_abs_le s, a.coe_nonneg]
    --> this : discrim (↑r) (2 * ↑a) ↑x ≤ 0
    rw [discrim] at this; /-> this : (2 * ↑a) ^ 2 - 4 * ↑r * ↑x ≤ 0 -/ linarith
  --> a r x : ℝ≥0;  h : a ^ 2 ≤ r * x;  s t : ℝ≥0  ⊢ 2 * s * t * a ≤ s ^ 2 * r + t ^ 2 * x
  · rw [mul_assoc, mul_assoc]; /-> ⊢ 2 * (s * (t * a)) ≤ s ^ 2 * r + t ^ 2 * x -/ exact two_mul_le_add_of_sq_le_mul (by simp) (by simp) (by grw [mul_pow, mul_pow, h]; /-> ⊢ s ^ 2 * (t ^ 2 * (r * x)) ≤ s ^ 2 * r * (t ^ 2 * x) -/ exact le_of_eq (by ring))

variable {env : ℕ → Tn ι} {k : Cs} {t : Tab} {n : ℕ} {x y : Te} {S T : JT ι} {z : JM ι}

theorem Rep.to0 {x} (h : Rep env x 0 S) (e : S [] = z) : Rep0 env x z := h.congr fun | [], _ => e

abbrev Is (env : ℕ → Tn ι) (t : Tab) (x n S) := Rep env (t.jx x n) n S
abbrev Is0 (env : ℕ → Tn ι) (t x z) := Is env t x 0 fun _ => z

theorem is_zero : Is env t .zero n 0 := ⟨by simp [Tab.jx, Jx.zero], fun _ _ => jext rfl (fun _ => rfl) (fun _ => smul_zero _) rfl⟩
theorem is_base {i} (h : Rep env (t.get i) n S) : Is env t (.base i) n S := by rwa [Is, Tab.jx, if_pos]; /-> ⊢ (t.get i).Wf n -/ exact h.1

theorem is_any (env : ℕ → Tn ι) (t x n) : Is env t x n (jev env (t.jx x n)) := by
  refine ⟨?_, by simp⟩
  --> ⊢ (t.jx x n).k = n ∧ Legs (t.jx x n).c n ∧ Legs (t.jx x n).t (n + 1) ∧ Legs (t.jx x n).s (n + 1) ∧ Legs (t.jx x n).e n
  match x with
  --> ⊢ (t.jx Te.zero n).k = n ∧ Legs (t.jx Te.zero n).c n ∧ Legs (t.jx Te.zero n).t (n + 1) ∧ Legs (t.jx Te.zero n).s (n + 1) ∧ Legs (t.jx Te.zero n).e n
  | .zero => exact (is_zero (env := env)).1
  --> i : ℕ
  --> ⊢ (t.jx (Te.base i) n).k = n ∧ Legs (t.jx (Te.base i) n).c n ∧ Legs (t.jx (Te.base i) n).t (n + 1) ∧ Legs (t.jx (Te.base i) n).s (n + 1) ∧ Legs (t.jx (Te.base i) n).e n
  | .base i => rw [Tab.jx]; split; /-> h✝ : (t.get i).Wf n  ⊢ (t.get i).k = n ∧ Legs (t.get i).c n ∧ Legs (t.get i).t (n + 1) ∧ Legs (t.get i).s (n + 1) ∧ Legs (t.get i).e n -/ exacts [‹_›, by simp [Jx.zero]]
  --> a b : Te
  --> ⊢ (t.jx (a.add b) n).k = n ∧ Legs (t.jx (a.add b) n).c n ∧ Legs (t.jx (a.add b) n).t (n + 1) ∧ Legs (t.jx (a.add b) n).s (n + 1) ∧ Legs (t.jx (a.add b) n).e n
  | .add a b => exact ((is_any env t a n).add (is_any env t b n)).1
  --> q : ℚ;  a : Te
  --> ⊢ (t.jx (Te.smul q a) n).k = n ∧ Legs (t.jx (Te.smul q a) n).c n ∧ Legs (t.jx (Te.smul q a) n).t (n + 1) ∧ Legs (t.jx (Te.smul q a) n).s (n + 1) ∧ Legs (t.jx (Te.smul q a) n).e n
  | .smul q a => exact ((is_any env t a n).smul q).1
  --> a b : Te
  --> ⊢ (t.jx (a.lmul b) n).k = n ∧ Legs (t.jx (a.lmul b) n).c n ∧ Legs (t.jx (a.lmul b) n).t (n + 1) ∧ Legs (t.jx (a.lmul b) n).s (n + 1) ∧ Legs (t.jx (a.lmul b) n).e n
  | .lmul a b => exact ((is_any env t b n).lmul ((is_any env t a 0).to0 rfl)).1
  --> a b : Te
  --> ⊢ (t.jx (a.con b) n).k = n ∧ Legs (t.jx (a.con b) n).c n ∧ Legs (t.jx (a.con b) n).t (n + 1) ∧ Legs (t.jx (a.con b) n).s (n + 1) ∧ Legs (t.jx (a.con b) n).e n
  | .con a b => exact ((is_any env t a 1).con _ (is_any env t b _)).1
  --> a b : Te
  --> ⊢ (t.jx (a.left b) n).k = n ∧ Legs (t.jx (a.left b) n).c n ∧ Legs (t.jx (a.left b) n).t (n + 1) ∧ Legs (t.jx (a.left b) n).s (n + 1) ∧ Legs (t.jx (a.left b) n).e n
  | .left a b => exact ((is_any env t a n).adj.mul (is_any env t b 0)).1
  --> a : Te
  --> ⊢ (t.jx a.der n).k = n ∧ Legs (t.jx a.der n).c n ∧ Legs (t.jx a.der n).t (n + 1) ∧ Legs (t.jx a.der n).s (n + 1) ∧ Legs (t.jx a.der n).e n
  | .der a => exact (is_any env t a n).der.1
  | .only _ _ _ _ a =>
    --> c✝ t✝ s✝ e✝ : Bool;  a : Te
    --> ⊢ (t.jx (Te.only c✝ t✝ s✝ e✝ a) n).k = n ∧ Legs (t.jx (Te.only c✝ t✝ s✝ e✝ a) n).c n ∧ Legs (t.jx (Te.only c✝ t✝ s✝ e✝ a) n).t (n + 1) ∧ Legs (t.jx (Te.only c✝ t✝ s✝ e✝ a) n).s (n + 1) ∧ Legs (t.jx (Te.only c✝ t✝ s✝ e✝ a) n).e n
    have {x n} (b) (h : Legs x n) : Legs (cond b x none) n := by cases b; /-> ⊢ Legs (bif false then x else none) n -/ exacts [nofun, h]
    have ⟨_, a, b, c, d⟩ := (is_any env t a n).1
    --> left✝ : (t.jx a✝ n).k = n;  a : Legs (t.jx a✝ n).c n;  b : Legs (t.jx a✝ n).t (n + 1)
    --> c : Legs (t.jx a✝ n).s (n + 1);  d : Legs (t.jx a✝ n).e n
    --> ⊢ (t.jx (Te.only c✝ t✝ s✝ e✝ a✝) n).k = n ∧ Legs (t.jx (Te.only c✝ t✝ s✝ e✝ a✝) n).c n ∧ Legs (t.jx (Te.only c✝ t✝ s✝ e✝ a✝) n).t (n + 1) ∧ Legs (t.jx (Te.only c✝ t✝ s✝ e✝ a✝) n).s (n + 1) ∧ Legs (t.jx (Te.only c✝ t✝ s✝ e✝ a✝) n).e n
    exact ⟨rfl, this _ a, this _ b, this _ c, this _ d⟩

theorem is_sub (hx : Is env t x n S) (hy : Is env t y n T) : Is env t (x.sub y) n (S - T) := by
  unfold Te.sub; split_ifs <;> subst_vars
  --> hy : Is env t Te.zero n T  ⊢ Is env t x n (S - T)
  · exact hx.congr fun w h => by simp [← hy.eq w h, is_zero.eq w h]
  --> h✝ : ¬y = Te.zero;  hx : Is env t y n S  ⊢ Is env t Te.zero n (S - T)
  · exact is_zero.congr fun w h => by simp [← hy.eq w h, hx.eq w h]
  --> h✝¹ : ¬y = Te.zero;  h✝ : ¬x = y  ⊢ Is env t (x.add (Te.smul (-1) y)) n (S - T)
  · exact hx.sub hy

theorem is_tw {a b} (ha : Is env t a 1 S) (hb : Is env t b 1 T) (h : Is0 env t x z) : Is0 env t (a.tw b x) (TW ⟨1, -t.ν⟩ 1 S T z) :=
  (ha.con _ (hb.lmul h)).to0 (TW_one ..).symm

theorem is_X' (hA : Is env t .A 1 S) (hX : Is env t .X 1 T) : Is env t (.X' t.w) 1 (T + (t.w / 2 : ℝ) • (der ∘ S)) :=
  (hX.add (hA.der.smul _)).congr (by simp)

theorem is_sk (hA : Is env t .A 1 S) (hX : Is env t .X 1 T) (h : Is0 env t x z) : Is0 env t (x.sk t.w) (skew ⟨1, -t.ν⟩ S T t.w z) :=
  ((is_sub (is_tw hA (is_X' hA hX) h) (is_tw (is_X' hA hX) hA h)).add ((is_tw (x := x.der) hA hA (h.der.to0 rfl)).smul _)).to0 (skew_eq ..).symm

structure Sem (k : Cs) (t : Tab) (env : ℕ → Tn ι) extends Ctx k ι where
  f : toCtx.Fix
  dat_eq : toDat = dat env
  ν_eq : t.ν = ν
  hC : Is0 env t .C (cst C)
  hL : Is0 env t .L (cst L)
  hA : Is env t .A 1 toDat.jA
  hX : Is env t .X 1 toDat.jX
  hl : Is0 env t .l lt
  hp : Is0 env t .p p
  hd : Is0 env t .d d
  hR : Is env t .R 2 (resid toDat.jA toDat.jX t.e t.w)
  sl_le : jn (frc C) (skew toCtx.u toDat.jA toDat.jX t.w lt) ≤ up k.sl
  val_atMost : ∀ b c, (atMost b c).val env = b - c.val env

namespace Sem
variable (c : Sem k t env)

def norm : Atom → BR
  | .one => 1
  | .fro n x => nf n (cen (jev env (t.jx x n)) c.C)

def lin (f : Lf) : BR := f.ev up c.norm

def mid : Sc → Du
  | .add s t => mid s + mid t
  | .smul a b s => ⟨a, b⟩ * mid s
  | .wide _ s => mid s
  | .ip n x y => wbeta n (jev env (t.jx x n)) (jev env (t.jx y n)) c.C
  | .err .. => 0

def rad : Sc → BR
  | .add s t => rad s + rad t
  | .smul a b s => up ⟨a.nnabs, 0, 0, b.nnabs⟩ * rad s
  | .wide z s => up z * rad s
  | .ip .. => 0
  | .err f g => c.lin f * fl (c.lin g)

theorem u_eq : ⟨1, -t.ν⟩ = c.u := by rw [c.ν_eq]

theorem val_terms (s : Sc) (a b) : (s.terms t a b).val env = (⟨a, b⟩ * c.mid s).e := by
  induction s generalizing a b with
  --> n : ℕ;  x y : Te
  --> ⊢ Claim.val env (Sc.terms t a b (Sc.ip n x y)) = ({ c := ↑a, e := ↑b } * c.mid (Sc.ip n x y)).e
  | ip n x y => exact (((is_any env t y n).cen c.hC).mir.ip ((is_any env t x n).cen c.hC) b a).trans (add_comm ..)
  --> f✝ g✝ : Lf
  --> ⊢ Claim.val env (Sc.terms t a b (Sc.err f✝ g✝)) = ({ c := ↑a, e := ↑b } * c.mid (Sc.err f✝ g✝)).e
  | err => simp [Sc.terms, mid, Claim.val]
  | _ => simp [Sc.terms, mid, val_append, *] <;> ring

theorem le_row (r : Row) : wsq (r.w.map (·.1)) (c.norm r.a) ≤ (t.row r).val env := by
  obtain ⟨_ | ⟨n, x⟩, r, w⟩ := r
  --> r w : BQ
  --> ⊢ wsq (Bd.map (fun x => ↑x) { a := Atom.one, r := r, w := w }.w) (c.norm { a := Atom.one, r := r, w := w }.a) ≤ Claim.val env (t.row { a := Atom.one, r := r, w := w })
  · exact (c.val_atMost ..).ge.trans' (by simp [wsq, norm, Claim.val])
  --> r w : BQ;  n : ℕ;  x : Te
  --> ⊢ wsq (Bd.map (fun x => ↑x) { a := Atom.fro n x, r := r, w := w }.w) (c.norm { a := Atom.fro n x, r := r, w := w }.a) ≤ Claim.val env (t.row { a := Atom.fro n x, r := r, w := w })
  have h := (is_any env t x n).cen c.hC
  --> h : Rep env (t.jx x n * t.jx Te.C 0) n (cen (jev env (t.jx x n)) c.C)
  have e (T : JT ι) : nf n (wmir T) = nf n T := (nf_wmir ..).antisymm (by simpa using nf_wmir n (wmir T))
  simp only [Tab.row]; cases x.flips
  --> ⊢ wsq (Bd.map (fun x => ↑x) w) (c.norm (Atom.fro n x)) ≤ Claim.val env (((bif false then Jx.mir else id) (t.jx x n * jC)).sqs w)
  exacts [(h.sq _).ge.trans' (by simp [norm]), (h.mir.sq _).ge.trans' (by simp [norm, e])]

theorem schur {T ψ s} (h : Schur T ψ s) : (up ψ * c.rad s).e ≤ (t.rows T).val env := by
  let r (a : Atom) := (a.row T).r
  let X (a) : BR := ⟨(c.norm a).c ^ 2 / (r a).c, (c.norm a).t ^ 2 / (r a).t, (c.norm a).s ^ 2 / (r a).s, (c.norm a).e ^ 2 / (r a).e⟩
  let G (l : List (Atom × BQ)) := (l.map fun g => lastBd (up g.2 * X g.1)).sum
  simp only [Schur, Row.Covers, List.forall_mem_cons] at h
  have h1 (f : Lf) : Lor (c.lin f) (up (f.ev id r)) (f.ev up X) := by
    induction f with simp only [lin, Lf.ev, map_add, map_mul, id] at *
    --> ⊢ Lor 0 (up 0) 0
    | zero => simp [Lor]
    --> g : Lf;  hf : Lor (Lf.ev (⇑up) c.norm f) (up (Lf.ev id r f)) (Lf.ev (⇑up) X f)
    --> hg : Lor (Lf.ev (⇑up) c.norm g) (up (Lf.ev id r g)) (Lf.ev (⇑up) X g)
    --> ⊢ Lor (Lf.ev (⇑up) c.norm f + Lf.ev (⇑up) c.norm g) (up (Lf.ev id r f) + up (Lf.ev id r g)) (Lf.ev (⇑up) X f + Lf.ev (⇑up) X g)
    | add f g hf hg => intro s t; grw [mul_add, hf s t, hg s t]; /-> c : Sem k t✝ env;  s t : ℝ≥0  ⊢ sc (s ^ 2) * up (Lf.ev id r f) + sc (t ^ 2) * Lf.ev (⇑up) X f + (sc (s ^ 2) * up (Lf.ev id r g) + sc (t ^ 2) * Lf.ev (⇑up) X g) ≤ sc (s ^ 2) * … + sc (t ^ 2) * (Lf.ev (⇑up) X f + Lf.ev (⇑up) X g) -/ bd_ring
    --> a : BQ;  hf : Lor (Lf.ev (⇑up) c.norm f) (up (Lf.ev id r f)) (Lf.ev (⇑up) X f)
    --> ⊢ Lor (up a * Lf.ev (⇑up) c.norm f) (up a * up (Lf.ev id r f)) (up a * Lf.ev (⇑up) X f)
    | smul a f hf => intro s t; grw [mul_left_comm, hf s t]; /-> c : Sem k t✝ env;  s t : ℝ≥0  ⊢ up a * (sc (s ^ 2) * up (Lf.ev id r f) + sc (t ^ 2) * Lf.ev (⇑up) X f) ≤ sc (s ^ 2) * (up a * up (Lf.ev id r f)) + sc (t ^ 2) * (up a * Lf.ev (⇑up) X f) -/ bd_ring
    | atom a =>
      --> a : Atom  ⊢ Lor (c.norm a) (up (r a)) (X a)
      suffices (r a).c ≠ 0 ∧ (r a).t ≠ 0 ∧ (r a).s ≠ 0 ∧ (r a).e ≠ 0 by simp [lor_iff, X, Bd.le_def, mul_div_cancel₀, this]
      by_cases ha : a.idx T < T.length <;> simp [r, Atom.row, ha]
      --> ha : Atom.idx T a < T.length
      --> ⊢ ¬T[Atom.idx T a].r.c = 0 ∧ ¬T[Atom.idx T a].r.t = 0 ∧ ¬T[Atom.idx T a].r.s = 0 ∧ ¬T[Atom.idx T a].r.e = 0
      have h := h.2 ⟨_, ha⟩; exact ⟨h.1.1.ne', h.2.1.1.ne', h.2.2.1.1.ne', h.2.2.2.1.1.ne'⟩
  have h2 (f : Lf) (ψ l) : G (f.grad ψ l) = lastBd (up ψ * f.ev up X) + G l := by
    induction f generalizing ψ l with
    --> a✝ : Atom  ⊢ G (Lf.grad ψ l (Lf.atom a✝)) = lastBd (up ψ * Lf.ev (⇑up) X (Lf.atom a✝)) + G l
    | atom => rfl
    | _ => simp only [Lf.grad, Lf.ev, mul_zero, map_zero, zero_add, mul_add, map_add, map_mul, mul_assoc, add_assoc, *]
  have h3 (s ψ l) : 2 * lastBd (up ψ * c.rad s) + G l ≤ G (s.grad r ψ l) := by
    induction s generalizing ψ l with rw [rad, Sc.grad]
    --> c : Sem k t✝ env;  t : Sc
    --> hs : ∀ (ψ : BQ) (l : List (Atom × BQ)), 2 * lastBd (up ψ * c.rad s) + G l ≤ G (Sc.grad r ψ l s)
    --> ht : ∀ (ψ : BQ) (l : List (Atom × BQ)), 2 * lastBd (up ψ * c.rad t) + G l ≤ G (Sc.grad r ψ l t)
    --> ⊢ 2 * lastBd (up ψ * (c.rad s + c.rad t)) + G l ≤ G (Sc.grad r ψ (Sc.grad r ψ l t) s)
    | add s t hs ht => grw [← hs, ← ht, mul_add, map_add, mul_add, add_assoc]
    | smul _ _ s hs | wide _ s hs => grw [← hs, map_mul up, mul_assoc]
    --> n✝ : ℕ;  x✝ y✝ : Te  ⊢ 2 * lastBd (up ψ * 0) + G l ≤ G l
    | ip => simp
    --> f g : Lf
    --> ⊢ 2 * lastBd (up ψ * (c.lin f * fl (c.lin g))) + G l ≤ G (Lf.grad (ψ * fl (Lf.ev id r g)) (Lf.grad (fl (ψ * Lf.ev id r f)) l g) f)
    | err f g => grw [← mul_assoc, amgm _ _ _ _ _ _ _ (lor_iff.1 (h1 f)) (lor_iff.1 (h1 g)), h2, h2, up_fl, map_mul up, map_mul up, up_fl, add_assoc]
  have h4 (l) (h : ∀ g ∈ l, g.1.idx T < T.length) : G l = ∑ i : Fin T.length, lastBd (up ((l.filter (·.1.idx T = i.1)).map (·.2)).sum * X T[i].a) := by
    induction l with
    --> h : ∀ g ∈ [], Atom.idx T g.1 < T.length
    --> ⊢ G [] = ∑ i, lastBd (up (List.map (fun x => x.2) (List.filter … [])).sum * X T[i].a)
    | nil => simp [G]
    | cons g l ih =>
      --> g : Atom × BQ
      --> ih : (∀ g ∈ l, Atom.idx T g.1 < T.length) → G l = ∑ i, lastBd (up (List.map (fun x => x.2) (List.filter (fun x => decide (Atom.idx T x.1 = ↑i)) l)).sum * X T[i].a)
      --> h : ∀ g_1 ∈ g :: l, Atom.idx T g_1.1 < T.length
      --> ⊢ G (g :: l) = ∑ i, lastBd (up (List.map (fun x => x.2) (List.filter … (g :: l))).sum * X T[i].a)
      rw [List.forall_mem_cons] at h
      --> h : Atom.idx T g.1 < T.length ∧ ∀ x ∈ l, Atom.idx T x.1 < T.length
      have : T[g.1.idx T].a = g.1 := of_decide_eq_true (List.findIdx_getElem (w := h.1))
      refine (congrArg₂ (· + ·) (Fintype.sum_ite_eq (⟨_, h.1⟩ : Fin _) fun _ => _).symm (ih h.2)).trans (sum_add_distrib.symm.trans ?_)
      --> ⊢ ∑ x, ((if ⟨Atom.idx T g.1, ⋯⟩ = x then (fun g => lastBd (up g.2 * X g.1)) g else 0) + lastBd (up (List.map (fun x => x.2) (List.filter (fun x_1 => decide (Atom.idx T x_1.1 = ↑x)) l)).sum * X T[x].a)) = …
      congr! 1 with ⟨i, _⟩
      --> i : ℕ;  isLt✝ : i < T.length;  a✝ : ⟨i, isLt✝⟩ ∈ univ
      --> ⊢ (if ⟨Atom.idx T g.1, ⋯⟩ = ⟨i, isLt✝⟩ then … else 0) + lastBd (up (List.map (fun x => x.2) (List.filter (fun x => decide (Atom.idx T x.1 = ↑⟨i, isLt✝⟩)) l)).sum * X T[⟨i, isLt✝⟩].a) = lastBd (up (List.map (fun x => x.2) (List.filter (fun x => decide (Atom.idx T x.1 = ↑⟨i, isLt✝⟩)) (g :: l))).sum * X T[⟨i, isLt✝⟩].a)
      rcases eq_or_ne (g.1.idx T) i with rfl | h <;> simp [this, h, add_mul]
  refine le_of_mul_le_mul_left (((add_zero _).ge.trans (h3 s ψ [])).trans ?_) two_pos
  --> ⊢ G (Sc.grad r ψ [] s) ≤ 2 * Claim.val env (t.rows T)
  have : (t.rows T).val env = ∑ i : Fin T.length, (t.row T[i]).val env := by
    clear * -; induction T; /-> ⊢ Claim.val env (t.rows []) = ∑ i, Claim.val env (t.row [][i]) -/ exacts [rfl, by simp_all [Tab.rows, val_append, Fin.sum_univ_succ]]
  rw [h4 _ h.1, this, Finset.mul_sum]; gcongr with i
  --> i : Fin T.length;  a✝ : i ∈ univ
  --> ⊢ lastBd (up (List.map (fun x => x.2) (List.filter (fun x => decide (Atom.idx T x.1 = ↑i)) (Sc.grad (fun a => (Atom.row T a).r) ψ [] s))).sum * X T[i].a) ≤ 2 * Claim.val env (t.row T[i])
  grw [← c.le_row]
  --> ⊢ … ≤ 2 * wsq (Bd.map (fun x => ↑x) T[i].w) (c.norm T[i].a)
  replace h := h.2 i
  generalize hl : List.filter _ _ = l at h ⊢
  --> l : List (Atom × BQ)
  --> hl : List.filter (fun x => decide (Atom.idx T x.1 = ↑i)) (Sc.grad (fun a => (Atom.row T a).r) ψ [] s) = l
  --> h : (0 < T[i].r.c ∧ (List.map (fun x => x.2) l).sum.e ≤ 2 * T[i].r.c * T[i].w.c) ∧ (0 < T[i].r.t ∧ (List.map (fun x => x.2) l).sum.s ≤ 2 * T[i].r.t * T[i].w.t) ∧ (0 < T[i].r.s ∧ (List.map (fun x => x.2) l).sum.t ≤ 2 * T[i].r.s * T[i].w.s) ∧ (0 < T[i].r.e ∧ (List.map (fun x => x.2) l).sum.c ≤ 2 * T[i].r.e * T[i].w.e) ∧ ∀ x ∈ [], 0 < x.2.1 ∧ x.1 ≤ 2 * x.2.1 * x.2.2
  --> ⊢ lastBd (up (List.map (fun x => x.2) l).sum * X T[i].a) ≤ 2 * wsq (Bd.map (fun x => ↑x) T[i].w) (c.norm T[i].a)
  rcases l with _ | ⟨g, l⟩
  --> hl : List.filter (fun x => decide (Atom.idx T x.1 = ↑i)) (Sc.grad (fun a => (Atom.row T a).r) ψ [] s) = []
  --> h : (0 < T[i].r.c ∧ (List.map (fun x => x.2) []).sum.e ≤ 2 * T[i].r.c * T[i].w.c) ∧ (0 < T[i].r.t ∧ (List.map (fun x => x.2) []).sum.s ≤ 2 * T[i].r.t * T[i].w.t) ∧ (0 < T[i].r.s ∧ (List.map (fun x => x.2) []).sum.t ≤ 2 * T[i].r.s * T[i].w.s) ∧ (0 < T[i].r.e ∧ (List.map (fun x => x.2) []).sum.c ≤ 2 * T[i].r.e * T[i].w.e) ∧ …
  --> ⊢ lastBd (up (List.map (fun x => x.2) []).sum * X T[i].a) ≤ …
  · simp [wsq]; /-> ⊢ 0 ≤ ↑T[↑i].w.c * ↑(c.norm T[↑i].a).c ^ 2 + ↑T[↑i].w.t * ↑(c.norm T[↑i].a).t ^ 2 + ↑T[↑i].w.s * ↑(c.norm T[↑i].a).s ^ 2 + ↑T[↑i].w.e * ↑(c.norm T[↑i].a).e ^ 2 -/ positivity
  --> g : Atom × BQ
  --> hl : List.filter (fun x => decide (Atom.idx T x.1 = ↑i)) (Sc.grad (fun a => (Atom.row T a).r) ψ [] s) = g :: l
  --> h : (0 < T[i].r.c ∧ (List.map (fun x => x.2) (g :: l)).sum.e ≤ 2 * T[i].r.c * T[i].w.c) ∧ (0 < T[i].r.t ∧ (List.map (fun x => x.2) (g :: l)).sum.s ≤ 2 * T[i].r.t * T[i].w.t) ∧ (0 < T[i].r.s ∧ (List.map (fun x => x.2) (g :: l)).sum.t ≤ 2 * T[i].r.s * T[i].w.s) ∧ (0 < T[i].r.e ∧ (List.map (fun x => x.2) (g :: l)).sum.c ≤ 2 * T[i].r.e * T[i].w.e) ∧ …
  --> ⊢ lastBd (up (List.map (fun x => x.2) (g :: l)).sum * X T[i].a) ≤ …
  have : r T[i].a = T[i].r := by
    obtain ⟨i, hi⟩ := i
    --> i : ℕ;  hi : i < T.length;  a✝ : ⟨i, hi⟩ ∈ univ
    --> hl : List.filter (fun x => decide (Atom.idx T x.1 = ↑⟨i, hi⟩)) … = g :: l
    --> h : (0 < T[⟨i, hi⟩].r.c ∧ … ≤ 2 * T[⟨i, hi⟩].r.c * T[⟨i, hi⟩].w.c) ∧ (0 < T[⟨i, hi⟩].r.t ∧ … ≤ 2 * T[⟨i, hi⟩].r.t * T[⟨i, hi⟩].w.t) ∧ (0 < T[⟨i, hi⟩].r.s ∧ … ≤ 2 * T[⟨i, hi⟩].r.s * T[⟨i, hi⟩].w.s) ∧ (0 < T[⟨i, hi⟩].r.e ∧ … ≤ 2 * T[⟨i, hi⟩].r.e * T[⟨i, hi⟩].w.e) ∧ …
    --> ⊢ r T[⟨i, hi⟩].a = T[⟨i, hi⟩].r
    obtain ⟨-, rfl⟩ : _ ∧ g.1.idx T = i := (List.mem_filter.1 (hl ▸ List.mem_cons_self :)).imp_right of_decide_eq_true
    --> hi : Atom.idx T g.1 < T.length;  a✝ : ⟨Atom.idx T g.1, hi⟩ ∈ univ
    --> hl : List.filter (fun x => decide (Atom.idx T x.1 = ↑⟨Atom.idx T g.1, hi⟩)) … = g :: l
    --> h : (0 < T[⟨Atom.idx T g.1, hi⟩].r.c ∧ … ≤ 2 * T[⟨Atom.idx T g.1, hi⟩].r.c * T[⟨Atom.idx T g.1, hi⟩].w.c) ∧ (0 < T[⟨Atom.idx T g.1, hi⟩].r.t ∧ … ≤ 2 * T[⟨Atom.idx T g.1, hi⟩].r.t * T[⟨Atom.idx T g.1, hi⟩].w.t) ∧ (0 < T[⟨Atom.idx T g.1, hi⟩].r.s ∧ … ≤ 2 * T[⟨Atom.idx T g.1, hi⟩].r.s * T[⟨Atom.idx T g.1, hi⟩].w.s) ∧ (0 < T[⟨Atom.idx T g.1, hi⟩].r.e ∧ … ≤ 2 * T[⟨Atom.idx T g.1, hi⟩].r.e * T[⟨Atom.idx T g.1, hi⟩].w.e) ∧ …
    --> ⊢ r T[⟨Atom.idx T g.1, hi⟩].a = T[⟨Atom.idx T g.1, hi⟩].r
    have : T[g.1.idx T].a = g.1 := of_decide_eq_true (List.findIdx_getElem (w := hi))
    simp [r, Atom.row, this, hi]
  have H {g r w : ℚ≥0} (h : 0 < r ∧ g ≤ 2 * r * w) (a : ℝ) : g * (a ^ 2 / r) ≤ 2 * w * a ^ 2 := by
    have := NNRat.cast_pos (K := ℝ) |>.2 h.1
    --> this : 0 < ↑r
    grw [show (g : ℝ) ≤ 2 * r * w from mod_cast h.2]; /-> ⊢ 2 * ↑r * ↑w * (a ^ 2 / ↑r) ≤ 2 * ↑w * a ^ 2 -/ exact le_of_eq (by field)
  simp only [X, this]
  --> ⊢ lastBd (… * { c := (c.norm T[i].a).c ^ 2 / ↑T[i].r.c, t := (c.norm T[i].a).t ^ 2 / ↑T[i].r.t, s := (c.norm T[i].a).s ^ 2 / ↑T[i].r.s, e := (c.norm T[i].a).e ^ 2 / ↑T[i].r.e }) ≤ …
  generalize List.sum (α := BQ) _ = g, T[i] = R at h ⊢
  --> hl : List.filter (fun x => decide (Atom.idx T x.1 = ↑i)) (Sc.grad (fun a => (Atom.row T a).r) ψ [] s) = g✝ :: l
  --> g : BQ;  R : Row
  --> h : (0 < R.r.c ∧ g.e ≤ 2 * R.r.c * R.w.c) ∧ (0 < R.r.t ∧ g.s ≤ 2 * R.r.t * R.w.t) ∧ (0 < R.r.s ∧ g.t ≤ 2 * R.r.s * R.w.s) ∧ (0 < R.r.e ∧ g.c ≤ 2 * R.r.e * R.w.e) ∧ …
  --> ⊢ lastBd (up g * { c := (c.norm R.a).c ^ 2 / ↑R.r.c, t := (c.norm R.a).t ^ 2 / ↑R.r.t, s := (c.norm R.a).s ^ 2 / ↑R.r.s, e := (c.norm R.a).e ^ 2 / ↑R.r.e }) ≤ 2 * wsq (Bd.map (fun x => ↑x) R.w) (c.norm R.a)
  generalize c.norm _ = a
  --> a : BR
  --> ⊢ lastBd (up g * { c := a.c ^ 2 / ↑R.r.c, t := a.t ^ 2 / ↑R.r.t, s := a.s ^ 2 / ↑R.r.s, e := a.e ^ 2 / ↑R.r.e }) ≤ 2 * wsq (Bd.map (fun x => ↑x) R.w) a
  simp [wsq]; /-> ⊢ ↑g.c * (↑a.e ^ 2 / ↑R.r.e) + ↑g.e * (↑a.c ^ 2 / ↑R.r.c) + (↑g.s * (↑a.t ^ 2 / ↑R.r.t) + ↑g.t * (↑a.s ^ 2 / ↑R.r.s)) ≤ 2 * (↑R.w.c * ↑a.c ^ 2 + ↑R.w.t * ↑a.t ^ 2 + ↑R.w.s * ↑a.s ^ 2 + ↑R.w.e * ↑a.e ^ 2) -/ linear_combination H h.1 a.c + H h.2.1 a.t + H h.2.2.1 a.s + H h.2.2.2.1 a.e

end Sem
end Gap.Fn
end
end

section -- Gap.VaMix
/-! `Vac` from inequalities between matrices (helper6; docs/vacuum.md). -/

noncomputable section
namespace Gap.Va
open Matrix Tr Fn
open scoped Matrix.Norms.L2Operator RealInnerProductSpace

variable {ι : Type} [Fintype ι] [DecidableEq ι] (d : Dat ι) (x y : Mx ι)

def prB : LinearMap.BilinForm ℝ (Mx ι) := by apply LinearMap.mk₂ ℝ d.pr <;> simp [Dat.pr, add_mul, mul_add]

theorem prB_apply : prB d x y = d.pr x y := rfl
theorem pr_comm : d.pr x y = d.pr y x := trace_mul_comm ..
theorem T_transpose : d.T xᵀ = (d.T x)ᵀ := by simp [tf_apply, transpose_sum, mul_assoc]

theorem Dual.nest {β} {dn ka : Seminorm ℝ (Mx ι)} {F : Fin 3 → Module.End ℝ (Mx ι)} {u ν : ℝ} (h : Dual β dn ka) (u0 : 0 ≤ u) (ν0 : 0 ≤ ν)
    (hν : 3 * u ^ 2 ≤ ν ^ 2) (hF : ∀ g x y, β y (F g x) ≤ dn y * (u * dn x)) : Nest ν dn ka F := by
  have a (g x) := h.le (by positivity) (hF g x)
  --> a : ∀ (g : Fin 3) (x : Mx ι), ka ((F g) x) ≤ u * dn x
  have b : l2 (fun _ : Fin 3 => u) ≤ ν := le_of_sq_le_sq (by simpa [l2_sq]) ν0
  --> b : (l2 fun x => u) ≤ ν
  constructor <;> intro x <;> grw [← b]
  --> x : Mx ι  ⊢ ((lsum ka) fun x_1 => (F x_1) x) ≤ (l2 fun x => u) * dn x
  · exact (l2_le_mul (by simp) (by simp) fun g => (a g x).trans_eq (mul_comm ..)).trans_eq (mul_comm ..)
  --> x : Fin 3 → Mx ι  ⊢ ka (∑ g, (F g) (x g)) ≤ (l2 fun x => u) * (lsum dn) x
  · exact (seminorm_sum_le ..).trans <| (Finset.sum_le_sum fun g _ => a ..).trans (sum_mul_le_l2 ..)

theorem corner_decay {A k : Fin 3 → Mx ι} {p l : Mx ι} {c κ σ x θ δ : ℝ} {X : ℕ → Mx ι} (h : Corner k p)
    (ok : 0 ≤ c ∧ 0 < κ ∧ 0 < θ ∧ c * (κ + 2) ≤ 2 * κ * σ ^ 2 ∧ x + c + c * δ ^ 2 / 2 ≤ θ) (main : Pos (x • 1 + (2 * c) • p - ham A k p κ σ))
    (hl : fro (l - p) ≤ δ) (hX : ∀ n, tf A (mr A) (X n) = X (n + 1)) (h0 : ∀ n, (l * X n).trace = 0) (n) : fro (X n) ≤ 2 * θ ^ n * fro (X 0) := …  -- left out, as it's proved elsewhere

section
variable {d} (hd : d.Sym)
include hd

theorem cancel : d.C * (d.Ci * x) = x ∧ d.Ci * (d.C * x) = x ∧ d.C * d.Ci = 1 ∧ d.Ci * d.C = 1 := by
  simp [← mul_assoc, hd.inv, mul_eq_one_comm.1 hd.inv]

def centre : Mx ι ≃ₗ[ℝ] EuclideanSpace ℝ (ι × ι) :=
  { hs ∘ₗ LinearMap.mulRight ℝ d.C with
    invFun v := of (fun i j => v (i, j)) * d.Ci
    left_inv x := show x * d.C * d.Ci = x by simp [mul_assoc, hd.inv]
    right_inv v := by simp [mul_assoc, cancel 1 hd]; rfl }

theorem norm_centre : ‖centre hd x‖ = fro (x * d.C) := rfl
theorem centre_apply : centre hd x = hs (x * d.C) := rfl
theorem pr_transpose : d.pr xᵀ yᵀ = d.pr x y := by
  rw [Dat.pr, ← trace_transpose_mul, Dat.pr, ← mul_assoc, trace_mul_comm _ d.C]; /-> ⊢ ((xᵀ * d.C)ᵀ * (yᵀ * d.C)ᵀ).trace = (d.C * (x * d.C * y)).trace -/ simp [mul_assoc, hd.C]

theorem T_centre : d.T x * d.C = tf d.A (mr d.A) (x * d.C) := by
  have this (s) : d.C * mr d.A s = d.A s * d.C := by
    rw [mr, mul_smul_comm, ← hd.C, ← transpose_mul]
    --> ⊢ sg s • (d.A s.rev * d.C)ᵀ = d.A s * d.Cᵀ
    fin_cases s <;> simp [Dat.lf, mul_assoc, cancel 1 hd, hd.M, hd.C, sg]
  simp [tf_apply, Finset.sum_mul, mul_assoc, this]

theorem pr_tf_le (S T T' : Fin 3 → Mx ι) (h : ∀ s, fro ((T s)ᵀ * xᵀ) = fro (T' s.rev * xᵀ)) :
    prB d y (tf (d.lf S) (d.lf T) x) ≤ lsum fro (d.lf S · * (y * d.C)ᵀ) * lsum fro (d.lf T' · * (x * d.C)ᵀ) := by
  rw [tf_apply, map_sum, lsum_apply _ (d.lf T' · * _), ← l2_rev]
  --> ⊢ ∑ x_1, ((prB d) y) ((d.lf S x_1)ᵀ * (x * d.lf T x_1)) ≤ … * l2 fun s => fro (d.lf T' s.rev * (x * d.C)ᵀ)
  refine (Finset.sum_le_sum fun s _ => ?_).trans (sum_mul_le_l2 ..)
  --> s : Fin 3;  x✝ : s ∈ Finset.univ
  --> ⊢ ((prB d) y) ((d.lf S s)ᵀ * (x * d.lf T s)) ≤ fro ((fun x => d.lf S x * (y * d.C)ᵀ) s) * fro (d.lf T' s.rev * (x * d.C)ᵀ)
  have e : d.C * (d.lf S s)ᵀ = (S s)ᵀ := by rw [← hd.C, ← transpose_mul]; /-> ⊢ (d.lf S s * d.C)ᵀ = (S s)ᵀ -/ simp [Dat.lf, mul_assoc, cancel 1 hd]
  have := le_of_abs_le (abs_trace_le (y * (S s)ᵀ) (x * T s))
  --> this : (y * (S s)ᵀ * (x * T s)).trace ≤ fro (y * (S s)ᵀ) * fro (x * T s)
  rw [fro_flip, fro_flip x, h, transpose_transpose, ← e] at this
  --> this : (y * (d.C * (d.lf S s)ᵀ) * (x * T s)).trace ≤ fro (S s * yᵀ) * fro (T' s.rev * xᵀ)
  simpa [prB_apply, Dat.pr, Dat.lf, mul_assoc, cancel _ hd, cancel 1 hd, hd.C] using this

end

/-- The constants that occur in the terms. -/
structure Aux where
  (c k σ m β ρ cP cC δ n w a b x y c' k' σ' x' g i : ℚ)

/-- For `norm_num`. -/
structure Ok (P : VacPar) (q : Aux) : Prop extends Small P q.c (q.δ + 2 * P.η) where
  (k0 : (0 : ℝ) < q.k) (β0 : (0 : ℝ) ≤ q.β) (ρ0 : (0 : ℝ) ≤ q.ρ) (cP0 : (0 : ℝ) ≤ q.cP) (cC0 : (0 : ℝ) ≤ q.cC) (δ0 : (0 : ℝ) ≤ q.δ)
  (ν0 : 0 ≤ P.ν) (Kop0 : 0 ≤ P.Kop)
  c : (q.c : ℝ) * (q.k + 2) ≤ 2 * q.k * q.σ ^ 2
  m : 1 ≤ 2 * q.m * P.κ ^ 2
  n : P.n + 4 * P.η ≤ q.n
  w : (9 * P.κ ^ 2) ^ 2 ≤ q.w * P.η ^ 2
  (a : |(q.a : ℝ)| ≤ P.a) (b : |(q.b : ℝ)| ≤ P.b) (x : |(q.x : ℝ)| ≤ P.x) (y : |(q.y : ℝ)| ≤ P.y)
  ν : 3 * (P.a * P.κ * q.β) ^ 2 ≤ P.ν ^ 2
  ν2 : q.β ^ 2 ≤ P.ν2
  Kop : 1 ≤ P.Kop * (1 - P.η - q.ρ ^ 2)
  KP : P.Kop * (1 - P.η) * q.cP ≤ P.KP
  K1 : 1 ≤ P.K - 4 * q.cP * q.cC
  K : q.ρ ^ 2 * P.K ≤ (P.K - 4 * q.cP * q.cC) * (P.θ - P.η)
  drift : 0 < P.θ' ∧ P.θ' ≤ 1 ∧ (0 : ℝ) ≤ q.g ^ 3 * q.i ∧ 1 ≤ P.K' - 4 * q.cP * (q.g ^ 3 * q.i) ∧
    q.ρ ^ 2 * P.K' ≤ (P.K' - 4 * q.cP * (q.g ^ 3 * q.i)) * (P.θ' - P.η)
  (g0 : (0 : ℝ) ≤ q.g) (i0 : (0 : ℝ) ≤ q.i) (c0' : (0 : ℝ) ≤ q.c') (k0' : (0 : ℝ) < q.k')
  c' : (q.c' : ℝ) * (q.k' + 2) ≤ 2 * q.k' * q.σ' ^ 2
  θ' : q.x' + q.c' + q.c' * (q.δ + q.g * P.η * q.i) ^ 2 / 2 ≤ P.θ' - P.η

/-- A more boosted gauge, which mixes faster. -/
structure Boost (q : Aux) (a : Fin 3 → Mx ι) (p g i : Mx ι) : Prop where
  inv : i * g = 1
  comm : g * (d.l * d.C) * i = d.l * d.C
  main : Pos ((q.x' : ℝ) • 1 + (2 * q.c' : ℝ) • p - ham (iᵀ * d.A · * gᵀ) a p q.k' q.σ')
  (g_le : ‖g‖ ≤ q.g) (i_le : ‖i‖ ≤ q.i) (C_le : fro (d.C * i) ≤ q.g)

structure Hyp (P : VacPar) (q : Aux) (a : Fin 3 → Mx ι) (p D : Mx ι) : Prop where
  ok : Ok P q
  sym : d.Sym
  corner : Corner a p
  main : Pos ((1 - q.c : ℝ) • 1 + (2 * q.c : ℝ) • p - ham d.A a p q.k q.σ - (2 : ℝ) • D)
  low : Pos (D - (q.m : ℝ) • 1)
  dual : Pos (d.L * ((2 : ℝ) • D) * d.Lᵀ - 1)
  nest : Pos ((2 * q.β ^ 2 : ℝ) • D - ∑ g, gr (d.lf (d.B g)))
  bulk : cnorm (d.A · * (1 - p)) ≤ q.ρ
  cP : fro (d.Ci * p) ≤ q.cP
  cC : fro d.C ≤ q.cC
  δ : fro (d.l * d.C - p) ≤ q.δ
  n : P.n + 4 * P.η ≤ d.pr d.l d.l
  res : 9 * P.κ ^ 2 * fro ((d.T d.l - d.l) * d.C) ≤ P.η
  skew : fro (d.l * d.C - (d.l * d.C)ᵀ) ≤ P.η
  a : cnorm d.A ≤ P.a

namespace Hyp
variable {d} {P : VacPar} {q : Aux} {a : Fin 3 → Mx ι} {p D l : Mx ι} {μ : ℝ} {dn dr ka : Seminorm ℝ (Mx ι)} (h : Hyp d P q a p D)
include h

theorem fro_le : fro x ^ 2 ≤ 2 * P.κ ^ 2 * qf x D := by
  have := h.low.qf x
  --> this : 0 ≤ (qf x) (D - ↑q.m • 1)
  simp at this
  --> this : ↑q.m * fro x ^ 2 ≤ (qf x) D
  linear_combination 2 * P.κ ^ 2 * this + fro x ^ 2 * h.ok.m

theorem qf_nonneg : 0 ≤ qf x D := nonneg_of_mul_nonneg_right ((sq_nonneg _).trans (h.fro_le x)) (by have := h.ok.κ1; /-> this : 1 ≤ P.κ  ⊢ 0 < 2 * P.κ ^ 2 -/ positivity)

theorem exists_dn : ∃ dn : Seminorm ℝ (Mx ι), ∀ x, dn x ^ 2 = qf (x * d.C) D + qf (x * d.C)ᵀ D := by
  refine exists_seminorm (LinearMap.mk₂ ℝ (fun x y => ((x * d.C)ᵀ * (D * (y * d.C))).trace + (x * d.C * (D * (y * d.C)ᵀ)).trace) ?_ ?_ ?_ ?_)
    fun x => add_nonneg (h.qf_nonneg _) (h.qf_nonneg _) <;> simp [add_mul, mul_add, add_add_add_comm]

theorem exists_dr : ∃ dr : Seminorm ℝ (Mx ι), ∀ x, dr x ^ 2 = 2 * qf (x * d.C)ᵀ D := by
  refine exists_seminorm (LinearMap.mk₂ ℝ (fun x y => 2 * (x * d.C * (D * (y * d.C)ᵀ)).trace) ?_ ?_ ?_ ?_)
    fun x => mul_nonneg zero_le_two (h.qf_nonneg _) <;> simp [add_mul, mul_add, mul_left_comm (2 : ℝ)]

theorem split : ‖x‖ ≤ ‖(1 - p) * x * (1 - p)‖ + q.cP * (fro (x * d.C) + fro (xᵀ * d.C)) := by
  have a (x) : ‖x * p‖ ≤ fro (x * d.C) * q.cP := by
    grw [norm_le_fro, ← (cancel p h.sym).1, ← mul_assoc, fro_mul_le', norm_le_fro, h.cP]
  conv_lhs => rw [show x = (1 - p) * x * (1 - p) + (1 - p) * (x * p) + (xᵀ * p)ᵀ by simp [h.corner.symm]; /-> ⊢ x = (1 - p) * x * (1 - p) + (1 - p) * (x * p) + p * x -/ noncomm_ring]
  --> ⊢ ‖(1 - p) * x * (1 - p) + (1 - p) * (x * p) + (xᵀ * p)ᵀ‖ ≤ …
  grw [norm_add₃_le, norm_mul_le (1 - p), h.corner.compl.norm_le, opnorm_transpose, a, a]
  --> ⊢ ‖(1 - p) * x * (1 - p)‖ + 1 * (fro (x * d.C) * ↑q.cP) + fro (xᵀ * d.C) * ↑q.cP ≤ …
  linarith

theorem bulk_le : ‖(1 - p) * d.T x * (1 - p)‖ ≤ q.ρ ^ 2 * ‖x‖ := by
  have := norm_tf_le (d.A · * (1 - p)) (d.A · * (1 - p)) x
  --> this : ‖(tf (fun x => d.A x * (1 - p)) fun x => d.A x * (1 - p)) x‖ ≤ (cnorm fun x => d.A x * (1 - p)) * (‖x‖ * cnorm fun x => d.A x * (1 - p))
  grw [← h.bulk, sq, mul_assoc (cnorm _), mul_comm _ ‖x‖, ← this]
  --> ⊢ ‖(1 - p) * d.T x * (1 - p)‖ ≤ ‖(tf (fun x => d.A x * (1 - p)) fun x => d.A x * (1 - p)) x‖
  simp [tf_apply, h.corner.symm, Finset.mul_sum, Finset.sum_mul, mul_assoc]

theorem op (hμ : |μ - 1| ≤ P.η) {z : ℝ} (hz : |z| = 1) : ‖x‖ ≤ P.Kop * ‖μ • x - z • d.T x‖ + P.KP * (fro (x * d.C) + fro (xᵀ * d.C)) := by
  have { Kop0, η1, .. } := h.ok
  --> η0✝ : 0 ≤ P.η;  c0✝ : 0 ≤ ↑q.c;  c1✝ : ↑q.c ≤ 1;  δ1✝ : ↑q.δ + 2 * P.η ≤ 1 / 4;  κ1✝ : 1 ≤ P.κ
  --> n1✝ : 3 / 2 ≤ P.n;  γ0✝ : 0 ≤ P.γ;  θ0✝ : 0 < P.θ;  θ1✝ : P.θ ≤ 1;  cl0✝ : 0 ≤ P.cl;  cl1✝ : P.cl ≤ 1
  --> η1 : P.η < 1;  η✝ : 6 * P.η * P.κ ^ 2 ≤ 1;  cδ✝ : 2 * ↑q.c * (↑q.δ + 2 * P.η) ^ 2 * P.κ ^ 2 ≤ 1
  --> γ✝ : 1 + 2 * P.η * P.κ ≤ P.γ * (1 - (P.η + ↑q.c * (↑q.δ + 2 * P.η) ^ 2 / 2) * P.κ ^ 2)
  --> θ✝ : (1 - P.θ + P.η + ↑q.c * (↑q.δ + 2 * P.η) ^ 2 / 2) * P.κ ^ 2 ≤ 1
  --> cl✝ : 6 * (P.η + ↑q.c) ≤ (P.cl * P.n) ^ 2;  k0✝ : 0 < ↑q.k;  β0✝ : 0 ≤ ↑q.β;  ρ0✝ : 0 ≤ ↑q.ρ
  --> cP0✝ : 0 ≤ ↑q.cP;  cC0✝ : 0 ≤ ↑q.cC;  δ0✝ : 0 ≤ ↑q.δ;  ν0✝ : 0 ≤ P.ν;  Kop0 : 0 ≤ P.Kop
  --> c✝ : ↑q.c * (↑q.k + 2) ≤ 2 * ↑q.k * ↑q.σ ^ 2;  m✝ : 1 ≤ 2 * ↑q.m * P.κ ^ 2;  n✝ : P.n + 4 * P.η ≤ ↑q.n
  --> w✝ : (9 * P.κ ^ 2) ^ 2 ≤ ↑q.w * P.η ^ 2;  a✝ : |↑q.a| ≤ P.a;  b✝ : |↑q.b| ≤ P.b;  x✝ : |↑q.x| ≤ P.x
  --> y✝ : |↑q.y| ≤ P.y;  ν✝ : 3 * (P.a * P.κ * ↑q.β) ^ 2 ≤ P.ν ^ 2;  ν2✝ : ↑q.β ^ 2 ≤ P.ν2
  --> Kop✝ : 1 ≤ P.Kop * (1 - P.η - ↑q.ρ ^ 2);  KP✝ : P.Kop * (1 - P.η) * ↑q.cP ≤ P.KP
  --> K1✝ : 1 ≤ P.K - 4 * ↑q.cP * ↑q.cC;  K✝ : ↑q.ρ ^ 2 * P.K ≤ (P.K - 4 * ↑q.cP * ↑q.cC) * (P.θ - P.η)
  --> drift✝ : 0 < P.θ' ∧ P.θ' ≤ 1 ∧ 0 ≤ ↑q.g ^ 3 * ↑q.i ∧ 1 ≤ P.K' - 4 * ↑q.cP * (↑q.g ^ 3 * ↑q.i) ∧ ↑q.ρ ^ 2 * P.K' ≤ (P.K' - 4 * ↑q.cP * (↑q.g ^ 3 * ↑q.i)) * (P.θ' - P.η)
  --> g0✝ : 0 ≤ ↑q.g;  i0✝ : 0 ≤ ↑q.i;  c0'✝ : 0 ≤ ↑q.c';  k0'✝ : 0 < ↑q.k'
  --> c'✝ : ↑q.c' * (↑q.k' + 2) ≤ 2 * ↑q.k' * ↑q.σ' ^ 2
  --> θ'✝ : ↑q.x' + ↑q.c' + ↑q.c' * (↑q.δ + ↑q.g * P.η * ↑q.i) ^ 2 / 2 ≤ P.θ' - P.η
  replace η1 := sub_pos.2 η1
  --> η1 : 0 < 1 - P.η
  have a : ‖(1 - p) * (μ • x - z • d.T x) * (1 - p)‖ ≤ ‖μ • x - z • d.T x‖ := by
    grw [norm_mul₃_le, h.corner.compl.norm_le, h.corner.compl.norm_le]; /-> ⊢ 1 * ‖μ • x - z • d.T x‖ * 1 ≤ ‖μ • x - z • d.T x‖ -/ simp
  grw [mul_sub _ (μ • x), sub_mul, ← norm_sub_norm_le] at a
  --> a : ‖(1 - p) * μ • x * (1 - p)‖ - ‖(1 - p) * z • d.T x * (1 - p)‖ ≤ ‖μ • x - z • d.T x‖
  simp [norm_smul, hz] at a
  --> a : |μ| * ‖(1 - p) * x * (1 - p)‖ ≤ ‖μ • x - z • d.T x‖ + ‖(1 - p) * d.T x * (1 - p)‖
  grw [← le_abs_self, ← show 1 - P.η ≤ μ by linarith [abs_le.1 hμ], h.bulk_le] at a
  --> a : (1 - P.η) * ‖(1 - p) * x * (1 - p)‖ ≤ ‖μ • x - z • d.T x‖ + ↑q.ρ ^ 2 * ‖x‖
  grw [← h.ok.KP]
  --> ⊢ ‖x‖ ≤ P.Kop * ‖μ • x - z • d.T x‖ + P.Kop * (1 - P.η) * ↑q.cP * (fro (x * d.C) + fro (xᵀ * d.C))
  linear_combination P.Kop * (a + (1 - P.η) * h.split x) + ‖x‖ * h.ok.Kop

variable (hn : ∀ x, dn x ^ 2 = qf (x * d.C) D + qf (x * d.C)ᵀ D)
include hn

theorem mix : Mix P q.c (q.δ + 2 * P.η) (centre h.sym) d.T (prB d) dn (hs p) d.l (fun x => lyap d.A a (x * d.C) p q.c q.k q.σ)
    fun x => lyap d.A a (x * d.C)ᵀ p q.c q.k q.σ where
  toSmall := h.ok.1
  step s t x y := by
    --> ⊢ 2 * s * t * ⟪(centre ⋯) y, (centre ⋯) (d.T x)⟫ ≤ s ^ 2 * lyap d.A a (y * d.C) p ↑q.c ↑q.k ↑q.σ + t ^ 2 * lyap d.A a (x * d.C)ᵀ p ↑q.c ↑q.k ↑q.σ + ↑q.c * s * t * ⟪hs p, (centre ⋯) y⟫ * ⟪hs p, (centre ⋯) x⟫
    have := h.corner.step d.A (t • (x * d.C)) (s • (y * d.C)) h.ok.c0 h.ok.k0 h.ok.c
    --> this : 2 * ((s • (y * d.C))ᵀ * (tf d.A (mr d.A)) (t • (x * d.C))).trace ≤ lyap d.A a (s • (y * d.C)) p ↑q.c ↑q.k ↑q.σ + lyap d.A a (t • (x * d.C))ᵀ p ↑q.c ↑q.k ↑q.σ + ↑q.c * (p * s • (y * d.C)).trace * (p * t • (x * d.C)).trace
    simp [centre_apply, inner_hs, T_centre _ h.sym, lyap, qf_apply, map_smul_eq_mul, mul_pow, h.corner.symm] at this ⊢
    --> this : 2 * (t * (s * (d.Cᵀ * yᵀ * (tf d.A (mr d.A)) (x * d.C)).trace)) ≤ s * (s * (d.Cᵀ * yᵀ * (ham d.A a p ↑q.k ↑q.σ * (y * d.C))).trace) - ↑q.c * (s ^ 2 * fro (p * (y * d.C) * p) ^ 2) + (t * (t * (x * d.C * (ham d.A a p ↑q.k ↑q.σ * (d.Cᵀ * xᵀ))).trace) - ↑q.c * (t ^ 2 * fro (p * (d.Cᵀ * xᵀ) * p) ^ 2)) + ↑q.c * (s * trace (p * (y * d.C))) * (t * trace (p * (x * d.C)))
    --> ⊢ 2 * s * t * (d.Cᵀ * yᵀ * (tf d.A (mr d.A)) (x * d.C)).trace ≤ s ^ 2 * ((d.Cᵀ * yᵀ * (ham d.A a p ↑q.k ↑q.σ * (y * d.C))).trace - ↑q.c * fro (p * (y * d.C) * p) ^ 2) + t ^ 2 * ((x * d.C * (ham d.A a p ↑q.k ↑q.σ * (d.Cᵀ * xᵀ))).trace - ↑q.c * fro (p * (d.Cᵀ * xᵀ) * p) ^ 2) + ↑q.c * s * t * (p * (y * d.C)).trace * (p * (x * d.C)).trace
    linear_combination this
  sum_le x := by
    --> ⊢ lyap d.A a (x * d.C) p ↑q.c ↑q.k ↑q.σ + lyap d.A a (x * d.C)ᵀ p ↑q.c ↑q.k ↑q.σ + 2 * dn x ^ 2 ≤ 2 * ‖(centre ⋯) x‖ ^ 2
    have c0 := h.ok.c0
    --> c0 : 0 ≤ ↑q.c
    have := add_nonneg (h.main.qf (x * d.C)) (h.main.qf (x * d.C)ᵀ)
    --> this : 0 ≤ (qf (x * d.C)) ((1 - ↑q.c) • 1 + (2 * ↑q.c) • p - ham d.A a p ↑q.k ↑q.σ - 2 • D) + (qf (x * d.C)ᵀ) ((1 - ↑q.c) • 1 + (2 * ↑q.c) • p - ham d.A a p ↑q.k ↑q.σ - 2 • D)
    simp only [map_sub, map_add, map_smul, qf_one, smul_eq_mul, fro_transpose, lyap, hn, norm_centre, h.corner.fro_conj] at this ⊢
    --> this : 0 ≤ (1 - ↑q.c) * fro (x * d.C) ^ 2 + 2 * ↑q.c * (qf (x * d.C)) p - (qf (x * d.C)) (ham d.A a p ↑q.k ↑q.σ) - 2 * (qf (x * d.C)) D + ((1 - ↑q.c) * fro (x * d.C) ^ 2 + 2 * ↑q.c * (qf (x * d.C)ᵀ) p - (qf (x * d.C)ᵀ) (ham d.A a p ↑q.k ↑q.σ) - 2 * (qf (x * d.C)ᵀ) D)
    --> ⊢ (qf (x * d.C)) (ham d.A a p ↑q.k ↑q.σ) - ↑q.c * fro (p * (x * d.C) * p) ^ 2 + ((qf (x * d.C)ᵀ) (ham d.A a p ↑q.k ↑q.σ) - ↑q.c * fro (p * (x * d.C) * p) ^ 2) + 2 * ((qf (x * d.C)) D + (qf (x * d.C)ᵀ) D) ≤ 2 * fro (x * d.C) ^ 2
    linear_combination this + 2 * (q.c : ℝ) * h.corner.both (x * d.C)
  norm_le x := le_of_sq_le_sq (by
    --> ⊢ ‖(centre ⋯) x‖ ^ 2 ≤ (P.κ * dn x) ^ 2
    have := h.fro_le (x * d.C)ᵀ
    --> this : fro (x * d.C)ᵀ ^ 2 ≤ 2 * P.κ ^ 2 * (qf (x * d.C)ᵀ) D
    rw [fro_transpose] at this
    --> this : fro (x * d.C) ^ 2 ≤ 2 * P.κ ^ 2 * (qf (x * d.C)ᵀ) D
    rw [mul_pow, hn, norm_centre]; linarith [h.fro_le (x * d.C)]) (by have := h.ok.κ1; /-> this : 1 ≤ P.κ  ⊢ 0 ≤ P.κ * dn x -/ positivity)
  comm := pr_comm d
  adj x y := by
    --> ⊢ ((prB d) (d.T x)) y = ((prB d) x) (d.T y)
    simp only [prB_apply, Dat.pr, T_centre _ h.sym]
    --> ⊢ ((tf d.A (mr d.A)) (x * d.C) * (y * d.C)).trace = (x * d.C * (tf d.A (mr d.A)) (y * d.C)).trace
    generalize x * d.C = x, y * d.C = y
    --> x y : Matrix ι ι ℝ  ⊢ ((tf d.A (mr d.A)) x * y).trace = (x * (tf d.A (mr d.A)) y).trace
    rw [tf_apply, tf_apply, ← Equiv.sum_comp Fin.revPerm]
    --> ⊢ ((∑ i, (d.A (Fin.revPerm i))ᵀ * (x * mr d.A (Fin.revPerm i))) * y).trace = (x * ∑ s, (d.A s)ᵀ * (y * mr d.A s)).trace
    simp [Fin.sum_univ_three, mr, sg, add_mul, mul_add, mul_assoc, trace_mul_comm (d.A _)ᵀ]
  β_le x y := abs_trace_le ..
  p_sq := h.corner.fro_sq
  near := h.δ.trans (by simp)
  res := h.res
  skew x := by
    --> ⊢ |⟪(centre ⋯) d.l, (centre ⋯) x⟫ - ((prB d) d.l) x| ≤ P.η * ‖(centre ⋯) x‖
    grw [← h.skew, ← fro_transpose, norm_centre, ← abs_trace_le]
    --> ⊢ |⟪(centre ⋯) d.l, (centre ⋯) x⟫ - ((prB d) d.l) x| ≤ |((d.l * d.C - (d.l * d.C)ᵀ)ᵀ * (x * d.C)).trace|
    simp [centre_apply, inner_hs, prB_apply, Dat.pr, sub_mul]
  n0 := h.n

section
variable (hr : ∀ x, dr x ^ 2 = 2 * qf (x * d.C)ᵀ D)
include hr
omit hn

theorem le_dr : fro (x * d.C) ≤ P.κ * dr x := le_of_sq_le_sq (by grw [← fro_transpose, h.fro_le, mul_pow, hr]; linarith) (by have := h.ok.κ1; /-> this : 1 ≤ P.κ  ⊢ 0 ≤ P.κ * dr x -/ positivity)

theorem ka_L (du : Dual (prB d) dr ka) : ka x ≤ fro (d.L * (x * d.C)) := by
  refine du.le (by simp) fun y => ?_
  --> y : Mx ι  ⊢ ((prB d) y) x ≤ dr y * fro (d.L * (x * d.C))
  have a (w) : fro w ^ 2 ≤ qf (d.Lᵀ * w) ((2 : ℝ) • D) := by
    have := h.dual.qf w
    --> this : 0 ≤ (qf w) (d.L * 2 • D * d.Lᵀ - 1)
    generalize (2 : ℝ) • D = E at this ⊢
    --> E : Mx ι;  this : 0 ≤ (qf w) (d.L * E * d.Lᵀ - 1)  ⊢ fro w ^ 2 ≤ (qf (d.Lᵀ * w)) E
    simpa [qf_apply w (_ * _), qf_apply _ E, mul_assoc] using this
  obtain ⟨w, (e : d.Lᵀ * w = _)⟩ := (LinearMap.mulLeft ℝ d.Lᵀ).surjective_of_injective ((injective_iff_map_eq_zero _).2 fun w (e : d.Lᵀ * w = 0) => by
    --> w : Matrix ι ι ℝ;  e : d.Lᵀ * w = 0  ⊢ w = 0
    simpa [e, qf_apply, fro_eq_zero] using a w) (y * d.C)ᵀ
  --> w : Matrix ι ι ℝ;  e : d.Lᵀ * w = (y * d.C)ᵀ
  have h1 := a w
  --> h1 : fro w ^ 2 ≤ (qf (d.Lᵀ * w)) (2 • D)
  simp [e, -transpose_mul] at h1
  --> h1 : fro w ^ 2 ≤ 2 * (qf (y * d.C)ᵀ) D
  grw [← le_of_sq_le_sq (a := fro w) (b := dr y) (by linarith [hr y]) (by simp), ← fro_transpose w, ← abs_trace_le, ← le_abs_self, prB_apply, Dat.pr,
    ← transpose_transpose (y * _), ← e]
  --> ⊢ ((d.Lᵀ * w)ᵀ * (x * d.C)).trace ≤ (wᵀ * (d.L * (x * d.C))).trace
  simp [mul_assoc]

theorem A_le : lsum fro (d.A · * (x * d.C)ᵀ) ≤ P.a * (P.κ * dr x) :=
  (lsum_mul_le ..).trans <| mul_le_mul h.a ((fro_transpose _).trans_le (h.le_dr x hr)) (by simp) (le_trans (by simp) h.a)

theorem B_le : l2 (fun g => lsum fro (d.lf (d.B g) · * (x * d.C)ᵀ)) ≤ q.β * dr x := by
  refine le_of_sq_le_sq ?_ (mul_nonneg h.ok.β0 (by simp))
  --> ⊢ (l2 fun g => (lsum fro) fun x_1 => d.lf (d.B g) x_1 * (x * d.C)ᵀ) ^ 2 ≤ (↑q.β * dr x) ^ 2
  have h1 := h.nest.qf (x * d.C)ᵀ
  --> h1 : 0 ≤ (qf (x * d.C)ᵀ) ((2 * ↑q.β ^ 2) • D - ∑ g, gr (d.lf (d.B g)))
  simp only [map_sub, map_smul, map_sum, qf_gr, smul_eq_mul, lsum_apply, l2_sq, mul_pow, hr] at h1 ⊢
  --> h1 : 0 ≤ 2 * ↑q.β ^ 2 * (qf (x * d.C)ᵀ) D - ∑ x_1, ∑ s, fro (d.lf (d.B x_1) s * (x * d.C)ᵀ) ^ 2
  --> ⊢ ∑ x_1, ∑ s, fro (d.lf (d.B x_1) s * (x * d.C)ᵀ) ^ 2 ≤ ↑q.β ^ 2 * (2 * (qf (x * d.C)ᵀ) D)
  linear_combination h1

theorem nests (du : Dual (prB d) dr ka) : Nest P.ν dr ka (fun g => tf d.A (d.lf (d.B g))) ∧ Nest P.ν dr ka (fun g => tf (d.lf (d.B g)) d.A) ∧
    ∀ x, ka (∑ g, tf (d.lf (d.B g)) (d.lf (d.B g)) x) ≤ P.ν2 * dr x := by
  have { κ1, β0, ν0, ν, .. } := h.ok
  --> η0✝ : 0 ≤ P.η;  c0✝ : 0 ≤ ↑q.c;  c1✝ : ↑q.c ≤ 1;  δ1✝ : ↑q.δ + 2 * P.η ≤ 1 / 4;  κ1 : 1 ≤ P.κ
  --> n1✝ : 3 / 2 ≤ P.n;  γ0✝ : 0 ≤ P.γ;  θ0✝ : 0 < P.θ;  θ1✝ : P.θ ≤ 1;  cl0✝ : 0 ≤ P.cl;  cl1✝ : P.cl ≤ 1
  --> η1✝ : P.η < 1;  η✝ : 6 * P.η * P.κ ^ 2 ≤ 1;  cδ✝ : 2 * ↑q.c * (↑q.δ + 2 * P.η) ^ 2 * P.κ ^ 2 ≤ 1
  --> γ✝ : 1 + 2 * P.η * P.κ ≤ P.γ * (1 - (P.η + ↑q.c * (↑q.δ + 2 * P.η) ^ 2 / 2) * P.κ ^ 2)
  --> θ✝ : (1 - P.θ + P.η + ↑q.c * (↑q.δ + 2 * P.η) ^ 2 / 2) * P.κ ^ 2 ≤ 1
  --> cl✝ : 6 * (P.η + ↑q.c) ≤ (P.cl * P.n) ^ 2;  k0✝ : 0 < ↑q.k;  β0 : 0 ≤ ↑q.β;  ρ0✝ : 0 ≤ ↑q.ρ
  --> cP0✝ : 0 ≤ ↑q.cP;  cC0✝ : 0 ≤ ↑q.cC;  δ0✝ : 0 ≤ ↑q.δ;  ν0 : 0 ≤ P.ν;  Kop0✝ : 0 ≤ P.Kop
  --> c✝ : ↑q.c * (↑q.k + 2) ≤ 2 * ↑q.k * ↑q.σ ^ 2;  m✝ : 1 ≤ 2 * ↑q.m * P.κ ^ 2;  n✝ : P.n + 4 * P.η ≤ ↑q.n
  --> w✝ : (9 * P.κ ^ 2) ^ 2 ≤ ↑q.w * P.η ^ 2;  a✝ : |↑q.a| ≤ P.a;  b✝ : |↑q.b| ≤ P.b;  x✝ : |↑q.x| ≤ P.x
  --> y✝ : |↑q.y| ≤ P.y;  ν : 3 * (P.a * P.κ * ↑q.β) ^ 2 ≤ P.ν ^ 2;  ν2✝ : ↑q.β ^ 2 ≤ P.ν2
  --> Kop✝ : 1 ≤ P.Kop * (1 - P.η - ↑q.ρ ^ 2);  KP✝ : P.Kop * (1 - P.η) * ↑q.cP ≤ P.KP
  --> K1✝ : 1 ≤ P.K - 4 * ↑q.cP * ↑q.cC;  K✝ : ↑q.ρ ^ 2 * P.K ≤ (P.K - 4 * ↑q.cP * ↑q.cC) * (P.θ - P.η)
  --> drift✝ : 0 < P.θ' ∧ P.θ' ≤ 1 ∧ 0 ≤ ↑q.g ^ 3 * ↑q.i ∧ 1 ≤ P.K' - 4 * ↑q.cP * (↑q.g ^ 3 * ↑q.i) ∧ ↑q.ρ ^ 2 * P.K' ≤ (P.K' - 4 * ↑q.cP * (↑q.g ^ 3 * ↑q.i)) * (P.θ' - P.η)
  --> g0✝ : 0 ≤ ↑q.g;  i0✝ : 0 ≤ ↑q.i;  c0'✝ : 0 ≤ ↑q.c';  k0'✝ : 0 < ↑q.k'
  --> c'✝ : ↑q.c' * (↑q.k' + 2) ≤ 2 * ↑q.k' * ↑q.σ' ^ 2
  --> θ'✝ : ↑q.x' + ↑q.c' + ↑q.c' * (↑q.δ + ↑q.g * P.η * ↑q.i) ^ 2 / 2 ≤ P.θ' - P.η
  have a0 : 0 ≤ P.a := le_trans (by simp) h.a
  have hM (S x y) := pr_tf_le x y h.sym S d.M d.M (by simp [h.sym.M])
  --> hM : ∀ (S : Fin 3 → Mx ι) (x y : Mx ι), ((prB d) y) ((tf (d.lf S) (d.lf d.M)) x) ≤ ((lsum fro) fun x => d.lf S x * (y * d.C)ᵀ) * (lsum fro) fun x_1 => d.lf d.M x_1 * (x * d.C)ᵀ
  have hB (S g x y) := pr_tf_le x y h.sym S (d.B g) (d.B g.rev) (by simp [h.sym.B])
  --> hB : ∀ (S : Fin 3 → Mx ι) (g : Fin 3) (x y : Mx ι), ((prB d) y) ((tf (d.lf S) (d.lf (d.B g))) x) ≤ ((lsum fro) fun x => d.lf S x * (y * d.C)ᵀ) * (lsum fro) fun x_1 => d.lf (d.B g.rev) x_1 * (x * d.C)ᵀ
  have b (g x) := (le_l2 _ g).trans (h.B_le x hr)
  --> b : ∀ (g : Fin 3) (x : Mx ι), ((lsum fro) fun x_1 => d.lf (d.B g) x_1 * (x * d.C)ᵀ) ≤ ↑q.β * dr x
  refine ⟨du.nest (by positivity) ν0 ν fun g x y => ?_, du.nest (by positivity) ν0 ν fun g x y => ?_, fun x => ?_⟩
  --> g : Fin 3;  x y : Mx ι  ⊢ ((prB d) y) ((tf d.A (d.lf (d.B g))) x) ≤ dr y * (P.a * P.κ * ↑q.β * dr x)
  · grw [hB, b, h.A_le y hr]; /-> ⊢ P.a * (P.κ * dr y) * (↑q.β * dr x) ≤ dr y * (P.a * P.κ * ↑q.β * dr x) -/ linarith
  --> g : Fin 3;  x y : Mx ι  ⊢ ((prB d) y) ((tf (d.lf (d.B g)) d.A) x) ≤ dr y * (P.a * P.κ * ↑q.β * dr x)
  · grw [hM, b, h.A_le x hr]; /-> ⊢ ↑q.β * dr y * (P.a * (P.κ * dr x)) ≤ dr y * (P.a * P.κ * ↑q.β * dr x) -/ linarith
  --> x : Mx ι
  grw [← h.ok.ν2]
  --> ⊢ ka (∑ g, (tf (d.lf (d.B g)) (d.lf (d.B g))) x) ≤ ↑q.β ^ 2 * dr x
  refine du.le (by positivity) fun y => (map_sum ..).trans_le <| (Finset.sum_le_sum fun g _ => hB _ g x y).trans <| (sum_mul_le_l2 ..).trans <|
    (mul_le_mul (h.B_le y hr) ((l2_rev _).trans_le (h.B_le x hr)) (by simp) (by positivity)).trans_eq (by ring)

end

variable (f : Fix P (centre h.sym) d.T (prB d) d.l μ l)
include f

theorem symm : lᵀ = l := by
  have m := h.mix hn
  --> m : Mix P (↑q.c) (↑q.δ + 2 * P.η) (centre ⋯) d.T (prB d) dn (hs p) d.l (fun x => lyap d.A a (x * d.C) p ↑q.c ↑q.k ↑q.σ) fun x => lyap d.A a (x * d.C)ᵀ p ↑q.c ↑q.k ↑q.σ
  have e := m.unique f f.μ_near (y := lᵀ) (by rw [T_transpose, f.fix]; /-> ⊢ (μ • l)ᵀ = μ • lᵀ -/ rfl)
  --> e : lᵀ = (((prB d) lᵀ) l / ((prB d) l) l) • l
  have : prB d d.lᵀ lᵀ = prB d d.l l := pr_transpose _ _ h.sym
  rw [h.sym.l, e, map_smul, f.gauge] at this
  --> this : (((prB d) lᵀ) l / ((prB d) l) l) • ((prB d) l) l = ((prB d) l) l
  rw [e, (mul_eq_right₀ (by linarith [m.n_le f.near, m.n1])).1 this, one_smul]

theorem fast {g i} (G : Boost d q a p g i) (hx : d.pr x l = 0) (n : ℕ) : fro ((d.T ^ n) x * d.C) ≤ 2 * (μ * P.θ') ^ n * (‖x‖ * (q.g ^ 3 * q.i)) := by
  have { η0, g0, i0, c0', k0', c', θ', drift, .. } := h.ok
  --> η0 : 0 ≤ P.η;  c0✝ : 0 ≤ ↑q.c;  c1✝ : ↑q.c ≤ 1;  δ1✝ : ↑q.δ + 2 * P.η ≤ 1 / 4;  κ1✝ : 1 ≤ P.κ
  --> n1✝ : 3 / 2 ≤ P.n;  γ0✝ : 0 ≤ P.γ;  θ0✝ : 0 < P.θ;  θ1✝ : P.θ ≤ 1;  cl0✝ : 0 ≤ P.cl;  cl1✝ : P.cl ≤ 1
  --> η1✝ : P.η < 1;  η✝ : 6 * P.η * P.κ ^ 2 ≤ 1;  cδ✝ : 2 * ↑q.c * (↑q.δ + 2 * P.η) ^ 2 * P.κ ^ 2 ≤ 1
  --> γ✝ : 1 + 2 * P.η * P.κ ≤ P.γ * (1 - (P.η + ↑q.c * (↑q.δ + 2 * P.η) ^ 2 / 2) * P.κ ^ 2)
  --> θ✝ : (1 - P.θ + P.η + ↑q.c * (↑q.δ + 2 * P.η) ^ 2 / 2) * P.κ ^ 2 ≤ 1
  --> cl✝ : 6 * (P.η + ↑q.c) ≤ (P.cl * P.n) ^ 2;  k0✝ : 0 < ↑q.k;  β0✝ : 0 ≤ ↑q.β;  ρ0✝ : 0 ≤ ↑q.ρ
  --> cP0✝ : 0 ≤ ↑q.cP;  cC0✝ : 0 ≤ ↑q.cC;  δ0✝ : 0 ≤ ↑q.δ;  ν0✝ : 0 ≤ P.ν;  Kop0✝ : 0 ≤ P.Kop
  --> c✝ : ↑q.c * (↑q.k + 2) ≤ 2 * ↑q.k * ↑q.σ ^ 2;  m✝ : 1 ≤ 2 * ↑q.m * P.κ ^ 2;  n✝ : P.n + 4 * P.η ≤ ↑q.n
  --> w✝ : (9 * P.κ ^ 2) ^ 2 ≤ ↑q.w * P.η ^ 2;  a✝ : |↑q.a| ≤ P.a;  b✝ : |↑q.b| ≤ P.b;  x✝ : |↑q.x| ≤ P.x
  --> y✝ : |↑q.y| ≤ P.y;  ν✝ : 3 * (P.a * P.κ * ↑q.β) ^ 2 ≤ P.ν ^ 2;  ν2✝ : ↑q.β ^ 2 ≤ P.ν2
  --> Kop✝ : 1 ≤ P.Kop * (1 - P.η - ↑q.ρ ^ 2);  KP✝ : P.Kop * (1 - P.η) * ↑q.cP ≤ P.KP
  --> K1✝ : 1 ≤ P.K - 4 * ↑q.cP * ↑q.cC;  K✝ : ↑q.ρ ^ 2 * P.K ≤ (P.K - 4 * ↑q.cP * ↑q.cC) * (P.θ - P.η)
  --> drift : 0 < P.θ' ∧ P.θ' ≤ 1 ∧ 0 ≤ ↑q.g ^ 3 * ↑q.i ∧ 1 ≤ P.K' - 4 * ↑q.cP * (↑q.g ^ 3 * ↑q.i) ∧ ↑q.ρ ^ 2 * P.K' ≤ (P.K' - 4 * ↑q.cP * (↑q.g ^ 3 * ↑q.i)) * (P.θ' - P.η)
  --> g0 : 0 ≤ ↑q.g;  i0 : 0 ≤ ↑q.i;  c0' : 0 ≤ ↑q.c';  k0' : 0 < ↑q.k'
  --> c' : ↑q.c' * (↑q.k' + 2) ≤ 2 * ↑q.k' * ↑q.σ' ^ 2
  --> θ' : ↑q.x' + ↑q.c' + ↑q.c' * (↑q.δ + ↑q.g * P.η * ↑q.i) ^ 2 / 2 ≤ P.θ' - P.η
  obtain ⟨r0, r1⟩ := (h.mix hn).rate f drift.1 drift.2.1
  --> r0 : 0 < μ * P.θ';  r1 : P.θ' - P.η ≤ μ * P.θ'
  have c (x : Mx ι) : i * (g * x) = x := by rw [← mul_assoc, G.inv, one_mul]
  have := corner_decay (X := fun n => g * ((d.T ^ n) x * d.C) * i) (l := g * (l * d.C) * i) h.corner ⟨c0', k0', r0, c', θ'.trans r1⟩ G.main ?_
    (fun n => ?_) (fun n => ?_) n
  --> this : fro (g * ((d.T ^ n) x * d.C) * i) ≤ 2 * (μ * P.θ') ^ n * fro (g * ((d.T ^ 0) x * d.C) * i)
  · rw [pow_zero, Module.End.one_apply, mul_assoc g (x * _), mul_assoc x] at this
    --> this : fro (g * ((d.T ^ n) x * d.C) * i) ≤ 2 * (μ * P.θ') ^ n * fro (g * (x * (d.C * i)))
    generalize (d.T ^ n) x * d.C = y at this ⊢
    --> y : Matrix ι ι ℝ;  this : fro (g * y * i) ≤ 2 * (μ * P.θ') ^ n * fro (g * (x * (d.C * i)))
    --> ⊢ fro y ≤ 2 * (μ * P.θ') ^ n * (‖x‖ * (↑q.g ^ 3 * ↑q.i))
    grw [show y = i * (g * y * i) * g by simp [mul_assoc, c, G.inv], fro_mul_le', fro_mul_le, this, fro_mul_le, fro_mul_le, G.C_le, G.g_le, G.i_le, G.g_le]
    --> ⊢ ↑q.i * (2 * (μ * P.θ') ^ n * (↑q.g * (‖x‖ * ↑q.g))) * ↑q.g ≤ 2 * (μ * P.θ') ^ n * (‖x‖ * (↑q.g ^ 3 * ↑q.i))
    linarith only
  --> ⊢ fro (g * (l * d.C) * i - p) ≤ ↑q.δ + ↑q.g * P.η * ↑q.i
  · grw [show g * (l * d.C) * i - p = d.l * d.C - p + g * ((l - d.l) * d.C) * i by simp [mul_sub, sub_mul, G.comm], map_add_le_add, h.δ,
      fro_mul_le', fro_mul_le, ← norm_centre _ h.sym, f.near, G.g_le, G.i_le]
  --> ⊢ (tf (fun x => iᵀ * d.A x * gᵀ) (mr fun x => iᵀ * d.A x * gᵀ)) (g * ((d.T ^ n) x * d.C) * i) = g * ((d.T ^ (n + 1)) x * d.C) * i
  · rw [pow_succ', Module.End.mul_apply, T_centre _ h.sym]
    --> ⊢ … = g * (tf d.A (mr d.A)) ((d.T ^ n) x * d.C) * i
    simp [tf_apply, mr, Finset.mul_sum, Finset.sum_mul, mul_assoc, c]
  --> ⊢ (g * (l * d.C) * i * (g * ((d.T ^ n) x * d.C) * i)).trace = 0
  · simpa [prB_apply, pr_comm d _ l, Dat.pr, mul_assoc, c, trace_mul_comm g, G.inv] using (pr_comm ..).trans ((h.mix hn).perp f hx n)

theorem decay {K θ c : ℝ} (a : ∀ {x}, d.pr x l = 0 → ∀ n : ℕ, fro ((d.T ^ n) x * d.C) ≤ 2 * (μ * θ) ^ n * (‖x‖ * c))
    (ok : 0 < θ ∧ θ ≤ 1 ∧ 0 ≤ c ∧ 1 ≤ K - 4 * q.cP * c ∧ q.ρ ^ 2 * K ≤ (K - 4 * q.cP * c) * (θ - P.η))
    (hx : d.pr x l = 0) (n : ℕ) : ‖(d.T ^ n) x‖ ≤ K * (μ * θ) ^ n * ‖x‖ := by
  obtain ⟨θ0, θ1, c0, K1, K⟩ := ok
  --> θ0 : 0 < θ;  θ1 : θ ≤ 1;  c0 : 0 ≤ c;  K1 : 1 ≤ K✝ - 4 * ↑q.cP * c
  --> K : ↑q.ρ ^ 2 * K✝ ≤ (K✝ - 4 * ↑q.cP * c) * (θ - P.η)  ⊢ ‖(d.T ^ n) x‖ ≤ K✝ * (μ * θ) ^ n * ‖x‖
  have cP0 := h.ok.cP0
  --> cP0 : 0 ≤ ↑q.cP
  obtain ⟨r0, r1⟩ := (h.mix hn).rate f θ0 θ1
  --> r0 : 0 < μ * θ;  r1 : θ - P.η ≤ μ * θ
  have t (n) : ((d.T ^ n) x)ᵀ = (d.T ^ n) xᵀ := by induction n <;> simp [pow_succ', ← T_transpose, *]
  induction n with
  --> ⊢ ‖(d.T ^ 0) x‖ ≤ K✝ * (μ * θ) ^ 0 * ‖x‖
  | zero => exact le_mul_of_one_le_left (norm_nonneg x) (by linarith [mul_nonneg cP0 c0])
  | succ n ih =>
    --> ih : ‖(d.T ^ n) x‖ ≤ K✝ * (μ * θ) ^ n * ‖x‖  ⊢ ‖(d.T ^ (n + 1)) x‖ ≤ K✝ * (μ * θ) ^ (n + 1) * ‖x‖
    grw [r1] at K
    --> K : ↑q.ρ ^ 2 * K✝ ≤ (K✝ - 4 * ↑q.cP * c) * (μ * θ)
    grw [h.split, t, a hx, a (by rwa [← h.symm hn f, pr_transpose _ _ h.sym]), pow_succ', Module.End.mul_apply, h.bulk_le, ih, opnorm_transpose]
    --> ⊢ ↑q.ρ ^ 2 * (K✝ * (μ * θ) ^ n * ‖x‖) + ↑q.cP * (2 * (μ * θ) ^ (n + 1) * (‖x‖ * c) + 2 * (μ * θ) ^ (n + 1) * (‖x‖ * c)) ≤ K✝ * (μ * θ) ^ (n + 1) * ‖x‖
    linear_combination (μ * θ) ^ n * ‖x‖ * K

omit hn f in
theorem vac {g i} (G : Boost d q a p g i) (b : l2 (fun g => cnorm (d.lf (d.B g))) ≤ P.b) (x : cnorm (d.lf d.X) ≤ P.x) (y : l2 (fun g => cnorm (d.lf (d.Y g))) ≤ P.y) :
    ∃ μ l dn ka, Vac P d μ l dn ka := by
  obtain ⟨dn, hn⟩ := h.exists_dn
  --> dn : Seminorm ℝ (Mx ι);  hn : ∀ (x : Mx ι), dn x ^ 2 = (qf (x * d.C)) D + (qf (x * d.C)ᵀ) D
  obtain ⟨dr, hr⟩ := h.exists_dr
  --> dr : Seminorm ℝ (Mx ι);  hr : ∀ (x : Mx ι), dr x ^ 2 = 2 * (qf (x * d.C)ᵀ) D
  have m := h.mix hn
  --> m : Mix P (↑q.c) (↑q.δ + 2 * P.η) (centre ⋯) d.T (prB d) dn (hs p) d.l (fun x => lyap d.A a (x * d.C) p ↑q.c ↑q.k ↑q.σ) fun x => lyap d.A a (x * d.C)ᵀ p ↑q.c ↑q.k ↑q.σ
  have κ1 := m.κ1
  --> κ1 : 1 ≤ P.κ
  have le (y x) : prB d x y ≤ dr x * (P.κ * fro (y * d.C)) := by grw [le_of_abs_le (m.β_le x y), norm_centre, norm_centre, h.le_dr x hr]; /-> ⊢ P.κ * dr x * fro (y * d.C) ≤ dr x * (P.κ * fro (y * d.C)) -/ linarith
  obtain ⟨ka, du⟩ := exists_dual fun y => ⟨_, by positivity, le y⟩
  --> ka : Seminorm ℝ (Mx ι);  du : Dual (prB d) dr ka
  obtain ⟨μ, l, f⟩ := m.exists_fix
  --> μ : ℝ;  l : Mx ι;  f : Fix P (centre ⋯) d.T (prB d) d.l μ l
  have r0 := (m.rate f m.θ0 m.θ1).1
  --> r0 : 0 < μ * P.θ
  obtain ⟨nest_t, nest_s, nest_e⟩ := h.nests hr du
  --> nest_t : Nest P.ν dr ka fun g => tf d.A (d.lf (d.B g))
  --> nest_s : Nest P.ν dr ka fun g => tf (d.lf (d.B g)) d.A
  --> nest_e : ∀ (x : Mx ι), ka (∑ g, (tf (d.lf (d.B g)) (d.lf (d.B g))) x) ≤ P.ν2 * dr x
  have inner (x) : ∃ u, (‖centre h.sym x‖ ≤ P.κ * u ∧ u ^ 2 + dr x ^ 2 = 2 * dn x ^ 2) ∧ ∀ y, ⟪centre h.sym x, centre h.sym y⟫ ≤ u * ka y := by
    obtain ⟨z, e⟩ : ∃ z, z * d.C = (x * d.C)ᵀ := ⟨_ * d.Ci, by rw [mul_assoc, (cancel 1 h.sym).2.2.2, mul_one]⟩
    refine ⟨dr z, ⟨by grw [← h.le_dr z hr, e, fro_transpose, norm_centre], by rw [hr, hr, hn, e, mul_add, transpose_transpose]⟩, fun y => ?_⟩
    --> y : Mx ι  ⊢ ⟪(centre ⋯) x, (centre ⋯) y⟫ ≤ dr z * ka y
    rw [centre_apply, centre_apply, inner_hs, ← e]
    --> ⊢ (z * d.C * (y * d.C)).trace ≤ dr z * ka y
    exact le_of_abs_le (du.pair z y)
  choose u s inner using inner
  --> u : Mx ι → ℝ;  s : ∀ (x : Mx ι), ‖(centre ⋯) x‖ ≤ P.κ * u x ∧ u x ^ 2 + dr x ^ 2 = 2 * dn x ^ 2
  --> inner : ∀ (x y : Mx ι), ⟪(centre ⋯) x, (centre ⋯) y⟫ ≤ u x * ka y
  have dn_l := m.dn_l f ((le_add_of_nonneg_left (sq_nonneg _)).trans_eq (s l).2)
  --> dn_l : dr l ≤ P.cl * P.n
  exact ⟨μ, l, dr, ka, { f with
    b, x, y, nest_t, nest_s, nest_e, a := h.a, symm := h.symm hn f, n_le := m.n_le f.near, pair := du.pair, fro_le := (h.le_dr · hr), dn_l
    decay n x hx := h.decay x hn f (fun hx n => (m.decay f hx n).trans (by grw [norm_centre, fro_mul_le, h.cC])) ⟨m.θ0, m.θ1, h.ok.cC0, h.ok.K1, h.ok.K⟩ hx n
    decay' n x hx := h.decay x hn f (h.fast _ hn f G) h.ok.drift hx n
    decayF n x hx := m.decay f hx n
    solve c x hx := m.solve f hx rfl (by simp) (s x) (inner ..) (by grw [du.pair, dn_l])
    solve_neg x := m.solve_neg f (by simp) (s x) (inner ..)
    op z x := h.op x f.μ_near
    ka_le x := du.le (by positivity) (le x)
    ka_L x := h.ka_L x hr du }⟩

end Hyp

end Gap.Va
end
end

section -- Gap.VaSpec
/-! The claims that give `Vac`, and positivity of any `extra` terms (helper6; mirrored by num/cert/vacuum.py). -/

namespace Gap.Va
open Matrix Tr Fn

def xP : Ex := .var 0 0
def xC : Ex := .var 2 0
def xlf (i k : ℕ) : Ex := .mul (.var i k) (.var 3 0)
def xA : Ex := xlf 4 1
def xl : Ex := .var 8 0
def xlC : Ex := xl.mul xC
def xg : Ex := .var 38 0
def xi : Ex := .var 39 0
def xham (A : Ex) (c k σ : ℚ) := [(2 * c, xP), (-1, gram A), (-k, gram ((xP.mul A).add (.smul (-σ) (.var 1 1))))]

structure Spec extends Aux, Wit where
  D : Ex

/-- A candidate for `extra`; see `Pos.norm` and `Pos.l2_norm`. -/
def jetGoals (x : Jx) (c t e : ℚ) : List Ex := [normLe c 1 (x.c.getD .one), normLe t 3 (x.t.getD .one), normLe e 1 (x.e.getD .one)]

set_option maxHeartbeats 100000

namespace Spec
variable (q : Spec) (extra : List Ex)

def goals : List Ex :=
  [lin (1 - q.c) (xham xA q.c q.k q.σ ++ [(-2, q.D)]),
    lin (-q.m) [(1, q.D)], lin (-1) [(1, ((Ex.var 11 0).mul (q.D.smul 2)).mul (.tr (.var 11 0)))],
    lin 0 [(2 * q.β ^ 2, q.D), (-1, gram (xlf 6 2))], normLe q.ρ 1 (xA.mul (diff .one xP)),
    normLe q.a 1 xA, normLe q.b 3 (xlf 6 2), normLe q.x 1 (xlf 5 1), normLe q.y 3 (xlf 7 2),
    lin q.x' (xham ((xi.tr.mul xA).mul xg.tr) q.c' q.k' q.σ'), normLe q.g 1 xg, normLe q.i 1 xi] ++ extra

def more : List (ℚ × Ex) := [(q.w, (diff (dot xA (xl.mul xA)) xl).mul xC), (q.w, diff xlC xlC.tr)]

/-- Only the second needs advice, if `l` and `C` are diagonal. -/
def bounds : List (ℚ × Claim) :=
  [(0, sqs q.zero), (1, sqs (q.big (q.goals extra) q.more)), (q.cP ^ 2, sqs [(1, .mul (.var 3 0) xP)]), (q.cC ^ 2, sqs [(1, xC)]),
    (q.δ ^ 2, sqs [(1, diff xlC xP)]), (q.g ^ 2, sqs [(1, xC.mul xi)]), (0 ^ 2, sqs [(1, diff (xi.mul xg) .one)]),
    (0 ^ 2, sqs [(1, diff ((xg.mul xlC).mul xi) xlC)]), (-q.n, [(-1, xlC.tr, xlC)])]

def claims : List Claim := (q.bounds extra).map fun c => atMost c.1 c.2

end Spec

variable {ι : Type} [Fintype ι] [DecidableEq ι] {ar : List ℕ} {env : ℕ → Tn ι} {P : VacPar} {q : Spec} {extra : List Ex} (hF : Frame ar env)
include hF

theorem corner : Corner (env 1 [·]) (env 0 []) :=
  ⟨⟨hF.proj_symm, hF.proj_idem⟩, hF.proj_trace, hF.aklt_proj, funext (by simpa [ttr, mr] using hF.aklt_symm),
    by simpa [tf_apply, mul_assoc] using hF.aklt⟩

theorem val_atMost (b c) : (atMost b c).val env = b - c.val env := by
  have := (corner hF).fro_sq
  --> this : fro (env 0 []) ^ 2 = 2
  rw [fro_sq] at this
  --> this : ∑ i, ∑ j, env 0 [] i j ^ 2 = 2
  simp [atMost, Claim.val, Ex.legs, ip, Ex.eval, ← sq, this, Function.comp_def, sub_eq_add_neg, List.sum_neg]

theorem vac_of_bounds (sym : (dat env).Sym) (ok : Ok P q.toAux) (ok' : q.Ok (q.goals extra) q.more) (h : ∀ c ∈ q.bounds extra, c.2.val env ≤ c.1) :
    (∃ μ l dn ka, Vac P (dat env) μ l dn ka) ∧ ∀ T ∈ extra, Pos (T.eval env []) := by
  simp only [Spec.bounds, List.forall_mem_cons, Rat.cast_zero, Rat.cast_one] at h
  obtain ⟨h0, h1, cP, cC, δ, C, inv, comm, n, -⟩ := h
  --> h0 : Claim.val env (sqs q.zero) ≤ 0;  h1 : Claim.val env (sqs (q.big (q.goals extra) q.more)) ≤ 1
  --> cP : Claim.val env (sqs [(1, (Ex.var 3 0).mul xP)]) ≤ ↑(q.cP ^ 2)
  --> cC : Claim.val env (sqs [(1, xC)]) ≤ ↑(q.cC ^ 2)
  --> δ : Claim.val env (sqs [(1, diff xlC xP)]) ≤ ↑(q.δ ^ 2)
  --> C : Claim.val env (sqs [(1, xC.mul xi)]) ≤ ↑(q.g ^ 2)
  --> inv : Claim.val env (sqs [(1, diff (xi.mul xg) Ex.one)]) ≤ ↑(0 ^ 2)
  --> comm : Claim.val env (sqs [(1, diff ((xg.mul xlC).mul xi) xlC)]) ≤ ↑(0 ^ 2)
  --> n : Claim.val env [(-1, xlC.tr, xlC)] ≤ ↑(-q.n)
  have h := q.pos ok' h0 h1
  --> h : (∀ t ∈ q.more, ↑t.1 * fro (Ex.eval env t.2 []) ^ 2 ≤ 1) ∧ ∀ T ∈ q.goals extra, Pos (Ex.eval env T [])
  simp only [Spec.more, Spec.goals, List.cons_append, List.forall_mem_cons] at h
  obtain ⟨⟨res, skew, -⟩, main, low, dual, nest, bulk, a, b, x, y, fast, g, i, h⟩ := h
  --> res : ↑q.w * fro (Ex.eval env ((diff (dot xA (xl.mul xA)) xl).mul xC) []) ^ 2 ≤ 1
  --> skew : ↑q.w * fro (Ex.eval env (diff xlC xlC.tr) []) ^ 2 ≤ 1
  --> main : Pos (Ex.eval env (lin (1 - q.c) (xham xA q.c q.k q.σ ++ [(-2, q.D)])) [])
  --> low : Pos (Ex.eval env (lin (-q.m) [(1, q.D)]) [])
  --> dual : Pos (Ex.eval env (lin (-1) [(1, ((Ex.var 11 0).mul (Ex.smul 2 q.D)).mul (Ex.var 11 0).tr)]) [])
  --> nest : Pos (Ex.eval env (lin 0 [(2 * q.β ^ 2, q.D), (-1, gram (xlf 6 2))]) [])
  --> bulk : Pos (Ex.eval env (normLe q.ρ 1 (xA.mul (diff Ex.one xP))) [])
  --> a : Pos (Ex.eval env (normLe q.a 1 xA) []);  b : Pos (Ex.eval env (normLe q.b 3 (xlf 6 2)) [])
  --> x : Pos (Ex.eval env (normLe q.x 1 (xlf 5 1)) []);  y : Pos (Ex.eval env (normLe q.y 3 (xlf 7 2)) [])
  --> fast : Pos (Ex.eval env (lin q.x' (xham ((xi.tr.mul xA).mul xg.tr) q.c' q.k' q.σ')) [])
  --> g : Pos (Ex.eval env (normLe q.g 1 xg) []);  i : Pos (Ex.eval env (normLe q.i 1 xi) [])
  --> h : ∀ x ∈ [] ++ extra, Pos (Ex.eval env x [])
  have { η0, κ1, .. } := ok
  --> η0 : 0 ≤ P.η;  c0✝ : 0 ≤ ↑q.c;  c1✝ : ↑q.c ≤ 1;  δ1✝ : ↑q.δ + 2 * P.η ≤ 1 / 4;  κ1 : 1 ≤ P.κ
  --> n1✝ : 3 / 2 ≤ P.n;  γ0✝ : 0 ≤ P.γ;  θ0✝ : 0 < P.θ;  θ1✝ : P.θ ≤ 1;  cl0✝ : 0 ≤ P.cl;  cl1✝ : P.cl ≤ 1
  --> η1✝ : P.η < 1;  η✝ : 6 * P.η * P.κ ^ 2 ≤ 1;  cδ✝ : 2 * ↑q.c * (↑q.δ + 2 * P.η) ^ 2 * P.κ ^ 2 ≤ 1
  --> γ✝ : 1 + 2 * P.η * P.κ ≤ P.γ * (1 - (P.η + ↑q.c * (↑q.δ + 2 * P.η) ^ 2 / 2) * P.κ ^ 2)
  --> θ✝ : (1 - P.θ + P.η + ↑q.c * (↑q.δ + 2 * P.η) ^ 2 / 2) * P.κ ^ 2 ≤ 1
  --> cl✝ : 6 * (P.η + ↑q.c) ≤ (P.cl * P.n) ^ 2;  k0✝ : 0 < ↑q.k;  β0✝ : 0 ≤ ↑q.β;  ρ0✝ : 0 ≤ ↑q.ρ
  --> cP0✝ : 0 ≤ ↑q.cP;  cC0✝ : 0 ≤ ↑q.cC;  δ0✝ : 0 ≤ ↑q.δ;  ν0✝ : 0 ≤ P.ν;  Kop0✝ : 0 ≤ P.Kop
  --> c✝ : ↑q.c * (↑q.k + 2) ≤ 2 * ↑q.k * ↑q.σ ^ 2;  m✝ : 1 ≤ 2 * ↑q.m * P.κ ^ 2;  n✝ : P.n + 4 * P.η ≤ ↑q.n
  --> w✝ : (9 * P.κ ^ 2) ^ 2 ≤ ↑q.w * P.η ^ 2;  a✝ : |↑q.a| ≤ P.a;  b✝ : |↑q.b| ≤ P.b;  x✝ : |↑q.x| ≤ P.x
  --> y✝ : |↑q.y| ≤ P.y;  ν✝ : 3 * (P.a * P.κ * ↑q.β) ^ 2 ≤ P.ν ^ 2;  ν2✝ : ↑q.β ^ 2 ≤ P.ν2
  --> Kop✝ : 1 ≤ P.Kop * (1 - P.η - ↑q.ρ ^ 2);  KP✝ : P.Kop * (1 - P.η) * ↑q.cP ≤ P.KP
  --> K1✝ : 1 ≤ P.K - 4 * ↑q.cP * ↑q.cC;  K✝ : ↑q.ρ ^ 2 * P.K ≤ (P.K - 4 * ↑q.cP * ↑q.cC) * (P.θ - P.η)
  --> drift✝ : 0 < P.θ' ∧ P.θ' ≤ 1 ∧ 0 ≤ ↑q.g ^ 3 * ↑q.i ∧ 1 ≤ P.K' - 4 * ↑q.cP * (↑q.g ^ 3 * ↑q.i) ∧ ↑q.ρ ^ 2 * P.K' ≤ (P.K' - 4 * ↑q.cP * (↑q.g ^ 3 * ↑q.i)) * (P.θ' - P.η)
  --> g0✝ : 0 ≤ ↑q.g;  i0✝ : 0 ≤ ↑q.i;  c0'✝ : 0 ≤ ↑q.c';  k0'✝ : 0 < ↑q.k'
  --> c'✝ : ↑q.c' * (↑q.k' + 2) ≤ 2 * ↑q.k' * ↑q.σ' ^ 2
  --> θ'✝ : ↑q.x' + ↑q.c' + ↑q.c' * (↑q.δ + ↑q.g * P.η * ↑q.i) ^ 2 / 2 ≤ P.θ' - P.η
  have sq {a : Ex} {c : ℚ} (h : (sqs [(1, a)]).val env ≤ ↑(c ^ 2)) (c0 : (0 : ℝ) ≤ c) (hl : a.legs = 0) : fro (a.eval env []) ≤ c :=
    le_of_sq_le_sq (by simpa using ((sqs_le (by simpa)).2 _ (.head _)).trans h) c0
  have w {r : ℝ} (h : q.w * r ^ 2 ≤ 1) : 9 * P.κ ^ 2 * r ≤ P.η := le_of_sq_le_sq (by linear_combination r ^ 2 * ok.w + P.η ^ 2 * h) η0
  have eA (s) : xA.eval env [s] = (dat env).A s := rfl
  have eB (g s) : (xlf 6 2).eval env [g, s] = (dat env).lf ((dat env).B g) s := rfl
  have e : xA.legs = 1 ∧ (xlf 6 2).legs = 2 ∧ env 2 [] = (dat env).C ∧ env 8 [] = (dat env).l ∧ env 11 [] = (dat env).L ∧
    env 3 [] = (dat env).Ci := ⟨rfl, rfl, rfl, rfl, rfl, rfl⟩
  replace bulk := bulk.cnorm.trans_eq (abs_of_nonneg ok.ρ0)
  --> bulk : (cnorm fun x => Ex.eval env (xA.mul (diff Ex.one xP)) [x]) ≤ ↑q.ρ
  replace cP := sq cP ok.cP0 rfl
  --> cP : fro (Ex.eval env ((Ex.var 3 0).mul xP) []) ≤ ↑q.cP
  replace cC := sq cC ok.cC0 rfl
  --> cC : fro (Ex.eval env xC []) ≤ ↑q.cC
  replace δ := sq δ ok.δ0 rfl
  --> δ : fro (Ex.eval env (diff xlC xP) []) ≤ ↑q.δ
  replace g := g.norm.trans_eq (abs_of_nonneg ok.g0)
  --> g : ‖Ex.eval env xg []‖ ≤ ↑q.g
  replace i := i.norm.trans_eq (abs_of_nonneg ok.i0)
  --> i : ‖Ex.eval env xi []‖ ≤ ↑q.i
  replace C := sq C ok.g0 rfl
  --> C : fro (Ex.eval env (xC.mul xi) []) ≤ ↑q.g
  replace inv := sq inv (by simp) rfl
  --> inv : fro (Ex.eval env (diff (xi.mul xg) Ex.one) []) ≤ ↑0
  replace comm := sq comm (by simp) rfl
  --> comm : fro (Ex.eval env (diff ((xg.mul xlC).mul xi) xlC) []) ≤ ↑0
  rw [Rat.cast_zero, (apply_nonneg fro _).ge_iff_eq', fro_eq_zero, eval_diff, sub_eq_zero] at inv comm
  --> inv : Ex.eval env (xi.mul xg) [] = Ex.eval env Ex.one []
  --> comm : Ex.eval env ((xg.mul xlC).mul xi) [] = Ex.eval env xlC []
  simp [xham, xg, xi, eval_lin, eval_gram, eval_dot, eval_diff, Ex.eval, Ex.legs, tmul, ttr, xP, xC, xl, xlC, eA, eB, e, sum_words_one, sum_words_two,
    Claim.val, ip, ← sub_eq_add_neg, neg_add_eq_sub, ← add_sub_assoc, -transpose_mul, -transpose_sub] at res skew main fast inv comm g i C low dual nest bulk cP cC δ n
  --> res : ↑q.w * fro ((∑ x, ((dat env).A x)ᵀ * ((dat env).l * (dat env).A x) - (dat env).l) * (dat env).C) ^ 2 ≤ 1
  --> skew : ↑q.w * fro ((dat env).l * (dat env).C - ((dat env).l * (dat env).C)ᵀ) ^ 2 ≤ 1
  --> main : Pos ((1 - ↑q.c) • 1 + (2 * ↑q.c) • env 0 [] - ∑ x, ((dat env).A x)ᵀ * (dat env).A x - ↑q.k • ∑ x, (env 0 [] * (dat env).A x - ↑q.σ • env 1 [x])ᵀ * (env 0 [] * (dat env).A x - ↑q.σ • env 1 [x]) - 2 • Ex.eval env q.D [])
  --> fast : Pos (↑q.x' • 1 + (2 * ↑q.c') • env 0 [] - ∑ x, ((env 39 [])ᵀ * (dat env).A x * (env 38 [])ᵀ)ᵀ * ((env 39 [])ᵀ * (dat env).A x * (env 38 [])ᵀ) - ↑q.k' • ∑ x, (env 0 [] * ((env 39 [])ᵀ * (dat env).A x * (env 38 [])ᵀ) - ↑q.σ' • env 1 [x])ᵀ * (env 0 [] * ((env 39 [])ᵀ * (dat env).A x * (env 38 [])ᵀ) - ↑q.σ' • env 1 [x]))
  --> inv : env 39 [] * env 38 [] = 1
  --> comm : env 38 [] * ((dat env).l * (dat env).C) * env 39 [] = (dat env).l * (dat env).C
  --> g : ‖env 38 []‖ ≤ ↑q.g;  i : ‖env 39 []‖ ≤ ↑q.i;  C : fro ((dat env).C * env 39 []) ≤ ↑q.g
  --> low : Pos (Ex.eval env q.D [] - ↑q.m • 1)
  --> dual : Pos (2 • ((dat env).L * Ex.eval env q.D [] * (dat env).Lᵀ) - 1)
  --> nest : Pos ((2 * ↑q.β ^ 2) • Ex.eval env q.D [] - ∑ x, ∑ x_1, ((dat env).lf ((dat env).B x) x_1)ᵀ * (dat env).lf ((dat env).B x) x_1)
  --> bulk : (cnorm fun x => (dat env).A x * (1 - env 0 [])) ≤ ↑q.ρ
  --> cP : fro ((dat env).Ci * env 0 []) ≤ ↑q.cP;  cC : fro (dat env).C ≤ ↑q.cC
  --> δ : fro ((dat env).l * (dat env).C - env 0 []) ≤ ↑q.δ
  --> n : ↑q.n ≤ ∑ x, ∑ x_1, ((dat env).l * (dat env).C) x_1 x * ((dat env).l * (dat env).C) x x_1
  refine ⟨Hyp.vac (g := env 38 []) (i := env 39 []) ⟨ok, sym, corner hF, ?_, low, by simpa using dual, nest, bulk, cP, cC, δ, ok.n.trans (n.trans_eq ?_),
    w ?_, (w skew).trans' ?_, a.cnorm.trans ok.a⟩ ⟨inv, comm, by rw [ham, sub_add_eq_sub_sub]; exact fast, g, i, C⟩ (b.l2_cnorm.trans ok.b) (x.cnorm.trans ok.x) (y.l2_cnorm.trans ok.y), h⟩
  --> ⊢ Pos ((1 - ↑q.c) • 1 + (2 * ↑q.c) • env 0 [] - ham (dat env).A (fun x => env 1 [x]) (env 0 []) ↑q.k ↑q.σ - 2 • Ex.eval env q.D [])
  · rw [ham, sub_add_eq_sub_sub]; /-> ⊢ Pos ((… - gr (dat env).A - ↑q.k • gr fun s => env 0 [] * (dat env).A s - ↑q.σ • env 1 [s]) - 2 • Ex.eval env q.D []) -/ exact main
  --> ⊢ ∑ x, ∑ x_1, ((dat env).l * (dat env).C) x_1 x * ((dat env).l * (dat env).C) x x_1 = (dat env).pr (dat env).l (dat env).l
  · rw [Finset.sum_comm]; /-> ⊢ ∑ y, ∑ x, ((dat env).l * (dat env).C) y x * ((dat env).l * (dat env).C) x y = … -/ rfl
  --> ⊢ ↑q.w * fro (((dat env).T (dat env).l - (dat env).l) * (dat env).C) ^ 2 ≤ 1
  · rw [tf_apply]; /-> ⊢ ↑q.w * fro ((∑ s, ((dat env).A s)ᵀ * ((dat env).l * (dat env).A s) - (dat env).l) * (dat env).C) ^ 2 ≤ 1 -/ exact res
  --> ⊢ fro ((dat env).l * (dat env).C - ((dat env).l * (dat env).C)ᵀ) ≤ 9 * P.κ ^ 2 * fro ((dat env).l * (dat env).C - ((dat env).l * (dat env).C)ᵀ)
  · exact le_mul_of_one_le_left (by simp) (by grw [← κ1]; /-> ⊢ 1 ≤ 9 * 1 ^ 2 -/ simp)

theorem vac (sym : (dat env).Sym) (ok : Ok P q.toAux) (ok' : q.Ok (q.goals extra) q.more) (h : ∀ c ∈ q.claims extra, 0 ≤ c.val env) :
    (∃ μ l dn ka, Vac P (dat env) μ l dn ka) ∧ ∀ T ∈ extra, Pos (T.eval env []) :=
  vac_of_bounds hF sym ok ok' fun c m => sub_nonneg.1 (val_atMost hF .. ▸ h _ (List.mem_map_of_mem m))

end Gap.Va
end

section -- Gap.FnGlue
/-! The exact and the crude claims give `Sem` (helper5). -/

noncomputable section
namespace Gap.Fn
open Matrix Tr Finset
open scoped Matrix.Norms.L2Operator NNReal InnerProductSpace
set_option maxHeartbeats 100000

variable {ι : Type} [Fintype ι] [DecidableEq ι]

variable {env : ℕ → Tn ι} {ar : List ℕ} {x y : Jx} {z z' : JM ι} {n : ℕ} {S T : JT ι}

theorem su2_of_frame (hF : Frame ar env) (har : arities <+: ar) : SU2 (dat env).A fun g => (dat env).lf ((dat env).B g) := by
  intro S hS
  --> S : Matrix (Fin 3) (Fin 3) ℝ;  hS : S ∈ [Problem.Sz, Problem.raise, Problem.raiseᵀ]
  --> ⊢ ∃ G, Gen S G (dat env).A fun g => (dat env).lf ((dat env).B g)
  obtain ⟨G, h⟩ : ∃ G, ∀ i w, ar[i]? = some w.length → legSum S (env i) w = env i w * G - G * env i w := by
    obtain ⟨J, hJ⟩ := hF.charge; obtain ⟨G, hG⟩ := hF.ladder
    --> J : ι → ℤ
    --> hJ : ∀ (i : ℕ) (w : Word), ar[i]? = some (List.length w) → ∀ (x y : ι), env i w x y ≠ 0 → J y + ↑(List.length w) = J x + ↑(wt w)
    --> G : Matrix ι ι ℝ
    --> hG : ∀ (i : ℕ) (w : Word), ar[i]? = some (List.length w) → legSum Problem.raise (env i) w = env i w * G - G * env i w ∧ legSum Problem.raiseᵀ (env i) w = env i w * Gᵀ - Gᵀ * env i w
    simp at hS
    --> hS : S = Problem.Sz ∨ S = Problem.raise ∨ S = Problem.raiseᵀ
    rcases hS with rfl | rfl | rfl
    --> ⊢ ∃ G, ∀ (i : ℕ) (w : Word), ar[i]? = some (List.length w) → legSum Problem.Sz (env i) w = env i w * G - G * env i w
    · refine ⟨diagonal (J ·), fun i w h => Matrix.ext fun x y => ?_⟩
      --> i : ℕ;  w : Word;  h : ar[i]? = some (List.length w);  x y : ι
      --> ⊢ legSum Problem.Sz (env i) w x y = ((env i w * diagonal fun x => ↑(J x)) - (diagonal fun x => ↑(J x)) * env i w) x y
      by_cases h0 : env i w x y = 0 <;> simp [legSum_Sz, h0]
      --> h0 : ¬env i w x y = 0
      --> ⊢ (↑(wt w) - ↑(List.length w)) * env i w x y = env i w x y * ↑(J y) - ↑(J x) * env i w x y
      have : (J y + w.length : ℝ) = J x + wt w := mod_cast hJ i w h x y h0
      linear_combination -env i w x y * this
    --> ⊢ ∃ G, ∀ (i : ℕ) (w : Word), ar[i]? = some (List.length w) → legSum Problem.raise (env i) w = env i w * G - G * env i w
    exacts [⟨_, fun i w h => (hG i w h).1⟩, ⟨_, fun i w h => (hG i w h).2⟩]
  obtain ⟨_, rfl⟩ := har
  --> hF : Frame (arities ++ w✝) env
  --> h : ∀ (i : ℕ) (w : Word), (arities ++ w✝)[i]? = some (List.length w) → …
  have h0 := sub_eq_zero.1 (h 3 [] rfl).symm
  --> h0 : env 3 [] * G = G * env 3 []
  refine ⟨G, fun s => ?_, fun g s => ?_⟩
  --> s : Fin 3  ⊢ ∑ t, S s t • (dat env).A t = (dat env).A s * G - G * (dat env).A s
  · simpa [legSum, dat, Dat.lf, Finset.sum_mul, sub_mul, mul_assoc, h0] using congr(($(h 4 [s] rfl)) * env 3 [])
  --> g s : Fin 3
  --> ⊢ ∑ h, S g h • (fun g => (dat env).lf ((dat env).B g)) h s + ∑ t, S s t • (fun g => (dat env).lf ((dat env).B g)) g t = (fun g => (dat env).lf ((dat env).B g)) g s * G - G * (fun g => (dat env).lf ((dat env).B g)) g s
  · simpa [legSum, dat, Dat.lf, Finset.sum_mul, add_mul, sub_mul, mul_assoc, h0] using congr(($(h 6 [g, s] rfl)) * env 3 [])

theorem Rep.mul0 (hx : Rep0 env x z) (hy : Rep0 env y z') : Rep0 env (x * y) (z * z') := hy.lmul hx
theorem Rep.mir0 (h : Rep0 env x z) : Rep0 env x.mir (Fn.mir z) := h.mir.to0 (by simp [wmir])
theorem Rep.adj0 (h : Rep0 env x z) : Rep0 env x.adj (star z) := h.adj.to0 (by simp)

theorem rep_const (a : Ex) (h : a.legs = 0 := by rfl) : Rep0 env (.const a) (cst (a.eval env [])) :=
  ⟨by simp [Jx.const, Legs, h], fun | [], _ => by apply jext <;> simp [jev, Jx.const, oev]⟩

theorem rep_tens (i j) : Rep env ⟨⟨Ex.var i 1, Ex.var j 2, none, none⟩, 1⟩ 1 (tens (env i [·]) (env j [·, ·])) :=
  ⟨by simp [Legs, Ex.legs], fun | [_], _ => by apply jext <;> simp [jev, tens, oev, Ex.eval]⟩

theorem rep_l : Rep0 env jl (jev env jl []) := ⟨by simp [jl, Legs, Ex.legs], by simp⟩
theorem rep_var (i) : Rep0 env (jvar i) (jev env (jvar i) []) := ⟨by simp [jvar, Legs, Ex.legs], by simp⟩
theorem rep_C : Rep0 env jC (cst (dat env).C) := rep_const _
theorem rep_Ci : Rep0 env jCi (cst (dat env).Ci) := rep_const _
theorem rep_L : Rep0 env jL (cst (dat env).L) := rep_const _
theorem rep_one : Rep0 env (.const .one) 1 := rep_const _
theorem cen_tens (A B) (C : Mx ι) : cen (tens A B) C = tens (A · * C) (B · · * C) := by ext1; /-> x✝ : Word  ⊢ cen (tens A B) C x✝ = tens (fun x => A x * C) (fun x1 x2 => B x1 x2 * C) x✝ -/ apply jext <;> simp [cen, tens]
theorem rep_A : Rep env jA 1 (dat env).jA := ((rep_tens 4 6).cen rep_Ci).congr fun _ _ => by rw [cen_tens]; /-> ⊢ tens (fun x => env 4 [x] * (dat env).Ci) (fun x1 x2 => env 6 [x1, x2] * (dat env).Ci) x✝¹ = (dat env).jA x✝¹ -/ rfl
theorem rep_X : Rep env jXL 1 (dat env).jX := ((rep_tens 5 7).cen rep_Ci).congr fun _ _ => by rw [cen_tens]; /-> ⊢ tens (fun x => env 5 [x] * (dat env).Ci) (fun x1 x2 => env 7 [x1, x2] * (dat env).Ci) x✝¹ = (dat env).jX x✝¹ -/ rfl

theorem Rep.res (h : Rep0 env x z) (N : Num) : Rep0 env (N.jres x) (TE ⟨1, -N.ν⟩ (dat env).jA z - z) :=
  ((rep_A.con N (rep_A.lmul h)).sub h).to0 (by rw [TW_one]; /-> ⊢ (Fn.con { c := 1, e := -↑N.ν } (dat env).jA (Fn.lmul (dat env).jA z) - fun x => z) [] = Fn.con { c := 1, e := -↑N.ν } (dat env).jA (Fn.lmul (dat env).jA z) [] - z -/ rfl)

theorem rep_R (N : Num) (h : (dat env).C * (dat env).Ci = 1) : Rep env (N.jR * jCi) 2 (resid (dat env).jA (dat env).jX N.e N.w) := by
  obtain ⟨hM, hX⟩ : Rep env jM 1 (cen (dat env).jA (dat env).C) ∧ Rep env jX 1 (cen (dat env).jX (dat env).C) := by
    simp only [cen_tens, Dat.lf, mul_assoc, mul_eq_one_comm.1 h, mul_one]; /-> ⊢ Rep env jM 1 (tens (fun x => (dat env).M x) fun x1 x2 => (dat env).B x1 x2) ∧ Rep env jX 1 (tens (fun x => (dat env).X x) fun x1 x2 => (dat env).Y x1 x2) -/ exact ⟨rep_tens 4 6, rep_tens 5 7⟩
  have hT := rep_A.mul hM
  --> hT : Rep env (jA * jM) (1 + 1) (wmul 1 (dat env).jA (cen (dat env).jA (dat env).C))
  exact (((((hT.bnd.add (hT.smul _)).sub (hT.der.smul _)).add (rep_X.mul hM)).sub (rep_A.mul hX)).cen rep_Ci).congr fun
    | [_, _], _ => by simp [cen, resid, bnd_apply, wmul, prodw, add_mul, sub_mul, Finset.sum_mul, mul_assoc, ← cst_mul, h]; module

theorem Rep.stair (hx : Rep0 env x z) (hz : star z = z) (hy : Rep0 env y (z * z')) (l) :
    ∃ p S, Rep0 env (stair x y l) p ∧ Rep0 env (total l) S ∧ p + star p = star (z' + S) * z * (z' + S) - star z' * z * z' := by
  induction l generalizing y z' with
  --> ⊢ ∃ p S, Rep0 env (Fn.stair x y []) p ∧ Rep0 env (total []) S ∧ …
  | nil => have := is_zero (env := env) (t := ⟨⟨0, 0, 0⟩, []⟩) (n := 0); /-> this : Is env { e := 0, w := 0, ν := 0, kets := [] } Te.zero 0 0 -/ exact ⟨0, 0, this, this, by simp⟩
  | cons i l ih =>
    --> i : ℕ
    --> ih : ∀ {y : Jx} {z' : JM ι}, Rep0 env y (z * z') → ∃ p S, Rep0 env (Fn.stair x y l) p ∧ Rep0 env (total l) S ∧ p + star p = star (z' + S) * z * (z' + S) - star z' * z * z'
    --> ⊢ ∃ p S, Rep0 env (Fn.stair x y (i :: l)) p ∧ Rep0 env (total (i :: l)) S ∧ …
    have h := rep_const (env := env) (.var i 0)
    --> h : Rep0 env (Jx.const (Ex.var i 0)) (cst (Ex.eval env (Ex.var i 0) []))
    obtain ⟨p, S, hp, hS, e⟩ := ih ((hy.add (hx.mul0 h)).to0 (mul_add ..).symm)
    --> p S : JM ι;  hp : Rep0 env (Fn.stair x (y + x * Jx.const (Ex.var i 0)) l) p
    --> hS : Rep0 env (total l) S
    --> e : p + star p = star (z' + cst (Ex.eval env (Ex.var i 0) []) + S) * z * (z' + cst (Ex.eval env (Ex.var i 0) []) + S) - star (z' + cst (Ex.eval env (Ex.var i 0) [])) * z * (z' + cst (Ex.eval env (Ex.var i 0) []))
    refine ⟨_, _, ((h.adj0.mul0 ((hy.add ((hx.mul0 h).smul _)).to0 rfl)).add hp).to0 rfl, (h.add hS).to0 rfl, ?_⟩
    rw [Pi.add_apply, star_add, add_add_add_comm, e]; simp [hz, mul_assoc, mul_add, add_mul]; module

theorem val_sqs_nonneg (x : Jx) (w α) : 0 ≤ (x.sqs w α).val env := by
  have (a : Ox) (q : ℚ≥0) : 0 ≤ (term (α ^ 2 * q) a a).val env := by
    cases a <;> simp only [term]; /-> ⊢ 0 ≤ Claim.val env [] -/ exacts [le_rfl, by split <;> simp [Claim.val, ip_words, ← fro_sq_trace]; /-> val✝ : Ex;  h✝ : ¬α ^ 2 * ↑q = 0  ⊢ 0 ≤ ↑α ^ 2 * ↑q * ∑ x ∈ words val✝.legs, fro (Ex.eval env val✝ x) ^ 2 -/ positivity]
  simp only [Jx.sqs, Jx.sq, val_append]; /-> ⊢ 0 ≤ Claim.val env (term (Bd.map (fun x => α ^ 2 * ↑x) w).c x.c x.c) + Claim.val env (term (Bd.map (fun x => α ^ 2 * ↑x) w).t x.t x.t) + Claim.val env (term (Bd.map (fun x => α ^ 2 * ↑x) w).s x.s x.s) + Claim.val env (term (Bd.map (fun x => α ^ 2 * ↑x) w).e x.e x.e) -/ exact add_nonneg (add_nonneg (add_nonneg (this ..) (this ..)) (this ..)) (this ..)

theorem val_flatMap {α : Type} {f : α → Claim} (h : ∀ x, 0 ≤ (f x).val env) (l : List α) :
    0 ≤ Claim.val env (l.flatMap f) ∧ ∀ x ∈ l, (f x).val env ≤ Claim.val env (l.flatMap f) := by
  induction l with
  --> ⊢ 0 ≤ Claim.val env (List.flatMap f []) ∧ ∀ x ∈ [], Claim.val env (f x) ≤ Claim.val env (List.flatMap f [])
  | nil => exact ⟨le_rfl, nofun⟩
  --> x : α
  --> ih : 0 ≤ Claim.val env (List.flatMap f l) ∧ ∀ x ∈ l, Claim.val env (f x) ≤ Claim.val env (List.flatMap f l)
  --> ⊢ 0 ≤ Claim.val env (List.flatMap f (x :: l)) ∧ ∀ x_1 ∈ x :: l, Claim.val env (f x_1) ≤ Claim.val env (List.flatMap f (x :: l))
  | cons x l ih => simpa [val_append, add_nonneg, h, ih.1] using fun y hy => le_add_of_nonneg_of_le (h x) (ih.2 y hy)

theorem sym_of_zero (N : Num) {l} (h : (N.zero l).val env ≤ 0) : (dat env).Sym ∧ star (jev env jl []) = jev env jl [] ∧
    star (jev env jd []) = jev env jd [] ∧ jev env jp [] + star (jev env jp []) = TE ⟨1, -N.ν⟩ (dat env).jA (jev env jl []) - jev env jl [] := by
  replace h (x hx) := ((val_flatMap (val_sqs_nonneg · ⟨1, 1, 1, 1⟩ 1) _).2 x hx).trans h
  --> h : ∀ x ∈ [jC * jCi - Jx.const Ex.one, jC - jC.mir, jM - jM.mir, jX + jX.mir, jl - jl.adj, (jd - jd.adj) * jC, total l - Jx.const Ex.one, (jp - stair (N.jres jl) (Jx.zero 0) l) * jC], Claim.val env (x.sqs { c := 1, t := 1, s := 1, e := 1 }) ≤ 0
  simp only [List.forall_mem_cons] at h
  obtain ⟨h1, h2, h3, h4, h5, h6, h8, h7, -⟩ := h
  --> h1 : Claim.val env ((jC * jCi - Jx.const Ex.one).sqs { c := 1, t := 1, s := 1, e := 1 }) ≤ 0
  --> h2 : Claim.val env ((jC - jC.mir).sqs { c := 1, t := 1, s := 1, e := 1 }) ≤ 0
  --> h3 : Claim.val env ((jM - jM.mir).sqs { c := 1, t := 1, s := 1, e := 1 }) ≤ 0
  --> h4 : Claim.val env ((jX + jX.mir).sqs { c := 1, t := 1, s := 1, e := 1 }) ≤ 0
  --> h5 : Claim.val env ((jl - jl.adj).sqs { c := 1, t := 1, s := 1, e := 1 }) ≤ 0
  --> h6 : Claim.val env (((jd - jd.adj) * jC).sqs { c := 1, t := 1, s := 1, e := 1 }) ≤ 0
  --> h8 : Claim.val env ((total l - Jx.const Ex.one).sqs { c := 1, t := 1, s := 1, e := 1 }) ≤ 0
  --> h7 : Claim.val env (((jp - stair (N.jres jl) (Jx.zero 0) l) * jC).sqs { c := 1, t := 1, s := 1, e := 1 }) ≤ 0
  have H {x n T} (hx : Rep env x n T) (h : (x.sqs ⟨1, 1, 1, 1⟩).val env ≤ 0) (w : Word) (hw : w.length = n) : T w = 0 := by
    have h3 := h.antisymm (val_sqs_nonneg ..)
    --> h3 : Claim.val env (x.sqs { c := 1, t := 1, s := 1, e := 1 }) = 0
    simp (maxDischargeDepth := 6) [Jx.sqs, hx.sq, wsq, nf, l2_sq, frw_sq, add_eq_zero_iff_of_nonneg, sum_eq_zero_iff_of_nonneg, add_nonneg, sum_nonneg,
      fro_eq_zero] at h3
    --> h3 : (((∀ (i : Word), List.length i = n → (T i).c = 0) ∧ ∀ (i : Fin 3) (i_1 : Word), List.length i_1 = n → (T i_1).t i = 0) ∧ ∀ (i : Fin 3) (i_1 : Word), List.length i_1 = n → (T i_1).s i = 0) ∧ ∀ (i : Word), List.length i = n → (T i).e = 0
    apply jext <;> simp [h3, hw]
  replace h1 := H ((rep_C.mul0 rep_Ci).sub rep_one) h1
  --> h1 : ∀ (w : Word), List.length w = 0 → ((fun x => cst (dat env).C * cst (dat env).Ci) - fun x => 1) w = 0
  replace h2 := H (rep_C.sub rep_C.mir0) h2
  --> h2 : ∀ (w : Word), List.length w = 0 → ((fun x => cst (dat env).C) - fun x => mir (cst (dat env).C)) w = 0
  replace h3 := H ((rep_tens 4 6).sub (rep_tens 4 6).mir) h3
  --> h3 : ∀ (w : Word), List.length w = 1 → ((tens (fun x => env 4 [x]) fun x1 x2 => env 6 [x1, x2]) - wmir (tens (fun x => env 4 [x]) fun x1 x2 => env 6 [x1, x2])) w = 0
  replace h4 := H ((rep_tens 5 7).add (rep_tens 5 7).mir) h4
  --> h4 : ∀ (w : Word), List.length w = 1 → ((tens (fun x => env 5 [x]) fun x1 x2 => env 7 [x1, x2]) + wmir (tens (fun x => env 5 [x]) fun x1 x2 => env 7 [x1, x2])) w = 0
  replace h5 := H (rep_l.sub rep_l.adj0) h5
  --> h5 : ∀ (w : Word), List.length w = 0 → ((fun x => jev env jl []) - fun x => star (jev env jl [])) w = 0
  replace h1 : (dat env).C * (dat env).Ci = 1 := congrArg J.c (sub_eq_zero.1 (h1 [] rfl))
  replace h5 := (sub_eq_zero.1 (h5 [] rfl)).symm
  --> h5 : (fun x => star (jev env jl [])) [] = (fun x => jev env jl []) []
  replace h3 (s) := congrArg star (sub_eq_zero.1 (h3 [s] rfl))
  --> h3 : ∀ (s : Fin 3), star (tens (fun x => env 4 [x]) (fun x1 x2 => env 6 [x1, x2]) [s]) = star (wmir … [s])
  replace h4 (s) := congrArg star (eq_neg_of_add_eq_zero_left (h4 [s] rfl))
  --> h4 : ∀ (s : Fin 3), star (tens (fun x => env 5 [x]) (fun x1 x2 => env 7 [x1, x2]) [s]) = star (-wmir … [s])
  simp only [J.ext_iff, funext_iff (α := Fin 3)] at h3 h4
  simp [tens, wmir, star_mx, smul_comm (sg _) (sg _)] at h3 h4
  --> h3 : ∀ (s : Fin 3), (env 4 [s])ᵀ = sg s • env 4 [s.rev] ∧ ∀ (x : Fin 3), (env 6 [x, s])ᵀ = -(sg s • sg x • env 6 [x.rev, s.rev])
  --> h4 : ∀ (s : Fin 3), (env 5 [s])ᵀ = -(sg s • env 5 [s.rev]) ∧ ∀ (x : Fin 3), (env 7 [x, s])ᵀ = sg s • sg x • env 7 [x.rev, s.rev]
  have H' {x y z z'} (hx : Rep0 env x z) (hy : Rep0 env y z') (h : (((x - y) * jC).sqs ⟨1, 1, 1, 1⟩).val env ≤ 0) : z = z' := by
    simpa [cen, mul_assoc, ← cst_mul, h1, sub_eq_zero] using congr(($(H ((hx.sub hy).cen rep_C) h [] rfl)) * cst (dat env).Ci)
  obtain ⟨p, S, hp, hS, e⟩ := ((rep_l (env := env)).res N).stair (by simp [h5]) ((is_zero (t := ⟨N, []⟩)).to0 (mul_zero _).symm) l
  --> p S : JM ι;  hp : Rep0 env (stair (N.jres jl) ({ toNum := N, kets := [] }.jx Te.zero 0) l) p
  --> hS : Rep0 env (total l) S
  --> e : p + star p = star (0 + S) * ((TE { c := 1, e := -↑N.ν } (dat env).jA) (jev env jl []) - jev env jl []) * (0 + S) - star 0 * ((TE { c := 1, e := -↑N.ν } (dat env).jA) (jev env jl []) - jev env jl []) * 0
  obtain rfl := H' (rep_var 12) hp h7
  --> hp : Rep0 env (stair (N.jres jl) ({ toNum := N, kets := [] }.jx Te.zero 0) l) (jev env (jvar 12) [])
  --> e : jev env (jvar 12) [] + star (jev env (jvar 12) []) = …
  obtain rfl : S = 1 := sub_eq_zero.1 (H (hS.sub rep_one) h8 [] rfl)
  refine ⟨⟨h1, congr(($(sub_eq_zero.1 (h2 [] rfl))).c).symm, congr(($h5).c), ?_, ?_, ?_, ?_⟩, h5, (H' (rep_var _) (rep_var _).adj0 h6).symm, e.trans (by simp)⟩
  --> ⊢ ∀ (s : Fin 3), ((dat env).M s)ᵀ = sg s • (dat env).M s.rev
  all_goals simp [dat, h3, h4, smul_smul, mul_comm]

end Gap.Fn
end

namespace Gap.Fn
open Tr

/-- Each group is a weighted sum of squared `items`, at most 1.  So is the sum of `big`, `crude`, and the main claim of `q`. -/
structure Base extends Tab where
  (k : Cs) (q : Va.Spec) (shells : List ℕ) (big : List (Fin 10 × BQ)) (groups : List (List (Fin 10 × BQ)))
  (goals : List Ex) (crude : List Row)
  /-- Whether `ro` is proved by goals, or as a Frobenius norm. -/
  schatten : Bool

def opGoals (x : Jx) (r : BQ) : List Ex := Va.jetGoals x r.c (min r.t r.s : ℚ≥0) r.e
namespace Base
variable (b : Base)

def items : Fin 10 → Jx × BQ := let k := b.k
  ![(jL * (jp * jC), k.p), (b.jres jl * jC, k.res), (jd * jC, k.dC), ((b.jx (.sk b.w .l) 0 * jC).mir, k.sl), (jl * jC, k.lC), (jl, k.lF),
    (cond b.schatten (.zero 0) { b.jres (jl + jd) with s := none }, { k.ro with t := min k.ro.t k.ro.s }),
    (.const .one, k.one), (jCi, k.Ci), (jC, k.C)]

def group (g : List (Fin 10 × BQ)) : Claim := g.flatMap fun x => (b.items x.1).1.sqs x.2

def extra : List Ex := opGoals jd b.k.rd ++ cond b.schatten (opGoals (b.jres (jl + jd)) b.k.ro) [] ++ b.goals

def bounds : List (ℚ × Claim) :=
  (0, b.zero b.shells) :: (b.groups.map (1, b.group ·) ++ (b.q.bounds b.extra).modify 1 fun c => (c.1, c.2 ++ (b.group b.big ++ b.rows b.crude)))

structure Ok : Prop where
  k : b.k.Ok
  items : ∀ i, ∀ f ∈ [Bd.c, Bd.t, Bd.s, Bd.e], ∃ g ∈ b.big :: b.groups, ∃ x ∈ g, x.1 = i ∧ 1 ≤ f x.2 * f (b.items i).2 ^ 2
  ν : |b.ν| ≤ 2
  wit : b.q.Ok (b.q.goals b.extra) b.q.more
  vac : Va.Ok b.k.vac b.q.toAux

variable {b} {ι : Type} [Fintype ι] [DecidableEq ι] {env : ℕ → Tn ι} {ar : List ℕ}

theorem Ok.item (ok : b.Ok) (h : ∀ g ∈ b.big :: b.groups, (b.group g).val env ≤ 1) (i) {z} (hz : Rep0 env (b.items i).1 z) :
    jn fro z ≤ up (b.items i).2 := by
  have H (f : BQ → ℚ≥0) (a : ℝ) (ha : ∀ w : BQ, f w * a ^ 2 ≤ wsq (w.map (·.1)) (jn fro z)) (hf : f ∈ [Bd.c, Bd.t, Bd.s, Bd.e]) : a ≤ f (b.items i).2 := by
    obtain ⟨g, hg, x, hx, rfl, e⟩ := ok.items i f hf
    --> g : List (Fin 10 × BQ);  hg : g ∈ b.big :: b.groups;  x : Fin 10 × BQ;  hx : x ∈ g
    --> hz : Rep0 env (b.items x.1).1 z;  e : 1 ≤ f x.2 * f (b.items x.1).2 ^ 2  ⊢ a ≤ ↑(f (b.items x.1).2)
    have := (ha x.2).trans (le_trans (by simp [Jx.sqs, hz.sq, nf_zero]) (((val_flatMap (fun _ => val_sqs_nonneg ..) g).2 x hx).trans (h g hg)))
    --> this : ↑(f x.2) * a ^ 2 ≤ 1
    replace e : (1 : ℝ) ≤ f x.2 * f (b.items x.1).2 ^ 2 := mod_cast e
    exact le_of_sq_le_sq (le_of_mul_le_mul_left (this.trans e) (pos_of_mul_pos_left (one_pos.trans_le e) (sq_nonneg _))) (by simp)
  generalize jn fro z = a at H ⊢
  --> a : BR
  --> H : ∀ (f : BQ → ℚ≥0) (a_1 : ℝ), (∀ (w : BQ), ↑(f w) * a_1 ^ 2 ≤ wsq (Bd.map (fun x => ↑x) w) a) → f ∈ [Bd.c, Bd.t, Bd.s, Bd.e] → a_1 ≤ ↑(f (b.items i).2)
  --> ⊢ a ≤ up (b.items i).2
  refine le_br.2 ⟨H Bd.c _ ?_ ?_, H Bd.t _ ?_ ?_, H Bd.s _ ?_ ?_, H Bd.e _ ?_ ?_⟩ <;> simp [wsq] <;> intro <;> rw [← sub_nonneg] <;> abel_nf <;> positivity

theorem Ok.sem (ok : b.Ok) (hF : Frame ar env) (h : ∀ c ∈ b.bounds, c.2.val env ≤ c.1) :
    Nonempty (Sem b.k b.toTab env) ∧ (∀ T ∈ b.goals, Va.Pos (T.eval env [])) ∧ (b.rows b.crude).val env ≤ 1 := by
  rw [bounds, List.forall_mem_cons, List.forall_mem_append, List.forall_mem_map, Rat.cast_zero] at h
  --> h : Claim.val env (0, b.zero b.shells).2 ≤ 0 ∧ (∀ j ∈ b.groups, Claim.val env (1, b.group j).2 ≤ ↑(1, b.group j).1) ∧ ∀ x ∈ (b.q.bounds b.extra).modify 1 fun c => (c.1, c.2 ++ (b.group b.big ++ b.rows b.crude)), Claim.val env x.2 ≤ ↑x.1
  obtain ⟨sym, hl, hd, hp⟩ := sym_of_zero _ h.1
  --> sym : (dat env).Sym;  hl : star (jev env jl []) = jev env jl []
  --> hd : star (jev env jd []) = jev env jd []
  --> hp : jev env jp [] + star (jev env jp []) = (TE { c := 1, e := -↑b.ν } (dat env).jA) (jev env jl []) - jev env jl []
  have h1 := h.2.2 _ (.tail _ (.head _))
  --> h1 : Claim.val env ((fun c => (c.1, c.2 ++ (b.group b.big ++ b.rows b.crude))) (1, Va.sqs (b.q.big (b.q.goals b.extra) b.q.more))).2 ≤ ↑((fun c => (c.1, c.2 ++ (b.group b.big ++ b.rows b.crude))) (1, Va.sqs (b.q.big (b.q.goals b.extra) b.q.more))).1
  simp only [val_append, Rat.cast_one] at h1 h
  --> h1 : Claim.val env (Va.sqs …) + (Claim.val env (b.group b.big) + Claim.val env (b.rows b.crude)) ≤ 1
  --> h : Claim.val env (b.zero b.shells) ≤ 0 ∧ (∀ j ∈ b.groups, Claim.val env (b.group j) ≤ 1) ∧ …
  have h2 := (Va.sqs_le (env := env) (List.forall_mem_append.1 ok.wit.2.1).2).1
  --> h2 : 0 ≤ Claim.val env (Va.sqs (b.q.big (b.q.goals b.extra) b.q.more))
  have h3 : 0 ≤ (b.group b.big).val env := (val_flatMap (fun _ => val_sqs_nonneg ..) _).1
  have h4 : 0 ≤ (b.rows b.crude).val env := (val_flatMap (fun r => by
    --> r : Row  ⊢ 0 ≤ Claim.val env (b.row r)
    unfold Tab.row; split <;> simp [val_append, add_nonneg, val_sqs_nonneg, Va.val_atMost hF]; simp [Claim.val]) _).1
  obtain ⟨⟨μ, l, dn, ka, V⟩, P⟩ := Va.vac_of_bounds hF sym ok.vac ok.wit fun
    | _, .head _ => h.2.2 _ (.head _)
    | _, .tail _ (.head _) => by push_cast; /-> ⊢ Claim.val env (Va.sqs (b.q.big (b.q.goals b.extra) b.q.more)) ≤ 1 -/ linarith
    | _, .tail _ (.tail _ m) => h.2.2 _ (.tail _ (.tail _ m))
  --> P : ∀ T ∈ b.extra, Va.Pos (Ex.eval env T []);  μ : ℝ;  l : Mx ι;  dn ka : Seminorm ℝ (Mx ι)
  --> V : Vac b.k.vac (dat env) μ l dn ka
  have H := ok.item (List.forall_mem_cons.2 ⟨by linarith, h.2.1⟩)
  --> H : ∀ (i : Fin 10) {z : JM ι}, Rep0 env (b.items i).1 z → jn fro z ≤ up (b.items i).2
  have op {x z r} (hx : Rep0 env x z) (hz : star z = z) (P : ∀ T ∈ opGoals x r, Va.Pos (T.eval env []))
      (e : ∃ a b c, x.c = some a ∧ x.t = some b ∧ x.e = some c := by exact ⟨_, _, _, rfl, rfl, rfl⟩) : jn opn z ≤ up r := by
    obtain ⟨a, b, c, ha, hb, hc⟩ := e
    --> ok : b✝.Ok;  hp : … = (TE { c := 1, e := -↑b✝.ν } (dat env).jA) (jev env jl []) - jev env jl []
    --> h1 : Claim.val env (Va.sqs (b✝.q.big (b✝.q.goals b✝.extra) b✝.q.more)) + (Claim.val env (b✝.group b✝.big) + Claim.val env (b✝.rows b✝.crude)) ≤ 1
    --> h : Claim.val env (b✝.zero b✝.shells) ≤ 0 ∧ (∀ j ∈ b✝.groups, Claim.val env (b✝.group j) ≤ 1) ∧ ∀ x ∈ (b✝.q.bounds b✝.extra).modify 1 fun c => (c.1, c.2 ++ (b✝.group b✝.big ++ b✝.rows b✝.crude)), Claim.val env x.2 ≤ ↑x.1
    --> h2 : 0 ≤ Claim.val env (Va.sqs (b✝.q.big (b✝.q.goals b✝.extra) b✝.q.more))
    --> h3 : 0 ≤ Claim.val env (b✝.group b✝.big);  h4 : 0 ≤ Claim.val env (b✝.rows b✝.crude)
    --> P✝ : ∀ T ∈ b✝.extra, Va.Pos (Ex.eval env T []);  V : Vac b✝.k.vac (dat env) μ l dn ka
    --> H : ∀ (i : Fin 10) {z : JM ι}, Rep0 env (b✝.items i).1 z → jn fro z ≤ up (b✝.items i).2;  a b c : Ex
    --> ha : x.c = some a;  hb : x.t = some b;  hc : x.e = some c
    obtain ⟨-, l1, l2, -, l3⟩ := hx.1
    --> l1 : Legs x.c 0;  l2 : Legs x.t (0 + 1);  l3 : Legs x.e 0
    simp only [opGoals, Va.jetGoals, ha, hb, hc, Option.getD, List.forall_mem_cons] at P
    --> P : Va.Pos (Ex.eval env (Va.normLe (↑r.c) 1 a) []) ∧ Va.Pos (Ex.eval env (Va.normLe (↑(min r.t r.s)) 3 b) []) ∧ Va.Pos (Ex.eval env (Va.normLe (↑r.e) 1 c) []) ∧ ∀ x ∈ [], Va.Pos (Ex.eval env x [])
    have e (x : ℚ≥0) : |((x : ℚ) : ℝ)| = x := by simp
    rw [le_br, ← Bd.fl_apply_t, ← opn_star, hz, ← hx.eq [] rfl]
    --> ⊢ ↑(jn opn (jev env x [])).c ≤ ↑(up r).c ∧ ↑(jn opn (jev env x [])).t ≤ ↑(up r).t ∧ ↑(jn opn (jev env x [])).t ≤ ↑(up r).s ∧ ↑(jn opn (jev env x [])).e ≤ ↑(up r).e
    simpa [jev, oev, ha, hb, hc, (P.1.norm (l1 a ha)).trans_eq (e _), (P.2.2.1.norm (l3 c hc)).trans_eq (e _)] using (P.2.1.l2_norm (l2 b hb)).trans_eq (e _)
  simp only [extra, List.forall_mem_append] at P
  --> P : ((∀ x ∈ opGoals jd b.k.rd, Va.Pos (Ex.eval env x [])) ∧ ∀ x ∈ bif b.schatten then opGoals (b.jres (jl + jd)) b.k.ro else [], Va.Pos (Ex.eval env x [])) ∧ ∀ x ∈ b.goals, Va.Pos (Ex.eval env x [])
  have hr := (rep_l (env := env)).res b.toNum
  --> hr : Rep0 env (b.jres jl) ((TE { c := 1, e := -↑b.ν } (dat env).jA) (jev env jl []) - jev env jl [])
  have ro {z} (h : Rep0 env (b.jres (jl + jd)) z) (hz : star z = z) : jn opn z ≤ up b.k.ro := by
    cases e : b.schatten
    case true => exact op h hz (e ▸ P.1.2 :)
    --> e : b.schatten = false
    have : _ ≤ up { b.k.ro with t := min b.k.ro.t b.k.ro.s } := (opn_le_fro _).trans (H 6 (z := { z with s := 0 }) (by
      --> ⊢ Rep0 env (b.items 6).1 { c := z.c, t := z.t, s := 0, e := z.e }
      change Rep0 env (cond ..) _; rw [e, ← h.eq [] rfl]
      --> ⊢ Rep0 env (bif false then Jx.zero 0 else have __src := b.jres (jl + jd); { c := __src.c, t := __src.t, s := none, e := __src.e, k := __src.k }) { c := (jev env (b.jres (jl + jd)) []).c, t := (jev env (b.jres (jl + jd)) []).t, s := 0, e := (jev env (b.jres (jl + jd)) []).e }
      exact ⟨⟨h.1.1, h.1.2.1, h.1.2.2.1, nofun, h.1.2.2.2.2⟩, fun | [], _ => by apply jext <;> simp [jev, oev]⟩))
    --> this : jn opn { c := z.c, t := z.t, s := 0, e := z.e } ≤ up (let __src := b.k.ro; { c := __src.c, t := min b.k.ro.t b.k.ro.s, s := __src.s, e := __src.e })
    rw [le_br] at this ⊢; rw [← Bd.fl_apply_t, ← opn_star, hz]
    --> ⊢ ↑(jn opn z).c ≤ ↑(up b.k.ro).c ∧ ↑(jn opn z).t ≤ ↑(up b.k.ro).t ∧ ↑(jn opn z).t ≤ ↑(up b.k.ro).s ∧ ↑(jn opn z).e ≤ ↑(up b.k.ro).e
    simp [-opn_apply] at this ⊢; /-> this : opn z.c ≤ ↑b.k.ro.c ∧ ((l2 fun g => opn (z.t g)) ≤ ↑b.k.ro.t ∧ (l2 fun g => opn (z.t g)) ≤ ↑b.k.ro.s) ∧ opn z.e ≤ ↑b.k.ro.e  ⊢ opn z.c ≤ ↑b.k.ro.c ∧ (l2 fun g => opn (z.t g)) ≤ ↑b.k.ro.t ∧ (l2 fun g => opn (z.t g)) ≤ ↑b.k.ro.s ∧ opn z.e ≤ ↑b.k.ro.e -/ simp only [this, and_self]
  have F {z a} : jn fro (z * cst (dat env).C) ≤ a → _ := (jn_frc _ _).trans_le
  --> F : ∀ {z : J (Mx ι)} {a : BR}, jn fro (z * cst (dat env).C) ≤ a → jn (frc (dat env).C) z ≤ a
  let c : Ctx b.k ι := ⟨dat env, b.ν, μ, l, dn, ka, _, _, _, ok.k, sym, V, mod_cast ok.ν, rfl, hl, hd, hp,
    (V.ka_left _).trans (H 0 (rep_L.mul0 ((rep_var _).mul0 rep_C))), ro (Rep.res ((rep_l.add (y := jd) (T := fun _ => jev env jd []) (rep_var _)).to0 rfl) _) (by simp [hl, hd]),
    op (rep_var _) hd P.1.1, F (H 2 ((rep_var _).mul0 rep_C)), hp ▸ F (H 1 (hr.mul0 rep_C)), F (H 4 (rep_l.mul0 rep_C)), H 5 rep_l, H 7 rep_one, H 8 rep_Ci, H 9 rep_C⟩
  have I (i) {n S} := is_base (env := env) (t := b.toTab) (i := i) (n := n) (S := S)
  --> I : ∀ (i : ℕ) {n : ℕ} {S : JT ι}, Rep env (b.get i) n S → Is env b.toTab (Te.base i) n S
  exact ⟨c.nonempty_fix.map fun f => ⟨c, f, rfl, rfl, I 0 rep_C, I 1 rep_L, I 2 rep_A, I 3 rep_X, I 4 rep_l, I 5 (rep_var _), I 6 (rep_var _),
    I 7 (rep_R _ sym.inv), F ((fro_mir _).ge.trans (H 3 (Rep.mul0 (is_sk (I 2 rep_A) (I 3 rep_X) (I 4 rep_l)) rep_C).mir0)), Va.val_atMost hF⟩,
    P.2, by linarith⟩

end Base
end Gap.Fn
end

section -- Gap.CoTerm
/-! The terms of the corrector (helper1; docs/corrector.md). -/

noncomputable section
namespace Gap.Co
open Matrix Tr Fn Finset
open scoped Matrix.Norms.L2Operator NNReal InnerProductSpace
set_option maxHeartbeats 100000

variable {ι : Type} [Fintype ι] [DecidableEq ι]

def ogram (q : ℚ) (L : Ex) (a : Ox) : Ox := a.map fun a => .smul q (Va.gram (L.mul a))
def xeven (a b : Ox) : Jx := ⟨⟨a, none, none, b⟩, 0⟩
def xket (x : Jx) : Jx := { x with s := none, e := none }
def xmul (q : DQ) (x : Jx) : Jx := q.fst • x + q.snd • x.eps
def xcon := Num.con ⟨0, 0, 0⟩
def xE (x : Jx) : Jx := xcon jA (x * jA)
def xflip (x : Jx) : Jx := (x * jC).mir * jCi
def xbnd (x : Jx) : Jx := x.swap - (4 / 5 : ℚ) • x.cap.cup + (1 / 5 : ℚ) • x
def xevenise (x : Jx) (ρ : ℚ) : Jx := xeven ((1 + ρ⁻¹) • x).c ((1 + ρ) • x).e
def xdrift (x : Jx) (δ : ℚ) : Jx := xevenise (xE (xeven x.c none)) δ + xE { x with c := none }
def xchi (i : ℕ) : Jx := ⟨⟨Ex.var i 2, Ex.var (i + 1) 3, none, none⟩, 2⟩

/-- `β` of two hermitian jets, if `a b = C`. -/
def xbeta (q : DQ) (a b x y : Jx) : Claim :=
  let f (q : ℚ) (x : Jx) := b * (⟨⟨x.c, (q • x).t, none, x.e⟩, 0⟩ * a); (f 1 y).mir.ip q.snd q.fst (f 2 x)

def xouter (q : DQ) (V x : Jx) : Claim := (jC * x).ip q.snd q.fst (V * (jC * x))
def xsquare (q : DQ) (τ : ℚ) (V x g : Jx) : Claim :=
  xouter (q * qe (9 / 8) (9 / 4 * τ)) V (xeven x.c none * g) ++ xouter (q * qe 0 (9 / 4 / τ)) V (xeven x.e none * g)

def xsupply (F P : Jx) (a b : Ex) : Jx :=
  let Y := xcon jA (P * F); let K := .const a * xket Y
  (F.adj * (P * F)).map (fun g a => (a.cap (g + 1)).cap g) 0 + (xcon K K + xeven (ogram 6 b Y.s) (ogram 2 b Y.e))

def xlater (p : Pairs) (V : Jx) : ℕ → Jx
  | 0 => xmul p.g V
  | k + 1 => p.γ • xdrift (V + xlater p V k) p.δ

/-- Roughly, `a = x.c ^ (-1/2)` and `b = x.e ^ (-1/2)`.  The cross term gets the share `1 / (1 + ρ)` of `x.c`. -/
structure Cj where
  (ρ : ℚ) (a b : Ex)

def dualGoal (L : Ex) (D : Ox) : Ex := Va.lin (-1) [(1, L.mul ((D.getD (.smul 0 .one)).mul L.tr))]
def Cj.goals (j : Cj) (x : Jx) : List Ex := [dualGoal j.a ((j.ρ / (1 + j.ρ)) • x).c, dualGoal j.b (oadd x.e (ogram (-j.ρ) j.a x.t))]
abbrev Cj.Ok (j : Cj) : Prop := 0 < j.ρ ∧ j.a.legs = 0 ∧ j.b.legs = 0

variable {env : ℕ → Tn ι} {ar : List ℕ} {x y : Jx} {z P : JM ι} {n i : ℕ} {F : JT ι} {a b : Ex} {o o' : Ox} {q : ℚ}

theorem legs_gram : (Va.gram a).legs = 0 := by
  have this (n a) : (Va.caps n a).legs = a.legs - (n + n) := by induction n generalizing a <;> simp [Va.caps, Ex.legs, *]; /-> a✝ : ∀ (a : Ex), (Va.caps n✝ a).legs = a.legs - (n✝ + n✝)  ⊢ a.legs - 2 - (n✝ + n✝) = a.legs - (n✝ + 1 + (n✝ + 1)) -/ omega
  exact (this ..).trans (Nat.sub_self _)

theorem legs_ogram : Legs (ogram q a o) 0 := by cases o <;> simp [Legs, ogram, Ex.legs, legs_gram]

theorem oev_ogram (ha : a.legs = 0) (h : Legs o n) : oev env (ogram q a o) [] =
    (q : ℝ) • ∑ w ∈ words n, (a.eval env [] * oev env o w)ᵀ * (a.eval env [] * oev env o w) := by
  cases o <;> simp_all [ogram, oev, Legs, Ex.eval, Va.eval_gram, Ex.legs, tmul]

theorem rep_even (h : Legs o 0) (h' : Legs o' 0) : Rep0 env (xeven o o') (jeven (oev env o []) (oev env o' [])) :=
  ⟨⟨rfl, h, nofun, nofun, h'⟩, fun | [], _ => jext rfl (fun _ => rfl) (fun _ => smul_zero _) rfl⟩

theorem rep_ket (h : Rep env x n F) : Rep env (xket x) n fun w => ket (F w).c (F w).t :=
  ⟨by simp [xket, h.1], fun w hw => h.eq w hw ▸ jext rfl (fun _ => rfl) (fun _ => smul_zero _) rfl⟩

theorem kets_jev (h : x.s.isNone ∧ x.e.isNone) : Kets (jev env x) := by simp_all [Kets, ket_iff, jev, oev]

theorem rep_mul (q) (h : Rep0 env x z) : Rep0 env (xmul q x) (dq q • z) := ((h.smul _).add (h.eps.smul _)).to0 (by apply jext <;> simp [dq])

theorem rep_con {A} (h : Rep env x 1 A) (h' : Rep env y (n + 1) F) : Rep env (xcon x y) n (con 1 A F) :=
  (show (⟨1, -(0 : ℚ)⟩ : Du) = 1 by ext <;> simp) ▸ h.con ⟨0, 0, 0⟩ h'

theorem rep_E (h : Rep0 env x z) : Rep0 env (xE x) (TE 1 (dat env).jA z) := (rep_con rep_A (rep_A.lmul h)).to0 (TW_one ..).symm

def wflip (d : Dat ι) (F : JT ι) : JT ι := cen (wmir (cen F d.C)) d.Ci

theorem rep_flip (h : Rep env x n F) : Rep env (xflip x) n (wflip (dat env) F) := (h.cen rep_C).mir.cen rep_Ci
theorem mir_flip {d : Dat ι} (h : d.Sym) : Mir n (wflip d F) F d.C := fun w _ => by
  --> ⊢ cst d.C * wmir F w = wflip d F w * cst d.C
  rw [wflip, cen, mul_assoc, ← cst_mul, mul_eq_one_comm.1 h.inv, cst_one, mul_one, wmir_cen h.C]

theorem rep_bnd (hx : Rep env x (n + 2) F) : Rep env (xbnd x) (n + 2) (bnd F) := by
  have h1 := hx.map (m := n + 2) .swap swap0 (by simp [Ex.legs]) (by simp [Ex.eval, behind]) fun | _, _, _, _ :: _ :: _, e, h => h _ e
  --> h1 : Fn.Rep env (Jx.map Ex.swap (n + 2) x) (n + 2) (swap0 F)
  have h2 := hx.map (m := n) .cap cap0 (by simp only [Ex.legs]; omega) (by simp [Ex.eval, behind]) (by simp +contextual [cap0])
  --> h2 : Fn.Rep env (Jx.map Ex.cap n x) n (cap0 F)
  have h3 := h2.map (m := n + 2) .cup cup0 (by simp only [Ex.legs]; omega) (by simp [Ex.eval, behind])
    fun | _, _, _, _ :: _ :: w, e, h => by simp only [cup0, map_smul, h w (by simpa using e)]
  --> h3 : Fn.Rep env (Jx.map Ex.cup (n + 2) (Jx.map Ex.cap n x)) (n + 2) (cup0 (cap0 F))
  rw [xbnd, Jx.swap, Jx.cup, Jx.cap, hx.1.1]
  --> ⊢ Fn.Rep env (Jx.map Ex.swap (n + 2) x - (4 / 5) • Jx.map Ex.cup ((Jx.map Ex.cap (n + 2 - 2) x).k + 2) (Jx.map Ex.cap (n + 2 - 2) x) + (1 / 5) • x) (n + 2) (bnd F)
  exact ((h1.sub (h3.smul _)).add (hx.smul _)).congr (by simp [bnd])

theorem rep_evenise (h : Rep0 env x z) (q) : Rep0 env (xevenise x q) (evenise z q) :=
  (rep_even (h.smul _).1.2.1 (h.smul _).1.2.2.2.2).to0 <| (congrArg₂ (fun x y : JM ι => jeven x.c y.e) ((h.smul _).eq [] rfl) ((h.smul _).eq [] rfl)).trans
    (by simp [evenise])

theorem rep_drift (h : Rep0 env x z) (q) : Rep0 env (xdrift x q) (drift (dat env).jA z q) := by
  rw [← h.eq [] rfl]
  --> ⊢ Rep0 env (xdrift x q) (drift (dat env).jA (jev env x []) ↑q)
  exact (rep_evenise (rep_E (rep_even h.1.2.1 legs_none)) q).add (rep_E ⟨by simp [h.1], fun | [], _ => rfl⟩)

theorem rep_later (h : Rep0 env x z) (p) : ∀ k, Rep0 env (xlater p x k) (later (dat env).jA z (dq (qe p.γ 0)) (dq p.g) p.δ k)
  | 0 => rep_mul _ h
  | k + 1 => ((rep_drift ((h.add (rep_later h p k)).to0 rfl) _).smul _).to0 (by simp [later, dq_qe, ← du_smul, du])

theorem rep_supply (hF : Rep env x 2 F) (hP : Rep0 env y P) (ha : a.legs = 0) (hb : b.legs = 0) :
    Rep0 env (xsupply x y a b) (supply (dat env).jA F P (a.eval env []) (b.eval env [])) := by
  have hY := rep_con rep_A (hF.lmul hP)
  --> hY : Fn.Rep env (xcon jA (y * x)) 1 (con 1 (dat env).jA (lmul F P))
  have hK := (rep_ket hY).lmul (rep_const a ha)
  --> hK : Fn.Rep env (Jx.const a * xket (xcon jA (y * x))) 1 (lmul (fun w => ket (con 1 (dat env).jA (lmul F P) w).c (con 1 (dat env).jA (lmul F P) w).t) (cst (Ex.eval env a [])))
  refine (((hF.adj.mul (hF.lmul hP)).map (m := 0) _ (fun U => cap0 (behind cap0 1 U)) (by simp only [Ex.legs]; /-> ⊢ ∀ (i j : ℕ) (a : Ex), a.legs = 2 + 2 + j → a.legs - 2 - 2 = 0 + j -/ omega)
    (by simp [Ex.eval, behind, cap0]) (by simp +contextual [cap0, behind])).add ((rep_con hK hK).add (rep_even legs_ogram legs_ogram))).to0 ?_
  rw [supply, Pi.add_apply]; apply congrArg₂
  --> ⊢ cap0 (behind cap0 1 (wmul 2 (fun w => (List.map sg w).prod • (sh (List.length w)) (star (F (List.map Fin.rev (List.reverse w))))) (lmul F P))) [] = (TW 1 2 F F) P
  · simp [TW_apply, cap0, behind, wmul, sum_pairs, lmul, smul_smul, smul_sum, mul_left_comm (sg _)]
  generalize con 1 _ (lmul F P) = Y at hY
  --> Y : JT ι;  hY : Fn.Rep env (xcon jA (y * x)) 1 Y
  --> ⊢ (con 1 (lmul (fun w => ket (Y w).c (Y w).t) (cst (Ex.eval env a []))) (lmul (fun w => ket (Y w).c (Y w).t) (cst (Ex.eval env a []))) + fun x_1 => jeven (oev env (ogram 6 b (xcon jA (y * x)).s) []) (oev env (ogram 2 b (xcon jA (y * x)).e) [])) [] = (sh 1) (∑ t, gamma (Y [t]) (Ex.eval env a []) (Ex.eval env b []))
  simp only [Pi.add_apply, gamma, sum_add_distrib, map_add, con, lmul, one_smul, oev_ogram hb hY.1.2.2.2.1, oev_ogram hb hY.1.2.2.2.2]
  congr 1
  --> ⊢ jeven (↑6 • ∑ w ∈ words (1 + 1), (Ex.eval env b [] * oev env (xcon jA (y * x)).s w)ᵀ * (Ex.eval env b [] * oev env (xcon jA (y * x)).s w)) (↑2 • ∑ w ∈ words 1, (Ex.eval env b [] * oev env (xcon jA (y * x)).e w)ᵀ * (Ex.eval env b [] * oev env (xcon jA (y * x)).e w)) = (sh 1) (∑ x, jeven (6 • Va.gr fun x_1 => Ex.eval env b [] * (Y [x]).s x_1) (2 • ((Ex.eval env b [] * (Y [x]).e)ᵀ * (Ex.eval env b [] * (Y [x]).e))))
  apply jext <;> simp [← hY.eq [_] rfl, jev, Va.gr, sum_words_one, sum_words_two, smul_smul, ← smul_sum]
  --> ⊢ ∑ s, ∑ t, (oev env (xcon jA (y * x)).s [s, t])ᵀ * (Ex.eval env b [])ᵀ * (Ex.eval env b [] * oev env (xcon jA (y * x)).s [s, t]) = ∑ x_1, ∑ x_2, (oev env (xcon jA (y * x)).s [x_2.rev, x_1])ᵀ * (Ex.eval env b [])ᵀ * (Ex.eval env b [] * oev env (xcon jA (y * x)).s [x_2.rev, x_1])
  rw [← Fn.sum_flip, sum_comm]

theorem Cj.Ok.dual {j : Cj} (ok : j.Ok) (hx : Rep0 env x z) (h : ∀ T ∈ j.goals x, Va.Pos (T.eval env [])) (hz : (star z).s = z.s) :
    JDual z (j.a.eval env []) (j.b.eval env []) j.ρ := by
  have H {a o} (ha : Ex.legs a = 0) (ho : Legs o 0) (h : Va.Pos ((dualGoal a o).eval env [])) : Dual (oev env o []) (a.eval env []) := dual_of_pos (by
    --> a : Ex;  o : Ox;  ha : a.legs = 0;  ho : Legs o 0;  h : Va.Pos (Ex.eval env (dualGoal a o) [])
    --> ⊢ Va.Pos (Ex.eval env a [] * oev env o [] * (Ex.eval env a [])ᵀ - 1)
    cases o <;> simp [Legs] at ho <;> simpa [dualGoal, Va.eval_lin, Ex.eval, tmul, ttr, oev, Ex.legs, neg_add_eq_sub, mul_assoc, *] using h)
  refine ⟨mod_cast ok.1, congrFun hz.symm, ?_, ?_⟩
  --> ⊢ Dual ((↑j.ρ / (1 + ↑j.ρ)) • z.c) (Ex.eval env j.a [])
  · have := H ok.2.1 (hx.smul _).1.2.1 (h _ (.head _))
    --> this : Dual (oev env ((j.ρ / (1 + j.ρ)) • x).c []) (Ex.eval env j.a [])
    rw [show oev env _ [] = _ from congrArg J.c ((hx.smul _).eq [] rfl)] at this; /-> this : Dual ((↑(j.ρ / (1 + j.ρ)) • fun x => z) []).c (Ex.eval env j.a []) -/ simpa using this
  --> ⊢ Dual (z.e - ↑j.ρ • Va.gr fun x => Ex.eval env j.a [] * z.t x) (Ex.eval env j.b [])
  · simpa [← hx.eq [] rfl, jev, oev_add, oev_ogram ok.2.1 hx.1.2.2.1, sum_words_one, Va.gr, sub_eq_add_neg] using
      H ok.2.2 (hx.1.2.2.2.2.add legs_ogram) (h _ (.tail _ (.head _)))

theorem val_beta {a b a' b' C} (q) (ha : Rep0 env a (cst a')) (hb : Rep0 env b (cst b')) (hx : Rep0 env x z) (hy : Rep0 env y P) (hC : star C = C)
    (e : a' * b' = C) (hz : star z = z) (hP : star P = P) : (xbeta q a b x y).val env = (dq q * beta C z P).e := by
  have H {x z} (h : Rep0 env x z) (q : ℚ) : Rep0 env ⟨⟨x.c, (q • x).t, none, x.e⟩, 0⟩ ⟨z.c, ((q : ℝ) • z).t, 0, z.e⟩ :=
    ⟨⟨rfl, h.1.2.1, (h.smul q).1.2.2.1, nofun, h.1.2.2.2.2⟩,
      fun | [], _ => by rw [← ((h.smul q).to0 (z := (q : ℝ) • z) rfl).eq [] rfl, ← h.eq [] rfl]; /-> hx : Rep0 env x✝¹ z✝;  hz : star z✝ = z✝;  h : Rep0 env x z;  q : ℚ;  x✝ : [].length = 0  ⊢ jev env { c := x.c, t := (q • x).t, s := none, e := x.e, k := 0 } [] = { c := (jev env x []).c, t := (jev env (q • x) []).t, s := 0, e := (jev env x []).e } -/ exact jext rfl (fun _ => rfl) (fun _ => smul_zero _) rfl⟩
  have h1 (x y) : (b' * (x * (a' * (b' * (y * a'))))).trace = (y * (C * (x * C))).trace := by
    rw [trace_mul_comm, ← mul_assoc y, trace_mul_comm (y * C)]; /-> ⊢ (x * (a' * (b' * (y * a'))) * b').trace = (x * C * (y * C)).trace -/ simp only [← e, mul_assoc]
  have h2 (x y : Mx ι) : (star x * (C * (star y * C))).trace = (x * (C * (y * C))).trace := by
    rw [← trace_transpose, ← star_mx]; simp only [star_mul, star_star, hC]; /-> ⊢ trace (C * y * C * x) = (x * (C * (y * C))).trace -/ rw [trace_mul_comm, mul_assoc]
  rw [xbeta, (hb.mul0 ((H hy 1).mul0 ha)).mir0.ip (hb.mul0 ((H hx 2).mul0 ha)), beta_trace _ _ hC]
  simp [wip, ← congr($(hz).s), ← congr($(hP).s), mul_assoc, mul_add, Finset.mul_sum, h1, h2, two_smul, add_mul, sum_add_distrib, dq]
  ring

theorem val_square {g g'} (q τ) (hy : Rep0 env y P) (hx : Rep0 env x z) (hg : Rep0 env g (cst g')) (hC : star (dat env).C = (dat env).C) :
    (xsquare q τ y x g).val env = (dq q * beta (dat env).C P (square z g' τ)).e := by
  have H {o} (h : Legs o 0) (q) : (xouter q y (xeven o none * g)).val env = (dq q * beta (dat env).C P (outer (oev env o [] * g'))).e := by
    have := rep_C.mul0 ((rep_even h legs_none).mul0 hg)
    --> this : Rep0 env (jC * (xeven o none * g)) (cst (dat env).C * (jeven (oev env o []) (oev env none []) * cst g'))
    rw [show jeven (oev env o []) (oev env none []) = cst _ from rfl, ← cst_mul] at this
    --> this : Rep0 env (jC * (xeven o none * g)) (cst (dat env).C * cst (oev env o [] * g'))
    rw [xouter, this.ip (hy.mul0 this), beta_trace _ _ hC, wip, words_zero, sum_singleton, etr_comm]
    --> ⊢ ↑(TrivSqZeroExt.snd q) * (etr (P * (cst (dat env).C * cst (oev env o [] * g')) * star (cst (dat env).C * cst (oev env o [] * g')))).c + ↑(TrivSqZeroExt.fst q) * (etr (P * (cst (dat env).C * cst (oev env o [] * g')) * star (cst (dat env).C * cst (oev env o [] * g')))).e = (dq q * etr (P * (cst (dat env).C * star (mir (outer (oev env o [] * g'))) * cst (dat env).C))).e
    simp [outer, dq, hC, mul_assoc, add_comm]
  rw [xsquare, val_append, H hx.1.2.1, H hx.1.2.2.2.2, ← hx.eq [] rfl]
  --> ⊢ (dq (q * qe (9 / 8) (9 / 4 * τ)) * ((beta (dat env).C) P) (outer (oev env x.c [] * g'))).e + (dq (q * qe 0 (9 / 4 / τ)) * ((beta (dat env).C) P) (outer (oev env x.e [] * g'))).e = (dq q * ((beta (dat env).C) P) (square (jev env x []) g' ↑τ)).e
  simp [square, dq_qe, jev]; ring

theorem rep_eq {G} (hx : Rep env x n F) (hy : Rep env y n G) (h : ((x - y).sqs ⟨1, 1, 1, 1⟩).val env ≤ 0) (w) (hw : w.length = n) : F w = G w := by
  replace h := h.antisymm (val_sqs_nonneg ..)
  --> h : Claim.val env ((x - y).sqs { c := 1, t := 1, s := 1, e := 1 }) = 0
  simp (maxDischargeDepth := 6) [Jx.sqs, (hx.sub hy).sq, wsq, nf, l2_sq, frw_sq, add_eq_zero_iff_of_nonneg, sum_eq_zero_iff_of_nonneg, add_nonneg,
    sum_nonneg, fro_eq_zero, sub_eq_zero] at h
  --> h : (((∀ (i : Word), List.length i = n → (F i).c = (G i).c) ∧ ∀ (i : Fin 3) (i_1 : Word), List.length i_1 = n → (F i_1).t i = (G i_1).t i) ∧ ∀ (i : Fin 3) (i_1 : Word), List.length i_1 = n → (F i_1).s i = (G i_1).s i) ∧ ∀ (i : Word), List.length i = n → (F i).e = (G i).e
  apply jext <;> simp [h, hw]

theorem cov_of_frame (hF : Frame ar env) (har : arities <+: ar) (hi : ar[i]? = some 2 ∧ ar[i + 1]? = some 3) (S)
    (hS : S ∈ [Problem.Sz, Problem.raise, Problem.raiseᵀ]) :
    ∃ G, Gen S G (dat env).A (fun g => (dat env).lf ((dat env).B g)) ∧ ∀ s t, Cov S G (cen (jev env (xchi i)) (dat env).Ci) [s, t] := by
  obtain ⟨G, h⟩ : ∃ G, ∀ i w, ar[i]? = some w.length → legSum S (env i) w = env i w * G - G * env i w := by
    obtain ⟨J, hJ⟩ := hF.charge; obtain ⟨G, hG⟩ := hF.ladder
    --> J : ι → ℤ
    --> hJ : ∀ (i : ℕ) (w : Word), ar[i]? = some (List.length w) → ∀ (x y : ι), env i w x y ≠ 0 → J y + ↑(List.length w) = J x + ↑(wt w)
    --> G : Matrix ι ι ℝ
    --> hG : ∀ (i : ℕ) (w : Word), ar[i]? = some (List.length w) → legSum Problem.raise (env i) w = env i w * G - G * env i w ∧ legSum Problem.raiseᵀ (env i) w = env i w * Gᵀ - Gᵀ * env i w
    simp at hS
    --> hS : S = Problem.Sz ∨ S = Problem.raise ∨ S = Problem.raiseᵀ
    rcases hS with rfl | rfl | rfl
    --> ⊢ ∃ G, ∀ (i : ℕ) (w : Word), ar[i]? = some (List.length w) → legSum Problem.Sz (env i) w = env i w * G - G * env i w
    · refine ⟨diagonal (J ·), fun i w h => Matrix.ext fun x y => ?_⟩
      --> hi : ar[i✝]? = some 2 ∧ ar[i✝ + 1]? = some 3;  w : Word;  h : ar[i]? = some (List.length w);  x y : ι
      --> ⊢ legSum Problem.Sz (env i) w x y = ((env i w * diagonal fun x => ↑(J x)) - (diagonal fun x => ↑(J x)) * env i w) x y
      by_cases h0 : env i w x y = 0 <;> simp [legSum_Sz, h0]
      --> h0 : ¬env i w x y = 0
      --> ⊢ (↑(wt w) - ↑(List.length w)) * env i w x y = env i w x y * ↑(J y) - ↑(J x) * env i w x y
      have : (J y + w.length : ℝ) = J x + wt w := mod_cast hJ i w h x y h0
      linear_combination -env i w x y * this
    --> ⊢ ∃ G, ∀ (i : ℕ) (w : Word), ar[i]? = some (List.length w) → legSum Problem.raise (env i) w = env i w * G - G * env i w
    exacts [⟨_, fun i w h => (hG i w h).1⟩, ⟨_, fun i w h => (hG i w h).2⟩]
  obtain ⟨_, rfl⟩ := har
  --> hF : Frame (arities ++ w✝) env;  hi : (arities ++ w✝)[i]? = some 2 ∧ (arities ++ w✝)[i + 1]? = some 3
  --> h : ∀ (i : ℕ) (w : Word), (arities ++ w✝)[i]? = some (List.length w) → …
  have h0 := sub_eq_zero.1 (h 3 [] rfl).symm
  --> h0 : env 3 [] * G = G * env 3 []
  refine ⟨G, ⟨fun s => ?_, fun g s => ?_⟩, fun s t => ⟨?_, fun g => eq_sub_of_add_eq' ?_⟩⟩
  --> s : Fin 3  ⊢ ∑ t, S s t • (dat env).A t = (dat env).A s * G - G * (dat env).A s
  · simpa [legSum, dat, Dat.lf, Finset.sum_mul, sub_mul, mul_assoc, h0] using congr(($(h 4 [s] rfl)) * env 3 [])
  --> g s : Fin 3
  --> ⊢ ∑ h, S g h • (fun g => (dat env).lf ((dat env).B g)) h s + ∑ t, S s t • (fun g => (dat env).lf ((dat env).B g)) g t = (fun g => (dat env).lf ((dat env).B g)) g s * G - G * (fun g => (dat env).lf ((dat env).B g)) g s
  · simpa [legSum, dat, Dat.lf, Finset.sum_mul, add_mul, sub_mul, mul_assoc, h0] using congr(($(h 6 [g, s] rfl)) * env 3 [])
  --> s t : Fin 3
  --> ⊢ legSum S (fun w => (cen (jev env (xchi i)) (dat env).Ci w).c) [s, t] = (cen (jev env (xchi i)) (dat env).Ci [s, t]).c * G - G * (cen (jev env (xchi i)) (dat env).Ci [s, t]).c
  · simpa [legSum, dat, cen, jev, xchi, oev, Ex.eval, Finset.sum_mul, add_mul, sub_mul, mul_assoc, h0] using congr(($(h i [s, t] hi.1)) * env 3 [])
  --> s t g : Fin 3
  --> ⊢ ∑ h, S g h • (cen (jev env (xchi i)) (dat env).Ci [s, t]).t h + legSum S (fun w => (cen (jev env (xchi i)) (dat env).Ci w).t g) [s, t] = (cen (jev env (xchi i)) (dat env).Ci [s, t]).t g * G - G * (cen (jev env (xchi i)) (dat env).Ci [s, t]).t g
  · simpa [legSum, dat, cen, jev, xchi, oev, Ex.eval, Finset.sum_mul, add_mul, sub_mul, mul_assoc, h0] using congr(($(h _ [g, s, t] hi.2)) * env 3 [])

end Gap.Co
end
end

section -- Gap.FnRules
/-! The rules of FnCalc are sound (helper5). -/

noncomputable section
namespace Gap.Fn
open Matrix Tr Finset
open scoped Matrix.Norms.L2Operator NNReal InnerProductSpace
set_option maxHeartbeats 100000

variable {ι : Type} [Fintype ι] [DecidableEq ι]

variable {env : ℕ → Tn ι} {k : Cs} {P : Plan k} {t : Tab} {n j : ℕ} {x y : Te} {S S' T T' : JT ι} {z z' W : JM ι} {s s' : Sc} {a b : Ap} {g g' : Lf}
  {v v' : Du} {ψ : BQ} {U V : Ins}

theorem wbeta_sub {C} : wbeta n (S - S') T C = wbeta n S T C - wbeta n S' T C ∧ wbeta n T (S - S') C = wbeta n T S C - wbeta n T S' C := by
  simp only [wbeta_comm n T]; /-> ⊢ wbeta n (S - S') T C = wbeta n S T C - wbeta n S' T C ∧ wbeta n (S - S') T C = wbeta n S T C - wbeta n S' T C -/ simp [wbeta, wip, cen, sub_mul, mul_sub]

namespace Sem
variable (c : Sem k t env)

def nC (n S) := nf n (cen S c.C)
def Ok (s v) := un (v - c.mid s) ≤ c.rad s
def Near (a : Ap) (n S) := ∃ T, Is env t a.x n T ∧ c.nC n (S - T) ≤ c.lin a.e
abbrev Near0 (a z) := c.Near a 0 fun _ => z

structure Has (U : Ins) (S S' : JT ι) : Prop where
  x : Is env t U.x U.n S
  x' : Is env t U.x' U.n S'
  mir : Mir U.n S S' c.C
  le : U.n ≤ 3

abbrev R := resid c.jA c.jX t.e t.w
abbrev m (n S) := mean c.f.u n c.jA S c.f.l c.f.r
/-- The mean of one insertion on the ring. -/
def ringMean (n S) := rip c.f.u k.L (trv _ (prodw c.jA)) (put _ n c.jA S)
abbrev small (n S) := k.L * (up k.T * (c.nC n S * up k.Ci))

theorem has_R : c.Has .R c.R c.R := ⟨c.hR, c.hR, c.symm.resid _ _, by decide⟩
theorem lin_add : c.lin (g + g') = c.lin g + c.lin g' := rfl
theorem lin_smul : c.lin (ψ • g) = up ψ * c.lin g := rfl
theorem nC_eq : c.nC n S = jn ((frw n).comp (.mulRight ℝ fun _ => c.C)) (.pi S) := by ext <;> simp [nC, nf, cen, Pi.mul_def]
theorem nC_add : c.nC n (S + T) ≤ c.nC n S + c.nC n T := by simp only [nC_eq]; /-> ⊢ jn ((frw n).comp (LinearMap.mulRight ℝ fun x => c.C)) (J.pi (S + T)) ≤ jn ((frw n).comp (LinearMap.mulRight ℝ fun x => c.C)) (J.pi S) + jn ((frw n).comp (LinearMap.mulRight ℝ fun x => c.C)) (J.pi T) -/ exact jn_add _ (.pi S) (.pi T)
theorem nC_smul : c.nC n (v • S) ≤ un v * c.nC n S := by simp only [nC_eq]; /-> ⊢ jn ((frw n).comp (LinearMap.mulRight ℝ fun x => c.C)) (J.pi (v • S)) ≤ un v * jn ((frw n).comp (LinearMap.mulRight ℝ fun x => c.C)) (J.pi S) -/ exact jn_smul _ (.pi S) v
theorem nC_zero : c.nC 0 S = jn (frc c.C) (S []) := by rw [nC, nf_zero, jn_frc, cen]
theorem nC_congr (h : ∀ w, w.length = n → S w = T w) : c.nC n S = c.nC n T := by
  apply le_antisymm <;> exact nf_mono fun w hw => by rw [cen, cen, h w hw]
theorem nC_null : c.nC n 0 = 0 := c.nC_eq.trans (jn_zero _)

theorem lin_fro (h : Is env t x n S) : c.lin (x.fro n) = c.nC n S := by
  rw [← c.nC_congr h.eq, Te.fro]; split <;> subst_vars
  --> h : Is env t Te.zero n S  ⊢ c.lin Lf.zero = c.nC n (jev env (t.jx Te.zero n))
  exacts [((c.nC_congr is_zero.eq).trans c.nC_null).symm, rfl]

theorem lin_ka (h : Is0 env t x z) : jn c.ka z ≤ c.lin x.ka := by
  grw [Te.ka, c.lin_fro (x := .lmul ..) (h.lmul c.hL), nC_zero, jn_frc, c.vac.ka_left, lmul, mul_assoc]

theorem ok_ip (hx : Is env t x n S) (hy : Is env t y n T) : c.Ok (.ip n x y) (wbeta n S T c.C) := by
  rw [Ok, show c.mid (.ip n x y) = wbeta n S T c.C from sum_words_congr fun w h => by simp [wmir, cen, hx.eq, hy.eq, h], sub_self, un_zero, rad]

theorem ok_err (v) (h : un v ≤ c.lin g * fl (c.lin g')) : c.Ok (.err g g') v := by rwa [Ok, mid, sub_zero]

theorem ok_cs (hS : c.nC n S ≤ c.lin g) (hT : c.nC n T ≤ c.lin g') : c.Ok (.err g g') (wbeta n S T c.C) :=
  c.ok_err _ (by grw [un_wbeta, ← hS, ← hT, nC, nC])

theorem is_cons {i} (h : Is env t x (j + i) S) : Is env t (Te.A.con^[i] x) j ((con c.u c.jA)^[i] S) := by
  induction i generalizing x S with | zero => exact h | succ i ih => exact ih (c.u_eq ▸ c.hA.con _ h)

theorem is_bare (h : Is env t U.x U.n S) : Is0 env t (Plan.bare U) (TW c.u U.n (prodw c.jA) S c.lt) :=
  (c.is_cons (by rw [zero_add]; exact h.lmul ((c.hl.add is_zero).to0 (add_zero _)))).to0 (TW_cons _).symm

theorem cons_eq (i) : (con c.f.u c.jA)^[i] S = c.f.μ⁻¹ ^ i • (con c.u c.jA)^[i] S := by
  ext1; /-> x✝ : Word  ⊢ (con c.f.u c.jA)^[i] S x✝ = (c.f.μ⁻¹ ^ i • (con c.u c.jA)^[i] S) x✝ -/ simp only [Pi.smul_apply, cons_apply, Ctx.Fix.u, mul_pow, mul_smul]

variable {c}

theorem Has.symm (h : c.Has U S S') : c.Has U.mir S' S := ⟨h.x', h.x, h.mir.symm c.sym.C, h.le⟩
theorem Ok.cast (h : c.Ok s v) (e : v = v') : c.Ok s v' := e ▸ h
theorem Ok.add (h : c.Ok s v) (h' : c.Ok s' v') : c.Ok (s + s') (v + v') := by
  change c.Ok (.add ..) _; unfold Ok at *; /-> h : un (v - c.mid s) ≤ c.rad s;  h' : un (v' - c.mid s') ≤ c.rad s'  ⊢ un (v + v' - c.mid (s.add s')) ≤ c.rad (s.add s') -/ grw [mid, rad, add_sub_add_comm, un_add, h, h']
theorem Ok.smul (h : c.Ok s v) (a b : ℚ) : c.Ok (s.smul a b) (⟨a, b⟩ * v) := by
  unfold Ok at *; grw [mid, rad, ← mul_sub, un_mul, h]; gcongr; /-> h : un (v - c.mid s) ≤ c.rad s  ⊢ un { c := ↑a, e := ↑b } ≤ up { c := Rat.nnabs a, t := 0, s := 0, e := Rat.nnabs b } -/ simp [un_le, cast_nnabs]

theorem Ok.le {R} (h : c.Ok s v) (H : Schur R 1 s) : v.e ≤ (s.terms t 1 0 ++ t.rows R).val env := by
  grw [val_append, c.val_terms, ← c.schur H]; /-> ⊢ v.e ≤ ({ c := ↑1, e := ↑0 } * c.mid s).e + ↑(up 1 * c.rad s).e -/ simpa [add_comm] using (abs_le.1 (un_le.1 h).2).2

namespace Near

theorem to0 (h : c.Near a 0 S) : ∃ z, Is0 env t a.x z ∧ jn (frc c.C) (S [] - z) ≤ c.lin a.e :=
  h.elim fun _ h => ⟨_, h.1.to0 rfl, by simpa only [nC_zero, Pi.sub_apply] using h.2⟩

theorem of0 (h : Is0 env t a.x z) (e : jn (frc c.C) (W - z) ≤ c.lin a.e) : c.Near0 a W := ⟨_, h, c.nC_zero.trans_le e⟩

theorem norm (h : c.Near a n S) : c.nC n S ≤ c.lin (a.norm n) :=
  h.elim fun _ h => by grw [Ap.norm, lin_add, c.lin_fro h.1, ← h.2, ← nC_add, add_sub_cancel]

theorem blur (h : c.Near a n S) (hv : Nr v ψ) : c.Near (a.blur ψ n) n (v • S) := h.imp fun T h => ⟨h.1, by
  --> ⊢ c.nC n (v • S - T) ≤ c.lin (a.blur ψ n).e
  grw [Ap.blur, lin_add, lin_smul, lin_smul, c.lin_fro h.1, ← h.2, ← hv.le, ← hv.sub, ← nC_smul, ← nC_smul, ← nC_add]
  --> ⊢ c.nC n (v • S - T) ≤ c.nC n (v • (S - T) + (v - 1) • T)
  exact (congrArg _ (by module)).le⟩

theorem pad (h : Is0 env t x z) : c.Near0 x.pad (c.f.μ • z) := ⟨_, h, by
  --> ⊢ c.nC 0 ((fun x => c.f.μ • z) - fun x => z) ≤ c.lin x.pad.e
  grw [Te.pad, lin_smul, c.lin_fro h, ← c.f.near.1.sub, ← nC_smul, sub_smul, one_smul]; /-> ⊢ c.nC 0 ((fun x => c.f.μ • z) - fun x => z) ≤ c.nC 0 ((c.f.μ • fun x => z) - fun x => z) -/ rfl⟩

theorem rest (hb : c.Near0 b W) (h : Is0 env t x z) : c.Near0 (b.rest x) (W - (c.f.μ • z - c.E z)) := by
  obtain ⟨y, hy, e⟩ := hb.to0
  --> y : JM ι;  hy : Is0 env t b.x y;  e : jn (frc c.C) (W - y) ≤ c.lin b.e
  obtain ⟨z', h', e'⟩ := (pad (c := c) h).to0
  --> z' : JM ι;  h' : Is0 env t x.pad.x z';  e' : jn (frc c.C) (c.f.μ • z - z') ≤ c.lin x.pad.e
  obtain rfl := (h.eq [] rfl).symm.trans (h'.eq [] rfl)
  --> h' : Is0 env t x.pad.x z;  e' : jn (frc c.C) (c.f.μ • z - z) ≤ c.lin x.pad.e
  refine of0 (((is_sub hy h).add (c.u_eq ▸ is_tw c.hA c.hA h)).to0 rfl) ?_
  --> ⊢ jn (frc c.C) (W - (c.f.μ • z - c.E z) - (((fun x => y) - fun x => z) + fun x => (TW c.u 1 c.jA c.jA) z) []) ≤ c.lin (b.rest x).e
  grw [Ap.rest, lin_add, ← e, ← e', ← jn_sub]
  --> ⊢ … ≤ jn (frc c.C) (W - y - (c.f.μ • z - z))
  exact (congrArg _ (by dsimp; abel)).le

theorem trace (h : c.Near0 a z) : un (etr (z * c.f.r)) ≤ c.lin (P.trace a) := by
  obtain ⟨y, h, e⟩ := (h.rest ((is_any env t (P.pad a.x) 0).to0 rfl)).to0
  --> y : JM ι;  h : Is0 env t (a.rest (P.pad a.x)).x y
  --> e : jn (frc c.C) (z - (c.f.μ • jev env (t.jx (P.pad a.x) 0) [] - c.E (jev env (t.jx (P.pad a.x) 0) [])) - y) ≤ c.lin (a.rest (P.pad a.x)).e
  generalize hW : _ - y = W at e
  --> W : JM ι
  --> hW : z - (c.f.μ • jev env (t.jx (P.pad a.x) 0) [] - c.E (jev env (t.jx (P.pad a.x) 0) [])) - y = W
  --> e : jn (frc c.C) W ≤ c.lin (a.rest (P.pad a.x)).e
  have : c.β z c.f.l = wip 0 (fun _ => mir c.lt) (cen (lmul (fun _ => y) (cst c.C)) c.C) + c.β y (c.f.v + star c.f.v) + c.β W c.f.l := by
    rw [show wip .. = c.β y c.lt by simp [beta_apply, wip, cen, lmul, c.symm.symm, mul_assoc], ← map_add, ← c.f.l_eq]
    --> ⊢ (c.β z) c.f.l = (c.β y) c.f.l + (c.β W) c.f.l
    simp [← hW, c.symm.TE, c.f.fix]
  --> this : (c.β z) c.f.l = wip 0 (fun x => mir c.lt) (cen (lmul (fun x => y) (cst c.C)) c.C) + (c.β y) (c.f.v + star c.f.v) + (c.β W) c.f.l
  simp only [Plan.trace, lin_add, lin_smul, c.lin_fro h, c.lin_fro (x := .lmul ..) (h.lmul c.hC)]
  --> ⊢ un (etr (z * c.f.r)) ≤ up k.Zn * ((up (fl k.lF) * c.nC 0 (lmul (fun x => y) (cst c.C)) + up (fl k.dF) * c.nC 0 fun x => y) + up (fl k.lB) * c.lin (a.rest (P.pad a.x)).e)
  grw [c.f.etr_r, un_mul, c.f.n_inv_le, this, un_add, un_add, un_wip, ← nC, nf_zero, fro_mir, c.lF_le, un_beta_fro, un_beta_fro, c.f.dF, e, c.f.l_le,
    c.nC_zero (S := fun _ => y)]
  --> ⊢ up k.Zn * (… * fl (up k.lF) + jn (frc c.C) y * fl (up k.dF) + c.lin (a.rest (P.pad a.x)).e * fl (up k.lB)) ≤ up k.Zn * (up (fl k.lF) * c.nC 0 (lmul (fun x => y) (cst c.C)) + up (fl k.dF) * jn (frc c.C) y + …)
  bd_ring

theorem exact (h : Is0 env t x z) : c.Near0 ⟨x, .zero⟩ z := of0 h (by simp [jn_zero])

theorem sub (h : c.Near0 a z) (e : jn (frc c.C) W ≤ c.lin g) : c.Near0 ⟨a.x, a.e + g⟩ (z - W) :=
  h.to0.elim fun _ h => of0 h.1 (by grw [sub_right_comm, jn_sub, h.2, e, lin_add])

theorem smul_le (h : un v ≤ c.lin g) (e : jn (frc c.C) W ≤ up ψ) : jn (frc c.C) (v • W) ≤ c.lin (ψ • g) := by grw [jn_smul, h, e, lin_smul, mul_comm]

theorem dual (h : c.Near0 a z) : jn c.ka z ≤ c.lin (k.dual a) :=
  h.to0.elim fun _ h => by grw [Cs.dual, lin_add, lin_smul, ← c.lin_ka h.1, ← h.2, up_sc, ← c.ka_le, ← jn_add, add_sub_cancel]

theorem pair (ha : c.Near a n S) (hb : c.Near b n T) : c.Ok (P.pair a b n) (wbeta n S T c.C) := by
  have ⟨X, hx, ex⟩ := ha; have ⟨Y, hy, ey⟩ := hb
  --> X : JT ι;  hx : Is env t a.x n X;  ex : c.nC n (S - X) ≤ c.lin a.e;  Y : JT ι;  hy : Is env t b.x n Y
  --> ey : c.nC n (T - Y) ≤ c.lin b.e
  have hx' := is_any env t (P.alt n a.x b.x) n; have hy' := is_any env t (P.alt n b.x a.x) n
  --> hx' : Is env t (P.alt n a.x b.x) n (jev env (t.jx (P.alt n a.x b.x) n))
  --> hy' : Is env t (P.alt n b.x a.x) n (jev env (t.jx (P.alt n b.x a.x) n))
  refine (((((c.ok_ip hx hy').add (c.ok_ip (is_sub hy hy') hx')).add (c.ok_cs (c.lin_fro (is_sub hx hx')).ge (c.lin_fro (is_sub hy hy')).ge)).add
    (c.ok_cs ex hb.norm)).add (c.ok_cs (c.lin_fro hx).ge ey)).cast ?_
  --> ⊢ wbeta n X (jev env (t.jx (P.alt n b.x a.x) n)) c.C + wbeta n (Y - jev env (t.jx (P.alt n b.x a.x) n)) (jev env (t.jx (P.alt n a.x b.x) n)) c.C + wbeta n (X - jev env (t.jx (P.alt n a.x b.x) n)) (Y - jev env (t.jx (P.alt n b.x a.x) n)) c.C + wbeta n (S - X) T c.C + wbeta n X (T - Y) c.C = wbeta n S T c.C
  rw [wbeta_comm n (Y - _)]; simp only [wbeta_sub]; ring

theorem green (ha : c.Near0 a (z - TE c.f.u c.jA z)) (hb : c.Near0 b W) (h : jn c.dn z ≤ c.lin g) : c.Ok (P.green a b g x) (c.β z W) := by
  have hx := (is_any env t x 0).to0 rfl
  --> hx : Rep0 env (t.jx x 0) (jev env (t.jx x 0) [])
  refine ((ha.pair (pad hx)).add (c.ok_err _ ((un_beta _ _ _ c.vac.pair).trans (mul_le_mul' h (fl_mono (hb.rest hx).dual))))).cast ?_
  --> ⊢ wbeta 0 (fun x => z - (TE c.f.u c.jA) z) (fun x_1 => c.f.μ • jev env (t.jx x 0) []) c.C + ((beta c.C) z) (W - (c.f.μ • jev env (t.jx x 0) [] - c.E (jev env (t.jx x 0) []))) = (c.β z) W
  simp [← beta_eq, c.f.step, c.symm.TE, ← mul_assoc, mul_comm c.f.μ c.f.μ⁻¹, Du.inv_mul c.f.μ_pos.ne']

theorem far (ha : c.Near0 a (z - TE c.f.u c.jA z)) (hb : c.Near0 b W) (h : c.β W c.f.l = 0) : c.Ok (P.far a b) (c.β z W) := by
  have hx := (is_any env t (P.pad b.x) 0).to0 rfl
  --> hx : Rep0 env (t.jx (P.pad b.x) 0) (jev env (t.jx (P.pad b.x) 0) [])
  generalize jev env _ [] = y at hx
  --> y : JM ι;  hx : Rep0 env (t.jx (P.pad b.x) 0) y
  obtain ⟨x, e, h⟩ := c.f.solve (y := W - (c.f.μ • y - c.E y)) (by simp [h, c.symm.TE, c.f.fix])
  --> x : JM ι;  e : c.f.μ • x - c.E x = W - (c.f.μ • y - c.E y)
  --> h : jn c.dn x ≤ up k.gD * jn c.ka (W - (c.f.μ • y - c.E y))
  have H (x) : c.f.μ • x - c.E x = c.f.μ • x - TE c.f.u c.jA (c.f.μ • x) := by
    rw [c.f.step, map_smul, ← smul_sub, smul_smul, Du.inv_mul c.f.μ_pos.ne', one_smul]
  replace hb := hb.rest hx
  --> hb : c.Near0 (b.rest (P.pad b.x)) (W - (c.f.μ • y - c.E y))
  refine ((ha.pair (pad hx)).add (green (z := c.f.μ • x) (by rwa [← H, e]) ha ?_)).cast ?_
  --> ⊢ jn c.dn (c.f.μ • x) ≤ c.lin ((Cs.ζ * k.gD) • k.dual (b.rest (P.pad b.x)))
  · grw [jn_smul, c.f.near.1.le, h, hb.dual, lin_smul]; /-> ⊢ up Cs.ζ * (up k.gD * c.lin (k.dual (b.rest (P.pad b.x)))) ≤ up (Cs.ζ * k.gD) * c.lin (k.dual (b.rest (P.pad b.x))) -/ bd_ring
  --> ⊢ wbeta 0 (fun x => z - (TE c.f.u c.jA) z) (fun x => c.f.μ • y) c.C + (c.β (c.f.μ • x)) (z - (TE c.f.u c.jA) z) = (c.β z) W
  · rw [← eq_sub_iff_add_eq.1 e, H, H, ← beta_eq, beta_comm (_ • x)]; simp only [map_add, map_sub, LinearMap.sub_apply, c.symm.TE]; /-> ⊢ ((beta c.C) z) (c.f.μ • y) - ((beta c.C) z) ((TE c.f.u c.jA) (c.f.μ • y)) + (((beta c.C) z) (c.f.μ • x) - ((beta c.C) z) ((TE c.f.u c.jA) (c.f.μ • x))) = (c.β z) (c.f.μ • x) - (c.β z) ((TE c.f.u c.jA) (c.f.μ • x)) + ((c.β z) (c.f.μ • y) - (c.β z) ((TE c.f.u c.jA) (c.f.μ • y))) -/ ring

theorem start (h : Is env t x n S) : c.Near (P.env x y n) n (lmul S c.f.l) := by
  have hy := (is_any env t y 0).to0 rfl
  --> hy : Rep0 env (t.jx y 0) (jev env (t.jx y 0) [])
  generalize jev env _ [] = z at hy
  --> z : JM ι;  hy : Rep0 env (t.jx y 0) z
  refine ⟨_, h.lmul (c.hl.add hy), ?_⟩
  --> ⊢ c.nC n (lmul S c.f.l - lmul S { c := (fun x1 x2 => x1 + x2) c.lt.c z.c, t := fun g => (fun x1 x2 => x1 + x2) (c.lt.t g) (z.t g), s := fun g => (fun x1 x2 => x1 + x2) (c.lt.s g) (z.s g), e := (fun x1 x2 => x1 + x2) c.lt.e z.e }) ≤ c.lin (P.env x y n).e
  suffices ∀ d D ψ, Is0 env t d D → jn opn (c.f.v + star c.f.v - D) ≤ up ψ →
      c.nC n (lmul S c.f.l - lmul S (c.lt + z)) ≤ c.lin ((if d = y then .zero else ((d.sub y).lmul x).fro n) + ψ • x.fro n) by
    --> this : ∀ (d : Te) (D : JM ι) (ψ : BQ), Is0 env t d D → jn opn (c.f.v + star c.f.v - D) ≤ up ψ → c.nC n (lmul S c.f.l - lmul S (c.lt + z)) ≤ c.lin ((if d = y then Lf.zero else ((d.sub y).lmul x).fro n) + ψ • x.fro n)
    dsimp only [Plan.env]; cases P.fine x
    --> ⊢ c.nC n (lmul S c.f.l - lmul S { c := c.lt.c + z.c, t := fun g => c.lt.t g + z.t g, s := fun g => c.lt.s g + z.s g, e := c.lt.e + z.e }) ≤ c.lin (if false = true then (if Te.d = y then Lf.zero else ((Te.d.sub y).lmul x).fro n) + k.dO • x.fro n else (if Te.zero = y then Lf.zero else ((Te.zero.sub y).lmul x).fro n) + (k.dO + k.rd) • x.fro n)
    exacts [this _ 0 _ is_zero (by simpa only [sub_zero] using c.f.opn_v), this _ _ _ c.hd c.f.dO]
  intro d D ψ hd e
  --> d : Te;  D : JM ι;  ψ : BQ;  hd : Is0 env t d D;  e : jn opn (c.f.v + star c.f.v - D) ≤ up ψ
  rw [lin_add, show c.lin _ = c.nC n (lmul S (D - z)) from ?_]
  --> ⊢ c.nC n (lmul S c.f.l - lmul S (c.lt + z)) ≤ c.nC n (lmul S (D - z)) + c.lin (ψ • x.fro n)
  · grw [lin_smul, c.lin_fro h, ← e, nC.eq_1 c n S, ← nf_lmul, ← cen_lmul, ← nC, ← nC_add]
    --> ⊢ c.nC n (lmul S c.f.l - lmul S (c.lt + z)) ≤ c.nC n (lmul S (D - z) + lmul S (c.f.v + star c.f.v - D))
    exact (c.nC_congr (by simp [lmul, c.f.l_eq, add_mul, sub_mul])).le
  --> ⊢ c.lin (if d = y then Lf.zero else ((d.sub y).lmul x).fro n) = c.nC n (lmul S (D - z))
  split <;> subst_vars
  --> hy : Rep0 env (t.jx d 0) z  ⊢ c.lin Lf.zero = c.nC n (lmul S (D - z))
  · exact c.nC_null.symm.trans (c.nC_congr (by simp [lmul, ← hd.eq [] rfl, hy.eq]))
  --> h✝ : ¬d = y  ⊢ c.lin (((d.sub y).lmul x).fro n) = c.nC n (lmul S (D - z))
  · exact c.lin_fro (x := .lmul ..) (h.lmul (is_sub hd hy))

theorem cons {i} (h : c.Near a (j + i) S) : c.Near (k.cons a i) j ((con c.u c.jA)^[i] S) := by
  obtain ⟨T, h, e⟩ := h
  --> T : JT ι;  h : Is env t a.x (j + i) T;  e : c.nC (j + i) (S - T) ≤ c.lin a.e
  refine ⟨_, c.is_cons h, ?_⟩
  --> ⊢ c.nC j ((con c.u c.jA)^[i] S - (con c.u c.jA)^[i] T) ≤ c.lin (k.cons a i).e
  grw [Cs.cons, lin_smul, ← e]; clear h e
  --> ⊢ c.nC j ((con c.u c.jA)^[i] S - (con c.u c.jA)^[i] T) ≤ up (k.con ^ i) * c.nC (j + i) (S - T)
  induction i generalizing S T with
  --> ⊢ c.nC j ((con c.u c.jA)^[0] S - (con c.u c.jA)^[0] T) ≤ up (k.con ^ 0) * c.nC (j + 0) (S - T)
  | zero => simp
  | succ i h =>
    --> h : ∀ {S : JT ι} (T : JT ι), c.nC j ((con c.u c.jA)^[i] S - (con c.u c.jA)^[i] T) ≤ up (k.con ^ i) * c.nC (j + i) (S - T)
    --> ⊢ c.nC j ((con c.u c.jA)^[i + 1] S - (con c.u c.jA)^[i + 1] T) ≤ up (k.con ^ (i + 1)) * c.nC (j + (i + 1)) (S - T)
    have : con c.u c.jA S - con c.u c.jA T = con c.u c.jA (S - T) := by ext1; /-> x✝ : Word  ⊢ (con c.u c.jA S - con c.u c.jA T) x✝ = con c.u c.jA (S - T) x✝ -/ simp [con, mul_sub, smul_sub]
    grw [Nat.iterate, Nat.iterate, h, this, nC, cen_con, c.con_le, nC, add_assoc]; /-> ⊢ up (k.con ^ i) * (up k.con * nf (j + (i + 1)) (cen (S - T) c.C)) ≤ up (k.con ^ (i + 1)) * nf (j + (i + 1)) (cen (S - T) c.C) -/ bd_ring

end Near

namespace Has
variable (h : c.Has U S S') (h' : c.Has V T T')
include h

theorem lev (hj : j ≤ U.n) : c.Near (P.lev U j) j ((con c.f.u c.jA)^[U.n - j] (lmul S c.f.l)) := by
  rw [cons_eq]; /-> ⊢ c.Near (P.lev U j) j (c.f.μ⁻¹ ^ (U.n - j) • (con c.u c.jA)^[U.n - j] (lmul S c.f.l)) -/ exact .blur (.cons (by rw [Nat.add_sub_cancel' hj]; exact .start h.x)) (c.f.near.2.1.pow _)

theorem adjoint (z) : etr (TW c.f.u U.n S (prodw c.jA) z * c.f.r) = c.f.n⁻¹ * c.β z (TW c.f.u U.n (prodw c.jA) S' c.f.l) := by
  rw [c.f.etr_r, TW_adjoint _ _ _ c.sym.C h.mir (c.symm.A.prodw _)]

theorem fin : c.lin (k.fin U ψ) = up ψ * c.small U.n S := by
  simp only [Cs.fin, lin_smul, c.lin_fro h.x, small, map_mul, map_natCast]; /-> ⊢ up ψ * (↑k.L * up k.T * up k.Ci) * c.nC U.n S = up ψ * (↑k.L * (up k.T * (c.nC U.n S * up k.Ci))) -/ ring

theorem mean : un (c.m U.n S) + c.small U.n S ≤ c.lin (P.mean U) := by
  have : c.m U.n S = c.f.μ⁻¹ ^ U.n * etr (TW c.u U.n (prodw c.jA) S c.lt * c.f.r) + etr (TW c.f.u U.n (prodw c.jA) S (c.f.v + star c.f.v) * c.f.r) := by
    rw [m, Fn.mean, c.f.l_eq, map_add, add_mul, map_add]; /-> ⊢ etr ((TW c.f.u U.n (prodw c.jA) S) c.lt * c.f.r) + … = c.f.μ⁻¹ ^ U.n * etr ((TW c.u U.n (prodw c.jA) S) c.lt * c.f.r) + etr ((TW c.f.u U.n (prodw c.jA) S) (c.f.v + star c.f.v) * c.f.r) -/ simp [Ctx.Fix.u, TW_scale]
  simp only [Plan.mean, lin_add, lin_smul, h.fin]
  --> ⊢ un (c.m U.n S) + c.small U.n S ≤ up (Cs.ζ ^ U.n) * c.lin (P.trace { x := Plan.bare U, e := Lf.zero }) + up (k.Zn * fl k.dF) * c.lin ((P.lev U.mir 0).norm 0) + up 1 * c.small U.n S
  grw [this, un_add, un_mul, (c.f.near.2.1.pow _).le, (Near.exact (c.is_bare h.x)).trace (P := P), c.f.env.flip, h.adjoint, un_mul, c.f.n_inv_le, beta_comm,
    un_beta_fro, star_add, star_star, add_comm (star _), c.f.dF, ← (h.symm.lev (Nat.zero_le _)).norm, nC_zero, ← TW_cons, Ins.mir, Nat.sub_zero]
  --> ⊢ … + up k.Zn * (jn (frc c.C) ((TW c.f.u U.n (prodw c.jA) S') c.f.l) * fl (up k.dF)) + c.small U.n S ≤ up (Cs.ζ ^ U.n) * c.lin (P.trace { x := Plan.bare U, e := Lf.zero }) + up (k.Zn * fl k.dF) * jn (frc c.C) ((TW c.f.u { n := U.n, x := U.x', x' := U.x }.n (prodw c.jA) S') c.f.l) + up 1 * c.small U.n S
  bd_ring

theorem hat (e : jn opn z ≤ c.small U.n S * up k.lO) : c.Near0 (P.hat U) (TW c.f.u U.n (prodw c.jA) S c.f.l - (c.m U.n S • c.f.l + z)) := by
  obtain ⟨y, hy, e'⟩ := (h.lev (P := P) (Nat.zero_le _)).to0
  --> y : JM ι;  hy : Is0 env t (P.lev U 0).x y
  --> e' : jn (frc c.C) ((con c.f.u c.jA)^[U.n - 0] (lmul S c.f.l) [] - y) ≤ c.lin (P.lev U 0).e
  refine .sub (.of0 hy (by rwa [TW_cons])) ?_
  --> ⊢ jn (frc c.C) (c.m U.n S • c.f.l + z) ≤ c.lin (k.lB • P.mean U + k.fin U (k.lO * k.C))
  grw [jn_add, Near.smul_le (le_self_add.trans h.mean) c.f.l_le, jn_frc z, fro_mul, e, c.C_le, lin_add, h.fin]
  --> ⊢ c.lin (k.lB • Plan.mean ?m.224 U) + c.small U.n S * up k.lO * up k.C ≤ c.lin (k.lB • P.mean U) + up (k.lO * k.C) * c.small U.n S
  bd_ring

theorem ringMean : un (k.L * (c.ringMean U.n S - c.m U.n S)) ≤ c.small U.n S := by
  grw [un_mul, un_natCast, Sem.ringMean, c.f.long.mean_le h.le (c.sz _ _)]; /-> ⊢ ↑k.L * (up k.T * (nf U.n (cen S c.C) * up k.Ci)) ≤ c.small U.n S -/ rfl

omit h in
theorem le_L (c : Sem k t env) (a : BR) : a ≤ k.L * a := le_mul_of_one_le_left' (by grw [← c.f.long.six]; /-> ⊢ 1 ≤ ↑6 -/ simp [Bd.le_def, Bd.ofNat_eq])

theorem ringMean_le : un (c.ringMean U.n S) ≤ c.lin (P.mean U) := by
  grw [← h.mean, small, ← le_L c, nC, ← c.f.long.mean_le h.le (c.sz _ _), ← un_add, add_sub_cancel, Sem.ringMean]

include h'

theorem side {N} (hN : k.L - 6 ≤ N ∧ N ≤ k.L) (hj : j ≤ U.n ∧ j ≤ V.n) :
    c.Ok (P.side U V j) (c.f.σ * side c.f.u U.n c.jA S T c.f.l c.f.r V.n N j) := by
  induction j with
  | zero =>
    --> hj : 0 ≤ U.n ∧ 0 ≤ V.n
    --> ⊢ c.Ok (P.side U V 0) (c.f.σ * Fn.side c.f.u U.n c.jA S T c.f.l c.f.r V.n N 0)
    have h1 := (h.hat (P := P) (by grw [c.f.long.rem_le h.le (c.sz _ S) hN, c.f.opn_l, small, ← le_L c, nC])).blur c.f.near_σ
    --> h1 : c.Near ((P.hat U).blur k.Z 0) 0 ((c.f.σ * c.f.n⁻¹) • fun x => (TW c.f.u U.n (prodw c.jA) S) c.f.l - (c.m U.n S • c.f.l + (TE c.f.u c.jA ^ N * (1 - proj c.f.l c.f.r)) ((TW c.f.u U.n (prodw c.jA) S) c.f.l)))
    rw [← c.f.env.green_eq, Pi.smul_def, smul_sub, ← map_smul] at h1
    --> h1 : c.Near ((P.hat U).blur k.Z 0) 0 fun i => (c.f.σ * c.f.n⁻¹) • green c.f.u N c.jA c.f.l c.f.r … - (TE c.f.u c.jA) ((c.f.σ * c.f.n⁻¹) • green c.f.u N c.jA c.f.l c.f.r ((TW c.f.u U.n (prodw c.jA) S) c.f.l))
    refine (h1.far (h'.symm.hat (z := 0) (by simp [jn_zero])) ?_).cast ?_
    --> ⊢ (c.β ((TW c.f.u V.mir.n (prodw c.jA) T') c.f.l - (c.m V.mir.n T' • c.f.l + 0))) c.f.l = 0
    · simp [m, Fn.mean, c.f.etr_r]; rw [← Ctx.Fix.n, mul_right_comm, Du.inv_mul c.f.n_pos.ne']; /-> ⊢ (c.β ((TW c.f.u V.mir.n (prodw c.jA) T') c.f.l)) c.f.l - 1 * (c.β ((TW c.f.u V.mir.n (prodw c.jA) T') c.f.l)) c.f.l = 0 -/ ring
    --> ⊢ (c.β ((c.f.σ * c.f.n⁻¹) • green c.f.u N c.jA c.f.l c.f.r ((TW c.f.u U.n (prodw c.jA) S) c.f.l))) ((TW c.f.u V.mir.n (prodw c.jA) T') c.f.l - (c.m V.mir.n T' • c.f.l + 0)) = c.f.σ * …
    · rw [Fn.side, tip, Fn.mean, c.f.env.flip c.f.l, h'.adjoint, h'.adjoint]
      simp [m, Fn.mean, c.f.etr_r, c.f.star_l, Ins.mir, beta_comm c.f.l]; ring
  | succ j ih =>
    --> ih : j ≤ U.n ∧ j ≤ V.n → c.Ok (P.side U V j) (c.f.σ * Fn.side c.f.u U.n c.jA S T c.f.l c.f.r V.n N j)
    --> hj : j + 1 ≤ U.n ∧ j + 1 ≤ V.n
    --> ⊢ c.Ok (P.side U V (j + 1)) (c.f.σ * Fn.side c.f.u U.n c.jA S T c.f.l c.f.r V.n N (j + 1))
    refine ((ih (by omega)).add (((h.lev hj.1).blur (c.f.near_σ.mul (c.f.near_u.pow _))).pair (h'.symm.lev hj.2))).cast ?_
    --> ⊢ c.f.σ * Fn.side c.f.u U.n c.jA S T c.f.l c.f.r V.n N j + wbeta (j + 1) ((c.f.σ * c.f.n⁻¹ * c.f.u ^ (j + 1)) • (con c.f.u c.jA)^[U.n - (j + 1)] (lmul S c.f.l)) ((con c.f.u c.jA)^[V.mir.n - (j + 1)] (lmul T' c.f.l)) c.C = c.f.σ * …
    have := c.symm.overlaps (u := c.f.u) (S := S) (a := U.n - (j + 1)) (Nat.add_sub_cancel' hj.2 ▸ h'.mir) c.f.l
    --> this : ((beta c.C) ((TW c.f.u (j + 1 + (U.n - (j + 1)) + (V.n - (j + 1))) (wmul (U.n - (j + 1)) (prodw c.jA) T) (wmul (j + 1 + (U.n - (j + 1))) S (prodw c.jA))) c.f.l)) c.f.l = c.f.u ^ (j + 1) * wbeta (j + 1) ((con c.f.u c.jA)^[U.n - (j + 1)] (lmul S c.f.l)) ((con c.f.u c.jA)^[V.n - (j + 1)] (lmul T' c.f.l)) c.C
    rw [Nat.add_sub_cancel' hj.1] at this
    --> this : ((beta c.C) ((TW c.f.u (U.n + (V.n - (j + 1))) … (wmul U.n S (prodw c.jA))) c.f.l)) c.f.l = …
    have e (v : Du) (n S T) : wbeta n (v • S) T c.C = v * wbeta n S T c.C := by simp [wbeta, wip, cen, Finset.mul_sum]
    simp only [Fn.side, sum_range_succ, c.f.etr_r, this, e, Ins.mir]; ring

theorem prod : c.Ok (P.prod U V) (c.f.σ * (c.ringMean U.n S * c.ringMean V.n T)) :=
  c.ok_err _ (by grw [un_mul, un_mul, c.f.σ_le, h.ringMean_le, un_fl.2 h'.ringMean_le, lin_smul, mul_assoc])

theorem corr (hn : U.n ≤ V.n ∧ V.n ≤ U.n + 1 ∧ 0 < V.n) : c.Ok (P.corr U V)
    (c.f.σ * (rip c.f.u k.L (avg _ (put _ V.n c.jA T)) (put _ U.n c.jA S) - k.L * (c.ringMean U.n S * c.ringMean V.n T))) := by
  have := h.le; have := h'.le; have := c.f.long.six
  --> this✝¹ : U.n ≤ 3;  this✝ : V.n ≤ 3;  this : 6 ≤ k.L
  obtain ⟨N, hN⟩ : ∃ N, k.L = U.n + (N + 1) + (V.n - 1) := ⟨k.L - U.n - V.n, by omega⟩
  have h1 := c.f.long.corr hN (by omega) (c.sz _ S) (c.sz _ T)
  rw [Nat.sub_add_cancel hn.2.2] at h1
  have add {x y a b} (hx : un x ≤ a) (hy : un y ≤ b) := (un_add ..).trans (add_le_add hx hy)
  --> add : ∀ {x y : Du} {a b : BR}, un x ≤ a → un y ≤ b → un (x + y) ≤ a + b
  have mul {x y a b} (hx : un x ≤ a) (hy : un y ≤ b) := (un_mul ..).trans (mul_le_mul' hx hy)
  --> mul : ∀ {x y : Du} {a b : BR}, un x ≤ a → un y ≤ b → un (x * y) ≤ a * b
  have h2 : un (U.n + (V.n - 1) : ℕ) ≤ (5 : ℕ) := (un_natCast _).trans_le (Nat.mono_cast (by omega))
  have h3 := mul c.f.σ_le <| add (mul h2 (un_mul (c.m U.n S) (c.m V.n T))) <| add (mul (le_refl (un (c.m U.n S))) (un_fl.2 h'.ringMean))
    (mul h.ringMean (un_fl.2 (h'.ringMean_le (P := P))))
  --> h3 : un (c.f.σ * (↑(U.n + (V.n - 1)) * (c.m U.n S * c.m V.n T) + (c.m U.n S * (↑k.L * (c.ringMean V.n T - c.m V.n T)) + ↑k.L * (c.ringMean U.n S - c.m U.n S) * c.ringMean V.n T))) ≤ up k.σ * (↑5 * (un (c.m U.n S) * un (c.m V.n T)) + (un (c.m U.n S) * fl (c.small V.n T) + c.small U.n S * fl (c.lin (P.mean V))))
  refine (((h.side h' (N := N + 1) (by omega) (by omega)).add (h'.side h (N := N + 1) (by omega) (by omega))).add (v' := _ - _) ?_).cast
    (add_sub_cancel ..)
  --> ⊢ c.Ok (k.ends U V + k.ends V U + Sc.wide 7 (P.prod U V)) (c.f.σ * … - (c.f.σ * Fn.side c.f.u U.n c.jA S T c.f.l c.f.r V.n (N + 1) U.n + c.f.σ * Fn.side c.f.u V.n c.jA T S c.f.l c.f.r U.n (N + 1) (V.n - 1)))
  refine (congrArg un ?_).trans_le ((add (mul c.f.σ_le h1) ((un_neg _).trans_le h3)).trans ?_)
  · replace hN := congr(($hN : Du))
    --> hN : ↑k.L = ↑(U.n + (N + 1) + (V.n - 1))  ⊢ (long)
    change _ - (0 + 0 + 0) = _
    push_cast at hN ⊢; /-> hN : ↑k.L = ↑U.n + (↑N + 1) + ↑(V.n - 1)  ⊢ (long) -/ linear_combination -c.f.σ * c.m U.n S * c.m V.n T * hN
  --> ⊢ up k.σ * (↑k.L * (up k.T * (nf U.n (cen S c.C) * up k.Ci * fl (nf V.n (cen T c.C) * up k.Ci))) + ↑k.L * (up k.T * (nf V.n (cen T c.C) * up k.Ci * fl (nf U.n (cen S c.C) * up k.Ci)))) + up k.σ * (↑5 * (un (c.m U.n S) * un (c.m V.n T)) + (un (c.m U.n S) * fl (c.small V.n T) + c.small U.n S * fl (c.lin (P.mean V)))) ≤ c.rad …
  · change _ ≤ c.rad (.add (.add ..) _)
    --> ⊢ … ≤ c.rad (((k.ends U V).add (k.ends V U)).add (Sc.wide 7 (P.prod U V)))
    simp only [rad, Cs.ends, Plan.prod, h.fin, h'.fin, c.lin_fro h.x, c.lin_fro h'.x, lin_smul]
    --> ⊢ … ≤ up (k.σ * fl k.Ci) * c.small U.n S * fl (c.nC V.n T) + up (k.σ * fl k.Ci) * c.small V.n T * fl (c.nC U.n S) + up 7 * (up k.σ * c.lin (P.mean U) * fl (c.lin (P.mean V)))
    nth_grw 1 [le_add_self.trans h.mean, le_add_self.trans h'.mean]
    --> ⊢ … + up k.σ * (… + (un (c.m U.n S) * fl (c.lin (Plan.mean ?m.837 V)) + c.lin (Plan.mean ?m.732 U) * fl (c.lin (P.mean V)))) ≤ …
    grw [le_self_add.trans h.mean, un_fl.2 (le_self_add.trans h'.mean)]
    --> ⊢ … + up k.σ * (↑5 * (c.lin (Plan.mean ?m.945 U) * fl (c.lin (Plan.mean ?m.1110 V))) + (c.lin (Plan.mean ?m.945 U) * fl (c.lin (Plan.mean ?m.837 V)) + …)) ≤ …
    simp only [small, nC, Nat.cast_ofNat]; /-> ⊢ … + up k.σ * (5 * … + …) ≤ up (k.σ * fl k.Ci) * (↑k.L * (up k.T * (nf U.n (cen S c.C) * up k.Ci))) * fl (nf V.n (cen T c.C)) + up (k.σ * fl k.Ci) * (↑k.L * (up k.T * (nf V.n (cen T c.C) * up k.Ci))) * fl (nf U.n (cen S c.C)) + … -/ bd_ring

end Has

variable (c)

def wadj (S : JT ι) : JT ι := fun w => (w.map sg).prod • sh w.length (star (S (w.reverse.map Fin.rev)))

theorem ka_TW {b} (h : ∀ s, ∃ y, cst c.C * y = T [s] * cst c.C ∧ jn opn y ≤ up b) (x) :
    jn c.ka (TW c.u 1 S T x) ≤ up (sc (7 / 4) * Cs.U * b) * nf 1 (cen (lmul (wmul 1 (wadj S) fun _ => x) (cst c.L)) c.C) := by
  choose y h1 h2 using h
  --> y : Fin 3 → J (Mx ι);  h1 : ∀ (s : Fin 3), cst c.C * y s = T [s] * cst c.C
  --> h2 : ∀ (s : Fin 3), jn opn (y s) ≤ up b
  generalize hG : cen _ c.C = G
  --> G : JT ι;  hG : cen (lmul (wmul 1 (wadj S) fun x_1 => x) (cst c.L)) c.C = G
  --> ⊢ jn c.ka ((TW c.u 1 S T) x) ≤ up (sc (7 / 4) * Cs.U * b) * nf 1 G
  have e : cst c.L * (TW c.u 1 S T x * cst c.C) = c.u • ∑ s, sg s • (G [s] * sh 1 (y s.rev)) := by
    have (s : Fin 3) := congr(sh 1 $(h1 s))
    --> this : ∀ (s : Fin 3), (sh 1) (cst c.C * y s) = (sh 1) (T [s] * cst c.C)
    simp at this
    --> this : ∀ (s : Fin 3), cst c.C * (sh 1) (y s) = (sh 1) (T [s]) * cst c.C
    rw [← sum_flip]; /-> ⊢ cst c.L * ((TW c.u 1 S T) x * cst c.C) = c.u • ∑ s, sg s.rev • (G [s.rev] * (sh 1) (y s.rev.rev)) -/ simp [TW_one, ← hG, con, cen, lmul, wmul, wadj, smul_smul, mul_assoc, this, Finset.mul_sum, Finset.sum_mul]
  have h3 (f : Fin 3 → ℝ) : ∑ s, f s ≤ 7 / 4 * l2 f := by
    grw [← show l2 (1 : Fin 3 → ℝ) ≤ 7 / 4 by norm_num [l2, Real.sqrt_le_iff], ← sum_mul_le_l2] <;> simp
  have h4 (f : Word → ℝ) : l2 (fun w : Cfg 1 => f w) = l2 (f [·]) := congrArg _ ((sum_cfg 1 (f · ^ 2)).trans (sum_words_one _))
  have h5 : ∑ s, jn fro (G [s]) ≤ up (sc (7 / 4)) * nf 1 G := by
    simp only [le_br, ← map_sum, nf, jn_cmp]
    --> ⊢ ↑(∑ s, jn fro (G [s])).c ≤ ↑(up (sc (7 / 4)) * jn (frw 1) (J.pi G)).c ∧ ↑(∑ s, jn fro (G [s])).t ≤ ↑(up (sc (7 / 4)) * jn (frw 1) (J.pi G)).t ∧ ↑(∑ s, jn fro (G [s])).s ≤ ↑(up (sc (7 / 4)) * jn (frw 1) (J.pi G)).s ∧ ↑(∑ s, jn fro (G [s])).e ≤ ↑(up (sc (7 / 4)) * jn (frw 1) (J.pi G)).e
    simp only [Fin.sum_univ_three] at h3 ⊢
    --> h3 : ∀ (f : Fin 3 → ℝ), f 0 + f 1 + f 2 ≤ 7 / 4 * l2 f
    --> ⊢ ↑(jn fro (G [0]) + jn fro (G [1]) + jn fro (G [2])).c ≤ … ∧ ↑(jn fro (G [0]) + jn fro (G [1]) + jn fro (G [2])).t ≤ … ∧ ↑(jn fro (G [0]) + jn fro (G [1]) + jn fro (G [2])).s ≤ … ∧ ↑(jn fro (G [0]) + jn fro (G [1]) + jn fro (G [2])).e ≤ …
    simp [frw_apply, h4 (fro <| G · |>.c), h4 (fro <| G · |>.e), fun g => h4 (fro <| G · |>.t g), fun g => h4 (fro <| G · |>.s g)]
    and_intros <;> (try rw [l2_comm]) <;> grw [← h3]
  grw [c.vac.ka_left, e, jn_smul, c.u_le, le_sum_of_subadditive (jn (U := Mx ι) fro) (jn_zero _).le (jn_add _), sum_le_sum (g := fun s => jn fro (G [s]) * up b)
    fun s _ => by grw [jn_rsmul _ _ (abs_sg s).le, show jn fro (G [s] * sh 1 (y s.rev)) ≤ jn fro _ * jn opn _ from jn_conv (m := (· * ·)) fro_mul_le' rfl, jn_sh, h2], ← Finset.sum_mul, h5]
  --> ⊢ up Cs.U * (up (sc (7 / 4)) * nf 1 G * up b) ≤ up (sc (7 / 4) * Cs.U * b) * nf 1 G
  bd_ring

theorem left (h : Is0 env t x z) : jn c.ka (skew c.u c.jA c.jX t.w z) ≤ c.lin (k.left x t.w) := by
  have h1 {a S x z} (ha : Is env t a 1 S) (h : Is0 env t x z) :=
    c.lin_fro (x := .lmul .L (a.left x)) (n := 1) (S := lmul (wmul 1 (wadj S) _) _) ((ha.adj.mul h).lmul c.hL)
  --> h1 : ∀ {a : Te} {S : JT ι} {x : Te} {z : JM ι}, Is env t a 1 S → Is0 env t x z → c.lin ((Te.L.lmul (a.left x)).fro 1) = c.nC 1 (lmul (wmul 1 (wadj S) fun x => z) (cst c.L))
  have h2 (T : JT ι) (s) : jn opn (wmir T [s]) ≤ nc T := by
    grw [wmir, jn_rsmul _ _ (by simp), jn_sh, ← opn_le_nc T s.rev]
    --> ⊢ jn opn (mir (T (List.map Fin.rev [s].reverse))) ≤ jn opn (T [s.rev])
    simp [le_br, norm_smul, l2_rev (‖(T [s.rev]).t ·‖), l2_rev (‖(T [s.rev]).s ·‖)]
  have h3 (p) (q : ℚ) (x : JM ι) : jn p ((q : ℝ) • x) = up (sc q.nnabs) * jn p x := by
    ext <;> simp [map_smul_eq_mul, l2_mul, -Rat.norm_cast_real, cast_nnabs]
  have h4 {S} := c.ka_TW (S := S) fun s => ⟨_, c.symm.A [s] rfl, (h2 ..).trans c.A_le⟩
  --> h4 : ∀ {S : JT ι} (x : JM ι), jn c.ka ((TW c.u 1 S c.jA) x) ≤ up (sc (7 / 4) * Cs.U * k.A) * nf 1 (cen (lmul (wmul 1 (wadj S) fun x_1 => x) (cst c.L)) c.C)
  simp only [Cs.left, lin_add, lin_smul, h1 c.hA h, h1 (is_X' c.hA c.hX) h, h1 (x := x.der) c.hA (h.der.to0 (z := der z) rfl), nC]
  --> ⊢ … ≤ up (sc (7 / 4) * Cs.U * (k.X + sc (Rat.nnabs (t.w / 2)) * { c := 0, t := k.b, s := 0, e := 0 })) * nf 1 (cen (lmul (wmul 1 (wadj c.jA) fun x => z) (cst c.L)) c.C) + up (sc (7 / 4) * Cs.U * k.A) * (nf 1 (cen (lmul (wmul 1 (wadj (c.jX + (↑t.w / 2) • ⇑der ∘ c.jA)) fun x => z) (cst c.L)) c.C) + up (sc (Rat.nnabs t.w)) * nf 1 (cen (lmul (wmul 1 (wadj c.jA) fun x => der z) (cst c.L)) c.C))
  grw [skew_eq, jn_add, jn_sub, h3, h4, h4, c.ka_TW (b := k.X + sc (t.w / 2).nnabs * ⟨0, k.b, 0, 0⟩)]
  · bd_ring
  --> ⊢ ∀ (s : Fin 3), ∃ y, cst c.C * y = (c.jX + (↑t.w / 2) • ⇑der ∘ c.jA) [s] * cst c.C ∧ jn opn y ≤ up …
  refine fun s => ⟨wmir (-c.jX) [s] + ((t.w / 2 : ℚ) : ℝ) • der (wmir c.jA [s]), ?_, ?_⟩
  --> s : Fin 3  ⊢ cst c.C * (wmir (-c.jX) [s] + ↑(t.w / 2) • der (wmir c.jA [s])) = …
  · simpa [mul_add, add_mul, c.symm.X [s] rfl] using congr((t.w / 2 : ℝ) • der $(c.symm.A [s] rfl))
  --> s : Fin 3  ⊢ jn opn (wmir (-c.jX) [s] + ↑(t.w / 2) • der (wmir c.jA [s])) ≤ …
  · grw [jn_add, h3, h2, show nc (-c.jX) = nc c.jX by ext <;> simp [nc, ← Pi.neg_def], c.X_le, map_add, map_mul]; gcongr
    --> ⊢ jn opn (der (wmir c.jA [s])) ≤ up { c := 0, t := k.b, s := 0, e := 0 }
    simpa [le_br, Cs.A] using (le_br.1 ((h2 _ s).trans c.A_le)).2.imp_right (·.1)

theorem skew_le : jn c.ka (skew c.u c.jA c.jX t.w c.p) ≤ c.lin (P.skew t.w) := by
  rw [Plan.skew]; cases P.fine .p
  --> ⊢ … ≤ c.lin (bif false then k.left Te.p t.w else (sc k.κ * k.sk (Rat.nnabs (t.w / 2))) • Te.p.fro 0)
  · grw [cond_false, lin_smul, c.lin_fro c.hp, nC_zero, c.ka_le, c.sk_le]; /-> ⊢ sc ↑k.κ * (up (k.sk (Rat.nnabs (t.w / 2))) * jn (frc c.C) c.p) ≤ up … * jn (frc c.C) c.p -/ bd_ring
  --> ⊢ … ≤ c.lin (bif true then k.left Te.p t.w else (sc k.κ * k.sk (Rat.nnabs (t.w / 2))) • Te.p.fro 0)
  · exact c.left c.hp

theorem shift : un c.f.κ ≤ c.lin P.shift := by
  have : c.f.κ = etr (c.p * c.f.r) + c.f.n⁻¹ * c.β (c.f.v + star c.f.v) c.f.l * c.f.κ := by
    rw [← sub_eq_of_eq_add' c.f.l_eq]; simp [c.f.etr_r, ← c.f.eqn, c.symm.TE, c.f.fix]
    --> ⊢ c.f.κ = c.f.n⁻¹ * (c.f.κ * (c.β c.lt) c.f.l) + c.f.n⁻¹ * ((c.β c.f.l) c.f.l - (c.β c.lt) c.f.l) * c.f.κ
    rw [← Ctx.Fix.n]; /-> ⊢ c.f.κ = c.f.n⁻¹ * (c.f.κ * (c.β c.lt) c.f.l) + c.f.n⁻¹ * (c.f.n - (c.β c.lt) c.f.l) * c.f.κ -/ linear_combination -c.f.κ * Du.inv_mul c.f.n_pos.ne'
  grw [this, un_add, (Near.exact c.hp).trace (P := P), un_mul, un_mul, un_beta_fro, c.f.n_inv_le, c.f.dF, c.f.l_le, c.f.κ_le, Plan.shift, lin_add, lin_smul, c.lin_ka c.hp]
  --> ⊢ c.lin (P.trace { x := Te.p, e := Lf.zero }) + up k.Zn * (up k.dF * fl (up k.lB)) * (up k.cD * c.lin Te.p.ka) ≤ c.lin (P.trace { x := Te.p, e := Lf.zero }) + up (k.Zn * k.dF * fl k.lB * k.cD) * c.lin Te.p.ka
  bd_ring

theorem overlap : c.Ok (P.overlap t.w) (c.β (TR c.u c.jA c.R c.f.l) c.f.l) := by
  have h0 := c.is_bare c.has_R.x
  --> h0 : Is0 env t (Plan.bare Ins.R) ((TW c.u Ins.R.n (prodw c.jA) c.R) c.lt)
  have hv : jn c.dn c.f.v ≤ c.lin (k.gD • Te.p.ka) := by grw [lin_smul, c.f.v_le, c.lin_ka c.hp]
  have h1 : c.Near0 ⟨.p, k.lC • P.shift⟩ (c.f.μ • c.f.v - c.E c.f.v) :=
    .of0 c.hp (by grw [← c.f.eqn, sub_add_cancel_left, jn_neg, jn_smul, shift, c.lC_le, lin_smul, mul_comm])
  replace h1 := h1.blur c.f.near.2.1
  --> h1 : c.Near ({ x := Te.p, e := k.lC • P.shift }.blur Cs.ζ 0) 0 (c.f.μ⁻¹ • fun x => c.f.μ • c.f.v - c.E c.f.v)
  rw [Pi.smul_def, ← c.f.step] at h1
  --> h1 : c.Near ({ x := Te.p, e := k.lC • P.shift }.blur Cs.ζ 0) 0 fun i => c.f.v - (TE c.f.u c.jA) c.f.v
  obtain ⟨z, hz, e⟩ := ((Near.start (P := P) (c := c) (y := P.start 0 .R) c.hR).cons (j := 0) (i := 2)).to0
  --> z : JM ι;  hz : Is0 env t (k.cons (P.env Te.R (P.start 0 Te.R) 2) 2).x z
  --> e : jn (frc c.C) ((con c.u c.jA)^[2] (lmul (resid c.jA c.jX ↑t.e ↑t.w) c.f.l) [] - z) ≤ c.lin (k.cons (P.env Te.R (P.start 0 Te.R) 2) 2).e
  let Y := skew c.u c.jA c.jX t.w
  refine ((c.ok_ip h0 c.hl).add (((c.ok_ip c.hp (c.u_eq ▸ is_sk c.hA c.hX c.hl :)).add ((h1.green (W := TR c.u c.jA c.R c.lt + TR c.u c.jA c.R c.f.l)
    (.of0 (by exact (h0.add hz).to0 rfl) ?_) hv).add (c.ok_err (c.β c.f.v (Y c.p - c.f.κ • Y c.lt)) ?_))).smul 2 0)).cast ?_
  --> ⊢ jn (frc c.C) ((TR c.u c.jA c.R) c.lt + (TR c.u c.jA c.R) c.f.l - ((fun x => (TW c.u Ins.R.n (prodw c.jA) c.R) c.lt) + fun x => z) []) ≤ c.lin { x := (Plan.bare Ins.R).add (k.cons (P.env Te.R (P.start 0 Te.R) 2) 2).x, e := (k.cons (P.env Te.R (P.start 0 Te.R) 2) 2).e }.e
  · simpa [Ins.R, TW_cons, Y] using e
  --> ⊢ un ((c.β c.f.v) (Y c.p - c.f.κ • Y c.lt)) ≤ c.lin (k.gD • Te.p.ka) * fl (c.lin (P.skew t.w + (sc k.κ * k.sl) • P.shift))
  · grw [un_beta _ _ _ c.vac.pair, hv, jn_sub, c.skew_le (P := P), jn_smul, shift, c.ka_le, c.sl_le]
    --> ⊢ c.lin (k.gD • Te.p.ka) * fl (c.lin (P.skew t.w) + c.lin (Plan.shift ?m.1111) * (sc ↑k.κ * up k.sl)) ≤ …
    simp only [lin_add, lin_smul]; /-> ⊢ up k.gD * c.lin Te.p.ka * … ≤ up k.gD * c.lin Te.p.ka * fl (c.lin (P.skew t.w) + up (sc k.κ * k.sl) * c.lin P.shift) -/ bd_ring
  --> ⊢ wbeta 0 (fun x => (TW c.u Ins.R.n (prodw c.jA) c.R) c.lt) (fun x => c.lt) c.C + { c := ↑2, e := ↑0 } * (wbeta 0 (fun x => c.p) (fun x => (skew c.u c.jA c.jX ↑t.w) c.lt) c.C + ((c.β c.f.v) ((TR c.u c.jA c.R) c.lt + (TR c.u c.jA c.R) c.f.l) + (c.β c.f.v) (Y c.p - c.f.κ • Y c.lt))) = (c.β ((TR c.u c.jA c.R) c.f.l)) c.f.l
  · rw [c.symm.masked c.u c.lt _ _ c.lt_star c.f.l_eq c.f.fix c.f.eqn, show (⟨(2 : ℚ), (0 : ℚ)⟩ : Du) = 1 + 1 by ext <;> simp <;> ring]
    --> ⊢ … + (1 + 1) * … = ((beta c.C) ((TR c.u c.jA (resid c.jA c.jX ↑t.e ↑t.w)) c.lt)) c.lt + 2 * ((beta c.C) c.p) ((skew c.u c.jA c.jX ↑t.w) c.lt) + 2 * ((beta c.C) c.f.v) ((TR c.u c.jA (resid c.jA c.jX ↑t.e ↑t.w)) c.lt + (TR c.u c.jA (resid c.jA c.jX ↑t.e ↑t.w)) c.f.l + (skew c.u c.jA c.jX ↑t.w) (c.p - c.f.κ • c.lt))
    simp only [← beta_eq, map_add, map_sub, map_smul, Y, Ins.R]; ring

theorem ray {o : ℚ≥0} (h : |(c.mid (P.overlap t.w)).c| ≤ o) : c.Ok (P.ray t.w o) (c.f.σ * c.ringMean 2 c.R) := by
  have h0 := c.overlap (P := P)
  --> h0 : c.Ok (P.overlap t.w) ((c.β ((TR c.u c.jA c.R) c.f.l)) c.f.l)
  have h1 := (c.f.near_σ.mul (c.f.near.2.1.pow 2)).le
  --> h1 : un (c.f.σ * c.f.n⁻¹ * c.f.μ⁻¹ ^ 2) ≤ up (k.Z * Cs.ζ ^ 2)
  have h2 : (c.f.σ * c.f.n⁻¹ * c.f.μ⁻¹ ^ 2).c = 1 := by simp [Ctx.Fix.σ, sq]; /-> ⊢ c.f.n.c * (c.f.μ.c * c.f.μ.c) * c.f.n.c⁻¹ * (c.f.μ.c⁻¹ * c.f.μ.c⁻¹) = 1 -/ field [c.f.n_pos.ne', c.f.μ_pos.ne']
  have h3 : un (c.ringMean 2 c.R - c.m 2 c.R) ≤ c.small Ins.R.n c.R := (c.f.long.mean_le (by simp) (c.sz _ _)).trans (Has.le_L c _)
  change un (_ - (c.mid (P.overlap _) + 0)) ≤ c.rad (.add ..)
  --> ⊢ un (c.f.σ * c.ringMean 2 c.R - (c.mid (P.overlap t.w) + 0)) ≤ c.rad ((Sc.wide (k.Z * Cs.ζ ^ 2) (P.overlap t.w)).add (Sc.err ({ c := 0, t := 0, s := 0, e := (k.Z * Cs.ζ ^ 2).e * o } • Lf.atom Atom.one + k.fin Ins.R k.σ) (Lf.atom Atom.one)))
  simp only [Ok, rad, lin_add, lin_smul, c.has_R.fin, show c.lin (.atom .one) = 1 from rfl] at h0 ⊢
  --> h0 : un ((c.β ((TR c.u c.jA c.R) c.f.l)) c.f.l - c.mid (P.overlap t.w)) ≤ c.rad (P.overlap t.w)
  --> ⊢ … ≤ up (k.Z * Cs.ζ ^ 2) * c.rad (P.overlap t.w) + (up … * 1 + up k.σ * c.small Ins.R.n c.R) * fl 1
  generalize c.mid _ = y, k.Z * _ = Z at *
  --> y : Du;  Z : BQ;  h : |y.c| ≤ ↑o
  --> h0 : un ((c.β ((TR c.u c.jA c.R) c.f.l)) c.f.l - y) ≤ c.rad (P.overlap t.w)
  --> h1 : un (c.f.σ * c.f.n⁻¹ * c.f.μ⁻¹ ^ 2) ≤ up Z
  --> ⊢ un (c.f.σ * c.ringMean 2 c.R - (y + 0)) ≤ up Z * c.rad (P.overlap t.w) + (up { c := 0, t := 0, s := 0, e := Z.e * o } * 1 + up k.σ * c.small Ins.R.n c.R) * fl 1
  have h4 : un ((c.f.σ * c.f.n⁻¹ * c.f.μ⁻¹ ^ 2 - 1) * y) ≤ up ⟨0, 0, 0, Z.e * o⟩ := by
    generalize _ * c.f.μ⁻¹ ^ 2 = b at *
    --> b : Du;  h2 : b.c = 1;  h1 : un b ≤ up Z
    --> ⊢ un ((b - 1) * y) ≤ up { c := 0, t := 0, s := 0, e := Z.e * o }
    simpa [un_le, h2] using mul_le_mul (un_le.1 h1).2 h (by simp) (by simp)
  grw [← h4, ← h1, ← h0, ← h3, ← c.f.σ_le, mul_one, map_one, mul_one, ← un_mul, ← un_mul, ← un_add, ← un_add]
  --> ⊢ … ≤ un (c.f.σ * c.f.n⁻¹ * c.f.μ⁻¹ ^ 2 * ((c.β ((TR c.u c.jA c.R) c.f.l)) c.f.l - y) + ((c.f.σ * c.f.n⁻¹ * c.f.μ⁻¹ ^ 2 - 1) * y + c.f.σ * (c.ringMean 2 c.R - c.m 2 c.R)))
  refine (congrArg un ?_).le
  --> ⊢ c.f.σ * c.ringMean 2 c.R - (y + 0) = … + …
  simp [m, mean, c.f.etr_r, Ctx.Fix.u, TW_scale]; /-> ⊢ c.f.σ * c.ringMean 2 c.R - y = … + (… + c.f.σ * (c.ringMean 2 c.R - c.f.μ⁻¹ ^ 2 * (c.f.n⁻¹ * (c.β ((TW c.u 2 (prodw c.jA) c.R) c.f.l)) c.f.l))) -/ ring

end Sem

end Gap.Fn
end
end

section -- Gap.CoMain
/-! The dense theory with a corrector (helper1; docs/corrector.md). -/

noncomputable section
namespace Gap.Co
open Matrix Tr Fn Finset
open scoped Matrix.Norms.L2Operator NNReal InnerProductSpace
set_option maxHeartbeats 400000

variable {ι : Type} [Fintype ι] [DecidableEq ι]

abbrev Positive (b : BQ) : Prop := 0 < b.c ∧ 0 < b.t ∧ 0 < b.s ∧ 0 < b.e
def ball (b : BQ) : BQ := b.map (·⁻¹ ^ 2)
abbrev Below (T : List Row) (s : Sc) (b : BQ) : Prop := Positive b ∧ Schur T ⟨b.e⁻¹, b.s⁻¹, b.t⁻¹, b.c⁻¹⟩ s

def full {k} (P : Plan k) (U V : Ins) : Sc := P.corr U V + (P.prod U V).smul k.L 0

def iχ : Ins := ⟨2, .base 8, .base 8⟩
def iρ : Ins := ⟨2, .base 9, .base 9⟩
def iΛ : Ins := ⟨3, .base 10, .base 11⟩

/-- The centre form of `χ` is in the variables `i` and `i + 1`.  The bound is sharp from above if `z = 1`, and from below if `z = -1`. -/
structure Corr where
  (base : Base) (p : Pairs) (i : ℕ) (κ τ Z : Jx) (a b V0 : Ex) (low kyp dom dec : Cj) (ρ σ : ℚ)
  (fine coarse : Plan base.k) (T : List Row) (c0 c1 : Wt) (z g0 g1 δ t : ℚ) (o ε : ℚ≥0)

namespace Corr
variable (d : Corr)

def χ : Jx := xchi d.i * jCi
def R : Jx := d.base.jR * jCi
def rest : Jx := d.R - (xbnd d.χ - d.base.e • d.χ - d.base.w • d.χ.der) - (d.κ + d.τ + xflip (d.κ + d.τ))
def leak : Jx := xbnd (jA * d.χ) + (jXL - d.base.e • jA - (d.base.w / 2) • jA.der) * d.χ - (jA * d.κ + d.τ * jA)
def P : Jx := xmul (qe 1 d.p.lam) jl + (d.Z + d.Z.adj)
def V : Jx := .const d.V0
def S (F : Jx) : Jx := xsupply F d.P d.kyp.a d.kyp.b
def X : Jx := xlater d.p d.V d.p.steps + xmul d.p.tail (xevenise d.P 1)
def left : Jx := (Jx.const d.a).adj * (jA * jC * (Jx.const d.b).adj)
def ai : Jx := jC * (Jx.const d.b).adj
def bi : Jx := jC * .const d.a

/-- The best `ρ` is the ratio of the norms of `S χ` and `S R`, and the best `σ` that of their last and first components. -/
def total (ψ : DQ) : Claim := xbeta ψ d.ai d.bi.adj (d.S d.χ) (d.S d.R) ++
  (xsquare (ψ * qe d.ρ 0) d.σ d.X (d.S d.R).adj d.bi ++ xsquare (ψ * qe d.ρ⁻¹ 0) d.σ d.X (d.S d.χ) d.ai)

def items : List (Jx × BQ) := let m := d.p.mix
  [(.const d.a, m.a), (.const d.b, m.b), (.const d.b * jC, m.g), (jC * .const d.a, m.g), ((d.Z + d.Z.adj) * jC, m.Z),
    (d.left, m.A), (.const d.b * (jA * jC * .const d.a), m.A)]

def sizes : Claim := (d.items.take 5).flatMap fun x => x.1.sqs (ball x.2)

def goals : List Ex := let m := d.p.mix; let A := d.left.c.getD .one
  Va.lin m.x [(2 * m.c, Va.xP), (-1, Va.gram A), (-m.κ, Va.gram ((Va.xP.mul A).add (.smul (-m.σ) (.var 1 1))))] ::
    (d.low.goals (xmul (qe d.p.ζ 0) d.P - .const .one) ++ d.kyp.goals (xmul (d.p.a d.base.ν) d.P - xE d.P) ++
      d.dom.goals (xeven d.V0 d.V0 - xeven (d.a.mul d.a.tr) (d.b.tr.mul d.b)) ++ d.dec.goals (xmul d.p.θ d.V + xmul d.p.ω (.const .one) - xdrift d.V d.p.δ))

/-- The kets of `base` have the numbers from 14 on. -/
abbrev all : Base :=
  { d.base with
    kets := d.χ :: d.rest :: d.leak :: xflip d.leak :: ((d.items.drop 5).map (·.1 * jCi) ++ d.base.kets)
    goals := d.goals ++ d.base.goals
    crude := d.base.crude ++ ((d.items.drop 5).zipIdx 12).map fun x => ⟨.fro x.1.1.k (.base x.2), 1, ball x.1.2⟩ }

def cost (c : Wt → ℚ) (s : Sc) : Sc := s.smul (c d.c1) ((c d.c0 + c d.c1) * (d.base.k.L * (d.base.ν + 512⁻¹)))

def main : Sc := let F := full d.fine
  (d.fine.ray d.base.w d.o + (d.fine.corr iχ .R + F iχ iρ).smul (-1) 0 + (F iχ iΛ).smul 2 0).smul d.z 0 + d.cost Wt.x (F iχ iχ) +
    d.cost Wt.s (F iρ iρ + (F iρ iΛ).smul (-4) 0 + (F iΛ iΛ).smul 4 0)

def bounds : List (ℚ × Claim) :=
  (d.base.k.n * (0.999999 * 0.999999) * (d.base.ν - 512⁻¹) * d.δ ⊓ d.base.k.σ.c * (d.base.ν + 512⁻¹) * d.δ,
    d.main.terms d.all.toTab 1 0 ++ d.all.rows d.T ++ d.total d.p.ψ) ::
  (d.o, (d.fine.overlap d.base.w).terms d.all.toTab 0 1) :: (d.o, (d.fine.overlap d.base.w).terms d.all.toTab 0 (-1)) ::
  (0, (d.χ - xflip d.χ).sqs ⟨1, 1, 1, 1⟩ ++ (.const d.a * .const d.b - jCi).sqs ⟨1, 1, 1, 1⟩) ::
  (d.p.mix.δ ^ 2, (.const d.b * jC * (jl * (jC * .const d.a)) - Jx.const Va.xP).sq 1) :: (1, d.sizes) :: d.all.bounds

def claims : List Claim := d.bounds.map fun c => atMost c.1 c.2
def width (z : ℚ) : ℚ := if d.z = z then d.δ + 1e-5 * |d.δ| + 401 * d.t ^ 3 else 4 * d.t

abbrev Small (s : Sc) : Prop := Below d.base.crude s ⟨d.ε, 1, 1, d.ε⟩
abbrev Coarse (U : Ins) : Prop := let s := full d.coarse U U; d.Small s ∧ (s.terms d.all.toTab 0 1).isEmpty ∧ (s.terms d.all.toTab 1 0).isEmpty

structure Ok : Prop where
  base : d.all.Ok
  pairs : d.p.Ok d.base.k d.base.ν d.c0.q d.c1.q
  /-- By `norm_num`, like `base.vac`.  All the rest is by `decide +kernel`. -/
  wt : d.c0.Ok (-d.z) d.g0 ∧ d.c1.Ok d.z d.g1
  schur : Schur d.T 1 d.main
  kets : ∀ x ∈ [d.κ, d.τ], x.Wf 2 ∧ x.s.isNone ∧ x.e.isNone
  legs : d.Z.Wf 0 ∧ d.V.Wf 0 ∧ d.a.legs = 0 ∧ d.b.legs = 0
  cj : d.low.Ok ∧ d.kyp.Ok ∧ d.dom.Ok ∧ d.dec.Ok ∧ 0 < d.ρ ∧ 0 < d.σ
  items : ∀ x ∈ d.items, Positive x.2
  small : d.Small (d.fine.ray d.base.w d.o) ∧ d.Coarse iχ ∧ d.Coarse .R
  num : let k := d.base.k; (d.z = 1 ∨ d.z = -1) ∧ 0 < d.t ∧ d.t ≤ 1e-8 ∧ 1 ≤ k.L * (d.base.ν - 512⁻¹) ∧
    k.L * (d.ε + d.ε) ≤ d.t ^ 2 ∧ k.L * (d.o + d.ε) ≤ d.t ^ 2 ∧ k.T.c + k.T.e ≤ d.t ^ 2 ∧ 0 ≤ d.c0.x + d.c1.x ∧ 0 ≤ d.c0.s + d.c1.s

end Corr

variable {env : ℕ → Tn ι} {ar : List ℕ}

section
variable {k t} {c : Sem k t env} {U V S S' T T'}

theorem Below.le {T s b} (h : Below T s b) (c : Sem k t env) (h1 : (t.rows T).val env ≤ 1) : c.rad s ≤ up b := by
  have := (c.schur h.2).trans h1
  --> this : ↑(up { c := b.e⁻¹, t := b.s⁻¹, s := b.t⁻¹, e := b.c⁻¹ } * c.rad s).e ≤ 1
  generalize c.rad s = a at this
  --> a : BR;  this : ↑(up { c := b.e⁻¹, t := b.s⁻¹, s := b.t⁻¹, e := b.c⁻¹ } * a).e ≤ 1  ⊢ a ≤ up b
  obtain ⟨⟨_, _, _, _⟩, -⟩ := h
  --> left✝² : 0 < b.c;  left✝¹ : 0 < b.t;  left✝ : 0 < b.s;  right✝ : 0 < b.e
  refine le_br.2 ⟨?_, ?_, ?_, ?_⟩ <;> refine (inv_mul_le_one₀ (by simpa)).1 (le_trans ?_ this) <;> simp <;> rw [← sub_nonneg] <;> abel_nf <;> positivity

theorem le_of_ball {x n b} (h : Rep env x n T) (hb : Positive b) (h1 : (x.sqs (ball b)).val env ≤ 1) : nf n T ≤ up b := by
  rw [Jx.sqs, h.sq] at h1
  --> h1 : wsq (Bd.map (fun x => 1 ^ 2 * ↑x) (ball b)) (nf n T) ≤ 1
  generalize nf n T = a at h1
  --> a : BR;  h1 : wsq (Bd.map (fun x => 1 ^ 2 * ↑x) (ball b)) a ≤ 1  ⊢ a ≤ up b
  obtain ⟨_, _, _, _⟩ := hb
  --> left✝² : 0 < b.c;  left✝¹ : 0 < b.t;  left✝ : 0 < b.s;  right✝ : 0 < b.e
  refine le_br.2 ⟨?_, ?_, ?_, ?_⟩ <;> refine le_of_sq_le_sq ((inv_mul_le_one₀ (pow_pos (by simpa) 2)).1 (le_trans ?_ h1)) (by simp) <;>
    simp [wsq, ball] <;> rw [← sub_nonneg] <;> abel_nf <;> positivity

theorem ok_corr (h : c.Has U S S') (h' : c.Has V T T') (P : Plan k) (hn : U.n ≤ V.n ∧ V.n ≤ U.n + 1 ∧ 0 < V.n := by decide) : ∃ x,
    rip c.f.u k.L (ins _ U.n c.jA S) (ins _ V.n c.jA T) = k.L * x ∧ c.Ok (full P U V) (c.f.σ * x) ∧
      c.Ok (P.corr U V) (c.f.σ * (x - k.L * (c.ringMean U.n S * c.ringMean V.n T))) := by
  refine ⟨_, by rw [rip_comm, ins, ins, loop_apply, loop_apply, rip_avg (rot_avg c.f.long.even), put, put],
    ((h.corr h' hn).add ((h.prod h').smul _ _)).cast ?_, h.corr h' hn⟩
  --> ⊢ c.f.σ * (((rip c.f.u k.L) ((avg k.L) (put k.L V.n c.jA T))) (put k.L U.n c.jA S) - …) + { c := ↑↑k.L, e := ↑0 } * (c.f.σ * (c.ringMean U.n S * c.ringMean V.n T)) = c.f.σ * ((rip c.f.u k.L) ((avg k.L) (put k.L V.n c.jA T))) (put k.L U.n c.jA S)
  rw [show (⟨(k.L : ℚ), (0 : ℚ)⟩ : Du) = k.L by ext <;> simp]; /-> ⊢ … + ↑k.L * … = … -/ ring

theorem rip_mean {n} : rip c.f.u k.L (trv _ (prodw c.jA)) (ins _ n c.jA S) = k.L * c.ringMean n S := by
  rw [ins, loop_apply, rip_avg (rot_prodw c.f.long.even), Sem.ringMean, put]

end

namespace Corr.Ok
variable {d : Corr} (ok : d.Ok) (hF : Frame (arities ++ ar) env) (c : Sem d.base.k d.all.toTab env) {χ : JT ι} {μ r : ℝ}
  (hP : ∀ T ∈ d.goals, Va.Pos (T.eval env [])) (h1 : ∀ i : Fin 7, ∀ {n T}, Rep env (d.items.get i).1 n T → nf n T ≤ up (d.items.get i).2)
include ok

theorem item (c : Sem d.base.k d.all.toTab env) (h1 : (d.all.rows d.all.crude).val env ≤ 1) (h2 : d.sizes.val env ≤ 1) :
    (d.all.rows d.base.crude).val env ≤ 1 ∧ ∀ i : Fin 7, ∀ {n T}, Rep env (d.items.get i).1 n T → nf n T ≤ up (d.items.get i).2 := by
  have H := val_flatMap fun r => le_trans (by simp [wsq]; positivity) (c.le_row r)
  --> H : ∀ (l : List Row), 0 ≤ Claim.val env (List.flatMap d.all.row l) ∧ ∀ x ∈ l, Claim.val env (d.all.row x) ≤ Claim.val env (List.flatMap d.all.row l)
  refine ⟨le_trans (by simpa only [Tab.rows, List.flatMap_append, val_append] using le_add_of_nonneg_right (H _).1) h1, fun i n T h => ?_⟩
  --> i : Fin 7;  n : ℕ;  T : JT ι;  h : Fn.Rep env (d.items.get i).1 n T
  have hb := ok.items _ (List.get_mem d.items i)
  --> hb : Positive (d.items.get i).2
  rw [sizes] at h2; rw [Tab.rows] at h1
  --> h1 : Claim.val env (List.flatMap d.all.row d.all.crude) ≤ 1
  --> h2 : Claim.val env (List.flatMap (fun x => x.1.sqs (ball x.2)) (List.take 5 d.items)) ≤ 1
  by_cases hi : i < 5
  --> hi : i < 5
  · have : d.items.get i ∈ d.items.take 5 := List.mem_take_iff_getElem.2 ⟨i, hi, rfl⟩
    exact le_of_ball h hb (((val_flatMap (fun x : Jx × BQ => val_sqs_nonneg (env := env) x.1 (ball x.2) 1) _).2 _ this).trans h2 :)
  --> hi : ¬i < 5
  obtain ⟨j, m, e⟩ : ∃ j, ((d.items.drop 5).zipIdx 12)[j - 12]? = some (d.items.get i, j) ∧ d.all.get j = (d.items.get i).1 * jCi := by
    obtain rfl | rfl : i = 5 ∨ i = 6 := by omega
    --> ⊢ ∃ j, … = some (d.items.get 5, j) ∧ d.all.get j = (d.items.get 5).1 * jCi
    exacts [⟨12, rfl, rfl⟩, ⟨13, rfl, rfl⟩]
  replace h1 := ((H d.all.crude).2 _ (List.mem_append_right _ (List.mem_map_of_mem (List.mem_of_getElem? m)))).trans h1
  --> h1 : Claim.val env (d.all.row { a := Atom.fro (d.items.get i, j).1.1.k (Te.base (d.items.get i, j).2), r := 1, w := ball (d.items.get i, j).1.2 }) ≤ 1
  simp only [Tab.row, h.1.1] at h1
  --> h1 : Claim.val env (((bif (Te.base j).flips then Jx.mir else id) ({ toNum := d.base.toNum, kets := d.χ :: d.rest :: d.leak :: xflip d.leak :: (List.map (fun x => x.1 * jCi) (List.drop 5 d.items) ++ d.base.kets) }.jx (Te.base j) n * jC)).sqs (ball (d.items.get i).2)) ≤ 1
  replace h := h.cen rep_Ci
  --> h : Fn.Rep env ((d.items.get i).1 * jCi) n (cen T (dat env).Ci)
  rw [← e] at h
  --> h : Fn.Rep env (d.all.get j) n (cen T (dat env).Ci)
  exact le_of_ball (((is_base h).cen rep_C).congr (by simp [← c.dat_eq, cen, mul_assoc, ← cst_mul, c.inv'])) hb h1

include h1
include hF hP

theorem mixes (h0 : c.C * (d.a.eval env [] * d.b.eval env []) = 1)
    (hδ : ((.const d.b * jC * (jl * (jC * .const d.a)) - Jx.const Va.xP).sq 1).val env ≤ d.p.mix.δ ^ 2) : d.p.mix.Mixes c.f := by
  obtain ⟨-, -, la, lb⟩ := ok.legs
  --> la : d.a.legs = 0;  lb : d.b.legs = 0
  have a := rep_const (env := env) _ la; have b := rep_const (env := env) _ lb
  --> a : Rep0 env (Jx.const d.a) (cst (Ex.eval env d.a []))
  --> b : Rep0 env (Jx.const d.b) (cst (Ex.eval env d.b []))
  have C := c.dat_eq ▸ rep_C (env := env); have M := (c.dat_eq ▸ rep_A (env := env)).cen C
  --> C : Rep0 env jC (cst c.C);  M : Fn.Rep env (jA * jC) 1 (cen c.jA c.C)
  have S := (M.mul b.adj0).lmul a.adj0
  --> S : Fn.Rep env ((Jx.const d.a).adj * (jA * jC * (Jx.const d.b).adj)) (1 + 0) (lmul (wmul 1 (cen c.jA c.C) fun x => star (cst (Ex.eval env d.b []))) (star (cst (Ex.eval env d.a []))))
  have H0 (i) {z} (h : Rep0 env _ z) := (nf_zero _).ge.trans (h1 i h)
  --> H0 : ∀ (i : Fin 7) {z : JM ι}, Rep0 env (d.items.get i).1 z → jn fro z ≤ up (d.items.get i).2
  refine Mixing.Hyp.mixes ⟨⟨c.sym.C, h0, c.symm.A, ?_, ?_⟩, Va.corner hF, ?_, le_of_sq_le_sq ?_ (by simp), H0 0 a, H0 1 b,
    cst_mul (R := Mx ι) .. ▸ H0 2 (b.mul0 C), cst_mul (R := Mx ι) .. ▸ H0 3 (C.mul0 a), h1 5 S, h1 6 ((M.mul a).lmul b)⟩ ok.pairs.mix _
  --> ⊢ ∀ (s : Fin 3), lmul (wmul 1 (cen c.jA c.C) fun x => star (cst (Ex.eval env d.b []))) (star (cst (Ex.eval env d.a []))) [s] = cst (star (Ex.eval env d.a [])) * (c.jA [s] * cst c.C * cst (star (Ex.eval env d.b [])))
  iterate 2 simp [lmul, wmul, cen]
  --> ⊢ Va.Pos (↑d.p.mix.x • 1 + (2 * ↑d.p.mix.c) • env 0 [] - Va.ham (fun s => (lmul (wmul 1 (cen c.jA c.C) fun x => star (cst (Ex.eval env d.b []))) (star (cst (Ex.eval env d.a []))) [s]).c) (fun x => env 1 [x]) (env 0 []) ↑d.p.mix.κ ↑d.p.mix.σ)
  · obtain ⟨A, e⟩ : ∃ A, d.left.c = some A := ⟨_, rfl⟩
    have := hP _ (.head _)
    --> this : Va.Pos (Ex.eval env (Va.lin d.p.mix.x [(2 * d.p.mix.c, Va.xP), (-1, Va.gram (Option.getD d.left.c Ex.one)), (-d.p.mix.κ, Va.gram ((Va.xP.mul (Option.getD d.left.c Ex.one)).add (Ex.smul (-d.p.mix.σ) (Ex.var 1 1))))]) [])
    rw [← left] at S
    --> S : Fn.Rep env d.left (1 + 0) …
    simp only [← S.eq [_] rfl]
    --> ⊢ Va.Pos (… - Va.ham (fun s => (jev env d.left [s]).c) (fun x => env 1 [x]) (env 0 []) ↑d.p.mix.κ ↑d.p.mix.σ)
    simpa [e, S.1.2.1 A e, jev, oev, Va.ham, Va.gr, Va.eval_lin, Va.eval_gram, Va.xP, Ex.eval, Ex.legs, tmul, sum_words_one, sub_eq_add_neg, neg_add,
      -neg_add_rev, add_assoc] using this
  --> ⊢ fro (Ex.eval env d.b [] * c.C * (c.l * (c.C * Ex.eval env d.a [])) - env 0 []) ^ 2 ≤ ↑d.p.mix.δ ^ 2
  · rw [(((b.mul0 C).mul0 (Rep.mul0 (x := jl) c.hl (C.mul0 a))).sub (rep_const Va.xP)).sq] at hδ
    --> hδ : wsq 1 (nf 0 ((fun x => cst (Ex.eval env d.b []) * cst c.C * (c.lt * (cst c.C * cst (Ex.eval env d.a [])))) - fun x => cst (Ex.eval env Va.xP []))) ≤ ↑d.p.mix.δ ^ 2
    simpa [wsq, nf_zero, c.lt_c, Va.xP, Ex.eval] using hδ

omit hF in
theorem hyp (h0 : c.C * (d.a.eval env [] * d.b.eval env []) = 1) (mix : d.p.mix.Mixes c.f)
    (hχ : Rep env d.χ 2 χ) (kχ : Kets χ) (kR : Kets c.R) (mχ : Mir 2 χ χ c.C) :
    ∃ P Z V S a b ρ, d.p.Hyp d.base.ν c.f P Z V S c.R χ a b ρ ∧
      (d.total d.p.ψ).val env = (dq d.p.ψ * d.p.total c.toCtx P V S c.R χ a b).e := by
  obtain ⟨wZ, wV, la, lb⟩ := ok.legs
  --> wZ : d.Z.Wf 0;  wV : d.V.Wf 0;  la : d.a.legs = 0;  lb : d.b.legs = 0
  obtain ⟨j1, j2, j3, j4, ρ0, σ0⟩ := ok.cj
  --> j1 : d.low.Ok;  j2 : d.kyp.Ok;  j3 : d.dom.Ok;  j4 : d.dec.Ok;  ρ0 : 0 < d.ρ;  σ0 : 0 < d.σ
  obtain ⟨-, -, ζ0, η1, -, ν1, -, -, s1⟩ := ok.pairs.real
  --> ζ0 : 0 < d.p.ζ;  η1 : 1e-7 ≤ d.p.η;  ν1 : 512⁻¹ ≤ d.base.ν;  s1 : 512⁻¹ ≤ d.p.slack
  obtain ⟨Z, hZ⟩ : ∃ Z, Rep0 env d.Z Z := ⟨_, wZ, fun | [], _ => rfl⟩
  replace hZ := (hZ.add hZ.adj0).to0 (z := Z + star Z) rfl
  --> hZ : Rep0 env (d.Z + d.Z.adj) (Z + star Z)
  obtain ⟨P, eP, rP⟩ : ∃ P, dq (qe 1 d.p.lam) • c.lt + (Z + star Z) = P ∧ Rep0 env d.P P := ⟨_, rfl, (rep_mul (x := jl) _ c.hl).add hZ⟩
  have rV := rep_const (env := env) _ (wV.2.1 _ rfl); have C := c.dat_eq ▸ rep_C (env := env)
  --> rV : Rep0 env (Jx.const d.V0) (cst (Ex.eval env d.V0 []));  C : Rep0 env jC (cst c.C)
  have ai := C.mul0 (rep_const _ lb).adj0; have bi := C.mul0 (rep_const _ la); have bi' := bi.adj0
  --> ai : Rep0 env (jC * (Jx.const d.b).adj) (cst c.C * star (cst (Ex.eval env d.b [])))
  --> bi : Rep0 env (jC * Jx.const d.a) (cst c.C * cst (Ex.eval env d.a []))
  --> bi' : Rep0 env (jC * Jx.const d.a).adj (star (cst c.C * cst (Ex.eval env d.a [])))
  simp only [star_cst, ← cst_mul] at ai bi bi'
  --> ai : Rep0 env (jC * (Jx.const d.b).adj) (cst (c.C * star (Ex.eval env d.b [])))
  --> bi : Rep0 env (jC * Jx.const d.a) (cst (c.C * Ex.eval env d.a []))
  --> bi' : Rep0 env (jC * Jx.const d.a).adj (cst (star (c.C * Ex.eval env d.a [])))
  have sP : star P = P := by simp [← eP, c.lt_star, add_comm]
  have rS {x F} (h : Rep env x 2 F) := c.dat_eq ▸ rep_supply h rP j2.2.1 j2.2.2
  --> rS : ∀ {x : Jx} {F : JT ι}, Fn.Rep env x 2 F → Rep0 env (xsupply x d.P d.kyp.a d.kyp.b) (supply c.jA F P (Ex.eval env d.kyp.a []) (Ex.eval env d.kyp.b []))
  have rR := rS (c.dat_eq ▸ rep_R d.base.toNum (c.dat_eq ▸ c.sym.inv))
  --> rR : Rep0 env (xsupply (d.base.jR * jCi) d.P d.kyp.a d.kyp.b) (supply c.jA (resid c.jA c.jX ↑d.base.e ↑d.base.w) P (Ex.eval env d.kyp.a []) (Ex.eval env d.kyp.b []))
  simp only [goals, List.forall_mem_cons, List.forall_mem_append] at hP
  obtain ⟨-, ⟨⟨g1, g2⟩, g3⟩, g4⟩ := hP
  --> g4 : ∀ x ∈ d.dec.goals (xmul d.p.θ d.V + xmul d.p.ω (Jx.const Ex.one) - xdrift d.V d.p.δ), Va.Pos (Ex.eval env x [])
  --> g3 : ∀ x ∈ d.dom.goals (xeven (some d.V0) (some d.V0) - xeven (some (d.a.mul d.a.tr)) (some (d.b.tr.mul d.b))), Va.Pos (Ex.eval env x [])
  --> g1 : ∀ x ∈ d.low.goals (xmul (qe d.p.ζ 0) d.P - Jx.const Ex.one), Va.Pos (Ex.eval env x [])
  --> g2 : ∀ x ∈ d.kyp.goals (xmul (d.p.a d.base.ν) d.P - xE d.P), Va.Pos (Ex.eval env x [])
  have H {j : Cj} {x y z z'} (ok : j.Ok) (hx : Rep0 env x z) (hy : Rep0 env y z') (h) := ok.dual ((hx.sub hy).to0 (z := z - z') rfl) h
  --> H : ∀ {j : Cj} {x y : Jx} {z z' : JM ι}, j.Ok → Rep0 env x z → Rep0 env y z' → (∀ T ∈ j.goals (x - y), Va.Pos (Ex.eval env T [])) → (star (z - z')).s = (z - z').s → JDual (z - z') (Ex.eval env j.a []) (Ex.eval env j.b []) ↑j.ρ
  replace g1 := sub_nonneg.1 (H j1 (rep_mul _ rP) rep_one g1 (congrArg _ (by simp [sP]))).nonneg
  --> g1 : 1 ≤ dq (qe d.p.ζ 0) • P
  replace g2 := H j2 (rep_mul _ rP) (c.dat_eq ▸ rep_E rP) g2 (congrArg _ (by simp [sP]))
  --> g2 : JDual (dq (d.p.a d.base.ν) • P - (TE 1 c.jA) P) (Ex.eval env d.kyp.a []) (Ex.eval env d.kyp.b []) ↑d.kyp.ρ
  replace g3 := pos_parts (H j3 (rep_even wV.2.1 wV.2.1) (rep_even (by simp [Legs, Ex.legs, la]) (by simp [Legs, Ex.legs, lb])) g3 (funext (by simp))).nonneg
  --> g3 : Va.Pos (jeven (oev env d.V.c []) (oev env d.V.c []) - jeven (oev env (some (d.a.mul d.a.tr)) []) (oev env (some (d.b.tr.mul d.b)) [])).c ∧ Va.Pos (jeven (oev env d.V.c []) (oev env d.V.c []) - jeven (oev env (some (d.a.mul d.a.tr)) []) (oev env (some (d.b.tr.mul d.b)) [])).e
  replace g3 : outer (d.a.eval env []) ≤ cst (d.V0.eval env []) ∧ outer (star (d.b.eval env [])) ≤ cst (d.V0.eval env []) := by
    refine g3.imp ?_ ?_ <;> refine fun h => sub_nonneg.1 ((cst_nonneg h).trans_eq ?_) <;> apply jext <;> simp [outer, V, Jx.const, oev, Ex.eval, tmul, ttr, Ex.legs, la, lb, star_mx]
  replace g4 := sub_nonneg.1 (j4.dual ((((rep_mul _ rV).add (rep_mul _ rep_one)).sub (c.dat_eq ▸ rep_drift rV _)).to0 rfl) g4
    (funext (by simp [drift, evenise, TW_apply, tens]))).nonneg
  --> g4 : drift c.jA (cst (Ex.eval env d.V0 [])) ↑d.p.δ ≤ ((fun x => dq d.p.θ • cst (Ex.eval env d.V0 [])) + fun x => dq d.p.ω • 1) []
  have P0 := smul_nonneg (a := du d.p.ζ⁻¹) (by simp [ζ0.le]) ((cst_nonneg Va.pos_one).trans g1)
  --> P0 : 0 ≤ du (↑d.p.ζ)⁻¹ • dq (qe d.p.ζ 0) • P
  rw [smul_smul, show du _ * _ = 1 by ext <;> simp [dq_qe, ζ0.ne'], one_smul] at P0
  --> P0 : 0 ≤ P
  have K := Kyp.mk (fun _ => ⟨fun _ => rfl, rfl⟩) sP P0 (by simp [le_du, Pairs.a, dq_qe]; constructor <;> positivity) g2
  --> K : Kyp c.jA P (dq (d.p.a d.base.ν)) (Ex.eval env d.kyp.a []) (Ex.eval env d.kyp.b []) ↑d.kyp.ρ
  have rX := ((rep_later rV d.p d.p.steps).add (rep_mul d.p.tail (rep_evenise rP 1))).to0 (z := d.p.weight c.jA P (cst (d.V0.eval env [])))
    (by simp [Pairs.weight, c.dat_eq])
  --> rX : Rep0 env (xlater d.p (Jx.const d.V0) d.p.steps + xmul d.p.tail (xevenise d.P 1)) (d.p.weight c.jA P (cst (Ex.eval env d.V0 [])))
  replace hZ := (nf_zero _).ge.trans (h1 4 (hZ.mul0 (c.dat_eq ▸ rep_C (env := env) :)))
  --> hZ : jn fro ((Z + star Z) * cst c.C) ≤ up (d.items.get 4).2
  rw [← Rat.cast_pos (K := ℝ)] at ρ0 σ0
  --> ρ0 : 0 < ↑d.ρ;  σ0 : 0 < ↑d.σ
  have h2 := mul_eq_one_comm.1 h0; have hC : star c.C = c.C := c.sym.C
  --> h2 : Ex.eval env d.a [] * Ex.eval env d.b [] * c.C = 1
  refine ⟨P, _, _, _, _, _, _, ⟨K, c.ν_eq, kR, kχ, c.has_R.mir, mχ, mix, eP, (jn_frc ..).trans_le hZ, g1, outer_nonneg.trans g3.1, ?_, ?_,
    fun i => le_square (f := c.C * d.a.eval env []) (g := c.C * star (d.b.eval env [])) K.kets c.sym.C c.symm.A (by rwa [star_star, mul_assoc])
      (by simpa [hC, mul_assoc] using congrArg star h2) g3.2 g3.1 (K.supply_nonneg kR) (K.supply_nonneg kχ) K.star_supply K.star_supply ρ0 σ0, g4⟩, ?_⟩
  --> ⊢ 0 ≤ du ↑d.ρ • square (supply c.jA c.R P (Ex.eval env d.kyp.a []) (Ex.eval env d.kyp.b [])) (c.C * Ex.eval env d.a []) ↑d.σ + du (↑d.ρ)⁻¹ • square (supply c.jA χ P (Ex.eval env d.kyp.a []) (Ex.eval env d.kyp.b [])) (c.C * star (Ex.eval env d.b [])) ↑d.σ
  · apply add_nonneg <;> exact smul_nonneg (du_nonneg.2 (by positivity)) (square_nonneg σ0)
  · simp [square, outer]
  --> ⊢ Claim.val env (d.total d.p.ψ) = (dq d.p.ψ * d.p.total c.toCtx P (cst (Ex.eval env d.V0 [])) (du ↑d.ρ • square (supply c.jA c.R P (Ex.eval env d.kyp.a []) (Ex.eval env d.kyp.b [])) (c.C * Ex.eval env d.a []) ↑d.σ + du (↑d.ρ)⁻¹ • square (supply c.jA χ P (Ex.eval env d.kyp.a []) (Ex.eval env d.kyp.b [])) (c.C * star (Ex.eval env d.b [])) ↑d.σ) c.R χ (Ex.eval env d.kyp.a []) (Ex.eval env d.kyp.b [])).e
  have sq {x z g g'} (q hx hg) := val_square (y := d.X) (x := x) (z := z) (g := g) (g' := g') q d.σ rX hx hg (c.dat_eq ▸ hC)
  --> sq : ∀ {x : Jx} {z : JM ι} {g : Jx} {g' : Mx ι} (q : DQ), Rep0 env x z → Rep0 env g (cst g') → Claim.val env (xsquare q d.σ d.X x g) = (dq q * ((beta (dat env).C) (d.p.weight c.jA P (cst (Ex.eval env d.V0 [])))) (square z g' ↑d.σ)).e
  rw [total, val_append, val_append, sq (x := (d.S d.R).adj) (g := d.bi) _ rR.adj0 bi, sq (x := d.S d.χ) (g := d.ai) _ (rS hχ) ai,
    val_beta (a := d.ai) (b := d.bi.adj) (x := d.S d.χ) (y := d.S d.R) _ ai bi' (rS hχ) rR hC
      (by simpa [hC, mul_assoc] using congrArg (star · * c.C) h2) K.star_supply K.star_supply, K.star_supply, beta_comm]
  simp [Pairs.total, dq_qe, Sem.R, ← c.dat_eq, Ctx.β]; ring

omit hP h1 in
theorem bracket (hi : (arities ++ ar)[d.i]? = some 2 ∧ (arities ++ ar)[d.i + 1]? = some 3) (h : ∀ c ∈ d.claims, 0 ≤ c.val env) :
    (Sectors (hb Real.pi) d.base.k.L d.base.e d.base.w d.g0 d.g1 →
      Bracket (hb Real.pi) d.base.k.L (d.base.w - d.width (-1)) (d.base.w + d.width 1)) ∧ Nonempty (Sem d.base.k d.all.toTab env) := by
  simp only [claims, List.forall_mem_map, Va.val_atMost hF, sub_nonneg] at h
  --> h : ∀ j ∈ d.bounds, Claim.val env j.2 ≤ ↑j.1
  simp only [bounds, List.forall_mem_cons] at h
  obtain ⟨main, o0, o1, h0, hδ, h2, h⟩ := h
  --> o0 : Claim.val env (Sc.terms { toNum := d.base.toNum, kets := d.χ :: d.rest :: d.leak :: xflip d.leak :: (List.map (fun x => x.1 * jCi) (List.drop 5 d.items) ++ d.base.kets) } 0 1 (d.fine.overlap d.base.w)) ≤ ↑↑d.o
  --> o1 : Claim.val env (Sc.terms { toNum := d.base.toNum, kets := d.χ :: d.rest :: d.leak :: xflip d.leak :: (List.map (fun x => x.1 * jCi) (List.drop 5 d.items) ++ d.base.kets) } 0 (-1) (d.fine.overlap d.base.w)) ≤ ↑↑d.o
  --> h0 : Claim.val env ((d.χ - xflip d.χ).sqs { c := 1, t := 1, s := 1, e := 1 } ++ (Jx.const d.a * Jx.const d.b - jCi).sqs { c := 1, t := 1, s := 1, e := 1 }) ≤ ↑0
  --> hδ : Claim.val env (Jx.sq 1 (Jx.const d.b * jC * (jl * (jC * Jx.const d.a)) - Jx.const Va.xP)) ≤ ↑(↑d.p.mix.δ ^ 2)
  --> h2 : Claim.val env d.sizes ≤ ↑1;  h : ∀ x ∈ d.all.bounds, Claim.val env x.2 ≤ ↑x.1
  obtain ⟨⟨c : Sem d.base.k d.all.toTab env⟩, hP, h1⟩ := ok.base.sem hF h
  --> c : Sem d.base.k d.all.toTab env;  hP : ∀ T ∈ d.all.goals, Va.Pos (Ex.eval env T [])
  --> h1 : Claim.val env (d.all.rows d.all.crude) ≤ 1
  refine ⟨fun hS => ?_, ⟨c⟩⟩
  --> hS : Sectors (hb Real.pi) d.base.k.L ↑d.base.e ↑d.base.w ↑d.g0 ↑d.g1
  --> ⊢ Bracket (hb Real.pi) d.base.k.L (↑d.base.w - ↑(d.width (-1))) (↑d.base.w + ↑(d.width 1))
  obtain ⟨h1, h2⟩ := ok.item c h1 (h2.trans_eq Rat.cast_one)
  --> h1 : Claim.val env (d.all.rows d.base.crude) ≤ 1
  --> h2 : ∀ (i : Fin 7) {n : ℕ} {T : JT ι}, Fn.Rep env (d.items.get i).1 n T → nf n T ≤ up (d.items.get i).2
  rw [val_append] at main h0; rw [c.val_terms] at o0 o1
  --> h0 : Claim.val env ((d.χ - xflip d.χ).sqs { c := 1, t := 1, s := 1, e := 1 }) + Claim.val env (… { c := 1, t := 1, s := 1, e := 1 }) ≤ ↑0
  --> o1 : ({ c := ↑0, e := ↑(-1) } * c.mid (d.fine.overlap d.base.w)).e ≤ ↑↑d.o
  --> o0 : ({ c := ↑0, e := ↑1 } * c.mid (d.fine.overlap d.base.w)).e ≤ ↑↑d.o
  have := ok.num
  --> this : let k := d.base.k; (d.z = 1 ∨ d.z = -1) ∧ 0 < d.t ∧ d.t ≤ 1e-8 ∧ 1 ≤ ↑k.L * (d.base.ν - 512⁻¹) ∧ ↑k.L * (↑d.ε + ↑d.ε) ≤ d.t ^ 2 ∧ ↑k.L * (↑d.o + ↑d.ε) ≤ d.t ^ 2 ∧ ↑k.T.c + ↑k.T.e ≤ d.t ^ 2 ∧ 0 ≤ d.c0.x + d.c1.x ∧ 0 ≤ d.c0.s + d.c1.s
  simp only [← Rat.cast_le (K := ℝ), ← Rat.cast_lt (K := ℝ), ← Rat.cast_inj (α := ℝ)] at this; push_cast at this main h0 hδ
  --> this : (↑d.z = 1 ∨ ↑d.z = -1) ∧ 0 < ↑d.t ∧ ↑d.t ≤ 1e-8 ∧ 1 ≤ ↑d.base.k.L * (↑d.base.ν - 512⁻¹) ∧ ↑d.base.k.L * (↑d.ε + ↑d.ε) ≤ ↑d.t ^ 2 ∧ ↑d.base.k.L * (↑d.o + ↑d.ε) ≤ ↑d.t ^ 2 ∧ ↑d.base.k.T.c + ↑d.base.k.T.e ≤ ↑d.t ^ 2 ∧ 0 ≤ ↑d.c0.x + ↑d.c1.x ∧ 0 ≤ ↑d.c0.s + ↑d.c1.s
  --> h0 : Claim.val env ((d.χ - xflip d.χ).sqs { c := 1, t := 1, s := 1, e := 1 }) + Claim.val env ((Jx.const d.a * Jx.const d.b - jCi).sqs { c := 1, t := 1, s := 1, e := 1 }) ≤ 0
  --> hδ : Claim.val env (Jx.sq 1 (Jx.const d.b * jC * (jl * (jC * Jx.const d.a)) - Jx.const Va.xP)) ≤ ↑d.p.mix.δ ^ 2
  obtain ⟨hz, t0, t1, Λ1, t2, t3, t4, cx, cs⟩ := this
  --> hz : ↑d.z = 1 ∨ ↑d.z = -1;  t0 : 0 < ↑d.t;  t1 : ↑d.t ≤ 1e-8
  --> Λ1 : 1 ≤ ↑d.base.k.L * (↑d.base.ν - 512⁻¹);  t2 : ↑d.base.k.L * (↑d.ε + ↑d.ε) ≤ ↑d.t ^ 2
  --> t3 : ↑d.base.k.L * (↑d.o + ↑d.ε) ≤ ↑d.t ^ 2;  t4 : ↑d.base.k.T.c + ↑d.base.k.T.e ≤ ↑d.t ^ 2
  --> cx : 0 ≤ ↑d.c0.x + ↑d.c1.x;  cs : 0 ≤ ↑d.c0.s + ↑d.c1.s
  have ev := c.f.long.even; have hL := ok.pairs.ring.1
  --> ev : Even d.base.k.L;  hL : d.base.k.L = d.p.n + d.p.mix.m + 4
  have A := c.dat_eq ▸ rep_A (env := env); have flip {x n F} (h : Rep env x n F) := c.dat_eq ▸ rep_flip h
  --> A : Fn.Rep env jA 1 c.jA
  --> flip : ∀ {x : Jx} {n : ℕ} {F : JT ι}, Fn.Rep env x n F → Fn.Rep env (xflip x) n (wflip c.toDat F)
  obtain ⟨χ, rχ, kχ, gψ, gξ⟩ : ∃ χ, Rep env d.χ 2 χ ∧ Kets χ ∧ Good (trv d.base.k.L (prodw c.jA)) ∧ Good (ins d.base.k.L 2 c.jA χ) := by
    have : Kets (cen (jev env (xchi d.i)) (dat env).Ci) := by ket_tac [cen, kets_jev (x := xchi d.i) ⟨rfl, rfl⟩]
    rw [hL] at ev ⊢; rw [c.dat_eq]
    --> ev : Even (d.p.n + d.p.mix.m + 4)
    --> ⊢ ∃ χ, Fn.Rep env d.χ 2 χ ∧ Kets χ ∧ Good (trv (d.p.n + d.p.mix.m + 4) (prodw (dat env).jA)) ∧ Good (ins (d.p.n + d.p.mix.m + 4) 2 (dat env).jA χ)
    exact ⟨_, .cen ⟨by simp [xchi, Legs, Ex.legs], fun _ _ => rfl⟩ rep_Ci, this, good_ins ev this (cov_of_frame hF ⟨_, rfl⟩ hi)⟩
  have mχ : Mir 2 χ χ c.C := fun w hw => by rw [mir_flip c.sym w hw, rep_eq rχ (flip rχ) (le_of_add_le_of_nonneg_left h0 (val_sqs_nonneg ..)) w hw]
  have this (x hx) : ∃ F, Rep env x 2 F ∧ Kets F := ⟨_, ⟨(ok.kets x hx).1, fun _ _ => rfl⟩, kets_jev (ok.kets x hx).2⟩
  obtain ⟨κ, rκ, kκ⟩ := this _ (.head _)
  --> κ : JT ι;  rκ : Fn.Rep env d.κ 2 κ;  kκ : Kets κ
  obtain ⟨τ, rτ, kτ⟩ := this _ (.tail _ (.head _))
  --> τ : JT ι;  rτ : Fn.Rep env d.τ 2 τ;  kτ : Kets τ
  have kA {A B} : Kets (tens (ι := ι) A B) := fun _ => ⟨fun _ => rfl, rfl⟩
  have kR : Kets c.R := by ket_tac [Sem.R, resid, kets_bnd, kets_prodw, kA]
  obtain ⟨ρ, Λ, rρ, rΛ, eq, mρ, kρ, kΛ⟩ : ∃ ρ Λ, Rep env d.rest 2 ρ ∧ Rep env d.leak 3 Λ ∧ kop d.base.k.L d.base.e d.base.w (trv _ (prodw c.jA) - ins _ 2 c.jA χ) =
      sym _ (ins _ 2 c.jA ρ - (2 : ℝ) • ins _ 3 c.jA Λ) - Co.pairs _ c.jA c.R χ ∧ Mir 2 ρ ρ c.C ∧ Kets ρ ∧ Kets Λ := by
    have m := mir_flip (n := 2) (F := κ + τ) c.sym
    --> m : Mir 2 (wflip c.toDat (κ + τ)) (κ + τ) c.C
    refine ⟨_, _, ((c.dat_eq ▸ rep_R d.base.toNum (c.dat_eq ▸ c.sym.inv)).sub (((rep_bnd rχ).sub (rχ.smul _)).sub (rχ.der.smul _))).sub
      ((rκ.add rτ).add (flip (rκ.add rτ))), ((rep_bnd (A.mul rχ)).add ((((c.dat_eq ▸ rep_X (env := env)).sub (A.smul _)).sub (A.der.smul _)).mul rχ)).sub
      ((A.mul rκ).add (rτ.mul A)), ?_, (mir_rest c.symm mχ _ _).sub (by nth_rw 1 [add_comm]; exact m.add (m.symm c.sym.C)), ?_⟩
    --> ⊢ … = (sym d.base.k.L) (ins d.base.k.L 2 c.jA (Co.rest (↑d.base.e) (↑d.base.w) c.jA c.jX χ - (κ + τ + wflip c.toDat (κ + τ))) - 2 • ins d.base.k.L 3 c.jA (bnd (wmul 1 c.jA χ) + wmul 1 (c.jX - ↑d.base.e • c.jA - ↑(d.base.w / 2) • ⇑der ∘ c.jA) χ - (wmul 1 c.jA κ + wmul 2 τ c.jA))) - Co.pairs d.base.k.L c.jA c.R χ
    · rw [hL] at ev ⊢; push_cast; exact kop_corrected ev c.sym.inv c.symm mχ m
    --> ⊢ Kets (Co.rest (↑d.base.e) (↑d.base.w) c.jA c.jX χ - (κ + τ + wflip c.toDat (κ + τ))) ∧ Kets (bnd (wmul 1 c.jA χ) + wmul 1 (c.jX - ↑d.base.e • c.jA - ↑(d.base.w / 2) • ⇑der ∘ c.jA) χ - (wmul 1 c.jA κ + wmul 2 τ c.jA))
    · have : Kets (wmul 1 c.jA χ) := by ket_tac [kA, kχ]
      constructor <;> ket_tac [Co.rest, wflip, cen, wmir, kets_bnd kχ, kets_bnd this, kR, kχ, kκ, kτ, kA]
  --> ρ Λ : JT ι;  rρ : Fn.Rep env d.rest 2 ρ;  rΛ : Fn.Rep env d.leak 3 Λ
  --> eq : (kop d.base.k.L ↑d.base.e ↑d.base.w) (trv d.base.k.L (prodw c.jA) - ins d.base.k.L 2 c.jA χ) = (sym d.base.k.L) (ins d.base.k.L 2 c.jA ρ - 2 • ins d.base.k.L 3 c.jA Λ) - Co.pairs d.base.k.L c.jA c.R χ
  --> mρ : Mir 2 ρ ρ c.C;  kρ : Kets ρ;  kΛ : Kets Λ
  have Hχ : c.Has iχ χ χ := ⟨is_base rχ, is_base rχ, mχ, by decide⟩
  have Hρ : c.Has iρ ρ ρ := ⟨is_base rρ, is_base rρ, mρ, by decide⟩
  have HΛ : c.Has iΛ Λ _ := ⟨is_base rΛ, is_base (flip rΛ), (mir_flip c.sym).symm c.sym.C, le_rfl⟩
  --> HΛ : c.Has iΛ Λ (wflip c.toDat Λ)
  have o : |(c.mid (d.fine.overlap d.base.w)).c| ≤ d.o := abs_le'.2 ⟨by simpa using o0, by simpa using o1⟩
  have σ1 : 1 ≤ c.f.σ.c := by linarith only [c.f.σ_ge, ok.base.vac.n1]
  have σe : c.f.σ.e = 0 := rfl; have σ0 := one_pos.trans_le σ1
  --> σ0 : 0 < c.f.σ.c
  have small {s x} (h : c.Ok s (c.f.σ * x)) (m : d.Small s) : |x.c| ≤ |(c.mid s).c| + d.ε ∧ |x.e| ≤ |(c.mid s).e| + d.ε := by
    have := un_le.1 (le_trans h (m.le c h1))
    --> this : |(c.f.σ * x - c.mid s).c| ≤ ↑(up { c := d.ε, t := 1, s := 1, e := d.ε }).c ∧ |(c.f.σ * x - c.mid s).e| ≤ ↑(up { c := d.ε, t := 1, s := 1, e := d.ε }).e
    refine this.imp ?_ ?_ <;> intro h <;> simp [σe] at h <;> grw [← h, ← abs_add_le, add_sub_cancel, abs_mul, ← le_abs_self c.f.σ.c, ← σ1, one_mul]
  have sq {U S} (h : c.Has U S S) (m : d.Coarse U) (hn : 0 < U.n) : let x := rip c.f.u d.base.k.L (ins _ U.n c.jA S) (ins _ U.n c.jA S); |x.c| + |x.e| ≤ d.t ^ 2 := by
    obtain ⟨x, e, h, -⟩ := ok_corr h h d.coarse (by omega)
    --> x : Du
    --> e : ((rip c.f.u d.base.k.L) (ins d.base.k.L U.n c.jA S)) (ins d.base.k.L U.n c.jA S) = ↑d.base.k.L * x
    --> h : c.Ok (full d.coarse U U) (c.f.σ * x)
    have h0 := c.val_terms (full d.coarse U U) 0 1; have h1 := c.val_terms (full d.coarse U U) 1 0
    --> h0 : Claim.val env (Sc.terms d.all.toTab 0 1 (full d.coarse U U)) = ({ c := ↑0, e := ↑1 } * c.mid (full d.coarse U U)).e
    --> h1 : Claim.val env (Sc.terms d.all.toTab 1 0 (full d.coarse U U)) = ({ c := ↑1, e := ↑0 } * c.mid (full d.coarse U U)).e
    rw [List.isEmpty_iff.1 m.2.1] at h0; rw [List.isEmpty_iff.1 m.2.2] at h1
    --> h0 : Claim.val env [] = ({ c := ↑0, e := ↑1 } * c.mid (full d.coarse U U)).e
    --> h1 : Claim.val env [] = ({ c := ↑1, e := ↑0 } * c.mid (full d.coarse U U)).e
    simp [Claim.val] at h0 h1
    --> h0 : 0 = (c.mid (full d.coarse U U)).c;  h1 : 0 = (c.mid (full d.coarse U U)).e
    simp [e]; grw [(small h m.1).1, (small h m.1).2, ← t2]; /-> ⊢ ↑d.base.k.L * (|(c.mid (full d.coarse U U)).c| + ↑d.ε) + ↑d.base.k.L * (|(c.mid (full d.coarse U U)).e| + ↑d.ε) ≤ ↑d.base.k.L * (↑d.ε + ↑d.ε) -/ simp [← h0, ← h1, mul_add]
  have hr : kop d.base.k.L d.base.e d.base.w (trv _ (prodw c.jA)) = ins _ 2 c.jA c.R := by
    unfold Sem.R; generalize c.jA = A, c.jX = X; rw [hL] at ev ⊢; /-> ev : Even (d.p.n + d.p.mix.m + 4);  A X : JT ι  ⊢ (kop (d.p.n + d.p.mix.m + 4) ↑d.base.e ↑d.base.w) (trv (d.p.n + d.p.mix.m + 4) (prodw A)) = ins (d.p.n + d.p.mix.m + 4) 2 A (resid A X ↑d.all.e ↑d.all.w) -/ exact kop_prodw ev
  --> hr : (kop d.base.k.L ↑d.base.e ↑d.base.w) (trv d.base.k.L (prodw c.jA)) = ins d.base.k.L 2 c.jA c.R
  obtain ⟨μ, r, hu⟩ := Pairs.rate c.f
  --> μ r : ℝ;  hu : c.f.u = grow μ⁻¹ (-r) ∧ 1 - 1e-7 ≤ μ ∧ μ ≤ 1 + 1e-7 ∧ c.ν - 512⁻¹ ≤ r ∧ r ≤ c.ν + 512⁻¹
  have Λ2 : 1 ≤ d.base.k.L * r := by grw [← hu.2.2.2.1, ← c.ν_eq, ← Λ1]
  let s := ins d.base.k.L 2 c.jA ρ - (2 : ℝ) • ins _ 3 c.jA Λ
  have this {n S} (h : Kets S) : Kets (ins d.base.k.L n c.jA S) := kets_loop (by ket_tac [kets_prodw, kA, h])
  have ks : Kets s := by ket_tac [s, this kρ, this kΛ]
  have H : Corrected c.f.u d.base.e d.base.w d.t (trv _ (prodw c.jA)) (ins _ 2 c.jA χ) s (Co.pairs _ c.jA c.R χ) := by
    refine ⟨ev, by omega, gψ, gξ, ks, by ket_tac [Co.pairs, pair, kets_loop, kets_prodw, kA, kR, kχ], t0, t1, refl_ins ev c.sym.inv c.symm.A mχ, eq, ?_, ?_⟩
    --> ⊢ ∀ x ∈ [((rip c.f.u d.base.k.L) (trv d.base.k.L (prodw c.jA))) (trv d.base.k.L (prodw c.jA)) - 1, ((rip c.f.u d.base.k.L) (ins d.base.k.L 2 c.jA χ)) (ins d.base.k.L 2 c.jA χ), ((rip c.f.u d.base.k.L) ((kop d.base.k.L ↑d.base.e ↑d.base.w) (trv d.base.k.L (prodw c.jA)))) ((kop d.base.k.L ↑d.base.e ↑d.base.w) (trv d.base.k.L (prodw c.jA)))], |x.c| + |x.e| ≤ ↑d.t ^ 2
    · have := And.intro (sq Hχ ok.small.2.1 two_pos) (sq c.has_R ok.small.2.2 two_pos)
      --> this : (let x := ((rip c.f.u d.base.k.L) (ins d.base.k.L iχ.n c.jA χ)) (ins d.base.k.L iχ.n c.jA χ); |x.c| + |x.e| ≤ ↑d.t ^ 2) ∧ let x := ((rip c.f.u d.base.k.L) (ins d.base.k.L Ins.R.n c.jA c.R)) (ins d.base.k.L Ins.R.n c.jA c.R); |x.c| + |x.e| ≤ ↑d.t ^ 2
      dsimp only [iχ, Ins.R] at this
      --> this : |(((rip c.f.u d.base.k.L) (ins d.base.k.L 2 c.jA χ)) (ins d.base.k.L 2 c.jA χ)).c| + |(((rip c.f.u d.base.k.L) (ins d.base.k.L 2 c.jA χ)) (ins d.base.k.L 2 c.jA χ)).e| ≤ ↑d.t ^ 2 ∧ |(((rip c.f.u d.base.k.L) (ins d.base.k.L 2 c.jA c.R)) (ins d.base.k.L 2 c.jA c.R)).c| + |(((rip c.f.u d.base.k.L) (ins d.base.k.L 2 c.jA c.R)) (ins d.base.k.L 2 c.jA c.R)).e| ≤ ↑d.t ^ 2
      simp only [List.forall_mem_cons, hr, this]
      --> ⊢ |(… - 1).c| + |(((rip c.f.u d.base.k.L) (trv d.base.k.L (prodw c.jA))) (trv d.base.k.L (prodw c.jA)) - 1).e| ≤ ↑d.t ^ 2 ∧ True ∧ True ∧ ∀ x ∈ [], |x.c| + |x.e| ≤ ↑d.t ^ 2
      exact ⟨(add_le_add (un_le.1 c.f.long.norm).1 (un_le.1 c.f.long.norm).2).trans t4, by simp⟩
    --> ⊢ |(((rip c.f.u d.base.k.L) (trv d.base.k.L (prodw c.jA))) ((kop d.base.k.L ↑d.base.e ↑d.base.w) (trv d.base.k.L (prodw c.jA)))).c| ≤ ↑d.t ^ 2
    · rw [hr, rip_mean]; simp; /-> ⊢ ↑d.base.k.L * |(c.ringMean 2 c.R).c| ≤ ↑d.t ^ 2 -/ grw [(small (c.ray o) ok.small.1).1, ← t3, ← o, show c.mid (d.fine.ray ..) = c.mid (d.fine.overlap d.base.w) from add_zero _]
  --> H : Corrected c.f.u (↑d.base.e) (↑d.base.w) (↑d.t) (trv d.base.k.L (prodw c.jA)) (ins d.base.k.L 2 c.jA χ) s (Co.pairs d.base.k.L c.jA c.R χ)
  have hU : c.f.u ^ d.base.k.L = grow (c.f.u.c ^ d.base.k.L) (-(d.base.k.L * r)) := by simp [hu.1, grow_pow]
  refine (H.bracket (δ := d.δ) hz hS ok.wt.1 ok.wt.2 hU (pow_pos c.f.rate.1 _) Λ2 (le_of_mul_le_mul_left ?_ σ0)).imp
    fun x ⟨hx, h2, h3⟩ => ⟨hx, by rcases ok.num.1 with e | e <;> norm_num [width, e, abs_le] at h2 h3 ⊢ <;> constructor <;> linarith only [h2, h3]⟩
  have inv : c.C * (d.a.eval env [] * d.b.eval env []) = 1 := by
    rw [← c.sym.inv, c.dat_eq]
    --> ⊢ (dat env).C * (Ex.eval env d.a [] * Ex.eval env d.b []) = (dat env).C * (dat env).Ci
    exact congrArg (_ * ·.c : JM ι → _) (rep_eq ((rep_const _ ok.legs.2.2.1).mul0 (rep_const _ ok.legs.2.2.2)) rep_Ci
      (le_of_add_le_of_nonneg_right h0 (val_sqs_nonneg ..)) [] rfl)
  obtain ⟨P, Z, V, S, a, b, _, H, e⟩ := ok.hyp c (List.forall_mem_append.1 hP).1 h2 inv
    (ok.mixes hF c (List.forall_mem_append.1 hP).1 h2 inv hδ) rχ kχ kR mχ
  --> P Z V S : JM ι;  a b : Mx ι;  H : d.p.Hyp d.base.ν c.f P Z V S c.R χ a b w✝
  --> e : Claim.val env (d.total d.p.ψ) = (dq d.p.ψ * d.p.total c.toCtx P V S c.R χ a b).e  ⊢ (long)
  have hq := (le_du.1 (ok.pairs.pairs H hu)).2
  --> hq : (c.f.σ * ({ c := ↑d.c1.q, e := (↑d.c0.q + ↑d.c1.q) * (↑d.base.k.L * r) } * ((rip c.f.u d.base.k.L) (Co.pairs d.base.k.L c.jA c.R χ)) (Co.pairs d.base.k.L c.jA c.R χ))).e ≤ (↑d.base.k.L * (dq d.p.ψ * d.p.total c.toCtx P V S c.R χ a b)).e
  --> ⊢ (long)
  obtain ⟨x1, e1, -, k1⟩ := ok_corr Hχ c.has_R d.fine
  --> x1 : Du
  --> e1 : ((rip c.f.u d.base.k.L) (ins d.base.k.L iχ.n c.jA χ)) (ins d.base.k.L Ins.R.n c.jA c.R) = ↑d.base.k.L * x1
  --> k1 : c.Ok (d.fine.corr iχ Ins.R) (c.f.σ * (x1 - ↑d.base.k.L * (c.ringMean iχ.n χ * c.ringMean Ins.R.n c.R)))
  --> ⊢ (long)
  obtain ⟨x2, e2, k2, -⟩ := ok_corr Hχ Hρ d.fine
  --> x2 : Du
  --> e2 : ((rip c.f.u d.base.k.L) (ins d.base.k.L iχ.n c.jA χ)) (ins d.base.k.L iρ.n c.jA ρ) = ↑d.base.k.L * x2
  --> k2 : c.Ok (full d.fine iχ iρ) (c.f.σ * x2)  ⊢ (long)
  obtain ⟨x3, e3, k3, -⟩ := ok_corr Hχ HΛ d.fine
  --> x3 : Du
  --> e3 : ((rip c.f.u d.base.k.L) (ins d.base.k.L iχ.n c.jA χ)) (ins d.base.k.L iΛ.n c.jA Λ) = ↑d.base.k.L * x3
  --> k3 : c.Ok (full d.fine iχ iΛ) (c.f.σ * x3)  ⊢ (long)
  obtain ⟨x4, e4, k4, -⟩ := ok_corr Hχ Hχ d.fine
  --> x4 : Du
  --> e4 : ((rip c.f.u d.base.k.L) (ins d.base.k.L iχ.n c.jA χ)) (ins d.base.k.L iχ.n c.jA χ) = ↑d.base.k.L * x4
  --> k4 : c.Ok (full d.fine iχ iχ) (c.f.σ * x4)  ⊢ (long)
  obtain ⟨x5, e5, k5, -⟩ := ok_corr Hρ Hρ d.fine
  --> x5 : Du
  --> e5 : ((rip c.f.u d.base.k.L) (ins d.base.k.L iρ.n c.jA ρ)) (ins d.base.k.L iρ.n c.jA ρ) = ↑d.base.k.L * x5
  --> k5 : c.Ok (full d.fine iρ iρ) (c.f.σ * x5)  ⊢ (long)
  obtain ⟨x6, e6, k6, -⟩ := ok_corr Hρ HΛ d.fine
  --> x6 : Du
  --> e6 : ((rip c.f.u d.base.k.L) (ins d.base.k.L iρ.n c.jA ρ)) (ins d.base.k.L iΛ.n c.jA Λ) = ↑d.base.k.L * x6
  --> k6 : c.Ok (full d.fine iρ iΛ) (c.f.σ * x6)  ⊢ (long)
  obtain ⟨x7, e7, k7, -⟩ := ok_corr HΛ HΛ d.fine
  --> x7 : Du
  --> e7 : ((rip c.f.u d.base.k.L) (ins d.base.k.L iΛ.n c.jA Λ)) (ins d.base.k.L iΛ.n c.jA Λ) = ↑d.base.k.L * x7
  --> k7 : c.Ok (full d.fine iΛ iΛ) (c.f.σ * x7)  ⊢ (long)
  have k := Sem.Ok.le (s := d.main) ((((((c.ray o).add ((k1.add k2).smul ..)).add (k3.smul ..)).smul ..).add (k4.smul ..)).add
    (((k5.add (k6.smul ..)).add (k7.smul ..)).smul ..)) ok.schur
  obtain ⟨-, -, -, r1, r2⟩ := c.ν_eq ▸ hu
  --> r1 : ↑d.all.ν - 512⁻¹ ≤ r;  r2 : r ≤ ↑d.all.ν + 512⁻¹  ⊢ (long)
  have L0 := d.base.k.L.cast_nonneg (α := ℝ)
  --> L0 : 0 ≤ ↑d.base.k.L  ⊢ (long)
  have this {f} (h : Kets f) {a : ℝ} (a0 : 0 ≤ a) := mul_le_mul_of_nonneg_left r2 (mul_nonneg (mul_nonneg σ0.le L0) (mul_nonneg a0
    (show 0 ≤ (rip c.f.u d.base.k.L f f).c by rw [rip_eq, hU]; /-> ⊢ 0 ≤ (grow (c.f.u.c ^ d.base.k.L) (-(↑d.base.k.L * r)) * ((rip 1 d.base.k.L) f) f).c -/ exact mul_nonneg (pow_pos c.f.rate.1 _).le (rip_self h).1)))
  --> this : ∀ {f : Cfg d.base.k.L → Fn.J ℝ}, Kets f → ∀ {a : ℝ}, 0 ≤ a → c.f.σ.c * ↑d.base.k.L * (a * (((rip c.f.u d.base.k.L) f) f).c) * r ≤ c.f.σ.c * ↑d.base.k.L * (a * (((rip c.f.u d.base.k.L) f) f).c) * (↑d.all.ν + 512⁻¹)
  --> ⊢ (long)
  have ν0 := (pos_of_mul_pos_right (one_pos.trans_le Λ1) L0).le
  --> ν0 : 0 ≤ ↑d.base.ν - 512⁻¹  ⊢ (long)
  replace k := mul_le_mul_of_nonneg_left ((add_le_add k e.ge).trans (main.trans (min_le_iff.2 ((le_total ..).imp
    (mul_le_mul_of_nonneg_right (mul_le_mul c.f.σ_ge r1 ν0 σ0.le))
    (mul_le_mul_of_nonpos_right (mul_le_mul (le_of_abs_le (un_le.1 c.f.σ_le).1) r2 (ν0.trans r1) (by simp))))))) L0
  dsimp only [iχ, iρ, iΛ, Ins.R] at e1 e2 e3 e4 e5 e6 e7
  --> e1 : ((rip c.f.u d.base.k.L) (ins d.base.k.L 2 c.jA χ)) (ins d.base.k.L 2 c.jA c.R) = ↑d.base.k.L * x1
  --> e2 : ((rip c.f.u d.base.k.L) (ins d.base.k.L 2 c.jA χ)) (ins d.base.k.L 2 c.jA ρ) = ↑d.base.k.L * x2
  --> e3 : ((rip c.f.u d.base.k.L) (ins d.base.k.L 2 c.jA χ)) (ins d.base.k.L 3 c.jA Λ) = ↑d.base.k.L * x3
  --> e4 : ((rip c.f.u d.base.k.L) (ins d.base.k.L 2 c.jA χ)) (ins d.base.k.L 2 c.jA χ) = ↑d.base.k.L * x4
  --> e5 : ((rip c.f.u d.base.k.L) (ins d.base.k.L 2 c.jA ρ)) (ins d.base.k.L 2 c.jA ρ) = ↑d.base.k.L * x5
  --> e6 : ((rip c.f.u d.base.k.L) (ins d.base.k.L 2 c.jA ρ)) (ins d.base.k.L 3 c.jA Λ) = ↑d.base.k.L * x6
  --> e7 : ((rip c.f.u d.base.k.L) (ins d.base.k.L 3 c.jA Λ)) (ins d.base.k.L 3 c.jA Λ) = ↑d.base.k.L * x7
  --> ⊢ (long)
  linear_combination (norm := skip) hq + k + this gξ.1 cx + this ks cs
  simp only [hr, s, rip_mean, map_sub, LinearMap.sub_apply, LinearMap.map_smul_of_tower, LinearMap.smul_apply, e1, e2, e3, e4, e5, e6, e7, rip_comm.trans e6]
  exact le_of_eq (by simp [σe, iχ, Ins.R]; ring)

end Corr.Ok

end Gap.Co
end
end

section -- Gap.FnMain
/-! The dense theory without a corrector (helper5; the numbers come from num/cert/dense.py). -/

namespace Gap.Fn
open Tr
open scoped Matrix.Norms.L2Operator

noncomputable def Cs.r0 (k : Cs) : ℝ := (k.ro.c : NNReal) + (k.a * ((k.rd.c : NNReal) * k.a) + (k.rd.c : NNReal))

structure Dense extends Base where
  (P : Plan k) (T : List Row) (r : Res)

namespace Dense
variable (d : Dense)

def main : Sc := let r := d.r; (d.P.ray d.w r.o).smul r.z 0 + (d.P.corr .R .R).smul r.c1 ((r.c0 + r.c1) * (1.005 * (d.k.L * r.ν)))
def coarse : Sc := Plan.corr (k := d.k) { d.P with alt := fun _ _ _ => .zero } .R .R

def sums : List (ℚ × Claim) := let o b := ((d.r.o : ℚ), (d.P.overlap d.w).terms d.toTab 0 b)
  [(d.k.n * (0.999999 * 0.999999) * (d.r.ν * d.r.δ), d.main.terms d.toTab 1 0 ++ d.rows d.T), o 1, o (-1)]

def claims : List Claim := (d.sums ++ d.bounds).map fun c => atMost c.1 c.2
abbrev width := d.r.width

structure Ok : Prop extends toBase : d.toBase.Ok where
  schur : Schur d.T 1 d.main
  small : Schur d.crude ⟨d.r.ε⁻¹, 0, 0, d.r.ε⁻¹⟩ (d.P.ray d.w d.r.o + d.coarse)
  coarse : (d.coarse.terms d.toTab 0 1).isEmpty ∧ (d.coarse.terms d.toTab 1 0).isEmpty
  final : let r := d.r; r.Ok d.k.L d.k.τ ∧ r.ν * 1.001 + 0.0011 ≤ d.ν ∧ d.ν + 0.0011 ≤ r.ν * 1.004 ∧ d.k.L * (r.o + r.ε) ≤ r.t ^ 2 ∧ (0 : ℚ) < r.ε ∧ 0 ≤ r.ν * r.δ

variable {d} {ι : Type} [Fintype ι] [DecidableEq ι] {env : ℕ → Tn ι} {ar : List ℕ}

theorem Ok.sharp (ok : d.Ok) (hF : Frame (arities ++ ar) env) (h : ∀ c ∈ d.claims, 0 ≤ c.val env) :
    (Sectors (hb Real.pi) d.k.L d.e d.w d.r.g0 d.r.g1 → Bracket (hb Real.pi) d.k.L (d.w - d.width (-1)) (d.w + d.width 1)) ∧
      (dat env).Sym ∧ (∃ μ l dn ka, Vac d.k.vac (dat env) μ l dn ka) ∧
      opn ((dat env).T (dat env).l - (dat env).l) ≤ d.k.r0 := by
  simp only [claims, List.forall_mem_map, Va.val_atMost hF, sub_nonneg, List.forall_mem_append] at h
  --> h : (∀ x ∈ d.sums, Claim.val env x.2 ≤ ↑x.1) ∧ ∀ x ∈ d.bounds, Claim.val env x.2 ≤ ↑x.1
  obtain ⟨⟨c⟩, -, crude⟩ := ok.toBase.sem hF h.2
  --> c : Sem d.k d.toTab env;  crude : Claim.val env (d.rows d.crude) ≤ 1
  refine .symm ⟨c.dat_eq ▸ ⟨c.sym, ⟨_, _, _, _, c.vac⟩, ?_⟩, ?_⟩
  --> ⊢ opn (c.T c.l - c.l) ≤ d.k.r0
  · have a : _ ≤ (d.k.a : ℝ) := c.vac.a
    --> a : cnorm c.A ≤ ↑d.k.a
    grw [Cs.r0, ← (le_br.1 c.ro_le).1.trans_eq (congrArg _ (up_cmp _).1), ← (le_br.1 c.rd_le).1.trans_eq (congrArg _ (up_cmp _).1),
      ← a, ← a]
    --> ⊢ opn (c.T c.l - c.l) ≤ ↑(jn opn ((TE { c := 1, e := -c.ν } c.jA) (c.lt + c.d) - (c.lt + c.d))).c + (cnorm c.A * (↑(jn opn c.d).c * cnorm c.A) + ↑(jn opn c.d).c)
    simp only [jn_cmp, opn_apply]
    --> ⊢ ‖c.T c.l - c.l‖ ≤ ‖….c‖ + (cnorm c.A * (‖c.d.c‖ * cnorm c.A) + ‖c.d.c‖)
    grw [← norm_tf_le, ← norm_sub_le, ← norm_sub_le]; /-> ⊢ ‖c.T c.l - c.l‖ ≤ ‖… - ((tf c.A c.A) c.d.c - c.d.c)‖ -/ simp [c.E_c, c.lt_c, add_sub_add_comm]
  --> ⊢ Sectors (hb Real.pi) d.k.L ↑d.e ↑d.w ↑d.r.g0 ↑d.r.g1 → Bracket (hb Real.pi) d.k.L (↑d.w - ↑(d.width (-1))) (↑d.w + ↑(d.width 1))
  simp only [sums, List.forall_mem_cons, c.val_terms] at h
  --> h : (Claim.val env (Sc.terms d.toTab 1 0 d.main ++ d.rows d.T) ≤ ↑(↑d.k.n * (0.999999 * 0.999999) * (d.r.ν * d.r.δ)) ∧ ({ c := ↑0, e := ↑1 } * c.mid (d.P.overlap d.w)).e ≤ ↑↑d.r.o ∧ ({ c := ↑0, e := ↑(-1) } * c.mid (d.P.overlap d.w)).e ≤ ↑↑d.r.o ∧ ∀ x ∈ [], Claim.val env x.2 ≤ ↑x.1) ∧ …
  obtain ⟨⟨main, o0, o1, -⟩, -⟩ := h
  --> main : Claim.val env (Sc.terms d.toTab 1 0 d.main ++ d.rows d.T) ≤ ↑(↑d.k.n * (0.999999 * 0.999999) * (d.r.ν * d.r.δ))
  --> o0 : ({ c := ↑0, e := ↑1 } * c.mid (d.P.overlap d.w)).e ≤ ↑↑d.r.o
  --> o1 : ({ c := ↑0, e := ↑(-1) } * c.mid (d.P.overlap d.w)).e ≤ ↑↑d.r.o
  have o : |(c.mid (d.P.overlap d.w)).c| ≤ d.r.o := abs_le'.2 ⟨by simpa using o0, by simpa using o1⟩
  have hv (P) := c.has_R.corr (P := P) c.has_R (by decide)
  --> hv : ∀ (P : Plan d.k), c.Ok (P.corr Ins.R Ins.R) (c.f.σ * (((rip c.f.u d.k.L) ((avg d.k.L) (put d.k.L Ins.R.n c.jA c.R))) (put d.k.L Ins.R.n c.jA c.R) - ↑d.k.L * (c.ringMean Ins.R.n c.R * c.ringMean Ins.R.n c.R)))
  replace main := (Sem.Ok.le (s := d.main) (((c.ray o).smul ..).add ((hv _).smul ..)) ok.schur).trans main
  --> main : ({ c := ↑d.r.z, e := ↑0 } * (c.f.σ * c.ringMean 2 c.R) + { c := ↑d.r.c1, e := ↑((d.r.c0 + d.r.c1) * (1.005 * (↑d.k.L * d.r.ν))) } * (c.f.σ * (((rip c.f.u d.k.L) ((avg d.k.L) (put d.k.L Ins.R.n c.jA c.R))) (put d.k.L Ins.R.n c.jA c.R) - ↑d.k.L * (c.ringMean Ins.R.n c.R * c.ringMean Ins.R.n c.R)))).e ≤ …
  obtain ⟨F, H⟩ := ok.final
  --> F : d.r.Ok d.k.L d.k.τ
  --> H : d.r.ν * 1.001 + 11e-4 ≤ d.ν ∧ d.ν + 11e-4 ≤ d.r.ν * 1.004 ∧ ↑d.k.L * (↑d.r.o + ↑d.r.ε) ≤ d.r.t ^ 2 ∧ 0 < ↑d.r.ε ∧ 0 ≤ d.r.ν * d.r.δ
  simp only [← Rat.cast_lt (K := ℝ), ← Rat.cast_le (K := ℝ)] at H; push_cast at H main
  --> H : ↑d.r.ν * 1.001 + 11e-4 ≤ ↑d.ν ∧ ↑d.ν + 11e-4 ≤ ↑d.r.ν * 1.004 ∧ ↑d.k.L * (↑d.r.o + ↑d.r.ε) ≤ ↑d.r.t ^ 2 ∧ 0 < ↑d.r.ε ∧ 0 ≤ ↑d.r.ν * ↑d.r.δ
  --> main : ({ c := ↑d.r.z, e := 0 } * (c.f.σ * c.ringMean 2 c.R) + { c := ↑d.r.c1, e := (↑d.r.c0 + ↑d.r.c1) * (1.005 * (↑d.k.L * ↑d.r.ν)) } * …).e ≤ ↑d.k.n * (0.999999 * 0.999999) * (↑d.r.ν * ↑d.r.δ)
  obtain ⟨ν0, ν1, ht, ε0, δ0⟩ := H
  --> ν0 : ↑d.r.ν * 1.001 + 11e-4 ≤ ↑d.ν;  ν1 : ↑d.ν + 11e-4 ≤ ↑d.r.ν * 1.004
  --> ht : ↑d.k.L * (↑d.r.o + ↑d.r.ε) ≤ ↑d.r.t ^ 2;  ε0 : 0 < ↑d.r.ε;  δ0 : 0 ≤ ↑d.r.ν * ↑d.r.δ
  have σ1 : 1 ≤ c.f.σ.c := by linarith only [c.f.σ_ge, ok.vac.n1]
  have σe : c.f.σ.e = 0 := rfl
  have small {s x} (h : c.Ok s (c.f.σ * x)) (m : c.rad s ≤ c.rad (d.P.ray d.w d.r.o) + c.rad d.coarse) :
      |x.c| ≤ |(c.mid s).c| + d.r.ε ∧ |x.e| ≤ |(c.mid s).e| + d.r.ε := by
    have := le_trans (le_br.1 (mul_le_mul' le_rfl m)).2.2.2 ((c.schur ok.small).trans crude)
    --> this : ↑(up { c := d.r.ε⁻¹, t := 0, s := 0, e := d.r.ε⁻¹ } * c.rad s).e ≤ 1
    simp [← mul_add, inv_mul_le_one₀ ε0] at this
    --> this : ↑(c.rad s).e + ↑(c.rad s).c ≤ ↑d.r.ε
    refine (un_le.1 h).imp ?_ ?_ <;> intro h <;> simp [σe] at h <;> grw [← this]
    --> h : |c.f.σ.c * x.c - (c.mid s).c| ≤ ↑(c.rad s).c
    --> ⊢ |x.c| ≤ |(c.mid s).c| + (↑(c.rad s).e + ↑(c.rad s).c)
    on_goal 1 => grw [← (c.rad s).e.coe_nonneg, zero_add]
    on_goal 2 => grw [← (c.rad s).c.coe_nonneg, add_zero]
    --> ⊢ |x.c| ≤ |(c.mid s).c| + ↑(c.rad s).c
    all_goals grw [← h, ← abs_add_le, add_sub_cancel, abs_mul, ← le_abs_self c.f.σ.c, ← σ1, one_mul]
  have := abs_le.1 c.f.rate.2
  --> this : -11e-4 ≤ c.f.u.e / c.f.u.c + c.ν ∧ c.f.u.e / c.f.u.c + c.ν ≤ 11e-4
  refine bracket_of_ring (X := c.jX) (m := c.ringMean 2 c.R) ⟨un_le.2 (by simpa [Cs.T] using un_le.1 (c.f.long.norm.trans (up_mono (y := sc d.k.τ * ⟨1, 1, 1, 1⟩)
    (by simp only [Cs.T, Bd.le_def]; norm_num; constructor <;> exact mul_le_of_le_one_right' (by decide +kernel))))), rip_avg (rot_prodw c.f.long.even),
    (rip_avg (rot_avg c.f.long.even)).trans (congrArg _ (sub_add_cancel ..).symm)⟩ (c.dat_eq ▸ su2_of_frame hF ⟨_, rfl⟩) c.f.long.even
    (by have := c.f.long.six; omega) c.f.rate.1 (by constructor <;> linarith only [this, c.ν_eq, ν0, ν1]) ?_ ?_ ?_ F
  --> ⊢ |↑d.k.L * (c.ringMean 2 c.R).c| ≤ ↑d.r.t ^ 2
  · simp; /-> ⊢ ↑d.k.L * |(c.ringMean 2 c.R).c| ≤ ↑d.r.t ^ 2 -/ grw [(small (c.ray o) le_self_add).1, ← ht, ← o, show c.mid (d.P.ray ..) = c.mid (d.P.overlap d.w) from add_zero _]
  · have h0 := c.val_terms d.coarse 0 1; have h1 := c.val_terms d.coarse 1 0
    --> h0 : Claim.val env (Sc.terms d.toTab 0 1 d.coarse) = ({ c := ↑0, e := ↑1 } * c.mid d.coarse).e
    --> h1 : Claim.val env (Sc.terms d.toTab 1 0 d.coarse) = ({ c := ↑1, e := ↑0 } * c.mid d.coarse).e
    --> ⊢ (long)
    rw [List.isEmpty_iff.1 ok.coarse.1] at h0; rw [List.isEmpty_iff.1 ok.coarse.2] at h1
    --> h0 : Claim.val env [] = ({ c := ↑0, e := ↑1 } * c.mid d.coarse).e
    --> h1 : Claim.val env [] = ({ c := ↑1, e := ↑0 } * c.mid d.coarse).e  ⊢ (long)
    simp [Claim.val] at h0 h1
    --> h0 : 0 = (c.mid d.coarse).c;  h1 : 0 = (c.mid d.coarse).e  ⊢ (long)
    refine (small (s := d.coarse) (hv _) le_add_self).imp ?_ ?_ <;> intro h <;> grw [← ht] <;> gcongr <;> exact le_of_abs_le (h.trans (by simp [← h0, ← h1]))
  · grw [c.f.σ_ge] at main
    --> main : … ≤ c.f.σ.c * (↑d.r.ν * ↑d.r.δ)  ⊢ (long)
    exact le_of_mul_le_mul_left (main.trans_eq' (by simp [σe, Ins.R]; ring)) (one_pos.trans_le σ1)

end Dense
end Gap.Fn
end

section -- Gap.TrDump
/-! `#eval IO.FS.writeFile "spec.txt" (Gap.Tr.dump ar spec)` makes the input of `Graph.read`.  Not part of the hand-in (helper3). -/

namespace Gap.Tr

def Ex.dump (s : String) : Ex → String
  | var i _ => s ++ s!" var {i}"
  | one => s ++ " one"
  | add a b => b.dump (a.dump (s ++ " add"))
  | smul q a => a.dump (s ++ s!" smul {q}")
  | mul a b => b.dump (a.dump (s ++ " mul"))
  | swap i a => a.dump (s ++ s!" swap {i}")
  | cap i a => a.dump (s ++ s!" cap {i}")
  | cup i a => a.dump (s ++ s!" cup {i}")
  | tr a => a.dump (s ++ " tr")

def dump (ar : List ℕ) (spec : List Claim) : String :=
  let list {α : Type} (f : String → α → String) (s : String) (l : List α) := l.foldl f (s ++ s!"\n{l.length}")
  list (list fun s t => t.2.2.dump (t.2.1.dump (s ++ s!"\n{t.1}"))) (list (fun s k => s!"{s} {k}") "" ar) spec

end Gap.Tr
end

section -- Gap.FnDump
/-! Answers the questions of num/cert/calc.py.  Not part of the hand-in (helper5). -/

namespace Gap.Fn
open Lean Tr

local instance : Repr ℚ := ⟨fun q _ => s!"({q})"⟩
deriving instance Repr for Te
instance : Inhabited BQ := ⟨1⟩
deriving instance Inhabited for Cs, Ex, Num, Tab, Va.Aux, Va.Wit, Va.Spec, Base, Res
instance : ToJson ℚ := ⟨(s!"{·}")⟩
instance : ToJson ℚ≥0 := ⟨(toJson ·.1)⟩
instance : ToJson BQ := ⟨fun x => toJson [x.c, x.t, x.s, x.e]⟩
instance : ToJson Ex := ⟨(·.dump "")⟩
instance : ToJson Atom := ⟨fun | .one => ".one" | .fro n x => s!".fro {n} ({repr x})"⟩

def roundUp (x : ℚ≥0) (bits : ℤ := 7) : ℚ≥0 := let u : ℚ≥0 := 2 ^ (x.num.log2 - x.den.log2 - bits); ⌈x / u⌉₊ * u
def units : List BQ := [1, ⟨0, 1, 0, 0⟩, ⟨0, 0, 1, 0⟩, ⟨0, 0, 0, 1⟩]
def Cs.fill (k : Cs) : Cs := let x := k.tail; { k with τ := roundUp (k.θ' ^ (k.L - 6) * (x.c * 10 ^ 16 ⊔ (x.t ⊔ x.s) * 10 ^ 8 ⊔ x.e)) }

def draft {k} (t : Tab) (P : Plan k) (r : Res) : Dense := ⟨{ (default : Base) with toTab := t, k }, P, [], r⟩

def Lf.atoms : Lf → List Atom | zero => [] | atom a => [a] | add f g => f.atoms ∪ g.atoms | smul _ f => f.atoms

def Sc.errs (c : BQ) : Sc → List (BQ × Lf × Lf)
  | add s t => s.errs c ++ t.errs c
  | smul a b s => s.errs (c * ⟨a.nnabs, 0, 0, b.nnabs⟩)
  | wide z s => s.errs (c * z)
  | ip .. => []
  | err f g => [(c, f, g)]

def Sc.atoms (s : Sc) : List Atom := (s.errs 0).foldl (fun l e => (e.2.1 + e.2.2).atoms ∪ l) []
def Sc.radii (s : Sc) (c : BQ) (r : Atom → BQ) := (s.errs c).map fun e => roundUp (e.1 * e.2.1.ev id r * fl (e.2.2.ev id r)).e 30

def Sc.rows (s : Sc) (c : BQ) (r : Atom → BQ) : List (Atom × BQ) :=
  let l := s.grad r c []
  s.atoms.map fun a => let g := ((l.filter (·.1 = a)).map (·.2)).sum; let r := r a
    (a, Bd.map (roundUp · / 2) ⟨g.e / r.c, g.s / r.t, g.t / r.s, g.c / r.e⟩)

end Gap.Fn
end

section -- Gap.CoDump
/-! Chooses the dependent constants, for num/cert/corr.py.  Not part of the hand-in (helper1). -/

namespace Gap.Co
open Fn Lean

deriving instance Inhabited for Mixing, Pairs

def upQ (x : DQ) : DQ := qe (roundUp x.fst.toNNRat 10) (roundUp x.snd.toNNRat 10)
def divQ (x y : DQ) : DQ := upQ (x * qe y.fst⁻¹ (-y.snd / y.fst ^ 2))

/-- `τ`, `ψ0` and `ψ`. -/
def Pairs.fill (p : Pairs) (k : Cs) (ν c0 c1 : ℚ) :=
  let x := p.mix.bound k * (k.one ^ 4 + k.C * (⟨1, 0, 0, p.lam⟩ * k.lC + p.mix.Z))
  let τ := roundUp (x.c ⊔ x.t ⊔ x.s ⊔ x.e); let ε := qe (2 * τ) (2 * τ)
  let ψ0 := divQ (qe k.σ.c 0 * qe 1.002 0 * qe c1 (c0 * (k.L * (ν + 512⁻¹)))) (qe k.n k.N.e * p.lo k ^ 2 * qe 0.999 (0.999 * ((p.mix.m + 2) * (ν - 512⁻¹))))
  (τ, [ψ0, upQ (ψ0 * k.L * qe k.n k.N.e * (qe k.N.c k.N.e * (1 + ε * qe p.ζ 0) ^ 2 + p.hi k ^ 2 * ε * qe p.ζ 0 ^ 2) * p.power k ν * p.w0)].map fun x => (x.fst, x.snd))

end Gap.Co
end

section -- Gap.NrRing
/-! Ring states of the twisted chain, made of real tensors: the exact identities (helper7; docs/near.md). -/

noncomputable section
namespace Gap.Nr
open Matrix Finset
open Fn (Mx)
open scoped Matrix.Norms.L2Operator InnerProductSpace ComplexConjugate

/-- `σ` numbers the words of length `n`. -/
class Legs (σ : Type) [Fintype σ] (n : outParam ℕ) where
  get : Word → σ
  q : σ → ℤ
  rev : σ → σ
  sg : σ → ℝ
  mir : ∀ s, rev (rev s) = s ∧ sg (rev s) = sg s ∧ sg s * sg s = 1 ∧ |sg s| = 1
  le : n ≤ 2
  spec : ∀ u : Word, u.length = n → q (get u) = wt u - n ∧ ∀ v, get (u ++ v) = get u
  sum : ∀ {M : Type} [AddCommMonoid M] (f : σ → M), ∑ u ∈ words n, f (get u) = ∑ s, f s

@[simps] instance legs1 : Legs (Fin 3) 1 := ⟨List.headI, (·.val - 1), Fin.rev, Tr.sg, by simp [Fin.forall_fin_succ, Tr.sg], by simp,
  fun | [_], _ => by simp, by simp [sum_words_one]⟩

@[simps] instance legs2 : Legs (Fin 3 × Fin 3) 2 := ⟨fun w => (w.headI, w.tail.headI), fun p => p.1.val + p.2.val - 2, fun p => (p.2.rev, p.1.rev),
  fun p => Tr.sg p.1 * Tr.sg p.2, by simp [Fin.forall_fin_succ, Tr.sg], le_rfl,
  fun | [_, _], _ => by simp, by simp [sum_words_two, Fintype.sum_prod_type]⟩

abbrev T1 (ι : Type) := Fin 3 → Mx ι
abbrev T2 (ι : Type) := Fin 3 × Fin 3 → Mx ι
abbrev Alg (ι : Type) := Module.End ℝ (Word → Mx ι)

variable {ι σ : Type} [Fintype ι] [DecidableEq ι] [Fintype σ] {n i j m α β L : ℕ} [Legs σ n] {J : ι → ℤ} {x y : Mx ι} {p q r : ℤ} {O P : Alg ι}

def Ch (J : ι → ℤ) (q : ℤ) : Submodule ℝ (Mx ι) :=
  ⟨⟨⟨{x | ∀ a b, J b ≠ J a + q → x a b = 0}, by simp +contextual⟩, by simp⟩, by simp +contextual⟩

theorem ch_mul (hx : x ∈ Ch J p) (hy : y ∈ Ch J q) (h : p + q = r) : x * y ∈ Ch J r := fun a b e => sum_eq_zero fun c _ =>
  mul_eq_zero.2 (Or.imp (hx a c) (hy c b) (by omega))

theorem ch_transpose (hx : x ∈ Ch J p) : xᵀ ∈ Ch J (-p) := fun a b e => hx b a (by omega)

def Cov (J : ι → ℤ) (α : ℕ) : Submodule ℝ (σ → Mx ι) :=
  ⟨⟨⟨{S | ∀ s, S s ∈ Ch J (Legs.q s - α)}, fun h h' s => add_mem (h s) (h' s)⟩, fun _ => zero_mem _⟩, fun c _ h s => Submodule.smul_mem _ c (h s)⟩

def ten : T1 ι →ₗ[ℝ] T1 ι →ₗ[ℝ] T2 ι := (LinearMap.mul ℝ _).compl₁₂ (.funLeft ℝ _ Prod.fst) (.funLeft ℝ _ Prod.snd)

theorem ten_apply (S T : T1 ι) (p) : ten S T p = S p.1 * T p.2 := rfl

/-- The bond, minus `e`. -/
def hq (e : ℝ) : Module.End ℝ (T2 ι) := .pi fun p => ∑ q, Problem.bond p q • .proj q - e • .proj p

theorem hq_apply (e : ℝ) (Q : T2 ι) (p) : hq e Q p = ∑ q, Problem.bond p q • Q q - e • Q p := by simp [hq]

theorem cov_ten {S T : T1 ι} (hS : S ∈ Cov J α) (hT : T ∈ Cov J β) : ten S T ∈ Cov J (α + β) :=
  fun p => ch_mul (hS p.1) (hT p.2) (by simp; /-> ⊢ ↑↑p.1 - 1 - ↑α + (↑↑p.2 - 1 - ↑β) = ↑↑p.1 + ↑↑p.2 - 2 - (↑α + ↑β) -/ omega)

theorem cov_hq {Q : T2 ι} (e) (h : Q ∈ Cov J α) : hq e Q ∈ Cov J α := fun p => by
  --> ⊢ (hq e) Q p ∈ Ch J (Legs.q p - ↑α)
  refine hq_apply e Q p ▸ sub_mem (sum_mem fun q _ a b hq => ?_) (Submodule.smul_mem _ e (h p))
  --> q : Fin 3 × Fin 3;  x✝ : q ∈ univ;  a b : ι;  hq : J b ≠ J a + (Legs.q p - ↑α)
  --> ⊢ (Problem.bond p q • Q q) a b = 0
  exact mul_eq_zero_of_ne_zero_imp_eq_zero fun e => h q a b (by have := Asm.bond_charge e; dsimp at hq ⊢; /-> hq : ¬J b = J a + (↑↑p.1 + ↑↑p.2 - 2 - ↑α);  e : Problem.bond p q ≠ 0;  this : ↑p.1 + ↑p.2 = ↑q.1 + ↑q.2  ⊢ ¬J b = J a + (↑↑q.1 + ↑↑q.2 - 2 - ↑α) -/ omega)

/-- Puts a tensor in front of a chain. -/
def ins : (σ → Mx ι) →ₗ[ℝ] Alg ι := by
  refine .mk₂ ℝ (fun S F w => S (Legs.get w) * F (w.drop n)) ?_ ?_ ?_ ?_ <;> intros <;> ext1 <;> simp [add_mul, mul_add]

theorem ins_apply (S : σ → Mx ι) (F w) : ins S F w = S (Legs.get w) * F (w.drop n) := rfl

theorem ins_ten (S T : T1 ι) : ins (ten S T) = ins S * ins T := by ext F (_ | ⟨_, _⟩) : 2 <;> simp [ins_apply, ten_apply, mul_assoc]

def hT (e : ℝ) : Alg ι := .pi fun w => .proj (Legs.get w) ∘ₗ hq e ∘ₗ .funLeft ℝ _ fun p => p.1 :: p.2 :: w.drop 2

theorem ins_hq (e : ℝ) (Q : T2 ι) : ins (hq e Q) = hT e * ins Q := by ext : 2; /-> x✝¹ : Word → Mx ι;  x✝ : Word  ⊢ (ins ((hq e) Q)) x✝¹ x✝ = (hT e * ins Q) x✝¹ x✝ -/ simp [hT, ins_apply, hq_apply, sub_mul, Finset.sum_mul]

/-- `O` puts `n` sites of charge `α` in front. -/
def Hom (J : ι → ℤ) (n α : ℕ) (O : Alg ι) : Prop :=
  ∀ u : Word, u.length = n → O 1 u ∈ Ch J (wt u - n - α) ∧ ∀ F v, O F (u ++ v) = O 1 u * F v

theorem hom_ins {S : σ → Mx ι} (h : S ∈ Cov J α) : Hom J n α (ins S) := fun u hu => by
  --> ⊢ (ins S) 1 u ∈ Ch J (↑(wt u) - ↑n - ↑α) ∧ ∀ (F : Word → Mx ι) (v : Word), (ins S) F (u ++ v) = (ins S) 1 u * F v
  simpa [ins_apply, hu, Legs.spec (σ := σ) u hu] using h (Legs.get u)

theorem Hom.mul (h : Hom J i α O) (h' : Hom J j β P) : Hom J (i + j) (α + β) (O * P) := fun w hw => by
  --> ⊢ (O * P) 1 w ∈ Ch J (↑(wt w) - ↑(i + j) - ↑(α + β)) ∧ ∀ (F : Word → Mx ι) (v : Word), (O * P) F (w ++ v) = (O * P) 1 w * F v
  obtain ⟨u, v, hu, hv, rfl⟩ := exists_append _ _ hw
  --> u v : Word;  hu : List.length u = i;  hv : List.length v = j;  hw : List.length (u ++ v) = i + j
  --> ⊢ (O * P) 1 (u ++ v) ∈ Ch J (↑(wt (u ++ v)) - ↑(i + j) - ↑(α + β)) ∧ ∀ (F : Word → Mx ι) (v_1 : Word), (O * P) F (u ++ v ++ v_1) = (O * P) 1 (u ++ v) * F v_1
  simpa [(h u hu).2, (h' v hv).2, mul_assoc] using ch_mul (h u hu).1 (h' v hv).1 (r := wt u + wt v - (i + j) - (α + β)) (by omega)

theorem Hom.pow (h : Hom J 1 0 O) : ∀ i, Hom J i 0 (O ^ i)
  | 0 => fun | [], _ => ⟨fun a b e => one_apply_ne (by rintro rfl; simp at e), by simp⟩
  | i + 1 => (h.pow i).mul h

def avg (L : ℕ) : Op L := ∑ x ∈ range L, shift L ^ x

theorem avg_shift (i : ℕ) (v : Vec L) : avg L ⊳ (shift L ^ i) ⊳ v = avg L ⊳ v := by
  have : avg L * shift L = avg L := by simpa [avg, mul_sub, sub_eq_zero] using geom_sum_mul (shift L) L
  induction i <;> simp_all [← mul_act, pow_succ', ← mul_assoc]

theorem shift_avg (i : ℕ) (v : Vec L) : (shift L ^ i) ⊳ avg L ⊳ v = avg L ⊳ v := by
  simpa only [avg, sum_act, act_sum, ← mul_act (_ ^ _) (_ ^ _), pow_mul_comm _ i] using avg_shift i v

theorem norm_avg (v : Vec L) : ‖avg L ⊳ v‖ ≤ L * ‖v‖ := by
  grw [avg, sum_act, norm_sum_le]; /-> ⊢ ∑ i ∈ range L, ‖shift L ^ i ⊳ v‖ ≤ ↑L * ‖v‖ -/ simp [norm_act_of_isometry (shift_pow_isometry ..)]

theorem inner_avg (u v : Vec L) : ⟪avg L ⊳ u, avg L ⊳ v⟫_ℂ = L * ⟪u, avg L ⊳ v⟫_ℂ := by
  have (i : ℕ) := shift_avg i v ▸ inner_act_of_isometry (shift_pow_isometry L i) u (avg L ⊳ v)
  --> this : ∀ (i : ℕ), ⟪shift L ^ i ⊳ u, avg L ⊳ v⟫_ℂ = ⟪u, avg L ⊳ v⟫_ℂ
  nth_rw 1 [avg]; /-> ⊢ ⟪(∑ x ∈ range L, shift L ^ x) ⊳ u, avg L ⊳ v⟫_ℂ = ↑L * ⟪u, avg L ⊳ v⟫_ℂ -/ simp [sum_act, sum_inner, this]

theorem inner_avg_split (h : j + 1 + i = L) (u v : Vec L) : ⟪u, avg L ⊳ v⟫_ℂ =
    ⟪u, v⟫_ℂ + ∑ x ∈ range i, ⟪(shift L ^ (x + 1)) ⊳ u, v⟫_ℂ + conj (∑ x ∈ range j, ⟪(shift L ^ (x + 1)) ⊳ v, u⟫_ℂ) := by
  rw [avg, sum_act, inner_sum, ← congrArg range h, sum_range_add, sum_range_succ', ← sum_range_reflect _ i, add_rotate]
  --> ⊢ ⟪u, shift L ^ 0 ⊳ v⟫_ℂ + ∑ j_1 ∈ range i, ⟪u, shift L ^ (j + 1 + (i - 1 - j_1)) ⊳ v⟫_ℂ + ∑ k ∈ range j, ⟪u, shift L ^ (k + 1) ⊳ v⟫_ℂ = …
  congr 2
  --> ⊢ ⟪u, shift L ^ 0 ⊳ v⟫_ℂ = ⟪u, v⟫_ℂ
  · simp
  --> ⊢ ∑ j_1 ∈ range i, ⟪u, shift L ^ (j + 1 + (i - 1 - j_1)) ⊳ v⟫_ℂ = ∑ x ∈ range i, ⟪shift L ^ (x + 1) ⊳ u, v⟫_ℂ
  · refine sum_congr rfl fun x hx => ?_
    --> x : ℕ;  hx : x ∈ range i  ⊢ ⟪u, shift L ^ (j + 1 + (i - 1 - x)) ⊳ v⟫_ℂ = ⟪shift L ^ (x + 1) ⊳ u, v⟫_ℂ
    rw [← inner_act_of_isometry (shift_pow_isometry L (x + 1)), ← mul_act, ← pow_add, show x + 1 + _ = L by grind]; /-> ⊢ ⟪shift L ^ (x + 1) ⊳ u, shift L ^ L ⊳ v⟫_ℂ = ⟪shift L ^ (x + 1) ⊳ u, v⟫_ℂ -/ simp
  --> ⊢ ∑ k ∈ range j, ⟪u, shift L ^ (k + 1) ⊳ v⟫_ℂ = (starRingEnd ℂ) (∑ x ∈ range j, ⟪shift L ^ (x + 1) ⊳ v, u⟫_ℂ)
  · simp

/-- `l` is the left fixed point of the transfer operator, and `C * l * C` the right one. -/
structure Ctx (ι : Type) where
  J : ι → ℤ
  (A X : T1 ι)
  (C Ci l : Mx ι)
  (e k : ℝ)
  L : ℕ

namespace Ctx
variable (c : Ctx ι)

def pr : LinearMap.BilinForm ℝ (Mx ι) := ((LinearMap.mul ℝ _).compl₁₂ (.mulRight ℝ c.C) (.mulRight ℝ c.C)).compr₂ (traceLinearMap ι ℝ ℝ)

theorem pr_apply (x y) : c.pr x y = (x * c.C * (y * c.C)).trace := rfl

def scale : ℝ := √(c.pr c.l c.l)
def z : ℂ := cis (-c.k)

def tv : Alg ι →ₗ[ℝ] Vec c.L where
  toFun O := vect _ fun w => ∑ a, cis (c.k * (Asm.dipole w - c.L * c.J a)) * (c.scale * O 1 w a a : ℝ)
  map_add' _ _ := by ext; /-> i✝ : Cfg c.L  ⊢ (vect c.L fun w => ∑ a, cis (c.k * (↑(Asm.dipole w) - ↑c.L * ↑(c.J a))) * ↑(c.scale * (x✝¹ + x✝) 1 w a a)).ofLp i✝ = ((vect c.L fun w => ∑ a, cis (c.k * (↑(Asm.dipole w) - ↑c.L * ↑(c.J a))) * ↑(c.scale * x✝¹ 1 w a a)) + vect c.L fun w => ∑ a, cis (c.k * (↑(Asm.dipole w) - ↑c.L * ↑(c.J a))) * ↑(c.scale * x✝ 1 w a a)).ofLp i✝ -/ simp [mul_add, sum_add_distrib]
  map_smul' t _ := by ext; /-> i✝ : Cfg c.L  ⊢ (vect c.L fun w => ∑ a, cis (c.k * (↑(Asm.dipole w) - ↑c.L * ↑(c.J a))) * ↑(c.scale * (t • x✝) 1 w a a)).ofLp i✝ = ((RingHom.id ℝ) t • vect c.L fun w => ∑ a, cis (c.k * (↑(Asm.dipole w) - ↑c.L * ↑(c.J a))) * ↑(c.scale * x✝ 1 w a a)).ofLp i✝ -/ simp [Finset.mul_sum, mul_left_comm (t : ℂ)]

def sv : Alg ι →ₗ[ℝ] Vec c.L := (avg c.L).toEuclideanLin.restrictScalars ℝ ∘ₗ c.tv
def fill : (σ → Mx ι) →ₗ[ℝ] Alg ι := .mulRight ℝ (ins c.A ^ (c.L - n)) ∘ₗ ins
def loc : (σ → Mx ι) →ₗ[ℝ] Vec c.L := c.tv ∘ₗ c.fill
def Φ : (σ → Mx ι) →ₗ[ℝ] Vec c.L := c.sv ∘ₗ c.fill
def H : Op c.L := ham (hb c.k) c.L - (c.L * c.e : ℂ) • 1
def R : T2 ι := hq c.e (ten c.A c.A) + ten c.X c.A - ten c.A c.X

theorem sv_apply (O) : c.sv O = avg c.L ⊳ c.tv O := rfl
theorem loc_apply (h : m + n = c.L) (S : σ → Mx ι) : c.loc S = c.tv (ins S * ins c.A ^ m) := by rw [Nat.eq_sub_of_add_eq h]; /-> ⊢ c.loc S = c.tv (ins S * ins c.A ^ (c.L - n)) -/ rfl
theorem Φ_eq (S : σ → Mx ι) : c.Φ S = avg c.L ⊳ c.loc S := rfl
theorem Φ_apply (h : m + n = c.L) (S : σ → Mx ι) : c.Φ S = c.sv (ins S * ins c.A ^ m) := by rw [Φ_eq, c.loc_apply h, sv_apply]

theorem amp_tv {w : Word} (h : w.length = c.L) (O) :
    amp (c.tv O) w = ∑ a, cis (c.k * (Asm.dipole w - c.L * c.J a)) * (c.scale * O 1 w a a : ℝ) := by simp [tv, h]

variable {c}

theorem rot (hO : Hom c.J i 0 O) (hP : Hom c.J j α P) (h : i + j = c.L) :
    (shift c.L ^ i) ⊳ c.tv (P * O) = c.z ^ (i * α) • c.tv (O * P) := ext_amp fun w hw => by
  --> ⊢ amp (shift c.L ^ i ⊳ c.tv (P * O)) w = amp (c.z ^ (i * α) • c.tv (O * P)) w
  obtain ⟨u, v, rfl, rfl, rfl⟩ := exists_append i j (h ▸ hw)
  --> u v : Word;  hO : Hom c.J (List.length u) 0 O;  hP : Hom c.J (List.length v) α P
  --> h : List.length u + List.length v = c.L;  hw : List.length (u ++ v) = c.L
  --> ⊢ amp (shift c.L ^ List.length u ⊳ c.tv (P * O)) (u ++ v) = amp (c.z ^ (List.length u * α) • c.tv (O * P)) (u ++ v)
  rw [amp_shift_pow_act, amp_smul, c.amp_tv hw, c.amp_tv (by simpa [add_comm]), List.rotate_append_length_eq]
  --> ⊢ ∑ a, cis (c.k * (↑(Asm.dipole (v ++ u)) - ↑c.L * ↑(c.J a))) * ↑(c.scale * (P * O) 1 (v ++ u) a a) = c.z ^ (List.length u * α) * ∑ a, cis (c.k * (↑(Asm.dipole (u ++ v)) - ↑c.L * ↑(c.J a))) * ↑(c.scale * (O * P) 1 (u ++ v) a a)
  simp only [Module.End.mul_apply, (hO u rfl).2, (hP v rfl).2, mul_apply, Finset.mul_sum, Complex.ofReal_sum]
  --> ⊢ ∑ x, ∑ i, cis (c.k * (↑(Asm.dipole (v ++ u)) - ↑c.L * ↑(c.J x))) * ↑(c.scale * (P 1 v x i * O 1 u i x)) = ∑ x, ∑ i, c.z ^ (List.length u * α) * (cis (c.k * (↑(Asm.dipole (u ++ v)) - ↑c.L * ↑(c.J x))) * ↑(c.scale * (O 1 u x i * P 1 v i x)))
  refine sum_comm.trans (sum_congr rfl fun a _ => sum_congr rfl fun b _ => ?_)
  --> a : ι;  x✝¹ : a ∈ univ;  b : ι;  x✝ : b ∈ univ
  --> ⊢ cis (c.k * (↑(Asm.dipole (v ++ u)) - ↑c.L * ↑(c.J b))) * ↑(c.scale * (P 1 v b a * O 1 u a b)) = c.z ^ (List.length u * α) * (cis (c.k * (↑(Asm.dipole (u ++ v)) - ↑c.L * ↑(c.J a))) * ↑(c.scale * (O 1 u a b * P 1 v b a)))
  rw [mul_comm (P 1 v b a)]
  --> ⊢ … * … = c.z ^ (List.length u * α) * (cis (c.k * (↑(Asm.dipole (u ++ v)) - ↑c.L * ↑(c.J a))) * ↑(c.scale * (O 1 u a b * P 1 v b a)))
  by_cases e : O 1 u a b * P 1 v b a = 0
  --> e : O 1 u a b * P 1 v b a = 0
  · simp [e]
  --> e : ¬O 1 u a b * P 1 v b a = 0
  have h1 := congrArg (Int.cast (R := ℝ)) (not_imp_comm.1 ((hO u rfl).1 a b) (left_ne_zero_of_mul e))
  --> h1 : ↑(c.J b) = ↑(c.J a + (↑(wt u) - ↑(List.length u) - ↑0))
  have h2 := congrArg (Int.cast (R := ℝ)) (not_imp_comm.1 ((hP v rfl).1 b a) (right_ne_zero_of_mul e))
  --> h2 : ↑(c.J a) = ↑(c.J b + (↑(wt v) - ↑(List.length v) - ↑α))
  have (u v : Word) : Asm.dipole (u ++ v) = Asm.dipole u + Asm.dipole v + u.length * wt v := by
    induction u with | nil => simp [Asm.dipole] | cons s u h => simp [Asm.dipole, h]; /-> s : Fin 3;  u : List (Fin 3);  h : Asm.dipole (u ++ v) = Asm.dipole u + Asm.dipole v + u.length * wt v  ⊢ wt u + wt v + (Asm.dipole u + Asm.dipole v + u.length * wt v) = wt u + Asm.dipole u + Asm.dipole v + (u.length + 1) * wt v -/ ring
  rw [← mul_assoc (_ ^ _), z, cis_pow, ← cis_add, this, this, ← h]
  --> ⊢ cis (c.k * (↑(Asm.dipole v + Asm.dipole u + List.length v * wt u) - ↑(List.length u + List.length v) * ↑(c.J b))) * … = cis (↑(List.length u * α) * -c.k + c.k * (↑(Asm.dipole u + Asm.dipole v + List.length u * wt v) - ↑(List.length u + List.length v) * ↑(c.J a))) * …
  congr 2; push_cast at h1 h2 ⊢
  --> h1 : ↑(c.J b) = ↑(c.J a) + (↑(wt u) - ↑(List.length u) - 0)
  --> h2 : ↑(c.J a) = ↑(c.J b) + (↑(wt v) - ↑(List.length v) - ↑α)
  --> ⊢ c.k * (↑(Asm.dipole v) + ↑(Asm.dipole u) + ↑(List.length v) * ↑(wt u) - (↑(List.length u) + ↑(List.length v)) * ↑(c.J b)) = ↑(List.length u) * ↑α * -c.k + c.k * (↑(Asm.dipole u) + ↑(Asm.dipole v) + ↑(List.length u) * ↑(wt v) - (↑(List.length u) + ↑(List.length v)) * ↑(c.J a))
  linear_combination c.k * (u.length * h2 - v.length * h1)

theorem sv_rot (hO : Hom c.J i 0 O) (hP : Hom c.J j α P) (h : i + j = c.L) : c.sv (P * O) = c.z ^ (i * α) • c.sv (O * P) := by
  rw [sv_apply, ← avg_shift i, rot hO hP h, act_smul, sv_apply]

theorem sv_rot' (hO : Hom c.J i 0 O) (hP : Hom c.J j α P) (h : i + j = c.L) : ‖c.sv (O * P)‖ = ‖c.sv (P * O)‖ := by
  simp [sv_rot hO hP h, norm_smul, z]

theorem sv_mem (h : Hom c.J i α O) (e : i = c.L) : c.sv O ∈ sec c.L (c.L + α) := by
  refine ⟨by simpa [sv_apply] using shift_avg 1 (c.tv O), (Raises.sum fun x _ => (raises_shift _).pow x).act (v := c.tv O) fun w hw => ?_⟩
  --> w : Word;  hw : amp (c.tv O) w ≠ 0  ⊢ wt w = c.L.add α
  refine not_imp_comm.1 (fun _ => ?_) hw
  --> x✝ : ¬wt w = c.L.add α  ⊢ amp (c.tv O) w = 0
  exact (c.amp_tv (length_of_amp hw) O).trans (sum_eq_zero fun a _ => by simp [(h w (e ▸ length_of_amp hw)).1 a a (by grind [Nat.add_eq])])

theorem tv_hT (hL : 2 + m = c.L) (O) : emb c.L 0 (hb c.k) ⊳ c.tv O = c.tv (hT c.e * O) + (c.e : ℂ) • c.tv O := ext_amp fun w hw => by
  --> ⊢ amp (emb c.L 0 (hb c.k) ⊳ c.tv O) w = amp (c.tv (hT c.e * O) + ↑c.e • c.tv O) w
  obtain ⟨u, r, hu, -, rfl⟩ := exists_append 2 m (hL ▸ hw)
  --> u r : Word;  hu : List.length u = 2;  hw : List.length (u ++ r) = c.L
  --> ⊢ amp (emb c.L 0 (hb c.k) ⊳ c.tv O) (u ++ r) = amp (c.tv (hT c.e * O) + ↑c.e • c.tv O) (u ++ r)
  obtain ⟨s, t, rfl⟩ := List.length_eq_two.1 hu
  --> s t : Fin 3;  hu : [s, t].length = 2;  hw : List.length ([s, t] ++ r) = c.L
  --> ⊢ amp (emb c.L 0 (hb c.k) ⊳ c.tv O) ([s, t] ++ r) = amp (c.tv (hT c.e * O) + ↑c.e • c.tv O) ([s, t] ++ r)
  simp only [amp_emb_zero_act _ _ hu, sum_words_two, ker_hb, amp_add, amp_smul, fun u v => c.amp_tv (w := [u, v] ++ r) hw,
    Finset.mul_sum, ← sum_add_distrib]
  --> ⊢ ∑ x, ∑ x_1, ∑ i, cis (c.k * (↑↑t - ↑↑x_1)) * ↑(Problem.bond (s, t) (x, x_1)) * (cis (c.k * (↑(Asm.dipole ([x, x_1] ++ r)) - ↑c.L * ↑(c.J i))) * ↑(c.scale * O 1 ([x, x_1] ++ r) i i)) = ∑ x, (cis (c.k * (↑(Asm.dipole ([s, t] ++ r)) - ↑c.L * ↑(c.J x))) * ↑(c.scale * (hT c.e * O) 1 ([s, t] ++ r) x x) + ↑c.e * (cis (c.k * (↑(Asm.dipole ([s, t] ++ r)) - ↑c.L * ↑(c.J x))) * ↑(c.scale * O 1 ([s, t] ++ r) x x)))
  rw [sum_comm_cycle]
  --> ⊢ ∑ z, ∑ x, ∑ y, cis (c.k * (↑↑t - ↑↑y)) * ↑(Problem.bond (s, t) (x, y)) * (cis (c.k * (↑(Asm.dipole ([x, y] ++ r)) - ↑c.L * ↑(c.J z))) * ↑(c.scale * O 1 ([x, y] ++ r) z z)) = …
  simp [hT, hq_apply, Matrix.sum_apply, Fintype.sum_prod_type, mul_sub, Finset.mul_sum, mul_left_comm (c.e : ℂ)]
  --> ⊢ ∑ x, ∑ x_1, ∑ x_2, cis (c.k * ↑↑t - c.k * ↑↑x_2) * ↑(Problem.bond (s, t) (x_1, x_2)) * (cis (c.k * ↑(Asm.dipole (x_1 :: x_2 :: r)) - c.k * (↑c.L * ↑(c.J x))) * (↑c.scale * ↑(O 1 (x_1 :: x_2 :: r) x x))) = ∑ x, ∑ x_1, ∑ i, cis (c.k * ↑(Asm.dipole (s :: t :: r)) - c.k * (↑c.L * ↑(c.J x))) * (↑c.scale * (↑(Problem.bond (s, t) (x_1, i)) * ↑(O 1 (x_1 :: i :: r) x x)))
  congr! 3
  --> x✝² : ι;  a✝² : x✝² ∈ univ;  a✝¹ : x✝¹ ∈ univ;  a✝ : x✝ ∈ univ
  --> ⊢ cis (c.k * ↑↑t - c.k * ↑↑x✝) * ↑(Problem.bond (s, t) (x✝¹, x✝)) * (cis (c.k * ↑(Asm.dipole (x✝¹ :: x✝ :: r)) - c.k * (↑c.L * ↑(c.J x✝²))) * (↑c.scale * ↑(O 1 (x✝¹ :: x✝ :: r) x✝² x✝²))) = cis (c.k * ↑(Asm.dipole (s :: t :: r)) - c.k * (↑c.L * ↑(c.J x✝²))) * (↑c.scale * (↑(Problem.bond (s, t) (x✝¹, x✝)) * ↑(O 1 (x✝¹ :: x✝ :: r) x✝² x✝²)))
  rw [mul_mul_mul_comm, ← cis_add, mul_left_comm (c.scale : ℂ)]
  --> ⊢ cis (c.k * ↑↑t - c.k * ↑↑x✝ + …) * (↑(Problem.bond (s, t) (x✝¹, x✝)) * …) = … * (↑(Problem.bond (s, t) (x✝¹, x✝)) * (↑c.scale * ↑(O 1 (x✝¹ :: x✝ :: r) x✝² x✝²)))
  congr 2; simp [Asm.dipole]; /-> ⊢ c.k * ↑↑t - c.k * ↑↑x✝ + (c.k * (↑↑x✝ + ↑(wt r) + (↑(wt r) + ↑(Asm.dipole r))) - c.k * (↑c.L * ↑(c.J x✝²))) = c.k * (↑↑t + ↑(wt r) + (↑(wt r) + ↑(Asm.dipole r))) - c.k * (↑c.L * ↑(c.J x✝²)) -/ ring

theorem H_sv (hL : 2 + m = c.L) (f : ℕ → ℂ) (P : ℕ → Alg ι) (h : ∀ y < c.L, (shift c.L ^ y) ⊳ c.tv O = f y • c.tv (P y)) :
    c.H ⊳ c.sv O = ∑ y ∈ range c.L, f y • c.sv (hT c.e * P y) := by
  have : c.H ⊳ c.sv O = avg c.L ⊳ (emb c.L 0 (hb c.k) ⊳ c.sv O - (c.e : ℂ) • c.sv O) := by
    simp only [H, avg, sum_act, act_sub, ← mul_act (_ ^ _), shift_pow_mul_emb]
    --> ⊢ (ham (hb c.k) c.L - (↑c.L * ↑c.e) • 1) ⊳ c.sv O = ∑ x ∈ range c.L, (emb c.L (0 + x) (hb c.k) * shift c.L ^ x) ⊳ c.sv O - ∑ a ∈ range c.L, shift c.L ^ a ⊳ ↑c.e • c.sv O
    simp [ham, sub_act, sum_act, mul_act, sv_apply, shift_avg, -Complex.coe_smul]; /-> ⊢ (↑c.L * ↑c.e) • avg c.L ⊳ c.tv O = c.L • ↑c.e • avg c.L ⊳ c.tv O -/ module
  rw [this, sv_apply]
  --> ⊢ avg c.L ⊳ (emb c.L 0 (hb c.k) ⊳ avg c.L ⊳ c.tv O - ↑c.e • avg c.L ⊳ c.tv O) = …
  nth_rw 2 3 [avg]
  --> ⊢ avg c.L ⊳ (emb c.L 0 (hb c.k) ⊳ (∑ x ∈ range c.L, shift c.L ^ x) ⊳ c.tv O - ↑c.e • (∑ x ∈ range c.L, shift c.L ^ x) ⊳ c.tv O) = …
  simp only [sum_act, act_sum, smul_sum, ← sum_sub_distrib]
  --> ⊢ ∑ a ∈ range c.L, avg c.L ⊳ (emb c.L 0 (hb c.k) ⊳ shift c.L ^ a ⊳ c.tv O - ↑c.e • shift c.L ^ a ⊳ c.tv O) = …
  refine sum_congr rfl fun y hy => ?_
  --> y : ℕ;  hy : y ∈ range c.L
  --> ⊢ avg c.L ⊳ (emb c.L 0 (hb c.k) ⊳ shift c.L ^ y ⊳ c.tv O - ↑c.e • shift c.L ^ y ⊳ c.tv O) = f y • c.sv (hT c.e * P y)
  rw [h y (mem_range.1 hy), act_smul, tv_hT hL, smul_comm (c.e : ℂ), ← smul_sub, add_sub_cancel_right, act_smul, sv_apply]

variable (hA : c.A ∈ Cov c.J 0) (hX : c.X ∈ Cov c.J 0) (hL : m + 2 = c.L) {B : T1 ι}
include hL

theorem Φ_ten_right (B : T1 ι) : c.Φ (ten B c.A) = c.Φ B := by rw [c.Φ_apply hL, c.Φ_apply (n := 1) hL, ins_ten, mul_assoc, ← pow_succ']

include hA

theorem Φ_ten_left (hB : B ∈ Cov c.J 1) : c.z • c.Φ (ten c.A B) = c.Φ B := by
  simpa [c.Φ_apply hL, c.Φ_apply (m := m + 1) (n := 1) hL, ins_ten, mul_assoc, pow_succ] using
    (sv_rot (hom_ins hA) ((hom_ins hB).mul ((hom_ins hA).pow m) :) (by omega)).symm

theorem Φ_mem (hB : B ∈ Cov c.J α) : c.Φ B ∈ sec c.L (c.L + α) := sv_mem ((hom_ins hB).mul ((hom_ins hA).pow _) :) (by omega)

include hX

theorem H_vac : c.H ⊳ c.sv (ins c.A ^ c.L) = c.L • c.Φ c.R := by
  have a := hom_ins hA
  --> a : Hom c.J 1 0 (ins c.A)
  have := sv_rot a ((hom_ins hX).mul (a.pow m) :) (by omega)
  --> this : c.sv (ins c.X * ins c.A ^ m * ins c.A) = c.z ^ (1 * (0 + 0)) • c.sv (ins c.A * (ins c.X * ins c.A ^ m))
  rw [H_sv (m := m) (by omega) 1 (fun _ => ins c.A ^ (m + 2)) fun y hy => by
    --> y : ℕ;  hy : y < c.L  ⊢ shift c.L ^ y ⊳ c.tv (ins c.A ^ c.L) = 1 y • c.tv (ins c.A ^ (m + 2))
    simpa [← pow_add, hy.le, hL] using rot (a.pow y) (a.pow (c.L - y)) (by omega)]
  --> ⊢ ∑ y ∈ range c.L, 1 y • c.sv (hT c.e * ins c.A ^ (m + 2)) = c.L • c.Φ c.R
  rw [mul_assoc, pow_mul_comm'] at this
  --> this : c.sv (ins c.X * (ins c.A * ins c.A ^ m)) = c.z ^ (1 * (0 + 0)) • c.sv (ins c.A * (ins c.X * ins c.A ^ m))
  simp [c.Φ_apply hL, R, ins_hq, ins_ten, add_mul, sub_mul, mul_assoc, pow_succ', this]

theorem H_mag (hB : B ∈ Cov c.J 1) :
    c.H ⊳ c.Φ B - c.Φ (hq c.e (ten B c.A) - ten B c.X) - c.z • c.Φ (hq c.e (ten c.A B) + ten c.X B) =
      ∑ y ∈ range m, c.z ^ (y + 2) • c.sv (ins c.R * ins c.A ^ y * (ins B * ins c.A ^ (m - 1 - y))) := by
  have a := hom_ins hA
  --> a : Hom c.J 1 0 (ins c.A)
  have x (y) := (hom_ins hX).mul (a.pow y)
  --> x : ∀ (y : ℕ), Hom c.J (1 + y) (0 + 0) (ins c.X * ins c.A ^ y)
  have b (y) := (hom_ins hB).mul (a.pow y)
  --> b : ∀ (y : ℕ), Hom c.J (1 + y) (1 + 0) (ins B * ins c.A ^ y)
  let P (y) := ins c.A ^ y * (ins B * ins c.A ^ (m + 1 - y))
  let g (y) := c.z ^ (y + 1) • c.sv (ins c.X * ins c.A ^ y * (ins B * ins c.A ^ (m - y)))
  have h : ∀ y ∈ range m, c.z ^ (y + 1 + 1) • c.sv (hT c.e * P (y + 1 + 1)) =
      c.z ^ (y + 2) • c.sv (ins c.R * ins c.A ^ y * (ins B * ins c.A ^ (m - 1 - y))) + (g y - g (y + 1)) := fun y hy => by
    --> y : ℕ;  hy : y ∈ range m  ⊢ c.z ^ (y + 1 + 1) • c.sv (hT c.e * P (y + 1 + 1)) = … + (g y - g (y + 1))
    have := sv_rot a ((x y).mul (b (m - 1 - y)) :) (by grind)
    --> this : c.sv (ins c.X * ins c.A ^ y * (ins B * ins c.A ^ (m - 1 - y)) * ins c.A) = c.z ^ (1 * (0 + 0 + (1 + 0))) • c.sv (ins c.A * (ins c.X * ins c.A ^ y * (ins B * ins c.A ^ (m - 1 - y))))
    have e : m + 1 - (y + 1 + 1) = m - 1 - y ∧ m - (y + 1) = m - 1 - y ∧ m - y = m - 1 - y + 1 := by grind
    simp only [P, g, e, R, map_add, map_sub, ins_hq, ins_ten, add_mul, sub_mul, mul_assoc, pow_succ _ (_ - _), pow_succ' _ (y + 1),
      pow_succ' _ y] at this ⊢
    --> this : c.sv (ins c.X * (ins c.A ^ y * (ins B * (ins c.A ^ (m - 1 - y) * ins c.A)))) = c.z ^ (1 * (0 + 0 + (1 + 0))) • c.sv (ins c.A * (ins c.X * (ins c.A ^ y * (ins B * ins c.A ^ (m - 1 - y)))))
    --> ⊢ (long)
    rw [this]; module
  rw [c.Φ_apply (m := m + 1) hL B, H_sv (m := m) (by omega) (c.z ^ ·) P fun y hy => by
    --> y : ℕ;  hy : y < c.L  ⊢ shift c.L ^ y ⊳ c.tv (ins B * ins c.A ^ (m + 1)) = c.z ^ y • c.tv (P y)
    simpa [mul_assoc, ← pow_add, show y ≤ m + 1 by omega] using rot (a.pow y) (b (m + 1 - y)) (by omega),
    ← congrArg range hL, sum_range_succ', sum_range_succ', sum_congr rfl h, sum_add_distrib, sum_range_sub']
  --> ⊢ ∑ x ∈ range m, c.z ^ (x + 2) • c.sv (ins c.R * ins c.A ^ x * (ins B * ins c.A ^ (m - 1 - x))) + (g 0 - g m) + c.z ^ (0 + 1) • c.sv (hT c.e * P (0 + 1)) + c.z ^ 0 • c.sv (hT c.e * P 0) - … - … = …
  simp [c.Φ_apply hL, g, P, ins_hq, ins_ten, add_mul, sub_mul, mul_assoc, pow_succ' _ m, sv_rot (x m) (hom_ins hB) (by omega)]
  module

end Ctx
end Gap.Nr
end
end

section -- Gap.NrNorm
/-! Inner products of ring states (helper7; docs/near.md). -/

noncomputable section
namespace Gap.Nr
open Matrix Finset
open Fn (Mx fro lsum cnorm tf tf_apply lsum_apply norm_tf_le)
open scoped Matrix.Norms.L2Operator InnerProductSpace ComplexConjugate
set_option maxHeartbeats 100000

variable {ι σ σ' : Type} [Fintype ι] [DecidableEq ι] [Fintype σ] [Fintype σ'] {n n' i j m : ℕ} [Legs σ n] [Legs σ' n']
  (c : Ctx ι) {S T E : σ → Mx ι} {x y b : Mx ι} {O P : Alg ι} {K d r r0 γ θ : ℝ} {B W : T1 ι} {ζ : ℂ}

/-- Rewrites with an inequality as often as possible. -/
macro "grws " "[" rs:Lean.Parser.Tactic.rwRule,* "]" l:(Lean.Parser.Tactic.location)? : tactic =>
  rs.getElems.foldlM (fun t r => `(tactic| ($t; repeat grw [$r] $[$l]?))) =<< `(tactic| skip)

/-- Compares polynomials in nonnegative atoms term by term. -/
macro "termwise" : tactic => `(tactic| (rw [← sub_nonneg]; (try norm_num only); ring_nf; positivity))

theorem lsum_left : lsum fro (fun s => x * S s) ≤ ‖x‖ * lsum fro S := Fn.l2_le_mul (by simp) (by simp) fun _ => Fn.fro_mul_le ..
theorem lsum_right : lsum fro (fun s => S s * x) ≤ ‖x‖ * lsum fro S :=
  Fn.l2_le_mul (by simp) (by simp) fun _ => (Fn.fro_mul_le' ..).trans_eq (mul_comm ..)
theorem cnorm_le : cnorm S ≤ lsum fro S := (Fn.norm_le_fro _).trans_eq (Fn.fro_stack S)

theorem cnorm_ten : cnorm (ten B W) ≤ cnorm B * cnorm W := le_of_sq_le_sq (by
  --> ⊢ cnorm ((ten B) W) ^ 2 ≤ (cnorm B * cnorm W) ^ 2
  have := norm_tf_le W W (∑ s, (B s)ᵀ * B s)
  --> this : ‖(tf W W) (∑ s, (B s)ᵀ * B s)‖ ≤ cnorm W * (‖∑ s, (B s)ᵀ * B s‖ * cnorm W)
  rw [← Fn.cnorm_sq, mul_left_comm, ← sq] at this
  --> this : ‖(tf W W) (∑ s, (B s)ᵀ * B s)‖ ≤ cnorm B ^ 2 * cnorm W ^ 2
  rw [Fn.cnorm_sq]; simpa [mul_pow, tf_apply, Fintype.sum_prod_type, ten_apply, mul_assoc] using this) (by positivity)

theorem sum_le_geom {V : Type} [SeminormedAddCommGroup V] {f : ℕ → V} (θ a b : ℝ) (h : ∀ x < i, ‖f x‖ ≤ θ ^ x * a + b)
    (h0 : 0 ≤ a := by positivity) (h1 : 0 ≤ θ ∧ θ < 1 := by norm_num) : ‖∑ x ∈ range i, f x‖ ≤ 1 / (1 - θ) * a + i * b := by
  grw [norm_sum_le_of_le _ fun x hx => h x (mem_range.1 hx), sum_add_distrib, ← sum_mul, range_eq_Ico, geom_sum_Ico_le_of_lt_one h1.1 h1.2]; /-> ⊢ θ ^ 0 / (1 - θ) * a + ∑ x ∈ Ico 0 i, b ≤ 1 / (1 - θ) * a + ↑i * b -/ simp

theorem tf_transpose : (tf S T x)ᵀ = tf T S xᵀ := by simp [tf_apply, transpose_sum, mul_assoc]

theorem ch_tf {J} (hS : S ∈ Cov J i) (hT : T ∈ Cov J j) (hx : x ∈ Ch J 0) : tf S T x ∈ Ch J (i - j) :=
  sum_mem fun s _ => ch_mul (ch_transpose (hS s)) (ch_mul hx (hT s) rfl) (by ring)

def TF (i : ℕ) (O P : Alg ι) (x : Mx ι) : Mx ι := ∑ w ∈ words i, (O 1 w)ᵀ * (x * P 1 w)

theorem TF_ins : TF (n + j) (ins S * O) (ins T * P) x = TF j O P (tf S T x) := by
  rw [TF, sum_words_add, sum_comm, tf_apply, ← Legs.sum]
  --> ⊢ ∑ y ∈ words j, ∑ x_1 ∈ words n, ((ins S * O) 1 (x_1 ++ y))ᵀ * (x * (ins T * P) 1 (x_1 ++ y)) = TF j O P (∑ u ∈ words n, (S (Legs.get u))ᵀ * (x * T (Legs.get u)))
  refine sum_congr rfl fun v _ => ?_
  --> v : Word;  x✝ : v ∈ words j
  --> ⊢ ∑ x_1 ∈ words n, ((ins S * O) 1 (x_1 ++ v))ᵀ * (x * (ins T * P) 1 (x_1 ++ v)) = (O 1 v)ᵀ * (… * P 1 v)
  rw [sum_mul, mul_sum]
  --> ⊢ … = ∑ i ∈ words n, (O 1 v)ᵀ * ((S (Legs.get i))ᵀ * (x * T (Legs.get i)) * P 1 v)
  exact sum_words_congr fun u hu => by simp [ins_apply, hu, Legs.spec (σ := σ) u hu, mul_assoc]

theorem TF_pow : TF (i + j) (ins B ^ i * O) (ins B ^ i * P) x = TF j O P ((tf B B ^ i) x) := by
  induction i generalizing j O P with
  --> ⊢ TF (0 + j) (ins B ^ 0 * O) (ins B ^ 0 * P) x = TF j O P ((tf B B ^ 0) x)
  | zero => simp
  --> h : ∀ {j : ℕ} {O P : Alg ι}, TF (i + j) (ins B ^ i * O) (ins B ^ i * P) x = TF j O P ((tf B B ^ i) x)
  --> ⊢ TF (i + 1 + j) (ins B ^ (i + 1) * O) (ins B ^ (i + 1) * P) x = TF j O P ((tf B B ^ (i + 1)) x)
  | succ i h => simp only [pow_succ (ins B), pow_succ' (tf B B), mul_assoc, add_assoc, h, TF_ins]; /-> ⊢ TF j O P ((tf B B) ((tf B B ^ i) x)) = TF j O P ((tf B B * tf B B ^ i) x) -/ rfl

namespace Ctx

def N : Seminorm ℝ (σ → Mx ι) := lsum (fro.comp (.mulRight ℝ c.C))
def bar (S : σ → Mx ι) (s : σ) : Mx ι := Legs.sg s • (c.C * (S (Legs.rev s))ᵀ * c.Ci)
def Decay (m : ℕ) (d : ℝ) : Prop := 0 ≤ d ∧ ∀ x, c.pr x c.l = 0 → ‖(tf c.A c.A ^ m) x‖ ≤ d * ‖x‖
def sm (ζ : ℂ) (i : ℕ) (b : Mx ι) : Mx ι →ₗ[ℝ] ℂ := ∑ x ∈ range i, (c.pr.flip ((tf c.A c.A ^ x) b)).smulRight (ζ ^ (x + 1))

/-- `F x` is about `pr x (ζ / (1 - ζ T) b)`. -/
structure Sums (ζ : ℂ) (b : Mx ι) (F : Mx ι →ₗ[ℝ] ℂ) : Prop where
  le : ∀ x, ‖F x‖ ≤ 1100 * fro (x * c.C) ∧ ‖F xᵀ‖ ≤ 1100 * fro (x * c.C)
  weak : ∀ {x}, (∀ y, |c.pr x y| ≤ 12e-9 * ‖y‖) → ‖F x‖ ≤ 0.0035
  step : ∀ x, ‖F x - ζ * (F (tf c.A c.A x) + c.pr x b)‖ ≤ 1e-20 * ‖x‖

structure Small (K θ r0 r : ℝ) : Prop where
  (pos : 0 ≤ K ∧ 0 ≤ θ ∧ 0 ≤ r0 ∧ 0 ≤ r) (θ1 : θ < 1) (ratio : r0 * 3 ≤ 1e12 * r) (decay : ∀ m, c.Decay m (K * (θ ^ 2) ^ m)) (le : c.N c.R ≤ r0)
  (left : lsum fro (fun s => c.l * (c.R s * c.C)) ≤ r) (right : lsum fro (fun s => c.R s * c.C * c.l) ≤ r)

theorem N_apply : c.N S = lsum fro fun s => S s * c.C := rfl
theorem pr_comm (x y) : c.pr x y = c.pr y x := trace_mul_comm ..
theorem abs_pr : |c.pr x y| ≤ fro (x * c.C) * fro (y * c.C) := Fn.abs_trace_le ..
theorem sm_apply : c.sm ζ i b x = ∑ y ∈ range i, ζ ^ (y + 1) * c.pr x ((tf c.A c.A ^ y) b) := by simp [sm, mul_comm]

theorem fro_tf [DecidableEq σ] : fro (tf S T x * c.C) ≤ cnorm S * (‖x‖ * c.N T) := by
  simp only [tf_apply, sum_mul, mul_assoc]; grw [Fn.fro_con_le, lsum_left]; /-> ⊢ cnorm S * (‖x‖ * (lsum fro) fun x => T x * c.C) ≤ cnorm S * (‖x‖ * c.N T) -/ rfl

end Ctx

attribute [local irreducible] Ctx.pr Ctx.sm

structure Hyp : Prop where
  (inv : c.C * c.Ci = 1) (symC : c.Cᵀ = c.C) (syml : c.lᵀ = c.l) (symA : c.bar c.A = c.A) (fix : tf c.A c.A c.l = c.l)
  (covA : c.A ∈ Cov c.J 0) (covX : c.X ∈ Cov c.J 0) (chC : c.C ∈ Ch c.J 0) (chCi : c.Ci ∈ Ch c.J 0)
  seed : ∃ x ∈ Ch c.J 0, c.pr x c.l = c.pr c.l c.l
  (n1 : 1.1 ≤ c.pr c.l c.l) (A_le : cnorm c.A ≤ 1.1) (l_le : ‖c.l‖ ≤ 1.1) (C_le : fro c.C ≤ 2) (L8 : 8 ≤ c.L) (L_le : (c.L : ℝ) ≤ 1e14)
  decay : ∀ m, c.Decay m (1000 * 0.98 ^ m)
  decayF : ∀ m {x}, c.pr x c.l = 0 → fro ((tf c.A c.A ^ m) x * c.C) ≤ 2 * 0.98 ^ m * fro (x * c.C)
  wrap : ∃ Z τ, 1 ≤ Z ∧ ‖c.Ci‖ ≤ Z ∧ τ ≤ 1e-30 ∧ Fintype.card ι ^ 2 * Z ^ 4 * τ ≤ 1e-30 ∧ ∀ m, c.L ≤ 2 * m + 8 → c.Decay m τ

namespace Hyp
variable {c} (h : Hyp c)
include h

theorem inv' : c.Ci * c.C = 1 := mul_eq_one_comm.1 h.inv
theorem cancel (e : x * c.C = y * c.C) : x = y := by simpa [mul_assoc, h.inv] using congr($e * c.Ci)
theorem n0 : 0 < c.pr c.l c.l := by linarith [h.n1]
theorem covR : c.R ∈ Cov c.J 0 := (sub_mem (add_mem (cov_hq c.e (cov_ten h.covA h.covA)) (cov_ten h.covX h.covA)) (cov_ten h.covA h.covX) :)
theorem bar_C (s) : c.bar S s * c.C = Legs.sg s • (S (Legs.rev s) * c.C)ᵀ := by simp [Ctx.bar, mul_assoc, h.inv', h.symC]
theorem bar_bar : c.bar (c.bar S) = S := funext fun _ => h.cancel (by simp [h.bar_C, smul_smul, Legs.mir])
theorem bar_ten : c.bar (ten B W) = ten (c.bar W) (c.bar B) := by
  ext1; /-> x✝ : Fin 3 × Fin 3  ⊢ c.bar ((ten B) W) x✝ = (ten (c.bar W)) (c.bar B) x✝ -/ simp [Ctx.bar, ten_apply, mul_assoc, ← mul_assoc c.Ci, h.inv', smul_smul, mul_comm]

theorem N_bar : c.N (c.bar S) = c.N S := congrArg Real.sqrt <| Fintype.sum_bijective Legs.rev (Function.Involutive.bijective (Legs.mir · |>.1)) _ _
  (by simp [h.bar_C, map_smul_eq_mul, Legs.mir, -transpose_mul])

theorem pr_transpose (x y) : c.pr xᵀ y = c.pr x yᵀ := by
  rw [c.pr_apply, c.pr_apply, ← trace_transpose, mul_assoc x, trace_mul_comm x]; /-> ⊢ (xᵀ * c.C * (y * c.C))ᵀ.trace = (c.C * (yᵀ * c.C) * x).trace -/ simp [h.symC, mul_assoc]

theorem pr_tf : c.pr (tf S T x) y = ∑ s, ((S s * c.C)ᵀ * (x * (T s * c.C) * y)).trace := by
  rw [c.pr_apply, trace_mul_cycle']; /-> ⊢ (c.C * ((tf S T) x * c.C * y)).trace = ∑ s, ((S s * c.C)ᵀ * (x * (T s * c.C) * y)).trace -/ simp [tf_apply, sum_mul, mul_sum, mul_assoc, h.symC]

theorem adj : c.pr (tf S T x) y = c.pr x (tf (c.bar T) (c.bar S) y) := by
  rw [c.pr_comm x, h.pr_tf, h.pr_tf, ← (Function.Involutive.bijective (Legs.mir · |>.1)).sum_comp]
  --> ⊢ ∑ i, ((S (Legs.rev i) * c.C)ᵀ * (x * (T (Legs.rev i) * c.C) * y)).trace = ∑ s, ((c.bar T s * c.C)ᵀ * (y * (c.bar S s * c.C) * x)).trace
  refine sum_congr rfl fun s _ => ?_
  --> s : σ;  x✝ : s ∈ univ  ⊢ ((S (Legs.rev s) * c.C)ᵀ * (x * (T (Legs.rev s) * c.C) * y)).trace = …
  rw [mul_assoc x, ← mul_assoc, trace_mul_comm]; /-> ⊢ (T (Legs.rev s) * c.C * y * ((S (Legs.rev s) * c.C)ᵀ * x)).trace = … -/ simp [h.bar_C, ← mul_assoc, Legs.mir]

theorem adj_pow : c.pr ((tf c.A c.A ^ m) x) y = c.pr x ((tf c.A c.A ^ m) y) := by
  induction m generalizing x with | zero => rfl | succ m e => nth_rw 1 [pow_succ]; /-> e : ∀ {x : Mx ι}, (c.pr ((tf c.A c.A ^ m) x)) y = (c.pr x) ((tf c.A c.A ^ m) y)  ⊢ (c.pr ((tf c.A c.A ^ m * tf c.A c.A) x)) y = (c.pr x) ((tf c.A c.A ^ (m + 1)) y) -/ simp [e, h.adj, h.symA, pow_succ']

theorem abs_tf' : |c.pr (tf S T x) y| ≤ (lsum fro fun s => S s * c.C * yᵀ) * lsum fro fun s => x * (T s * c.C) := by
  grw [h.pr_tf, abs_sum_le_sum_abs, lsum_apply, lsum_apply, ← Fn.sum_mul_le_l2]
  --> ⊢ ∑ i, |((S i * c.C)ᵀ * (x * (T i * c.C) * y)).trace| ≤ ∑ s, fro (S s * c.C * yᵀ) * fro (x * (T s * c.C))
  gcongr; grw [← Fn.fro_transpose, ← Fn.abs_trace_le, trace_mul_cycle']; /-> i : σ;  a✝ : i ∈ univ  ⊢ |(y * ((S i * c.C)ᵀ * (x * (T i * c.C)))).trace| ≤ |((S i * c.C * yᵀ)ᵀ * (x * (T i * c.C))).trace| -/ simp [mul_assoc]

theorem abs_tf : |c.pr (tf S T x) y| ≤ ‖y‖ * c.N S * (‖x‖ * c.N T) := by grw [h.abs_tf', lsum_right, lsum_left, Fn.opnorm_transpose]; /-> ⊢ (‖y‖ * (lsum fro) fun s => S s * c.C) * (‖x‖ * (lsum fro) fun s => T s * c.C) ≤ ‖y‖ * c.N S * (‖x‖ * c.N T) -/ rfl
theorem fro_le (x : Mx ι) : fro (x * c.C) ≤ ‖x‖ * 2 := by grw [Fn.fro_mul_le, h.C_le]
theorem N_le (S : σ → Mx ι) : c.N S ≤ cnorm S * 2 := by grw [c.N_apply, Fn.lsum_mul_le, h.C_le]

theorem limit (H : c.Decay m d) (x) : ‖(tf c.A c.A ^ m) x - (c.pr x c.l / c.pr c.l c.l) • c.l‖ ≤ d * (‖x‖ + |c.pr x c.l|) ∧
    ‖(tf c.A c.A ^ m) x‖ ≤ |c.pr x c.l| + d * (‖x‖ + |c.pr x c.l|) := by
  have e : ‖(c.pr x c.l / c.pr c.l c.l) • c.l‖ ≤ |c.pr x c.l| := by
    grw [norm_smul, norm_div, Real.norm_of_nonneg h.n0.le, ← h.n1, h.l_le]; /-> ⊢ ‖(c.pr x) c.l‖ / 1.1 * 1.1 ≤ |(c.pr x) c.l| -/ norm_num
  have := H.2 (x - (c.pr x c.l / c.pr c.l c.l) • c.l) (by simp [h.n0.ne'])
  --> this : ‖(tf c.A c.A ^ m) (x - ((c.pr x) c.l / (c.pr c.l) c.l) • c.l)‖ ≤ d * ‖x - ((c.pr x) c.l / (c.pr c.l) c.l) • c.l‖
  have d0 := H.1
  --> d0 : 0 ≤ d
  grw [norm_sub_le, e, map_sub, map_smul, Module.End.pow_apply _ _ c.l, Function.iterate_fixed h.fix] at this
  --> this : ‖(tf c.A c.A ^ m) x - ((c.pr x) c.l / (c.pr c.l) c.l) • c.l‖ ≤ d * (‖x‖ + |(c.pr x) c.l|)
  exact ⟨this, by grw [← this, ← e, ← norm_le_insert']⟩

theorem chl : c.l ∈ Ch c.J 0 := fun a b e => by
  --> ⊢ c.l a b = 0
  obtain ⟨x, hx, g⟩ := h.seed
  --> x : Mx ι;  hx : x ∈ Ch c.J 0;  g : (c.pr x) c.l = (c.pr c.l) c.l
  have := ((tendsto_pow_atTop_nhds_zero_of_lt_one (r := 0.98) (by norm_num) (by norm_num)).const_mul 1000).mul_const (‖x‖ + |c.pr x c.l|)
  --> this : Filter.Tendsto (fun x_1 => 1000 * 0.98 ^ x_1 * (‖x‖ + |(c.pr x) c.l|)) Filter.atTop (nhds (1000 * 0 * (‖x‖ + |(c.pr x) c.l|)))
  simpa using ge_of_tendsto' (b := |c.l a b|) this fun m => by
    --> m : ℕ  ⊢ |c.l a b| ≤ 1000 * 0.98 ^ m * (‖x‖ + |(c.pr x) c.l|)
    grw [← (h.limit (h.decay m) x).1, ← Fn.norm_entry_le _ a b]
    --> ⊢ |c.l a b| ≤ ‖((tf c.A c.A ^ m) x - ((c.pr x) c.l / (c.pr c.l) c.l) • c.l) a b‖
    suffices (tf c.A c.A ^ m) x ∈ Ch c.J 0 by simp [this a b e, g, h.n0.ne']
    induction m with
    --> ⊢ (tf c.A c.A ^ 0) x ∈ Ch c.J 0
    | zero => exact hx
    --> e : (tf c.A c.A ^ m) x ∈ Ch c.J 0  ⊢ (tf c.A c.A ^ (m + 1)) x ∈ Ch c.J 0
    | succ m e => rw [pow_succ']; /-> ⊢ (tf c.A c.A * tf c.A c.A ^ m) x ∈ Ch c.J 0 -/ exact ch_tf h.covA h.covA e

theorem pr_le : |c.pr x y| ≤ ‖x‖ * 2 * (‖y‖ * 2) := by grws [c.abs_pr, h.fro_le]
theorem pr_l (x) : |c.pr x c.l| ≤ 5 * ‖x‖ := by grw [h.pr_le, h.l_le]; /-> ⊢ ‖x‖ * 2 * (1.1 * 2) ≤ 5 * ‖x‖ -/ termwise

theorem inner_tv (O P) :
    ⟪c.tv O, c.tv P⟫_ℂ = ∑ a, ∑ b, cis (c.k * c.L * (c.J a - c.J b)) * (c.pr c.l c.l * TF c.L O P (single a b 1) a b : ℝ) := by
  rw [← Real.mul_self_sqrt h.n0.le, inner_eq_amp, sum_words_congr fun w e => by rw [c.amp_tv e, c.amp_tv e, map_sum, sum_mul_sum]]
  --> ⊢ ∑ w ∈ words c.L, ∑ i, ∑ j, (starRingEnd ℂ) (cis (c.k * (↑(Asm.dipole w) - ↑c.L * ↑(c.J i))) * ↑(c.scale * O 1 w i i)) * (cis (c.k * (↑(Asm.dipole w) - ↑c.L * ↑(c.J j))) * ↑(c.scale * P 1 w j j)) = ∑ a, ∑ b, … * ↑(√((c.pr c.l) c.l) * √((c.pr c.l) c.l) * TF c.L O P (single a b 1) a b)
  simp only [TF, Matrix.sum_apply, mul_sum, Complex.ofReal_sum, sum_comm (t := words _)]
  --> ⊢ … = ∑ y ∈ words c.L, ∑ x, ∑ x_1, cis (c.k * ↑c.L * (↑(c.J x) - ↑(c.J x_1))) * ↑(… * ((O 1 y)ᵀ * (single x x_1 1 * P 1 y)) x x_1)
  congr! 3
  --> x✝² : Word;  a✝² : x✝² ∈ words c.L;  x✝¹ : ι;  a✝¹ : x✝¹ ∈ univ;  x✝ : ι;  a✝ : x✝ ∈ univ
  --> ⊢ (starRingEnd ℂ) (cis (c.k * (↑(Asm.dipole x✝²) - ↑c.L * ↑(c.J x✝¹))) * ↑(c.scale * O 1 x✝² x✝¹ x✝¹)) * (cis (c.k * (↑(Asm.dipole x✝²) - ↑c.L * ↑(c.J x✝))) * ↑(c.scale * P 1 x✝² x✝ x✝)) = cis (c.k * ↑c.L * (↑(c.J x✝¹) - ↑(c.J x✝))) * ↑(… * ((O 1 x✝²)ᵀ * (single x✝¹ x✝ 1 * P 1 x✝²)) x✝¹ x✝)
  rw [map_mul, conj_cis, mul_mul_mul_comm, ← cis_add]
  --> ⊢ cis (-… + c.k * …) * ((starRingEnd ℂ) ↑(c.scale * O 1 x✝² x✝¹ x✝¹) * ↑(c.scale * P 1 x✝² x✝ x✝)) = …
  refine congrArg₂ (cis · * ·) (by ring) ?_
  --> ⊢ … * ↑(c.scale * P 1 x✝² x✝ x✝) = …
  simp [mul_apply, single_apply, ite_and, Ctx.scale]; /-> ⊢ ↑√((c.pr c.l) c.l) * ↑(O 1 x✝² x✝¹ x✝¹) * (↑√((c.pr c.l) c.l) * ↑(P 1 x✝² x✝ x✝)) = ↑√((c.pr c.l) c.l) * ↑√((c.pr c.l) c.l) * (↑(O 1 x✝² x✝¹ x✝¹) * ↑(P 1 x✝² x✝ x✝)) -/ ring

theorem pow_le : ‖(tf c.A c.A ^ i) x‖ ≤ 7000 * ‖x‖ := by
  grw [(h.limit (h.decay i) x).2, pow_le_one₀ (by norm_num) (by norm_num), h.pr_l]; /-> ⊢ 5 * ‖x‖ + 1000 * 1 * (‖x‖ + 5 * ‖x‖) ≤ 7000 * ‖x‖ -/ termwise

theorem entry_le (H : c.Decay m d) (x a b) : ‖c.pr c.l c.l * (tf c.A c.A ^ m) x a b - c.l a b * c.pr x c.l‖ ≤ 40 * d * ‖x‖ := by
  have d0 := H.1
  --> d0 : 0 ≤ d
  trans ‖c.pr c.l c.l * ((tf c.A c.A ^ m) x - (c.pr x c.l / c.pr c.l c.l) • c.l) a b‖
  --> ⊢ … ≤ ‖(c.pr c.l) c.l * ((tf c.A c.A ^ m) x - ((c.pr x) c.l / (c.pr c.l) c.l) • c.l) a b‖
  · exact (congrArg _ (by simp; field [h.n0.ne'])).le
  --> ⊢ ‖(c.pr c.l) c.l * ((tf c.A c.A ^ m) x - ((c.pr x) c.l / (c.pr c.l) c.l) • c.l) a b‖ ≤ 40 * d * ‖x‖
  grw [norm_mul, Fn.norm_entry_le, (h.limit H x).1, Real.norm_eq_abs, h.pr_l, h.pr_l, h.l_le]; /-> ⊢ 5 * 1.1 * (d * (‖x‖ + 5 * ‖x‖)) ≤ 40 * d * ‖x‖ -/ termwise

variable [DecidableEq σ] [DecidableEq σ']

theorem master (S T : σ → Mx ι) (U V : σ' → Mx ι) (hL : n + (i + (n' + m)) = c.L) (hm : c.L ≤ 2 * m + 8) :
    ‖⟪c.tv (ins S * (ins c.A ^ i * (ins U * ins c.A ^ m))), c.tv (ins T * (ins c.A ^ i * (ins V * ins c.A ^ m)))⟫_ℂ -
      c.pr (tf U V ((tf c.A c.A ^ i) (tf S T c.l))) c.l‖ ≤ 1e-24 * (c.N S * c.N T * (c.N U * c.N V)) := by
  obtain ⟨Z, τ, Z1, hZ, -, hτ, H⟩ := h.wrap
  --> Z τ : ℝ;  Z1 : 1 ≤ Z;  hZ : ‖c.Ci‖ ≤ Z;  hτ : ↑(Fintype.card ι) ^ 2 * Z ^ 4 * τ ≤ 1e-30
  --> H : ∀ (m : ℕ), c.L ≤ 2 * m + 8 → c.Decay m τ
  have τ0 := (H m hm).1
  --> τ0 : 0 ≤ τ
  have z {σ} [Fintype σ] (S : σ → Mx ι) : cnorm S ≤ Z * c.N S := by grw [cnorm_le, ← hZ, c.N_apply, ← lsum_right]; /-> ⊢ (lsum fro) S ≤ (lsum fro) fun s => S s * c.C * c.Ci -/ simp [mul_assoc, h.inv]
  let F := tf U V * tf c.A c.A ^ i * tf S T
  let φ (a b) := cis (c.k * c.L * (c.J a - c.J b))
  have e2 (f : Mx ι →ₗ[ℝ] ℝ) : f c.l = ∑ a, ∑ b, φ a b * (c.l a b * f (single a b 1) : ℝ) := by
    conv_lhs => rw [matrix_eq_sum_single c.l]
    --> ⊢ ↑(f (∑ i, ∑ j, single i j (c.l i j))) = ∑ a, ∑ b, φ a b * ↑(c.l a b * f (single a b 1))
    simp only [map_sum, Complex.ofReal_sum, ← smul_eq_mul (c.l _ _), ← map_smul]
    --> ⊢ ∑ x, ∑ i, ↑(f (single x i (c.l x i))) = ∑ x, ∑ x_1, φ x x_1 * ↑(f (c.l x x_1 • single x x_1 1))
    congr! 2 with a _ b
    --> a : ι;  a✝¹ : a ∈ univ;  b : ι;  a✝ : b ∈ univ
    --> ⊢ ↑(f (single a b (c.l a b))) = φ a b * ↑(f (c.l a b • single a b 1))
    by_cases e : c.J b = c.J a + 0
    --> e : c.J b = c.J a + 0
    exacts [by simp [φ, e], by simp [h.chl a b e]]
  have e3 (x) := (TF_pow (i := m) (j := 0) (B := c.A) (O := 1) (P := 1) (x := x)).trans (show _ = (tf c.A c.A ^ m) x by simp [TF])
  --> e3 : ∀ (x : Mx ι), TF (m + 0) (ins c.A ^ m * 1) (ins c.A ^ m * 1) x = (tf c.A c.A ^ m) x
  have e4 (a b) : ‖tf U V ((tf c.A c.A ^ i) (tf S T (single a b 1)))‖ ≤ 7000 * Z ^ 4 * (c.N S * c.N T * (c.N U * c.N V)) := by
    grw [norm_tf_le, h.pow_le, norm_tf_le, Fn.norm_single_le, z S, z T, z U, z V]; /-> ⊢ Z * c.N U * (7000 * (Z * c.N S * (1 * (Z * c.N T))) * (Z * c.N V)) ≤ … -/ termwise
  replace e4 (a b) := norm_mul_le_of_le (a₁ := φ a b) (norm_cis _).le <| (Complex.norm_real _).trans_le <|
    (h.entry_le (H m hm) _ a b).trans (mul_le_mul_of_nonneg_left (e4 a b) (by positivity))
  --> e4 : ∀ (a b : ι), ‖φ a b * ↑((c.pr c.l) c.l * (tf c.A c.A ^ m) ((tf U V) …) a b - c.l a b * (c.pr ((tf U V) ((tf c.A c.A ^ i) ((tf S T) (single a b 1))))) c.l)‖ ≤ 1 * (40 * τ * (7000 * Z ^ 4 * (c.N S * c.N T * (c.N U * c.N V))))
  refine le_trans (le_of_eq (congrArg _ ?_)) ((norm_sum_le_of_le univ fun a _ => norm_sum_le_of_le univ fun b _ => e4 a b).trans ?_)
  --> ⊢ … = ∑ b, ∑ b_1, φ b b_1 * ↑((c.pr c.l) c.l * (tf c.A c.A ^ m) ((tf U V) ((tf c.A c.A ^ i) ((tf S T) (single b b_1 1)))) b b_1 - c.l b b_1 * (c.pr ((tf U V) ((tf c.A c.A ^ i) ((tf S T) (single b b_1 1))))) c.l)
  · refine congr($(h.inner_tv ..) - $(e2 (c.pr.flip c.l ∘ₗ F))).trans ?_
    --> ⊢ ∑ a, ∑ b, cis (c.k * ↑c.L * (↑(c.J a) - ↑(c.J b))) * ↑((c.pr c.l) c.l * TF c.L … … (single a b 1) a b) - ∑ a, ∑ b, φ a b * ↑(c.l a b * (c.pr.flip c.l ∘ₗ F) (single a b 1)) = …
    simp only [mul_one, add_zero] at e3
    --> e3 : ∀ (x : Mx ι), TF m (ins c.A ^ m) (ins c.A ^ m) x = (tf c.A c.A ^ m) x
    simp only [← sum_sub_distrib, ← mul_sub, ← Complex.ofReal_sub, φ]; simp only [← hL, TF_ins, TF_pow, e3]; rfl
  --> ⊢ ∑ b, ∑ b, 1 * (40 * τ * (7000 * Z ^ 4 * (c.N S * c.N T * (c.N U * c.N V)))) ≤ …
  · grw [show (1e-24 : ℝ) = 1e6 * 1e-30 by norm_num, ← hτ]; simp; /-> ⊢ ↑(Fintype.card ι) * (↑(Fintype.card ι) * …) ≤ 1e6 * (↑(Fintype.card ι) ^ 2 * Z ^ 4 * τ) * (c.N S * c.N T * (c.N U * c.N V)) -/ termwise

theorem same (S T : σ → Mx ι) : ‖⟪c.loc S, c.loc T⟫_ℂ - c.pr (tf S T c.l) c.l‖ ≤ 1e-22 * (c.N S * c.N T) := by
  obtain ⟨m, e, hm⟩ : ∃ m, m + 1 + n = c.L ∧ c.L ≤ 2 * m + 8 := ⟨c.L - n - 1, by have := h.L8; have := Legs.le σ; /-> this✝ : 8 ≤ c.L;  this : n ≤ 2  ⊢ c.L - n - 1 + 1 + n = c.L ∧ c.L ≤ 2 * (c.L - n - 1) + 8 -/ omega⟩
  have := h.master (i := 0) S T c.A c.A (by omega) hm
  --> this : ‖⟪c.tv (ins S * (ins c.A ^ 0 * (ins c.A * ins c.A ^ m))), c.tv (ins T * (ins c.A ^ 0 * (ins c.A * ins c.A ^ m)))⟫_ℂ - ↑((c.pr ((tf c.A c.A) ((tf c.A c.A ^ 0) ((tf S T) c.l)))) c.l)‖ ≤ 1e-24 * (c.N S * c.N T * (c.N c.A * c.N c.A))
  rw [h.adj, h.symA, h.fix] at this
  --> this : ‖… - ↑((c.pr ((tf c.A c.A ^ 0) ((tf S T) c.l))) c.l)‖ ≤ …
  grws [h.N_le c.A, h.A_le] at this
  --> this : … ≤ 1e-24 * (c.N S * c.N T * (1.1 * 2 * (1.1 * 2)))
  rw [c.loc_apply e, c.loc_apply e, pow_succ']
  --> ⊢ ‖⟪c.tv (ins S * (ins c.A * ins c.A ^ m)), c.tv (ins T * (ins c.A * ins c.A ^ m))⟫_ℂ - ↑((c.pr ((tf S T) c.l)) c.l)‖ ≤ 1e-22 * (c.N S * c.N T)
  exact this.trans (by termwise)

theorem norm_loc (S : σ → Mx ι) : |‖c.loc S‖ ^ 2 - c.pr (tf S S c.l) c.l| ≤ 1e-22 * (c.N S * c.N S) := by
  have := h.same S S
  --> this : ‖⟪c.loc S, c.loc S⟫_ℂ - ↑((c.pr ((tf S S) c.l)) c.l)‖ ≤ 1e-22 * (c.N S * c.N S)
  rwa [inner_self_eq, ← Complex.ofReal_sub, Complex.norm_real] at this

theorem loc_le (S : σ → Mx ι) : ‖c.loc S‖ ≤ 1.2 * c.N S := le_of_sq_le_sq (by
  --> ⊢ ‖c.loc S‖ ^ 2 ≤ (1.2 * c.N S) ^ 2
  grw [sub_le_iff_le_add.1 (le_of_abs_le (h.norm_loc S)), le_of_abs_le h.abs_tf, h.l_le, h.l_le]; linarith [sq_nonneg (c.N S)]) (by positivity)

theorem vacuum (hr : 1.2 * c.L * c.N c.R ≤ r) : ∃ x, Trial (hb c.k) c.L c.L (c.L * c.e) r x := by
  obtain ⟨m, e⟩ : ∃ m, m + 2 = c.L := ⟨c.L - 2, by have := h.L8; /-> this : 8 ≤ c.L  ⊢ c.L - 2 + 2 = c.L -/ omega⟩
  have e1 : c.loc c.A = c.tv (ins c.A ^ c.L) := by rw [c.loc_apply (n := 1) e, ← pow_succ', show m + 1 + 1 = _ from e]
  have h1 := (abs_le.1 (h.norm_loc c.A)).1
  --> h1 : -(1e-22 * (c.N c.A * c.N c.A)) ≤ ‖c.loc c.A‖ ^ 2 - (c.pr ((tf c.A c.A) c.l)) c.l
  grws [h.fix, ← h.n1, h.N_le, h.A_le] at h1
  --> h1 : -(1e-22 * (1.1 * 2 * (1.1 * 2))) ≤ ‖c.loc c.A‖ ^ 2 - 1.1
  have h2 : avg c.L ⊳ c.loc c.A = ∑ _ ∈ range c.L, c.loc c.A := (sum_act ..).trans <| sum_congr rfl fun y hy => by
    --> y : ℕ;  hy : y ∈ range c.L  ⊢ shift c.L ^ y ⊳ c.loc c.A = c.loc c.A
    simpa [e1, ← pow_add, mem_range_le hy] using c.rot ((hom_ins h.covA).pow y) ((hom_ins h.covA).pow (c.L - y)) (Nat.add_sub_of_le (mem_range_le hy))
  --> h2 : avg c.L ⊳ c.loc c.A = ∑ x ∈ range c.L, c.loc c.A
  replace h2 : c.L ≤ ‖c.Φ c.A‖ := by
    grw [c.Φ_eq, h2, sum_const, RCLike.norm_nsmul ℂ, ← le_of_sq_le_sq (a := 1) (by linarith) (norm_nonneg (c.loc _))]; /-> ⊢ ↑c.L ≤ #(range c.L) • 1 -/ simp
  refine ⟨_, trial_of_sec (c.Φ_mem h.covA e h.covA) (fun z => by simp [z] at h2; omega) ?_⟩
  --> ⊢ ‖ham (hb c.k) c.L ⊳ c.Φ c.A - ↑(↑c.L * c.e) • c.Φ c.A‖ ≤ r * ‖c.Φ c.A‖
  have := congr(‖$(c.H_vac h.covA h.covX e)‖).le
  --> this : ‖c.H ⊳ c.sv (ins c.A ^ c.L)‖ ≤ ‖c.L • c.Φ c.R‖
  grw [RCLike.norm_nsmul ℂ, c.Φ_eq, norm_avg, h.loc_le, c.sv_apply, ← e1, ← c.Φ_eq] at this
  --> this : ‖c.H ⊳ c.Φ c.A‖ ≤ c.L • (↑c.L * (1.2 * c.N c.R))
  grw [← hr, ← h2]
  --> ⊢ ‖ham (hb c.k) c.L ⊳ c.Φ c.A - ↑(↑c.L * c.e) • c.Φ c.A‖ ≤ 1.2 * ↑c.L * c.N c.R * ↑c.L
  simp [Ctx.H, sub_act] at this ⊢; /-> this : ‖ham (hb c.k) c.L ⊳ c.Φ c.A - (↑c.L * ↑c.e) • c.Φ c.A‖ ≤ ↑c.L * (↑c.L * (1.2 * c.N c.R))  ⊢ ‖ham (hb c.k) c.L ⊳ c.Φ c.A - (↑c.L * ↑c.e) • c.Φ c.A‖ ≤ 1.2 * ↑c.L * c.N c.R * ↑c.L -/ linarith

theorem far (e : ins E = ins c.A ^ n) (sym : c.bar E = E) (hE : cnorm E ≤ 2) (hS : S ∈ Cov c.J 1) (T) (hi : 2 * i ≤ c.L) :
    ‖⟪(shift c.L ^ (i + n)) ⊳ c.loc S, c.loc T⟫_ℂ - conj c.z ^ (i + n) * c.pr ((tf c.A c.A ^ i) (tf E T c.l)) (tf E (c.bar S) c.l)‖ ≤
      1e-22 * (c.N S * c.N T) := by
  obtain ⟨m, hL, hm⟩ : ∃ m, m + (i + n) + n = c.L ∧ c.L ≤ 2 * m + 8 := ⟨c.L - 2 * n - i, by have := h.L8; have := Legs.le σ; /-> this✝ : 8 ≤ c.L;  this : n ≤ 2  ⊢ c.L - 2 * n - i + (i + n) + n = c.L ∧ c.L ≤ 2 * (c.L - 2 * n - i) + 8 -/ omega⟩
  have := h.master (i := i) E T S E (by omega) hm
  --> this : ‖⟪c.tv (ins E * (ins c.A ^ i * (ins S * ins c.A ^ m))), c.tv (ins T * (ins c.A ^ i * (ins E * ins c.A ^ m)))⟫_ℂ - ↑((c.pr ((tf S E) ((tf c.A c.A ^ i) ((tf E T) c.l)))) c.l)‖ ≤ 1e-24 * (c.N E * c.N T * (c.N S * c.N E))
  grw [h.N_le E, h.N_le E, hE, hE, h.adj, sym] at this
  --> this : ‖… - ↑((c.pr ((tf c.A c.A ^ i) ((tf E T) c.l))) ((tf E (c.bar S)) c.l))‖ ≤ 1e-24 * (2 * 2 * c.N T * (c.N S * (2 * 2)))
  rw [c.loc_apply hL, pow_add (ins _), ← mul_assoc, c.rot ((hom_ins h.covA).pow _) ((hom_ins hS).mul ((hom_ins h.covA).pow m) :) (by omega),
    c.loc_apply (m := i + (n + m)) (by omega), inner_smul_left, add_zero, mul_one, map_pow, ← mul_sub, norm_mul, add_comm i n]
  --> ⊢ ‖(starRingEnd ℂ) c.z ^ (n + i)‖ * ‖⟪c.tv (ins c.A ^ (n + i) * (ins S * ins c.A ^ m)), c.tv (ins T * ins c.A ^ (i + (n + m)))⟫_ℂ - …‖ ≤ 1e-22 * (c.N S * c.N T)
  refine le_trans ?_ (this.trans (by termwise))
  --> ⊢ … ≤ ‖⟪c.tv (ins E * (ins c.A ^ i * (ins S * ins c.A ^ m))), c.tv (ins T * (ins c.A ^ i * (ins E * ins c.A ^ m)))⟫_ℂ - ↑((c.pr ((tf c.A c.A ^ i) ((tf E T) c.l))) ((tf E (c.bar S)) c.l))‖
  simp [Ctx.z, e, pow_add, mul_assoc]

theorem perp (hS : S ∈ Cov c.J i) (hT : T ∈ Cov c.J j) (e : i ≠ j := by simp) : c.pr (tf S T c.l) c.l = 0 :=
  (c.pr_apply ..).trans <| sum_eq_zero fun a _ => ch_mul (ch_mul (ch_tf hS hT h.chl) h.chC rfl) (ch_mul h.chl h.chC rfl) rfl a a (by omega)

theorem Φ_le {Q : T2 ι} (hQ : Q ∈ Cov c.J 1) : ‖c.Φ Q‖ ≤ 20 * √c.L * c.N Q := by
  have a : cnorm (ten c.A c.A) ≤ 1.21 := by grw [cnorm_ten, h.A_le, h.A_le]; /-> ⊢ 1.1 * 1.1 ≤ 1.21 -/ norm_num
  have (i) (hi : 2 * i ≤ c.L) : ‖∑ x ∈ range i, ⟪(shift c.L ^ (x + 1)) ⊳ c.loc Q, c.loc Q⟫_ℂ‖ ≤ 190 * c.N Q ^ 2 := by
    grw [sum_le_geom 0.98 (3.7 * c.N Q ^ 2) (1e-22 * (c.N Q * c.N Q)), show i ≤ c.L by omega, h.L_le]
    --> ⊢ 1 / (1 - 0.98) * (3.7 * c.N Q ^ 2) + 1e14 * (1e-22 * (c.N Q * c.N Q)) ≤ 190 * c.N Q ^ 2
    · linarith [sq_nonneg (c.N Q)]
    --> ⊢ ∀ x < i, ‖⟪shift c.L ^ (x + 1) ⊳ c.loc Q, c.loc Q⟫_ℂ‖ ≤ 0.98 ^ x * (3.7 * c.N Q ^ 2) + 1e-22 * (c.N Q * c.N Q)
    rintro (_ | x) hx
    --> hx : 0 < i
    --> ⊢ ‖⟪shift c.L ^ (0 + 1) ⊳ c.loc Q, c.loc Q⟫_ℂ‖ ≤ 0.98 ^ 0 * (3.7 * c.N Q ^ 2) + 1e-22 * (c.N Q * c.N Q)
    · grw [norm_inner_le_norm, norm_act_of_isometry (shift_pow_isometry ..), h.loc_le, h.loc_le]; /-> ⊢ 1.2 * c.N Q * (1.2 * c.N Q) ≤ 0.98 ^ 0 * (3.7 * c.N Q ^ 2) + 1e-22 * (c.N Q * c.N Q) -/ linarith [sq_nonneg (c.N Q)]
    --> x : ℕ;  hx : x + 1 < i
    --> ⊢ ‖⟪shift c.L ^ (x + 1 + 1) ⊳ c.loc Q, c.loc Q⟫_ℂ‖ ≤ 0.98 ^ (x + 1) * (3.7 * c.N Q ^ 2) + 1e-22 * (c.N Q * c.N Q)
    refine (norm_le_insert' ..).trans (add_le_add ?_ (h.far (i := x) (ins_ten ..) (by rw [h.bar_ten, h.symA]) (by linarith) hQ Q (by omega)))
    --> ⊢ ‖(starRingEnd ℂ) c.z ^ (x + 2) * ↑((c.pr ((tf c.A c.A ^ x) ((tf ((ten c.A) c.A) Q) c.l))) ((tf ((ten c.A) c.A) (c.bar Q)) c.l))‖ ≤ 0.98 ^ (x + 1) * (3.7 * c.N Q ^ 2)
    grw [norm_mul, Complex.norm_real, Real.norm_eq_abs, c.abs_pr, h.decayF _ (h.perp (cov_ten h.covA h.covA) hQ), c.fro_tf, c.fro_tf, a, a, h.l_le, h.l_le]
    --> ⊢ ‖(starRingEnd ℂ) c.z ^ (x + 2)‖ * (2 * 0.98 ^ x * (1.21 * (1.1 * c.N Q)) * (1.21 * (1.1 * c.N (c.bar Q)))) ≤ 0.98 ^ (x + 1) * (3.7 * c.N Q ^ 2)
    simp [Ctx.z, h.N_bar]; /-> ⊢ 2 * 0.98 ^ x * (1.21 * (1.1 * c.N Q)) * (1.21 * (1.1 * c.N Q)) ≤ 0.98 ^ (x + 1) * (3.7 * c.N Q ^ 2) -/ termwise
  refine le_of_sq_le_sq ?_ (by positivity)
  --> ⊢ ‖c.Φ Q‖ ^ 2 ≤ (20 * √↑c.L * c.N Q) ^ 2
  have L8 := h.L8
  --> L8 : 8 ≤ c.L
  grw [@norm_sq_eq_re_inner ℂ, RCLike.re_le_norm, c.Φ_eq, inner_avg, norm_mul, inner_avg_split (i := c.L / 2) (j := (c.L - 1) / 2) (by omega),
    norm_add₃_le, Complex.norm_conj, this _ (by omega), this _ (by omega), norm_inner_le_norm, h.loc_le, h.loc_le]
  --> ⊢ ‖↑c.L‖ * (1.2 * c.N Q * (1.2 * c.N Q) + 190 * c.N Q ^ 2 + 190 * c.N Q ^ 2) ≤ (20 * √↑c.L * c.N Q) ^ 2
  simp [mul_pow]; /-> ⊢ ↑c.L * (1.2 * c.N Q * (1.2 * c.N Q) + 190 * c.N Q ^ 2 + 190 * c.N Q ^ 2) ≤ 20 ^ 2 * ↑c.L * c.N Q ^ 2 -/ termwise

/-- A version of `Φ` that ignores other charges. -/
theorem exists_mask : ∃ f : T2 ι →ₗ[ℝ] Vec c.L, (∀ Q, ‖f Q‖ ≤ 20 * √c.L * c.N Q) ∧ ∀ Q ∈ Cov c.J 1, f Q = c.Φ Q := by
  let M (s : Fin 3 × Fin 3) : Mx ι := .of fun a b => if c.J b = c.J a + (Legs.q s - 1) then 1 else 0
  obtain ⟨g, e⟩ : ∃ g : Module.End ℝ (T2 ι), ∀ Q s, g Q s = M s ⊙ (Q s * c.C) * c.Ci :=
    ⟨⟨⟨fun Q s => M s ⊙ (Q s * c.C) * c.Ci, fun _ _ => funext (by simp [add_mul, hadamard_add])⟩, fun _ _ => funext (by simp)⟩, fun _ _ => rfl⟩
  refine ⟨c.Φ ∘ₗ g, fun Q => ?_, fun Q hQ => ?_⟩ <;> rw [LinearMap.comp_apply]
  --> Q : T2 ι  ⊢ ‖c.Φ (g Q)‖ ≤ 20 * √↑c.L * c.N Q
  · grw [h.Φ_le fun s => e Q s ▸ ch_mul (fun a b e => mul_eq_zero_of_left (if_neg e) _) h.chCi (add_zero _)]
    --> ⊢ 20 * √↑c.L * c.N (g Q) ≤ 20 * √↑c.L * c.N Q
    gcongr
    --> ⊢ c.N (g Q) ≤ c.N Q
    refine Fn.l2_mono (by simp) fun s => le_of_sq_le_sq ?_ (by simp)
    --> s : Fin 3 × Fin 3
    --> ⊢ (fro.comp (LinearMap.mulRight ℝ c.C)) (g Q s) ^ 2 ≤ (fro.comp (LinearMap.mulRight ℝ c.C)) (Q s) ^ 2
    simp [e, mul_assoc, h.inv', Fn.fro_sq, M]; gcongr; /-> x✝ : ι;  a✝¹ : x✝ ∈ univ;  x : ι;  a✝ : x ∈ univ  ⊢ (if c.J x = c.J x✝ + (↑↑s.1 + ↑↑s.2 - 2 - 1) then (Q s * c.C) x✝ x ^ 2 else 0) ≤ (Q s * c.C) x✝ x ^ 2 -/ split <;> simp [sq_nonneg]
  --> Q : Fin 3 × Fin 3 → Mx ι;  hQ : Q ∈ Cov c.J 1  ⊢ c.Φ (g Q) = c.Φ Q
  · refine congrArg _ (funext fun s => h.cancel (ext fun a b => ?_))
    --> s : Fin 3 × Fin 3;  a b : ι  ⊢ (g Q s * c.C) a b = (Q s * c.C) a b
    simpa [e, mul_assoc, h.inv', M] using fun e => (ch_mul (hQ s) h.chC (add_zero _) a b e).symm

theorem two_le (S : σ → Mx ι) (U : σ' → Mx ι) (hL : n + (i + (n' + m)) = c.L) (hm : i ≤ m) (hr : c.N S * c.N U ≤ 1e12 * r) (r0 : 0 ≤ r) (γ0 : 0 ≤ γ)
    (H : c.pr (tf U U ((tf c.A c.A ^ i) (tf S S c.l))) c.l ≤ 11 * r ^ 2 + γ ^ 2) :
    ‖c.sv (ins S * ins c.A ^ i * (ins U * ins c.A ^ m))‖ ≤ c.L * (3.5 * r + γ) := by
  have := h.master S S U U hL (by have := Legs.le σ; have := Legs.le σ'; /-> this✝ : n ≤ 2;  this : n' ≤ 2  ⊢ c.L ≤ 2 * m + 8 -/ omega)
  --> this : ‖⟪c.tv (ins S * (ins c.A ^ i * (ins U * ins c.A ^ m))), c.tv (ins S * (ins c.A ^ i * (ins U * ins c.A ^ m)))⟫_ℂ - ↑((c.pr ((tf U U) ((tf c.A c.A ^ i) ((tf S S) c.l)))) c.l)‖ ≤ 1e-24 * (c.N S * c.N S * (c.N U * c.N U))
  grw [inner_self_eq, ← Complex.ofReal_sub, Complex.norm_real, ← Real.le_norm_self, H, mul_mul_mul_comm, hr, hr] at this
  --> this : ‖…‖ ^ 2 - (11 * r ^ 2 + γ ^ 2) ≤ 1e-24 * (1e12 * r * (1e12 * r))
  rw [mul_assoc, c.sv_apply]
  --> ⊢ ‖avg c.L ⊳ c.tv (ins S * (ins c.A ^ i * (ins U * ins c.A ^ m)))‖ ≤ ↑c.L * (3.5 * r + γ)
  refine (norm_avg _).trans (mul_le_mul_of_nonneg_left (le_of_sq_le_sq ((sub_le_iff_le_add.1 this).trans ?_) (by positivity)) (by simp))
  --> ⊢ 1e-24 * (1e12 * r * (1e12 * r)) + (11 * r ^ 2 + γ ^ 2) ≤ (3.5 * r + γ) ^ 2
  termwise

theorem pow_tf (s : c.Small K θ r0 r) (hN : c.N B ≤ 3) (hb : cnorm B ≤ d) (hγ : r0 * r * K * (1.1 * d ^ 2 + 11) ≤ γ ^ 2) (f : Mx ι →ₗ[ℝ] ℝ)
    (hf : ∀ x, |f x| ≤ r0 * r * ‖x‖) (e : f c.l = c.pr (tf c.R c.R c.l) c.l) : f ((tf c.A c.A ^ i) (tf B B c.l)) ≤ 11 * r ^ 2 + (θ ^ i * γ) ^ 2 := by
  obtain ⟨n0, K0, θ0, _, _⟩ := And.intro h.n0 s.pos
  --> n0 : 0 < (c.pr c.l) c.l;  K0 : 0 ≤ K;  θ0 : 0 ≤ θ;  left✝ : 0 ≤ r0;  right✝ : 0 ≤ r
  have d0 : 0 ≤ d := hb.trans' (by simp)
  have h1 : |c.pr (tf B B c.l) c.l| ≤ 11 := by grws [h.abs_tf, hN, h.l_le]; /-> ⊢ 1.1 * 3 * (1.1 * 3) ≤ 11 -/ norm_num
  have h2 := (h.limit (s.decay i) (tf B B c.l)).1
  --> h2 : ‖(tf c.A c.A ^ i) ((tf B B) c.l) - ((c.pr ((tf B B) c.l)) c.l / (c.pr c.l) c.l) • c.l‖ ≤ K * (θ ^ 2) ^ i * (‖(tf B B) c.l‖ + |(c.pr ((tf B B) c.l)) c.l|)
  grw [h1, norm_tf_le, hb, hb, h.l_le] at h2
  --> h2 : … ≤ K * (θ ^ 2) ^ i * (d * (1.1 * d) + 11)
  replace h2 := (le_of_abs_le (hf _)).trans (mul_le_mul_of_nonneg_left h2 (by positivity))
  --> h2 : f ((tf c.A c.A ^ i) ((tf B B) c.l) - …) ≤ r0 * r * (K * (θ ^ 2) ^ i * (d * (1.1 * d) + 11))
  grw [map_sub, map_smul, smul_eq_mul, le_abs_self (_ * f _), abs_mul, abs_div, h1, ← le_abs_self (c.pr c.l _), ← h.n1, e, h.abs_tf', h.syml,
    s.left, s.right] at h2
  --> h2 : f ((tf c.A c.A ^ i) ((tf B B) c.l)) - 11 / 1.1 * (r * r) ≤ r0 * r * (K * (θ ^ 2) ^ i * (d * (1.1 * d) + 11))
  linear_combination h2 + (θ ^ i) ^ 2 * hγ + sq_nonneg r

/-- The terms of `H Φ` with two insertions. -/
theorem H_le (s : c.Small K θ r0 r) (hB : B ∈ Cov c.J 1) (hN : c.N B ≤ 3) (hb : cnorm B ≤ d ∧ cnorm (c.bar B) ≤ d)
    (hγ : r0 * r * K * (1.1 * d ^ 2 + 11) ≤ γ ^ 2) (γ0 : 0 ≤ γ) :
    ‖c.H ⊳ c.Φ B - c.Φ (hq c.e (ten B c.A) - ten B c.X) - c.z • c.Φ (hq c.e (ten c.A B) + ten c.X B)‖ ≤
      c.L * (3.5 * r * c.L + 2 * (1 / (1 - θ) * γ)) := by
  obtain ⟨m, e⟩ : ∃ m, m + 2 = c.L := ⟨c.L - 2, by have := h.L8; omega⟩
  obtain ⟨-, θ0, _, r1⟩ := s.pos
  --> θ0 : 0 ≤ θ;  left✝ : 0 ≤ r0;  r1 : 0 ≤ r
  have hr : c.N c.R * c.N B ≤ 1e12 * r := by grw [hN, s.le, s.ratio]
  rw [c.H_mag h.covA h.covX e hB]
  --> ⊢ ‖∑ y ∈ range m, c.z ^ (y + 2) • c.sv (ins c.R * ins c.A ^ y * (ins B * ins c.A ^ (m - 1 - y)))‖ ≤ …
  refine (norm_sum_le_of_le (n := fun y => c.L * (3.5 * r + θ ^ y * γ + θ ^ (m - 1 - y) * γ)) _ fun y hy => ?_).trans ?_
  swap
  --> ⊢ ∑ b ∈ range m, ↑c.L * (3.5 * r + θ ^ b * γ + θ ^ (m - 1 - b) * γ) ≤ …
  · have := sum_le_geom (f := (θ ^ · * γ)) (i := m) θ γ 0 (by simp [abs_of_nonneg, θ0, γ0]) γ0 ⟨θ0, s.θ1⟩
    --> this : ‖∑ x ∈ range m, θ ^ x * γ‖ ≤ 1 / (1 - θ) * γ + ↑m * 0
    grw [← Real.le_norm_self] at this
    --> this : ∑ x ∈ range m, θ ^ x * γ ≤ 1 / (1 - θ) * γ + ↑m * 0
    grw [← mul_sum, sum_add_distrib, sum_add_distrib, sum_range_reflect (θ ^ · * γ), this]
    --> ⊢ ↑c.L * (∑ x ∈ range m, 3.5 * r + (1 / (1 - θ) * γ + ↑m * 0) + (1 / (1 - θ) * γ + ↑m * 0)) ≤ …
    simp only [sum_const, card_range, nsmul_eq_mul, ← e, Nat.cast_add]; /-> ⊢ (↑m + ↑2) * (↑m * (3.5 * r) + (1 / (1 - θ) * γ + ↑m * 0) + (1 / (1 - θ) * γ + ↑m * 0)) ≤ (↑m + ↑2) * (3.5 * r * (↑m + ↑2) + 2 * (1 / (1 - θ) * γ)) -/ termwise
  --> y : ℕ;  hy : y ∈ range m  ⊢ ‖…‖ ≤ ↑c.L * (3.5 * r + θ ^ y * γ + θ ^ (m - 1 - y) * γ)
  rw [mem_range] at hy
  --> hy : y < m
  rw [norm_smul, norm_pow, Ctx.z, norm_cis, one_pow, one_mul]
  --> ⊢ ‖c.sv (ins c.R * ins c.A ^ y * (ins B * ins c.A ^ (m - 1 - y)))‖ ≤ ↑c.L * (3.5 * r + θ ^ y * γ + θ ^ (m - 1 - y) * γ)
  obtain l | l := le_total y (m - 1 - y)
  --> l : y ≤ m - 1 - y
  · refine (h.two_le (γ := θ ^ y * γ) _ _ (by omega) l hr r1 (by positivity) ?_).trans (by termwise)
    --> ⊢ (c.pr ((tf B B) ((tf c.A c.A ^ y) ((tf c.R c.R) c.l)))) c.l ≤ 11 * r ^ 2 + (θ ^ y * γ) ^ 2
    rw [h.adj, h.adj_pow]
    --> ⊢ (c.pr ((tf c.R c.R) c.l)) ((tf c.A c.A ^ y) ((tf (c.bar B) (c.bar B)) c.l)) ≤ 11 * r ^ 2 + (θ ^ y * γ) ^ 2
    exact h.pow_tf s (h.N_bar.trans_le hN) hb.2 hγ _ (fun x => by grw [h.abs_tf', s.left, lsum_right, ← c.N_apply, s.le, Fn.opnorm_transpose, mul_rotate]) rfl
  --> l : m - 1 - y ≤ y
  rw [c.sv_rot' ((hom_ins h.covR).mul ((hom_ins h.covA).pow _) :) ((hom_ins hB).mul ((hom_ins h.covA).pow _) :) (by omega)]
  --> ⊢ ‖c.sv (ins B * ins c.A ^ (m - 1 - y) * (ins c.R * ins c.A ^ y))‖ ≤ …
  refine (h.two_le (γ := θ ^ (m - 1 - y) * γ) _ _ (by omega) l (by rwa [mul_comm]) r1 (by positivity) ?_).trans (by termwise)
  --> ⊢ (c.pr ((tf c.R c.R) ((tf c.A c.A ^ (m - 1 - y)) ((tf B B) c.l)))) c.l ≤ 11 * r ^ 2 + (θ ^ (m - 1 - y) * γ) ^ 2
  rw [← c.pr.flip_apply, ← LinearMap.comp_apply]
  --> ⊢ ((LinearMap.BilinForm.flipHom c.pr) c.l ∘ₗ tf c.R c.R) … ≤ …
  refine h.pow_tf s hN hb.1 hγ (c.pr.flip c.l ∘ₗ tf c.R c.R) (fun x => ?_) (by simp)
  --> x : Mx ι  ⊢ |(c.pr.flip c.l ∘ₗ tf c.R c.R) x| ≤ r0 * r * ‖x‖
  grw [LinearMap.comp_apply, c.pr.flip_apply, h.abs_tf', h.syml, s.right, lsum_left, ← c.N_apply, s.le]; /-> ⊢ r * (‖x‖ * r0) ≤ r0 * r * ‖x‖ -/ linarith only

theorem weak (hx : c.pr x c.l = 0) (x1 : ‖x‖ ≤ 1) (H : ∀ y, |c.pr (x - tf c.A c.A x) y| ≤ 3e-17 * ‖y‖) (y) : |c.pr x y| ≤ 1e-11 * ‖y‖ := by
  obtain ⟨_, τ, -, -, hτ, -, w⟩ := h.wrap
  --> w✝ τ : ℝ;  hτ : τ ≤ 1e-30;  w : ∀ (m : ℕ), c.L ≤ 2 * m + 8 → c.Decay m τ
  have := eq_add_of_sub_eq (sum_range_sub' (fun i => c.pr x ((tf c.A c.A ^ i) y)) c.L).symm
  --> this : (c.pr x) ((tf c.A c.A ^ 0) y) = ∑ i ∈ range c.L, ((c.pr x) ((tf c.A c.A ^ i) y) - (c.pr x) ((tf c.A c.A ^ (i + 1)) y)) + (c.pr x) ((tf c.A c.A ^ c.L) y)
  rw [pow_zero, Module.End.one_apply] at this
  --> this : (c.pr x) y = …
  grw [this, abs_add_le, ← Real.norm_eq_abs, sum_le_geom 0.98 (18e-14 * ‖y‖) 0 fun i _ => ?_, ← h.adj_pow, h.pr_le, (w _ (by omega)).2 x hx, hτ, x1]
  --> ⊢ 1 / (1 - 0.98) * (18e-14 * ‖y‖) + ↑c.L * 0 + 1e-30 * 1 * 2 * (‖y‖ * 2) ≤ 1e-11 * ‖y‖
  · termwise
  --> i : ℕ;  x✝ : i < c.L
  --> ⊢ ‖(c.pr x) ((tf c.A c.A ^ i) y) - (c.pr x) ((tf c.A c.A ^ (i + 1)) y)‖ ≤ 0.98 ^ i * (18e-14 * ‖y‖) + 0
  refine le_trans (le_of_eq ?_) ((H _).trans ((mul_le_mul_of_nonneg_left (h.limit (h.decay i) y).1 (by positivity)).trans ?_))
  --> ⊢ … = |(c.pr (x - (tf c.A c.A) x)) ((tf c.A c.A ^ i) y - ((c.pr y) c.l / (c.pr c.l) c.l) • c.l)|
  · simp [h.adj, h.symA, h.fix, pow_succ']
  --> ⊢ 3e-17 * (1000 * 0.98 ^ i * (‖y‖ + |(c.pr y) c.l|)) ≤ 0.98 ^ i * (18e-14 * ‖y‖) + 0
  · grw [h.pr_l]; /-> ⊢ 3e-17 * (1000 * 0.98 ^ i * (‖y‖ + 5 * ‖y‖)) ≤ 0.98 ^ i * (18e-14 * ‖y‖) + 0 -/ termwise

theorem inner_Φ (hW : W ∈ Cov c.J 1) (hB : B ∈ Cov c.J 1) (w : c.N W ≤ 5) (b : c.N B ≤ 5) : ‖⟪c.loc W, c.Φ B⟫_ℂ - (c.pr (tf W B c.l) c.l +
    c.sm (conj c.z) (c.L / 2) (tf c.A (c.bar W) c.l) (tf c.A B c.l) + c.sm c.z ((c.L - 1) / 2) (tf c.A W c.l) (tf c.A (c.bar B) c.l))‖ ≤ 1e-6 := by
  have H {W B : T1 ι} {i} (hW : W ∈ Cov c.J 1) (w : c.N W ≤ 5) (b : c.N B ≤ 5) (hi : 2 * i ≤ c.L) :=
    (norm_sum_le_of_le (range i) fun x hx => h.far (i := x) rfl h.symA (h.A_le.trans (by norm_num)) hW B (by rw [mem_range] at hx; omega)).trans
      (show _ ≤ (3e-7 : ℝ) by grw [w, b, sum_const, card_range, nsmul_eq_mul, show i ≤ c.L by omega, h.L_le]; /-> ⊢ 1e14 * (1e-22 * (5 * 5)) ≤ 3e-7 -/ norm_num)
  --> H : ∀ {W B : T1 ι} {i : ℕ}, W ∈ Cov c.J 1 → c.N W ≤ 5 → c.N B ≤ 5 → 2 * i ≤ c.L → ‖∑ b ∈ range i, (⟪shift c.L ^ (b + 1) ⊳ c.loc W, c.loc B⟫_ℂ - (starRingEnd ℂ) c.z ^ (b + 1) * ↑((c.pr ((tf c.A c.A ^ b) ((tf c.A B) c.l))) ((tf c.A (c.bar W)) c.l)))‖ ≤ 3e-7
  rw [c.Φ_eq, inner_avg_split (i := c.L / 2) (j := (c.L - 1) / 2) (by have := h.L8; omega), add_sub_add_comm, add_sub_add_comm]
  --> ⊢ ‖⟪c.loc W, c.loc B⟫_ℂ - ↑((c.pr ((tf W B) c.l)) c.l) + (∑ x ∈ range (c.L / 2), ⟪shift c.L ^ (x + 1) ⊳ c.loc W, c.loc B⟫_ℂ - …) + ((starRingEnd ℂ) (∑ x ∈ range ((c.L - 1) / 2), ⟪shift c.L ^ (x + 1) ⊳ c.loc B, c.loc W⟫_ℂ) - …)‖ ≤ 1e-6
  refine (norm_add_le_of_le (norm_add_le_of_le (h.same W B) ((H (i := c.L / 2) hW w b (by omega)).trans_eq' ?_))
    ((H (i := (c.L - 1) / 2) hB b w (by omega)).trans_eq' ?_)).trans (by grw [w, b]; /-> ⊢ 1e-22 * (5 * 5) + 3e-7 + 3e-7 ≤ 1e-6 -/ norm_num)
  --> ⊢ ‖∑ b ∈ range (c.L / 2), (⟪shift c.L ^ (b + 1) ⊳ c.loc W, c.loc B⟫_ℂ - (starRingEnd ℂ) c.z ^ (b + 1) * ↑((c.pr ((tf c.A c.A ^ b) ((tf c.A B) c.l))) ((tf c.A (c.bar W)) c.l)))‖ = ‖… - …‖
  · simp only [c.sm_apply, h.adj_pow, sum_sub_distrib]
  --> ⊢ ‖∑ b ∈ range ((c.L - 1) / 2), (⟪shift c.L ^ (b + 1) ⊳ c.loc B, c.loc W⟫_ℂ - (starRingEnd ℂ) c.z ^ (b + 1) * ↑((c.pr ((tf c.A c.A ^ b) ((tf c.A W) c.l))) ((tf c.A (c.bar B)) c.l)))‖ = ‖… - …‖
  · rw [← Complex.norm_conj]; congr 1; /-> ⊢ (starRingEnd ℂ) (∑ b ∈ range ((c.L - 1) / 2), …) = … -/ simp [c.sm_apply, c.pr_comm (tf _ _ _)]

theorem sm_le (hζ : ‖ζ‖ = 1) (d) (H : ∀ y, |c.pr x ((tf c.A c.A ^ y) b)| ≤ 0.98 ^ y * d) : ‖c.sm ζ i b x‖ ≤ 50 * d := by
  grw [c.sm_apply, sum_le_geom 0.98 d 0 (by simp [hζ, H]) (by simpa using (abs_nonneg _).trans (H 0))]; /-> ⊢ 1 / (1 - 0.98) * d + ↑i * 0 ≤ 50 * d -/ norm_num

theorem sums (hζ : ‖ζ‖ = 1) (hi : c.L ≤ 2 * i + 8) (hW : cnorm W ≤ 4.5) (e : c.pr (tf c.A W c.l) c.l = 0) :
    c.Sums ζ (tf c.A W c.l) (c.sm ζ i (tf c.A W c.l)) := by
  have hb : ‖tf c.A W c.l‖ ≤ 5.5 := by grw [norm_tf_le, hW, h.l_le, h.A_le]; /-> ⊢ 1.1 * (1.1 * 4.5) ≤ 5.5 -/ norm_num
  generalize tf c.A W c.l = b at *
  --> b : Mx ι;  e : (c.pr b) c.l = 0;  hb : ‖b‖ ≤ 5.5  ⊢ c.Sums ζ b (c.sm ζ i b)
  have t (y : ℕ) : ((tf c.A c.A ^ y) b)ᵀ = (tf c.A c.A ^ y) bᵀ := by induction y <;> simp [pow_succ', tf_transpose, *]
  have H {b} (e : c.pr b c.l = 0) (hb : ‖b‖ ≤ 5.5) (x y) : |c.pr x ((tf c.A c.A ^ y) b)| ≤ 0.98 ^ y * (22 * fro (x * c.C)) := by
    grw [c.abs_pr, h.decayF y e, h.fro_le b, hb]; /-> ⊢ fro (x * c.C) * (2 * 0.98 ^ y * (5.5 * 2)) ≤ 0.98 ^ y * (22 * fro (x * c.C)) -/ termwise
  refine ⟨fun x => ⟨(h.sm_le hζ _ (H e hb x)).trans_eq (by ring), (h.sm_le hζ (22 * fro (x * c.C)) fun y => ?_).trans_eq (by ring)⟩,
    fun hx => (h.sm_le hζ 7e-5 fun y => ?_).trans (by norm_num), fun x => ?_⟩
  --> x : Mx ι;  y : ℕ  ⊢ |(c.pr xᵀ) ((tf c.A c.A ^ y) b)| ≤ 0.98 ^ y * (22 * fro (x * c.C))
  · rw [h.pr_transpose, t]; /-> ⊢ |(c.pr x) ((tf c.A c.A ^ y) bᵀ)| ≤ 0.98 ^ y * (22 * fro (x * c.C)) -/ exact H (by rwa [h.pr_transpose, h.syml]) (by rwa [Fn.opnorm_transpose]) ..
  --> hx : ∀ (y : Mx ι), |(c.pr x✝) y| ≤ 12e-9 * ‖y‖;  y : ℕ
  --> ⊢ |(c.pr x✝) ((tf c.A c.A ^ y) b)| ≤ 0.98 ^ y * 7e-5
  · grw [hx, (h.decay y).2 b e, hb]; /-> ⊢ 12e-9 * (1000 * 0.98 ^ y * 5.5) ≤ 0.98 ^ y * 7e-5 -/ termwise
  --> x : Mx ι  ⊢ ‖(c.sm ζ i b) x - ζ * ((c.sm ζ i b) ((tf c.A c.A) x) + ↑((c.pr x) b))‖ ≤ 1e-20 * ‖x‖
  obtain ⟨_, τ, -, -, hτ, -, w⟩ := h.wrap
  --> w✝ τ : ℝ;  hτ : τ ≤ 1e-30;  w : ∀ (m : ℕ), c.L ≤ 2 * m + 8 → c.Decay m τ
  have : c.sm ζ i b x - ζ * (c.sm ζ i b (tf c.A c.A x) + c.pr x b) = -ζ ^ (i + 1) * c.pr x ((tf c.A c.A ^ i) b) := by
    simp only [c.sm_apply, h.adj, h.symA]; clear hi
    --> ⊢ ∑ y ∈ range i, ζ ^ (y + 1) * ↑((c.pr x) ((tf c.A c.A ^ y) b)) - ζ * (∑ x_1 ∈ range i, ζ ^ (x_1 + 1) * ↑((c.pr x) ((tf c.A c.A) ((tf c.A c.A ^ x_1) b))) + ↑((c.pr x) b)) = …
    induction i with | zero => simp | succ i e => simp only [sum_range_succ, pow_succ' (tf ..), Module.End.mul_apply]; linear_combination e
  simp [this, hζ]; grw [h.pr_le, (w i hi).2 b e, hτ, hb]; /-> ⊢ ‖x‖ * 2 * (1e-30 * 5.5 * 2) ≤ 1e-20 * ‖x‖ -/ termwise

end Hyp
end Gap.Nr
end
end

section -- Gap.NrSpec
/-! The claims for the twists near `π` (helper7; docs/near.md, mirrored by num/cert/near.py). -/

namespace Gap.Nr
open Tr
open Va (xP xC xl xA diff sqs)

/-- Lists are polynomials in `v`. -/
def padd : List Ex → List Ex → List Ex
  | a :: l, b :: r => a.add b :: padd l r
  | l, [] => l
  | [], r => r

def conv : List ℚ → List Ex → List Ex
  | q :: c, a :: l => a.smul q :: padd (l.map (.smul q)) (conv c (a :: l))
  | _, _ => []

def gen (n : ℕ) (f : ℕ → Ex) : List Ex := (List.range n).map f

/-- The phase of the magnon is `den (-1) / den 1`. -/
def den (s : ℚ) : List ℚ := [s, 1 / 20, s / 50]

/-- Variables 40-83: `M X Π l`, four orders of `B` and of `Y`, and eight orders of four `G`. -/
def arities : List ℕ := [1, 1, 0, 0] ++ .replicate 8 2 ++ .replicate 32 1

/-- The variable of which `i` is a truncation. -/
def whole (i : ℕ) : ℕ := if i = 40 then 4 else if i = 41 then 5 else if i = 44 then 6 else if i = 48 then 7 else i

/-- The arities that matter. -/
abbrev Arities (ar : List ℕ) : Prop := [0, 1, 0, 0, 1, 1, 2, 2, 0] <+: ar ∧ ∀ j < 8, ar[whole (44 + j)]? = some 2

def lf (a : Ex) : Ex := a.mul (.var 3 0)
def bond (i : ℕ) (e : ℚ) (a : Ex) : Ex := ((a.swap i).add (((a.cap i).smul (-4 / 5)).cup i)).add (a.smul (1 / 5 - e))
def prod (s : ℚ) (b a : ℕ) : Ex := if s = 1 then (lf (.var b 2)).mul (.var a 1) else ((lf (.var a 1)).mul (.var b 2)).swap 0
def xW : Ex := (xP.mul (.var 1 1)).mul (.var 1 1)
def con (a : Ex) : Ex := ((lf (.var 40 1)).tr.mul (a.swap 0)).cap 0
def close (a : Ex) : Ex := ((xP.mul a).mul (.tr (.var 1 1))).cap 1

/-- A bound on the sum of the norms of some terms, and their number of legs. -/
abbrev Bound := ℚ × ℕ × List Ex

def weigh (gs : List Bound) : Claim := sqs (gs.flatMap fun g => g.2.2.map (g.2.2.length / g.1 ^ 2, ·))

def defect (s : ℚ) (i r : ℕ) (b : ℕ → Ex) : List Ex :=
  padd (conv ((den (-s)).map (-·)) (gen 8 fun j => .var (i + j) 1))
    (conv (den s) ((padd (gen r fun j => xl.mul (lf (b j))) (gen 8 fun j => .mul (.var (i + j) 1) (lf (.var 40 1)))).map con))

def sums (d s : ℚ) (i r : ℕ) (b : ℕ → Ex) : List Bound :=
  (d, 1, (defect s i r b).map fun a => xC.mul (.tr (.mul (.var 42 0) a))) ::
    (d, 1, (defect s i r b).map fun a => xC.mul ((diff .one (.var 42 0)).mul a)) :: (List.range 8).map fun j => (8192, 1, [.var (i + j) 1])

def overlap (o : List ℚ) (i r : ℕ) (b : ℕ → Ex) : List Ex :=
  padd (padd (gen r fun j => close (xl.mul ((b j).mul xl))) (conv o [.smul (-1) (.var 1 1)]))
    (gen 8 fun j => close (.add (.mul (.var (i + j) 1) (.mul (.var 40 1) xl)) (.swap 0 (xl.mul (.mul (.var 40 1) (.tr (.var (i + 8 + j) 1)))))))

def test (d : ℚ) (o : List ℚ) (i r : ℕ) (b : ℕ → Ex) : List Bound :=
  (0.02, 1, overlap o i r b) :: (sums d 1 i r b ++ sums d (-1) (i + 8) r fun j => (b j).tr.swap 0)

def cut (i k : ℕ) : List Bound :=
  [(4e-14, k, [diff (.var (whole i) k) (.var i k)]), (131072, k, [lf (.var (whole i) k)]), (131072, k, [lf (.tr (.var i k))])]

structure Spec where
  /-- The energy of the magnon is `w - 2 v² (a + b v²)`. -/
  (e w a b : ℚ)
  /-- The overlaps. -/
  (o0 : ℚ) (o o' : List ℚ)
  /-- Bounds on norms. -/
  (r0 r1 r2 ε D Z : ℚ)
  /-- Derived constants. -/
  (K θ dO r β γ : ℚ) (m : ℕ)

namespace Spec
variable (q : Spec) (f : ℕ → ℕ) (s : ℚ)

def R : Ex := diff ((bond 0 q.e (xA.mul (.var 4 1))).add ((lf (.var 5 1)).mul (.var 4 1))) (xA.mul (.var 5 1))

def U (j : ℕ) : Ex := ((bond 1 (q.e + q.w / 2) (prod s (f (44 + j)) (f 40))).add (.smul s (prod s (f (44 + (4 + j))) (f 40)))).add
  (.smul (-s) (prod s (f (44 + j)) (f 41)))

def first : Ex := ((q.U whole s 0).smul (1 / 20)).add ((q.U whole s 1).smul s)

def rest : List Ex := padd ((conv (den s) (gen 4 (q.U id s))).drop 2) (conv [q.a, 0, q.b] (conv (den s) (gen 4 fun j => prod s (44 + j) 40)))

def vac : List Bound := [(q.r0, 2, [q.R]), (q.r1, 2, [xl.mul q.R]), (q.r1, 2, [q.R.mul xl]), (q.D, 0, [.one]), (q.Z, 0, [.var 3 0]),
  (0.01, 0, [diff xl (.var 43 0)]), (1e-18, 0, [.mul (.var 12 0) xC, (diff (diff (Va.dot xA (xl.mul xA)) xl) (.tr (.var 12 0))).mul xC])]

def res : List Bound :=
  [(q.r2, 3, [diff (q.U whole 1 0) (q.U whole (-1) 0)]), (q.ε, 3, [(q.first 1).add (q.first (-1))]), (1e-4, 3, padd (q.rest 1) (q.rest (-1)))]

def groups : List Bound := q.vac ++ q.res ++ cut 40 1 ++ cut 41 1 ++ (List.range 8).flatMap (fun j => cut (44 + j) 2) ++
  (List.range 4).map (fun j => (3, 2, [.var (whole (44 + j)) 2])) ++
  (List.range 3).map (fun j => (128, 2, [lf (.var (45 + j) 2), lf (.tr (.var (45 + j) 2))])) ++
  test 5e-5 (q.o0 :: q.o) 52 4 (fun j => .var (44 + j) 2) ++ test 2e-4 q.o' 68 1 fun _ => xW

/-- Prove by `constructor <;> decide +kernel`. -/
structure Ok : Prop where
  legs : ∀ g ∈ q.groups, 0 < g.1 ∧ ∀ a ∈ g.2.2, a.legs = g.2.1
  band : 0.0109 ≤ q.a ∧ q.a ≤ 0.0115 ∧ -0.0005 ≤ q.b ∧ q.b ≤ 0
  o : 1.33 + (q.o.map abs).sum ≤ |q.o0| ∧ (q.o'.map abs).sum ≤ 7.65
  pos : 0 ≤ q.K ∧ 0 ≤ q.θ ∧ 0 ≤ q.r0 ∧ 0 ≤ q.r ∧ 0 ≤ q.γ ∧ 1 ≤ q.D ∧ 1 ≤ q.Z
  (e : |q.e + q.w / 2| ≤ 1) (K : q.K ≤ 1000) (θ : q.θ ≤ 0.989) (dO : q.dO ≤ 0.04) (β : q.β ≤ 128)
  (r : 1.01 * (q.r1 + q.dO * q.r0) ≤ q.r) (r0 : q.r0 ≤ 1e11 * q.r) (γ : 1.01 * q.r0 * q.r * q.K * (1.1 * q.β ^ 2 + 11) ≤ q.γ ^ 2)
  wrap : (q.D ^ 2) ^ 2 * q.Z ^ 4 * (q.K * (q.θ ^ 2) ^ q.m) ≤ 1e-30

/-- `ro` bounds the operator norm of `T l - l`.  Prove by `constructor <;> norm_num`. -/
structure Fits (P : Fn.VacPar) (ro : ℝ) : Prop where
  pos : 0 ≤ P.θ ∧ 0 ≤ P.Kop ∧ 0 ≤ P.KP
  (θ : P.θ ≤ q.θ ^ 2) (K : P.K ≤ q.K) (η : P.η ≤ 1e-3) (n : 1.1 ≤ P.n) (a : P.a ≤ 1.09) (b : P.b ≤ q.β)
  dO : P.Kop * (ro + P.η * 1.06) + P.KP * (P.η + P.η) ≤ q.dO

def two (L : ℕ) (x : ℚ) : ℚ := 3.5 * q.r * L + 2 * (1 / (1 - q.θ) * (x * q.γ))

/-- The side conditions on a ring with `√L ≤ s`. -/
abbrev Ring (L : ℕ) (s ρ0 ρ1 : ℚ) : Prop := 2 * q.m + 8 ≤ L ∧ L ≤ s ^ 2 ∧ 0 ≤ s ∧ s ≤ 1e7 ∧ 1.3 * L * q.r0 ≤ ρ0 ∧
  (s * q.two L 1 + 22 * q.r2) + 120 * (3 * s * q.two L 50 + 22 * q.ε) ^ 2 ≤ 0.55 * ρ1 ∧ 0 ≤ q.two L 1 ∧ 0 ≤ q.two L 50 ∧ 0 ≤ q.r2 ∧ 0 ≤ q.ε

end Spec

/-- These need no advice. -/
def tiny : List (ℚ × Ex) := [(4, xC), (2.1, Va.gram^[3] (.var 43 0)), (20, xW), (20, lf xW), (20, lf xW.tr),
  (0, diff (.add (.mul (.tr (.var 1 1)) (.var 1 1)) (.swap 0 (.mul (.var 1 1) (.tr (.var 1 1))))) (.cup 0 (.smul 2 xP)))]

def tinyClaims : List Claim := tiny.map fun t => Fn.atMost t.1 (sqs [(1, t.2)])

def Spec.claims (q : Spec) : List Claim := Fn.atMost 1 (weigh q.groups) :: tinyClaims

end Gap.Nr
end

section -- Gap.NrTest
/-! A lower bound on the norm of the magnon, from its overlap with a simple state (helper7; docs/near.md). -/

noncomputable section
namespace Gap.Nr
open Matrix Finset Tr
open Fn (Mx fro lsum cnorm tf tf_apply lsum_apply norm_tf_le)
open scoped Matrix.Norms.L2Operator InnerProductSpace ComplexConjugate
set_option maxHeartbeats 100000
attribute [local irreducible] Ctx.pr Ctx.sm Ctx.Φ Ctx.loc Ctx.N Cov

variable {ι σ α M : Type} [Fintype ι] [DecidableEq ι] [Fintype σ] [NormedAddCommGroup M] [NormedSpace ℂ M] {v ζ : ℂ} {i n r : ℕ} {s d : ℚ} {t : ℝ}

def pev (v : ℂ) (f : α → M) : List α → M
  | [] => 0
  | a :: l => f a + v • pev v f l

abbrev qev (v : ℂ) : List ℚ → ℂ := pev v Rat.cast

theorem pev_map {f : Ex → M} (g : α → Ex) (l : List α) : pev v f (l.map g) = pev v (fun a => f (g a)) l := by induction l <;> simp [pev, *]

theorem pev_gen {f : Ex → M} (g) : pev v f (gen n g) = ∑ j ∈ range n, v ^ j • f (g j) := by
  induction n generalizing g <;> simp_all [gen, pev, List.range_succ_eq_map, sum_range_succ', pow_succ', mul_smul, smul_sum, add_comm]

theorem pev_le {f : α → M} {g : α → ℝ} (hv : ‖v‖ ≤ 1) (h : ∀ a, ‖f a‖ ≤ g a) : ∀ l, ‖pev v f l‖ ≤ (l.map g).sum
  | [] => norm_zero.le
  | a :: l => norm_add_le_of_le (h a) (by grw [norm_smul, hv, one_mul]; /-> ⊢ ‖pev v f l‖ ≤ List.foldr (fun x1 x2 => x1 + x2) 0 (List.map g l) -/ exact pev_le hv h l)

theorem sum_le {f : ℕ → M} (hv : ‖v‖ ≤ 1) (h : ∀ j < n, ‖f j‖ ≤ t) : ‖∑ j ∈ range n, v ^ j • f j‖ ≤ n * t :=
  (norm_sum_le_of_le _ fun j hj => by grw [norm_smul, norm_pow, hv, h j (mem_range.1 hj)]).trans (by simp)

theorem qev_le (hv : ‖v‖ ≤ 1) (l) : ‖qev v l‖ ≤ (l.map abs).sum := by
  rw [Rat.cast_list_sum, List.map_map]; /-> ⊢ ‖qev v l‖ ≤ (List.map (Rat.cast ∘ abs) l).sum -/ exact pev_le hv (by simp) l

theorem le_qev (hv : ‖v‖ ≤ 1) (l) : |s| - (l.map abs).sum ≤ ‖qev v (s :: l)‖ := by
  grw [← qev_le hv, qev, pev, ← norm_sub_le_norm_add, norm_smul, hv]; /-> ⊢ ↑|s| - ‖pev v Rat.cast l‖ ≤ ‖↑s‖ - 1 * ‖pev v Rat.cast l‖ -/ simp

theorem norm_den (hv : ‖v‖ ≤ 1) (hs : |s| = 1) : 0.93 ≤ ‖qev v (den s)‖ ∧ ‖qev v (den s)‖ ≤ 1.07 :=
  ⟨(le_qev hv _).trans' (by norm_num [abs_div, hs]), (qev_le hv _).trans (by norm_num [den, abs_div, hs])⟩

structure Lin (f : Ex → M) : Prop where
  add : ∀ a b, f (.add a b) = f a + f b
  smul : ∀ q a, f (.smul q a) = (q : ℂ) • f a

theorem Lin.padd {f : Ex → M} (h : Lin f) (a b) : pev v f (padd a b) = pev v f a + pev v f b := by
  fun_induction Nr.padd <;> simp [pev, h.add, *]; /-> a✝ b✝ : Ex;  ih1✝ : pev v f (Nr.padd l✝ r✝) = pev v f l✝ + pev v f r✝  ⊢ f a✝ + f b✝ + (v • pev v f l✝ + v • pev v f r✝) = f a✝ + v • pev v f l✝ + (f b✝ + v • pev v f r✝) -/ abel

theorem Lin.conv {f : Ex → M} (h : Lin f) (c a) : pev v f (conv c a) = qev v c • pev v f a := by
  have (q) (l : List Ex) : pev v f (l.map (.smul q)) = (q : ℂ) • pev v f l := by induction l <;> simp [pev, h.smul, smul_comm v, *]
  induction c <;> cases a <;> simp [Nr.conv, pev, h.padd, h.smul, *]; /-> head✝¹ : ℚ;  head✝ : Ex;  tail_ih✝ : pev v f (Nr.conv tail✝¹ (head✝ :: tail✝)) = qev v tail✝¹ • pev v f (head✝ :: tail✝)  ⊢ ↑head✝¹ • f head✝ + (v • ↑head✝¹ • pev v f tail✝ + (v • qev v tail✝¹ • f head✝ + v • qev v tail✝¹ • v • pev v f tail✝)) = (↑head✝¹ + v * pev v Rat.cast tail✝¹) • f head✝ + (↑head✝¹ + v * pev v Rat.cast tail✝¹) • v • pev v f tail✝ -/ module

def nm : ℕ → Tn ι → ℝ
  | 0, U => fro (U [])
  | k + 1, U => Fn.l2 fun s => nm k (U <| s :: ·)

@[simp] theorem nm_nonneg (U : Tn ι) : 0 ≤ nm n U := by cases n <;> simp [nm]
theorem le_nm1 (U : Tn ι) (g) : fro (U [g]) ≤ nm 1 U := Fn.le_l2 (fro <| U [·]) g
theorem le_nm2 (U : Tn ι) (g) : lsum fro (U [g, ·]) ≤ nm 2 U ∧ lsum fro (U [·, g]) ≤ nm 2 U :=
  ⟨Fn.le_l2 (fun g => lsum fro (U [g, ·])) g, Fn.l2_mono (by simp) fun s => le_nm1 (U <| s :: ·) g⟩
theorem nm_two (U : Tn ι) : nm 2 U = lsum fro fun p : _ × _ => U [p.1, p.2] :=
  congrArg Real.sqrt (by simp [nm, Fn.l2_sq, Fintype.sum_prod_type])

variable (env : ℕ → Tn ι) (c : Ctx ι) {S S' T T' : T1 ι} {x x' y y' β : Mx ι} {F : Mx ι →ₗ[ℝ] ℂ} {B : ℕ → T1 ι} {b : ℕ → Ex}

def Le (gs : List Bound) : Prop := ∀ g ∈ gs, (g.2.2.map fun a => nm g.2.1 (a.eval env)).sum ≤ g.1

theorem val_sqs (l) : (Va.sqs l).val env = (l.map fun t => t.1 * nm t.2.legs (t.2.eval env) ^ 2).sum := by
  have (k) (U : Tn ι) : ip k U U = nm k U ^ 2 := by induction k generalizing U <;> simp [ip, nm, Fn.l2_sq, Fn.fro_sq, ← sq, *]
  simp [Claim.val, Va.sqs, this, Function.comp_def]

theorem le_of_weigh {gs : List Bound} (ok : ∀ g ∈ gs, 0 < g.1 ∧ ∀ a ∈ g.2.2, a.legs = g.2.1) (h : (weigh gs).val env ≤ 1) : Le env gs := by
  intro (b, k, l) m
  --> b : ℚ;  k : ℕ;  l : List Ex;  m : (b, k, l) ∈ gs
  --> ⊢ (List.map (fun a => nm (b, k, l).2.1 (Ex.eval env a)) (b, k, l).2.2).sum ≤ ↑(b, k, l).1
  obtain ⟨b0, e⟩ := ok _ m
  --> b0 : 0 < (b, k, l).1;  e : ∀ a ∈ (b, k, l).2.2, a.legs = (b, k, l).2.1
  grw [weigh, val_sqs, ← (((List.singleton_sublist.2 m).flatMap _).map _).sum_le_sum (by
    --> h : (List.map (fun t => ↑t.1 * nm t.2.legs (Ex.eval env t.2) ^ 2) (List.flatMap (fun g => List.map (fun x => (↑g.2.2.length / g.1 ^ 2, x)) g.2.2) gs)).sum ≤ 1
    --> ⊢ ∀ a ∈ List.map (fun t => ↑t.1 * nm t.2.legs (Ex.eval env t.2) ^ 2) (List.flatMap (fun g => List.map (fun x => (↑g.2.2.length / g.1 ^ 2, x)) g.2.2) gs), 0 ≤ a
    simp only [List.forall_mem_map, List.forall_mem_flatMap]; intros; positivity)] at h
  --> h : (List.map (fun t => ↑t.1 * nm t.2.legs (Ex.eval env t.2) ^ 2) (List.flatMap (fun g => List.map (fun x => (↑g.2.2.length / g.1 ^ 2, x)) g.2.2) [(b, k, l)])).sum ≤ 1
  simp only [List.flatMap_singleton, List.map_map] at h b0 ⊢
  --> b0 : 0 < b
  --> h : (List.map ((fun t => ↑t.1 * nm t.2.legs (Ex.eval env t.2) ^ 2) ∘ fun x => (↑l.length / b ^ 2, x)) l).sum ≤ 1
  --> ⊢ (List.map (fun a => nm k (Ex.eval env a)) l).sum ≤ ↑b
  simp only [← Fin.sum_univ_fun_getElem, Function.comp, e _ (List.getElem_mem _), ← mul_sum] at h ⊢
  --> h : ↑(↑l.length / b ^ 2) * ∑ i, nm k (Ex.eval env l[↑i]) ^ 2 ≤ 1
  --> ⊢ ∑ i, nm k (Ex.eval env l[↑i]) ≤ ↑b
  rw [Rat.cast_div, div_mul_eq_mul_div, div_le_one (by positivity)] at h
  --> h : ↑↑l.length * ∑ i, nm k (Ex.eval env l[↑i]) ^ 2 ≤ ↑(b ^ 2)
  exact le_of_sq_le_sq (sq_sum_le_card_mul_sum_sq.trans (by simpa using h)) (by positivity)

namespace Ctx

def lf : (σ → Mx ι) →ₗ[ℝ] σ → Mx ι := .compLeft (.mulRight ℝ c.Ci) σ
theorem lf_apply (U : σ → Mx ι) (s) : c.lf U s = U s * c.Ci := rfl
def W : T1 ι := c.lf (xW.eval env [0, ·])
def Pair (x x' : Mx ι) : Prop := ‖x‖ ≤ 8192 ∧ ‖x'‖ ≤ 8192 ∧ ∀ y, |c.pr (x - x') y| ≤ 1e-11 * ‖y‖
def Sim (d : ℝ) (S S' : T1 ι) : Prop := c.N S ≤ 4.5 ∧ c.N (S - S') ≤ 5e-14 ∧ cnorm S ≤ d ∧ cnorm (c.bar S) ≤ d

theorem pair_self (h : ‖x‖ ≤ 8192) : c.Pair x x := ⟨h, h, by norm_num⟩

theorem Sim.mono {c : Ctx ι} (h : c.Sim 4.5 S S') : c.Sim 128 S S' := ⟨h.1, h.2.1, by linarith [h.2.2], by linarith [h.2.2]⟩

end Ctx

structure Tied : Prop extends Hyp c where
  (C : env 2 [] = c.C) (Ci : env 3 [] = c.Ci) (l : c.Pair c.l (env 8 [])) (A : c.Sim 4.5 c.A (c.lf (env 40 [·])))
  (covW : c.W env ∈ Cov c.J 1) (W : c.Sim 4.5 (c.W env) (c.W env)) (symP : (env 0 [])ᵀ = env 0 []) (aklt : fro (env 1 [0]) ^ 2 = 2)

variable {env c}

namespace Hyp
variable (h : Hyp c)
include h

theorem lf_C (U : σ → Mx ι) (s) : c.lf U s * c.C = U s := by simp [c.lf_apply, mul_assoc, h.inv']
theorem N_lf (U : σ → Mx ι) : c.N (c.lf U) = lsum fro U := by simp only [c.N_apply, h.lf_C]
theorem bar_lf (U : Tn ι) : c.bar (c.lf (U [·])) = c.lf (ttr U [·]) ∧ c.bar (c.lf (U [0, ·])) = -c.lf (ttr U [·, 2]) := by
  constructor <;> exact funext fun s => h.cancel (by simp [h.bar_C, h.lf_C, ttr, show sg 2 = -1 from rfl])

theorem sim_bar (H : c.Sim t S S') : c.Sim t (-c.bar S) (-c.bar S') := by
  have : -c.bar S - -c.bar S' = -c.bar (S - S') := by ext1; simp [Ctx.bar, mul_sub, sub_mul]; /-> x✝ : Fin 3  ⊢ -(sg x✝ • (c.C * (S x✝.rev)ᵀ * c.Ci)) + sg x✝ • (c.C * (S' x✝.rev)ᵀ * c.Ci) = -(sg x✝ • (c.C * (S x✝.rev)ᵀ * c.Ci - c.C * (S' x✝.rev)ᵀ * c.Ci)) -/ module
  rw [Ctx.Sim, this, show c.bar (-_) = -c.bar (c.bar S) by ext1; /-> x✝ : Fin 3  ⊢ c.bar (-c.bar S) x✝ = (-c.bar (c.bar S)) x✝ -/ simp [Ctx.bar]]
  --> ⊢ c.N (-c.bar S) ≤ 4.5 ∧ c.N (-c.bar (S - S')) ≤ 5e-14 ∧ cnorm (-c.bar S) ≤ t ∧ cnorm (-c.bar (c.bar S)) ≤ t
  simpa only [Ctx.Sim, map_neg_eq_map, h.N_bar, h.bar_bar, and_comm] using H

theorem tf_sim (hS : c.Sim 4.5 S S') (hT : c.Sim 128 T T') (hx : c.Pair x x') (y) : |c.pr (tf S T x - tf S' T' x') y| ≤ 12e-9 * ‖y‖ := by
  have : tf S T x - tf S' T' x' = tf S T (x - x') + (tf (S - S') T x' + tf (S - (S - S')) (T - T') x') := by simp [tf_apply, mul_sub, sub_mul]
  rw [this, c.pr.add_left, c.pr.add_left, h.adj]
  --> ⊢ |(c.pr (x - x')) ((tf (c.bar T) (c.bar S)) y) + ((c.pr ((tf (S - S') T) x')) y + (c.pr ((tf (S - (S - S')) (T - T')) x')) y)| ≤ 12e-9 * ‖y‖
  grw [abs_add_le, abs_add_le, hx.2.2, norm_tf_le, h.abs_tf, h.abs_tf, map_sub_le_add _ S (_ - _), hx.2.1, hS.1, hT.1, hS.2.1, hT.2.1, hS.2.2.2, hT.2.2.2]
  --> ⊢ 1e-11 * (128 * (‖y‖ * 4.5)) + (‖y‖ * 5e-14 * (8192 * 4.5) + ‖y‖ * (4.5 + 5e-14) * (8192 * 5e-14)) ≤ 12e-9 * ‖y‖
  termwise

theorem pr_sim (hS : c.Sim 4.5 S S) (hT : c.Sim 128 T T') (hx : c.Pair x x') (hy : c.Pair y y') :
    ‖(c.pr (tf S T x) y - c.pr (tf S T' x') y' : ℂ)‖ ≤ 2e-4 := by
  have := norm_add_le_of_le (E := ℝ) (hy.2.2 (tf S T x)) (h.tf_sim hS hT hx y')
  --> this : ‖(c.pr (y - y')) ((tf S T) x) + (c.pr ((tf S T) x - (tf S T') x')) y'‖ ≤ 1e-11 * ‖(tf S T) x‖ + 12e-9 * ‖y'‖
  grw [norm_tf_le, hS.2.2.1, hT.2.2.1, hx.1, hy.2.1, c.pr_comm, map_sub, c.pr.sub_left, sub_add_sub_cancel] at this
  --> this : ‖(c.pr ((tf S T) x)) y - (c.pr ((tf S T') x')) y'‖ ≤ 1e-11 * (4.5 * (8192 * 128)) + 12e-9 * 8192
  rw [← Complex.ofReal_sub, Complex.norm_real]; /-> ⊢ ‖(c.pr ((tf S T) x)) y - (c.pr ((tf S T') x')) y'‖ ≤ 2e-4 -/ linarith

end Hyp

namespace Tied
variable (h : Tied env c) (hv : ‖v‖ ≤ 1)

theorem G_le (H : Le env (sums d s i r b)) (g) (hn : n < 8) : ‖env (i + n) [g]‖ ≤ 8192 := by
  grw [Fn.norm_le_fro, le_nm1]; /-> ⊢ nm 1 (env (i + n)) ≤ 8192 -/ simpa [Ex.eval] using H _ (.tail _ (.tail _ (List.mem_map_of_mem (List.mem_range.2 hn))))

include h hv

theorem defect_le (hF : c.Sums ζ β F) (H : Le env (sums d s i r b)) (g) : ‖pev v (fun a => F (a.eval env [g])) (defect s i r b)‖ ≤ 1100 * (d + d) := by
  grw [← add_le_add (H _ (.head _)) (H _ (.tail _ (.head _))), List.map_map, List.map_map, ← List.sum_map_add, ← List.sum_map_mul_left]
  --> ⊢ … ≤ (List.map (fun b_1 => 1100 * (((fun a => nm (d, 1, List.map (fun a => Va.xC.mul ((Ex.var 42 0).mul a).tr) (defect s i r b)).2.1 (Ex.eval env a)) ∘ fun a => Va.xC.mul ((Ex.var 42 0).mul a).tr) b_1 + ((fun a => nm (d, 1, List.map (fun a => Va.xC.mul ((Va.diff Ex.one (Ex.var 42 0)).mul a)) (defect s i r b)).2.1 (Ex.eval env a)) ∘ fun a => Va.xC.mul ((Va.diff Ex.one (Ex.var 42 0)).mul a)) b_1)) (defect s i r b)).sum
  refine pev_le hv (fun a => ?_) _
  --> a : Ex  ⊢ ‖F (Ex.eval env a [g])‖ ≤ 1100 * (… a + … a)
  have := norm_add_le_of_le (hF.le (env 42 [] * a.eval env [g])).1 (hF.le ((1 - env 42 []) * a.eval env [g])ᵀ).2
  --> this : ‖F (env 42 [] * Ex.eval env a [g]) + F ((1 - env 42 []) * Ex.eval env a [g])ᵀᵀ‖ ≤ 1100 * fro (env 42 [] * Ex.eval env a [g] * c.C) + 1100 * fro (((1 - env 42 []) * Ex.eval env a [g])ᵀ * c.C)
  simp only [Function.comp, Va.fro_flip _ c.C] at this ⊢
  --> this : … ≤ 1100 * fro (c.Cᵀ * (env 42 [] * Ex.eval env a [g])ᵀ) + 1100 * fro (c.Cᵀ * …ᵀ)
  --> ⊢ ‖F (Ex.eval env a [g])‖ ≤ 1100 * (nm 1 (Ex.eval env (Va.xC.mul ((Ex.var 42 0).mul a).tr)) + nm 1 (Ex.eval env (Va.xC.mul …)))
  nth_grw 1 [← le_nm1 _ g.rev, ← le_nm1 _ g]
  --> ⊢ ‖F (Ex.eval env a [g])‖ ≤ 1100 * (fro (Ex.eval env … [g.rev]) + fro (Ex.eval env … [g]))
  simpa [Ex.eval, Ex.legs, Va.xC, Va.diff, tmul, ttr, h.C, h.symC, sub_mul, mul_add, ← sub_eq_add_neg] using this

theorem tele (hF : c.Sums ζ β F) (hs : |s| = 1) (hζ : ζ * qev v (den (-s)) = qev v (den s)) (hr : r ≤ 4) (g)
    (hB : ∀ j < r, c.Sim 128 (B j) (c.lf ((b j).eval env [g, ·]))) (hl : ∀ j, (b j).legs = 2) (H : Le env (sums d s i r b)) :
    ‖∑ j ∈ range r, v ^ j * F (tf c.A (B j) c.l) - ∑ j ∈ range 8, v ^ j * c.pr (env (i + j) [g]) β‖ ≤ 2400 * d + 0.043 := by
  have e0 := h.defect_le hv hF H g
  --> e0 : ‖pev v (fun a => F (Ex.eval env a [g])) (defect s i r b)‖ ≤ 1100 * (↑d + ↑d)
  have e1 := sum_le hv fun j hj => hF.weak (h.tf_sim h.A (hB j hj) h.l)
  --> e1 : ‖∑ j ∈ range r, v ^ j • F ((tf c.A (B j)) c.l - (tf (c.lf fun x => env 40 [x]) (c.lf fun x => Ex.eval env (b j) [g, x])) (env 8 []))‖ ≤ ↑r * 35e-4
  have e2 := sum_le hv fun j hj => hF.weak (h.tf_sim h.A h.A.mono (c.pair_self (G_le H g hj)))
  --> e2 : ‖∑ j ∈ range 8, v ^ j • F ((tf c.A c.A) (env (i + j) [g]) - (tf (c.lf fun x => env 40 [x]) (c.lf fun x => env 40 [x])) (env (i + j) [g]))‖ ≤ ↑8 * 35e-4
  have e3 := sum_le hv fun j hj => (hF.step _).trans (mul_le_mul_of_nonneg_left (G_le H g hj) (by positivity))
  --> e3 : ‖∑ j ∈ range 8, v ^ j • (F (env (i + j) [g]) - ζ * (F ((tf c.A c.A) (env (i + j) [g])) + ↑((c.pr (env (i + j) [g])) β)))‖ ≤ ↑8 * (1e-20 * 8192)
  have e (a) : (con a).eval env [g] = ∑ s, (c.lf (env 40 [·]) s)ᵀ * a.eval env [g, s] := by
    simp [con, Nr.lf, c.lf_apply, Ex.eval, Ex.legs, behind, cap0, swap0, tmul, ttr, smul_smul, h.Ci]
  have l1 : Lin fun a => F (a.eval env [g]) := by constructor <;> simp [Ex.eval]
  have l2 : Lin fun a => F ((con a).eval env [g]) := by constructor <;> simp [e, Ex.eval, mul_add, sum_add_distrib, mul_sum]
  have : qev v ((den (-s)).map (-·)) = -qev v (den (-s)) := by simp [den, pev]; /-> ⊢ ↑s + v * (-20⁻¹ + -(v * (-↑s / 50))) = -(v * (20⁻¹ + v * (-↑s / 50))) + ↑s -/ ring
  simp only [defect, l1.padd, l1.conv, this, pev_map con, l2.padd, pev_gen] at e0
  --> e0 : ‖-qev v (den (-s)) • ∑ j ∈ range 8, v ^ j • F (Ex.eval env (Ex.var (i + j) 1) [g]) + qev v (den s) • (∑ j ∈ range r, v ^ j • F (Ex.eval env (con (Va.xl.mul (lf (b j)))) [g]) + ∑ j ∈ range 8, v ^ j • F (Ex.eval env (con ((Ex.var (i + j) 1).mul (lf (Ex.var 40 1)))) [g]))‖ ≤ 1100 * (↑d + ↑d)
  have p1 := (norm_den hv hs).1
  --> p1 : 0.93 ≤ ‖qev v (den s)‖
  have := norm_add_le_of_le e0 (norm_add_le_of_le (norm_mul_le_of_le (le_refl ‖qev v (den s)‖) (norm_add_le_of_le e1 e2))
    (norm_mul_le_of_le (norm_den hv ((abs_neg s).trans hs)).2 e3))
  refine le_of_mul_le_mul_left (a := ‖qev v (den s)‖) (le_trans (le_of_eq ?_) (this.trans ?_)) (by linarith only [p1])
  · rw [← norm_mul]; congr 1
    simp only [e, map_sub, tf_apply, smul_eq_mul, mul_sub, mul_add, sum_sub_distrib, sum_add_distrib, mul_left_comm _ ζ, ← mul_sum, ← hζ]
    simp [Ex.eval, Ex.legs, Nr.lf, Va.xl, tmul, hl, h.Ci, c.lf_apply]; ring
  --> ⊢ 1100 * (↑d + ↑d) + (‖qev v (den s)‖ * (↑r * 35e-4 + ↑8 * 35e-4) + 1.07 * (↑8 * (1e-20 * 8192))) ≤ ‖qev v (den s)‖ * (2400 * ↑d + 43e-3)
  · have : (0 : ℝ) ≤ d := by linarith only [(norm_nonneg _).trans e0]
    grw [hr]; /-> ⊢ 1100 * (↑d + ↑d) + (‖qev v (den s)‖ * (↑4 * 35e-4 + ↑8 * 35e-4) + 1.07 * (↑8 * (1e-20 * 8192))) ≤ … -/ linear_combination (2400 * d + 0.001) * p1 + 32 * this

theorem overlap_le {o} (hl : ∀ j, (b j).legs = 2) (H : Le env (test d o i r b)) :
    ‖∑ j ∈ range r, v ^ j * c.pr (tf (c.W env) (c.lf ((b j).eval env [0, ·])) (env 8 [])) (env 8 []) - 2 * qev v o +
      ∑ j ∈ range 8, v ^ j * (c.pr (tf (c.W env) (c.lf (env 40 [·])) (env (i + j) [0])) (env 8 []) -
        c.pr (tf (c.W env) (c.lf (env 40 [·])) (env 8 [])) (env (i + 8 + j) [2])ᵀ)‖ ≤ 1.5 * (0.02 : ℚ) := by
  let f (a : Ex) : ℂ := (((env 1 [0])ᵀ * a.eval env [0]).trace : ℝ)
  have l : Lin f := by constructor <;> simp [f, Ex.eval, mul_add]
  have e1 : f (.var 1 1) = 2 := by simp [f, Ex.eval, ← Fn.fro_sq_trace, h.aklt]
  have e2 (a) (e : a.legs = 2) : f (close a) = (∑ s, ((xW.eval env [0, s])ᵀ * a.eval env [0, s]).trace : ℝ) := by
    rw [← Fn.sum_flip]
    --> ⊢ f (close a) = ↑(∑ s, ((Ex.eval env xW [0, s.rev])ᵀ * Ex.eval env a [0, s.rev]).trace)
    simp [f, close, xW, Va.xP, Ex.eval, Ex.legs, behind, cap0, tmul, ttr, e, smul_smul, mul_sum, h.symP, ← mul_assoc, trace_mul_comm _ (env 1 _)ᵀ]
  grw [← H _ (.head _), ← List.sum_map_mul_left, ← pev_le (f := f) hv fun a => by
    --> a : Ex  ⊢ ‖f a‖ ≤ 1.5 * nm (2e-2, 1, overlap o i r b).2.1 (Ex.eval env a)
    grw [Complex.norm_real, Real.norm_eq_abs, Fn.abs_trace_le, Fn.fro_transpose, le_of_sq_le_sq (b := 1.5) (h.aklt.trans_le (by norm_num)) (by norm_num), le_nm1]]
  --> ⊢ … ≤ ‖pev v f (2e-2, 1, overlap o i r b).2.2‖
  refine (congrArg _ ?_).le
  --> ⊢ ∑ j ∈ range r, v ^ j * ↑((c.pr ((tf (Ctx.W env c) (c.lf fun x => Ex.eval env (b j) [0, x])) (env 8 []))) (env 8 [])) - 2 * qev v o + ∑ j ∈ range 8, v ^ j * (↑((c.pr ((tf (Ctx.W env c) (c.lf fun x => env 40 [x])) (env (i + j) [0]))) (env 8 [])) - ↑((c.pr ((tf (Ctx.W env c) (c.lf fun x => env 40 [x])) (env 8 []))) (env (i + 8 + j) [2])ᵀ)) = pev v f (2e-2, 1, overlap o i r b).2.2
  simp (disch := simp [Ex.legs, Va.xl, hl]) only [overlap, l.padd, l.conv, pev_gen, pev, l.smul, e1, e2, h.pr_tf, Ctx.W, h.lf_C]
  simp [Ex.eval, Ex.legs, Va.xl, tmul, hl, behind, swap0, ttr, sg, mul_add, sum_add_distrib, sub_eq_add_neg, mul_comm, mul_assoc]

variable (hz : c.z * qev v (den 1) = qev v (den (-1)))
include hz

theorem test_le {o} (hr : r ≤ 4) (hl : ∀ j, (b j).legs = 2) (hc : ∀ j < r, B j ∈ Cov c.J 1) (hB : ∀ j < r, c.Sim 128 (B j) (c.lf ((b j).eval env [0, ·])))
    (H : Le env (test d o i r b)) : ‖⟪c.loc (c.W env), ∑ j ∈ range r, v ^ j • c.Φ (B j)⟫_ℂ - 2 * qev v o‖ ≤ 4800 * d + 0.13 := by
  obtain ⟨H1, H2⟩ := List.forall_mem_append.1 (List.forall_mem_cons.1 H).2
  --> H1 : ∀ x ∈ sums d 1 i r b, (List.map (fun a => nm x.2.1 (Ex.eval env a)) x.2.2).sum ≤ ↑x.1
  --> H2 : ∀ x ∈ sums d (-1) (i + 8) r fun j => Ex.swap 0 (b j).tr, (List.map (fun a => nm x.2.1 (Ex.eval env a)) x.2.2).sum ≤ ↑x.1
  have t1 := h.tele hv (h.sums (ζ := conj c.z) (i := c.L / 2) (by simp [Ctx.z]) (by omega) h.W.2.2.2
    (by rw [h.adj, h.symA, h.bar_bar, c.pr_comm, h.perp h.covW h.covA])) abs_one (by simp [← hz, ← mul_assoc, Ctx.z, conj_cis, ← cis_add]) hr 0 hB hl H1
  --> t1 : ‖∑ j ∈ range r, v ^ j * (c.sm ((starRingEnd ℂ) c.z) (c.L / 2) ((tf c.A (c.bar (Ctx.W env c))) c.l)) ((tf c.A (B j)) c.l) - ∑ j ∈ range 8, v ^ j * ↑((c.pr (env (i + j) [0])) ((tf c.A (c.bar (Ctx.W env c))) c.l))‖ ≤ 2400 * ↑d + 43e-3
  have t2 := h.tele hv (h.sums (ζ := c.z) (i := (c.L - 1) / 2) (norm_cis _) (by omega) h.W.2.2.1 (h.perp h.covA h.covW)) (by simp) (by simpa using hz) hr 2
    (B := fun j => -c.bar (B j)) (fun j hj => by simpa [h.bar_lf, Ex.eval, behind, swap0] using h.sim_bar (hB j hj)) (by exact hl) H2
  --> t2 : ‖∑ j ∈ range r, v ^ j * (c.sm c.z ((c.L - 1) / 2) ((tf c.A (Ctx.W env c)) c.l)) ((tf c.A (-c.bar (B j))) c.l) - ∑ j ∈ range 8, v ^ j * ↑((c.pr (env (i + 8 + j) [2])) ((tf c.A (Ctx.W env c)) c.l))‖ ≤ 2400 * ↑d + 43e-3
  have e1 := sum_le hv fun j hj => h.inner_Φ h.covW (hc j hj) (h.W.1.trans (by norm_num)) ((hB j hj).1.trans (by norm_num))
  --> e1 : ‖∑ j ∈ range r, v ^ j • (⟪c.loc (Ctx.W env c), c.Φ (B j)⟫_ℂ - (↑((c.pr ((tf (Ctx.W env c) (B j)) c.l)) c.l) + (c.sm ((starRingEnd ℂ) c.z) (c.L / 2) ((tf c.A (c.bar (Ctx.W env c))) c.l)) ((tf c.A (B j)) c.l) + (c.sm c.z ((c.L - 1) / 2) ((tf c.A (Ctx.W env c)) c.l)) ((tf c.A (c.bar (B j))) c.l)))‖ ≤ ↑r * 1e-6
  have e2 := sum_le hv fun j hj => h.pr_sim h.W (hB j hj) h.l h.l
  --> e2 : ‖∑ j ∈ range r, v ^ j • (↑((c.pr ((tf (Ctx.W env c) (B j)) c.l)) c.l) - ↑((c.pr ((tf (Ctx.W env c) (c.lf fun x => Ex.eval env (b j) [0, x])) (env 8 []))) (env 8 [])))‖ ≤ ↑r * 2e-4
  have e3 := sum_le hv fun j hj => norm_sub_le_of_le (h.pr_sim h.W h.A.mono (c.pair_self (G_le H1 0 hj)) h.l)
    (h.pr_sim h.W h.A.mono h.l (c.pair_self ((Fn.opnorm_transpose _).trans_le (G_le H2 2 hj))))
  --> e3 : ‖∑ j ∈ range 8, v ^ j • (↑((c.pr ((tf (Ctx.W env c) c.A) (env (i + j) [0]))) c.l) - ↑((c.pr ((tf (Ctx.W env c) (c.lf fun x => env 40 [x])) (env (i + j) [0]))) (env 8 [])) - (↑((c.pr ((tf (Ctx.W env c) c.A) c.l)) (env (i + 8 + j) [2])ᵀ) - ↑((c.pr ((tf (Ctx.W env c) (c.lf fun x => env 40 [x])) (env 8 []))) (env (i + 8 + j) [2])ᵀ)))‖ ≤ ↑8 * (2e-4 + 2e-4)
  refine le_trans (congrArg _ ?_).le ((norm_add_le_of_le (norm_add_le_of_le (norm_sub_le_of_le t1 t2) (norm_add_le_of_le e1 e2))
    (norm_add_le_of_le e3 (h.overlap_le hv hl H))).trans (by grw [hr]; push_cast; /-> ⊢ 2400 * ↑d + 43e-3 + (2400 * ↑d + 43e-3) + (4 * 1e-6 + 4 * 2e-4) + (8 * (2e-4 + 2e-4) + 1.5 * 2e-2) ≤ 4800 * ↑d + 0.13 -/ linarith only))
  have e (x) : c.pr (tf (c.W env) c.A c.l) xᵀ = c.pr x (tf c.A (c.W env) c.l) := by rw [← h.pr_transpose, tf_transpose, h.syml, c.pr_comm]
  have e' (x) : c.pr (tf (c.W env) c.A x) c.l = c.pr x (tf c.A (c.bar (c.W env)) c.l) := by rw [h.adj, h.symA]
  have (B : T1 ι) : tf c.A (-B) c.l = -tf c.A B c.l := by simp [tf_apply]
  simp only [inner_sum, inner_smul_right, smul_eq_mul, e, e', this, map_neg, mul_neg, mul_sub, mul_add, sum_sub_distrib, sum_add_distrib, sum_neg_distrib]; ring

theorem norm_ge {o o'} (hc : ∀ j < 4, B j ∈ Cov c.J 1) (hB : ∀ j < 4, c.Sim 128 (B j) (c.lf (env (44 + j) [0, ·])))
    (H : Le env (test 5e-5 (s :: o) 52 4 fun j => .var (44 + j) 2)) (H' : Le env (test 2e-4 o' 68 1 fun _ => xW))
    (ho : 1.33 + (o.map abs).sum ≤ |s| ∧ (o'.map abs).sum ≤ 7.65) : 0.55 * √c.L ≤ ‖∑ j ∈ range 4, v ^ j • c.Φ (B j)‖ := by
  have h1 := h.test_le hv hz le_rfl (fun _ => rfl) hc (by exact hB) H
  --> h1 : ‖⟪c.loc (Ctx.W env c), ∑ j ∈ range 4, v ^ j • c.Φ (B j)⟫_ℂ - 2 * qev v (s :: o)‖ ≤ 4800 * ↑5e-5 + 0.13
  have h2 := h.test_le hv hz (by simp) (fun _ => rfl) (fun _ _ => h.covW) (fun _ _ => h.W.mono) H'
  --> h2 : ‖⟪c.loc (Ctx.W env c), ∑ j ∈ range 1, v ^ j • c.Φ (Ctx.W env c)⟫_ℂ - 2 * qev v o'‖ ≤ 4800 * ↑2e-4 + 0.13
  grw [norm_sub_rev, ← norm_sub_norm_le, norm_mul, ← le_qev hv, ← ho.1] at h1
  --> h1 : ‖2‖ * (↑(1.33 + (List.map abs o).sum) - ↑(List.map abs o).sum) - ‖…‖ ≤ 4800 * ↑5e-5 + 0.13
  grw [← norm_sub_norm_le, norm_mul, qev_le hv, ho.2] at h2
  --> h2 : ‖⟪c.loc (Ctx.W env c), ∑ j ∈ range 1, v ^ j • c.Φ (Ctx.W env c)⟫_ℂ‖ - ‖2‖ * ↑7.65 ≤ 4800 * ↑2e-4 + 0.13
  have e (B : T1 ι) : ⟪c.Φ (c.W env), c.Φ B⟫_ℂ = c.L * ⟪c.loc (c.W env), c.Φ B⟫_ℂ := by rw [c.Φ_eq, c.Φ_eq, inner_avg]
  have h3 : ‖c.Φ (c.W env)‖ ≤ 4.1 * √c.L := le_of_sq_le_sq (by
    --> ⊢ ‖c.Φ (Ctx.W env c)‖ ^ 2 ≤ (4.1 * √↑c.L) ^ 2
    grw [@norm_sq_eq_re_inner ℂ, RCLike.re_le_norm, e]; norm_num [mul_pow] at h2 ⊢; grw [h2]; termwise) (by positivity)
  have := norm_inner_le_norm (𝕜 := ℂ) (c.Φ (c.W env)) (∑ j ∈ range 4, v ^ j • c.Φ (B j))
  --> this : ‖⟪c.Φ (Ctx.W env c), ∑ j ∈ range 4, v ^ j • c.Φ (B j)⟫_ℂ‖ ≤ ‖c.Φ (Ctx.W env c)‖ * ‖∑ j ∈ range 4, v ^ j • c.Φ (B j)‖
  simp [inner_sum, inner_smul_right, e, mul_left_comm _ (c.L : ℂ), ← mul_sum] at this h1
  --> this : ↑c.L * ‖∑ i ∈ range 4, v ^ i * ⟪c.loc (Ctx.W env c), c.Φ (B i)⟫_ℂ‖ ≤ …
  --> h1 : 2 * 1.33 ≤ 4800 * 5e-5 + 0.13 + ‖∑ x ∈ range 4, v ^ x * ⟪c.loc (Ctx.W env c), c.Φ (B x)⟫_ℂ‖
  grw [h3] at this
  --> this : … ≤ 4.1 * √↑c.L * ‖∑ j ∈ range 4, v ^ j • c.Φ (B j)‖
  have L0 := h.L8
  --> L0 : 8 ≤ c.L
  refine le_of_mul_le_mul_left (a := √c.L) ?_ (by positivity)
  --> ⊢ √↑c.L * (0.55 * √↑c.L) ≤ √↑c.L * ‖∑ j ∈ range 4, v ^ j • c.Φ (B j)‖
  rw [mul_left_comm, Real.mul_self_sqrt (by simp)]
  --> ⊢ 0.55 * ↑c.L ≤ √↑c.L * ‖∑ j ∈ range 4, v ^ j • c.Φ (B j)‖
  linear_combination (this + (c.L : ℝ) * h1 + 0.035 * c.L.cast_nonneg (α := ℝ)) / 4.1

end Tied
end Gap.Nr
end
end

section -- Gap.NrVac
/-! From `Vac` and the claims to the hypotheses of NrNorm and NrTest (helper7; docs/near.md). -/

noncomputable section
namespace Gap.Nr
open Matrix Finset Tr
open Fn (Mx fro lsum cnorm tf tf_apply lsum_apply norm_tf_le dat)
open scoped Matrix.Norms.L2Operator InnerProductSpace ComplexConjugate
set_option maxHeartbeats 100000
attribute [local irreducible] Ctx.pr Ctx.sm Ctx.Φ Ctx.loc Ctx.N

variable {ι : Type} [Fintype ι] [DecidableEq ι] (q : Spec) (P : Fn.VacPar) (ar : List ℕ) (env : ℕ → Tn ι) (μ κ ro : ℝ) (dn ka : Seminorm ℝ (Mx ι))
  (c : Ctx ι) {i j k : ℕ}

theorem real {a b : ℚ} (h : a ≤ b) : (a : ℝ) ≤ b := mod_cast h

structure From : Prop where
  (frame : Frame ar env) (arities : Arities ar) (sym : (dat env).Sym) (vac : Fn.Vac P (dat env) μ c.l dn ka) (ok : q.Ok) (fits : q.Fits P ro)
  (res : ‖(dat env).T (env 8 []) - env 8 []‖ ≤ ro) (claims : ∀ c ∈ q.claims, 0 ≤ c.val env) (L : 2 * q.m + 8 ≤ c.L) (L_le : (c.L : ℝ) ≤ 1e14)
  (C : env 2 [] = c.C) (Ci : env 3 [] = c.Ci) (A : c.A = κ • c.lf (env 4 [·])) (X : c.X = κ • c.lf (env 5 [·])) (e : c.e = q.e)
  (κ0 : 0 ≤ κ) (κ2 : κ ^ 2 * μ = 1) (ch : ∀ i w, ar[i]? = some w.length → env i w ∈ Ch c.J (wt w - w.length))

variable {q P ar env μ κ ro dn ka c}

theorem Le.get {gs b a} (h : Le env gs) (i : ℕ) (e : gs[i]? = some (b, k, [a]) := by rfl) : nm k (a.eval env) ≤ b := by
  simpa using h _ (List.mem_of_getElem? e)

namespace From
variable (h : From q P ar env μ κ ro dn ka c)
include h

theorem le : Le env q.vac ∧ Le env q.res ∧ Le env (cut 40 1) ∧ Le env (cut 41 1) ∧ (∀ j < 8, Le env (cut (44 + j) 2)) ∧
    (∀ j < 4, nm 2 (env (whole (44 + j))) + 0 ≤ (3 : ℚ)) ∧
    (∀ j < 3, nm 2 ((lf (.var (45 + j) 2)).eval env) + (nm 2 ((lf (.tr (.var (45 + j) 2))).eval env) + 0) ≤ (128 : ℚ)) ∧
    Le env (test 5e-5 (q.o0 :: q.o) 52 4 fun j => .var (44 + j) 2) ∧ Le env (test 2e-4 q.o' 68 1 fun _ => xW) := by
  have := le_of_weigh env h.ok.legs (by simpa [Va.val_atMost h.frame] using h.claims _ (.head _))
  --> this : Le env q.groups
  simp only [Le, Spec.groups, List.forall_mem_append, List.forall_mem_flatMap, List.forall_mem_map, List.mem_range, and_assoc] at this
  exact this

theorem tiny {b a} (i : ℕ) (x : ℝ) (e : tiny[i]? = some (b, a)) (hx : 0 ≤ x ∧ b ≤ x ^ 2 := by norm_num) : nm a.legs (a.eval env) ≤ x :=
  le_of_sq_le_sq (hx.2.trans' (by simpa [Va.val_atMost h.frame, val_sqs] using h.claims _ (.tail _ (List.mem_map_of_mem (List.mem_of_getElem? e))))) hx.1

theorem pr (x y) : (dat env).pr x y = c.pr x y := by rw [c.pr_apply, ← h.C]; /-> ⊢ (dat env).pr x y = (x * env 2 [] * (y * env 2 [])).trace -/ rfl
theorem A' : c.A = κ • (dat env).A := by rw [h.A, Ctx.lf, ← h.Ci]; /-> ⊢ (κ • ((LinearMap.mulRight ℝ (env 3 [])).compLeft (Fin 3)) fun x => env 4 [x]) = κ • (dat env).A -/ rfl
theorem T : tf c.A c.A = κ ^ 2 • (dat env).T := by ext1; /-> x✝ : Mx ι  ⊢ (tf c.A c.A) x✝ = (κ ^ 2 • (dat env).T) x✝ -/ simp [h.A', tf_apply, sq, smul_sum, mul_smul]

theorem κ_le : ‖κ - 1‖ ≤ 2 * |μ - 1| ∧ ‖κ‖ ≤ 1.002 := by
  have e := h.vac.μ_near.trans h.fits.η
  --> e : |μ - 1| ≤ 1e-3
  suffices ‖κ - 1‖ ≤ _ from ⟨this, by linarith [norm_sub_norm_le κ 1, norm_one (α := ℝ)]⟩
  --> ⊢ ‖κ - 1‖ ≤ 2 * |μ - 1|
  rw [show μ - 1 = (1 - κ) * ((1 + κ) * μ) by linear_combination h.κ2, abs_mul, abs_mul, abs_sub_comm 1]
  --> ⊢ ‖κ - 1‖ ≤ 2 * (|κ - 1| * (|1 + κ| * |μ|))
  grw [← le_abs_self (1 + κ), ← le_add_of_nonneg_right h.κ0, ← le_abs_self μ, ← sub_le_of_abs_sub_le_left e, Real.norm_eq_abs]; /-> ⊢ |κ - 1| ≤ 2 * (|κ - 1| * (1 * (1 - 1e-3))) -/ linarith only [abs_nonneg (κ - 1)]

theorem l_le : ‖env 8 []‖ ≤ 1.06 := by
  have h1 : fro (env 8 [] - env 43 []) ≤ (0.01 : ℚ) := (congrArg fro (Va.eval_diff Va.xl (.var 43 0) [])).ge.trans (h.le.1.get 5 rfl)
  have h2 := (Va.norm_gram (.var 43 0) rfl 3).ge.trans ((Fn.norm_le_fro _).trans (h.tiny 1 1.45 rfl))
  --> h2 : ‖Ex.eval env (Ex.var 43 0) []‖ ^ 2 ^ 3 ≤ 1.45
  grw [norm_le_insert' _ (env 43 []), Fn.norm_le_fro (_ - _), h1, show ‖env 43 []‖ ≤ 1.05 from
    le_of_pow_le_pow_left₀ (by simp) (by norm_num) (h2.trans (by norm_num))]
  --> ⊢ 1.05 + ↑1e-2 ≤ 1.06
  norm_num

theorem l_near : ‖c.l - env 8 []‖ ≤ q.dO := by
  obtain ⟨-, _, _⟩ := h.fits.pos
  --> left✝ : 0 ≤ P.Kop;  right✝ : 0 ≤ P.KP
  have := h.vac.op 1 (c.l - (dat env).l) abs_one
  --> this : ‖c.l - (dat env).l‖ ≤ P.Kop * ‖μ • (c.l - (dat env).l) - 1 • (dat env).T (c.l - (dat env).l)‖ + P.KP * (fro ((c.l - (dat env).l) * (dat env).C) + fro ((c.l - (dat env).l)ᵀ * (dat env).C))
  grw [transpose_sub, h.sym.l, h.vac.symm, h.vac.near, map_sub, h.vac.fix] at this
  --> this : ‖c.l - (dat env).l‖ ≤ P.Kop * ‖μ • (c.l - (dat env).l) - 1 • (μ • c.l - (dat env).T (dat env).l)‖ + P.KP * (P.η + P.η)
  refine this.trans (le_trans ?_ h.fits.dO)
  --> ⊢ P.Kop * ‖μ • (c.l - (dat env).l) - 1 • (μ • c.l - (dat env).T (dat env).l)‖ + P.KP * (P.η + P.η) ≤ P.Kop * (ro + P.η * 1.06) + P.KP * (P.η + P.η)
  gcongr
  --> ⊢ ‖μ • (c.l - (dat env).l) - 1 • (μ • c.l - (dat env).T (dat env).l)‖ ≤ ro + P.η * 1.06
  exact (norm_sub_le_of_le h.res ((norm_smul (μ - 1) _).trans_le (mul_le_mul_of_nonneg h.vac.μ_near h.l_le (by simp) (by norm_num)))).trans_eq'
    (congrArg _ (by dsimp only [dat]; module))

theorem decay (p : Seminorm ℝ (Mx ι)) {K K' : ℝ} {x} (hK : K ≤ K') (K0 : 0 ≤ K') (H : p (((dat env).T ^ i) x) ≤ K * (μ * P.θ) ^ i * p x) :
    p ((tf c.A c.A ^ i) x) ≤ K' * (q.θ ^ 2) ^ i * p x := by
  have := h.fits.pos.1
  --> this : 0 ≤ P.θ
  grw [h.T, smul_pow, LinearMap.smul_apply, map_smul_eq_mul, H, Real.norm_of_nonneg (by positivity), ← mul_assoc, mul_left_comm, ← mul_pow,
    ← mul_assoc, h.κ2, one_mul, hK, h.fits.θ]

theorem decay' {K θ : ℝ} (hK : q.K ≤ K) (hθ : ((q.θ : ℝ) ^ 2) ^ i ≤ θ) : c.Decay i (K * θ) := by
  have := h.ok.pos.1
  --> this : 0 ≤ q.K
  have e : q.K * (q.θ ^ 2) ^ i ≤ K * θ := mul_le_mul hK hθ (by positivity) (hK.trans' (by simpa))
  exact ⟨e.trans' (by positivity), fun x hx => by
    --> x : Mx ι;  hx : (c.pr x) c.l = 0  ⊢ ‖(tf c.A c.A ^ i) x‖ ≤ K * θ * ‖x‖
    grw [← e]; /-> ⊢ ‖(tf c.A c.A ^ i) x‖ ≤ ↑q.K * (↑q.θ ^ 2) ^ i * ‖x‖ -/ exact h.decay (normSeminorm ℝ _) h.fits.K (by simpa) (h.vac.decay i x (by rwa [h.pr]))⟩

theorem θ : (q.θ : ℝ) ^ 2 ≤ 0.98 := by have := h.ok.pos.2.1; grw [h.ok.θ]; /-> this : 0 ≤ q.θ  ⊢ ↑0.989 ^ 2 ≤ 0.98 -/ norm_num

theorem decayF (m) {x} (hx : c.pr x c.l = 0) : fro ((tf c.A c.A ^ m) x * c.C) ≤ 2 * 0.98 ^ m * fro (x * c.C) := by
  have := h.decay (fro.comp (.mulRight ℝ (dat env).C)) (i := m) (x := x) le_rfl zero_le_two
  --> this : (fro.comp (LinearMap.mulRight ℝ (dat env).C)) (((dat env).T ^ m) x) ≤ 2 * (μ * P.θ) ^ m * (fro.comp (LinearMap.mulRight ℝ (dat env).C)) x → (fro.comp (LinearMap.mulRight ℝ (dat env).C)) ((tf c.A c.A ^ m) x) ≤ 2 * (↑q.θ ^ 2) ^ m * (fro.comp (LinearMap.mulRight ℝ (dat env).C)) x
  simp only [Seminorm.comp_apply, LinearMap.mulRight_apply] at this
  --> this : fro (((dat env).T ^ m) x * (dat env).C) ≤ 2 * (μ * P.θ) ^ m * fro (x * (dat env).C) → fro ((tf c.A c.A ^ m) x * (dat env).C) ≤ 2 * (↑q.θ ^ 2) ^ m * fro (x * (dat env).C)
  grw [← h.θ, ← show (dat env).C = _ from h.C, this (h.vac.decayF m x (by rwa [h.pr]))]

theorem cov : c.Ci ∈ Ch c.J 0 ∧ (∀ i, ar[i]? = some 1 → c.lf (env i [·]) ∈ Cov c.J 0) ∧ ∀ j < 8, c.lf (env (whole (44 + j)) [0, ·]) ∈ Cov c.J 1 := by
  obtain ⟨⟨_, rfl⟩, e⟩ := h.arities
  --> h : From q P ([0, 1, 0, 0, 1, 1, 2, 2, 0] ++ w✝) env μ κ ro dn ka c
  --> e : ∀ j < 8, ([0, 1, 0, 0, 1, 1, 2, 2, 0] ++ w✝)[whole (44 + j)]? = some 2
  --> ⊢ c.Ci ∈ Ch c.J 0 ∧ (∀ (i : ℕ), ([0, 1, 0, 0, 1, 1, 2, 2, 0] ++ w✝)[i]? = some 1 → …) ∧ …
  have := h.Ci ▸ h.ch 3 [] rfl
  --> this : c.Ci ∈ Ch c.J (↑(wt []) - ↑[].length)
  exact ⟨this, fun i e s => ch_mul (h.ch i [s] e) this (by simp), fun j hj s => ch_mul (h.ch _ [0, s] (e j hj)) this (by simp; /-> j : ℕ;  hj : j < 8;  s : Fin 3  ⊢ ↑↑s - 2 = ↑↑s - 1 - 1 -/ ring)⟩

theorem hyp : Hyp c := by
  obtain ⟨K0, θ0, -, -, -, D1, Z1⟩ := h.ok.pos
  --> K0 : 0 ≤ q.K;  θ0 : 0 ≤ q.θ;  D1 : 1 ≤ q.D;  Z1 : 1 ≤ q.Z
  obtain ⟨_, rfl⟩ := h.arities.1
  --> h : From q P ([0, 1, 0, 0, 1, 1, 2, 2, 0] ++ w✝) env μ κ ro dn ka c
  have θ : (q.θ : ℝ) ^ 2 ≤ 0.98 := h.θ
  have e : c.C * c.Ci = 1 ∧ c.Cᵀ = c.C := h.C ▸ h.Ci ▸ ⟨h.sym.inv, h.sym.C⟩
  have w := real h.ok.wrap
  --> w : ↑((q.D ^ 2) ^ 2 * q.Z ^ 4 * (q.K * (q.θ ^ 2) ^ q.m)) ≤ ↑1e-30
  have L := h.L
  --> L : 2 * q.m + 8 ≤ c.L
  push_cast at w
  --> w : (↑q.D ^ 2) ^ 2 * ↑q.Z ^ 4 * (↑q.K * (↑q.θ ^ 2) ^ q.m) ≤ 1e-30
  refine ⟨e.1, e.2, h.vac.symm, funext fun s => ?_, ?_, h.A ▸ Submodule.smul_mem _ _ (h.cov.2.1 4 rfl), h.X ▸ Submodule.smul_mem _ _ (h.cov.2.1 5 rfl),
    h.C ▸ h.ch 2 [] rfl, h.cov.1, ⟨(dat env).l, h.ch 8 [] rfl, by simpa only [h.pr] using h.vac.gauge⟩, by grw [h.fits.n, h.vac.n_le, h.pr], ?_, ?_,
    h.C ▸ h.tiny 0 2 rfl, by omega, h.L_le, fun m => h.decay' (mod_cast h.ok.K) (by gcongr), h.decayF, q.Z, q.K * (q.θ ^ 2) ^ q.m, mod_cast Z1,
    h.Ci ▸ (Fn.norm_le_fro _).trans (h.le.1.get 4 rfl), ?_, ?_, fun m hm => h.decay' le_rfl (pow_le_pow_of_le_one (by positivity) (by linarith) (by omega))⟩
  --> s : Fin 3  ⊢ c.bar c.A s = c.A s
  · have : c.C * c.Ciᵀ = 1 := by simpa [e.2] using congr($(mul_eq_one_comm.1 e.1)ᵀ)
    simp [Ctx.bar, h.A, c.lf_apply, ← mul_assoc, this, show ∀ s, (env 4 [s])ᵀ = _ from h.sym.M, smul_comm κ, smul_smul, dat]
  --> ⊢ (tf c.A c.A) c.l = c.l
  · rw [h.T, LinearMap.smul_apply, h.vac.fix, smul_smul, h.κ2, one_smul]
  --> ⊢ cnorm c.A ≤ 1.1
  · grw [h.A', map_smul_eq_mul, h.κ_le.2, h.vac.a, h.fits.a]; /-> ⊢ 1.002 * 1.09 ≤ 1.1 -/ norm_num
  --> ⊢ ‖c.l‖ ≤ 1.1
  · grw [norm_le_insert' _ (env 8 []), h.l_le, h.l_near, h.ok.dO]; /-> ⊢ 1.06 + ↑4e-2 ≤ 1.1 -/ norm_num
  --> ⊢ ↑q.K * (↑q.θ ^ 2) ^ q.m ≤ 1e-30
  · grw [← w, ← D1, ← Z1]; /-> ⊢ ↑q.K * (↑q.θ ^ 2) ^ q.m ≤ (↑1 ^ 2) ^ 2 * ↑1 ^ 4 * (↑q.K * (↑q.θ ^ 2) ^ q.m) -/ simp
  --> ⊢ ↑(Fintype.card ι) ^ 2 * ↑q.Z ^ 4 * (↑q.K * (↑q.θ ^ 2) ^ q.m) ≤ 1e-30
  · grw [← w, ← h.le.1.get 3 rfl] <;> simp [nm, Ex.eval, Fn.fro_sq_trace]

theorem weak : |μ - 1| ≤ 4e-18 ∧ c.Pair c.l (env 8 []) := by
  have H := h.hyp
  --> H : Hyp c
  have h1 (y) : |c.pr (μ • tf c.A c.A (env 8 []) - env 8 []) y| ≤ 4e-18 * ‖y‖ := by
    have a := h.le.1 _ (List.mem_of_getElem? (i := 6) rfl)
    have e : (Va.dot Va.xA (Va.xl.mul Va.xA)).eval env [] = μ • tf c.A c.A (env 8 []) := by
      rw [h.T, LinearMap.smul_apply, smul_smul, mul_comm, h.κ2, one_smul, Va.eval_dot]; /-> ⊢ ∑ w ∈ words Va.xA.legs, (Ex.eval env Va.xA w)ᵀ * Ex.eval env (Va.xl.mul Va.xA) w = (dat env).T (env 8 []) -/ exact sum_words_one _
    generalize μ • tf c.A c.A _ = x at e ⊢
    --> x : Mx ι;  e : Ex.eval env (Va.dot Va.xA (Va.xl.mul Va.xA)) [] = x
    --> ⊢ |(c.pr (x - env 8 [])) y| ≤ 4e-18 * ‖y‖
    replace a : fro (env 12 [] * env 2 []) + (fro ((Va.diff _ _).eval env [] * env 2 []) + 0) ≤ (1e-18 : ℚ) := a
    --> a : fro (env 12 [] * env 2 []) + (fro (Ex.eval env (Va.diff (Va.diff (Va.dot Va.xA (Va.xl.mul Va.xA)) Va.xl) (Ex.var 12 0).tr) [] * env 2 []) + 0) ≤ ↑1e-18
    rw [Va.eval_diff, Va.eval_diff, e, h.C] at a
    --> a : fro (env 12 [] * c.C) + (fro ((x - Ex.eval env Va.xl [] - Ex.eval env (Ex.var 12 0).tr []) * c.C) + 0) ≤ ↑1e-18
    rw [← sub_add_cancel (x - _) (env 12 [])ᵀ, c.pr.add_left, H.pr_transpose]
    --> ⊢ |(c.pr (x - env 8 [] - (env 12 [])ᵀ)) y + (c.pr (env 12 [])) yᵀ| ≤ 4e-18 * ‖y‖
    grw [abs_add_le, c.abs_pr, c.abs_pr, H.fro_le y, H.fro_le yᵀ, Fn.opnorm_transpose]
    --> ⊢ fro ((x - env 8 [] - (env 12 [])ᵀ) * c.C) * (‖y‖ * 2) + fro (env 12 [] * c.C) * (‖y‖ * 2) ≤ 4e-18 * ‖y‖
    simp [Ex.eval, Va.xl, ttr] at a
    --> a : fro (env 12 [] * c.C) + fro ((x - env 8 [] - (env 12 [])ᵀ) * c.C) ≤ 1e-18
    linear_combination 2 * ‖y‖ * a + 2e-18 * norm_nonneg y
  have g : c.pr (env 8 []) c.l = c.pr c.l c.l := by rw [← h.pr, ← h.pr]; /-> ⊢ (dat env).pr (env 8 []) c.l = (dat env).pr c.l c.l -/ exact h.vac.gauge
  have h2 := h1 c.l
  --> h2 : |(c.pr (μ • (tf c.A c.A) (env 8 []) - env 8 [])) c.l| ≤ 4e-18 * ‖c.l‖
  simp [H.adj, H.symA, H.fix, g, ← sub_one_mul] at h2
  --> h2 : |μ - 1| * |(c.pr c.l) c.l| ≤ 4e-18 * ‖c.l‖
  grw [← le_abs_self (c.pr _ _), ← H.n1, H.l_le, mul_le_mul_iff_left₀ (by norm_num)] at h2
  --> h2 : |μ - 1| ≤ 4e-18
  refine ⟨h2, by linarith [H.l_le], by linarith [h.l_le], H.weak (by simp [g]) (by grw [h.l_near, h.ok.dO]; norm_num) fun y => ?_⟩
  --> y : Mx ι  ⊢ |(c.pr (c.l - env 8 [] - (tf c.A c.A) (c.l - env 8 []))) y| ≤ 3e-17 * ‖y‖
  refine le_trans (congrArg _ ?_).le ((norm_sub_le_of_le (E := ℝ) (h1 y) (norm_mul_le_of_le h2 (H.pr_le (x := tf c.A c.A (env 8 [])) (y := y)))).trans ?_)
  --> ⊢ … = (c.pr (μ • (tf c.A c.A) (env 8 []) - env 8 [])) y - (μ - 1) * (c.pr ((tf c.A c.A) (env 8 []))) y
  · simp [H.fix]; /-> ⊢ (c.pr ((tf c.A c.A) (env 8 []))) y - (c.pr (env 8 [])) y = μ * (c.pr ((tf c.A c.A) (env 8 []))) y - (c.pr (env 8 [])) y - … -/ ring
  --> ⊢ 4e-18 * ‖y‖ + 4e-18 * (‖(tf c.A c.A) (env 8 [])‖ * 2 * (‖y‖ * 2)) ≤ 3e-17 * ‖y‖
  · grws [norm_tf_le, h.l_le, H.A_le]; /-> ⊢ 4e-18 * ‖y‖ + 4e-18 * (1.1 * (1.06 * 1.1) * 2 * (‖y‖ * 2)) ≤ 3e-17 * ‖y‖ -/ termwise

theorem norms1 (a : Ex) (e : a.legs = 1) : c.N (c.lf (a.eval env [·])) ≤ nm 1 (a.eval env) ∧ cnorm (c.lf (a.eval env [·])) ≤ nm 1 ((lf a).eval env) ∧
    cnorm (c.bar (c.lf (a.eval env [·]))) ≤ nm 1 ((lf a.tr).eval env) := by
  refine ⟨(h.hyp.N_lf _).le, ?_, ?_⟩ <;> grw [cnorm_le] <;> simp [h.hyp.bar_lf, lsum_apply, nm, c.lf_apply, lf, Ex.eval, Ex.legs, tmul, e, h.Ci]

theorem norms2 (a : Ex) (e : a.legs = 2) : c.N (c.lf (a.eval env [0, ·])) ≤ nm 2 (a.eval env) ∧ cnorm (c.lf (a.eval env [0, ·])) ≤ nm 2 ((lf a).eval env) ∧
    cnorm (c.bar (c.lf (a.eval env [0, ·]))) ≤ nm 2 ((lf a.tr).eval env) := by
  refine ⟨(h.hyp.N_lf _).trans_le (le_nm2 ..).1, le_trans ?_ (le_nm2 _ 0).1, le_trans ?_ (le_nm2 _ 2).2⟩ <;> grw [cnorm_le] <;>
    simp [h.hyp.bar_lf, lsum_apply, c.lf_apply, lf, Ex.eval, Ex.legs, tmul, e, h.Ci]

def _root_.Gap.Nr.Ctx.Cut (c : Ctx ι) (S S' : T1 ι) : Prop := c.N (S - S') ≤ (4e-14 : ℚ) ∧ cnorm S ≤ (131072 : ℚ) ∧ cnorm (c.bar S') ≤ (131072 : ℚ)

theorem cut1 (H : Le env (cut i 1)) : c.Cut (c.lf (env (whole i) [·])) (c.lf (env i [·])) :=
  ⟨by grw [← H.get 0 rfl, ← (h.norms1 _ rfl).1]; simp only [Va.eval_diff, ← map_sub]; /-> ⊢ c.N (c.lf ((fun x => env (whole i) [x]) - fun x => env i [x])) ≤ c.N (c.lf fun x => Ex.eval env (Ex.var (whole i) 1) [x] - Ex.eval env (Ex.var i 1) [x]) -/ rfl,
    (h.norms1 (.var _ 1) rfl).2.1.trans (H.get 1), (h.norms1 (.var _ 1) rfl).2.2.trans (H.get 2)⟩

theorem cut2 (H : Le env (cut i 2)) : c.Cut (c.lf (env (whole i) [0, ·])) (c.lf (env i [0, ·])) :=
  ⟨by grw [← H.get 0 rfl, ← (h.norms2 _ rfl).1]; simp only [Va.eval_diff, ← map_sub]; /-> ⊢ c.N (c.lf ((fun x => env (whole i) [0, x]) - fun x => env i [0, x])) ≤ c.N (c.lf fun x => Ex.eval env (Ex.var (whole i) 2) [0, x] - Ex.eval env (Ex.var i 2) [0, x]) -/ rfl,
    (h.norms2 (.var _ 2) rfl).2.1.trans (H.get 1), (h.norms2 (.var _ 2) rfl).2.2.trans (H.get 2)⟩

theorem tied : Tied env c := by
  have H := h.hyp
  --> H : Hyp c
  obtain ⟨_, rfl⟩ := h.arities.1
  --> h : From q P ([0, 1, 0, 0, 1, 1, 2, 2, 0] ++ w✝) env μ κ ro dn ka c
  have a : cnorm c.A ≤ 4.5 := by linarith [H.A_le]
  have w := h.norms2 xW rfl
  --> w : c.N (c.lf fun x => Ex.eval env xW [0, x]) ≤ nm 2 (Ex.eval env xW) ∧ cnorm (c.lf fun x => Ex.eval env xW [0, x]) ≤ nm 2 (Ex.eval env (lf xW)) ∧ cnorm (c.bar (c.lf fun x => Ex.eval env xW [0, x])) ≤ nm 2 (Ex.eval env (lf xW.tr))
  refine ⟨H, h.C, h.Ci, h.weak.2, ⟨by linarith [H.A_le, H.N_le c.A], ?_, a, H.symA.symm ▸ a⟩,
    fun s => ch_mul (ch_mul (ch_mul (h.ch 0 [] rfl) (h.ch 1 [0] rfl) rfl) (h.ch 1 [s] rfl) rfl) H.chCi (by simp; /-> s : Fin 3  ⊢ -1 + (↑↑s - 1) = ↑↑s - 1 - 1 -/ ring),
    ⟨w.1.trans (h.tiny 2 _ rfl), by norm_num, w.2.1.trans (h.tiny 3 _ rfl), w.2.2.trans (h.tiny 4 _ rfl)⟩, h.frame.proj_symm, ?_⟩
  --> ⊢ c.N (c.A - c.lf fun x => env 40 [x]) ≤ 5e-14
  · obtain ⟨h1, h2, -⟩ := h.cut1 h.le.2.2.1
    --> h1 : c.N ((c.lf fun x => env (whole 40) [x]) - c.lf fun x => env 40 [x]) ≤ ↑4e-14
    --> h2 : cnorm (c.lf fun x => env (whole 40) [x]) ≤ ↑131072
    rw [← sub_add_sub_cancel _ (c.lf (env (whole 40) [·])), show c.A - _ = (κ - 1) • (dat env).A by rw [h.A', sub_smul, one_smul, Ctx.lf, ← h.Ci]; /-> ⊢ (κ • (dat env).A - ((LinearMap.mulRight ℝ (env 3 [])).compLeft (Fin 3)) fun x => env (whole 40) [x]) = κ • (dat env).A - (dat env).A -/ rfl]
    --> ⊢ c.N ((κ - 1) • (dat env).A + ((c.lf fun x => env (whole 40) [x]) - c.lf fun x => env 40 [x])) ≤ 5e-14
    grw [map_add_le_add, h1, map_smul_eq_mul, h.κ_le.1, h.weak.1, H.N_le, h.vac.a, h.fits.a]; /-> ⊢ 2 * 4e-18 * (1.09 * 2) + ↑4e-14 ≤ 5e-14 -/ norm_num
  --> ⊢ fro (env 1 [0]) ^ 2 = 2
  · have := congrArg trace <| Fn.fro_eq_zero.1 <| le_antisymm (((Fn.le_l2 _ 0).trans (le_nm2 _ 2).1).trans (h.tiny 5 0 rfl)) (by simp)
    --> this : ((fun x => Ex.eval env (Va.diff (((Ex.var 1 1).tr.mul (Ex.var 1 1)).add (Ex.swap 0 ((Ex.var 1 1).mul (Ex.var 1 1).tr))) (Ex.cup 0 (Ex.smul 2 Va.xP))) [2, x]) 0).trace = trace 0
    simp [Va.eval_diff, Va.xP, Ex.eval, Ex.legs, tmul, ttr, behind, swap0, cup0, sg, h.frame.proj_trace, trace_mul_comm (env 1 _), ← Fn.fro_sq_trace] at this
    --> this : -fro (env 1 [0]) ^ 2 + -fro (env 1 [0]) ^ 2 + 2 * 2 = 0
    linarith only [this]

theorem B_le : cnorm (c.lf (env 6 [0, ·])) ≤ q.β ∧ cnorm (c.bar (c.lf (env 6 [0, ·]))) ≤ q.β := by
  have (g : Fin 3) := ((Fn.le_l2 _ g).trans h.vac.b).trans h.fits.b
  --> this : ∀ (g : Fin 3), cnorm ((dat env).lf ((dat env).B g)) ≤ ↑q.β
  have e (s) : ttr (env 6) [s, 2] = env 6 [2, s] * -1 := by simp [ttr, show ∀ s, (env 6 [0, s])ᵀ = _ from h.sym.B 0, smul_smul, dat, show sg 0 = -1 ∧ sg 2 = -1 from ⟨rfl, rfl⟩]
  simp only [h.hyp.bar_lf, e, mul_neg_one, ← map_neg, Pi.neg_def, neg_neg]
  --> ⊢ cnorm (c.lf fun x => env 6 [0, x]) ≤ ↑q.β ∧ cnorm (c.lf fun i => env 6 [2, i]) ≤ ↑q.β
  rw [Ctx.lf, ← h.Ci]; /-> ⊢ cnorm (((LinearMap.mulRight ℝ (env 3 [])).compLeft (Fin 3)) fun x => env 6 [0, x]) ≤ ↑q.β ∧ cnorm (((LinearMap.mulRight ℝ (env 3 [])).compLeft (Fin 3)) fun i => env 6 [2, i]) ≤ ↑q.β -/ exact ⟨this 0, this 2⟩

end From
end Gap.Nr
end
end

section -- Gap.NrMain
/-! The residual of the magnon, and the result (helper7; docs/near.md). -/

noncomputable section
namespace Gap.Nr
open Matrix Finset Tr
open Fn (Mx fro lsum cnorm tf lsum_apply dat)
open scoped Matrix.Norms.L2Operator InnerProductSpace ComplexConjugate
set_option maxHeartbeats 100000
attribute [local irreducible] Ctx.pr Ctx.Φ Ctx.N Cov

variable {ι M : Type} [Fintype ι] [DecidableEq ι] [NormedAddCommGroup M] [NormedSpace ℂ M] {q : Spec} {P : Fn.VacPar} {ar : List ℕ} {env : ℕ → Tn ι}
  {μ κ ro e k t : ℝ} {dn ka : Seminorm ℝ (Mx ι)} {c : Ctx ι} {j L : ℕ} {v : ℂ} {s ρ0 ρ1 : ℚ} {S S' T T' : T1 ι} {g : Ex → M}

theorem hq_eq (Q : T2 ι) (p) :
    hq e Q p = Q (p.2, p.1) + (if p.1 = p.2.rev then sg p.2 else 0) • (-4 / 5 : ℝ) • ∑ s, sg s • Q (s.rev, s) + (1 / 5 - e) • Q p := by
  have := congr(($(Fn.bnd_apply (fun w => Fn.cst (Q (Legs.get w))) p.1 p.2)).c)
  --> this : (Fn.bnd (fun w => Fn.cst (Q (Legs.get w))) [p.1, p.2]).c = (∑ a, ∑ b, Problem.bond (p.1, p.2) (a, b) • Fn.cst (Q (Legs.get [a, b]))).c
  simp [Fn.bnd, swap0, cup0, cap0, -ite_smul] at this
  --> this : Q (p.2, p.1) - (4 / 5) • (if p.1 = p.2.rev then sg p.2 else 0) • ∑ x, sg x • Q (x.rev, x) + 5⁻¹ • Q p = ∑ x, ∑ x_1, Problem.bond p (x, x_1) • Q (x, x_1)
  rw [hq_apply, Fintype.sum_prod_type, ← this]; /-> ⊢ Q (p.2, p.1) - (4 / 5) • … • ∑ x, sg x • Q (x.rev, x) + 5⁻¹ • Q p - e • Q p = Q (p.2, p.1) + (if p.1 = p.2.rev then sg p.2 else 0) • (-4 / 5) • ∑ s, sg s • Q (s.rev, s) + (1 / 5 - e) • Q p -/ module

def Ctx.lf3 (c : Ctx ι) (env : ℕ → Tn ι) (a : Ex) : T2 ι := c.lf fun p => a.eval env [0, p.1, p.2]

theorem lf3_add (a b) : c.lf3 env (.add a b) = c.lf3 env a + c.lf3 env b := c.lf.map_add ..
theorem lf3_smul (a) : c.lf3 env (.smul s a) = (s : ℝ) • c.lf3 env a := c.lf.map_smul ..
theorem lf3_bond (a) : c.lf3 env (bond 1 s a) = hq s (c.lf3 env a) := by
  ext1; /-> x✝ : Fin 3 × Fin 3  ⊢ c.lf3 env (bond 1 s a) x✝ = (hq ↑s) (c.lf3 env a) x✝ -/ simp [Ctx.lf3, c.lf_apply, hq_eq, bond, Ex.eval, behind, swap0, cup0, cap0, add_mul, sum_mul]

namespace Hyp
variable (h : Hyp c)

theorem N_hq (he : |e| ≤ 1) (Q : T2 ι) : c.N (hq e Q) ≤ 15 * c.N Q := by
  have a (p) : fro (Q p * c.C) ≤ c.N Q := by rw [c.N_apply]; /-> ⊢ fro (Q p * c.C) ≤ (lsum fro) fun s => Q s * c.C -/ exact Fn.le_l2 (fun p => fro (Q p * c.C)) p
  have b (p : Fin 3 × Fin 3) : ‖if p.1 = p.2.rev then sg p.2 else 0‖ ≤ 1 := by split <;> simp
  rw [c.N_apply]
  --> ⊢ ((lsum fro) fun s => (hq e) Q s * c.C) ≤ 15 * c.N Q
  refine (Fn.l2_le_mul (c := 5 * c.N Q) (g := 1) (by simp) (by simp) fun p => ?_).trans (by norm_num [Fn.l2]; /-> ⊢ 5 * c.N Q * 3 ≤ 15 * c.N Q -/ linarith only)
  --> p : Fin 3 × Fin 3  ⊢ fro ((fun s => (hq e) Q s * c.C) p) ≤ 5 * c.N Q * 1 p
  simp only [hq_eq, add_mul, smul_mul_assoc, sum_mul]
  --> ⊢ fro (Q (p.2, p.1) * c.C + (if p.1 = p.2.rev then sg p.2 else 0) • (-4 / 5) • ∑ x, sg x • (Q (x.rev, x) * c.C) + (1 / 5 - e) • (Q p * c.C)) ≤ 5 * c.N Q * 1 p
  grw [map_add_le_add, map_add_le_add, map_smul_eq_mul, b, map_smul_eq_mul, Fn.seminorm_sum_le]
  --> ⊢ fro (Q (p.2, p.1) * c.C) + 1 * (‖-4 / 5‖ * ∑ a, fro (sg a • (Q (a.rev, a) * c.C))) + fro ((1 / 5 - e) • (Q p * c.C)) ≤ 5 * c.N Q * 1 p
  simp [map_smul_eq_mul]; grws [a, abs_sub, he]; norm_num; /-> ⊢ c.N Q + 4 / 5 * (3 * c.N Q) + 6 / 5 * c.N Q ≤ 5 * c.N Q -/ termwise

theorem N_ten : c.N (ten S T) ≤ cnorm S * c.N T := by
  grw [c.N_apply, c.N_apply, lsum_apply, lsum_apply, ← Fn.l2_le_mul (by simp) (by simp) fun _ => Fn.lsum_mul_le S _]
  --> ⊢ (Fn.l2 fun s => fro ((ten S) T s * c.C)) ≤ Fn.l2 fun x => (lsum fro) fun s => S s * (T x * c.C)
  exact (congrArg Real.sqrt (by simp [Fintype.sum_prod_type_right, lsum_apply, Fn.l2_sq, ten_apply, mul_assoc])).le

include h

theorem cut (hS : c.Cut S S') (hT : c.Cut T T') : c.N (ten S T - ten S' T') ≤ 2e-8 := by
  rw [show ten S T - ten S' T' = ten (S - S') T' + ten S (T - T') by simp]
  --> ⊢ c.N ((ten (S - S')) T' + (ten S) (T - T')) ≤ 2e-8
  grw [map_add_le_add, ← h.N_bar, h.bar_ten, N_ten, N_ten, h.N_bar, hS.1, hT.1, hS.2.1, hT.2.2]; /-> ⊢ ↑131072 * ↑4e-14 + ↑131072 * ↑4e-14 ≤ 2e-8 -/ norm_num

end Hyp

theorem smul_le {a : ℂ} {x : M} {b d} (h : ‖a‖ ≤ b) (h' : ‖x‖ ≤ d) : ‖a • x‖ ≤ b * d := by grw [norm_smul, h', h]; /-> ⊢ 0 ≤ d -/ exact (norm_nonneg _).trans h'

theorem side (l : Lin g) (hv : ‖v‖ ≤ 1) (hs : |s| = 1) (hq : ‖qev v [q.a, 0, q.b]‖ ≤ 0.1)
    (H : ∀ j < 4, ‖g (q.U whole s j) - g (q.U id s j)‖ ≤ t ∧ ‖g (prod s (whole (44 + j)) 4) - g (prod s (44 + j) 40)‖ ≤ t) :
    ‖qev v (den s) • ∑ j ∈ range 4, v ^ j • (g (q.U whole s j) + (v ^ 2 * qev v [q.a, 0, q.b]) • g (prod s (whole (44 + j)) 4)) -
      ((s : ℂ) • g (q.U whole s 0) + v • g (q.first s) + v ^ 2 • pev v g (q.rest s))‖ ≤ ‖v‖ ^ 2 * (3 * t) := by
  have m := @smul_le M _ _
  --> m : ∀ {a : ℂ} {x : M} {b d : ℝ}, ‖a‖ ≤ b → ‖x‖ ≤ d → ‖a • x‖ ≤ b * d
  have p := (norm_den hv hs).2
  --> p : ‖qev v (den s)‖ ≤ 1.07
  have U (j) (h : j < 4 := by decide) := (H j h).1
  --> U : ∀ (j : ℕ), autoParam (j < 4) side._auto_1_1 → ‖g (q.U whole s j) - g (q.U id s j)‖ ≤ t
  refine le_trans (congrArg _ ?_).le (m (norm_pow v 2).le ((norm_add_le_of_le (norm_add_le_of_le (m (qev_le hv [s / 50]) (U 0))
    (m (qev_le hv [1 / 20, s / 50]) (U 1))) (m p (norm_add_le_of_le (norm_add_le_of_le (U 2) (m hv (U 3))) (m hq (sum_le hv fun j h => (H j h).2))))).trans ?_))
  --> ⊢ … = v ^ 2 • (qev v [s / 50] • (g (q.U whole s 0) - g (q.U id s 0)) + qev v [1 / 20, s / 50] • (g (q.U whole s 1) - g (q.U id s 1)) + qev v (den s) • (g (q.U whole s 2) - g (q.U id s 2) + v • (g (q.U whole s 3) - g (q.U id s 3)) + qev v [q.a, 0, q.b] • ∑ j ∈ range 4, v ^ j • (g (prod s (whole (44 + j)) 4) - g (prod s (44 + j) 40))))
  · rw [Spec.rest, l.padd, l.conv, l.conv, pev_gen]
    --> ⊢ … - (… + v ^ 2 • (pev v g (List.drop 2 (conv (den s) (gen 4 (q.U id s)))) + qev v [q.a, 0, q.b] • qev v (den s) • ∑ j ∈ range 4, v ^ j • g (prod s (44 + j) 40))) = …
    generalize qev v [_, _, _] = x
    --> x : ℂ
    --> ⊢ qev v (den s) • ∑ j ∈ range 4, v ^ j • (g (q.U whole s j) + (v ^ 2 * x) • g (prod s (whole (44 + j)) 4)) - (… + v ^ 2 • (… + x • …)) = v ^ 2 • (… + qev v (den s) • (… + x • …))
    simp [Spec.first, gen, List.range_succ, den, conv, padd, pev, l.add, l.smul, sum_range_succ]; module
  --> ⊢ ↑(List.map abs [s / 50]).sum * t + ↑(List.map abs [1 / 20, s / 50]).sum * t + 1.07 * (t + 1 * t + 0.1 * (↑4 * t)) ≤ 3 * t
  · norm_num [abs_div, hs]; /-> ⊢ 1 / 50 * t + 7 / 100 * t + 107 / 100 * (t + t + 1 / 10 * (4 * t)) ≤ 3 * t -/ linarith only [(norm_nonneg _).trans (U 0)]

theorem sides {z} (l : Lin g) (ok : q.Ok) (hv : ‖v‖ ≤ 1) (hz : z * qev v (den 1) = qev v (den (-1))) (n : ∀ a, ‖g a‖ ≤ t * nm 3 (a.eval env)) (t0 : 0 ≤ t)
    (R : Le env q.res) (H : ∀ s, |s| = 1 → ∀ j < 4,
      ‖g (q.U whole s j) - g (q.U id s j)‖ ≤ t * 5e-7 ∧ ‖g (prod s (whole (44 + j)) 4) - g (prod s (44 + j) 40)‖ ≤ t * 5e-7) :
    let f s := ∑ j ∈ range 4, v ^ j • (g (q.U whole s j) + (v ^ 2 * qev v [q.a, 0, q.b]) • g (prod s (whole (44 + j)) 4))
    ‖f 1 + z • f (-1)‖ ≤ t / 0.93 * (q.r2 + ‖v‖ * q.ε + 1.03e-4 * ‖v‖ ^ 2) := by
  intro f
  --> f : ℚ → M  ⊢ ‖f 1 + z • f (-1)‖ ≤ t / 0.93 * (↑q.r2 + ‖v‖ * ↑q.ε + 103e-6 * ‖v‖ ^ 2)
  obtain ⟨a, b, c, d⟩ := ok.band
  --> a : 109e-4 ≤ q.a;  b : q.a ≤ 115e-4;  c : -5e-4 ≤ q.b;  d : q.b ≤ 0
  have S (s) (hs : |s| = 1 := by decide) := side l hv hs ((qev_le hv _).trans <|
    (real (b := 0.1) (by simp [abs_of_nonpos d, abs_of_pos (show 0 < q.a by linarith)]; linarith)).trans (by simp)) (H s hs)
  --> S : ∀ (s : ℚ), autoParam (|s| = 1) sides._auto_1_1 → ‖qev v (den s) • ∑ j ∈ range 4, v ^ j • (g (q.U whole s j) + (v ^ 2 * qev v [q.a, 0, q.b]) • g (prod s (whole (44 + j)) 4)) - (↑s • g (q.U whole s 0) + v • g (q.first s) + v ^ 2 • pev v g (q.rest s))‖ ≤ ‖v‖ ^ 2 * (3 * (t * 5e-7))
  have r := pev_le hv n (padd (q.rest 1) (q.rest (-1)))
  --> r : ‖pev v g (padd (q.rest 1) (q.rest (-1)))‖ ≤ (List.map (fun a => t * nm 3 (Ex.eval env a)) (padd (q.rest 1) (q.rest (-1)))).sum
  grw [List.sum_map_mul_left, R _ (.tail _ (.tail _ (.head _)))] at r
  --> r : ‖pev v g (padd (q.rest 1) (q.rest (-1)))‖ ≤ t * ↑(1e-4, 3, padd (q.rest 1) (q.rest (-1))).1
  have e {b a} (i : ℕ) (e : _ = some (b, 3, [a])) := (n a).trans (mul_le_mul_of_nonneg_left (R.get i e) t0)
  --> e : ∀ {b : ℚ} {a : Ex} (i : ℕ), q.res[i]? = some (b, 3, [a]) → ‖g a‖ ≤ t * ↑b
  have : ‖qev v (den 1) • (f 1 + z • f (-1))‖ ≤ _ := (norm_add_le_of_le (norm_add_le_of_le (S 1) (S (-1)))
    (norm_add_le_of_le (norm_add_le_of_le (e 0 rfl) (smul_le (le_refl ‖v‖) (e 1 rfl))) (smul_le (norm_pow v 2).le r))).trans_eq'
      (congrArg _ (by simp only [f, Va.diff, l.add, l.smul, l.padd, ← hz]; module))
  --> this : ‖qev v (den 1) • (f 1 + z • f (-1))‖ ≤ ‖v‖ ^ 2 * (3 * (t * 5e-7)) + ‖v‖ ^ 2 * (3 * (t * 5e-7)) + (t * ↑q.r2 + ‖v‖ * (t * ↑q.ε) + ‖v‖ ^ 2 * (t * ↑(1e-4, 3, padd (q.rest 1) (q.rest (-1))).1))
  grw [norm_smul, ← (norm_den hv abs_one).1] at this
  --> this : 0.93 * ‖f 1 + z • f (-1)‖ ≤ …
  push_cast at this; /-> this : 0.93 * ‖f 1 + z • f (-1)‖ ≤ … + (t * ↑q.r2 + ‖v‖ * (t * ↑q.ε) + ‖v‖ ^ 2 * (t * 1e-4)) -/ linear_combination this / 0.93

theorem exists_u (hk : 2 + 2 * k.cos ≤ 0.01) : ∃ u : ℝ, |u| ≤ 1 ∧ cis (-k) * qev (u * .I) (den 1) = qev (u * .I) (den (-1)) ∧
    0.01 * u ^ 2 ≤ 2 + 2 * k.cos ∧ 2 + 2 * k.cos ≤ 0.0105 * u ^ 2 := by
  obtain ⟨t, rfl⟩ : ∃ t, k = 2 * t := ⟨k / 2, by ring⟩
  --> ⊢ ∃ u, |u| ≤ 1 ∧ cis (-(2 * t)) * qev (↑u * Complex.I) (den 1) = qev (↑u * Complex.I) (den (-1)) ∧ 1e-2 * u ^ 2 ≤ 2 + 2 * Real.cos (2 * t) ∧ 2 + 2 * Real.cos (2 * t) ≤ 105e-4 * u ^ 2
  rw [Real.cos_two_mul] at hk ⊢
  --> hk : 2 + 2 * (2 * Real.cos t ^ 2 - 1) ≤ 1e-2
  --> ⊢ ∃ u, |u| ≤ 1 ∧ … ∧ 1e-2 * u ^ 2 ≤ 2 + 2 * (2 * Real.cos t ^ 2 - 1) ∧ 2 + 2 * (2 * Real.cos t ^ 2 - 1) ≤ 105e-4 * u ^ 2
  have s := t.sin_sq
  --> s : Real.sin t ^ 2 = 1 - Real.cos t ^ 2
  obtain ⟨u, hu, e⟩ := intermediate_value_Icc (a := -1) (b := 1) (f := fun u : ℝ => t.sin * (t.cos * (1 - u ^ 2 / 50) + t.sin * u / 20)) (by simp) (by fun_prop)
    (show (0 : ℝ) ∈ _ by constructor <;> linarith [sq_nonneg (20 * t.cos + t.sin), sq_nonneg (20 * t.cos - t.sin)])
  --> u : ℝ;  hu : u ∈ Set.Icc (-1) 1
  --> e : (fun u => Real.sin t * (Real.cos t * (1 - u ^ 2 / 50) + Real.sin t * u / 20)) u = 0
  replace e := (mul_eq_zero.1 e).resolve_left fun e => by rw [e] at s; /-> s : 0 ^ 2 = 1 - Real.cos t ^ 2;  e : Real.sin t = 0  ⊢ False -/ linarith
  --> e : Real.cos t * (1 - u ^ 2 / 50) + Real.sin t * u / 20 = 0
  have u1 := sq_le_sq' hu.1 hu.2
  --> u1 : u ^ 2 ≤ 1 ^ 2
  have e2 := congr($e * (t.cos * (1 - u ^ 2 / 50) - t.sin * u / 20))
  --> e2 : (Real.cos t * (1 - u ^ 2 / 50) + Real.sin t * u / 20) * (Real.cos t * (1 - u ^ 2 / 50) - Real.sin t * u / 20) = 0 * (Real.cos t * (1 - u ^ 2 / 50) - Real.sin t * u / 20)
  refine ⟨u, abs_le.2 hu, mul_left_cancel₀ (cis_ne_zero t) ?_, ?_, ?_⟩
  --> ⊢ cis t * (cis (-(2 * t)) * qev (↑u * Complex.I) (den 1)) = cis t * qev (↑u * Complex.I) (den (-1))
  · rw [← mul_assoc, ← cis_add, show t + -(2 * t) = -t by ring]
    --> ⊢ cis (-t) * qev (↑u * Complex.I) (den 1) = cis t * qev (↑u * Complex.I) (den (-1))
    simp [cis, den, pev, Complex.ext_iff, Complex.exp_re, Complex.exp_im]; /-> ⊢ Real.cos t * (1 + -(u * (u * 50⁻¹))) + Real.sin t * (u * 20⁻¹) = Real.cos t * (-1 + -(u * (u * (-1 / 50)))) - Real.sin t * (u * 20⁻¹) ∧ -(Real.sin t * (1 + -(u * (u * 50⁻¹)))) = Real.sin t * (-1 + -(u * (u * (-1 / 50)))) -/ constructor <;> linarith only [e]
  --> ⊢ 1e-2 * u ^ 2 ≤ 2 + 2 * (2 * Real.cos t ^ 2 - 1)
  all_goals linarith only [e2, congr(u ^ 2 * $s), sq_nonneg (u * t.cos), sq_nonneg (u ^ 2 * t.cos), mul_le_mul_of_nonneg_left u1 (sq_nonneg (u * t.cos)),
    mul_le_mul_of_nonneg_left hk (sq_nonneg u)]

theorem Spec.Ok.mismatch {u S : ℝ} (ok : q.Ok) (hu : |u| ≤ 1) (hs : 0.01 * u ^ 2 ≤ S ∧ S ≤ 0.0105 * u ^ 2) :
    ‖-2 * (u * .I) ^ 2 * qev (u * .I) [q.a, 0, q.b] - 9 / 4 * S‖ ≤ 0.002 * u ^ 2 := by
  obtain ⟨a, b, c, d⟩ := ok.band
  --> a : 109e-4 ≤ q.a;  b : q.a ≤ 115e-4;  c : -5e-4 ≤ q.b;  d : q.b ≤ 0
  rw [show _ - _ = ((2 * u ^ 2 * (q.a + -q.b * |u| ^ 2) - 9 / 4 * S : ℝ) : ℂ) by simp [pev, ← mul_assoc _ _ (q.b : ℂ), ← sq, mul_pow]; left; /-> ⊢ ↑u ^ 2 * ↑q.b = ↑q.b * ↑u ^ 2 -/ ring,
    Complex.norm_real, Real.norm_eq_abs, abs_le]
  --> ⊢ -(2e-3 * u ^ 2) ≤ 2 * u ^ 2 * (↑q.a + -↑q.b * |u| ^ 2) - 9 / 4 * S ∧ 2 * u ^ 2 * (↑q.a + -↑q.b * |u| ^ 2) - 9 / 4 * S ≤ 2e-3 * u ^ 2
  constructor
  --> ⊢ -(2e-3 * u ^ 2) ≤ 2 * u ^ 2 * (↑q.a + -↑q.b * |u| ^ 2) - 9 / 4 * S
  · grw [← a, d]; push_cast; /-> ⊢ -(2e-3 * u ^ 2) ≤ 2 * u ^ 2 * (109e-4 + -0 * |u| ^ 2) - 9 / 4 * S -/ linarith only [hs]
  --> ⊢ 2 * u ^ 2 * (↑q.a + -↑q.b * |u| ^ 2) - 9 / 4 * S ≤ 2e-3 * u ^ 2
  · grw [b, ← c]; push_cast; rw [neg_neg]; grw [hu]; /-> ⊢ 2 * u ^ 2 * (115e-4 + 5e-4 * 1 ^ 2) - 9 / 4 * S ≤ 2e-3 * u ^ 2 -/ linarith only [hs]

theorem Spec.Ring.le (h : q.Ring L s ρ0 ρ1) (u : ℝ) :
    let x : ℝ := L * q.two L 1 + |u| * (3 * (L * q.two L 50)) + 20.1 * √L / 0.93 * (q.r2 + |u| * q.ε + 1.03e-4 * |u| ^ 2)
    x ≤ (ρ1 + 0.008 * u ^ 2) * (0.55 * √L) ∧ 0 ≤ ρ1 + 0.008 * u ^ 2 := by
  obtain ⟨-, a, s0, -, -, h, _, _, _, _⟩ := h
  --> a : ↑L ≤ s ^ 2;  s0 : 0 ≤ s
  --> h : s * q.two L 1 + 22 * q.r2 + 120 * (3 * s * q.two L 50 + 22 * q.ε) ^ 2 ≤ 0.55 * ρ1
  --> left✝² : 0 ≤ q.two L 1;  left✝¹ : 0 ≤ q.two L 50;  left✝ : 0 ≤ q.r2;  right✝ : 0 ≤ q.ε
  have : 0 ≤ ρ1 := nonneg_of_mul_nonneg_right (h.trans' (by positivity)) (by positivity)
  have e : L ≤ √L * s := (Real.mul_self_sqrt (by simp)).ge.trans (by gcongr; /-> ⊢ √↑L ≤ ↑s -/ exact Real.sqrt_le_iff.2 ⟨by simpa, mod_cast a⟩)
  replace h := real h
  --> h : ↑(s * q.two L 1 + 22 * q.r2 + 120 * (3 * s * q.two L 50 + 22 * q.ε) ^ 2) ≤ ↑(0.55 * ρ1)
  refine ⟨?_, by positivity⟩
  --> ⊢ … ≤ (↑ρ1 + 8e-3 * u ^ 2) * (0.55 * √↑L)
  grw [show 20.1 * √L / 0.93 ≤ 22 * √L by termwise, ← sq_abs u]
  --> ⊢ … + 22 * √↑L * … ≤ (↑ρ1 + 8e-3 * |u| ^ 2) * (0.55 * √↑L)
  have := Real.sqrt_nonneg L
  --> this : 0 ≤ √↑L
  generalize √L = t at *
  --> t : ℝ;  e : ↑L ≤ t * ↑s;  this : 0 ≤ t  ⊢ … + 22 * t * … ≤ (↑ρ1 + 8e-3 * |u| ^ 2) * (0.55 * t)
  grw [e]; push_cast at h
  --> h : ↑s * ↑(q.two L 1) + 22 * ↑q.r2 + 120 * (3 * ↑s * ↑(q.two L 50) + 22 * ↑q.ε) ^ 2 ≤ 0.55 * ↑ρ1
  --> ⊢ t * ↑s * ↑(q.two L 1) + |u| * (3 * (t * ↑s * ↑(q.two L 50))) + … ≤ (↑ρ1 + 8e-3 * |u| ^ 2) * (0.55 * t)
  linear_combination t * (h + 120 * sq_nonneg (3 * s * q.two L 50 + 22 * q.ε - |u| / 240) + (0.002134 - 1 / 480) * sq_nonneg |u|)

def Spec.Holds (q : Spec) : Prop := ∀ L s ρ0 ρ1, q.Ring L s ρ0 ρ1 → ∀ k : ℝ, 2 + 2 * k.cos ≤ 0.01 → Near (hb k) L q.e q.w ρ0 ρ1 (2 + 2 * k.cos)

namespace From
variable (h : From q P ar env μ κ ro dn ka c)
include h

theorem small : c.Small q.K q.θ (1.01 * q.r0) q.r := by
  obtain ⟨_, _, _, _, -⟩ := h.ok.pos
  --> left✝³ : 0 ≤ q.K;  left✝² : 0 ≤ q.θ;  left✝¹ : 0 ≤ q.r0;  left✝ : 0 ≤ q.r
  have e (p) : c.R p * c.C = κ ^ 2 • q.R.eval env [p.1, p.2] := by
    simp [Ctx.R, h.A, h.X, h.e, hq_eq, ten_apply, add_mul, sub_mul, sum_mul, mul_assoc, c.lf_apply, h.hyp.inv', h.Ci, Spec.R, Va.eval_diff, Va.xA, Va.xlf,
      lf, bond, Ex.eval, Ex.legs, tmul, behind, swap0, cup0, cap0, -ite_smul]; module
  have k (Q : T2 ι) : lsum fro (κ ^ 2 • Q ·) ≤ 1.01 * lsum fro Q := by grw [← Pi.smul_def, map_smul_eq_mul, norm_pow, h.κ_le.2]; /-> ⊢ 1.002 ^ 2 * (lsum fro) Q ≤ 1.01 * (lsum fro) Q -/ termwise
  have a {b a} (i : ℕ) (e : _ = some (b, 2, [a])) := (nm_two _).ge.trans (h.le.1.get i e)
  --> a : ∀ {b : ℚ} {a : Ex} (i : ℕ), q.vac[i]? = some (b, 2, [a]) → ((lsum fro) fun p => Ex.eval env a [p.1, p.2]) ≤ ↑b
  have r : (1.01 * (q.r1 + ‖c.l - env 8 []‖ * lsum fro fun p : _ × _ => q.R.eval env [p.1, p.2])) ≤ q.r := by grw [a 0 rfl, h.l_near, ← h.ok.r]; /-> ⊢ 1.01 * (↑q.r1 + ↑q.dO * ↑q.r0) ≤ ↑(1.01 * (q.r1 + q.dO * q.r0)) -/ simp
  --> r : 1.01 * (↑q.r1 + ‖c.l - env 8 []‖ * (lsum fro) fun p => Ex.eval env q.R [p.1, p.2]) ≤ ↑q.r
  refine ⟨by and_intros <;> positivity, by grw [h.ok.θ]; norm_num, by grw [h.ok.r0]; push_cast; termwise, fun _ => h.decay' le_rfl le_rfl, ?_, ?_, ?_⟩ <;>
    simp only [c.N_apply, e, mul_smul_comm, smul_mul_assoc] <;> grw [k]
  --> ⊢ (1.01 * (lsum fro) fun s => Ex.eval env q.R [s.1, s.2]) ≤ 1.01 * ↑q.r0
  · grw [a 0 rfl]
  --> ⊢ (1.01 * (lsum fro) fun s => c.l * Ex.eval env q.R [s.1, s.2]) ≤ ↑q.r
  · grw [← r, ← a 1 rfl, ← lsum_left, ← map_add_le_add]; /-> ⊢ … ≤ 1.01 * (lsum fro) ((fun p => Ex.eval env (Va.xl.mul q.R) [p.1, p.2]) + fun s => (c.l - env 8 []) * Ex.eval env q.R [s.1, s.2]) -/ simp [Pi.add_def, sub_mul, Va.xl, Ex.eval, Ex.legs, tmul]
  --> ⊢ (1.01 * (lsum fro) fun s => Ex.eval env q.R [s.1, s.2] * c.l) ≤ ↑q.r
  · grw [← r, ← a 2 rfl, ← lsum_right, ← map_add_le_add]; /-> ⊢ … ≤ 1.01 * (lsum fro) ((fun p => Ex.eval env (q.R.mul Va.xl) [p.1, p.2]) + fun s => Ex.eval env q.R [s.1, s.2] * (c.l - env 8 [])) -/ simp [Pi.add_def, mul_sub, Va.xl, Ex.eval, show q.R.legs = 2 from rfl, tmul]

theorem lf3_prod (b a) : c.lf3 env (prod s b a) = if s = 1 then ten (c.lf (env b [0, ·])) (c.lf (env a [·])) else ten (c.lf (env a [·])) (c.lf (env b [0, ·])) := by
  unfold prod; /-> ⊢ c.lf3 env (if s = 1 then (lf (Ex.var b 2)).mul (Ex.var a 1) else Ex.swap 0 ((lf (Ex.var a 1)).mul (Ex.var b 2))) = … -/ split <;> ext1 <;> simp [Ctx.lf3, c.lf_apply, ten_apply, lf, Ex.eval, Ex.legs, tmul, behind, swap0, h.Ci, mul_assoc]

theorem cut_U (hs : |s| = 1) (hj : j < 4) : c.N (c.lf3 env (q.U whole s j) - c.lf3 env (q.U id s j)) ≤ 5e-7 ∧
    c.N (c.lf3 env (prod s (whole (44 + j)) (whole 40)) - c.lf3 env (prod s (44 + j) 40)) ≤ 5e-7 := by
  obtain ⟨-, -, A, X, B, -⟩ := h.le
  --> A : Le env (cut 40 1);  X : Le env (cut 41 1);  B : ∀ j < 8, Le env (cut (44 + j) 2)
  have H {j a} (A : Le env (cut a 1)) (hj : j < 8) : c.N (c.lf3 env (prod s (whole (44 + j)) (whole a)) - c.lf3 env (prod s (44 + j) a)) ≤ 2e-8 := by
    simp only [h.lf3_prod]; /-> ⊢ c.N ((if s = 1 then (ten (c.lf fun x => env (whole (44 + j)) [0, x])) (c.lf fun x => env (whole a) [x]) else (ten (c.lf fun x => env (whole a) [x])) (c.lf fun x => env (whole (44 + j)) [0, x])) - if s = 1 then (ten (c.lf fun x => env (44 + j) [0, x])) (c.lf fun x => env a [x]) else (ten (c.lf fun x => env a [x])) (c.lf fun x => env (44 + j) [0, x])) ≤ 2e-8 -/ split <;> simp only [h.hyp.cut, h.cut1 A, h.cut2 (B j hj)]
  refine ⟨?_, (H A (by omega)).trans (by norm_num)⟩
  --> ⊢ c.N (c.lf3 env (q.U whole s j) - c.lf3 env (q.U id s j)) ≤ 5e-7
  simp only [Spec.U, lf3_add, lf3_smul, lf3_bond, add_sub_add_comm, ← smul_sub, ← map_sub (hq _), id]
  --> ⊢ c.N ((hq ↑(q.e + q.w / 2)) (c.lf3 env (prod s (whole (44 + j)) (whole 40)) - c.lf3 env (prod s (44 + j) 40)) + ↑s • (c.lf3 env (prod s (whole (44 + (4 + j))) (whole 40)) - c.lf3 env (prod s (44 + (4 + j)) 40)) + ↑(-s) • (c.lf3 env (prod s (whole (44 + j)) (whole 41)) - c.lf3 env (prod s (44 + j) 41))) ≤ 5e-7
  grw [map_add_le_add, map_add_le_add, map_smul_eq_mul, map_smul_eq_mul, Hyp.N_hq (mod_cast h.ok.e), H A (by omega), H A (by omega), H X (by omega)]
  --> ⊢ 15 * 2e-8 + ‖↑s‖ * 2e-8 + ‖↑(-s)‖ * 2e-8 ≤ 5e-7
  norm_num [← Rat.cast_abs, hs, -Rat.norm_cast_real]

theorem H_le (hj : j < 4) : let B := c.lf (env (whole (44 + j)) [0, ·]); c.Sim 128 B (c.lf (env (44 + j) [0, ·])) ∧
    ‖c.H ⊳ c.Φ B - c.Φ (hq c.e (ten B c.A) - ten B c.X) - c.z • c.Φ (hq c.e (ten c.A B) + ten c.X B)‖ ≤ c.L * q.two c.L (if j = 0 then 1 else 50) := by
  intro B
  --> B : Fin 3 → Mx ι
  --> ⊢ c.Sim 128 B (c.lf fun x => env (44 + j) [0, x]) ∧ ‖c.H ⊳ c.Φ B - c.Φ ((hq c.e) ((ten B) c.A) - (ten B) c.X) - c.z • c.Φ ((hq c.e) ((ten c.A) B) + (ten c.X) B)‖ ≤ ↑c.L * ↑(q.two c.L (if j = 0 then 1 else 50))
  obtain ⟨-, -, -, -, a, n, b, -⟩ := h.le
  --> a : ∀ j < 8, Le env (cut (44 + j) 2);  n : ∀ j < 4, nm 2 (env (whole (44 + j))) + 0 ≤ ↑3
  --> b : ∀ j < 3, nm 2 (Ex.eval env (lf (Ex.var (45 + j) 2))) + (nm 2 (Ex.eval env (lf (Ex.var (45 + j) 2).tr)) + 0) ≤ ↑128
  replace n : c.N B ≤ 3 := (h.norms2 (.var _ 2) rfl).1.trans (by simpa [Ex.eval] using n j hj)
  obtain ⟨_, -, _, _, _, -⟩ := h.ok.pos
  --> left✝³ : 0 ≤ q.K;  left✝² : 0 ≤ q.r0;  left✝¹ : 0 ≤ q.r;  left✝ : 0 ≤ q.γ
  obtain ⟨d, hd, d1, e⟩ : ∃ d : ℚ, (cnorm B ≤ d ∧ cnorm (c.bar B) ≤ d) ∧ d ≤ 128 ∧
      1.01 * q.r0 * q.r * q.K * (1.1 * d ^ 2 + 11) ≤ ((if j = 0 then 1 else 50) * q.γ) ^ 2 := by
    obtain _ | j := j
    --> hj : 0 < 4  ⊢ ∃ d, … ∧ d ≤ 128 ∧ … ≤ ((if 0 = 0 then 1 else 50) * q.γ) ^ 2
    · exact ⟨_, h.B_le, h.ok.β, by simpa using h.ok.γ⟩
    --> hj : j + 1 < 4  ⊢ ∃ d, … ∧ d ≤ 128 ∧ … ≤ ((if j + 1 = 0 then 1 else 50) * q.γ) ^ 2
    refine ⟨128, ?_, le_rfl, by grw [mul_pow, ← h.ok.γ, if_neg (by simp)]; /-> ⊢ 1.01 * q.r0 * q.r * q.K * (1.1 * 128 ^ 2 + 11) ≤ 50 ^ 2 * (1.01 * q.r0 * q.r * q.K * (1.1 * q.β ^ 2 + 11)) -/ termwise⟩
    --> ⊢ cnorm B ≤ ↑128 ∧ cnorm (c.bar B) ≤ ↑128
    have := (h.norms2 (.var (45 + j) 2) rfl).2
    --> this : cnorm (c.lf fun x => Ex.eval env (Ex.var (45 + j) 2) [0, x]) ≤ nm 2 (Ex.eval env (lf (Ex.var (45 + j) 2))) ∧ cnorm (c.bar (c.lf fun x => Ex.eval env (Ex.var (45 + j) 2) [0, x])) ≤ nm 2 (Ex.eval env (lf (Ex.var (45 + j) 2).tr))
    simp only [B, show whole (44 + (j + 1)) = 45 + j by clear * - hj; grind [whole]]
    --> ⊢ cnorm (c.lf fun x => env (45 + j) [0, x]) ≤ ↑128 ∧ cnorm (c.bar (c.lf fun x => env (45 + j) [0, x])) ≤ ↑128
    grw [← b j (by omega)]
    --> ⊢ … ≤ nm 2 (Ex.eval env (lf (Ex.var (45 + j) 2))) + (nm 2 (Ex.eval env (lf (Ex.var (45 + j) 2).tr)) + 0) ∧ … ≤ nm 2 (Ex.eval env (lf (Ex.var (45 + j) 2))) + (nm 2 (Ex.eval env (lf (Ex.var (45 + j) 2).tr)) + 0)
    exact ⟨this.1.trans (by simp), this.2.trans (by simp)⟩
  exact ⟨⟨by linarith, (h.cut2 (a j (by omega))).1.trans (by norm_num), hd.1.trans (mod_cast d1), hd.2.trans (mod_cast d1)⟩,
    (h.hyp.H_le (γ := ((if j = 0 then 1 else 50) * q.γ : ℚ)) h.small (h.cov.2.2 j (by omega)) n hd (by have := real e; push_cast at this ⊢; /-> this : 1.01 * ↑q.r0 * ↑q.r * ↑q.K * (1.1 * ↑d ^ 2 + 11) ≤ (↑(if j = 0 then 1 else 50) * ↑q.γ) ^ 2  ⊢ 1.01 * ↑q.r0 * ↑q.r * ↑q.K * (1.1 * ↑d ^ 2 + 11) ≤ (↑(if j = 0 then 1 else 50) * ↑q.γ) ^ 2 -/ exact this)
      (by positivity)).trans_eq (by simp [Spec.two, -ite_mul])⟩

theorem exists_g : ∃ g : Ex → Vec c.L, Lin g ∧ (∀ a, ‖g a‖ ≤ 20.1 * √c.L * c.N (c.lf3 env a)) ∧ ∀ j < 4,
    let Φ := c.Φ (c.lf (env (whole (44 + j)) [0, ·])); g (prod 1 (whole (44 + j)) 4) = Φ ∧ c.z • g (prod (-1) (whole (44 + j)) 4) = Φ ∧
      ‖c.H ⊳ Φ - (q.w : ℂ) • Φ - g (q.U whole 1 j) - c.z • g (q.U whole (-1) j)‖ ≤ c.L * q.two c.L (if j = 0 then 1 else 50) := by
  have H := h.hyp
  --> H : Hyp c
  obtain ⟨f, hf, e⟩ := H.exists_mask
  --> f : T2 ι →ₗ[ℝ] Vec c.L;  hf : ∀ (Q : T2 ι), ‖f Q‖ ≤ 20 * √↑c.L * c.N Q
  --> e : ∀ Q ∈ Cov c.J 1, f Q = c.Φ Q
  refine ⟨fun a => f (κ • c.lf3 env a), ⟨by simp [lf3_add], fun _ _ => by simp only [lf3_smul, map_smul]; /-> x✝¹ : ℚ;  x✝ : Ex  ⊢ κ • ↑x✝¹ • f (c.lf3 env x✝) = ↑x✝¹ • κ • f (c.lf3 env x✝) -/ module⟩,
    fun a => by grw [hf, map_smul_eq_mul, h.κ_le.2]; termwise, fun j hj => ?_⟩
  --> j : ℕ;  hj : j < 4
  --> ⊢ let Φ := …; (fun a => f (κ • c.lf3 env a)) (prod 1 (whole (44 + j)) 4) = Φ ∧ c.z • (fun a => f (κ • c.lf3 env a)) (prod (-1) (whole (44 + j)) 4) = Φ ∧ ‖c.H ⊳ Φ - ↑q.w • Φ - (fun a => f (κ • c.lf3 env a)) (q.U whole 1 j) - c.z • (fun a => f (κ • c.lf3 env a)) (q.U whole (-1) j)‖ ≤ …
  have hL : c.L - 2 + 2 = c.L := by have := H.L8; /-> this : 8 ≤ c.L -/ omega
  have p {B A} (hB : B ∈ Cov c.J 1) (hA : A ∈ Cov c.J 0) := And.intro (cov_ten hB hA) (cov_ten hA hB)
  --> p : ∀ {B A : Fin 3 → Mx ι}, B ∈ Cov c.J 1 → A ∈ Cov c.J 0 → (ten B) A ∈ Cov c.J (1 + 0) ∧ (ten A) B ∈ Cov c.J (0 + 1)
  have B := h.cov.2.2 j (by omega)
  --> B : (c.lf fun x => env (whole (44 + j)) [0, x]) ∈ Cov c.J 1
  have Y := h.cov.2.2 (4 + j) (by omega)
  --> Y : (c.lf fun x => env (whole (44 + (4 + j))) [0, x]) ∈ Cov c.J 1
  have e1 (s b a) := congr(κ • $(h.lf3_prod (s := s) b a))
  --> e1 : ∀ (s : ℚ) (b a : ℕ), κ • c.lf3 env (prod s b a) = κ • if s = 1 then (ten (c.lf fun x => env b [0, x])) (c.lf fun x => env a [x]) else (ten (c.lf fun x => env a [x])) (c.lf fun x => env b [0, x])
  have e2 (Q : T2 ι) : κ • hq ↑(q.e + q.w / 2) Q = hq c.e (κ • Q) - (q.w / 2 : ℝ) • κ • Q := by rw [map_smul, h.e]; ext1; simp [hq_apply]; /-> x✝ : Fin 3 × Fin 3  ⊢ κ • (∑ q, Problem.bond x✝ q • Q q - (↑q.e + ↑q.w / 2) • Q x✝) = κ • (∑ q, Problem.bond x✝ q • Q q - ↑q.e • Q x✝) - (↑q.w / 2) • κ • Q x✝ -/ module
  conv at e1 => intro s b a; rw [smul_ite, ← map_smul, ← LinearMap.map_smul₂]
  --> e1 : ∀ (s : ℚ) (b a : ℕ), κ • c.lf3 env (prod s b a) = if s = 1 then (ten (c.lf fun x => env b [0, x])) (κ • c.lf fun x => env a [x]) else (ten (κ • c.lf fun x => env a [x])) (c.lf fun x => env b [0, x])
  simp only [Spec.U, lf3_add, lf3_smul, lf3_bond, smul_add, smul_comm κ (Rat.cast _ : ℝ), e1, e2, show whole 40 = 4 ∧ whole 41 = 5 ∧ (-1 : ℚ) ≠ 1 by decide,
    ← h.A, ← h.X, if_true, if_false]
  simp only [map_add, map_sub, map_smul, e, cov_hq, p B H.covA, p B H.covX, p Y H.covA]
  refine ⟨c.Φ_ten_right hL _, c.Φ_ten_left H.covA hL B, (h.H_le hj).2.trans_eq' (congrArg _ ?_)⟩
  simp only [map_add, map_sub, c.Φ_ten_right hL]
  linear_combination (norm := module) (-q.w / 2 : ℂ) • c.Φ_ten_left H.covA hL B - c.Φ_ten_left H.covA hL Y

theorem residual (hv : ‖v‖ ≤ 1) (hz : c.z * qev v (den 1) = qev v (den (-1))) : let Φ := ∑ j ∈ range 4, v ^ j • c.Φ (c.lf (env (whole (44 + j)) [0, ·]))
    ‖c.H ⊳ Φ - (q.w - 2 * v ^ 2 * qev v [q.a, 0, q.b]) • Φ‖ ≤
      c.L * q.two c.L 1 + ‖v‖ * (3 * (c.L * q.two c.L 50)) + 20.1 * √c.L / 0.93 * (q.r2 + ‖v‖ * q.ε + 1.03e-4 * ‖v‖ ^ 2) := by
  obtain ⟨g, l, hg, H⟩ := h.exists_g
  --> g : Ex → Vec c.L;  l : Lin g;  hg : ∀ (a : Ex), ‖g a‖ ≤ 20.1 * √↑c.L * c.N (c.lf3 env a)
  --> H : ∀ j < 4, have Φ := c.Φ (c.lf fun x => env (whole (44 + j)) [0, x]); g (prod 1 (whole (44 + j)) 4) = Φ ∧ c.z • g (prod (-1) (whole (44 + j)) 4) = Φ ∧ ‖c.H ⊳ Φ - ↑q.w • Φ - g (q.U whole 1 j) - c.z • g (q.U whole (-1) j)‖ ≤ ↑c.L * ↑(q.two c.L (if j = 0 then 1 else 50))
  have n (a) : ‖g a‖ ≤ 20.1 * √c.L * nm 3 (a.eval env) := by grw [hg, Ctx.lf3, h.hyp.N_lf, nm, ← Fn.le_l2 _ 0, nm_two]
  have d {a b} (h : c.N (c.lf3 env a - c.lf3 env b) ≤ 5e-7) : ‖g a - g b‖ ≤ 20.1 * √c.L * 5e-7 := by
    grw [← h]; /-> ⊢ ‖g a - g b‖ ≤ 20.1 * √↑c.L * c.N (c.lf3 env a - c.lf3 env b) -/ simpa [l.add, l.smul, lf3_add, lf3_smul, sub_eq_add_neg] using hg (a.add (b.smul (-1)))
  refine le_trans (congrArg _ ?_).le (norm_add_le_of_le (norm_add_le_of_le (H 0 (by simp)).2.2
    (smul_le le_rfl (sum_le (n := 3) hv fun j hj => (H (j + 1) (by omega)).2.2)))
    (sides l h.ok hv hz n (by positivity) h.le.2.1 fun s hs j hj => (h.cut_U hs hj).imp d d))
  have e := sum_congr rfl fun j hj => (congr(v ^ j • ($((H j (mem_range.1 hj)).1) + $((H j (mem_range.1 hj)).2.1))) :)
  --> e : ∑ j ∈ range 4, v ^ j • (g (prod 1 (whole (44 + j)) 4) + c.z • g (prod (-1) (whole (44 + j)) 4)) = ∑ j ∈ range 4, v ^ j • (c.Φ (c.lf fun x => env (whole (44 + j)) [0, x]) + c.Φ (c.lf fun x => env (whole (44 + j)) [0, x]))
  --> ⊢ (long)
  simp only [act_sum, act_smul]; simp only [sum_range_succ, sum_range_zero, Nat.reduceAdd] at e ⊢
  linear_combination (norm := module) -(v ^ 2 * qev v [q.a, 0, q.b]) • e

theorem near (hL : q.Ring c.L s ρ0 ρ1) (hk : 2 + 2 * c.k.cos ≤ 0.01) : Near (hb c.k) c.L q.e q.w ρ0 ρ1 (2 + 2 * c.k.cos) := by
  have H := h.hyp
  --> H : Hyp c
  obtain ⟨u, hu, hz, hs⟩ := exists_u hk
  --> u : ℝ;  hu : |u| ≤ 1
  --> hz : cis (-c.k) * qev (↑u * Complex.I) (den 1) = qev (↑u * Complex.I) (den (-1))
  --> hs : 1e-2 * u ^ 2 ≤ 2 + 2 * Real.cos c.k ∧ 2 + 2 * Real.cos c.k ≤ 105e-4 * u ^ 2
  have hv : ‖u * Complex.I‖ = |u| := by simp
  obtain ⟨t1, t2⟩ := h.le.2.2.2.2.2.2.2
  --> t1 : Le env (test 5e-5 (q.o0 :: q.o) 52 4 fun j => Ex.var (44 + j) 2)
  --> t2 : Le env (test 2e-4 q.o' 68 1 fun x => xW)
  have C (j) (hj : j < 4) := h.cov.2.2 j (by omega)
  --> C : ∀ j < 4, (c.lf fun x => env (whole (44 + j)) [0, x]) ∈ Cov c.J 1
  have n := h.tied.norm_ge (hv.trans_le hu) hz C (fun j hj => (h.H_le hj).1) t1 t2 h.ok.o
  --> n : 0.55 * √↑c.L ≤ ‖∑ j ∈ range 4, (↑u * Complex.I) ^ j • c.Φ (c.lf fun x => env (whole (44 + j)) [0, x])‖
  have r := h.residual (hv.trans_le hu) hz
  --> r : have Φ := ∑ j ∈ range 4, (↑u * Complex.I) ^ j • c.Φ (c.lf fun x => env (whole (44 + j)) [0, x]); ‖c.H ⊳ Φ - (↑q.w - 2 * (↑u * Complex.I) ^ 2 * qev (↑u * Complex.I) [q.a, 0, q.b]) • Φ‖ ≤ ↑c.L * ↑(q.two c.L 1) + ‖↑u * Complex.I‖ * (3 * (↑c.L * ↑(q.two c.L 50))) + 20.1 * √↑c.L / 0.93 * (↑q.r2 + ‖↑u * Complex.I‖ * ↑q.ε + 103e-6 * ‖↑u * Complex.I‖ ^ 2)
  have L8 := H.L8
  --> L8 : 8 ≤ c.L
  have r0 := h.ok.pos.2.2.1
  --> r0 : 0 ≤ q.r0
  refine ⟨h.e ▸ H.vacuum (by grw [h.small.le, ← hL.2.2.2.2.1]; push_cast; termwise), _, trial_of_sec (sum_mem fun j hj =>
    Submodule.smul_mem _ _ (c.Φ_mem (m := c.L - 2) H.covA (by omega) (C j (mem_range.1 hj)))) (norm_pos_iff.1 (n.trans_lt' (by positivity))) ?_⟩
  --> ⊢ ‖ham (hb c.k) c.L ⊳ ∑ c_1 ∈ range 4, (↑u * Complex.I) ^ c_1 • c.Φ (c.lf fun x => env (whole (44 + c_1)) [0, x]) - ↑(↑c.L * ↑q.e + ↑q.w + 9 / 4 * (2 + 2 * Real.cos c.k)) • ∑ c_1 ∈ range 4, (↑u * Complex.I) ^ c_1 • c.Φ (c.lf fun x => env (whole (44 + c_1)) [0, x])‖ ≤ (↑ρ1 + (2 + 2 * Real.cos c.k)) * ‖∑ c_1 ∈ range 4, (↑u * Complex.I) ^ c_1 • c.Φ (c.lf fun x => env (whole (44 + c_1)) [0, x])‖
  rw [hv] at r
  --> r : have Φ := …; … ≤ ↑c.L * ↑(q.two c.L 1) + |u| * (3 * (↑c.L * ↑(q.two c.L 50))) + 20.1 * √↑c.L / 0.93 * (↑q.r2 + |u| * ↑q.ε + 103e-6 * |u| ^ 2)
  generalize Finset.sum (M := Vec c.L) (range 4) _ = Φ, 2 + 2 * c.k.cos = S at n r hs ⊢
  --> Φ : Vec c.L;  S : ℝ;  n : 0.55 * √↑c.L ≤ ‖Φ‖;  r : have Φ := Φ; …
  --> hs : 1e-2 * u ^ 2 ≤ S ∧ S ≤ 105e-4 * u ^ 2
  --> ⊢ ‖ham (hb c.k) c.L ⊳ Φ - ↑(↑c.L * ↑q.e + ↑q.w + 9 / 4 * S) • Φ‖ ≤ (↑ρ1 + S) * ‖Φ‖
  obtain ⟨h1, h2⟩ := hL.le u
  --> h1 : ↑c.L * ↑(q.two c.L 1) + |u| * (3 * (↑c.L * ↑(q.two c.L 50))) + 20.1 * √↑c.L / 0.93 * (↑q.r2 + |u| * ↑q.ε + 103e-6 * |u| ^ 2) ≤ (↑ρ1 + 8e-3 * u ^ 2) * (0.55 * √↑c.L)
  --> h2 : 0 ≤ ↑ρ1 + 8e-3 * u ^ 2
  refine le_trans (congrArg _ ?_).le ((norm_add_le_of_le (r.trans (h1.trans (mul_le_mul_of_nonneg_left n h2)))
    (smul_le (h.ok.mismatch hu hs) (le_refl ‖Φ‖))).trans (by linear_combination ‖Φ‖ * hs.1))
  --> ⊢ … = c.H ⊳ Φ - (↑q.w - 2 * (↑u * Complex.I) ^ 2 * qev (↑u * Complex.I) [q.a, 0, q.b]) • Φ + (-2 * (↑u * Complex.I) ^ 2 * qev (↑u * Complex.I) [q.a, 0, q.b] - 9 / 4 * ↑S) • Φ
  simp [Ctx.H, sub_act, h.e]; /-> ⊢ ham (hb c.k) c.L ⊳ Φ - (↑c.L * ↑q.e + ↑q.w + 9 / 4 * ↑S) • Φ = ham (hb c.k) c.L ⊳ Φ - (↑c.L * ↑q.e) • Φ - … + (-(2 * (↑u * Complex.I) ^ 2 * qev (↑u * Complex.I) [q.a, 0, q.b]) - 9 / 4 * ↑S) • Φ -/ module

end From

theorem Spec.Ok.near {l} (ok : q.Ok) (hP : q.Fits P ro) (hF : Frame ar env) (har : Arities ar) (sym : (dat env).Sym) (V : Fn.Vac P (dat env) μ l dn ka)
    (res : ‖(dat env).T (env 8 []) - env 8 []‖ ≤ ro) (h : ∀ c ∈ q.claims, 0 ≤ c.val env) : q.Holds := fun L s ρ0 ρ1 hL k hk => by
  --> ⊢ Near (hb k) L (↑q.e) (↑q.w) (↑ρ0) (↑ρ1) (2 + 2 * Real.cos k)
  obtain ⟨J, hJ⟩ := hF.charge
  --> J : ι → ℤ
  --> hJ : ∀ (i : ℕ) (w : Word), ar[i]? = some (List.length w) → ∀ (x y : ι), env i w x y ≠ 0 → J y + ↑(List.length w) = J x + ↑(wt w)
  have : 0 < μ := by linarith [abs_le.1 V.μ_near, hP.η]
  refine From.near (c := ⟨J, √μ⁻¹ • (dat env).A, √μ⁻¹ • (dat env).lf (dat env).X, _, _, l, _, k, L⟩) (κ := √μ⁻¹)
    ⟨hF, har, sym, V, ok, hP, res, h, hL.1, ?_, rfl, rfl, rfl, rfl, rfl, by positivity, by simp [this.le, this.ne'], fun i w e a b => not_imp_comm.1 fun n => ?_⟩ hL hk
  --> ⊢ ↑{ J := J, A := √μ⁻¹ • (dat env).A, X := √μ⁻¹ • (dat env).lf (dat env).X, C := env 2 [], Ci := env 3 [], l := l, e := RatCast.ratCast q.e, k := k, L := L }.L ≤ 1e14
  · obtain ⟨-, a, b, c, -⟩ := hL
    --> a : ↑L ≤ s ^ 2;  b : 0 ≤ s;  c : s ≤ 1e7
    grw [c] at a; /-> a : ↑L ≤ 1e7 ^ 2 -/ exact (real a).trans (by norm_num)
  --> i : ℕ;  w : Word;  e : ar[i]? = some (List.length w);  a b : ι;  n : ¬env i w a b = 0
  --> ⊢ { J := J, A := √μ⁻¹ • (dat env).A, X := √μ⁻¹ • (dat env).lf (dat env).X, C := env 2 [], Ci := env 3 [], l := l, e := RatCast.ratCast q.e, k := k, L := L }.J b = { J := J, A := √μ⁻¹ • (dat env).A, X := √μ⁻¹ • (dat env).lf (dat env).X, C := env 2 [], Ci := env 3 [], l := l, e := RatCast.ratCast q.e, k := k, L := L }.J a + (↑(wt w) - ↑(List.length w))
  · linear_combination hJ i w e a b n
/-- The hypothesis of `Bracket.lower`. -/
theorem Spec.Holds.near (h : q.Holds) (hS : ∀ k, Sectors (hb k) L q.e q.w 0.41 0.41) (s) (hL : 600 ≤ L ∧ q.Ring L s (0.0001 / L ^ 2) (0.0011 / L ^ 2))
    (k w : ℝ) : 2 + 2 * k.cos ≤ 0.01 → Level (hb k) L w → ∃ y ≤ w, Level (hb Real.pi) L y :=
  near_pi (fun k hk => ⟨h _ _ _ _ hL.2 k hk, hS k⟩) ⟨hL.1, by norm_num [← add_div, show L ≠ 0 by omega], by positivity, by positivity, by norm_num⟩

/-- `Band L 0.1 0.6086` -/
theorem Spec.Holds.band (h : q.Holds) (hS : ∀ k, Sectors (hb k) L q.e q.w 0.41 0.41) (s) (hL : q.w ≤ 0.5752 ∧ q.Ring L s 0.00001 0.00089)
    (k) (hk : ‖1 + cis k‖ ≤ 0.1) : ∃ w ≤ 0.6086, Level (hb k) L w := by
  have := pow_le_pow_left₀ (norm_nonneg _) hk 2
  --> this : ‖1 + cis k‖ ^ 2 ≤ 0.1 ^ 2
  simp [Complex.sq_norm, Complex.normSq_apply, cis] at this
  --> this : (1 + Real.cos k) * (1 + Real.cos k) + Real.sin k * Real.sin k ≤ 0.1 ^ 2
  replace hk : 2 + 2 * k.cos ≤ 0.01 := by linarith [k.sin_sq]
  obtain ⟨x, a, b⟩ := (h _ _ _ _ hL.2 k hk).band (hS k) (by norm_num; /-> ⊢ 89 / 100000 + 13 / 4 * (2 + 2 * Real.cos k) < 41 / 100 -/ linarith)
  --> x : ℝ;  a : IsLeast {x | Level (hb k) L x} x
  --> b : |x - (↑q.w + 9 / 4 * (2 + 2 * Real.cos k))| ≤ ↑1e-5 + ↑89e-5 + (2 + 2 * Real.cos k)
  grw [← le_abs_self, hL.1] at b
  --> b : x - (↑0.5752 + 9 / 4 * (2 + 2 * Real.cos k)) ≤ ↑1e-5 + ↑89e-5 + (2 + 2 * Real.cos k)
  exact ⟨x, by push_cast at b; linarith, a.1⟩

end Gap.Nr
end
end

section -- Gap.NrGlue
/-! All the claims of the fine theory (helper7; docs/near.md). -/

namespace Gap
open Tr

def allArities : List ℕ := Fn.arities ++ (.replicate 20 0 ++ Nr.arities ++ .flatten (.replicate 6 [0, 1, 1, 0]) ++ .replicate 22 0)

def Fn.Dense.allClaims (d : Fn.Dense) (q : Nr.Spec) : List Claim := d.claims ++ q.claims

theorem Fn.Dense.Ok.all {d : Fn.Dense} {q : Nr.Spec} (ok : d.Ok) (ok' : q.Ok) (hP : q.Fits d.k.vac d.k.r0) (h : Holds allArities (d.allClaims q)) :
    (Sectors (hb Real.pi) d.k.L d.e d.w d.r.g0 d.r.g1 → Bracket (hb Real.pi) d.k.L (d.w - d.width (-1)) (d.w + d.width 1)) ∧ q.Holds := by
  obtain ⟨ι, _, _, env, hF, h⟩ := h
  --> ι : Type;  w✝¹ : Fintype ι;  w✝ : DecidableEq ι;  env : ℕ → Tn ι;  hF : Frame allArities env
  --> h : ∀ c ∈ d.allClaims q, 0 ≤ Claim.val env c
  obtain ⟨h, near⟩ := List.forall_mem_append.1 h
  --> h : ∀ x ∈ d.claims, 0 ≤ Claim.val env x;  near : ∀ x ∈ q.claims, 0 ≤ Claim.val env x
  obtain ⟨S, sym, ⟨_, _, _, _, V⟩, r⟩ := ok.sharp hF h
  --> S : Sectors (hb Real.pi) d.k.L ↑d.e ↑d.w ↑d.r.g0 ↑d.r.g1 → Bracket (hb Real.pi) d.k.L (↑d.w - ↑(d.width (-1))) (↑d.w + ↑(d.width 1))
  --> sym : (dat env).Sym;  r : opn ((dat env).T (dat env).l - (dat env).l) ≤ d.k.r0;  w✝³ : ℝ;  w✝² : Mx ι
  --> w✝¹ w✝ : Seminorm ℝ (Mx ι);  V : Vac d.k.vac (dat env) w✝³ w✝² w✝¹ w✝
  exact ⟨S, ok'.near hP hF (by decide) sym V r near⟩

end Gap
end

section -- Gap.CoGlue
/-! All the claims of the fine theory with a corrector (helper1; the numbers come from num/cert/corr.py). -/

namespace Gap.Co
open Tr Fn
open scoped Matrix.Norms.L2Operator

set_option maxHeartbeats 50000

def corrArities : List ℕ := allArities ++ [2, 3, 2, 3] ++ .replicate 16 0
def Corr.allClaims (d : Corr) (q : Nr.Spec) : List Claim := d.claims ++ q.claims

theorem res_le {ι : Type} [Fintype ι] [DecidableEq ι] {k} (c : Ctx k ι) : opn (c.T c.toDat.l - c.toDat.l) ≤ k.r0 := by
  have a : _ ≤ (k.a : ℝ) := c.vac.a
  --> a : cnorm c.A ≤ ↑k.a
  grw [Cs.r0, ← (le_br.1 c.ro_le).1.trans_eq (congrArg _ (up_cmp _).1), ← (le_br.1 c.rd_le).1.trans_eq (congrArg _ (up_cmp _).1),
    ← a, ← a]
  --> ⊢ opn (c.T c.l - c.l) ≤ ↑(jn opn ((TE { c := 1, e := -c.ν } c.jA) (c.lt + c.d) - (c.lt + c.d))).c + (cnorm c.A * (↑(jn opn c.d).c * cnorm c.A) + ↑(jn opn c.d).c)
  simp only [jn_cmp, opn_apply]
  --> ⊢ ‖c.T c.l - c.l‖ ≤ ‖….c‖ + (cnorm c.A * (‖c.d.c‖ * cnorm c.A) + ‖c.d.c‖)
  grw [← norm_tf_le, ← norm_sub_le, ← norm_sub_le]; simp [c.E_c, c.lt_c, add_sub_add_comm]

theorem Corr.Ok.all {d : Corr} {q : Nr.Spec} (ok : d.Ok) (ok' : q.Ok) (hP : q.Fits d.base.k.vac d.base.k.r0) (h : Holds corrArities (d.allClaims q))
    (hi : d.i = 130 := by rfl) : (Sectors (hb Real.pi) d.base.k.L d.base.e d.base.w d.g0 d.g1 →
      Bracket (hb Real.pi) d.base.k.L (d.base.w - d.width (-1)) (d.base.w + d.width 1)) ∧ q.Holds := by
  obtain ⟨ι, _, _, env, hF, h⟩ := h
  --> ι : Type;  w✝¹ : Fintype ι;  w✝ : DecidableEq ι;  env : ℕ → Tn ι;  hF : Frame corrArities env
  --> h : ∀ c ∈ d.allClaims q, 0 ≤ Claim.val env c
  rw [allClaims, List.forall_mem_append] at h
  --> h : (∀ x ∈ d.claims, 0 ≤ Claim.val env x) ∧ ∀ x ∈ q.claims, 0 ≤ Claim.val env x
  obtain ⟨h, near⟩ := h
  --> h : ∀ x ∈ d.claims, 0 ≤ Claim.val env x;  near : ∀ x ∈ q.claims, 0 ≤ Claim.val env x
  obtain ⟨S, ⟨c⟩⟩ := ok.bracket (ar := corrArities.drop 20) (by rwa [show _ ++ _ = corrArities by decide +kernel]) (hi ▸ by decide +kernel) h
  --> S : Sectors (hb Real.pi) d.base.k.L ↑d.base.e ↑d.base.w ↑d.g0 ↑d.g1 → Bracket (hb Real.pi) d.base.k.L (↑d.base.w - ↑(d.width (-1))) (↑d.base.w + ↑(d.width 1))
  --> c : Sem d.base.k d.all.toTab env
  have H := And.intro c.sym (And.intro c.vac (res_le c.toCtx))
  --> H : c.Sym ∧ Vac d.base.k.vac c.toDat c.μ c.l0 c.dn c.ka ∧ opn (c.T c.l - c.l) ≤ d.base.k.r0
  rw [c.dat_eq] at H
  --> H : (dat env).Sym ∧ Vac d.base.k.vac (dat env) c.μ c.l0 c.dn c.ka ∧ opn ((dat env).T (dat env).l - (dat env).l) ≤ d.base.k.r0
  exact ⟨S, ok'.near hP hF (by decide +kernel) H.1 H.2.1 H.2.2 near⟩

end Gap.Co
end

section -- Gap.LR
/-! The Lieb-Robinson bound (helper4). -/

noncomputable section
namespace Gap
open Matrix
open scoped Matrix.Norms.L2Operator InnerProductSpace ComplexConjugate

namespace LR

theorem norm_le_of_deriv {E : Type*} [NormedAddCommGroup E] [NormedSpace ℝ E] {f f' : ℝ → E} {C v : ℝ} (hC : 0 ≤ C)
    (hf : ∀ s, HasDerivAt f (f' s) s) (h0 : f 0 = 0) (h : ∀ s, ‖f' s‖ ≤ C * (Real.exp (v * |s|) * v)) (t : ℝ) :
    ‖f t‖ ≤ C * Real.exp (v * |t|) := by
  wlog ht : 0 ≤ t generalizing f f' t
  --> this : ∀ {f f' : ℝ → E}, (∀ (s : ℝ), HasDerivAt f (f' s) s) → f 0 = 0 → (∀ (s : ℝ), ‖f' s‖ ≤ C * (Real.exp (v * |s|) * v)) → ∀ (t : ℝ), 0 ≤ t → ‖f t‖ ≤ C * Real.exp (v * |t|)
  --> ht : ¬0 ≤ t
  · simpa using this (fun s => (hf (-s)).scomp s (hasDerivAt_neg s)) (by simpa) (fun s => by simpa using h (-s)) (-t)
      (by linarith)
  --> ht : 0 ≤ t
  rw [abs_of_nonneg ht]
  --> ⊢ ‖f t‖ ≤ C * Real.exp (v * t)
  exact image_norm_le_of_norm_deriv_right_le_deriv_boundary (fun s _ => (hf s).continuousAt.continuousWithinAt)
    (fun s _ => (hf s).hasDerivWithinAt) (by simpa [h0]) (fun s => ((hasDerivAt_id s).const_mul v).exp.const_mul C)
    (fun s hs => by simpa [abs_of_nonneg hs.1] using h s) ⟨ht, le_rfl⟩

section Abstract
variable {A : Type*} [CStarAlgebra A] {H O X Y : A} {C C' : ℝ}

def U (H : A) (t : ℝ) : A := NormedSpace.exp (t • Complex.I • H)

def evol (H : A) (t : ℝ) (O : A) : A := U H t * O * U (-H) t

theorem U_neg_mul (H : A) (t : ℝ) : U (-H) t * U H t = 1 := by
  let _ : NormedAlgebra ℚ A := .restrictScalars ℚ ℂ A
  rw [U, U, ← NormedSpace.exp_add_of_commute] <;> simp

theorem norm_evol (hH : IsSelfAdjoint H) (t : ℝ) (O : A) : ‖evol H t O‖ = ‖O‖ := by
  let _ : NormedAlgebra ℚ A := .restrictScalars ℚ ℂ A
  have key {H : A} (hH : IsSelfAdjoint H) : U H t ∈ unitary A :=
    NormedSpace.exp_mem_unitary_of_mem_skewAdjoint (skewAdjoint.smul_mem t (hH.smul_mem_skewAdjoint Complex.conj_I))
  rw [evol, CStarRing.norm_mul_mem_unitary _ (key hH.neg), CStarRing.norm_mem_unitary_mul _ (key hH)]

theorem commute_evol (hH : Commute X H) (hO : Commute X O) (t : ℝ) : Commute X (evol H t O) :=
  (((hH.smul_right _).smul_right t).exp_right.mul_right hO).mul_right ((hH.neg_right.smul_right _).smul_right t).exp_right

@[fun_prop] theorem continuous_evol (H O : A) : Continuous fun t => evol H t O := by
  let _ : NormedAlgebra ℚ A := .restrictScalars ℚ ℂ A
  unfold evol U; /-> ⊢ Continuous fun t => NormedSpace.exp (t • Complex.I • H) * O * NormedSpace.exp (t • Complex.I • -H) -/ fun_prop

theorem map_evol {B : Type*} [CStarAlgebra B] (f : A →ₐ[ℂ] B) (hf : Continuous f) (H O : A) (t : ℝ) :
    f (evol H t O) = evol (f H) t (f O) := by
  let _ : NormedAlgebra ℚ A := .restrictScalars ℚ ℂ A
  let _ : NormedAlgebra ℚ B := .restrictScalars ℚ ℂ B
  simp only [evol, U, map_mul, NormedSpace.map_exp f hf, ← Complex.coe_smul, map_smul, map_neg f]

theorem hasDerivAt_UU (H X : A) (t : ℝ) : HasDerivAt (fun s => U H s * U X s) (U H t * Complex.I • (H + X) * U X t) t :=
  ((hasDerivAt_exp_smul_const (Complex.I • H) t).mul (hasDerivAt_exp_smul_const' (Complex.I • X) t)).congr_deriv
    (by simp only [U, smul_add, mul_add, add_mul, mul_assoc])

/-- `X` nearly commutes with the evolution of `O`. -/
def Small (H X O : A) (C : ℝ) : Prop :=
  ∀ t, ‖evol H t O * X - X * evol H t O‖ ≤ C * (Real.exp (6.525 * |t|) * 6.525)

theorem Small.nonneg (h : Small H X O C) : 0 ≤ C :=
  nonneg_of_mul_nonneg_left ((norm_nonneg _).trans (h 0)) (by positivity)

theorem Small.duhamel (h : Small H X O C) (hH : IsSelfAdjoint (H + X)) (t : ℝ) :
    ‖evol (H + X) t O - evol H t O‖ ≤ C * Real.exp (6.525 * |t|) := by
  refine le_trans (le_of_eq ?_) (norm_le_of_deriv h.nonneg
    (fun s => (((hasDerivAt_UU (-(H + X)) H s).mul_const O).fun_mul (hasDerivAt_UU (-H) (H + X) s)).sub_const O)
    (by simp [U]) (fun s => le_trans (le_of_eq ?_) (h s)) t)
  --> ⊢ ‖evol (H + X) t O - evol H t O‖ = ‖U (-(H + X)) t * U H t * O * (U (-H) t * U (H + X) t) - O‖
  · rw [norm_sub_rev, ← norm_evol hH.neg t]
    --> ⊢ ‖evol (-(H + X)) t (evol H t O - evol (H + X) t O)‖ = …
    simp only [evol, neg_neg, mul_sub, sub_mul, ← mul_assoc, U_neg_mul, one_mul]
    --> ⊢ ‖U (-(H + X)) t * U H t * O * U (-H) t * U (H + X) t - O * U (-(H + X)) t * U (H + X) t‖ = ‖U (-(H + X)) t * U H t * O * U (-H) t * U (H + X) t - O‖
    simp only [mul_assoc, U_neg_mul, mul_one]
  --> s : ℝ
  --> ⊢ ‖U (-(H + X)) s * Complex.I • (-(H + X) + H) * U H s * O * (U (-H) s * U (H + X) s) + U (-(H + X)) s * U H s * O * (U (-H) s * Complex.I • (-H + (H + X)) * U (H + X) s)‖ = ‖evol H s O * X - X * evol H s O‖
  · rw [← norm_evol hH.neg s (_ - _), ← one_mul ‖evol _ _ _‖, ← Complex.norm_I, ← norm_smul, neg_add_cancel_left,
      show -(H + X) + H = -X by abel]
    --> ⊢ ‖U (-(H + X)) s * Complex.I • -X * U H s * O * (U (-H) s * U (H + X) s) + U (-(H + X)) s * U H s * O * (U (-H) s * Complex.I • X * U (H + X) s)‖ = ‖Complex.I • evol (-(H + X)) s (evol H s O * X - X * evol H s O)‖
    simp only [evol, neg_neg, mul_sub, sub_mul, mul_assoc, mul_smul_comm, smul_mul_assoc, smul_sub, smul_neg, mul_neg,
      neg_mul, neg_add_eq_sub]

theorem small_of_near (hX : ‖X‖ ≤ 6 / 5) (h : ∀ t, ∃ Y, Commute X Y ∧ ‖evol H t O - Y‖ ≤ C * Real.exp (6.525 * |t|)) :
    Small H X O (C * Real.exp (-1)) := fun t => by
  --> ⊢ ‖evol H t O * X - X * evol H t O‖ ≤ C * Real.exp (-1) * (Real.exp (6.525 * |t|) * 6.525)
  obtain ⟨Y, hY, h⟩ := h t
  --> Y : A;  hY : Commute X Y;  h : ‖evol H t O - Y‖ ≤ C * Real.exp (6.525 * |t|)
  rw [show evol H t O * X - X * evol H t O = (evol H t O - Y) * X - X * (evol H t O - Y) by
    rw [sub_mul, mul_sub, hY, sub_sub_sub_cancel_right]]
  --> ⊢ ‖(evol H t O - Y) * X - X * (evol H t O - Y)‖ ≤ C * Real.exp (-1) * (Real.exp (6.525 * |t|) * 6.525)
  grw [norm_sub_le, norm_mul_le, norm_mul_le, hX, mul_mul_mul_comm, ← h, ← Real.exp_neg_one_gt_d9]
  --> ⊢ ‖evol H t O - Y‖ * (6 / 5) + 6 / 5 * ‖evol H t O - Y‖ ≤ ‖evol H t O - Y‖ * (0.36787944116 * 6.525)
  linarith [norm_nonneg (evol H t O - Y)]

theorem small_base (hH : IsSelfAdjoint H) (hX : ‖X‖ ≤ 6 / 5) (hO : ‖O‖ ≤ C) : Small H X O (C * Real.exp (-1)) :=
  small_of_near hX fun t => ⟨0, by simp, by
    --> ⊢ ‖evol H t O - 0‖ ≤ C * Real.exp (6.525 * |t|)
    grw [sub_zero, norm_evol hH, ← hO]; /-> ⊢ ‖O‖ ≤ ‖O‖ * Real.exp (6.525 * |t|) -/ exact le_mul_of_one_le_right (norm_nonneg _) (Real.one_le_exp (by positivity))⟩

theorem Small.step {K : A} (h : Small H X O C) (e : K = H + X) (hK : IsSelfAdjoint K) (hY : ‖Y‖ ≤ 6 / 5) (hH : Commute Y H)
    (hO : Commute Y O) : Small K Y O (C * Real.exp (-1)) :=
  small_of_near hY fun t => ⟨_, commute_evol hH hO t, e ▸ h.duhamel (e ▸ hK) t⟩

theorem Small.add (h : Small H X O C) (h' : Small H Y O C') : Small H (X + Y) O (C + C') := fun t => by
  --> ⊢ ‖evol H t O * (X + Y) - (X + Y) * evol H t O‖ ≤ (C + C') * (Real.exp (6.525 * |t|) * 6.525)
  grw [mul_add, add_mul, add_sub_add_comm, norm_add_le, h t, h' t, add_mul]

theorem small_zero (hH : Commute X H) (hO : Commute X O) : Small H X O 0 := fun t => by
  --> ⊢ ‖evol H t O * X - X * evol H t O‖ ≤ 0 * (Real.exp (6.525 * |t|) * 6.525)
  simp [(commute_evol hH hO t).eq]

end Abstract

variable {b : Op 2} {L r x y k j : ℕ}

/-- The `k` bonds between the sites `x` and `x + k`. -/
def seg (b : Op 2) (L x k : ℕ) : Op L := ∑ i ∈ Finset.range k, emb L (x + i) b

theorem seg_herm (hB : IsBond b) : IsSelfAdjoint (seg b L x k) :=
  isSelfAdjoint_sum _ fun _ _ => emb_isHermitian hB.herm ..

theorem seg_add : seg b L x (k + j) = seg b L x k + seg b L (x + k) j := by
  simp only [seg, Finset.sum_range_add, add_assoc]

theorem seg_one : seg b L x 1 = emb L x b := by simp [seg]

theorem seg_succ' : seg b L x (k + 1) = seg b L (x + 1) k + emb L x b := by
  rw [add_comm, seg_add, seg_one, add_comm]

theorem commute_seg {X : Op L} (h : ∀ i < k, Commute X (emb L (x + i) b)) : Commute X (seg b L x k) :=
  .sum_right _ _ _ fun i hi => h i (Finset.mem_range.1 hi)

theorem norm_bond (hB : IsBond b) : ‖emb L x b‖ ≤ 6 / 5 := (norm_emb_le ..).trans hB.norm_le

theorem small_right (hB : IsBond b) (O : Op r) (h1 : x ≤ y) (h2 : y + r + j ≤ x + k) (hL : k + 2 ≤ L) :
    Small (seg b L x k) (emb L (x + k) b) (emb L y O) (‖O‖ * Real.exp (-1) ^ (j + 1)) := by
  induction j generalizing k with
  --> h2 : y + r + 0 ≤ x + k
  --> ⊢ Small (seg b L x k) (emb L (x + k) b) (emb L y O) (‖O‖ * Real.exp (-1) ^ (0 + 1))
  | zero => rw [pow_one]; /-> ⊢ Small (seg b L x k) (emb L (x + k) b) (emb L y O) (‖O‖ * Real.exp (-1)) -/ exact small_base (seg_herm hB) (norm_bond hB) (norm_emb_le ..)
  | succ j ih =>
    --> ih : ∀ {k : ℕ}, y + r + j ≤ x + k → k + 2 ≤ L → Small (seg b L x k) (emb L (x + k) b) (emb L y O) (‖O‖ * Real.exp (-1) ^ (j + 1))
    --> h2 : y + r + (j + 1) ≤ x + k
    --> ⊢ Small (seg b L x k) (emb L (x + k) b) (emb L y O) (‖O‖ * Real.exp (-1) ^ (j + 1 + 1))
    obtain ⟨k, rfl⟩ : ∃ k', k = k' + 1 := ⟨k - 1, by omega⟩
    --> ⊢ Small (seg b L x (k + 1)) (emb L (x + (k + 1)) b) (emb L y O) (‖O‖ * Real.exp (-1) ^ (j + 1 + 1))
    rw [pow_succ, ← mul_assoc]
    --> ⊢ Small (seg b L x (k + 1)) (emb L (x + (k + 1)) b) (emb L y O) (‖O‖ * Real.exp (-1) ^ (j + 1) * Real.exp (-1))
    exact (ih (k := k) (by omega) (by omega)).step (Finset.sum_range_succ ..) (seg_herm hB) (norm_bond hB)
      (commute_seg fun i hi => (emb_commute (by omega) (by omega) _ _).symm) (emb_commute (by omega) (by omega) _ _).symm

theorem small_left (hB : IsBond b) (O : Op r) (h1 : x + 1 + j ≤ y) (h2 : y + r ≤ x + 1 + k) (hL : k + 2 ≤ L) :
    Small (seg b L (x + 1) k) (emb L x b) (emb L y O) (‖O‖ * Real.exp (-1) ^ (j + 1)) := by
  induction j generalizing x k with
  --> h1 : x + 1 + 0 ≤ y
  --> ⊢ Small (seg b L (x + 1) k) (emb L x b) (emb L y O) (‖O‖ * Real.exp (-1) ^ (0 + 1))
  | zero => rw [pow_one]; /-> ⊢ Small (seg b L (x + 1) k) (emb L x b) (emb L y O) (‖O‖ * Real.exp (-1)) -/ exact small_base (seg_herm hB) (norm_bond hB) (norm_emb_le ..)
  | succ j ih =>
    --> ih : ∀ {x k : ℕ}, x + 1 + j ≤ y → y + r ≤ x + 1 + k → k + 2 ≤ L → Small (seg b L (x + 1) k) (emb L x b) (emb L y O) (‖O‖ * Real.exp (-1) ^ (j + 1))
    --> h1 : x + 1 + (j + 1) ≤ y
    --> ⊢ Small (seg b L (x + 1) k) (emb L x b) (emb L y O) (‖O‖ * Real.exp (-1) ^ (j + 1 + 1))
    obtain ⟨k, rfl⟩ : ∃ k', k = k' + 1 := ⟨k - 1, by omega⟩
    --> ⊢ Small (seg b L (x + 1) (k + 1)) (emb L x b) (emb L y O) (‖O‖ * Real.exp (-1) ^ (j + 1 + 1))
    rw [pow_succ, ← mul_assoc]
    --> ⊢ Small (seg b L (x + 1) (k + 1)) (emb L x b) (emb L y O) (‖O‖ * Real.exp (-1) ^ (j + 1) * Real.exp (-1))
    exact (ih (x := x + 1) (k := k) (by omega) (by omega) (by omega)).step seg_succ' (seg_herm hB) (norm_bond hB)
      (commute_seg fun i hi => emb_commute (by omega) (by omega) _ _) (emb_commute (by omega) (by omega) _ _)

def embHom (h : r ≤ L) (x : ℕ) : Op r →ₐ[ℂ] Op L :=
  .ofLinearMap ⟨⟨emb L x, emb_add L x⟩, emb_smul L x⟩ (emb_one h x) (emb_mul L x)

theorem emb_evol (h : r ≤ L) (H O : Op r) (t : ℝ) : emb L x (evol H t O) = evol (emb L x H) t (emb L x O) :=
  map_evol (embHom h x) (embHom h x).toLinearMap.continuous_of_finiteDimensional H O t

theorem lieb_robinson (hB : IsBond b) (O : Op r) {R : ℕ} (hR : R ≠ 0) :
    ∃ Y : ℝ → Op (r + 2 * R), Continuous Y ∧ (∀ t, ‖Y t‖ ≤ ‖O‖) ∧ ∀ L x t, r + 2 * R ≤ L →
      ‖emb L x (Y t) - evol (ham b L) t (emb L (x + R) O)‖ ≤ 2 * ‖O‖ * Real.exp (6.525 * |t| - R) := by
  obtain ⟨j, hj⟩ := Nat.exists_eq_add_one_of_ne_zero hR
  --> j : ℕ;  hj : R = j + 1
  obtain ⟨k, hk⟩ : ∃ k, k = r + 2 * j := ⟨_, rfl⟩
  refine ⟨fun t => evol (seg b _ 1 k) t (emb _ R O), continuous_evol .., fun t => ?_, fun L x t hL => ?_⟩
  --> t : ℝ  ⊢ ‖(fun t => evol (seg b (r + 2 * R) 1 k) t (emb (r + 2 * R) R O)) t‖ ≤ ‖O‖
  · exact (norm_evol (seg_herm hB) ..).trans_le (norm_emb_le ..)
  --> L x : ℕ;  t : ℝ;  hL : r + 2 * R ≤ L
  --> ⊢ ‖emb L x ((fun t => evol (seg b (r + 2 * R) 1 k) t (emb (r + 2 * R) R O)) t) - evol (ham b L) t (emb L (x + R) O)‖ ≤ …
  have h1 : emb L x (seg b (r + 2 * R) 1 k) = seg b L (x + 1) k :=
    (emb_sum ..).trans (Finset.sum_congr rfl fun i hi => by rw [emb_emb (by simp at hi; omega) hL, add_assoc])
  obtain ⟨q, hq⟩ : ∃ q, L = k + 1 + 1 + q := ⟨L - k - 2, by omega⟩
  have h2 : ham b L = seg b L (x + 1) k + (emb L x b + emb L (x + 1 + k) b + seg b L (x + (k + 2)) q) := by
    rw [show ham b L = seg b L x (k + 1 + 1 + q) from hq ▸ ham_eq_sum b L x, seg_add, seg_add, seg_one, seg_succ',
      add_right_comm x]
    --> ⊢ seg b L (x + 1) k + emb L x b + emb L (x + (k + 1)) b + seg b L (x + (k + 1 + 1)) q = seg b L (x + 1) k + (emb L x b + emb L (x + k + 1) b + seg b L (x + (k + 2)) q)
    simp only [add_assoc]
  have h3 := ((small_left hB O (L := L) (x := x) (y := x + R) (k := k) (j := j) (by omega) (by omega) (by omega)).add
    (small_right hB O (j := j) (by omega) (by omega) (by omega))).add (small_zero (X := seg b L (x + (k + 2)) q)
      (commute_seg fun i hi => (commute_seg fun i' hi' => emb_commute (by omega) (by omega) _ _).symm)
      (commute_seg fun i hi => emb_commute (by omega) (by omega) _ _).symm)
  --> h3 : Small (seg b L (x + 1) k) (emb L x b + emb L (x + 1 + k) b + seg b L (x + (k + 2)) q) (emb L (x + R) O) (‖O‖ * Real.exp (-1) ^ (j + 1) + ‖O‖ * Real.exp (-1) ^ (j + 1) + 0)
  rw [emb_evol hL, h1, emb_emb (by omega) hL, norm_sub_rev, h2]
  --> ⊢ ‖evol (seg b L (x + 1) k + (emb L x b + emb L (x + 1 + k) b + seg b L (x + (k + 2)) q)) t (emb L (x + R) O) - evol (seg b L (x + 1) k) t (emb L (x + R) O)‖ ≤ …
  refine (h3.duhamel (h2 ▸ ham_isHermitian hB.herm L) t).trans_eq ?_
  --> ⊢ (‖O‖ * Real.exp (-1) ^ (j + 1) + ‖O‖ * Real.exp (-1) ^ (j + 1) + 0) * Real.exp (6.525 * |t|) = …
  rw [← hj, ← Real.exp_nat_mul, sub_eq_add_neg, Real.exp_add, mul_neg_one]; /-> ⊢ (‖O‖ * Real.exp (-↑R) + ‖O‖ * Real.exp (-↑R) + 0) * Real.exp (6.525 * |t|) = 2 * ‖O‖ * (Real.exp (6.525 * |t|) * Real.exp (-↑R)) -/ ring

end LR
end Gap
end
end

section -- Gap.Cone
/-! Two rings whose ground states overlap on an arc have the same local excitations (helper1). -/

noncomputable section
namespace Gap
open Matrix Finset
open scoped Matrix.Norms.L2Operator InnerProductSpace ComplexConjugate

variable {L L' n r R q : ℕ} {b : Op 2} {g N d w w' p p' δ γ γ' ρ ρ' ξ η a c : ℝ} {z z' : ℂ} {φ ψ : Vec L}

namespace LR

theorem U_act {X : Op L} {u : Vec L} (hu : X ⊳ u = (d : ℂ) • u) (t : ℝ) : U X t ⊳ u = cis (t * d) • u := by
  have h : (t • Complex.I • X) ⊳ u = ((t * d : ℝ) * Complex.I) • u := by
    rw [← Complex.coe_smul, smul_act, smul_act, hu]; /-> ⊢ ↑t • Complex.I • ↑d • u = (↑(t * d) * Complex.I) • u -/ module
  let f : Op L →ₗ[ℂ] Vec L := ⟨⟨(· ⊳ u), (add_act · · u)⟩, fun c X => smul_act X u c⟩
  refine ((NormedSpace.exp_series_hasSum_exp' (𝕂 := ℂ) (t • Complex.I • X)).map f f.continuous_of_finiteDimensional).unique ?_
  --> ⊢ HasSum (⇑f ∘ fun n => (↑n.factorial)⁻¹ • (t • Complex.I • X) ^ n) (cis (t * d) • u)
  rw [cis, Complex.exp_eq_exp_ℂ]
  --> ⊢ HasSum (⇑f ∘ fun n => (↑n.factorial)⁻¹ • (t • Complex.I • X) ^ n) (NormedSpace.exp (↑(t * d) * Complex.I) • u)
  refine ((NormedSpace.exp_series_hasSum_exp' (𝕂 := ℂ) _).smul_const u).congr_fun fun n => ?_
  --> n : ℕ  ⊢ … n = ((↑n.factorial)⁻¹ • (↑(t * d) * Complex.I) ^ n) • u
  exact (smul_act ..).trans (by rw [pow_act_of_eig h, smul_assoc])

theorem inner_evol {X : Op L} (hX : X.IsHermitian) {u v : Vec L} {d' : ℝ} (hu : X ⊳ u = (d : ℂ) • u)
    (hv : X ⊳ v = (d' : ℂ) • v) (O : Op L) (t : ℝ) : ⟪u, evol X t O ⊳ v⟫_ℂ = cis ((d - d') * t) * ⟪u, O ⊳ v⟫_ℂ := by
  have : star (U X t) = U (-X) t := by simp [U, NormedSpace.star_exp, hX.star_eq]
  rw [evol, mul_act, mul_act, inner_act_right, ← star_eq_conjTranspose, this, U_act (d := -d) (by simp [hu]),
    U_act (d := -d') (by simp [hv]), act_smul, inner_smul_left, inner_smul_right, conj_cis, ← mul_assoc, ← cis_add]
  --> ⊢ cis (-(t * -d) + t * -d') * ⟪u, O ⊳ v⟫_ℂ = cis ((d - d') * t) * ⟪u, O ⊳ v⟫_ℂ
  ring_nf

theorem cone (hB : IsBond b) {X : Mat (L - n) (L' - n)} (hX : ‖pad L L' n X‖ ≤ 1) (O : Op r) {x : ℕ}
    (hn : n ≤ L ∧ n ≤ L' ∧ R ≠ 0 ∧ x + r + 2 * R ≤ n) (t : ℝ) :
    ‖evol (ham b L) t (emb L (x + R) O) * pad L L' n X - pad L L' n X * evol (ham b L') t (emb L' (x + R) O)‖
      ≤ 4 * ‖O‖ * Real.exp (6.525 * |t| - R) := by
  obtain ⟨Y, -, -, h⟩ := lieb_robinson hB O hn.2.2.1
  --> Y : ℝ → Op (r + 2 * R)
  --> h : ∀ (L x : ℕ) (t : ℝ), r + 2 * R ≤ L → ‖emb L x (Y t) - evol (ham b L) t (emb L (x + R) O)‖ ≤ 2 * ‖O‖ * Real.exp (6.525 * |t| - ↑R)
  grw [norm_sub_le_norm_sub_add_norm_sub _ (pad L L' n X * emb L' x (Y t)), ← Matrix.mul_sub,
    pad_mul_emb (by omega) (by omega) (by omega), ← Matrix.sub_mul, l2_opNorm_mul, l2_opNorm_mul, hX, norm_sub_rev,
    h L x t (by omega), h L' x t (by omega)]
  --> ⊢ 2 * ‖O‖ * Real.exp (6.525 * |t| - ↑R) * 1 + 1 * (2 * ‖O‖ * Real.exp (6.525 * |t| - ↑R)) ≤ …
  linarith only

end LR

def mom0 (b : Op 2) (L : ℕ) : ℂ := ⟪gs b L, shift L ⊳ gs b L⟫_ℂ

/-- A unit eigenvector with momentum `z` and energy `w` relative to the ground state. -/
structure Exc (b : Op 2) (z : ℂ) (w : ℝ) (φ : Vec L) : Prop where
  bond : IsBond b
  norm : ‖φ‖ = 1
  mom : shift L ⊳ φ = (z * mom0 b L) • φ
  en : ham b L ⊳ φ = ((E0 b L + w : ℝ) : ℂ) • φ

def Charged (b : Op 2) (q : ℕ) (φ : Vec L) : Prop := ∃ m, HasCharge m (gs b L) ∧ HasCharge (m + q) φ

theorem IsBond.exc (hB : IsBond b) (L) : Exc b 1 0 (gs b L) :=
  ⟨hB, hB.norm_gs L, (hB.isTVec_gs L).2.elim fun t ht => by simp [mom0, ht, hB.norm_gs], by rw [hB.ham_gs, add_zero]⟩

theorem Exc.isTVec (h : Exc b z w φ) : IsTVec φ := ⟨h.2, _, h.3⟩

theorem IsBond.norm_mom0 (hB : IsBond b) (L) : ‖mom0 b L‖ = 1 := by
  simpa using norm_eig_of_isometry (shift_isometry L) (hB.exc L).3 (hB.isTVec_gs L).ne_zero

theorem IsBond.mom0_ne (hB : IsBond b) (L) : mom0 b L ≠ 0 := norm_ne_zero_iff.1 (by simp [hB.norm_mom0])

theorem IsBond.exc_of {t : ℂ} (hB : IsBond b) (h1 : ‖φ‖ = 1) (h2 : shift L ⊳ φ = t • φ)
    (h3 : ham b L ⊳ φ = ((E0 b L + w : ℝ) : ℂ) • φ) : Exc b (t / mom0 b L) w φ :=
  ⟨hB, h1, by rwa [div_mul_cancel₀ _ (hB.mom0_ne L)], h3⟩

theorem Eig.exc (B : Eig b L) (hB : IsBond b) (j) : Exc b (B.mom j / mom0 b L) (B.en j - E0 b L) (B.vec j) :=
  hB.exc_of (B.isTVec j).1 (B.shift_vec j) (by rw [B.ham_vec, add_sub_cancel])

namespace Exc
variable (h : Exc b z w φ)
include h

theorem norm_z : ‖z‖ = 1 := by simpa [h.1.norm_mom0] using norm_eig_of_isometry (shift_isometry L) h.3 h.isTVec.ne_zero

theorem z_ne : z ≠ 0 := norm_ne_zero_iff.1 (by simp [h.norm_z])

theorem ev_eq : ev (ham b L) φ = E0 b L + w := by simp [ev_of_eig h.en, h.2]

theorem eq_gs (hg : Gapped b L γ) (hw : w < γ) : w = 0 ∧ ∀ v, ⟪gs b L, v⟫_ℂ = 0 → ⟪φ, v⟫_ℂ = 0 :=
  ((hg.eig_cases h.1 h.en h.isTVec.ne_zero).resolve_right (by simpa)).imp (by simp) fun e v hv => by
    --> ⊢ ⟪φ, v⟫_ℂ = 0
    rw [e, inner_smul_left, hv, mul_zero]

theorem inner (h' : Exc b z' w' ψ) {y : ℕ} {k : ℤ} (hy : y = k + R) (O : Op r) (t) :
    ⟪φ, LR.evol (ham b L) t (emb L y O) ⊳ ψ⟫_ℂ = cis ((w - w') * t) * ((z / z') ^ k * ⟪φ, emb L R O ⊳ ψ⟫_ℂ) := by
  have e (y) := inner_emb_add h.3 h'.3 0 y O
  --> e : ∀ (y : ℕ), ⟪φ, emb L (0 + y) O ⊳ ψ⟫_ℂ = ((starRingEnd ℂ) (z * mom0 b L) * (z' * mom0 b L))⁻¹ ^ y * ⟪φ, emb L 0 O ⊳ ψ⟫_ℂ
  rw [← Complex.inv_eq_conj (by simp [h.norm_z, h.1.norm_mom0]), inv_mul_eq_div, mul_div_mul_right _ _ (h.1.mom0_ne L)] at e
  --> e : ∀ (y : ℕ), ⟪φ, emb L (0 + y) O ⊳ ψ⟫_ℂ = (z' / z)⁻¹ ^ y * ⟪φ, emb L 0 O ⊳ ψ⟫_ℂ
  simp only [zero_add, inv_div, ← zpow_natCast] at e
  --> e : ∀ (y : ℕ), ⟪φ, emb L y O ⊳ ψ⟫_ℂ = (z / z') ^ ↑y * ⟪φ, emb L 0 O ⊳ ψ⟫_ℂ
  rw [LR.inner_evol (ham_isHermitian h.1.1 L) h.en h'.en, e y, e R, hy, zpow_add₀ (div_ne_zero h.z_ne h'.z_ne), mul_assoc,
    add_sub_add_left_eq_sub]

theorem eq_of_inner (h' : Exc b z' w' ψ) (h0 : ⟪φ, ψ⟫_ℂ ≠ 0) : z = z' ∧ w = w' :=
  ⟨mul_right_cancel₀ (h.1.mom0_ne L) (eig_eq_of_isometry (shift_isometry L) h.3 h'.3 h0),
    add_left_cancel (eig_eq_of_inner_ne (ham_isHermitian h.1.1 L) h.4 h'.4 h0)⟩

end Exc

theorem Eig.bessel (B : Eig b L') (hφ : ‖φ‖ = 1) {X : Mat L L'} {v} {F : Cfg L' → ℂ} (hX : ‖X‖ ≤ a) (hv : ‖v‖ ≤ d) (c0 : 0 ≤ c)
    (h : ∀ j, ⟪φ, X ⊳ B.vec j⟫_ℂ ≠ 0 → ⟪B.vec j, v⟫_ℂ ≠ 0 → ‖F j‖ ≤ c) :
    ‖∑ j, ⟪B.vec j, v⟫_ℂ * ⟪φ, X ⊳ B.vec j⟫_ℂ * F j‖ ≤ d * a * c := by
  have h1 := Real.sum_mul_le_sqrt_mul_sqrt univ (‖⟪B.vec ·, v⟫_ℂ‖) (‖⟪Xᴴ ⊳ φ, B.vec ·⟫_ℂ‖)
  --> h1 : ∑ i, ‖⟪B.vec i, v⟫_ℂ‖ * ‖⟪Xᴴ ⊳ φ, B.vec i⟫_ℂ‖ ≤ √(∑ i, ‖⟪B.vec i, v⟫_ℂ‖ ^ 2) * √(∑ i, ‖⟪Xᴴ ⊳ φ, B.vec i⟫_ℂ‖ ^ 2)
  have := (norm_nonneg _).trans hv
  --> this : 0 ≤ d
  grw [← B.norm_sq, B.vec.sum_sq_norm_inner_left, Real.sqrt_sq (norm_nonneg _), Real.sqrt_sq (norm_nonneg _), hv, norm_act_le,
    l2_opNorm_conjTranspose, hX, hφ, mul_one] at h1
  --> h1 : ∑ i, ‖⟪B.vec i, v⟫_ℂ‖ * ‖⟪Xᴴ ⊳ φ, B.vec i⟫_ℂ‖ ≤ d * a
  grw [← h1, sum_mul]
  --> ⊢ ‖∑ j, ⟪B.vec j, v⟫_ℂ * ⟪φ, X ⊳ B.vec j⟫_ℂ * F j‖ ≤ ∑ i, ‖⟪B.vec i, v⟫_ℂ‖ * ‖⟪Xᴴ ⊳ φ, B.vec i⟫_ℂ‖ * c
  refine norm_sum_le_of_le _ fun j _ => ?_
  --> j : Cfg L';  x✝ : j ∈ univ
  --> ⊢ ‖⟪B.vec j, v⟫_ℂ * ⟪φ, X ⊳ B.vec j⟫_ℂ * F j‖ ≤ ‖⟪B.vec j, v⟫_ℂ‖ * ‖⟪Xᴴ ⊳ φ, B.vec j⟫_ℂ‖ * c
  rw [inner_act_left, conjTranspose_conjTranspose, ← norm_mul, norm_mul]
  --> ⊢ ‖⟪B.vec j, v⟫_ℂ * ⟪φ, X ⊳ B.vec j⟫_ℂ‖ * ‖F j‖ ≤ ‖⟪B.vec j, v⟫_ℂ * ⟪φ, X ⊳ B.vec j⟫_ℂ‖ * c
  by_cases h0 : ⟪B.vec j, v⟫_ℂ * ⟪φ, X ⊳ B.vec j⟫_ℂ = 0
  --> h0 : ⟪B.vec j, v⟫_ℂ * ⟪φ, X ⊳ B.vec j⟫_ℂ = 0
  · simp [h0]
  --> h0 : ¬⟪B.vec j, v⟫_ℂ * ⟪φ, X ⊳ B.vec j⟫_ℂ = 0
  · grw [h j (right_ne_zero_of_mul h0) (left_ne_zero_of_mul h0)]

theorem Eig.inner_act (B : Eig b L') (X : Mat L L') (v) : ⟪φ, X ⊳ v⟫_ℂ = ∑ j, ⟪B.vec j, v⟫_ℂ * ⟪φ, X ⊳ B.vec j⟫_ℂ := by
  simp only [← inner_smul_right φ, ← act_smul, ← inner_sum, ← act_sum, B.expand]

theorem IsBond.norm_emb_gs_le (hB : IsBond b) (L x : ℕ) (O : Op r) : ‖emb L x O ⊳ gs b L‖ ≤ ‖O‖ := by
  grw [norm_act_le, norm_emb_le, hB.norm_gs, mul_one]

/-- If `O` excites nothing near `(z, w)` on the ring `L'`, it does not excite `φ`. -/
theorem Res.amp_le (hR : Res δ γ ρ ξ) (g0 : δ ≤ g) (g1 : g ≤ γ) (N0 : 0 ≤ N) (hn : r + 2 * ξ * N + 16 ≤ n) (hL : n ≤ L ∧ n ≤ L')
    {X : Mat (L - n) (L' - n)} (hX : ‖pad L L' n X‖ ≤ 1) (hφ : Exc b z w φ) {O : Op r} {a : ℂ} {v}
    (hv : pad L L' n X ⊳ gs b L' - a • gs b L = v) (η0 : 0 ≤ η) (hc : 0 ≤ d ∧ 1.05 + d ≤ c * N.cosh)
    (h1 : δ = γ ∧ ‖v‖ ≤ η ∨ ‖v‖ ≤ d ∧ ∀ z' w' u m x, Exc b z' w' u → HasCharge m u → ‖z' - 1‖ ≤ ρ → w' < γ →
      ⟪φ, emb L x O ⊳ u⟫_ℂ ≠ 0 → ⟪u, v⟫_ℂ = 0)
    (h2 : ∀ z' w' u m x, Exc b z' w' u → HasCharge m u → ‖z' - z‖ ≤ ρ → -g < w' - w ∧ w' - w < δ + γ - g →
      ⟪u, emb L' x O ⊳ gs b L'⟫_ℂ = 0) :
    ‖a‖ * ‖⟪φ, emb L 0 O ⊳ gs b L⟫_ℂ‖ ≤ (c + η) * ‖O‖ := by
  have hB := hφ.1
  --> hB : IsBond b
  obtain ⟨R, R0, R1⟩ : ∃ R : ℕ, ξ * N + 7 ≤ R ∧ (r + 2 * R : ℝ) ≤ n :=
    ⟨_, Nat.le_ceil _, by grw [Nat.ceil_lt_add_one (by have := hR.1.2.2; positivity)]; /-> ⊢ ↑r + 2 * (ξ * N + 7 + 1) ≤ ↑n -/ linarith only [hn]⟩
  norm_cast at R1
  --> R1 : r + 2 * R ≤ n
  obtain ⟨B⟩ := hB.nonempty_eig L
  --> B : Eig b L
  obtain ⟨B'⟩ := hB.nonempty_eig L'
  --> B' : Eig b L'
  obtain ⟨t, E, e⟩ : ∃ (t : _ → ℂ) (E : _ → ℝ), ∀ j, Exc b (t j) (E j) (B.vec j) := ⟨_, _, B.exc hB⟩
  --> t : Cfg L → ℂ;  E : Cfg L → ℝ;  e : ∀ (j : Cfg L), Exc b (t j) (E j) (B.vec j)
  obtain ⟨t', E', e'⟩ : ∃ (t : _ → ℂ) (E : _ → ℝ), ∀ j, Exc b (t j) (E j) (B'.vec j) := ⟨_, _, B'.exc hB⟩
  --> t' : Cfg L' → ℂ;  E' : Cfg L' → ℝ;  e' : ∀ (j : Cfg L'), Exc b (t' j) (E' j) (B'.vec j)
  obtain ⟨F, F0, F1, F2⟩ := hR.filter g0 g1 N0 R0 (Cfg L ⊕ Cfg L')
  --> F : ℂ → ℝ → ℝ;  F0 : Real.cosh N ≤ F 1 0
  --> F1 : ∀ (z : ℂ) (ω : ℝ), ‖z‖ = 1 → (δ = γ → |F z ω| ≤ F 1 0) ∧ (|F z ω| ≤ 1 ∨ ‖z - 1‖ ≤ ρ ∧ -g < ω ∧ ω < δ + γ - g)
  --> F2 : ∀ (x z : Cfg L ⊕ Cfg L' → ℂ) (ω : Cfg L ⊕ Cfg L' → ℝ) (ε : ℝ), 0 ≤ ε → (∀ (j : Cfg L ⊕ Cfg L'), ‖z j‖ = 1) → (∀ (t : ℝ) (k : ℤ), ‖∑ j, x j * cis (ω j * t) * z j ^ k‖ ≤ ε * Real.exp (6.525 * |t| - (↑R - |↑k|))) → ‖∑ j, x j * ↑(F (z j) (ω j))‖ ≤ ε / 80
  have F3 : 0 < F 1 0 := F0.trans_lt' (by positivity)
  have b2 {F} := B'.bessel (F := F) hφ.2 hX (hB.norm_emb_gs_le L' R O) zero_le_one
  --> b2 : ∀ {F : Cfg L' → ℂ}, (∀ (j : Cfg L'), ⟪φ, pad L L' n X ⊳ B'.vec j⟫_ℂ ≠ 0 → ⟪B'.vec j, emb L' R O ⊳ gs b L'⟫_ℂ ≠ 0 → ‖F j‖ ≤ 1) → ‖∑ j, ⟪B'.vec j, emb L' R O ⊳ gs b L'⟫_ℂ * ⟪φ, pad L L' n X ⊳ B'.vec j⟫_ℂ * F j‖ ≤ ‖O‖ * 1 * 1
  replace F2 := F2 (Sum.elim (fun j => ⟪B.vec j, pad L L' n X ⊳ gs b L'⟫_ℂ * ⟪φ, emb L R O ⊳ B.vec j⟫_ℂ)
    fun j => -(⟪B'.vec j, emb L' R O ⊳ gs b L'⟫_ℂ * ⟪φ, pad L L' n X ⊳ B'.vec j⟫_ℂ)) (Sum.elim (1 / t ·) (t' · / z))
    (Sum.elim (-E ·) (E' · - w)) (4 * ‖O‖) (by positivity) (by simp [(e _).norm_z, (e' _).norm_z, hφ.norm_z])
  simp only [Fintype.sum_sum_type, Sum.elim_inl, Sum.elim_inr, neg_mul, sum_neg_distrib, ← sub_eq_add_neg] at F2
  replace F2 := F2 fun s k => ?_
  --> F2 : ‖∑ a₁, ⟪B.vec a₁, pad L L' n X ⊳ gs b L'⟫_ℂ * ⟪φ, emb L R O ⊳ B.vec a₁⟫_ℂ * ↑(F (1 / t a₁) (-E a₁)) - ∑ x, ⟪B'.vec x, emb L' R O ⊳ gs b L'⟫_ℂ * ⟪φ, pad L L' n X ⊳ B'.vec x⟫_ℂ * ↑(F (t' x / z) (E' x - w))‖ ≤ 4 * ‖O‖ / 80
  · have h3 (j) : ⟪B.vec j, v + a • gs b L⟫_ℂ * ⟪φ, emb L R O ⊳ B.vec j⟫_ℂ * F (1 / t j) (-E j) =
        ⟪B.vec j, a • gs b L⟫_ℂ * ⟪φ, emb L R O ⊳ B.vec j⟫_ℂ * F 1 0
          + ⟪B.vec j, v⟫_ℂ * ⟪φ, emb L R O ⊳ B.vec j⟫_ℂ * F (1 / t j) (-E j) := by
      by_cases h0 : ⟪B.vec j, gs b L⟫_ℂ = 0
      --> h0 : ⟪B.vec j, gs b L⟫_ℂ = 0
      · simp [h0]
      --> h0 : ¬⟪B.vec j, gs b L⟫_ℂ = 0
      · simp only [(e j).eq_of_inner (hB.exc L) h0, inner_add_right]; /-> ⊢ (⟪B.vec j, v⟫_ℂ + ⟪B.vec j, a • gs b L⟫_ℂ) * ⟪φ, emb L R O ⊳ B.vec j⟫_ℂ * ↑(F (1 / 1) (-0)) = … + … * ↑(F (1 / 1) (-0)) -/ ring_nf
    rw [eq_add_of_sub_eq hv, funext h3, sum_add_distrib, ← sum_mul, ← B.inner_act, act_smul, inner_smul_right] at F2
    --> F2 : ‖a * ⟪φ, emb L R O ⊳ gs b L⟫_ℂ * ↑(F 1 0) + ∑ x, ⟪B.vec x, v⟫_ℂ * ⟪φ, emb L R O ⊳ B.vec x⟫_ℂ * ↑(F (1 / t x) (-E x)) - …‖ ≤ 4 * ‖O‖ / 80
    grw [← norm_sub_norm_le, ← norm_sub_le_norm_add, b2 fun j _ h0 => ?_, norm_mul, norm_mul, Complex.norm_of_nonneg F3.le,
      hφ.isTVec.norm_inner_emb (hB.isTVec_gs L) R 0, show ‖∑ j : Cfg L, (_ : ℂ)‖ ≤ d * ‖O‖ + η * ‖O‖ * F 1 0 from ?_] at F2
    --> F2 : ‖a‖ * ‖⟪φ, emb L 0 O ⊳ gs b L⟫_ℂ‖ * F 1 0 - (d * ‖O‖ + η * ‖O‖ * F 1 0) - ‖O‖ * 1 * 1 ≤ 4 * ‖O‖ / 80
    · refine le_of_mul_le_mul_right ?_ F3
      --> ⊢ ‖a‖ * ‖⟪φ, emb L 0 O ⊳ gs b L⟫_ℂ‖ * F 1 0 ≤ (c + η) * ‖O‖ * F 1 0
      have : 0 ≤ c := nonneg_of_mul_nonneg_left (by linarith only [hc]) N.cosh_pos
      linear_combination F2 + c * ‖O‖ * F0 + ‖O‖ * hc.2
    --> F2 : ‖a‖ * ‖⟪φ, emb L 0 O ⊳ gs b L⟫_ℂ‖ * F 1 0 - ‖…‖ - ‖O‖ * 1 * 1 ≤ 4 * ‖O‖ / 80
    --> ⊢ ‖∑ j, ⟪B.vec j, v⟫_ℂ * ⟪φ, emb L R O ⊳ B.vec j⟫_ℂ * ↑(F (1 / t j) (-E j))‖ ≤ d * ‖O‖ + η * ‖O‖ * F 1 0
    · obtain h | h := h1
      --> h : δ = γ ∧ ‖v‖ ≤ η
      · exact le_add_of_nonneg_of_le (mul_nonneg hc.1 (norm_nonneg _)) (B.bessel hφ.2 (norm_emb_le ..) h.2 F3.le fun j _ _ =>
          (Complex.norm_real _).trans_le ((F1 _ _ (by simp [(e j).norm_z])).1 h.1))
      --> h : ‖v‖ ≤ d ∧ ∀ (z' : ℂ) (w' : ℝ) (u : Vec L) (m x : ℕ), Exc b z' w' u → HasCharge m u → ‖z' - 1‖ ≤ ρ → w' < γ → ⟪φ, emb L x O ⊳ u⟫_ℂ ≠ 0 → ⟪u, v⟫_ℂ = 0
      refine le_add_of_le_of_nonneg ((B.bessel hφ.2 (norm_emb_le ..) h.1 zero_le_one fun j h3 h4 => ?_).trans (by simp)) (by positivity)
      --> j : Cfg L;  h3 : ⟪φ, emb L R O ⊳ B.vec j⟫_ℂ ≠ 0;  h4 : ⟪B.vec j, v⟫_ℂ ≠ 0
      --> ⊢ ‖↑(F (1 / t j) (-E j))‖ ≤ 1
      refine (Complex.norm_real _).trans_le ((F1 _ _ (by simp [(e j).norm_z])).2.resolve_right fun h5 =>
        h4 (h.2 _ _ _ _ _ (e j) (B.charge_vec j) ?_ (by linarith only [h5.2.1, g1]) h3))
      --> h5 : ‖1 / t j - 1‖ ≤ ρ ∧ -g < -E j ∧ -E j < δ + γ - g  ⊢ ‖t j - 1‖ ≤ ρ
      grw [← h5.1, div_sub_one (e j).z_ne, norm_div, (e j).norm_z, div_one, norm_sub_rev]
    --> F2 : ‖…‖ - ‖…‖ - ‖…‖ ≤ 4 * ‖O‖ / 80;  j : Cfg L';  x✝ : ⟪φ, pad L L' n X ⊳ B'.vec j⟫_ℂ ≠ 0
    --> h0 : ⟪B'.vec j, emb L' R O ⊳ gs b L'⟫_ℂ ≠ 0  ⊢ ‖↑(F (t' j / z) (E' j - w))‖ ≤ 1
    · refine (Complex.norm_real _).trans_le ((F1 _ _ (by simp [(e' j).norm_z, hφ.norm_z])).2.resolve_right fun h5 =>
        h0 (h2 _ _ _ _ _ (e' j) (B'.charge_vec j) ?_ h5.2))
      --> h5 : ‖t' j / z - 1‖ ≤ ρ ∧ -g < E' j - w ∧ E' j - w < δ + γ - g  ⊢ ‖t' j - z‖ ≤ ρ
      grw [← h5.1, div_sub_one hφ.z_ne, norm_div, hφ.norm_z, div_one]
  --> s : ℝ;  k : ℤ
  --> ⊢ ‖∑ a₁, ⟪B.vec a₁, pad L L' n X ⊳ gs b L'⟫_ℂ * ⟪φ, emb L R O ⊳ B.vec a₁⟫_ℂ * cis (-(E a₁ * s)) * (1 / t a₁) ^ k - ∑ x, ⟪B'.vec x, emb L' R O ⊳ gs b L'⟫_ℂ * ⟪φ, pad L L' n X ⊳ B'.vec x⟫_ℂ * cis ((E' x - w) * s) * (t' x / z) ^ k‖ ≤ 4 * ‖O‖ * Real.exp (6.525 * |s| - (↑R - |↑k|))
  rw [← Int.cast_abs, ← Nat.cast_natAbs]
  --> ⊢ … ≤ 4 * ‖O‖ * Real.exp (6.525 * |s| - (↑R - ↑k.natAbs))
  obtain hk | hk := le_or_gt R k.natAbs
  --> hk : R ≤ k.natAbs
  · simp only [mul_assoc _ (cis _)]
    --> ⊢ ‖∑ x, ⟪B.vec x, pad L L' n X ⊳ gs b L'⟫_ℂ * ⟪φ, emb L R O ⊳ B.vec x⟫_ℂ * (cis (-(E x * s)) * (1 / t x) ^ k) - ∑ x, … * (cis ((E' x - w) * s) * (t' x / z) ^ k)‖ ≤ …
    grw [hk, sub_self, sub_zero, ← Real.one_le_exp (by positivity), norm_sub_le, b2 (by simp [(e' _).norm_z, hφ.norm_z]),
      B.bessel hφ.2 (norm_emb_le ..) (norm_act_le_self hX _) zero_le_one (by simp [(e _).norm_z]), hB.norm_gs]
    --> ⊢ 1 * ‖O‖ * 1 + ‖O‖ * 1 * 1 ≤ 4 * ‖O‖ * 1
    linarith only [norm_nonneg O]
  --> hk : k.natAbs < R
  have hy : (2 * k.toNat + (R - k.natAbs) : ℕ) = k + R := by omega
  rw [← Nat.cast_sub hk.le]
  --> ⊢ … ≤ 4 * ‖O‖ * Real.exp (6.525 * |s| - ↑(R - k.natAbs))
  refine le_trans ?_ (LR.cone hB hX O (x := 2 * k.toNat) (by omega) s)
  --> ⊢ … ≤ ‖LR.evol (ham b L) s (emb L (2 * k.toNat + (R - k.natAbs)) O) * pad L L' n X - pad L L' n X * LR.evol (ham b L') s (emb L' (2 * k.toNat + (R - k.natAbs)) O)‖
  refine le_trans (le_of_eq ?_) ((norm_inner_act_le _ (gs b L') φ).trans_eq (by rw [hφ.2, hB.norm_gs, one_mul, mul_one]))
  --> ⊢ … = ‖⟪φ, (… - …) ⊳ gs b L'⟫_ℂ‖
  rw [← mul_one ‖_‖, ← show ‖cis (w * s) * z ^ k‖ = 1 by simp [hφ.norm_z], ← norm_mul, sub_act, inner_sub_right, mul_act,
    mul_act, B.inner_act, B'.inner_act, sub_mul, sum_mul, sum_mul]
  --> ⊢ ‖∑ i, ⟪B.vec i, pad L L' n X ⊳ gs b L'⟫_ℂ * ⟪φ, emb L R O ⊳ B.vec i⟫_ℂ * cis (-(E i * s)) * (1 / t i) ^ k * (cis (w * s) * z ^ k) - ∑ i, ⟪B'.vec i, emb L' R O ⊳ gs b L'⟫_ℂ * ⟪φ, pad L L' n X ⊳ B'.vec i⟫_ℂ * cis ((E' i - w) * s) * (t' i / z) ^ k * (cis (w * s) * z ^ k)‖ = ‖∑ j, ⟪B.vec j, pad L L' n X ⊳ gs b L'⟫_ℂ * ⟪φ, … ⊳ B.vec j⟫_ℂ - ∑ j, ⟪B'.vec j, … ⊳ gs b L'⟫_ℂ * ⟪φ, pad L L' n X ⊳ B'.vec j⟫_ℂ‖
  simp only [hφ.inner (e _) hy, (e' _).inner (hB.exc L') hy, sub_zero, sub_mul]
  --> ⊢ ‖… - ∑ x, ⟪B'.vec x, emb L' R O ⊳ gs b L'⟫_ℂ * ⟪φ, pad L L' n X ⊳ B'.vec x⟫_ℂ * cis (E' x * s - w * s) * (t' x / z) ^ k * (cis (w * s) * z ^ k)‖ = ‖∑ x, ⟪B.vec x, pad L L' n X ⊳ gs b L'⟫_ℂ * (cis (w * s - E x * s) * ((z / t x) ^ k * ⟪φ, emb L R O ⊳ B.vec x⟫_ℂ)) - ∑ x, cis (E' x * s) * ((t' x / 1) ^ k * ⟪B'.vec x, emb L' R O ⊳ gs b L'⟫_ℂ) * ⟪φ, pad L L' n X ⊳ B'.vec x⟫_ℂ‖
  refine congrArg _ (congrArg₂ _ ?_ ?_) <;> refine sum_congr rfl fun j _ => ?_ <;>
    simp only [sub_eq_add_neg, cis_add, ← conj_cis, ← Complex.inv_eq_conj (norm_cis _), div_zpow, _root_.one_zpow] <;>
    field [hφ.z_ne, cis_ne_zero]

def Linked (b : Op 2) (L L' n : ℕ) (p : ℝ) : Prop := (n ≤ L ∧ n ≤ L') ∧ Fid n (gs b L) (gs b L') p

theorem IsBond.exists_centre (hB : IsBond b) (hr : r ≤ L') (O : Op r) : ∃ Z : Op r, ‖Z‖ ≤ 2 * ‖O‖ ∧
    (∀ x, ⟪gs b L', emb L' x Z ⊳ gs b L'⟫_ℂ = 0) ∧ ∀ L ≥ r, ∀ φ,
    ⟪φ, emb L 0 Z ⊳ gs b L⟫_ℂ = ⟪φ, emb L 0 O ⊳ gs b L⟫_ℂ - ⟪gs b L', emb L' 0 O ⊳ gs b L'⟫_ℂ * ⟪φ, gs b L⟫_ℂ := by
  refine ⟨O - ⟪gs b L', emb L' 0 O ⊳ gs b L'⟫_ℂ • 1, ?_, fun x => ?_, fun L hr φ => ?_⟩
  --> ⊢ ‖O - ⟪gs b L', emb L' 0 O ⊳ gs b L'⟫_ℂ • 1‖ ≤ 2 * ‖O‖
  · grw [norm_sub_le, norm_smul, norm_one_le_one, norm_inner_act_le, norm_emb_le, hB.norm_gs]; /-> ⊢ ‖O‖ + 1 * (‖O‖ * 1) * 1 ≤ 2 * ‖O‖ -/ linarith
  --> x : ℕ  ⊢ ⟪gs b L', emb L' x (O - ⟪gs b L', emb L' 0 O ⊳ gs b L'⟫_ℂ • 1) ⊳ gs b L'⟫_ℂ = 0
  all_goals rw [emb_sub, emb_smul, emb_one hr, sub_act, smul_act, one_act, inner_sub_right, inner_smul_right]
  --> ⊢ ⟪gs b L', emb L' x O ⊳ gs b L'⟫_ℂ - ⟪gs b L', emb L' 0 O ⊳ gs b L'⟫_ℂ * ⟪gs b L', gs b L'⟫_ℂ = 0
  rw [hB.inner_gs, mul_one, (hB.isTVec_gs L').inner_emb x 0, sub_self]

theorem Res.le (hR : Res δ γ ρ ξ) (N0 : 0 ≤ N) (hn : r + 2 * ξ * N + 16 ≤ n) : r ≤ n := by
  rify; /-> ⊢ ↑r ≤ ↑n -/ linarith [mul_nonneg hR.1.2.2 N0]

/-- The gap step of section 5.  It uses no gap on the ring `L`. -/
theorem Linked.gap_test (h : Linked b L L' n p) (hR : Res g g ρ ξ) (N0 : 0 ≤ N) (hn : r + 2 * ξ * N + 16 ≤ n)
    (hg : Gapped b L' (w + g)) (hφ : Exc b z w φ) (h0 : ⟪gs b L, φ⟫_ℂ = 0) (O : Op r)
    (hp : 0 < p ∧ 0 ≤ η ∧ 1 ≤ p ^ 2 + η ^ 2) : ‖⟪φ, emb L 0 O ⊳ gs b L⟫_ℂ‖ ≤ (5 * Real.exp (-N) + η) * (2 * ‖O‖) := by
  obtain ⟨hL, X, hX, h⟩ := h
  --> hL : n ≤ L ∧ n ≤ L';  X : Mat (L - n) (L' - n);  hX : ‖X‖ ≤ 1
  --> h : p ≤ ‖⟪gs b L, pad L L' n X ⊳ gs b L'⟫_ℂ‖
  obtain ⟨p0, η0, hp⟩ := hp
  --> p0 : 0 < p;  η0 : 0 ≤ η;  hp : 1 ≤ p ^ 2 + η ^ 2
  replace hX := (norm_pad_le (A := L) (B := L') (a := n) (by omega) (by omega) X).trans hX
  --> hX : ‖pad L L' n X‖ ≤ 1
  have hB := hφ.1
  --> hB : IsBond b
  have hr := hR.le N0 hn
  --> hr : r ≤ n
  have h1 := (norm_act_le_self hX _).trans_eq (hB.norm_gs L')
  --> h1 : ‖pad L L' n X ⊳ gs b L'‖ ≤ 1
  obtain ⟨Z, hZ, e, e'⟩ := hB.exists_centre (hr.trans hL.2) O
  --> Z : Op r;  hZ : ‖Z‖ ≤ 2 * ‖O‖;  e : ∀ (x : ℕ), ⟪gs b L', emb L' x Z ⊳ gs b L'⟫_ℂ = 0
  --> e' : ∀ L ≥ r, ∀ (φ : EuclideanSpace ℂ (Cfg L)), ⟪φ, emb L 0 Z ⊳ gs b L⟫_ℂ = ⟪φ, emb L 0 O ⊳ gs b L⟫_ℂ - ⟪gs b L', emb L' 0 O ⊳ gs b L'⟫_ℂ * ⟪φ, gs b L⟫_ℂ
  rw [norm_inner_symm] at h
  --> h : p ≤ ‖⟪pad L L' n X ⊳ gs b L', gs b L⟫_ℂ‖
  obtain ⟨a, ha⟩ : ∃ a, a * _ = 1 := ⟨_, inv_mul_cancel₀ (norm_pos_iff.1 (p0.trans_le h))⟩
  --> a : ℂ;  ha : a * ⟪pad L L' n X ⊳ gs b L', gs b L⟫_ℂ = 1
  have a1 : 1 ≤ ‖a‖ := by grw [← norm_one (α := ℂ), ← ha, norm_mul, norm_inner_le_norm, h1, hB.norm_gs]; /-> ⊢ ‖a‖ * (1 * 1) ≤ ‖a‖ -/ simp
  have a2 : (‖a‖ * p) ^ 2 ≤ 1 := by grw [h, ← norm_mul, ha]; /-> ⊢ ‖1‖ ^ 2 ≤ 1 -/ simp
  have := hR.amp_le le_rfl le_rfl N0 hn hL hX hφ (O := Z) (a := a) (η := ‖a‖ * η) rfl (by positivity) (Ch.enough N)
    (.inl ⟨rfl, le_of_sq_le_sq ?_ (by positivity)⟩) fun z' w' u m x hu _ _ hw => (hu.eq_gs hg (by linarith only [hw.2])).2 _ (e x)
  --> this : ‖a‖ * ‖⟪φ, emb L 0 Z ⊳ gs b L⟫_ℂ‖ ≤ (5 * Real.exp (-N) + ‖a‖ * η) * ‖Z‖
  · grw [e' L (by omega), inner_eq_zero_symm.1 h0, mul_zero, sub_zero, hZ, le_mul_of_one_le_left (-N).exp_nonneg a1] at this
    --> this : ‖a‖ * ‖⟪φ, emb L 0 O ⊳ gs b L⟫_ℂ‖ ≤ (5 * (‖a‖ * Real.exp (-N)) + ‖a‖ * η) * (2 * ‖O‖)
    exact le_of_mul_le_mul_left (by linarith only [this]) (one_pos.trans_le a1)
  --> ⊢ ‖pad L L' n X ⊳ gs b L' - a • gs b L‖ ^ 2 ≤ (‖a‖ * η) ^ 2
  · grw [norm_sub_sq (𝕜 := ℂ), inner_smul_right, ha, norm_smul, hB.norm_gs, h1, RCLike.one_re]
    --> ⊢ 1 ^ 2 - 2 * 1 + (‖a‖ * 1) ^ 2 ≤ (‖a‖ * η) ^ 2
    linear_combination a2 + ‖a‖ ^ 2 * hp

/-- No excitation of charge `q` and momentum within `ρ` has its energy in `(a, c)`. -/
def Free (b : Op 2) (L q : ℕ) (ρ a c : ℝ) : Prop :=
  Gapped b L (1 / 10) ∧ ∀ ⦃z w⦄ ⦃φ : Vec L⦄, Exc b z w φ → Charged b q φ → ‖z - 1‖ ≤ ρ → w < c → w ≤ a

theorem Free.eq_gs (h : Free b L 0 ρ 0 γ) (hφ : Exc b z w φ) (hQ : Charged b 0 φ) (hz : ‖z - 1‖ ≤ ρ) (hw : w < γ)
    (h0 : ⟪gs b L, ψ⟫_ℂ = 0) : ⟪φ, ψ⟫_ℂ = 0 := (hφ.eq_gs h.1 (by linarith [h.2 hφ hQ hz hw])).2 _ h0

theorem Gapped.free (h : Gapped b L γ) (hγ : 1 / 10 ≤ γ) : Free b L q ρ 0 γ :=
  ⟨h.mono hγ, fun _ _ _ hφ _ _ hw => (hφ.eq_gs h hw).1.le⟩

theorem Linked.amp_le (h : Linked b L L' n p) (hR : Res δ γ ρ ξ) (g0 : δ ≤ g) (g1 : g ≤ γ) (N0 : 0 ≤ N)
    (hn : r + 2 * ξ * N + 16 ≤ n) (hF : Free b L 0 ρ 0 γ) (hg : Gapped b L' (1 / 10)) (hφ : Exc b z w φ) (hQ : Charged b q φ)
    (O : Op r) (h2 : ∀ z' w' u x, Exc b z' w' u → Charged b q u → ‖z' - z‖ ≤ ρ → -g < w' - w ∧ w' - w < δ + γ - g →
      ⟪u, emb L' x O ⊳ gs b L'⟫_ℂ = 0) (hp : 0 ≤ p ∧ 1 ≤ p ^ 2 + d ^ 2) (hc : 0 ≤ d ∧ 1.05 + d ≤ c * N.cosh) :
    p * ‖⟪φ, emb L 0 O ⊳ gs b L⟫_ℂ‖ ≤ c * ‖O‖ := by
  obtain ⟨p0, hp⟩ := hp
  --> p0 : 0 ≤ p;  hp : 1 ≤ p ^ 2 + d ^ 2
  have c0 : 0 ≤ c := nonneg_of_mul_nonneg_left (by linarith only [hc]) N.cosh_pos
  obtain ⟨hL, X, hX, h⟩ := h
  --> hL : n ≤ L ∧ n ≤ L';  X : Mat (L - n) (L' - n);  hX : ‖X‖ ≤ 1
  --> h : p ≤ ‖⟪gs b L, pad L L' n X ⊳ gs b L'⟫_ℂ‖
  replace hX := (norm_pad_le (A := L) (B := L') (a := n) (by omega) (by omega) X).trans hX
  --> hX : ‖pad L L' n X‖ ≤ 1
  have hB := hφ.1
  --> hB : IsBond b
  obtain ⟨m, hm, hQ⟩ := hQ
  --> m : ℕ;  hm : HasCharge m (gs b L);  hQ : HasCharge (m + q) φ
  obtain ⟨m', hm'⟩ := hg.exists_charge hB (by norm_num)
  --> m' : ℕ;  hm' : HasCharge m' (gs b L')
  have := hR.amp_le g0 g1 N0 hn hL hX hφ (O := mask q O) (a := ⟪gs b L, pad L L' n X ⊳ gs b L'⟫_ℂ) rfl le_rfl hc
    (.inr ⟨le_of_sq_le_sq ?_ hc.1, fun z' w' u k x hu hk hz hw h0 => hF.eq_gs hu ⟨m, hm, ?_⟩ hz hw
      (inner_sub_proj (hB.norm_gs L) _)⟩) fun z' w' u k x hu hk hz hw => by_contra fun h0 => h0 ?_
  --> this : ‖⟪gs b L, pad L L' n X ⊳ gs b L'⟫_ℂ‖ * ‖⟪φ, emb L 0 (mask q O) ⊳ gs b L⟫_ℂ‖ ≤ (c + 0) * ‖mask q O‖
  · grw [emb_mask, inner_mask hQ hm, add_zero, norm_mask_le, ← h] at this; /-> this : p * ‖⟪φ, emb L 0 O ⊳ gs b L⟫_ℂ‖ ≤ c * ‖O‖ -/ exact this
  --> ⊢ ‖pad L L' n X ⊳ gs b L' - ⟪gs b L, pad L L' n X ⊳ gs b L'⟫_ℂ • gs b L‖ ^ 2 ≤ d ^ 2
  · grw [norm_sub_proj_sq (hB.norm_gs L), norm_act_le_self hX, hB.norm_gs, ← h]; /-> ⊢ 1 ^ 2 - p ^ 2 ≤ d ^ 2 -/ linarith only [hp]
  --> z' : ℂ;  w' : ℝ;  u : Vec L;  k x : ℕ;  hu : Exc b z' w' u;  hk : HasCharge k u;  hz : ‖z' - 1‖ ≤ ρ
  --> hw : w' < γ;  h0 : ⟪φ, emb L x (mask q O) ⊳ u⟫_ℂ ≠ 0  ⊢ HasCharge (m + 0) u
  · rwa [add_right_cancel (hQ.eq_of_inner_ne (((raises_mask q O).emb L x).act hk) h0)]
  --> z' : ℂ;  w' : ℝ;  u : Vec L';  k x : ℕ;  hu : Exc b z' w' u;  hk : HasCharge k u;  hz : ‖z' - z‖ ≤ ρ
  --> hw : -g < w' - w ∧ w' - w < δ + γ - g;  h0 : ¬⟪u, emb L' x (mask q O) ⊳ gs b L'⟫_ℂ = 0
  --> ⊢ ⟪u, emb L' x (mask q O) ⊳ gs b L'⟫_ℂ = 0
  · obtain rfl := hk.eq_of_inner_ne (((raises_mask q O).emb L' x).act hm') h0
    --> hk : HasCharge (m' + q) u
    rw [emb_mask, inner_mask hk hm', h2 _ _ _ _ hu ⟨_, hm', hk⟩ hz hw]

/-- The transplant: a hole in the spectrum of `L'` is a hole in the spectrum of `L`. -/
theorem Linked.free (h : Linked b L L' n p) (hR : Res δ γ ρ ξ) (hF : Free b L 0 ρ 0 γ) (hF' : Free b L' q (ρ + ρ') a c)
    (hV : Visible b L r (c - δ) p') (hr : r ≤ L)
    (hnum : 0 ≤ N ∧ (0 ≤ p ∧ 1 ≤ p ^ 2 + d ^ 2) ∧ 0 ≤ d ∧ (1.05 + d) / N.cosh < p * p' ∧ a + δ + γ ≤ c ∧ L - r + 2 * ξ * N + 16 ≤ n) :
    Free b L q ρ' (a + δ) (c - δ) := by
  obtain ⟨N0, ⟨p0, hd⟩, d0, hp, hc, hn⟩ := hnum
  --> N0 : 0 ≤ N;  p0 : 0 ≤ p;  hd : 1 ≤ p ^ 2 + d ^ 2;  d0 : 0 ≤ d;  hp : (1.05 + d) / Real.cosh N < p * p'
  --> hc : a + δ + γ ≤ c;  hn : ↑L - ↑r + 2 * ξ * N + 16 ≤ ↑n
  refine ⟨hF.1, fun z w φ hφ hQ hz hw => le_of_not_ge fun ha => hp.not_ge ?_⟩
  --> z : ℂ;  w : ℝ;  φ : Vec L;  hφ : Exc b z w φ;  hQ : Charged b q φ;  hz : ‖z - 1‖ ≤ ρ';  hw : w < c - δ
  --> ha : a + δ ≤ w  ⊢ p * p' ≤ (1.05 + d) / Real.cosh N
  obtain ⟨O, hO, h1⟩ := (hV φ hφ.isTVec (by grw [hφ.ev_eq, hw])).exists_op hφ.isTVec (hφ.1.isTVec_gs L) (Nat.add_sub_of_le hr)
  --> O : Op (L - r);  hO : ‖O‖ ≤ 1;  h1 : ∀ (x : ℕ), p' ≤ ‖⟪φ, emb L x O ⊳ gs b L⟫_ℂ‖
  grw [h1 0, h.amp_le hR (le_min hR.1.2.1 (le_sub_left_of_add_le ha)) inf_le_left N0 (by rwa [Nat.cast_sub hr]) hF hF'.1 hφ hQ O
    (fun z' w' u x hu hQ hz' hw' => ?_) ⟨p0, hd⟩ ⟨d0, (div_mul_cancel₀ _ N.cosh_pos.ne').ge⟩, hO, mul_one]
  --> z' : ℂ;  w' : ℝ;  u : Vec L';  x : ℕ;  hu : Exc b z' w' u;  hQ : Charged b q u;  hz' : ‖z' - z‖ ≤ ρ
  --> hw' : -min γ (w - a) < w' - w ∧ w' - w < δ + γ - min γ (w - a)  ⊢ ⟪u, emb L' x O ⊳ gs b L'⟫_ℂ = 0
  have := hF'.2 hu hQ (by grw [norm_sub_le_norm_sub_add_norm_sub _ z, hz, hz'])
  --> this : w' < c → w' ≤ a
  clear * - this hw hw' hc
  grind

/-- The ground states have the same expectation values on `n` sites, less `ξ` on each side per e-fold of accuracy. -/
def Agree (b : Op 2) (L L' n : ℕ) (ξ : ℝ) : Prop := (n ≤ L ∧ n ≤ L') ∧ 0 ≤ ξ ∧ ∀ r (Z : Op r) N, 0 ≤ N → r + 2 * ξ * N + 16 ≤ n →
  ‖⟪gs b L, emb L 0 Z ⊳ gs b L⟫_ℂ - ⟪gs b L', emb L' 0 Z ⊳ gs b L'⟫_ℂ‖ ≤ 20 * Real.exp (-N) * ‖Z‖

theorem Agree.symm (h : Agree b L L' n ξ) : Agree b L' L n ξ := ⟨h.1.symm, by simpa only [norm_sub_rev] using h.2⟩

/-- 7a. -/
theorem Linked.agree (h : Linked b L L' n (1 / 2)) (hB : IsBond b) (hR : Res γ γ ρ ξ) (hF : Free b L 0 ρ 0 γ)
    (hF' : Free b L' 0 ρ 0 γ) : Agree b L L' n ξ := by
  refine ⟨h.1, hR.1.2.2, fun r O N N0 hn => ?_⟩
  --> r : ℕ;  O : Op r;  N : ℝ;  N0 : 0 ≤ N;  hn : ↑r + 2 * ξ * N + 16 ≤ ↑n
  --> ⊢ ‖⟪gs b L, emb L 0 O ⊳ gs b L⟫_ℂ - ⟪gs b L', emb L' 0 O ⊳ gs b L'⟫_ℂ‖ ≤ 20 * Real.exp (-N) * ‖O‖
  have hr := hR.le N0 hn
  --> hr : r ≤ n
  obtain ⟨Z, hZ, e, e'⟩ := hB.exists_centre (hr.trans h.1.2) O
  --> Z : Op r;  hZ : ‖Z‖ ≤ 2 * ‖O‖;  e : ∀ (x : ℕ), ⟪gs b L', emb L' x Z ⊳ gs b L'⟫_ℂ = 0
  --> e' : ∀ L ≥ r, ∀ (φ : EuclideanSpace ℂ (Cfg L)), ⟪φ, emb L 0 Z ⊳ gs b L⟫_ℂ = ⟪φ, emb L 0 O ⊳ gs b L⟫_ℂ - ⟪gs b L', emb L' 0 O ⊳ gs b L'⟫_ℂ * ⟪φ, gs b L⟫_ℂ
  have := h.amp_le (q := 0) hR le_rfl le_rfl N0 hn hF hF'.1 (hB.exc L) ((hF.1.exists_charge hB (by norm_num)).imp fun _ h => ⟨h, h⟩) Z
    (fun z w u x hu hQ hz hw => hF'.eq_gs hu hQ hz (by linarith only [hw.2]) (e x)) (by norm_num) (Ch.enough N)
  --> this : 1 / 2 * ‖⟪gs b L, emb L 0 Z ⊳ gs b L⟫_ℂ‖ ≤ 5 * Real.exp (-N) * ‖Z‖
  grw [e' L (hr.trans h.1.1), hB.inner_gs, mul_one, hZ] at this
  --> this : 1 / 2 * ‖⟪gs b L, emb L 0 O ⊳ gs b L⟫_ℂ - ⟪gs b L', emb L' 0 O ⊳ gs b L'⟫_ℂ‖ ≤ 5 * Real.exp (-N) * (2 * ‖O‖)
  linarith only [this]

theorem Res.crude (g0 : 0 < g) (g1 : g ≤ 1) : Res g g 2 (7 / g) :=
  ⟨⟨g0, le_rfl, by positivity⟩, g⁻¹, 0.2, ⟨by norm_num, 4, 1.29, 5, by norm_num⟩, by linarith, by positivity,
    le_of_eq (by field), by grw [inv_mul_eq_div]; gcongr; /-> ⊢ 6.63 + 0.2 * ((g + g) / 2) ≤ 7 -/ linarith⟩

end Gap
end
end

section -- Gap.Comm
/-! Section 7b: the spectral measures of two rings at zero momentum agree (helper4, helper1). -/

noncomputable section
namespace Gap
open Matrix Finset
open scoped Matrix.Norms.L2Operator InnerProductSpace ComplexConjugate

variable {L L' n r R : ℕ} {b : Op 2} {N τ ξ ℓ γ dv Λ w a G θ α β : ℝ} {q F : ℝ → ℝ} {O : Op r}

/-- The zero-momentum excitation that `O` creates. -/
def wave (b : Op 2) (L : ℕ) (O : Op r) : Vec L := (∑ x ∈ Finset.range L, emb L x O) ⊳ gs b L

theorem shift_wave {t : ℂ} (ht : shift L ⊳ gs b L = t • gs b L) (O : Op r) : shift L ⊳ wave b L O = t • wave b L O := by
  rw [wave, ← mul_act, commute_shift_sum_emb, mul_act, ht, act_smul]

theorem inner_wave_of_shift {t : ℂ} {ψ : Vec L} (ht : shift L ⊳ gs b L = t • gs b L) (hψ : shift L ⊳ ψ = t • ψ) (O : Op r)
    (x : ℕ) : ⟪ψ, wave b L O⟫_ℂ = L * ⟪ψ, emb L x O ⊳ gs b L⟫_ℂ := by
  simp [wave, sum_act, inner_emb_eq hψ ht _ x]

theorem sector_wave {O : Op r} (hO : Raises 1 O) (b : Op 2) (L : ℕ) : Sector b L (wave b L O) :=
  ⟨fun t ht => shift_wave ht O, fun _ => (Raises.sum fun x _ => hO.emb L x).act⟩

theorem Sector.inner_wave {ψ : Vec L} (hψ : Sector b L ψ) (hB : IsBond b) (O : Op r) (x : ℕ) :
    ⟪ψ, wave b L O⟫_ℂ = L * ⟪ψ, emb L x O ⊳ gs b L⟫_ℂ :=
  (hB.isTVec_gs L).2.elim fun t ht => inner_wave_of_shift ht (hψ.1 t ht) O x

namespace Cm

def comm (b : Op 2) (O : Op r) (Y : Op L) : ℂ := ∑ x ∈ range L, ⟪gs b L, (emb L x Oᴴ * Y - Y * emb L x Oᴴ) ⊳ gs b L⟫_ℂ

def wgt (B : Eig b L) (O : Op r) (j : Cfg L) : ℝ := ‖⟪B.vec j, wave b L O⟫_ℂ‖ ^ 2 / L

def cf (B : Eig b L) (O : Op r) : Cfg L ⊕ Cfg L → ℝ := Sum.elim (wgt B O) (-wgt B Oᴴ ·)

def fr (B : Eig b L) : Cfg L ⊕ Cfg L → ℝ := Sum.elim (B.en · - E0 b L) fun j => -(B.en j - E0 b L)

theorem sector_of_wgt {B : Eig b L} {j} (h : wgt B O j ≠ 0) (hO : Raises 1 O) : Sector b L (B.vec j) :=
  B.sector (sector_wave hO b L) fun e => h (by simp [wgt, e])

theorem norm_le (hO : ‖O‖ ≤ 1) (x) (Y : Op L) : ‖emb L x Oᴴ * Y - Y * emb L x Oᴴ‖ ≤ 2 * ‖Y‖ := by
  grw [norm_sub_le, norm_mul_le, norm_mul_le, norm_emb_le, l2_opNorm_conjTranspose, hO]; /-> ⊢ 1 * ‖Y‖ + ‖Y‖ * 1 ≤ 2 * ‖Y‖ -/ linarith

theorem comm_wave (Y : Op L) : comm b O Y = ⟪wave b L O, Y ⊳ gs b L⟫_ℂ - ⟪gs b L, Y ⊳ wave b L Oᴴ⟫_ℂ := by
  rw [wave, wave, sum_act, sum_act, act_sum, sum_inner, inner_sum]
  --> ⊢ comm b O Y = ∑ i ∈ range L, ⟪emb L i O ⊳ gs b L, Y ⊳ gs b L⟫_ℂ - ∑ i ∈ range L, ⟪gs b L, Y ⊳ emb L i Oᴴ ⊳ gs b L⟫_ℂ
  simp [comm, inner_act_left, sub_act, mul_act, emb_conjTranspose]

/-- `q` has the sign of the spectral measure on `(-a, Λ)`. -/
def Pos (B : Eig b L) (O : Op r) (a Λ : ℝ) (q : ℝ → ℝ) : Prop := (∀ j, wgt B O j ≠ 0 → B.en j - E0 b L < Λ → 0 ≤ q (B.en j - E0 b L)) ∧
  ∀ j, wgt B Oᴴ j ≠ 0 → B.en j - E0 b L < a → q (-(B.en j - E0 b L)) ≤ 0

variable (hB : IsBond b)
include hB

theorem comm_sub (hO : ‖O‖ ≤ 1) (Y Z : Op L) : dist (comm b O Y) (comm b O Z) ≤ L * (2 * ‖Y - Z‖) := by
  refine (dist_sum_sum_le_of_le (d := fun _ => 2 * ‖Y - Z‖) _ fun x _ => ?_).trans (by simp)
  --> x : ℕ;  x✝ : x ∈ range L
  --> ⊢ dist ⟪gs b L, (emb L x Oᴴ * Y - Y * emb L x Oᴴ) ⊳ gs b L⟫_ℂ ⟪gs b L, (emb L x Oᴴ * Z - Z * emb L x Oᴴ) ⊳ gs b L⟫_ℂ ≤ 2 * ‖Y - Z‖
  grw [dist_eq_norm, ← inner_sub_right, ← sub_act, sub_sub_sub_comm, ← mul_sub, ← sub_mul, norm_inner_act_le, norm_le hO,
    hB.norm_gs, one_mul, mul_one]

theorem comm_local (Y : Op (r + 2 * R)) (hn : n = 2 * r + 2 * R) (hL : n ≤ L) : comm b O (emb L r Y) = ∑ x ∈ range n,
    ⟪gs b L, emb L 0 (emb n (x - r) Oᴴ * emb n (r - x) Y - emb n (r - x) Y * emb n (x - r) Oᴴ) ⊳ gs b L⟫_ℂ := by
  refine (sum_subset_zero_on_sdiff (range_mono hL) (fun x hx => ?_) fun x hx => ?_).symm <;> simp only [mem_sdiff, mem_range] at hx
  --> x : ℕ;  hx : x < L ∧ ¬x < n
  --> ⊢ ⟪gs b L, (emb L x Oᴴ * emb L r Y - emb L r Y * emb L x Oᴴ) ⊳ gs b L⟫_ℂ = 0
  · rw [emb_commute (L := L) (x := r) (y := x) (by omega) (by omega) Y Oᴴ, sub_self, zero_act, inner_zero_right]
  --> x : ℕ;  hx : x < n  ⊢ … = ⟪gs b L, (emb L x Oᴴ * emb L r Y - emb L r Y * emb L x Oᴴ) ⊳ gs b L⟫_ℂ
  · rw [(hB.isTVec_gs L).inner_emb 0 (min x r), emb_sub, emb_mul, emb_mul, emb_emb (by omega) hL, emb_emb (by omega) hL,
      show min x r + (x - r) = x by omega, show min x r + (r - x) = r by omega]

theorem comm_agree (h : Agree b L L' n ξ) (hO : ‖O‖ ≤ 1) (Y : Op (r + 2 * R)) (N0 : 0 ≤ N) (hn : 2 * (r + R + ξ * N + 8) ≤ n) :
    dist (comm b O (emb L r Y)) (comm b O (emb L' r Y)) ≤ L * (20 * Real.exp (-N) * (2 * ‖Y‖)) := by
  obtain ⟨hL, ξ0, h⟩ := h
  --> hL : n ≤ L ∧ n ≤ L';  ξ0 : 0 ≤ ξ
  --> h : ∀ (r : ℕ) (Z : Op r) (N : ℝ), 0 ≤ N → ↑r + 2 * ξ * N + 16 ≤ ↑n → ‖⟪gs b L, emb L 0 Z ⊳ gs b L⟫_ℂ - ⟪gs b L', emb L' 0 Z ⊳ gs b L'⟫_ℂ‖ ≤ 20 * Real.exp (-N) * ‖Z‖
  have : 2 * r + 2 * R ≤ n := by rify; /-> ⊢ 2 * ↑r + 2 * ↑R ≤ ↑n -/ linarith only [hn, mul_nonneg ξ0 N0]
  grw [comm_local hB _ rfl (this.trans hL.1), comm_local hB _ rfl (this.trans hL.2),
    dist_sum_sum_le_of_le (d := fun _ => 20 * Real.exp (-N) * (2 * ‖Y‖)) _ fun x _ => ?_, sum_const, card_range, nsmul_eq_mul, this, hL.1]
  --> x : ℕ;  x✝ : x ∈ range (2 * r + 2 * R)
  --> ⊢ dist ⟪gs b L, emb L 0 (emb (2 * r + 2 * R) (x - r) Oᴴ * emb (2 * r + 2 * R) (r - x) Y - emb (2 * r + 2 * R) (r - x) Y * emb (2 * r + 2 * R) (x - r) Oᴴ) ⊳ gs b L⟫_ℂ ⟪gs b L', emb L' 0 (emb (2 * r + 2 * R) (x - r) Oᴴ * emb (2 * r + 2 * R) (r - x) Y - emb (2 * r + 2 * R) (r - x) Y * emb (2 * r + 2 * R) (x - r) Oᴴ) ⊳ gs b L'⟫_ℂ ≤ 20 * Real.exp (-N) * (2 * ‖Y‖)
  grw [dist_eq_norm, h _ _ N N0 (by push_cast; linarith only [hn]), norm_le hO, norm_emb_le]

theorem comm_step (Y : Op n) (Z : Op R) (h : 1 + R ≤ n) (hn : n ≤ L) :
    comm b O (emb L r Y) = comm b O (emb L r Z) + comm b O (emb L r (Y - emb n 1 Z)) := by
  have e := (hB.exc L).3
  --> e : shift L ⊳ gs b L = (1 * mom0 b L) • gs b L
  simp only [comm_wave, emb_sub, emb_emb h hn, sub_act, inner_sub_right]
  --> ⊢ ⟪wave b L O, emb L r Y ⊳ gs b L⟫_ℂ - ⟪gs b L, emb L r Y ⊳ wave b L Oᴴ⟫_ℂ = ⟪wave b L O, emb L r Z ⊳ gs b L⟫_ℂ - ⟪gs b L, emb L r Z ⊳ wave b L Oᴴ⟫_ℂ + (⟪wave b L O, emb L r Y ⊳ gs b L⟫_ℂ - ⟪wave b L O, emb L (r + 1) Z ⊳ gs b L⟫_ℂ - (⟪gs b L, emb L r Y ⊳ wave b L Oᴴ⟫_ℂ - ⟪gs b L, emb L (r + 1) Z ⊳ wave b L Oᴴ⟫_ℂ))
  rw [inner_emb_eq e (shift_wave e _) (r + 1) r, inner_emb_eq (shift_wave e _) e (r + 1) r, sub_sub_sub_comm, add_sub_cancel]

/-- The outer shells of a light cone are small, so they need less margin. -/
theorem comm_shells (h : Agree b L L' n ξ) (hO : ‖O‖ ≤ 1) (ξ2 : 2 ≤ ξ) (hn : 2 * (r + R + ξ * N + 9) ≤ n)
    (Y : ∀ i, Op (r + 2 * (R + i + 1))) (Y0 : ‖Y 0‖ ≤ 1) (hY : ∀ i, ‖Y (i + 1) - emb _ 1 (Y i)‖ ≤ Real.exp (-(i + 1)) / 4)
    (i : ℕ) (hi : i ≤ N) (hi' : r + 2 * (R + i + 1) ≤ n) :
    dist (comm b O (emb L r (Y i))) (comm b O (emb L' r (Y i))) ≤ L * (60 * Real.exp (-N) - 20 * Real.exp (-N - i / 2)) := by
  induction i with
  | zero =>
    --> hi : ↑0 ≤ N;  hi' : r + 2 * (R + 0 + 1) ≤ n
    --> ⊢ dist (comm b O (emb L r (Y 0))) (comm b O (emb L' r (Y 0))) ≤ ↑L * (60 * Real.exp (-N) - 20 * Real.exp (-N - ↑0 / 2))
    grw [comm_agree hB h hO _ (N := N) (mod_cast hi) (by push_cast; linarith only [hn]), Y0, Nat.cast_zero, zero_div, sub_zero]
    --> ⊢ ↑L * (20 * Real.exp (-N) * (2 * 1)) ≤ ↑L * (60 * Real.exp (-N) - 20 * Real.exp (-N))
    linarith only
  | succ i ih =>
    --> ih : ↑i ≤ N → r + 2 * (R + i + 1) ≤ n → dist (comm b O (emb L r (Y i))) (comm b O (emb L' r (Y i))) ≤ ↑L * (60 * Real.exp (-N) - 20 * Real.exp (-N - ↑i / 2))
    --> hi : ↑(i + 1) ≤ N;  hi' : r + 2 * (R + (i + 1) + 1) ≤ n
    --> ⊢ dist (comm b O (emb L r (Y (i + 1)))) (comm b O (emb L' r (Y (i + 1)))) ≤ ↑L * (60 * Real.exp (-N) - 20 * Real.exp (-N - ↑(i + 1) / 2))
    have i0 := i.cast_nonneg (α := ℝ)
    --> i0 : 0 ≤ ↑i
    rw [Nat.cast_succ] at hi ⊢
    --> hi : ↑i + 1 ≤ N  ⊢ … ≤ ↑L * (60 * Real.exp (-N) - 20 * Real.exp (-N - (↑i + 1) / 2))
    rw [comm_step hB _ (Y i) (by omega) (hi'.trans h.1.1), comm_step hB _ (Y i) (by omega) (hi'.trans h.1.2)]
    --> ⊢ dist (comm b O (emb L r (Y i)) + comm b O (emb L r (Y (i + 1) - emb (r + 2 * (R + (i + 1) + 1)) 1 (Y i)))) (comm b O (emb L' r (Y i)) + comm b O (emb L' r (Y (i + 1) - emb (r + 2 * (R + (i + 1) + 1)) 1 (Y i)))) ≤ …
    grw [dist_add_add_le, ih (by linarith only [hi]) (by omega), comm_agree hB h hO _ (N := N - (i + 1) / 2) (by linarith only [hi, i0])
      (by push_cast; linear_combination hn + (i + 1) * ξ2), hY, show -N - i / 2 = -N - (i + 1) / 2 + 1 / 2 by ring,
      show -N - (i + 1) / 2 = -(N - (i + 1) / 2) + -(i + 1) by ring, Real.exp_add, Real.exp_add, ← Real.add_one_le_exp (1 / 2)]
    --> ⊢ ↑L * (60 * Real.exp (-N) - 20 * (Real.exp (-(N - (↑i + 1) / 2)) * Real.exp (-(↑i + 1)) * (1 / 2 + 1))) + ↑L * (20 * Real.exp (-(N - (↑i + 1) / 2)) * (2 * (Real.exp (-(↑i + 1)) / 4))) ≤ ↑L * (60 * Real.exp (-N) - 20 * (Real.exp (-(N - (↑i + 1) / 2)) * Real.exp (-(↑i + 1))))
    exact le_of_eq (by ring)

theorem comm_near (h : Agree b L L' n ξ) (hO : ‖O‖ ≤ 1) (ξ2 : 2 ≤ ξ) {t : ℝ} (hn : 2 * (r + 6.525 * |t| + ξ * N + 13) ≤ n) :
    dist (comm b O (LR.evol (ham b L) t (emb L (r + (⌊6.525 * |t|⌋₊ + 4 + ⌊N⌋₊ + 1)) O)))
      (comm b O (LR.evol (ham b L') t (emb L' (r + (⌊6.525 * |t|⌋₊ + 4 + ⌊N⌋₊ + 1)) O))) ≤ (64 * L + 4 * L') * Real.exp (-N) := by
  obtain N0 | N0 := le_total N 0
  --> N0 : N ≤ 0
  · grw [← Real.one_le_exp (neg_nonneg.2 N0), dist_triangle _ (comm b O 0), comm_sub hB hO,
      show comm b O 0 = comm b O (0 : Op L') by simp [comm], comm_sub hB hO, sub_zero, zero_sub, norm_neg,
      LR.norm_evol (ham_isHermitian hB.1 _), LR.norm_evol (ham_isHermitian hB.1 _), norm_emb_le, norm_emb_le, hO]
    --> ⊢ ↑L * (2 * 1) + ↑L' * (2 * 1) ≤ (64 * ↑L + 4 * ↑L') * 1
    norm_cast; /-> ⊢ L * (2 * 1) + L' * (2 * 1) ≤ (64 * L + 4 * L') * 1 -/ omega
  --> N0 : 0 ≤ N
  have R0 := Nat.lt_floor_add_one (6.525 * |t|)
  --> R0 : 6.525 * |t| < ↑⌊6.525 * |t|⌋₊ + 1
  have R1 := Nat.floor_le (a := 6.525 * |t|) (by positivity)
  --> R1 : ↑⌊6.525 * |t|⌋₊ ≤ 6.525 * |t|
  generalize ⌊6.525 * |t|⌋₊ = R at *
  --> R : ℕ;  R0 : 6.525 * |t| < ↑R + 1;  R1 : ↑R ≤ 6.525 * |t|
  --> ⊢ dist (comm b O (LR.evol (ham b L) t (emb L (r + (R + 4 + ⌊N⌋₊ + 1)) O))) (comm b O (LR.evol (ham b L') t (emb L' (r + (R + 4 + ⌊N⌋₊ + 1)) O))) ≤ (64 * ↑L + 4 * ↑L') * Real.exp (-N)
  have key (i : ℕ) : ∃ Y : Op (r + 2 * (R + 4 + i + 1)), ‖Y‖ ≤ 1 ∧ ∀ L x y N, r + 2 * (R + 4 + i + 1) ≤ L ∧ y = x + (R + 4 + i + 1) → N ≤ (i + 1 : ℝ) →
      ‖emb L x Y - LR.evol (ham b L) t (emb L y O)‖ ≤ Real.exp (-N) / 8 := by
    obtain ⟨Y, -, hY, e⟩ := LR.lieb_robinson hB O (R + 4 + i).add_one_ne_zero
    --> Y : ℝ → Op (r + 2 * (R + 4 + i + 1));  hY : ∀ (t : ℝ), ‖Y t‖ ≤ ‖O‖
    --> e : ∀ (L x : ℕ) (t : ℝ), r + 2 * (R + 4 + i + 1) ≤ L → ‖emb L x (Y t) - LR.evol (ham b L) t (emb L (x + (R + 4 + i + 1)) O)‖ ≤ 2 * ‖O‖ * Real.exp (6.525 * |t| - ↑(R + 4 + i + 1))
    refine ⟨Y t, (hY t).trans hO, fun L x y N h hN => ?_⟩
    --> h✝ : Agree b L✝ L' n ξ;  hn : 2 * (↑r + 6.525 * |t| + ξ * N✝ + 13) ≤ ↑n;  N0 : 0 ≤ N✝;  x y : ℕ
    --> h : r + 2 * (R + 4 + i + 1) ≤ L ∧ y = x + (R + 4 + i + 1);  hN : N ≤ ↑i + 1
    --> ⊢ ‖emb L x (Y t) - LR.evol (ham b L) t (emb L y O)‖ ≤ Real.exp (-N) / 8
    grw [h.2, e L x t h.1, hO, Real.exp_le_exp.2 (show _ - _ ≤ -N + (3 : ℕ) * -1 by push_cast; linarith only [hN, R0]), Real.exp_add,
      Real.exp_nat_mul, Real.exp_neg_one_lt_d9]
    --> ⊢ 2 * 1 * (Real.exp (-N) * 0.3678794412 ^ 3) ≤ Real.exp (-N) / 8
    linarith only [(-N).exp_pos]
  choose Y hY e using key
  --> Y : (i : ℕ) → Op (r + 2 * (R + 4 + i + 1));  hY : ∀ (i : ℕ), ‖Y i‖ ≤ 1
  --> e : ∀ (i L x y : ℕ) (N : ℝ), r + 2 * (R + 4 + i + 1) ≤ L ∧ y = x + (R + 4 + i + 1) → N ≤ ↑i + 1 → ‖emb L x (Y i) - LR.evol (ham b L) t (emb L y O)‖ ≤ Real.exp (-N) / 8
  have hL := h.1
  --> hL : n ≤ L ∧ n ≤ L'
  have N1 := (Nat.lt_floor_add_one N).le
  --> N1 : N ≤ ↑⌊N⌋₊ + 1
  have : r + 2 * (R + 4 + ⌊N⌋₊ + 1) ≤ n := by
    rify; /-> ⊢ ↑r + 2 * (↑R + 4 + ↑⌊N⌋₊ + 1) ≤ ↑n -/ linarith only [R1, hn, mul_le_mul_of_nonneg_right ξ2 N0, Nat.floor_le N0, N0, r.cast_nonneg (α := ℝ)]
  grw [dist_triangle4 _ (comm b O (emb L r (Y ⌊N⌋₊))) (comm b O (emb L' r (Y ⌊N⌋₊))), comm_sub hB hO, comm_sub hB hO, norm_sub_rev,
    e _ L r _ N (by omega) N1, e _ L' r _ N (by omega) N1,
    comm_shells hB h hO ξ2 (by push_cast; linarith only [R1, hn]) Y (hY 0) (fun i => ?_) _ (Nat.floor_le N0) this, ← Real.exp_nonneg (_ - _)]
  --> ⊢ ↑L * (2 * (Real.exp (-N) / 8)) + ↑L * (60 * Real.exp (-N) - 20 * 0) + ↑L' * (2 * (Real.exp (-N) / 8)) ≤ (64 * ↑L + 4 * ↑L') * Real.exp (-N)
  · linarith only [show 0 ≤ (L + L') * (-N).exp by positivity]
  --> i : ℕ  ⊢ ‖Y (i + 1) - emb (r + 2 * (R + 4 + (i + 1) + 1)) 1 (Y i)‖ ≤ Real.exp (-(↑i + 1)) / 4
  · grw [← emb_self (Y (i + 1)), norm_sub_le_norm_sub_add_norm_sub, e _ _ 0 _ (i + 1) ⟨le_rfl, rfl⟩ (by simp), norm_sub_rev,
      e i _ 1 _ _ (by omega) le_rfl]
    --> ⊢ Real.exp (-(↑i + 1)) / 8 + Real.exp (-(↑i + 1)) / 8 ≤ Real.exp (-(↑i + 1)) / 4
    linarith only

theorem inner_evol (B : Eig b L) (O : Op r) (y t) :
    ⟪wave b L O, LR.evol (ham b L) t (emb L y O) ⊳ gs b L⟫_ℂ = ∑ j, wgt B O j * cis ((B.en j - E0 b L) * t) := by
  refine (B.inner_eq ..).trans (sum_congr rfl fun j _ => ?_)
  --> j : Cfg L;  x✝ : j ∈ univ  ⊢ (starRingEnd ℂ) ⟪B.vec j, wave b L O⟫_ℂ * ⟪B.vec j, …⟫_ℂ = …
  by_cases h : ⟪B.vec j, wave b L O⟫_ℂ = 0
  --> h : ⟪B.vec j, wave b L O⟫_ℂ = 0
  · simp [wgt, h]
  --> h : ¬⟪B.vec j, wave b L O⟫_ℂ = 0
  have e := (hB.exc L).3
  --> e : shift L ⊳ gs b L = (1 * mom0 b L) • gs b L
  push_cast [wgt, ← Complex.conj_mul', LR.inner_evol (ham_isHermitian hB.1 L) (B.ham_vec j) (hB.ham_gs L),
    inner_wave_of_shift e (B.mom_eq (shift_wave e O) h ▸ B.shift_vec j) O y, map_mul, map_natCast]
  --> ⊢ ↑L * (starRingEnd ℂ) ⟪B.vec j, emb L y O ⊳ gs b L⟫_ℂ * (cis ((B.en j - E0 b L) * t) * ⟪B.vec j, emb L y O ⊳ gs b L⟫_ℂ) = ↑L * (starRingEnd ℂ) ⟪B.vec j, emb L y O ⊳ gs b L⟫_ℂ * (↑L * ⟪B.vec j, emb L y O ⊳ gs b L⟫_ℂ) / ↑L * cis ((B.en j - E0 b L) * t)
  field

theorem comm_eq (B : Eig b L) (O : Op r) (y t) :
    comm b O (LR.evol (ham b L) t (emb L y O)) = ∑ j, cf B O j * cis (fr B j * t) := by
  simp only [Fintype.sum_sum_type, cf, fr, Sum.elim_inl, Sum.elim_inr, Complex.ofReal_neg, neg_mul, sum_neg_distrib, ← conj_cis]
  --> ⊢ … = ∑ a₁, ↑(wgt B O a₁) * cis ((B.en a₁ - E0 b L) * t) + -∑ x, ↑(wgt B Oᴴ x) * (starRingEnd ℂ) (cis ((B.en x - E0 b L) * t))
  have := congrArg conj (inner_evol hB B Oᴴ y t)
  --> this : (starRingEnd ℂ) ⟪wave b L Oᴴ, LR.evol (ham b L) t (emb L y Oᴴ) ⊳ gs b L⟫_ℂ = (starRingEnd ℂ) (∑ j, ↑(wgt B Oᴴ j) * cis ((B.en j - E0 b L) * t))
  simp only [map_sum, map_mul, Complex.conj_ofReal, inner_conj_symm] at this
  --> this : ⟪…, wave b L Oᴴ⟫_ℂ = ∑ x, ↑(wgt B Oᴴ x) * (starRingEnd ℂ) (cis ((B.en x - E0 b L) * t))
  rw [← this, ← inner_evol hB B O y, show LR.evol (ham b L) t (emb L y Oᴴ) = (LR.evol (ham b L) t (emb L y O))ᴴ by
    rw [emb_conjTranspose]
    --> ⊢ LR.evol (ham b L) t (emb L y O)ᴴ = (LR.evol (ham b L) t (emb L y O))ᴴ
    simp [LR.evol, LR.U, ← star_eq_conjTranspose, NormedSpace.star_exp, (ham_isHermitian hB.1 L).star_eq, mul_assoc]]
  --> ⊢ … = ⟪wave b L O, LR.evol (ham b L) t (emb L y O) ⊳ gs b L⟫_ℂ + -⟪(LR.evol (ham b L) t (emb L y O))ᴴ ⊳ gs b L, wave b L Oᴴ⟫_ℂ
  rw [comm_wave, inner_act_left, conjTranspose_conjTranspose, sub_eq_add_neg]

theorem sum_wgt_le (B : Eig b L) (hO : ‖O‖ ≤ 1) {f : Cfg L → ℝ} (h : ∀ j, wgt B O j ≠ 0 → f j ≤ 1) : ∑ j, wgt B O j * f j ≤ L := by
  trans ∑ j, wgt B O j
  --> ⊢ ∑ j, wgt B O j * f j ≤ ∑ j, wgt B O j
  · exact sum_le_sum fun j _ => (eq_or_ne (wgt B O j) 0).elim (by simp [·]) fun e =>
      mul_le_of_le_one_right (by unfold wgt; positivity) (h j e)
  --> ⊢ ∑ j, wgt B O j ≤ ↑L
  unfold wgt
  --> ⊢ ∑ j, ‖⟪B.vec j, wave b L O⟫_ℂ‖ ^ 2 / ↑L ≤ ↑L
  grw [← sum_div, ← B.norm_sq, wave, norm_act_le, norm_sum_emb_le, hO, hB.norm_gs]
  --> ⊢ (↑L * 1 * 1) ^ 2 / ↑L ≤ ↑L
  simp [sq]

theorem sum_cf_le {B : Eig b L} (hO : ‖O‖ ≤ 1) (h : Pos B O a Λ q) (hq : ∀ w, |q w| ≤ 1)
    (hF : ∀ w, |F w| ≤ 1 ∨ (-a < w ∧ w < Λ) ∧ 0 ≤ F w) (S : Finset (Cfg L)) :
    ∑ j ∈ S, wgt B O j * (q (B.en j - E0 b L) * F (B.en j - E0 b L)) - ∑ j, cf B O j * (q (fr B j) * F (fr B j)) ≤ L + L := by
  have key {w c} (hc : |c| ≤ 1) (h : -a < w ∧ w < Λ → c ≤ 0) : c * F w ≤ 1 := (hF w).elim
    (fun h => le_of_abs_le (by grw [abs_mul, hc, h, mul_one])) fun e => (mul_nonpos_of_nonpos_of_nonneg (h e.1) e.2).trans zero_le_one
  rw [Fintype.sum_sum_type, ← sub_sub, ← Fintype.sum_ite_mem, ← sum_sub_distrib, sub_eq_add_neg, ← sum_neg_distrib]
  --> ⊢ ∑ x, ((if x ∈ S then wgt B O x * (q (B.en x - E0 b L) * F (B.en x - E0 b L)) else 0) - cf B O (Sum.inl x) * (q (fr B (Sum.inl x)) * F (fr B (Sum.inl x)))) + ∑ x, -(cf B O (Sum.inr x) * (q (fr B (Sum.inr x)) * F (fr B (Sum.inr x)))) ≤ ↑L + ↑L
  simp only [cf, fr, Sum.elim_inl, Sum.elim_inr, ← mul_ite_zero _ (wgt ..), ← mul_sub, neg_mul, neg_neg]
  --> ⊢ ∑ x, wgt B O x * ((if x ∈ S then q (B.en x - E0 b L) * F (B.en x - E0 b L) else 0) - q (B.en x - E0 b L) * F (B.en x - E0 b L)) + ∑ x, wgt B Oᴴ x * (q (-(B.en x - E0 b L)) * F (-(B.en x - E0 b L))) ≤ ↑L + ↑L
  refine add_le_add (sum_wgt_le hB B hO fun j hj => ?_) (sum_wgt_le hB B (by rwa [l2_opNorm_conjTranspose]) fun j hj =>
    key (hq _) fun e => h.2 j hj (neg_lt_neg_iff.1 e.1))
  --> j : Cfg L;  hj : wgt B O j ≠ 0
  --> ⊢ (if j ∈ S then q (B.en j - E0 b L) * F (B.en j - E0 b L) else 0) - q (B.en j - E0 b L) * F (B.en j - E0 b L) ≤ 1
  split_ifs
  --> h✝ : j ∈ S
  --> ⊢ q (B.en j - E0 b L) * F (B.en j - E0 b L) - q (B.en j - E0 b L) * F (B.en j - E0 b L) ≤ 1
  · simp
  --> h✝ : j ∉ S  ⊢ 0 - q (B.en j - E0 b L) * F (B.en j - E0 b L) ≤ 1
  rw [zero_sub, ← neg_mul]
  --> ⊢ -q (B.en j - E0 b L) * F (B.en j - E0 b L) ≤ 1
  exact key (by grw [abs_neg, hq]) fun e => neg_nonpos.2 (h.1 j hj e.2)

theorem comm_band (h : Agree b L L' n ξ) (B : Eig b L) (B' : Eig b L') (hO : ‖O‖ ≤ 1) (ξ2 : 2 ≤ ξ) (l0 : 0 ≤ ℓ * N)
    (hn : 2 * r + 2 * ℓ * N + 53 ≤ n) (G0 : 0 < G) (hW : (ξ * (Λ + a) / 2) ^ 2 + 43 ≤ ℓ ^ 2 * G)
    (hF : ∀ w, Ch.kb (N ^ 2 / G * ((w - -a) * (Λ - w))) = F w) (θ s) (hs : |s| ≤ 2) :
    |∑ j, cf B O j * ((fr B j * s - θ).cos * F (fr B j)) - ∑ j, cf B' O j * ((fr B' j * s - θ).cos * F (fr B' j))| ≤ 128 * L + 8 * L' := by
  have h3 := Ch.band (x := fun j => (Sum.elim (cf B O) (-cf B' O ·) j : ℝ) * cis (Sum.elim (fr B) (fr B') j * s - θ))
    (ω := Sum.elim (fr B) (fr B')) (ε := (64 * L + 4 * L') / Real.exp (ℓ * N / ξ)) (s := 6.525 / ξ) (u := N ^ 2 / G)
    (M := ℓ * N / ξ) (a := -a) (c := Λ) (fun t => ?_) (by positivity) (by positivity) ?_
  --> h3 : ‖∑ j, ↑((cf B O ⊕ᵥ fun x => -cf B' O x) j) * cis ((fr B ⊕ᵥ fr B') j * s - θ) * ↑(Ch.kb (N ^ 2 / G * (((fr B ⊕ᵥ fr B') j - -a) * (Λ - (fr B ⊕ᵥ fr B') j))))‖ ≤ (64 * ↑L + 4 * ↑L') / Real.exp (ℓ * N / ξ) * 2 * Real.exp (ℓ * N / ξ)
  · refine le_trans (le_of_eq ?_) (((Complex.abs_re_le_norm _).trans h3).trans_eq (by field))
    --> ⊢ … = |(∑ j, ↑((cf B O ⊕ᵥ fun x => -cf B' O x) j) * cis ((fr B ⊕ᵥ fr B') j * s - θ) * ↑(Ch.kb (N ^ 2 / G * (((fr B ⊕ᵥ fr B') j - -a) * (Λ - (fr B ⊕ᵥ fr B') j))))).re|
    rw [eq_comm, Fintype.sum_sum_type]
    --> ⊢ |(∑ a₁, ↑((cf B O ⊕ᵥ fun x => -cf B' O x) (Sum.inl a₁)) * cis ((fr B ⊕ᵥ fr B') (Sum.inl a₁) * s - θ) * ↑(Ch.kb (N ^ 2 / G * (((fr B ⊕ᵥ fr B') (Sum.inl a₁) - -a) * (Λ - (fr B ⊕ᵥ fr B') (Sum.inl a₁))))) + ∑ a₂, ↑((cf B O ⊕ᵥ fun x => -cf B' O x) (Sum.inr a₂)) * cis ((fr B ⊕ᵥ fr B') (Sum.inr a₂) * s - θ) * ↑(Ch.kb (N ^ 2 / G * (((fr B ⊕ᵥ fr B') (Sum.inr a₂) - -a) * (Λ - (fr B ⊕ᵥ fr B') (Sum.inr a₂)))))).re| = …
    simp only [Complex.add_re, Complex.re_sum, Complex.re_mul_ofReal, Complex.re_ofReal_mul, cis, Complex.exp_ofReal_mul_I_re,
      mul_assoc, hF, Sum.elim_inl, Sum.elim_inr, neg_mul, sum_neg_distrib, ← sub_eq_add_neg]
  --> t : ℝ
  --> ⊢ ‖∑ j, ↑((cf B O ⊕ᵥ fun x => -cf B' O x) j) * cis ((fr B ⊕ᵥ fr B') j * s - θ) * cis ((fr B ⊕ᵥ fr B') j * t)‖ ≤ (64 * ↑L + 4 * ↑L') / Real.exp (ℓ * N / ξ) * Real.exp (6.525 / ξ * |t|)
  · refine le_trans (le_of_eq ?_) ((comm_near hB h hO ξ2 (t := s + t) (N := ℓ * N / ξ - 6.525 / ξ * |t|) ?_).trans_eq ?_)
    --> ⊢ … = dist (comm b O (LR.evol (ham b L) (s + t) (emb L (r + (⌊6.525 * |s + t|⌋₊ + 4 + ⌊ℓ * N / ξ - 6.525 / ξ * |t|⌋₊ + 1)) O))) (comm b O (LR.evol (ham b L') (s + t) (emb L' (r + (⌊6.525 * |s + t|⌋₊ + 4 + ⌊ℓ * N / ξ - 6.525 / ξ * |t|⌋₊ + 1)) O)))
    · rw [← mul_left_inj' (norm_ne_zero_iff.2 (cis_ne_zero θ)), ← norm_mul, norm_cis, mul_one, comm_eq hB B, comm_eq hB B', dist_eq_norm,
        sum_mul, Fintype.sum_sum_type]
      --> ⊢ ‖∑ a₁, ↑((cf B O ⊕ᵥ fun x => -cf B' O x) (Sum.inl a₁)) * cis ((fr B ⊕ᵥ fr B') (Sum.inl a₁) * s - θ) * cis ((fr B ⊕ᵥ fr B') (Sum.inl a₁) * t) * cis θ + ∑ a₂, ↑((cf B O ⊕ᵥ fun x => -cf B' O x) (Sum.inr a₂)) * cis ((fr B ⊕ᵥ fr B') (Sum.inr a₂) * s - θ) * cis ((fr B ⊕ᵥ fr B') (Sum.inr a₂) * t) * cis θ‖ = ‖∑ j, ↑(cf B O j) * cis (fr B j * (s + t)) - ∑ j, ↑(cf B' O j) * cis (fr B' j * (s + t))‖
      simp only [mul_assoc, ← cis_add, Sum.elim_inl, Sum.elim_inr, Complex.ofReal_neg, neg_mul, sum_neg_distrib,
        ← sub_eq_add_neg, add_right_comm _ _ θ, sub_add_cancel, mul_add]
    --> ⊢ 2 * (↑r + 6.525 * |s + t| + ξ * (ℓ * N / ξ - 6.525 / ξ * |t|) + 13) ≤ ↑n
    · grw [abs_add_le, hs, ← hn]; field_simp; /-> ⊢ 2 * (↑r + 6.525 * (2 + |t|) + (ℓ * N - 6.525 * |t|) + 13) ≤ 2 * (↑r + ℓ * N) + 53 -/ linarith only
    --> ⊢ (64 * ↑L + 4 * ↑L') * Real.exp (-(ℓ * N / ξ - 6.525 / ξ * |t|)) = …
    · rw [neg_sub, Real.exp_sub]; /-> ⊢ (64 * ↑L + 4 * ↑L') * (Real.exp (6.525 / ξ * |t|) / Real.exp (ℓ * N / ξ)) = … -/ ring
  --> ⊢ N ^ 2 / G * (((Λ - -a) / 2) ^ 2 + (6.525 / ξ) ^ 2) ≤ (ℓ * N / ξ) ^ 2
  · grw [div_pow (ℓ * N), mul_pow, ← (div_le_iff₀ G0).2 hW, ← show 6.525 ^ 2 ≤ (43 : ℝ) by norm_num]
    --> ⊢ N ^ 2 / G * (((Λ - -a) / 2) ^ 2 + (6.525 / ξ) ^ 2) ≤ ((ξ * (Λ + a) / 2) ^ 2 + 6.525 ^ 2) / G * N ^ 2 / ξ ^ 2
    exact le_of_eq (by field)

theorem core (h : Agree b L L' n ξ) {B : Eig b L} {B' : Eig b L'} (hO : ‖O‖ ≤ 1) (ξ2 : 2 ≤ ξ) (l0 : 0 ≤ ℓ) (N0 : 0 ≤ N)
    (hn : 2 * r + 2 * ℓ * N + 53 ≤ n) (hτ : (260 * L + 20 * L') * Real.exp (-N) ≤ L * τ) {i} (hi : Sector b L (B.vec i))
    (e : B.en i - E0 b L = w) (w0 : -a < w) (w1 : w < Λ) (hW : (ξ * (Λ + a) / 2) ^ 2 + 43 ≤ ℓ ^ 2 * ((w - -a) * (Λ - w)))
    (hq : ∀ w, q w = α * (w - θ).cos + β * (w * 2 - θ).cos) (q1 : |α| + |β| ≤ 1) (h1 : Pos B O a Λ q) (h2 : Pos B' O a Λ (-q ·)) :
    ‖⟪B.vec i, emb L 0 O ⊳ gs b L⟫_ℂ‖ ^ 2 * q w ≤ τ := by
  have G0 := mul_pos (sub_pos.2 w0) (sub_pos.2 w1)
  --> G0 : 0 < (w - -a) * (Λ - w)
  generalize hG : (w - -a) * (Λ - w) = G at G0 hW
  --> G : ℝ;  hG : (w - -a) * (Λ - w) = G;  G0 : 0 < G;  hW : (ξ * (Λ + a) / 2) ^ 2 + 43 ≤ ℓ ^ 2 * G
  obtain ⟨F, hF⟩ : ∃ F : ℝ → ℝ, ∀ w, Ch.kb (N ^ 2 / G * ((w - -a) * (Λ - w))) = F w := ⟨_, fun _ => rfl⟩
  have F1 (w) : |F w| ≤ 1 ∨ (-a < w ∧ w < Λ) ∧ 0 ≤ F w := hF w ▸ (Ch.abs_kb_le_one (by positivity) (w0.trans w1).le w).imp_right
    fun h => ⟨h, by rw [Ch.kb_eq (mul_nonneg (by positivity) (mul_pos (sub_pos.2 h.1) (sub_pos.2 h.2)).le)]; /-> e : B.en i - E0 b L = w✝;  w0 : -a < w✝;  w1 : w✝ < Λ;  hG : (w✝ - -a) * (Λ - w✝) = G;  h : -a < w ∧ w < Λ  ⊢ 0 ≤ Real.cosh √(N ^ 2 / G * ((w - -a) * (Λ - w))) -/ positivity⟩
  have h3 (α s hs) := le_of_abs_le ((abs_mul α _).trans_le
    (mul_le_mul_of_nonneg_left (comm_band hB h B B' hO ξ2 (mul_nonneg l0 N0) hn G0 hW hF θ s hs) (abs_nonneg α)))
  --> h3 : ∀ (α s : ℝ), |s| ≤ 2 → α * (∑ j, cf B O j * (Real.cos (fr B j * s - θ) * F (fr B j)) - ∑ j, cf B' O j * (Real.cos (fr B' j * s - θ) * F (fr B' j))) ≤ |α| * (128 * ↑L + 8 * ↑L')
  replace h3 := add_le_add (h3 α 1 (by simp)) (h3 β 2 (by simp))
  --> h3 : α * (∑ j, cf B O j * (Real.cos (fr B j * 1 - θ) * F (fr B j)) - ∑ j, cf B' O j * (Real.cos (fr B' j * 1 - θ) * F (fr B' j))) + β * (∑ j, cf B O j * (Real.cos (fr B j * 2 - θ) * F (fr B j)) - ∑ j, cf B' O j * (Real.cos (fr B' j * 2 - θ) * F (fr B' j))) ≤ |α| * (128 * ↑L + 8 * ↑L') + |β| * (128 * ↑L + 8 * ↑L')
  grw [← add_mul, q1] at h3
  --> h3 : … ≤ 1 * (128 * ↑L + 8 * ↑L')
  replace q1 (w) : |q w| ≤ 1 := by
    grw [hq, abs_add_le, abs_mul, abs_mul, Real.abs_cos_le_one, Real.abs_cos_le_one, mul_one, mul_one, q1]
  have h4 := add_le_add (sum_cf_le hB hO h1 q1 F1 {i}) (sum_cf_le hB hO h2 (by simpa only [abs_neg]) F1 ∅)
  --> h4 : ∑ j ∈ {i}, wgt B O j * (q (B.en j - E0 b L) * F (B.en j - E0 b L)) - ∑ j, cf B O j * (q (fr B j) * F (fr B j)) + (∑ j ∈ ∅, wgt B' O j * (-q (B'.en j - E0 b L') * F (B'.en j - E0 b L')) - ∑ j, cf B' O j * (-q (fr B' j) * F (fr B' j))) ≤ ↑L + ↑L + (↑L' + ↑L')
  have this (c w) : c * (q w * F w) = α * (c * ((w * 1 - θ).cos * F w)) + β * (c * ((w * 2 - θ).cos * F w)) := by rw [hq, mul_one]; /-> ⊢ c * ((α * Real.cos (w - θ) + β * Real.cos (w * 2 - θ)) * F w) = α * (c * (Real.cos (w - θ) * F w)) + … -/ ring
  simp only [sum_singleton, sum_empty, neg_mul, mul_neg, sum_neg_distrib, e, this (cf B O _), this (cf B' O _), sum_add_distrib, ← mul_sum] at h4
  --> h4 : wgt B O i * (q w * F w) - (α * ∑ i, cf B O i * (Real.cos (fr B i * 1 - θ) * F (fr B i)) + β * ∑ i, cf B O i * (Real.cos (fr B i * 2 - θ) * F (fr B i))) + (-0 - -(α * ∑ i, cf B' O i * (Real.cos (fr B' i * 1 - θ) * F (fr B' i)) + β * ∑ i, cf B' O i * (Real.cos (fr B' i * 2 - θ) * F (fr B' i)))) ≤ ↑L + ↑L + (↑L' + ↑L')
  have L0 : (0 : ℝ) < L := by grw [← h.1.1, ← hn]; /-> ⊢ 0 < 2 * ↑r + 2 * ℓ * N + 53 -/ positivity
  grw [← (div_le_iff₀' L0).2 hτ]
  --> ⊢ ‖⟪B.vec i, emb L 0 O ⊳ gs b L⟫_ℂ‖ ^ 2 * q w ≤ (260 * ↑L + 20 * ↑L') * Real.exp (-N) / ↑L
  obtain q0 | q0 := le_total (q w) 0
  --> q0 : q w ≤ 0
  · grw [q0, mul_zero]; /-> ⊢ 0 ≤ (260 * ↑L + 20 * ↑L') * Real.exp (-N) / ↑L -/ positivity
  --> q0 : 0 ≤ q w
  grw [← show 2 * wgt B O i * (q w * F w) ≤ 260 * L + 20 * L' by linarith only [h3, h4], wgt, ← hF, hG,
    ← Ch.le_kb (div_mul_cancel₀ _ G0.ne').ge, ← Ch.le_cosh, hi.inner_wave hB O 0, norm_mul, Complex.norm_natCast, Real.exp_neg]
  --> ⊢ … ≤ 2 * ((↑L * ‖⟪B.vec i, emb L 0 O ⊳ gs b L⟫_ℂ‖) ^ 2 / ↑L) * (q w * (Real.exp N / 2)) * (Real.exp N)⁻¹ / ↑L
  exact le_of_eq (by field)

theorem wgt_low {B : Eig b L} {j} (hQ : Raises 1 O) (hg : Gapped b L γ) (γ0 : 0 < γ) (h : B.en j - E0 b L < γ) : wgt B Oᴴ j = 0 := by
  rw [wgt, ((B.exc hB j).eq_gs hg h).2]
  --> ⊢ ‖0‖ ^ 2 / ↑L = 0
  · simp
  --> ⊢ ⟪gs b L, wave b L Oᴴ⟫_ℂ = 0
  simpa [wave, sum_act, sum_inner, inner_sum, inner_act_left, emb_conjTranspose] using inner_eq_zero_symm.1 ((sector_wave hQ b L).inner_gs hB hg γ0)

end Cm

/-- Resolving the levels in `[γ, dv]` from the spectrum outside `(-γ, Λ)` costs `ℓ` sites per side and e-fold. -/
def Win (ξ γ dv Λ ℓ : ℝ) : Prop := (1 / 10 ≤ γ ∧ γ ≤ 1 ∧ dv < Λ ∧ Λ ≤ γ + 3 / 2 ∧ 0 ≤ ℓ ∧ 2 ≤ ξ) ∧
  (ξ * (Λ + γ) / 2) ^ 2 + 43 ≤ ℓ ^ 2 * min (2 * γ * (Λ - γ)) ((dv + γ) * (Λ - dv))

/-- If a phase `θ` makes the low part of the spectral measure positive on `L` and negative on `L'`, it is small. -/
def Same (b : Op 2) (L L' r : ℕ) (dv Λ τ : ℝ) : Prop := Gapped b L (Λ - 3 / 2) ∧ Gapped b L' (Λ - 3 / 2) ∧ dv < Λ ∧
  ∀ (B : Eig b L) (B' : Eig b L') {O : Op r}, ‖O‖ ≤ 1 → Raises 1 O → ∀ {i}, Sector b L (B.vec i) → B.en i - E0 b L ≤ dv → ∀ θ,
    (∀ w < Λ, Level b L w → 0 ≤ (w - θ).cos) → (∀ j, Sector b L' (B'.vec j) → B'.en j - E0 b L' < Λ →
      ⟪B'.vec j, emb L' 0 O ⊳ gs b L'⟫_ℂ ≠ 0 → (B'.en j - E0 b L' - θ).cos = 0) →
    ‖⟪B.vec i, emb L 0 O ⊳ gs b L⟫_ℂ‖ ^ 2 * (B.en i - E0 b L - θ).cos ≤ τ

theorem Eig.level (B : Eig b L) {i} (h : Sector b L (B.vec i)) : Level b L (B.en i - E0 b L) := B.level_iff.2 ⟨i, h, by ring⟩

open Cm in
/-- 7b. -/
theorem Agree.same (h : Agree b L L' n ξ) (hB : IsBond b) (hg : Gapped b L γ) (hg' : Gapped b L' γ) (hW : Win ξ γ dv Λ ℓ)
    (N0 : 0 ≤ N) (hn : 2 * r + 2 * ℓ * N + 53 ≤ n) (hτ : (260 * L + 20 * L') * Real.exp (-N) ≤ L * τ) : Same b L L' r dv Λ τ := by
  obtain ⟨⟨γ0, -, hd, hΛ, l0, ξ2⟩, hW⟩ := hW
  --> hW : (ξ * (Λ + γ) / 2) ^ 2 + 43 ≤ ℓ ^ 2 * min (2 * γ * (Λ - γ)) ((dv + γ) * (Λ - dv))
  --> γ0 : 1 / 10 ≤ γ;  hd : dv < Λ;  hΛ : Λ ≤ γ + 3 / 2;  l0 : 0 ≤ ℓ;  ξ2 : 2 ≤ ξ
  replace γ0 : 0 < γ := by linarith only [γ0]
  refine ⟨hg.mono (by simpa), hg'.mono (by simpa), hd, fun B B' O hO hQ i hi hw θ h1 h2 => ?_⟩
  --> B : Eig b L;  B' : Eig b L';  O : Op r;  hO : ‖O‖ ≤ 1;  hQ : Raises 1 O;  i : Cfg L
  --> hi : Sector b L (B.vec i);  hw : B.en i - E0 b L ≤ dv;  θ : ℝ
  --> h1 : ∀ w < Λ, Level b L w → 0 ≤ Real.cos (w - θ)
  --> h2 : ∀ (j : Cfg L'), Sector b L' (B'.vec j) → B'.en j - E0 b L' < Λ → ⟪B'.vec j, emb L' 0 O ⊳ gs b L'⟫_ℂ ≠ 0 → Real.cos (B'.en j - E0 b L' - θ) = 0
  --> ⊢ ‖⟪B.vec i, emb L 0 O ⊳ gs b L⟫_ℂ‖ ^ 2 * Real.cos (B.en i - E0 b L - θ) ≤ τ
  have w0 := hg.le_level hB (B.level hi)
  --> w0 : γ ≤ B.en i - E0 b L
  refine core hB h (B' := B') (a := γ) (q := fun w => (w - θ).cos) (α := 1) (β := 0) (θ := θ) hO ξ2 l0 N0 hn hτ hi rfl
    (by linarith only [w0, γ0]) (hw.trans_lt hd) (hW.trans (mul_le_mul_of_nonneg_left ?_ (sq_nonneg _))) (by simp) (by simp)
    ⟨fun j hj h => h1 _ h (B.level (sector_of_wgt hj hQ)), fun j hj h => (hj (wgt_low hB hQ hg γ0 h)).elim⟩
    ⟨fun j hj h => (neg_eq_zero.2 (h2 j (sector_of_wgt hj hQ) h fun e => hj ?_)).ge, fun j hj h => (hj (wgt_low hB hQ hg' γ0 h)).elim⟩
  --> ⊢ min (2 * γ * (Λ - γ)) ((dv + γ) * (Λ - dv)) ≤ (B.en i - E0 b L - -γ) * (Λ - (B.en i - E0 b L))
  · clear * - w0 hw
    exact min_le_iff.2 ((le_total (B.en i - E0 b L + 2 * γ) Λ).imp (fun _ => by nlinarith) fun _ => by nlinarith)
  --> j : Cfg L';  hj : wgt B' O j ≠ 0;  h : B'.en j - E0 b L' < Λ
  --> e : ⟪B'.vec j, emb L' 0 O ⊳ gs b L'⟫_ℂ = 0  ⊢ wgt B' O j = 0
  · simp [wgt, (sector_of_wgt hj hQ).inner_wave hB O 0, e]

theorem Linked.same (h : Linked b L L' n (1 / 2)) (hB : IsBond b) (hg : Gapped b L γ) (hg' : Gapped b L' γ)
    (hW : Win (7 / γ) γ dv Λ ℓ) (N0 : 0 ≤ N) (hn : 2 * r + 2 * ℓ * N + 53 ≤ n) (hL : L' ≤ 2 * L) :
    Same b L L' r dv Λ (300 * Real.exp (-N)) :=
  (h.agree hB (.crude (by linarith only [hW.1.1]) hW.1.2.1) (hg.free hW.1.1) (hg'.free hW.1.1)).same hB hg hg' hW N0 hn
    (by grw [hL]; push_cast; /-> ⊢ (260 * ↑L + 20 * (2 * ↑L)) * Real.exp (-N) ≤ ↑L * (300 * Real.exp (-N)) -/ linarith only)

end Gap
end
end

section -- Gap.EnAlg
/-! How products and mirror images commute with the linear nodes (helper3). -/

noncomputable section
namespace Gap.En
open Matrix Tr Funs Prog Finset

variable {ι : Type} [Fintype ι] [DecidableEq ι] {U V D : Tn ι} {i j k l : ℕ} {q : ℝ}

def Same (k : ℕ) (U V : Tn ι) : Prop := ∀ w : Word, w.length = k → U w = V w

def op0 (k : ℕ) : Tn ι → Tn ι := if k = 6 then swap0 else if k = 7 then cap0 else cup0

def lop (k i : ℕ) (q : ℝ) (U V : Tn ι) : Tn ι := if k = 4 then U + V else if k = 5 then q • U else behind (op0 k) i U

theorem behind_append (f : Tn ι → Tn ι) {u : Word} (h : u.length = i) (w : Word) :
    behind f i U (u ++ w) = f (fun v => U (u ++ v)) w := by
  subst h
  --> ⊢ behind f (List.length u) U (u ++ w) = f (fun v => U (u ++ v)) w
  induction u generalizing U with
  --> ⊢ behind f [].length U ([] ++ w) = f (fun v => U ([] ++ v)) w
  | nil => rfl
  --> s : Fin 3;  u : List (Fin 3)
  --> ih : ∀ {U : Tn ι}, behind f u.length U (u ++ w) = f (fun v => U (u ++ v)) w
  --> ⊢ behind f (s :: u).length U (s :: u ++ w) = f (fun v => U (s :: u ++ v)) w
  | cons s u ih => exact ih

theorem tmul_append {u : Word} (h : u.length = k) (v : Word) : tmul k U V (u ++ v) = U u * V v := by
  rw [tmul, List.take_left' h, List.drop_left' h]

theorem tmul_assoc : tmul (i + j) (tmul i U V) D = tmul i U (tmul j V D) := by
  ext1 w; /-> w : Word  ⊢ tmul (i + j) (tmul i U V) D w = tmul i U (tmul j V D) w -/ simp [tmul, List.take_take, List.drop_take, mul_assoc]

theorem Same.tmul (h : Same j U V) : Same (j + k) (tmul j U D) (tmul j V D) := fun w hw =>
  congrArg (· * _) (h _ (by simp [hw]))

theorem Same.ttr (h : Same k U V) : Same k (ttr U) (ttr V) := fun w hw => by
  --> ⊢ Tr.ttr U w = Tr.ttr V w
  unfold Tr.ttr; /-> ⊢ (List.map sg w).prod • (U (List.map Fin.rev (List.reverse w)))ᵀ = (List.map sg w).prod • (V (List.map Fin.rev (List.reverse w)))ᵀ -/ rw [h _ (by simpa)]

theorem ttr_tmul : Same (j + i) (tmul j (ttr V) (ttr U)) (ttr (tmul i U V)) := fun w hw => by
  --> ⊢ tmul j (ttr V) (ttr U) w = ttr (tmul i U V) w
  obtain ⟨u, v, hu, hv, rfl⟩ := exists_append _ _ hw
  --> u v : Word;  hu : List.length u = j;  hv : List.length v = i;  hw : List.length (u ++ v) = j + i
  --> ⊢ tmul j (ttr V) (ttr U) (u ++ v) = ttr (tmul i U V) (u ++ v)
  simp only [tmul_append hu, ttr, List.reverse_append, List.map_append]
  --> ⊢ (List.map sg u).prod • (V (List.map Fin.rev (List.reverse u)))ᵀ * (List.map sg v).prod • (U (List.map Fin.rev (List.reverse v)))ᵀ = (List.map sg u ++ List.map sg v).prod • (tmul i U V (List.map Fin.rev (List.reverse v) ++ List.map Fin.rev (List.reverse u)))ᵀ
  rw [tmul_append (by simpa), smul_mul_smul, transpose_mul, List.prod_append]

theorem exists_three {w : Word} (h : w.length = i + k + j) :
    ∃ u m v : Word, u.length = i ∧ m.length = k ∧ v.length = j ∧ w = u ++ (m ++ v) := by
  obtain ⟨w, v, hw, hv, rfl⟩ := exists_append _ _ h
  --> v : Word;  hw : List.length w = i + k;  hv : List.length v = j;  h : List.length (w ++ v) = i + k + j
  --> ⊢ ∃ u m v_1, List.length u = i ∧ List.length m = k ∧ List.length v_1 = j ∧ w ++ v = u ++ (m ++ v_1)
  obtain ⟨u, m, hu, hm, rfl⟩ := exists_append _ _ hw
  --> u m : Word;  hu : List.length u = i;  hm : List.length m = k;  hw : List.length (u ++ m) = i + k
  --> h : List.length (u ++ m ++ v) = i + k + j
  --> ⊢ ∃ u_1 m_1 v_1, List.length u_1 = i ∧ List.length m_1 = k ∧ List.length v_1 = j ∧ u ++ m ++ v = u_1 ++ (m_1 ++ v_1)
  exact ⟨u, m, v, hu, hm, hv, by simp⟩

theorem ip_eq : ip k U V = ∑ w ∈ words k, ∑ x, ∑ y, U w x y * V w x y := by
  induction k generalizing U V with
  --> ⊢ ip 0 U V = ∑ w ∈ words 0, ∑ x, ∑ y, U w x y * V w x y
  | zero => simp [ip]
  --> ih : ∀ {U V : Tn ι}, ip k U V = ∑ w ∈ words k, ∑ x, ∑ y, U w x y * V w x y
  --> ⊢ ip (k + 1) U V = ∑ w ∈ words (k + 1), ∑ x, ∑ y, U w x y * V w x y
  | succ k ih => simp only [ip, ih, sum_words_succ]

variable [Funs] [Prog]

theorem lop_tmul (hk : 4 ≤ k) (hk' : k < 9) : Same (i + f_nout k + j + l)
    (lop k i q (tmul (i + f_nin k + j) U D) (tmul (i + f_nin k + j) V D)) (tmul (i + f_nout k + j) (lop k i q U V) D) := fun w hw => by
  --> ⊢ lop k i q (tmul (i + f_nin k + j) U D) (tmul (i + f_nin k + j) V D) w = tmul (i + f_nout k + j) (lop k i q U V) D w
  obtain ⟨w, x, h, -, rfl⟩ := exists_append _ _ hw
  --> x : Word;  h : List.length w = i + f_nout k + j;  hw : List.length (w ++ x) = i + f_nout k + j + l
  --> ⊢ lop k i q (tmul (i + f_nin k + j) U D) (tmul (i + f_nin k + j) V D) (w ++ x) = tmul (i + f_nout k + j) (lop k i q U V) D (w ++ x)
  rw [tmul_append h]
  --> ⊢ lop k i q (tmul (i + f_nin k + j) U D) (tmul (i + f_nin k + j) V D) (w ++ x) = lop k i q U V w * D x
  obtain ⟨u, m, v, hu, hm, hv, rfl⟩ := exists_three h
  --> u m v : Word;  hu : List.length u = i;  hm : List.length m = f_nout k;  hv : List.length v = j
  --> h : List.length (u ++ (m ++ v)) = i + f_nout k + j
  --> hw : List.length (u ++ (m ++ v) ++ x) = i + f_nout k + j + l
  --> ⊢ lop k i q (tmul (i + f_nin k + j) U D) (tmul (i + f_nin k + j) V D) (u ++ (m ++ v) ++ x) = lop k i q U V (u ++ (m ++ v)) * D x
  have e (U) (m : Word) (h : m.length = f_nin k) : tmul (i + f_nin k + j) U D (u ++ (m ++ (v ++ x))) = U (u ++ (m ++ v)) * D x := by
    simp only [← List.append_assoc]; /-> ⊢ tmul (i + f_nin k + j) U D (u ++ m ++ v ++ x) = U (u ++ m ++ v) * D x -/ exact tmul_append (by simp only [List.length_append, hu, hv, h]) x
  have e0 := fun U => e U []
  --> e0 : ∀ (U : Tn ι), [].length = f_nin k → tmul (i + f_nin k + j) U D (u ++ ([] ++ (v ++ x))) = U (u ++ ([] ++ v)) * D x
  have e2 := fun s t => e U [s, t]
  --> e2 : ∀ (s t : Fin 3), [s, t].length = f_nin k → tmul (i + f_nin k + j) U D (u ++ ([s, t] ++ (v ++ x))) = U (u ++ ([s, t] ++ v)) * D x
  have hn := f_nin_eq k
  --> hn : f_nin k = if k = 6 ∨ k = 7 then 2 else 0
  generalize i + f_nin k + j = z at e0 e2
  --> z : ℕ
  --> e0 : ∀ (U : Tn ι), [].length = f_nin k → tmul z U D (u ++ ([] ++ (v ++ x))) = U (u ++ ([] ++ v)) * D x
  --> e2 : ∀ (s t : Fin 3), [s, t].length = f_nin k → tmul z U D (u ++ ([s, t] ++ (v ++ x))) = U (u ++ ([s, t] ++ v)) * D x
  --> ⊢ lop k i q (tmul z U D) (tmul z V D) (u ++ (m ++ v) ++ x) = lop k i q U V (u ++ (m ++ v)) * D x
  rw [f_nout_eq] at hm
  --> hm : List.length m = if k = 6 ∨ k = 8 then 2 else 0
  simp only [List.nil_append, List.cons_append, List.length, hn] at e0 e2
  --> e0 : ∀ (U : Tn ι), (0 = if k = 6 ∨ k = 7 then 2 else 0) → tmul z U D (u ++ (v ++ x)) = U (u ++ v) * D x
  --> e2 : ∀ (s t : Fin 3), (0 + 1 + 1 = if k = 6 ∨ k = 7 then 2 else 0) → tmul z U D (u ++ s :: t :: (v ++ x)) = U (u ++ s :: t :: v) * D x
  interval_cases k
  --> hk : 4 ≤ 4;  hk' : 4 < 9;  hm : List.length m = if 4 = 6 ∨ 4 = 8 then 2 else 0
  --> h : List.length (u ++ (m ++ v)) = i + f_nout 4 + j
  --> hw : List.length (u ++ (m ++ v) ++ x) = i + f_nout 4 + j + l
  --> e : ∀ (U : Tn ι) (m : Word), List.length m = f_nin 4 → tmul (i + f_nin 4 + j) U D (u ++ (m ++ (v ++ x))) = U (u ++ (m ++ v)) * D x
  --> hn : f_nin 4 = if 4 = 6 ∨ 4 = 7 then 2 else 0
  --> e0 : ∀ (U : Tn ι), (0 = if 4 = 6 ∨ 4 = 7 then 2 else 0) → tmul z U D (u ++ (v ++ x)) = U (u ++ v) * D x
  --> e2 : ∀ (s t : Fin 3), (0 + 1 + 1 = if 4 = 6 ∨ 4 = 7 then 2 else 0) → …
  --> ⊢ lop 4 i q (tmul z U D) (tmul z V D) (u ++ (m ++ v) ++ x) = lop 4 i q U V (u ++ (m ++ v)) * D x
  all_goals
    first | obtain rfl := List.length_eq_zero_iff.1 hm | obtain ⟨s, t, rfl⟩ := List.length_eq_two.1 hm
    simp +decide only [lop, op0, ↓reduceIte, List.append_assoc, List.nil_append, List.cons_append, behind_append _ hu, swap0, cap0, cup0,
      Pi.add_apply, Pi.smul_apply, e0, e2, add_mul, smul_mul_assoc, Finset.sum_mul]

theorem ttr_lop (hk : 4 ≤ k) (hk' : k < 9) :
    Same (j + f_nout k + i) (lop k j q (ttr U) (ttr V)) (ttr (lop k i q U V)) := fun w hw => by
  --> ⊢ lop k j q (ttr U) (ttr V) w = ttr (lop k i q U V) w
  obtain ⟨u, m, v, hu, hm, hv, rfl⟩ := exists_three hw
  --> u m v : Word;  hu : List.length u = j;  hm : List.length m = f_nout k;  hv : List.length v = i
  --> hw : List.length (u ++ (m ++ v)) = j + f_nout k + i
  --> ⊢ lop k j q (ttr U) (ttr V) (u ++ (m ++ v)) = ttr (lop k i q U V) (u ++ (m ++ v))
  replace hv : (v.reverse.map Fin.rev).length = i := by simpa
  rw [f_nout_eq] at hm
  --> hm : List.length m = if k = 6 ∨ k = 8 then 2 else 0
  have e (s : Fin 3) : sg s.rev = sg s ∧ sg s * sg s = 1 := by fin_cases s <;> simp +decide only [sg, ↓reduceIte] <;> norm_num
  interval_cases k
  --> hk : 4 ≤ 4;  hk' : 4 < 9;  hm : List.length m = if 4 = 6 ∨ 4 = 8 then 2 else 0
  --> hw : List.length (u ++ (m ++ v)) = j + f_nout 4 + i
  --> ⊢ lop 4 j q (ttr U) (ttr V) (u ++ (m ++ v)) = ttr (lop 4 i q U V) (u ++ (m ++ v))
  all_goals
    first | obtain rfl := List.length_eq_zero_iff.1 hm | obtain ⟨s, t, rfl⟩ := List.length_eq_two.1 hm
    simp +decide only [lop, op0, ↓reduceIte, List.append_assoc, List.nil_append, List.cons_append, behind_append _ hu, behind_append _ hv,
      swap0, cap0, cup0, Pi.add_apply, Pi.smul_apply, ttr, List.reverse_append, List.reverse_cons, List.map_append, List.map_cons,
      List.prod_append, List.prod_cons, transpose_add, transpose_smul, transpose_sum, smul_add, smul_sum, smul_smul, Fin.rev_rev]
  --> hk : 4 ≤ 5;  hk' : 5 < 9;  hm : [].length = if 5 = 6 ∨ 5 = 8 then 2 else 0
  --> hw : List.length (u ++ ([] ++ v)) = j + f_nout 5 + i
  --> ⊢ (q * ((List.map sg u).prod * (List.map sg v).prod)) • (U (List.map Fin.rev (List.reverse v) ++ List.map Fin.rev (List.reverse u)))ᵀ = ((List.map sg u).prod * (List.map sg v).prod * q) • (U (List.map Fin.rev (List.reverse v) ++ List.map Fin.rev (List.reverse u)))ᵀ
  · rw [mul_comm]
  --> hk : 4 ≤ 6;  hk' : 6 < 9;  s t : Fin 3;  hm : [s, t].length = if 6 = 6 ∨ 6 = 8 then 2 else 0
  --> hw : List.length (u ++ ([s, t] ++ v)) = j + f_nout 6 + i
  --> ⊢ ((List.map sg u).prod * (sg t * (sg s * (List.map sg v).prod))) • (U (List.map Fin.rev (List.reverse v) ++ s.rev :: t.rev :: List.map Fin.rev (List.reverse u)))ᵀ = ((List.map sg u).prod * (sg s * (sg t * (List.map sg v).prod))) • (U (List.map Fin.rev (List.reverse v) ++ s.rev :: t.rev :: List.map Fin.rev (List.reverse u)))ᵀ
  · rw [mul_left_comm (sg s)]
  --> hk : 4 ≤ 7;  hk' : 7 < 9;  hm : [].length = if 7 = 6 ∨ 7 = 8 then 2 else 0
  --> hw : List.length (u ++ ([] ++ v)) = j + f_nout 7 + i
  --> ⊢ ∑ x, (sg x * ((List.map sg u).prod * (sg x.rev * (sg x * (List.map sg v).prod)))) • (U (List.map Fin.rev (List.reverse v) ++ x.rev :: x :: List.map Fin.rev (List.reverse u)))ᵀ = ∑ x, ((List.map sg u).prod * (List.map sg v).prod * sg x) • (U (List.map Fin.rev (List.reverse v) ++ x.rev :: x :: List.map Fin.rev (List.reverse u)))ᵀ
  · simp only [e, ← mul_assoc (sg _) (sg _), one_mul]; /-> ⊢ ∑ x, (sg x * ((List.map sg u).prod * (List.map sg v).prod)) • … = … -/ simp only [mul_comm (sg _)]
  --> hk : 4 ≤ 8;  hk' : 8 < 9;  s t : Fin 3;  hm : [s, t].length = if 8 = 6 ∨ 8 = 8 then 2 else 0
  --> hw : List.length (u ++ ([s, t] ++ v)) = j + f_nout 8 + i
  --> ⊢ ((if s = t.rev then sg t else 0) * ((List.map sg u).prod * (List.map sg v).prod)) • (U (List.map Fin.rev (List.reverse v) ++ List.map Fin.rev (List.reverse u)))ᵀ = ((List.map sg u).prod * (sg s * (sg t * (List.map sg v).prod)) * if t.rev = s then sg s.rev else 0) • (U (List.map Fin.rev (List.reverse v) ++ List.map Fin.rev (List.reverse u)))ᵀ
  · refine congrArg (· • _) ?_
    --> ⊢ (if s = t.rev then sg t else 0) * … = … * if t.rev = s then sg s.rev else 0
    simp only [eq_comm (b := s)]
    --> ⊢ … = … * if s = t.rev then sg s.rev else 0
    split
    --> h✝ : s = t.rev  ⊢ sg t * … = … * sg s.rev
    · subst s; simp only [e, ← mul_assoc (sg _) (sg _)]; /-> hm : [t.rev, t].length = if 8 = 6 ∨ 8 = 8 then 2 else 0;  hw : List.length (u ++ ([t.rev, t] ++ v)) = j + f_nout 8 + i  ⊢ … = (List.map sg u).prod * (1 * (List.map sg v).prod) * sg t -/ ring
    --> h✝ : ¬s = t.rev
    --> ⊢ 0 * ((List.map sg u).prod * (List.map sg v).prod) = (List.map sg u).prod * (sg s * (sg t * (List.map sg v).prod)) * 0
    · ring

end Gap.En
end
end

section -- Gap.EnPoly
/-! Testing a polynomial at a random point modulo a random prime (helper3). -/

noncomputable section
namespace Gap.En
open Finset MvPolynomial Funs Prog

section
open MeasureTheory Chance
variable {N p : ℕ}

theorem law_all {n : ℕ} (hN : 0 < N) {ι : Fin n → ℕ} (inj : ι.Injective) (v : Fin n → ℕ) :
    law.real (⋂ i, {d | randint d (ι i) N = v i}) ≤ (1 / N) ^ n := by
  have m : Measurable fun u : ℝ => ⌊N * u⌋₊ % N := … (left out)
  refine (congrArg ENNReal.toReal ((indep_uniform.precomp inj).meas_iInter fun i => ⟨_, m (measurableSet_singleton (v i)), rfl⟩)).trans_le ?_
  rw [ENNReal.toReal_prod, ← Fin.prod_const]
  refine prod_le_prod (fun _ _ => ENNReal.toReal_nonneg) fun i _ => show law.real {d | randint d (ι i) N = v i} ≤ _ from ?_
  --> i : Fin n;  x✝ : i ∈ univ  ⊢ law.real {d | randint d (ι i) N = v i} ≤ 1 / ↑N
  obtain h | h := lt_or_ge (v i) N
  --> h : v i < N
  · exact (law_randint _ h).le
  --> h : N ≤ v i
  · simp [fun d j => ((randint_lt d j hN).trans_le h).ne]

theorem law_zero (hN : 0 < N) (hp : p.Prime) (le : N ≤ p) (a : ℕ) {G : MvPolynomial ℕ (ZMod p)} (hG : G ≠ 0) :
    law.real {d | randint d 0 N = a ∧ eval (fun j => (randint d (j + 1) N : ZMod p)) G = 0} ≤ G.totalDegree / N / N := by
  have := Fact.mk hp
  --> this : Fact (Nat.Prime p)
  obtain ⟨n, ι, inj, G, rfl⟩ := exists_fin_rename G
  --> n : ℕ;  ι : Fin n → ℕ;  inj : Function.Injective ι;  G : MvPolynomial (Fin n) (ZMod p)
  --> hG : (rename ι) G ≠ 0
  --> ⊢ law.real {d | randint d 0 N = a ∧ … ((rename ι) G) = 0} ≤ ↑((rename ι) G).totalDegree / ↑N / ↑N
  have val {x} (h : x < N) := ZMod.val_cast_of_lt (h.trans_le le)
  --> val : ∀ {x : ℕ}, x < N → (↑x).val = x
  have sz := (NNRat.cast_le (K := ℝ)).2 (schwartz_zippel_totalDegree (ne_zero_of_map hG) ((range N).image Nat.cast))
  --> sz : ↑(↑(#({f ∈ Fintype.piFinset fun x => image Nat.cast (range N) | (eval f) G = 0})) / ↑(#(image Nat.cast (range N))) ^ n) ≤ ↑(↑G.totalDegree / ↑(#(image Nat.cast (range N))))
  rw [card_image_of_injOn (Set.LeftInvOn.injOn fun _ h => val (mem_range.1 h)), card_range] at sz
  --> sz : ↑(… / ↑N ^ n) ≤ ↑(↑G.totalDegree / ↑N)
  generalize e : filter (eval · G = 0) _ = S at sz
  --> S : Finset (Fin n → ZMod p)
  --> e : {x ∈ Fintype.piFinset fun x => image Nat.cast (range N) | (eval x) G = 0} = S
  --> sz : ↑(↑(#S) / ↑N ^ n) ≤ ↑(↑G.totalDegree / ↑N)
  push_cast at sz
  --> sz : ↑(#S) / ↑N ^ n ≤ ↑G.totalDegree / ↑N
  have deg : G.totalDegree ≤ (rename ι G).totalDegree := Finset.sup_le fun m hm =>
    (Finsupp.sum_mapDomain_index_inj inj).ge.trans (le_totalDegree (by rwa [mem_support_iff, coeff_rename_mapDomain _ inj, ← mem_support_iff]))
  have inj' : (Fin.cons 0 (ι · + 1) : _ → ℕ).Injective := Fin.cons_injective_of_injective (by simp) (Nat.succ_injective.comp inj)
  --> inj' : Function.Injective (Fin.cons 0 fun x => ι x + 1)
  refine (measureReal_mono ?_ (measure_ne_top _ _)).trans ((measureReal_biUnion_finset_le S _).trans
    ((sum_le_card_nsmul _ _ _ fun f _ => law_all hN inj' (Fin.cons a fun i => (f i).val)).trans ?_))
  --> ⊢ … ⊆ ⋃ b ∈ S, ⋂ i, {d | randint d (Fin.cons 0 (fun x => ι x + 1) i) N = Fin.cons a (fun i => (b i).val) i}
  · subst e
    --> sz : ↑(#({x ∈ Fintype.piFinset fun x => image Nat.cast (range N) | (eval x) G = 0})) / ↑N ^ n ≤ ↑G.totalDegree / ↑N
    --> ⊢ … ⊆ ⋃ b ∈ {x ∈ Fintype.piFinset fun x => image Nat.cast (range N) | (eval x) G = 0}, …
    refine fun d h => Set.mem_iUnion₂.2 ⟨fun i => randint d (ι i + 1) N, mem_filter.2 ⟨?_, by simpa only [eval_rename, Function.comp_def] using h.2⟩, ?_⟩
    --> d : Draw;  h : d ∈ {d | randint d 0 N = a ∧ (eval fun j => ↑(randint d (j + 1) N)) ((rename ι) G) = 0}
    --> ⊢ (fun i => ↑(randint d (ι i + 1) N)) ∈ Fintype.piFinset fun x => image Nat.cast (range N)
    · exact Fintype.mem_piFinset.2 fun _ => mem_image_of_mem _ (mem_range.2 (randint_lt _ _ hN))
    --> d : Draw;  h : d ∈ {d | randint d 0 N = a ∧ (eval fun j => ↑(randint d (j + 1) N)) ((rename ι) G) = 0}
    --> ⊢ d ∈ ⋂ i, {d_1 | randint d_1 (Fin.cons 0 (fun x => ι x + 1) i) N = Fin.cons a (fun i => ((fun i => ↑(randint d (ι i + 1) N)) i).val) i}
    · exact Set.mem_iInter.2 (Fin.cases h.1 fun _ => (val (randint_lt _ _ hN)).symm)
  --> ⊢ #S • (1 / ↑N) ^ (n + 1) ≤ ↑((rename ι) G).totalDegree / ↑N / ↑N
  · grw [← deg, ← sz]; /-> ⊢ #S • (1 / ↑N) ^ (n + 1) ≤ ↑(#S) / ↑N ^ n / ↑N -/ exact le_of_eq (by ring)

theorem law_passes {B : ℕ} (hN : 2 ^ 44 ≤ N) (back P : ℕ → ℕ) {G : MvPolynomial ℕ ℤ} {m} (hm : G.coeff m ≠ 0) (hB : (G.coeff m).natAbs ≤ 2 ^ B)
    {T : Set Draw} (hT : ∀ d ∈ T, ∀ a, randint d 0 N = a → ((P a).Prime ∧ N ≤ P a ∧ back (P a) ≤ a ∧ a < 44 + back (P a)) ∧
      aeval (fun j => (randint d (j + 1) N : ZMod (P a))) G = 0) : law.real T ≤ (B + G.totalDegree : ℕ) / N := by
  have pos : 0 < N := by omega
  let primes := {p ∈ (G.coeff m).natAbs.primeFactors | 2 ^ 44 ≤ p}
  let bad := image₂ (· + back ·) (range 44) primes
  have few : #(range N ∩ bad) ≤ B := by
    grw [inter_subset_right, card_image₂_le, card_range, ← Nat.pow_le_pow_iff_right one_lt_two, pow_mul, ← hB]
    --> ⊢ (2 ^ 44) ^ #primes ≤ (coeff m G).natAbs
    exact (pow_card_le_prod _ id _ fun _ h => (mem_filter.1 h).2).trans
      (Nat.le_of_dvd (by omega) ((prod_dvd_prod_of_subset _ _ _ (filter_subset ..)).trans (Nat.prod_primeFactors_dvd _)))
  trans ∑ a ∈ range N, ((if a ∈ bad then (1 : ℝ) / N else 0) + G.totalDegree / N / N : ℝ)
  swap
  --> ⊢ ∑ a ∈ range N, ((if a ∈ bad then 1 / ↑N else 0) + ↑G.totalDegree / ↑N / ↑N) ≤ ↑(B + G.totalDegree) / ↑N
  · grw [sum_add_distrib, sum_ite_mem, sum_const, sum_const, card_range, nsmul_eq_mul, nsmul_eq_mul, few, Nat.cast_add]
    --> ⊢ ↑B * (1 / ↑N) + ↑N * (↑G.totalDegree / ↑N / ↑N) ≤ (↑B + ↑G.totalDegree) / ↑N
    exact le_of_eq (by field)
  --> ⊢ law.real T ≤ ∑ a ∈ range N, ((if a ∈ bad then 1 / ↑N else 0) + ↑G.totalDegree / ↑N / ↑N)
  refine (measureReal_mono (s₂ := ⋃ a ∈ range N, {d ∈ T | randint d 0 N = a})
    (fun d h => Set.mem_iUnion₂.2 ⟨_, mem_range.2 (randint_lt _ _ pos), h, rfl⟩) (measure_ne_top _ _)).trans
    ((measureReal_biUnion_finset_le ..).trans (sum_le_sum fun a ha => ?_))
  --> a : ℕ;  ha : a ∈ range N
  --> ⊢ law.real {d | d ∈ T ∧ randint d 0 N = a} ≤ (if a ∈ bad then 1 / ↑N else 0) + ↑G.totalDegree / ↑N / ↑N
  split_ifs with e
  --> e : a ∈ bad  ⊢ law.real {d | d ∈ T ∧ randint d 0 N = a} ≤ 1 / ↑N + ↑G.totalDegree / ↑N / ↑N
  · exact le_add_of_le_of_nonneg ((measureReal_mono fun _ h => h.2).trans (law_randint 0 (mem_range.1 ha)).le) (by positivity)
  --> e : a ∉ bad  ⊢ law.real {d | d ∈ T ∧ randint d 0 N = a} ≤ 0 + ↑G.totalDegree / ↑N / ↑N
  obtain h | ⟨d, hd⟩ := Set.eq_empty_or_nonempty {d ∈ T | randint d 0 N = a}
  --> h : {d | d ∈ T ∧ randint d 0 N = a} = ∅
  · rw [h, measureReal_empty]; /-> ⊢ 0 ≤ 0 + ↑G.totalDegree / ↑N / ↑N -/ positivity
  --> d : Draw;  hd : d ∈ {d | d ∈ T ∧ randint d 0 N = a}
  obtain ⟨⟨hp, le, near⟩, -⟩ := hT d hd.1 a hd.2
  --> hp : Nat.Prime (P a);  le : N ≤ P a;  near : back (P a) ≤ a ∧ a < 44 + back (P a)
  refine (measureReal_mono ?_).trans ((law_zero pos hp le a (G := G.map (algebraMap _ _)) fun h => e ?_).trans ?_)
  --> ⊢ {d | d ∈ T ∧ randint d 0 N = a} ⊆ {d | randint d 0 N = a ∧ (eval fun j => ↑(randint d (j + 1) N)) ((MvPolynomial.map (algebraMap ℤ (ZMod (P a)))) G) = 0}
  · exact fun d h => ⟨h.2, (eval_map ..).trans (hT d h.1 a h.2).2⟩
  --> h : (MvPolynomial.map (algebraMap ℤ (ZMod (P a)))) G = 0  ⊢ a ∈ bad
  · refine mem_image₂.2 ⟨a - back (P a), mem_range.2 (by omega), P a, mem_filter.2 ⟨Nat.mem_primeFactors.2 ⟨hp, ?_, by omega⟩, hN.trans le⟩, by omega⟩
    --> ⊢ P a ∣ (coeff m G).natAbs
    rw [← Int.natCast_dvd, ← ZMod.intCast_zmod_eq_zero_iff_dvd]
    --> ⊢ ↑(coeff m G) = 0
    exact (coeff_map ..).symm.trans (congrArg (coeff m) h)
  --> ⊢ ↑((MvPolynomial.map (algebraMap ℤ (ZMod (P a)))) G).totalDegree / ↑N / ↑N ≤ 0 + ↑G.totalDegree / ↑N / ↑N
  · rw [zero_add]; gcongr; /-> ⊢ ((MvPolynomial.map (algebraMap ℤ (ZMod (P a)))) G).totalDegree ≤ G.totalDegree -/ exact sup_mono (support_map_subset ..)

end

/-- A size has four components: degree, log2 of the magnitude, and two exponents for the denominator. -/
def den (s : ℕ → ℕ) : ℕ := 2 ^ s 2 * 144403552893600 ^ s 3

theorem den_pos (s : ℕ → ℕ) : 0 < den s := by unfold den; /-> ⊢ 0 < 2 ^ s 2 * 144403552893600 ^ s 3 -/ positivity

theorem den_add (s t : ℕ → ℕ) : den (fun c => s c + t c) = den s * den t := by simp only [den, pow_add, mul_mul_mul_comm]

variable [Funs] [Prog]

structure Run where
  d : Chance.Draw
  passes : f_trial d = 1

instance : CoeOut Run Chance.Draw := ⟨Run.d⟩

abbrev Run.F (ω : Run) := ZMod (f_p ω)

theorem of_one {c : Prop} [Decidable c] {x : ℕ} (e : x = if c then 1 else 0) (h : x = 1) : c := one_ne_zero.ite_eq_left_iff.1 (e.symm.trans h)

theorem Run.checks (ω : Run) : type_of% (of_one (f_trial_eq _) ω.passes) := of_one (f_trial_eq _) ω.passes

theorem Run.range (ω : Run) : type_of% (of_one (f_prime_eq ..) ω.checks.1) := of_one (f_prime_eq ..) ω.checks.1

theorem Run.big (ω : Run) : 2 ^ 44 ≤ f_p ω := a_budget.1.trans ω.range.1

theorem Run.prime (ω : Run) : (f_p ω).Prime := by
  have := ω.big
  --> this : 2 ^ 44 ≤ f_p ω.d
  refine Nat.prime_def_le_sqrt.2 ⟨by omega, fun m h2 hm dvd => ω.range.2.2.2.2.2 (m - 2) ?_ (by rw [Nat.sub_add_cancel h2, Nat.mod_eq_zero_of_dvd dvd])⟩
  --> m : ℕ;  h2 : 2 ≤ m;  hm : m ≤ (f_p ω.d).sqrt;  dvd : m ∣ f_p ω.d  ⊢ m - 2 < f_p ω.d / 4194304
  have := Nat.le_sqrt.1 hm
  --> this : m * m ≤ f_p ω.d
  have := @Nat.mul_le_mul_right 4194304 m m
  --> this : 4194304 ≤ m → 4194304 * m ≤ m * m
  omega

/-- A polynomial of size `s` has the value `a` at `ξ`, and the value `v ω` at the random point of each run that passes. -/
def Red (ξ : ℕ → ℝ) (s : ℕ → ℕ) (a : ℝ) (v : ∀ ω : Run, ω.F) : Prop :=
  ∃ (G : MvPolynomial ℕ ℤ) (H : MvPolynomial ℕ ℕ), aeval ξ G = den s * a ∧ (∀ ω : Run, aeval (fun j => (f_x ω j : ω.F)) G = den s * v ω) ∧
    G.totalDegree ≤ s 0 ∧ (∀ m, (G.coeff m).natAbs ≤ H.coeff m) ∧ eval 1 H ≤ 2 ^ s 1 * den s

variable {ξ : ℕ → ℝ} {s t : ℕ → ℕ} {x y : ℝ} {u v : ∀ ω : Run, ω.F}

theorem Red.vanish (a : Red ξ f_total x v) (h : ∀ ω, v ω = 0) : x = 0 := by
  obtain ⟨G, H, a1, a2, a3, a4, a5⟩ := a
  --> G : MvPolynomial ℕ ℤ;  H : MvPolynomial ℕ ℕ;  a1 : (aeval ξ) G = ↑(den f_total) * x
  --> a2 : ∀ (ω : Run), (aeval fun j => ↑(f_x ω.d j)) G = ↑(den f_total) * v ω
  --> a3 : G.totalDegree ≤ f_total 0;  a4 : ∀ (m : ℕ →₀ ℕ), (coeff m G).natAbs ≤ coeff m H
  --> a5 : (eval 1) H ≤ 2 ^ f_total 1 * den f_total
  suffices G = 0 by simpa [this, (den_pos _).ne'] using a1
  refine eq_zero_iff.2 fun m => by_contra fun ne => a_passes.not_ge ((law_passes (B := f_total 1 + (f_total 2 + 48 * f_total 3))
    a_budget.1 fu_back fu_prime ne ((a4 m).trans (.trans ?_ (a5.trans ?_))) ?_).trans ?_)
  --> m : ℕ →₀ ℕ;  ne : ¬coeff m G = 0  ⊢ coeff m H ≤ (eval 1) H
  · simp only [eval_eq, Pi.one_apply, one_pow, prod_const_one, mul_one]
    --> ⊢ coeff m H ≤ ∑ x ∈ H.support, coeff x H
    exact single_le_sum (f := (coeff · H)) (fun _ _ => Nat.zero_le _) (mem_support_iff.2 (by have := a4 m; /-> this : (coeff m G).natAbs ≤ coeff m H  ⊢ coeff m H ≠ 0 -/ omega))
  --> m : ℕ →₀ ℕ;  ne : ¬coeff m G = 0
  --> ⊢ 2 ^ f_total 1 * den f_total ≤ 2 ^ (f_total 1 + (f_total 2 + 48 * f_total 3))
  · rw [den, pow_add, pow_add, pow_mul]; gcongr; /-> ⊢ 144403552893600 ≤ 2 ^ 48 -/ norm_num
  --> m : ℕ →₀ ℕ;  ne : ¬coeff m G = 0
  --> ⊢ ∀ d ∈ {draw | f_trial draw = 1}, ∀ (a : ℕ), Chance.randint d 0 fu_N = a → (Nat.Prime (fu_prime a) ∧ fu_N ≤ fu_prime a ∧ fu_back (fu_prime a) ≤ a ∧ a < 44 + fu_back (fu_prime a)) ∧ (aeval fun j => ↑(Chance.randint d (j + 1) fu_N)) G = 0
  · rintro d hd _ rfl
    --> d : Chance.Draw;  hd : d ∈ {draw | f_trial draw = 1}
    --> ⊢ (Nat.Prime (fu_prime (Chance.randint d 0 fu_N)) ∧ fu_N ≤ fu_prime (Chance.randint d 0 fu_N) ∧ fu_back (fu_prime (Chance.randint d 0 fu_N)) ≤ Chance.randint d 0 fu_N ∧ Chance.randint d 0 fu_N < 44 + fu_back (fu_prime (Chance.randint d 0 fu_N))) ∧ …
    let ω : Run := ⟨d, hd⟩
    rw [← f_p_eq]
    --> ⊢ (Nat.Prime (f_p d) ∧ fu_N ≤ f_p d ∧ fu_back (f_p d) ≤ Chance.randint d 0 fu_N ∧ Chance.randint d 0 fu_N < 44 + fu_back (f_p d)) ∧ …
    exact ⟨⟨ω.prime, ω.range.1, ω.range.2.2.imp_right (·.1)⟩, by simpa only [h, mul_zero, f_x_eq] using a2 ω⟩
  --> m : ℕ →₀ ℕ;  ne : ¬coeff m G = 0
  --> ⊢ ↑(f_total 1 + (f_total 2 + 48 * f_total 3) + G.totalDegree) / ↑fu_N ≤ 1 / 10 ^ 9
  · have := a_budget
    --> this : 17592186044416 ≤ fu_N ∧ 1000000000 * (f_total 0 + f_total 1 + f_total 2 + 48 * f_total 3) ≤ fu_N
    rw [div_le_div_iff₀] <;> norm_cast <;> omega

theorem Red.mul (a : Red ξ s x u) (b : Red ξ t y v) : Red ξ (fun c => s c + t c) (x * y) fun ω => u ω * v ω := by
  obtain ⟨G, H, a1, a2, a3, a4, a5⟩ := a
  --> G : MvPolynomial ℕ ℤ;  H : MvPolynomial ℕ ℕ;  a1 : (aeval ξ) G = ↑(den s) * x
  --> a2 : ∀ (ω : Run), (aeval fun j => ↑(f_x ω.d j)) G = ↑(den s) * u ω;  a3 : G.totalDegree ≤ s 0
  --> a4 : ∀ (m : ℕ →₀ ℕ), (coeff m G).natAbs ≤ coeff m H;  a5 : (eval 1) H ≤ 2 ^ s 1 * den s
  obtain ⟨G', H', b1, b2, b3, b4, b5⟩ := b
  --> G' : MvPolynomial ℕ ℤ;  H' : MvPolynomial ℕ ℕ;  b1 : (aeval ξ) G' = ↑(den t) * y
  --> b2 : ∀ (ω : Run), (aeval fun j => ↑(f_x ω.d j)) G' = ↑(den t) * v ω;  b3 : G'.totalDegree ≤ t 0
  --> b4 : ∀ (m : ℕ →₀ ℕ), (coeff m G').natAbs ≤ coeff m H';  b5 : (eval 1) H' ≤ 2 ^ t 1 * den t
  refine ⟨G * G', H * H', ?_, fun ω => ?_, (totalDegree_mul ..).trans (add_le_add a3 b3), fun i => ?_, ?_⟩
  --> ⊢ (aeval ξ) (G * G') = ↑(den fun c => s c + t c) * (x * y)
  iterate 2 simp only [map_mul, a1, b1, a2, b2, den_add, Nat.cast_mul]; ring
  --> i : ℕ →₀ ℕ  ⊢ (coeff i (G * G')).natAbs ≤ coeff i (H * H')
  · rw [coeff_mul, coeff_mul]
    --> ⊢ (∑ x ∈ HasAntidiagonal.antidiagonal i, coeff x.1 G * coeff x.2 G').natAbs ≤ ∑ x ∈ HasAntidiagonal.antidiagonal i, coeff x.1 H * coeff x.2 H'
    exact (Int.natAbs_sum_le ..).trans (sum_le_sum fun j _ => Int.natAbs_mul .. ▸ Nat.mul_le_mul (a4 _) (b4 _))
  --> ⊢ (eval 1) (H * H') ≤ 2 ^ (fun c => s c + t c) 1 * den fun c => s c + t c
  · rw [map_mul, pow_add, den_add, mul_mul_mul_comm]; /-> ⊢ (eval 1) H * (eval 1) H' ≤ 2 ^ s 1 * den s * (2 ^ t 1 * den t) -/ exact Nat.mul_le_mul a5 b5

theorem bits_eq (e n : ℕ) : f_bits e n 0 = e ∧ f_bits e n 1 = n ∧ f_bits e n 2 = 0 ∧ f_bits e n 3 = 0 ∧ den (f_bits e n) = 1 := by simp [f_bits_eq, den]

theorem Red.sum (k : ℕ) {n : ℕ} {f : ℕ → ℝ} {v : ℕ → ∀ ω : Run, ω.F} (hn : n ≤ 2 ^ k) (a : ∀ i < n, Red ξ s (f i) (v i)) :
    Red ξ (fun c => s c + f_bits 0 k c) (∑ i ∈ range n, f i) fun ω => ∑ i ∈ range n, v i ω := by
  choose G H a1 a2 a3 a4 a5 using fun i : Fin n => a i i.2
  --> G : Fin n → MvPolynomial ℕ ℤ;  H : Fin n → MvPolynomial ℕ ℕ
  --> a1 : ∀ (i : Fin n), (aeval ξ) (G i) = ↑(den s) * f ↑i
  --> a2 : ∀ (i : Fin n) (ω : Run), (aeval fun j => ↑(f_x ω.d j)) (G i) = ↑(den s) * v (↑i) ω
  --> a3 : ∀ (i : Fin n), (G i).totalDegree ≤ s 0
  --> a4 : ∀ (i : Fin n) (m : ℕ →₀ ℕ), (coeff m (G i)).natAbs ≤ coeff m (H i)
  --> a5 : ∀ (i : Fin n), (eval 1) (H i) ≤ 2 ^ s 1 * den s
  simp only [Red, den_add, bits_eq, mul_one]
  --> ⊢ ∃ G H, (aeval ξ) G = ↑(den s) * ∑ i ∈ range n, f i ∧ (∀ (ω : Run), (aeval fun j => ↑(f_x ω.d j)) G = ↑(den s) * ∑ i ∈ range n, v i ω) ∧ G.totalDegree ≤ s 0 + 0 ∧ (∀ (m : ℕ →₀ ℕ), (coeff m G).natAbs ≤ coeff m H) ∧ (eval 1) H ≤ 2 ^ (s 1 + k) * den s
  refine ⟨∑ i, G i, ∑ i, H i, ?_, fun ω => ?_, totalDegree_finsetSum_le fun i _ => a3 i, fun i => ?_, ?_⟩
  --> ⊢ (aeval ξ) (∑ i, G i) = ↑(den s) * ∑ i ∈ range n, f i
  iterate 2 simp only [map_sum, a1, a2, sum_range, mul_sum]
  --> i : ℕ →₀ ℕ  ⊢ (coeff i (∑ i, G i)).natAbs ≤ coeff i (∑ i, H i)
  · rw [coeff_sum, coeff_sum]
    --> ⊢ (∑ x, coeff i (G x)).natAbs ≤ ∑ x, coeff i (H x)
    exact (Int.natAbs_sum_le ..).trans (sum_le_sum fun j _ => a4 ..)
  --> ⊢ (eval 1) (∑ i, H i) ≤ 2 ^ (s 1 + k) * den s
  · grw [map_sum, sum_le_card_nsmul _ _ _ fun i _ => a5 i, card_fin, smul_eq_mul, hn]
    --> ⊢ 2 ^ k * (2 ^ s 1 * den s) ≤ 2 ^ (s 1 + k) * den s
    exact le_of_eq (by ring)

theorem Red.const (z : ℤ) (hz : z.natAbs ≤ 2 ^ s 1 * den s) (hx : z = den s * x) (hv : ∀ ω, z = den s * v ω) : Red ξ s x v := by
  refine ⟨C z, C z.natAbs, by simpa, by simpa, (totalDegree_C z).trans_le (Nat.zero_le _), fun i => ?_, by simpa⟩
  --> i : ℕ →₀ ℕ  ⊢ (coeff i (C z)).natAbs ≤ coeff i (C z.natAbs)
  simp only [coeff_C]; /-> ⊢ (if 0 = i then z else 0).natAbs ≤ if 0 = i then z.natAbs else 0 -/ split <;> rfl

theorem Red.int {z : ℤ} (hz : z.natAbs ≤ 2 ^ s 1) : Red ξ s z fun _ => z :=
  .const (z * den s) (Int.natAbs_mul .. ▸ Nat.mul_le_mul_right _ hz) (by simp [mul_comm]) (by simp [mul_comm])

theorem Red.nat (k : ℕ) {z : ℕ} (hz : z ≤ 2 ^ k) : Red ξ (f_bits 0 k) z fun _ => z := by
  simpa using Red.int (ξ := ξ) (s := f_bits 0 k) (z := z) (by simpa [bits_eq])

theorem Red.zero : Red ξ s 0 fun _ => 0 := by simpa using Red.int (z := 0) (Nat.zero_le _)

theorem Red.sign (n : ℕ) : Red ξ s ((-1) ^ n) fun _ => (-1) ^ n := by simpa using Red.int (ξ := ξ) (s := s) (z := (-1) ^ n) (by simp [Nat.one_le_two_pow])

theorem Red.one : Red ξ s 1 fun _ => 1 := by simpa using Red.sign 0

theorem Red.var (j : ℕ) : Red ξ (f_bits 1 0) (ξ j) fun ω => f_x ω j := by
  refine ⟨X j, X j, ?_⟩
  --> ⊢ (aeval ξ) (X j) = ↑(den (f_bits 1 0)) * ξ j ∧ (∀ (ω : Run), (aeval fun j => ↑(f_x ω.d j)) (X j) = ↑(den (f_bits 1 0)) * (fun ω => ↑(f_x ω.d j)) ω) ∧ (X j).totalDegree ≤ f_bits 1 0 0 ∧ (∀ (m : ℕ →₀ ℕ), (coeff m (X j)).natAbs ≤ coeff m (X j)) ∧ (eval 1) (X j) ≤ 2 ^ f_bits 1 0 1 * den (f_bits 1 0)
  simp [bits_eq, coeff_X', apply_ite Int.natAbs]

theorem Red.ite {c : Prop} [Decidable c] (a : c → Red ξ s x v) : Red ξ s (if c then x else 0) fun ω => if c then v ω else 0 := by
  split_ifs with e
  --> e : c  ⊢ Red ξ s x fun ω => v ω
  exacts [a e, .zero]

theorem Red.mono (a : Red ξ s x v) (e : ∀ c < 4, s c ≤ t c) : Red ξ t x v := by
  simpa only [Red, den, mul_one, fun c h => Nat.add_sub_cancel' (e c h), Nat.reduceLT] using a.mul (.one (s := fun c => t c - s c))

theorem Red.congr (a : Red ξ s x u) (e : ∀ ω, v ω = u ω) : Red ξ s x v := _root_.funext e ▸ a

theorem Red.add (a : Red ξ s x u) (b : Red ξ s y v) : Red ξ (fun c => s c + f_bits 0 1 c) (x + y) fun ω => u ω + v ω := by
  simpa [sum_range_succ] using Red.sum 1 (n := 2) (f := fun i => if i = 0 then x else y) (v := fun i => if i = 0 then u else v) le_rfl fun | 0, _ => a | 1, _ => b

theorem Red.neg (a : Red ξ s x u) : Red ξ s (-1 * x) fun ω => -1 * u ω := by simpa using (Red.sign (s := 0) 1).mul a



omit [Funs] [Prog] in
theorem four {P : ℕ → Prop} (h0 : P 0) (h1 : P 1) (h2 : P 2) (h3 : P 3) : ∀ c < 4, P c
  | 0, _ => h0 | 1, _ => h1 | 2, _ => h2 | 3, _ => h3

/-- Proves an inequality between sizes from others. -/
macro "en_size" hs:term,* : tactic => `(tactic| (($[(intro c hc; have h := $hs c hc; revert h hc c)];*); apply four <;> simp only [bits_eq, f_total_eq] <;> omega))

theorem Red.unique (a : Red ξ s x u) (b : Red ξ t y v) (h : ∀ ω, u ω = v ω) (e : ∀ c < 4, max (s c) (t c) + f_bits 0 1 c ≤ f_total c) : x = y := by
  linear_combination (((a.mono fun _ _ => le_max_left ..).add (b.neg.mono fun _ _ => le_max_right ..)).mono e).vanish fun ω => by simp [h]

end Gap.En
end
end

section -- Gap.EnNum
/-! Arithmetic modulo `p`, and the numbers that arrays and blocks stand for (helper3). -/

noncomputable section
namespace Gap.En
open Funs Prog Finset

variable [Funs] [Prog] {p A i j k I J : ℕ} (ω : Run)

instance Run.fact : Fact (f_p ω).Prime := ⟨ω.prime⟩

theorem cast_shl (r : ℕ) : (f_shl p r : ZMod p) = 16777216 * r := by
  have a := congrArg (Nat.cast (R := ZMod p)) (Nat.div_add_mod r (1 + p / 16777216))
  --> a : ↑((1 + p / 16777216) * (r / (1 + p / 16777216)) + r % (1 + p / 16777216)) = ↑r
  have b := congrArg (Nat.cast (R := ZMod p)) (Nat.div_add_mod p 16777216)
  --> b : ↑(16777216 * (p / 16777216) + p % 16777216) = ↑p
  rw [f_shl_eq]
  --> ⊢ ↑(16777216 * (r % (1 + p / 16777216)) + r / (1 + p / 16777216) * (16777216 - p % 16777216)) = 16777216 * ↑r
  push_cast [ZMod.natCast_self, Nat.cast_sub (show p % 16777216 ≤ 16777216 by omega)] at a b ⊢
  --> a : (1 + ↑(p / 16777216)) * ↑(r / (1 + p / 16777216)) + ↑(r % (1 + p / 16777216)) = ↑r
  --> b : 16777216 * ↑(p / 16777216) + ↑(p % 16777216) = 0
  --> ⊢ 16777216 * ↑(r % (1 + p / 16777216)) + ↑(r / (1 + p / 16777216)) * (16777216 - ↑(p % 16777216)) = 16777216 * ↑r
  linear_combination 16777216 * a - (r / (1 + p / 16777216) : ℕ) * b

theorem cast_times (a b : ℕ) : (f_times p a b : ZMod p) = a * b := by
  conv_rhs => rw [← Nat.div_add_mod a 16777216, ← Nat.div_add_mod b 16777216]
  --> ⊢ ↑(f_times p a b) = ↑(16777216 * (a / 16777216) + a % 16777216) * ↑(16777216 * (b / 16777216) + b % 16777216)
  simp only [f_times_eq, Nat.cast_add, Nat.cast_mul, cast_shl]; /-> ⊢ 16777216 * (16777216 * (↑(a / 16777216) * ↑(b / 16777216)) + ↑(a / 16777216) * ↑(b % 16777216) + ↑(a % 16777216) * ↑(b / 16777216)) + ↑(a % 16777216) * ↑(b % 16777216) = (↑16777216 * ↑(a / 16777216) + ↑(a % 16777216)) * (↑16777216 * ↑(b / 16777216) + ↑(b % 16777216)) -/ ring

@[push_cast] theorem cast_fmul (a b : ℕ) : (f_mul p a b : ZMod p) = a * b := by rw [f_mul_eq]; /-> ⊢ ↑(if a = 0 then 0 else f_times p a b % p) = ↑a * ↑b -/ split <;> simp [cast_times, *]

@[push_cast] theorem cast_fpow (a n : ℕ) : (f_pow p a n : ZMod p) = a ^ n := by
  induction n using Nat.strongRecOn generalizing a with | ind n ih =>
  --> ih : ∀ m < n, ∀ (a : ℕ), ↑(f_pow p a m) = ↑a ^ m
  rw [f_pow_eq]
  --> ⊢ ↑(if n = 0 then 1 else f_mul p (f_pow p (f_mul p a a) (n / 2)) (a ^ (n % 2))) = ↑a ^ n
  split
  --> h✝ : n = 0  ⊢ ↑1 = ↑a ^ n
  · simp [*]
  --> h✝ : ¬n = 0  ⊢ ↑(f_mul p (f_pow p (f_mul p a a) (n / 2)) (a ^ (n % 2))) = ↑a ^ n
  · rw [cast_fmul, ih _ (by omega), cast_fmul, Nat.cast_pow, ← sq, ← pow_mul, ← pow_add, Nat.div_add_mod]

@[push_cast] theorem cast_mod (a : ℕ) : (a % f_p ω : ℕ) = (a : ω.F) := ZMod.natCast_mod ..

theorem cast_minus (h : k ≤ 1073741824) : (f_p ω - k : ℕ) = (-k : ω.F) := by
  rw [Nat.cast_sub (by have := ω.big; omega), ZMod.natCast_self, zero_sub]

@[push_cast high] theorem cast_minus_one : (f_p ω - 1 : ℕ) = (-1 : ω.F) := by rw [cast_minus ω (by omega), Nat.cast_one]

def int (A i : ℕ) : ℕ → ℕ := Nat.rec 0 fun t n => 16777216 * n + fu_digit A i t % 16777216

theorem int_succ (t : ℕ) : int A i (t + 1) = 16777216 * int A i t + fu_digit A i t % 16777216 := rfl

theorem cast_int (t : ℕ) : (f_int p A i t : ZMod p) = int A i t := by
  induction t with rw [f_int_eq]
  --> ⊢ ↑(if 0 = 0 then 0 else (f_shl p (f_int p A i (0 - 1)) + fu_digit A i (0 - 1) % 16777216) % p) = ↑(int A i 0)
  | zero => rfl
  --> ih : ↑(f_int p A i t) = ↑(int A i t)
  --> ⊢ ↑(if t + 1 = 0 then 0 else (f_shl p (f_int p A i (t + 1 - 1)) + fu_digit A i (t + 1 - 1) % 16777216) % p) = ↑(int A i (t + 1))
  | succ t ih => simp [cast_shl, ih, int_succ]

theorem Run.inv : (144403552893600 * fu_inv (f_p ω) : ω.F) = 1 := by
  simpa [cast_fmul] using congrArg (Nat.cast (R := ω.F)) ω.range.2.2.2.2.1

instance Run.neZero : NeZero (144403552893600 : ω.F) := ⟨left_ne_zero_of_mul_eq_one ω.inv⟩

variable (K : Type) [Field K]

def num (A i : ℕ) : K := (-1) ^ fu_neg A i * int A i (f_len A i) / (2 ^ f_twos A * 144403552893600 ^ f_lcms A : ℕ)

theorem num_zero (h : ¬(f_start A ≤ i ∧ i < f_stop A)) : num K A i = 0 := by simp [num, f_len_eq, h, int]

theorem den_ne [h : NeZero (144403552893600 : K)] : (2 ^ i * 144403552893600 ^ j : ℕ) ≠ (0 : K) := by
  push_cast
  --> ⊢ 2 ^ i * 144403552893600 ^ j ≠ 0
  exact mul_ne_zero (pow_ne_zero _ fun e => h.1 (by linear_combination 72201776446800 * e)) (pow_ne_zero _ h.1)

@[push_cast] theorem cast_num : (f_num (f_p ω) (fu_inv (f_p ω)) A i : ω.F) = num ω.F A i := by
  rw [f_num_eq, num]
  --> ⊢ ↑(if f_len A i = 0 then 0 else f_mul (f_p ω.d) (f_mul (f_p ω.d) (f_pow (f_p ω.d) (f_p ω.d - 1) (fu_neg A i)) (f_int (f_p ω.d) A i (f_len A i))) (f_mul (f_p ω.d) (f_pow (f_p ω.d) (f_mul (f_p ω.d) 72201776446800 (fu_inv (f_p ω.d))) (f_twos A)) (f_pow (f_p ω.d) (fu_inv (f_p ω.d)) (f_lcms A)))) = (-1) ^ fu_neg A i * ↑(int A i (f_len A i)) / ↑(2 ^ f_twos A * 144403552893600 ^ f_lcms A)
  split_ifs with e
  --> e : f_len A i = 0
  --> ⊢ ↑0 = (-1) ^ fu_neg A i * ↑(int A i (f_len A i)) / ↑(2 ^ f_twos A * 144403552893600 ^ f_lcms A)
  · simp [e, int]
  --> e : ¬f_len A i = 0  ⊢ ↑(f_mul (f_p ω.d) … …) = …
  push_cast [cast_int]
  --> ⊢ … * ((72201776446800 * ↑(fu_inv (f_p ω.d))) ^ f_twos A * ↑(fu_inv (f_p ω.d)) ^ f_lcms A) = (-1) ^ fu_neg A i * ↑(int A i (f_len A i)) / …
  rw [eq_inv_of_mul_eq_one_right (a := 2) (b := (72201776446800 * _ : ω.F)) (by linear_combination ω.inv), eq_inv_of_mul_eq_one_right ω.inv]
  --> ⊢ … * (2⁻¹ ^ f_twos A * 144403552893600⁻¹ ^ f_lcms A) = …
  simp only [div_eq_mul_inv, mul_inv, inv_pow]

@[push_cast] theorem cast_sc : (g_sc ω A : ω.F) = num ω.F A 0 := by rw [g_sc_eq, cast_num]

theorem of_is [NeZero (144403552893600 : K)] {a b e : ℕ} (h : f_is A a b e = 1) : e ≠ 0 ∧ num K A 0 * e = a - b := by
  obtain ⟨pos, neg, eq⟩ := of_one (f_is_eq ..) h
  --> pos : 0 < e;  neg : fu_neg A 0 = min 1 (b - a)
  --> eq : f_int 0 A 0 (f_len A 0) * e = (a - b + (b - a)) * (2 ^ f_twos A * 144403552893600 ^ f_lcms A)
  rw [Nat.cast_injective (cast_int _)] at eq
  --> eq : int A 0 (f_len A 0) * e = (a - b + (b - a)) * (2 ^ f_twos A * 144403552893600 ^ f_lcms A)
  refine ⟨pos.ne', ?_⟩
  --> ⊢ num K A 0 * ↑e = ↑a - ↑b
  rw [num, div_mul_eq_mul_div, mul_assoc, ← Nat.cast_mul, eq, Nat.cast_mul, ← mul_assoc, mul_div_cancel_right₀ _ (den_ne K), neg]
  --> ⊢ (-1) ^ min 1 (b - a) * ↑(a - b + (b - a)) = ↑a - ↑b
  obtain h | h := le_or_gt b a
  --> h : b ≤ a
  · simp [h]
  --> h : a < b
  · simp [h.le, show 1 ≤ b - a by omega]

theorem num_eq [NeZero (144403552893600 : K)] : num K 0 0 = 1 ∧ num K 1 0 = 0 ∧ num K 2 0 = -1 := by
  simpa using a_cf.imp (of_is K) (·.imp (of_is K) (of_is K ·.1))

instance lcm_neZero : NeZero (144403552893600 : ℝ) := ⟨by norm_num⟩

theorem Red.num {ξ : ℕ → ℝ} : Red ξ (f_size A) (num ℝ A i) fun ω => num ω.F A i := by
  have e : den (f_size A) = 2 ^ f_twos A * 144403552893600 ^ f_lcms A := by simp [den, f_size_eq]
  refine .const ((-1) ^ fu_neg A i * En.int A i (f_len A i)) ?_ ?_ fun ω => ?_
  --> ⊢ ((-1) ^ fu_neg A i * ↑(En.int A i (f_len A i))).natAbs ≤ 2 ^ f_size A 1 * den (f_size A)
  · have lt (t) : En.int A i t < (2 ^ 24) ^ t := by
      induction t with
      --> ⊢ En.int A i 0 < (2 ^ 24) ^ 0
      | zero => exact one_pos
      --> ih : En.int A i t < (2 ^ 24) ^ t  ⊢ En.int A i (t + 1) < (2 ^ 24) ^ (t + 1)
      | succ t ih => rw [int_succ, pow_succ]; /-> ⊢ 16777216 * En.int A i t + fu_digit A i t % 16777216 < (2 ^ 24) ^ t * 2 ^ 24 -/ omega
    trans 2 ^ f_size A 1 * (2 ^ f_twos A * (2 ^ 47) ^ f_lcms A)
    --> ⊢ ((-1) ^ fu_neg A i * ↑(En.int A i (f_len A i))).natAbs ≤ 2 ^ f_size A 1 * (2 ^ f_twos A * (2 ^ 47) ^ f_lcms A)
    · refine le_trans (by simp [Int.natAbs_mul]) ((lt (f_len A i)).le.trans ?_)
      --> ⊢ (2 ^ 24) ^ f_len A i ≤ 2 ^ f_size A 1 * (2 ^ f_twos A * (2 ^ 47) ^ f_lcms A)
      simp only [← pow_mul, ← pow_add, f_size_eq, f_len_eq, one_ne_zero, if_false, if_true]
      --> ⊢ 2 ^ (24 * if f_start A ≤ i ∧ i < f_stop A then fu_array A % 512 else 0) ≤ 2 ^ (24 * (fu_array A % 512) - (f_twos A + 47 * f_lcms A) + (f_twos A + 47 * f_lcms A))
      exact Nat.pow_le_pow_right two_pos (by split <;> omega)
    --> ⊢ 2 ^ f_size A 1 * (2 ^ f_twos A * (2 ^ 47) ^ f_lcms A) ≤ 2 ^ f_size A 1 * den (f_size A)
    · rw [e]; gcongr; /-> ⊢ 2 ^ 47 ≤ 144403552893600 -/ norm_num
  --> ⊢ ↑((-1) ^ fu_neg A i * ↑(En.int A i (f_len A i))) = ↑(den (f_size A)) * En.num ℝ A i
  all_goals rw [e, En.num, mul_div_cancel₀ _ (den_ne _)]; simp

abbrev In (D J : ℕ) : Prop := f_lo D ≤ J ∧ J < f_hi D

abbrev Has (k I J : ℕ) : Prop := I < (7 + f_dim k) / 8 ∧ In (fu_row k I) J

theorem flip_flip (r : ℕ) : f_flip (f_flip r) = r := by simp only [f_flip_eq]; /-> ⊢ r + 1 - 2 * (r % 2) + 1 - 2 * ((r + 1 - 2 * (r % 2)) % 2) = r -/ omega

theorem flip_even (r : ℕ) : f_flip r % 2 = 0 ↔ ¬r % 2 = 0 := by rw [f_flip_eq]; /-> ⊢ (r + 1 - 2 * (r % 2)) % 2 = 0 ↔ ¬r % 2 = 0 -/ omega

theorem flip_half (r : ℕ) : f_flip r / 2 = r / 2 := by rw [f_flip_eq]; /-> ⊢ (r + 1 - 2 * (r % 2)) / 2 = r / 2 -/ omega

theorem dim_lt (h : I < (7 + f_dim k) / 8) : k < 2 * fu_npieces := by have := f_dim_eq k; /-> this : f_dim k = if k < 2 * fu_npieces then fu_dim k else 0 -/ split at this <;> omega

theorem Has.tile (h : Has k I J) : type_of% ((a_tiles k (dim_lt h.1) I h.1 J h.2.2).resolve_left h.2.1.not_gt) :=
  (a_tiles k (dim_lt h.1) I h.1 J h.2.2).resolve_left h.2.1.not_gt

theorem Has.flip (h : Has k I J) : Has (f_flip k) J I := by
  obtain ⟨-, a, b, c, -⟩ := h.tile
  --> a : 8 * J < f_dim (f_flip k);  b : f_lo (fu_row (f_flip k) J) ≤ I;  c : I < f_hi (fu_row (f_flip k) J)
  exact ⟨by clear h; omega, b, c⟩

def dig (k i j : ℕ) : ℤ := letI a := fu_row k (i / 8) / 4194304
  if Has k (i / 8) (j / 8) then (if k % 2 ≠ 0 then f_digit a i j else f_digit (fu_line (a + j / 8)) j i : ℕ) - (1073741824 : ℕ) else 0

theorem dig_flip (k i j : ℕ) : dig (f_flip k) j i = dig k i j ∧ (i < f_dim k ∧ j < f_dim (f_flip k) ∨ dig k i j = 0) := by
  wlog e : k % 2 = 0 generalizing k i j
  --> this : ∀ (k i j : ℕ), k % 2 = 0 → dig (f_flip k) j i = dig k i j ∧ (i < f_dim k ∧ j < f_dim (f_flip k) ∨ dig k i j = 0)
  --> e : ¬k % 2 = 0
  · have := this (f_flip k) j i ((flip_even k).2 e)
    --> this : dig (f_flip (f_flip k)) i j = dig (f_flip k) j i ∧ (j < f_dim (f_flip k) ∧ i < f_dim (f_flip (f_flip k)) ∨ dig (f_flip k) j i = 0)
    rw [flip_flip] at this; /-> this : dig k i j = dig (f_flip k) j i ∧ (j < f_dim (f_flip k) ∧ i < f_dim k ∨ dig (f_flip k) j i = 0) -/ omega
  --> e : k % 2 = 0
  unfold dig
  by_cases h : Has k (i / 8) (j / 8)
  --> h : Has k (i / 8) (j / 8)  ⊢ (long)
  · obtain ⟨line, this⟩ := h.tile.2.2.2.2.neg_resolve_left e
    --> line : fu_line (fu_row k (i / 8) / 4194304 + j / 8) = fu_row (f_flip k) (j / 8) / 4194304
    --> this : f_tile (fu_row (f_flip k) (j / 8) / 4194304) (i / 8) (j / 8) (f_dim k) (f_dim (f_flip k)) = 1
    --> ⊢ (long)
    replace this := (of_one (f_tile_eq ..) this).imp_right (· _ (Nat.mod_lt i (by decide)) _ (Nat.mod_lt j (by decide)))
    --> this : i / 8 < f_dim k / 8 ∧ j / 8 < f_dim (f_flip k) / 8 ∨ 8 * (i / 8) + i % 8 < f_dim k ∧ 8 * (j / 8) + j % 8 < f_dim (f_flip k) ∨ f_digit … (8 * (j / 8) + j % 8) (8 * (i / 8) + i % 8) = 1073741824
    --> ⊢ (long)
    rw [if_pos h, if_pos h.flip, if_neg (not_not_intro e), if_pos ((flip_even k).1 · e), line]
    --> ⊢ ↑(f_digit (fu_row (f_flip k) (j / 8) / 4194304) j i) - ↑1073741824 = ↑(f_digit (fu_row (f_flip k) (j / 8) / 4194304) j i) - ↑1073741824 ∧ (i < f_dim k ∧ j < f_dim (f_flip k) ∨ ↑(f_digit (fu_row (f_flip k) (j / 8) / 4194304) j i) - ↑1073741824 = 0)
    rw [Nat.div_add_mod, Nat.div_add_mod] at this
    --> this : … ∨ i < f_dim k ∧ j < f_dim (f_flip k) ∨ f_digit … j i = 1073741824
    exact ⟨rfl, by clear * - this; /-> ⊢ i < f_dim k ∧ j < f_dim (f_flip k) ∨ ↑(f_digit (fu_row (f_flip k) (j / 8) / 4194304) j i) - ↑1073741824 = 0 -/ omega⟩
  --> h : ¬Has k (i / 8) (j / 8)  ⊢ (long)
  · rw [if_neg h, if_neg fun a => h (flip_flip k ▸ Has.flip a)]; /-> ⊢ 0 = 0 ∧ (i < f_dim k ∧ j < f_dim (f_flip k) ∨ 0 = 0) -/ exact ⟨rfl, .inr rfl⟩

def block (o i j : ℕ) : K := ∑ k ∈ range (fu_planes (o / 2)), num K (fu_unit (f_piece o k / 2)) 0 * dig (f_piece o k) i j

theorem block_flip (o : ℕ) : block K (f_flip o) j i = block K o i j := by
  simp only [block, flip_half, fun k => show f_piece (f_flip o) k = f_flip (f_piece o k) by simp only [f_piece_eq, flip_half]; simp only [f_flip_eq]; omega, dig_flip]

def input (r n w i j : ℕ) : K := if f_kind r = 1 then block K (fu_blk r n w) i j else if i = j then num K (fu_diags + f_diag (r / 2) n) i else 0

theorem Red.input {ξ : ℕ → ℝ} {r n w : ℕ} (hr : r < fu_nrefs) (hk : f_kind r = 1 ∨ f_kind r = 2) (hn : n < 16) (hw : w < 3 ^ f_legs r) :
    Red ξ (fu_cost r) (input ℝ r n w i j) fun ω => input ω.F r n w i j := by
  obtain ⟨a, b⟩ := a_inputs r hr n hn
  --> a : f_kind r ≠ 1 ∨ ∀ w < 3 ^ f_legs r, fu_planes (fu_blk r n w / 2) < 8 ∧ ∀ k < fu_planes (fu_blk r n w / 2), f_dim (f_flip (f_piece (fu_blk r n w) k)) ≤ f_m n ∧ ∀ c < 4, f_size (fu_unit (f_piece (fu_blk r n w) k / 2)) c + f_bits 0 35 c ≤ fu_cost r c
  --> b : f_kind r ≠ 2 ∨ (∀ c < 4, f_size (fu_diags + f_diag (r / 2) n) c ≤ fu_cost r c) ∧ f_stop (fu_diags + f_diag (r / 2) n) ≤ f_m n
  obtain hk | hk := hk <;> simp only [En.input, hk, Nat.reduceEqDiff, if_true, if_false]
  swap; /-> hk : f_kind r = 2  ⊢ Red ξ (fu_cost r) (if i = j then En.num ℝ (fu_diags + f_diag (r / 2) n) i else 0) fun ω => if i = j then En.num ω.F (fu_diags + f_diag (r / 2) n) i else 0 -/ exact .ite fun _ => .mono .num (b.neg_resolve_left hk).1
  --> hk : f_kind r = 1
  --> ⊢ Red ξ (fu_cost r) (block ℝ (fu_blk r n w) i j) fun ω => block ω.F (fu_blk r n w) i j
  replace a := a.neg_resolve_left hk w hw
  --> a : fu_planes (fu_blk r n w / 2) < 8 ∧ ∀ k < fu_planes (fu_blk r n w / 2), f_dim (f_flip (f_piece (fu_blk r n w) k)) ≤ f_m n ∧ ∀ c < 4, f_size (fu_unit (f_piece (fu_blk r n w) k / 2)) c + f_bits 0 35 c ≤ fu_cost r c
  refine (Red.sum (s := fun c => fu_cost r c - f_bits 0 3 c) 3 a.1.le fun k hk => (Red.num.mul (.int (s := f_bits 0 32) ?_)).mono ?_).mono ?_
  --> k : ℕ;  hk : k < fu_planes (fu_blk r n w / 2)
  --> ⊢ (dig (f_piece (fu_blk r n w) k) i j).natAbs ≤ 2 ^ f_bits 0 32 1
  · simp only [bits_eq, dig, f_digit_eq, ← apply_ite (· % 4294967296)]
    split
    --> h✝ : Has (f_piece (fu_blk r n w) k) (i / 8) (j / 8)
    --> ⊢ (↑((if f_piece (fu_blk r n w) k % 2 ≠ 0 then fu_mem (fu_row (f_piece (fu_blk r n w) k) (i / 8) / 4194304 + 128 * (j / 8) + 4 * (i % 8) + j % 8 / 2) / 4294967296 ^ (j % 8 % 2) else fu_mem (fu_line (fu_row (f_piece (fu_blk r n w) k) (i / 8) / 4194304 + j / 8) + 128 * (i / 8) + 4 * (j % 8) + i % 8 / 2) / 4294967296 ^ (i % 8 % 2)) % 4294967296) - ↑1073741824).natAbs ≤ 2 ^ 32
    exacts [Int.natAbs_coe_sub_coe_le_of_le (Nat.mod_lt _ (by decide)).le (by decide), Nat.zero_le _]
  --> k : ℕ;  hk : k < fu_planes (fu_blk r n w / 2)
  --> ⊢ ∀ c < 4, f_size (fu_unit (f_piece (fu_blk r n w) k / 2)) c + f_bits 0 32 c ≤ fu_cost r c - f_bits 0 3 c
  · en_size (a.2 k hk).2
  --> ⊢ ∀ c < 4, fu_cost r c - f_bits 0 3 c + f_bits 0 3 c ≤ fu_cost r c
  · en_size (a_costs r hr · · |>.2.1)

end Gap.En
end
end

section -- Gap.EnRun
/-! Each slot holds the sum of its terms.  Only this file knows the memory layout (helper3). -/

noncomputable section
namespace Gap.En
open Funs Prog Finset

section
variable {M : Type} [AddCommMonoid M] (f : ℕ → M)

theorem sum_rows (B m n : ℕ) : ∑ c ∈ range n, ∑ d ∈ range B, f (B * (m + c) + d) = ∑ j ∈ Ico (B * m) (B * m + B * n), f j := by
  rw [sum_Ico_eq_sum_range, Nat.add_sub_cancel_left]
  --> ⊢ ∑ c ∈ range n, ∑ d ∈ range B, f (B * (m + c) + d) = ∑ k ∈ range (B * n), f (B * m + k)
  induction n with
  --> ⊢ ∑ c ∈ range 0, ∑ d ∈ range B, f (B * (m + c) + d) = ∑ k ∈ range (B * 0), f (B * m + k)
  | zero => rfl
  --> ih : ∑ c ∈ range n, ∑ d ∈ range B, f (B * (m + c) + d) = ∑ k ∈ range (B * n), f (B * m + k)
  --> ⊢ ∑ c ∈ range (n + 1), ∑ d ∈ range B, f (B * (m + c) + d) = ∑ k ∈ range (B * (n + 1)), f (B * m + k)
  | succ n ih => rw [sum_range_succ, ih]; /-> ⊢ ∑ k ∈ range (B * n), f (B * m + k) + ∑ d ∈ range B, f (B * (m + n) + d) = … -/ simp only [mul_add, mul_one, sum_range_add, add_assoc]

theorem sum_chunks (B n m : ℕ) : ∑ c ∈ range m, ∑ d ∈ range (min B (n - B * c)), f (B * c + d) = ∑ j ∈ range (min n (B * m)), f j := by
  induction m with
  | zero => simp
  | succ m ih =>
    rw [sum_range_succ, ih, Nat.mul_succ, show min n (B * m + B) = min n (B * m) + min B (n - B * m) by omega, sum_range_add]
    exact congrArg _ (sum_congr rfl fun d hd => congrArg f (by have := mem_range.1 hd; omega))

theorem sum_lt {f g : ℕ → M} {n : ℕ} (h : ∀ i < n, f i = g i) : ∑ i ∈ range n, f i = ∑ i ∈ range n, g i :=
  sum_congr rfl fun i hi => h i (mem_range.1 hi)

end

variable [Funs] [Prog] (ω : Run) (h b : ℕ) {q s a c n i j k D E : ℕ}

local notation "high" => 1 + f_p ω / 16777216

theorem join_split (r : ℕ) : f_join high (f_split high (r % f_p ω)) = r % f_p ω := by
  have hr := Nat.mod_lt r ω.prime.pos
  --> hr : r % f_p ω.d < f_p ω.d
  have := ω.range.2.1
  --> this : f_p ω.d < 281474976710656
  generalize r % _ = r at *
  --> hr : r < f_p ω.d  ⊢ f_join (1 + f_p ω.d / 16777216) (f_split (1 + f_p ω.d / 16777216) r) = r
  have lt : r % high < 4294967296 := (Nat.mod_lt _ (by omega)).trans (by omega)
  have top : r / high < 16777216 := Nat.div_lt_of_lt_mul (by omega)
  conv_rhs => rw [← Nat.mod_add_div r high]
  --> ⊢ … = r % (1 + f_p ω.d / 16777216) + (1 + f_p ω.d / 16777216) * (r / (1 + f_p ω.d / 16777216))
  rw [f_join_eq, f_split_eq]
  --> ⊢ (r % (1 + f_p ω.d / 16777216) + 1099511627776 * (r / (1 + f_p ω.d / 16777216))) % 4294967296 + (1 + f_p ω.d / 16777216) * ((r % (1 + f_p ω.d / 16777216) + 1099511627776 * (r / (1 + f_p ω.d / 16777216))) / 1099511627776 % 16777216) = …
  generalize r % high = x, r / high = y at *
  --> x y : ℕ;  lt : x < 4294967296;  top : y < 16777216
  --> ⊢ (x + 1099511627776 * y) % 4294967296 + (1 + f_p ω.d / 16777216) * ((x + 1099511627776 * y) / 1099511627776 % 16777216) = x + (1 + f_p ω.d / 16777216) * y
  clear * - lt top
  exact congrArg₂ (· + _ * ·) (by omega) (by omega)

theorem join_mul : f_join high (f_split high (f_mul (f_p ω) a c)) = f_mul (f_p ω) a c := by
  rw [f_mul_eq]; split
  --> h✝ : a = 0  ⊢ f_join (1 + f_p ω.d / 16777216) (f_split (1 + f_p ω.d / 16777216) 0) = 0
  exacts [Nat.zero_mod (f_p ω) ▸ join_split ω 0, join_split ..]

theorem old_eq (lt : a < q) : g_old ω h b q a = g_val ω h b a := by rw [g_old_eq, if_pos lt]

theorem cast_fold (t s : ℕ) : (t + high * (s % 16777216) + (16777216 - f_p ω % 16777216) * (s / 16777216) : ℕ) = (t + (high : ℕ) * s : ω.F) := by
  have a := congrArg (Nat.cast (R := ω.F)) (Nat.div_add_mod s 16777216)
  --> a : ↑(16777216 * (s / 16777216) + s % 16777216) = ↑s
  have b := congrArg (Nat.cast (R := ω.F)) (show 16777216 - f_p ω % 16777216 + f_p ω = 16777216 * high by omega)
  --> b : ↑(16777216 - f_p ω.d % 16777216 + f_p ω.d) = ↑(16777216 * (1 + f_p ω.d / 16777216))
  push_cast [ZMod.natCast_self] at a b ⊢
  --> a : 16777216 * ↑(s / 16777216) + ↑(s % 16777216) = ↑s
  --> b : ↑(16777216 - f_p ω.d % 16777216) + 0 = 16777216 * (1 + ↑(f_p ω.d / 16777216))
  --> ⊢ ↑t + (1 + ↑(f_p ω.d / 16777216)) * ↑(s % 16777216) + ↑(16777216 - f_p ω.d % 16777216) * ↑(s / 16777216) = ↑t + (1 + ↑(f_p ω.d / 16777216)) * ↑s
  linear_combination (1 + (f_p ω / 16777216 : ℕ)) * a + (s / 16777216 : ℕ) * b

def tile (c : ℕ) (w : ℕ → ℕ) : ω.F := ∑ j ∈ range 8, ((w j % 4294967296 : ℕ) - 1073741824 : ω.F) * f_join high (g_val ω h b (9 * c + j))

theorem cast_chunk (lt : 9 * c + 8 < q) : g_chunk0 ω h b q (a + 28) (9 * c + 8) = tile ω h b c (fun j => fu_mem (a + 4 * j)) ∧
    g_chunk1 ω h b q (a + 28) (9 * c + 8) = tile ω h b c (fun j => fu_mem (a + 4 * j) / 4294967296) ∧
    g_chunk2 ω h b q (a + 3) (9 * c + 8) = tile ω h b c fun j => fu_mem (a + j / 2) / 4294967296 ^ (j % 2) := by
  have this (w) : tile ω h b c w = (List.range 8).foldr (fun j t => t + w j % 4294967296 * (g_old ω h b q (9 * c + j) % 4294967296)) (g_old ω h b q (9 * c + 8)) +
      (high : ℕ) * (List.range 8).foldr (fun j t => t + w j % 4294967296 * (g_old ω h b q (9 * c + j) / 1099511627776 % 16777216)) 0 := by
    have fold (f : ℕ → ℕ) (n t) : (List.range n).foldr (fun j t => t + f j) t = t + ∑ j ∈ range n, f j := by
      induction n generalizing t with
      --> ⊢ List.foldr (fun j t => t + f j) t (List.range 0) = t + ∑ j ∈ range 0, f j
      | zero => rfl
      --> ih : ∀ (t : ℕ), List.foldr (fun j t => t + f j) t (List.range n) = t + ∑ j ∈ range n, f j
      --> ⊢ List.foldr (fun j t => t + f j) t (List.range (n + 1)) = t + ∑ j ∈ range (n + 1), f j
      | succ n ih => rw [List.range_succ, List.foldr_concat, ih, sum_range_succ_comm, add_assoc]
    rw [fold, fold, old_eq ω h b lt, g_val_eq, if_pos (by omega), Nat.add_sub_cancel, zero_add]
    --> ⊢ tile ω h b c w = ↑(f_mul (f_p ω.d) (f_p ω.d - 1073741824) (∑ j ∈ range 8, f_join (1 + f_p ω.d / 16777216) (g_old ω.d h b (9 * c + 8) (9 * c + j))) + ∑ j ∈ range 8, …) + ↑(1 + f_p ω.d / 16777216) * ↑(∑ j ∈ range 8, …)
    push_cast [cast_minus ω le_rfl, mul_sum, ← sum_add_distrib]
    --> ⊢ tile ω h b c w = ∑ x ∈ range 8, (-1073741824 * ↑(f_join (1 + f_p ω.d / 16777216) (g_old ω.d h b (9 * c + 8) (9 * c + x))) + ↑(w x % 4294967296) * ↑(g_old ω.d h b q (9 * c + x) % 4294967296) + (1 + ↑(f_p ω.d / 16777216)) * (↑(w x % 4294967296) * ↑(g_old ω.d h b q (9 * c + x) / 1099511627776 % 16777216)))
    exact sum_lt fun j hj => by rw [old_eq ω h b (by omega), old_eq ω h b (by omega), f_join_eq]; push_cast; /-> j : ℕ;  hj : j < 8  ⊢ (long) -/ ring
  have small : high < 4294967296 ∧ 16777216 - f_p ω % 16777216 < 16777216 := by
    clear * -; have := ω.range.2.1; have := ω.prime.eq_two_or_odd; /-> this✝ : f_p ω.d < 281474976710656;  this : f_p ω.d = 2 ∨ f_p ω.d % 2 = 1 -/ omega
  have product (w x : ℕ) := Nat.mod_eq_of_lt (b := 72057594037927936) (Nat.mul_lt_mul'' (@Nat.mod_lt w 4294967296 (by decide)) (@Nat.mod_lt x 16777216 (by decide)))
  --> product : ∀ (w x : ℕ), w % 4294967296 * (x % 16777216) % 72057594037927936 = w % 4294967296 * (x % 16777216)
  rw [g_chunk0_eq, g_chunk1_eq, g_chunk2_eq, Nat.mod_eq_of_lt small.1, Nat.mod_eq_of_lt small.2, cast_fold, cast_fold, cast_fold]
  simp only [product, ← add_assoc]
  simp only [this, show List.range 8 = [0, 1, 2, 3, 4, 5, 6, 7] from rfl, List.foldr, Nat.reduceSubDiff, Nat.add_sub_cancel, Nat.reduceMul, Nat.reduceDiv, Nat.reduceMod, Nat.reducePow,
    add_zero, zero_add, Nat.div_one, and_self]

def Below (q E : ℕ) : Prop := q < 4294967296 ∧ ∀ t, f_lo E + t < f_hi E → 9 * f_at E t + 8 < q

theorem hi_lt (D : ℕ) : f_hi D < 2048 := f_hi_eq D ▸ Nat.mod_lt _ (by decide)

theorem at_add (D i j : ℕ) : f_at D i + f_gap D * j = f_at D (i + j) := by simp only [f_at_eq, mul_add, add_assoc]

theorem at_mono (D : ℕ) (h : i ≤ j) : f_at D i ≤ f_at D j := by simp only [f_at_eq]; /-> ⊢ D / 17179869184 + f_gap D * i ≤ D / 17179869184 + f_gap D * j -/ gcongr

theorem read_zero (e : ¬In D (i / 8)) : (g_read ω h b D i : ω.F) = 0 := by rw [g_read_eq, if_neg e, Nat.cast_zero]

theorem cast_row {J : ℕ} (hn : n ≤ 48) (lt : Below q E) (has : ∀ t < n, Has k (i / 8) (J + t) ∧ In E (J + t)) :
    g_row ω h b q k (fu_row k (i / 8) / 4194304) E i J n = ∑ t ∈ range n, ∑ j ∈ range 8, (dig k i (8 * (J + t) + j) * g_read ω h b E (8 * (J + t) + j) : ω.F) := by
  rw [g_row_eq, g_row0_eq, g_row1_eq, g_row2_eq, ← sum_ite_irrel, ← sum_ite_irrel, Nat.cast_sum]
  refine sum_lt fun t ht => ?_
  --> t : ℕ;  ht : t < n  ⊢ (long)
  have lo : f_lo E ≤ J := (has 0 ht.pos).2.1
  obtain ⟨has, e⟩ := has t ht
  --> has : Has k (i / 8) (J + t);  e : In E (J + t)  ⊢ (long)
  obtain ⟨ha, -, -, hi, line⟩ := has.tile
  --> ha : fu_row k (i / 8) / 4194304 < 2147483648;  hi : i / 8 < f_hi (fu_row (f_flip k) (J + t))
  --> line : k % 2 ≠ 0 ∨ fu_line (fu_row k (i / 8) / 4194304 + (J + t)) = fu_row (f_flip k) (J + t) / 4194304 ∧ f_tile (fu_row (f_flip k) (J + t) / 4194304) (i / 8) (J + t) (f_dim k) (f_dim (f_flip k)) = 1
  --> ⊢ (long)
  replace line := line.imp_right (·.1.trans_lt has.flip.tile.1)
  --> line : k % 2 ≠ 0 ∨ fu_line (fu_row k (i / 8) / 4194304 + (J + t)) < 2147483648  ⊢ (long)
  replace hi := hi.trans (hi_lt _)
  --> hi : i / 8 < 2048  ⊢ (long)
  have hJ := e.2.trans (hi_lt _)
  --> hJ : J + t < 2048  ⊢ (long)
  have hq := lt.2 (J + t - f_lo E) (by clear * - e; /-> ⊢ f_lo E + (J + t - f_lo E) < f_hi E -/ omega)
  --> hq : 9 * f_at E (J + t - f_lo E) + 8 < q  ⊢ (long)
  have v : max ((9 * f_at E (J - f_lo E) + 8) % 4294967296) 8 + 9 * f_gap E % 65536 * t % 4294967296 = 9 * f_at E (J + t - f_lo E) + 8 := by
    have : f_gap E < 4096 := f_gap_eq E ▸ Nat.mod_lt _ (by decide)
    replace hq := hq.trans lt.1
    --> hq : 9 * f_at E (J + t - f_lo E) + 8 < 4294967296
    rw [Nat.sub_add_comm lo, ← at_add] at hq ⊢
    --> hq : 9 * (f_at E (J - f_lo E) + f_gap E * t) + 8 < 4294967296
    --> ⊢ … = 9 * (f_at E (J - f_lo E) + f_gap E * t) + 8
    clear * - hq this
    rw [Nat.mod_eq_of_lt (b := 65536) (by omega), mul_assoc, Nat.mod_eq_of_lt, Nat.mod_eq_of_lt] <;> omega
  have this (j) (hj : j ∈ range 8) : (8 * (J + t) + j) / 8 = J + t ∧ (8 * (J + t) + j) % 8 = j := by clear * - hj; rw [mem_range] at hj; /-> hj : j < 8 -/ omega
  simp +contextual only [dig, g_read_eq, f_digit_eq, this, if_pos has, if_pos e, g_body0_eq, g_body1_eq, g_body2_eq, Nat.mod_eq_of_lt (ht.trans_le (hn.trans (by decide)) : t < 256), v]
  generalize fu_row k _ / _ = a, f_at E (J + t - _) = c at *
  --> a c : ℕ;  ha : a < 2147483648;  line : k % 2 ≠ 0 ∨ fu_line (a + (J + t)) < 2147483648
  --> hq : 9 * c + 8 < q
  --> v : max ((9 * f_at E (J - f_lo E) + 8) % 4294967296) 8 + 9 * f_gap E % 65536 * t % 4294967296 = 9 * c + 8
  --> ⊢ (long)
  replace ht := ht.trans_le hn
  --> ht : t < 48  ⊢ (long)
  have hj := Nat.mod_lt i (show 0 < 8 by decide)
  --> hj : i % 8 < 8  ⊢ (long)
  clear * - ha hi hj line hJ hq ht
  generalize i / 8 = I, i % 8 = i at *
  --> I : ℕ;  hi : I < 2048;  hj : i < 8  ⊢ (long)
  by_cases odd : k % 2 ≠ 0
  --> odd : k % 2 ≠ 0  ⊢ (long)
  · simp (disch := omega) only [if_pos odd, Nat.mod_eq_of_lt (a := _ + 3), max_eq_left (Nat.le_add_left ..), Nat.mod_eq_of_lt (a := 128 * t), add_right_comm _ 3]
    --> ⊢ ↑(if 9 * c + 8 < q ∧ 8 ≤ 9 * c + 8 ∧ 3 ≤ a + 128 * J + 4 * i + 128 * t + 3 then g_chunk2 ω.d h b q (a + 128 * J + 4 * i + 128 * t + 3) (9 * c + 8) else 0) = ∑ x ∈ range 8, ↑(↑(fu_mem (a + 128 * (J + t) + 4 * i + x / 2) / 4294967296 ^ (x % 2) % 4294967296) - ↑1073741824) * ↑(f_join (1 + f_p ω.d / 16777216) (g_val ω.d h b (9 * c + x)))
    simp only [hq, Nat.le_add_left, and_self, if_true, cast_chunk ω h b hq, tile]
    --> ⊢ ∑ x ∈ range 8, (↑(fu_mem (a + 128 * J + 4 * i + 128 * t + x / 2) / 4294967296 ^ (x % 2) % 4294967296) - 1073741824) * … = ∑ x ∈ range 8, ↑(↑(fu_mem (a + 128 * (J + t) + 4 * i + x / 2) / 4294967296 ^ (x % 2) % 4294967296) - ↑1073741824) * ↑(f_join (1 + f_p ω.d / 16777216) (g_val ω.d h b (9 * c + x)))
    simp only [Int.cast_sub, Int.cast_natCast, mul_add, ← add_assoc, add_right_comm _ (4 * i) (128 * t)]; /-> ⊢ ∑ x ∈ range 8, (↑(fu_mem (a + 128 * J + 128 * t + 4 * i + x / 2) / 4294967296 ^ (x % 2) % 4294967296) - 1073741824) * … = ∑ x ∈ range 8, (↑(fu_mem (a + 128 * J + 128 * t + 4 * i + x / 2) / 4294967296 ^ (x % 2) % 4294967296) - ↑1073741824) * … -/ rfl
  --> odd : ¬k % 2 ≠ 0  ⊢ (long)
  rw [if_neg odd, show max ((_ + 28) % _) _ + _ = fu_line (a + (J + t)) + 128 * I + i / 2 + 28 by rw [Nat.mod_eq_of_lt (a := a + J) (by omega), add_assoc a]; /-> ⊢ … + fu_line (a + (J + t)) % 4294967296 = … -/ omega]
  obtain e | e := Nat.mod_two_eq_zero_or_one i <;>
    simp only [e, if_neg odd, hq, Nat.le_add_left, and_self, if_true, one_ne_zero, if_false, cast_chunk ω h b hq] <;>
    simp only [tile, Int.cast_sub, Int.cast_natCast, add_right_comm _ (i / 2), pow_zero, pow_one, Nat.div_one] <;> rfl

theorem cast_plane (lt : Below q E) : g_plane ω h b q a k E i = g_item ω h b a * ∑ j ∈ range (8 * f_hi E), (dig k i j * g_read ω h b E j : ω.F) := by
  rw [g_plane_eq]
  --> ⊢ ↑(if f_meet (fu_row k (i / 8)) E = 0 ∨ (7 + f_dim k) / 8 ≤ i / 8 then 0 else f_times (f_p ω.d) (g_item ω.d h b a) (∑ c ∈ range ((47 + f_meet (fu_row k (i / 8)) E) / 48), g_row ω.d h b q k (fu_row k (i / 8) / 4194304) E i (max (f_lo (fu_row k (i / 8))) (f_lo E) + 48 * c) (min 48 (f_meet (fu_row k (i / 8)) E - 48 * c)) % f_p ω.d)) = …
  obtain hi | hi := le_or_gt ((7 + f_dim k) / 8) (i / 8)
  --> hi : (7 + f_dim k) / 8 ≤ i / 8
  · simp [dig, Has, hi, hi.not_gt]
  --> hi : i / 8 < (7 + f_dim k) / 8
  have e (t) : t ∈ Ico (max (f_lo (fu_row k (i / 8))) (f_lo E)) (min (f_hi (fu_row k (i / 8))) (f_hi E)) ↔ Has k (i / 8) t ∧ In E t := by
    simp only [mem_Ico, Has, hi, true_and, max_le_iff, lt_min_iff, and_and_and_comm]
  simp only [hi.not_ge, or_false]
  --> ⊢ ↑(if f_meet (fu_row k (i / 8)) E = 0 then 0 else …) = …
  clear hi
  have hn := f_meet_eq (fu_row k (i / 8)) E
  --> hn : f_meet (fu_row k (i / 8)) E = min (f_hi (fu_row k (i / 8))) (f_hi E) - max (f_lo (fu_row k (i / 8))) (f_lo E)
  generalize max (f_lo _) _ = J, min (f_hi _) _ = K, f_meet _ E = n at *
  --> J K n : ℕ;  e : ∀ (t : ℕ), t ∈ Ico J K ↔ Has k (i / 8) t ∧ In E t;  hn : n = K - J
  --> ⊢ ↑(if n = 0 then 0 else f_times (f_p ω.d) (g_item ω.d h b a) (∑ c ∈ range ((47 + n) / 48), g_row ω.d h b q k (fu_row k (i / 8) / 4194304) E i (J + 48 * c) (min 48 (n - 48 * c)) % f_p ω.d)) = …
  simp only [mem_Ico] at e
  --> e : ∀ (t : ℕ), J ≤ t ∧ t < K ↔ Has k (i / 8) t ∧ In E t
  rw [sum_congr_of_eq_on_inter (s₁ := range (8 * _)) (s₂ := Ico (8 * J) (8 * J + 8 * n)) (fun j _ hj => ?_) (fun j _ hj => ?_) fun _ _ _ => rfl, ← sum_rows]
  --> ⊢ … = ↑(g_item ω.d h b a) * ∑ c ∈ range n, ∑ d ∈ range 8, ↑(dig k i (8 * (J + c) + d)) * ↑(g_read ω.d h b E (8 * (J + c) + d))
  · split_ifs with z
    --> z : n = 0
    --> ⊢ ↑0 = ↑(g_item ω.d h b a) * ∑ c ∈ range n, ∑ d ∈ range 8, ↑(dig k i (8 * (J + c) + d)) * ↑(g_read ω.d h b E (8 * (J + c) + d))
    · simp [z]
    --> z : ¬n = 0  ⊢ ↑(f_times (f_p ω.d) (g_item ω.d h b a) …) = …
    rw [cast_times, Nat.cast_sum, sum_lt fun c _ => (cast_mod ..).trans (cast_row ω h b (min_le_left ..) lt fun t ht => (e _).1 (by omega))]
    --> ⊢ ↑(g_item ω.d h b a) * ∑ i_1 ∈ range ((47 + n) / 48), ∑ t ∈ range (min 48 (n - 48 * i_1)), ∑ j ∈ range 8, ↑(dig k i (8 * (J + 48 * i_1 + t) + j)) * ↑(g_read ω.d h b E (8 * (J + 48 * i_1 + t) + j)) = …
    conv_rhs => rw [← min_eq_left (show n ≤ 48 * ((47 + n) / 48) by omega), ← sum_chunks]
    --> ⊢ … = ↑(g_item ω.d h b a) * ∑ c ∈ range ((47 + n) / 48), ∑ d ∈ range (min 48 (n - 48 * c)), ∑ d_1 ∈ range 8, ↑(dig k i (8 * (J + (48 * c + d)) + d_1)) * ↑(g_read ω.d h b E (8 * (J + (48 * c + d)) + d_1))
    simp only [add_assoc]
  --> j : ℕ;  x✝ : j ∈ range (8 * f_hi E);  hj : j ∉ Ico (8 * J) (8 * J + 8 * n)
  --> ⊢ ↑(dig k i j) * ↑(g_read ω.d h b E j) = 0
  · obtain a | a := not_and_or.1 ((e (j / 8)).not.1 (by rw [mem_Ico] at hj; /-> hj : ¬(8 * J ≤ j ∧ j < 8 * J + 8 * n)  ⊢ ¬(J ≤ j / 8 ∧ j / 8 < K) -/ omega))
    --> a : ¬Has k (i / 8) (j / 8)
    · rw [dig, if_neg a, Int.cast_zero, zero_mul]
    --> a : ¬In E (j / 8)
    · rw [read_zero ω h b a, mul_zero]
  --> j : ℕ;  x✝ : j ∈ Ico (8 * J) (8 * J + 8 * n);  hj : j ∉ range (8 * f_hi E)
  --> ⊢ ↑(dig k i j) * ↑(g_read ω.d h b E j) = 0
  · rw [read_zero ω h b (by rw [mem_range] at hj; omega), mul_zero]

/-- The oriented block `o - 1`, if any, times the vector in window `E`. -/
def source (o E i : ℕ) : ω.F := if o = 0 then g_read ω h b E i else ∑ j ∈ range (8 * f_hi E), block ω.F (o - 1) i j * g_read ω h b E j

theorem item_eq (x : ℕ) (hj : j < 8) : letI t := fu_first h 0 + x; letI o := f_leaf t / 1048576
    g_item ω h b (8 * x + j) = if j = 7 then fu_win b (f_leaf t % 1048576) else if o = 0 then f_split high (f_mul (f_p ω) (high ^ (j % 2)) (g_coef ω t))
      else if j < fu_planes ((o - 1) / 2) then f_mul (f_p ω) (g_coef ω t) (g_sc ω (fu_unit (f_piece (o - 1) j / 2))) else 0 := by
  rw [g_item_eq, show (8 * x + j) / 8 = x by omega, show (8 * x + j) % 8 = j by omega]

abbrev Early (q t : ℕ) : Prop := Below q (fu_win b (f_leaf t % 1048576))

def plain (t i : ℕ) : ω.F := g_coef ω t * source ω h b (f_leaf t / 1048576) (fu_win b (f_leaf t % 1048576)) i

theorem cast_dense {x t o : ℕ} (ht : fu_first h 0 + x = t) (e : f_leaf t / 1048576 = o) (lt : Early b q t) (ho : o ≠ 0) (few : fu_planes ((o - 1) / 2) < 8) :
    g_dense ω h b q (8 * x) (o - 1) i = plain ω h b t i := by
  simp only [plain, e, source, if_neg ho, block, sum_mul, mul_sum, g_dense_eq, Nat.cast_sum, Nat.mod_eq_of_lt few]
  --> ⊢ ∑ x_1 ∈ range (fu_planes ((o - 1) / 2)), ↑(g_plane ω.d h b q (8 * x + x_1) (f_piece (o - 1) 0 + 2 * x_1) (g_item ω.d h b (8 * x + 7)) i) = ∑ x ∈ range (8 * f_hi (fu_win b (f_leaf t % 1048576))), ∑ i_1 ∈ range (fu_planes ((o - 1) / 2)), ↑(g_coef ω.d t) * (num ω.F (fu_unit (f_piece (o - 1) i_1 / 2)) 0 * ↑(dig (f_piece (o - 1) i_1) i x) * ↑(g_read ω.d h b (fu_win b (f_leaf t % 1048576)) x))
  refine .trans (sum_lt fun k hk => ?_) sum_comm
  --> k : ℕ;  hk : k < fu_planes ((o - 1) / 2)
  --> ⊢ ↑(g_plane ω.d h b q (8 * x + k) (f_piece (o - 1) 0 + 2 * k) (g_item ω.d h b (8 * x + 7)) i) = ∑ y ∈ …, ↑(g_coef ω.d t) * (num ω.F (fu_unit (f_piece (o - 1) k / 2)) 0 * ↑(dig (f_piece (o - 1) k) i y) * ↑(g_read ω.d h b (fu_win b (f_leaf t % 1048576)) y))
  rw [item_eq ω h b x (by decide), if_pos rfl, ht, cast_plane ω h b lt, item_eq ω h b x (hk.trans few), ht, e, if_neg (by clear e; omega), if_neg ho, if_pos hk,
    show f_piece _ 0 + 2 * k = f_piece (o - 1) k by simp only [f_piece_eq]; /-> ⊢ 2 * (fu_piece ((o - 1) / 2) + 0) + (o - 1) % 2 + 2 * k = 2 * (fu_piece ((o - 1) / 2) + k) + (o - 1) % 2 -/ ring]
  --> ⊢ ↑(f_mul (f_p ω.d) (g_coef ω.d t) (g_sc ω.d (fu_unit (f_piece (o - 1) k / 2)))) * ∑ j ∈ …, ↑(dig (f_piece (o - 1) k) i j) * ↑(g_read ω.d h b (fu_win b (f_leaf t % 1048576)) j) = ∑ y ∈ range (8 * f_hi (fu_win b (f_leaf t % 1048576))), …
  push_cast [mul_sum, mul_assoc]; /-> ⊢ ∑ x ∈ …, ↑(g_coef ω.d t) * (… * (↑(dig (f_piece (o - 1) k) i x) * ↑(g_read ω.d h b (fu_win b (f_leaf t % 1048576)) x))) = ∑ x ∈ range (8 * f_hi (fu_win b (f_leaf t % 1048576))), ↑(g_coef ω.d t) * (num ω.F (fu_unit (f_piece (o - 1) k / 2)) 0 * (↑(dig (f_piece (o - 1) k) i x) * ↑(g_read ω.d h b (fu_win b (f_leaf t % 1048576)) x))) -/ rfl

theorem cast_simple {x t : ℕ} (ht : fu_first h 0 + (x + k) = t) (e : f_leaf t / 1048576 = 0) (lt : Early b q t) :
    g_simple ω h b q (8 * x + 7) (i / 8) (i % 8) k = plain ω h b t i := by
  have limbs (x v) : g_limbs ω h b x v = ((v % 4294967296 : ℕ) * f_join high (g_item ω h b (x - 1)) + (v / 1099511627776 % 16777216 : ℕ) * f_join high (g_item ω h b (x - 2)) : ω.F) := by
    rw [g_limbs_eq, cast_fold]; push_cast [f_join_eq]; ring
  rw [g_simple_eq, add_right_comm _ 7, ← mul_add, item_eq ω h b _ (by decide), if_pos rfl, ht, plain, source, if_pos e, g_read_eq]
  replace lt := lt.2
  --> lt : ∀ (t_1 : ℕ), f_lo (fu_win b (f_leaf t % 1048576)) + t_1 < f_hi (fu_win b (f_leaf t % 1048576)) → 9 * f_at (fu_win b (f_leaf t % 1048576)) t_1 + 8 < q
  --> ⊢ (long)
  generalize fu_win b _ = E at *
  --> E : ℕ;  lt : ∀ (t : ℕ), f_lo E + t < f_hi E → 9 * f_at E t + 8 < q
  --> ⊢ ↑(if E % 2048 ≤ i / 8 ∧ i / 8 < E / 2048 % 2048 ∧ 7 ≤ 8 * (x + k) + 7 then g_limbs ω.d h b (8 * (x + k) + 7) (g_old ω.d h b q (9 * (E / 17179869184 + E / 4194304 % 4096 * (i / 8 - E % 2048)) + i % 8)) else 0) = ↑(g_coef ω.d t) * ↑(if f_lo E ≤ i / 8 ∧ i / 8 < f_hi E then f_join (1 + f_p ω.d / 16777216) (g_val ω.d h b (9 * f_at E (i / 8 - f_lo E) + i % 8)) else 0)
  simp only [← f_hi_eq]
  --> ⊢ ↑(if E % 2048 ≤ i / 8 ∧ i / 8 < f_hi E ∧ 7 ≤ 8 * (x + k) + 7 then … else 0) = …
  rw [← f_lo_eq, ← f_gap_eq, ← f_at_eq]
  --> ⊢ ↑(if f_lo E ≤ i / 8 ∧ … then g_limbs ω.d h b (8 * (x + k) + 7) (g_old ω.d h b q …) else 0) = ↑(g_coef ω.d t) * ↑(if f_lo E ≤ i / 8 ∧ i / 8 < f_hi E then f_join (1 + f_p ω.d / 16777216) (g_val ω.d h b (9 * f_at E (i / 8 - f_lo E) + i % 8)) else 0)
  simp only [Nat.le_add_left, and_true]
  --> ⊢ ↑(if f_lo E ≤ i / 8 ∧ i / 8 < f_hi E then … else 0) = …
  split_ifs with a
  swap; /-> a : ¬(f_lo E ≤ i / 8 ∧ i / 8 < f_hi E)  ⊢ ↑0 = ↑(g_coef ω.d t) * ↑0 -/ simp
  --> a : f_lo E ≤ i / 8 ∧ i / 8 < f_hi E
  --> ⊢ ↑(g_limbs ω.d h b (8 * (x + k) + 7) …) = ↑(g_coef ω.d t) * ↑(f_join (1 + f_p ω.d / 16777216) …)
  rw [old_eq ω h b (.trans (Nat.add_lt_add_left (Nat.mod_lt _ (by decide)) _) (lt _ (by clear e; omega))), limbs]
  --> ⊢ ↑(g_val ω.d h b … % 4294967296) * ↑(f_join (1 + f_p ω.d / 16777216) (g_item ω.d h b (8 * (x + k) + 7 - 1))) + ↑(g_val ω.d h b … / 1099511627776 % 16777216) * ↑(f_join (1 + f_p ω.d / 16777216) (g_item ω.d h b (8 * (x + k) + 7 - 2))) = ↑(g_coef ω.d t) * ↑(f_join (1 + f_p ω.d / 16777216) (g_val ω.d h b (9 * f_at E (i / 8 - f_lo E) + i % 8)))
  simp +decide only [Nat.add_sub_assoc, item_eq, ht, e, ↓reduceIte, join_mul]
  --> ⊢ … * ↑(f_mul (f_p ω.d) ((1 + f_p ω.d / 16777216) ^ ((7 - 1) % 2)) (g_coef ω.d t)) + … * ↑(f_mul (f_p ω.d) ((1 + f_p ω.d / 16777216) ^ ((7 - 2) % 2)) (g_coef ω.d t)) = …
  push_cast [f_join_eq]; /-> ⊢ … * ((1 + ↑(f_p ω.d / 16777216)) ^ 0 * ↑(g_coef ω.d t)) + … * ((1 + ↑(f_p ω.d / 16777216)) ^ 1 * ↑(g_coef ω.d t)) = ↑(g_coef ω.d t) * (↑(g_val ω.d h b … % 4294967296) + (1 + ↑(f_p ω.d / 16777216)) * ↑(g_val ω.d h b (9 * f_at E (i / 8 - f_lo E) + i % 8) / 1099511627776 % 16777216)) -/ ring

theorem cast_mono : (g_mono ω k i : ω.F) = f_mono (fu_code k) (f_p ω) (fu_inv (f_p ω)) i := by
  have this {c x : ℕ} (e : (x : ω.F) = f_mono (c / 1024) (f_p ω) (fu_inv (f_p ω)) i) : (g_times ω i c x : ω.F) = f_mono c (f_p ω) (fu_inv (f_p ω)) i := by
    rw [g_times_eq, f_mono_eq, g_diag_eq]; /-> ⊢ ↑(if c = 0 then 1 else f_mul (f_p ω.d) x (f_num (f_p ω.d) (fu_inv (f_p ω.d)) (fu_diags + c % 1024) i)) = ↑(if c = 0 then 1 else f_mul (f_p ω.d) (f_mono (c / 1024) (f_p ω.d) (fu_inv (f_p ω.d)) i) (f_num (f_p ω.d) (fu_inv (f_p ω.d)) (fu_diags + c % 1024) i)) -/ simp only [Nat.cast_ite, cast_fmul, e]
  rw [g_mono_eq]
  --> ⊢ ↑(g_times ω.d i (fu_code k) (g_times ω.d i (fu_code k / 1024) (g_times ω.d i (fu_code k / 1048576) (g_times ω.d i (fu_code k / 1073741824) (g_times ω.d i (fu_code k / 1099511627776) (g_times ω.d i (fu_code k / 1125899906842624) (f_mono (fu_code k / 1152921504606846976) (f_p ω.d) (fu_inv (f_p ω.d)) i))))))) = …
  apply this
  --> ⊢ ↑… = ↑(f_mono (fu_code k / 1024) (f_p ω.d) (fu_inv (f_p ω.d)) i)
  iterate 5 (apply this; rw [Nat.div_div_eq_div_mul])

def term (W : ℕ → ℕ → ℕ → ℕ) (i : ℕ) : ω.F := f_mono (W 0 0 1) (f_p ω) (fu_inv (f_p ω)) i *
  (W (f_p ω) (fu_inv (f_p ω)) 2 * source ω h b (W 0 0 0 / 1048576) (fu_win b (W 0 0 0 % 1048576)) i)

theorem cast_run {R S : ℕ} (u : f_uniform R S = 1) (lo : fu_first h 0 ≤ fu_head R) (lt : ∀ t < fu_head S, fu_head R ≤ t → Early b q t) :
    g_run ω h b q R i = ∑ t ∈ Ico (fu_head R) (fu_head S), term ω h b (f_term · · t) i := by
  obtain ⟨e, hn, same⟩ := of_one (f_uniform_eq ..) u
  --> e : fu_head S = fu_head R + fu_length R
  --> hn : if fu_op R = 0 then fu_length R ≤ 48 else fu_length R = 1 ∧ fu_planes ((fu_op R - 1) / 2) < 8
  --> same : ∀ k < fu_length R, f_code (fu_head R + k) = fu_code (fu_tag R) ∧ f_leaf (fu_head R + k) / 1048576 = fu_op R
  have this (k) : fu_first h 0 + (fu_head R - fu_first h 0 + k) = fu_head R + k := by omega
  trans g_mono ω (fu_tag R) i * g_terms ω h b q (fu_head R - fu_first h 0) (fu_length R) (fu_op R) i
  --> ⊢ ↑(g_run ω.d h b q R i) = ↑(g_mono ω.d (fu_tag R) i) * ↑(g_terms ω.d h b q (fu_head R - fu_first h 0) (fu_length R) (fu_op R) i)
  · rw [g_run_eq]
    --> ⊢ ↑(if g_mono ω.d (fu_tag R) i < 2 then if g_mono ω.d (fu_tag R) i = 0 then 0 else g_terms ω.d h b q (fu_head R - fu_first h 0) (fu_length R) (fu_op R) i else f_times (f_p ω.d) (g_mono ω.d (fu_tag R) i) (if g_mono ω.d (fu_tag R) i = 0 then 0 else g_terms ω.d h b q (fu_head R - fu_first h 0) (fu_length R) (fu_op R) i)) = …
    obtain _ | _ | m := g_mono ω (fu_tag R) i <;> simp [cast_times]
  --> ⊢ ↑(g_mono ω.d (fu_tag R) i) * ↑(g_terms ω.d h b q (fu_head R - fu_first h 0) (fu_length R) (fu_op R) i) = …
  replace lt (k) (hk : k < fu_length R) := lt (fu_head R + k) (by omega) (by omega)
  --> lt : ∀ k < fu_length R, Early b q (fu_head R + k)
  trans g_mono ω (fu_tag R) i * ∑ k ∈ range (fu_length R), plain ω h b (fu_head R + k) i
  --> ⊢ … = ↑(g_mono ω.d (fu_tag R) i) * ∑ k ∈ range (fu_length R), plain ω h b (fu_head R + k) i
  · rw [g_terms_eq]
    --> ⊢ ↑(g_mono ω.d (fu_tag R) i) * ↑(if fu_op R = 0 then g_lin ω.d h b q (8 * (fu_head R - fu_first h 0) + 7) (i / 8) (i % 8) (fu_length R) % f_p ω.d else g_dense ω.d h b q (8 * (fu_head R - fu_first h 0)) (fu_op R - 1) i) = …
    split_ifs at hn ⊢ with o
    --> o : fu_op R = 0;  hn : fu_length R ≤ 48  ⊢ ↑(g_mono ω.d (fu_tag R) i) * ↑(… % f_p ω.d) = …
    · rw [cast_mod, g_lin_eq, Nat.cast_sum, sum_lt fun k hk => cast_simple ω h b (this k) ((same k hk).2.trans o) (lt k hk)]
    --> o : ¬fu_op R = 0;  hn : fu_length R = 1 ∧ fu_planes ((fu_op R - 1) / 2) < 8
    --> ⊢ ↑(g_mono ω.d (fu_tag R) i) * ↑(g_dense ω.d h b q (8 * (fu_head R - fu_first h 0)) (fu_op R - 1) i) = …
    · rw [hn.1, sum_range_one, ← cast_dense ω h b (this 0) (same 0 hn.1.ge).2 (lt 0 hn.1.ge) o hn.2, add_zero]
  --> ⊢ ↑(g_mono ω.d (fu_tag R) i) * ∑ k ∈ range (fu_length R), plain ω h b (fu_head R + k) i = …
  rw [e, sum_Ico_eq_sum_range, Nat.add_sub_cancel_left, mul_sum]
  --> ⊢ ∑ i_1 ∈ range (fu_length R), ↑(g_mono ω.d (fu_tag R) i) * plain ω h b (fu_head R + i_1) i = ∑ k ∈ range (fu_length R), term ω h b (fun x1 x2 => f_term x1 x2 (fu_head R + k)) i
  exact sum_lt fun k hk => by simp only [term, plain, ← f_leaf_eq, ← f_code_eq, same k hk, cast_mono, g_coef_eq]

theorem of_inside {lo hi : ℕ} (e : f_inside c D lo hi = 1) (a : lo ≤ i / 8 ∧ i / 8 < hi) (out : ¬In D (i / 8)) :
    (f_mono c (f_p ω) (fu_inv (f_p ω)) i : ω.F) = 0 := by
  induction c using Nat.strongRecOn generalizing lo hi with | ind c ih =>
  --> ih : ∀ m < c, ∀ {lo hi : ℕ}, f_inside m D lo hi = 1 → lo ≤ i / 8 ∧ i / 8 < hi → ↑(f_mono m (f_p ω.d) (fu_inv (f_p ω.d)) i) = 0
  rw [f_inside_eq, if_neg (by omega)] at e
  --> e : (if c = 0 then 0 else f_inside (c / 1024) D (max lo (f_start (fu_diags + c % 1024) / 8)) (min hi ((7 + f_stop (fu_diags + c % 1024)) / 8))) = 1
  split_ifs at e with z
  --> z : ¬c = 0
  --> e : f_inside (c / 1024) D (max lo (f_start (fu_diags + c % 1024) / 8)) (min hi ((7 + f_stop (fu_diags + c % 1024)) / 8)) = 1
  rw [f_mono_eq, if_neg z, cast_fmul, cast_num, mul_eq_zero, or_comm]
  --> ⊢ num ω.F (fu_diags + c % 1024) i = 0 ∨ ↑(f_mono (c / 1024) (f_p ω.d) (fu_inv (f_p ω.d)) i) = 0
  generalize fu_diags + _ = A at *
  --> A : ℕ;  e : f_inside (c / 1024) D (max lo (f_start A / 8)) (min hi ((7 + f_stop A) / 8)) = 1
  --> ⊢ num ω.F A i = 0 ∨ ↑(f_mono (c / 1024) (f_p ω.d) (fu_inv (f_p ω.d)) i) = 0
  exact (em' _).imp (num_zero _) fun _ => ih _ (Nat.div_lt_self (Nat.pos_of_ne_zero z) (by decide)) e (by omega)

theorem term_zero (fits : f_fits h b s q = 1) (out : ¬In (fu_win b s) (i / 8)) : term ω h b (f_term · · q) i = 0 := by
  have := (of_one (f_fits_eq ..) fits).2.2.2.2
  --> this : if f_leaf q / 1048576 = 0 then f_inside (f_code q) (fu_win b s) (f_lo (fu_win b (f_leaf q % 1048576))) (f_hi (fu_win b (f_leaf q % 1048576))) = 1 else ∀ k < fu_planes ((f_leaf q / 1048576 - 1) / 2), f_covers (f_code q) (fu_win b s) (fu_win b (f_leaf q % 1048576)) (f_piece (f_leaf q / 1048576 - 1) k) = 1
  rw [term, ← f_leaf_eq, ← f_code_eq, source, mul_eq_zero, or_iff_not_imp_left]
  --> ⊢ ¬↑(f_mono (f_code q) (f_p ω.d) (fu_inv (f_p ω.d)) i) = 0 → (↑(f_term (f_p ω.d) (fu_inv (f_p ω.d)) q 2) * if f_leaf q / 1048576 = 0 then ↑(g_read ω.d h b (fu_win b (f_leaf q % 1048576)) i) else ∑ j ∈ range (8 * f_hi (fu_win b (f_leaf q % 1048576))), block ω.F (f_leaf q / 1048576 - 1) i j * ↑(g_read ω.d h b (fu_win b (f_leaf q % 1048576)) j)) = 0
  refine fun ne => mul_eq_zero_of_right _ ?_
  --> ne : ¬↑(f_mono (f_code q) (f_p ω.d) (fu_inv (f_p ω.d)) i) = 0
  --> ⊢ (if f_leaf q / 1048576 = 0 then … else …) = 0
  generalize f_leaf q / _ = o, fu_win b (_ % _) = E at *
  --> o E : ℕ
  --> this : if o = 0 then f_inside (f_code q) (fu_win b s) (f_lo E) (f_hi E) = 1 else ∀ k < fu_planes ((o - 1) / 2), f_covers (f_code q) (fu_win b s) E (f_piece (o - 1) k) = 1
  --> ⊢ (if o = 0 then ↑(g_read ω.d h b E i) else ∑ j ∈ range (8 * f_hi E), block ω.F (o - 1) i j * ↑(g_read ω.d h b E j)) = 0
  split_ifs at this ⊢
  --> h✝ : o = 0;  this : f_inside (f_code q) (fu_win b s) (f_lo E) (f_hi E) = 1
  --> ⊢ ↑(g_read ω.d h b E i) = 0
  · exact read_zero ω h b fun a => ne (of_inside ω this a out)
  --> h✝ : ¬o = 0
  --> this : ∀ k < fu_planes ((o - 1) / 2), f_covers (f_code q) (fu_win b s) E (f_piece (o - 1) k) = 1
  --> ⊢ ∑ j ∈ range (8 * f_hi E), block ω.F (o - 1) i j * ↑(g_read ω.d h b E j) = 0
  refine sum_eq_zero fun j _ => mul_eq_zero.2 ((em _).imp (fun a => sum_eq_zero fun k hk => ?_) (read_zero ω h b))
  --> j : ℕ;  x✝ : j ∈ range (8 * f_hi E);  a : In E (j / 8);  k : ℕ
  --> hk : k ∈ range (fu_planes ((o - 1) / 2))
  --> ⊢ num ω.F (fu_unit (f_piece (o - 1) k / 2)) 0 * ↑(dig (f_piece (o - 1) k) i j) = 0
  rw [dig, if_neg fun e => ?_, Int.cast_zero, mul_zero]
  --> e : Has (f_piece (o - 1) k) (i / 8) (j / 8)  ⊢ False
  refine ne (of_inside ω ((of_one (f_covers_eq ..) (this k (mem_range.1 hk)) _ e.1).resolve_left ?_) (by simp) out)
  --> ⊢ ¬f_meet (fu_row (f_piece (o - 1) k) (i / 8)) E = 0
  exact f_meet_eq .. ▸ Nat.sub_ne_zero_of_lt ((max_le e.2.1 a.1).trans_lt (lt_min e.2.2 a.2))

structure Needs (r : ℕ) : Prop where
  lt : b < fu_ntasks
  height : fu_height b = h
  pos : 0 < fu_needs b r

variable {h b}

theorem Needs.low (hb : Needs h b a) : h < fu_heights := hb.2 ▸ (a_needs b hb.1).1

variable (hs : s < fu_nslots) (hb : Needs h b (fu_ref s))
include hs hb

theorem read_new (e : In (fu_win b s) (i / 8)) :
    ∃ q < 4294967296, 9 * f_at (fu_win b s) 0 ≤ q ∧ (g_read ω h b (fu_win b s) i : ω.F) = g_new ω h b q s i := by
  obtain ⟨lt, own⟩ := of_one (f_owned_eq ..) ((a_slots s hs b hb.1).resolve_left hb.3.ne').1 _ (Nat.sub_lt_sub_right e.1 e.2)
  --> lt : f_at (fu_win b s) (i / 8 - f_lo (fu_win b s)) < 268435456
  --> own : fu_owner (fu_task b + f_at (fu_win b s) (i / 8 - f_lo (fu_win b s))) = f_lo (fu_win b s) + (i / 8 - f_lo (fu_win b s)) + 2048 * s
  rw [g_read_eq, if_pos e]
  --> ⊢ ∃ q < 4294967296, 9 * f_at (fu_win b s) 0 ≤ q ∧ ↑(f_join (1 + f_p ω.d / 16777216) (g_val ω.d h b (9 * f_at (fu_win b s) (i / 8 - f_lo (fu_win b s)) + i % 8))) = ↑(g_new ω.d h b q s i)
  generalize fu_win b s = D at *
  --> D : ℕ;  e : In D (i / 8);  lt : f_at D (i / 8 - f_lo D) < 268435456
  --> own : fu_owner (fu_task b + f_at D (i / 8 - f_lo D)) = f_lo D + (i / 8 - f_lo D) + 2048 * s
  --> ⊢ ∃ q < 4294967296, 9 * f_at D 0 ≤ q ∧ ↑(f_join (1 + f_p ω.d / 16777216) (g_val ω.d h b (9 * f_at D (i / 8 - f_lo D) + i % 8))) = ↑(g_new ω.d h b q s i)
  have := at_mono D (i / 8 - f_lo D).zero_le
  --> this : f_at D 0 ≤ f_at D (i / 8 - f_lo D)
  generalize f_at D (_ - _) = c at *
  --> c : ℕ;  lt : c < 268435456;  own : fu_owner (fu_task b + c) = f_lo D + (i / 8 - f_lo D) + 2048 * s
  --> this : f_at D 0 ≤ c
  --> ⊢ ∃ q < 4294967296, 9 * f_at D 0 ≤ q ∧ ↑(f_join (1 + f_p ω.d / 16777216) (g_val ω.d h b (9 * c + i % 8))) = ↑(g_new ω.d h b q s i)
  rw [Nat.add_sub_cancel' e.1] at own
  --> own : fu_owner (fu_task b + c) = i / 8 + 2048 * s
  replace e := e.2.trans (hi_lt D)
  --> e : i / 8 < 2048
  refine ⟨9 * c + i % 8, by clear own; omega, by clear own; omega, ?_⟩
  --> ⊢ ↑(f_join (1 + f_p ω.d / 16777216) (g_val ω.d h b (9 * c + i % 8))) = ↑(g_new ω.d h b (9 * c + i % 8) s i)
  have k : (9 * c + i % 8) / 9 = c ∧ (9 * c + i % 8) % 9 = i % 8 ∧ i % 8 ≠ 8 := by clear * -; omega
  simp [g_val_eq, join_split, k, own, Nat.add_mul_div_left, Nat.div_eq_of_lt e, Nat.mod_eq_of_lt e, Nat.div_add_mod]

theorem read_slot (ne : s ≠ 0) : g_read ω h b (fu_win b s) i = ∑ k ∈ range (f_count h s), term ω h b (f_walk (fu_ref s) (fu_word s) k h) i := by
  obtain ⟨lo, -, first, last, runs⟩ := a_runs s hs h hb.low
  --> lo : fu_first h 0 ≤ fu_first h s;  first : fu_head (fu_run_word (fu_run0 h s)) = fu_first h s
  --> last : fu_head (fu_run_word (fu_run0 h s + fu_runs h s)) = fu_first h s + f_count h s
  --> runs : ∀ y < fu_runs h s, f_uniform (fu_run_word (fu_run0 h s + y)) (fu_run_word (fu_run0 h s + y + 1)) = 1
  have fits := ((a_slots s hs b hb.1).resolve_left hb.3.ne').2
  --> fits : if s = 0 then f_inside 0 (fu_win b 0) (fu_batch b * (2 * fu_H) / 8) ((7 + min (fu_batch b * (2 * fu_H) + 2 * fu_H) (f_m (fu_height b))) / 8) = 1 else ∀ k < f_count (fu_height b) s, f_fits (fu_height b) b s (fu_first (fu_height b) s + k) = 1
  rw [if_neg ne, hb.2] at fits
  --> fits : ∀ k < f_count h s, f_fits h b s (fu_first h s + k) = 1
  have fit (k hk) := of_one (f_fits_eq ..) (fits k hk)
  trans ∑ k ∈ range (f_count h s), term ω h b (f_term · · (fu_first h s + k)) i
  swap; /-> ⊢ ∑ k ∈ range (f_count h s), term ω h b (fun x1 x2 => f_term x1 x2 (fu_first h s + k)) i = … -/ exact sum_lt fun k hk => by simp only [term, f_term_eq, (fit k hk).1, (fit k hk).2.1, Nat.add_sub_cancel_left]
  --> ⊢ ↑(g_read ω.d h b (fu_win b s) i) = ∑ k ∈ range (f_count h s), term ω h b (fun x1 x2 => f_term x1 x2 (fu_first h s + k)) i
  by_cases e : In (fu_win b s) (i / 8)
  swap; /-> e : ¬In (fu_win b s) (i / 8) -/ rw [read_zero ω h b e, sum_eq_zero fun k hk => term_zero ω h b (fits k (mem_range.1 hk)) e]
  --> e : In (fu_win b s) (i / 8)
  obtain ⟨q, hq, le, eq⟩ := read_new ω hs hb e
  --> q : ℕ;  hq : q < 4294967296;  le : 9 * f_at (fu_win b s) 0 ≤ q
  --> eq : ↑(g_read ω.d h b (fu_win b s) i) = ↑(g_new ω.d h b q s i)
  replace e := e.1.trans_lt e.2
  --> e : f_lo (fu_win b s) < f_hi (fu_win b s)
  suffices ∀ n ≤ fu_runs h s, letI z := fu_head (fu_run_word (fu_run0 h s + n)); z ≤ fu_first h s + f_count h s → fu_first h s ≤ z ∧
      ∑ y ∈ range n, (g_run ω h b q (fu_run_word (fu_run0 h s + y)) i : ω.F) = ∑ t ∈ Ico (fu_first h s) z, term ω h b (f_term · · t) i by
    --> this : ∀ n ≤ fu_runs h s, fu_head (fu_run_word (fu_run0 h s + n)) ≤ fu_first h s + f_count h s → fu_first h s ≤ fu_head (fu_run_word (fu_run0 h s + n)) ∧ ∑ y ∈ range n, ↑(g_run ω.d h b q (fu_run_word (fu_run0 h s + y)) i) = ∑ t ∈ Ico (fu_first h s) (fu_head (fu_run_word (fu_run0 h s + n))), term ω h b (fun x1 x2 => f_term x1 x2 t) i
    rw [eq, g_new_eq, if_neg ne, Nat.cast_sum, (this _ le_rfl last.le).2, last, sum_Ico_eq_sum_range, Nat.add_sub_cancel_left]
  intro n hn z
  --> n : ℕ;  hn : n ≤ fu_runs h s
  --> z : fu_head (fu_run_word (fu_run0 h s + n)) ≤ fu_first h s + f_count h s
  induction n with
  --> hn : 0 ≤ fu_runs h s;  z : fu_head (fu_run_word (fu_run0 h s + 0)) ≤ fu_first h s + f_count h s
  --> ⊢ fu_first h s ≤ fu_head (fu_run_word (fu_run0 h s + 0)) ∧ ∑ y ∈ range 0, … = ∑ t ∈ Ico (fu_first h s) (fu_head (fu_run_word (fu_run0 h s + 0))), …
  | zero => simp [first]
  | succ n ih =>
    --> ih : n ≤ fu_runs h s → fu_head (fu_run_word (fu_run0 h s + n)) ≤ fu_first h s + f_count h s → fu_first h s ≤ fu_head (fu_run_word (fu_run0 h s + n)) ∧ ∑ y ∈ range n, ↑(g_run ω.d h b q (fu_run_word (fu_run0 h s + y)) i) = ∑ t ∈ Ico (fu_first h s) (fu_head (fu_run_word (fu_run0 h s + n))), term ω h b (fun x1 x2 => f_term x1 x2 t) i
    --> hn : n + 1 ≤ fu_runs h s
    --> z : fu_head (fu_run_word (fu_run0 h s + (n + 1))) ≤ fu_first h s + f_count h s
    --> ⊢ fu_first h s ≤ fu_head (fu_run_word (fu_run0 h s + (n + 1))) ∧ ∑ y ∈ range (n + 1), … = ∑ t ∈ Ico (fu_first h s) (fu_head (fu_run_word (fu_run0 h s + (n + 1)))), …
    have step := Nat.le.intro (of_one (f_uniform_eq ..) (runs n hn)).1.symm
    --> step : fu_head (fu_run_word (fu_run0 h s + n)) ≤ fu_head (fu_run_word (fu_run0 h s + n + 1))
    obtain ⟨a, ih⟩ := ih (by omega) (step.trans z)
    --> a : fu_first h s ≤ fu_head (fu_run_word (fu_run0 h s + n))
    --> ih : ∑ y ∈ range n, ↑(g_run ω.d h b q (fu_run_word (fu_run0 h s + y)) i) = ∑ t ∈ Ico (fu_first h s) (fu_head (fu_run_word (fu_run0 h s + n))), term ω h b (fun x1 x2 => f_term x1 x2 t) i
    rw [← add_assoc] at z ⊢
    --> z : fu_head (fu_run_word (fu_run0 h s + n + 1)) ≤ fu_first h s + f_count h s
    --> ⊢ fu_first h s ≤ fu_head (fu_run_word (fu_run0 h s + n + 1)) ∧ … = ∑ t ∈ Ico (fu_first h s) (fu_head (fu_run_word (fu_run0 h s + n + 1))), …
    rw [sum_range_succ, ih, cast_run ω h b (runs n hn) (lo.trans a) fun t _ _ => ⟨hq, fun k hk => ?_⟩]
    --> ⊢ … ∧ ∑ t ∈ Ico (fu_first h s) (fu_head (fu_run_word (fu_run0 h s + n))), … + ∑ t ∈ Ico (fu_head (fu_run_word (fu_run0 h s + n))) (fu_head (fu_run_word (fu_run0 h s + n + 1))), term ω h b (fun x1 x2 => f_term x1 x2 t) i = ∑ t ∈ Ico (fu_first h s) (fu_head (fu_run_word (fu_run0 h s + n + 1))), term ω h b (fun x1 x2 => f_term x1 x2 t) i
    · exact ⟨a.trans step, sum_Ico_consecutive _ a step⟩
    --> t : ℕ;  x✝¹ : t < fu_head (fu_run_word (fu_run0 h s + n + 1))
    --> x✝ : fu_head (fu_run_word (fu_run0 h s + n)) ≤ t;  k : ℕ
    --> hk : f_lo (fu_win b (f_leaf t % 1048576)) + k < f_hi (fu_win b (f_leaf t % 1048576))
    --> ⊢ 9 * f_at (fu_win b (f_leaf t % 1048576)) k + 8 < q
    have := (fit (t - fu_first h s) (by omega)).2.2.2.1
    rw [Nat.add_sub_cancel' (by omega)] at this
    --> this : f_hi (fu_win b s) ≤ f_lo (fu_win b s) ∨ f_hi (fu_win b (f_leaf t % 1048576)) ≤ f_lo (fu_win b (f_leaf t % 1048576)) ∨ f_at (fu_win b (f_leaf t % 1048576)) (f_hi (fu_win b (f_leaf t % 1048576)) - 1 - f_lo (fu_win b (f_leaf t % 1048576))) < f_at (fu_win b s) 0
    generalize fu_win b (_ % _) = E at *
    --> E : ℕ;  hk : f_lo E + k < f_hi E
    --> this : f_hi (fu_win b s) ≤ f_lo (fu_win b s) ∨ f_hi E ≤ f_lo E ∨ f_at E (f_hi E - 1 - f_lo E) < f_at (fu_win b s) 0
    --> ⊢ 9 * f_at E k + 8 < q
    have := at_mono E (show k ≤ f_hi E - 1 - f_lo E by omega)
    --> this : f_at E k ≤ f_at E (f_hi E - 1 - f_lo E)
    omega

omit hs hb in
theorem read_probe (hb : Needs h b fu_prog) :
    (g_read ω h b (fu_win b 0) i : ω.F) = if i < f_m h ∧ i / (2 * fu_H) = fu_batch b then (g_wave ω fu_H (i % (2 * fu_H)) : ω.F) else 0 := by
  rw [← a_root.2.2.2] at hb
  --> hb : Needs h b (fu_ref 0)
  by_cases e : In (fu_win b 0) (i / 8)
  --> e : In (fu_win b 0) (i / 8)
  · obtain ⟨q, -, -, eq⟩ := read_new ω a_limits.1 hb e
    --> q : ℕ;  eq : ↑(g_read ω.d h b (fu_win b 0) i) = ↑(g_new ω.d h b q 0 i)
    rw [eq, g_new_eq, if_pos rfl, Nat.cast_ite, Nat.cast_zero]
  --> e : ¬In (fu_win b 0) (i / 8)
  rw [read_zero ω h b e, if_neg]
  --> ⊢ ¬(i < f_m h ∧ i / (2 * fu_H) = fu_batch b)
  rintro ⟨hi, eq⟩
  --> hi : i < f_m h;  eq : i / (2 * fu_H) = fu_batch b  ⊢ False
  refine absurd (of_inside ω ((a_slots 0 a_limits.1 b hb.1).resolve_left hb.3.ne').2 ?_ e) (by simp [f_mono_eq 0, -Nat.zero_div, -Nat.reduceDiv])
  --> ⊢ fu_batch b * (2 * fu_H) / 8 ≤ i / 8 ∧ i / 8 < (7 + min (fu_batch b * (2 * fu_H) + 2 * fu_H) (f_m (fu_height b))) / 8
  rw [← eq, hb.2]
  --> ⊢ i / (2 * fu_H) * (2 * fu_H) / 8 ≤ i / 8 ∧ i / 8 < (7 + min (i / (2 * fu_H) * (2 * fu_H) + 2 * fu_H) (f_m h)) / 8
  have := Nat.div_add_mod' i (2 * fu_H)
  --> this : i / (2 * fu_H) * (2 * fu_H) + i % (2 * fu_H) = i
  have := Nat.mod_lt i (Nat.pos_of_lt_mul_left (hi.trans_le (a_batches h (hb.low.trans_le a_limits.2.2.2.2.2.2.2)).1))
  --> this : i % (2 * fu_H) < 2 * fu_H
  clear e hb eq
  generalize i / _ * _ = x, i % _ = y at *
  --> x y : ℕ;  this✝ : x + y = i;  this : y < 2 * fu_H
  --> ⊢ x / 8 ≤ i / 8 ∧ i / 8 < (7 + min (x + 2 * fu_H) (f_m h)) / 8
  omega

end Gap.En
end
end

section -- Gap.EnPath
/-! Clebsch-Gordan polynomials and sums over fusion paths (helper3).
The state `(n, c)` has spin `n + 1/2` and `Jz = c + 1/2`; it is the monomial `a^(n+c+1) b^(n-c)`. -/

noncomputable section
namespace Gap.En
open Matrix Tr Funs Prog Finset

def ifac (k : ℤ) : ℝ := if 0 ≤ k then (k.toNat.factorial : ℝ)⁻¹ else 0

theorem ifac_succ (k : ℤ) : ifac k = (k + 1) * ifac (k + 1) := by
  rcases lt_trichotomy k (-1) with h | rfl | h
  --> h : k < -1
  · simp [ifac, show ¬0 ≤ k by omega, show ¬0 ≤ k + 1 by omega]
  --> ⊢ ifac (-1) = (↑(-1) + 1) * ifac (-1 + 1)
  · simp [ifac]
  --> h : -1 < k
  · lift k to ℕ using by omega
    --> k : ℕ;  h : -1 < ↑k  ⊢ ifac ↑k = (↑↑k + 1) * ifac (↑k + 1)
    simp [ifac, show (0 : ℤ) ≤ k + 1 by omega, Nat.factorial_succ, field]

theorem ifac_eq (d : ℕ) (j k : ℤ) (h : j + d = k) : ifac j = (∏ i ∈ range d, (k - i : ℝ)) * ifac k := by
  induction d generalizing j with
  --> h : j + ↑0 = k  ⊢ ifac j = (∏ i ∈ range 0, (↑k - ↑i)) * ifac k
  | zero => simp [← h]
  --> ih : ∀ (j : ℤ), j + ↑d = k → ifac j = (∏ i ∈ range d, (↑k - ↑i)) * ifac k;  h : j + ↑(d + 1) = k
  --> ⊢ ifac j = (∏ i ∈ range (d + 1), (↑k - ↑i)) * ifac k
  | succ d ih => rw [ifac_succ, ih _ (by omega), prod_range_succ, ← h]; push_cast; /-> ⊢ (↑j + 1) * ((∏ x ∈ range d, (↑j + (↑d + 1) - ↑x)) * ifac (j + (↑d + 1))) = (∏ x ∈ range d, (↑j + (↑d + 1) - ↑x)) * (↑j + (↑d + 1) - ↑d) * ifac (j + (↑d + 1)) -/ ring

abbrev Ok (n c : ℤ) : Prop := -n - 1 ≤ c ∧ c ≤ n

/-- The inverse of the squared norm of the monomial. -/
def om (n c : ℤ) : ℝ := ifac (n + c + 1) * ifac (n - c)

theorem om_pos {n c : ℤ} (h : Ok n c) : 0 < om n c := by
  rw [om, ifac, ifac, if_pos (by omega), if_pos (by omega)]; /-> ⊢ 0 < (↑(n + c + 1).toNat.factorial)⁻¹ * (↑(n - c).toNat.factorial)⁻¹ -/ positivity

theorem om_zero {n c : ℤ} (h : ¬Ok n c) : om n c = 0 := by
  unfold om ifac; /-> ⊢ ((if 0 ≤ n + c + 1 then (↑(n + c + 1).toNat.factorial)⁻¹ else 0) * if 0 ≤ n - c then (↑(n - c).toNat.factorial)⁻¹ else 0) = 0 -/ split_ifs <;> first | omega | simp

def cq (n c : ℝ) : ℕ → ℕ → ℝ
  | 0, 0 => (c - n) * (n - c - 1)
  | 0, 1 => (n + c + 1) * (c - n)
  | 0, 2 => -(n + c + 1) * (n + c)
  | 1, 0 => c - n
  | 1, 1 => -c - 1 / 2
  | 1, 2 => n + c + 1
  | 2, 0 | 2, 2 => 1
  | 2, 1 => -1
  | _, _ => 0

def rt (s : ℕ) : ℝ := if s = 1 then √2 else 1

def cp (x : ℕ) (s : Fin 3) (n c : ℤ) : ℝ := rt x * rt s * cq n c x s

theorem rt_eq : rt 0 = 1 ∧ rt 2 = 1 ∧ rt 1 * rt 1 = 2 ∧ rt 1 ^ 2 = 2 ∧ rt 1 ^ 3 = 2 * rt 1 ∧ rt 1 ^ 4 = 2 * 2 := by
  simp [rt, pow_succ _ 2, pow_add _ 2 2]

theorem three {P : ℕ → Prop} (h0 : P 0) (h1 : P 1) (h2 : P 2) : ∀ x < 3, P x
  | 0, _ => h0 | 1, _ => h1 | 2, _ => h2

theorem sum_three {M : Type} [AddCommMonoid M] (f : ℕ → M) : ∑ x ∈ range 3, f x = f 0 + f 1 + f 2 := by simp [sum_range_succ]

theorem fin_three (s : Fin 3) : s = 0 ∨ s = 1 ∨ s = 2 := by omega

theorem fin_vals : (0 : Fin 3).val = 0 ∧ (1 : Fin 3).val = 1 ∧ (2 : Fin 3).val = 2 ∧ (0 : Fin 3).rev = 2 ∧ (1 : Fin 3).rev = 1 ∧
    (2 : Fin 3).rev = 0 ∧ sg 0 = -1 ∧ sg 1 = 1 ∧ sg 2 = -1 := ⟨rfl, rfl, rfl, rfl, rfl, rfl, rfl, rfl, rfl⟩

def gg (n c : ℝ) (s t x y : ℕ) : ℝ := cq n c y t * cq (n + (y - 1)) (c + (1 - t)) x s

theorem gg_swap (n c : ℝ) : ∀ s < 3, ∀ t < 3, let g := gg n c s t; let f := gg n c t s
    f 0 0 = g 0 0 ∧ f 2 2 = g 2 2 ∧
    f 1 0 * (2 * n + 1) = 2 * g 1 0 + (2 * n - 1) * g 0 1 ∧ f 0 1 * (2 * n + 1) = (2 * n + 3) * g 1 0 - 2 * g 0 1 ∧
    f 2 1 * (2 * n + 3) = 2 * g 2 1 + (2 * n + 1) * g 1 2 ∧ f 1 2 * (2 * n + 3) = (2 * n + 5) * g 2 1 - 2 * g 1 2 ∧
    f 1 1 * (2 * (n + 1) * (2 * n + 1) * (2 * n + 3)) =
      (2 * n + 1) ^ 2 * g 0 2 + 2 * (n + 1) * (4 * n * (n + 2) - 1) * g 1 1 - (2 * n + 3) ^ 2 * g 2 0 ∧
    f 2 0 = g 2 0 + 2 * n * (f 1 1 - g 1 1) ∧ f 0 2 = g 0 2 - 2 * (n + 2) * (f 1 1 - g 1 1) := by
  apply three <;> apply three <;> simp only [gg, cq, Nat.cast_ofNat, Nat.cast_one, Nat.cast_zero, true_and] <;>
    and_intros <;> ring1

theorem gg_cup (n c : ℝ) : ∀ s < 3, ∀ t < 3, gg n c s t 1 1 * (4 * (n + 1)) =
    (if s + t = 2 then if t = 1 then 1 else -2 else 0) * (n + 1) * (2 * n + 1) * (2 * n + 3) -
      (2 * n + 1) * gg n c s t 0 2 - (2 * n + 3) * gg n c s t 2 0 := by
  apply three <;> apply three <;>
    simp only [gg, cq, Nat.cast_ofNat, Nat.cast_one, Nat.cast_zero, Nat.reduceAdd, Nat.reduceEqDiff, reduceIte] <;> ring1

theorem cp_cp (x y : ℕ) (s t : Fin 3) (n c : ℤ) :
    cp y t n c * cp x s (n + (y - 1)) (c + (1 - t)) = rt s * rt t * (rt x * rt y * gg n c s t x y) := by
  simp only [cp, gg]; push_cast; /-> ⊢ rt y * rt ↑t * cq (↑n) (↑c) y ↑t * (rt x * rt ↑s * cq (↑n + (↑y - 1)) (↑c + (1 - ↑↑t)) x ↑s) = rt ↑s * rt ↑t * (rt x * rt y * (cq (↑n) (↑c) y ↑t * cq (↑n + (↑y - 1)) (↑c + (1 - ↑↑t)) x ↑s)) -/ ring

def mu (n : ℝ) (y : ℕ) : ℝ := if y = 0 then 2 * n * (2 * n + 1) else if y = 1 then (2 * n + 1) * (2 * n + 3) else (2 * n + 3) * (2 * n + 4)

theorem cp_cap (n c : ℤ) : ∀ x < 3, ∀ y < 3,
    ∑ t, sg t * (cp y t n c * cp x t.rev (n + (y - 1)) (c + (1 - t))) = if x + y = 2 then mu n y else 0 := by
  simp only [cp_cp]
  --> ⊢ ∀ x < 3, ∀ y < 3, ∑ x_1, sg x_1 * (rt ↑x_1.rev * rt ↑x_1 * (rt x * rt y * gg (↑n) (↑c) (↑x_1.rev) (↑x_1) x y)) = if x + y = 2 then mu (↑n) y else 0
  simp only [Fin.sum_univ_three, fin_vals, rt_eq]
  --> ⊢ ∀ x < 3, ∀ y < 3, -1 * (1 * 1 * (rt x * rt y * gg (↑n) (↑c) 2 0 x y)) + 1 * (2 * (rt x * rt y * gg (↑n) (↑c) 1 1 x y)) + -1 * (1 * 1 * (rt x * rt y * gg (↑n) (↑c) 0 2 x y)) = if x + y = 2 then mu (↑n) y else 0
  apply three <;> apply three <;>
    simp only [gg, cq, mu, rt_eq, Nat.cast_ofNat, Nat.cast_one, Nat.cast_zero, Nat.reduceAdd, Nat.reduceEqDiff, reduceIte] <;> ring1

theorem cp_om {x : ℕ} (hx : x < 3) (s : Fin 3) {n c N C : ℤ} (hn : n + x = N + 1) (hc : c + 1 = C + s) :
    cp x s n c * om n c = sg s * cp (2 - x) s.rev N C * om N C := by
  rw [om, om, ifac_eq 2 _ (n + c + 3) (by omega), ifac_eq 2 (n - c) (n - c + 2) rfl,
    ifac_eq (2 + s - x) (N + C + 1) (n + c + 3) (by omega), ifac_eq (4 - x - s) (N - C) (n - c + 2) (by omega)]
  --> ⊢ cp x s n c * ((∏ i ∈ range 2, (↑(n + c + 3) - ↑i)) * ifac (n + c + 3) * ((∏ i ∈ range 2, (↑(n - c + 2) - ↑i)) * ifac (n - c + 2))) = sg s * cp (2 - x) s.rev N C * ((∏ i ∈ range (2 + ↑s - x), (↑(n + c + 3) - ↑i)) * ifac (n + c + 3) * ((∏ i ∈ range (4 - x - ↑s), (↑(n - c + 2) - ↑i)) * ifac (n - c + 2)))
  obtain rfl : N = n + x - 1 := by omega
  --> ⊢ … = sg s * cp (2 - x) s.rev (n + ↑x - 1) C * …
  obtain rfl : C = c + 1 - s := by omega
  --> ⊢ … = sg s * cp (2 - x) s.rev (n + ↑x - 1) (c + 1 - ↑↑s) * …
  simp only [← mul_assoc, mul_right_comm _ (ifac _) (∏ _ ∈ _, _)]
  --> ⊢ ((cp x s n c * ∏ i ∈ range 2, (↑(n + c + 3) - ↑i)) * ∏ i ∈ range 2, (↑(n - c + 2) - ↑i)) * ifac (n + c + 3) * ifac (n - c + 2) = ((… * ∏ i ∈ range (2 + ↑s - x), (↑(n + c + 3) - ↑i)) * ∏ i ∈ range (4 - x - ↑s), (↑(n - c + 2) - ↑i)) * ifac (n + c + 3) * ifac (n - c + 2)
  refine congrArg (· * ifac _ * ifac _) ?_
  --> ⊢ … * ∏ i ∈ range 2, (↑(n - c + 2) - ↑i) = … * …
  clear hn hc
  simp only [cp]; push_cast
  --> ⊢ (rt x * rt ↑s * cq (↑n) (↑c) x ↑s * ∏ x ∈ range 2, (↑n + ↑c + 3 - ↑x)) * ∏ x ∈ range 2, (↑n - ↑c + 2 - ↑x) = (sg s * (rt (2 - x) * rt ↑s.rev * cq (↑n + ↑x - 1) (↑c + 1 - ↑↑s) (2 - x) ↑s.rev) * ∏ x ∈ range (2 + ↑s - x), (↑n + ↑c + 3 - ↑x)) * ∏ x ∈ range (4 - x - ↑s), (↑n - ↑c + 2 - ↑x)
  revert x
  --> ⊢ ∀ {x : ℕ}, x < 3 → …
  apply three <;> obtain rfl | rfl | rfl := fin_three s <;>
    simp only [fin_vals, cq, rt_eq, Nat.reduceSub, Nat.reduceAdd, prod_range_succ, prod_range_zero] <;> push_cast <;> ring1

theorem cp_ok {x : ℕ} (hx : x < 3) (s : Fin 3) {n c N C : ℤ} (hn : n + x = N + 1) (hc : c + 1 = C + s)
    (h : Ok n c) (h' : ¬Ok N C) : cp x s n c = 0 := by
  simpa [om_zero h', (om_pos h).ne'] using cp_om hx s hn hc

/-- A number for each path and final state. -/
abbrev Fam := ℕ → ℤ → ℤ → ℝ

def dn (s : Fin 3) (F : Fam) : Fam := fun w n c => ∑ x ∈ range 3, cp x s n c * F (x + 3 * w) (n + (x - 1)) (c + (1 - s))

def ps (n c : ℤ) : Word → Fam → ℝ
  | [], F => F 0 n c
  | s :: ss, F => ps n c ss (dn s F)

def dz : Word → ℤ
  | [] => 0
  | s :: ss => dz ss + (1 - s)

variable {n c : ℤ} {ss : Word} {F G : Fam}

theorem ps_sum {κ : Type} (A : Finset κ) (F : κ → Fam) :
    ps n c ss (fun w N C => ∑ a ∈ A, F a w N C) = ∑ a ∈ A, ps n c ss (F a) := by
  induction ss generalizing F with
  --> ⊢ (ps n c [] fun w N C => ∑ a ∈ A, F a w N C) = ∑ a ∈ A, ps n c [] (F a)
  | nil => rfl
  --> s : Fin 3;  ss : List (Fin 3)
  --> ih : ∀ (F : κ → Fam), (ps n c ss fun w N C => ∑ a ∈ A, F a w N C) = ∑ a ∈ A, ps n c ss (F a)
  --> ⊢ (ps n c (s :: ss) fun w N C => ∑ a ∈ A, F a w N C) = ∑ a ∈ A, ps n c (s :: ss) (F a)
  | cons s ss ih => simp only [ps, ← ih]; unfold dn; /-> ⊢ (ps n c ss fun w n c => ∑ x ∈ range 3, cp x s n c * (fun w N C => ∑ a ∈ A, F a w N C) (x + 3 * w) (n + (↑x - 1)) (c + (1 - ↑↑s))) = ps n c ss fun w N C => ∑ a ∈ A, ∑ x ∈ range 3, cp x s N C * F a (x + 3 * w) (N + (↑x - 1)) (C + (1 - ↑↑s)) -/ simp only [mul_sum, sum_comm (s := A)]

theorem ps_mul (a : ℝ) : ps n c ss (fun w N C => a * F w N C) = a * ps n c ss F := by
  induction ss generalizing F with
  --> ⊢ (ps n c [] fun w N C => a * F w N C) = a * ps n c [] F
  | nil => rfl
  --> s : Fin 3;  ss : List (Fin 3)
  --> ih : ∀ {F : Fam}, (ps n c ss fun w N C => a * F w N C) = a * ps n c ss F
  --> ⊢ (ps n c (s :: ss) fun w N C => a * F w N C) = a * ps n c (s :: ss) F
  | cons s ss ih => simp only [ps, ← ih]; unfold dn; /-> ⊢ (ps n c ss fun w n c => ∑ x ∈ range 3, cp x s n c * (fun w N C => a * F w N C) (x + 3 * w) (n + (↑x - 1)) (c + (1 - ↑↑s))) = ps n c ss fun w N C => a * ∑ x ∈ range 3, cp x s N C * F (x + 3 * w) (N + (↑x - 1)) (C + (1 - ↑↑s)) -/ simp only [mul_sum, mul_left_comm]

theorem ps_add : ps n c ss (fun w N C => F w N C + G w N C) = ps n c ss F + ps n c ss G := by
  simpa using ps_sum (n := n) (c := c) (ss := ss) univ ![F, G]

theorem ps_zero : ps n c ss (fun _ _ _ => 0) = 0 := ps_sum (∅ : Finset ℕ) 0

theorem ps_append (tt : Word) :
    ps n c (tt ++ ss) F = ps n c ss fun w N C => ps N C tt fun v => F (v + 3 ^ tt.length * w) := by
  induction tt generalizing F with
  --> ⊢ ps n c ([] ++ ss) F = ps n c ss fun w N C => ps N C [] fun v => F (v + 3 ^ [].length * w)
  | nil => simp [ps]
  | cons t tt ih =>
    --> t : Fin 3;  tt : List (Fin 3)
    --> ih : ∀ {F : Fam}, ps n c (tt ++ ss) F = ps n c ss fun w N C => ps N C tt fun v => F (v + 3 ^ tt.length * w)
    --> ⊢ ps n c (t :: tt ++ ss) F = ps n c ss fun w N C => ps N C (t :: tt) fun v => F (v + 3 ^ (t :: tt).length * w)
    simp only [List.cons_append, ps, ih]; unfold dn
    --> ⊢ (ps n c ss fun w N C => ps N C tt fun v n c => ∑ x ∈ range 3, cp x t n c * F (x + 3 * (v + 3 ^ tt.length * w)) (n + (↑x - 1)) (c + (1 - ↑↑t))) = ps n c ss fun w N C => ps N C tt fun w_1 n c => ∑ x ∈ range 3, cp x t n c * (fun v => F (v + 3 ^ (t :: tt).length * w)) (x + 3 * w_1) (n + (↑x - 1)) (c + (1 - ↑↑t))
    simp only [List.length_cons, pow_succ', mul_add, mul_assoc, add_assoc]

/-- The coefficient of `J⁺` (`e = 1`) or `J⁻` (`e = -1`). -/
def lad (e n c : ℤ) : ℝ := if e = 1 then n - c else n + c + 1

def ladS (e : ℤ) : Matrix (Fin 3) (Fin 3) ℝ := if e = 1 then Problem.raise else Problem.raiseᵀ

theorem dn_lad {e : ℤ} (he : e = 1 ∨ e = -1) (s : Fin 3) (w : ℕ) :
    ∑ t, ladS e s t * dn t F w n c + dn s (fun w N C => lad e N C * F w N (C + e)) w n c =
      lad e n c * dn s F w n (c + e) := by
  have h (s t : Fin 3) : Problem.raise s t = if s.1 = t + 1 then rt 1 else 0 := by fin_cases s <;> fin_cases t <;> rfl
  simp only [dn, mul_sum, sum_comm (s := univ), ← sum_add_distrib]
  --> ⊢ ∑ x ∈ range 3, (∑ x_1, ladS e s x_1 * (cp x x_1 n c * F (x + 3 * w) (n + (↑x - 1)) (c + (1 - ↑↑x_1))) + cp x s n c * (lad e (n + (↑x - 1)) (c + (1 - ↑↑s)) * F (x + 3 * w) (n + (↑x - 1)) (c + (1 - ↑↑s) + e))) = ∑ i ∈ range 3, lad e n c * (cp i s n (c + e) * F (i + 3 * w) (n + (↑i - 1)) (c + e + (1 - ↑↑s)))
  refine sum_congr rfl fun x hx => ?_
  --> x : ℕ;  hx : x ∈ range 3
  --> ⊢ … + … = lad e n c * (cp x s n (c + e) * F (x + 3 * w) (n + (↑x - 1)) (c + e + (1 - ↑↑s)))
  rw [mem_range] at hx
  --> hx : x < 3
  generalize F (x + 3 * w) (n + (x - 1)) = f
  --> f : ℤ → ℝ
  --> ⊢ ∑ x_1, ladS e s x_1 * (cp x x_1 n c * f (c + (1 - ↑↑x_1))) + cp x s n c * (… * f (c + (1 - ↑↑s) + e)) = lad e n c * (cp x s n (c + e) * f (c + e + (1 - ↑↑s)))
  simp only [Fin.sum_univ_three, cp]
  --> ⊢ ladS e s 0 * (rt x * rt ↑0 * cq (↑n) (↑c) x ↑0 * f (c + (1 - ↑↑0))) + ladS e s 1 * (rt x * rt ↑1 * cq (↑n) (↑c) x ↑1 * f (c + (1 - ↑↑1))) + ladS e s 2 * (rt x * rt ↑2 * cq (↑n) (↑c) x ↑2 * f (c + (1 - ↑↑2))) + rt x * rt ↑s * cq (↑n) (↑c) x ↑s * … = lad e n c * (rt x * rt ↑s * cq (↑n) (↑(c + e)) x ↑s * f (c + e + (1 - ↑↑s)))
  rcases he with rfl | rfl <;> obtain rfl | rfl | rfl := fin_three s
  --> ⊢ ladS 1 0 0 * … + ladS 1 0 1 * … + ladS 1 0 2 * … + rt x * rt ↑0 * cq (↑n) (↑c) x ↑0 * (lad 1 (n + (↑x - 1)) (c + (1 - ↑↑0)) * f (c + (1 - ↑↑0) + 1)) = lad 1 n c * (rt x * rt ↑0 * cq (↑n) (↑(c + 1)) x ↑0 * f (c + 1 + (1 - ↑↑0)))
  all_goals
    simp +decide only [lad, ladS, ↓reduceIte, transpose_apply, h, fin_vals, zero_mul]
    push_cast [Int.add_assoc]
    revert x
    apply three <;> simp only [cq, rt_eq] <;> first | ring1 | (ring_nf; simp only [rt_eq]; ring1)

theorem ps_lad {ι : Type} [Fintype ι] [DecidableEq ι] {e : ℤ} (he : e = 1 ∨ e = -1) {U : Tn ι} {α β : ι} {a : ℝ}
    (h : ∀ tt : Word, tt.length = ss.length → U tt α β = a * ps n c tt F) :
    legSum (ladS e) U ss α β + a * ps n c ss (fun w N C => lad e N C * F w N (C + e)) =
      a * (lad e n c * ps n (c + e) ss F) := by
  induction ss generalizing F U with
  --> h : ∀ (tt : Word), List.length tt = [].length → U tt α β = a * ps n c tt F
  --> ⊢ (legSum (ladS e) U [] α β + a * ps n c [] …) = a * (lad e n c * ps n (c + e) [] F)
  | nil => simp [legSum, ps]
  | cons s ss ih =>
    --> s : Fin 3;  ss : List (Fin 3)
    --> ih : ∀ {F : Fam} {U : Tn ι}, (∀ (tt : Word), List.length tt = ss.length → U tt α β = a * ps n c tt F) → (legSum (ladS e) U ss α β + a * ps n c ss fun w N C => lad e N C * F w N (C + e)) = a * (lad e n c * ps n (c + e) ss F)
    --> h : ∀ (tt : Word), List.length tt = (s :: ss).length → U tt α β = a * ps n c tt F
    --> ⊢ (legSum (ladS e) U (s :: ss) α β + a * ps n c (s :: ss) …) = a * (lad e n c * ps n (c + e) (s :: ss) F)
    rw [ps, ps, ← ih (U := fun v => U (s :: v)) fun tt ht => h _ (by simpa)]
    --> ⊢ legSum (ladS e) U (s :: ss) α β + a * ps n c ss (dn s …) = legSum (ladS e) (fun v => U (s :: v)) ss α β + a * ps n c ss fun w N C => lad e N C * dn s F w N (C + e)
    simp only [← dn_lad he, ps_add, ps_sum, ps_mul, legSum, Matrix.add_apply, Matrix.sum_apply, Matrix.smul_apply,
      fun t => h (t :: ss) rfl, ps, Fin.sum_univ_three, smul_eq_mul]
    --> ⊢ ladS e s 0 * (a * ps n c ss (dn 0 F)) + ladS e s 1 * (a * ps n c ss (dn 1 F)) + ladS e s 2 * (a * ps n c ss (dn 2 F)) + … + a * ps n c ss (dn s fun w N C => lad e N C * F w N (C + e)) = legSum (ladS e) (fun v => U (s :: v)) ss α β + a * (ladS e s 0 * ps n c ss (dn 0 F) + ladS e s 1 * ps n c ss (dn 1 F) + ladS e s 2 * ps n c ss (dn 2 F) + ps n c ss (dn s fun w N C => lad e N C * F w N (C + e)))
    ring

/-- The amplitude from `(n, c)` to `(N, C)`, if path `w` has the coefficient `y w`. -/
def pa (n c : ℤ) (ss : Word) (N C : ℤ) (y : ℕ → ℝ) : ℝ := ps n c ss fun w N' C' => if N' = N ∧ C' = C then y w else 0

variable {N C : ℤ} {y z : ℕ → ℝ}

theorem pa_cons (s : Fin 3) : pa n c (s :: ss) N C y =
    ∑ x ∈ range 3, cp x s (N - (x - 1)) (C - (1 - s)) * pa n c ss (N - (x - 1)) (C - (1 - s)) fun w => y (x + 3 * w) := by
  simp only [pa, ps, ← ps_mul, ← ps_sum]
  --> ⊢ ps n c ss (dn s fun w N' C' => if N' = N ∧ C' = C then y w else 0) = ps n c ss fun w N_1 C_1 => ∑ a ∈ range 3, cp a s (N - (↑a - 1)) (C - (1 - ↑↑s)) * if N_1 = N - (↑a - 1) ∧ C_1 = C - (1 - ↑↑s) then y (a + 3 * w) else 0
  apply congrArg; ext w N' C'
  --> w : ℕ;  N' C' : ℤ
  --> ⊢ dn s (fun w N' C' => if N' = N ∧ C' = C then y w else 0) w N' C' = ∑ a ∈ range 3, … * if N' = N - (↑a - 1) ∧ C' = C - (1 - ↑↑s) then y (a + 3 * w) else 0
  refine sum_congr rfl fun x _ => ?_
  --> x : ℕ;  x✝ : x ∈ range 3
  --> ⊢ cp x s N' C' * … (x + 3 * w) (N' + (↑x - 1)) (C' + (1 - ↑↑s)) = cp x s (N - (↑x - 1)) (C - (1 - ↑↑s)) * if N' = N - (↑x - 1) ∧ C' = C - (1 - ↑↑s) then y (x + 3 * w) else 0
  simp +contextual only [← eq_sub_iff_add_eq, mul_ite, mul_zero]

variable [Funs] [Prog]

theorem wt_zero : f_wt 0 = 0 := by rw [f_wt_eq]; /-> ⊢ (if 0 = 0 then 0 else 0 % 3 + f_wt (0 / 3)) = 0 -/ rfl

theorem wt_step {x : ℕ} (hx : x < 3) (w : ℕ) : f_wt (x + 3 * w) = x + f_wt w := by
  rw [f_wt_eq, show (x + 3 * w) / 3 = w by omega]
  --> ⊢ (if x + 3 * w = 0 then 0 else (x + 3 * w) % 3 + f_wt w) = x + f_wt w
  split
  --> h✝ : x + 3 * w = 0  ⊢ 0 = x + f_wt w
  · rw [show w = 0 by omega, wt_zero]; /-> ⊢ 0 = x + 0 -/ omega
  --> h✝ : ¬x + 3 * w = 0  ⊢ (x + 3 * w) % 3 + f_wt w = x + f_wt w
  · omega

theorem pa_mirror : om n c * pa n c ss N C (fun w => y (f_rev ss.length w)) =
    (ss.map sg).prod * om N C * pa N C (ss.reverse.map Fin.rev) n c y := by
  induction ss generalizing N C y with
  --> ⊢ (om n c * pa n c [] N C fun w => y (f_rev [].length w)) = (List.map sg []).prod * om N C * pa N C (List.map Fin.rev [].reverse) n c y
  | nil => simp only [pa, ps]; rw [f_rev_eq]; simp [ps]; /-> ⊢ (if n = N ∧ c = C then om n c * y 0 else 0) = if N = n ∧ C = c then om N C * y 0 else 0 -/ grind
  | cons s ss ih =>
    --> s : Fin 3;  ss : List (Fin 3)
    --> ih : ∀ {N C : ℤ} {y : ℕ → ℝ}, (om n c * pa n c ss N C fun w => y (f_rev ss.length w)) = (List.map sg ss).prod * om N C * pa N C (List.map Fin.rev ss.reverse) n c y
    --> ⊢ (om n c * pa n c (s :: ss) N C fun w => y (f_rev (s :: ss).length w)) = (List.map sg (s :: ss)).prod * om N C * pa N C (List.map Fin.rev (s :: ss).reverse) n c y
    rw [pa_cons, List.reverse_cons, List.map_append, pa, ps_append, ← sum_range_reflect]
    --> ⊢ (om n c * ∑ j ∈ range 3, cp (3 - 1 - j) s (N - (↑(3 - 1 - j) - 1)) (C - (1 - ↑↑s)) * pa n c ss (N - (↑(3 - 1 - j) - 1)) (C - (1 - ↑↑s)) fun w => y (f_rev (s :: ss).length (3 - 1 - j + 3 * w))) = … * ps N C (List.map Fin.rev [s]) fun w N C => ps N C (List.map Fin.rev ss.reverse) fun v N' C' => if N' = n ∧ C' = c then y (v + 3 ^ (List.map Fin.rev ss.reverse).length * w) else 0
    simp only [List.map_cons, List.map_nil, ps, dn, mul_sum]
    --> ⊢ ∑ i ∈ range 3, om n c * (cp (3 - 1 - i) s (N - (↑(3 - 1 - i) - 1)) (C - (1 - ↑↑s)) * pa n c ss (N - (↑(3 - 1 - i) - 1)) (C - (1 - ↑↑s)) fun w => y (f_rev (s :: ss).length (3 - 1 - i + 3 * w))) = ∑ i ∈ range 3, (sg s :: List.map sg ss).prod * om N C * (cp i s.rev N C * ps (N + (↑i - 1)) (C + (1 - ↑↑s.rev)) (List.map Fin.rev ss.reverse) fun v N' C' => if N' = n ∧ C' = c then y (v + … * (i + 3 * 0)) else 0)
    refine sum_congr rfl fun x hx => ?_
    --> x : ℕ;  hx : x ∈ range 3
    --> ⊢ om n c * (cp (3 - 1 - x) s (N - (↑(3 - 1 - x) - 1)) (C - (1 - ↑↑s)) * pa n c ss (N - (↑(3 - 1 - x) - 1)) (C - (1 - ↑↑s)) fun w => y (f_rev (s :: ss).length (3 - 1 - x + 3 * w))) = … * (cp x s.rev N C * ps (N + (↑x - 1)) (C + (1 - ↑↑s.rev)) (List.map Fin.rev ss.reverse) fun v N' C' => if N' = n ∧ C' = c then y (v + … * (x + 3 * 0)) else 0)
    rw [mem_range] at hx
    --> hx : x < 3
    have e (w) : f_rev (s :: ss).length (2 - x + 3 * w) = f_rev ss.length w + 3 ^ ss.length * x := by
      rw [f_rev_eq, show (2 - x + 3 * w) / 3 = w by omega, show 2 - (2 - x + 3 * w) % 3 = x by omega]; /-> ⊢ (if (s :: ss).length = 0 then 0 else f_rev ((s :: ss).length - 1) w + 3 ^ ((s :: ss).length - 1) * x) = … -/ rfl
    simp only [Nat.reduceSub, e]
    --> ⊢ om n c * (cp (2 - x) s (N - (↑(2 - x) - 1)) (C - (1 - ↑↑s)) * pa n c ss (N - (↑(2 - x) - 1)) (C - (1 - ↑↑s)) fun w => y (f_rev ss.length w + 3 ^ ss.length * x)) = …
    rw [mul_left_comm, ih (y := fun v => y (v + 3 ^ ss.length * x)),
      show N - (↑(2 - x) - 1) = N + (x - 1) by omega, show C - (1 - s) = C + (1 - s.rev) by rw [Fin.val_rev]; /-> ⊢ C - (1 - ↑↑s) = C + (1 - ↑(3 - (↑s + 1))) -/ omega]
    --> ⊢ cp (2 - x) s (N + (↑x - 1)) (C + (1 - ↑↑s.rev)) * ((List.map sg ss).prod * om (N + (↑x - 1)) (C + (1 - ↑↑s.rev)) * pa (N + (↑x - 1)) (C + (1 - ↑↑s.rev)) (List.map Fin.rev ss.reverse) n c fun v => y (v + 3 ^ ss.length * x)) = …
    have := @cp_om (2 - x) (by omega) s (N + (x - 1)) (C + (1 - s.rev)) N C (by omega) (by rw [Fin.val_rev]; /-> ⊢ C + (1 - ↑(3 - (↑s + 1))) + 1 = C + ↑↑s -/ omega)
    --> this : cp (2 - x) s (N + (↑x - 1)) (C + (1 - ↑↑s.rev)) * om (N + (↑x - 1)) (C + (1 - ↑↑s.rev)) = sg s * cp (2 - (2 - x)) s.rev N C * om N C
    rw [show 2 - (2 - x) = x by omega] at this
    --> this : … = sg s * cp x s.rev N C * om N C
    rw [← mul_assoc, mul_left_comm (cp ..), this]
    --> ⊢ ((List.map sg ss).prod * (sg s * cp x s.rev N C * om N C) * …) = …
    simp only [pa, List.prod_cons, List.length_map, List.length_reverse, mul_zero, add_zero]
    --> ⊢ (… * ps (N + (↑x - 1)) (C + (1 - ↑↑s.rev)) (List.map Fin.rev ss.reverse) fun w N' C' => if N' = n ∧ C' = c then y (w + 3 ^ ss.length * x) else 0) = sg s * (List.map sg ss).prod * om N C * (cp x s.rev N C * ps (N + (↑x - 1)) (C + (1 - ↑↑s.rev)) (List.map Fin.rev ss.reverse) fun w N' C' => if N' = n ∧ C' = c then y (w + 3 ^ ss.length * x) else 0)
    ring

theorem ps_congr {n : ℕ} (ok : Ok n c) (h : ∀ (w N : ℕ) C, w < 3 ^ ss.length → n + f_wt w = N + ss.length →
    f_dips ss.length n w = 0 ∧ C = c + dz ss → Ok N C → F w N C = G w N C) : ps n c ss F = ps n c ss G := by
  induction ss generalizing F G with
  --> h : ∀ (w N : ℕ) (C : ℤ), w < 3 ^ [].length → n + f_wt w = N + [].length → f_dips [].length n w = 0 ∧ C = c + dz [] → Ok (↑N) C → F w (↑N) C = G w (↑N) C
  --> ⊢ ps (↑n) c [] F = ps (↑n) c [] G
  | nil => exact h 0 n c (by simp) (by simp [wt_zero]) (by simp [dz, f_dips_eq 0]) ok
  | cons s ss ih =>
    --> s : Fin 3;  ss : List (Fin 3)
    --> ih : ∀ {F G : Fam}, (∀ (w N : ℕ) (C : ℤ), w < 3 ^ ss.length → n + f_wt w = N + ss.length → f_dips ss.length n w = 0 ∧ C = c + dz ss → Ok (↑N) C → F w (↑N) C = G w (↑N) C) → ps (↑n) c ss F = ps (↑n) c ss G
    --> h : ∀ (w N : ℕ) (C : ℤ), w < 3 ^ (s :: ss).length → n + f_wt w = N + (s :: ss).length → f_dips (s :: ss).length n w = 0 ∧ C = c + dz (s :: ss) → Ok (↑N) C → F w (↑N) C = G w (↑N) C
    --> ⊢ ps (↑n) c (s :: ss) F = ps (↑n) c (s :: ss) G
    refine ih fun w N C hw hN hC ok => sum_congr rfl fun x hx => ?_
    --> w N : ℕ;  C : ℤ;  hw : w < 3 ^ ss.length;  hN : n + f_wt w = N + ss.length
    --> hC : f_dips ss.length n w = 0 ∧ C = c + dz ss;  ok : Ok (↑N) C;  x : ℕ;  hx : x ∈ range 3
    --> ⊢ cp x s (↑N) C * F (x + 3 * w) (↑N + (↑x - 1)) (C + (1 - ↑↑s)) = cp x s (↑N) C * G (x + 3 * w) (↑N + (↑x - 1)) (C + (1 - ↑↑s))
    rw [mem_range] at hx
    --> hx : x < 3
    by_cases h' : Ok (N + (x - 1)) (C + (1 - s))
    --> h' : Ok (↑N + (↑x - 1)) (C + (1 - ↑↑s))
    · simp only [List.length_cons, dz, f_dips_eq (_ + 1)] at h
      --> h : ∀ (w N : ℕ) (C : ℤ), w < 3 ^ (ss.length + 1) → n + f_wt w = N + (ss.length + 1) → (if ss.length + 1 = 0 then 0 else if n + f_wt w < ss.length + 1 then 1 else f_dips (ss.length + 1 - 1) n (w / 3)) = 0 ∧ C = c + (dz ss + (1 - ↑↑s)) → Ok (↑N) C → F w (↑N) C = G w (↑N) C
      have := wt_step hx w
      --> this : f_wt (x + 3 * w) = x + f_wt w
      rw [show (N + (x - 1) : ℤ) = ↑(N + x - 1) by omega]
      --> ⊢ cp x s (↑N) C * F (x + 3 * w) (↑(N + x - 1)) (C + (1 - ↑↑s)) = cp x s (↑N) C * G (x + 3 * w) (↑(N + x - 1)) (C + (1 - ↑↑s))
      refine congrArg _ (h _ _ _ (by omega) (by omega) ?_ (by omega))
      --> ⊢ (if ss.length + 1 = 0 then 0 else if n + f_wt (x + 3 * w) < ss.length + 1 then 1 else f_dips (ss.length + 1 - 1) n ((x + 3 * w) / 3)) = 0 ∧ C + (1 - ↑↑s) = c + (dz ss + (1 - ↑↑s))
      rw [if_neg (by omega), if_neg (by omega), show (x + 3 * w) / 3 = w by omega]
      --> ⊢ f_dips (ss.length + 1 - 1) n w = 0 ∧ C + (1 - ↑↑s) = c + (dz ss + (1 - ↑↑s))
      exact ⟨hC.1, by omega⟩
    --> h' : ¬Ok (↑N + (↑x - 1)) (C + (1 - ↑↑s))
    · simp [cp_ok hx s (by omega) (by omega) ok h']

theorem pa_congr {n : ℕ} (ok : Ok n c) (h : ∀ w < 3 ^ ss.length, n + f_wt w = N + ss.length →
    C = c + dz ss → Ok N C → y w = z w) : pa n c ss N C y = pa n c ss N C z :=
  ps_congr ok fun w N C hw hN hC ok => ite_congr rfl (fun e => h w hw (by omega) (by omega) (by omega)) fun _ => rfl

theorem pa_eq_zero {n : ℕ} (ok : Ok n c) (h : ¬(C = c + dz ss ∧ Ok N C)) : pa n c ss N C y = 0 := by
  rw [pa_congr (z := 0) ok fun _ _ _ a b => (h ⟨a, b⟩).elim]; /-> ⊢ pa (↑n) c ss N C 0 = 0 -/ simp [pa, ps_zero]

theorem cast_mu (n y : ℕ) : (f_mu n y : ℝ) = mu n y := by rw [f_mu_eq, mu]; push_cast; /-> ⊢ (if y = 0 then 2 * ↑n * (2 * ↑n + 1) else if y = 1 then (2 * ↑n + 1) * (2 * ↑n + 3) else (2 * ↑n + 3) * (2 * ↑n + 4)) = if y = 0 then 2 * ↑n * (2 * ↑n + 1) else if y = 1 then (2 * ↑n + 1) * (2 * ↑n + 3) else (2 * ↑n + 3) * (2 * ↑n + 4) -/ rfl

theorem cp_orth {x x' : ℕ} (hx : x < 3) (hx' : x' < 3) (h : Ok (N - (x - 1)) C) (h' : Ok (N - (x' - 1)) C) :
    ∑ s : Fin 3, cp x s (N - (x - 1)) C * cp x' s (N - (x' - 1)) C / om N (C + (1 - s)) =
      (if x = x' then (f_mu (N - (x - 1)).toNat x : ℝ) else 0) / om (N - (x - 1)) C := by
  rw [eq_div_iff (om_pos h).ne', sum_mul]
  --> ⊢ ∑ i, cp x i (N - (↑x - 1)) C * cp x' i (N - (↑x' - 1)) C / om N (C + (1 - ↑↑i)) * om (N - (↑x - 1)) C = if x = x' then ↑(f_mu (N - (↑x - 1)).toNat x) else 0
  trans ∑ s : Fin 3, sg s * cp (2 - x) s.rev N (C + (1 - s)) * cp x' s (N - (x' - 1)) C
  --> ⊢ … = ∑ s, sg s * cp (2 - x) s.rev N (C + (1 - ↑↑s)) * cp x' s (N - (↑x' - 1)) C
  · refine sum_congr rfl fun s _ => ?_
    --> s : Fin 3;  x✝ : s ∈ univ
    --> ⊢ cp x s (N - (↑x - 1)) C * cp x' s (N - (↑x' - 1)) C / om N (C + (1 - ↑↑s)) * om (N - (↑x - 1)) C = …
    by_cases ok : Ok N (C + (1 - s))
    --> ok : Ok N (C + (1 - ↑↑s))
    · rw [div_mul_eq_mul_div, div_eq_iff (om_pos ok).ne', mul_right_comm, cp_om (N := N) (C := C + (1 - s)) hx] <;> ring
    --> ok : ¬Ok N (C + (1 - ↑↑s))
    · simp [cp_ok hx' s (by omega) (by omega) h' ok]
  --> ⊢ ∑ s, sg s * cp (2 - x) s.rev N (C + (1 - ↑↑s)) * cp x' s (N - (↑x' - 1)) C = …
  have := cp_cap (N - (x' - 1)) C (2 - x) (by omega) x' hx'
  --> this : ∑ t, sg t * (cp x' t (N - (↑x' - 1)) C * cp (2 - x) t.rev (N - (↑x' - 1) + (↑x' - 1)) (C + (1 - ↑↑t))) = if 2 - x + x' = 2 then mu (↑(N - (↑x' - 1))) x' else 0
  simp only [sub_add_cancel, mul_comm (cp x' ..), ← mul_assoc] at this
  --> this : ∑ x_1, sg x_1 * cp (2 - x) x_1.rev N (C + (1 - ↑↑x_1)) * cp x' x_1 (N - (↑x' - 1)) C = …
  rw [this, cast_mu, ← Int.cast_natCast (Int.toNat _), Int.toNat_of_nonneg (by omega)]
  --> ⊢ (if 2 - x + x' = 2 then mu (↑(N - (↑x' - 1))) x' else 0) = if x = x' then mu (↑(N - (↑x - 1))) x else 0
  exact ite_congr (propext (by omega)) (fun e => e ▸ rfl) fun _ => rfl

theorem sum_three_mul (k : ℕ) (f : ℕ → ℝ) : ∑ w ∈ range (k * 3), f w = ∑ x ∈ range 3, ∑ w ∈ range k, f (x + 3 * w) := by
  induction k with
  --> ⊢ ∑ w ∈ range (0 * 3), f w = ∑ x ∈ range 3, ∑ w ∈ range 0, f (x + 3 * w)
  | zero => simp
  --> ih : ∑ w ∈ range (k * 3), f w = ∑ x ∈ range 3, ∑ w ∈ range k, f (x + 3 * w)
  --> ⊢ ∑ w ∈ range ((k + 1) * 3), f w = ∑ x ∈ range 3, ∑ w ∈ range (k + 1), f (x + 3 * w)
  | succ k ih => rw [Nat.succ_mul k, sum_range_add, ih]; /-> ⊢ ∑ x ∈ range 3, ∑ w ∈ range k, f (x + 3 * w) + ∑ x ∈ range 3, f (k * 3 + x) = … -/ simp only [sum_range_succ _ k, sum_add_distrib, mul_comm k, add_comm (3 * k)]

theorem pa_orth {n : ℕ} (ok : Ok n c) (k : ℕ) :
    ∑ ss ∈ words k, pa n c ss N (c + dz ss) y * pa n c ss N (c + dz ss) z / om N (c + dz ss) =
      ∑ w ∈ range (3 ^ k), if n + f_wt w = N + k then f_weight k n w * (y w * z w / ((2 * n + 2) * om n c)) else 0 := by
  induction k generalizing N y z with
  | zero =>
    --> ⊢ ∑ ss ∈ words 0, … = ∑ w ∈ range (3 ^ 0), if ↑n + ↑(f_wt w) = N + ↑0 then ↑(f_weight 0 n w) * … else 0
    simp [pa, ps, dz, wt_zero, f_weight_eq 0]
    --> ⊢ (if ↑n = N then if ↑n = N then y 0 * z 0 else 0 else 0) / om N c = if ↑n = N then (2 * ↑n + 2) * (y 0 * z 0 / ((2 * ↑n + 2) * om (↑n) c)) else 0
    split <;> [subst N; simp]; /-> ⊢ y 0 * z 0 / om (↑n) c = (2 * ↑n + 2) * (y 0 * z 0 / ((2 * ↑n + 2) * om (↑n) c)) -/ simp [field]
  | succ k ih =>
    --> ih : ∀ {N : ℤ} {y z : ℕ → ℝ}, ∑ ss ∈ words k, pa (↑n) c ss N (c + dz ss) y * pa (↑n) c ss N (c + dz ss) z / om N (c + dz ss) = ∑ w ∈ range (3 ^ k), if ↑n + ↑(f_wt w) = N + ↑k then ↑(f_weight k n w) * (y w * z w / ((2 * ↑n + 2) * om (↑n) c)) else 0
    --> ⊢ ∑ ss ∈ words (k + 1), … = ∑ w ∈ range (3 ^ (k + 1)), if ↑n + ↑(f_wt w) = N + ↑(k + 1) then ↑(f_weight (k + 1) n w) * … else 0
    rw [sum_words_succ, sum_comm, pow_succ, sum_three_mul]
    --> ⊢ ∑ y_1 ∈ words k, ∑ x, pa (↑n) c (x :: y_1) N (c + dz (x :: y_1)) y * pa (↑n) c (x :: y_1) N (c + dz (x :: y_1)) z / om N (c + dz (x :: y_1)) = ∑ x ∈ range 3, ∑ w ∈ range (3 ^ k), if ↑n + ↑(f_wt (x + 3 * w)) = N + ↑(k + 1) then ↑(f_weight (k + 1) n (x + 3 * w)) * (y (x + 3 * w) * z (x + 3 * w) / ((2 * ↑n + 2) * om (↑n) c)) else 0
    trans ∑ ss ∈ words k, ∑ x ∈ range 3, f_mu (N - (x - 1)).toNat x * (pa n c ss (N - (x - 1)) (c + dz ss) (fun w => y (x + 3 * w)) *
      pa n c ss (N - (x - 1)) (c + dz ss) (fun w => z (x + 3 * w)) / om (N - (x - 1)) (c + dz ss))
    --> ⊢ … = ∑ ss ∈ words k, ∑ x ∈ range 3, ↑(f_mu (N - (↑x - 1)).toNat x) * (((pa (↑n) c ss (N - (↑x - 1)) (c + dz ss) fun w => y (x + 3 * w)) * pa (↑n) c ss (N - (↑x - 1)) (c + dz ss) fun w => z (x + 3 * w)) / om (N - (↑x - 1)) (c + dz ss))
    · refine sum_congr rfl fun ss _ => ?_
      --> ss : Word;  x✝ : ss ∈ words k
      --> ⊢ ∑ x, pa (↑n) c (x :: ss) N (c + dz (x :: ss)) y * pa (↑n) c (x :: ss) N (c + dz (x :: ss)) z / om N (c + dz (x :: ss)) = …
      simp only [pa_cons, dz, ← add_assoc, add_sub_cancel_right, sum_mul_sum, sum_div, sum_comm (s := univ),
        mul_mul_mul_comm (cp ..) (pa ..), mul_div_right_comm (cp .. * _), ← sum_mul]
      --> ⊢ ∑ x ∈ range 3, ∑ x_1 ∈ range 3, (∑ i, cp x i (N - (↑x - 1)) (c + dz ss) * cp x_1 i (N - (↑x_1 - 1)) (c + dz ss) / om N (c + dz ss + (1 - ↑↑i))) * (… * pa (↑n) c ss (N - (↑x_1 - 1)) (c + dz ss) fun w => z (x_1 + 3 * w)) = ∑ x ∈ range 3, ↑(f_mu (N - (↑x - 1)).toNat x) * (((pa (↑n) c ss (N - (↑x - 1)) (c + dz ss) fun w => y (x + 3 * w)) * …) / om (N - (↑x - 1)) (c + dz ss))
      refine sum_congr rfl fun x hx => ?_
      --> x : ℕ;  hx : x ∈ range 3  ⊢ (long)
      rw [← sum_ite_eq_of_mem _ x (fun x' => f_mu _ x * (pa .. * pa n c ss (N - (x' - 1)) _ (fun w => z (x' + 3 * w)) / _)) hx]
      --> ⊢ … = ∑ x_1 ∈ range 3, if x = x_1 then ↑(f_mu (N - (↑x - 1)).toNat x) * ((… * pa (↑n) c ss (N - (↑x_1 - 1)) (c + dz ss) fun w => z (x_1 + 3 * w)) / om (N - (↑x - 1)) (c + dz ss)) else 0
      refine sum_congr rfl fun x' hx' => ?_
      --> x' : ℕ;  hx' : x' ∈ range 3
      --> ⊢ (∑ i, cp x i (N - (↑x - 1)) (c + dz ss) * cp x' i (N - (↑x' - 1)) (c + dz ss) / om N (c + dz ss + (1 - ↑↑i))) * (… * pa (↑n) c ss (N - (↑x' - 1)) (c + dz ss) fun w => z (x' + 3 * w)) = if x = x' then ↑(f_mu (N - (↑x - 1)).toNat x) * ((… * pa (↑n) c ss (N - (↑x' - 1)) (c + dz ss) fun w => z (x' + 3 * w)) / om (N - (↑x - 1)) (c + dz ss)) else 0
      by_cases h : Ok (N - (x - 1)) (c + dz ss); swap; /-> h : ¬Ok (N - (↑x - 1)) (c + dz ss) -/ simp [pa_eq_zero ok (not_and_of_not_right _ h)]
      --> h : Ok (N - (↑x - 1)) (c + dz ss)
      by_cases h' : Ok (N - (x' - 1)) (c + dz ss); swap; /-> h' : ¬Ok (N - (↑x' - 1)) (c + dz ss) -/ simp [pa_eq_zero ok (not_and_of_not_right _ h')]
      --> h' : Ok (N - (↑x' - 1)) (c + dz ss)
      rw [cp_orth (mem_range.1 hx) (mem_range.1 hx') h h']
      --> ⊢ (if x = x' then ↑(f_mu (N - (↑x - 1)).toNat x) else 0) / om (N - (↑x - 1)) (c + dz ss) * … = …
      split <;> ring
    --> ⊢ ∑ ss ∈ words k, ∑ x ∈ range 3, ↑(f_mu (N - (↑x - 1)).toNat x) * (((pa (↑n) c ss (N - (↑x - 1)) (c + dz ss) fun w => y (x + 3 * w)) * pa (↑n) c ss (N - (↑x - 1)) (c + dz ss) fun w => z (x + 3 * w)) / om (N - (↑x - 1)) (c + dz ss)) = …
    rw [sum_comm]
    --> ⊢ ∑ y_1 ∈ range 3, ∑ x ∈ words k, ↑(f_mu (N - (↑y_1 - 1)).toNat y_1) * (((pa (↑n) c x (N - (↑y_1 - 1)) (c + dz x) fun w => y (y_1 + 3 * w)) * pa (↑n) c x (N - (↑y_1 - 1)) (c + dz x) fun w => z (y_1 + 3 * w)) / om (N - (↑y_1 - 1)) (c + dz x)) = …
    refine sum_congr rfl fun x hx => ?_
    --> x : ℕ;  hx : x ∈ range 3
    --> ⊢ ∑ x_1 ∈ words k, ↑(f_mu (N - (↑x - 1)).toNat x) * (((pa (↑n) c x_1 (N - (↑x - 1)) (c + dz x_1) fun w => y (x + 3 * w)) * pa (↑n) c x_1 (N - (↑x - 1)) (c + dz x_1) fun w => z (x + 3 * w)) / om (N - (↑x - 1)) (c + dz x_1)) = …
    rw [mem_range] at hx
    --> hx : x < 3
    rw [← mul_sum, ih, mul_sum]
    --> ⊢ (∑ i ∈ range (3 ^ k), ↑(f_mu (N - (↑x - 1)).toNat x) * if ↑n + ↑(f_wt i) = N - (↑x - 1) + ↑k then ↑(f_weight k n i) * (y (x + 3 * i) * z (x + 3 * i) / ((2 * ↑n + 2) * om (↑n) c)) else 0) = …
    refine sum_congr rfl fun w _ => ?_
    --> w : ℕ;  x✝ : w ∈ range (3 ^ k)
    --> ⊢ (↑(f_mu (N - (↑x - 1)).toNat x) * if ↑n + ↑(f_wt w) = N - (↑x - 1) + ↑k then ↑(f_weight k n w) * … else 0) = if ↑n + ↑(f_wt (x + 3 * w)) = N + ↑(k + 1) then ↑(f_weight (k + 1) n (x + 3 * w)) * (y (x + 3 * w) * z (x + 3 * w) / ((2 * ↑n + 2) * om (↑n) c)) else 0
    rw [wt_step hx, f_weight_eq (k + 1), show (x + 3 * w) / 3 = w by omega, show (x + 3 * w) % 3 = x by omega, mul_ite]
    --> ⊢ (if ↑n + ↑(f_wt w) = N - (↑x - 1) + ↑k then ↑(f_mu (N - (↑x - 1)).toNat x) * (↑(f_weight k n w) * …) else ↑(f_mu (N - (↑x - 1)).toNat x) * 0) = if ↑n + ↑(x + f_wt w) = N + ↑(k + 1) then ↑(if k + 1 = 0 then 2 * n + 2 else f_mu (n + f_wt w - (k + 1 - 1)) x * f_weight (k + 1 - 1) n w) * … else 0
    refine ite_congr (propext (by omega)) (fun h => ?_) (by simp)
    --> h : ↑n + ↑(x + f_wt w) = N + ↑(k + 1)
    --> ⊢ ↑(f_mu (N - (↑x - 1)).toNat x) * (↑(f_weight k n w) * (y (x + 3 * w) * z (x + 3 * w) / ((2 * ↑n + 2) * om (↑n) c))) = ↑(if k + 1 = 0 then 2 * n + 2 else f_mu (n + f_wt w - (k + 1 - 1)) x * f_weight (k + 1 - 1) n w) * (y (x + 3 * w) * z (x + 3 * w) / ((2 * ↑n + 2) * om (↑n) c))
    rw [show (N - (x - 1)).toNat = n + f_wt w - k by omega]
    --> ⊢ ↑(f_mu (n + f_wt w - k) x) * … = …
    simp [mul_assoc]

def cf (k n w u : ℕ) : ℝ := (f_plus k n w u - f_minus k n w u) / f_den k n w

/-- The action of kind `k` behind `i` legs, if `H` gives the height from the rest of the word. -/
def lin (k i : ℕ) (H : ℕ → ℕ) (F : Fam) : Fam := fun w N C =>
  ∑ u ∈ range 3, cf k (H (w / 3 ^ i / 3 ^ f_nout k)) (w / 3 ^ i % 3 ^ f_nout k) u * F (f_key k i (f_nout k) w u) N C

variable {H : ℕ → ℕ}

theorem dn_lin (s : Fin 3) (k i : ℕ) : dn s (lin k (i + 1) H F) = lin k i H (dn s F) := by
  ext w N C
  --> w : ℕ;  N C : ℤ  ⊢ dn s (lin k (i + 1) H F) w N C = lin k i H (dn s F) w N C
  simp only [dn, lin, mul_sum]
  --> ⊢ ∑ x ∈ range 3, ∑ i_1 ∈ range 3, cp x s N C * (cf k (H ((x + 3 * w) / 3 ^ (i + 1) / 3 ^ f_nout k)) ((x + 3 * w) / 3 ^ (i + 1) % 3 ^ f_nout k) i_1 * F (f_key k (i + 1) (f_nout k) (x + 3 * w) i_1) (N + (↑x - 1)) (C + (1 - ↑↑s))) = ∑ u ∈ range 3, ∑ i_1 ∈ range 3, cf k (H (w / 3 ^ i / 3 ^ f_nout k)) (w / 3 ^ i % 3 ^ f_nout k) u * (cp i_1 s N C * F (i_1 + 3 * f_key k i (f_nout k) w u) (N + (↑i_1 - 1)) (C + (1 - ↑↑s)))
  rw [sum_comm]
  --> ⊢ ∑ y ∈ range 3, ∑ x ∈ range 3, cp x s N C * (cf k … … y * F (f_key k (i + 1) (f_nout k) (x + 3 * w) y) (N + (↑x - 1)) (C + (1 - ↑↑s))) = …
  refine sum_congr rfl fun u _ => sum_congr rfl fun x hx => ?_
  --> u : ℕ;  x✝ : u ∈ range 3;  x : ℕ;  hx : x ∈ range 3
  --> ⊢ cp x s N C * (cf k … … u * F (f_key k (i + 1) (f_nout k) (x + 3 * w) u) (N + (↑x - 1)) (C + (1 - ↑↑s))) = … * (cp x s N C * F (x + 3 * f_key k i (f_nout k) w u) (N + (↑x - 1)) (C + (1 - ↑↑s)))
  rw [mem_range] at hx
  --> hx : x < 3
  simp only [f_key_eq, pow_succ', ← Nat.div_div_eq_div_mul, Nat.mod_mul, show (x + 3 * w) / 3 = w by omega,
    show (x + 3 * w) % 3 = x by omega, mul_add, add_assoc, mul_assoc, mul_left_comm (cp ..)]

omit [Funs] [Prog] in
theorem dn_dn (s t : Fin 3) (w : ℕ) : dn t (dn s F) w n c = rt s * rt t * ∑ y ∈ range 3, ∑ x ∈ range 3,
    rt x * rt y * gg n c s t x y * F (x + 3 * y + 9 * w) (n + (x + y : ℕ) - 2) (c + 2 - (s + t : ℤ)) := by
  simp only [dn, mul_sum, ← mul_assoc, cp_cp]
  --> ⊢ ∑ x ∈ range 3, ∑ x_1 ∈ range 3, rt ↑s * rt ↑t * rt x_1 * rt x * gg (↑n) (↑c) (↑s) (↑t) x_1 x * F (x_1 + 3 * (x + 3 * w)) (n + (↑x - 1) + (↑x_1 - 1)) (c + (1 - ↑↑t) + (1 - ↑↑s)) = ∑ x ∈ range 3, ∑ x_1 ∈ range 3, rt ↑s * rt ↑t * rt x_1 * rt x * gg (↑n) (↑c) (↑s) (↑t) x_1 x * F (x_1 + 3 * x + 9 * w) (n + ↑(x_1 + x) - 2) (c + 2 - (↑↑s + ↑↑t))
  refine sum_congr rfl fun y _ => sum_congr rfl fun x _ => congrArg _ (congr (congrArg₂ F ?_ ?_) ?_) <;> omega

theorem lin_two {k m : ℕ} (hk : f_nout k = 2) (hm : m < 9) (w : ℕ) :
    lin k 0 H F (m + 9 * w) n c = ∑ u ∈ range 3, cf k (H w) m u * F (f_win k m u + 3 ^ f_nin k * w) n c := by
  simp only [lin, f_key_eq, hk, pow_zero, Nat.div_one, Nat.mod_one, show (m + 9 * w) / 3 ^ 2 = w by omega,
    show (m + 9 * w) % 3 ^ 2 = m by omega, zero_add, one_mul]

local macro "tables" : tactic => `(tactic| simp +decide only [sum_three, cf, f_plus_eq, f_minus_eq, f_den_eq, f_win_eq, f_nin_eq, rt_eq, ↓reduceIte,
  Nat.reduceAdd, Nat.reduceMul, Nat.reduceDiv, Nat.reduceMod, Nat.reduceSub, Nat.reducePow, Nat.cast_zero, sub_zero, zero_div, zero_mul, add_zero, one_mul, mul_one])

theorem dn_swap (s t : Fin 3) (w : ℕ) : dn t (dn s (lin 6 0 H F)) w (H w) c = dn s (dn t F) w (H w) c := by
  rw [dn_dn, dn_dn, mul_comm (rt t), add_comm (t : ℤ)]
  --> ⊢ rt ↑s * rt ↑t * ∑ y ∈ range 3, ∑ x ∈ range 3, rt x * rt y * gg (↑↑(H w)) (↑c) (↑s) (↑t) x y * lin 6 0 H F (x + 3 * y + 9 * w) (↑(H w) + ↑(x + y) - 2) (c + 2 - (↑↑s + ↑↑t)) = rt ↑s * rt ↑t * ∑ y ∈ range 3, ∑ x ∈ range 3, rt x * rt y * gg (↑↑(H w)) (↑c) (↑t) (↑s) x y * F (x + 3 * y + 9 * w) (↑(H w) + ↑(x + y) - 2) (c + 2 - (↑↑s + ↑↑t))
  refine congrArg _ ?_
  --> ⊢ ∑ y ∈ range 3, ∑ x ∈ range 3, rt x * rt y * gg (↑↑(H w)) (↑c) (↑s) (↑t) x y * lin 6 0 H F (x + 3 * y + 9 * w) (↑(H w) + ↑(x + y) - 2) (c + 2 - (↑↑s + ↑↑t)) = ∑ y ∈ range 3, ∑ x ∈ range 3, rt x * rt y * gg (↑↑(H w)) (↑c) (↑t) (↑s) x y * F (x + 3 * y + 9 * w) (↑(H w) + ↑(x + y) - 2) (c + 2 - (↑↑s + ↑↑t))
  simp only [sum_three, Nat.reduceAdd, Nat.reduceMul, Nat.reduceLT, lin_two (f_nout_eq 6)]
  tables
  obtain ⟨h0, h8, h1, h3, h5, h7, h4, h2, h6⟩ := gg_swap (H w : ℤ) c s s.2 t t.2
  --> h0 : gg (↑↑(H w)) (↑c) (↑t) (↑s) 0 0 = gg (↑↑(H w)) (↑c) (↑s) (↑t) 0 0
  --> h8 : gg (↑↑(H w)) (↑c) (↑t) (↑s) 2 2 = gg (↑↑(H w)) (↑c) (↑s) (↑t) 2 2
  --> h1 : gg (↑↑(H w)) (↑c) (↑t) (↑s) 1 0 * (2 * ↑↑(H w) + 1) = 2 * gg (↑↑(H w)) (↑c) (↑s) (↑t) 1 0 + (2 * ↑↑(H w) - 1) * gg (↑↑(H w)) (↑c) (↑s) (↑t) 0 1
  --> h3 : gg (↑↑(H w)) (↑c) (↑t) (↑s) 0 1 * (2 * ↑↑(H w) + 1) = (2 * ↑↑(H w) + 3) * gg (↑↑(H w)) (↑c) (↑s) (↑t) 1 0 - 2 * gg (↑↑(H w)) (↑c) (↑s) (↑t) 0 1
  --> h5 : gg (↑↑(H w)) (↑c) (↑t) (↑s) 2 1 * (2 * ↑↑(H w) + 3) = 2 * gg (↑↑(H w)) (↑c) (↑s) (↑t) 2 1 + (2 * ↑↑(H w) + 1) * gg (↑↑(H w)) (↑c) (↑s) (↑t) 1 2
  --> h7 : gg (↑↑(H w)) (↑c) (↑t) (↑s) 1 2 * (2 * ↑↑(H w) + 3) = (2 * ↑↑(H w) + 5) * gg (↑↑(H w)) (↑c) (↑s) (↑t) 2 1 - 2 * gg (↑↑(H w)) (↑c) (↑s) (↑t) 1 2
  --> h4 : gg (↑↑(H w)) (↑c) (↑t) (↑s) 1 1 * (2 * (↑↑(H w) + 1) * (2 * ↑↑(H w) + 1) * (2 * ↑↑(H w) + 3)) = (2 * ↑↑(H w) + 1) ^ 2 * gg (↑↑(H w)) (↑c) (↑s) (↑t) 0 2 + 2 * (↑↑(H w) + 1) * (4 * ↑↑(H w) * (↑↑(H w) + 2) - 1) * gg (↑↑(H w)) (↑c) (↑s) (↑t) 1 1 - (2 * ↑↑(H w) + 3) ^ 2 * gg (↑↑(H w)) (↑c) (↑s) (↑t) 2 0
  --> h2 : gg (↑↑(H w)) (↑c) (↑t) (↑s) 2 0 = gg (↑↑(H w)) (↑c) (↑s) (↑t) 2 0 + 2 * ↑↑(H w) * (gg (↑↑(H w)) (↑c) (↑t) (↑s) 1 1 - gg (↑↑(H w)) (↑c) (↑s) (↑t) 1 1)
  --> h6 : gg (↑↑(H w)) (↑c) (↑t) (↑s) 0 2 = gg (↑↑(H w)) (↑c) (↑s) (↑t) 0 2 - 2 * (↑↑(H w) + 2) * (gg (↑↑(H w)) (↑c) (↑t) (↑s) 1 1 - gg (↑↑(H w)) (↑c) (↑s) (↑t) 1 1)
  --> ⊢ (long)
  rw [← eq_div_iff (by positivity)] at h1 h3 h5 h7 h4
  --> h1 : gg (↑↑(H w)) (↑c) (↑t) (↑s) 1 0 = (2 * gg (↑↑(H w)) (↑c) (↑s) (↑t) 1 0 + …) / (2 * ↑↑(H w) + 1)
  --> h3 : gg (↑↑(H w)) (↑c) (↑t) (↑s) 0 1 = (… - 2 * gg (↑↑(H w)) (↑c) (↑s) (↑t) 0 1) / (2 * ↑↑(H w) + 1)
  --> h5 : gg (↑↑(H w)) (↑c) (↑t) (↑s) 2 1 = (2 * gg (↑↑(H w)) (↑c) (↑s) (↑t) 2 1 + …) / (2 * ↑↑(H w) + 3)
  --> h7 : gg (↑↑(H w)) (↑c) (↑t) (↑s) 1 2 = (… - 2 * gg (↑↑(H w)) (↑c) (↑s) (↑t) 1 2) / (2 * ↑↑(H w) + 3)
  --> h4 : gg (↑↑(H w)) (↑c) (↑t) (↑s) 1 1 = (… - …) / (2 * (↑↑(H w) + 1) * (2 * ↑↑(H w) + 1) * (2 * ↑↑(H w) + 3))
  --> ⊢ (long)
  rw [h0, h8, h1, h3, h5, h7, h2, h6, h4]
  push_cast
  simp only [← smul_eq_mul _ (F ..), ← smul_eq_mul _ (_ • F ..), ← smul_eq_mul _ (_ + _ • F ..)]
  match_scalars <;> field

theorem dn_cup (s t : Fin 3) (w : ℕ) :
    dn t (dn s (lin 8 0 H F)) w (H w) c = (if s = t.rev then sg t else 0) * F w (H w) c := by
  rw [dn_dn]
  --> ⊢ rt ↑s * rt ↑t * ∑ y ∈ range 3, ∑ x ∈ range 3, rt x * rt y * gg (↑↑(H w)) (↑c) (↑s) (↑t) x y * lin 8 0 H F (x + 3 * y + 9 * w) (↑(H w) + ↑(x + y) - 2) (c + 2 - (↑↑s + ↑↑t)) = …
  simp only [sum_three, Nat.reduceAdd, Nat.reduceMul, Nat.reduceLT, lin_two (f_nout_eq 8)]
  tables
  rw [eq_div_of_mul_eq (by positivity) (gg_cup (H w : ℤ) c s s.2 t t.2)]
  trans rt s * rt t * (if s.1 + t = 2 then if t.1 = 1 then 1 else -2 else 0) / 2 * F w (H w) (c + 2 - (s + t : ℤ))
  · push_cast [zero_add, add_sub_cancel_right]; field
  --> ⊢ (rt ↑s * rt ↑t * if ↑s + ↑t = 2 then if ↑t = 1 then 1 else -2 else 0) / 2 * F w (↑(H w)) (c + 2 - (↑↑s + ↑↑t)) = …
  · obtain rfl | rfl | rfl := fin_three s <;> obtain rfl | rfl | rfl := fin_three t <;>
      simp +decide only [fin_vals, rt_eq, ↓reduceIte, mul_zero, zero_mul] <;> norm_num

theorem dn_cap (w : ℕ) : lin 7 0 H F w (H w) c = ∑ s, sg s * dn s (dn s.rev F) w (H w) c := by
  trans ∑ y ∈ range 3, ∑ x ∈ range 3, (if x + y = 2 then mu (H w : ℤ) y else 0) * F (x + 3 * y + 9 * w) (H w + (x + y : ℕ) - 2) c
  --> ⊢ lin 7 0 H F w (↑(H w)) c = ∑ y ∈ range 3, ∑ x ∈ range 3, (if x + y = 2 then mu (↑↑(H w)) y else 0) * F (x + 3 * y + 9 * w) (↑(H w) + ↑(x + y) - 2) c
  · simp only [lin, f_key_eq, show f_nout 7 = 0 from f_nout_eq 7, pow_zero, Nat.div_one, Nat.mod_one]
    --> ⊢ ∑ x ∈ range 3, cf 7 (H w) 0 x * F (0 + 1 * (f_win 7 0 x + 3 ^ f_nin 7 * w)) (↑(H w)) c = …
    tables
    --> ⊢ ↑(f_mu (H w) 2) / ↑1 * F (0 + (6 + 9 * w)) (↑(H w)) c + ↑(f_mu (H w) 1) / ↑1 * F (0 + (4 + 9 * w)) (↑(H w)) c + ↑(f_mu (H w) 0) / ↑1 * F (0 + (2 + 9 * w)) (↑(H w)) c = 0 + mu (↑↑(H w)) 0 * F (2 + 9 * w) (↑(H w) + ↑2 - 2) c + (0 + mu (↑↑(H w)) 1 * F (4 + 9 * w) (↑(H w) + ↑2 - 2) c) + mu (↑↑(H w)) 2 * F (6 + 9 * w) (↑(H w) + ↑2 - 2) c
    push_cast [cast_mu, zero_add, add_sub_cancel_right]
    --> ⊢ mu (↑(H w)) 2 / 1 * F (6 + 9 * w) (↑(H w)) c + mu (↑(H w)) 1 / 1 * F (4 + 9 * w) (↑(H w)) c + mu (↑(H w)) 0 / 1 * F (2 + 9 * w) (↑(H w)) c = mu (↑(H w)) 0 * F (2 + 9 * w) (↑(H w)) c + mu (↑(H w)) 1 * F (4 + 9 * w) (↑(H w)) c + mu (↑(H w)) 2 * F (6 + 9 * w) (↑(H w)) c
    ring
  --> ⊢ ∑ y ∈ range 3, ∑ x ∈ range 3, (if x + y = 2 then mu (↑↑(H w)) y else 0) * F (x + 3 * y + 9 * w) (↑(H w) + ↑(x + y) - 2) c = …
  simp only [dn, mul_sum, sum_comm (s := univ)]
  --> ⊢ … = ∑ x ∈ range 3, ∑ y ∈ range 3, ∑ x_1, sg x_1 * (cp x x_1 (↑(H w)) c * (cp y x_1.rev (↑(H w) + (↑x - 1)) (c + (1 - ↑↑x_1)) * F (y + 3 * (x + 3 * w)) (↑(H w) + (↑x - 1) + (↑y - 1)) (c + (1 - ↑↑x_1) + (1 - ↑↑x_1.rev))))
  refine sum_congr rfl fun y hy => sum_congr rfl fun x hx => ?_
  --> y : ℕ;  hy : y ∈ range 3;  x : ℕ;  hx : x ∈ range 3
  --> ⊢ … = ∑ x_1, sg x_1 * (cp y x_1 (↑(H w)) c * (cp x x_1.rev (↑(H w) + (↑y - 1)) (c + (1 - ↑↑x_1)) * F (x + 3 * (y + 3 * w)) (↑(H w) + (↑y - 1) + (↑x - 1)) (c + (1 - ↑↑x_1) + (1 - ↑↑x_1.rev))))
  rw [← cp_cap _ c x (mem_range.1 hx) y (mem_range.1 hy), sum_mul]
  --> ⊢ ∑ i, sg i * (cp y i (↑(H w)) c * cp x i.rev (↑(H w) + (↑y - 1)) (c + (1 - ↑↑i))) * … = …
  simp only [← mul_assoc]
  --> ⊢ ∑ x_1, sg x_1 * cp y x_1 (↑(H w)) c * … * F (x + 3 * y + 9 * w) (↑(H w) + ↑(x + y) - 2) c = ∑ x_1, sg x_1 * cp y x_1 (↑(H w)) c * cp x x_1.rev (↑(H w) + (↑y - 1)) (c + (1 - ↑↑x_1)) * …
  refine sum_congr rfl fun s _ => congrArg _ (congr (congrArg₂ F ?_ ?_) ?_) <;> have := s.val_rev <;> omega

end Gap.En
end
end

section -- Gap.EnRep
/-! Invariant tensors and their components in the path basis (helper3). -/

noncomputable section
namespace Gap.En
open Matrix Tr Funs Prog Finset

def rho (n c : ℤ) : ℝ := √(om n c)

theorem rho_pos {n c : ℤ} (h : Ok n c) : 0 < rho n c := Real.sqrt_pos.2 (om_pos h)

theorem rho_sq {n c : ℤ} (h : Ok n c) : rho n c ^ 2 = om n c := Real.sq_sqrt (om_pos h).le

theorem pa_sum {n c N C : ℤ} {ss : Word} (A : Finset ℕ) (a : ℕ → ℝ) (y : ℕ → ℕ → ℝ) :
    ∑ i ∈ A, a i * pa n c ss N C (y i) = pa n c ss N C fun w => ∑ i ∈ A, a i * y i w := by
  simp only [pa, ← ps_mul, ← ps_sum, mul_ite, mul_zero, sum_ite_irrel, sum_const_zero]

variable [Funs] [Prog]

def states : Finset (Σ _ : ℕ, ℤ × ℕ) := (range 12).sigma fun n => Icc (-n - 1 : ℤ) n ×ˢ range (f_m n)

/-- Height, magnetic number and multiplicity index. -/
@[ext] structure St where
  n : ℕ
  c : ℤ
  i : ℕ
  ok : Ok n c
  lt : i < f_m n

theorem m_le (n : ℕ) : f_m n ≤ 8192 ∧ (12 ≤ n → f_m n = 0) := by rw [f_m_eq]; /-> ⊢ (if n < 12 then min 8192 (fu_m n) else 0) ≤ 8192 ∧ (12 ≤ n → (if n < 12 then min 8192 (fu_m n) else 0) = 0) -/ split <;> omega

theorem St.n_lt (α : St) : α.n < 12 := by have := α.lt; have := m_le α.n; /-> this✝ : α.i < f_m α.n;  this : f_m α.n ≤ 8192 ∧ (12 ≤ α.n → f_m α.n = 0) -/ omega

def stEquiv : states ≃ St where
  toFun x := ⟨x.1.1, x.1.2.1, x.1.2.2, mem_Icc.1 (mem_product.1 (mem_sigma.1 x.2).2).1, mem_range.1 (mem_product.1 (mem_sigma.1 x.2).2).2⟩
  invFun α := ⟨⟨α.n, α.c, α.i⟩, mem_sigma.2 ⟨mem_range.2 α.n_lt, mem_product.2 ⟨mem_Icc.2 α.ok, mem_range.2 α.lt⟩⟩⟩

instance : Finite St := .of_equiv _ stEquiv
instance : Fintype St := .ofFinite _
instance : DecidableEq St := Classical.decEq _

theorem sum_st (G : ℕ → ℤ → ℕ → ℝ) :
    ∑ α : St, G α.n α.c α.i = ∑ n ∈ range 12, ∑ c ∈ Icc (-n - 1 : ℤ) n, ∑ i ∈ range (f_m n), G n c i := by
  rw [← stEquiv.sum_comp]
  --> ⊢ ∑ i, G (stEquiv i).n (stEquiv i).c (stEquiv i).i = …
  refine (sum_coe_sort states fun x => G x.1 x.2.1 x.2.2).trans ?_
  --> ⊢ ∑ i ∈ states, G i.fst i.snd.1 i.snd.2 = ∑ n ∈ range 12, ∑ c ∈ Icc (-↑n - 1) ↑n, ∑ i ∈ range (f_m n), G n c i
  simp only [states, sum_sigma, sum_product]

variable {n i j k : ℕ} {c : ℤ} {U V D : Tn St} {y₀ z₀ : ℕ → ℝ} {y z : ℕ → ℕ → ℝ} {u u' : ℕ → ℕ → ℕ → ℕ → ℝ}

theorem sum_st_at (G : ℕ → ℤ → ℕ → ℝ) (c : ℤ) (h : ∀ (n : ℕ) C i, ¬(C = c ∧ Ok n C) → G n C i = 0) :
    ∑ α : St, G α.n α.c α.i = ∑ n ∈ range 12, ∑ i ∈ range (f_m n), G n c i :=
  (sum_st G).trans <| sum_congr rfl fun _ _ => sum_eq_single c (fun _ _ e => sum_eq_zero fun _ _ => h _ _ _ fun a => e a.1)
    fun e => sum_eq_zero fun _ _ => h _ _ _ fun a => e (mem_Icc.2 a.2)

theorem sum_height (n : ℕ) (f : ℕ → ℝ) :
    ∑ N ∈ range 12, ∑ i ∈ range (f_m N), (if n = N then f i else 0) = ∑ i ∈ range (f_m n), f i := by
  simp +contextual [(m_le n).2]

def ket (n : ℕ) (c : ℤ) (y : ℕ → ℝ) (α : St) : ℝ := if n = α.n ∧ c = α.c then y α.i else 0

theorem sum_ket (ok : Ok n c) (f : ℕ → ℝ) : ∑ α, ket n c f α = ∑ i ∈ range (f_m n), f i := by
  refine (sum_st_at (fun N C i => if n = N ∧ c = C then f i else 0) c fun N C i h => if_neg (by omega)).trans ?_
  --> ⊢ (∑ n_1 ∈ range 12, ∑ i ∈ range (f_m n_1), if n = n_1 ∧ c = c then f i else 0) = ∑ i ∈ range (f_m n), f i
  simp only [and_true, sum_height]

/-- `D` has `k` legs, and maps the multiplet `y₀` of height `n` to the multiplets `y w` at the ends of the paths `w`. -/
def Rep (n : ℕ) (y₀ : ℕ → ℝ) (k : ℕ) (D : Tn St) (y : ℕ → ℕ → ℝ) : Prop :=
  ∀ c, Ok n c → ∀ (α : St) (ss : Word), ss.length = k →
    (D ss *ᵥ ket n c y₀) α = rho n c / rho α.n α.c * pa n c ss α.n α.c fun w => y w α.i

theorem Rep.one : Rep n y₀ 0 (fun _ => 1) fun _ => y₀ := fun c ok α ss h => by
  --> ⊢ ((fun x => 1) ss *ᵥ ket n c y₀) α = rho (↑n) c / rho (↑α.n) α.c * pa (↑n) c ss (↑α.n) α.c fun w => (fun x => y₀) w α.i
  obtain rfl := List.length_eq_zero_iff.1 h
  --> h : [].length = 0
  --> ⊢ ((fun x => 1) [] *ᵥ ket n c y₀) α = rho (↑n) c / rho (↑α.n) α.c * pa (↑n) c [] (↑α.n) α.c fun w => (fun x => y₀) w α.i
  simp +contextual only [one_mulVec, ket, pa, ps, Nat.cast_inj, mul_ite, mul_zero, div_self (rho_pos α.ok).ne', one_mul]

theorem Rep.congr (h : Rep n y₀ k U y) (e : Same k U V) : Rep n y₀ k V y :=
  fun c ok α ss hs => e ss hs ▸ h c ok α ss hs

theorem Rep.dips (h : Rep n y₀ k U y) : Rep n y₀ k U fun w i => if f_dips k n w ≠ 1 then y w i else 0 := fun c ok α ss hs =>
  (h c ok α ss hs).trans (congrArg _ (ps_congr ok fun _ _ _ _ _ e _ => by simp [← hs, e.1]))

def dense (u : ℕ → ℕ → ℕ → ℕ → ℝ) : Tn St := fun ss => .of fun α β =>
  rho β.n β.c / rho α.n α.c * pa β.n β.c ss α.n α.c fun w => u β.n w α.i β.i

theorem Rep.mul (h : Rep n y₀ k D y) : Rep n y₀ (j + k) (tmul j (dense u) D) fun w i =>
    ∑ l ∈ range (f_m (n + f_wt (w / 3 ^ j) - k)), u (n + f_wt (w / 3 ^ j) - k) (w % 3 ^ j) i l * y (w / 3 ^ j) l := by
  intro c ok α ss hs
  --> c : ℤ;  ok : Ok (↑n) c;  α : St;  ss : Word;  hs : List.length ss = j + k
  --> ⊢ (tmul j (dense u) D ss *ᵥ ket n c y₀) α = rho (↑n) c / rho (↑α.n) α.c * pa (↑n) c ss (↑α.n) α.c fun w => (fun w i => …) w α.i
  obtain ⟨tt, ss, rfl, rfl, rfl⟩ := exists_append _ _ hs
  --> tt : Word;  h : Rep n y₀ (List.length ss) D y
  --> hs : List.length (tt ++ ss) = List.length tt + List.length ss
  --> ⊢ (tmul (List.length tt) (dense u) D (tt ++ ss) *ᵥ ket n c y₀) α = rho (↑n) c / rho (↑α.n) α.c * pa (↑n) c (tt ++ ss) (↑α.n) α.c fun w => (fun w i => ∑ l ∈ range (f_m (n + f_wt (w / 3 ^ List.length tt) - List.length ss)), u (n + f_wt (w / 3 ^ List.length tt) - List.length ss) (w % 3 ^ List.length tt) i l * y (w / 3 ^ List.length tt) l) w α.i
  trans rho n c / rho α.n α.c * ∑ β : St, (pa β.n β.c tt α.n α.c fun w => u β.n w α.i β.i) * pa n c ss β.n β.c fun w => y w β.i
  --> ⊢ … = rho (↑n) c / rho (↑α.n) α.c * ∑ β, (pa (↑β.n) β.c tt (↑α.n) α.c fun w => u β.n w α.i β.i) * pa (↑n) c ss (↑β.n) β.c fun w => y w β.i
  · rw [tmul_append rfl, ← mulVec_mulVec, mul_sum]
    --> ⊢ (dense u tt *ᵥ D ss *ᵥ ket n c y₀) α = ∑ i, rho (↑n) c / rho (↑α.n) α.c * ((pa (↑i.n) i.c tt (↑α.n) α.c fun w => u i.n w α.i i.i) * pa (↑n) c ss (↑i.n) i.c fun w => y w i.i)
    refine sum_congr rfl fun β _ => ?_
    --> β : St;  x✝ : β ∈ univ
    --> ⊢ (fun j => dense u tt α j) β * (D ss *ᵥ ket n c y₀) β = rho (↑n) c / rho (↑α.n) α.c * ((pa (↑β.n) β.c tt (↑α.n) α.c fun w => u β.n w α.i β.i) * pa (↑n) c ss (↑β.n) β.c fun w => y w β.i)
    have := rho_pos β.ok
    --> this : 0 < rho (↑β.n) β.c
    simp only [h c ok β ss rfl, dense, of_apply, field]
  --> ⊢ (rho (↑n) c / rho (↑α.n) α.c * ∑ β, (pa (↑β.n) β.c tt (↑α.n) α.c fun w => u β.n w α.i β.i) * pa (↑n) c ss (↑β.n) β.c fun w => y w β.i) = …
  simp only [pa.eq_1 n, ps_append]
  refine congrArg _ ?_
  simp only [← ps_mul (ss := ss), ← ps_sum (ss := ss)]
  refine ps_congr ok fun w N C _ hN _ ok => ?_
  --> w N : ℕ;  C : ℤ;  x✝¹ : w < 3 ^ List.length ss;  hN : n + f_wt w = N + List.length ss
  --> x✝ : f_dips (List.length ss) n w = 0 ∧ C = c + dz ss;  ok : Ok (↑N) C  ⊢ (long)
  trans ∑ β, ket N C (fun l => y w l * pa N C tt α.n α.c fun v => u N v α.i l) β
  --> ⊢ (∑ a, (pa (↑a.n) a.c tt (↑α.n) α.c fun w => u a.n w α.i a.i) * if ↑N = ↑a.n ∧ C = a.c then y w a.i else 0) = ∑ β, ket N C (fun l => y w l * pa (↑N) C tt (↑α.n) α.c fun v => u N v α.i l) β
  · simp +contextual only [ket, Nat.cast_inj, mul_ite, mul_zero, mul_comm (y ..)]
  rw [sum_ket ok, pa_sum]
  refine pa_congr ok fun v hv _ _ _ => ?_
  --> v : ℕ;  hv : v < 3 ^ List.length tt;  x✝² : ↑N + ↑(f_wt v) = ↑α.n + ↑(List.length tt)
  --> x✝¹ : α.c = C + dz tt;  x✝ : Ok (↑α.n) α.c
  --> ⊢ ∑ i ∈ range (f_m N), y w i * u N v α.i i = ∑ l ∈ range (f_m (n + f_wt ((v + 3 ^ List.length tt * w) / 3 ^ List.length tt) - List.length ss)), u (n + f_wt ((v + 3 ^ List.length tt * w) / 3 ^ List.length tt) - List.length ss) ((v + 3 ^ List.length tt * w) % 3 ^ List.length tt) α.i l * y ((v + 3 ^ List.length tt * w) / 3 ^ List.length tt) l
  simp only [Nat.add_mul_div_left _ _ (Nat.zero_lt_of_lt hv), Nat.div_eq_of_lt hv, Nat.add_mul_mod_self_left, Nat.mod_eq_of_lt hv,
    zero_add, hN, Nat.add_sub_cancel, mul_comm (y ..)]

theorem ttr_dense (h : ∀ n < 12, ∀ N < 12, ∀ w < 3 ^ k, n + f_wt w = N + k → ∀ i j, u' n w i j = u N (f_rev k w) j i) :
    Same k (dense u') (ttr (dense u)) := by
  rintro ss rfl
  --> ss : Word
  --> h : ∀ n < 12, ∀ N < 12, ∀ w < 3 ^ List.length ss, n + f_wt w = N + List.length ss → ∀ (i j : ℕ), u' n w i j = u N (f_rev (List.length ss) w) j i
  --> ⊢ dense u' ss = ttr (dense u) ss
  ext α β
  --> α β : St  ⊢ dense u' ss α β = ttr (dense u) ss α β
  simp only [ttr, dense, Matrix.smul_apply, transpose_apply, of_apply, smul_eq_mul]
  --> ⊢ (rho (↑β.n) β.c / rho (↑α.n) α.c * pa (↑β.n) β.c ss (↑α.n) α.c fun w => u' β.n w α.i β.i) = (List.map sg ss).prod * (rho (↑α.n) α.c / rho (↑β.n) β.c * pa (↑α.n) α.c (List.map Fin.rev (List.reverse ss)) (↑β.n) β.c fun w => u α.n w β.i α.i)
  rw [pa_congr β.ok fun w hw e _ _ => h _ β.n_lt _ α.n_lt w hw (by omega) _ _]
  --> ⊢ (rho (↑β.n) β.c / rho (↑α.n) α.c * pa (↑β.n) β.c ss (↑α.n) α.c fun w => u α.n (f_rev (List.length ss) w) β.i α.i) = …
  have := pa_mirror (n := β.n) (c := β.c) (ss := ss) (N := α.n) (C := α.c) (y := fun w => u α.n w β.i α.i)
  --> this : (om (↑β.n) β.c * pa (↑β.n) β.c ss (↑α.n) α.c fun w => u α.n (f_rev (List.length ss) w) β.i α.i) = (List.map sg ss).prod * om (↑α.n) α.c * pa (↑α.n) α.c (List.map Fin.rev (List.reverse ss)) (↑β.n) β.c fun w => u α.n w β.i α.i
  rw [← rho_sq α.ok, ← rho_sq β.ok] at this
  --> this : (rho (↑β.n) β.c ^ 2 * …) = (List.map sg ss).prod * rho (↑α.n) α.c ^ 2 * …
  have _ := rho_pos α.ok
  --> x✝ : 0 < rho (↑α.n) α.c
  have _ := rho_pos β.ok
  --> x✝ : 0 < rho (↑β.n) β.c
  field_simp
  --> ⊢ (rho (↑β.n) β.c ^ 2 * …) = rho (↑α.n) α.c ^ 2 * (List.map sg ss).prod * …
  linear_combination this

theorem ps_behind (ok : Ok n c) (hk : k = 6 ∨ k = 7 ∨ k = 8) {v : St → ℝ} {α : St} {a : ℝ} {F : Fam}
    (h : ∀ ss : Word, ss.length = i + f_nin k + j → (U ss *ᵥ v) α = a * ps n c ss F) {ss : Word} (hs : ss.length = i + f_nout k + j) :
    (behind (op0 k) i U ss *ᵥ v) α = a * ps n c ss (lin k i (fun w => n + f_wt w - j) F) := by
  obtain ⟨tt, m, ss, rfl, hm, rfl, rfl⟩ := exists_three hs
  --> tt m : Word;  hm : List.length m = f_nout k
  --> h : ∀ (ss_1 : Word), List.length ss_1 = List.length tt + f_nin k + List.length ss → (U ss_1 *ᵥ v) α = a * ps (↑n) c ss_1 F
  --> hs : List.length (tt ++ (m ++ ss)) = List.length tt + f_nout k + List.length ss
  --> ⊢ (behind (op0 k) (List.length tt) U (tt ++ (m ++ ss)) *ᵥ v) α = a * ps (↑n) c (tt ++ (m ++ ss)) (lin k (List.length tt) (fun w => n + f_wt w - List.length ss) F)
  clear hs
  induction tt generalizing U F with
  | cons t tt ih =>
    --> t : Fin 3;  tt : List (Fin 3)
    --> ih : ∀ {U : Tn St} {F : Fam}, (∀ (ss_1 : Word), List.length ss_1 = tt.length + f_nin k + List.length ss → (U ss_1 *ᵥ v) α = a * ps (↑n) c ss_1 F) → (behind (op0 k) tt.length U (tt ++ (m ++ ss)) *ᵥ v) α = a * ps (↑n) c (tt ++ (m ++ ss)) (lin k tt.length (fun w => n + f_wt w - List.length ss) F)
    --> h : ∀ (ss_1 : Word), List.length ss_1 = (t :: tt).length + f_nin k + List.length ss → …
    --> ⊢ (behind (op0 k) (t :: tt).length U (t :: tt ++ (m ++ ss)) *ᵥ v) α = a * ps (↑n) c (t :: tt ++ (m ++ ss)) (lin k (t :: tt).length … F)
    rw [List.cons_append, ps, List.length_cons, dn_lin]
    --> ⊢ (behind (op0 k) (tt.length + 1) U (t :: (tt ++ (m ++ ss))) *ᵥ v) α = a * ps (↑n) c (tt ++ (m ++ ss)) (lin k tt.length … (dn t F))
    exact ih fun ss hs => h (t :: ss) (by simp only [List.length]; omega)
  | nil =>
  --> h : ∀ (ss_1 : Word), List.length ss_1 = [].length + f_nin k + List.length ss → …
  --> ⊢ (behind (op0 k) [].length U ([] ++ (m ++ ss)) *ᵥ v) α = a * ps (↑n) c ([] ++ (m ++ ss)) (lin k [].length … F)
  have key {F G : Fam} (h : ∀ w C, F w ↑(n + f_wt w - ss.length) C = G w ↑(n + f_wt w - ss.length) C) : a * ps n c ss G = a * ps n c ss F :=
    congrArg _ (ps_congr ok fun w N C _ hN _ _ => by simpa only [hN, Nat.add_sub_cancel] using (h w C).symm)
  replace h (m : Word) (hm : f_nin k = m.length) := h (m ++ ss) (by simp [hm])
  --> h : ∀ (m : Word), f_nin k = List.length m → (U (m ++ ss) *ᵥ v) α = a * ps (↑n) c (m ++ ss) F
  rw [f_nout_eq] at hm
  --> hm : List.length m = if k = 6 ∨ k = 8 then 2 else 0
  obtain rfl | rfl | rfl := hk
  --> hm : List.length m = if 6 = 6 ∨ 6 = 8 then 2 else 0
  --> h : ∀ (m : Word), f_nin 6 = List.length m → (U (m ++ ss) *ᵥ v) α = a * ps (↑n) c (m ++ ss) F
  --> ⊢ (behind (op0 6) [].length U ([] ++ (m ++ ss)) *ᵥ v) α = a * ps (↑n) c ([] ++ (m ++ ss)) (lin 6 [].length … F)
  · obtain ⟨s, t, rfl⟩ := List.length_eq_two.1 hm
    --> s t : Fin 3;  hm : [s, t].length = if 6 = 6 ∨ 6 = 8 then 2 else 0
    --> ⊢ (behind (op0 6) [].length U ([] ++ ([s, t] ++ ss)) *ᵥ v) α = a * ps (↑n) c ([] ++ ([s, t] ++ ss)) …
    exact (h [t, s] (f_nin_eq 6)).trans (key fun w C => dn_swap s t w)
  --> hm : List.length m = if 7 = 6 ∨ 7 = 8 then 2 else 0
  --> h : ∀ (m : Word), f_nin 7 = List.length m → (U (m ++ ss) *ᵥ v) α = a * ps (↑n) c (m ++ ss) F
  --> ⊢ (behind (op0 7) [].length U ([] ++ (m ++ ss)) *ᵥ v) α = a * ps (↑n) c ([] ++ (m ++ ss)) (lin 7 [].length … F)
  · obtain rfl := List.length_eq_zero_iff.1 hm
    --> hm : [].length = if 7 = 6 ∨ 7 = 8 then 2 else 0
    --> ⊢ (behind (op0 7) [].length U ([] ++ ([] ++ ss)) *ᵥ v) α = a * ps (↑n) c ([] ++ ([] ++ ss)) …
    refine .trans (?_ : (cap0 U ss *ᵥ v) α = _) (key (G := fun w N C => ∑ s, sg s * dn s (dn s.rev F) w N C) fun w C => dn_cap (H := fun w => n + f_wt w - ss.length) w)
    --> ⊢ (cap0 U ss *ᵥ v) α = a * ps (↑n) c ss fun w N C => ∑ s, sg s * dn s (dn s.rev F) w N C
    simp only [cap0, sum_mulVec, smul_mulVec, Finset.sum_apply, ps_sum, ps_mul, mul_sum, mul_left_comm a]
    --> ⊢ ∑ c, (sg c • U (c.rev :: c :: ss) *ᵥ v) α = ∑ x, sg x * (a * ps (↑n) c ss (dn x (dn x.rev F)))
    exact sum_congr rfl fun s _ => congrArg (sg s * ·) (h [s.rev, s] (f_nin_eq 7))
  --> hm : List.length m = if 8 = 6 ∨ 8 = 8 then 2 else 0
  --> h : ∀ (m : Word), f_nin 8 = List.length m → (U (m ++ ss) *ᵥ v) α = a * ps (↑n) c (m ++ ss) F
  --> ⊢ (behind (op0 8) [].length U ([] ++ (m ++ ss)) *ᵥ v) α = a * ps (↑n) c ([] ++ (m ++ ss)) (lin 8 [].length … F)
  · obtain ⟨s, t, rfl⟩ := List.length_eq_two.1 hm
    --> s t : Fin 3;  hm : [s, t].length = if 8 = 6 ∨ 8 = 8 then 2 else 0
    --> ⊢ (behind (op0 8) [].length U ([] ++ ([s, t] ++ ss)) *ᵥ v) α = a * ps (↑n) c ([] ++ ([s, t] ++ ss)) …
    refine .trans (?_ : (cup0 U (s :: t :: ss) *ᵥ v) α = _) (key (G := fun w N C => (if s = t.rev then sg t else 0) * F w N C) fun w C => dn_cup (H := fun w => n + f_wt w - ss.length) s t w)
    --> ⊢ (cup0 U (s :: t :: ss) *ᵥ v) α = a * ps (↑n) c ss fun w N C => (if s = t.rev then sg t else 0) * F w N C
    rw [cup0, smul_mulVec, ps_mul, mul_left_comm]
    --> ⊢ ((if s = t.rev then sg t else 0) • U ss *ᵥ v) α = (if s = t.rev then sg t else 0) * (a * ps (↑n) c ss F)
    exact congrArg (_ * ·) (h [] (f_nin_eq 8))

theorem Rep.lop (hk : 4 ≤ k) (hk' : k < 9) (q : ℝ) (Y : ℕ → ℕ → ℕ → ℝ) (hU : Rep n y₀ (i + f_nin k + j) U (Y 0))
    (hV : k = 4 → Rep n y₀ (i + f_nin k + j) V (Y 1)) (hY : k ≠ 4 → ∀ u, Y u = Y 0) :
    Rep n y₀ (i + f_nout k + j) (lop k i q U V) fun w l => ∑ u ∈ range 3,
      cf k (n + f_wt (w / 3 ^ i / 3 ^ f_nout k) - j) (w / 3 ^ i % 3 ^ f_nout k) u * (if k = 5 then q else 1) *
        Y u (f_key k i (f_nout k) w u) l := by
  intro c ok α ss hs
  --> c : ℤ;  ok : Ok (↑n) c;  α : St;  ss : Word;  hs : List.length ss = i + f_nout k + j
  --> ⊢ (En.lop k i q U V ss *ᵥ ket n c y₀) α = rho (↑n) c / rho (↑α.n) α.c * pa (↑n) c ss (↑α.n) α.c fun w => (fun w l => …) w α.i
  obtain hk | hk : (k = 6 ∨ k = 7 ∨ k = 8) ∨ k = 4 ∨ k = 5 := by omega
  · rw [En.lop, if_neg (by omega), if_neg (by omega), if_neg (by omega), ps_behind ok hk (hU c ok α) hs, funext (hY (by omega))]
    --> ⊢ rho (↑n) c / rho (↑α.n) α.c * ps (↑n) c ss (lin k i (fun w => n + f_wt w - j) fun w N' C' => if N' = ↑α.n ∧ C' = α.c then (fun w => (fun x => Y 0) 0 w α.i) w else 0) = rho (↑n) c / rho (↑α.n) α.c * pa (↑n) c ss (↑α.n) α.c fun w => (fun w l => ∑ u ∈ range 3, … * 1 * (fun x => Y 0) u (f_key k i (f_nout k) w u) l) w α.i
    unfold lin pa
    --> ⊢ (rho (↑n) c / rho (↑α.n) α.c * ps (↑n) c ss fun w N C => ∑ u ∈ range 3, cf k ((fun w => n + f_wt w - j) (w / 3 ^ i / 3 ^ f_nout k)) (w / 3 ^ i % 3 ^ f_nout k) u * (fun w N' C' => …) (f_key k i (f_nout k) w u) N C) = rho (↑n) c / rho (↑α.n) α.c * ps (↑n) c ss fun w N' C' => if N' = ↑α.n ∧ C' = α.c then (fun w => …) w else 0
    simp only [mul_ite, mul_zero, sum_ite_irrel, sum_const_zero, mul_one]
  have e : f_nin k = 0 ∧ f_nout k = 0 ∧ ∀ w u, f_win k w u = 0 := by
    obtain rfl | rfl := hk <;> exact ⟨f_nin_eq _, f_nout_eq _, f_win_eq _⟩
  simp only [e, f_key_eq, pow_zero, Nat.div_one, zero_add, one_mul, Nat.mod_add_div] at hs hU hV ⊢
  --> hs : List.length ss = i + 0 + j;  hU : Rep n y₀ (i + 0 + j) U (Y 0)
  --> hV : k = 4 → Rep n y₀ (i + 0 + j) V (Y 1)
  --> ⊢ … = rho (↑n) c / rho (↑α.n) α.c * pa (↑n) c ss (↑α.n) α.c fun w => ∑ x ∈ range 3, (cf k (n + f_wt (w / 3 ^ i) - j) (w / 3 ^ i % 1) x * if k = 5 then q else 1) * Y x w α.i
  obtain rfl | rfl := hk <;>
    simp +decide only [En.lop, cf, f_plus_eq, f_minus_eq, f_den_eq, ↓reduceIte, ← pa_sum] <;> simp +decide only [sum_three, ↓reduceIte]
  --> hk : 4 ≤ 4;  hk' : 4 < 9;  hY : 4 ≠ 4 → ∀ (u : ℕ), Y u = Y 0
  --> e : f_nin 4 = 0 ∧ f_nout 4 = 0 ∧ ∀ (w u : ℕ), f_win 4 w u = 0
  --> hV : 4 = 4 → Rep n y₀ (i + 0 + j) V (Y 1)
  --> ⊢ ((U + V) ss *ᵥ ket n c y₀) α = rho (↑n) c / rho (↑α.n) α.c * ((((↑1 - ↑0) / ↑1 * 1 * pa (↑n) c ss (↑α.n) α.c fun w => Y 0 w α.i) + (↑1 - ↑0) / ↑1 * 1 * pa (↑n) c ss (↑α.n) α.c fun w => Y 1 w α.i) + (↑0 - ↑0) / ↑1 * 1 * pa (↑n) c ss (↑α.n) α.c fun w => Y 2 w α.i)
  · rw [Pi.add_apply, add_mulVec, Pi.add_apply, hU c ok α ss hs, hV rfl c ok α ss hs]; /-> ⊢ ((rho (↑n) c / rho (↑α.n) α.c * …) + rho (↑n) c / rho (↑α.n) α.c * …) = rho (↑n) c / rho (↑α.n) α.c * ((((↑1 - ↑0) / ↑1 * 1 * pa (↑n) c ss (↑α.n) α.c fun w => Y 0 w α.i) + (↑1 - ↑0) / ↑1 * 1 * pa (↑n) c ss (↑α.n) α.c fun w => Y 1 w α.i) + …) -/ ring
  --> hk : 4 ≤ 5;  hk' : 5 < 9;  hY : 5 ≠ 4 → ∀ (u : ℕ), Y u = Y 0
  --> e : f_nin 5 = 0 ∧ f_nout 5 = 0 ∧ ∀ (w u : ℕ), f_win 5 w u = 0
  --> hV : 5 = 4 → Rep n y₀ (i + 0 + j) V (Y 1)
  --> ⊢ ((q • U) ss *ᵥ ket n c y₀) α = rho (↑n) c / rho (↑α.n) α.c * ((((↑1 - ↑0) / ↑1 * q * pa (↑n) c ss (↑α.n) α.c fun w => Y 0 w α.i) + (↑0 - ↑0) / ↑1 * q * pa (↑n) c ss (↑α.n) α.c fun w => Y 1 w α.i) + (↑0 - ↑0) / ↑1 * q * pa (↑n) c ss (↑α.n) α.c fun w => Y 2 w α.i)
  · rw [Pi.smul_apply, smul_mulVec, Pi.smul_apply, hU c ok α ss hs, smul_eq_mul]; /-> ⊢ q * (rho (↑n) c / rho (↑α.n) α.c * …) = rho (↑n) c / rho (↑α.n) α.c * ((((↑1 - ↑0) / ↑1 * q * pa (↑n) c ss (↑α.n) α.c fun w => Y 0 w α.i) + …) + …) -/ ring

theorem weight_zero {w : ℕ} (h : n + f_wt w < k) : f_weight k n w = 0 := by
  induction k generalizing w with
  --> h : n + f_wt w < 0  ⊢ f_weight 0 n w = 0
  | zero => omega
  | succ k ih =>
    --> ih : ∀ {w : ℕ}, n + f_wt w < k → f_weight k n w = 0;  h : n + f_wt w < k + 1
    --> ⊢ f_weight (k + 1) n w = 0
    rw [← Nat.mod_add_div w 3, wt_step (by omega)] at h
    --> h : n + (w % 3 + f_wt (w / 3)) < k + 1
    rw [f_weight_eq, if_neg (by omega), Nat.add_sub_cancel]
    --> ⊢ f_mu (n + f_wt (w / 3) - k) (w % 3) * f_weight k n (w / 3) = 0
    by_cases e : n + f_wt (w / 3) < k
    --> e : n + f_wt (w / 3) < k
    · rw [ih e, mul_zero]
    --> e : ¬n + f_wt (w / 3) < k
    · rw [f_mu_eq, if_pos (by omega), Nat.sub_eq_zero_of_le (by omega)]; /-> ⊢ 2 * 0 * (2 * 0 + 1) * f_weight k n (w / 3) = 0 -/ exact zero_mul _

theorem Rep.dot (hU : Rep n y₀ k U y) (hV : Rep n z₀ k V z) :
    ∑ c ∈ Icc (-n - 1 : ℤ) n, ∑ ss ∈ words k, (U ss *ᵥ ket n c y₀) ⬝ᵥ (V ss *ᵥ ket n c z₀) =
      ∑ w ∈ range (3 ^ k), f_weight k n w * ∑ i ∈ range (f_m (n + f_wt w - k)), y w i * z w i := by
  have e (x : ℝ) : ∑ c ∈ Icc (-n - 1 : ℤ) n, x / (2 * n + 2) = x := by
    rw [sum_const, Int.card_Icc, show Int.toNat _ = 2 * n + 2 by omega, nsmul_eq_mul]; push_cast; /-> ⊢ (2 * ↑n + 2) * (x / (2 * ↑n + 2)) = x -/ field
  refine .trans (sum_congr rfl fun c ok => ?_) (e _)
  --> c : ℤ;  ok : c ∈ Icc (-↑n - 1) ↑n  ⊢ … = (∑ w ∈ range (3 ^ k), …) / (2 * ↑n + 2)
  rw [mem_Icc] at ok
  --> ok : -↑n - 1 ≤ c ∧ c ≤ ↑n
  trans ∑ ss ∈ words k, ∑ N ∈ range 12, ∑ i ∈ range (f_m N),
    om n c * (pa n c ss N (c + dz ss) (y · i) * pa n c ss N (c + dz ss) (z · i) / om N (c + dz ss))
  --> ⊢ … = ∑ ss ∈ words k, ∑ N ∈ range 12, ∑ i ∈ range (f_m N), om (↑n) c * (((pa (↑n) c ss (↑N) (c + dz ss) fun x => y x i) * pa (↑n) c ss (↑N) (c + dz ss) fun x => z x i) / om (↑N) (c + dz ss))
  · refine sum_words_congr fun ss hs => .trans (sum_congr rfl fun α _ => ?_)
      (sum_st_at (fun N C i => om n c * (pa n c ss N C (y · i) * pa n c ss N C (z · i) / om N C)) _ fun N C i h => ?_)
    --> ss : Word;  hs : List.length ss = k;  α : St;  x✝ : α ∈ univ
    --> ⊢ (U ss *ᵥ ket n c y₀) α * (V ss *ᵥ ket n c z₀) α = om (↑n) c * (((pa (↑n) c ss (↑α.n) α.c fun x => y x α.i) * pa (↑n) c ss (↑α.n) α.c fun x => z x α.i) / om (↑α.n) α.c)
    · rw [hU c ok α ss hs, hV c ok α ss hs, ← rho_sq ok, ← rho_sq α.ok]; /-> ⊢ (rho (↑n) c / rho (↑α.n) α.c * pa (↑n) c ss (↑α.n) α.c fun w => y w α.i) * (rho (↑n) c / rho (↑α.n) α.c * pa (↑n) c ss (↑α.n) α.c fun w => z w α.i) = rho (↑n) c ^ 2 * (… / rho (↑α.n) α.c ^ 2) -/ ring
    --> ss : Word;  hs : List.length ss = k;  N : ℕ;  C : ℤ;  i : ℕ;  h : ¬(C = c + dz ss ∧ Ok (↑N) C)
    --> ⊢ om (↑n) c * (((pa (↑n) c ss (↑N) C fun x => y x i) * pa (↑n) c ss (↑N) C fun x => z x i) / om (↑N) C) = 0
    · rw [pa_eq_zero ok h]; /-> ⊢ om (↑n) c * ((0 * pa (↑n) c ss (↑N) C fun x => z x i) / om (↑N) C) = 0 -/ ring
  --> ⊢ ∑ ss ∈ words k, ∑ N ∈ range 12, ∑ i ∈ range (f_m N), om (↑n) c * (((pa (↑n) c ss (↑N) (c + dz ss) fun x => y x i) * pa (↑n) c ss (↑N) (c + dz ss) fun x => z x i) / om (↑N) (c + dz ss)) = …
  simp only [sum_comm (s := words k)]
  --> ⊢ ∑ x ∈ range 12, ∑ y_1 ∈ range (f_m x), ∑ x_1 ∈ words k, om (↑n) c * (((pa (↑n) c x_1 (↑x) (c + dz x_1) fun x => y x y_1) * pa (↑n) c x_1 (↑x) (c + dz x_1) fun x => z x y_1) / om (↑x) (c + dz x_1)) = …
  simp only [← mul_sum (words k), pa_orth ok]
  --> ⊢ (∑ x ∈ range 12, ∑ x_1 ∈ range (f_m x), om (↑n) c * ∑ w ∈ range (3 ^ k), if ↑n + ↑(f_wt w) = ↑x + ↑k then ↑(f_weight k n w) * (y w x_1 * z w x_1 / ((2 * ↑n + 2) * om (↑n) c)) else 0) = …
  simp only [mul_sum, sum_comm (t := range (3 ^ k)), sum_div]
  --> ⊢ (∑ y_1 ∈ range (3 ^ k), ∑ x ∈ range 12, ∑ x_1 ∈ range (f_m x), om (↑n) c * if ↑n + ↑(f_wt y_1) = ↑x + ↑k then ↑(f_weight k n y_1) * (y y_1 x_1 * z y_1 x_1 / ((2 * ↑n + 2) * om (↑n) c)) else 0) = ∑ x ∈ range (3 ^ k), ∑ i ∈ range (f_m (n + f_wt x - k)), ↑(f_weight k n x) * (y x i * z x i) / (2 * ↑n + 2)
  refine sum_congr rfl fun w _ => .trans (sum_congr rfl fun N _ => sum_congr rfl fun i _ => ?_) (sum_height _ _)
  --> w : ℕ;  x✝² : w ∈ range (3 ^ k);  N : ℕ;  x✝¹ : N ∈ range 12;  i : ℕ;  x✝ : i ∈ range (f_m N)
  --> ⊢ (om (↑n) c * if ↑n + ↑(f_wt w) = ↑N + ↑k then ↑(f_weight k n w) * (y w i * z w i / ((2 * ↑n + 2) * om (↑n) c)) else 0) = if n + f_wt w - k = N then ↑(f_weight k n w) * (y w i * z w i) / (2 * ↑n + 2) else 0
  by_cases h : n + f_wt w < k
  --> h : n + f_wt w < k
  · simp [weight_zero h]
  --> h : ¬n + f_wt w < k
  have := om_pos ok
  --> this : 0 < om (↑n) c
  rw [mul_ite]
  --> ⊢ (if ↑n + ↑(f_wt w) = ↑N + ↑k then om (↑n) c * (↑(f_weight k n w) * …) else om (↑n) c * 0) = …
  exact ite_congr (propext (by omega)) (fun _ => by field) fun _ => mul_zero _

end Gap.En
end
end

section -- Gap.EnFrame
/-! Tensors that are given in the path basis form a `Frame` (helper3). -/

noncomputable section
namespace Gap.En
open Matrix Tr Funs Prog Finset

theorem dz_add_wt (w : Word) : dz w + wt w = w.length := by
  induction w with
  --> ⊢ dz [] + ↑(wt []) = ↑[].length
  | nil => rfl
  --> s : Fin 3;  w : List (Fin 3);  ih : dz w + ↑(wt w) = ↑w.length
  --> ⊢ dz (s :: w) + ↑(wt (s :: w)) = ↑(s :: w).length
  | cons s w ih => rw [dz, List.length_cons, show wt (s :: w) = s + wt w from rfl]; /-> ⊢ dz w + (1 - ↑↑s) + ↑(↑s + wt w) = ↑(w.length + 1) -/ omega

variable [Funs] [Prog] {k : ℕ} {U : Tn St} {u : ℕ → ℕ → ℕ → ℕ → ℝ} {e : ℤ}

theorem exists_dense (h : ∀ n y₀, ∃ y, Rep n y₀ k U y) : ∃ u, Same k U (dense u) := by
  choose y hy using h
  --> y : ℕ → (ℕ → ℝ) → ℕ → ℕ → ℝ;  hy : ∀ (n : ℕ) (y₀ : ℕ → ℝ), Rep n y₀ k U (y n y₀)
  refine ⟨fun n w i j => y n (fun l => if j = l then 1 else 0) w i, fun ss hs => ?_⟩
  --> ss : Word;  hs : List.length ss = k
  --> ⊢ U ss = dense (fun n w i j => y n (fun l => if j = l then 1 else 0) w i) ss
  ext α β
  --> α β : St  ⊢ U ss α β = dense (fun n w i j => y n (fun l => if j = l then 1 else 0) w i) ss α β
  refine .trans ?_ (hy β.n _ β.c β.ok α ss hs)
  --> ⊢ U ss α β = (U ss *ᵥ ket β.n β.c fun l => if β.i = l then 1 else 0) α
  simp only [mulVec, dotProduct, ket, ← ite_and, and_assoc, ← St.ext_iff, sum_mul_boole, mem_univ, if_true]

def ladJ (e : ℤ) : Matrix St St ℝ := .of fun α β =>
  if α.n = β.n ∧ α.c = β.c + e ∧ α.i = β.i then rho β.n β.c / rho α.n α.c * lad e β.n β.c else 0

theorem sum_one_st (β : St) (c : ℤ) {f : St → ℝ} {x : ℝ} (h1 : ∀ γ : St, γ.n = β.n ∧ γ.c = c ∧ γ.i = β.i → 0 < rho β.n c → f γ = x)
    (h2 : ∀ γ : St, ¬(γ.n = β.n ∧ γ.c = c ∧ γ.i = β.i) → f γ = 0) (h3 : ¬Ok β.n c → x = 0) : ∑ γ, f γ = x := by
  by_cases ok : Ok β.n c
  --> ok : Ok (↑β.n) c
  · rw [Fintype.sum_eq_single ⟨β.n, c, β.i, ok, β.lt⟩ fun γ h => h2 γ fun e => h (St.ext_iff.2 e)]
    --> ⊢ f { n := β.n, c := c, i := β.i, ok := ok, lt := ⋯ } = x
    exact h1 _ ⟨rfl, rfl, rfl⟩ (rho_pos ok)
  --> ok : ¬Ok (↑β.n) c
  · exact h3 ok ▸ sum_eq_zero fun γ _ => h2 γ fun e => ok (e.1 ▸ e.2.1 ▸ γ.ok)

theorem Same.lad (h : Same k U (dense u)) (he : e = 1 ∨ e = -1) {ss : Word} (hs : ss.length = k) :
    legSum (ladS e) U ss = U ss * ladJ e - ladJ e * U ss := by
  ext α β
  --> α β : St  ⊢ legSum (ladS e) U ss α β = (U ss * ladJ e - ladJ e * U ss) α β
  rw [h ss hs, Matrix.sub_apply, eq_sub_iff_add_eq]
  --> ⊢ legSum (ladS e) U ss α β + (ladJ e * dense u ss) α β = (dense u ss * ladJ e) α β
  refine .trans (congrArg _ ?_) ((ps_lad he fun tt ht => congrFun₂ (h tt (ht.trans hs)) α β).trans (.symm ?_))
  --> ⊢ (ladJ e * dense u ss) α β = rho (↑β.n) β.c / rho (↑α.n) α.c * ps (↑β.n) β.c ss fun w N C => En.lad e N C * if N = ↑α.n ∧ C + e = α.c then (fun w => u β.n w α.i β.i) w else 0
  · trans rho β.n β.c / rho α.n α.c * (En.lad e α.n (α.c - e) * pa β.n β.c ss α.n (α.c - e) fun w => u β.n w α.i β.i)
    swap; /-> ⊢ rho (↑β.n) β.c / rho (↑α.n) α.c * (En.lad e (↑α.n) (α.c - e) * pa (↑β.n) β.c ss (↑α.n) (α.c - e) fun w => u β.n w α.i β.i) = … -/ simp +contextual only [pa, ← ps_mul, ← eq_sub_iff_add_eq, mul_ite, mul_zero]
    --> ⊢ (ladJ e * dense u ss) α β = rho (↑β.n) β.c / rho (↑α.n) α.c * (En.lad e (↑α.n) (α.c - e) * pa (↑β.n) β.c ss (↑α.n) (α.c - e) fun w => u β.n w α.i β.i)
    refine sum_one_st α (α.c - e) (fun γ h _ => ?_) (fun γ h => mul_eq_zero_of_left (if_neg (by omega)) _) fun h => ?_
    --> γ : St;  h : γ.n = α.n ∧ γ.c = α.c - e ∧ γ.i = α.i;  x✝ : 0 < rho (↑α.n) (α.c - e)
    --> ⊢ (fun j => ladJ e α j) γ * (fun j => dense u ss j β) γ = …
    · simp only [ladJ, dense, of_apply, h, sub_add_cancel, and_self, if_true, field]
    --> h : ¬Ok (↑α.n) (α.c - e)
    --> ⊢ rho (↑β.n) β.c / rho (↑α.n) α.c * (En.lad e (↑α.n) (α.c - e) * pa (↑β.n) β.c ss (↑α.n) (α.c - e) fun w => u β.n w α.i β.i) = 0
    · rw [pa_eq_zero β.ok fun a => h a.2]; /-> ⊢ rho (↑β.n) β.c / rho (↑α.n) α.c * (En.lad e (↑α.n) (α.c - e) * 0) = 0 -/ ring
  --> ⊢ (dense u ss * ladJ e) α β = rho (↑β.n) β.c / rho (↑α.n) α.c * (En.lad e (↑β.n) β.c * ps (↑β.n) (β.c + e) ss fun w N' C' => if N' = ↑α.n ∧ C' = α.c then (fun w => u β.n w α.i β.i) w else 0)
  · refine sum_one_st β (β.c + e) (fun γ h _ => ?_) (fun γ h => mul_eq_zero_of_right _ (if_neg h)) fun h => ?_
    --> γ : St;  h : γ.n = β.n ∧ γ.c = β.c + e ∧ γ.i = β.i;  x✝ : 0 < rho (↑β.n) (β.c + e)
    --> ⊢ (fun j => dense u ss α j) γ * (fun j => ladJ e j β) γ = …
    · simp only [ladJ, dense, of_apply, h, and_self, if_true, pa, field]
    --> h : ¬Ok (↑β.n) (β.c + e)
    --> ⊢ rho (↑β.n) β.c / rho (↑α.n) α.c * (En.lad e (↑β.n) β.c * ps (↑β.n) (β.c + e) ss fun w N' C' => if N' = ↑α.n ∧ C' = α.c then (fun w => u β.n w α.i β.i) w else 0) = 0
    · refine mul_eq_zero_of_right _ (mul_eq_zero_of_left ?_ _)
      --> ⊢ En.lad e (↑β.n) β.c = 0
      have := β.ok
      --> this : Ok (↑β.n) β.c
      unfold En.lad; /-> ⊢ (if e = 1 then ↑↑β.n - ↑β.c else ↑↑β.n + ↑β.c + 1) = 0 -/ split <;> norm_cast <;> omega

theorem ladJ_transpose : (ladJ 1)ᵀ = ladJ (-1) := by
  ext α β
  --> α β : St  ⊢ (ladJ 1)ᵀ α β = ladJ (-1) α β
  refine ite_congr (propext (by omega)) (fun h => ?_) fun _ => rfl
  --> h : α.n = β.n ∧ α.c = β.c + -1 ∧ α.i = β.i
  --> ⊢ rho (↑α.n) α.c / rho (↑β.n) β.c * lad 1 (↑α.n) α.c = rho (↑β.n) β.c / rho (↑α.n) α.c * lad (-1) (↑β.n) β.c
  rw [div_mul_eq_mul_div, div_mul_eq_mul_div, div_eq_div_iff (rho_pos β.ok).ne' (rho_pos α.ok).ne']
  --> ⊢ rho (↑α.n) α.c * lad 1 (↑α.n) α.c * rho (↑α.n) α.c = rho (↑β.n) β.c * lad (-1) (↑β.n) β.c * rho (↑β.n) β.c
  simp only [mul_right_comm _ (lad ..), ← sq, rho_sq α.ok, rho_sq β.ok]
  --> ⊢ om (↑α.n) α.c * lad 1 (↑α.n) α.c = om (↑β.n) β.c * lad (-1) (↑β.n) β.c
  rw [h.1, h.2.1, om, om, ifac_eq 1 _ (β.n + β.c + 1) (by omega), ifac_eq 1 (β.n - β.c) (β.n - (β.c + -1)) (by omega), lad, lad]
  --> ⊢ ((∏ i ∈ range 1, (↑(↑β.n + β.c + 1) - ↑i)) * ifac (↑β.n + β.c + 1) * ifac (↑β.n - (β.c + -1)) * if 1 = 1 then ↑↑β.n - ↑(β.c + -1) else ↑↑β.n + ↑(β.c + -1) + 1) = ifac (↑β.n + β.c + 1) * ((∏ i ∈ range 1, (↑(↑β.n - (β.c + -1)) - ↑i)) * ifac (↑β.n - (β.c + -1))) * if -1 = 1 then ↑↑β.n - ↑β.c else ↑↑β.n + ↑β.c + 1
  push_cast [prod_range_one]; /-> ⊢ (↑β.n + ↑β.c + 1 - 0) * ifac (↑β.n + β.c + 1) * ifac (↑β.n - (β.c + -1)) * (↑β.n - (↑β.c + -1)) = ifac (↑β.n + β.c + 1) * ((↑β.n - (↑β.c + -1) - 0) * ifac (↑β.n - (β.c + -1))) * (↑β.n + ↑β.c + 1) -/ ring

theorem frame_of (m0 : 0 < f_m 0) (ar : List ℕ) (env : ℕ → Tn St) (h : ∀ i k, ar[i]? = some k → ∃ u, Same k (env i) (dense u))
    (hc : ∀ v < 2, ∃ u, env v = dense u ∧ ∀ n < 12, ∀ w < 3, ∀ i j, u n w i j = if (n = 0 ∧ w = v) ∧ i = 0 ∧ j = 0 then 1 else 0) :
    Frame ar env := by
  obtain ⟨a, ha⟩ : ∃ a : St, a.n = 0 ∧ a.c = 0 ∧ a.i = 0 := ⟨⟨0, 0, 0, by decide, m0⟩, rfl, rfl, rfl⟩
  obtain ⟨b, hb⟩ : ∃ a : St, a.n = 0 ∧ a.c = -1 ∧ a.i = 0 := ⟨⟨0, -1, 0, by decide, m0⟩, rfl, rfl, rfl⟩
  have ab : a ≠ b := by rintro rfl; /-> hb : a.n = 0 ∧ a.c = -1 ∧ a.i = 0  ⊢ False -/ omega
  have r : rho 0 0 = 1 ∧ rho 0 (-1) = 1 := by simp [rho, om, ifac]
  have key (X : Matrix St St ℝ) (h : ∀ α β : St, ¬(α.n = 0 ∧ α.i = 0 ∧ β.n = 0 ∧ β.i = 0) → X α β = 0) :
      X = single a a (X a a) + single a b (X a b) + (single b a (X b a) + single b b (X b b)) := by
    have e (α : St) (h : α ≠ a ∧ α ≠ b) : ¬(α.n = 0 ∧ α.i = 0) := by simp only [Ne, St.ext_iff] at h; have := α.ok; /-> h : ¬(α.n = a.n ∧ α.c = a.c ∧ α.i = a.i) ∧ ¬(α.n = b.n ∧ α.c = b.c ∧ α.i = b.i);  this : Ok (↑α.n) α.c -/ omega
    refine (matrix_eq_sum_single X).trans ?_
    --> ⊢ ∑ i, ∑ j, single i j (X i j) = …
    rw [Fintype.sum_eq_add a b ab, Fintype.sum_eq_add a b ab, Fintype.sum_eq_add a b ab] <;> intro α hα <;> have := e α hα
    on_goal 3 => refine sum_eq_zero fun β _ => ?_
    --> α : St;  hα : α ≠ a ∧ α ≠ b;  this : ¬(α.n = 0 ∧ α.i = 0)  ⊢ single b α (X b α) = 0
    all_goals rw [h _ _ (by omega), single_zero]
  have P : env 0 [] = single a a 1 + single b b 1 := by
    obtain ⟨u, e, hu⟩ := hc 0 (by omega)
    --> u : ℕ → ℕ → ℕ → ℕ → ℝ;  e : env 0 = dense u
    --> hu : ∀ n < 12, ∀ w < 3, ∀ (i j : ℕ), u n w i j = if (n = 0 ∧ w = 0) ∧ i = 0 ∧ j = 0 then 1 else 0
    rw [key (env 0 []) fun α β h => ?_] <;> simp [e, dense, pa, ps, hu, St.n_lt, ha, hb, r]
    --> α β : St;  h : ¬(α.n = 0 ∧ α.i = 0 ∧ β.n = 0 ∧ β.i = 0)
    --> ⊢ β.n = α.n → β.c = α.c → β.n = 0 → α.i = 0 → β.i = 0 → rho (↑β.n) β.c = 0 ∨ rho (↑α.n) α.c = 0
    omega
  have A (s) : env 1 [s] = ![single a b (-rt 1), single a a (-1) + single b b 1, single b a (rt 1)] s := by
    obtain ⟨u, e, hu⟩ := hc 1 (by omega)
    --> u : ℕ → ℕ → ℕ → ℕ → ℝ;  e : env 1 = dense u
    --> hu : ∀ n < 12, ∀ w < 3, ∀ (i j : ℕ), u n w i j = if (n = 0 ∧ w = 1) ∧ i = 0 ∧ j = 0 then 1 else 0
    rw [key (env 1 [s]) fun α β h => ?_] <;> simp [e, dense, pa, ps, dn, sum_three, hu, St.n_lt, ha, hb, r]
    --> ⊢ single a a (if 1 - ↑↑s = 0 then cp 1 s 0 0 else 0) + single a b (if -1 + (1 - ↑↑s) = 0 then cp 1 s 0 (-1) else 0) + (single b a (if 1 - ↑↑s = -1 then cp 1 s 0 0 else 0) + single b b (if 1 - ↑↑s = 0 then cp 1 s 0 (-1) else 0)) = …
    · obtain rfl | rfl | rfl := fin_three s <;> norm_num [cp, cq, rt_eq, cons_val_two]
    --> α β : St;  h : ¬(α.n = 0 ∧ α.i = 0 ∧ β.n = 0 ∧ β.i = 0)
    --> ⊢ β.n = α.n → β.c + (1 - ↑↑s) = α.c → β.n = 0 → α.i = 0 → β.i = 0 → (rho (↑β.n) β.c = 0 ∨ rho (↑α.n) α.c = 0) ∨ cp 1 s (↑β.n) β.c = 0
    · omega
  refine ⟨⟨St.c, fun i w hi α β ne => ?_⟩, ⟨ladJ 1, fun i w hi => ?_⟩, ?_, ?_, ?_, fun s => ?_, fun s => ?_, fun x => ?_⟩
  --> i : ℕ;  w : Word;  hi : ar[i]? = some (List.length w);  α β : St;  ne : env i w α β ≠ 0
  --> ⊢ β.c + ↑(List.length w) = α.c + ↑(wt w)
  · obtain ⟨u, hu⟩ := h i _ hi
    --> u : ℕ → ℕ → ℕ → ℕ → ℝ;  hu : Same (List.length w) (env i) (dense u)
    have := dz_add_wt w
    --> this : dz w + ↑(wt w) = ↑(List.length w)
    by_contra e
    --> e : ¬β.c + ↑(List.length w) = α.c + ↑(wt w)  ⊢ False
    exact ne (hu w rfl ▸ mul_eq_zero_of_right _ (pa_eq_zero β.ok (by omega)))
  --> i : ℕ;  w : Word;  hi : ar[i]? = some (List.length w)
  --> ⊢ legSum Problem.raise (env i) w = env i w * ladJ 1 - ladJ 1 * env i w ∧ legSum Problem.raiseᵀ (env i) w = env i w * (ladJ 1)ᵀ - (ladJ 1)ᵀ * env i w
  · obtain ⟨u, hu⟩ := h i _ hi
    --> u : ℕ → ℕ → ℕ → ℕ → ℝ;  hu : Same (List.length w) (env i) (dense u)
    exact ladJ_transpose ▸ ⟨hu.lad (.inl rfl) rfl, hu.lad (.inr rfl) rfl⟩
  --> ⊢ (env 0 [])ᵀ = env 0 []
  · simp [P]
  --> ⊢ env 0 [] * env 0 [] = env 0 []
  · simp [P, mul_add, add_mul, ab, ab.symm]
  --> ⊢ (env 0 []).trace = 2
  · norm_num [P]
  --> s : Fin 3  ⊢ env 0 [] * env 1 [s] * env 0 [] = env 1 [s]
  · obtain rfl | rfl | rfl := fin_three s <;> simp [P, A, mul_add, add_mul, ab, ab.symm]
  --> s : Fin 3  ⊢ ttr (env 1) [s] = env 1 [s]
  · obtain rfl | rfl | rfl := fin_three s <;> simp [A, ttr, fin_vals, ← single_neg]
  --> x : Matrix St St ℝ
  --> ⊢ ∑ s, (env 1 [s])ᵀ * x * env 1 [s] = (2 * (env 0 [] * x).trace) • env 0 [] - env 0 [] * x * env 0 []
  · simp [P, A, Fin.sum_univ_three, mul_add, add_mul, trace_single_mul, mul_right_comm (rt 1), rt_eq, -smul_single]
    --> ⊢ single b b (rt 1 * x a a * rt 1) + (single a a (x a a) + single b a (-x b a) + (single a b (-x a b) + single b b (x b b))) + single a a (rt 1 * x b b * rt 1) = (2 * x a a + 2 * x b b) • single a a 1 + (2 * x a a + 2 * x b b) • single b b 1 - (single a a (x a a) + single b a (x b a) + (single a b (x a b) + single b b (x b b)))
    obtain ⟨E, e⟩ : ∃ E : St → St → Matrix St St ℝ, ∀ α β t, single α β t = t • E α β := ⟨(single · · 1), by simp⟩
    simp only [e]; /-> ⊢ (rt 1 * x a a * rt 1) • E b b + (x a a • E a a + -x b a • E b a + (-x a b • E a b + x b b • E b b)) + (rt 1 * x b b * rt 1) • E a a = (2 * x a a + 2 * x b b) • 1 • E a a + (2 * x a a + 2 * x b b) • 1 • E b b - (x a a • E a a + x b a • E b a + (x a b • E a b + x b b • E b b)) -/ match_scalars <;> ring_nf <;> simp only [rt_eq] <;> ring

end Gap.En
end
end

section -- Gap.EnNode
/-! The tensors that the nodes denote (helper3). -/

noncomputable section
namespace Gap.En
open Matrix Tr Funs Prog Finset

variable [Funs] [Prog] {r n : ℕ} {U : Tn St}

theorem view_flip (r : ℕ) : f_kind (f_flip r) = f_kind r ∧ f_legs (f_flip r) = f_legs r ∧ f_arg (f_flip r) = f_arg r ∧
    f_spot (f_flip r) = f_spot r ∧ ∀ u, f_raw (f_flip r) u = f_raw r u := by
  simp only [f_raw_eq, f_spot_eq, f_kind_eq, f_legs_eq, f_arg_eq, flip_half, true_and, implies_true]

theorem kid_flip {u : ℕ} (hu : u ≤ 1) : f_flip (f_kid r (if f_kind r = 3 then 1 - u else u)) = f_kid (f_flip r) u := by
  simp only [f_kid_eq, view_flip, flip_even]
  --> ⊢ f_flip (if r % 2 = 0 then f_raw r (if f_kind r = 3 then 1 - u else u) else f_flip (f_raw r (if f_kind r = 3 then 1 - if f_kind r = 3 then 1 - u else u else if f_kind r = 3 then 1 - u else u))) = if ¬r % 2 = 0 then f_raw r u else f_flip (f_raw r (if f_kind r = 3 then 1 - u else u))
  split_ifs <;> simp only [flip_flip, Nat.sub_sub_self hu]

section
variable (hr : r < fu_nrefs)
include hr

theorem flip_lt : f_flip r < fu_nrefs := by have := a_refs.1; rw [f_flip_eq]; /-> this : fu_nrefs % 2 = 0  ⊢ r + 1 - 2 * (r % 2) < fu_nrefs -/ omega

theorem kid_lt (h : 3 ≤ f_kind r) : f_kid r 0 < r ∧ f_kid r 1 < r := (a_typed r hr).2.2.2.1.resolve_left h.not_gt

theorem legs_eq : f_legs r = f_pos r + f_nout (f_kind r) + f_pos (f_flip r) := by
  have := (a_typed r hr).2.1
  --> this : f_spot r + f_nout (f_kind r) ≤ f_legs r
  simp only [f_pos_eq, view_flip, flip_even]
  --> ⊢ f_legs r = (if r % 2 = 0 then f_spot r else f_legs r - f_nout (f_kind r) - f_spot r) + f_nout (f_kind r) + if ¬r % 2 = 0 then f_spot r else f_legs r - f_nout (f_kind r) - f_spot r
  split_ifs <;> omega

theorem legs_one (h : f_kind r = 0) : f_legs r = 0 := (a_typed r hr).2.2.1.resolve_right (by omega)

theorem legs_mul (h : f_kind r = 3) : f_legs r = f_legs (f_kid r 0) + f_legs (f_kid r 1) := (a_typed r hr).2.2.2.2.1.neg_resolve_left h

theorem legs_lin (h : 4 ≤ f_kind r) : f_legs r = f_pos r + f_nout (f_kind r) + f_pos (f_flip r) ∧
    f_legs (f_kid r 0) = f_pos r + f_nin (f_kind r) + f_pos (f_flip r) ∧ f_legs (f_kid r 1) = f_legs (f_kid r 0) := by
  have a := (a_typed r hr).2.2.2.2.2.resolve_left (by omega)
  --> a : ∀ u < 2, f_legs (f_kid r u) + f_nout (f_kind r) = f_legs r + f_nin (f_kind r)
  have b := legs_eq hr
  --> b : f_legs r = f_pos r + f_nout (f_kind r) + f_pos (f_flip r)
  have := a 0; have := a 1; /-> this✝ : 0 < 2 → f_legs (f_kid r 0) + f_nout (f_kind r) = f_legs r + f_nin (f_kind r);  this : 1 < 2 → f_legs (f_kid r 1) + f_nout (f_kind r) = f_legs r + f_nin (f_kind r) -/ omega

theorem cost_mul (h : f_kind r = 3) (c) (hc : c < 4) : fu_cost (f_kid r 0) c + fu_cost (f_kid r 1) c + f_bits 0 13 c ≤ fu_cost r c :=
  (a_costs r hr c hc).2.2.1.neg_resolve_left h

theorem Red.three {ξ x : ℕ → ℝ} {s A : ℕ → ℕ} {v : ℕ → ∀ ω : Run, ω.F} {w : ℕ} (hk : 4 ≤ f_kind r) (hw : w < 3 ^ f_new r)
    (hA : A = f_sz r w ∨ ∃ n < 16, A = f_coef r n w) (h : ∀ u < 3, Red ξ (fun c => fu_cost (f_src r u) c + s c) (x u) (v u)) :
    Red ξ (fun c => fu_cost r c + s c) (∑ u ∈ range 3, En.num ℝ (A u) 0 * x u) fun ω => ∑ u ∈ range 3, En.num ω.F (A u) 0 * v u ω := by
  have cost (c hc) := (a_costs r hr c hc).2.2.2.resolve_left hk.not_gt
  --> cost : ∀ c < 4, ∀ u < 3, fu_own r c + fu_cost (f_src r u) c + f_bits 0 2 c ≤ fu_cost r c ∧ ∀ w < 3 ^ f_new r, f_size (f_sz r w u) c ≤ fu_own r c ∧ ∀ n < 16, f_size (f_coef r n w u) c ≤ fu_own r c
  refine (sum (s := fun c => fu_cost r c + s c - f_bits 0 2 c) 2 (by decide) fun u hu => (num.mul (h u hu)).mono fun c hc => ?_).mono fun c hc => ?_
  --> u : ℕ;  hu : u < 3;  c : ℕ;  hc : c < 4
  --> ⊢ f_size (A u) c + (fu_cost (f_src r u) c + s c) ≤ fu_cost r c + s c - f_bits 0 2 c
  · obtain ⟨le, own⟩ := cost c hc u hu
    --> le : fu_own r c + fu_cost (f_src r u) c + f_bits 0 2 c ≤ fu_cost r c
    --> own : ∀ w < 3 ^ f_new r, f_size (f_sz r w u) c ≤ fu_own r c ∧ ∀ n < 16, f_size (f_coef r n w u) c ≤ fu_own r c
    replace own := own w hw
    --> own : f_size (f_sz r w u) c ≤ fu_own r c ∧ ∀ n < 16, f_size (f_coef r n w u) c ≤ fu_own r c
    obtain rfl | ⟨n, hn, rfl⟩ := hA <;> [skip; have := own.2 n hn] <;> omega
  --> c : ℕ;  hc : c < 4  ⊢ fu_cost r c + s c - f_bits 0 2 c + f_bits 0 2 c ≤ fu_cost r c + s c
  · have := (cost c hc 0 three_pos).1; /-> this : fu_own r c + fu_cost (f_src r 0) c + f_bits 0 2 c ≤ fu_cost r c -/ omega

end

inductive Den : ℕ → Tn St → Prop
  | one {r : ℕ} (hr : r < fu_nrefs) (hk : f_kind r = 0) : Den r fun _ => 1
  | inp {r : ℕ} (hr : r < fu_nrefs) (hk : f_kind r = 1 ∨ f_kind r = 2) : Den r (dense (input ℝ r))
  | mul {r U V : _} (hr : r < fu_nrefs) (hk : f_kind r = 3) : Den (f_kid r 0) U → Den (f_kid r 1) V → Den r (tmul (f_legs (f_kid r 0)) U V)
  | lin {r U V : _} (hr : r < fu_nrefs) (hk : 4 ≤ f_kind r) : Den (f_kid r 0) U → Den (f_kid r 1) V →
    Den r (lop (f_kind r) (f_pos r) (num ℝ (f_arg r) 0) U V)
  | congr {r U V : _} : Den r U → Same (f_legs r) U V → Den r V

theorem exists_den (hr : r < fu_nrefs) : ∃ U, Den r U := by
  induction r using Nat.strongRecOn with | ind r ih =>
  --> ih : ∀ m < r, m < fu_nrefs → ∃ U, Den m U
  obtain h | h | h : f_kind r = 0 ∨ (f_kind r = 1 ∨ f_kind r = 2) ∨ f_kind r = 3 ∨ 4 ≤ f_kind r := by omega
  · exact ⟨_, .one hr h⟩
  · exact ⟨_, .inp hr h⟩
  have := kid_lt hr (by omega)
  --> this : f_kid r 0 < r ∧ f_kid r 1 < r
  obtain ⟨U, a⟩ := ih (f_kid r 0) (by omega) (by omega)
  --> U : Tn St;  a : Den (f_kid r 0) U
  obtain ⟨V, b⟩ := ih (f_kid r 1) (by omega) (by omega)
  --> V : Tn St;  b : Den (f_kid r 1) V
  exact h.elim (⟨_, .mul hr · a b⟩) (⟨_, .lin hr · a b⟩)

theorem Den.flip (h : Den r U) : Den (f_flip r) (ttr U) := by
  induction h with
  | one hr hk =>
    --> hr : r✝ < fu_nrefs;  hk : f_kind r✝ = 0  ⊢ Den (f_flip r✝) (ttr fun x => 1)
    refine (one (flip_lt hr) (by simpa only [view_flip])).congr ?_
    --> ⊢ Same (f_legs (f_flip r✝)) (fun x => 1) (ttr fun x => 1)
    simp [view_flip, legs_one hr hk, Same, ttr]
  | @inp r hr hk =>
    --> hr : r < fu_nrefs;  hk : f_kind r = 1 ∨ f_kind r = 2  ⊢ Den (f_flip r) (ttr (dense (input ℝ r)))
    refine (inp (flip_lt hr) (by simpa only [view_flip])).congr (ttr_dense fun n hn N hN w hw e i j => ?_)
    --> n : ℕ;  hn : n < 12;  N : ℕ;  hN : N < 12;  w : ℕ;  hw : w < 3 ^ f_legs (f_flip r)
    --> e : n + f_wt w = N + f_legs (f_flip r);  i j : ℕ
    --> ⊢ input ℝ (f_flip r) n w i j = input ℝ r N (f_rev (f_legs (f_flip r)) w) j i
    simp only [input, view_flip] at hw e ⊢
    --> hw : w < 3 ^ f_legs r;  e : n + f_wt w = N + f_legs r
    --> ⊢ (if f_kind r = 1 then block ℝ (fu_blk (f_flip r) n w) i j else if i = j then num ℝ (fu_diags + f_diag (f_flip r / 2) n) i else 0) = if f_kind r = 1 then block ℝ (fu_blk r N (f_rev (f_legs r) w)) j i else if j = i then num ℝ (fu_diags + f_diag (r / 2) N) j else 0
    refine ite_congr rfl (fun h => ?_) fun h => ?_
    --> h : f_kind r = 1
    --> ⊢ block ℝ (fu_blk (f_flip r) n w) i j = block ℝ (fu_blk r N (f_rev (f_legs r) w)) j i
    · rw [((a_mirror r hr).neg_resolve_left h n hn N hN w hw).neg_resolve_left e, block_flip]
    --> h : ¬f_kind r = 1  ⊢ (if i = j then … else 0) = …
    rw [(a_typed r hr).2.2.1.resolve_right (by omega)] at hw e
    --> hw : w < 3 ^ 0;  e : n + f_wt w = N + 0
    obtain rfl : n = N := by rwa [Nat.lt_one_iff.1 hw, wt_zero] at e
    --> ⊢ … = if j = i then num ℝ (fu_diags + f_diag (r / 2) n) j else 0
    exact if_ctx_congr eq_comm (fun e => by rw [e, flip_half]) fun _ => rfl
  | @mul r U V hr hk _ _ a b =>
    --> V : Tn St;  hr : r < fu_nrefs;  hk : f_kind r = 3;  a✝¹ : Den (f_kid r 0) U;  a✝ : Den (f_kid r 1) V
    --> a : Den (f_flip (f_kid r 0)) (ttr U);  b : Den (f_flip (f_kid r 1)) (ttr V)
    --> ⊢ Den (f_flip r) (ttr (tmul (f_legs (f_kid r 0)) U V))
    have e : f_kid (f_flip r) 0 = f_flip (f_kid r 1) := by rw [← kid_flip zero_le_one, if_pos hk]; /-> ⊢ f_flip (f_kid r (1 - 0)) = f_flip (f_kid r 1) -/ rfl
    refine (mul (V := ttr U) (flip_lt hr) (by simpa only [view_flip]) (e ▸ b) (by rwa [← kid_flip le_rfl, if_pos hk])).congr ?_
    --> ⊢ Same (f_legs (f_flip r)) (tmul (f_legs (f_kid (f_flip r) 0)) (ttr V) (ttr U)) …
    simp only [e, view_flip]
    --> ⊢ Same (f_legs r) (tmul (f_legs (f_kid r 1)) (ttr V) (ttr U)) (ttr (tmul (f_legs (f_kid r 0)) U V))
    rw [legs_mul hr hk, add_comm]; /-> ⊢ Same (f_legs (f_kid r 1) + f_legs (f_kid r 0)) … … -/ exact ttr_tmul
  | @lin r U V hr hk _ _ a b =>
    --> V : Tn St;  hr : r < fu_nrefs;  hk : 4 ≤ f_kind r;  a✝¹ : Den (f_kid r 0) U;  a✝ : Den (f_kid r 1) V
    --> a : Den (f_flip (f_kid r 0)) (ttr U);  b : Den (f_flip (f_kid r 1)) (ttr V)
    --> ⊢ Den (f_flip r) (ttr (lop (f_kind r) (f_pos r) (num ℝ (f_arg r) 0) U V))
    refine (lin (U := ttr U) (V := ttr V) (flip_lt hr) (by simpa only [view_flip]) (by rwa [← kid_flip zero_le_one, if_neg (by omega)])
      (by rwa [← kid_flip le_rfl, if_neg (by omega)])).congr ?_
    --> ⊢ Same (f_legs (f_flip r)) (lop (f_kind (f_flip r)) (f_pos (f_flip r)) (num ℝ (f_arg (f_flip r)) 0) (ttr U) (ttr V)) …
    simp only [view_flip]
    --> ⊢ Same (f_legs r) (lop (f_kind r) (f_pos (f_flip r)) (num ℝ (f_arg r) 0) (ttr U) (ttr V)) …
    exact fun w hw => ttr_lop hk (a_typed r hr).1 w (by have := legs_lin hr hk; /-> w : Word;  hw : List.length w = f_legs r;  this : f_legs r = f_pos r + f_nout (f_kind r) + f_pos (f_flip r) ∧ f_legs (f_kid r 0) = f_pos r + f_nin (f_kind r) + f_pos (f_flip r) ∧ f_legs (f_kid r 1) = f_legs (f_kid r 0)  ⊢ List.length w = f_pos (f_flip r) + f_nout (f_kind r) + f_pos r -/ omega)
  --> a✝ : Den r✝ U✝;  e : Same (f_legs r✝) U✝ V✝;  a : Den (f_flip r✝) (ttr U✝)
  --> ⊢ Den (f_flip r✝) (ttr V✝)
  | congr _ e a => exact a.congr (by simpa only [view_flip] using e.ttr)

variable {y₀ : ℕ → ℝ} {y z : ℕ → ℕ → ℝ} {V : Tn St}

theorem Rep.lin (hr : r < fu_nrefs) (hk : 4 ≤ f_kind r) (a : Rep n y₀ (f_legs (f_kid r 0)) U y) (b : Rep n y₀ (f_legs (f_kid r 1)) V z) (q : ℝ) :
    Rep n y₀ (f_legs r) (En.lop (f_kind r) (f_pos r) q U V) fun w l => ∑ u ∈ range 3,
      cf (f_kind r) (f_ht n r w) (f_mid r w) u * (if f_kind r = 5 then q else 1) * (if f_kind r = 4 ∧ u ≠ 0 then z else y) (f_old r w u) l := by
  simp only [f_ht_eq, f_mid_eq, f_old_eq, f_new_eq, if_neg (Nat.ne_of_gt hk), legs_lin hr hk, Nat.add_sub_cancel_left] at a b ⊢
  --> a : Rep n y₀ (f_pos r + f_nin (f_kind r) + f_pos (f_flip r)) U y
  --> b : Rep n y₀ (f_pos r + f_nin (f_kind r) + f_pos (f_flip r)) V z
  --> ⊢ Rep n y₀ (f_pos r + f_nout (f_kind r) + f_pos (f_flip r)) (En.lop (f_kind r) (f_pos r) q U V) fun w l => ∑ x ∈ range 3, (cf (f_kind r) (n + f_wt (w / 3 ^ f_pos r / 3 ^ f_nout (f_kind r)) - f_pos (f_flip r)) (w / 3 ^ f_pos r % 3 ^ f_nout (f_kind r)) x * if f_kind r = 5 then q else 1) * (if f_kind r = 4 ∧ x ≠ 0 then z else y) (f_key (f_kind r) (f_pos r) (f_nout (f_kind r)) w x) l
  exact .lop hk (a_typed r hr).1 _ _ (by simpa) (fun e => by rwa [if_pos (by omega)]) fun e u => by simp [e]

theorem Den.rep (h : Den r U) (n : ℕ) (y₀ : ℕ → ℝ) : ∃ y, Rep n y₀ (f_legs r) U y := by
  induction h generalizing n y₀ with
  --> hr : r✝ < fu_nrefs;  hk : f_kind r✝ = 0  ⊢ ∃ y, Rep n y₀ (f_legs r✝) (fun x => 1) y
  | one hr hk => exact legs_one hr hk ▸ ⟨_, .one⟩
  --> hr✝ : r✝ < fu_nrefs;  hk✝ : f_kind r✝ = 1 ∨ f_kind r✝ = 2
  --> ⊢ ∃ y, Rep n y₀ (f_legs r✝) (dense (input ℝ r✝)) y
  | inp => exact ⟨_, Rep.one.mul.congr fun w hw => (mul_one _).trans (congrArg _ (List.take_of_length_le hw.le))⟩
  | mul hr hk _ _ a b =>
    --> hr : r✝ < fu_nrefs;  hk : f_kind r✝ = 3;  a✝¹ : Den (f_kid r✝ 0) U✝;  a✝ : Den (f_kid r✝ 1) V✝
    --> a : ∀ (n : ℕ) (y₀ : ℕ → ℝ), ∃ y, Rep n y₀ (f_legs (f_kid r✝ 0)) U✝ y
    --> b : ∀ (n : ℕ) (y₀ : ℕ → ℝ), ∃ y, Rep n y₀ (f_legs (f_kid r✝ 1)) V✝ y
    --> ⊢ ∃ y, Rep n y₀ (f_legs r✝) (tmul (f_legs (f_kid r✝ 0)) U✝ V✝) y
    obtain ⟨u, e⟩ := exists_dense a
    --> u : ℕ → ℕ → ℕ → ℕ → ℝ;  e : Same (f_legs (f_kid r✝ 0)) U✝ (dense u)
    exact legs_mul hr hk ▸ ⟨_, (b n y₀).choose_spec.mul.congr fun w hw => (e.tmul w hw).symm⟩
  --> hr : r✝ < fu_nrefs;  hk : 4 ≤ f_kind r✝;  a✝¹ : Den (f_kid r✝ 0) U✝;  a✝ : Den (f_kid r✝ 1) V✝
  --> a : ∀ (n : ℕ) (y₀ : ℕ → ℝ), ∃ y, Rep n y₀ (f_legs (f_kid r✝ 0)) U✝ y
  --> b : ∀ (n : ℕ) (y₀ : ℕ → ℝ), ∃ y, Rep n y₀ (f_legs (f_kid r✝ 1)) V✝ y
  --> ⊢ ∃ y, Rep n y₀ (f_legs r✝) (lop (f_kind r✝) (f_pos r✝) (num ℝ (f_arg r✝) 0) U✝ V✝) y
  | lin hr hk _ _ a b => exact ⟨_, .lin hr hk (a n y₀).choose_spec (b n y₀).choose_spec _⟩
  --> a✝ : Den r✝ U✝;  e : Same (f_legs r✝) U✝ V✝
  --> a : ∀ (n : ℕ) (y₀ : ℕ → ℝ), ∃ y, Rep n y₀ (f_legs r✝) U✝ y  ⊢ ∃ y, Rep n y₀ (f_legs r✝) V✝ y
  | congr _ e a => exact (a n y₀).imp fun _ h => h.congr e

theorem input_corner {v : ℕ} (hv : v < 2) (n) (hn : n < 12) (w) (hw : w < 3) (i j) :
    input ℝ (2 * v) n w i j = if (n = 0 ∧ w = v) ∧ i = 0 ∧ j = 0 then 1 else 0 := by
  obtain ⟨a, -, b⟩ := a_corner
  --> a : ∀ v < 2, f_kind (2 * v) = 1 ∧ ∀ n < 12, ∀ w < 3, fu_blk (2 * v) n w = if n = 0 ∧ w = v then 0 else 2
  --> b : fu_planes 0 = 1 ∧ fu_planes 1 = 0 ∧ f_piece 0 0 = 0 ∧ fu_unit 0 = 0 ∧ f_dim 0 = 1 ∧ f_dim (f_flip 0) = 1 ∧ f_lo (fu_row 0 0) = 0 ∧ f_hi (fu_row 0 0) = 1 ∧ f_digit (fu_line (fu_row 0 0 / 4194304)) 0 0 = 1073741825
  rw [input, (a v hv).2 n hn w hw, block, if_pos (a v hv).1]
  --> ⊢ ∑ k ∈ range (fu_planes ((if n = 0 ∧ w = v then 0 else 2) / 2)), num ℝ (fu_unit (f_piece (if n = 0 ∧ w = v then 0 else 2) k / 2)) 0 * ↑(dig (f_piece (if n = 0 ∧ w = v then 0 else 2) k) i j) = …
  split
  swap; /-> h✝ : ¬(n = 0 ∧ w = v)  ⊢ ∑ x ∈ range (fu_planes (2 / 2)), num ℝ (fu_unit (f_piece 2 x / 2)) 0 * ↑(dig (f_piece 2 x) i j) = … -/ simp [b, ‹¬_›]
  --> h✝ : n = 0 ∧ w = v
  --> ⊢ ∑ x ∈ range (fu_planes (0 / 2)), num ℝ (fu_unit (f_piece 0 x / 2)) 0 * ↑(dig (f_piece 0 x) i j) = …
  by_cases e : i = 0 ∧ j = 0
  --> e : i = 0 ∧ j = 0
  · norm_num [dig, Has, In, num_eq, b, e, ‹n = 0 ∧ _›]
  --> e : ¬(i = 0 ∧ j = 0)
  · simp [b, e, (dig_flip 0 i j).2.resolve_left (by omega)]

theorem exists_env (ar : List ℕ) : ∃ env, Frame ar env ∧ ∀ i, Den (f_var i) (env i) := by
  have lt := a_refs.2.1
  --> lt : 2 < fu_nrefs
  have this (i) : ∃ u, Den (f_var i) (dense u) ∧ (i < 2 → u = input ℝ (2 * i)) := by
    rw [f_var_eq]
    --> ⊢ ∃ u, Den (if i < 2 then 2 * i else fu_var i % fu_nrefs) (dense u) ∧ (i < 2 → u = input ℝ (2 * i))
    split_ifs with e
    --> e : i < 2  ⊢ ∃ u, Den (2 * i) (dense u) ∧ (i < 2 → u = input ℝ (2 * i))
    · exact ⟨_, .inp (by omega) (.inl (a_corner.1 i e).1), fun _ => rfl⟩
    --> e : ¬i < 2  ⊢ ∃ u, Den (fu_var i % fu_nrefs) (dense u) ∧ (i < 2 → u = input ℝ (2 * i))
    obtain ⟨U, h⟩ := exists_den (Nat.mod_lt (fu_var i) (by omega))
    --> U : Tn St;  h : Den (fu_var i % fu_nrefs) U
    exact (exists_dense h.rep).imp fun u a => ⟨h.congr a, by omega⟩
  choose u den corner using this
  --> u : ℕ → ℕ → ℕ → ℕ → ℕ → ℝ;  den : ∀ (i : ℕ), Den (f_var i) (dense (u i))
  --> corner : ∀ i < 2, u i = input ℝ (2 * i)
  exact ⟨_, frame_of a_corner.2.1 ar _ (fun i _ _ => ⟨u i, fun _ _ => rfl⟩) fun v hv => ⟨_, congrArg _ (corner v hv), input_corner hv⟩, den⟩

end Gap.En
end
end

section -- Gap.EnWalk
/-! The sums of terms satisfy the equations of the nodes (helper3). -/

noncomputable section
namespace Gap.En
open Funs Prog Finset

variable [Funs] [Prog] (ω : Run) (h b : ℕ) {r a w u i : ℕ}

structure Node (r : ℕ) : Prop where
  lt : r < fu_nrefs
  prog : fu_prog ≤ r ∧ r % 2 = 0

theorem Node.links (hr : Node r) (e : ¬r ≤ fu_prog) : type_of% (((a_links r hr.1).resolve_left e).resolve_left (Nat.mod_two_ne_one.2 hr.2.2)) :=
  ((a_links r hr.1).resolve_left e).resolve_left (Nat.mod_two_ne_one.2 hr.2.2)

theorem Node.src (hr : Node r) (e : ¬r ≤ fu_prog) (hu : u < 3) : f_src r u < r ∧ Node (f_src r u) := by
  obtain ⟨hk, src, -⟩ := hr.links e
  --> hk : 3 < f_kind r ∨ f_kind r = 3 ∧ f_pos r = 0 ∧ (f_factor r = 1 ∨ f_factor r = 2)
  --> src : ∀ u < 3, fu_prog ≤ f_src r u ∧ f_src r u % 2 = 0
  have := kid_lt hr.1 (by omega)
  --> this : f_kid r 0 < r ∧ f_kid r 1 < r
  have lt : f_src r u < r := by rw [f_src_eq]; /-> ⊢ (if f_kind r = 3 ∨ f_kind r = 4 ∧ u ≠ 0 then f_kid r 1 else f_kid r 0) < r -/ split <;> omega
  exact ⟨lt, lt.trans hr.1, src u hu⟩

theorem Needs.src {h b : ℕ} (hb : Needs h b r) (hr : Node r) (e : ¬r ≤ fu_prog) (hu : u < 3) : Needs h b (f_src r u) :=
  ⟨hb.1, hb.2, hb.3.trans_le ((((a_needs b hb.1).2 r hr.1).resolve_left e).resolve_left (Nat.mod_two_ne_one.2 hr.2.2) u hu)⟩

theorem Node.root (hr : Node r) (e : r ≤ fu_prog) (hw : w < 3 ^ f_legs r) : r = fu_prog ∧ w = 0 := by
  obtain rfl := e.antisymm hr.2.1
  --> hr : Node fu_prog;  e : fu_prog ≤ fu_prog;  hw : w < 3 ^ f_legs fu_prog  ⊢ fu_prog = fu_prog ∧ w = 0
  simpa [legs_one hr.1 a_root.1] using hw

def raw (r w i : ℕ) : ω.F := ∑ k ∈ range (fu_before h r w 3), term ω h b (f_walk r w k h) i

def sem (r w i : ℕ) : ω.F := if fu_store r w < fu_nslots then g_read ω h b (fu_win b (fu_store r w)) i else raw ω h b r w i

theorem term_step (W : ℕ → ℕ → ℕ → ℕ) : term ω h b (fun p inv c => f_step p inv h r w u c (W p inv c)) i =
    num ω.F (f_coef r (f_ht h r w) (f_mid r w) u) 0 * if f_factor r = 1 then term ω h b (fun p inv c => W p inv c + if c = 0 then 1048576 * (f_ob h r w + 1) else 0) i
      else (if f_factor r = 2 then num ω.F (fu_diags + f_diag (f_kid r 0 / 2) (f_ht h r w)) i else 1) * term ω h b W i := by
  have e (x A) : g_scale (f_p ω) (fu_inv (f_p ω)) x A = num ω.F A 0 * x := by rw [g_scale_eq]; /-> ⊢ ↑(if A = 0 then x else f_mul (f_p ω.d) (f_num (f_p ω.d) (fu_inv (f_p ω.d)) A 0) x) = num ω.F A 0 * ↑x -/ split <;> simp [*, num_eq, cast_fmul, cast_num]
  have d (x k n) : f_mono (1024 * x + f_diag k n) (f_p ω) (fu_inv (f_p ω)) i = f_mono x (f_p ω) (fu_inv (f_p ω)) i * num ω.F (fu_diags + f_diag k n) i := by
    have : f_diag k n ≠ 0 ∧ f_diag k n < 1024 := by rw [f_diag_eq]; /-> ⊢ fu_blk (2 * k) n 0 / 2 % 1023 + 1 ≠ 0 ∧ fu_blk (2 * k) n 0 / 2 % 1023 + 1 < 1024 -/ omega
    simp [f_mono_eq (_ + _), this, cast_fmul, cast_num, Nat.mul_add_div, Nat.div_eq_of_lt, Nat.mod_eq_of_lt]
  split_ifs with f g <;> simp +decide only [term, f_step_eq, ↓reduceIte, ne_eq, zero_add, add_zero, Nat.reduceAdd, *] <;> ring

variable {h b} (hb : Needs h b r) (hr : Node r) (hw : w < 3 ^ f_legs r)
include hb hr hw

theorem sem_raw (e : ¬r ≤ fu_prog) : sem ω h b r w i = raw ω h b r w i := ite_eq_right_iff.2 fun hs => by
  --> ⊢ ↑(g_read ω.d h b (fu_win b (fu_store r w)) i) = raw ω h b r w i
  have := ((hr.links e).2.2 w hw h hb.low).2.2.1.resolve_left hs.not_ge
  --> this : fu_store r w ≠ 0 ∧ fu_ref (fu_store r w) = r ∧ fu_word (fu_store r w) = w
  rw [read_slot ω hs (by rwa [this.2.1]) this.1, f_count_eq, this.2.1, this.2.2, raw]

theorem sem_empty (z : fu_before h r w 3 = 0) : sem ω h b r w i = 0 := by
  rw [sem_raw ω hb hr hw fun e => by simp [hr.root e hw, a_root.2.2.1 h hb.low] at z, raw, z, sum_range_zero]

theorem sem_seen (lt : r < a) : ∑ j ∈ range (f_seen r w (fu_before h r w 3)), term ω h b (g_visit a h · · · r w j) i = sem ω h b r w i := by
  by_cases z : fu_before h r w 3 = 0
  --> z : fu_before h r w 3 = 0
  · simp [sem_empty ω hb hr hw z, z, f_seen_eq]
  --> z : ¬fu_before h r w 3 = 0
  simp only [f_seen_eq, g_visit_eq, if_pos lt, sem, min_eq_left (Nat.one_le_iff_ne_zero.2 z)]
  --> ⊢ ∑ x ∈ range (if fu_store r w < fu_nslots then 1 else fu_before h r w 3), term ω h b (fun x1 x2 x3 => if fu_store r w < fu_nslots then if x3 = 0 then fu_store r w else x3 - 1 else f_walk r w x h x1 x2 x3) i = if fu_store r w < fu_nslots then ↑(g_read ω.d h b (fu_win b (fu_store r w)) i) else raw ω h b r w i
  split
  --> h✝ : fu_store r w < fu_nslots  ⊢ ∑ x ∈ range 1, term ω h b (fun x1 x2 x3 => …) i = …
  · simp [term, f_mono_eq 0, source, Nat.mod_eq_of_lt, lt_of_lt_of_le ‹_› a_limits.2.1]
  --> h✝ : ¬fu_store r w < fu_nslots
  --> ⊢ ∑ x ∈ range (fu_before h r w 3), term ω h b (fun x1 x2 x3 => f_walk r w x h x1 x2 x3) i = raw ω h b r w i
  · rfl

theorem sem_block {o n : ℕ} (hs : fu_store r w < fu_nslots) (ho : ∀ k < fu_planes (o / 2), f_dim (f_flip (f_piece o k)) ≤ n) :
    ∑ j ∈ range (f_seen r w (fu_before h r w 3)), term ω h b (fun p inv c => g_visit a h p inv c r w j + if c = 0 then 1048576 * (o + 1) else 0) i =
      ∑ j ∈ range n, block ω.F o i j * sem ω h b r w j := by
  by_cases z : fu_before h r w 3 = 0
  --> z : fu_before h r w 3 = 0
  · simp [sem_empty ω hb hr hw z, z, f_seen_eq]
  --> z : ¬fu_before h r w 3 = 0
  simp [f_seen_eq, g_visit_eq, hs, sem, Nat.one_le_iff_ne_zero.2 z, term, f_mono_eq 0, source,
    Nat.add_mul_div_left, Nat.div_eq_of_lt, Nat.mod_eq_of_lt, hs.trans_le a_limits.2.1]
  --> ⊢ ∑ x ∈ range (8 * f_hi (fu_win b (fu_store r w))), block ω.F o i x * ↑(g_read ω.d h b (fu_win b (fu_store r w)) x) = ∑ x ∈ range n, block ω.F o i x * ↑(g_read ω.d h b (fu_win b (fu_store r w)) x)
  refine sum_congr_of_eq_on_inter (fun j _ hj => ?_) (fun j _ hj => ?_) fun _ _ _ => rfl <;> rw [mem_range] at hj
  --> j : ℕ;  x✝ : j ∈ range (8 * f_hi (fu_win b (fu_store r w)));  hj : ¬j < n
  --> ⊢ block ω.F o i j * ↑(g_read ω.d h b (fu_win b (fu_store r w)) j) = 0
  · refine mul_eq_zero_of_left (sum_eq_zero fun k hk => ?_) _
    --> k : ℕ;  hk : k ∈ range (fu_planes (o / 2))
    --> ⊢ num ω.F (fu_unit (f_piece o k / 2)) 0 * ↑(dig (f_piece o k) i j) = 0
    rw [(dig_flip ..).2.resolve_left fun a => hj (a.2.trans_le (ho k (mem_range.1 hk))), Int.cast_zero, mul_zero]
  --> j : ℕ;  x✝ : j ∈ range n;  hj : ¬j < 8 * f_hi (fu_win b (fu_store r w))
  --> ⊢ block ω.F o i j * ↑(g_read ω.d h b (fu_win b (fu_store r w)) j) = 0
  · rw [read_zero ω h b (by omega), mul_zero]

theorem sem_eq (e : ¬r ≤ fu_prog) (first : fu_before h r w 0 = 0) (link : ∀ u < 3, f_link h r w u = 1) :
    sem ω h b r w i = ∑ u ∈ range 3, num ω.F (f_coef r (f_ht h r w) (f_mid r w) u) 0 *
      if f_kind r = 3 then ∑ j ∈ range (f_m (f_ht h r w)), input ω.F (f_kid r 0) (f_ht h r w) (f_mid r w) i j * sem ω h b (f_src r u) (f_old r w u) j
      else sem ω h b (f_src r u) (f_old r w u) i := by
  replace link (u hu) := of_one (f_link_eq ..) (link u hu)
  --> link : ∀ u < 3, f_old r w u < 3 ^ f_legs (f_src r u) ∧ fu_before h r w (u + 1) = fu_before h r w u + f_used h r w u * f_seen (f_src r u) (f_old r w u) (fu_before h (f_src r u) (f_old r w u) 3)
  have parts (f : ℕ → ω.F) (n) (hn : n ≤ 3) : ∑ k ∈ range (fu_before h r w n), f k =
      ∑ u ∈ range n, ∑ j ∈ range (fu_before h r w (u + 1) - fu_before h r w u), f (fu_before h r w u + j) := by
    induction n with
    --> hn : 0 ≤ 3  ⊢ ∑ k ∈ range (fu_before h r w 0), f k = ∑ u ∈ range 0, …
    | zero => rw [first]; /-> ⊢ ∑ k ∈ range 0, f k = … -/ rfl
    --> ih : n ≤ 3 → ∑ k ∈ range (fu_before h r w n), f k = ∑ u ∈ range n, ∑ j ∈ range (fu_before h r w (u + 1) - fu_before h r w u), f (fu_before h r w u + j)
    --> hn : n + 1 ≤ 3  ⊢ ∑ k ∈ range (fu_before h r w (n + 1)), f k = ∑ u ∈ range (n + 1), …
    | succ n ih => rw [sum_range_succ, (link n hn).2, Nat.add_sub_cancel_left, sum_range_add, ih (by omega)]
  rw [sem_raw ω hb hr hw e, raw, parts _ _ le_rfl]
  --> ⊢ ∑ u ∈ range 3, ∑ j ∈ range (fu_before h r w (u + 1) - fu_before h r w u), term ω h b (f_walk r w (fu_before h r w u + j) h) i = …
  refine sum_lt fun u hu => ?_
  --> u : ℕ;  hu : u < 3
  --> ⊢ ∑ j ∈ range (fu_before h r w (u + 1) - fu_before h r w u), term ω h b (f_walk r w (fu_before h r w u + j) h) i = num ω.F (f_coef r (f_ht h r w) (f_mid r w) u) 0 * if f_kind r = 3 then ∑ j ∈ range (f_m (f_ht h r w)), input ω.F (f_kid r 0) (f_ht h r w) (f_mid r w) i j * sem ω h b (f_src r u) (f_old r w u) j else sem ω h b (f_src r u) (f_old r w u) i
  have pick {j} (hj : j < fu_before h r w (u + 1) - fu_before h r w u) : f_pick h r w (fu_before h r w u + j) = u := by
    have : _ ≤ fu_before h r w 2 := Nat.le.intro (link 1 (by omega)).2.symm
    --> this : fu_before h r w 1 ≤ fu_before h r w 2
    rw [f_pick_eq]
    --> ⊢ (if fu_before h r w u + j < fu_before h r w 1 then 0 else if fu_before h r w u + j < fu_before h r w 2 then 1 else 2) = u
    interval_cases u <;> simp only [Nat.reduceAdd] at hj <;> split_ifs <;> omega
  rw [sum_lt fun j hj => congrArg (term ω h b · i) (funext₃ fun p inv c => by rw [f_walk_eq, pick hj, Nat.add_sub_cancel_left])]
  --> ⊢ ∑ i_1 ∈ …, term ω h b (fun p inv c => f_step p inv h r w u c (g_visit r h p inv c (f_src r u) (f_old r w u) i_1)) i = …
  obtain ⟨hv, count⟩ := link u hu
  --> hv : f_old r w u < 3 ^ f_legs (f_src r u)
  --> count : fu_before h r w (u + 1) = fu_before h r w u + f_used h r w u * f_seen (f_src r u) (f_old r w u) (fu_before h (f_src r u) (f_old r w u) 3)
  obtain ⟨lt, src⟩ := hr.src e hu
  --> lt : f_src r u < r;  src : Node (f_src r u)
  obtain ⟨hk, -, facts⟩ := hr.links e
  --> hk : 3 < f_kind r ∨ f_kind r = 3 ∧ f_pos r = 0 ∧ (f_factor r = 1 ∨ f_factor r = 2)
  --> facts : ∀ w < 3 ^ f_legs r, ∀ h < fu_heights, f_ht h r w < 16 ∧ (f_factor r ≠ 1 ∨ fu_store (f_src r 0) (f_old r w 0) < fu_nslots) ∧ (fu_nslots ≤ fu_store r w ∨ fu_store r w ≠ 0 ∧ fu_ref (fu_store r w) = r ∧ fu_word (fu_store r w) = w) ∧ if f_dips (f_legs r) h w = 1 then fu_before h r w 3 = 0 else fu_before h r w 0 = 0 ∧ ∀ u < 3, f_link h r w u = 1
  obtain ⟨ht, hs, -⟩ := facts w hw h hb.low
  --> ht : f_ht h r w < 16;  hs : f_factor r ≠ 1 ∨ fu_store (f_src r 0) (f_old r w 0) < fu_nslots
  replace hb := hb.src hr e hu
  --> hb : Needs h b (f_src r u)
  simp only [term_step, ← mul_sum, sum_ite_irrel, count, Nat.add_sub_cancel_left, f_used_eq]
  by_cases z : f_coef r (f_ht h r w) (f_mid r w) u = 1
  --> z : f_coef r (f_ht h r w) (f_mid r w) u = 1  ⊢ (long)
  · simp only [z, num_eq, zero_mul]
  --> z : ¬f_coef r (f_ht h r w) (f_mid r w) u = 1  ⊢ (long)
  obtain hk | ⟨hk, -, f⟩ := hk
  --> hk : 3 < f_kind r  ⊢ (long)
  · simp [f_factor_eq, hk.ne', z, sem_seen ω hb src hv lt]
  --> hk : f_kind r = 3;  f : f_factor r = 1 ∨ f_factor r = 2  ⊢ (long)
  obtain rfl : u = 0 := by simpa [f_coef_eq, f_sz_eq, hk] using z
  obtain ⟨dense, diag⟩ := a_inputs _ ((kid_lt hr.1 hk.ge).1.trans hr.1) _ ht
  --> dense : f_kind (f_kid r 0) ≠ 1 ∨ ∀ w_1 < 3 ^ f_legs (f_kid r 0), fu_planes (fu_blk (f_kid r 0) (f_ht h r w) w_1 / 2) < 8 ∧ ∀ k < fu_planes (fu_blk (f_kid r 0) (f_ht h r w) w_1 / 2), f_dim (f_flip (f_piece (fu_blk (f_kid r 0) (f_ht h r w) w_1) k)) ≤ f_m (f_ht h r w) ∧ ∀ c < 4, f_size (fu_unit (f_piece (fu_blk (f_kid r 0) (f_ht h r w) w_1) k / 2)) c + f_bits 0 35 c ≤ fu_cost (f_kid r 0) c
  --> diag : f_kind (f_kid r 0) ≠ 2 ∨ (∀ c < 4, f_size (fu_diags + f_diag (f_kid r 0 / 2) (f_ht h r w)) c ≤ fu_cost (f_kid r 0) c) ∧ f_stop (fu_diags + f_diag (f_kid r 0 / 2) (f_ht h r w)) ≤ f_m (f_ht h r w)
  --> ⊢ (long)
  simp only [f_factor_eq, if_pos hk] at f hs ⊢
  --> f : f_kind (f_kid r 0) = 1 ∨ f_kind (f_kid r 0) = 2
  --> hs : f_kind (f_kid r 0) ≠ 1 ∨ fu_store (f_src r 0) (f_old r w 0) < fu_nslots  ⊢ (long)
  obtain f | f := f <;> simp +decide only [input, f, z, ↓reduceIte, false_and, true_and, false_or, ← f_ob_eq]
  --> f : f_kind (f_kid r 0) = 1  ⊢ (long)
  · split_ifs with z
    --> z : fu_planes (f_ob h r w / 2) = 0  ⊢ (long)
    · simp [block, z]
    --> z : ¬fu_planes (f_ob h r w / 2) = 0  ⊢ (long)
    rw [one_mul, f_ob_eq, sem_block ω hb src hv (hs.neg_resolve_left f) fun k hk => ((dense.neg_resolve_left f _ ?_).2 k hk).1]
    --> k : ℕ;  hk : k < fu_planes (fu_blk (f_kid r 0) (f_ht h r w) (f_mid r w) / 2)
    --> ⊢ f_mid r w < 3 ^ f_legs (f_kid r 0)
    rw [f_mid_eq, f_new_eq, if_pos ‹_›]; /-> ⊢ w / 3 ^ f_pos r % 3 ^ f_legs (f_kid r 0) < 3 ^ f_legs (f_kid r 0) -/ exact Nat.mod_lt _ (by positivity)
  --> f : f_kind (f_kid r 0) = 2  ⊢ (long)
  simp only [one_mul, sem_seen ω hb src hv lt, ite_mul, zero_mul, sum_ite_eq, mem_range]
  --> ⊢ num ω.F (f_coef r (f_ht h r w) (f_mid r w) 0) 0 * (num ω.F (fu_diags + f_diag (f_kid r 0 / 2) (f_ht h r w)) i * sem ω h b (f_src r 0) (f_old r w 0) i) = num ω.F (f_coef r (f_ht h r w) (f_mid r w) 0) 0 * if i < f_m (f_ht h r w) then num ω.F (fu_diags + f_diag (f_kid r 0 / 2) (f_ht h r w)) i * sem ω h b (f_src r 0) (f_old r w 0) i else 0
  exact congrArg _ (ite_eq_left_iff.2 fun a => by rw [num_zero _ fun e => a (e.2.trans_le (diag.neg_resolve_left f).2), zero_mul]).symm

end Gap.En
end
end

section -- Gap.EnShift
/-! An identity that holds for generic weighted shifts holds for all matrices, path by path (helper3). -/

noncomputable section
namespace Gap.En
open Matrix Tr Funs Prog Finset

section
variable {ι : Type} [Fintype ι] [DecidableEq ι] {M N : Matrix ι ι ℝ} {Y Z : (ℕ → ι) → ℕ → ℕ → ℝ} {m n : ℕ}

/-- `v α` is the sum of `u γ T` over the paths `γ 0, …, γ T = α`. -/
def Spread (v : ι → ℝ) (u : (ℕ → ι) → ℕ → ℝ) : Prop :=
  ∃ y : ι → List ι → ℝ, (∀ α, HasSum (y α) (v α)) ∧ ∀ γ T, u γ T = y (γ T) ((List.range T).map γ)

def Lift (M : Matrix ι ι ℝ) (Z : (ℕ → ι) → ℕ → ℕ → ℝ) (n : ℕ) : Prop :=
  (∀ γ t e, n < e → Z γ t e = 0) ∧ ∀ {v u}, Spread v u → Spread (M *ᵥ v) fun γ T => ∑ t ∈ range (T + 1), Z γ t (T - t) * u γ t

theorem Lift.unique (a : Lift M Y m) (b : Lift N Z n) (h : ∀ γ e, Y γ 0 e = Z γ 0 e) : M = N := by
  refine mulVec_injective (funext₂ fun v α => ?_)
  --> v : ι → ℝ;  α : ι  ⊢ (M *ᵥ v) α = (N *ᵥ v) α
  have : Spread v fun γ T => if T = 0 then v (γ T) else 0 := ⟨_, fun _ => hasSum_ite_eq [] _, by simp⟩
  obtain ⟨y, y1, y2⟩ := a.2 this
  --> y : ι → List ι → ℝ;  y1 : ∀ (α : ι), HasSum (y α) ((M *ᵥ v) α)
  --> y2 : ∀ (γ : ℕ → ι) (T : ℕ), (fun γ T => ∑ t ∈ range (T + 1), Y γ t (T - t) * if t = 0 then v (γ t) else 0) γ T = y (γ T) (List.map γ (List.range T))
  obtain ⟨z, z1, z2⟩ := b.2 this
  --> z : ι → List ι → ℝ;  z1 : ∀ (α : ι), HasSum (z α) ((N *ᵥ v) α)
  --> z2 : ∀ (γ : ℕ → ι) (T : ℕ), (fun γ T => ∑ t ∈ range (T + 1), Z γ t (T - t) * if t = 0 then v (γ t) else 0) γ T = z (γ T) (List.map γ (List.range T))
  refine (y1 α).unique ((z1 α).congr_fun fun l => ?_)
  --> l : List ι  ⊢ y α l = z α l
  obtain ⟨γ, T, rfl, rfl⟩ : ∃ γ T, (List.range T).map γ = l ∧ γ T = α := ⟨(l.getD · α), l.length, List.ext_getElem (by simp) (by simp +contextual), by simp⟩
  --> ⊢ y (γ T) (List.map γ (List.range T)) = z (γ T) (List.map γ (List.range T))
  simp [← y2, ← z2, h]

theorem Lift.diag (d : ι → ℝ) : Lift (diagonal d) (fun γ t e => if e = 0 then d (γ t) else 0) n := by
  refine ⟨fun _ _ _ _ => if_neg (by omega), fun ⟨y, a, b⟩ => ⟨fun α l => d α * y α l, fun α => ?_, fun γ T => ?_⟩⟩
  --> u✝ : (ℕ → ι) → ℕ → ℝ;  x✝ : Spread v✝ u✝;  y : ι → List ι → ℝ;  a : ∀ (α : ι), HasSum (y α) (v✝ α)
  --> b : ∀ (γ : ℕ → ι) (T : ℕ), u✝ γ T = y (γ T) (List.map γ (List.range T));  α : ι
  --> ⊢ HasSum ((fun α l => d α * y α l) α) ((diagonal d *ᵥ v✝) α)
  · rw [mulVec_diagonal]; /-> ⊢ HasSum ((fun α l => d α * y α l) α) (d α * v✝ α) -/ exact (a α).mul_left _
  --> u✝ : (ℕ → ι) → ℕ → ℝ;  x✝ : Spread v✝ u✝;  y : ι → List ι → ℝ;  a : ∀ (α : ι), HasSum (y α) (v✝ α)
  --> b : ∀ (γ : ℕ → ι) (T : ℕ), u✝ γ T = y (γ T) (List.map γ (List.range T));  γ : ℕ → ι;  T : ℕ
  --> ⊢ (fun γ T => ∑ t ∈ range (T + 1), … γ t (T - t) * u✝ γ t) γ T = (fun α l => d α * y α l) (γ T) (List.map γ (List.range T))
  · refine (sum_eq_single_of_mem T (by simp) fun t ht _ => mul_eq_zero_of_left (if_neg ?_) _).trans (by simp [b])
    --> t : ℕ;  ht : t ∈ range (T + 1);  x✝ : t ≠ T  ⊢ ¬T - t = 0
    rw [mem_range] at ht; /-> ht : t < T + 1 -/ omega

theorem Lift.dense (M : Matrix ι ι ℝ) (hn : n = 1) : Lift M (fun γ t e => if e = 1 then M (γ (t + 1)) (γ t) else 0) n := by
  refine ⟨fun _ _ _ _ => if_neg (by omega), fun ⟨y, a, b⟩ => ⟨fun α l => ∑ β, M α β * if l.getLast? = some β then y β l.dropLast else 0,
    fun α => hasSum_sum fun β _ => .mul_left _ ?_, fun γ T => ?_⟩⟩
  --> v✝ : ι → ℝ;  u✝ : (ℕ → ι) → ℕ → ℝ;  x✝¹ : Spread v✝ u✝;  y : ι → List ι → ℝ
  --> a : ∀ (α : ι), HasSum (y α) (v✝ α)
  --> b : ∀ (γ : ℕ → ι) (T : ℕ), u✝ γ T = y (γ T) (List.map γ (List.range T));  α β : ι;  x✝ : β ∈ univ
  --> ⊢ HasSum (fun l => if l.getLast? = some β then y β l.dropLast else 0) (v✝ β)
  · exact ((List.append_left_injective [β]).hasSum_iff fun l h => if_neg fun e => h ⟨_, l.dropLast_append_getLast? β e⟩).1 (by simp [Function.comp_def, a])
  --> v✝ : ι → ℝ;  u✝ : (ℕ → ι) → ℕ → ℝ;  x✝ : Spread v✝ u✝;  y : ι → List ι → ℝ
  --> a : ∀ (α : ι), HasSum (y α) (v✝ α)
  --> b : ∀ (γ : ℕ → ι) (T : ℕ), u✝ γ T = y (γ T) (List.map γ (List.range T));  γ : ℕ → ι;  T : ℕ
  --> ⊢ (fun γ T => ∑ t ∈ range (T + 1), … γ t (T - t) * u✝ γ t) γ T = (fun α l => ∑ β, M α β * if l.getLast? = some β then y β l.dropLast else 0) (γ T) (List.map γ (List.range T))
  obtain _ | T := T
  --> ⊢ … γ 0 = … (γ 0) (List.map γ (List.range 0))
  · simp
  --> ⊢ … γ (T + 1) = … (γ (T + 1)) (List.map γ (List.range (T + 1)))
  refine (sum_eq_single_of_mem T (by simp) fun t _ _ => mul_eq_zero_of_left (if_neg (by omega)) _).trans (by simp [b, List.range_succ])

theorem Lift.mul (a : Lift M Y m) (b : Lift N Z n) : Lift (M * N) (fun γ t e => ∑ a ∈ range (e + 1), Y γ (t + a) (e - a) * Z γ t a) (m + n) := by
  refine ⟨fun _ _ _ _ => sum_eq_zero fun _ _ => mul_eq_zero.2 (.imp (a.1 _ _ _) (b.1 _ _ _) (by omega)), fun {v u} h => ?_⟩
  --> v : ι → ℝ;  u : (ℕ → ι) → ℕ → ℝ;  h : Spread v u
  --> ⊢ Spread ((M * N) *ᵥ v) fun γ T => ∑ t ∈ range (T + 1), … γ t (T - t) * u γ t
  refine (congrArg₂ _ (mulVec_mulVec ..) (funext₂ fun γ T => ?_)).mp (a.2 (b.2 h))
  --> γ : ℕ → ι;  T : ℕ
  --> ⊢ ∑ t ∈ range (T + 1), Y γ t (T - t) * ∑ t_1 ∈ range (t + 1), Z γ t_1 (t - t_1) * u γ t_1 = …
  simp only [sum_mul, mul_sum]
  --> ⊢ ∑ x ∈ range (T + 1), ∑ i ∈ range (x + 1), Y γ x (T - x) * (Z γ i (x - i) * u γ i) = ∑ x ∈ range (T + 1), ∑ i ∈ range (T - x + 1), Y γ (x + i) (T - x - i) * Z γ x i * u γ x
  refine .trans (sum_congr rfl fun s _ => sum_congr rfl fun t ht => ?_)
    ((sum_range_diag_flip (T + 1) fun t a => Y γ (t + a) (T - t - a) * Z γ t a * u γ t).trans (sum_congr rfl fun t ht => ?_)) <;> rw [mem_range_succ_iff] at ht
  --> s : ℕ;  x✝ : s ∈ range (T + 1);  t : ℕ;  ht : t ≤ s
  --> ⊢ Y γ s (T - s) * (Z γ t (s - t) * u γ t) = Y γ (t + (s - t)) (T - t - (s - t)) * Z γ t (s - t) * u γ t
  · rw [Nat.sub_sub, Nat.add_sub_cancel' ht, mul_assoc]
  --> t : ℕ;  ht : t ≤ T
  --> ⊢ ∑ k ∈ range (T + 1 - t), Y γ (t + k) (T - t - k) * Z γ t k * u γ t = ∑ i ∈ range (T - t + 1), Y γ (t + i) (T - t - i) * Z γ t i * u γ t
  · rw [Nat.sub_add_comm ht]

theorem Lift.sum (A : Finset ℕ) (q : ℕ → ℝ) {M : ℕ → Matrix ι ι ℝ} {Z : ℕ → _} {m : ℕ → ℕ} (a : ∀ i ∈ A, Lift (M i) (Z i) (m i) ∧ m i ≤ n) :
    Lift (∑ i ∈ A, q i • M i) (fun γ t e => ∑ i ∈ A, q i * Z i γ t e) n := by
  refine ⟨fun _ _ _ e => sum_eq_zero fun i hi => by rw [(a i hi).1.1 _ _ _ ((a i hi).2.trans_lt e), mul_zero], fun h => ?_⟩
  --> v✝ : ι → ℝ;  u✝ : (ℕ → ι) → ℕ → ℝ;  h : Spread v✝ u✝
  --> ⊢ Spread ((∑ i ∈ A, q i • M i) *ᵥ v✝) fun γ T => ∑ t ∈ range (T + 1), … γ t (T - t) * u✝ γ t
  choose! y y1 y2 using fun i hi => (a i hi).1.2 h
  --> y : ℕ → ι → List ι → ℝ;  y1 : ∀ i ∈ A, ∀ (α : ι), HasSum (y i α) ((M i *ᵥ v✝) α)
  --> y2 : ∀ i ∈ A, ∀ (γ : ℕ → ι) (T : ℕ), (fun γ T => ∑ t ∈ range (T + 1), Z i γ t (T - t) * u✝ γ t) γ T = y i (γ T) (List.map γ (List.range T))
  refine ⟨fun α l => ∑ i ∈ A, q i * y i α l, fun α => ?_, fun γ T => ?_⟩
  --> α : ι  ⊢ HasSum ((fun α l => ∑ i ∈ A, q i * y i α l) α) (((∑ i ∈ A, q i • M i) *ᵥ v✝) α)
  · simp only [sum_mulVec, smul_mulVec, Finset.sum_apply]; /-> ⊢ HasSum (fun l => ∑ i ∈ A, q i * y i α l) (∑ c ∈ A, (q c • M c *ᵥ v✝) α) -/ exact hasSum_sum fun i hi => (y1 i hi α).mul_left _
  --> γ : ℕ → ι;  T : ℕ
  --> ⊢ (fun γ T => …) γ T = (fun α l => ∑ i ∈ A, q i * y i α l) (γ T) (List.map γ (List.range T))
  · simp +contextual only [← y2, sum_mul, mul_sum, mul_assoc, sum_comm (s := A)]

end

def enc : Word → ℕ
  | [] => 0
  | s :: w => s + 3 * enc w

def dec : ℕ → ℕ → Word
  | 0, _ => []
  | k + 1, w => .ofNat 3 w :: dec k (w / 3)

theorem dec_enc (w : Word) : dec w.length (enc w) = w := by
  induction w with
  --> ⊢ dec [].length (enc []) = []
  | nil => rfl
  --> s : Fin 3;  w : List (Fin 3);  ih : dec w.length (enc w) = w
  --> ⊢ dec (s :: w).length (enc (s :: w)) = s :: w
  | cons s w ih => simpa [dec, enc, Nat.add_mul_div_left, Nat.div_eq_of_lt, Fin.ext_iff]

theorem enc_lt {w : Word} {k : ℕ} (h : w.length = k) : enc w < 3 ^ k := by
  subst h; /-> ⊢ enc w < 3 ^ List.length w -/ induction w <;> simp only [enc, List.length] <;> omega

theorem enc_append {u : Word} {k : ℕ} (h : u.length = k) (v : Word) : enc (u ++ v) = enc u + 3 ^ k * enc v := by
  subst h; /-> ⊢ enc (u ++ v) = enc u + 3 ^ List.length u * enc v -/ induction u <;> simp only [enc, List.length, List.nil_append, List.cons_append, *] <;> ring

theorem enc_split {u : Word} {k : ℕ} (h : u.length = k) (v : Word) : enc (u ++ v) / 3 ^ k = enc v ∧ enc (u ++ v) % 3 ^ k = enc u :=
  (Nat.div_mod_unique (by positivity)).2 ⟨(enc_append h v).symm, enc_lt h⟩

variable [Funs] [Prog] {r w i k : ℕ} {U V : Tn St}

theorem lop_eq (hk : 4 ≤ f_kind r) (hk' : f_kind r < 9) {u m : Word} (hu : u.length = i) (hm : m.length = f_nout (f_kind r)) (v : Word) :
    lop (f_kind r) i (num ℝ (f_arg r) 0) U V (u ++ (m ++ v)) = ∑ x ∈ range 3, num ℝ (f_sz r (enc m) x) 0 •
      (if f_kind r = 4 ∧ x ≠ 0 then V else U) (u ++ (dec (f_nin (f_kind r)) (f_win (f_kind r) (enc m) x) ++ v)) := by
  simp only [f_sz_eq, f_nin_eq, f_win_eq, f_nout_eq] at hm ⊢
  --> hm : List.length m = if f_kind r = 6 ∨ f_kind r = 8 then 2 else 0  ⊢ (long)
  generalize f_kind r = k at *
  --> k : ℕ;  hk : 4 ≤ k;  hk' : k < 9;  hm : List.length m = if k = 6 ∨ k = 8 then 2 else 0  ⊢ (long)
  interval_cases k
  --> hk : 4 ≤ 4;  hk' : 4 < 9;  hm : List.length m = if 4 = 6 ∨ 4 = 8 then 2 else 0  ⊢ (long)
  all_goals
    first | obtain rfl := List.length_eq_zero_iff.1 hm | obtain ⟨s, t, rfl⟩ := List.length_eq_two.1 hm
    simp +decide only [lop, op0, ↓reduceIte, List.nil_append, List.cons_append, behind_append _ hu, swap0, cap0, cup0, dec, false_and, true_and]
  on_goal 3 =>
    --> hk : 4 ≤ 6;  hk' : 6 < 9;  s t : Fin 3;  hm : [s, t].length = if 6 = 6 ∨ 6 = 8 then 2 else 0
    --> ⊢ U (u ++ t :: s :: v) = ∑ x ∈ range 3, num ℝ (if x = enc [s, t] / 3 then 0 else 1) 0 • U (u ++ Fin.ofNat 3 (x + 3 * ((enc [s, t] % 3 + enc [s, t] / 3 + 3 - x) % 3)) :: Fin.ofNat 3 ((x + 3 * ((enc [s, t] % 3 + enc [s, t] / 3 + 3 - x) % 3)) / 3) :: v)
    rw [show enc [s, t] / 3 = t by decide +revert, sum_eq_single_of_mem t.1 (mem_range.2 t.2) (by simp +contextual [num_eq]), if_pos rfl, (num_eq ℝ).1, one_smul]
    --> ⊢ U (u ++ t :: s :: v) = U (u ++ Fin.ofNat 3 (↑t + 3 * ((enc [s, t] % 3 + ↑t + 3 - ↑t) % 3)) :: Fin.ofNat 3 ((↑t + 3 * ((enc [s, t] % 3 + ↑t + 3 - ↑t) % 3)) / 3) :: v)
    refine congrArg₂ (fun a b => U (u ++ a :: b :: v)) ?_ ?_ <;> decide +revert
  --> hm : [].length = if 4 = 6 ∨ 4 = 8 then 2 else 0
  --> ⊢ (U + V) (u ++ v) = ∑ x ∈ range 3, num ℝ (if x < 2 then 0 else 1) 0 • (if x ≠ 0 then V else U) (u ++ v)
  all_goals simp +decide only [sum_three, ↓reduceIte, num_eq, zero_smul, one_smul, add_zero, Pi.add_apply, Pi.smul_apply, Fin.sum_univ_three, fin_vals]
  --> hk : 4 ≤ 7;  hk' : 7 < 9;  hm : [].length = if 7 = 6 ∨ 7 = 8 then 2 else 0
  --> ⊢ -1 • U (u ++ 2 :: 0 :: v) + U (u ++ 1 :: 1 :: v) + -1 • U (u ++ 0 :: 2 :: v) = -1 • U (u ++ Fin.ofNat 3 (6 - 2 * 0) :: Fin.ofNat 3 ((6 - 2 * 0) / 3) :: v) + U (u ++ Fin.ofNat 3 (6 - 2 * 1) :: Fin.ofNat 3 ((6 - 2 * 1) / 3) :: v) + -1 • U (u ++ Fin.ofNat 3 (6 - 2 * 2) :: Fin.ofNat 3 ((6 - 2 * 2) / 3) :: v)
  · rw [add_rotate, add_comm (U _)]; /-> ⊢ -1 • U (u ++ 0 :: 2 :: v) + U (u ++ 1 :: 1 :: v) + -1 • U (u ++ 2 :: 0 :: v) = … -/ rfl
  --> hk : 4 ≤ 8;  hk' : 8 < 9;  s t : Fin 3;  hm : [s, t].length = if 8 = 6 ∨ 8 = 8 then 2 else 0
  --> ⊢ (if s = t.rev then sg t else 0) • U (u ++ v) = num ℝ (if enc [s, t] = 4 then 0 else if enc [s, t] = 2 ∨ enc [s, t] = 6 then 2 else 1) 0 • U (u ++ v)
  refine congrArg (· • _) ?_
  --> ⊢ (if s = t.rev then sg t else 0) = …
  obtain rfl | rfl | rfl := fin_three s <;> obtain rfl | rfl | rfl := fin_three t <;> simp +decide only [↓reduceIte, num_eq, fin_vals]

theorem enc_win (k w : ℕ) {x : ℕ} (hx : x < 3) : (dec (f_nin k) (f_win k w x)).length = f_nin k ∧ enc (dec (f_nin k) (f_win k w x)) = f_win k w x := by
  have two : ∀ w < 9, (dec 2 w).length = 2 ∧ enc (dec 2 w) = w := by decide
  rw [f_nin_eq, f_win_eq]
  --> ⊢ (List.length (dec (if k = 6 ∨ k = 7 then 2 else 0) (if k = 6 then x + 3 * ((w % 3 + w / 3 + 3 - x) % 3) else if k = 7 then 6 - 2 * x else 0)) = if k = 6 ∨ k = 7 then 2 else 0) ∧ enc (dec (if k = 6 ∨ k = 7 then 2 else 0) (if k = 6 then x + 3 * ((w % 3 + w / 3 + 3 - x) % 3) else if k = 7 then 6 - 2 * x else 0)) = if k = 6 then x + 3 * ((w % 3 + w / 3 + 3 - x) % 3) else if k = 7 then 6 - 2 * x else 0
  split
  --> h✝ : k = 6 ∨ k = 7  ⊢ List.length (dec 2 …) = 2 ∧ enc (dec 2 …) = …
  · exact two _ (by split_ifs <;> omega)
  --> h✝ : ¬(k = 6 ∨ k = 7)  ⊢ List.length (dec 0 …) = 0 ∧ enc (dec 0 …) = …
  · rw [if_neg (by omega), if_neg (by omega)]; /-> ⊢ List.length (dec 0 0) = 0 ∧ enc (dec 0 0) = 0 -/ decide

def cell (r w t e : ℕ) (ω : Run) : ω.F := g_z ω fu_ncells r w t e

theorem Run.same (ω : Run) : g_Z ω fu_ncells = 1 := by simpa [g_done_eq, g_same_eq] using ω.checks.2.1

theorem Run.cells (ω : Run) : type_of% (of_one ((g_Z_eq ..).trans (if_neg (lt_irrefl _))) ω.same) := of_one ((g_Z_eq ..).trans (if_neg (lt_irrefl _))) ω.same

def point (γ : ℕ → St) (j : ℕ) : ℝ := letI t := j % 256; letI r := j / 256 % 1048576
  if f_kind r = 1 then dense (input ℝ r) (dec (f_legs r) (j / 268435456)) (γ (t + 1)) (γ t) else num ℝ (fu_diags + f_diag (r / 2) (γ t).n) (γ t).i

theorem point_eq (γ : ℕ → St) {t : ℕ} (ht : t < 256) (hr : r < fu_nrefs) (w : ℕ) : point γ (t + 256 * r + 268435456 * w) =
    if f_kind r = 1 then dense (input ℝ r) (dec (f_legs r) w) (γ (t + 1)) (γ t) else num ℝ (fu_diags + f_diag (r / 2) (γ t).n) (γ t).i := by
  have := a_refs.2.2
  --> this : fu_nrefs ≤ 1048576
  generalize e : t + _ + _ = j
  --> j : ℕ;  e : t + 256 * r + 268435456 * w = j  ⊢ point γ j = …
  rw [point, show j % 256 = t by omega, show j / 256 % _ = r by omega, show j / _ = w by omega]

def Shifted (r w : ℕ) (M : Matrix St St ℝ) : Prop :=
  ∃ Z, Lift M Z (fu_deg r) ∧ ∀ γ, ∀ t < fu_starts r, ∀ e, Red (point γ) (fu_cost r) (Z γ t e) (cell r w t e)

theorem Lift.shifted {M Z} (a : Lift M Z (fu_deg r)) (hr : r < fu_nrefs) (hw : w < 3 ^ f_legs r)
    (h : ∀ γ, ∀ t < fu_starts r, ∀ e ≤ fu_deg r, Red (point γ) (fu_cost r) (Z γ t e) (g_rule · fu_ncells r w t e)) : Shifted r w M := by
  refine ⟨Z, a, fun γ t ht e => ?_⟩
  --> γ : ℕ → St;  t : ℕ;  ht : t < fu_starts r;  e : ℕ
  --> ⊢ Red (point γ) (fu_cost r) (Z γ t e) (cell r w t e)
  obtain he | he := le_or_gt e (fu_deg r)
  --> he : e ≤ fu_deg r
  · exact (h γ t ht e he).congr fun ω => congrArg _ (ω.cells.1 r hr t ht w hw e (by omega))
  --> he : fu_deg r < e
  · exact a.1 γ t e he ▸ .congr .zero fun ω => by rw [cell, g_z_eq, if_neg he.not_ge, Nat.cast_zero]

theorem Den.shifted (h : Den r U) {w : Word} (hw : w.length = f_legs r) : Shifted r (enc w) (U w) := by
  induction h generalizing w with
  | one hr hk =>
    --> hr : r✝ < fu_nrefs;  hk : f_kind r✝ = 0;  hw : List.length w = f_legs r✝
    --> ⊢ Shifted r✝ (enc w) ((fun x => 1) w)
    refine (Lift.diag 1).shifted hr (enc_lt hw) fun γ t _ e _ => ?_
    --> γ : ℕ → St;  t : ℕ;  x✝¹ : t < fu_starts r✝;  e : ℕ;  x✝ : e ≤ fu_deg r✝
    --> ⊢ Red (point γ) (fu_cost r✝) (if e = 0 then 1 (γ t) else 0) fun x => ↑(g_rule x.d fu_ncells r✝ (enc w) t e)
    simpa [g_rule_eq, hk] using .ite fun _ => .one
  | @inp r hr hk =>
    --> hr : r < fu_nrefs;  hk : f_kind r = 1 ∨ f_kind r = 2  ⊢ Shifted r (enc w) (dense (input ℝ r) w)
    obtain ⟨st, -, deg, -⟩ := a_bands r hr
    --> st : fu_starts r ≤ 256;  deg : f_kind r ≠ 1 ∨ fu_deg r = 1
    have var {γ t a} (ht : t < _) (ha : a ≤ r) := (congrArg (Red _ _ · _) (point_eq γ (ht.trans_le st) (ha.trans_lt hr) (enc w))).mp
      ((Red.var _).mono (t := fu_cost r) (by en_size (a_costs r hr · · |>.2.1)))
    --> var : ∀ {γ : ℕ → St} {t a : ℕ}, t < fu_starts r → a ≤ r → Red (point γ) (fu_cost r) (if f_kind a = 1 then dense (input ℝ a) (dec (f_legs a) (enc w)) (γ (t + 1)) (γ t) else num ℝ (fu_diags + f_diag (a / 2) (γ t).n) (γ t).i) fun ω => ↑(f_x ω.d (t + 256 * a + 268435456 * enc w))
    obtain hk | hk := hk
    --> hk : f_kind r = 1
    · refine (Lift.dense _ (deg.neg_resolve_left hk)).shifted hr (enc_lt hw) fun γ t ht e he => ?_
      --> γ : ℕ → St;  t : ℕ;  ht : t < fu_starts r;  e : ℕ;  he : e ≤ fu_deg r
      --> ⊢ Red (point γ) (fu_cost r) (if e = 1 then dense (input ℝ r) w (γ (t + 1)) (γ t) else 0) fun x => ↑(g_rule x.d fu_ncells r (enc w) t e)
      simpa [g_rule_eq, hk, ← hw, dec_enc] using Red.ite fun _ : e = 1 => @var γ _ _ ht le_rfl
    --> hk : f_kind r = 2
    have : dense (input ℝ r) w = diagonal fun α => num ℝ (fu_diags + f_diag (r / 2) α.n) α.i := by
      rw [List.length_eq_zero_iff.1 (hw.trans ((a_typed r hr).2.2.1.resolve_right (by omega)))]
      --> ⊢ dense (input ℝ r) [] = diagonal fun α => num ℝ (fu_diags + f_diag (r / 2) α.n) α.i
      ext α β
      --> α β : St
      --> ⊢ dense (input ℝ r) [] α β = diagonal (fun α => num ℝ (fu_diags + f_diag (r / 2) α.n) α.i) α β
      simp +contextual [dense, input, hk, pa, ps, diagonal_apply, St.ext_iff, ← ite_and, and_assoc, eq_comm (a := β.n), eq_comm (a := β.c), (rho_pos β.ok).ne']
    refine this ▸ (Lift.diag _).shifted hr (enc_lt hw) fun γ t ht e he => ?_
    --> γ : ℕ → St;  t : ℕ;  ht : t < fu_starts r;  e : ℕ;  he : e ≤ fu_deg r
    --> ⊢ Red (point γ) (fu_cost r) (if e = 0 then num ℝ (fu_diags + f_diag (r / 2) (γ t).n) (γ t).i else 0) fun x => ↑(g_rule x.d fu_ncells r (enc w) t e)
    have half : (r - r % 2) / 2 = r / 2 := by omega
    have : f_kind (r - r % 2) = 2 := by rwa [f_kind_eq, half, ← f_kind_eq]
    simpa [g_rule_eq, hk, this, half] using Red.ite fun _ : e = 0 => @var γ _ _ ht (r.sub_le (r % 2))
  | @mul r U V hr hk _ _ a b =>
    --> V : Tn St;  hr : r < fu_nrefs;  hk : f_kind r = 3;  a✝¹ : Den (f_kid r 0) U;  a✝ : Den (f_kid r 1) V
    --> a : ∀ {w : Word}, List.length w = f_legs (f_kid r 0) → Shifted (f_kid r 0) (enc w) (U w)
    --> b : ∀ {w : Word}, List.length w = f_legs (f_kid r 1) → Shifted (f_kid r 1) (enc w) (V w)
    --> ⊢ Shifted r (enc w) (tmul (f_legs (f_kid r 0)) U V w)
    obtain ⟨u, v, hu, hv, rfl⟩ := exists_append _ _ (hw.trans (legs_mul hr hk))
    --> u v : Word;  hu : List.length u = f_legs (f_kid r 0);  hv : List.length v = f_legs (f_kid r 1)
    --> hw : List.length (u ++ v) = f_legs r
    --> ⊢ Shifted r (enc (u ++ v)) (tmul (f_legs (f_kid r 0)) U V (u ++ v))
    obtain ⟨Y, y1, y2⟩ := a hu
    --> Y : (ℕ → St) → ℕ → ℕ → ℝ;  y1 : Lift (U u) Y (fu_deg (f_kid r 0))
    --> y2 : ∀ (γ : ℕ → St), ∀ t < fu_starts (f_kid r 0), ∀ (e : ℕ), Red (point γ) (fu_cost (f_kid r 0)) (Y γ t e) (cell (f_kid r 0) (enc u) t e)
    obtain ⟨Z, z1, z2⟩ := b hv
    --> Z : (ℕ → St) → ℕ → ℕ → ℝ;  z1 : Lift (V v) Z (fu_deg (f_kid r 1))
    --> z2 : ∀ (γ : ℕ → St), ∀ t < fu_starts (f_kid r 1), ∀ (e : ℕ), Red (point γ) (fu_cost (f_kid r 1)) (Z γ t e) (cell (f_kid r 1) (enc v) t e)
    have band := (a_bands r hr).2.2.2.1.neg_resolve_left hk
    --> band : fu_deg r = fu_deg (f_kid r 0) + fu_deg (f_kid r 1) ∧ fu_starts r ≤ fu_starts (f_kid r 1) ∧ (fu_starts r = 0 ∨ fu_starts r + fu_deg (f_kid r 1) ≤ fu_starts (f_kid r 0))
    rw [tmul_append hu]
    --> ⊢ Shifted r (enc (u ++ v)) (U u * V v)
    refine (band.1 ▸ y1.mul z1 :).shifted hr (enc_lt hw) fun γ t ht e he => ?_
    --> γ : ℕ → St;  t : ℕ;  ht : t < fu_starts r;  e : ℕ;  he : e ≤ fu_deg r
    --> ⊢ Red (point γ) (fu_cost r) (∑ a ∈ range (e + 1), Y γ (t + a) (e - a) * Z γ t a) fun x => ↑(g_rule x.d fu_ncells r (enc (u ++ v)) t e)
    push_cast [g_rule_eq, f_new_eq, if_pos hk, enc_split hu]
    --> ⊢ Red (point γ) (fu_cost r) … fun x => ∑ x_1 ∈ range (e + 1), ↑(g_z x.d fu_ncells (f_kid r 0) (enc u) (t + x_1) (e - x_1)) * ↑(g_z x.d fu_ncells (f_kid r 1) (enc v) t x_1)
    refine .mono (.sum (s := fun c => fu_cost (f_kid r 0) c + fu_cost (f_kid r 1) c) 8 (he.trans_lt (a_bands r hr).2.1) fun a _ => ?_) (by en_size cost_mul hr hk)
    --> a : ℕ;  x✝ : a < e + 1
    --> ⊢ Red (point γ) (fun c => fu_cost (f_kid r 0) c + fu_cost (f_kid r 1) c) (Y γ (t + a) (e - a) * Z γ t a) fun x => ↑(g_z x.d fu_ncells (f_kid r 0) (enc u) (t + a) (e - a)) * ↑(g_z x.d fu_ncells (f_kid r 1) (enc v) t a)
    obtain ha | ha := le_or_gt a (fu_deg (f_kid r 1))
    --> ha : a ≤ fu_deg (f_kid r 1)
    · exact (y2 γ _ (by omega) _).mul (z2 γ _ (by omega) _)
    --> ha : fu_deg (f_kid r 1) < a
    · simpa [z1.1 γ t a ha, g_z_eq, ha.not_ge] using .zero
  | @lin r U V hr hk _ _ a b =>
    --> V : Tn St;  hr : r < fu_nrefs;  hk : 4 ≤ f_kind r;  a✝¹ : Den (f_kid r 0) U;  a✝ : Den (f_kid r 1) V
    --> a : ∀ {w : Word}, List.length w = f_legs (f_kid r 0) → Shifted (f_kid r 0) (enc w) (U w)
    --> b : ∀ {w : Word}, List.length w = f_legs (f_kid r 1) → Shifted (f_kid r 1) (enc w) (V w)
    --> ⊢ Shifted r (enc w) (lop (f_kind r) (f_pos r) (num ℝ (f_arg r) 0) U V w)
    obtain ⟨u, m, v, hu, hm, hv, rfl⟩ := exists_three (hw.trans (legs_lin hr hk).1)
    --> u m v : Word;  hu : List.length u = f_pos r;  hm : List.length m = f_nout (f_kind r)
    --> hv : List.length v = f_pos (f_flip r);  hw : List.length (u ++ (m ++ v)) = f_legs r
    --> ⊢ Shifted r (enc (u ++ (m ++ v))) (lop (f_kind r) (f_pos r) (num ℝ (f_arg r) 0) U V (u ++ (m ++ v)))
    have ne := Nat.ne_of_gt hk
    --> ne : f_kind r ≠ 3
    have this (x) (hx : x < 3) : Shifted (f_src r x) (f_old r (enc (u ++ (m ++ v))) x)
        ((if f_kind r = 4 ∧ x ≠ 0 then V else U) (u ++ (dec (f_nin (f_kind r)) (f_win (f_kind r) (enc m) x) ++ v))) := by
      obtain ⟨l, e⟩ := enc_win (f_kind r) (enc m) hx
      --> l : List.length (dec (f_nin (f_kind r)) (f_win (f_kind r) (enc m) x)) = f_nin (f_kind r)
      --> e : enc (dec (f_nin (f_kind r)) (f_win (f_kind r) (enc m) x)) = f_win (f_kind r) (enc m) x
      generalize dec _ _ = n at *
      --> n : Word;  l : List.length n = f_nin (f_kind r);  e : enc n = f_win (f_kind r) (enc m) x
      --> ⊢ Shifted (f_src r x) (f_old r (enc (u ++ (m ++ v))) x) (… (u ++ (n ++ v)))
      simp only [f_old_eq, f_key_eq, f_new_eq, f_src_eq, ne, if_false, false_or, enc_split hu, enc_split hm, ← e, ← enc_append l, ← enc_append hu]
      --> ⊢ Shifted (if f_kind r = 4 ∧ x ≠ 0 then f_kid r 1 else f_kid r 0) (enc (u ++ (n ++ v))) …
      split <;> [apply b; apply a] <;> simp [legs_lin hr hk, hu, hv, l, add_assoc]
    choose! Z z1 z2 using this
    --> Z : ℕ → (ℕ → St) → ℕ → ℕ → ℝ
    --> z1 : ∀ x < 3, Lift ((if f_kind r = 4 ∧ x ≠ 0 then V else U) (u ++ (dec (f_nin (f_kind r)) (f_win (f_kind r) (enc m) x) ++ v))) (Z x) (fu_deg (f_src r x))
    --> z2 : ∀ x < 3, ∀ (γ : ℕ → St), ∀ t < fu_starts (f_src r x), ∀ (e : ℕ), Red (point γ) (fu_cost (f_src r x)) (Z x γ t e) (cell (f_src r x) (f_old r (enc (u ++ (m ++ v))) x) t e)
    have band := (a_bands r hr).2.2.2.2.resolve_left hk.not_gt
    --> band : ∀ u < 3, fu_deg (f_src r u) ≤ fu_deg r ∧ fu_starts r ≤ fu_starts (f_src r u)
    rw [lop_eq hk (a_typed r hr).1 hu hm]
    --> ⊢ Shifted r (enc (u ++ (m ++ v))) (∑ x ∈ range 3, num ℝ (f_sz r (enc m) x) 0 • (if f_kind r = 4 ∧ x ≠ 0 then V else U) (u ++ (dec (f_nin (f_kind r)) (f_win (f_kind r) (enc m) x) ++ v)))
    refine (Lift.sum _ _ fun x hx => ⟨z1 x (mem_range.1 hx), (band x (mem_range.1 hx)).1⟩).shifted hr (enc_lt hw) fun γ t ht e he => ?_
    --> γ : ℕ → St;  t : ℕ;  ht : t < fu_starts r;  e : ℕ;  he : e ≤ fu_deg r
    --> ⊢ Red (point γ) (fu_cost r) (∑ i ∈ range 3, num ℝ (f_sz r (enc m) i) 0 * Z i γ t e) fun x => ↑(g_rule x.d fu_ncells r (enc (u ++ (m ++ v))) t e)
    push_cast [g_rule_eq, f_mid_eq, f_new_eq, if_neg ne, if_pos (show 3 < _ from hk), enc_split hu, enc_split hm]
    --> ⊢ Red (point γ) (fu_cost r) … fun x => ∑ x_1 ∈ range 3, num x.F (f_sz r (enc m) x_1) 0 * ↑(g_z x.d fu_ncells (f_src r x_1) (f_old r (enc (u ++ (m ++ v))) x_1) t e)
    exact Red.three (s := 0) hr hk (enc_lt (by rwa [f_new_eq, if_neg ne])) (.inl rfl) fun x hx => z2 x hx γ t (ht.trans_le (band x hx).2) e
  --> a✝ : Den r✝ U✝;  e : Same (f_legs r✝) U✝ V✝
  --> a : ∀ {w : Word}, List.length w = f_legs r✝ → Shifted r✝ (enc w) (U✝ w)
  --> hw : List.length w = f_legs r✝  ⊢ Shifted r✝ (enc w) (V✝ w)
  | congr _ e a => exact e w hw ▸ a hw

theorem Den.same {s : ℕ} (hk : k < fu_npairs) (hs : s < 2) (a : Den (fu_end k s) U) (b : Den (f_side k s) V) : Same (f_legs (fu_end k 0)) U V := fun w hw => by
  --> ⊢ U w = V w
  obtain ⟨hb, ha, -, -, sb, sa, lb, la, -⟩ := a_ends k hk s hs
  --> hb : f_side k s < fu_nrefs;  ha : fu_end k s < fu_nrefs;  sb : 0 < fu_starts (f_side k s)
  --> sa : 0 < fu_starts (fu_end k s);  lb : f_legs (f_side k s) = f_legs (fu_end k 0)
  --> la : f_legs (fu_end k s) = f_legs (fu_end k 0)
  obtain ⟨Y, y1, y2⟩ := a.shifted (la ▸ hw)
  --> Y : (ℕ → St) → ℕ → ℕ → ℝ;  y1 : Lift (U w) Y (fu_deg (fu_end k s))
  --> y2 : ∀ (γ : ℕ → St), ∀ t < fu_starts (fu_end k s), ∀ (e : ℕ), Red (point γ) (fu_cost (fu_end k s)) (Y γ t e) (cell (fu_end k s) (enc w) t e)
  obtain ⟨Z, z1, z2⟩ := b.shifted (lb ▸ hw)
  --> Z : (ℕ → St) → ℕ → ℕ → ℝ;  z1 : Lift (V w) Z (fu_deg (f_side k s))
  --> z2 : ∀ (γ : ℕ → St), ∀ t < fu_starts (f_side k s), ∀ (e : ℕ), Red (point γ) (fu_cost (f_side k s)) (Z γ t e) (cell (f_side k s) (enc w) t e)
  refine y1.unique z1 fun γ e => (y2 γ 0 sa e).unique (z2 γ 0 sb e) (fun ω => congrArg _ ?_) (by en_size (a_costs _ ha · · |>.1), (a_costs _ hb · · |>.1))
  --> γ : ℕ → St;  e : ℕ;  ω : Run
  --> ⊢ g_z ω.d fu_ncells (fu_end k s) (enc w) 0 e = g_z ω.d fu_ncells (f_side k s) (enc w) 0 e
  by_cases he : e < 256
  --> he : e < 256
  · exact ω.cells.2 k hk s hs _ (enc_lt hw) e he
  --> he : ¬e < 256
  · rw [g_z_eq, g_z_eq, if_neg fun h => he (h.trans_lt (a_bands _ ha).2.1), if_neg fun h => he (h.trans_lt (a_bands _ hb).2.1)]

end Gap.En
end
end

section -- Gap.EnWave
/-! Hartley waves as functions of `t = tan (θ / 2)`, and their means over `θ` (helper3). -/

noncomputable section
namespace Gap.En
open Funs Prog Finset Real

def cas (k : ℤ) (t : ℝ) : ℝ := cos (k * (2 * arctan t)) + sin (k * (2 * arctan t))

def Mean (w f : ℝ → ℝ) (m : ℝ) : Prop := ∃ F : ℝ → ℝ, Continuous F ∧ F (-π) = F π ∧ ∀ t, HasDerivAt F (w t * f t - m) (2 * arctan t)

variable {w v f g : ℝ → ℝ} {x y : ℝ} {n H i j : ℕ} {a b k : ℤ}

theorem Mean.unique : Mean w f x → Mean w f y → x = y := fun ⟨F, a1, a2, a3⟩ ⟨G, b1, b2, b3⟩ => by
  --> ⊢ x = y
  obtain ⟨-, -, e⟩ := exists_hasDerivAt_eq_zero (f' := fun _ => y - x) (neg_lt_self pi_pos) (a1.sub b1).continuousOn (by simp [a2, b2]) fun θ h => by
    --> θ : ℝ;  h : θ ∈ Set.Ioo (-π) π  ⊢ HasDerivAt (F - G) (y - x) θ
    simpa [arctan_tan (x := θ / 2) (by linarith [h.1]) (by linarith [h.2]), mul_div_cancel₀] using (a3 _).sub (b3 (tan (θ / 2)))
  --> e : y - x = 0
  linarith

theorem Mean.congr (h : Mean w f x) (e : ∀ t, v t * g t = w t * f t) (m : y = x) : Mean v g y := by simpa only [Mean, e, m] using h

theorem Mean.zero : Mean w (fun _ => 0) 0 := ⟨fun _ => 0, continuous_const, by simp [hasDerivAt_const]⟩

theorem Mean.add : Mean w f x → Mean w g y → Mean w (fun t => f t + g t) (x + y) := fun ⟨_, a1, a2, a3⟩ ⟨_, b1, b2, b3⟩ =>
  ⟨_, a1.add b1, by simp [a2, b2], fun t => ((a3 t).add (b3 t)).congr_deriv (by ring)⟩

theorem Mean.mul (y : ℝ) : Mean w f x → Mean w (y * f ·) (y * x) := fun ⟨_, a1, a2, a3⟩ =>
  ⟨_, a1.const_mul y, by rw [a2], fun t => ((a3 t).const_mul y).congr_deriv (by ring)⟩

theorem Mean.sum {κ : Type} (A : Finset κ) {f : κ → ℝ → ℝ} {x : κ → ℝ} (h : ∀ i ∈ A, Mean w (f i) (x i)) :
    Mean w (∑ i ∈ A, f i ·) (∑ i ∈ A, x i) := by
  induction A using cons_induction with
  --> h : ∀ i ∈ ∅, Mean w (f i) (x i)  ⊢ Mean w (fun x => ∑ i ∈ ∅, f i x) (∑ i ∈ ∅, x i)
  | empty => exact .zero
  --> i : κ;  h✝ : i ∉ A
  --> ih : (∀ i ∈ A, Mean w (f i) (x i)) → Mean w (fun x => ∑ i ∈ A, f i x) (∑ i ∈ A, x i)
  --> h : ∀ i_1 ∈ cons i A h✝, Mean w (f i_1) (x i_1)
  --> ⊢ Mean w (fun x => ∑ i ∈ cons i A h✝, f i x) (∑ i ∈ cons i A h✝, x i)
  | cons i A _ ih => simp only [sum_cons, forall_mem_cons] at h ⊢; /-> h : Mean w (f i) (x i) ∧ ∀ x_1 ∈ A, Mean w (f x_1) (x x_1)  ⊢ Mean w (fun x => f i x + ∑ i ∈ A, f i x) (x i + ∑ i ∈ A, x i) -/ exact h.1.add (ih h.2)

theorem Mean.ite (c : Prop) [Decidable c] (h : c → Mean w f x) : Mean w (if c then f · else 0) (if c then x else 0) := by
  split_ifs with e
  --> e : c  ⊢ Mean w (fun x => f x) x
  exacts [h e, .zero]

theorem mean_cas (k : ℤ) : Mean 1 (cas k) (if k = 0 then 1 else 0) := by
  split_ifs with e
  --> e : k = 0  ⊢ Mean 1 (cas k) 1
  · exact ⟨fun _ => 0, continuous_const, by simp [cas, e, hasDerivAt_const]⟩
  --> e : ¬k = 0  ⊢ Mean 1 (cas k) 0
  have d (θ : ℝ) := hasDerivAt_const_mul (x := θ) (k : ℝ)
  --> d : ∀ (θ : ℝ), HasDerivAt (fun y => ↑k * y) (↑k) θ
  refine ⟨fun θ => (sin (k * θ) - cos (k * θ)) / k, by fun_prop, by simp, fun t => (((d _).sin.sub (d _).cos).div_const _).congr_deriv ?_⟩
  --> t : ℝ  ⊢ (cos (↑k * (2 * arctan t)) * ↑k - -sin (↑k * (2 * arctan t)) * ↑k) / ↑k = 1 t * cas k t - 0
  simp [cas, field]

theorem Mean.two {M : ℤ → ℝ} (h : ∀ k : ℤ, k.natAbs = (a - b).natAbs ∨ k.natAbs = (a + b).natAbs → Mean w (cas k) (M k))
    (e : ∀ t, v t * g t = w t * (cas a t * cas b t)) (m : M (a - b) + M (b - a) + M (a + b) - M (-(a + b)) = x + x) : Mean v g x := by
  refine (((((h (a - b) (.inl rfl)).add (h (b - a) (by omega))).add (h (a + b) (.inr rfl))).add ((h (-(a + b)) (by omega)).mul (-1))).mul (1 / 2)).congr (fun t => ?_) (by linarith)
  --> t : ℝ
  --> ⊢ v t * g t = w t * (1 / 2 * (cas (a - b) t + cas (b - a) t + cas (a + b) t + -1 * cas (-(a + b)) t))
  rw [e]; push_cast [cas, add_mul, sub_mul, neg_mul, cos_neg, sin_neg, cos_add, sin_add, cos_sub, sin_sub]; ring

theorem Mean.delta (h : ∀ k : ℤ, k.natAbs = (a - b).natAbs ∨ k.natAbs = (a + b).natAbs → Mean w (cas k) (if k = 0 then x else 0))
    (e : ∀ t, v t * g t = w t * (cas a t * cas b t)) : Mean v g (if a = b then x else 0) :=
  .two h e (by simp only [neg_eq_zero, sub_eq_zero, add_sub_cancel_right, eq_comm (a := b)])

theorem mean_orth (a b : ℤ) : Mean (cas a) (cas b) (if a = b then 1 else 0) := .delta (fun k _ => mean_cas k) (by simp)

def freq (j : ℕ) : ℤ := if j % 2 = 0 then j / 2 else -(j / 2)

theorem freq_abs (j : ℕ) : (freq j).natAbs = j / 2 := by unfold freq; /-> ⊢ (if j % 2 = 0 then ↑j / 2 else -(↑j / 2)).natAbs = j / 2 -/ omega

theorem freq_inj : freq (i + 1) = freq (j + 1) ↔ i = j := ⟨by unfold freq; omega, congrArg (freq <| · + 1)⟩

def wave (n j : ℕ) (t : ℝ) : ℝ := cas (freq (j + 1)) t * (1 + t * t) ^ n

def dual (n : ℕ) (k : ℤ) (t : ℝ) : ℝ := cas k t / (1 + t ^ 2) ^ n

theorem mean_wave (n i j : ℕ) : Mean (dual n (freq (i + 1))) (wave n j) (if i = j then 1 else 0) :=
  (mean_orth (freq (i + 1)) (freq (j + 1))).congr (fun t => by unfold dual wave; field) (by simp only [freq_inj])

theorem mean_band (hi : i ≤ 2 * H) (hj : j ≤ 2 * H) (hk : k = 0 ∨ 2 * H < k.natAbs) :
    Mean (dual (2 * H) k) (fun t => wave H i t * wave H j t) (if k = 0 ∧ i = j then 1 else 0) := by
  refine .two (a := freq (i + 1)) (b := freq (j + 1)) (fun a _ => mean_orth k a) (fun t => by unfold dual wave; field) ?_
  --> ⊢ ((((if k = freq (i + 1) - freq (j + 1) then 1 else 0) + if k = freq (j + 1) - freq (i + 1) then 1 else 0) + if k = freq (i + 1) + freq (j + 1) then 1 else 0) - if k = -(freq (i + 1) + freq (j + 1)) then 1 else 0) = (if k = 0 ∧ i = j then 1 else 0) + if k = 0 ∧ i = j then 1 else 0
  obtain rfl | hk := hk
  --> ⊢ ((((if 0 = freq (i + 1) - freq (j + 1) then 1 else 0) + if 0 = freq (j + 1) - freq (i + 1) then 1 else 0) + if 0 = freq (i + 1) + freq (j + 1) then 1 else 0) - if 0 = -(freq (i + 1) + freq (j + 1)) then 1 else 0) = (if 0 = 0 ∧ i = j then 1 else 0) + if 0 = 0 ∧ i = j then 1 else 0
  · simp only [eq_comm (a := (0 : ℤ)), neg_eq_zero, sub_eq_zero, add_sub_cancel_right, freq_inj, eq_comm (a := j), true_and]
  --> hk : 2 * H < k.natAbs
  have le {i} (h : i ≤ 2 * H) : -H ≤ freq (i + 1) ∧ freq (i + 1) ≤ H := by have := freq_abs (i + 1); /-> this : (freq (i + 1)).natAbs = (i + 1) / 2 -/ omega
  have := le hi
  --> this : -↑H ≤ freq (i + 1) ∧ freq (i + 1) ≤ ↑H
  have := le hj
  --> this : -↑H ≤ freq (j + 1) ∧ freq (j + 1) ≤ ↑H
  simp (disch := omega) only [if_neg, add_zero, sub_zero]

theorem mean_carried (h : ∀ k : ℤ, k = 0 ∨ 2 * H < k.natAbs → Mean (dual (2 * H) k) f (if k = 0 then x else 0)) {a b : ℕ}
    (ha : a = (i + 1) / 2) (hb : b = (j + 1) / 2) (high : a = 0 ∨ H < a) (far : b = a ∨ b + 2 * H < a ∨ a + 2 * H < b) :
    Mean (dual (n + 2 * H) (freq (i + 1))) (fun t => wave n j t * f t) (if i = j then x else 0) := by
  rw [← freq_abs] at ha hb
  --> ha : a = (freq (i + 1)).natAbs;  hb : b = (freq (j + 1)).natAbs
  simp only [← @freq_inj i j]
  --> ⊢ Mean (dual (n + 2 * H) (freq (i + 1))) (fun t => wave n j t * f t) (if freq (i + 1) = freq (j + 1) then x else 0)
  exact .delta (w := fun t => f t / (1 + t ^ 2) ^ (2 * H)) (fun k hk => (h k (by omega)).congr (fun t => by unfold dual; ring) rfl) fun t => by unfold dual wave; /-> t : ℝ  ⊢ cas (freq (i + 1)) t / (1 + t ^ 2) ^ (n + 2 * H) * (cas (freq (j + 1)) t * (1 + t * t) ^ n * f t) = f t / (1 + t ^ 2) ^ (2 * H) * (cas (freq (i + 1)) t * cas (freq (j + 1)) t) -/ field

theorem cas_step (j : ℕ) (t : ℝ) : cas (freq (j + 2)) t * (1 + t * t) =
    (1 + -1 * (t * t)) * cas (freq j) t + (-1) ^ (j % 2) * (2 * t) * cas (freq (j + 1 - 2 * (j % 2))) t := by
  have c : cos (2 * arctan t) = (1 - t ^ 2) / (1 + t ^ 2) := by rw [cos_two_mul, cos_sq_arctan]; /-> ⊢ 2 * (1 / (1 + t ^ 2)) - 1 = (1 - t ^ 2) / (1 + t ^ 2) -/ field
  have s : sin (2 * arctan t) = 2 * t * cos (arctan t) ^ 2 := by rw [sin_two_mul, sin_arctan, cos_arctan]; /-> ⊢ 2 * (t / √(1 + t ^ 2)) * (1 / √(1 + t ^ 2)) = 2 * t * (1 / √(1 + t ^ 2)) ^ 2 -/ ring
  rw [show freq (_ - _) = -freq j by unfold freq; omega, show freq (j + 2) = freq j + (1 - 2 * (j % 2 : ℕ)) by unfold freq; /-> ⊢ (if (j + 2) % 2 = 0 then ↑(j + 2) / 2 else -(↑(j + 2) / 2)) = (if j % 2 = 0 then ↑j / 2 else -(↑j / 2)) + (1 - 2 * ↑(j % 2)) -/ omega]
  --> ⊢ cas (freq j + (1 - 2 * ↑(j % 2))) t * (1 + t * t) = (1 + -1 * (t * t)) * cas (freq j) t + (-1) ^ (j % 2) * (2 * t) * cas (-freq j) t
  obtain e | e := j.mod_two_eq_zero_or_one <;> rw [e] <;> simp [cas, add_mul, cos_add, sin_add, c, s, cos_sq_arctan] <;> field

variable [Funs] [Prog] {ξ : ℕ → ℝ}

theorem Red.cas (e : j / 2 = n) : Red ξ (f_bits (2 * n) (2 * n)) (cas (freq j) (ξ 0) * (1 + ξ 0 * ξ 0) ^ n) fun ω => g_cas ω j := by
  induction n generalizing j with
  --> e : j / 2 = 0
  --> ⊢ Red ξ (f_bits (2 * 0) (2 * 0)) (En.cas (freq j) (ξ 0) * (1 + ξ 0 * ξ 0) ^ 0) fun ω => ↑(g_cas ω.d j)
  | zero => simpa [g_cas_eq _ j, show j < 2 by omega, En.cas, Int.natAbs_eq_zero.1 ((freq_abs j).trans e)] using Red.one
  | succ n ih =>
    --> ih : ∀ {j : ℕ}, j / 2 = n → Red ξ (f_bits (2 * n) (2 * n)) (En.cas (freq j) (ξ 0) * (1 + ξ 0 * ξ 0) ^ n) fun ω => ↑(g_cas ω.d j)
    --> e : j / 2 = n + 1
    --> ⊢ Red ξ (f_bits (2 * (n + 1)) (2 * (n + 1))) (En.cas (freq j) (ξ 0) * (1 + ξ 0 * ξ 0) ^ (n + 1)) fun ω => ↑(g_cas ω.d j)
    obtain ⟨j, rfl⟩ : ∃ i, j = i + 2 := ⟨j - 2, by omega⟩
    --> ⊢ Red ξ … (En.cas (freq (j + 2)) (ξ 0) * (1 + ξ 0 * ξ 0) ^ (n + 1)) fun ω => ↑(g_cas ω.d (j + 2))
    have t := Red.var (ξ := ξ) 0
    --> t : Red ξ (f_bits 1 0) (ξ 0) fun ω => ↑(f_x ω.d 0)
    have := Red.add (s := f_bits (2 * n + 2) (2 * n + 1)) (((Red.one.add (t.mul t).neg).mul (@ih j (by omega))).mono (by clear e; /-> ⊢ ∀ c < 4, f_bits 1 0 c + f_bits 1 0 c + f_bits 0 1 c + f_bits (2 * n) (2 * n) c ≤ f_bits (2 * n + 2) (2 * n + 1) c -/ en_size))
      ((((Red.sign (s := fun _ => 0) (j % 2)).mul ((Red.nat 1 le_rfl).mul t)).mul (@ih (j + 1 - 2 * (j % 2)) (by omega))).mono (by clear e; /-> ⊢ ∀ c < 4, 0 + (f_bits 0 1 c + f_bits 1 0 c) + f_bits (2 * n) (2 * n) c ≤ f_bits (2 * n + 2) (2 * n + 1) c -/ en_size))
    --> this : Red ξ (fun c => f_bits (2 * n + 2) (2 * n + 1) c + f_bits 0 1 c) ((1 + -1 * (ξ 0 * ξ 0)) * (En.cas (freq j) (ξ 0) * (1 + ξ 0 * ξ 0) ^ n) + (-1) ^ (j % 2) * (↑(2 ^ 1) * ξ 0) * (En.cas (freq (j + 1 - 2 * (j % 2))) (ξ 0) * (1 + ξ 0 * ξ 0) ^ n)) fun ω => (1 + -1 * (↑(f_x ω.d 0) * ↑(f_x ω.d 0))) * ↑(g_cas ω.d j) + (-1) ^ (j % 2) * (↑(2 ^ 1) * ↑(f_x ω.d 0)) * ↑(g_cas ω.d (j + 1 - 2 * (j % 2)))
    clear e
    convert this.mono (t := f_bits (2 * (n + 1)) (2 * (n + 1))) (by en_size) using 2
    --> ⊢ En.cas (freq (j + 2)) (ξ 0) * (1 + ξ 0 * ξ 0) ^ (n + 1) = (1 + -1 * (ξ 0 * ξ 0)) * (En.cas (freq j) (ξ 0) * (1 + ξ 0 * ξ 0) ^ n) + (-1) ^ (j % 2) * (↑(2 ^ 1) * ξ 0) * (En.cas (freq (j + 1 - 2 * (j % 2))) (ξ 0) * (1 + ξ 0 * ξ 0) ^ n)
    · linear_combination (1 + ξ 0 * ξ 0) ^ n * cas_step j (ξ 0)
    --> x✝ : Run
    --> ⊢ ↑(g_cas x✝.d (j + 2)) = (1 + -1 * (↑(f_x x✝.d 0) * ↑(f_x x✝.d 0))) * ↑(g_cas x✝.d j) + (-1) ^ (j % 2) * (↑(2 ^ 1) * ↑(f_x x✝.d 0)) * ↑(g_cas x✝.d (j + 1 - 2 * (j % 2)))
    · rw [g_cas_eq, if_neg (by omega)]; push_cast [Nat.add_mod_right]; /-> ⊢ … + (-1) ^ (j % 2) * (2 * ↑(f_x x✝.d 0)) * ↑(g_cas x✝.d (j + 1 - 2 * (j % 2))) = (1 + -1 * (↑(f_x x✝.d 0) * ↑(f_x x✝.d 0))) * ↑(g_cas x✝.d j) + (-1) ^ (j % 2) * (2 * ↑(f_x x✝.d 0)) * ↑(g_cas x✝.d (j + 1 - 2 * (j % 2))) -/ rfl

theorem Red.wave (e : j ≤ 2 * n) : Red ξ (f_bits (2 * n) (2 * n)) (wave n j (ξ 0)) fun ω => g_wave ω n j := by
  obtain ⟨k, rfl⟩ := Nat.exists_eq_add_of_le (show (j + 1) / 2 ≤ n by omega)
  --> k : ℕ;  e : j ≤ 2 * ((j + 1) / 2 + k)
  --> ⊢ Red ξ (f_bits (2 * ((j + 1) / 2 + k)) (2 * ((j + 1) / 2 + k))) (En.wave ((j + 1) / 2 + k) j (ξ 0)) fun ω => ↑(g_wave ω.d ((j + 1) / 2 + k) j)
  clear e
  push_cast [g_wave_eq, En.wave, Nat.add_sub_cancel_left]
  --> ⊢ Red ξ … (En.cas (freq (j + 1)) (ξ 0) * (1 + ξ 0 * ξ 0) ^ ((j + 1) / 2 + k)) fun ω => ↑(g_cas ω.d (j + 1)) * (1 + ↑(f_x ω.d 0) * ↑(f_x ω.d 0)) ^ k
  induction k with
  --> ⊢ Red ξ (f_bits (2 * ((j + 1) / 2 + 0)) (2 * ((j + 1) / 2 + 0))) (En.cas (freq (j + 1)) (ξ 0) * (1 + ξ 0 * ξ 0) ^ ((j + 1) / 2 + 0)) fun ω => ↑(g_cas ω.d (j + 1)) * (1 + ↑(f_x ω.d 0) * ↑(f_x ω.d 0)) ^ 0
  | zero => simpa using Red.cas rfl
  --> ih : Red ξ (f_bits (2 * ((j + 1) / 2 + k)) (2 * ((j + 1) / 2 + k))) (En.cas (freq (j + 1)) (ξ 0) * (1 + ξ 0 * ξ 0) ^ ((j + 1) / 2 + k)) fun ω => ↑(g_cas ω.d (j + 1)) * (1 + ↑(f_x ω.d 0) * ↑(f_x ω.d 0)) ^ k
  --> ⊢ Red ξ (f_bits (2 * ((j + 1) / 2 + (k + 1))) (2 * ((j + 1) / 2 + (k + 1)))) (En.cas (freq (j + 1)) (ξ 0) * (1 + ξ 0 * ξ 0) ^ ((j + 1) / 2 + (k + 1))) fun ω => ↑(g_cas ω.d (j + 1)) * (1 + ↑(f_x ω.d 0) * ↑(f_x ω.d 0)) ^ (k + 1)
  | succ k ih => simp only [← add_assoc, pow_succ, ← mul_assoc]; /-> ⊢ Red ξ (f_bits (2 * ((j + 1) / 2 + k + 1)) (2 * ((j + 1) / 2 + k + 1))) (En.cas (freq (j + 1)) (ξ 0) * (1 + ξ 0 * ξ 0) ^ ((j + 1) / 2 + k) * (1 + ξ 0 * ξ 0)) fun ω => ↑(g_cas ω.d (j + 1)) * (1 + ↑(f_x ω.d 0) * ↑(f_x ω.d 0)) ^ k * (1 + ↑(f_x ω.d 0) * ↑(f_x ω.d 0)) -/ exact (ih.mul (.add .one (.mul (.var 0) (.var 0)))).mono (by en_size)

end Gap.En
end
end

section -- Gap.EnGood
/-! The trial evaluates polynomials whose means give the claims (helper3). -/

noncomputable section
namespace Gap.En
open Matrix Tr Funs Prog Finset

variable [Funs] [Prog] {ξ : ℕ → ℝ} {r h b k f : ℕ} {κ c : ℤ} {U V : Tn St}

def probe (h b : ℕ) (t : ℝ) (i : ℕ) : ℝ := if i < f_m h ∧ i / (2 * fu_H) = fu_batch b then wave fu_H (i % (2 * fu_H)) t else 0

theorem width_pos : 0 < 2 * fu_H := Nat.pos_of_lt_mul_left (a_corner.2.1.trans_le (a_batches 0 (by decide)).1)

def Held (a r : ℕ) (U : Tn St) : Prop := ∀ ξ {h b}, Needs h b a → ∃ y, Rep h (probe h b (ξ 0)) (f_legs r) U y ∧
  ∀ w < 3 ^ f_legs r, ∀ i, Red ξ (fun c => fu_cost r c + f_bits (2 * fu_H) (2 * fu_H) c) (y w i) (sem · h b r w i)

theorem Node.step (hr : Node r) (e : ¬r ≤ fu_prog) {s y₀ y} (rep : Rep h y₀ (f_legs r) U y)
    (red : ∀ w < 3 ^ f_legs r, ∀ i, f_ht h r w < 16 → fu_before h r w 0 = 0 → (∀ u < 3, f_link h r w u = 1) → Red ξ s (y w i) (sem · h b r w i))
    (hb : Needs h b r) : ∃ y, Rep h y₀ (f_legs r) U y ∧ ∀ w < 3 ^ f_legs r, ∀ i, Red ξ s (y w i) (sem · h b r w i) := by
  refine ⟨_, rep.dips, fun w hw i => ?_⟩
  --> w : ℕ;  hw : w < 3 ^ f_legs r;  i : ℕ
  --> ⊢ Red ξ s (if f_dips (f_legs r) h w ≠ 1 then y w i else 0) fun x => sem x h b r w i
  obtain ⟨ht, -, -, a⟩ := (hr.links e).2.2 w hw h hb.low
  --> ht : f_ht h r w < 16
  --> a : if f_dips (f_legs r) h w = 1 then fu_before h r w 3 = 0 else fu_before h r w 0 = 0 ∧ ∀ u < 3, f_link h r w u = 1
  rw [ite_not]
  --> ⊢ Red ξ s (if f_dips (f_legs r) h w = 1 then 0 else y w i) fun x => sem x h b r w i
  split_ifs at a ⊢
  --> h✝ : f_dips (f_legs r) h w = 1;  a : fu_before h r w 3 = 0  ⊢ Red ξ s 0 fun x => sem x h b r w i
  exacts [.congr .zero (sem_empty · hb hr hw a), red w hw i ht a.1 a.2]

theorem Node.held (hr : Node r) : ∃ U, Den r U ∧ Held r r U := by
  induction r using Nat.strongRecOn with | ind r ih =>
  --> ih : ∀ m < r, Node m → ∃ U, Den m U ∧ Held m m U
  by_cases e : r ≤ fu_prog
  --> e : r ≤ fu_prog
  · obtain rfl := e.antisymm hr.2.1
    --> ih : ∀ m < fu_prog, Node m → ∃ U, Den m U ∧ Held m m U;  hr : Node fu_prog;  e : fu_prog ≤ fu_prog
    --> ⊢ ∃ U, Den fu_prog U ∧ Held fu_prog fu_prog U
    refine ⟨_, .one hr.1 a_root.1, fun ξ h b hb => ⟨fun _ => probe h b (ξ 0), by rw [legs_one hr.1 a_root.1]; exact .one, fun w hw i => ?_⟩⟩
    --> ξ : ℕ → ℝ;  h b : ℕ;  hb : Needs h b fu_prog;  w : ℕ;  hw : w < 3 ^ f_legs fu_prog;  i : ℕ
    --> ⊢ Red ξ (fun c => fu_cost fu_prog c + f_bits (2 * fu_H) (2 * fu_H) c) ((fun x => probe h b (ξ 0)) w i) fun x => sem x h b fu_prog w i
    simp only [(hr.root e hw).2, sem, a_root, if_pos a_limits.1, read_probe _ hb]
    --> ⊢ Red ξ … (probe h b (ξ 0) i) fun x => if i < f_m h ∧ i / (2 * fu_H) = fu_batch b then ↑(g_wave x.d fu_H (i % (2 * fu_H))) else 0
    exact .ite fun _ => .mono (.wave (Nat.mod_lt _ width_pos).le) fun _ _ => Nat.le_add_left ..
  --> e : ¬r ≤ fu_prog
  replace ih (u) (hu : u < 3) : ∃ U, Den (f_src r u) U ∧ Held r (f_src r u) U :=
    ((hr.src e hu).elim (ih _)).imp fun U a => ⟨a.1, fun ξ _ _ hb => a.2 ξ (hb.src hr e hu)⟩
  obtain ⟨U, dU, hU⟩ := ih 0 (by decide)
  --> U : Tn St;  dU : Den (f_src r 0) U;  hU : Held r (f_src r 0) U
  have mid (w) : f_mid r w < 3 ^ f_new r := f_mid_eq .. ▸ Nat.mod_lt _ (by positivity)
  have old {h w u} (l : f_link h r w u = 1) := (of_one (f_link_eq ..) l).1
  --> old : ∀ {h w u : ℕ}, f_link h r w u = 1 → f_old r w u < 3 ^ f_legs (f_src r u)
  obtain hk | ⟨hk, pos, f⟩ := (hr.links e).1
  swap
  --> hk : f_kind r = 3;  pos : f_pos r = 0;  f : f_factor r = 1 ∨ f_factor r = 2
  · rw [f_factor_eq, if_pos hk] at f
    --> f : f_kind (f_kid r 0) = 1 ∨ f_kind (f_kid r 0) = 2
    have lt := (kid_lt hr.1 hk.ge).1.trans hr.1
    --> lt : f_kid r 0 < fu_nrefs
    simp only [f_src_eq, f_new_eq, hk, true_or, if_true] at dU hU old mid
    --> dU : Den (f_kid r 1) U;  hU : Held r (f_kid r 1) U
    --> old : ∀ {h w u : ℕ}, f_link h r w u = 1 → f_old r w u < 3 ^ f_legs (f_kid r 1)
    --> mid : ∀ (w : ℕ), f_mid r w < 3 ^ f_legs (f_kid r 0)
    refine ⟨_, .mul hr.1 hk (.inp lt f) dU, fun ξ h b hb => ?_⟩
    --> ξ : ℕ → ℝ;  h b : ℕ;  hb : Needs h b r
    --> ⊢ ∃ y, Rep h (probe h b (ξ 0)) (f_legs r) (tmul (f_legs (f_kid r 0)) (dense (input ℝ (f_kid r 0))) U) y ∧ ∀ w < 3 ^ f_legs r, ∀ (i : ℕ), Red ξ (fun c => fu_cost r c + f_bits (2 * fu_H) (2 * fu_H) c) (y w i) fun x => sem x h b r w i
    obtain ⟨y, rep, red⟩ := hU ξ hb
    --> y : ℕ → ℕ → ℝ;  rep : Rep h (probe h b (ξ 0)) (f_legs (f_kid r 1)) U y
    --> red : ∀ w < 3 ^ f_legs (f_kid r 1), ∀ (i : ℕ), Red ξ (fun c => fu_cost (f_kid r 1) c + f_bits (2 * fu_H) (2 * fu_H) c) (y w i) fun x => sem x h b (f_kid r 1) w i
    refine hr.step e (legs_mul hr.1 hk ▸ rep.mul) (fun w hw i ht first link => ?_) hb
    --> w : ℕ;  hw : w < 3 ^ f_legs r;  i : ℕ;  ht : f_ht h r w < 16;  first : fu_before h r w 0 = 0
    --> link : ∀ u < 3, f_link h r w u = 1
    --> ⊢ Red ξ … (∑ l ∈ range (f_m (h + f_wt (w / 3 ^ f_legs (f_kid r 0)) - f_legs (f_kid r 1))), input ℝ (f_kid r 0) (h + f_wt (w / 3 ^ f_legs (f_kid r 0)) - f_legs (f_kid r 1)) (w % 3 ^ f_legs (f_kid r 0)) i l * y (w / 3 ^ f_legs (f_kid r 0)) l) fun x => sem x h b r w i
    have := Red.sum 13 (m_le (f_ht h r w)).1 fun j _ => (Red.input (i := i) (j := j) lt f ht (mid w)).mul (red _ (old (link 0 three_pos)) j)
    --> this : Red ξ (fun c => fu_cost (f_kid r 0) c + (fu_cost (f_kid r 1) c + f_bits (2 * fu_H) (2 * fu_H) c) + f_bits 0 13 c) (∑ i_1 ∈ range (f_m (f_ht h r w)), input ℝ (f_kid r 0) (f_ht h r w) (f_mid r w) i i_1 * y (f_old r w 0) i_1) fun ω => ∑ i_1 ∈ range (f_m (f_ht h r w)), input ω.F (f_kid r 0) (f_ht h r w) (f_mid r w) i i_1 * sem ω h b (f_kid r 1) (f_old r w 0) i_1
    replace this := this.mono (t := fun c => fu_cost r c + f_bits (2 * fu_H) (2 * fu_H) c) (by en_size cost_mul hr.1 hk)
    --> this : Red ξ (fun c => fu_cost r c + f_bits (2 * fu_H) (2 * fu_H) c) … …
    simpa [sem_eq _ hb hr hw e first link, sum_three, f_coef_eq, f_sz_eq, hk, num_eq, f_src_eq, f_ht_eq, f_mid_eq, f_old_eq, f_key_eq, f_win_eq, f_nin_eq,
      f_new_eq, pos, legs_mul hr.1 hk, Nat.mod_one] using this
  --> hk : 3 < f_kind r
  obtain ⟨V, dV, hV⟩ : ∃ V, Den (f_kid r 1) V ∧ Held r (f_kid r 1) V := by
    convert ih 1 (by decide)
    --> ⊢ f_kid r 1 = f_src r 1
    all_goals
      rw [f_src_eq, eq_comm, ite_eq_left_iff]
      exact fun _ => by simp [f_kid_eq, f_raw_eq, show 4 < f_kind r by omega]
  rw [f_src_eq, if_neg (by omega)] at dU hU
  --> dU : Den (f_kid r 0) U;  hU : Held r (f_kid r 0) U
  refine ⟨_, .lin hr.1 hk dU dV, fun ξ h b hb => ?_⟩
  --> ξ : ℕ → ℝ;  h b : ℕ;  hb : Needs h b r
  --> ⊢ ∃ y, Rep h (probe h b (ξ 0)) (f_legs r) (lop (f_kind r) (f_pos r) (num ℝ (f_arg r) 0) U V) y ∧ ∀ w < 3 ^ f_legs r, ∀ (i : ℕ), Red ξ (fun c => fu_cost r c + f_bits (2 * fu_H) (2 * fu_H) c) (y w i) fun x => sem x h b r w i
  obtain ⟨y, y1, y2⟩ := hU ξ hb
  --> y : ℕ → ℕ → ℝ;  y1 : Rep h (probe h b (ξ 0)) (f_legs (f_kid r 0)) U y
  --> y2 : ∀ w < 3 ^ f_legs (f_kid r 0), ∀ (i : ℕ), Red ξ (fun c => fu_cost (f_kid r 0) c + f_bits (2 * fu_H) (2 * fu_H) c) (y w i) fun x => sem x h b (f_kid r 0) w i
  obtain ⟨z, z1, z2⟩ := hV ξ hb
  --> z : ℕ → ℕ → ℝ;  z1 : Rep h (probe h b (ξ 0)) (f_legs (f_kid r 1)) V z
  --> z2 : ∀ w < 3 ^ f_legs (f_kid r 1), ∀ (i : ℕ), Red ξ (fun c => fu_cost (f_kid r 1) c + f_bits (2 * fu_H) (2 * fu_H) c) (z w i) fun x => sem x h b (f_kid r 1) w i
  refine hr.step e (.lin hr.1 hk y1 z1 _) (fun w hw i ht first link => ?_) hb
  --> w : ℕ;  hw : w < 3 ^ f_legs r;  i : ℕ;  ht : f_ht h r w < 16;  first : fu_before h r w 0 = 0
  --> link : ∀ u < 3, f_link h r w u = 1
  --> ⊢ Red ξ … (∑ u ∈ range 3, (cf (f_kind r) (f_ht h r w) (f_mid r w) u * if f_kind r = 5 then num ℝ (f_arg r) 0 else 1) * (if f_kind r = 4 ∧ u ≠ 0 then z else y) (f_old r w u) i) fun x => sem x h b r w i
  simp only [sem_eq _ hb hr hw e first link, if_neg hk.ne']
  --> ⊢ Red ξ … … fun x => ∑ x_1 ∈ range 3, num x.F (f_coef r (f_ht h r w) (f_mid r w) x_1) 0 * sem x h b (f_src r x_1) (f_old r w x_1) i
  rw [sum_lt fun u hu => congrArg (· * _) (?_ : _ = num ℝ (f_coef r (f_ht h r w) (f_mid r w) u) 0)]
  --> ⊢ Red ξ … (∑ i_1 ∈ range 3, num ℝ (f_coef r (f_ht h r w) (f_mid r w) i_1) 0 * (if f_kind r = 4 ∧ i_1 ≠ 0 then z else y) (f_old r w i_1) i) …
  · refine .three hr.1 hk (mid w) (.inr ⟨_, ht, rfl⟩) fun u hu => ?_
    --> u : ℕ;  hu : u < 3
    --> ⊢ Red ξ (fun c => fu_cost (f_src r u) c + f_bits (2 * fu_H) (2 * fu_H) c) ((if f_kind r = 4 ∧ u ≠ 0 then z else y) (f_old r w u) i) fun x => sem x h b (f_src r u) (f_old r w u) i
    have := old (link u hu)
    --> this : f_old r w u < 3 ^ f_legs (f_src r u)
    simp only [f_src_eq, hk.ne', false_or] at this ⊢
    --> this : f_old r w u < 3 ^ f_legs (if f_kind r = 4 ∧ u ≠ 0 then f_kid r 1 else f_kid r 0)
    --> ⊢ Red ξ (fun c => fu_cost (if f_kind r = 4 ∧ u ≠ 0 then f_kid r 1 else f_kid r 0) c + f_bits (2 * fu_H) (2 * fu_H) c) … fun x => sem x h b (if f_kind r = 4 ∧ u ≠ 0 then f_kid r 1 else f_kid r 0) (f_old r w u) i
    split_ifs at this ⊢
    --> h✝ : f_kind r = 4 ∧ u ≠ 0;  this : f_old r w u < 3 ^ f_legs (f_kid r 1)
    --> ⊢ Red ξ (fun c => fu_cost (f_kid r 1) c + f_bits (2 * fu_H) (2 * fu_H) c) (z (f_old r w u) i) fun x => sem x h b (f_kid r 1) (f_old r w u) i
    exacts [z2 _ this i, y2 _ this i]
  --> u : ℕ;  hu : u < 3  ⊢ … = num ℝ (f_coef r (f_ht h r w) (f_mid r w) u) 0
  rw [f_coef_eq, cf]
  --> ⊢ ((↑(f_plus (f_kind r) (f_ht h r w) (f_mid r w) u) - ↑(f_minus (f_kind r) (f_ht h r w) (f_mid r w) u)) / ↑(f_den (f_kind r) (f_ht h r w) (f_mid r w)) * …) = num ℝ (if f_kind r < 6 then f_sz r (f_mid r w) u else fu_cf (f_kind r) (f_ht h r w) (f_mid r w) u) 0
  obtain (k | k) | k : (f_kind r = 4 ∨ f_kind r = 5) ∨ ¬f_kind r < 6 := by omega
  iterate 2 interval_cases u <;> simp +decide only [k, f_plus_eq, f_minus_eq, f_den_eq, f_sz_eq, ↓reduceIte, num_eq] <;> simp
  obtain ⟨ne, eq⟩ := of_is ℝ ((a_cf.2.2.2 _ (a_typed r hr.1).1 _ ht _ ((mid w).trans_le (by rw [f_new_eq, if_neg hk.ne', f_nout_eq]; split <;> decide)) u hu).resolve_left k)
  --> ne : f_den (f_kind r) (f_ht h r w) (f_mid r w) ≠ 0
  --> eq : num ℝ (fu_cf (f_kind r) (f_ht h r w) (f_mid r w) u) 0 * ↑(f_den (f_kind r) (f_ht h r w) (f_mid r w)) = ↑(f_plus (f_kind r) (f_ht h r w) (f_mid r w) u) - ↑(f_minus (f_kind r) (f_ht h r w) (f_mid r w) u)
  rw [if_neg k, if_neg (by omega), ← eq]; /-> ⊢ num ℝ (fu_cf (f_kind r) (f_ht h r w) (f_mid r w) u) 0 * … / ↑(f_den (f_kind r) (f_ht h r w) (f_mid r w)) * 1 = num ℝ (fu_cf (f_kind r) (f_ht h r w) (f_mid r w) u) 0 -/ field

def dot (k : ℕ) (U V : Tn St) (b h : ℕ) (t : ℝ) : ℝ :=
  ∑ c ∈ Icc (-h - 1 : ℤ) h, ∑ ss ∈ words k, (U ss *ᵥ ket h c (probe h b t)) ⬝ᵥ (V ss *ᵥ ket h c (probe h b t))

theorem red_pair (hk : k < fu_npairs) (hU : Held (fu_end k 0) (fu_end k 0) U) (hV : Held (fu_end k 1) (fu_end k 1) V)
    (hb : b < fu_ntasks) (e : fu_height b = h) (does : fu_does b k = 1) :
    Red ξ (fun c => 2 * fu_top 0 c + f_bits (4 * fu_H) (4 * fu_H + 92) c) (dot (f_legs (fu_end k 0)) U V b h (ξ 0)) (g_pair · h b (fu_end k 0) (fu_end k 1)) := by
  obtain ⟨-, lt0, -, -, -, -, -, -, few, s0, n0⟩ := a_ends k hk 0 two_pos
  --> lt0 : fu_end k 0 < fu_nrefs;  few : 3 ^ f_legs (fu_end k 0) ≤ 65536
  --> s0 : ∀ h < fu_heights, ∀ w < 3 ^ f_legs (fu_end k 0), fu_store (fu_end k 0) w < fu_nslots ∧ f_weight (f_legs (fu_end k 0)) h w ≤ 9223372036854775808
  --> n0 : ∀ b < fu_ntasks, fu_does b k ≤ fu_needs b (fu_end k 0)
  obtain ⟨-, lt1, -, -, -, -, -, legs, -, s1, n1⟩ := a_ends k hk 1 one_lt_two
  --> lt1 : fu_end k 1 < fu_nrefs;  legs : f_legs (fu_end k 1) = f_legs (fu_end k 0)
  --> s1 : ∀ h < fu_heights, ∀ w < 3 ^ f_legs (fu_end k 0), fu_store (fu_end k 1) w < fu_nslots ∧ f_weight (f_legs (fu_end k 0)) h w ≤ 9223372036854775808
  --> n1 : ∀ b < fu_ntasks, fu_does b k ≤ fu_needs b (fu_end k 1)
  obtain ⟨y, y1, y2⟩ := hU ξ ⟨hb, e, does.ge.trans (n0 b hb)⟩
  --> y : ℕ → ℕ → ℝ;  y1 : Rep h (probe h b (ξ 0)) (f_legs (fu_end k 0)) U y
  --> y2 : ∀ w < 3 ^ f_legs (fu_end k 0), ∀ (i : ℕ), Red ξ (fun c => fu_cost (fu_end k 0) c + f_bits (2 * fu_H) (2 * fu_H) c) (y w i) fun x => sem x h b (fu_end k 0) w i
  obtain ⟨z, z1, z2⟩ := hV ξ ⟨hb, e, does.ge.trans (n1 b hb)⟩
  --> z : ℕ → ℕ → ℝ;  z1 : Rep h (probe h b (ξ 0)) (f_legs (fu_end k 1)) V z
  --> z2 : ∀ w < 3 ^ f_legs (fu_end k 1), ∀ (i : ℕ), Red ξ (fun c => fu_cost (fu_end k 1) c + f_bits (2 * fu_H) (2 * fu_H) c) (z w i) fun x => sem x h b (fu_end k 1) w i
  have hh := e ▸ (a_needs b hb).1
  --> hh : h < fu_heights
  rw [legs] at z1 z2
  --> z1 : Rep h (probe h b (ξ 0)) (f_legs (fu_end k 0)) V z;  z2 : ∀ w < 3 ^ f_legs (fu_end k 0), …
  rw [dot, y1.dot z1]
  --> ⊢ Red ξ … (∑ w ∈ range (3 ^ f_legs (fu_end k 0)), ↑(f_weight (f_legs (fu_end k 0)) h w) * ∑ i ∈ range (f_m (h + f_wt w - f_legs (fu_end k 0))), y w i * z w i) …
  refine .congr (.mono (.sum 16 few fun w hw => .mul (.nat 63 (s0 h hh w hw).2) (.sum 13 (m_le _).1 fun i _ => (y2 w hw i).mul (z2 w hw i))) ?_) fun ω => ?_
  --> ⊢ ∀ c < 4, f_bits 0 63 c + (fu_cost (fu_end k 0) c + f_bits (2 * fu_H) (2 * fu_H) c + (fu_cost (fu_end k 1) c + f_bits (2 * fu_H) (2 * fu_H) c) + f_bits 0 13 c) + f_bits 0 16 c ≤ …
  · en_size (a_costs _ lt0 · · |>.1), (a_costs _ lt1 · · |>.1)
  --> ω : Run
  --> ⊢ ↑(g_pair ω.d h b (fu_end k 0) (fu_end k 1)) = ∑ i ∈ range (3 ^ f_legs (fu_end k 0)), ↑(f_weight (f_legs (fu_end k 0)) h i) * ∑ i_1 ∈ range (f_m (h + f_wt i - f_legs (fu_end k 0))), sem ω h b (fu_end k 0) i i_1 * sem ω h b (fu_end k 1) i i_1
  push_cast [g_pair_eq, g_dot_eq]
  --> ⊢ ∑ x ∈ range (3 ^ f_legs (fu_end k 0)), ↑(f_weight (f_legs (fu_end k 0)) h x) * ∑ x_1 ∈ range (min (f_m (h + f_wt x - f_legs (fu_end k 0))) (8 * f_hi (fu_win b (fu_store (fu_end k 0) x)))), ↑(g_read ω.d h b (fu_win b (fu_store (fu_end k 0) x)) x_1) * ↑(g_read ω.d h b (fu_win b (fu_store (fu_end k 1) x)) x_1) = …
  refine sum_lt fun w hw => congrArg _ ?_
  --> w : ℕ;  hw : w < 3 ^ f_legs (fu_end k 0)
  --> ⊢ ∑ x ∈ range (min (f_m (h + f_wt w - f_legs (fu_end k 0))) (8 * f_hi (fu_win b (fu_store (fu_end k 0) w)))), ↑(g_read ω.d h b (fu_win b (fu_store (fu_end k 0) w)) x) * ↑(g_read ω.d h b (fu_win b (fu_store (fu_end k 1) w)) x) = ∑ i ∈ range (f_m (h + f_wt w - f_legs (fu_end k 0))), sem ω h b (fu_end k 0) w i * sem ω h b (fu_end k 1) w i
  simp only [sem, s0 h hh w hw, s1 h hh w hw, if_true]
  --> ⊢ … = ∑ x ∈ …, ↑(g_read ω.d h b (fu_win b (fu_store (fu_end k 0) w)) x) * ↑(g_read ω.d h b (fu_win b (fu_store (fu_end k 1) w)) x)
  exact sum_subset (range_mono (min_le_left ..)) fun i a c => by rw [mem_range] at a c; /-> i : ℕ;  a : i < f_m (h + f_wt w - f_legs (fu_end k 0));  c : ¬i < min (f_m (h + f_wt w - f_legs (fu_end k 0))) (8 * f_hi (fu_win b (fu_store (fu_end k 0) w)))  ⊢ ↑(g_read ω.d h b … i) * ↑(g_read ω.d h b … i) = 0 -/ rw [read_zero ω h b (by omega), zero_mul]

theorem mean_ket (hκ : κ = 0 ∨ 2 * fu_H < κ.natAbs) (b h : ℕ) (c : ℤ) (β γ : St) :
    Mean (dual (2 * fu_H) κ) (fun t => ket h c (probe h b t) β * ket h c (probe h b t) γ) (if κ = 0 ∧ β = γ ∧ β.i / (2 * fu_H) = fu_batch b ∧ β.n = h ∧ β.c = c then 1 else 0) := by
  simp only [ket, probe, ← ite_and, ite_zero_mul_ite_zero]
  --> ⊢ Mean (dual (2 * fu_H) κ) (fun t => if ((h = β.n ∧ c = β.c) ∧ β.i < f_m h ∧ β.i / (2 * fu_H) = fu_batch b) ∧ (h = γ.n ∧ c = γ.c) ∧ γ.i < f_m h ∧ γ.i / (2 * fu_H) = fu_batch b then wave fu_H (β.i % (2 * fu_H)) t * wave fu_H (γ.i % (2 * fu_H)) t else 0) …
  refine (Mean.ite _ fun _ => mean_band (Nat.mod_lt _ width_pos).le (Nat.mod_lt _ width_pos).le hκ).congr (fun _ => rfl) ?_
  --> ⊢ … = if ((h = β.n ∧ c = β.c) ∧ β.i < f_m h ∧ β.i / (2 * fu_H) = fu_batch b) ∧ (h = γ.n ∧ c = γ.c) ∧ γ.i < f_m h ∧ γ.i / (2 * fu_H) = fu_batch b then if κ = 0 ∧ β.i % (2 * fu_H) = γ.i % (2 * fu_H) then 1 else 0 else 0
  rw [← ite_and]
  --> ⊢ … = if (… ∧ …) ∧ … then 1 else 0
  refine if_congr ⟨by rintro ⟨rfl, rfl, e, rfl, rfl⟩; simp [β.lt, e], ?_⟩ rfl rfl
  --> ⊢ … → κ = 0 ∧ β = γ ∧ β.i / (2 * fu_H) = fu_batch b ∧ β.n = h ∧ β.c = c
  rw [St.ext_iff, Nat.ext_div_mod_iff (2 * fu_H) β.i]
  --> ⊢ … → κ = 0 ∧ (β.n = γ.n ∧ β.c = γ.c ∧ β.i / (2 * fu_H) = γ.i / (2 * fu_H) ∧ β.i % (2 * fu_H) = γ.i % (2 * fu_H)) ∧ …
  generalize β.i / _ = i, γ.i / _ = j
  --> i j : ℕ
  --> ⊢ (((h = β.n ∧ c = β.c) ∧ β.i < f_m h ∧ i = fu_batch b) ∧ (h = γ.n ∧ c = γ.c) ∧ γ.i < f_m h ∧ j = fu_batch b) ∧ … → κ = 0 ∧ (β.n = γ.n ∧ β.c = γ.c ∧ i = j ∧ β.i % (2 * fu_H) = γ.i % (2 * fu_H)) ∧ i = fu_batch b ∧ β.n = h ∧ β.c = c
  exact fun ⟨_, a, e⟩ => ⟨a, ⟨by omega, by omega, by omega, e⟩, by omega⟩

theorem mean_dot (hf : f < fu_npairs) (k : ℕ) (U V : Tn St) (κ : ℤ) (hκ : κ = 0 ∨ 2 * fu_H < κ.natAbs) :
    Mean (dual (2 * fu_H) κ) (∑ b ∈ range fu_ntasks with fu_does b f = 1, dot k U V b (fu_height b) ·) (if κ = 0 then ip k U V else 0) := by
  refine .congr (.sum (words k) fun ss _ => .sum univ fun α _ => .sum univ fun β _ => .sum univ fun γ _ => .mul (U ss α β * V ss α γ) <|
    .sum {b ∈ range fu_ntasks | fu_does b f = 1} fun b _ => letI h := fu_height b; .sum (Icc (-h - 1 : ℤ) h) fun c _ => mean_ket hκ b h c β γ) (fun t => congrArg _ ?_) ?_
  --> t : ℝ
  --> ⊢ ∑ b ∈ range fu_ntasks with fu_does b f = 1, dot k U V b (fu_height b) t = ∑ i ∈ words k, ∑ i_1, ∑ i_2, ∑ i_3, U i i_1 i_2 * V i i_1 i_3 * ∑ i ∈ range fu_ntasks with fu_does i f = 1, ∑ i_4 ∈ Icc (-↑(fu_height i) - 1) ↑(fu_height i), ket (fu_height i) i_4 (probe (fu_height i) i t) i_2 * ket (fu_height i) i_4 (probe (fu_height i) i t) i_3
  · simp only [dot, dotProduct, mulVec, sum_mul_sum, mul_mul_mul_comm (U ..) (ket ..)]
    --> ⊢ ∑ b ∈ range fu_ntasks with fu_does b f = 1, ∑ x ∈ Icc (-↑(fu_height b) - 1) ↑(fu_height b), ∑ ss ∈ words k, ∑ x_1, ∑ x_2, ∑ x_3, U ss x_1 x_2 * V ss x_1 x_3 * (ket (fu_height b) x (probe (fu_height b) b t) x_2 * ket (fu_height b) x (probe (fu_height b) b t) x_3) = …
    simp only [mul_sum, sum_comm (s := Icc _ _)]
    simp only [sum_comm (s := univ) (t := filter _ _), sum_comm (s := words _) (t := filter _ _)]
  --> ⊢ (if κ = 0 then ip k U V else 0) = ∑ i ∈ words k, ∑ i_1, ∑ i_2, ∑ i_3, U i i_1 i_2 * V i i_1 i_3 * ∑ i ∈ range fu_ntasks with fu_does i f = 1, ∑ i_4 ∈ Icc (-↑(fu_height i) - 1) ↑(fu_height i), if κ = 0 ∧ i_2 = i_3 ∧ i_2.i / (2 * fu_H) = fu_batch i ∧ i_2.n = fu_height i ∧ i_2.c = i_4 then 1 else 0
  have this (β : St) := have a := a_batches _ β.n_lt
    congrArg (Nat.cast (R := ℝ)) <| (a.2 _ ((Nat.div_lt_iff_lt_mul width_pos).2 (β.lt.trans_le a.1)) f hf).resolve_left ((Nat.div_mul_le_self ..).trans_lt β.lt).not_ge
  --> this : ∀ (β : St), ↑(∑ b ∈ range fu_ntasks, if fu_does b f = 1 ∧ β.i / (2 * fu_H) = fu_batch b ∧ β.n = fu_height b then 1 else 0) = ↑1
  push_cast [ite_and] at this
  --> this : ∀ (β : St), (∑ x ∈ range fu_ntasks, if fu_does x f = 1 then if β.i / (2 * fu_H) = fu_batch x then if β.n = fu_height x then 1 else 0 else 0 else 0) = 1
  have ok (β : St) (h : ℕ) : (if β.n = h then if β.c ∈ Icc (-h - 1 : ℤ) h then 1 else 0 else 0 : ℝ) = if β.n = h then 1 else 0 :=
    ite_congr rfl (fun e => if_pos (e ▸ mem_Icc.2 β.ok)) fun _ => rfl
  simp only [ite_and, sum_ite_irrel, sum_const_zero, sum_ite_eq, ok, mem_univ, if_true, mul_ite, mul_zero, ip_eq]
  --> ⊢ (if κ = 0 then ∑ w ∈ words k, ∑ x, ∑ y, U w x y * V w x y else 0) = if κ = 0 then ∑ x ∈ words k, ∑ x_1, ∑ x_2, U x x_1 x_2 * V x x_1 x_2 * ∑ x ∈ range fu_ntasks with fu_does x f = 1, if x_2.i / (2 * fu_H) = fu_batch x then if x_2.n = fu_height x then 1 else 0 else 0 else 0
  simp only [sum_filter, this, mul_one]

theorem red_array {A i : ℕ} (h : ∀ c < 4, f_size A c ≤ fu_top 1 c) : Red ξ (fu_top 1) (num ℝ A i) fun ω => num ω.F A i := .mono .num h

variable {E : ℕ → Tn St} (hE : ∀ k < fu_npairs, ∀ s < 2, Held (fu_end k s) (fu_end k s) (E (fu_end k s)))

def pairs (E : ℕ → Tn St) (k : ℕ) : ℝ := ip (f_legs (fu_end k 0)) (E (fu_end k 0)) (E (fu_end k 1))

include hE

theorem total_eq (ξ : ℕ → ℝ) : (∑ b ∈ range fu_ntasks, ∑ k ∈ range fu_npairs, if fu_does b k = 1 then
    (∑ f ∈ range fu_nforms, ξ (fu_group f + 1) * wave fu_C (fu_carrier f) (ξ 0) * num ℝ (fu_form f) k) * dot (f_legs (fu_end k 0)) (E (fu_end k 0)) (E (fu_end k 1)) b (fu_height b) (ξ 0) else 0) =
      ∑ g ∈ range fu_ngroups, ξ (g + 1) * ∑ j ∈ range (f_stop (fu_advice g)), num ℝ (fu_advice g) j * wave (fu_C + 2 * fu_H) j (ξ 0) := by
  obtain ⟨-, -, -, np, nf, ng, nb, -⟩ := a_limits
  --> np : fu_npairs ≤ 65536;  nf : fu_nforms ≤ 65536;  ng : fu_ngroups ≤ 65536;  nb : fu_ntasks ≤ 65536
  refine Red.unique (ξ := ξ) (.sum 16 nb fun b hb => .sum 16 np fun k hk => .ite fun e =>
    .mul (.sum 16 nf fun f hf => .mul (.mul (.var _) (.wave ?_)) (red_array (a_arrays · · |>.2.1 f hf))) (red_pair hk (hE k hk 0 two_pos) (hE k hk 1 one_lt_two) hb rfl e))
    (.sum 16 ng fun g hg => .mul (.var _) (.sum 16 ?_ fun j hj => .mul (red_array (a_arrays · · |>.2.2.1 g hg)) (.wave ?_))) (fun ω => ?_) ?_
  --> b : ℕ;  hb : b < fu_ntasks;  k : ℕ;  hk : k < fu_npairs;  e : fu_does b k = 1;  f : ℕ
  --> hf : f < fu_nforms  ⊢ fu_carrier f ≤ 2 * fu_C
  · have := f_freq_eq f ▸ (a_forms f hf).2.1; /-> this : (fu_carrier f + 1) / 2 ≤ fu_C -/ omega
  --> g : ℕ;  hg : g < fu_ngroups  ⊢ f_stop (fu_advice g) ≤ 2 ^ 16
  · exact f_stop_eq _ ▸ (Nat.mod_lt _ (by decide)).le
  --> g : ℕ;  hg : g < fu_ngroups;  j : ℕ;  hj : j < f_stop (fu_advice g)  ⊢ j ≤ 2 * (fu_C + 2 * fu_H)
  · have := a_claims.2.2 g hg; /-> this : f_stop (fu_advice g) ≤ 2 * fu_C + 4 * fu_H + 1 -/ omega
  --> ω : Run
  --> ⊢ (∑ i ∈ range fu_ntasks, ∑ i_1 ∈ range fu_npairs, if fu_does i i_1 = 1 then (∑ i ∈ range fu_nforms, ↑(f_x ω.d (fu_group i + 1)) * ↑(g_wave ω.d fu_C (fu_carrier i)) * num ω.F (fu_form i) i_1) * ↑(g_pair ω.d (fu_height i) i (fu_end i_1 0) (fu_end i_1 1)) else 0) = ∑ i ∈ range fu_ngroups, ↑(f_x ω.d (i + 1)) * ∑ i_1 ∈ range (f_stop (fu_advice i)), num ω.F (fu_advice i) i_1 * ↑(g_wave ω.d (fu_C + 2 * fu_H) i_1)
  · have := congrArg (Nat.cast (R := ω.F)) ω.checks.2.2.1
    --> this : ↑((∑ b ∈ range fu_ntasks, g_done ω.d b) % f_p ω.d) = ↑((∑ g ∈ range fu_ngroups, f_mul (f_p ω.d) (f_x ω.d (g + 1)) (g_advice ω.d (fu_advice g))) % f_p ω.d)
    push_cast [g_advice_eq] at this
    --> this : ∑ x ∈ range fu_ntasks, ↑(g_done ω.d x) = ∑ x ∈ range fu_ngroups, ↑(f_x ω.d (x + 1)) * ∑ x_1 ∈ range (f_stop (fu_advice x)), num ω.F (fu_advice x) x_1 * ↑(g_wave ω.d (fu_C + 2 * fu_H) x_1)
    refine .trans (sum_lt fun b hb => ?_) this
    --> b : ℕ;  hb : b < fu_ntasks
    --> ⊢ (∑ i ∈ range fu_npairs, if fu_does b i = 1 then (∑ i_1 ∈ range fu_nforms, ↑(f_x ω.d (fu_group i_1 + 1)) * ↑(g_wave ω.d fu_C (fu_carrier i_1)) * num ω.F (fu_form i_1) i) * ↑(g_pair ω.d (fu_height b) b (fu_end i 0) (fu_end i 1)) else 0) = ↑(g_done ω.d b)
    push_cast [g_done_eq, if_pos hb, g_task_eq, g_weight_eq, g_carrier_eq]; /-> ⊢ … = ∑ x ∈ range fu_npairs, if fu_does b x = 1 then (∑ x_1 ∈ range fu_nforms, ↑(f_x ω.d (fu_group x_1 + 1)) * ↑(g_wave ω.d fu_C (fu_carrier x_1)) * num ω.F (fu_form x_1) x) * ↑(g_pair ω.d (fu_height b) b (fu_end x 0) (fu_end x 1)) else 0 -/ rfl
  --> ⊢ ∀ c < 4, max (f_bits 1 0 c + f_bits (2 * fu_C) (2 * fu_C) c + fu_top 1 c + f_bits 0 16 c + (2 * fu_top 0 c + f_bits (4 * fu_H) (4 * fu_H + 92) c) + f_bits 0 16 c + f_bits 0 16 c) (f_bits 1 0 c + (fu_top 1 c + f_bits (2 * (fu_C + 2 * fu_H)) (2 * (fu_C + 2 * fu_H)) c + f_bits 0 16 c) + f_bits 0 16 c) + f_bits 0 1 c ≤ f_total c
  · en_size

theorem form_eq (hf : f < fu_nforms) : ∑ k ∈ range fu_npairs, num ℝ (fu_form f) k * pairs E k = num ℝ (fu_advice (fu_group f)) (fu_carrier f) := by
  obtain ⟨hg, -, high, far⟩ := a_forms f hf
  --> hg : fu_group f < fu_ngroups;  high : f_freq f = 0 ∨ fu_H < f_freq f
  --> far : ∀ g < fu_nforms, g = f ∨ fu_group g ≠ fu_group f ∨ fu_carrier g ≠ fu_carrier f ∧ (f_freq g = f_freq f ∨ f_freq g + 2 * fu_H < f_freq f ∨ f_freq f + 2 * fu_H < f_freq g)
  have this (g) (hg : g ∈ range fu_nforms) (k hk) := (Mean.ite (fu_group g = fu_group f) fun e =>
    mean_carried (n := fu_C) (mean_dot (f := k) (mem_range.1 hk) (f_legs (fu_end k 0)) (E (fu_end k 0)) (E (fu_end k 1))) (f_freq_eq f) (f_freq_eq g) high
      ((far g (mem_range.1 hg)).elim (.inl <| congrArg _ ·) (·.neg_resolve_left e |>.2))).mul (num ℝ (fu_form g) k)
  refine Mean.unique (.congr (.sum (range fu_npairs) fun k hk => .sum _ (this · · k hk)) (fun _ => rfl) (sum_lt fun k _ => ?_))
    (.congr (.sum (range (f_stop (fu_advice (fu_group f)))) fun j _ => (mean_wave _ _ j).mul (num ℝ (fu_advice (fu_group f)) j)) (fun t => congrArg _ ?_) ?_)
  --> k : ℕ;  x✝ : k < fu_npairs
  --> ⊢ num ℝ (fu_form f) k * pairs E k = ∑ i ∈ range fu_nforms, num ℝ (fu_form i) k * if fu_group i = fu_group f then if fu_carrier f = fu_carrier i then ip (f_legs (fu_end k 0)) (E (fu_end k 0)) (E (fu_end k 1)) else 0 else 0
  · rw [sum_eq_single_of_mem f (mem_range.2 hf) fun g hg _ => ?_, if_pos rfl, if_pos rfl, pairs]
    --> g : ℕ;  hg : g ∈ range fu_nforms;  x✝ : g ≠ f
    --> ⊢ (num ℝ (fu_form g) k * if fu_group g = fu_group f then if fu_carrier f = fu_carrier g then … else 0 else 0) = 0
    have := far g (mem_range.1 hg)
    --> this : g = f ∨ fu_group g ≠ fu_group f ∨ fu_carrier g ≠ fu_carrier f ∧ (f_freq g = f_freq f ∨ f_freq g + 2 * fu_H < f_freq f ∨ f_freq f + 2 * fu_H < f_freq g)
    rw [← ite_and, if_neg (by omega), mul_zero]
  --> t : ℝ
  --> ⊢ (∑ i ∈ range fu_npairs, ∑ i_1 ∈ range fu_nforms, num ℝ (fu_form i_1) i * if fu_group i_1 = fu_group f then wave fu_C (fu_carrier i_1) t * ∑ b ∈ range fu_ntasks with fu_does b i = 1, dot (f_legs (fu_end i 0)) (E (fu_end i 0)) (E (fu_end i 1)) b (fu_height b) t else 0) = ∑ i ∈ range (f_stop (fu_advice (fu_group f))), num ℝ (fu_advice (fu_group f)) i * wave (fu_C + 2 * fu_H) i t
  · have := total_eq hE fun | 0 => t | g + 1 => if g = fu_group f then 1 else 0
    simp only [↓ sum_comm (t := range fu_npairs), ← sum_filter, ← mul_sum] at this
    simp only [sum_mul, ite_mul, one_mul, zero_mul, sum_ite_eq', mem_range, hg, if_true, mul_comm (wave ..) (num ..), mul_assoc] at this
    --> this : (∑ x ∈ range fu_npairs, ∑ x_1 ∈ range fu_nforms, if fu_group x_1 = fu_group f then num ℝ (fu_form x_1) x * (wave fu_C (fu_carrier x_1) t * ∑ i ∈ range fu_ntasks with fu_does i x = 1, dot (f_legs (fu_end x 0)) (E (fu_end x 0)) (E (fu_end x 1)) i (fu_height i) t) else 0) = ∑ x ∈ range (f_stop (fu_advice (fu_group f))), num ℝ (fu_advice (fu_group f)) x * wave (fu_C + 2 * fu_H) x t
    simpa only [mul_ite, mul_zero]
  --> ⊢ … = ∑ i ∈ range (f_stop (fu_advice (fu_group f))), num ℝ (fu_advice (fu_group f)) i * if fu_carrier f = i then 1 else 0
  · simpa using fun a => num_zero ℝ (·.2.not_ge a)

omit hE in
theorem claims_nonneg : ∃ I : ℕ → ℝ, (∀ k < fu_npairs, ∀ U V, Den (f_side k 0) U → Den (f_side k 1) V → I k = ip (f_legs (f_side k 0)) U V) ∧
    ∀ c, 0 ≤ ∑ k ∈ range fu_nouts, if fu_out k % 65536 = c then num ℝ (fu_out k / 65536 % 65536) 0 * I (fu_out k / 4294967296) else 0 := by
  choose! E den held using fun r => @Node.held _ _ r
  --> E : ℕ → Tn St;  den : ∀ (r : ℕ), Node r → Den r (E r);  held : ∀ (r : ℕ), Node r → Held r r (E r)
  have node (k hk s hs) : Node (fu_end k s) := have a := (a_ends k hk s hs).2; ⟨a.1, a.2.1, a.2.2.1⟩
  refine ⟨pairs E, fun k hk U V a b => ?_, fun c => ?_⟩
  --> k : ℕ;  hk : k < fu_npairs;  U V : Tn St;  a : Den (f_side k 0) U;  b : Den (f_side k 1) V
  --> ⊢ pairs E k = ip (f_legs (f_side k 0)) U V
  · rw [(a_ends k hk 0 two_pos).2.2.2.2.2.2.1, pairs, ip_eq, ip_eq]
    --> ⊢ ∑ w ∈ words (f_legs (fu_end k 0)), ∑ x, ∑ y, E (fu_end k 0) w x y * E (fu_end k 1) w x y = ∑ w ∈ words (f_legs (fu_end k 0)), ∑ x, ∑ y, U w x y * V w x y
    exact sum_words_congr fun w hw => by rw [(den _ (node k hk 0 two_pos)).same hk two_pos a w hw, (den _ (node k hk 1 one_lt_two)).same hk one_lt_two b w hw]
  --> c : ℕ
  --> ⊢ 0 ≤ ∑ k ∈ range fu_nouts, if fu_out k % 65536 = c then num ℝ (fu_out k / 65536 % 65536) 0 * pairs E (fu_out k / 4294967296) else 0
  obtain hc | hc := le_or_gt fu_nclaims c
  --> hc : fu_nclaims ≤ c
  · exact (sum_eq_zero fun k hk => if_neg ((a_claims.1 k (mem_range.1 hk)).2.trans_le hc).ne).ge
  --> hc : c < fu_nclaims
  obtain ⟨-, -, no, np, nf, -⟩ := a_limits
  --> no : fu_nouts ≤ 65536;  np : fu_npairs ≤ 65536;  nf : fu_nforms ≤ 65536
  have form (f) (hf : f < fu_nforms) : Red (pairs E) (fun c => fu_top 1 c + f_bits 1 0 c + f_bits 0 16 c + f_bits 0 1 c) 0 (g_form · f) := by
    push_cast [g_form_eq]
    --> ⊢ Red (pairs E) … 0 fun x => ∑ x_1 ∈ range fu_npairs, num x.F (fu_form f) x_1 * ↑(f_x x.d x_1) + -1 * num x.F (fu_advice (fu_group f)) (fu_carrier f)
    rw [← sub_eq_zero.2 (form_eq (held _ <| node · · · ·) hf), sub_eq_add_neg, ← neg_one_mul]
    --> ⊢ Red (pairs E) … (∑ k ∈ range fu_npairs, num ℝ (fu_form f) k * pairs E k + -1 * num ℝ (fu_advice (fu_group f)) (fu_carrier f)) …
    exact .add (.sum 16 np fun k _ => .mul (red_array (a_arrays · · |>.2.1 f hf)) (.var k)) (.mono (red_array (a_arrays · · |>.2.2.1 _ (a_forms f hf).1)).neg (by en_size))
  rw [Red.unique (.sum 16 no fun k hk => .ite fun _ => .mul (red_array (a_arrays · · |>.1 k hk)) (.var _))
    (.add (.sum 16 nf fun f hf => .mul (red_array (i := f) (a_arrays · · |>.2.2.2 c hc |>.1)) (form f hf))
      (.mono (red_array (i := 0) (a_arrays · · |>.2.2.2 c hc |>.2)) (by en_size))) (fun ω => ?_) (by en_size)]
  --> ⊢ 0 ≤ ∑ i ∈ range fu_nforms, num ℝ (fu_mix c) i * 0 + num ℝ (fu_slack c) 0
  · rw [num, (a_claims.2.1 c hc).1, pow_zero]; simp only [mul_zero, sum_const_zero]; /-> ⊢ 0 ≤ 0 + 1 * ↑(int (fu_slack c) 0 (f_len (fu_slack c) 0)) / ↑(2 ^ f_twos (fu_slack c) * 144403552893600 ^ f_lcms (fu_slack c)) -/ positivity
  --> ω : Run
  --> ⊢ (∑ i ∈ range fu_nouts, if fu_out i % 65536 = c then num ω.F (fu_out i / 65536 % 65536) 0 * ↑(f_x ω.d (fu_out i / 4294967296)) else 0) = ∑ i ∈ range fu_nforms, num ω.F (fu_mix c) i * ↑(g_form ω.d i) + num ω.F (fu_slack c) 0
  · simpa only [push_cast] using congrArg (Nat.cast (R := ω.F)) (ω.checks.2.2.2 c hc)

end Gap.En
end
end

section -- Gap.EnFit
/-! The main theorem of the trace engine (helper3).  `Fits` compares a spec with the literal in numerics.py; prove it by `decide +kernel`. -/

noncomputable section
namespace Gap.En
open Tr Funs Prog Finset

/-- Makes the kernel evaluate `n` first, so that its cache shares repeated subterms. -/
def force (n : ℕ) (f : ℕ → Bool) : Bool := n.casesOn (f 0) fun m => f m.succ

theorem force_eq (n : ℕ) (f : ℕ → Bool) : force n f = f n := by cases n <;> rfl

section
variable (lit : ℕ → ℕ)

def pin (c i : ℕ) (f : ℕ → Bool) : Bool := c.blt 256 && i.blt 65536 && force (65536 * c + i) fun k => (lit k).casesOn false f

def fitInt (A : ℕ) : ℕ → ℕ → Bool := Nat.rec (·.beq 0) fun t f n => pin lit (t + 7) A (·.beq (n % 16777216)) && force (n / 16777216) f

def fitQ (q : ℚ) (A : ℕ) : Bool := force A fun A => pin lit 4 A fun w => pin lit 5 A fun s =>
  force (2 ^ (w / 512 % 16384) * 144403552893600 ^ (w / 8388608 % 512)) fun d => force (q.num.natAbs * d / q.den) fun n =>
    fitInt lit A (if w / 4294967296 % 65536 ≤ 0 ∧ 0 < w / 281474976710656 % 65536 then w % 512 else 0) n && decide ((-1) ^ s * n * q.den = q.num * d)

def fitVar (i k r : ℕ) : Bool := pin lit 1 i (·.beq r) && pin lit 0 (r / 2) fun w => (w / 16 % 16).beq k

def fitNode (k : ℕ) (f : ℕ → ℕ → ℕ → Bool) (r : ℕ) : Bool := pin lit 0 (r / 2) fun w =>
  (force (w / 16777216 % 262144) fun a => force (w / 4398046511104) (f (w / 256 % 65536) a)) && ((r % 2).beq 0 && (w % 16).beq k)

def fitEx : Ex → ℕ → Bool := Ex.rec (fitVar lit) (fitNode lit 0 fun _ _ _ => true)
  (fun _ _ f g => fitNode lit 4 fun _ a b => f a && g b) (fun q _ f => fitNode lit 5 fun i a _ => f a && fitQ lit q i)
  (fun _ _ f g => fitNode lit 3 fun _ a b => f a && g b) (fun j _ f => fitNode lit 6 fun i a _ => f a && i = j)
  (fun j _ f => fitNode lit 7 fun i a _ => f a && i = j) (fun j _ f => fitNode lit 8 fun i a _ => f a && i = j)
  fun _ f r => force (r + 1 - 2 * (r % 2)) f

def fitTerm (t : ℕ × ℚ × Ex × Ex) (w : ℕ) : Bool := w % 65536 = t.1 && (fitQ lit t.2.1 (w / 65536 % 65536) &&
  pin lit 3 (w / 4294967296) fun w => force (w % 1048576) (fitEx lit t.2.2.1) && force (w / 1048576) (fitEx lit t.2.2.2))

def fitTerms : List (ℕ × ℚ × Ex × Ex) → ℕ → Bool :=
  List.rec (fun k => pin lit 6 0 (·.beq k)) fun t _ f k => pin lit 2 k (fitTerm lit t) && force (k + 1) f

def flat : List Claim → ℕ → List (ℕ × ℚ × Ex × Ex) := List.rec (fun _ => []) fun c _ f n => c.map (n, ·) ++ f (n + 1)

def Fits (spec : List Claim) : Bool := fitTerms lit (flat spec 0) 0

end

theorem sum_flat (f : ℚ × Ex × Ex → ℝ) (N : ℕ) (spec : List Claim) (n : ℕ) :
    ((flat spec n).map fun t => if t.1 = N then f t.2 else 0).sum = ∑ i : Fin spec.length, if n + i = N then ((spec.get i).map f).sum else 0 := by
  induction spec generalizing n with
  --> ⊢ (List.map … (flat [] n)).sum = ∑ i, if n + ↑i = N then (List.map f ([].get i)).sum else 0
  | nil => rfl
  | cons c l ih =>
    --> c : Claim;  l : List Claim
    --> ih : ∀ (n : ℕ), (List.map (fun t => if t.1 = N then f t.2 else 0) (flat l n)).sum = ∑ i, if n + ↑i = N then (List.map f (l.get i)).sum else 0
    --> ⊢ (List.map … (flat (c :: l) n)).sum = ∑ i, if n + ↑i = N then (List.map f ((c :: l).get i)).sum else 0
    refine .trans ((congrArg _ List.map_append).trans List.sum_append) (.trans (congrArg₂ _ ?_ ((ih _).trans ?_)) (Fin.sum_univ_succ _).symm)
    --> ⊢ (List.map … (List.map (fun x => (n, x)) c)).sum = if n + ↑0 = N then (List.map f ((c :: l).get 0)).sum else 0
    · by_cases h : n = N <;> simp [Function.comp_def, h]
    --> ⊢ (∑ i, if n + 1 + ↑i = N then (List.map f (l.get i)).sum else 0) = ∑ i, if n + ↑i.succ = N then (List.map f ((c :: l).get i.succ)).sum else 0
    · simp only [add_right_comm n]; /-> ⊢ (∑ x, if n + ↑x + 1 = N then (List.map f (l.get x)).sum else 0) = … -/ rfl

variable [Funs] [Prog] {env : ℕ → Tn St} {r i k : ℕ}

theorem of_pin {c f} (h : pin fu_lit c i f) : f (f_pin c i) := by
  simp only [pin, force_eq, Bool.and_eq_true, Nat.blt_eq] at h
  --> h : (c < 256 ∧ i < 65536) ∧ Nat.rec false (fun n n_ih => f n) (fu_lit (65536 * c + i)) = true
  obtain e | e := a_pins c h.1.1 i h.1.2 <;> rw [e] at h
  --> h : (c < 256 ∧ i < 65536) ∧ Nat.rec false (fun n n_ih => f n) 0 = true
  --> e : fu_lit (65536 * c + i) = 0
  exacts [(Bool.false_ne_true h.2).elim, h.2]

theorem pin_eq (i : ℕ) : f_pin 0 i = fu_node i ∧ f_pin 1 i = f_var i ∧ f_pin 2 i = fu_out i ∧ f_pin 3 i = fu_pair i ∧ f_pin 4 i = fu_array i ∧
    f_pin 5 i = fu_neg i 0 ∧ ∀ t, f_pin (t + 7) i = fu_digit i 0 t := by simp [f_pin_eq]

theorem of_fitInt {t n : ℕ} (h : fitInt fu_lit k t n) : int k 0 t = n := by
  induction t generalizing n with
  --> h : fitInt fu_lit k 0 n = true  ⊢ int k 0 0 = n
  | zero => exact (Nat.eq_of_beq_eq_true h).symm
  | succ t ih =>
    --> ih : ∀ {n : ℕ}, fitInt fu_lit k t n = true → int k 0 t = n;  h : fitInt fu_lit k (t + 1) n = true
    --> ⊢ int k 0 (t + 1) = n
    obtain ⟨a, b⟩ := Bool.and_eq_true_iff.1 h
    --> a : (pin fu_lit (t + 7) k fun x => x.beq (n % 16777216)) = true
    --> b : force (n / 16777216) (Nat.rec (motive := fun x => ℕ → Bool) (fun x => x.beq 0) (fun t f n => (pin fu_lit (t + 7) k fun x => x.beq (n % 16777216)) && force (n / 16777216) f) t) = true
    rw [force_eq] at b
    --> b : Nat.rec (motive := fun x => ℕ → Bool) (fun x => x.beq 0) … t (n / 16777216) = true
    replace a := of_pin a
    --> a : (f_pin (t + 7) k).beq (n % 16777216) = true
    simp only [pin_eq, Nat.beq_eq] at a
    --> a : fu_digit k 0 t = n % 16777216
    rw [int_succ, ih b, a, Nat.mod_mod, Nat.div_add_mod]

theorem of_fitQ {q : ℚ} (h : fitQ fu_lit q k) : num ℝ k 0 = q := by
  rw [fitQ, force_eq] at h
  --> h : (pin fu_lit 4 k fun w => pin fu_lit 5 k fun s => force (2 ^ (w / 512 % 16384) * 144403552893600 ^ (w / 8388608 % 512)) fun d => force (q.num.natAbs * d / q.den) fun n => fitInt fu_lit k (if w / 4294967296 % 65536 ≤ 0 ∧ 0 < w / 281474976710656 % 65536 then w % 512 else 0) n && decide ((-1) ^ s * ↑n * ↑q.den = q.num * ↑d)) = true
  replace h := of_pin (of_pin h)
  --> h : (force (2 ^ (f_pin 4 k / 512 % 16384) * 144403552893600 ^ (f_pin 4 k / 8388608 % 512)) fun d => force (q.num.natAbs * d / q.den) fun n => fitInt fu_lit k (if f_pin 4 k / 4294967296 % 65536 ≤ 0 ∧ 0 < f_pin 4 k / 281474976710656 % 65536 then f_pin 4 k % 512 else 0) n && decide ((-1) ^ f_pin 5 k * ↑n * ↑q.den = q.num * ↑d)) = true
  simp only [force_eq, pin_eq, Bool.and_eq_true, decide_eq_true_eq, ← f_start_eq, ← f_stop_eq, ← f_len_eq, ← f_twos_eq, ← f_lcms_eq] at h
  --> h : fitInt fu_lit k (f_len k 0) (q.num.natAbs * (2 ^ f_twos k * 144403552893600 ^ f_lcms k) / q.den) = true ∧ (-1) ^ fu_neg k 0 * ↑(q.num.natAbs * (2 ^ f_twos k * 144403552893600 ^ f_lcms k) / q.den) * ↑q.den = q.num * ↑(2 ^ f_twos k * 144403552893600 ^ f_lcms k)
  rw [num, of_fitInt h.1, Rat.cast_def, div_eq_div_iff (den_ne ℝ) (Nat.cast_ne_zero.2 q.den_nz)]
  --> ⊢ (-1) ^ fu_neg k 0 * ↑(q.num.natAbs * (2 ^ f_twos k * 144403552893600 ^ f_lcms k) / q.den) * ↑q.den = ↑q.num * ↑(2 ^ f_twos k * 144403552893600 ^ f_lcms k)
  simpa only [Int.cast_mul, Int.cast_pow, Int.cast_neg, Int.cast_one, Int.cast_natCast] using congrArg (Int.cast (R := ℝ)) h.2

theorem of_fitNode {f} (h : fitNode fu_lit k f r) : f_kind r = k ∧ f_pos r = (if 5 < k then f_arg r else 0) ∧
    ∃ b, f_kid r 1 = (if 4 < k then f_kid r 0 else b) ∧ f (f_arg r) (f_kid r 0) b := by
  replace h := of_pin h
  --> h : ((force (f_pin 0 (r / 2) / 16777216 % 262144) fun a => force (f_pin 0 (r / 2) / 4398046511104) (f (f_pin 0 (r / 2) / 256 % 65536) a)) && ((r % 2).beq 0 && (f_pin 0 (r / 2) % 16).beq k)) = true
  simp only [force_eq, Bool.and_eq_true, Nat.beq_eq, pin_eq, ← f_kind_eq] at h
  --> h : f (fu_node (r / 2) / 256 % 65536) (fu_node (r / 2) / 16777216 % 262144) (fu_node (r / 2) / 4398046511104) = true ∧ r % 2 = 0 ∧ f_kind r = k
  obtain ⟨h, even, c⟩ := h
  --> h : f (fu_node (r / 2) / 256 % 65536) (fu_node (r / 2) / 16777216 % 262144) (fu_node (r / 2) / 4398046511104) = true
  --> even : r % 2 = 0;  c : f_kind r = k
  refine ⟨c, by rw [f_pos_eq, if_pos even, f_spot_eq, c], ?_⟩
  --> ⊢ ∃ b, (f_kid r 1 = if 4 < k then f_kid r 0 else b) ∧ f (f_arg r) (f_kid r 0) b = true
  simp only [f_kid_eq, if_pos even, f_raw_eq, f_arg_eq, c, true_or, if_true, one_ne_zero, false_or]
  --> ⊢ ∃ b, ((if 4 < k then fu_node (r / 2) / 16777216 % 262144 else fu_node (r / 2) / 4398046511104) = if 4 < k then fu_node (r / 2) / 16777216 % 262144 else b) ∧ f (fu_node (r / 2) / 256 % 65536) (fu_node (r / 2) / 16777216 % 262144) b = true
  exact ⟨_, rfl, h⟩

variable (den : ∀ i, Den (f_var i) (env i))
include den

theorem of_fitEx {e : Ex} (hr : r < fu_nrefs) (h : fitEx fu_lit e r) : f_legs r = e.legs ∧ Den r (e.eval env) := by
  have kids {r} (hr : r < fu_nrefs) (h) := (kid_lt hr h).imp (·.trans hr) (·.trans hr)
  --> kids : ∀ {r : ℕ}, r < fu_nrefs → 3 ≤ f_kind r → f_kid r 0 < fu_nrefs ∧ f_kid r 1 < fu_nrefs
  have un {a : Ex} {k r} {g : ℕ → Bool} (ih : ∀ {r}, r < fu_nrefs → fitEx fu_lit a r → f_legs r = a.legs ∧ Den r (a.eval env)) (hr : r < fu_nrefs)
      (h : fitNode fu_lit k (fun i x _ => fitEx fu_lit a x && g i) r) (hk : 4 < k) : g (f_arg r) ∧ f_legs r = a.legs + f_nout k - f_nin k ∧
        Den r (lop k (if 5 < k then f_arg r else 0) (num ℝ (f_arg r) 0) (a.eval env) (a.eval env)) := by
    obtain ⟨rfl, pos, b, e, h⟩ := of_fitNode h
    --> h✝¹ : fitEx fu_lit e✝ r✝ = true
    --> h✝ : fitNode fu_lit (f_kind r) (fun i x x_1 => fitEx fu_lit a x && g i) r = true;  hk : 4 < f_kind r
    --> pos : f_pos r = if 5 < f_kind r then f_arg r else 0;  b : ℕ
    --> e : f_kid r 1 = if 4 < f_kind r then f_kid r 0 else b
    --> h : (fitEx fu_lit a (f_kid r 0) && g (f_arg r)) = true
    --> ⊢ g (f_arg r) = true ∧ f_legs r = a.legs + f_nout (f_kind r) - f_nin (f_kind r) ∧ Den r (lop (f_kind r) (if 5 < f_kind r then f_arg r else 0) (num ℝ (f_arg r) 0) (Ex.eval env a) (Ex.eval env a))
    rw [Bool.and_eq_true] at h
    --> h : fitEx fu_lit a (f_kid r 0) = true ∧ g (f_arg r) = true
    obtain ⟨l, d⟩ := ih (kids hr (by omega)).1 h.1
    --> l : f_legs (f_kid r 0) = a.legs;  d : Den (f_kid r 0) (Ex.eval env a)
    exact ⟨h.2, by have := legs_lin hr hk.le; omega, pos ▸ .lin hr hk.le d (by rwa [e, if_pos hk])⟩
  simp only [f_nin_eq, f_nout_eq] at un
  --> un : ∀ {a : Ex} {k r : ℕ} {g : ℕ → Bool}, … → r < fu_nrefs → … → 4 < k → g (f_arg r) = true ∧ (f_legs r = (a.legs + if k = 6 ∨ k = 8 then 2 else 0) - if k = 6 ∨ k = 7 then 2 else 0) ∧ …
  induction e generalizing r with dsimp only [fitEx] at h
  | var i k =>
    --> i k : ℕ;  h : fitVar fu_lit i k r = true
    --> ⊢ f_legs r = (Ex.var i k).legs ∧ Den r (Ex.eval env (Ex.var i k))
    obtain ⟨a, b⟩ := (Bool.and_eq_true_iff.1 h).imp of_pin of_pin
    --> a : (f_pin 1 i).beq r = true;  b : (f_pin 0 (r / 2) / 16 % 16).beq k = true
    simp only [pin_eq, Nat.beq_eq, ← f_legs_eq] at a b
    --> a : f_var i = r;  b : f_legs r = k
    exact ⟨b, a ▸ den i⟩
  --> h : fitNode fu_lit 0 (fun x x_1 x_2 => true) r = true
  --> ⊢ f_legs r = Ex.one.legs ∧ Den r (Ex.eval env Ex.one)
  | one => obtain ⟨hk, -⟩ := of_fitNode h; /-> hk : f_kind r = 0 -/ exact ⟨legs_one hr hk, .one hr hk⟩
  | add a b iha ihb =>
    --> a b : Ex
    --> iha : ∀ {r : ℕ}, r < fu_nrefs → fitEx fu_lit a r = true → f_legs r = a.legs ∧ Den r (Ex.eval env a)
    --> ihb : ∀ {r : ℕ}, r < fu_nrefs → fitEx fu_lit b r = true → f_legs r = b.legs ∧ Den r (Ex.eval env b)
    --> ⊢ f_legs r = (a.add b).legs ∧ Den r (Ex.eval env (a.add b))
    obtain ⟨hk, -, x, (rfl : _ = x), h⟩ := of_fitNode h
    --> hk : f_kind r = 4
    obtain ⟨a1, a2⟩ := (Bool.and_eq_true_iff.1 h).imp (iha (kids hr (by omega)).1) (ihb (kids hr (by omega)).2)
    --> a1 : f_legs (f_kid r 0) = a.legs ∧ Den (f_kid r 0) (Ex.eval env a)
    --> a2 : f_legs (f_kid r 1) = b.legs ∧ Den (f_kid r 1) (Ex.eval env b)
    have l := legs_lin hr hk.ge
    --> l : f_legs r = f_pos r + f_nout (f_kind r) + f_pos (f_flip r) ∧ f_legs (f_kid r 0) = f_pos r + f_nin (f_kind r) + f_pos (f_flip r) ∧ f_legs (f_kid r 1) = f_legs (f_kid r 0)
    rw [hk, show f_nin 4 = 0 from f_nin_eq 4, show f_nout 4 = 0 from f_nout_eq 4] at l
    --> l : f_legs r = f_pos r + 0 + f_pos (f_flip r) ∧ f_legs (f_kid r 0) = f_pos r + 0 + f_pos (f_flip r) ∧ …
    exact ⟨.trans (by omega) a1.1, (if_pos hk).subst (Den.lin hr hk.ge a1.2 a2.2)⟩
  | mul a b iha ihb =>
    --> a b : Ex
    --> iha : ∀ {r : ℕ}, r < fu_nrefs → fitEx fu_lit a r = true → f_legs r = a.legs ∧ Den r (Ex.eval env a)
    --> ihb : ∀ {r : ℕ}, r < fu_nrefs → fitEx fu_lit b r = true → f_legs r = b.legs ∧ Den r (Ex.eval env b)
    --> ⊢ f_legs r = (a.mul b).legs ∧ Den r (Ex.eval env (a.mul b))
    obtain ⟨hk, -, x, (rfl : _ = x), h⟩ := of_fitNode h
    --> hk : f_kind r = 3
    obtain ⟨a1, a2⟩ := (Bool.and_eq_true_iff.1 h).imp (iha (kids hr (by omega)).1) (ihb (kids hr (by omega)).2)
    --> a1 : f_legs (f_kid r 0) = a.legs ∧ Den (f_kid r 0) (Ex.eval env a)
    --> a2 : f_legs (f_kid r 1) = b.legs ∧ Den (f_kid r 1) (Ex.eval env b)
    rw [Ex.legs, Ex.eval, ← a1.1, ← a2.1]
    --> ⊢ f_legs r = f_legs (f_kid r 0) + f_legs (f_kid r 1) ∧ Den r (tmul (f_legs (f_kid r 0)) (Ex.eval env a) (Ex.eval env b))
    exact ⟨legs_mul hr hk, .mul hr hk a1.2 a2.2⟩
  --> q : ℚ;  a : Ex
  --> ih : ∀ {r : ℕ}, r < fu_nrefs → fitEx fu_lit a r = true → f_legs r = a.legs ∧ Den r (Ex.eval env a)
  --> ⊢ f_legs r = (Ex.smul q a).legs ∧ Den r (Ex.eval env (Ex.smul q a))
  | smul q a ih => obtain ⟨e, h⟩ := un ih hr h (by omega); rw [of_fitQ e] at h; /-> e : fitQ fu_lit q (f_arg r) = true;  h : (f_legs r = (a.legs + if 5 = 6 ∨ 5 = 8 then 2 else 0) - if 5 = 6 ∨ 5 = 7 then 2 else 0) ∧ Den r (lop 5 (if 5 < 5 then f_arg r else 0) (↑q) (Ex.eval env a) (Ex.eval env a)) -/ exact h
  | swap i a ih | cap i a ih | cup i a ih => obtain ⟨e, h⟩ := un ih hr h (by omega); rw [of_decide_eq_true e] at h; exact h
  | tr a ih =>
    --> a : Ex
    --> ih : ∀ {r : ℕ}, r < fu_nrefs → fitEx fu_lit a r = true → f_legs r = a.legs ∧ Den r (Ex.eval env a)
    --> ⊢ f_legs r = a.tr.legs ∧ Den r (Ex.eval env a.tr)
    rw [force_eq, ← f_flip_eq] at h
    obtain ⟨l, d⟩ := ih (flip_lt hr) h
    --> l : f_legs (f_flip r) = a.legs;  d : Den (f_flip r) (Ex.eval env a)
    exact ⟨(view_flip r).2.1.symm.trans l, flip_flip r ▸ d.flip⟩

theorem of_fitTerms {l} {I : ℕ → ℝ} (hI : ∀ k < fu_npairs, ∀ U V, Den (f_side k 0) U → Den (f_side k 1) V → I k = ip (f_legs (f_side k 0)) U V)
    (h : fitTerms fu_lit l k) (N : ℕ) : k ≤ fu_nouts ∧
    (∑ j ∈ Ico k fu_nouts, if fu_out j % 65536 = N then num ℝ (fu_out j / 65536 % 65536) 0 * I (fu_out j / 4294967296) else 0) =
      (l.map fun t => if t.1 = N then t.2.1 * ip t.2.2.1.legs (t.2.2.1.eval env) (t.2.2.2.eval env) else 0).sum := by
  induction l generalizing k with
  | nil =>
    --> h : fitTerms fu_lit [] k = true  ⊢ k ≤ fu_nouts ∧ … = (List.map … []).sum
    obtain rfl : fu_nouts = k := by simpa [f_pin_eq] using of_pin h
    --> ⊢ fu_nouts ≤ fu_nouts ∧ (∑ j ∈ Ico fu_nouts fu_nouts, …) = …
    simp
  | cons t l ih =>
    --> t : ℕ × ℚ × Ex × Ex
    --> ih : ∀ {k : ℕ}, fitTerms fu_lit l k = true → k ≤ fu_nouts ∧ (∑ j ∈ Ico k fu_nouts, if fu_out j % 65536 = N then num ℝ (fu_out j / 65536 % 65536) 0 * I (fu_out j / 4294967296) else 0) = (List.map (fun t => if t.1 = N then ↑t.2.1 * ip t.2.2.1.legs (Ex.eval env t.2.2.1) (Ex.eval env t.2.2.2) else 0) l).sum
    --> h : fitTerms fu_lit (t :: l) k = true  ⊢ k ≤ fu_nouts ∧ … = (List.map … (t :: l)).sum
    obtain ⟨a, b⟩ := Bool.and_eq_true_iff.1 h
    --> a : pin fu_lit 2 k (fitTerm fu_lit t) = true
    --> b : force (k + 1) (List.rec (motive := fun x => ℕ → Bool) (fun k => pin fu_lit 6 0 fun x => x.beq k) (fun t x f k => pin fu_lit 2 k (fitTerm fu_lit t) && force (k + 1) f) l) = true
    obtain ⟨hk, sum⟩ := ih ((force_eq ..).symm.trans b)
    --> hk : k + 1 ≤ fu_nouts
    --> sum : (∑ j ∈ Ico (k + 1) fu_nouts, if fu_out j % 65536 = N then num ℝ (fu_out j / 65536 % 65536) 0 * I (fu_out j / 4294967296) else 0) = (List.map (fun t => if t.1 = N then ↑t.2.1 * ip t.2.2.1.legs (Ex.eval env t.2.2.1) (Ex.eval env t.2.2.2) else 0) l).sum
    obtain ⟨c, a⟩ := Bool.and_eq_true_iff.1 (of_pin a)
    --> c : decide (f_pin 2 k % 65536 = t.1) = true
    --> a : (fitQ fu_lit t.2.1 (f_pin 2 k / 65536 % 65536) && pin fu_lit 3 (f_pin 2 k / 4294967296) fun w => force (w % 1048576) (fitEx fu_lit t.2.2.1) && force (w / 1048576) (fitEx fu_lit t.2.2.2)) = true
    rw [(pin_eq k).2.2.1] at c a
    --> c : decide (fu_out k % 65536 = t.1) = true
    --> a : (fitQ fu_lit t.2.1 (fu_out k / 65536 % 65536) && pin fu_lit 3 (fu_out k / 4294967296) …) = true
    obtain ⟨q, a⟩ := Bool.and_eq_true_iff.1 a
    --> q : fitQ fu_lit t.2.1 (fu_out k / 65536 % 65536) = true
    --> a : (pin fu_lit 3 (fu_out k / 4294967296) …) = true
    replace a := Bool.and_eq_true_iff.1 (of_pin a)
    --> a : force (f_pin 3 (fu_out k / 4294967296) % 1048576) (fitEx fu_lit t.2.2.1) = true ∧ force (f_pin 3 (fu_out k / 4294967296) / 1048576) (fitEx fu_lit t.2.2.2) = true
    have lt := (a_claims.1 k hk).1
    --> lt : fu_out k / 4294967296 < fu_npairs
    have this (k) : fu_pair k % 1048576 = f_side k 0 ∧ fu_pair k / 1048576 = f_side k 1 := by simp [f_side_eq]
    simp only [force_eq, pin_eq, this] at a
    --> a : fitEx fu_lit t.2.2.1 (f_side (fu_out k / 4294967296) 0) = true ∧ fitEx fu_lit t.2.2.2 (f_side (fu_out k / 4294967296) 1) = true
    obtain ⟨a, b⟩ := a.imp (of_fitEx den (a_ends _ lt 0 two_pos).1) (of_fitEx den (a_ends _ lt 1 one_lt_two).1)
    --> a : f_legs (f_side (fu_out k / 4294967296) 0) = t.2.2.1.legs ∧ Den (f_side (fu_out k / 4294967296) 0) (Ex.eval env t.2.2.1)
    --> b : f_legs (f_side (fu_out k / 4294967296) 1) = t.2.2.2.legs ∧ Den (f_side (fu_out k / 4294967296) 1) (Ex.eval env t.2.2.2)
    rw [sum_eq_sum_Ico_succ_bot hk, sum, of_fitQ q, of_decide_eq_true c, hI _ lt _ _ a.2 b.2, a.1]
    --> ⊢ k ≤ fu_nouts ∧ (if t.1 = N then … else 0) + (List.map (fun t => if t.1 = N then ↑t.2.1 * ip t.2.2.1.legs (Ex.eval env t.2.2.1) (Ex.eval env t.2.2.2) else 0) l).sum = (List.map (fun t => if t.1 = N then ↑t.2.1 * ip t.2.2.1.legs (Ex.eval env t.2.2.1) (Ex.eval env t.2.2.2) else 0) (t :: l)).sum
    exact ⟨by omega, rfl⟩

omit [Funs] [Prog] den in
theorem holds_of_fits {lit : ℕ → ℕ} {ar : List ℕ} {spec : List Claim} (prog : ∃ P : Funs, Prog ∧ P.fu_lit = lit) (h : Fits lit spec = true) :
    Holds ar spec := by
  obtain ⟨P, _, rfl⟩ := prog
  --> P : Funs;  left✝ : Prog;  h : Fits fu_lit spec = true
  obtain ⟨env, frame, den⟩ := exists_env ar
  --> env : ℕ → Tn St;  frame : Frame ar env;  den : ∀ (i : ℕ), Den (f_var i) (env i)
  obtain ⟨I, hI, pos⟩ := claims_nonneg
  --> I : ℕ → ℝ
  --> hI : ∀ k < fu_npairs, ∀ (U V : Tn St), Den (f_side k 0) U → Den (f_side k 1) V → I k = ip (f_legs (f_side k 0)) U V
  --> pos : ∀ (c : ℕ), 0 ≤ ∑ k ∈ range fu_nouts, if fu_out k % 65536 = c then num ℝ (fu_out k / 65536 % 65536) 0 * I (fu_out k / 4294967296) else 0
  refine ⟨En.St, _, inferInstance, env, frame, fun c hc => ?_⟩
  --> c : Claim;  hc : c ∈ spec  ⊢ 0 ≤ Claim.val env c
  obtain ⟨N, rfl⟩ := List.get_of_mem hc
  --> N : Fin spec.length;  hc : spec.get N ∈ spec  ⊢ 0 ≤ Claim.val env (spec.get N)
  have := pos N
  --> this : 0 ≤ ∑ k ∈ range fu_nouts, if fu_out k % 65536 = ↑N then num ℝ (fu_out k / 65536 % 65536) 0 * I (fu_out k / 4294967296) else 0
  rw [range_eq_Ico, (of_fitTerms den hI h N).2, sum_flat fun t => t.1 * Tr.ip t.2.1.legs (t.2.1.eval env) (t.2.2.eval env)] at this
  --> this : 0 ≤ ∑ i, if 0 + ↑i = ↑N then (List.map (fun t => ↑t.1 * ip t.2.1.legs (Ex.eval env t.2.1) (Ex.eval env t.2.2)) (spec.get i)).sum else 0
  simpa only [zero_add, Fin.val_inj, sum_ite_eq', mem_univ, if_true, Claim.val] using this

end Gap.En
end
end

section -- Gap.Rough
/-! Everything that follows from the rough certificate, for each twist `k`. -/

noncomputable section
namespace Gap
open Matrix
open scoped Matrix.Norms.L2Operator InnerProductSpace ComplexConjugate

variable {ι : Type} [Fintype ι] [DecidableEq ι] {P : Par} {J : ι → ℤ} {V : Fin 4 → Fin 3 → Matrix ι ι ℝ}
  {K : ι × Fin 3 → ι × Fin 3 → ℝ} {σ : ι → ℝ} {ε η : ℝ} {L L' n : ℕ}



namespace Par.InRange
variable (hL : P.InRange ε η L)
include hL

theorem pos : 0 < L := by have := hL.two_le; have := hL.long; /-> this✝ : 2 ≤ P.m;  this : 10 * P.m ≤ L -/ omega

theorem c_lt : P.c < P.μ / (1 + η) := lt_of_add_lt_of_nonneg_right hL.gap (mul_nonneg L.cast_nonneg hL.ε_pos.le)

theorem η_nonneg (h : P.k0 < P.m) : 0 ≤ η := by
  have : (2 * (2 * P.m + P.k0 + 1) : ℝ) ≤ L := by have := hL.long; norm_cast; /-> this : 10 * P.m ≤ L  ⊢ 2 * (2 * P.m + P.k0 + 1) ≤ L -/ omega
  nlinarith [hL.heal, P.m.cast_nonneg (α := ℝ), P.k0.cast_nonneg (α := ℝ)]

end Par.InRange

namespace Au

theorem le_of_count {μ c E E' r a : ℝ} (hμ : 0 < μ) (ha : 0 < a) (hc : c < r * μ / a ∨ E ≤ E')
    (h : ∀ N, c ≤ μ * N → E' ≤ E + (μ * N - c) → r ≤ a * N) : E + (r * μ / a - c) ≤ E' := by
  have e := mul_div_cancel₀ (max c (E' - E + c)) hμ.ne'
  --> e : μ * (max c (E' - E + c) / μ) = max c (E' - E + c)
  have := h _ ((le_max_left ..).trans e.ge) (by linarith [le_max_right c (E' - E + c)])
  --> this : r ≤ a * (max c (E' - E + c) / μ)
  rw [← mul_div_assoc, le_div_iff₀ hμ, ← div_le_iff₀' ha, le_max_iff] at this
  --> this : r * μ / a ≤ c ∨ r * μ / a ≤ E' - E + c
  rcases this with h | h <;> rcases hc with hc | hc <;> linarith



namespace Auto
variable {b : Op 2} {W : Fin 4 → Fin 3 → Matrix ι ι ℂ} {E : ℕ → (ι → Amp) → ℝ} (h : Auto b P W σ E) {φ : Vec L} {ψ : Vec L'}
include h

theorem count' (hL : P.InRange ε η L) (hφ : IsTVec φ) (h0 : ⟪ringVec L (W 0) (W 0), φ⟫_ℂ = 0) {N : ℝ}
    (hN : P.c ≤ P.μ * N) (hE : ev (ham b L) φ ≤ L * P.e + (P.μ * N - P.c)) :
    1 ≤ (1 + η) * N ∧ 2 ≤ (1 + 3 * η) * N + L * ∑ i : Fin 3, ‖⟪ringVec L (W 0) (W i.succ), φ⟫_ℂ‖ ^ 2 := by
  have e := mul_div_cancel₀ (P.μ * N - P.c) (Nat.cast_ne_zero.2 hL.pos.ne')
  --> e : ↑L * ((P.μ * N - P.c) / ↑L) = P.μ * N - P.c
  exact h.count hφ h0 (by linarith) (div_nonneg (sub_nonneg.2 hN) L.cast_nonneg) (by linarith) hL.long
    (hL.η_nonneg h.k0_lt) hL.heal

/-- (2a) -/
theorem near {x : ℝ} (hφ : IsTVec φ) (hx : ev (ham b L) φ ≤ L * (P.e + x)) (x0 : 0 ≤ x) (hn : n + 3 * P.m ≤ L) :
    Near n .univ (fun (k : ι × ι) u => ch σ (wprod (W 0) u) k.1 k.2) φ √(1 - ((n + 3 * P.m) * x + P.c) / P.μ) := by
  have := h.k0_lt
  --> this : P.k0 < P.m
  have h1 := h.windows hφ hx (n := P.m + (n + P.m)) 1 (by omega)
  --> h1 : ↑1 * P.μ * (1 - pw σ (W 0) (P.m + (n + P.m)) φ) ≤ ↑(P.k0 + 1 * (P.m + (n + P.m))) * x + P.c
  grw [show P.k0 + 1 * (P.m + (n + P.m)) ≤ n + 3 * P.m by omega] at h1
  --> h1 : ↑1 * P.μ * (1 - pw σ (W 0) (P.m + (n + P.m)) φ) ≤ ↑(n + 3 * P.m) * x + P.c
  push_cast at h1
  --> h1 : 1 * P.μ * (1 - pw σ (W 0) (P.m + (n + P.m)) φ) ≤ (↑n + 3 * ↑P.m) * x + P.c
  exact h.mps.near hφ (by omega) (sub_le_comm.1 ((le_div_iff₀ h.μ_pos).2 (by linarith)))

theorem fid {x y : ℝ} (hφ : IsTVec φ) (hψ : IsTVec ψ) (hx : ev (ham b L) φ ≤ L * (P.e + x))
    (hy : ev (ham b L') ψ ≤ L' * (P.e + y)) (x0 : 0 ≤ x) (y0 : 0 ≤ y) (hn : n + 3 * P.m ≤ L) (hn' : n + 3 * P.m ≤ L') :
    Fid n φ ψ (1 - ((n + 3 * P.m) * (x + y) + 2 * P.c) / P.μ) := by
  refine (fid_of_near₂ (h.near hφ hx x0 hn) (h.near hψ hy y0 hn') (by omega) (by omega)).mono ?_
  --> ⊢ 1 - … ≤ √(1 - ((↑n + 3 * ↑P.m) * x + P.c) / P.μ) ^ 2 + √(1 - ((↑n + 3 * ↑P.m) * y + P.c) / P.μ) ^ 2 - 1
  grw [Real.sq_sqrt', Real.sq_sqrt', ← le_max_left, ← le_max_left]
  --> ⊢ … ≤ 1 - ((↑n + 3 * ↑P.m) * x + P.c) / P.μ + … - 1
  exact le_of_eq (by ring)

theorem defect_glue {x y : ℝ} {L1 : ℕ} (hφ : IsTVec φ) (hx : ev (ham b L) φ ≤ L * (P.e + x)) (x0 : 0 ≤ x) (y0 : 0 ≤ y)
    (hy : x + P.c / L1 ≤ P.μ * y) (h1 : 1000 * P.m ≤ L1) (hL : L1 ≤ L) (n : ℕ) (n0 : 0 < n) (hn : n ≤ 3 * P.m + 2) :
    1 - 3.02 * (P.m + 2) * y ≤ pw σ (W 0) n φ := by
  have := h.k0_lt
  --> this : P.k0 < P.m
  have := h.c_nonneg
  --> this : 0 ≤ P.c
  have : 0 < L1 := by omega
  have : 0 < L := by omega
  refine h.defect_le (N := L * y) hφ hx x0 ?_ (by positivity) n0 (by omega) ?_
  --> ⊢ ↑L * x + P.c ≤ P.μ * (↑L * y)
  · grw [mul_left_comm, ← hy, hL]; /-> ⊢ ↑L * x + P.c ≤ ↑L * (x + P.c / ↑L) -/ exact le_of_eq (by field_simp)
  --> ⊢ ↑n * (↑L * y) ≤ 3.02 * (↑P.m + 2) * y * (↑L - ↑P.k0 - ↑n)
  · grw [show (P.k0 : ℝ) ≤ L / 200 - n by
      linarith only [show (200 * (P.k0 + n) : ℝ) ≤ L by norm_cast; omega], sub_sub, sub_add_cancel, hn]
    --> ⊢ ↑(3 * P.m + 2) * (↑L * y) ≤ 3.02 * (↑P.m + 2) * y * (↑L - ↑L / 200)
    push_cast
    --> ⊢ (3 * ↑P.m + 2) * (↑L * y) ≤ 3.02 * (↑P.m + 2) * y * (↑L - ↑L / 200)
    linarith only [show 0 ≤ L * y by positivity, show 0 ≤ P.m * L * y by positivity]

theorem le_chi {p : ℝ} (hφ : IsTVec φ) (hL : P.m + (n + P.m) ≤ L) (hp : p ≤ pw σ (W 0) (P.m + (n + P.m)) φ) :
    p ≤ ∑ β, ∑ ν, nw n fun u => ch σ (wprod (W 0) u) β ν := by
  have := (h.mps.near hφ hL hp).sq_le
  --> this : √p ^ 2 ≤ ∑ i, ∑ k ∈ words n, ‖ch σ (wprod (W 0) k) i.1 i.2‖ ^ 2
  rw [Real.sq_sqrt', Fintype.sum_prod_type] at this
  --> this : max p 0 ≤ ∑ x, ∑ y, ∑ k ∈ words n, ‖ch σ (wprod (W 0) k) (x, y).1 (x, y).2‖ ^ 2
  exact le_of_max_le_left this

theorem chi_le {e k q d : ℝ} {Q} (hφ : IsTVec φ) (he : ev (ham b L) φ ≤ L * e) (hL : P.m + (P.m + 1 + 1 + P.m) ≤ L)
    (hQ : PQ Q) (hK : ∀ f, Q f ≤ k * nw (P.m + 1 + 1) f) (k0 : 0 ≤ k) (d0 : 0 ≤ d) (hd : k * q ≤ d ^ 2) (q1 : q ≤ 1)
    (hp : 1 - q ≤ pw σ (W 0) (P.m + (P.m + 1 + 1 + P.m)) φ)
    (eQ : Q = fun f => eo b (P.m + 1) f + (P.c - (P.m + 1 : ℕ) * P.e) * nw (P.m + 1 + 1) f := by rfl) :
    ∃ a, 0 ≤ a ∧ a ^ 2 = P.c + (P.m + 1) * (e - P.e) ∧ ∑ β, ∑ ν, Q (fun u => ch σ (wprod (W 0) u) β ν) ≤ (a + d) ^ 2 := by
  have h1 : tr (L - (P.m + 1 + 1)) Q (amp φ) ≤ P.c + (P.m + 1) * (e - P.e) := by
    simp only [eQ, tr_add, tr_mul, tr_nw]
    --> ⊢ tr (L - (P.m + 1 + 1)) (eo b (P.m + 1)) (amp φ) + (P.c - ↑(P.m + 1) * P.e) * nw (P.m + 1 + 1 + (L - (P.m + 1 + 1))) (amp φ) ≤ P.c + (↑P.m + 1) * (e - P.e)
    grw [nw_amp hφ (by omega), tr_eo hφ (by omega) he]
    --> ⊢ ↑(P.m + 1) * e + (P.c - ↑(P.m + 1) * P.e) * 1 ≤ P.c + (↑P.m + 1) * (e - P.e)
    push_cast; /-> ⊢ (↑P.m + 1) * e + (P.c - (↑P.m + 1) * P.e) * 1 ≤ P.c + (↑P.m + 1) * (e - P.e) -/ linarith only
  have h2 := Real.sq_sqrt (((hQ.tr _).2 _).trans h1)
  --> h2 : √(P.c + (↑P.m + 1) * (e - P.e)) ^ 2 = P.c + (↑P.m + 1) * (e - P.e)
  refine ⟨_, Real.sqrt_nonneg _, h2, ?_⟩
  --> ⊢ (∑ β, ∑ ν, Q fun u => ch σ (wprod (W 0) u) β ν) ≤ (√(P.c + (↑P.m + 1) * (e - P.e)) + d) ^ 2
  simpa only [Fintype.sum_prod_type] using (h.mps.near hφ hL hp).form_le hQ k0 (Real.sqrt_nonneg _) d0 hK
    (by rwa [Real.sq_sqrt (sub_nonneg.2 q1), sub_sub_cancel]) (h1.trans h2.ge)

end Auto
end Au

/-- Theorem R, quantitatively (for FAR).  `N` bounds the expected number of letters. -/
theorem Cert.overlap (h : Cert P J V K σ) (k : ℝ) (hL : P.InRange ε η L) {φ : Vec L} {N : ℝ} (h1 : ‖φ‖ = 1)
    (hT : shift L ⊳ φ = φ) (hQ : HasCharge (L + 1) φ) (hN : P.c ≤ P.μ * N)
    (hE : ev (ham (hb k) L) φ ≤ L * P.e + (P.μ * N - P.c)) :
    2 ≤ (1 + 3 * η) * N + L * ‖⟪ringVec L (twistR J k (V 0)) (twistR J k (V 1)), φ⟫_ℂ‖ ^ 2 := by
  have e (i q hq) (h0 : q ≠ L + 1) := (Au.cert_charge h k i hq).inner_eq_zero hQ h0
  --> e : ∀ (i : Fin 4) (q : ℕ), ↑q = ↑L + ![0, 1, 0, -1] i → q ≠ L + 1 → ⟪ringVec L (Au.tw J k (V 0)) (Au.tw J k (V i)), φ⟫_ℂ = 0
  have := hL.pos
  --> this : 0 < L
  refine ((Au.cert_auto h k (isBond_hb k)).count' hL ⟨h1, 1, by simpa⟩ (e 0 L (by simp) (by simp)) hN hE).2.trans_eq ?_
  --> ⊢ (1 + 3 * η) * N + ↑L * ∑ i, ‖⟪ringVec L (Au.tw J k (V 0)) (Au.tw J k (V i.succ)), φ⟫_ℂ‖ ^ 2 = …
  simp only [Fin.sum_univ_three, Fin.reduceSucc, e 2 L (by simp) (by simp), e 3 (L - 1) (by simp; omega) (by omega),
    norm_zero, zero_pow two_ne_zero, add_zero]
  --> ⊢ (1 + 3 * η) * N + ↑L * ‖⟪ringVec L (Au.tw J k (V 0)) (Au.tw J k (V 1)), φ⟫_ℂ‖ ^ 2 = …
  rfl

/-- Theorem R. -/
theorem Cert.crude (h : Cert P J V K σ) (k : ℝ) (hL : P.InRange ε η L) :
    Crude (hb k) L P.e (P.e + ε) (P.μ / (1 + η) - P.c) (2 * P.μ / (1 + 3 * η) - P.c) := by
  have hB := isBond_hb k
  --> hB : IsBond (hb k)
  have H := Au.cert_auto h k hB
  --> H : Au.Auto (hb k) P (fun i => Au.tw J k (V i)) (fun a => √(σ a)) (Au.En (hb k) P.e K)
  have hη := hL.η_nonneg H.k0_lt
  --> hη : 0 ≤ η
  have hE := Au.cert_var h k hB hL
  --> hE : E0 (hb k) L ≤ ↑L * (P.e + ε)
  have hT := Au.shift_ringVec (Au.tw J k (V 0)) hL.pos
  --> hT : shift L ⊳ ringVec L (Au.tw J k (V 0)) (Au.tw J k (V 0)) = 1 • ringVec L (Au.tw J k (V 0)) (Au.tw J k (V 0))
  have hQ := Au.cert_charge (L := L) (q := L) h k 0 (by simp)
  --> hQ : HasCharge L (ringVec L (Au.tw J k (V 0)) (Au.tw J k (V 0)))
  have key (φ : Vec L) (hφ : IsTVec φ) (h0 : ⟪ringVec L (Au.tw J k (V 0)) (Au.tw J k (V 0)), φ⟫_ℂ = 0) :
      L * P.e + (P.μ / (1 + η) - P.c) ≤ ev (ham (hb k) L) φ := by
    simpa using Au.le_of_count (r := 1) H.μ_pos (by positivity) (.inl (by simpa using hL.c_lt))
      fun N h1 h2 => (H.count' hL hφ h0 h1 h2).1
  have hg : Gapped (hb k) L (L * P.e + (P.μ / (1 + η) - P.c) - E0 (hb k) L) :=
    hB.gapped_of_perp hT (by simpa using key)
  have h0 := mt (key _ (hB.isTVec_gs L)) (by rw [← E0]; /-> ⊢ ¬↑L * P.e + (P.μ / (1 + η) - P.c) ≤ E0 (hb k) L -/ linarith [hL.gap])
  --> h0 : ¬⟪ringVec L (Au.tw J k (V 0)) (Au.tw J k (V 0)), gs (hb k) L⟫_ℂ = 0
  refine ⟨hE, ?_, ?_, by simpa [Gapped] using hg, ringVec L (twistR J k (V 0)) (twistR J k (V 1)), fun v h1 h2 h3 => ?_⟩
  --> ⊢ shift L ⊳ gs (hb k) L = gs (hb k) L
  · obtain ⟨t, ht⟩ := (hB.isTVec_gs L).2
    --> t : ℂ;  ht : shift L ⊳ gs (hb k) L = t • gs (hb k) L
    rw [ht, ← eig_eq_of_isometry (shift_isometry L) hT ht h0, one_smul]
  --> ⊢ HasCharge L (gs (hb k) L)
  · obtain ⟨q, hq⟩ := hg.exists_charge hB (by linarith [hL.gap])
    --> q : ℕ;  hq : HasCharge q (gs (hb k) L)
    rwa [← hQ.eq_of_inner_ne hq h0] at hq
  --> v : EuclideanSpace ℂ (Cfg L);  h1 : shift L ⊳ v = v;  h2 : HasCharge (L + 1) v
  --> h3 : ⟪ringVec L (twistR J k (V 0)) (twistR J k (V 1)), v⟫_ℂ = 0
  --> ⊢ (↑L * P.e + (2 * P.μ / (1 + 3 * η) - P.c)) * ‖v‖ ^ 2 ≤ ev (ham (hb k) L) v
  refine le_ev_of_unit fun c hc => Au.le_of_count H.μ_pos (by positivity) (.inr ?_) fun N h4 h5 => ?_
  --> c : ℂ;  hc : ‖c • v‖ = 1  ⊢ ↑L * P.e ≤ ev (ham (hb k) L) (c • v)
  · linarith [hL.c_lt, key _ ⟨hc, 1, by simp [h1]⟩ (hQ.inner_eq_zero (h2.smul c) (by simp))]
  --> c : ℂ;  hc : ‖c • v‖ = 1;  N : ℝ;  h4 : P.c ≤ P.μ * N
  --> h5 : ev (ham (hb k) L) (c • v) ≤ ↑L * P.e + (P.μ * N - P.c)  ⊢ 2 ≤ (1 + 3 * η) * N
  · simpa [inner_smul_right, h3] using h.overlap k hL hc (by simp [h1]) (h2.smul c) h4 h5

/-- (U2) in the base range. -/
theorem Cert.agree (h : Cert P J V K σ) (k : ℝ) (hL : P.InRange ε η L) (hL' : P.InRange ε η L')
    (hn : n + 3 * P.m ≤ L) (hn' : n + 3 * P.m ≤ L') :
    Fid n (gs (hb k) L) (gs (hb k) L') (1 - 2 * (L * ε + P.c) / P.μ) := by
  have H := Au.cert_auto h k (isBond_hb k)
  --> H : Au.Auto (hb k) P (fun i => Au.tw J k (V i)) (fun a => √(σ a)) (Au.En (hb k) P.e K)
  have hε := hL.ε_pos.le
  --> hε : 0 ≤ ε
  have hμ := H.μ_pos
  --> hμ : 0 < P.μ
  refine (H.fid (H.bond.isTVec_gs L) (H.bond.isTVec_gs L') (Au.cert_var h k H.bond hL) (Au.cert_var h k H.bond hL')
    hε hε hn hn').mono ?_
  --> ⊢ 1 - 2 * (↑L * ε + P.c) / P.μ ≤ 1 - ((↑n + 3 * ↑P.m) * (ε + ε) + 2 * P.c) / P.μ
  grw [show (n + 3 * P.m : ℝ) ≤ L from mod_cast hn]
  --> ⊢ 1 - 2 * (↑L * ε + P.c) / P.μ ≤ 1 - (↑L * (ε + ε) + 2 * P.c) / P.μ
  exact le_of_eq (by ring)

/-- (U3) in the base range. -/
theorem Cert.visible (h : Cert P J V K σ) (k : ℝ) (hL : P.InRange ε η L) (hn : n + 3 * P.m ≤ L) {dv : ℝ}
    (hd : 0 ≤ dv) : Visible (hb k) L n dv (1 - ((n + 3 * P.m) / L * dv + 2 * (L * ε + P.c)) / P.μ) := by
  intro φ hφ hE
  --> φ : Vec L;  hφ : IsTVec φ;  hE : ev (ham (hb k) L) φ ≤ E0 (hb k) L + dv
  --> ⊢ Fid n φ (gs (hb k) L) (1 - ((↑n + 3 * ↑P.m) / ↑L * dv + 2 * (↑L * ε + P.c)) / P.μ)
  have H := Au.cert_auto h k (isBond_hb k)
  --> H : Au.Auto (hb k) P (fun i => Au.tw J k (V i)) (fun a => √(σ a)) (Au.En (hb k) P.e K)
  have hε := hL.ε_pos.le
  --> hε : 0 ≤ ε
  have hμ := H.μ_pos
  --> hμ : 0 < P.μ
  have h0 := hL.pos
  --> h0 : 0 < L
  have h1 := Au.cert_var h k H.bond hL
  --> h1 : E0 (hb k) L ≤ ↑L * (P.e + ε)
  refine (H.fid (x := ε + dv / L) hφ (H.bond.isTVec_gs L) ?_ h1 (by positivity) hε hn hn).mono ?_
  --> ⊢ ev (ham (hb k) L) φ ≤ ↑L * (P.e + (ε + dv / ↑L))
  · grw [hE, h1]; /-> ⊢ ↑L * (P.e + ε) + dv ≤ ↑L * (P.e + (ε + dv / ↑L)) -/ exact le_of_eq (by field_simp; /-> ⊢ ↑L * (P.e + ε) + dv = ↑L * P.e + (↑L * ε + dv) -/ ring)
  --> ⊢ 1 - … ≤ 1 - ((↑n + 3 * ↑P.m) * (ε + dv / ↑L + ε) + 2 * P.c) / P.μ
  · gcongr 1 - ?_ / _
    --> ⊢ (↑n + 3 * ↑P.m) * (ε + dv / ↑L + ε) + 2 * P.c ≤ (↑n + 3 * ↑P.m) / ↑L * dv + 2 * (↑L * ε + P.c)
    linear_combination 2 * mul_le_mul_of_nonneg_right (show (n + 3 * P.m : ℝ) ≤ L from mod_cast hn) hε

/-- Theorem G.  For `c ≤ 0.1`, `t = 1.8e-3` gives `cG ≤ 0.02`, and with `ε1 = 1.25 / L1` the condition is about `L1 ≥ 8e5 m²`. -/
theorem Cert.glue (h : Cert P J V K σ) (k : ℝ) {L1 : ℕ} {ε1 t : ℝ} (hL : 1000 * P.m ≤ L1) (hε : 0 ≤ ε1) (ht : 0 ≤ t)
    (ht1 : t ≤ 1 / 100) (hq : (P.m + 2) ^ 2 * (ε1 + P.c / L1) ≤ P.μ * t ^ 2) :
    Glue (hb k) P.m L1 (P.e + ε1) (32 * t * √P.c + 500 * t ^ 2) := by
  rintro La Lb L na nb φ ψ ea eb γ hφ ha ha1 hψ hb' hb1 γ0 γ1 hg ⟨h1, h2, h3, h4, h5, h6, h7⟩
  --> La Lb L na nb : ℕ;  φ : Vec La;  ψ : Vec Lb;  ea eb γ : ℝ;  hφ : IsTVec φ
  --> ha : ev (ham (hb k) La) φ ≤ ↑La * ea;  ha1 : ea ≤ P.e + ε1;  hψ : IsTVec ψ
  --> hb' : ev (ham (hb k) Lb) ψ ≤ ↑Lb * eb;  hb1 : eb ≤ P.e + ε1;  γ0 : 0 ≤ γ;  γ1 : γ ≤ 1
  --> hg : Gapped (hb k) L γ;  h1 : L1 ≤ La;  h2 : L1 ≤ Lb;  h3 : P.m < na;  h4 : P.m < nb
  --> h5 : na + 2 * P.m ≤ La;  h6 : nb + 2 * P.m ≤ Lb;  h7 : L = na + nb + 2 * P.m
  --> ⊢ ∃ p, 0 ≤ p ∧ Fid na (gs (hb k) L) φ p ∧ E0 (hb k) L + γ * (1 - p ^ 2) ≤ (↑na + ↑P.m) * ea + (↑nb + ↑P.m) * eb + (32 * t * √P.c + 500 * t ^ 2)
  have H := Au.cert_auto h k (isBond_hb k)
  --> H : Au.Auto (hb k) P (fun i => Au.tw J k (V i)) (fun a => √(σ a)) (Au.En (hb k) P.e K)
  obtain ⟨e0, -, -, -, μ1, c0, c1, -, -, k0⟩ := h.par
  --> e0 : -19 / 20 ≤ P.e;  μ1 : P.μ ≤ 1;  c0 : 0 ≤ P.c;  c1 : P.c ≤ 1;  k0 : P.k0 < P.m
  obtain ⟨n, rfl⟩ := Nat.exists_eq_add_one_of_ne_zero (n := na) (by omega)
  --> n : ℕ;  h3 : P.m < n + 1;  h5 : n + 1 + 2 * P.m ≤ La;  h7 : L = n + 1 + nb + 2 * P.m
  --> ⊢ ∃ p, 0 ≤ p ∧ Fid (n + 1) (gs (hb k) L) φ p ∧ E0 (hb k) L + γ * (1 - p ^ 2) ≤ (↑(n + 1) + ↑P.m) * ea + (↑nb + ↑P.m) * eb + (32 * t * √P.c + 500 * t ^ 2)
  obtain ⟨n', rfl⟩ := Nat.exists_eq_add_one_of_ne_zero (n := nb) (by omega)
  --> n' : ℕ;  h4 : P.m < n' + 1;  h6 : n' + 1 + 2 * P.m ≤ Lb;  h7 : L = n + 1 + (n' + 1) + 2 * P.m
  --> ⊢ ∃ p, 0 ≤ p ∧ Fid (n + 1) (gs (hb k) L) φ p ∧ E0 (hb k) L + γ * (1 - p ^ 2) ≤ (↑(n + 1) + ↑P.m) * ea + (↑(n' + 1) + ↑P.m) * eb + (32 * t * √P.c + 500 * t ^ 2)
  obtain ⟨y, y0, hy⟩ : ∃ y, 0 ≤ y ∧ t ^ 2 = (P.m + 2) ^ 2 * y :=
    ⟨t ^ 2 / (P.m + 2) ^ 2, by positivity, by field_simp⟩
  replace hq : ε1 + P.c / L1 ≤ P.μ * y := le_of_mul_le_mul_left (hq.trans_eq (by rw [hy]; ring)) (by positivity)
  have m1 : (1 : ℝ) ≤ P.m := by norm_cast; /-> ⊢ 1 ≤ P.m -/ omega
  have y1 := mul_le_mul_of_nonneg_left m1 y0
  --> y1 : y * 1 ≤ y * ↑P.m
  have y2 := mul_le_mul_of_nonneg_left y1 P.m.cast_nonneg
  --> y2 : ↑P.m * (y * 1) ≤ ↑P.m * (y * ↑P.m)
  have t2 := pow_le_pow_left₀ ht ht1 2
  --> t2 : t ^ 2 ≤ (1 / 100) ^ 2
  have hQ : Au.PQ _ := ⟨(Au.quad_eo ..).add ((Au.pq_nw _).1.mul _), H.open_nonneg (n := P.m + 1) (by omega)⟩
  --> hQ : Au.PQ fun x => Au.eo (hb k) (P.m + 1) x + (P.c - ↑(P.m + 1) * P.e) * Au.nw (P.m + 1 + 1) x
  have hK (f) : Au.eo (hb k) (P.m + 1) f + (P.c - (P.m + 1 : ℕ) * P.e) * Au.nw (P.m + 1 + 1) f
      ≤ 43 / 20 * (P.m + 2) * Au.nw (P.m + 1 + 1) f := by
    grw [le_of_abs_le (Au.abs_eo_le H.bond ..), ← add_mul]
    --> ⊢ (↑(P.m + 1) * (6 / 5) + (P.c - ↑(P.m + 1) * P.e)) * Au.nw (P.m + 1 + 1) f ≤ …
    refine mul_le_mul_of_nonneg_right ?_ ((Au.pq_nw _).2 _)
    --> ⊢ ↑(P.m + 1) * (6 / 5) + (P.c - ↑(P.m + 1) * P.e) ≤ 43 / 20 * (↑P.m + 2)
    grw [← e0, c1]; push_cast; /-> ⊢ (↑P.m + 1) * (6 / 5) + (1 - (↑P.m + 1) * (-19 / 20)) ≤ 43 / 20 * (↑P.m + 2) -/ linarith only
  have hd : 43 / 20 * (P.m + 2) * (3.02 * (P.m + 2) * y) ≤ (2.55 * t) ^ 2 := by linarith only [hy, sq_nonneg t]
  have q1 : 3.02 * (P.m + 2) * y ≤ 2 * t ^ 2 := by linarith only [hy, y0, y1, y2]
  have q2 : 3.02 * (P.m + 2) * y ≤ 1 := by linarith only [q1, t2]
  have ε2 : (P.m + 1) * ε1 ≤ t ^ 2 := by
    grw [le_of_add_le_of_nonneg_left hq (by positivity), μ1]; /-> ⊢ (↑P.m + 1) * (1 * y) ≤ t ^ 2 -/ linarith only [hy, y0, y1, y2]
  have pa := H.defect_glue hφ (ha.trans (by gcongr)) hε y0 hq hL h1
  --> pa : ∀ (n : ℕ), 0 < n → n ≤ 3 * P.m + 2 → 1 - 3.02 * (↑P.m + 2) * y ≤ Au.pw (fun a => √(σ a)) (Au.tw J k (V 0)) n φ
  have pb := H.defect_glue hψ (hb'.trans (by gcongr)) hε y0 hq hL h2
  --> pb : ∀ (n : ℕ), 0 < n → n ≤ 3 * P.m + 2 → 1 - 3.02 * (↑P.m + 2) * y ≤ Au.pw (fun a => √(σ a)) (Au.tw J k (V 0)) n ψ
  obtain ⟨a, a0, a1, a2⟩ := H.chi_le hφ ha (by omega) hQ hK (by positivity) (by positivity) hd q2 (pa _ (by omega) (by omega))
  --> a : ℝ;  a0 : 0 ≤ a;  a1 : a ^ 2 = P.c + (↑P.m + 1) * (ea - P.e)
  --> a2 : ∑ β, ∑ ν, ((Au.eo (hb k) (P.m + 1) fun u => Au.ch (fun a => √(σ a)) (wprod (Au.tw J k (V 0)) u) β ν) + (P.c - ↑(P.m + 1) * P.e) * Au.nw (P.m + 1 + 1) fun u => Au.ch (fun a => √(σ a)) (wprod (Au.tw J k (V 0)) u) β ν) ≤ (a + 2.55 * t) ^ 2
  obtain ⟨b, b0, b1, b2⟩ := H.chi_le hψ hb' (by omega) hQ hK (by positivity) (by positivity) hd q2 (pb _ (by omega) (by omega))
  --> b : ℝ;  b0 : 0 ≤ b;  b1 : b ^ 2 = P.c + (↑P.m + 1) * (eb - P.e)
  --> b2 : ∑ β, ∑ ν, ((Au.eo (hb k) (P.m + 1) fun u => Au.ch (fun a => √(σ a)) (wprod (Au.tw J k (V 0)) u) β ν) + (P.c - ↑(P.m + 1) * P.e) * Au.nw (P.m + 1 + 1) fun u => Au.ch (fun a => √(σ a)) (wprod (Au.tw J k (V 0)) u) β ν) ≤ (b + 2.55 * t) ^ 2
  obtain ⟨p, p0, hp, hE⟩ := H.mps.glue H.bond hφ hψ
    (H.mps.seg (n := n) (d := La - (P.m + (n + 1 + P.m))) hφ (by omega) q2 (pa _ (by omega) (by omega)) (pa _ (by omega) (by omega)))
    (H.mps.seg (n := n') (d := Lb - (P.m + (n' + 1 + P.m))) hψ (by omega) q2 (pb _ (by omega) (by omega)) (pb _ (by omega) (by omega)))
    (by omega) (by omega) (by omega) hg γ0 (by positivity) (by linarith only [q1, t2]) (by positivity) (by positivity)
    (by positivity) (by positivity) hd rfl hQ hK a2 b2 (H.le_chi hφ (by omega) (pa _ (by omega) (by omega)))
  --> p : ℝ;  p0 : 0 ≤ p;  hp : Fid (n + 1) (gs (hb k) L) φ p
  --> hE : E0 (hb k) L + γ * (1 - p ^ 2) + 2 * (P.c - ↑(P.m + 1) * P.e) ≤ Au.tr (La - (n + 1)) (Au.eo (hb k) n) (amp φ) + Au.tr (Lb - (n' + 1)) (Au.eo (hb k) n') (amp ψ) + (a + 2.55 * t + 2.55 * t + 2.55 * t) ^ 2 + (b + 2.55 * t + 2.55 * t + 2.55 * t) ^ 2 + (2 * (43 / 20 * (↑P.m + 2)) + γ) * (22 * (3.02 * (↑P.m + 2) * y))
  refine ⟨p, p0, hp, ?_⟩
  --> ⊢ E0 (hb k) L + γ * (1 - p ^ 2) ≤ (↑(n + 1) + ↑P.m) * ea + (↑(n' + 1) + ↑P.m) * eb + (32 * t * √P.c + 500 * t ^ 2)
  have key {a e : ℝ} (he : e ≤ P.e + ε1) (h : a ^ 2 = P.c + (P.m + 1) * (e - P.e)) : t * a ≤ t * (√P.c + t) := by
    refine mul_le_mul_of_nonneg_left (le_of_sq_le_sq ?_ (by positivity)) ht
    --> ⊢ a ^ 2 ≤ (√P.c + t) ^ 2
    grw [h, he]; /-> ⊢ P.c + (↑P.m + 1) * (P.e + ε1 - P.e) ≤ (√P.c + t) ^ 2 -/ linarith only [ε2, Real.sq_sqrt c0, mul_nonneg ht P.c.sqrt_nonneg]
  grw [Au.tr_eo hφ (by omega) ha, Au.tr_eo hψ (by omega) hb'] at hE
  --> hE : … ≤ ↑n * ea + ↑n' * eb + … + … + …
  push_cast at hE ⊢
  --> hE : E0 (hb k) L + γ * (1 - p ^ 2) + 2 * (P.c - (↑P.m + 1) * P.e) ≤ …
  --> ⊢ E0 (hb k) L + γ * (1 - p ^ 2) ≤ (↑n + 1 + ↑P.m) * ea + (↑n' + 1 + ↑P.m) * eb + (32 * t * √P.c + 500 * t ^ 2)
  linarith only [hE, a1, b1, key ha1 a1, key hb1 b1, hd, mul_le_mul γ1 q1 (by positivity) zero_le_one,
    mul_nonneg ht P.c.sqrt_nonneg, sq_nonneg t]

end Gap
end
end

section -- Gap.Far
/-! What `Hop` says about the spectrum of a large ring: FAR, and the gaps `2 μ` and `3 μ` in the two sectors (helper1). -/

noncomputable section
namespace Gap
open Matrix Finset
open scoped InnerProductSpace ComplexConjugate

variable {ι : Type} [Fintype ι] [DecidableEq ι] {P : Par} {J : ι → ℤ} {V : Fin 4 → Fin 3 → Matrix ι ι ℝ}
  {K : ι × Fin 3 → ι × Fin 3 → ℝ} {σ : ι → ℝ} {ε η τ κ kv Λ δ : ℝ} {L q : ℕ} {φ : Vec L} {t : ℂ}

/-- The ring is so long that, up to the energy `Λ`, the cut costs at most `δ ≈ 2 √(κ m Λ³ / L) / μ`. -/
def Par.Long (P : Par) (κ kv Λ δ : ℝ) (L : ℕ) : Prop :=
  (0 ≤ δ ∧ δ < Λ) ∧ Λ ≤ 2 ∧ ∃ (T : ℕ) (u : ℝ), 0 < T ∧ (T + 4) * P.m ≤ L ∧ 0 ≤ u ∧ 3 * P.m * u ≤ 1 ∧
    Λ + P.c ≤ P.μ * (u * (L - (T + 4) * P.m)) ∧
    (κ + Λ) * (2 * kv + (6 * κ + P.c) * P.m * u + Λ) ≤ T * P.μ * (δ - (Λ * (T + 4) + P.c) * P.m * u)

namespace Au

def zeta (k : ℝ) (i : Fin 4) : ℂ := (-1) ^ ind i * cis (-k * (![0, 1, 0, -1] i : ℤ))

theorem hf_hopMat (x) : hf (hopMat V) x = ∑ i : Fin 3, ∑ c, ‖∑ p, hopT V i.succ p c * x p‖ ^ 2 := by
  simp only [hf_eq, ← re_conj_mul_self, ← Complex.re_sum, hopMat, Complex.ofReal_sum, Complex.ofReal_mul]
  --> ⊢ (∑ x_1, ∑ x_2, ((starRingEnd ℂ) (x x_1) * ∑ x, ∑ x_3, ↑(hopT V x.succ x_1 x_3) * ↑(hopT V x.succ x_2 x_3)) * x x_2).re = (∑ i, ∑ i_1, (starRingEnd ℂ) (∑ p, ↑(hopT V i.succ p i_1) * x p) * ∑ p, ↑(hopT V i.succ p i_1) * x p).re
  refine congrArg _ ?_
  --> ⊢ ∑ x_1, … = ∑ i, …
  sum_ring

theorem norm_one_add_cis (k : ℝ) : ‖1 + cis k‖ ^ 2 = 2 + 2 * k.cos ∧ ‖1 - cis k‖ ^ 2 / 2 = 1 - k.cos := by
  simp only [norm_sq_eq]
  --> ⊢ (1 + cis k).re ^ 2 + (1 + cis k).im ^ 2 = 2 + 2 * Real.cos k ∧ ((1 - cis k).re ^ 2 + (1 - cis k).im ^ 2) / 2 = 1 - Real.cos k
  constructor <;> simp [cis] <;> linarith [k.sin_sq_add_cos_sq]

variable (h : Cert P J V K σ) (k : ℝ)
include h

theorem stp_stp (i j y c v) : stp (tw J k (V j)) (stp (tw J k (V i)) y) c v =
    cis (k * (2 * J c + 1 + (![0, 1, 0, -1] j : ℤ))) * ∑ p : (ι × Fin 3) × Fin 3,
      (V i p.1.2 * V j p.2) p.1.1 c * (cis (-(k * p.2.val)) * y p.1.1 (p.1.2 :: p.2 :: v)) := by
  simp only [stp_tw, Matrix.mul_apply, Complex.ofReal_sum]
  --> ⊢ cis (k * ↑(J c)) * ∑ x, ↑(V j x.2 x.1 c) * (cis (k * ↑(J x.1)) * ∑ p, ↑(V i p.2 p.1 x.1) * y p.1 (p.2 :: x.2 :: v)) = … * ∑ x, (∑ i_1, ↑(V i x.1.2 x.1.1 i_1 * V j x.2 i_1 c)) * (cis (-(k * ↑↑x.2)) * y x.1.1 (x.1.2 :: x.2 :: v))
  flat_sums
  --> ⊢ ∑ x, ∑ x_1, ∑ x_2, ∑ i_1, cis (k * ↑(J c)) * (↑(V j x_1 x c) * (cis (k * ↑(J x)) * (↑(V i i_1 x_2 x) * y x_2 (i_1 :: x_1 :: v)))) = ∑ x, ∑ x_1, ∑ x_2, ∑ i_1, … * (↑(V i x_1 x i_1 * V j x_2 i_1 c) * (cis (-(k * ↑↑x_2)) * y x (x_1 :: x_2 :: v)))
  peel_sum 0 3 b -
  --> b : ι
  --> ⊢ ∑ x, ∑ x_1, ∑ i_1, cis (k * ↑(J c)) * (↑(V j x b c) * (cis (k * ↑(J b)) * (↑(V i i_1 x_1 b) * y x_1 (i_1 :: x :: v)))) = ∑ i_1, ∑ i_2, ∑ i_3, … * (↑(V i i_2 i_1 b * V j i_3 b c) * (cis (-(k * ↑↑i_3)) * y i_1 (i_2 :: i_3 :: v)))
  peel_sum 0 2 t -
  --> t : Fin 3
  --> ⊢ ∑ x, ∑ i_1, cis (k * ↑(J c)) * (↑(V j t b c) * (cis (k * ↑(J b)) * (↑(V i i_1 x b) * y x (i_1 :: t :: v)))) = ∑ i_1, ∑ i_2, … * (↑(V i i_2 i_1 b * V j t b c) * (cis (-(k * ↑↑t)) * y i_1 (i_2 :: t :: v)))
  by_cases h0 : V j t b c = 0
  --> h0 : V j t b c = 0
  · simp [h0]
  --> h0 : ¬V j t b c = 0
  rw [show k * (2 * J c + 1 + (![0, 1, 0, -1] j : ℤ)) = k * J c + k * J b + k * t.val by
    rw [eq_sub_of_add_eq' (h.cov _ _ _ _ h0)]; push_cast; ring, ← conj_cis, eq_inv_of_mul_eq_one_left (conj_cis_mul _)]
  --> ⊢ … = ∑ i_1, ∑ i_2, cis (k * ↑(J c) + k * ↑(J b) + k * ↑↑t) * (↑(V i i_2 i_1 b * V j t b c) * ((cis (k * ↑↑t))⁻¹ * y i_1 (i_2 :: t :: v)))
  push_cast [cis_add]
  --> ⊢ … = ∑ x, ∑ x_1, cis (k * ↑(J c)) * cis (k * ↑(J b)) * cis (k * ↑↑t) * (↑(V i x_1 x b) * ↑(V j t b c) * ((cis (k * ↑↑t))⁻¹ * y x (x_1 :: t :: v)))
  match_sums field_simp [cis_ne_zero]

theorem slack_hopMat (d y) : slack k (hopMat V) d y = ∑ i, tm (nw d) (hop (fun i => tw J k (V i)) (zeta k) i y) := by
  rw [Fin.sum_univ_succ, show tm (nw d) (hop _ _ 0 y) = 0 by simp [hop, zeta, ind, tm, nw], zero_add]
  --> ⊢ slack k (hopMat V) d y = ∑ i, tm (nw d) (hop (fun i => tw J k (V i)) (zeta k) i.succ y)
  simp only [slack, hf_hopMat, tm, nw]
  --> ⊢ ∑ x ∈ words d, ∑ i, ∑ c, ‖∑ p, ↑(hopT V i.succ p c) * (cis (-(k * ↑↑p.2)) * y p.1.1 (p.1.2 :: p.2 :: x))‖ ^ 2 = ∑ i, ∑ a, ∑ w ∈ words d, ‖hop (fun i => tw J k (V i)) (zeta k) i.succ y a w‖ ^ 2
  peel_sum 0 2 v -
  --> v : Word
  --> ⊢ ∑ i, ∑ c, ‖∑ p, ↑(hopT V i.succ p c) * (cis (-(k * ↑↑p.2)) * y p.1.1 (p.1.2 :: p.2 :: v))‖ ^ 2 = ∑ i, ∑ i_1, ‖hop (fun i => tw J k (V i)) (zeta k) i.succ y i_1 v‖ ^ 2
  peel_sum 0 0 i -
  --> i : Fin 3
  --> ⊢ ∑ c, ‖∑ p, ↑(hopT V i.succ p c) * (cis (-(k * ↑↑p.2)) * y p.1.1 (p.1.2 :: p.2 :: v))‖ ^ 2 = ∑ i_1, ‖hop (fun i => tw J k (V i)) (zeta k) i.succ y i_1 v‖ ^ 2
  peel_sum 0 0 c -
  --> c : ι  ⊢ … = ‖hop (fun i => tw J k (V i)) (zeta k) i.succ y c v‖ ^ 2
  rw [← one_mul ‖_‖, ← norm_cis (k * (2 * J c + 1)), ← norm_mul]
  --> ⊢ ‖cis (k * (2 * ↑(J c) + 1)) * …‖ ^ 2 = …
  refine congrArg (‖·‖ ^ 2) ?_
  --> ⊢ cis (k * (2 * ↑(J c) + 1)) * ∑ p, ↑(hopT V i.succ p c) * (cis (-(k * ↑↑p.2)) * y p.1.1 (p.1.2 :: p.2 :: v)) = hop (fun i => tw J k (V i)) (zeta k) i.succ y c v
  simp only [hop, hopT, zeta, ind, if_neg i.succ_ne_zero, Pi.sub_apply, Pi.smul_apply, smul_eq_mul, stp_stp h,
    Complex.ofReal_add, add_mul, sum_add_distrib, cons_val_zero]
  rw [← mul_assoc, mul_assoc _ (cis _) (cis _), ← cis_add]
  ring_nf

theorem cert_kin (hH : Hop P τ κ kv V K σ) : Kin (hb k) P (fun i => tw J k (V i)) (fun a => √(σ a)) K (zeta k) τ κ kv := by
  obtain ⟨z, z0, hz, h1⟩ := hH.step
  --> z : ℝ;  z0 : 2 * κ + 2 ≤ z;  hz : RStep P.e z K V (fun i => if i = 0 then 0 else P.μ) K
  --> h1 : NN fun p q => lmiMat P.e z K V (fun i => if i = 0 then 0 else P.μ) K p q - τ * hopMat V p q
  obtain ⟨a, -⟩ := hz.reset
  --> a : ι
  have H := cert_auto h k (isBond_hb k)
  --> H : Auto (hb k) P (fun i => tw J k (V i)) (fun a => √(σ a)) (En (hb k) P.e K)
  have h2 (p) : K p p ≤ κ := by simpa [Pi.single_apply] using hH.K_le (Pi.single p 1)
  refine ⟨H, hH.τ_nonneg, le_trans (by simpa [Pi.single_apply] using h.K_nn (Pi.single (a, 0) 1)) (h2 (a, 0)), h.par.2.2.2.2.1,
    by simp [zeta, ind], by simp [zeta], ⟨?_, hf_nonneg h.K_nn⟩, fun x => ?_, le_trans (le_of_eq ?_) hH.vac, fun d y => ?_⟩
  --> ⊢ Quad (hf K)
  · simp only [funext (hf_eq K), Complex.re_sum, mul_assoc]
    --> ⊢ Quad fun x => ∑ x_1, ∑ i, ((starRingEnd ℂ) (x x_1) * (↑(K x_1 i) * x i)).re
    exact .sum fun _ => .sum fun _ => .conj_mul (by fun_prop) (by fun_prop)
  --> x : ι × Fin 3 → ℂ  ⊢ hf K x ≤ κ * ∑ p, ‖x p‖ ^ 2
  · have := hf_nonneg hH.K_le x
    --> this : 0 ≤ hf (fun p q => (if p = q then κ else 0) - K p q) x
    simp only [hf, rf, mul_sub, sub_mul, mul_ite, ite_mul, mul_zero, zero_mul, sum_sub_distrib, sum_ite_eq, mem_univ, if_true,
      norm_sq_re_im, sum_add_distrib, mul_right_comm _ κ, ← sum_mul] at this ⊢
    --> this : 0 ≤ (∑ i, (x i).re * (x i).re) * κ - ∑ x_1, ∑ x_2, (x x_1).re * K x_1 x_2 * (x x_2).re + ((∑ i, (x i).im * (x i).im) * κ - ∑ x_1, ∑ x_2, (x x_1).im * K x_1 x_2 * (x x_2).im)
    --> ⊢ ∑ x_1, ∑ x_2, (x x_1).re * K x_1 x_2 * (x x_2).re + ∑ x_1, ∑ x_2, (x x_1).im * K x_1 x_2 * (x x_2).im ≤ κ * (∑ x_1, (x x_1).re * (x x_1).re + ∑ x_1, (x x_1).im * (x x_1).im)
    linarith
  --> ⊢ (∑ ν, hf K fun p => ch (fun a => √(σ a)) (tw J k (V 0) p.2) p.1 ν) = ∑ c, σ c * ∑ p, ∑ q, V 0 p.2 p.1 c * K p q * V 0 q.2 q.1 c
  · peel_sum 0 0 c -
    --> c : ι  ⊢ (hf K fun p => ch (fun a => √(σ a)) (tw J k (V 0) p.2) p.1 c) = …
    rw [hf_eq, ← Complex.ofReal_re (_ * _), ← Real.mul_self_sqrt (h.σ_pos c).le]
    --> ⊢ (∑ i, ∑ j, (starRingEnd ℂ) (ch (fun a => √(σ a)) (tw J k (V 0) i.2) i.1 c) * ↑(K i j) * ch (fun a => √(σ a)) (tw J k (V 0) j.2) j.1 c).re = (↑(√(σ c) * √(σ c) * …)).re
    refine congrArg _ ?_
    --> ⊢ ∑ i, ∑ j, (starRingEnd ℂ) (ch (fun a => √(σ a)) (tw J k (V 0) i.2) i.1 c) * ↑(K i j) * ch (fun a => √(σ a)) (tw J k (V 0) j.2) j.1 c = ↑(√(σ c) * √(σ c) * ∑ p, ∑ q, V 0 p.2 p.1 c * K p q * V 0 q.2 q.1 c)
    push_cast [ch, tw, of_apply, map_mul, eq_inv_of_mul_eq_one_left (conj_cis_mul _)]
    --> ⊢ ∑ x, ∑ j, (starRingEnd ℂ) ↑(V 0 x.2 x.1 c) * (cis (-k * ↑(J c)))⁻¹ * (starRingEnd ℂ) ↑√(σ c) * ↑(K x j) * (↑(V 0 j.2 j.1 c) * cis (-k * ↑(J c)) * ↑√(σ c)) = ↑√(σ c) * ↑√(σ c) * ∑ x, ∑ x_1, ↑(V 0 x.2 x.1 c) * ↑(K x x_1) * ↑(V 0 x_1.2 x_1.1 c)
    flat_sums
    --> ⊢ ∑ x, ∑ x_1, ∑ x_2, ∑ x_3, ↑(V 0 x_1 x c) * (cis (-k * ↑(J c)))⁻¹ * ↑√(σ c) * ↑(K (x, x_1) (x_2, x_3)) * (↑(V 0 x_3 x_2 c) * cis (-k * ↑(J c)) * ↑√(σ c)) = ∑ x, ∑ x_1, ∑ x_2, ∑ i, ↑√(σ c) * ↑√(σ c) * (↑(V 0 x_1 x c) * ↑(K (x, x_1) (x_2, i)) * ↑(V 0 i x_2 c))
    match_sums field_simp [cis_ne_zero]
  --> d : ℕ;  y : ι → Amp
  --> ⊢ ∑ i, (En (hb k) P.e K d (stp (tw J k (V i)) y) + (P.μ * ↑(ind i) - (κ + 2)) * tm (nw (d + 1)) (stp (tw J k (V i)) y) + τ * tm (nw d) (hop (fun i => tw J k (V i)) (zeta k) i y)) + (κ + 2) * tm (nw (d + 1 + 1)) y ≤ En (hb k) P.e K (d + 1) y
  · have h3 := step hz h.store .zero (H.nonneg d) y (u := κ + 2) ⟨a, fun s => by linarith [h2 (a, s)]⟩
    --> h3 : tm (tl 1 fun x => 0) y + (κ + 2) * tm (nw (d + 1 + 1)) y + ∑ i, (En (hb k) P.e K d (stp (tw J k (V i)) y) - tm (fun x => 0) (stp (tw J k (V i)) y) + ((if i = 0 then 0 else P.μ) - (κ + 2)) * tm (nw (d + 1)) (stp (tw J k (V i)) y)) ≤ En (hb k) P.e K (d + 1) y - slack k (lmiMat P.e z K V (fun i => if i = 0 then 0 else P.μ) K) d y
    generalize lmiMat P.e z K V _ K = M at h1 h3
    --> M : (ι × Fin 3) × Fin 3 → (ι × Fin 3) × Fin 3 → ℝ;  h1 : NN fun p q => M p q - τ * hopMat V p q
    --> h3 : … ≤ En (hb k) P.e K (d + 1) y - slack k M d y
    have h4 : τ * slack k (hopMat V) d y ≤ slack k M d y := by
      rw [slack, mul_sum]
      --> ⊢ (∑ i ∈ words d, τ * hf (hopMat V) fun p => cis (-(k * ↑↑p.2)) * y p.1.1 (p.1.2 :: p.2 :: i)) ≤ slack k M d y
      have this (x) : τ * rf (hopMat V) x ≤ rf M x := sub_nonneg.1 ((h1 x).trans_eq (by
        --> x : (ι × Fin 3) × Fin 3 → ℝ
        --> ⊢ ∑ i, ∑ j, x i * (fun p q => M p q - τ * hopMat V p q) i j * x j = rf M x - τ * rf (hopMat V) x
        simp only [rf, mul_sum, ← sum_sub_distrib]; /-> ⊢ ∑ x_1, ∑ x_2, x x_1 * (M x_1 x_2 - τ * hopMat V x_1 x_2) * x x_2 = ∑ x_1, ∑ x_2, (x x_1 * M x_1 x_2 * x x_2 - τ * (x x_1 * hopMat V x_1 x_2 * x x_2)) -/ match_sums ring1))
      exact sum_le_sum fun v _ => (mul_add ..).trans_le (add_le_add (this _) (this _))
    rw [show tl 1 (fun _ => 0) = fun _ => 0 from funext fun _ => sum_const_zero] at h3
    --> h3 : tm (fun x => 0) y + (κ + 2) * tm (nw (d + 1 + 1)) y + … ≤ …
    simp only [slack_hopMat h, Fin.sum_univ_four, tm_zero, ind, Fin.reduceEq, reduceIte, Nat.cast_one, Nat.cast_zero] at h3 h4 ⊢
    --> h4 : τ * (tm (nw d) (hop (fun i => tw J k (V i)) (zeta k) 0 y) + tm (nw d) (hop (fun i => tw J k (V i)) (zeta k) 1 y) + tm (nw d) (hop (fun i => tw J k (V i)) (zeta k) 2 y) + tm (nw d) (hop (fun i => tw J k (V i)) (zeta k) 3 y)) ≤ slack k M d y
    --> ⊢ (long)
    linarith only [h3, h4]

theorem zeta_prod (hQ : HasCharge q φ) {r : Rec} (hr : r.length ≤ L) (h0 : ov (vp (fun i => tw J k (V i)) r) φ ≠ 0) :
    (r.map (zeta k)).prod = (-1) ^ cnt r * cis (k * (L - q)) := by
  obtain ⟨w, hw, h1⟩ := exists_ne_zero_of_sum_ne_zero h0
  --> w : Word;  hw : w ∈ words L
  --> h1 : (starRingEnd ℂ) (vp (fun i => tw J k (V i)) r w).trace * amp φ w ≠ 0
  obtain ⟨a, -, ha⟩ := exists_ne_zero_of_sum_ne_zero ((map_ne_zero _).1 (left_ne_zero_of_mul h1))
  --> a : ι;  ha : (vp (fun i => tw J k (V i)) r w).diag a ≠ 0
  rw [← hQ w (right_ne_zero_of_mul h1)]
  --> ⊢ (List.map (zeta k) r).prod = (-1) ^ cnt r * cis (k * (↑L - ↑(wt w)))
  rw [← mem_words.1 hw] at hr ⊢
  --> hr : List.length r ≤ List.length w
  --> ⊢ (List.map (zeta k) r).prod = (-1) ^ cnt r * cis (k * (↑(List.length w) - ↑(wt w)))
  suffices ∀ a c, vp (fun i => tw J k (V i)) r w a c ≠ 0 →
      (r.map (zeta k)).prod = (-1) ^ cnt r * cis (k * (w.length - wt w + J c - J a)) by simpa using this a a ha
  clear * - h hr
  induction w generalizing r with
  --> hr : List.length r ≤ [].length
  --> ⊢ ∀ (a c : ι), vp (fun i => tw J k (V i)) r [] a c ≠ 0 → (List.map (zeta k) r).prod = (-1) ^ cnt r * cis (k * (↑[].length - ↑(wt []) + ↑(J c) - ↑(J a)))
  | nil => simp_all [vp, one_apply, cnt]
  | cons t w ih =>
    --> t : Fin 3;  w : List (Fin 3)
    --> ih : ∀ {r : Rec}, List.length r ≤ w.length → ∀ (a c : ι), vp (fun i => tw J k (V i)) r w a c ≠ 0 → (List.map (zeta k) r).prod = (-1) ^ cnt r * cis (k * (↑w.length - ↑(wt w) + ↑(J c) - ↑(J a)))
    --> hr : List.length r ≤ (t :: w).length
    --> ⊢ ∀ (a c : ι), vp (fun i => tw J k (V i)) r (t :: w) a c ≠ 0 → (List.map (zeta k) r).prod = (-1) ^ cnt r * cis (k * (↑(t :: w).length - ↑(wt (t :: w)) + ↑(J c) - ↑(J a)))
    intro a c h0
    --> c : ι;  h0 : vp (fun i => tw J k (V i)) r (t :: w) a c ≠ 0
    obtain ⟨b, -, hb⟩ := exists_ne_zero_of_sum_ne_zero h0
    --> b : ι
    --> hb : (fun j => (fun i => tw J k (V i)) (List.headD r 0) t a j) b * (fun j => vp (fun i => tw J k (V i)) (List.tail r) w j c) b ≠ 0
    have h1 := h.cov _ t a b (Complex.ofReal_ne_zero.1 (left_ne_zero_of_mul (left_ne_zero_of_mul hb)))
    --> h1 : J b + ![0, 1, 0, -1] (List.headD r 0) = J a + (↑↑t - 1)
    obtain ⟨e, e'⟩ : (r.map (zeta k)).prod = (r.tail.map (zeta k)).prod * zeta k (r.headD 0) ∧
      cnt r = cnt r.tail + ind (r.headD 0) := by cases r <;> simp [cnt, zeta, ind, mul_comm, add_comm]
    rw [e, e', ih (by simpa) b c (right_ne_zero_of_mul hb), zeta, mul_mul_mul_comm, ← cis_add, eq_sub_of_add_eq h1]
    --> ⊢ (-1) ^ cnt (List.tail r) * (-1) ^ ind (List.headD r 0) * cis (k * (↑w.length - ↑(wt w) + ↑(J c) - ↑(J a + (↑↑t - 1) - ![0, 1, 0, -1] (List.headD r 0))) + -k * ↑(![0, 1, 0, -1] (List.headD r 0))) = (-1) ^ (cnt (List.tail r) + ind (List.headD r 0)) * …
    push_cast [List.length_cons, wt_cons]; /-> ⊢ … * cis (k * (↑w.length - ↑(wt w) + ↑(J c) - (↑(J a) + (↑↑t - 1) - ↑(![0, 1, 0, -1] (List.headD r 0)))) + …) = … * cis (k * (↑w.length + 1 - (↑↑t + ↑(wt w)) + ↑(J c) - ↑(J a))) -/ ring_nf

theorem cert_perp (L0 : 0 < L) (hQ : HasCharge q φ) (i) (e : (q : ℤ) ≠ L + ![0, 1, 0, -1] i) :
    ⟪ringVec L (twistR J k (V 0)) (twistR J k (V i)), φ⟫_ℂ = 0 := by
  obtain ⟨q', hq⟩ := Int.eq_ofNat_of_zero_le (a := L + ![0, 1, 0, -1] i) (by fin_cases i <;> simp <;> omega)
  --> q' : ℕ;  hq : ↑L + ![0, 1, 0, -1] i = ↑q'
  exact (cert_charge h k i hq.symm).inner_eq_zero hQ (by omega)

end Au

namespace Cert
variable (h : Cert P J V K σ) (hH : Hop P τ κ kv V K σ) (k : ℝ) (hL : P.Long κ kv Λ δ L)
include h hH hL

theorem spectrum (hφ : ‖φ‖ = 1) (hT : shift L ⊳ φ = t • φ) (hQ : HasCharge q φ) {x w : ℝ} (x0 : 0 ≤ x) (x1 : x ≤ Λ)
    (hx : ev (ham (hb k) L) φ ≤ L * P.e + x) (w0 : 0 ≤ w) (h1 : Λ ≤ P.μ + τ * ‖t + cis (k * (L - q))‖ ^ 2 + w)
    (h2 : Λ ≤ 2 * P.μ + τ * (‖t - cis (k * (L - q))‖ ^ 2 / 2)) (h3 : Λ ≤ 3 * P.μ) :
    Λ - δ - x ≤ Λ * ‖⟪ringVec L (twistR J k (V 0)) (twistR J k (V 0)), φ⟫_ℂ‖ ^ 2
      + L * ∑ i : Fin 3, w * ‖⟪ringVec L (twistR J k (V 0)) (twistR J k (V i.succ)), φ⟫_ℂ‖ ^ 2 := by
  obtain ⟨δ0, Λ2, T, u, T0, hT1, u0, u1, hu, hδ⟩ := hL
  --> δ0 : 0 ≤ δ ∧ δ < Λ;  Λ2 : Λ ≤ 2;  T : ℕ;  u : ℝ;  T0 : 0 < T;  hT1 : (T + 4) * P.m ≤ L;  u0 : 0 ≤ u
  --> u1 : 3 * ↑P.m * u ≤ 1;  hu : Λ + P.c ≤ P.μ * (u * (↑L - (↑T + 4) * ↑P.m))
  --> hδ : (κ + Λ) * (2 * kv + (6 * κ + P.c) * ↑P.m * u + Λ) ≤ ↑T * P.μ * (δ - (Λ * (↑T + 4) + P.c) * ↑P.m * u)
  have Λ0 := δ0.1.trans δ0.2.le
  --> Λ0 : 0 ≤ Λ
  have H := Au.cert_kin h k hH
  --> H : Au.Kin (hb k) P (fun i => Au.tw J k (V i)) (fun a => √(σ a)) K (Au.zeta k) τ κ kv
  have := H.k0_lt
  --> this : P.k0 < P.m
  have := H.μ_pos
  --> this : 0 < P.μ
  have := H.κ_nonneg
  --> this : 0 ≤ κ
  have := H.τ_nonneg
  --> this : 0 ≤ τ
  rw [Nat.succ_mul] at hT1
  --> hT1 : (T + 3) * P.m + P.m ≤ L
  have hφ : IsTVec φ := ⟨hφ, t, hT⟩
  have e := mul_div_cancel₀ x (Nat.cast_ne_zero.2 (show L ≠ 0 by omega))
  --> e : ↑L * (x / ↑L) = x
  rw [← e, ← mul_add] at hx
  --> hx : ev (ham (hb k) L) φ ≤ ↑L * (P.e + x / ↑L)
  generalize hW : Λ * _ + L * _ = W
  --> W : ℝ
  --> hW : Λ * ‖⟪ringVec L (twistR J k (V 0)) (twistR J k (V 0)), φ⟫_ℂ‖ ^ 2 + ↑L * ∑ i, w * ‖⟪ringVec L (twistR J k (V 0)) (twistR J k (V i.succ)), φ⟫_ℂ‖ ^ 2 = W
  --> ⊢ Λ - δ - x ≤ W
  have h4 := H.ring hφ hx (by positivity) hT Λ0 Λ2 (W := W) (fun n hn => ?_) (T := T) (by omega) u0 u1 fun n n0 hn =>
    H.defect_le hφ hx (by positivity) (le_trans (by linarith) hu) (by positivity) n0 (by omega) ?_
  --> h4 : ↑T * P.μ * (Λ - (Λ * (↑T + 4) + P.c) * ↑P.m * u - ↑L * (x / ↑L) - W) ≤ (κ + Λ) * (2 * kv + (6 * κ + P.c) * ↑P.m * u + ↑L * (x / ↑L))
  · grw [e] at h4
    --> h4 : ↑T * P.μ * (Λ - (Λ * (↑T + 4) + P.c) * ↑P.m * u - x - W) ≤ (κ + Λ) * (2 * kv + (6 * κ + P.c) * ↑P.m * u + x)
    nth_grw 2 [x1] at h4
    --> h4 : ↑T * P.μ * (Λ - (Λ * (↑T + 4) + P.c) * ↑P.m * u - x - W) ≤ (κ + Λ) * (2 * kv + (6 * κ + P.c) * ↑P.m * u + Λ)
    linarith [le_of_mul_le_mul_left (h4.trans hδ) (by positivity)]
  --> n : ℕ;  hn : n < L
  --> ⊢ Λ * ∑ r ∈ Au.recs n, ‖Au.ov (Au.vp (fun i => Au.tw J k (V i)) r) φ‖ ^ 2 ≤ ∑ r ∈ Au.recs n, Au.cost P.μ τ (Au.zeta k) t r * ‖Au.ov (Au.vp (fun i => Au.tw J k (V i)) r) φ‖ ^ 2 + W
  · grw [← hW, ← Nat.cast_le.2 hn.le]
    --> ⊢ … ≤ … + (Λ * ‖⟪ringVec L (twistR J k (V 0)) (twistR J k (V 0)), φ⟫_ℂ‖ ^ 2 + ↑n * ∑ i, w * ‖⟪ringVec L (twistR J k (V 0)) (twistR J k (V i.succ)), φ⟫_ℂ‖ ^ 2)
    erw [← Au.sum_ov (V := fun i => Au.tw J k (V i)) hT hφ (w := ([Λ, w].getD · 0)) (by simp +contextual) hn]
    --> ⊢ … ≤ … + ∑ r ∈ Au.recs n, [Λ, w].getD (Au.cnt r) 0 * ‖Au.ov (Au.vp (fun i => Au.tw J k (V i)) r) φ‖ ^ 2
    rw [mul_sum, ← sum_add_distrib]
    --> ⊢ ∑ i ∈ Au.recs n, Λ * ‖Au.ov (Au.vp (fun i => Au.tw J k (V i)) i) φ‖ ^ 2 ≤ ∑ x ∈ Au.recs n, (Au.cost P.μ τ (Au.zeta k) t x * ‖Au.ov (Au.vp (fun i => Au.tw J k (V i)) x) φ‖ ^ 2 + [Λ, w].getD (Au.cnt x) 0 * ‖Au.ov (Au.vp (fun i => Au.tw J k (V i)) x) φ‖ ^ 2)
    refine sum_le_sum fun r hr => ?_
    --> r : Au.Rec;  hr : r ∈ Au.recs n
    --> ⊢ Λ * ‖Au.ov (Au.vp (fun i => Au.tw J k (V i)) r) φ‖ ^ 2 ≤ Au.cost P.μ τ (Au.zeta k) t r * ‖Au.ov (Au.vp (fun i => Au.tw J k (V i)) r) φ‖ ^ 2 + [Λ, w].getD (Au.cnt r) 0 * ‖Au.ov (Au.vp (fun i => Au.tw J k (V i)) r) φ‖ ^ 2
    by_cases h0 : Au.ov (Au.vp (fun i => Au.tw J k (V i)) r) φ = 0
    --> h0 : Au.ov (Au.vp (fun i => Au.tw J k (V i)) r) φ = 0
    · simp [h0]
    --> h0 : ¬Au.ov (Au.vp (fun i => Au.tw J k (V i)) r) φ = 0
    rw [← add_mul, Au.cost, Au.zeta_prod h k hQ ((Au.mem_recs.1 hr).trans_le hn.le) h0]
    --> ⊢ … ≤ (P.μ * ↑(Au.cnt r) + τ * (‖t - (-1) ^ Au.cnt r * cis (k * (↑L - ↑q))‖ ^ 2 / ↑(Au.cnt r)) + [Λ, w].getD (Au.cnt r) 0) * …
    refine mul_le_mul_of_nonneg_right ?_ (sq_nonneg _)
    --> ⊢ Λ ≤ … + [Λ, w].getD (Au.cnt r) 0
    rcases Au.cnt r with _ | _ | _ | N <;> norm_num
    --> ⊢ Λ ≤ P.μ + τ * ‖t + cis (k * (↑L - ↑q))‖ ^ 2 + w
    · exact h1
    --> ⊢ Λ ≤ P.μ * 2 + τ * (‖t - cis (k * (↑L - ↑q))‖ ^ 2 / 2)
    · linarith
    --> N : ℕ
    --> ⊢ Λ ≤ P.μ * (↑N + 1 + 1 + 1) + τ * (‖t - (-1) ^ (N + 1 + 1 + 1) * cis (k * (↑L - ↑q))‖ ^ 2 / (↑N + 1 + 1 + 1))
    · exact le_add_of_le_of_nonneg (by linarith [show 0 ≤ P.μ * N by positivity]) (by positivity)
  --> n : ℕ;  n0 : 0 < n;  hn : n ≤ (T + 3) * P.m
  --> ⊢ ↑n * (u * (↑L - (↑T + 4) * ↑P.m)) ≤ ↑n * u * (↑L - ↑P.k0 - ↑n)
  · rw [mul_assoc, sub_sub]; gcongr; norm_cast; rw [Nat.succ_mul]; /-> ⊢ P.k0 + n ≤ (T + 3) * P.m + P.m -/ omega

theorem le_ev (hT : shift L ⊳ φ = t • φ) (hQ : HasCharge q φ)
    (h0 : ⟪ringVec L (twistR J k (V 0)) (twistR J k (V 0)), φ⟫_ℂ = 0)
    (h1 : Λ ≤ P.μ + τ * ‖t + cis (k * (L - q))‖ ^ 2 ∨
      ∀ i : Fin 3, ⟪ringVec L (twistR J k (V 0)) (twistR J k (V i.succ)), φ⟫_ℂ = 0)
    (h2 : Λ ≤ 2 * P.μ + τ * (‖t - cis (k * (L - q))‖ ^ 2 / 2)) (h3 : Λ ≤ 3 * P.μ) :
    (L * P.e + (Λ - δ)) * ‖φ‖ ^ 2 ≤ ev (ham (hb k) L) φ := by
  refine le_ev_of_unit fun c hc => not_lt.1 fun hE => ?_
  --> c : ℂ;  hc : ‖c • φ‖ = 1;  hE : ev (ham (hb k) L) (c • φ) < ↑L * P.e + (Λ - δ)  ⊢ False
  obtain ⟨x, hx, x1⟩ := exists_between (max_lt (sub_pos.2 hL.1.2) (sub_lt_iff_lt_add'.2 hE))
  --> x : ℝ;  hx : max 0 (ev (ham (hb k) L) (c • φ) - ↑L * P.e) < x;  x1 : x < Λ - δ
  rw [max_lt_iff] at hx
  --> hx : 0 < x ∧ ev (ham (hb k) L) (c • φ) - ↑L * P.e < x
  have this (w w0 h1) := h.spectrum hH k hL (w := w) hc (by rw [act_smul, hT, smul_comm]) (hQ.smul c) hx.1.le
    (by linarith only [x1, hL.1.1]) (by linarith only [hx.2]) w0 h1 h2 h3
  --> this : ∀ (w : ℝ), 0 ≤ w → Λ ≤ P.μ + τ * ‖t + cis (k * (↑L - ↑q))‖ ^ 2 + w → Λ - δ - x ≤ Λ * ‖⟪ringVec L (twistR J k (V 0)) (twistR J k (V 0)), c • φ⟫_ℂ‖ ^ 2 + ↑L * ∑ i, w * ‖⟪ringVec L (twistR J k (V 0)) (twistR J k (V i.succ)), c • φ⟫_ℂ‖ ^ 2
  refine x1.not_ge ?_
  --> ⊢ Λ - δ ≤ x
  obtain h1 | h1 := h1
  --> h1 : Λ ≤ P.μ + τ * ‖t + cis (k * (↑L - ↑q))‖ ^ 2
  · simpa [h0] using this 0 le_rfl (by simpa)
  --> h1 : ∀ (i : Fin 3), ⟪ringVec L (twistR J k (V 0)) (twistR J k (V i.succ)), φ⟫_ℂ = 0
  · simpa [h0, h1] using this _ (abs_nonneg _) (sub_le_iff_le_add'.1 (le_abs_self _))

variable (hR : P.InRange ε η L)
include hR

/-- FAR on the long ring. -/
theorem far_long {w : ℝ} (hw : Level (hb k) L w) (h1 : Λ ≤ P.μ + τ * (2 + 2 * k.cos)) (h2 : Λ ≤ 2 * P.μ) :
    Λ - δ - L * ε ≤ w := by
  obtain ⟨φ, hφ, hS, hE⟩ := hw
  --> φ : Vec L;  hφ : ‖φ‖ = 1;  hS : Sector (hb k) L φ;  hE : ham (hb k) L ⊳ φ = ↑(E0 (hb k) L + w) • φ
  have c := h.crude k hR
  --> c : Crude (hb k) L P.e (P.e + ε) (P.μ / (1 + η) - P.c) (2 * P.μ / (1 + 3 * η) - P.c)
  have := hH.τ_nonneg
  --> this : 0 ≤ τ
  have hQ := hS.2 L c.charge_gs
  --> hQ : HasCharge (L + 1) φ
  have := h.le_ev hH k hL (hS.1 1 (by simpa using c.shift_gs)) hQ (Au.cert_perp h k hR.pos hQ 0 (by simp))
    (.inl (by simpa [Au.norm_one_add_cis])) (le_add_of_le_of_nonneg h2 (by positivity)) (by linarith [h.par.2.2.2.1])
  --> this : (↑L * P.e + (Λ - δ)) * ‖φ‖ ^ 2 ≤ ev (ham (hb k) L) φ
  rw [ev_of_eig hE, hφ] at this
  --> this : (↑L * P.e + (Λ - δ)) * 1 ^ 2 ≤ (E0 (hb k) L + w) * 1 ^ 2
  linarith only [this, c.E0_le]

theorem simple_long (h2 : Λ ≤ 2 * P.μ + τ * (1 - k.cos)) (h3 : Λ ≤ 3 * P.μ) :
    Crude (hb k) L P.e (P.e + ε) (P.μ / (1 + η) - P.c) (Λ - δ) := by
  refine { h.crude k hR with simple := ⟨ringVec L (twistR J k (V 0)) (twistR J k (V 1)), fun v hT hQ h0 => ?_⟩ }
  --> v : EuclideanSpace ℂ (Cfg L);  hT : shift L ⊳ v = v;  hQ : HasCharge (L + 1) v
  --> h0 : ⟪ringVec L (twistR J k (V 0)) (twistR J k (V 1)), v⟫_ℂ = 0
  --> ⊢ (↑L * P.e + (Λ - δ)) * ‖v‖ ^ 2 ≤ ev (ham (hb k) L) v
  have e := Au.cert_perp h k hR.pos hQ
  --> e : ∀ (i : Fin (Nat.succ 0).succ.succ.succ), ↑(L + 1) ≠ ↑L + ![0, 1, 0, -1] i → ⟪ringVec L (twistR J k (V 0)) (twistR J k (V i)), v⟫_ℂ = 0
  exact h.le_ev hH k hL (t := 1) (by simpa) hQ (e 0 (by simp))
    (.inr fun | 0 => h0 | 1 => e 2 (by simp) | 2 => e 3 (by simp)) (by simpa [Au.norm_one_add_cis]) h3

omit hR in
theorem vac_long (h1 : Λ ≤ P.μ + τ * 4) (h2 : Λ ≤ 2 * P.μ) (hT : shift L ⊳ φ = φ) (hQ : HasCharge L φ)
    (h0 : ⟪ringVec L (twistR J k (V 0)) (twistR J k (V 0)), φ⟫_ℂ = 0) :
    (L * P.e + (Λ - δ)) * ‖φ‖ ^ 2 ≤ ev (ham (hb k) L) φ :=
  h.le_ev hH k hL (t := 1) (by simpa) hQ h0 (.inl (by norm_num [h1])) (by simpa) (by linarith [h.par.2.2.2.1])

/-- FAR.  Take `L ≈ 1e10`, `δ ≈ 1e-3`, `Λ = x + δ + L ε + tiny`. -/
theorem far {L0 : ℕ} {tiny w x : ℝ} (hF : FiniteSize (hb k) L0 tiny) (hw : Level (hb k) L0 w)
    (hk : Λ ≤ P.μ + τ * (2 + 2 * k.cos)) (hnum : L0 ≤ L ∧ Λ ≤ 2 * P.μ ∧ x ≤ 0.5752 ∧ x + δ + L * ε + tiny ≤ Λ) : x ≤ w := by
  refine (le_total _ _).elim hnum.2.2.1.trans fun h1 => ?_
  --> h1 : w ≤ 0.5752
  obtain ⟨w', h2, h3⟩ := (hF L hnum.1).2.2 w h1 hw
  --> w' : ℝ;  h2 : Level (hb k) L w';  h3 : |w - w'| ≤ tiny
  linarith only [h.far_long hH k hL hR h2 hk hnum.2.1, hnum.2.2.2, (abs_le.1 h3).1]

end Cert
end Gap
end
end

section -- Gap.Step
/-! Sections 7c, 7d and the chaining: moving levels from one ring to another (helper7, helper1). -/

noncomputable section
namespace Gap
open Matrix
open scoped Matrix.Norms.L2Operator InnerProductSpace ComplexConjugate

variable {L L' L'' La Lb Lc n r R : ℕ} {b : Op 2} {g N τ δ δ' δ'' p p' d d' dv γ Λ : ℝ}

/-- Every sector vector at most `dv` above the ground state is excited by some operator on `r` sites. -/
def Seen (b : Op 2) (L r : ℕ) (dv p : ℝ) : Prop :=
  ∀ φ, ‖φ‖ = 1 → Sector b L φ → ev (ham b L) φ ≤ E0 b L + dv →
    ∃ O : Op r, ‖O‖ ≤ 1 ∧ Raises 1 O ∧ p ≤ ‖⟪φ, emb L 0 O ⊳ gs b L⟫_ℂ‖

theorem Visible.seen (h : Visible b L n dv p) (hB : IsBond b) (hg : Gapped b L γ) (hγ : 0 < γ) (hn : n ≤ L)
    (hp : p' ≤ p) : Seen b L (L - n) dv p' := fun φ h1 h2 h3 => by
  --> ⊢ ∃ O, ‖O‖ ≤ 1 ∧ Raises 1 O ∧ p' ≤ ‖⟪φ, emb L 0 O ⊳ gs b L⟫_ℂ‖
  obtain ⟨q, hq⟩ := hg.exists_charge hB hγ
  --> q : ℕ;  hq : HasCharge q (gs b L)
  exact (((h φ (h2.isTVec hB h1) h3).mono hp).exists_raises (h2.isTVec hB h1) (hB.isTVec_gs L) (by omega) (h2.2 q hq) hq).imp
    fun O h => ⟨h.1, h.2.1, h.2.2 0⟩

/-- Every level of `L` up to `d` is within `δ` of a level of `L'`. -/
def Close (b : Op 2) (L L' : ℕ) (d δ : ℝ) : Prop := ∀ w ≤ d, Level b L w → ∃ w', Level b L' w' ∧ |w - w'| ≤ δ

theorem Close.refl (h : 0 ≤ δ) : Close b L L d δ := fun w _ hw => ⟨w, hw, by simpa⟩

theorem Close.mono (h : Close b L L' d δ) (hd : d' ≤ d) (hδ : δ ≤ δ') : Close b L L' d' δ' := fun w h1 h2 =>
  (h w (h1.trans hd) h2).imp fun _ h => ⟨h.1, h.2.trans hδ⟩

theorem Close.trans (h : Close b L L' d δ) (h' : Close b L' L'' d' δ') (h1 : dv ≤ d) (h2 : dv + δ ≤ d')
    (h3 : δ + δ' ≤ δ'') : Close b L L'' dv δ'' := fun w hw hl => by
  --> ⊢ ∃ w', Level b L'' w' ∧ |w - w'| ≤ δ''
  obtain ⟨w', hl, h⟩ := h w (hw.trans h1) hl
  --> w' : ℝ;  hl : Level b L' w';  h : |w - w'| ≤ δ
  exact (h' w' (by linarith [(abs_le.1 h).1]) hl).imp fun w'' h' => ⟨h'.1, by linarith [abs_sub_le w w' w'', h'.2]⟩

theorem Same.dist (h : Same b L L' r dv Λ τ) (hB : IsBond b) (hg : Gapped b L'' (Λ - 3 / 2)) (h1 : Level b L d) (h2 : d ≤ dv)
    (h3 : Level b L'' d') (h4 : d' < Λ) : |d - d'| ≤ 3 / 2 := by
  have := h.1.le_level hB h1
  --> this : Λ - 3 / 2 ≤ d
  have := hg.le_level hB h3
  --> this : Λ - 3 / 2 ≤ d'
  refine abs_le.2 ⟨?_, ?_⟩ <;> linarith [h.2.2.1]

/-- 7d. -/
theorem Seen.close (hV : Seen b L r dv p) (h : Same b L L' r dv Λ τ) (hB : IsBond b) (hS : Simple b L Λ)
    (hS' : Simple b L' Λ) (hp : 0 < p) (δ1 : δ ≤ 1) (hδ : 2 * τ ≤ δ * p ^ 2) : Close b L L' dv δ := fun d hd hl => by
  --> ⊢ ∃ w', Level b L' w' ∧ |d - w'| ≤ δ
  suffices key : ∀ d', |d - d'| ≤ 3 / 2 → (∀ w < Λ, Level b L' w → w = d') → |d - d'| ≤ δ by
    --> key : ∀ (d' : ℝ), |d - d'| ≤ 3 / 2 → (∀ w < Λ, Level b L' w → w = d') → |d - d'| ≤ δ
    by_cases! e : ∃ w < Λ, Level b L' w
    --> e : ∃ w < Λ, Level b L' w
    · exact e.imp fun w e => ⟨e.2, key w (h.dist hB h.2.1 hl hd e.2 e.1) fun _ h1 h2 => hS'.level_unique hB h2 e.2 h1 e.1⟩
    --> e : ∀ w < Λ, ¬Level b L' w
    · exact absurd ((key (d + 3 / 2) (by norm_num) fun w h1 h2 => (e w h1 h2).elim).trans δ1) (by norm_num)
  intro d' h1 h2
  --> d' : ℝ;  h1 : |d - d'| ≤ 3 / 2;  h2 : ∀ w < Λ, Level b L' w → w = d'
  obtain ⟨B⟩ := hB.nonempty_eig L
  --> B : Eig b L
  obtain ⟨B'⟩ := hB.nonempty_eig L'
  --> B' : Eig b L'
  obtain ⟨i, hi, e⟩ := B.level_iff.1 hl
  --> i : Cfg L;  hi : Sector b L (B.vec i);  e : B.en i = E0 b L + d
  obtain ⟨O, hO, hQ, h3⟩ := hV _ (B.isTVec i).1 hi (by simpa [B.ev_vec, e])
  --> O : Op r;  hO : ‖O‖ ≤ 1;  hQ : Raises 1 O;  h3 : p ≤ ‖⟪B.vec i, emb L 0 O ⊳ gs b L⟫_ℂ‖
  obtain ⟨θ, h4, h5⟩ : ∃ θ, (d' - θ).cos = 0 ∧ (d - θ).cos = |d - d'|.sin := by
    obtain e | e := abs_choice (d - d')
    --> e : |d - d'| = d - d'
    exacts [⟨d' + Real.pi / 2, by simp [e, ← sub_sub, Real.cos_sub_pi_div_two]⟩,
      ⟨d' - Real.pi / 2, by simp [e, ← sub_add, Real.cos_add_pi_div_two, -neg_sub]⟩]
  have h6 : |d - d'| / 2 ≤ (d - θ).cos := by
    grw [h5, ← Real.mul_le_sin (abs_nonneg _) (by grw [h1, Real.pi_gt_three]), Real.pi_le_four]; /-> ⊢ |d - d'| / 2 ≤ 2 / 4 * |d - d'| -/ linarith only
  have := h.2.2.2 B B' hO hQ hi (by simpa [e]) θ (fun w h1 h2 => by
    --> w : ℝ;  h1 : w < Λ;  h2 : Level b L w  ⊢ 0 ≤ Real.cos (w - θ)
    grw [hS.level_unique hB h2 hl h1 (hd.trans_lt h.2.2.1), ← h6]; positivity) fun j hj h _ => by rw [h2 _ h (B'.level hj), h4]
  --> this : ‖⟪B.vec i, emb L 0 O ⊳ gs b L⟫_ℂ‖ ^ 2 * Real.cos (B.en i - E0 b L - θ) ≤ τ
  grw [e, add_sub_cancel_left, ← h6, ← h3] at this
  --> this : p ^ 2 * (|d - d'| / 2) ≤ τ
  exact le_of_mul_le_mul_right (by linarith only [this, hδ]) (pow_pos hp 2)

theorem Asm.exists_comb (x y : ℂ) : ∃ a c : ℂ, ‖a‖ + ‖c‖ = 1 ∧ a * x + c * y = 0 := by
  obtain rfl | h := eq_or_ne x 0
  --> ⊢ ∃ a c, ‖a‖ + ‖c‖ = 1 ∧ a * 0 + c * y = 0
  · exact ⟨1, 0, by simp⟩
  --> h : x ≠ 0
  have : 0 < ‖y‖ + ‖x‖ := by positivity
  refine ⟨y / (‖y‖ + ‖x‖ : ℝ), -x / (‖y‖ + ‖x‖ : ℝ), ?_, by ring⟩
  --> ⊢ ‖y / ↑(‖y‖ + ‖x‖)‖ + ‖-x / ↑(‖y‖ + ‖x‖)‖ = 1
  rw [norm_div, norm_div, norm_neg, Complex.norm_of_nonneg this.le, ← add_div, div_self this.ne']

theorem Asm.exists_unit_comb {ψ ψ' : Vec L} (hB : IsBond b) (h1 : ‖ψ‖ = 1) (h1' : ‖ψ'‖ = 1) (h0 : ⟪ψ, ψ'⟫_ℂ = 0)
    (h : ham b L ⊳ ψ = (d : ℂ) • ψ) (h' : ham b L ⊳ ψ' = (d' : ℂ) • ψ') (hd : d < dv) (hd' : d' < dv) (v : Vec L) :
    ∃ a c : ℂ, ‖a • ψ + c • ψ'‖ = 1 ∧ ev (ham b L) (a • ψ + c • ψ') ≤ dv ∧ ⟪a • ψ + c • ψ', v⟫_ℂ = 0 := by
  obtain ⟨a, c, h2, h3⟩ := exists_low_comb (ham_isHermitian hB.herm L) h h' h1 h1' h0 hd hd' v
  --> a c : ℂ;  h2 : ⟪v, a • ψ + c • ψ'⟫_ℂ = 0
  --> h3 : ev (ham b L) (a • ψ + c • ψ') < dv * ‖a • ψ + c • ψ'‖ ^ 2
  obtain ⟨z, hz⟩ : ∃ z : ℂ, ‖z • (a • ψ + c • ψ')‖ = 1 := ⟨_, norm_smul_inv_norm fun e => by simp [e] at h3⟩
  use z * a, z * c
  --> ⊢ ‖(z * a) • ψ + (z * c) • ψ'‖ = 1 ∧ ev (ham b L) ((z * a) • ψ + (z * c) • ψ') ≤ dv ∧ ⟪(z * a) • ψ + (z * c) • ψ', v⟫_ℂ = 0
  rw [mul_smul, mul_smul, ← smul_add, inner_smul_left, inner_eq_zero_symm.1 h2, ev_smul_vec]
  --> ⊢ ‖z • (a • ψ + c • ψ')‖ = 1 ∧ ‖z‖ ^ 2 * ev (ham b L) (a • ψ + c • ψ') ≤ dv ∧ (starRingEnd ℂ) z * 0 = 0
  exact ⟨hz, by grw [h3, mul_left_comm, ← mul_pow, ← norm_smul, hz, one_pow, mul_one], mul_zero _⟩

theorem Eig.simple (B : Eig b L) (h : ∀ i j, Sector b L (B.vec i) → Sector b L (B.vec j) → B.en i < E0 b L + Λ → B.en j < E0 b L + Λ → i = j) :
    Simple b L Λ ∧ ∃ i, ∀ j, Sector b L (B.vec j) ∧ B.en j < E0 b L + Λ → j = i := by
  refine (and_iff_right_of_imp fun ⟨i, hi⟩ => ⟨B.vec i, fun v hv h0 => B.le_ev fun j hj => not_lt.1 fun e =>
    hj (hi j ⟨B.sector hv hj, e⟩ ▸ h0)⟩).2 ((Classical.em _).elim (Exists.imp fun i (hi : _ ∧ _) j hj => h j i hj.1 hi.1 hj.2 hi.2)
    fun e => ⟨Classical.arbitrary _, fun j hj => (e ⟨j, hj⟩).elim⟩)

/-- 7c. -/
theorem Seen.simple (hV : Seen b L r dv p) (h : Same b L L' r dv Λ τ) (hB : IsBond b) (hS : Simple b L' Λ) (hp : 0 < p)
    (p1 : p ≤ 1) (hτ : τ ≤ (p ^ 2 / 6) ^ 2) : Simple b L dv := by
  obtain ⟨B⟩ := hB.nonempty_eig L
  --> B : Eig b L
  obtain ⟨B'⟩ := hB.nonempty_eig L'
  --> B' : Eig b L'
  obtain ⟨k, hk⟩ := (B'.simple fun _ _ => hS.index_unique B').2
  --> k : Cfg L';  hk : ∀ (j : Cfg L'), Sector b L' (B'.vec j) ∧ B'.en j < E0 b L' + Λ → j = k
  let φ := B'.vec k
  have key {O : Op r} (hO : ‖O‖ ≤ 1) (hQ : Raises 1 O) (h0 : ⟪φ, emb L' 0 O ⊳ gs b L'⟫_ℂ = 0) ⦃i⦄ (h2 : Sector b L (B.vec i))
      (hd : B.en i < E0 b L + dv) : ‖⟪B.vec i, emb L 0 O ⊳ gs b L⟫_ℂ‖ ≤ p ^ 2 / 6 := by
    replace hd := sub_left_le_of_le_add hd.le
    --> hd : B.en i - E0 b L ≤ dv
    refine le_of_sq_le_sq (le_trans (by simp) ((h.2.2.2 B B' hO hQ h2 hd (B.en i - E0 b L) (fun w h3 h4 => ?_)
      fun j h3 h4 h5 => (h5 (hk j ⟨h3, sub_lt_iff_lt_add'.1 h4⟩ ▸ h0)).elim).trans hτ)) (by positivity)
    --> w : ℝ;  h3 : w < Λ;  h4 : Level b L w  ⊢ 0 ≤ Real.cos (w - (B.en i - E0 b L))
    exact Real.cos_nonneg_of_mem_Icc (abs_le.1 (by grw [abs_sub_comm, h.dist hB h.1 (B.level h2) hd h4 h3, Real.pi_gt_three]))
  refine (B.simple fun i j h2 h2' hd hd' => by_contra fun e => ?_).1
  --> i j : Cfg L;  h2 : Sector b L (B.vec i);  h2' : Sector b L (B.vec j);  hd : B.en i < E0 b L + dv
  --> hd' : B.en j < E0 b L + dv;  e : ¬i = j  ⊢ False
  let ψ := B.vec i
  let ψ' := B.vec j
  obtain ⟨h0, h1, h1'⟩ : ⟪ψ, ψ'⟫_ℂ = 0 ∧ ‖ψ‖ = 1 ∧ ‖ψ'‖ = 1 := by simp [ψ, ψ', e]
  obtain ⟨O, hO, hQ, hψ⟩ := hV ψ h1 h2 ((B.ev_vec i).trans_le hd.le)
  --> O : Op r;  hO : ‖O‖ ≤ 1;  hQ : Raises 1 O;  hψ : p ≤ ‖⟪ψ, emb L 0 O ⊳ gs b L⟫_ℂ‖
  obtain ⟨x, y, h4, h5, h6⟩ := Asm.exists_unit_comb hB h1 h1' h0 (B.ham_vec i) (B.ham_vec j) hd hd' (emb L 0 O ⊳ gs b L)
  --> x y : ℂ;  h4 : ‖x • ψ + y • ψ'‖ = 1;  h5 : ev (ham b L) (x • ψ + y • ψ') ≤ E0 b L + dv
  --> h6 : ⟪x • ψ + y • ψ', emb L 0 O ⊳ gs b L⟫_ℂ = 0
  have hx : ‖x‖ ≤ 1 := by simpa [inner_add_right, inner_smul_right, h0, h1, h4] using norm_inner_le_norm (𝕜 := ℂ) ψ (x • ψ + y • ψ')
  have hy : ‖y‖ ≤ 1 := by simpa [inner_add_right, inner_smul_right, inner_eq_zero_symm.1 h0, h1', h4] using norm_inner_le_norm (𝕜 := ℂ) ψ' (x • ψ + y • ψ')
  obtain ⟨O', hO', hQ', hχ⟩ := hV _ h4 ((h2.smul x).add (h2'.smul y)) h5
  --> O' : Op r;  hO' : ‖O'‖ ≤ 1;  hQ' : Raises 1 O';  hχ : p ≤ ‖⟪x • ψ + y • ψ', emb L 0 O' ⊳ gs b L⟫_ℂ‖
  obtain ⟨a, c, h7, h8⟩ := Asm.exists_comb ⟪φ, emb L' 0 O ⊳ gs b L'⟫_ℂ ⟪φ, emb L' 0 O' ⊳ gs b L'⟫_ℂ
  --> a c : ℂ;  h7 : ‖a‖ + ‖c‖ = 1
  --> h8 : a * ⟪φ, emb L' 0 O ⊳ gs b L'⟫_ℂ + c * ⟪φ, emb L' 0 O' ⊳ gs b L'⟫_ℂ = 0
  have lin {L} (v : Vec L) : ⟪v, emb L 0 (a • O + c • O') ⊳ gs b L⟫_ℂ =
      a * ⟪v, emb L 0 O ⊳ gs b L⟫_ℂ + c * ⟪v, emb L 0 O' ⊳ gs b L⟫_ℂ := by
    simp only [emb_add, emb_smul, add_act, smul_act, inner_add_right, inner_smul_right]
  replace key := key (by grw [norm_add_le, norm_smul, norm_smul, hO, hO']; /-> ⊢ ‖a‖ * 1 + ‖c‖ * 1 ≤ 1 -/ linarith only [h7])
    ((hQ.smul a).add (hQ'.smul c)) ((lin φ).trans h8)
  --> key : ∀ ⦃i : Cfg L⦄, Sector b L (B.vec i) → B.en i < E0 b L + dv → ‖⟪B.vec i, emb L 0 (a • O + c • O') ⊳ gs b L⟫_ℂ‖ ≤ p ^ 2 / 6
  have e1 : ‖c‖ * p ≤ 2 * (p ^ 2 / 6) := by
    have := lin (x • ψ + y • ψ')
    --> this : ⟪x • ψ + y • ψ', emb L 0 (a • O + c • O') ⊳ gs b L⟫_ℂ = a * ⟪x • ψ + y • ψ', emb L 0 O ⊳ gs b L⟫_ℂ + c * ⟪x • ψ + y • ψ', emb L 0 O' ⊳ gs b L⟫_ℂ
    rw [h6, mul_zero, zero_add] at this
    --> this : ⟪x • ψ + y • ψ', emb L 0 (a • O + c • O') ⊳ gs b L⟫_ℂ = c * ⟪x • ψ + y • ψ', emb L 0 O' ⊳ gs b L⟫_ℂ
    nth_grw 1 [hχ]
    --> ⊢ ‖c‖ * ‖⟪x • ψ + y • ψ', emb L 0 O' ⊳ gs b L⟫_ℂ‖ ≤ 2 * (p ^ 2 / 6)
    grw [← norm_mul, ← this, inner_add_left, inner_smul_left, inner_smul_left, norm_add_le, norm_mul, norm_mul,
      Complex.norm_conj, Complex.norm_conj, hx, hy, key h2 hd, key h2' hd']
    --> ⊢ 1 * (p ^ 2 / 6) + 1 * (p ^ 2 / 6) ≤ 2 * (p ^ 2 / 6)
    linarith only
  have e2 : ‖a‖ * p ≤ p ^ 2 / 6 + ‖c‖ := by
    nth_grw 1 [hψ]
    --> ⊢ ‖a‖ * ‖⟪ψ, emb L 0 O ⊳ gs b L⟫_ℂ‖ ≤ p ^ 2 / 6 + ‖c‖
    grw [← norm_mul, eq_sub_of_add_eq (lin ψ).symm, norm_sub_le, key h2 hd, norm_mul, norm_inner_le_norm, h1,
      hB.norm_emb_gs_le, hO']
    --> ⊢ p ^ 2 / 6 + ‖c‖ * (1 * 1) ≤ p ^ 2 / 6 + ‖c‖
    linarith only
  rw [eq_sub_of_add_eq h7] at e2
  --> e2 : (1 - ‖c‖) * p ≤ p ^ 2 / 6 + ‖c‖
  linarith only [mul_le_mul_of_nonneg_left (add_le_add e1 e2) hp.le, e1, mul_le_mul_of_nonneg_left p1 (sq_nonneg p), pow_pos hp 2]

/-- All rings from `La` to `Lb` have the levels of `La` below `d`, up to `δ`. -/
def Chain (b : Op 2) (La Lb : ℕ) (d δ : ℝ) : Prop :=
  0 ≤ δ ∧ ∀ L, La ≤ L → L ≤ Lb → Gapped b L (1 / 10) ∧ Close b L La d δ ∧ Close b La L d δ

theorem Chain.mono (h : Chain b La Lb d δ) (hd : d' ≤ d) (hδ : δ ≤ δ') : Chain b La Lb d' δ' :=
  ⟨h.1.trans hδ, fun L h1 h2 => (h.2 L h1 h2).imp id (.imp (·.mono hd hδ) (·.mono hd hδ))⟩

theorem Chain.trans (h : Chain b La Lb d δ) (h' : Chain b Lb Lc d δ') (hL : La ≤ Lb) (hd : d' + δ'' ≤ d)
    (hδ : δ + δ' ≤ δ'') : Chain b La Lc d' δ'' := by
  obtain ⟨⟨δ0, h⟩, δ0', h'⟩ := And.intro h h'
  --> δ0 : 0 ≤ δ
  --> h : ∀ (L : ℕ), La ≤ L → L ≤ Lb → Gapped b L (1 / 10) ∧ Close b L La d δ ∧ Close b La L d δ
  --> δ0' : 0 ≤ δ'
  --> h' : ∀ (L : ℕ), Lb ≤ L → L ≤ Lc → Gapped b L (1 / 10) ∧ Close b L Lb d δ' ∧ Close b Lb L d δ'
  refine ⟨by linarith, fun L h1 h2 => ?_⟩
  --> L : ℕ;  h1 : La ≤ L;  h2 : L ≤ Lc  ⊢ Gapped b L (1 / 10) ∧ Close b L La d' δ'' ∧ Close b La L d' δ''
  obtain h3 | h3 := le_total L Lb
  --> h3 : L ≤ Lb
  · obtain ⟨hg, h4, h5⟩ := h L h1 h3
    --> hg : Gapped b L (1 / 10);  h4 : Close b L La d δ;  h5 : Close b La L d δ
    refine ⟨hg, h4.mono ?_ ?_, h5.mono ?_ ?_⟩ <;> linarith
  --> h3 : Lb ≤ L
  · obtain ⟨hg, h4, h5⟩ := h' L h3 h2
    --> hg : Gapped b L (1 / 10);  h4 : Close b L Lb d δ';  h5 : Close b Lb L d δ'
    refine ⟨hg, h4.trans (h Lb hL le_rfl).2.1 ?_ ?_ ?_, (h Lb hL le_rfl).2.2.trans h5 ?_ ?_ ?_⟩ <;> linarith

theorem finiteSize_of_chain (h : ∀ L, Chain b La L 0.5752 δ) : FiniteSize b La δ := fun L hL => (h L).2 L hL le_rfl

/-- Exponentially small steps between consecutive rings add up. -/
theorem chain_of_steps {a : ℝ} (a0 : 0 ≤ a) (a1 : a ≤ 1) (δ0 : 0 ≤ δ) (hd : d + δ ≤ dv)
    (hg : ∀ L, La ≤ L → L ≤ Lb → Gapped b L (1 / 10))
    (h : ∀ L L', La ≤ L ∧ L ≤ Lb ∧ La ≤ L' ∧ L' ≤ Lb ∧ L ≤ L' + 1 ∧ L' ≤ L + 1 →
      Close b L L' dv (δ * Real.exp (-(a * (L - La))) * (a / 2))) : Chain b La Lb d δ := by
  let t (L : ℕ) := δ * Real.exp (-(a * (L - La)))
  have t0 (L) : 0 ≤ t L := by positivity
  refine ⟨δ0, fun L h1 h2 => ⟨hg L h1 h2, ?_⟩⟩
  --> L : ℕ;  h1 : La ≤ L;  h2 : L ≤ Lb  ⊢ Close b L La d δ ∧ Close b La L d δ
  suffices Close b L La (dv - (δ - t L)) (δ - t L) ∧ Close b La L d (δ - t L) by
    --> this : Close b L La (dv - (δ - t L)) (δ - t L) ∧ Close b La L d (δ - t L)
    refine ⟨this.1.mono ?_ ?_, this.2.mono ?_ ?_⟩ <;> linarith [t0 L]
  induction L, h1 using Nat.le_induction with
  --> h2 : La ≤ Lb  ⊢ Close b La La (dv - (δ - t La)) (δ - t La) ∧ Close b La La d (δ - t La)
  | base => constructor <;> exact .refl (by simp [t])
  | succ L hL ih =>
    --> hL : La ≤ L;  ih : L ≤ Lb → Close b L La (dv - (δ - t L)) (δ - t L) ∧ Close b La L d (δ - t L)
    --> h2 : L + 1 ≤ Lb
    --> ⊢ Close b (L + 1) La (dv - (δ - t (L + 1))) (δ - t (L + 1)) ∧ Close b La (L + 1) d (δ - t (L + 1))
    have e1 : t (L + 1) * Real.exp a ≤ t L := by simp only [t, mul_assoc, ← Real.exp_add]; push_cast; ring_nf; /-> ⊢ δ * Real.exp (-(a * ↑L) + a * ↑La) ≤ δ * Real.exp (-(a * ↑L) + a * ↑La) -/ rfl
    have := t0 (L + 1)
    --> this : 0 ≤ t (L + 1)
    grw [← Real.add_one_le_exp] at e1
    --> e1 : t (L + 1) * (a + 1) ≤ t L
    have e2 : t L * (a / 2) ≤ t L - t (L + 1) := by
      linarith [mul_le_mul_of_nonneg_left e1 (by linarith : 0 ≤ 2 - a), mul_le_mul_of_nonneg_left a1 (mul_nonneg this a0)]
    have := mul_nonneg this a0
    --> this : 0 ≤ t (L + 1) * a
    have : t L ≤ δ := mul_le_of_le_one_right δ0 (by simpa using mul_nonneg a0 (by simpa))
    refine ⟨(h (L + 1) L (by omega)).trans (ih (by omega)).1 ?_ ?_ ?_,
      (ih (by omega)).2.trans (h L (L + 1) (by omega)) ?_ ?_ ?_⟩ <;> linarith

/-- The chaining lemma.  The filter has `N + a (L - La)` e-folds. -/
theorem chain_of_seen {a ℓ : ℝ} (hB : IsBond b) (hg : ∀ L, La ≤ L → L ≤ Lb → Gapped b L γ ∧ Simple b L Λ)
    (hW : Win (7 / γ) γ dv Λ ℓ) (h : ∀ L L', La ≤ L ∧ L ≤ Lb ∧ La ≤ L' ∧ L' ≤ Lb ∧ L ≤ L' + 1 ∧ L' ≤ L + 1 →
      ∃ r n, Seen b L r dv p ∧ Linked b L L' n (1 / 2) ∧ 0 < L ∧ 2 * r + 2 * ℓ * (N + a * (L - La)) + 53 ≤ n)
    (hnum : 0 < p ∧ 0 ≤ N ∧ 0 ≤ a ∧ a ≤ 1 ∧ 0 ≤ δ ∧ δ ≤ 1 ∧ d + δ ≤ dv) (hδ : 1200 * Real.exp (-N) ≤ δ * a * p ^ 2) :
    Chain b La Lb d δ := by
  obtain ⟨hp, hN, a0, a1, δ0, δ1, hd⟩ := hnum
  --> hp : 0 < p;  hN : 0 ≤ N;  a0 : 0 ≤ a;  a1 : a ≤ 1;  δ0 : 0 ≤ δ;  δ1 : δ ≤ 1;  hd : d + δ ≤ dv
  refine chain_of_steps a0 a1 δ0 hd (fun L h1 h2 => (hg L h1 h2).1.mono hW.1.1) fun L L' hL => ?_
  --> L L' : ℕ;  hL : La ≤ L ∧ L ≤ Lb ∧ La ≤ L' ∧ L' ≤ Lb ∧ L ≤ L' + 1 ∧ L' ≤ L + 1
  --> ⊢ Close b L L' dv (δ * Real.exp (-(a * (↑L - ↑La))) * (a / 2))
  obtain ⟨r, n, h1, h2, L0, h3⟩ := h L L' hL
  --> r n : ℕ;  h1 : Seen b L r dv p;  h2 : Linked b L L' n (1 / 2);  L0 : 0 < L
  --> h3 : 2 * ↑r + 2 * ℓ * (N + a * (↑L - ↑La)) + 53 ≤ ↑n
  have x0 : 0 ≤ a * (L - La) := mul_nonneg a0 (by simp [hL.1])
  generalize a * (L - La) = x at *
  --> x : ℝ;  h3 : 2 * ↑r + 2 * ℓ * (N + x) + 53 ≤ ↑n;  x0 : 0 ≤ x
  --> ⊢ Close b L L' dv (δ * Real.exp (-x) * (a / 2))
  obtain ⟨h4, h5⟩ := hg L hL.1 hL.2.1
  --> h4 : Gapped b L γ;  h5 : Simple b L Λ
  obtain ⟨h6, h7⟩ := hg L' (by omega) (by omega)
  --> h6 : Gapped b L' γ;  h7 : Simple b L' Λ
  refine h1.close (h2.same hB h4 h6 hW (by positivity) h3 (by omega)) hB h5 h7 hp (by grw [δ1, a1, ← x0]; norm_num) ?_
  --> ⊢ 2 * (300 * Real.exp (-(N + x))) ≤ δ * Real.exp (-x) * (a / 2) * p ^ 2
  rw [neg_add, Real.exp_add]
  --> ⊢ 2 * (300 * (Real.exp (-N) * Real.exp (-x))) ≤ δ * Real.exp (-x) * (a / 2) * p ^ 2
  linear_combination Real.exp (-x) / 2 * hδ

theorem exp_neg_le_ten_pow (k : ℕ) (h : 2.303 * k ≤ N) : Real.exp (-N) ≤ 1 / 10 ^ k := by
  have : 10 ≤ Real.exp 2.303 :=
    le_trans (by norm_num [Finset.sum_range_succ, Nat.factorial]) (Real.sum_le_exp_of_nonneg (by norm_num) 10)
  grw [← h, this, ← Real.exp_nat_mul, mul_comm, Real.exp_neg, one_div]

end Gap
end
end

section -- Gap.Large
/-! Sections 5 and 6: all rings beyond `L1` (helper7).  The constants here do not affect the score. -/

noncomputable section
namespace Gap
open Matrix
open scoped Matrix.Norms.L2Operator InnerProductSpace ComplexConjugate

variable {L L' L1 m n : ℕ} {b : Op 2} {e1 cG γ d g Λ : ℝ}

/-- The standing hypotheses of the induction. -/
structure Large (b : Op 2) (m L1 : ℕ) (e1 γ : ℝ) : Prop where
  bond : IsBond b
  glue : Glue b m L1 e1 (γ / 14)
  long : 1000 * m ≤ L1 ∧ 10 ^ 9 ≤ L1
  γ_ge : 3 / 8 ≤ γ
  γ_le : γ ≤ 0.577

theorem Glue.mono {cG' : ℝ} (h : Glue b m L1 e1 cG) (hc : cG ≤ cG') : Glue b m L1 e1 cG' := by
  unfold Glue at *; grw [← hc]; exact h

namespace Large
variable (h : Large b m L1 e1 γ)
include h

theorem energy (hE : E0 b L' + 0.58 ≤ L' * e1) (hL : L1 ≤ L' ∧ L1 ≤ L ∧ 2 * L ≤ 3 * L') :
    E0 b L ≤ L * (E0 b L' / L') + γ / 14 := by
  have := h.long
  --> this : 1000 * m ≤ L1 ∧ 10 ^ 9 ≤ L1
  have L0 : (0 : ℝ) < L' := by norm_cast; /-> ⊢ 0 < L' -/ omega
  have h1 := (mul_div_cancel₀ (E0 b L') L0.ne').ge
  --> h1 : E0 b L' ≤ ↑L' * (E0 b L' / ↑L')
  have h2 : E0 b L' / L' ≤ e1 := (div_le_iff₀' L0).2 (by linarith)
  obtain ⟨x, y, e, h3⟩ : ∃ x y, L = x + y + 2 * m ∧ x = L / 2 := ⟨L / 2, L - L / 2 - 2 * m, by omega⟩
  obtain ⟨p, -, -, hp⟩ := h.glue (na := x) (nb := y) (h.bond.isTVec_gs L') h1 h2 (h.bond.isTVec_gs L') h1 h2 le_rfl
    zero_le_one (h.bond.gapped_zero L) (by omega)
  --> p : ℝ
  --> hp : E0 b L + 0 * (1 - p ^ 2) ≤ (↑x + ↑m) * (E0 b L' / ↑L') + (↑y + ↑m) * (E0 b L' / ↑L') + γ / 14
  rw [show (L : ℝ) = x + y + 2 * m from mod_cast e]
  --> ⊢ E0 b L ≤ (↑x + ↑y + 2 * ↑m) * (E0 b L' / ↑L') + γ / 14
  linarith only [hp]

/-- (U2) and (U3). -/
theorem fid (hg : Gapped b L' γ) (hE : E0 b L + 0.58 ≤ L * e1) (hE' : E0 b L' + 0.58 ≤ L' * e1) {φ : Vec L}
    (hφ : IsTVec φ) (hd : ev (ham b L) φ ≤ E0 b L + d) (n ν : ℕ) (p : ℝ)
    (hp : 0 ≤ d ∧ d ≤ 0.58 ∧ ν / 1000 * (d + γ / 14) + γ / 14 ≤ γ * (1 - p ^ 2))
    (hL : L1 ≤ L' ∧ L1 ≤ L ∧ 2 * L ≤ 3 * L' ∧ m < n ∧ n + 3 * m < L' ∧ n + 2 * m ≤ L ∧ (n + m) * 1000 ≤ ν * L) :
    Fid n φ (gs b L') p := by
  have γ0 : 0 < γ := by linarith only [h.γ_ge]
  have ⟨L0, L0'⟩ : (0 : ℝ) < L ∧ (0 : ℝ) < L' := by norm_cast; /-> ⊢ 0 < L ∧ 0 < L' -/ omega
  have h1 := mul_div_cancel₀ (E0 b L') L0'.ne'
  --> h1 : ↑L' * (E0 b L' / ↑L') = E0 b L'
  obtain ⟨y, e⟩ : ∃ y, L' = n + y + 2 * m := ⟨L' - n - 2 * m, by omega⟩
  obtain ⟨q, q0, hq, h2⟩ := h.glue (na := n) (nb := y) hφ (hd.trans (mul_div_cancel₀ _ L0.ne').ge)
    ((div_le_iff₀' L0).2 (by linarith only [hE, hp.2.1])) (h.bond.isTVec_gs L') h1.ge
    ((div_le_iff₀' L0').2 (by linarith only [hE'])) γ0.le (by linarith only [h.γ_le]) hg (by omega)
  --> q : ℝ;  q0 : 0 ≤ q;  hq : Fid n (gs b L') φ q
  --> h2 : E0 b L' + γ * (1 - q ^ 2) ≤ (↑n + ↑m) * ((E0 b L + d) / ↑L) + (↑y + ↑m) * (E0 b L' / ↑L') + γ / 14
  refine hq.symm.mono (le_of_sq_le_sq (le_of_mul_le_mul_left ?_ γ0) q0)
  --> ⊢ γ * p ^ 2 ≤ γ * q ^ 2
  have h3 : (n + m : ℝ) / L ≤ ν / 1000 := by rw [div_le_div_iff₀ L0 (by norm_num)]; norm_cast; /-> ⊢ (n + m) * 1000 ≤ ν * L -/ omega
  grw [h.energy hE' (L := L) (by omega), add_assoc (_ * _) (γ / 14), add_div, mul_div_cancel_left₀ _ L0.ne',
    show (y : ℝ) = L' - n - 2 * m by rw [e]; push_cast; ring] at h2
  --> h2 : E0 b L' + γ * (1 - q ^ 2) ≤ (↑n + ↑m) * (E0 b L' / ↑L' + (γ / 14 + d) / ↑L) + (↑L' - ↑n - 2 * ↑m + ↑m) * (E0 b L' / ↑L') + γ / 14
  linear_combination h2 + h1 + hp.2.2 + mul_le_mul_of_nonneg_right h3 (by linarith only [hp.1, γ0] : 0 ≤ d + γ / 14)

theorem linked (hg : Gapped b L' γ) (hE : E0 b L + 0.58 ≤ L * e1) (hE' : E0 b L' + 0.58 ≤ L' * e1) (n : ℕ) (p : ℝ)
    (hL : L1 ≤ L' ∧ L1 ≤ L ∧ 2 * L ≤ 3 * L' ∧ m < n ∧ n + 3 * m < L' ∧ n + 2 * m ≤ L) (hp : p ≤ 0.925 := by norm_num) :
    Linked b L L' n p :=
  ⟨by omega, (h.fid hg hE hE' (h.bond.isTVec_gs L) (add_zero _).ge n 1000 _ (by norm_num; linarith only [h.γ_ge]) (by omega)).mono hp⟩

theorem seen (hg : Gapped b L γ) (hE : E0 b L + 0.58 ≤ L * e1) (hL : L1 ≤ L) (hd : d ≤ 0.58) :
    Seen b L (L - 542 * L / 1000) d (1 / 5) :=
  have := h.long
  Visible.seen (fun _ hφ h1 => h.fid (d := 0.58) hg hE hE hφ (by linarith) _ 543 _ (by norm_num; /-> ⊢ 543 / 1000 * (29 / 50 + γ / 14) + γ / 14 ≤ γ * (24 / 25) -/ linarith only [h.γ_ge])
    (by omega)) h.bond hg (by linarith only [h.γ_ge]) (by omega) le_rfl

/-- Section 5. -/
theorem gap_step (g0 : 0 < g) (g1 : g ≤ 1) (hgL : 1e5 ≤ L * g) (hg : Gapped b L' (Λ + g)) (hγ : γ ≤ Λ) (hΛ : Λ ≤ γ + 0.003)
    (hE : E0 b L + 0.58 ≤ L * e1) (hE' : E0 b L' + 0.58 ≤ L' * e1) (hL : L1 ≤ L') (hL' : L' = 93 * L / 100) :
    Gapped b L Λ := by
  obtain ⟨hB, -, hL1, γ0, γ1⟩ := id h
  --> hB : IsBond b;  hL1 : 1000 * m ≤ L1 ∧ 10 ^ 9 ≤ L1;  γ0 : 3 / 8 ≤ γ;  γ1 : γ ≤ 0.577
  refine hB.gapped_of_eig fun ψ d hψ h0 d0 hH => not_lt.1 fun hd => ?_
  --> ψ : Vec L;  d : ℝ;  hψ : IsTVec ψ;  h0 : ⟪gs b L, ψ⟫_ℂ = 0;  d0 : 0 ≤ d
  --> hH : ham b L ⊳ ψ = ↑(E0 b L + d) • ψ;  hd : d < Λ  ⊢ False
  have hg' : Gapped b L' γ := hg.mono (by linarith only [hγ, g0])
  have f1 := h.fid (d := d) hg' hE hE' hψ (by simp [ev_of_eig hH, hψ.1]) (2 * L / 25) 81 0.917
    ⟨d0, by linarith only [hd, hΛ, γ1], by push_cast; linarith only [hd, hΛ, γ0]⟩ (by omega)
  --> f1 : Fid (2 * L / 25) ψ (gs b L') 0.917
  have f2 := h.fid hg' hE hE' (hB.isTVec_gs L) (add_zero _).ge (2 * L / 25) 81 0.96 (by norm_num; linarith only [γ0]) (by omega)
  --> f2 : Fid (2 * L / 25) (gs b L) (gs b L') 0.96
  obtain ⟨O, hO, h1⟩ := (f1.trans f2.symm (by norm_num) (by norm_num) hψ.1 (hB.norm_gs _) (hB.norm_gs _) (by omega)).exists_op
    (r := L - 2 * L / 25) hψ (hB.isTVec_gs L) (by omega)
  --> O : Op (L - 2 * L / 25);  hO : ‖O‖ ≤ 1
  --> h1 : ∀ (x : ℕ), 0.917 ^ 2 + 0.96 ^ 2 - 1 ≤ ‖⟪ψ, emb L x O ⊳ gs b L⟫_ℂ‖
  have h2 := (h.linked hg' hE hE' (L' - 3 * m - 1) 0.925 (by omega)).gap_test (.crude g0 g1) (N := 20) (η := 0.38) (by simp) ?_
    (hg.mono (by linarith only [hd])) (hB.exc_of hψ.1 hψ.2.choose_spec hH) h0 O (by norm_num)
  --> h2 : ‖⟪ψ, emb L 0 O ⊳ gs b L⟫_ℂ‖ ≤ (5 * Real.exp (-20) + 0.38) * (2 * ‖O‖)
  · grw [← h1 0, hO, exp_neg_le_ten_pow 7 (by norm_num)] at h2
    --> h2 : 0.917 ^ 2 + 0.96 ^ 2 - 1 ≤ (5 * (1 / 10 ^ 7) + 0.38) * (2 * 1)
    norm_num at h2
  --> ⊢ ↑(L - 2 * L / 25) + 2 * (7 / g) * 20 + 16 ≤ ↑(L' - 3 * m - 1)
  · grw [(div_le_iff₀ g0).2 (show 7 ≤ 7e-5 * L * g by linarith only [hgL])]
    --> ⊢ ↑(L - 2 * L / 25) + 2 * (7e-5 * ↑L) * 20 + 16 ≤ ↑(L' - 3 * m - 1)
    linarith only [show (1000 * (L - 2 * L / 25 : ℕ) + 3 * L + 16000 : ℝ) ≤ 1000 * (L' - 3 * m - 1 : ℕ) by norm_cast; /-> ⊢ 1000 * (L - 2 * L / 25) + 3 * L + 16000 ≤ 1000 * (L' - 3 * m - 1) -/ omega]

variable (base : ∀ L, L1 ≤ L → 10 * L ≤ 11 * L1 → E0 b L + 0.58 ≤ L * e1 ∧ Gapped b L (γ + 0.003) ∧ Simple b L 0.58)
include base

theorem induct (hL : L1 ≤ L) : E0 b L + 0.58 ≤ L * e1 ∧ Gapped b L (γ + 3e6 / L) ∧ Simple b L (0.577 + 3e6 / L) := by
  obtain ⟨hB, -, hL1, γ0, γ1⟩ := id h
  --> hB : IsBond b;  hL1 : 1000 * m ≤ L1 ∧ 10 ^ 9 ≤ L1;  γ0 : 3 / 8 ≤ γ;  γ1 : γ ≤ 0.577
  induction L using Nat.strong_induction_on with | _ L ih
  --> ih : ∀ m < L, L1 ≤ m → E0 b m + 0.58 ≤ ↑m * e1 ∧ Gapped b m (γ + 3e6 / ↑m) ∧ Simple b m (0.577 + 3e6 / ↑m)
  have L0 : 0 < L := by omega
  have x0 : (0 : ℝ) < 3e6 / L := by positivity
  have x1 : (3e6 / L : ℝ) ≤ 0.003 := by grw [← hL1.2.trans hL]; /-> ⊢ 3e6 / ↑(10 ^ 9) ≤ 3e-3 -/ norm_num
  obtain ⟨L', hL'⟩ : ∃ L', L' = 93 * L / 100 := ⟨_, rfl⟩
  obtain h1 | h1 := lt_or_ge L' L1
  --> h1 : L' < L1
  · exact (base L hL (by omega)).imp id (.imp (·.mono (by linarith)) (·.mono (by linarith)))
  --> h1 : L1 ≤ L'
  obtain ⟨hE', hg', hS'⟩ := ih L' (by omega) h1
  --> hE' : E0 b L' + 0.58 ≤ ↑L' * e1;  hg' : Gapped b L' (γ + 3e6 / ↑L')
  --> hS' : Simple b L' (0.577 + 3e6 / ↑L')
  have L0' : 0 < L' := by omega
  have hρ : (100 / 93 : ℝ) ≤ L / L' := by rw [div_le_div_iff₀ (by norm_num) (by positivity)]; norm_cast; /-> ⊢ 100 * L' ≤ L * 93 -/ omega
  have hE : E0 b L + 0.58 ≤ L * e1 := by
    grw [h.energy hE' (by omega), le_sub_iff_add_le.2 hE', sub_div, mul_div_cancel_left₀ _ (by positivity), mul_sub,
      mul_div_left_comm]
    --> ⊢ ↑L * e1 - 0.58 * (↑L / ↑L') + γ / 14 + 0.58 ≤ ↑L * e1
    linarith only [hρ, γ1]
  have x2 : (3e6 / L * (100 / 93) : ℝ) ≤ 3e6 / L' := by grw [hρ]; /-> ⊢ 3e6 / ↑L * (↑L / ↑L') ≤ 3e6 / ↑L' -/ exact le_of_eq (by field)
  have x3 : (L * (3e6 / L) : ℝ) = 3e6 := by field
  generalize (3e6 / L : ℝ) = x at *
  --> x : ℝ;  x0 : 0 < x;  x1 : x ≤ 3e-3;  x2 : x * (100 / 93) ≤ 3e6 / ↑L';  x3 : ↑L * x = 3e6
  --> ⊢ E0 b L + 0.58 ≤ ↑L * e1 ∧ Gapped b L (γ + x) ∧ Simple b L (0.577 + x)
  have hg := h.gap_step (Λ := γ + x) (g := x / 15) (by positivity) (by linarith only [x1]) (by linarith only [x3])
    (hg'.mono (by linarith only [x0, x2])) (by linarith only [x0]) (by linarith only [x1]) hE hE' h1 hL'
  --> hg : Gapped b L (γ + x)
  have hn : (10 ^ 9 : ℝ) ≤ L ∧ (1000 * (L - 542 * L / 1000 : ℕ) + L + 26500 : ℝ) ≤ 500 * (L' - 3 * m - 1 : ℕ) := by norm_cast; /-> ⊢ 10 ^ 9 ≤ L ∧ 1000 * (L - 542 * L / 1000) + L + 26500 ≤ 500 * (L' - 3 * m - 1) -/ omega
  have hW : Win (7 / (3 / 8)) (3 / 8) (0.577 + x) (0.577 + x + x / 15) (L / 20000) := by
    refine ⟨by refine ⟨?_, ?_, ?_, ?_, ?_, ?_⟩ <;> linarith only [x0, x1, hn], ?_⟩
    --> ⊢ (7 / (3 / 8) * (0.577 + x + x / 15 + 3 / 8) / 2) ^ 2 + 43 ≤ (↑L / 20000) ^ 2 * min (2 * (3 / 8) * (0.577 + x + x / 15 - 3 / 8)) ((0.577 + x + 3 / 8) * (0.577 + x + x / 15 - (0.577 + x)))
    grw [← le_min (c := x / 20) (by linarith only [x0]) (by linarith only [x0, sq_nonneg x])]
    --> ⊢ (7 / (3 / 8) * (0.577 + x + x / 15 + 3 / 8) / 2) ^ 2 + 43 ≤ (↑L / 20000) ^ 2 * (x / 20)
    nth_grw 1 2 [x1]
    --> ⊢ (7 / (3 / 8) * (0.577 + 3e-3 + 3e-3 / 15 + 3 / 8) / 2) ^ 2 + 43 ≤ (↑L / 20000) ^ 2 * (x / 20)
    linarith only [hn, congrArg ((L : ℝ) * ·) x3]
  refine ⟨hE, hg, (h.seen (hg.mono ?_) hE hL ?_).simple ((h.linked (hg'.mono ?_) hE hE' (L' - 3 * m - 1) _ (by omega)).same (N := 19)
    hB (hg.mono ?_) (hg'.mono ?_) hW ?_ ?_ (by omega)) hB (hS'.mono ?_) ?_ ?_ (by grw [exp_neg_le_ten_pow 7] <;> norm_num)⟩ <;>
    linarith only [x0, x1, x2, γ0, hn]

theorem all (hL : L1 ≤ L) : E0 b L + 0.58 ≤ L * e1 ∧ Gapped b L γ ∧ Simple b L 0.577 :=
  (h.induct base hL).imp id (.imp (·.mono (le_add_of_nonneg_right (by positivity)))
    (·.mono (le_add_of_nonneg_right (by positivity))))

theorem chain (Lb : ℕ) : Chain b L1 Lb 0.5759 1e-200 := by
  refine chain_of_seen (dv := 0.576) (p := 1 / 5) (ℓ := 400) (N := 1000) (a := 1e-6) h.bond
    (fun L hL _ => (h.all base hL).2.imp_left (·.mono h.γ_ge)) (by norm_num [Win]) (fun L L' hL => ?_) (by norm_num)
    (by grw [exp_neg_le_ten_pow 220] <;> norm_num)
  --> L L' : ℕ;  hL : L1 ≤ L ∧ L ≤ Lb ∧ L1 ≤ L' ∧ L' ≤ Lb ∧ L ≤ L' + 1 ∧ L' ≤ L + 1
  --> ⊢ ∃ r n, Seen b L r 0.576 (1 / 5) ∧ Linked b L L' n (1 / 2) ∧ 0 < L ∧ 2 * ↑r + 2 * 400 * (1000 + 1e-6 * (↑L - ↑L1)) + 53 ≤ ↑n
  · obtain ⟨hE, hg, -⟩ := h.all base hL.1
    --> hE : E0 b L + 0.58 ≤ ↑L * e1;  hg : Gapped b L γ
    obtain ⟨hE', hg', -⟩ := h.all base hL.2.2.1
    --> hE' : E0 b L' + 0.58 ≤ ↑L' * e1;  hg' : Gapped b L' γ
    have := h.long
    --> this : 1000 * m ≤ L1 ∧ 10 ^ 9 ≤ L1
    refine ⟨_, L - 3 * m - 2, h.seen hg hE hL.1 (by norm_num), h.linked hg' hE hE' _ _ (by omega), by omega, ?_⟩
    --> ⊢ 2 * ↑(L - 542 * L / 1000) + 2 * 400 * (1000 + 1e-6 * (↑L - ↑L1)) + 53 ≤ ↑(L - 3 * m - 2)
    linarith only [show (10 ^ 9 : ℝ) ≤ L1 ∧ (2 * L + 50 * (L - 542 * L / 1000 : ℕ) + 1325 : ℝ) ≤ 25 * (L - 3 * m - 2 : ℕ) by
      norm_cast; /-> ⊢ 10 ^ 9 ≤ L1 ∧ 2 * L + 50 * (L - 542 * L / 1000) + 1325 ≤ 25 * (L - 3 * m - 2) -/ omega]

end Large
end Gap
end
end

section -- Gap.Finite
/-! From the rough certificate to `FiniteSize` (helper7). -/

noncomputable section
namespace Gap

variable {ι : Type} [Fintype ι] [DecidableEq ι] {P : Par} {J : ι → ℤ} {V : Fin 4 → Fin 3 → Matrix ι ι ℝ}
  {K : ι × Fin 3 → ι × Fin 3 → ℝ} {σ : ι → ℝ} {ε η δ γ Λ ℓ : ℝ} {L La Lb L1 L2 : ℕ}

theorem Par.InRange.between (ha : P.InRange ε η La) (hb : P.InRange ε η Lb) (hk : P.k0 < P.m) (hδ : 0 ≤ P.δ2)
    (he : -6 / 5 ≤ P.e) (h1 : La ≤ L) (h2 : L ≤ Lb) : P.InRange ε η L := by
  have := ha.η_nonneg hk
  --> this : 0 ≤ η
  have := ha.ε_pos
  --> this : 0 < ε
  exact ⟨ha.two_le, ha.long.trans h1, ha.heal.trans (by gcongr), this, hb.var.trans (by gcongr; /-> ⊢ 0 ≤ P.e + ε + 6 / 5 -/ linarith),
    lt_of_le_of_lt (by gcongr) hb.gap⟩

namespace Cert
variable (h : Cert P J V K σ)
include h

theorem between (ha : P.InRange ε η La) (hb : P.InRange ε η Lb) (hL : La ≤ L ∧ L ≤ Lb) : P.InRange ε η L := by
  obtain ⟨he, -, -, -, -, -, -, -, hδ, hk⟩ := h.par
  --> he : -19 / 20 ≤ P.e;  hδ : 0 ≤ P.δ2;  hk : P.k0 < P.m
  exact ha.between hb hk hδ (by linarith) hL.1 hL.2

theorem gapped_simple (k : ℝ) (hL : P.InRange ε η L) (h2 : L ≤ Lb) :
    Gapped (hb k) L (P.μ / (1 + η) - P.c - Lb * ε) ∧ Simple (hb k) L (2 * P.μ / (1 + 3 * η) - P.c - Lb * ε) := by
  have := hL.ε_pos
  --> this : 0 < ε
  refine ⟨(h.crude k hL).gapped.mono ?_, (h.crude k hL).toSimple.mono ?_⟩ <;> grw [add_sub_cancel_left, h2]

/-- The base range.  `ν` is the visible fraction of the ring, `p` the fidelity, and `N` the number of digits of the filter. -/
theorem chain (k : ℝ) (ha : P.InRange ε η La) (hb' : P.InRange ε η Lb) (ν p a : ℝ) (N : ℕ)
    (hW : Win (7 / γ) γ 0.5754 Λ ℓ)
    (hnum : 0 < p ∧ 0 ≤ a ∧ a ≤ 1 ∧ 2 * ℓ * a ≤ 2 * ν - 1 ∧ 1 / 2 ≤ ν ∧ ν ≤ 1 ∧ 0 ≤ δ ∧ δ ≤ 1e-4 ∧
      (ν * 0.5754 + 2 * (Lb * ε + P.c)) / P.μ ≤ 1 - p ∧ 2 * (Lb * ε + P.c) / P.μ ≤ 1 - 1 / 2 ∧
      γ ≤ P.μ / (1 + η) - P.c - Lb * ε ∧ Λ ≤ 2 * P.μ / (1 + 3 * η) - P.c - Lb * ε ∧
      2 * ℓ * (2.303 * N) + 9 * P.m + 56 ≤ (2 * ν - 1) * La ∧ 1200 * (1 / 10 ^ N) ≤ δ * a * p ^ 2) : Chain (hb k) La Lb 0.5753 δ := by
  obtain ⟨p0, a0, a1, a2, ν0, ν1, δ0, δ1, hp, hp', hγ, hΛ, hL, hδ⟩ := hnum
  --> p0 : 0 < p;  a0 : 0 ≤ a;  a1 : a ≤ 1;  a2 : 2 * ℓ * a ≤ 2 * ν - 1;  ν0 : 1 / 2 ≤ ν;  ν1 : ν ≤ 1
  --> δ0 : 0 ≤ δ;  δ1 : δ ≤ 1e-4;  hp : (ν * 0.5754 + 2 * (↑Lb * ε + P.c)) / P.μ ≤ 1 - p
  --> hp' : 2 * (↑Lb * ε + P.c) / P.μ ≤ 1 - 1 / 2;  hγ : γ ≤ P.μ / (1 + η) - P.c - ↑Lb * ε
  --> hΛ : Λ ≤ 2 * P.μ / (1 + 3 * η) - P.c - ↑Lb * ε
  --> hL : 2 * ℓ * (2.303 * ↑N) + 9 * ↑P.m + 56 ≤ (2 * ν - 1) * ↑La
  --> hδ : 1200 * (1 / 10 ^ N) ≤ δ * a * p ^ 2
  have μ0 : 0 < P.μ := by linarith only [h.par.2.2.2.1]
  have ε0 := ha.ε_pos
  --> ε0 : 0 < ε
  have key (L) (h1 : La ≤ L) (h2 : L ≤ Lb) := (h.gapped_simple k (h.between ha hb' ⟨h1, h2⟩) h2).imp (·.mono hγ) (·.mono hΛ)
  --> key : ∀ (L : ℕ), La ≤ L → L ≤ Lb → Gapped (hb k) L γ ∧ Simple (hb k) L Λ
  refine chain_of_seen (isBond_hb k) key hW (fun L L' hL' => ?_) (N := 2.303 * N) ⟨p0, by positivity, a0, a1, δ0, by linarith only [δ1], by linarith only [δ1]⟩
    (le_trans (by grw [exp_neg_le_ten_pow N le_rfl]) hδ)
  --> L L' : ℕ;  hL' : La ≤ L ∧ L ≤ Lb ∧ La ≤ L' ∧ L' ≤ Lb ∧ L ≤ L' + 1 ∧ L' ≤ L + 1
  --> ⊢ ∃ r n, Seen (hb k) L r 0.5754 p ∧ Linked (hb k) L L' n (1 / 2) ∧ 0 < L ∧ 2 * ↑r + 2 * ℓ * (2.303 * ↑N + a * (↑L - ↑La)) + 53 ≤ ↑n
  have r1 := h.between ha hb' (L := L) (by omega)
  --> r1 : P.InRange ε η L
  have := r1.long
  --> this : 10 * P.m ≤ L
  have := r1.two_le
  --> this : 2 ≤ P.m
  have n1 : ⌊ν * L⌋₊ ≤ L := Nat.floor_le_of_le (by grw [ν1, one_mul])
  obtain ⟨n, hn⟩ := Nat.exists_eq_add_of_le' (Nat.le_floor (n := 3 * P.m) (a := ν * L) (by
    --> ⊢ ↑(3 * P.m) ≤ ν * ↑L
    grw [← ν0, ← r1.long]; push_cast; /-> ⊢ 3 * ↑P.m ≤ 1 / 2 * (10 * ↑P.m) -/ linarith only [P.m.cast_nonneg (α := ℝ)]))
  --> n : ℕ;  hn : ⌊ν * ↑L⌋₊ = n + 3 * P.m
  refine ⟨_, L - 3 * P.m - 1, (h.visible (n := n) k r1 (by omega) (by norm_num)).seen (isBond_hb k) (key L hL'.1 hL'.2.1).1
    (by linarith only [hW.1.1]) (by omega) (le_sub_comm.1 (le_trans ?_ hp)), ⟨by omega,
    (h.agree k r1 (h.between ha hb' (by omega)) (by omega) (by omega)).mono (le_sub_comm.1 (by grw [hL'.2.1, hp']))⟩, r1.pos, ?_⟩
  --> ⊢ ((↑n + 3 * ↑P.m) / ↑L * 0.5754 + 2 * (↑L * ε + P.c)) / P.μ ≤ (ν * 0.5754 + 2 * (↑Lb * ε + P.c)) / P.μ
  · gcongr
    --> ⊢ (↑n + 3 * ↑P.m) / ↑L ≤ ν
    · exact div_le_of_le_mul₀ L.cast_nonneg (by positivity) (le_trans (mod_cast hn.ge) (Nat.floor_le (by positivity)))
    --> ⊢ L ≤ Lb
    · omega
  --> ⊢ 2 * ↑(L - n) + 2 * ℓ * (2.303 * ↑N + a * (↑L - ↑La)) + 53 ≤ ↑(L - 3 * P.m - 1)
  · have e : (2 * (L - n : ℕ) + 2 * ⌊ν * L⌋₊ : ℝ) = (L - 3 * P.m - 1 : ℕ) + L + 9 * P.m + 1 := by norm_cast; /-> ⊢ 2 * (L - n) + 2 * ⌊ν * ↑L⌋₊ = L - 3 * P.m - 1 + L + 9 * P.m + 1 -/ omega
    linear_combination hL + e + 2 * (Nat.lt_floor_add_one (ν * L)).le + mul_le_mul_of_nonneg_right a2 (sub_nonneg.2 (Nat.cast_le.2 hL'.1))

/-- The rings beyond `L1`.  Take `s ≈ √c`, and `γ`, `t` as large as possible. -/
theorem large (k : ℝ) (h1 : P.InRange ε η L1) (h2 : P.InRange ε η L2) (γ s t : ℝ)
    (hnum : (1000 * P.m ≤ L1 ∧ 10 ^ 9 ≤ L1) ∧ 11 * L1 ≤ 10 * L2 ∧ 3 / 8 ≤ γ ∧ γ ≤ 0.577 ∧
      γ + 0.003 ≤ P.μ / (1 + η) - P.c - L2 * ε ∧ 0.58 ≤ 2 * P.μ / (1 + 3 * η) - P.c - L2 * ε ∧ (0 ≤ s ∧ P.c ≤ s ^ 2) ∧
      0 ≤ t ∧ t ≤ 1 / 100 ∧ (P.m + 2) ^ 2 * (ε + 0.58 / L1 + P.c / L1) ≤ P.μ * t ^ 2 ∧ 32 * t * s + 500 * t ^ 2 ≤ γ / 14)
    (Lb : ℕ) : Chain (hb k) L1 Lb 0.5753 1e-200 := by
  obtain ⟨hL, hL2, γ0, γ1, hγ, hΛ, hs, t0, t1, ht, hc⟩ := hnum
  --> hL : 1000 * P.m ≤ L1 ∧ 10 ^ 9 ≤ L1;  hL2 : 11 * L1 ≤ 10 * L2;  γ0 : 3 / 8 ≤ γ;  γ1 : γ ≤ 0.577
  --> hγ : γ + 3e-3 ≤ P.μ / (1 + η) - P.c - ↑L2 * ε;  hΛ : 0.58 ≤ 2 * P.μ / (1 + 3 * η) - P.c - ↑L2 * ε
  --> hs : 0 ≤ s ∧ P.c ≤ s ^ 2;  t0 : 0 ≤ t;  t1 : t ≤ 1 / 100
  --> ht : (↑P.m + 2) ^ 2 * (ε + 0.58 / ↑L1 + P.c / ↑L1) ≤ P.μ * t ^ 2
  --> hc : 32 * t * s + 500 * t ^ 2 ≤ γ / 14
  have := h1.ε_pos
  --> this : 0 < ε
  have := h1.pos
  --> this : 0 < L1
  refine (Large.chain ⟨isBond_hb k, (h.glue k hL.1 (by positivity) t0 t1 ht).mono (by grw [Real.sqrt_le_iff.2 hs, hc]), hL, γ0, γ1⟩
    (fun L h3 h4 => ?_) Lb).mono (by norm_num) le_rfl
  --> L : ℕ;  h3 : L1 ≤ L;  h4 : 10 * L ≤ 11 * L1
  --> ⊢ E0 (hb k) L + 0.58 ≤ ↑L * (P.e + (ε + 0.58 / ↑L1)) ∧ Gapped (hb k) L (γ + 3e-3) ∧ Simple (hb k) L 0.58
  have r := h.between h1 h2 (L := L) (by omega)
  --> r : P.InRange ε η L
  refine ⟨?_, (h.gapped_simple k r (by omega)).imp (·.mono hγ) (·.mono hΛ)⟩
  --> ⊢ E0 (hb k) L + 0.58 ≤ ↑L * (P.e + (ε + 0.58 / ↑L1))
  grw [(h.crude k r).E0_le, ← add_assoc, mul_add _ (_ + _), add_le_add_iff_left, ← h3, mul_div_cancel₀ _ (by positivity)]

end Cert

/-- `h` may itself be made of several pieces by `Chain.trans`. -/
theorem Chain.finiteSize {b : Op 2} {d tiny : ℝ} (h : Chain b La L1 d δ) (h' : ∀ L, Chain b L1 L 0.5753 1e-200)
    (hnum : La ≤ L1 ∧ d ≤ 0.5753 ∧ 0.5752 + tiny ≤ d ∧ δ + 1e-200 ≤ tiny) : FiniteSize b La tiny :=
  finiteSize_of_chain fun L => h.trans ((h' L).mono hnum.2.1 le_rfl) hnum.1 hnum.2.2.1 hnum.2.2.2

end Gap
end
end

section -- Gap.RMix
/-! Mixing of a matrix product state from an entrywise weighted bound on two steps (helper6). -/

noncomputable section
namespace Gap.Rg
open Matrix Finset Gap.Au

variable {ι : Type} [Fintype ι] [DecidableEq ι]

/-- A matrix that is close to `r oᵀ` in a weighted maximum norm. -/
theorem pow_near {E : Matrix ι ι ℝ} {o r ω : ι → ℝ} {θ δ : ℝ} (hθ0 : 0 ≤ θ) (hθ : θ ≤ 0.9) (hδ : 0 ≤ δ)
    (hω : ∀ p, 1 ≤ ω p) (ho : ∀ p, |o p| ≤ 1) (hr : ∀ p, |r p| ≤ 1) (h0 : ∀ p q, |(1 : Matrix ι ι ℝ) p q - r p * o q| ≤ 1)
    (h1 : |1 - ∑ p, o p * r p| ≤ δ) (h2 : ∀ q, |∑ p, o p * E p q - o q| ≤ δ)
    (h3 : ∑ p, |∑ q, E p q * r q - r p| * ω p ≤ δ) (h4 : ∀ q, ∑ p, |E p q - r p * o q| * ω p ≤ θ * ω q)
    {n : ℕ} (hn : (80 + 4 * n) * δ ≤ 1) (a q) : |(E ^ n) a q - r a * o q| ≤ (θ ^ n + (80 + 4 * n) * δ) * ω q := by
  have key {R f : ι → ℝ} {x y : ℝ} (hx : 0 ≤ x) (hR : ∀ p, |R p| ≤ x * ω p) (hf : ∑ p, |f p| * ω p ≤ y) :
      |∑ p, R p * f p| ≤ x * y := by
    grw [← hf, abs_sum_le_sum_abs, mul_sum]
    --> ⊢ ∑ i, |R i * f i| ≤ ∑ i, x * (|f i| * ω i)
    refine sum_le_sum fun p _ => ?_
    --> p : ι;  x✝ : p ∈ univ  ⊢ |R p * f p| ≤ x * (|f p| * ω p)
    grw [abs_mul, hR]; /-> ⊢ x * ω p * |f p| ≤ x * (|f p| * ω p) -/ linarith
  have up {x y : ℝ} (q) (h : |x| ≤ y) : |x| ≤ y * ω q := h.trans (le_mul_of_one_le_right ((abs_nonneg _).trans h) (hω q))
  have mul {x y u v : ℝ} (h : |x| ≤ u) (h' : |y| ≤ v) : |x * y| ≤ u * v :=
    (abs_mul ..).trans_le (mul_le_mul h h' (abs_nonneg _) ((abs_nonneg _).trans h))
  suffices ∃ t, t = ∑ p, (E ^ n) a p * r p ∧ |t - r a| ≤ 4 * n * δ ∧ ∀ q, |(E ^ n) a q - t * o q| ≤ (θ ^ n + 80 * δ) * ω q by
    --> this : ∃ t, t = ∑ p, (E ^ n) a p * r p ∧ |t - r a| ≤ 4 * ↑n * δ ∧ ∀ (q : ι), |(E ^ n) a q - t * o q| ≤ (θ ^ n + 80 * δ) * ω q
    obtain ⟨t, -, ht, h⟩ := this
    --> t : ℝ;  ht : |t - r a| ≤ 4 * ↑n * δ;  h : ∀ (q : ι), |(E ^ n) a q - t * o q| ≤ (θ ^ n + 80 * δ) * ω q
    have := abs_le.1 (up q (mul ht (ho q)))
    --> this : -(4 * ↑n * δ * 1 * ω q) ≤ (t - r a) * o q ∧ (t - r a) * o q ≤ 4 * ↑n * δ * 1 * ω q
    have h := abs_le.1 (h q)
    --> h : -((θ ^ n + 80 * δ) * ω q) ≤ (E ^ n) a q - t * o q ∧ (E ^ n) a q - t * o q ≤ (θ ^ n + 80 * δ) * ω q
    exact abs_le.2 ⟨by linarith, by linarith⟩
  induction n with
  --> hn : (80 + 4 * ↑0) * δ ≤ 1
  --> ⊢ ∃ t, t = ∑ p, (E ^ 0) a p * r p ∧ |t - r a| ≤ 4 * ↑0 * δ ∧ ∀ (q : ι), |(E ^ 0) a q - t * o q| ≤ (θ ^ 0 + 80 * δ) * ω q
  | zero => exact ⟨r a, by simp [one_apply], by simp, fun q => up q (by simp only [pow_zero]; /-> ⊢ |1 a q - r a * o q| ≤ 1 + 80 * δ -/ linarith [h0 a q])⟩
  | succ n ih =>
    --> ih : (80 + 4 * ↑n) * δ ≤ 1 → ∃ t, t = ∑ p, (E ^ n) a p * r p ∧ |t - r a| ≤ 4 * ↑n * δ ∧ ∀ (q : ι), |(E ^ n) a q - t * o q| ≤ (θ ^ n + 80 * δ) * ω q
    --> hn : (80 + 4 * ↑(n + 1)) * δ ≤ 1
    --> ⊢ ∃ t, t = ∑ p, (E ^ (n + 1)) a p * r p ∧ |t - r a| ≤ 4 * ↑(n + 1) * δ ∧ ∀ (q : ι), |(E ^ (n + 1)) a q - t * o q| ≤ (θ ^ (n + 1) + 80 * δ) * ω q
    push_cast at hn ⊢
    --> hn : (80 + 4 * (↑n + 1)) * δ ≤ 1
    --> ⊢ ∑ p, (E ^ (n + 1)) a p * r p = ∑ p, (E ^ (n + 1)) a p * r p ∧ |∑ p, (E ^ (n + 1)) a p * r p - r a| ≤ 4 * (↑n + 1) * δ ∧ ∀ (q : ι), |(E ^ (n + 1)) a q - (∑ p, (E ^ (n + 1)) a p * r p) * o q| ≤ (θ ^ (n + 1) + 80 * δ) * ω q
    obtain ⟨t, e, ht, h⟩ := ih (by linarith)
    --> t : ℝ;  e : t = ∑ p, (E ^ n) a p * r p;  ht : |t - r a| ≤ 4 * ↑n * δ
    --> h : ∀ (q : ι), |(E ^ n) a q - t * o q| ≤ (θ ^ n + 80 * δ) * ω q
    simp only [pow_succ, mul_apply, true_and]
    --> ⊢ |∑ x, (∑ j, (E ^ n) a j * E j x) * r x - r a| ≤ 4 * (↑n + 1) * δ ∧ ∀ (q : ι), |∑ j, (E ^ n) a j * E j q - (∑ x, (∑ j, (E ^ n) a j * E j x) * r x) * o q| ≤ (θ ^ n * θ + 80 * δ) * ω q
    generalize (E ^ n) a = O at *
    --> O : ι → ℝ
    --> ih : (80 + 4 * ↑n) * δ ≤ 1 → ∃ t, t = ∑ p, O p * r p ∧ |t - r a| ≤ 4 * ↑n * δ ∧ ∀ (q : ι), |O q - t * o q| ≤ (θ ^ n + 80 * δ) * ω q
    --> e : t = ∑ p, O p * r p;  h : ∀ (q : ι), |O q - t * o q| ≤ (θ ^ n + 80 * δ) * ω q
    --> ⊢ |∑ x, (∑ j, O j * E j x) * r x - r a| ≤ 4 * (↑n + 1) * δ ∧ ∀ (q : ι), |∑ j, O j * E j q - (∑ x, (∑ j, O j * E j x) * r x) * o q| ≤ (θ ^ n * θ + 80 * δ) * ω q
    have p1 : 0 ≤ n * δ := by positivity
    have t2 : |t| ≤ 2 := by linarith [abs_sub_abs_le_abs_sub t (r a), hr a]
    have hO (q) : |O q| ≤ 4 * ω q := by
      have : (θ ^ n + 80 * δ) * ω q ≤ 2 * ω q :=
        mul_le_mul_of_nonneg_right (by linarith [pow_le_one₀ (n := n) hθ0 (by linarith)]) (by linarith [hω q])
      linarith [abs_sub_abs_le_abs_sub (O q) (t * o q), h q, up q (mul t2 (ho q))]
    have a1 := key (by norm_num) hO h3
    --> a1 : |∑ p, O p * (∑ q, E p q * r q - r p)| ≤ 4 * δ
    rw [show ∑ p, O p * (∑ q, E p q * r q - r p) = ∑ q, (∑ p, O p * E p q) * r q - t by
      simp only [e, mul_sub, sum_sub_distrib]; congr 1; sum_ring] at a1
    --> a1 : |∑ q, (∑ p, O p * E p q) * r q - t| ≤ 4 * δ
    refine ⟨by grw [abs_sub_le _ t, a1, ht]; linarith, fun q => ?_⟩
    have a2 := abs_le.1 (key (by positivity) h (h4 q))
    --> a2 : -((θ ^ n + 80 * δ) * (θ * ω q)) ≤ ∑ p, (O p - t * o p) * (E p q - r p * o q) ∧ ∑ p, (O p - t * o p) * (E p q - r p * o q) ≤ (θ ^ n + 80 * δ) * (θ * ω q)
    rw [show ∑ p, (O p - t * o p) * (E p q - r p * o q) =
        ∑ p, O p * E p q - t * ∑ p, o p * E p q - (∑ p, O p * r p - t * ∑ p, o p * r p) * o q by
      simp only [mul_sum, sum_mul, ← sum_sub_distrib]; match_sums ring1, ← e] at a2
    --> a2 : -((θ ^ n + 80 * δ) * (θ * ω q)) ≤ ∑ p, O p * E p q - t * ∑ p, o p * E p q - (t - t * ∑ p, o p * r p) * o q ∧ ∑ p, O p * E p q - t * ∑ p, o p * E p q - (t - t * ∑ p, o p * r p) * o q ≤ (θ ^ n + 80 * δ) * (θ * ω q)
    have a3 := abs_le.1 (up q (mul a1 (ho q)))
    --> a3 : -(4 * δ * 1 * ω q) ≤ (∑ q, (∑ p, O p * E p q) * r q - t) * o q ∧ (∑ q, (∑ p, O p * E p q) * r q - t) * o q ≤ 4 * δ * 1 * ω q
    have a4 := abs_le.1 (up q (mul t2 (h2 q)))
    --> a4 : -(2 * δ * ω q) ≤ t * (∑ p, o p * E p q - o q) ∧ t * (∑ p, o p * E p q - o q) ≤ 2 * δ * ω q
    have a5 := abs_le.1 (up q (mul (mul t2 h1) (ho q)))
    --> a5 : -(2 * δ * 1 * ω q) ≤ t * (1 - ∑ p, o p * r p) * o q ∧ t * (1 - ∑ p, o p * r p) * o q ≤ 2 * δ * 1 * ω q
    have a6 := mul_le_mul_of_nonneg_right hθ (mul_nonneg hδ (zero_le_one.trans (hω q)))
    --> a6 : θ * (δ * ω q) ≤ 0.9 * (δ * ω q)
    exact abs_le.2 ⟨by linarith, by linarith⟩

/-- The transfer matrix of `n` sites. -/
def tf (A : Fin 3 → Matrix ι ι ℝ) (n : ℕ) : Matrix (ι × ι) (ι × ι) ℝ :=
  .of fun p q => ∑ w ∈ words n, (w.map A).prod p.1 q.1 * (w.map A).prod p.2 q.2

variable {A : Fin 3 → Matrix ι ι ℝ}

theorem tf_mul (k n : ℕ) : tf A (k * n) = tf A k ^ n := by
  induction n with
  --> ⊢ tf A (k * 0) = tf A k ^ 0
  | zero => ext p q; /-> p q : ι × ι  ⊢ tf A (k * 0) p q = (tf A k ^ 0) p q -/ simp [tf, one_apply, Prod.ext_iff, ← ite_and, and_comm]
  | succ n ih =>
    --> ih : tf A (k * n) = tf A k ^ n  ⊢ tf A (k * (n + 1)) = tf A k ^ (n + 1)
    rw [pow_succ, ← ih, Nat.mul_succ]
    --> ⊢ tf A (k * n + k) = tf A (k * n) * tf A k
    ext p q
    --> p q : ι × ι  ⊢ tf A (k * n + k) p q = (tf A (k * n) * tf A k) p q
    simp only [tf, mul_apply, of_apply, sum_words_add, List.map_append, List.prod_append]
    --> ⊢ ∑ x ∈ words (k * n), ∑ x_1 ∈ words k, (∑ j, (List.map A x).prod p.1 j * (List.map A x_1).prod j q.1) * ∑ j, (List.map A x).prod p.2 j * (List.map A x_1).prod j q.2 = ∑ j, (∑ w ∈ words (k * n), (List.map A w).prod p.1 j.1 * (List.map A w).prod p.2 j.2) * ∑ w ∈ words k, (List.map A w).prod j.1 q.1 * (List.map A w).prod j.2 q.2
    sum_ring

theorem mix {E : ι → ι → ι → ι → ℝ} {Bw : Fin 3 → Fin 3 → ι → ℝ} {ρ σ w : ι → ℝ} {l θ δ W C : ℝ} {n : ℕ}
    (hE : ∀ a b c d, E a b c d = ∑ s, ∑ t, (A s * A t) a c * (A s * A t) b d)
    (hB : ∀ s t c, Bw s t c = ∑ a, |(A s * A t) a c| * w a) (hC : C = (Fintype.card ι * W) ^ 2)
    (hl : 0 < l) (hl1 : l ≤ 1) (hθ0 : 0 ≤ θ) (hθ : θ ≤ 0.9) (hδ : 0 ≤ δ) (hn : (80 + 4 * n) * δ ≤ 1)
    (hρ : 1 - δ ≤ ∑ a, ρ a) (hρ1 : ∑ a, ρ a ≤ 1) (hρ0 : ∀ a, 0 ≤ ρ a) (hw : ∀ a, 1 ≤ w a) (hW : ∀ a, w a ≤ W)
    (hσ : ∀ a, l ^ n * ρ a + (θ ^ n + (80 + 4 * n) * δ) * C ≤ σ a)
    (h2 : ∀ c d, |∑ a, E a a c d - if c = d then l else 0| ≤ l * δ)
    (h3 : ∀ c d, |∑ a, E c d a a * ρ a - if c = d then l * ρ c else 0| * C ≤ l * δ)
    (h4 : ∀ c d, ∑ s, ∑ t, Bw s t c * Bw s t d +
      (if c = d then ∑ a, (|E a a c c - l * ρ a| - E a a c c) * (w a * w a) else 0) ≤ l * θ * (w c * w d)) (X : ι → ι → ℝ) :
    ∑ w ∈ words (2 * n), (∑ a, ∑ c, (w.map A).prod a c * X a c) ^ 2 ≤ ∑ a, ∑ c, σ a * X a c ^ 2 := by
  rcases isEmpty_or_nonempty ι with _ | _
  --> h✝ : IsEmpty ι
  · simp
  --> h✝ : Nonempty ι
  have w0 (a) : 0 ≤ w a := zero_le_one.trans (hw a)
  have ww (a b) : w a * w b ≤ W ^ 2 := sq W ▸ mul_le_mul (hW a) (hW b) (w0 b) ((w0 a).trans (hW a))
  have ρ1 (a) : ρ a ≤ 1 := (single_le_sum (fun a _ => hρ0 a) (mem_univ a)).trans hρ1
  have sc (x y : ℝ) : |x / l - y| = |x - l * y| / l := by rw [div_sub' hl.ne', abs_div, abs_of_pos hl]
  have h := pow_near (E := .of fun p q : ι × ι => E p.1 p.2 q.1 q.2 / l) (o := fun p => if p.1 = p.2 then 1 else 0)
    (r := fun p => if p.1 = p.2 then ρ p.1 else 0) (ω := fun p => w p.1 * w p.2) hθ0 hθ hδ
    (fun p => one_le_mul_of_one_le_of_one_le (hw _) (hw _)) (fun p => by split_ifs <;> simp)
    (fun p => by split_ifs <;> simp [abs_of_nonneg, hρ0, ρ1])
    (fun p q => by rw [one_apply, abs_le]; /-> p q : ι × ι  ⊢ (-1 ≤ (if p = q then 1 else 0) - (if p.1 = p.2 then ρ p.1 else 0) * if q.1 = q.2 then 1 else 0) ∧ ((if p = q then 1 else 0) - (if p.1 = p.2 then ρ p.1 else 0) * if q.1 = q.2 then 1 else 0) ≤ 1 -/ split_ifs <;> constructor <;> linarith [hρ0 p.1, ρ1 p.1])
    (by simpa [Fintype.sum_prod_type, abs_of_nonneg (sub_nonneg.2 hρ1), add_comm] using hρ)
    (fun q => by simpa [Fintype.sum_prod_type, ← sum_div, sc, div_le_iff₀' hl] using h2 q.1 q.2) ?_ (fun ⟨c, d⟩ => ?_) hn
  --> h : ∀ (a q : ι × ι), |((of fun p q => E p.1 p.2 q.1 q.2 / l) ^ n) a q - (if a.1 = a.2 then ρ a.1 else 0) * if q.1 = q.2 then 1 else 0| ≤ (θ ^ n + (80 + 4 * ↑n) * δ) * (w q.1 * w q.2)
  · have e : tf A 2 = l • .of fun p q : ι × ι => E p.1 p.2 q.1 q.2 / l := by
      ext; /-> i✝ j✝ : ι × ι  ⊢ tf A 2 i✝ j✝ = (l • of fun p q => E p.1 p.2 q.1 q.2 / l) i✝ j✝ -/ simp [tf, hE, sum_words_two, mul_div_cancel₀ _ hl.ne']
    have ε0 : 0 ≤ θ ^ n + (80 + 4 * n) * δ := by positivity
    generalize θ ^ n + (80 + 4 * n) * δ = ε at *
    --> ε : ℝ;  hσ : ∀ (a : ι), l ^ n * ρ a + ε * C ≤ σ a;  h : ∀ (a q : ι × ι), … ≤ ε * (w q.1 * w q.2)
    --> ε0 : 0 ≤ ε
    have key (a c b d) : tf A (2 * n) (a, b) (c, d) * (X a c * X b d) ≤
        (if a = b then if c = d then l ^ n * ρ a * X a c ^ 2 else 0 else 0)
          + ε * W ^ 2 / 2 * X a c ^ 2 + ε * W ^ 2 / 2 * X b d ^ 2 := by
      rw [tf_mul, e, smul_pow, Matrix.smul_apply, smul_eq_mul]
      --> ⊢ l ^ n * ((of fun p q => E p.1 p.2 q.1 q.2 / l) ^ n) (a, b) (c, d) * (X a c * X b d) ≤ …
      have h := h (a, b) (c, d)
      --> h : |… (a, b) (c, d) - (if (a, b).1 = (a, b).2 then ρ (a, b).1 else 0) * if (c, d).1 = (c, d).2 then 1 else 0| ≤ ε * (w (c, d).1 * w (c, d).2)
      generalize (of fun p q : ι × ι => E p.1 p.2 q.1 q.2 / l) ^ n = G at h ⊢
      --> G : Matrix (ι × ι) (ι × ι) ℝ;  h : |G (a, b) (c, d) - …| ≤ ε * (w (c, d).1 * w (c, d).2)
      --> ⊢ l ^ n * G (a, b) (c, d) * (X a c * X b d) ≤ …
      have : l ^ n * (G (a, b) (c, d) - (if a = b then ρ a else 0) * if c = d then 1 else 0) * (X a c * X b d) ≤
          1 * (ε * W ^ 2) * ((X a c ^ 2 + X b d ^ 2) / 2) := by
        refine (le_abs_self _).trans ?_
        --> ⊢ |l ^ n * (G (a, b) (c, d) - (if a = b then ρ a else 0) * if c = d then 1 else 0) * (X a c * X b d)| ≤ 1 * (ε * W ^ 2) * ((X a c ^ 2 + X b d ^ 2) / 2)
        rw [abs_mul, abs_mul, abs_mul, abs_of_pos (pow_pos hl n)]
        --> ⊢ l ^ n * |G (a, b) (c, d) - …| * (|X a c| * |X b d|) ≤ …
        gcongr
        --> ⊢ l ^ n ≤ 1
        · exact pow_le_one₀ hl.le hl1
        --> ⊢ |G (a, b) (c, d) - (if a = b then ρ a else 0) * if c = d then 1 else 0| ≤ ε * W ^ 2
        · grw [h, ww]
        --> ⊢ |X a c| * |X b d| ≤ (X a c ^ 2 + X b d ^ 2) / 2
        · linarith [two_mul_le_add_sq |X a c| |X b d|, sq_abs (X a c), sq_abs (X b d)]
      clear * - this
      split_ifs at this ⊢ <;> subst_vars <;> linarith
    calc _ = ∑ a, ∑ c, ∑ b, ∑ d, tf A (2 * n) (a, b) (c, d) * (X a c * X b d) := by simp only [tf, of_apply, sq]; /-> ⊢ ∑ x ∈ words (2 * n), (∑ a, ∑ c, (List.map A x).prod a c * X a c) * ∑ a, ∑ c, (List.map A x).prod a c * X a c = ∑ x, ∑ x_1, ∑ x_2, ∑ x_3, (∑ x_4 ∈ words (2 * n), (List.map A x_4).prod x x_1 * (List.map A x_4).prod x_2 x_3) * (X x x_1 * X x_2 x_3) -/ sum_ring
      _ ≤ _ := sum_le_sum fun a _ => sum_le_sum fun c _ => sum_le_sum fun b _ => sum_le_sum fun d _ => key a c b d
      _ = ∑ a, ∑ c, (l ^ n * ρ a + ε * C) * X a c ^ 2 := by
        simp [sum_add_distrib, add_mul, ← mul_sum, hC]; /-> ⊢ ∑ x, l ^ n * ρ x * ∑ i, X x i ^ 2 + ↑(Fintype.card ι) * (↑(Fintype.card ι) * (ε * W ^ 2 / 2 * ∑ i, ∑ i_1, X i i_1 ^ 2)) + ↑(Fintype.card ι) * (↑(Fintype.card ι) * (ε * W ^ 2 / 2 * ∑ i, ∑ i_1, X i i_1 ^ 2)) = ∑ x, l ^ n * ρ x * ∑ i, X x i ^ 2 + ε * (↑(Fintype.card ι) * W) ^ 2 * ∑ i, ∑ i_1, X i i_1 ^ 2 -/ ring
      _ ≤ _ := by gcongr; /-> a : ι;  a✝¹ : a ∈ univ;  c : ι;  a✝ : c ∈ univ  ⊢ l ^ n * ρ a + ε * C ≤ σ a -/ exact hσ _
  --> ⊢ ∑ p, |(∑ q, of (fun p q => E p.1 p.2 q.1 q.2 / l) p q * if q.1 = q.2 then ρ q.1 else 0) - if p.1 = p.2 then ρ p.1 else 0| * (w p.1 * w p.2) ≤ δ
  · have c0 : (0 : ℝ) < Fintype.card ι := by positivity
    refine (sum_le_card_nsmul _ _ (δ / Fintype.card ι ^ 2) fun p _ => ?_).trans_eq (by simp [field])
    --> p : ι × ι;  x✝ : p ∈ univ  ⊢ … ≤ δ / ↑(Fintype.card ι) ^ 2
    grw [ww]
    --> ⊢ … * W ^ 2 ≤ δ / ↑(Fintype.card ι) ^ 2
    rw [le_div_iff₀ (by positivity), mul_assoc, ← mul_pow, mul_comm W, ← hC]
    --> ⊢ |(∑ q, of (fun p q => E p.1 p.2 q.1 q.2 / l) p q * if q.1 = q.2 then ρ q.1 else 0) - if p.1 = p.2 then ρ p.1 else 0| * C ≤ δ
    simpa [Fintype.sum_prod_type, div_mul_eq_mul_div, ← sum_div, sc, div_le_iff₀' hl] using h3 p.1 p.2
  --> x✝ : ι × ι;  c d : ι
  --> ⊢ ∑ p, |of (fun p q => E p.1 p.2 q.1 q.2 / l) p (c, d) - (if p.1 = p.2 then ρ p.1 else 0) * if (c, d).1 = (c, d).2 then 1 else 0| * (w p.1 * w p.2) ≤ θ * (w (c, d).1 * w (c, d).2)
  · simp only [Fintype.sum_prod_type, of_apply, sc, div_mul_eq_mul_div, ← sum_div, div_le_iff₀' hl]
    --> ⊢ ∑ x, ∑ x_1, |E x x_1 c d - l * ((if x = x_1 then ρ x else 0) * if c = d then 1 else 0)| * (w x * w x_1) ≤ l * (θ * (w c * w d))
    refine le_trans ?_ ((h4 c d).trans_eq (mul_assoc ..))
    --> ⊢ … ≤ ∑ s, ∑ t, Bw s t c * Bw s t d + if c = d then ∑ a, (|E a a c c - l * ρ a| - E a a c c) * (w a * w a) else 0
    trans ∑ a, ∑ b, (∑ s, ∑ t, |(A s * A t) a c| * |(A s * A t) b d|
      + if c = d then if a = b then |E a a c c - l * ρ a| - E a a c c else 0 else 0) * (w a * w b)
    --> ⊢ … ≤ ∑ a, ∑ b, (∑ s, ∑ t, |(A s * A t) a c| * |(A s * A t) b d| + if c = d then if a = b then |E a a c c - l * ρ a| - E a a c c else 0 else 0) * (w a * w b)
    · refine sum_le_sum fun a _ => sum_le_sum fun b _ => mul_le_mul_of_nonneg_right ?_ (mul_nonneg (w0 a) (w0 b))
      --> a : ι;  x✝¹ : a ∈ univ;  b : ι;  x✝ : b ∈ univ
      --> ⊢ |E a b c d - l * ((if a = b then ρ a else 0) * if c = d then 1 else 0)| ≤ … + …
      by_cases e : a = b ∧ c = d
      --> e : a = b ∧ c = d
      · obtain ⟨rfl, rfl⟩ := e
        --> ⊢ |E a a c c - l * ((if a = a then ρ a else 0) * if c = c then 1 else 0)| ≤ ∑ s, ∑ t, |(A s * A t) a c| * |(A s * A t) a c| + if c = c then if a = a then |E a a c c - l * ρ a| - E a a c c else 0 else 0
        simp only [if_true, abs_mul_abs_self, ← hE, mul_one, add_sub_cancel, le_refl]
      --> e : ¬(a = b ∧ c = d)
      · have : |E a b c d| ≤ _ := hE .. ▸ (abs_sum_le_sum_abs ..).trans (sum_le_sum fun _ _ => abs_sum_le_sum_abs ..)
        --> this : |E a b c d| ≤ ∑ i, ∑ i_1, |(A i * A i_1) a c * (A i * A i_1) b d|
        simpa [← ite_and, and_comm (a := c = d), e] using this
    --> ⊢ ∑ a, ∑ b, (∑ s, ∑ t, |(A s * A t) a c| * |(A s * A t) b d| + if c = d then if a = b then |E a a c c - l * ρ a| - E a a c c else 0 else 0) * (w a * w b) ≤ …
    · simp only [add_mul, sum_add_distrib, hB]
      --> ⊢ ∑ x, ∑ x_1, (∑ s, ∑ t, |(A s * A t) x c| * |(A s * A t) x_1 d|) * (w x * w x_1) + ∑ x, ∑ x_1, (if c = d then if x = x_1 then |E x x c c - l * ρ x| - E x x c c else 0 else 0) * (w x * w x_1) ≤ ∑ x, ∑ x_1, (∑ a, |(A x * A x_1) a c| * w a) * ∑ a, |(A x * A x_1) a d| * w a + …
      refine (congrArg₂ _ (by sum_ring) ?_).le
      --> ⊢ ∑ x, ∑ x_1, (if c = d then if x = x_1 then |E x x c c - l * ρ x| - E x x c c else 0 else 0) * (w x * w x_1) = if c = d then ∑ a, (|E a a c c - l * ρ a| - E a a c c) * (w a * w a) else 0
      simp

end Gap.Rg
end
end

section -- Gap.RGlue
/-! The assertions of num/frag/rough.py give the rough certificate (helper6). -/

noncomputable section
namespace Gap.Rg
open Matrix Finset Gap.Au

variable {X : Data} {ι : Type} [Fintype ι] {n r q : ℕ}

/-- The memory when `n` steps of the start-up are left. -/
abbrev Mem (X : Data) (n : ℕ) : Type := (range X.N).filter fun a => X.cl a / 16 = n

def Data.P (X : Data) : Par := ⟨X.e, X.eA, X.mu, X.c, X.d1, X.d2, X.k0, 2 * X.M⟩
def Data.J (X : Data) (n : ℕ) (a : Mem X n) : ℤ := X.cl a
def Data.Vn (X : Data) (n n' : ℕ) (i : Fin 4) (s : Fin 3) : Matrix (Mem X n) (Mem X n') ℝ :=
  .of fun a c => X.V i (3 * a + s) c
def Data.Kn (X : Data) (n : ℕ) (p q : Mem X n × Fin 3) : ℝ := X.K (3 * p.1 + p.2) (3 * q.1 + q.2)
def Data.rew (X : Data) (n : ℕ) (i : Fin 4) : ℝ := if i = 0 ∨ n ≠ 0 then 0 else X.mu

theorem r_zero : X.rew 0 = fun i => if i = 0 then 0 else X.P.μ := by ext; /-> x✝ : Fin 4  ⊢ X.rew 0 x✝ = if x✝ = 0 then 0 else X.P.μ -/ simp [Data.rew, Data.P]
theorem div3 (a : ℕ) (s : Fin 3) : (3 * a + s) / 3 = a := by omega
theorem mod3 (a : ℕ) (s : Fin 3) : (3 * a + s) % 3 = s := by omega
theorem eq3 (a b : ℕ) (s t : Fin 3) : 3 * a + s = 3 * b + t ↔ a = b ∧ s = t := by omega
theorem Q0 (a) : X.Q 0 a = X.cl a := rfl
theorem Q1 (a) (s : Fin 3) : X.Q 1 (3 * a + s) = X.cl a + s := by simp [Data.Q, div3]
theorem Q2 (a) (s : Fin 3) : X.Q 2 (3 * a + s) = X.Q 1 a + s := by simp [Data.Q, div3]

theorem sum_three (f : ℕ → ℝ) : ∑ x ∈ range (n * 3), f x = ∑ a ∈ range n, ∑ s : Fin 3, f (3 * a + s) := by
  induction n with
  --> ⊢ ∑ x ∈ range (0 * 3), f x = ∑ a ∈ range 0, ∑ s, f (3 * a + ↑s)
  | zero => simp
  --> ih : ∑ x ∈ range (n * 3), f x = ∑ a ∈ range n, ∑ s, f (3 * a + ↑s)
  --> ⊢ ∑ x ∈ range ((n + 1) * 3), f x = ∑ a ∈ range (n + 1), ∑ s, f (3 * a + ↑s)
  | succ n ih => rw [Nat.succ_mul, sum_range_add, ih, sum_range_succ _ n, sum_range (n := 3), mul_comm]

theorem bond_eq (X : Data) (s t u v : Fin 3) : Problem.bond (s, t) (u, v) = X.h s t u v := by
  have e (s t u v : Fin 3) : Problem.exchange (s, t) (u, v) = ((if s = v ∧ t = u then 1 else 0)
      - if s.val + t = 2 ∧ u.val + v = 2 then (-1) ^ (s.val + u) else 0 : ℤ) := by
    have h1 (s t) : Problem.Sz s t = (if s = t then s.val - 1 else 0 : ℤ) := by
      fin_cases s <;> fin_cases t <;> simp [Problem.Sz]
    have h2 (s t) : Problem.raise s t = (if s.val = t + 1 then 1 else 0 : ℤ) * √2 := by
      fin_cases s <;> fin_cases t <;> simp [Problem.raise]
    have h3 (a b c d : ℝ) : 1 / 2 * (a * √2 * (b * √2) + c * √2 * (d * √2)) = a * b + c * d := by
      linear_combination (a * b + c * d) / 2 * Real.mul_self_sqrt zero_le_two
    simp only [Problem.exchange, Matrix.add_apply, Matrix.smul_apply, kroneckerMap_apply, transpose_apply, h1, h2, h3,
      smul_eq_mul, ← Int.cast_mul, ← Int.cast_add, Int.cast_inj]
    --> ⊢ ((if s = u then ↑↑s - 1 else 0) * if t = v then ↑↑t - 1 else 0) + (((if ↑s = ↑u + 1 then 1 else 0) * if ↑v = ↑t + 1 then 1 else 0) + (if ↑u = ↑s + 1 then 1 else 0) * if ↑t = ↑v + 1 then 1 else 0) = (if s = v ∧ t = u then 1 else 0) - …
    revert s t u v; decide
  have h4 (a b : ℤ) (c : ℕ) (h : 5 * a + b + 4 = c) : (a + 1 / 5 * b : ℝ) = (c - 4) / 5 := by
    rw [← Int.cast_natCast, ← h]; push_cast; /-> ⊢ ↑a + 1 / 5 * ↑b = (5 * ↑a + ↑b + 4 - 4) / 5 -/ ring
  simp only [Problem.bond, Matrix.add_apply, Matrix.smul_apply, mul_apply, Fintype.sum_prod_type, e, ← Int.cast_mul,
    ← Int.cast_sum]
  --> ⊢ ↑((if s = v ∧ t = u then 1 else 0) - if ↑s + ↑t = 2 ∧ ↑u + ↑v = 2 then (-1) ^ (↑s + ↑u) else 0) + (1 / 5) • ↑(∑ x, ∑ x_1, ((if s = x_1 ∧ t = x then 1 else 0) - if ↑s + ↑t = 2 ∧ ↑x + ↑x_1 = 2 then (-1) ^ (↑s + ↑x) else 0) * ((if x = v ∧ x_1 = u then 1 else 0) - if ↑x + ↑x_1 = 2 ∧ ↑u + ↑v = 2 then (-1) ^ (↑x + ↑u) else 0)) = X.h ↑s ↑t ↑u ↑v
  refine h4 _ _ _ ?_
  --> ⊢ 5 * … + ∑ x, … + 4 = ↑(((if ↑s = ↑v ∧ ↑t = ↑u then 5 else 0) + if ↑s = ↑u ∧ ↑t = ↑v then 1 else 0) + if ↑s + ↑t = 2 ∧ ↑u + ↑v = 2 then 8 * ((↑s + ↑u) % 2) else 4)
  revert s t u v; decide

theorem K_symm (x y) : X.K x y = X.K y x := by simp only [Data.K, eq_comm (a := X.Q 1 x), max_comm x, min_comm x]

theorem store (X : Data) (n) : IsStore (X.J n) (X.Kn n) := ⟨fun _ _ => K_symm .., fun p q h => by
  --> ⊢ X.J n p.1 + ↑↑p.2 = X.J n q.1 + ↑↑q.2
  have := (ite_ne_right_iff.1 h).1
  --> this : X.Q 1 (3 * ↑p.1 + ↑p.2) = X.Q 1 (3 * ↑q.1 + ↑q.2)
  simp only [Q1, Data.J] at this ⊢; /-> this : X.cl ↑p.1 + ↑p.2 = X.cl ↑q.1 + ↑q.2  ⊢ ↑(X.cl ↑p.1) + ↑↑p.2 = ↑(X.cl ↑q.1) + ↑↑q.2 -/ omega⟩

/-- `e` enumerates the states of the memory `n` and `r` sites. -/
structure Enc (X : Data) (r n : ℕ) (e : ι → ℕ) : Prop where
  lt : r < 3
  inj : e.Injective
  mem : ∀ i, e i < X.N * 3 ^ r ∧ X.Q r (e i) / 16 = n
  sum : ∀ f : ℕ → ℝ, ∑ i, f (e i) = ∑ x ∈ range (X.N * 3 ^ r), if X.Q r x / 16 = n then f x else 0

theorem enc0 (X : Data) (n) : Enc X 0 n fun a : Mem X n => a :=
  ⟨by omega, Subtype.val_injective, by simp [Q0], fun f => by rw [sum_coe_sort, sum_filter, pow_zero, mul_one]; /-> ⊢ (∑ a ∈ range X.N, if X.cl a / 16 = n then f a else 0) = ∑ x ∈ range X.N, if X.Q 0 x / 16 = n then f x else 0 -/ rfl⟩

def Certified (P : Par) (τ kmax kv : ℝ) : Prop :=
  ∃ (ι : Type) (_ : Fintype ι) (_ : DecidableEq ι) (J : ι → ℤ), ∃ V K σ, Cert P J V K σ ∧ Hop P τ kmax kv V K σ

namespace Ok
variable (h : Ok X) {e : ι → ℕ}
include h

theorem mem (a : Mem X n) : 16 * n + 3 ≤ X.cl a ∧ X.cl a < 16 * n + 12 := by
  have h1 := mem_filter.1 a.2
  --> h1 : ↑a ∈ range X.N ∧ X.cl ↑a / 16 = n
  obtain ⟨h2, h3, -⟩ := h.cls a (mem_range.1 h1.1)
  --> h2 : 3 ≤ X.cl ↑a % 16;  h3 : X.cl ↑a % 16 < 12
  omega

theorem enc_succ (he : Enc X r n e) (hr : r < 2) : Enc X (r + 1) n fun p : ι × Fin 3 => 3 * e p.1 + p.2 := by
  have key (x) (s : Fin 3) (hx : x < X.N * 3 ^ r) : X.Q (r + 1) (3 * x + s) / 16 = X.Q r x / 16 := by
    interval_cases r
    --> he : Enc X 0 n e;  hr : 0 < 2;  hx : x < X.N * 3 ^ 0  ⊢ X.Q (0 + 1) (3 * x + ↑s) / 16 = X.Q 0 x / 16
    · obtain ⟨-, h1, -⟩ := h.cls x (by omega); rw [Q1, Q0]; /-> h1 : X.cl x % 16 < 12  ⊢ (X.cl x + ↑s) / 16 = X.cl x / 16 -/ omega
    --> he : Enc X 1 n e;  hr : 1 < 2;  hx : x < X.N * 3 ^ 1  ⊢ X.Q (1 + 1) (3 * x + ↑s) / 16 = X.Q 1 x / 16
    · obtain ⟨-, h1, -⟩ := h.cls (x / 3) (by omega); rw [Q2]; simp [Data.Q]; /-> h1 : X.cl (x / 3) % 16 < 12  ⊢ (X.cl (x / 3) + x % 3 + ↑s) / 16 = (X.cl (x / 3) + x % 3) / 16 -/ omega
  refine ⟨by omega, fun p q => by simp [eq3, he.inj.eq_iff, Prod.ext_iff], fun p => ?_, fun f => ?_⟩
  --> p : ι × Fin 3  ⊢ 3 * e p.1 + ↑p.2 < X.N * 3 ^ (r + 1) ∧ X.Q (r + 1) (3 * e p.1 + ↑p.2) / 16 = n
  · have := he.mem p.1
    --> this : e p.1 < X.N * 3 ^ r ∧ X.Q r (e p.1) / 16 = n
    rw [key _ _ this.1, pow_succ, ← mul_assoc]; /-> ⊢ 3 * e p.1 + ↑p.2 < X.N * 3 ^ r * 3 ∧ X.Q r (e p.1) / 16 = n -/ omega
  --> f : ℕ → ℝ
  --> ⊢ ∑ i, f (3 * e i.1 + ↑i.2) = ∑ x ∈ range (X.N * 3 ^ (r + 1)), if X.Q (r + 1) x / 16 = n then f x else 0
  · rw [Fintype.sum_prod_type, he.sum fun x => ∑ s : Fin 3, f (3 * x + s), pow_succ, ← mul_assoc, sum_three]
    --> ⊢ (∑ x ∈ range (X.N * 3 ^ r), if X.Q r x / 16 = n then ∑ s, f (3 * x + ↑s) else 0) = ∑ a ∈ range (X.N * 3 ^ r), ∑ s, if X.Q (r + 1) (3 * a + ↑s) / 16 = n then f (3 * a + ↑s) else 0
    exact sum_congr rfl fun x hx => by simp [key _ _ (mem_range.1 hx)]

theorem enc1 (n) : Enc X 1 n fun p : Mem X n × Fin 3 => 3 * p.1 + p.2 := h.enc_succ (enc0 X n) (by omega)

theorem fiber (he : Enc X r n e) (hq : q / 16 = n) (f : ℕ → ℝ) :
    ∑ j ∈ range (X.cnt r q), f j = ∑ i, if X.Q r (e i) = q then f (X.pos r (e i)) else 0 := by
  have _ := h
  rw [he.sum fun x => if X.Q r x = q then f (X.pos r x) else 0, Data.cnt]
  --> ⊢ ∑ j ∈ range (∑ x ∈ range (X.N * 3 ^ r), if X.Q r x = q then 1 else 0), f j = ∑ x ∈ range (X.N * 3 ^ r), if X.Q r x / 16 = n then if X.Q r x = q then f (X.pos r x) else 0 else 0
  induction X.N * 3 ^ r with
  --> ⊢ ∑ j ∈ range (∑ x ∈ range 0, if X.Q r x = q then 1 else 0), f j = ∑ x ∈ range 0, …
  | zero => simp
  | succ N ih =>
    --> N : ℕ
    --> ih : ∑ j ∈ range (∑ x ∈ range N, if X.Q r x = q then 1 else 0), f j = ∑ x ∈ range N, if X.Q r x / 16 = n then if X.Q r x = q then f (X.pos r x) else 0 else 0
    --> ⊢ ∑ j ∈ range (∑ x ∈ range (N + 1), if X.Q r x = q then 1 else 0), f j = ∑ x ∈ range (N + 1), …
    rw [sum_range_succ, sum_range_succ, ← ih]
    --> ⊢ ∑ j ∈ range ((∑ x ∈ range N, if X.Q r x = q then 1 else 0) + if X.Q r N = q then 1 else 0), f j = ∑ j ∈ range (∑ x ∈ range N, if X.Q r x = q then 1 else 0), f j + if X.Q r N / 16 = n then if X.Q r N = q then f (X.pos r N) else 0 else 0
    by_cases h1 : X.Q r N = q <;> simp only [h1, hq, if_true, if_false, ite_self, add_zero, sum_range_succ, Data.pos]

theorem pos_lt (he : Enc X r n e) (i) (hq : X.Q r (e i) = q) : X.pos r (e i) < X.cnt r q :=
  hq ▸ (h.enum r he.lt _ (he.mem i).1).1

theorem idx_pos (he : Enc X r n e) (i) (hq : X.Q r (e i) = q) : X.idx r q (X.pos r (e i)) = e i :=
  hq ▸ (h.enum r he.lt _ (he.mem i).1).2

theorem nn (k : ℕ) (he : Enc X r n e) (hr : X.rk k = r) (hk : k < 6) (hn : n ≤ if k = 3 ∨ k = 4 then X.k0 else 0)
    {M : ι → ι → ℝ} (hs : ∀ i j, M i j = M j i) (h0 : ∀ i j, X.Q r (e i) ≠ X.Q r (e j) → M i j = 0)
    (hM : ∀ i j, X.Q r (e i) = X.Q r (e j) → M i j = X.mat k (e i) (e j)) : NN M := fun x => by
  --> ⊢ 0 ≤ ∑ i, ∑ j, x i * M i j * x j
  have h1 : 0 ≤ ∑ q ∈ univ.image fun i => X.Q r (e i), ∑ i, if X.Q r (e i) = q then
      ∑ j, if X.Q r (e j) = q then x i * X.tri k (e i) (e j) * x j else 0 else 0 := sum_nonneg fun q hq => by
    --> q : ℕ;  hq : q ∈ image (fun i => X.Q r (e i)) univ
    --> ⊢ 0 ≤ ∑ i, if X.Q r (e i) = q then ∑ j, if X.Q r (e j) = q then x i * X.tri k (e i) (e j) * x j else 0 else 0
    have hq : q / 16 = n := by obtain ⟨i, -, rfl⟩ := mem_image.1 hq; /-> i : ι;  hq : X.Q r (e i) ∈ image (fun i => X.Q r (e i)) univ  ⊢ X.Q r (e i) / 16 = n -/ exact (he.mem i).2
    have := h.par2.2.1
    --> this : X.k0 ≤ 20
    have h2 := h.psd k hk (q / 49) (by split_ifs at hn <;> omega) (q / 7 % 7) (by omega) (q % 7) (by omega)
    --> h2 : (if k = 3 ∨ k = 4 then X.k0 else 0) < (49 * (q / 49) + 7 * (q / 7 % 7) + q % 7) / 16 ∨ Psd (X.cnt (X.rk k) (49 * (q / 49) + 7 * (q / 7 % 7) + q % 7)) fun i j => X.tri k (X.idx (X.rk k) (49 * (q / 49) + 7 * (q / 7 % 7) + q % 7) i) (X.idx (X.rk k) (49 * (q / 49) + 7 * (q / 7 % 7) + q % 7) j)
    rw [show 49 * (q / 49) + 7 * (q / 7 % 7) + q % 7 = q by omega, hr] at h2
    --> h2 : (if k = 3 ∨ k = 4 then X.k0 else 0) < q / 16 ∨ Psd (X.cnt r q) fun i j => X.tri k (X.idx r q i) (X.idx r q j)
    simpa +contextual only [h.fiber he hq, h.idx_pos he, he.inj.extend_apply] using
      h2.resolve_left (by omega) fun j => e.extend x 0 (X.idx r q j)
  rw [sum_comm] at h1
  --> h1 : 0 ≤ ∑ y, ∑ x_1 ∈ image (fun i => X.Q r (e i)) univ, if X.Q r (e y) = x_1 then ∑ j, if X.Q r (e j) = x_1 then x y * X.tri k (e y) (e j) * x j else 0 else 0
  simp only [sum_ite_eq, mem_image, mem_univ, true_and, exists_apply_eq_apply (fun i => X.Q r (e i)), if_true] at h1
  --> h1 : 0 ≤ ∑ x_1, ∑ j, if X.Q r (e j) = X.Q r (e x_1) then x x_1 * X.tri k (e x_1) (e j) * x j else 0
  have h2 := add_nonneg h1 (h1.trans_eq sum_comm)
  --> h2 : 0 ≤ (∑ x_1, ∑ j, if X.Q r (e j) = X.Q r (e x_1) then x x_1 * X.tri k (e x_1) (e j) * x j else 0) + ∑ y, ∑ x_1, if X.Q r (e y) = X.Q r (e x_1) then x x_1 * X.tri k (e x_1) (e y) * x y else 0
  refine nonneg_of_mul_nonneg_right (h2.trans_eq ?_) two_pos
  --> ⊢ ((∑ x_1, ∑ j, if X.Q r (e j) = X.Q r (e x_1) then x x_1 * X.tri k (e x_1) (e j) * x j else 0) + ∑ y, ∑ x_1, if X.Q r (e y) = X.Q r (e x_1) then x x_1 * X.tri k (e x_1) (e y) * x y else 0) = 2 * ∑ i, ∑ j, x i * M i j * x j
  simp only [← sum_add_distrib, mul_sum]
  --> ⊢ ∑ x_1, ∑ x_2, ((if X.Q r (e x_2) = X.Q r (e x_1) then x x_1 * X.tri k (e x_1) (e x_2) * x x_2 else 0) + if X.Q r (e x_1) = X.Q r (e x_2) then x x_2 * X.tri k (e x_2) (e x_1) * x x_1 else 0) = ∑ x_1, ∑ i, 2 * (x x_1 * M x_1 i * x i)
  congr! 2 with i _ j
  --> i : ι;  a✝¹ : i ∈ univ;  j : ι;  a✝ : j ∈ univ
  --> ⊢ ((if X.Q r (e j) = X.Q r (e i) then x i * X.tri k (e i) (e j) * x j else 0) + if X.Q r (e i) = X.Q r (e j) then x j * X.tri k (e j) (e i) * x i else 0) = 2 * (x i * M i j * x j)
  by_cases hq : X.Q r (e i) = X.Q r (e j)
  --> hq : X.Q r (e i) = X.Q r (e j)
  · simp only [hq, Data.tri, ← hM, hs j i, if_true]
    --> ⊢ (x i * if e i < e j then 0 else (if e i = e j then 1 else 2) * M i j) * x j + (x j * if e j < e i then 0 else (if e j = e i then 1 else 2) * M i j) * x i = 2 * (x i * M i j * x j)
    rcases lt_trichotomy (e i) (e j) with h | h | h <;>
      simp (disch := omega) only [if_pos, if_neg] <;> ring
  --> hq : ¬X.Q r (e i) = X.Q r (e j)
  · simp [hq, Ne.symm hq, h0 i j hq]

omit h in
theorem tg_eq (hq : 16 * n + 2 ≤ q ∧ q < 16 * n + 16) (i : Fin 4) :
    X.tg q i / 16 = n - 1 ∧ X.tg q i + (if i.val = 0 then 1 else 3 - i.val) + 16 * min n 1 = q := by
  unfold Data.tg; /-> ⊢ ((if q < 16 then q else q - 16) - if ↑i = 0 then 1 else 3 - ↑i) / 16 = n - 1 ∧ (((if q < 16 then q else q - 16) - if ↑i = 0 then 1 else 3 - ↑i) + if ↑i = 0 then 1 else 3 - ↑i) + 16 * min n 1 = q -/ split_ifs <;> omega

theorem tg1 (a : Mem X n) (s : Fin 3) (i : Fin 4) : X.tg (X.cl a + s) i / 16 = n - 1 ∧
    X.tg (X.cl a + s) i + (if i.val = 0 then 1 else 3 - i.val) + 16 * min n 1 = X.cl a + s :=
  tg_eq (by have := h.mem a; omega) i

theorem cov {n' i s a c} (h1 : X.Vn n n' i s a c ≠ 0) :
    X.cl c + (if i.val = 0 then 1 else 3 - i.val) + 16 * min n 1 = X.cl a + s := by
  rw [(ite_ne_right_iff.1 h1).1, Q1, (h.tg1 a s i).2]

/-- A sum over the nonzero entries in a row of `V`. -/
theorem row (a : Mem X n) (s : Fin 3) (i : Fin 4) {f : ℕ → ℝ} {g : Mem X (n - 1) → ℝ}
    (hf : ∀ c : Mem X (n - 1), X.cl c = X.tg (X.cl a + s) i → X.idx 0 (X.tg (X.cl a + s) i) (X.pos 0 c) = c →
      f (X.pos 0 c) = X.v i (3 * a + s) (X.pos 0 c) * g c) :
    ∑ j ∈ range (X.cnt 0 (X.tg (X.cl a + s) i)), f j = ∑ c, X.Vn n _ i s a c * g c := by
  rw [h.fiber (enc0 X _) (h.tg1 a s i).1]
  --> ⊢ (∑ i_1, if X.Q 0 ↑i_1 = X.tg (X.cl ↑a + ↑s) ↑i then f (X.pos 0 ↑i_1) else 0) = ∑ c, X.Vn n (n - 1) i s a c * g c
  simp only [Data.Vn, of_apply, Data.V, Q0, Q1, ite_mul, zero_mul]
  --> ⊢ (∑ i_1, if X.cl ↑i_1 = X.tg (X.cl ↑a + ↑s) ↑i then f (X.pos 0 ↑i_1) else 0) = ∑ x, if X.cl ↑x = X.tg (X.cl ↑a + ↑s) ↑i then X.v (↑i) (3 * ↑a + ↑s) (X.pos 0 ↑x) * g x else 0
  exact sum_congr rfl fun c _ => ite_congr rfl (fun hc => hf c hc (h.idx_pos (enc0 X _) c hc)) fun _ => rfl

omit h in
theorem leak_symm {n'} (p q) : leak (X.Vn n n') p q = leak (X.Vn n n') q p := by
  simp only [leak, eq_comm (a := p), mul_comm]

theorem leak_zero {n'} (p q : Mem X n × Fin 3) (hq : X.cl p.1 + p.2 ≠ X.cl q.1 + q.2) : leak (X.Vn n n') p q = 0 := by
  rw [leak, if_neg (by rintro rfl; exact hq rfl), sum_eq_zero fun i _ => sum_eq_zero fun c _ => ?_, sub_self]
  --> i : Fin 4;  x✝¹ : i ∈ univ;  c : Mem X n';  x✝ : c ∈ univ
  --> ⊢ X.Vn n n' i p.2 p.1 c * X.Vn n n' i q.2 q.1 c = 0
  by_contra h0
  --> h0 : ¬X.Vn n n' i p.2 p.1 c * X.Vn n n' i q.2 q.1 c = 0  ⊢ False
  exact hq ((h.cov (left_ne_zero_of_mul h0)).symm.trans (h.cov (right_ne_zero_of_mul h0)))

theorem leak_nn (hn : n ≤ X.k0) : NN (leak (X.Vn n (n - 1))) := by
  refine h.nn 3 (h.enc1 n) rfl (by omega) hn leak_symm (by simpa only [Q1] using h.leak_zero) fun p q hq => ?_
  --> p q : Mem X n × Fin 3;  hq : X.Q 1 (3 * ↑p.1 + ↑p.2) = X.Q 1 (3 * ↑q.1 + ↑q.2)
  --> ⊢ leak (X.Vn n (n - 1)) p q = X.mat 3 (3 * ↑p.1 + ↑p.2) (3 * ↑q.1 + ↑q.2)
  simp only [Q1] at hq
  --> hq : X.cl ↑p.1 + ↑p.2 = X.cl ↑q.1 + ↑q.2
  simp only [leak, Data.mat, Nat.reduceEqDiff, if_false, if_true, (h.enc1 n).inj.eq_iff, sum_range (n := 4), Q1]
  --> ⊢ (if p = q then 1 else 0) - ∑ i, ∑ c, X.Vn n (n - 1) i p.2 p.1 c * X.Vn n (n - 1) i q.2 q.1 c = (if p = q then 1 else 0) - ∑ i, ∑ x ∈ range (X.cnt 0 (X.tg (X.cl ↑p.1 + ↑p.2) ↑i)), X.v (↑i) (3 * ↑p.1 + ↑p.2) x * X.v (↑i) (3 * ↑q.1 + ↑q.2) x
  congr! 2 with i
  --> i : Fin 4;  a✝ : i ∈ univ
  --> ⊢ ∑ c, X.Vn n (n - 1) i p.2 p.1 c * X.Vn n (n - 1) i q.2 q.1 c = ∑ x ∈ range (X.cnt 0 (X.tg (X.cl ↑p.1 + ↑p.2) ↑i)), X.v (↑i) (3 * ↑p.1 + ↑p.2) x * X.v (↑i) (3 * ↑q.1 + ↑q.2) x
  exact (h.row _ _ _ fun c h1 _ => by simp only [Data.Vn, of_apply, Data.V, Q1, h1, hq, if_true]).symm

theorem kv_eq (i : Fin 4) (b : Mem X n) (s t u : Fin 3) (c : Mem X (n - 1))
    (hq : X.cl c + t = X.tg (X.cl b + s) i + u) : X.KV i (3 * b + s) u (3 * c + t) =
    ∑ d, X.Vn n _ i s b d * X.Kn _ (c, t) (d, u)
      + if t = u then (X.rew n i - X.z) * X.Vn n _ i s b c else 0 := by
  have := h.mem b
  --> this : 16 * n + 3 ≤ X.cl ↑b ∧ X.cl ↑b < 16 * n + 12
  simp only [Data.KV, Q1, div3, mod3, Fin.val_inj, Fin.val_eq_zero_iff, show 16 ≤ X.cl b + s ↔ n ≠ 0 by omega]
  --> ⊢ (∑ x ∈ range (X.cnt 0 (X.tg (X.cl ↑b + ↑s) ↑i)), X.k (max (3 * ↑c + ↑t) (3 * X.idx 0 (X.tg (X.cl ↑b + ↑s) ↑i) x + ↑u)) (X.pos 1 (min (3 * ↑c + ↑t) (3 * X.idx 0 (X.tg (X.cl ↑b + ↑s) ↑i) x + ↑u))) * X.v (↑i) (3 * ↑b + ↑s) x + if t = u then ((if i = 0 ∨ n ≠ 0 then 0 else X.mu) - X.z) * X.V (↑i) (3 * ↑b + ↑s) ↑c else 0) = …
  refine congrArg₂ _ (h.row _ _ _ fun d h1 h2 => ?_) rfl
  --> d : Mem X (n - 1);  h1 : X.cl ↑d = X.tg (X.cl ↑b + ↑s) ↑i
  --> h2 : X.idx 0 (X.tg (X.cl ↑b + ↑s) ↑i) (X.pos 0 ↑d) = ↑d
  --> ⊢ X.k (max (3 * ↑c + ↑t) (3 * X.idx 0 (X.tg (X.cl ↑b + ↑s) ↑i) (X.pos 0 ↑d) + ↑u)) (X.pos 1 (min (3 * ↑c + ↑t) (3 * X.idx 0 (X.tg (X.cl ↑b + ↑s) ↑i) (X.pos 0 ↑d) + ↑u))) * X.v (↑i) (3 * ↑b + ↑s) (X.pos 0 ↑d) = X.v (↑i) (3 * ↑b + ↑s) (X.pos 0 ↑d) * X.Kn (n - 1) (c, t) (d, u)
  rw [h2, mul_comm, Data.Kn, Data.K, if_pos (by simp only [Q1]; /-> ⊢ X.cl ↑c + ↑t = X.cl ↑d + ↑u -/ omega)]

theorem term_eq (i : Fin 4) (a b : Mem X n) (s t s' u : Fin 3) (hq : X.cl a + s + t = X.cl b + s' + u) :
    ∑ j ∈ range (X.cnt 0 (X.tg (X.cl a + s) i)),
      X.v i (3 * a + s) j * X.kv i (3 * (3 * b + s') + u) (X.pos 1 (3 * X.idx 0 (X.tg (X.cl a + s) i) j + t)) =
    ∑ c, X.Vn n (n - 1) i s a c * (∑ d, X.Vn n _ i s' b d * X.Kn _ (c, t) (d, u)
      + if t = u then (X.rew n i - X.z) * X.Vn n _ i s' b c else 0) := by
  refine h.row _ _ _ fun c h1 h2 => ?_
  --> c : Mem X (n - 1);  h1 : X.cl ↑c = X.tg (X.cl ↑a + ↑s) ↑i
  --> h2 : X.idx 0 (X.tg (X.cl ↑a + ↑s) ↑i) (X.pos 0 ↑c) = ↑c
  --> ⊢ X.v (↑i) (3 * ↑a + ↑s) (X.pos 0 ↑c) * X.kv (↑i) (3 * (3 * ↑b + ↑s') + ↑u) (X.pos 1 (3 * X.idx 0 (X.tg (X.cl ↑a + ↑s) ↑i) (X.pos 0 ↑c) + ↑t)) = X.v (↑i) (3 * ↑a + ↑s) (X.pos 0 ↑c) * …
  have := h.mem b
  --> this : 16 * n + 3 ≤ X.cl ↑b ∧ X.cl ↑b < 16 * n + 12
  have := (h.tg1 a s i).2
  --> this : (X.tg (X.cl ↑a + ↑s) ↑i + if ↑i = 0 then 1 else 3 - ↑i) + 16 * min n 1 = X.cl ↑a + ↑s
  have := (h.tg1 b s' i).2
  --> this : (X.tg (X.cl ↑b + ↑s') ↑i + if ↑i = 0 then 1 else 3 - ↑i) + 16 * min n 1 = X.cl ↑b + ↑s'
  have := (tg_eq (X := X) (n := n) (q := X.cl b + s' + u) (by omega) i).2
  --> this : (X.tg (X.cl ↑b + ↑s' + ↑u) ↑i + if ↑i = 0 then 1 else 3 - ↑i) + 16 * min n 1 = X.cl ↑b + ↑s' + ↑u
  have h3 : X.Q 1 (3 * c + t) = X.tg (X.Q 2 (3 * (3 * b + s') + u)) i := by simp only [Q1, Q2]; /-> ⊢ X.cl ↑c + ↑t = X.tg (X.cl ↑b + ↑s' + ↑u) ↑i -/ omega
  simp only [h2, Data.kv, h.pos_lt (h.enc1 _) (c, t) h3, h.idx_pos (h.enc1 _) (c, t) h3, if_true, div3, mod3]
  --> ⊢ X.v (↑i) (3 * ↑a + ↑s) (X.pos 0 ↑c) * X.KV (↑i) (3 * ↑b + ↑s') (↑u) (3 * ↑c + ↑t) = …
  rw [h.kv_eq _ _ _ _ _ _ (by omega)]

theorem VV_eq (i k : Fin 4) (a c : Mem X 0) (s t : Fin 3) :
    X.VV i k (3 * (3 * a + s) + t) c = (X.Vn 0 0 i s * X.Vn 0 0 k t) a c := by
  simp only [Data.VV, div3, mod3, Q1]
  --> ⊢ ∑ x ∈ range (X.cnt 0 (X.tg (X.cl ↑a + ↑s) ↑i)), X.v (↑i) (3 * ↑a + ↑s) x * X.V (↑k) (3 * X.idx 0 (X.tg (X.cl ↑a + ↑s) ↑i) x + ↑t) ↑c = (X.Vn 0 0 i s * X.Vn 0 0 k t) a c
  exact h.row _ _ _ fun d _ h2 => by rw [h2]; /-> d : Mem X (0 - 1);  x✝ : X.cl ↑d = X.tg (X.cl ↑a + ↑s) ↑i;  h2 : X.idx 0 (X.tg (X.cl ↑a + ↑s) ↑i) (X.pos 0 ↑d) = ↑d  ⊢ X.v (↑i) (3 * ↑a + ↑s) (X.pos 0 ↑d) * X.V (↑k) (3 * ↑d + ↑t) ↑c = X.v (↑i) (3 * ↑a + ↑s) (X.pos 0 ↑d) * X.Vn 0 0 k t d c -/ rfl

theorem VV_zero {i k : Fin 4} {a c : Mem X 0} {s t : Fin 3}
    (hq : X.cl c + (if i.val = 0 then 1 else 3 - i.val) + (if k.val = 0 then 1 else 3 - k.val) ≠ X.cl a + s + t) :
    (X.Vn 0 0 i s * X.Vn 0 0 k t) a c = 0 := mul_apply.trans <| sum_eq_zero fun b _ => by
  --> ⊢ X.Vn 0 0 i s a b * X.Vn 0 0 k t b c = 0
  by_contra h0
  --> h0 : ¬X.Vn 0 0 i s a b * X.Vn 0 0 k t b c = 0  ⊢ False
  have := h.cov (left_ne_zero_of_mul h0)
  --> this : (X.cl ↑b + if ↑i = 0 then 1 else 3 - ↑i) + 16 * min 0 1 = X.cl ↑a + ↑s
  have := h.cov (right_ne_zero_of_mul h0)
  --> this : (X.cl ↑c + if ↑k = 0 then 1 else 3 - ↑k) + 16 * min 0 1 = X.cl ↑b + ↑t
  omega

theorem tg2 (a : Mem X 0) (s t : Fin 3) (i : Fin 4) : X.tg (X.cl a + s + t - 1) i / 16 = 0 ∧
    X.tg (X.cl a + s + t - 1) i + (if i.val = 0 then 1 else 3 - i.val) + 1 = X.cl a + s + t := by
  have := h.mem a
  --> this : 16 * 0 + 3 ≤ X.cl ↑a ∧ X.cl ↑a < 16 * 0 + 12
  have := tg_eq (X := X) (n := 0) (q := X.cl a + s + t - 1) (by omega) i
  --> this : X.tg (X.cl ↑a + ↑s + ↑t - 1) ↑i / 16 = 0 - 1 ∧ (X.tg (X.cl ↑a + ↑s + ↑t - 1) ↑i + if ↑i = 0 then 1 else 3 - ↑i) + 16 * min 0 1 = X.cl ↑a + ↑s + ↑t - 1
  omega

theorem t_eq {i : Fin 4} {a c : Mem X 0} {s t : Fin 3} (hq : X.cl c = X.tg (X.cl a + s + t - 1) i) :
    X.t i (3 * (3 * a + s) + t) (X.pos 0 c) =
      (X.Vn 0 0 0 s * X.Vn 0 0 i t) a c + if i.val = 0 then 0 else (X.Vn 0 0 i s * X.Vn 0 0 0 t) a c := by
  simp only [Data.t, Q1, Q2, h.pos_lt (enc0 X 0) c hq, h.idx_pos (enc0 X 0) c hq, ← h.VV_eq, if_true, Fin.val_zero]

theorem hop_cov {i p c} (h0 : hopT (X.Vn 0 0) i p c ≠ 0) : X.cl c = X.tg (X.cl p.1.1 + p.1.2 + p.2 - 1) i := by
  contrapose! h0
  --> h0 : X.cl ↑c ≠ X.tg (X.cl ↑p.1.1 + ↑p.1.2 + ↑p.2 - 1) ↑i  ⊢ hopT (X.Vn 0 0) i p c = 0
  have := h.tg2 p.1.1 p.1.2 p.2 i
  --> this : X.tg (X.cl ↑p.1.1 + ↑p.1.2 + ↑p.2 - 1) ↑i / 16 = 0 ∧ (X.tg (X.cl ↑p.1.1 + ↑p.1.2 + ↑p.2 - 1) ↑i + if ↑i = 0 then 1 else 3 - ↑i) + 1 = X.cl ↑p.1.1 + ↑p.1.2 + ↑p.2
  rw [hopT, h.VV_zero, h.VV_zero, add_zero] <;> simp only [Fin.val_zero, if_true] <;> omega

theorem hop_eq (a b : Mem X 0) (s t s' u : Fin 3) (hq : X.cl a + s + t = X.cl b + s' + u) :
    hopMat (X.Vn 0 0) ((a, s), t) ((b, s'), u) = ∑ i ∈ range 3, ∑ j ∈ range (X.cnt 0 (X.tg (X.cl a + s + t - 1) (i + 1))),
      X.t (i + 1) (3 * (3 * a + s) + t) j * X.t (i + 1) (3 * (3 * b + s') + u) j := by
  rw [sum_range]
  --> ⊢ … = ∑ i, ∑ j ∈ range (X.cnt 0 (X.tg (X.cl ↑a + ↑s + ↑t - 1) (↑i + 1))), X.t (↑i + 1) (3 * (3 * ↑a + ↑s) + ↑t) j * X.t (↑i + 1) (3 * (3 * ↑b + ↑s') + ↑u) j
  refine sum_congr rfl fun i _ => .trans (sum_congr rfl fun c _ => ?_) (h.fiber (enc0 X 0) (h.tg2 a s t i.succ).1 _).symm
  --> i : Fin 3;  x✝¹ : i ∈ univ;  c : Mem X 0;  x✝ : c ∈ univ
  --> ⊢ hopT (X.Vn 0 0) i.succ ((a, s), t) c * hopT (X.Vn 0 0) i.succ ((b, s'), u) c = if X.Q 0 ↑c = X.tg (X.cl ↑a + ↑s + ↑t - 1) ↑i.succ then X.t (↑i + 1) (3 * (3 * ↑a + ↑s) + ↑t) (X.pos 0 ↑c) * X.t (↑i + 1) (3 * (3 * ↑b + ↑s') + ↑u) (X.pos 0 ↑c) else 0
  split_ifs with h1
  --> h1 : X.Q 0 ↑c = X.tg (X.cl ↑a + ↑s + ↑t - 1) ↑i.succ
  --> ⊢ hopT (X.Vn 0 0) i.succ ((a, s), t) c * hopT (X.Vn 0 0) i.succ ((b, s'), u) c = X.t (↑i + 1) (3 * (3 * ↑a + ↑s) + ↑t) (X.pos 0 ↑c) * X.t (↑i + 1) (3 * (3 * ↑b + ↑s') + ↑u) (X.pos 0 ↑c)
  · rw [← Fin.val_succ, h.t_eq h1, h.t_eq (hq ▸ h1)]; /-> ⊢ … = ((X.Vn 0 0 0 s * X.Vn 0 0 i.succ t) a c + if ↑i.succ = 0 then 0 else (X.Vn 0 0 i.succ s * X.Vn 0 0 0 t) a c) * ((X.Vn 0 0 0 s' * X.Vn 0 0 i.succ u) b c + if ↑i.succ = 0 then 0 else (X.Vn 0 0 i.succ s' * X.Vn 0 0 0 u) b c) -/ rfl
  --> h1 : ¬X.Q 0 ↑c = X.tg (X.cl ↑a + ↑s + ↑t - 1) ↑i.succ
  --> ⊢ hopT (X.Vn 0 0) i.succ ((a, s), t) c * hopT (X.Vn 0 0) i.succ ((b, s'), u) c = 0
  · rw [not_imp_comm.1 (h.hop_cov (p := ((a, s), t))) h1, zero_mul]

omit h in
theorem lmi_symm {n' r} (p q) :
    lmiMat X.e X.z (X.Kn n) (X.Vn n n') r (X.Kn n') p q = lmiMat X.e X.z (X.Kn n) (X.Vn n n') r (X.Kn n') q p := by
  have : ∀ s t u v, X.h s t u v = X.h u v s t := by intros; unfold Data.h; congr 3; /-> ⊢ (((if s✝ = v✝ ∧ t✝ = u✝ then 5 else 0) + if s✝ = u✝ ∧ t✝ = v✝ then 1 else 0) + if s✝ + t✝ = 2 ∧ u✝ + v✝ = 2 then 8 * ((s✝ + u✝) % 2) else 4) = ((if u✝ = t✝ ∧ v✝ = s✝ then 5 else 0) + if u✝ = s✝ ∧ v✝ = t✝ then 1 else 0) + if u✝ + v✝ = 2 ∧ s✝ + t✝ = 2 then 8 * ((u✝ + s✝) % 2) else 4 -/ grind
  unfold lmiMat
  congr 1
  --> ⊢ (((if p.2 = q.2 then X.Kn n p.1 q.1 - X.z * leak (X.Vn n n') p.1 q.1 else 0) + if p.1.1 = q.1.1 then Problem.bond (p.1.2, p.2) (q.1.2, q.2) else 0) - if p = q then X.e else 0) = ((if q.2 = p.2 then X.Kn n q.1 p.1 - X.z * leak (X.Vn n n') q.1 p.1 else 0) + if q.1.1 = p.1.1 then Problem.bond (q.1.2, q.2) (p.1.2, p.2) else 0) - if q = p then X.e else 0
  · simp only [bond_eq X, this p.1.2, leak_symm p.1, (store X n).1 p.1, eq_comm]
  --> ⊢ ∑ i, ∑ c, ∑ d, X.Vn n n' i p.1.2 p.1.1 c * (X.Kn n' (c, p.2) (d, q.2) + if (c, p.2) = (d, q.2) then r i else 0) * X.Vn n n' i q.1.2 q.1.1 d = ∑ i, ∑ c, ∑ d, X.Vn n n' i q.1.2 q.1.1 c * (X.Kn n' (c, q.2) (d, p.2) + if (c, q.2) = (d, p.2) then r i else 0) * X.Vn n n' i p.1.2 p.1.1 d
  · peel_sum 0 0 i -
    --> i : Fin 4
    --> ⊢ ∑ c, ∑ d, X.Vn n n' i p.1.2 p.1.1 c * (X.Kn n' (c, p.2) (d, q.2) + if (c, p.2) = (d, q.2) then r i else 0) * X.Vn n n' i q.1.2 q.1.1 d = ∑ c, ∑ d, X.Vn n n' i q.1.2 q.1.1 c * (X.Kn n' (c, q.2) (d, p.2) + if (c, q.2) = (d, p.2) then r i else 0) * X.Vn n n' i p.1.2 p.1.1 d
    peel_sum 0 1 c -
    --> c : Mem X n'
    --> ⊢ … = ∑ i_1, X.Vn n n' i q.1.2 q.1.1 i_1 * (X.Kn n' (i_1, q.2) (c, p.2) + if (i_1, q.2) = (c, p.2) then r i else 0) * X.Vn n n' i p.1.2 p.1.1 c
    peel_sum 0 0 d -
    --> d : Mem X n'
    --> ⊢ … = X.Vn n n' i q.1.2 q.1.1 d * (X.Kn n' (d, q.2) (c, p.2) + if (d, q.2) = (c, p.2) then r i else 0) * X.Vn n n' i p.1.2 p.1.1 c
    simp only [(store X n').1 (c, _), eq_comm (a := (c, _))]; /-> ⊢ X.Vn n n' i p.1.2 p.1.1 c * … * X.Vn n n' i q.1.2 q.1.1 d = X.Vn n n' i q.1.2 q.1.1 d * (X.Kn n' (d, q.2) (c, p.2) + if (d, q.2) = (c, p.2) then r i else 0) * X.Vn n n' i p.1.2 p.1.1 c -/ ring

theorem lmi_zero {n' r} (p q : (Mem X n × Fin 3) × Fin 3) (hq : X.cl p.1.1 + p.1.2 + p.2 ≠ X.cl q.1.1 + q.1.2 + q.2) :
    lmiMat X.e X.z (X.Kn n) (X.Vn n n') r (X.Kn n') p q = 0 := by
  rw [lmiMat, ite_eq_right_iff.2 fun e => ?_, ite_eq_right_iff.2 fun e => ?_, if_neg (by rintro rfl; /-> hq : X.cl ↑p.1.1 + ↑p.1.2 + ↑p.2 ≠ X.cl ↑p.1.1 + ↑p.1.2 + ↑p.2  ⊢ False -/ exact hq rfl),
    sum_eq_zero fun i _ => sum_eq_zero fun c _ => sum_eq_zero fun d _ => ?_]
  --> ⊢ 0 + 0 - 0 - 0 = 0
  · simp
  --> i : Fin 4;  x✝² : i ∈ univ;  c : Mem X n';  x✝¹ : c ∈ univ;  d : Mem X n';  x✝ : d ∈ univ
  --> ⊢ X.Vn n n' i p.1.2 p.1.1 c * (X.Kn n' (c, p.2) (d, q.2) + if (c, p.2) = (d, q.2) then r i else 0) * X.Vn n n' i q.1.2 q.1.1 d = 0
  · by_contra h0
    --> h0 : ¬X.Vn n n' i p.1.2 p.1.1 c * (X.Kn n' (c, p.2) (d, q.2) + if (c, p.2) = (d, q.2) then r i else 0) * X.Vn n n' i q.1.2 q.1.1 d = 0
    --> ⊢ False
    have := h.cov (left_ne_zero_of_mul (left_ne_zero_of_mul h0))
    --> this : (X.cl ↑c + if ↑i = 0 then 1 else 3 - ↑i) + 16 * min n 1 = X.cl ↑p.1.1 + ↑p.1.2
    have := h.cov (right_ne_zero_of_mul h0)
    --> this : (X.cl ↑d + if ↑i = 0 then 1 else 3 - ↑i) + 16 * min n 1 = X.cl ↑q.1.1 + ↑q.1.2
    rw [Data.Kn, Data.K, if_neg (by simp only [Q1]; omega), if_neg (by rw [Prod.mk.injEq]; rintro ⟨rfl, _⟩; omega)] at h0
    --> h0 : ¬X.Vn n n' i p.1.2 p.1.1 c * (0 + 0) * X.Vn n n' i q.1.2 q.1.1 d = 0
    simp at h0
  --> e : p.1.1 = q.1.1  ⊢ Problem.bond (p.1.2, p.2) (q.1.2, q.2) = 0
  · rw [e] at hq
    --> hq : X.cl ↑q.1.1 + ↑p.1.2 + ↑p.2 ≠ X.cl ↑q.1.1 + ↑q.1.2 + ↑q.2
    rw [bond_eq X, Data.h, if_neg (by omega), if_neg (by omega), if_neg (by omega)]; /-> ⊢ (↑(0 + 0 + 4) - 4) / 5 = 0 -/ simp
  --> e : p.2 = q.2  ⊢ X.Kn n p.1 q.1 - X.z * leak (X.Vn n n') p.1 q.1 = 0
  · rw [h.leak_zero _ _ (by omega), Data.Kn, Data.K, if_neg (by simp only [Q1]; omega)]; /-> ⊢ 0 - X.z * 0 = 0 -/ simp

theorem lmi_eq (a b : Mem X n) (s t s' u : Fin 3) (hq : X.cl a + s + t = X.cl b + s' + u) :
    X.mat 4 (3 * (3 * a + s) + t) (3 * (3 * b + s') + u) =
      lmiMat X.e X.z (X.Kn n) (X.Vn n (n - 1)) (X.rew n) (X.Kn _) ((a, s), t) ((b, s'), u) -
      if n = 0 then X.tau * ∑ i ∈ range 3, ∑ j ∈ range (X.cnt 0 (X.tg (X.cl a + s + t - 1) (i + 1))),
        X.t (i + 1) (3 * (3 * a + s) + t) j * X.t (i + 1) (3 * (3 * b + s') + u) j else 0 := by
  have := h.mem a
  --> this : 16 * n + 3 ≤ X.cl ↑a ∧ X.cl ↑a < 16 * n + 12
  simp only [Data.mat, if_true, Data.Z, div3, mod3, Q1, Q2, sum_range (n := 4), h.term_eq _ _ _ _ _ _ _ hq,
    show X.cl a + s + t < 16 ↔ n = 0 by omega, sub_left_inj, lmiMat, eq3, Fin.val_inj, Subtype.val_inj, Prod.mk.injEq, leak]
  rw [show X.K _ _ = X.Kn n (a, s) (b, s') from rfl]
  generalize X.Vn n (n - 1) = V
  --> V : Fin 4 → Fin 3 → Matrix (Mem X n) (Mem X (n - 1)) ℝ  ⊢ (long)
  have e (i c) : ∑ d, V i s a c * (X.Kn _ (c, t) (d, u) + if c = d ∧ t = u then X.rew n i else 0) * V i s' b d =
      V i s a c * (∑ d, V i s' b d * X.Kn _ (c, t) (d, u) + if t = u then (X.rew n i - X.z) * V i s' b c else 0)
        + (if t = u then X.z else 0) * (V i s a c * V i s' b c) := by
    simp only [mul_assoc, ← mul_sum, add_mul, sum_add_distrib, mul_comm (X.Kn ..)]
    --> ⊢ V i s a c * (∑ x, V i s' b x * X.Kn (n - 1) (c, t) (x, u) + ∑ x, (if c = x ∧ t = u then X.rew n i else 0) * V i s' b x) = …
    by_cases e : t = u <;> simp [e]; /-> e : t = u  ⊢ V i s a c * (∑ x ∈ {a ∈ range X.N | X.cl a / 16 = n - 1}.attach, V i s' b x * X.Kn (n - 1) (c, u) (x, u) + X.rew n i * V i s' b c) = V i s a c * (∑ d ∈ {a ∈ range X.N | X.cl a / 16 = n - 1}.attach, V i s' b d * X.Kn (n - 1) (c, u) (d, u) + (X.rew n i - X.z) * V i s' b c) + X.z * (V i s a c * V i s' b c) -/ ring
  --> e : ∀ (i : Fin 4) (c : Mem X (n - 1)), ∑ d, V i s a c * (X.Kn (n - 1) (c, t) (d, u) + if c = d ∧ t = u then X.rew n i else 0) * V i s' b d = V i s a c * (∑ d, V i s' b d * X.Kn (n - 1) (c, t) (d, u) + if t = u then (X.rew n i - X.z) * V i s' b c else 0) + (if t = u then X.z else 0) * (V i s a c * V i s' b c)
  --> ⊢ (long)
  simp only [e, sum_add_distrib, ← mul_sum, bond_eq X]
  by_cases e : t = u <;> by_cases e' : a = b ∧ s = s' <;> simp only [e, e', if_true, if_false, and_true, and_false] <;> ring

theorem lmi_nn (hn : n + 1 ≤ X.k0) : NN (lmiMat X.e X.z (X.Kn _) (X.Vn (n + 1) n) (X.rew (n + 1)) (X.Kn _)) :=
  h.nn 4 (h.enc_succ (h.enc1 _) one_lt_two) rfl (by omega) hn lmi_symm
    (fun p q hq => h.lmi_zero p q (by simpa only [Nat.reduceAdd, Q1, Q2] using hq)) fun p q hq =>
    ((h.lmi_eq _ _ _ _ _ _ (by simpa only [Nat.reduceAdd, Q1, Q2] using hq)).trans (sub_zero _)).symm

theorem hop_nn : NN fun p q => lmiMat X.e X.z (X.Kn 0) (X.Vn 0 0) (X.rew 0) (X.Kn 0) p q - X.tau * hopMat (X.Vn 0 0) p q := by
  refine h.nn 4 (h.enc_succ (h.enc1 _) one_lt_two) rfl (by omega) (by omega) (fun p q => ?_) (fun p q hq => ?_) fun p q hq => ?_
  --> p q : (Mem X 0 × Fin 3) × Fin 3
  --> ⊢ … = lmiMat X.e X.z (X.Kn 0) (X.Vn 0 0) (X.rew 0) (X.Kn 0) q p - X.tau * hopMat (X.Vn 0 0) q p
  · simp only [lmi_symm p, hopMat, mul_comm]
  --> p q : (Mem X 0 × Fin 3) × Fin 3
  --> hq : X.Q (1 + 1) (3 * (3 * ↑p.1.1 + ↑p.1.2) + ↑p.2) ≠ X.Q (1 + 1) (3 * (3 * ↑q.1.1 + ↑q.1.2) + ↑q.2)
  --> ⊢ lmiMat X.e X.z (X.Kn 0) (X.Vn 0 0) (X.rew 0) (X.Kn 0) p q - X.tau * hopMat (X.Vn 0 0) p q = 0
  all_goals simp only [Nat.reduceAdd, Q1, Q2] at hq
  --> hq : X.cl ↑p.1.1 + ↑p.1.2 + ↑p.2 ≠ X.cl ↑q.1.1 + ↑q.1.2 + ↑q.2
  · rw [h.lmi_zero p q hq, hopMat, sum_eq_zero fun i _ => sum_eq_zero fun c _ => ?_, mul_zero, sub_zero]
    --> i : Fin 3;  x✝¹ : i ∈ univ;  c : Mem X 0;  x✝ : c ∈ univ
    --> ⊢ hopT (X.Vn 0 0) i.succ p c * hopT (X.Vn 0 0) i.succ q c = 0
    by_contra h0
    --> h0 : ¬hopT (X.Vn 0 0) i.succ p c * hopT (X.Vn 0 0) i.succ q c = 0  ⊢ False
    rw [← (h.tg2 _ _ _ i.succ).2, ← (h.tg2 q.1.1 _ _ i.succ).2, ← h.hop_cov (left_ne_zero_of_mul h0),
      ← h.hop_cov (right_ne_zero_of_mul h0)] at hq
    --> hq : (X.cl ↑c + if ↑i.succ = 0 then 1 else 3 - ↑i.succ) + 1 ≠ (X.cl ↑c + if ↑i.succ = 0 then 1 else 3 - ↑i.succ) + 1
    exact hq rfl
  --> hq : X.cl ↑p.1.1 + ↑p.1.2 + ↑p.2 = X.cl ↑q.1.1 + ↑q.1.2 + ↑q.2
  --> ⊢ … = X.mat 4 (3 * (3 * ↑p.1.1 + ↑p.1.2) + ↑p.2) (3 * (3 * ↑q.1.1 + ↑q.1.2) + ↑q.2)
  · rw [h.lmi_eq _ _ _ _ _ _ hq, ← h.hop_eq _ _ _ _ _ _ hq]; /-> ⊢ … = lmiMat X.e X.z (X.Kn 0) (X.Vn 0 (0 - 1)) (X.rew 0) (X.Kn (0 - 1)) ((p.1.1, p.1.2), p.2) ((q.1.1, q.1.2), q.2) - if 0 = 0 then X.tau * hopMat (X.Vn 0 0) ((p.1.1, p.1.2), p.2) ((q.1.1, q.1.2), q.2) else 0 -/ rfl

theorem exists_top (hn : n ≤ X.k0) : ∃ a, ∀ s, X.Kn n (a, s) (a, s) ≤ if n = X.k0 then X.c else X.z - 2 :=
  have := h.top n (by omega)
  ⟨⟨X.top n, mem_filter.2 ⟨mem_range.2 (this 0 three_pos).1, (this 0 three_pos).2.1⟩⟩, fun s => (this s s.2).2.2⟩

theorem reset (hn : n < X.k0) : ∃ a, ∀ s, X.Kn n (a, s) (a, s) + 2 ≤ X.z := by
  simpa only [if_neg hn.ne, le_sub_iff_add_le] using h.exists_top hn.le

theorem start {k : ℕ} (hk : n + k = X.k0) : Start X.e X.c k (Mem X n) (X.Kn n) := by
  induction k generalizing n with
  | zero =>
    --> hk : n + 0 = X.k0  ⊢ Start X.e X.c 0 (Mem X n) (X.Kn n)
    obtain ⟨a, ha⟩ := h.exists_top hk.le
    --> a : Mem X (n + 0)
    --> ha : ∀ (s : Fin 3), X.Kn (n + 0) (a, s) (a, s) ≤ if n + 0 = X.k0 then X.c else X.z - 2
    exact .zero _ _ a (store X n) (by rwa [if_pos hk] at ha)
  | succ k ih =>
    --> ih : ∀ {n : ℕ}, n + k = X.k0 → Start X.e X.c k (Mem X n) (X.Kn n);  hk : n + (k + 1) = X.k0
    --> ⊢ Start X.e X.c (k + 1) (Mem X n) (X.Kn n)
    refine .succ _ _ X.z (X.Vn (n + 1) n) (ih (by omega)) (store X n) ⟨h.leak_nn (n := n + 1) (by omega), h.reset (by omega), ?_⟩
    --> ⊢ NN fun p q => (((if p.2 = q.2 then X.Kn (n + 1) p.1 q.1 - X.z * leak (X.Vn (n + 1) n) p.1 q.1 else 0) + if p.1.1 = q.1.1 then Problem.bond (p.1.2, p.2) (q.1.2, q.2) else 0) - if p = q then X.e else 0) - ∑ i, ∑ c, ∑ d, X.Vn (n + 1) n i p.1.2 p.1.1 c * (X.Kn n (c, p.2) (d, q.2) + if (c, p.2) = (d, q.2) then 0 i else 0) * X.Vn (n + 1) n i q.1.2 q.1.1 d
    have := h.lmi_nn (n := n) (by omega)
    --> this : NN (lmiMat X.e X.z (X.Kn (n + 1)) (X.Vn (n + 1) n) (X.rew (n + 1)) (X.Kn n))
    rwa [show X.rew (n + 1) = 0 by ext; simp [Data.rew]] at this

theorem step : RStep X.e X.z (X.Kn 0) (X.Vn 0 0) (X.rew 0) (X.Kn 0) := by
  refine ⟨h.leak_nn (Nat.zero_le _), h.reset h.par2.1, fun x => (h.hop_nn x).trans ?_⟩
  --> x : (Mem X 0 × Fin 3) × Fin 3 → ℝ  ⊢ (long)
  conv_lhs => simp only [mul_sub, sub_mul, sum_sub_distrib]
  refine sub_le_self _ (le_of_le_of_eq (b := X.tau * ∑ i : Fin 3, ∑ c, (∑ p, hopT (X.Vn 0 0) i.succ p c * x p) ^ 2)
    (mul_nonneg h.par2.2.2.1 (by positivity)) ?_)
  --> ⊢ X.tau * ∑ i, ∑ c, (∑ p, hopT (X.Vn 0 0) i.succ p c * x p) ^ 2 = ∑ x_1, ∑ x_2, x x_1 * (X.tau * hopMat (X.Vn 0 0) x_1 x_2) * x x_2
  simp only [hopMat, sq, mul_sum, sum_mul]; /-> ⊢ ∑ x_1, ∑ x_2, ∑ x_3, ∑ i, X.tau * (hopT (X.Vn 0 0) x_1.succ i x_2 * x i * (hopT (X.Vn 0 0) x_1.succ x_3 x_2 * x x_3)) = ∑ x_1, ∑ x_2, ∑ x_3, ∑ i, x x_1 * (X.tau * (hopT (X.Vn 0 0) x_3.succ x_1 i * hopT (X.Vn 0 0) x_3.succ x_2 i)) * x x_2 -/ match_sums ring1

theorem mem_zero : (range X.N).filter (fun a => X.cl a / 16 = 0) = range X.D := by
  ext a
  --> a : ℕ  ⊢ a ∈ {a ∈ range X.N | X.cl a / 16 = 0} ↔ a ∈ range X.D
  have := h.size
  --> this : X.D ≤ X.N
  have := h.cls a
  --> this : a < X.N → 3 ≤ X.cl a % 16 ∧ X.cl a % 16 < 12 ∧ if a < X.D then X.cl a < 16 else 16 ≤ X.cl a
  grind

theorem sum_D (f : ℕ → ℝ) : ∑ a ∈ range X.D, f a = ∑ a : Mem X 0, f a := by rw [sum_coe_sort, h.mem_zero]

theorem lt_D (a : Mem X 0) : a < X.D := mem_range.1 (h.mem_zero ▸ a.2)

theorem B_eq (s t : Fin 3) (a c : Mem X 0) : X.B s t a c = (X.Vn 0 0 0 s * X.Vn 0 0 0 t) a c := by
  unfold Data.B
  --> ⊢ (if X.cl ↑c + 2 = X.cl ↑a + ↑s + ↑t then X.t 0 (3 * (3 * ↑a + ↑s) + ↑t) (X.pos 0 ↑c) else 0) = (X.Vn 0 0 0 s * X.Vn 0 0 0 t) a c
  split_ifs with e
  --> e : X.cl ↑c + 2 = X.cl ↑a + ↑s + ↑t
  --> ⊢ X.t 0 (3 * (3 * ↑a + ↑s) + ↑t) (X.pos 0 ↑c) = (X.Vn 0 0 0 s * X.Vn 0 0 0 t) a c
  · have := h.tg2 a s t 0
    --> this : X.tg (X.cl ↑a + ↑s + ↑t - 1) ↑0 / 16 = 0 ∧ (X.tg (X.cl ↑a + ↑s + ↑t - 1) ↑0 + if ↑0 = 0 then 1 else 3 - ↑0) + 1 = X.cl ↑a + ↑s + ↑t
    exact (h.t_eq (i := 0) (by rw [if_pos (by rfl)] at this; omega)).trans (add_zero _)
  --> e : ¬X.cl ↑c + 2 = X.cl ↑a + ↑s + ↑t  ⊢ 0 = (X.Vn 0 0 0 s * X.Vn 0 0 0 t) a c
  · exact (h.VV_zero (i := 0) (k := 0) e).symm

theorem E_eq (a b c d : Mem X 0) :
    X.E a b c d = ∑ s, ∑ t, (X.Vn 0 0 0 s * X.Vn 0 0 0 t) a c * (X.Vn 0 0 0 s * X.Vn 0 0 0 t) b d := by
  simp only [Data.E, sum_range, h.B_eq]

omit h in
theorem E_zero {a b c d} (hq : X.cl a + X.cl d ≠ X.cl b + X.cl c) : X.E a b c d = 0 :=
  sum_eq_zero fun s _ => sum_eq_zero fun t _ => by unfold Data.B; /-> ⊢ ((if X.cl c + 2 = X.cl a + s + t then X.t 0 (3 * (3 * a + s) + t) (X.pos 0 c) else 0) * if X.cl d + 2 = X.cl b + s + t then X.t 0 (3 * (3 * b + s) + t) (X.pos 0 d) else 0) = 0 -/ split_ifs <;> first | omega | simp

theorem iso (k : ℕ) (hk : k < 2) (u v : ℝ) (hM : ∀ x y, (if x = y then u else 0) + v * X.G x y = X.mat k x y)
    (x : Mem X 0 → ℝ) : 0 ≤ u * ∑ c, x c ^ 2 + v * ∑ s, ∑ a, (∑ c, X.Vn 0 0 0 s a c * x c) ^ 2 := by
  refine (h.nn k (enc0 X 0) (M := fun c d => (if c = d then u else 0) + v * ∑ s, ∑ a, X.Vn 0 0 0 s a c * X.Vn 0 0 0 s a d)
    (by interval_cases k <;> rfl) (by omega) (by omega) (fun c d => ?_) (fun c d hq => ?_) (fun c d _ => ?_) x).trans_eq ?_
  --> c d : Mem X 0
  --> ⊢ (if c = d then u else 0) + v * ∑ s, ∑ a, X.Vn 0 0 0 s a c * X.Vn 0 0 0 s a d = (if d = c then u else 0) + v * ∑ s, ∑ a, X.Vn 0 0 0 s a d * X.Vn 0 0 0 s a c
  · simp only [eq_comm (a := c), mul_comm]
  --> c d : Mem X 0;  hq : X.Q 0 ↑c ≠ X.Q 0 ↑d
  --> ⊢ (if c = d then u else 0) + v * ∑ s, ∑ a, X.Vn 0 0 0 s a c * X.Vn 0 0 0 s a d = 0
  · rw [if_neg (by rintro rfl; exact hq rfl), sum_eq_zero fun s _ => sum_eq_zero fun a _ => ?_, mul_zero, add_zero]
    --> s : Fin 3;  x✝¹ : s ∈ univ;  a : Mem X 0;  x✝ : a ∈ univ
    by_contra h0
    --> h0 : ¬X.Vn 0 0 0 s a c * X.Vn 0 0 0 s a d = 0  ⊢ False
    have := (h.cov (left_ne_zero_of_mul h0)).trans (h.cov (right_ne_zero_of_mul h0)).symm
    --> this : (X.cl ↑c + if ↑0 = 0 then 1 else 3 - ↑0) + 16 * min 0 1 = (X.cl ↑d + if ↑0 = 0 then 1 else 3 - ↑0) + 16 * min 0 1
    rw [Q0, Q0] at hq; /-> hq : X.cl ↑c ≠ X.cl ↑d -/ omega
  --> c d : Mem X 0;  x✝ : X.Q 0 ↑c = X.Q 0 ↑d
  --> ⊢ (if c = d then u else 0) + v * ∑ s, ∑ a, X.Vn 0 0 0 s a c * X.Vn 0 0 0 s a d = X.mat k ↑c ↑d
  · simp only [← hM, Subtype.val_inj, Data.G, h.sum_D, sum_range (n := 3)]; /-> ⊢ … = (if c = d then u else 0) + v * ∑ i, ∑ a, X.V 0 (3 * ↑a + ↑i) ↑c * X.V 0 (3 * ↑a + ↑i) ↑d -/ rfl
  --> ⊢ ∑ i, ∑ j, x i * (fun c d => (if c = d then u else 0) + v * ∑ s, ∑ a, X.Vn 0 0 0 s a c * X.Vn 0 0 0 s a d) i j * x j = …
  · simp only [mul_add, add_mul, sum_add_distrib, sq, mul_ite, ite_mul, mul_zero, zero_mul, sum_ite_eq, mem_univ, if_true]
    --> ⊢ ∑ x_1, x x_1 * u * x x_1 + ∑ x_1, ∑ x_2, x x_1 * (v * ∑ s, ∑ a, X.Vn 0 0 0 s a x_1 * X.Vn 0 0 0 s a x_2) * x x_2 = u * ∑ x_1, x x_1 * x x_1 + v * ∑ x_1, ∑ x_2, (∑ c, X.Vn 0 0 0 x_1 x_2 c * x c) * ∑ c, X.Vn 0 0 0 x_1 x_2 c * x c
    congr 1 <;> sum_ring

theorem cert : Cert X.P (X.J 0) (X.Vn 0 0) (X.Kn 0) fun a => X.sig a := by
  obtain ⟨-, -, -, -, l0, l1, p2, p3, p4, p5⟩ := h.par2
  --> l0 : 0 < X.l;  l1 : X.l ≤ 1;  p2 : 0 ≤ X.d;  p3 : 0 ≤ X.th;  p4 : X.th ≤ 0.9
  --> p5 : (80 + 4 * ↑X.M) * X.d ≤ 1
  obtain ⟨s1, s2, s3⟩ := h.sums
  --> s1 : 1 - X.d ≤ ∑ a ∈ range X.D, X.rho a;  s2 : ∑ a ∈ range X.D, X.rho a ≤ 1;  s3 : X.S ≤ 1
  rw [h.sum_D] at s1 s2
  --> s1 : 1 - X.d ≤ ∑ a, X.rho ↑a;  s2 : ∑ a, X.rho ↑a ≤ 1
  have w (a) := h.wts _ (h.lt_D a)
  --> w : ∀ (a : Mem X 0), 0 ≤ X.rho ↑a ∧ 0 < X.sig ↑a ∧ 1 ≤ X.w ↑a ∧ X.w ↑a ≤ X.W ∧ X.l ^ X.M * X.rho ↑a + (X.th ^ X.M + (80 + 4 * ↑X.M) * X.d) * X.C ≤ X.sig ↑a
  have fix (c d) := h.fix _ (h.lt_D c) _ (h.lt_D d)
  --> fix : ∀ (c d : Mem X 0), X.cl ↑c ≠ X.cl ↑d ∨ |∑ a ∈ range X.D, X.E a a ↑c ↑d - if ↑c = ↑d then X.l else 0| ≤ X.l * X.d ∧ |∑ a ∈ range X.D, X.E (↑c) (↑d) a a * X.rho a - if ↑c = ↑d then X.l * X.rho ↑c else 0| * X.C ≤ X.l * X.d
  simp only [h.sum_D, Subtype.val_inj] at fix
  --> fix : ∀ (c d : Mem X 0), X.cl ↑c ≠ X.cl ↑d ∨ |∑ a, X.E ↑a ↑a ↑c ↑d - if c = d then X.l else 0| ≤ X.l * X.d ∧ |∑ a, X.E ↑c ↑d ↑a ↑a * X.rho ↑a - if c = d then X.l * X.rho ↑c else 0| * X.C ≤ X.l * X.d
  refine ⟨⟨le_trans (by norm_num) h.par.1, h.par.2⟩, fun i s a c h0 => ?_, store X 0, ?_, ⟨X.z, r_zero (X := X) ▸ h.step⟩,
    h.start (zero_add _), fun a => (w a).2.1, (h.sum_D _).ge.trans s3, ?_, fun x => ?_, fun x => ?_, ?_⟩
  --> i : Fin 4;  s : Fin 3;  a c : Mem X 0;  h0 : X.Vn 0 0 i s a c ≠ 0
  --> ⊢ X.J 0 c + ![0, 1, 0, -1] i = X.J 0 a + (↑↑s - 1)
  · have := h.cov h0
    --> this : (X.cl ↑c + if ↑i = 0 then 1 else 3 - ↑i) + 16 * min 0 1 = X.cl ↑a + ↑s
    clear * - this
    fin_cases i <;> simp [Data.J] at this ⊢ <;> omega
  --> ⊢ NN (X.Kn 0)
  · exact h.nn 5 (h.enc1 0) rfl (by omega) (by omega) (store X 0).1 (fun _ _ hq => if_neg hq) fun _ _ _ => rfl
  --> ⊢ ∀ (X_1 : Mem X 0 → Mem X 0 → ℝ), ∑ w ∈ words X.P.m, (∑ a, ∑ c, (List.map (X.Vn 0 0 0) w).prod a c * X_1 a c) ^ 2 ≤ ∑ a, ∑ c, X.sig ↑a * X_1 a c ^ 2
  · refine mix (ι := Mem X 0) h.E_eq (Bw := fun s t c => X.Bw s t c) (C := X.C) (by simp only [Data.Bw, h.sum_D, h.B_eq, implies_true])
      (by rw [Fintype.card_coe, h.mem_zero, card_range]; rfl) l0
      l1 p3 p4 p2 p5 s1 s2 (fun a => (w a).1)
      (fun a => (w a).2.2.1) (fun a => (w a).2.2.2.1) (fun a => (w a).2.2.2.2)
      (fun c d => (fix c d).elim (fun e => ?_) (·.1)) (fun c d => (fix c d).elim (fun e => ?_) (·.2))
      fun c d => by simpa only [h.sum_D, Subtype.val_inj, sum_range (n := 3)] using h.rate _ (h.lt_D c) _ (h.lt_D d)
    --> c d : Mem X 0;  e : X.cl ↑c ≠ X.cl ↑d
    --> ⊢ |∑ a, X.E ↑a ↑a ↑c ↑d - if c = d then X.l else 0| ≤ X.l * X.d
    all_goals
      rw [if_neg (by rintro rfl; exact e rfl), sum_eq_zero fun a _ => by rw [E_zero (by omega)] <;> rw [zero_mul]]
      simpa using mul_nonneg l0.le p2
  --> x : Mem X 0 → ℝ  ⊢ ∑ s, ∑ a, (∑ c, X.Vn 0 0 0 s a c * x c) ^ 2 ≤ (1 - X.P.δ1) * ∑ c, x c ^ 2
  · have := h.iso 0 two_pos (1 - X.d1) (-1) (fun x y => by simp [Data.mat, sub_eq_add_neg]) x
    --> this : 0 ≤ (1 - X.d1) * ∑ c, x c ^ 2 + -1 * ∑ s, ∑ a, (∑ c, X.Vn 0 0 0 s a c * x c) ^ 2
    dsimp only [Data.P]; /-> ⊢ ∑ s, ∑ a, (∑ c, X.Vn 0 0 0 s a c * x c) ^ 2 ≤ (1 - X.d1) * ∑ c, x c ^ 2 -/ linarith
  --> x : Mem X 0 → ℝ
  --> ⊢ (1 - X.P.δ1) * (1 - X.P.δ2) * ∑ c, x c ^ 2 ≤ ∑ s, ∑ a, (∑ c, X.Vn 0 0 0 s a c * x c) ^ 2
  · have := h.iso 1 one_lt_two (-((1 - X.d1) * (1 - X.d2))) 1
      (fun x y => by by_cases e : x = y <;> simp [Data.mat, e, neg_add_eq_sub]) x
    --> this : 0 ≤ -((1 - X.d1) * (1 - X.d2)) * ∑ c, x c ^ 2 + 1 * ∑ s, ∑ a, (∑ c, X.Vn 0 0 0 s a c * x c) ^ 2
    dsimp only [Data.P]; /-> ⊢ (1 - X.d1) * (1 - X.d2) * ∑ c, x c ^ 2 ≤ ∑ s, ∑ a, (∑ c, X.Vn 0 0 0 s a c * x c) ^ 2 -/ linarith
  --> ⊢ ∑ a, ∑ c, X.sig ↑c * ∑ p, ∑ q, (X.Vn 0 0 0 p.1 * X.Vn 0 0 0 p.2) a c * (Problem.bond p q + if p = q then 6 / 5 else 0) * (X.Vn 0 0 0 q.1 * X.Vn 0 0 0 q.2) a c ≤ (X.P.eA + 6 / 5) * ∑ a, X.sig ↑a
  · refine le_trans (le_of_eq ?_) (h.energy.trans_eq (congrArg _ (h.sum_D _)))
    --> ⊢ … = ∑ a ∈ range X.D, ∑ c ∈ range X.D, ∑ s ∈ range 3, ∑ t ∈ range 3, ∑ u ∈ range 3, ∑ v ∈ range 3, if X.cl c + 2 = X.cl a + s + t then X.sig c * X.B s t a c * (X.h s t u v + if s = u ∧ t = v then 6 / 5 else 0) * X.B u v a c else 0
    simp only [h.sum_D, sum_range (n := 3), Fintype.sum_prod_type, mul_sum, bond_eq X, ← h.B_eq, Prod.mk.injEq, Fin.val_inj]
    --> ⊢ ∑ x, ∑ x_1, ∑ x_2, ∑ x_3, ∑ x_4, ∑ i, X.sig ↑x_1 * (X.B ↑x_2 ↑x_3 ↑x ↑x_1 * (X.h ↑x_2 ↑x_3 ↑x_4 ↑i + if x_2 = x_4 ∧ x_3 = i then 6 / 5 else 0) * X.B ↑x_4 ↑i ↑x ↑x_1) = ∑ a, ∑ a_1, ∑ x, ∑ x_1, ∑ x_2, ∑ x_3, if X.cl ↑a_1 + 2 = X.cl ↑a + ↑x + ↑x_1 then X.sig ↑a_1 * X.B ↑x ↑x_1 ↑a ↑a_1 * (X.h ↑x ↑x_1 ↑x_2 ↑x_3 + if x = x_2 ∧ x_1 = x_3 then 6 / 5 else 0) * X.B ↑x_2 ↑x_3 ↑a ↑a_1 else 0
    congr! 6 with a _ c _ s _ t
    --> a : Mem X 0;  a✝⁵ : a ∈ univ;  c : Mem X 0;  a✝⁴ : c ∈ univ;  s : Fin 3;  a✝³ : s ∈ univ;  t : Fin 3
    --> a✝² : t ∈ univ;  x✝¹ : Fin 3;  a✝¹ : x✝¹ ∈ univ;  x✝ : Fin 3;  a✝ : x✝ ∈ univ
    --> ⊢ X.sig ↑c * (X.B ↑s ↑t ↑a ↑c * (X.h ↑s ↑t ↑x✝¹ ↑x✝ + if s = x✝¹ ∧ t = x✝ then 6 / 5 else 0) * X.B ↑x✝¹ ↑x✝ ↑a ↑c) = if X.cl ↑c + 2 = X.cl ↑a + ↑s + ↑t then X.sig ↑c * X.B ↑s ↑t ↑a ↑c * (X.h ↑s ↑t ↑x✝¹ ↑x✝ + if s = x✝¹ ∧ t = x✝ then 6 / 5 else 0) * X.B ↑x✝¹ ↑x✝ ↑a ↑c else 0
    by_cases e : X.cl c + 2 = X.cl a + s + t
    --> e : X.cl ↑c + 2 = X.cl ↑a + ↑s + ↑t
    · rw [if_pos e]; /-> ⊢ X.sig ↑c * (X.B ↑s ↑t ↑a ↑c * (X.h ↑s ↑t ↑x✝¹ ↑x✝ + if s = x✝¹ ∧ t = x✝ then 6 / 5 else 0) * X.B ↑x✝¹ ↑x✝ ↑a ↑c) = X.sig ↑c * X.B ↑s ↑t ↑a ↑c * (X.h ↑s ↑t ↑x✝¹ ↑x✝ + if s = x✝¹ ∧ t = x✝ then 6 / 5 else 0) * X.B ↑x✝¹ ↑x✝ ↑a ↑c -/ ring
    --> e : ¬X.cl ↑c + 2 = X.cl ↑a + ↑s + ↑t
    · rw [Data.B, if_neg e, if_neg e]; /-> ⊢ X.sig ↑c * (0 * (X.h ↑s ↑t ↑x✝¹ ↑x✝ + if s = x✝¹ ∧ t = x✝ then 6 / 5 else 0) * X.B ↑x✝¹ ↑x✝ ↑a ↑c) = 0 -/ ring

theorem hop : Hop X.P X.tau X.kap X.kvac (X.Vn 0 0) (X.Kn 0) fun a => X.sig a := by
  refine ⟨h.par2.2.2.1, ⟨X.z, h.par2.2.2.2.1, r_zero (X := X) ▸ And.intro h.step h.hop_nn⟩, h.nn 2 (h.enc1 0) rfl (by omega) (by omega) (fun p q => ?_)
    (fun p q hq => ?_) fun p q _ => ?_, le_trans (le_of_eq ?_) h.vac⟩
  --> p q : Mem X 0 × Fin 3
  --> ⊢ (if p = q then X.kap else 0) - X.Kn 0 p q = (if q = p then X.kap else 0) - X.Kn 0 q p
  · simp only [(store X 0).1 p, eq_comm (a := p)]
  --> p q : Mem X 0 × Fin 3;  hq : X.Q 1 (3 * ↑p.1 + ↑p.2) ≠ X.Q 1 (3 * ↑q.1 + ↑q.2)
  --> ⊢ (if p = q then X.kap else 0) - X.Kn 0 p q = 0
  · rw [if_neg (by rintro rfl; exact hq rfl), Data.Kn, Data.K, if_neg hq, sub_zero]
  --> p q : Mem X 0 × Fin 3;  x✝ : X.Q 1 (3 * ↑p.1 + ↑p.2) = X.Q 1 (3 * ↑q.1 + ↑q.2)
  --> ⊢ (if p = q then X.kap else 0) - X.Kn 0 p q = X.mat 2 (3 * ↑p.1 + ↑p.2) (3 * ↑q.1 + ↑q.2)
  · simp only [← (h.enc1 0).inj.eq_iff]; /-> ⊢ (if 3 * ↑p.1 + ↑p.2 = 3 * ↑q.1 + ↑q.2 then X.kap else 0) - X.Kn 0 p q = … -/ rfl
  --> ⊢ ∑ c, X.sig ↑c * ∑ p, ∑ q, X.Vn 0 0 0 p.2 p.1 c * X.Kn 0 p q * X.Vn 0 0 0 q.2 q.1 c = ∑ c ∈ range X.D, ∑ a ∈ range X.D, ∑ s ∈ range 3, if X.cl c = X.tg (X.Q 1 (3 * a + s)) 0 then X.sig c * X.V 0 (3 * a + s) c * ∑ b ∈ range X.D, ∑ t ∈ range 3, X.K (3 * a + s) (3 * b + t) * X.V 0 (3 * b + t) c else 0
  · simp only [h.sum_D, sum_range (n := 3), Fintype.sum_prod_type, mul_sum, mul_assoc]
    --> ⊢ ∑ x, ∑ x_1, ∑ x_2, ∑ x_3, ∑ i, X.sig ↑x * (X.Vn 0 0 0 x_2 x_1 x * (X.Kn 0 (x_1, x_2) (x_3, i) * X.Vn 0 0 0 i x_3 x)) = ∑ a, ∑ a_1, ∑ i, if X.cl ↑a = X.tg (X.Q 1 (3 * ↑a_1 + ↑i)) 0 then ∑ x, ∑ x_1, X.sig ↑a * (X.V 0 (3 * ↑a_1 + ↑i) ↑a * (X.K (3 * ↑a_1 + ↑i) (3 * ↑x + ↑x_1) * X.V 0 (3 * ↑x + ↑x_1) ↑a)) else 0
    congr! 3 with c _ a _ s
    --> c : Mem X 0;  a✝² : c ∈ univ;  a : Mem X 0;  a✝¹ : a ∈ univ;  s : Fin 3;  a✝ : s ∈ univ
    --> ⊢ ∑ x, ∑ i, X.sig ↑c * (X.Vn 0 0 0 s a c * (X.Kn 0 (a, s) (x, i) * X.Vn 0 0 0 i x c)) = if X.cl ↑c = X.tg (X.Q 1 (3 * ↑a + ↑s)) 0 then ∑ x, ∑ x_1, X.sig ↑c * (X.V 0 (3 * ↑a + ↑s) ↑c * (X.K (3 * ↑a + ↑s) (3 * ↑x + ↑x_1) * X.V 0 (3 * ↑x + ↑x_1) ↑c)) else 0
    split_ifs with e
    --> e : X.cl ↑c = X.tg (X.Q 1 (3 * ↑a + ↑s)) 0
    --> ⊢ ∑ x, ∑ i, X.sig ↑c * (X.Vn 0 0 0 s a c * (X.Kn 0 (a, s) (x, i) * X.Vn 0 0 0 i x c)) = ∑ x, ∑ x_1, X.sig ↑c * (X.V 0 (3 * ↑a + ↑s) ↑c * (X.K (3 * ↑a + ↑s) (3 * ↑x + ↑x_1) * X.V 0 (3 * ↑x + ↑x_1) ↑c))
    · rfl
    --> e : ¬X.cl ↑c = X.tg (X.Q 1 (3 * ↑a + ↑s)) 0
    --> ⊢ ∑ x, ∑ i, X.sig ↑c * (X.Vn 0 0 0 s a c * (X.Kn 0 (a, s) (x, i) * X.Vn 0 0 0 i x c)) = 0
    · simp [show X.Vn 0 0 0 s a c = 0 from if_neg e]

theorem certified : Certified X.P X.tau X.kap X.kvac := ⟨_, _, _, _, _, _, _, h.cert, h.hop⟩

end Ok
end Gap.Rg
end
end

section -- Gap.Short
/-! On a short ring the ground state is the periodic MPS, so one block of `m` sites is enough to cut it (helper1). -/

noncomputable section
namespace Gap
open Matrix Finset
open scoped Matrix.Norms.L2Operator InnerProductSpace ComplexConjugate

variable {ι : Type} [Fintype ι] [DecidableEq ι] {P : Par} {J : ι → ℤ} {V : Fin 4 → Fin 3 → Matrix ι ι ℝ}
  {K : ι × Fin 3 → ι × Fin 3 → ℝ} {σ : ι → ℝ} {ε η δ γ Λ ℓ ρ ρ' ξ a c k p r t x dv : ℝ} {L L' L1 n j q u : ℕ} {b : Op 2}

theorem exp_neg_nat_le (n : ℕ) : Real.exp (-n) ≤ 0.3679 ^ n := by
  grw [← mul_neg_one, Real.exp_nat_mul, Real.exp_neg_one_lt_d9]; gcongr; /-> ⊢ 0.3678794412 ≤ 0.3679 -/ norm_num

/-- `u` windows around `n` sites fit on the ring, and have fidelity `√p` at energy density `P.e + x`. -/
def Par.Fits (P : Par) (L n u : ℕ) (x p : ℝ) : Prop := 0 < u ∧ 0 ≤ p ∧ P.k0 + u * (P.m + (n + P.m)) < L ∧
  (P.k0 + u * (P.m + (n + P.m)) : ℕ) * x + P.c ≤ u * P.μ * (1 - p)

theorem Par.Fits.le (h : P.Fits L n u x p) : P.m + (n + P.m) ≤ L := (Nat.le_mul_of_pos_left _ h.1).trans (le_of_add_le_right h.2.2.1.le)

namespace Au.Auto
variable {W : Fin 4 → Fin 3 → Matrix ι ι ℂ} {E : ℕ → (ι → Amp) → ℝ} (h : Auto b P W σ E) {φ : Vec L}
include h

theorem near_one (hφ : IsTVec φ) (hL : L = n + P.m + j)
    (hp : p ≤ ‖⟪ringVec L (W 0) (W 0), φ⟫_ℂ‖ ^ 2 + j * ∑ i : Fin 3, ‖⟪ringVec L (W 0) (W i.succ), φ⟫_ℂ‖ ^ 2) :
    Near n .univ (fun (k : ι × ι) u => ch σ (wprod (W 0) u) k.1 k.2) φ √p := by
  obtain ⟨R, -, e⟩ := exists_low W j
  --> R : Finset (ℕ × Fin 4)
  --> e : ∀ (x0 : ℕ) (g : (Word → Matrix ι ι ℂ) → ℝ), low W x0 j g = ∑ r ∈ R, g (ins (W 0) (W r.2) (x0 + r.1))
  have := h.k0_lt
  --> this : P.k0 < P.m
  rw [add_assoc] at hL
  --> hL : L = n + (P.m + j)
  refine .of_weight R (fun y r k => dec σ (P.m + j) (ins (W 0) (W r.2) (P.m + r.1)) y k.2 k.1) (by unfold dec; /-> ⊢ Lin fun y r k => ∑ w ∈ words (P.m + j), (starRingEnd ℂ) (gg σ (ins (W 0) (W r.2) (P.m + r.1) w) k.2 k.1) * y w -/ fun_prop)
    (fun y => ?_) ?_ ((congrFun tr_nw _).trans (nw_amp hφ (by omega))).le
    (hp.trans_eq (.trans ?_ ((e (n + P.m) fun F => ‖ov F φ‖ ^ 2).trans ?_)))
  --> y : Word → ℂ
  --> ⊢ ∑ i, ∑ l ∈ R, ‖dec σ (P.m + j) (ins (W 0) (W l.2) (P.m + l.1)) y i.2 i.1‖ ^ 2 ≤ ∑ j ∈ words (L - n), ‖y j‖ ^ 2
  · have h1 := sum_le_sum (s := univ) fun a _ => h.low_le (pq_nw 0) j fun c w => dec σ P.m (wprod (W 0)) (fun u => y (u ++ w)) a c
    --> h1 : (∑ i, low W 0 j fun F => tm (nw 0) (run j F fun c w => dec σ P.m (wprod (W 0)) (fun u => y (u ++ w)) i c)) ≤ ∑ i, tm (tl j (nw 0)) fun c w => dec σ P.m (wprod (W 0)) (fun u => y (u ++ w)) i c
    simp only [e, tm, tl, nw, run, words_zero, sum_singleton, List.append_nil, zero_add] at h1
    --> h1 : ∑ x, ∑ x_1 ∈ R, ∑ x_2, ‖pr j (ins (W 0) (W x_1.2) x_1.1) (fun a u => dec σ P.m (wprod (W 0)) (fun u_1 => y (u_1 ++ u)) x a) x_2‖ ^ 2 ≤ ∑ i, ∑ a, ∑ u ∈ words j, ‖dec σ P.m (wprod (W 0)) (fun u_1 => y (u_1 ++ u)) i a‖ ^ 2
    grw [show L - n = P.m + j by omega, ← nw, ← tr_nw, ← tr_mono h.mps.wgt_le]
    --> ⊢ … ≤ tr j (wgt σ P.m (wprod (W 0))) y
    simp only [dec_add fun u hu => ins_append_right (mem_words.1 hu) _, Fintype.sum_prod_type, tr, wgt]
    --> ⊢ ∑ x, ∑ x_1, ∑ x_2 ∈ R, ‖pr j (ins (W 0) (W x_2.2) x_2.1) (fun b w => dec σ P.m (wprod (W 0)) (fun u => y (u ++ w)) x_1 b) x‖ ^ 2 ≤ ∑ v ∈ words j, ∑ a, ∑ c, ‖dec σ P.m (wprod (W 0)) (fun w => y (w ++ v)) a c‖ ^ 2
    refine le_trans (le_of_eq ?_) (h1.trans_eq ?_) <;> match_sums with_reducible rfl
  --> ⊢ ∑ i, ∑ k ∈ words n, ‖ch σ (wprod (W 0) k) i.1 i.2‖ ^ 2 ≤ 1
  · rw [sum_comm]; /-> ⊢ ∑ y ∈ words n, ∑ x, ‖ch σ (wprod (W 0) y) x.1 x.2‖ ^ 2 ≤ 1 -/ simpa only [Fintype.sum_prod_type] using h.mps.chi_le n
  --> ⊢ ‖⟪ringVec L (W 0) (W 0), φ⟫_ℂ‖ ^ 2 + ↑j * ∑ i, ‖⟪ringVec L (W 0) (W i.succ), φ⟫_ℂ‖ ^ 2 = low W (n + P.m) j fun F => ‖ov F φ‖ ^ 2
  · rw [low, ← ins_self 0, norm_ov_ins hφ (by omega),
      sum_congr (s₁ := range j) rfl fun x hx => sum_congr rfl fun i _ => by rw [norm_ov_ins hφ (by rw [mem_range] at hx; /-> x : ℕ;  hx : x < j;  i : Fin 3;  x✝ : i ∈ univ  ⊢ n + P.m + x < L -/ omega)]]
    --> ⊢ … = ‖⟪ringVec L (W 0) (W 0), φ⟫_ℂ‖ ^ 2 + ∑ x ∈ range j, ∑ i, ‖⟪ringVec L (W 0) (W i.succ), φ⟫_ℂ‖ ^ 2
    simp
  --> ⊢ ∑ r ∈ R, ‖ov (ins (W 0) (W r.2) (n + P.m + r.1)) φ‖ ^ 2 = ∑ l ∈ R, ‖∑ i, ∑ k ∈ words n, (starRingEnd ℂ) (ch σ (wprod (W 0) k) i.1 i.2) * dec σ (P.m + j) (ins (W 0) (W l.2) (P.m + l.1)) (fun j => amp φ (k ++ j)) i.2 i.1‖ ^ 2
  · peel_sum 0 0 r -
    --> r : ℕ × Fin 4
    --> ⊢ … = ‖∑ i, ∑ k ∈ words n, … * dec σ (P.m + j) (ins (W 0) (W r.2) (P.m + r.1)) (fun j => amp φ (k ++ j)) i.2 i.1‖ ^ 2
    refine congrArg (‖·‖ ^ 2) ?_
    --> ⊢ ov (ins (W 0) (W r.2) (n + P.m + r.1)) φ = ∑ i, ∑ k ∈ words n, (starRingEnd ℂ) (ch σ (wprod (W 0) k) i.1 i.2) * dec σ (P.m + j) (ins (W 0) (W r.2) (P.m + r.1)) (fun j => amp φ (k ++ j)) i.2 i.1
    have e (u) (hu : u ∈ words n) := ins_append_right (A := W 0) (B := W r.2) (mem_words.1 hu)
    --> e : ∀ u ∈ words n, ∀ (x : ℕ) (w : Word), ins (W 0) (W r.2) (n + x) (u ++ w) = wprod (W 0) u * ins (W 0) (W r.2) x w
    simp +contextual only [ov, sum_words_split _ _ hL, add_assoc, e, h.mps.trace_mul, dec]
    --> ⊢ ∑ x ∈ words n, ∑ x_1 ∈ words (P.m + j), (starRingEnd ℂ) (∑ a, ∑ c, ch σ (wprod (W 0) x) a c * gg σ (ins (W 0) (W r.2) (P.m + r.1) x_1) c a) * amp φ (x ++ x_1) = ∑ x, ∑ x_1 ∈ words n, (starRingEnd ℂ) (ch σ (wprod (W 0) x_1) x.1 x.2) * ∑ x_2 ∈ words (P.m + j), (starRingEnd ℂ) (gg σ (ins (W 0) (W r.2) (P.m + r.1) x_2) x.2 x.1) * amp φ (x_1 ++ x_2)
    sum_ring

theorem near_two (hφ : IsTVec φ) (hx : ev (ham b L) φ ≤ L * (P.e + x)) (hp : P.Fits L n u x p) :
    Near n .univ (fun (k : ι × ι) u => ch σ (wprod (W 0) u) k.1 k.2) φ √p := h.mps.near hφ hp.le <| (sub_le_sub_iff_left 1).1 <|
  le_of_mul_le_mul_left ((h.windows hφ hx u hp.2.2.1).trans hp.2.2.2) (mul_pos (Nat.cast_pos.2 hp.1) h.μ_pos)

theorem le_E0 (hA : Agree b L L' 1068 (7 / 0.4)) (hL : 2 * 10 ^ 9 + P.k0 < L') (hc : P.c ≤ 0.15) : L * (P.e - 1e-10) ≤ E0 b L := by
  have hT := h.bond.isTVec_gs
  --> hT : ∀ (L : ℕ), IsTVec (gs b L)
  have h1 := h.on_ring (x := ev (emb L' 0 b) (gs b L') - P.e) (hT L') (by rw [(hT L').ev_ham b 0, add_sub_cancel]) .zero
    (h.nonneg (2 * 10 ^ 9)) (d := L' - (2 * 10 ^ 9 + P.k0 + 1)) (by omega)
  --> h1 : tl P.k0 (tr (L' - (2 * 10 ^ 9 + P.k0 + 1)) fun x => 0) (amp (gs b L')) ≤ ↑(P.k0 + 2 * 10 ^ 9) * (ev (emb L' 0 b) (gs b L') - P.e) + P.c
  generalize hn : P.k0 + 2 * 10 ^ 9 = n at h1
  --> n : ℕ;  hn : P.k0 + 2 * 10 ^ 9 = n;  h1 : … ≤ ↑n * (ev (emb L' 0 b) (gs b L') - P.e) + P.c
  have h2 := (Complex.re_le_norm _).trans (hA.symm.2.2 2 b 30 (by simp) (by norm_num))
  --> h2 : (⟪gs b L', emb L' 0 b ⊳ gs b L'⟫_ℂ - ⟪gs b L, emb L 0 b ⊳ gs b L⟫_ℂ).re ≤ 20 * Real.exp (-30) * ‖b‖
  grw [h.bond.2, exp_neg_le_ten_pow 13 (by norm_num), Complex.sub_re, ← ev, ← ev] at h2
  --> h2 : ev (emb L' 0 b) (gs b L') - ev (emb L 0 b) (gs b L) ≤ 20 * (1 / 10 ^ 13) * (6 / 5)
  have h3 : (2 * 10 ^ 9 : ℝ) ≤ n := by norm_cast; /-> ⊢ 2 * 10 ^ 9 ≤ n -/ omega
  simp only [tl, tr, sum_const_zero] at h1
  --> h1 : 0 ≤ ↑n * (ev (emb L' 0 b) (gs b L') - P.e) + P.c
  rw [E0, (hT L).ev_ham b 0]
  --> ⊢ ↑L * (P.e - 1e-10) ≤ ↑L * ev (emb L 0 b) (gs b L)
  gcongr
  --> ⊢ P.e - 1e-10 ≤ ev (emb L 0 b) (gs b L)
  refine le_of_mul_le_mul_left (a := (n : ℝ)) ?_ ?_ <;> linarith only [h1, h3, hc, mul_le_mul_of_nonneg_left h2 n.cast_nonneg]

end Au.Auto

/-- `t` bounds the angle between the ground state and the periodic MPS. -/
def Par.Short (P : Par) (ε η t : ℝ) (L : ℕ) : Prop := P.InRange ε η L ∧ (1068 + 3 * P.m ≤ L ∧ L ≤ 10 ^ 9) ∧ (0 < t ∧ t ≤ 0.1) ∧
  2 * L * ε + P.c ≤ P.μ * 0.15 ∧ 0.4 ≤ P.μ / (1 + η) - P.c - L * ε ∧ L * ((ε + 1e-10) * 2.5 + 2 * (P.δ1 + P.δ2)) ≤ t ^ 2

def Anchor (b : Op 2) (L : ℕ) (e : ℝ) : Prop := 3 * 10 ^ 9 ≤ L ∧ E0 b L ≤ L * e ∧ Gapped b L 0.4

namespace Cert
variable (h : Cert P J V K σ) (hA : Anchor (hb k) L1 (P.e + ε)) (hS : P.Short ε η t L)
include h hA hS

theorem tight : L * (P.e - 1e-10) ≤ E0 (hb k) L ∧ 1 - t ^ 2 ≤ ‖⟪ringVec L (Au.tw J k (V 0)) (Au.tw J k (V 0)), gs (hb k) L⟫_ℂ‖ ^ 2 := by
  obtain ⟨⟨hR, hL, ⟨t0, t1⟩, hc, hγ, ht⟩, hL1, hE, hg'⟩ := And.intro hS hA
  --> hR : P.InRange ε η L;  hL : 1068 + 3 * P.m ≤ L ∧ L ≤ 10 ^ 9;  t0 : 0 < t;  t1 : t ≤ 0.1
  --> hc : 2 * ↑L * ε + P.c ≤ P.μ * 0.15;  hγ : 0.4 ≤ P.μ / (1 + η) - P.c - ↑L * ε
  --> ht : ↑L * ((ε + 1e-10) * 2.5 + 2 * (P.δ1 + P.δ2)) ≤ t ^ 2;  hL1 : 3 * 10 ^ 9 ≤ L1
  --> hE : E0 (hb k) L1 ≤ ↑L1 * (P.e + ε);  hg' : Gapped (hb k) L1 0.4
  obtain ⟨-, -, -, -, μ1, c0, -, δ1, δ2, k0⟩ := h.par
  --> μ1 : P.μ ≤ 1;  c0 : 0 ≤ P.c;  δ1 : 0 ≤ P.δ1;  δ2 : 0 ≤ P.δ2;  k0 : P.k0 < P.m
  have hB := isBond_hb k
  --> hB : IsBond (hb k)
  have H := Au.cert_auto h k hB
  --> H : Au.Auto (hb k) P (fun i => Au.tw J k (V i)) (fun a => √(σ a)) (Au.En (hb k) P.e K)
  have ε0 := hR.ε_pos.le
  --> ε0 : 0 ≤ ε
  have μ0 := H.μ_pos
  --> μ0 : 0 < P.μ
  have p1 : 0 ≤ L * ε := by positivity
  have hg := (h.gapped_simple k hR le_rfl).1.mono hγ
  --> hg : Gapped (hb k) L 0.4
  have h1 : Linked (hb k) L L1 1068 (1 / 2) := by
    refine ⟨by omega, (H.fid (hB.isTVec_gs L) (hB.isTVec_gs L1) (Au.cert_var h k hB hR) hE ε0 ε0 hL.1 (by omega)).mono ?_⟩
    --> ⊢ 1 / 2 ≤ 1 - ((↑1068 + 3 * ↑P.m) * (ε + ε) + 2 * P.c) / P.μ
    grw [show ((1068 : ℕ) + 3 * P.m : ℝ) ≤ L from mod_cast hL.1, le_sub_comm, div_le_iff₀ H.μ_pos]
    --> ⊢ ↑L * (ε + ε) + 2 * P.c ≤ (1 - 1 / 2) * P.μ
    linarith only [hc, H.μ_pos, p1]
  obtain ⟨⟨n0, h2⟩, h3⟩ := Au.cert_vac h k hB hR
  --> h3 : ev (ham (hb k) L) (ringVec L (Au.tw J k (V 0)) (Au.tw J k (V 0))) ≤ ↑L * (P.e + ε) * ‖ringVec L (Au.tw J k (V 0)) (Au.tw J k (V 0))‖ ^ 2
  --> n0 : 0 < ‖ringVec L (Au.tw J k (V 0)) (Au.tw J k (V 0))‖ ^ 2
  --> h2 : 1 - 2 * ↑L * (P.δ1 + P.δ2) ≤ ‖ringVec L (Au.tw J k (V 0)) (Au.tw J k (V 0))‖ ^ 2
  replace h1 := H.le_E0 (h1.agree hB (.crude (by norm_num) (by norm_num)) (hg.free (by norm_num))
    (hg'.free (by norm_num))) (by omega) (by linarith only [hc, μ1, p1])
  --> h1 : ↑L * (P.e - 1e-10) ≤ E0 (hb k) L
  refine ⟨h1, ?_⟩
  --> ⊢ 1 - t ^ 2 ≤ ‖⟪ringVec L (Au.tw J k (V 0)) (Au.tw J k (V 0)), gs (hb k) L⟫_ℂ‖ ^ 2
  grw [← hg.le_ev hB, norm_inner_symm, ← h1] at h3
  --> h3 : ↑L * (P.e - 1e-10) * … + 0.4 * (‖ringVec L (Au.tw J k (V 0)) (Au.tw J k (V 0))‖ ^ 2 - ‖⟪ringVec L (Au.tw J k (V 0)) (Au.tw J k (V 0)), gs (hb k) L⟫_ℂ‖ ^ 2) ≤ ↑L * (P.e + ε) * ‖ringVec L (Au.tw J k (V 0)) (Au.tw J k (V 0))‖ ^ 2
  have p2 : 0 ≤ L * (P.δ1 + P.δ2) := by positivity
  have : 0 ≤ 0.4 - L * (ε + 1e-10) := by linarith only [ht, p2, pow_le_pow_left₀ t0.le t1 2]
  linarith only [h3, ht, mul_le_mul_of_nonneg_left h2 this, p2, mul_nonneg p2 p1, mul_nonneg p2 L.cast_nonneg]

theorem fid_gs {φ : Vec L'} (hφ : Au.Near n .univ (fun (i : ι × ι) u => Au.ch (fun a => √(σ a)) (wprod (Au.tw J k (V 0)) u) i.1 i.2) φ √(p ^ 2))
    (hn : n + P.m ≤ L ∧ n ≤ L') (r0 : 0 ≤ r) (hr : r + t ≤ (1 - t ^ 2) * p) : Fid n (gs (hb k) L) φ r := by
  obtain ⟨j, hj⟩ := Nat.exists_eq_add_of_le hn.1
  --> j : ℕ;  hj : L = n + P.m + j
  obtain ⟨t0, t1⟩ := hS.2.2.1
  --> t0 : 0 < t;  t1 : t ≤ 0.1
  have t2 : 0 ≤ 1 - t ^ 2 := by grw [t1]; /-> ⊢ 0 ≤ 1 - 0.1 ^ 2 -/ norm_num
  refine Au.fid_of_near (((Au.cert_auto h k (isBond_hb k)).near_one ((isBond_hb k).isTVec_gs L) hj
    (le_add_of_le_of_nonneg (h.tight hA hS).2 (by positivity))).tri hφ 1 t one_pos t0 r0 ?_) (by omega) hn.2
  --> ⊢ 1 ^ 2 + t ^ 2 + 2 * 1 * t * r ≤ (1 * √(1 - t ^ 2) + t * √(p ^ 2)) ^ 2
  grw [Real.le_sqrt_of_sq_le (x := p) le_rfl, Real.le_sqrt_of_sq_le (pow_le_of_le_one t2 (sub_le_self _ (sq_nonneg t)) two_ne_zero)] at hr
  --> hr : r + t ≤ √(1 - t ^ 2) * √(p ^ 2)
  linear_combination 2 * t * hr - Real.sq_sqrt t2 + sq_nonneg (t * √(p ^ 2))

theorem linked (hE : E0 (hb k) L' ≤ L' * (P.e + ε)) (hp : P.Fits L' (L - P.m) u ε (p + t ^ 2)) : Linked (hb k) L L' (L - P.m) p := by
  have H := Au.cert_auto h k (isBond_hb k)
  --> H : Au.Auto (hb k) P (fun i => Au.tw J k (V i)) (fun a => √(σ a)) (Au.En (hb k) P.e K)
  obtain ⟨-, _, ⟨t0, t1⟩, -⟩ := id hS
  --> left✝ : 1068 + 3 * P.m ≤ L ∧ L ≤ 10 ^ 9;  t0 : 0 < t;  t1 : t ≤ 0.1
  have hL : L - P.m ≤ L ∧ L - P.m ≤ L' := ⟨Nat.sub_le .., le_of_add_le_left (le_of_add_le_right hp.le)⟩
  refine ⟨hL, (Au.fid_of_near₂ (H.near_one (j := 0) (H.bond.isTVec_gs L) (by omega) (le_add_of_le_of_nonneg (h.tight hA hS).2
    (by positivity))) (H.near_two (H.bond.isTVec_gs L') hE hp) hL.1 hL.2).mono ?_⟩
  --> ⊢ p ≤ √(1 - t ^ 2) ^ 2 + √(p + t ^ 2) ^ 2 - 1
  rw [Real.sq_sqrt hp.2.1, Real.sq_sqrt (by grw [t1]; norm_num)]; /-> ⊢ p ≤ 1 - t ^ 2 + (p + t ^ 2) - 1 -/ linarith only

/-- `n` sites are left to the filter, which has two e-folds; `p` is the fidelity there, `s` that of the ground states. -/
theorem free (hR : Res δ γ ρ ξ) (hF : Free (hb k) L 0 ρ 0 γ) (hF' : Free (hb k) L1 q (ρ + ρ') a c) (n u : ℕ) (p r s d : ℝ)
    (hnum : P.Fits L n u (ε + (c - δ) / L) (p ^ 2) ∧ P.Fits L1 (L - P.m) 1000 ε (s + t ^ 2) ∧ 0 ≤ r ∧ r + t ≤ (1 - t ^ 2) * p ∧
      (0 ≤ s ∧ 1 ≤ s ^ 2 + d ^ 2) ∧ 0 ≤ d ∧ (1.05 + d) / 3.76 < s * r ∧ a + δ + γ ≤ c ∧ L - n + 2 * ξ * 2 + 16 ≤ (L - P.m : ℕ)) :
    Free (hb k) L q ρ' (a + δ) (c - δ) := by
  obtain ⟨h1, h2, r0, hr, hs, d0, h3, h4⟩ := hnum
  --> h1 : P.Fits L n u (ε + (c - δ) / ↑L) (p ^ 2);  h2 : P.Fits L1 (L - P.m) 1000 ε (s + t ^ 2)
  --> r0 : 0 ≤ r;  hr : r + t ≤ (1 - t ^ 2) * p;  hs : 0 ≤ s ∧ 1 ≤ s ^ 2 + d ^ 2;  d0 : 0 ≤ d
  --> h3 : (1.05 + d) / 3.76 < s * r;  h4 : a + δ + γ ≤ c ∧ ↑L - ↑n + 2 * ξ * 2 + 16 ≤ ↑(L - P.m)
  have n1 := le_of_add_le_right h1.le
  --> n1 : n + P.m ≤ L
  have n2 := le_of_add_le_left n1
  --> n2 : n ≤ L
  refine (h.linked hA hS hA.2.1 h2).free hR hF hF' (fun φ hφ hE => (h.fid_gs hA hS
    ((Au.cert_auto h k (isBond_hb k)).near_two hφ ?_ h1) ⟨n1, n2⟩ r0 hr).symm) n2 ⟨zero_le_two, hs, d0, by grw [← Ch.cosh_two]; exact h3, h4⟩
  --> φ : Vec L;  hφ : IsTVec φ;  hE : ev (ham (hb k) L) φ ≤ E0 (hb k) L + (c - δ)
  --> ⊢ ev (ham (hb k) L) φ ≤ ↑L * (P.e + (ε + (c - δ) / ↑L))
  have := hS.1.pos
  --> this : 0 < L
  grw [hE, (h.crude k hS.1).E0_le]; /-> ⊢ ↑L * (P.e + ε) + (c - δ) ≤ ↑L * (P.e + (ε + (c - δ) / ↑L)) -/ exact le_of_eq (by field)

theorem seen (hnum : 0 ≤ dv ∧ 0 ≤ r ∧ r + t ≤ (1 - t ^ 2) * p ∧ P.m + j ≤ L ∧
    p ^ 2 ≤ j * ((2 - (1 + 3 * η) * ((L * ε + dv + P.c) / P.μ)) / L)) : Seen (hb k) L (P.m + j) dv r := fun φ h1 h2 h3 => by
  --> ⊢ ∃ O, ‖O‖ ≤ 1 ∧ Raises 1 O ∧ r ≤ ‖⟪φ, emb L 0 O ⊳ gs (hb k) L⟫_ℂ‖
  obtain ⟨d0, r0, hr, hj, hp⟩ := hnum
  --> d0 : 0 ≤ dv;  r0 : 0 ≤ r;  hr : r + t ≤ (1 - t ^ 2) * p;  hj : P.m + j ≤ L
  --> hp : p ^ 2 ≤ ↑j * ((2 - (1 + 3 * η) * ((↑L * ε + dv + P.c) / P.μ)) / ↑L)
  have hB := isBond_hb k
  --> hB : IsBond (hb k)
  have H := Au.cert_auto h k hB
  --> H : Au.Auto (hb k) P (fun i => Au.tw J k (V i)) (fun a => √(σ a)) (Au.En (hb k) P.e K)
  have hT := h2.isTVec hB h1
  --> hT : IsTVec φ
  have c := h.crude k hS.1
  --> c : Crude (hb k) L P.e (P.e + ε) (P.μ / (1 + η) - P.c) (2 * P.μ / (1 + 3 * η) - P.c)
  have hQ := h2.2 L c.charge_gs
  --> hQ : HasCharge (L + 1) φ
  have ε0 := hS.1.ε_pos
  --> ε0 : 0 < ε
  refine ((h.fid_gs hA hS (H.near_one (n := L - P.m - j) (j := j) hT (by omega) ?_) (by omega) r0 hr).symm.exists_raises hT
    (hB.isTVec_gs L) (by omega) hQ c.charge_gs).imp fun O h => ⟨h.1, h.2.1, h.2.2 0⟩
  --> ⊢ p ^ 2 ≤ ‖⟪ringVec L (Au.tw J k (V 0)) (Au.tw J k (V 0)), φ⟫_ℂ‖ ^ 2 + ↑j * ∑ i, ‖⟪ringVec L (Au.tw J k (V 0)) (Au.tw J k (V i.succ)), φ⟫_ℂ‖ ^ 2
  refine le_add_of_nonneg_of_le (sq_nonneg _) (hp.trans (mul_le_mul_of_nonneg_left ?_ j.cast_nonneg))
  --> ⊢ (2 - (1 + 3 * η) * ((↑L * ε + dv + P.c) / P.μ)) / ↑L ≤ …
  grw [← single_le_sum (fun _ _ => sq_nonneg _) (mem_univ 0), div_le_iff₀' (mod_cast hS.1.pos), sub_le_iff_le_add']
  --> ⊢ 2 ≤ … + ↑L * ‖⟪ringVec L (Au.tw J k (V 0)) (Au.tw J k (V (Fin.succ 0))), φ⟫_ℂ‖ ^ 2
  refine h.overlap k hS.1 h1 (by simpa using h2.1 1 (by simpa using c.shift_gs)) hQ ?_ ?_ <;>
    rw [mul_div_cancel₀ _ H.μ_pos.ne'] <;> linarith only [h3, c.E0_le, show 0 ≤ L * ε + dv by positivity]

end Cert
end Gap
end
end

section -- Gap.Sharp
/-! The sector gaps `2 μ` and `3 μ` on a short ring, and its finite-size error (helper1). -/

noncomputable section
namespace Gap
open Matrix
open scoped Matrix.Norms.L2Operator InnerProductSpace ComplexConjugate Real

variable {ι : Type} [Fintype ι] [DecidableEq ι] {P : Par} {J : ι → ℤ} {V : Fin 4 → Fin 3 → Matrix ι ι ℝ}
  {K : ι × Fin 3 → ι × Fin 3 → ℝ} {σ : ι → ℝ} {ε η η' δ γ Λ ℓ ρ ρ' ξ a c c' k t t' e eUp E τ κ kv w : ℝ}
  {L L' L1 q : ℕ} {b : Op 2} {φ : Vec L} {z : ℂ}

theorem Free.zero (h : Free b L q ρ a c) (hρ : ρ' ≤ ρ) (hc : c' ≤ c) (ha : a < 1 / 10) : Free b L q ρ' 0 c' :=
  ⟨h.1, fun _ _ _ hφ hQ hz hw => (hφ.eq_gs h.1 ((h.2 hφ hQ (hz.trans hρ) (hw.trans_le hc)).trans_lt ha)).1.le⟩

namespace Asm

theorem flip_eig {X : Op L} (hφ : X ⊳ φ = z • φ) (h : ∀ u w : Word, ker X (u.map .rev) (w.map .rev) = ker X u w) :
    X ⊳ flipVec φ = z • flipVec φ := ext_amp fun u _ => by
  --> ⊢ amp (X ⊳ flipVec φ) u = amp (z • flipVec φ) u
  rw [amp_smul, amp_flipVec, ← amp_smul, ← hφ, amp_act, amp_act, eq_comm, ← sum_words_flip]
  --> ⊢ ∑ w ∈ words L, ker X (List.map Fin.rev u) (List.map Fin.rev w) * amp φ (List.map Fin.rev w) = ∑ t ∈ words L, ker X u t * amp (flipVec φ) t
  simp only [h, amp_flipVec]

theorem hb_flip (u w : Word) : ker (hb π) (u.map .rev) (w.map .rev) = ker (hb π) u w := by
  have this (t v : ℕ) : cis (π * (t - v)) = (-1) ^ t * (-1) ^ v := by
    rw [mul_comm, sub_mul, sub_eq_add_neg, cis_add, ← conj_cis, ← cis_pow, ← cis_pow]; /-> ⊢ cis π ^ t * (starRingEnd ℂ) (cis π ^ v) = (-1) ^ t * (-1) ^ v -/ simp
  have e (t : Fin 3) : (-1 : ℂ) ^ t.rev.val = (-1) ^ t.val := neg_one_pow_congr (by revert t; /-> ⊢ ∀ (t : Fin 3), Even ↑t.rev ↔ Even ↑t -/ decide)
  by_cases h : u.length = 2 ∧ w.length = 2
  --> h : List.length u = 2 ∧ List.length w = 2
  · match u, w, h with | [s, t], [u, v], _ => simp only [List.map, ker_hb, this, e, bond_rev]
  --> h : ¬(List.length u = 2 ∧ List.length w = 2)
  · simp only [hb, ker_mat', List.length_map, if_neg h]

/-- The excitations of charge `-1` have the same energies as those of charge `1`. -/
theorem level_of_wgt (C : Crude (hb π) L e eUp γ Λ) {B : Eig (hb π) L} {O : Op q} (hQ : Raises 1 O) {j} (h : Cm.wgt B Oᴴ j ≠ 0) :
    Level (hb π) L (B.en j - E0 (hb π) L) := by
  have inj (u w : Word) : u.map Fin.rev = w.map Fin.rev ↔ u = w := Fin.rev_injective.list_map.eq_iff
  replace h : ⟪B.vec j, wave (hb π) L Oᴴ⟫_ℂ ≠ 0 := fun e => h (by simp [Cm.wgt, e])
  have h1 := C.charge_gs.eq_of_inner_ne ((Raises.sum (s := .range L) fun x _ => hQ.emb L x).act (B.charge_vec j))
    (by rw [ne_eq, inner_eq_zero_symm, inner_act_left, conjTranspose_sum]; /-> ⊢ ¬⟪B.vec j, (∑ i ∈ Finset.range L, (emb L i O)ᴴ) ⊳ gs (hb π) L⟫_ℂ = 0 -/ simpa only [wave, emb_conjTranspose] using h)
  --> h1 : L = B.ch j + 1
  refine ⟨flipVec (B.vec j), ?_, (sector_iff_sec ⟨C.2, C.3⟩ (isBond_hb _)).2 ⟨?_, fun w hw => ?_⟩, ?_⟩
  --> ⊢ ‖flipVec (B.vec j)‖ = 1
  · have := ev_flipVec (X := 1) (fun u w hu hw => by simp [ker_one, hu, inj]) (B.vec j)
    --> this : ev 1 (flipVec (B.vec j)) = ev 1 (B.vec j)
    rwa [ev_one, ev_one, sq_eq_sq₀ (norm_nonneg _) (norm_nonneg _), (B.isTVec j).1] at this
  --> ⊢ shift L ⊳ flipVec (B.vec j) = flipVec (B.vec j)
  · rw [flip_eig (B.shift_vec j) fun u w => by simp only [ker_shift, ← List.map_rotate, inj, List.length_map],
      B.mom_eq (shift_wave (t := 1) (by simpa using C.2) _) h, one_smul]
  --> w : Word;  hw : amp (flipVec (B.vec j)) w ≠ 0  ⊢ wt w = L + 1
  · linarith only [h1, B.charge_vec j (w.map .rev) (by rwa [← amp_flipVec]), wt_flip w, length_of_amp hw]
  --> ⊢ ham (hb π) L ⊳ flipVec (B.vec j) = ↑(E0 (hb π) L + (B.en j - E0 (hb π) L)) • flipVec (B.vec j)
  · rw [add_sub_cancel, flip_eig (B.ham_vec j) fun u w => ?_]
    --> u w : Word  ⊢ ker (ham (hb π) L) (List.map Fin.rev u) (List.map Fin.rev w) = ker (ham (hb π) L) u w
    simp only [ham, ker_sum, emb, ker_mat', List.length_map, ← List.map_rotate, ← List.map_drop, ← List.map_take, inj, hb_flip]

theorem le_sin_mul (γ0 : 0 ≤ γ) (a0 : γ ≤ a) (a1 : a ≤ 0.7) (c0 : γ ≤ c) (c1 : c ≤ γ + 1.4) :
    0.9 * γ * (2 * (0.9 * γ) * (0.9 * (|a - c| / 2))) ≤ |a.sin * (a.cos - c.cos)| := by
  have key {x y : ℝ} (y0 : 0 ≤ y) (y1 : y ≤ 0.7) (h : y ≤ |x|) (x1 : |x| ≤ 3 / 2) : 0.9 * y ≤ |x.sin| := by
    grw [Real.pi_gt_three] at x1
    --> x1 : |x| < π / 2
    grw [Real.abs_sin_eq_sin_abs_of_abs_le_pi (by linarith), ← Real.sin_le_sin_of_le_of_le_pi_div_two (by linarith) (by linarith) h,
      ← Real.sin_ge_sub_cube y0]
    --> ⊢ 0.9 * y ≤ y - y ^ 3 / 6
    linear_combination y * (y + 0.7) / 6 * y1 + 11 / 600 * y0
  have : |(a - c) / 2| ≤ 0.7 ∧ |a| ≤ 3 / 2 ∧ |(a + c) / 2| ≤ 3 / 2 := by simp only [abs_le]; /-> ⊢ (-0.7 ≤ (a - c) / 2 ∧ (a - c) / 2 ≤ 0.7) ∧ (-(3 / 2) ≤ a ∧ a ≤ 3 / 2) ∧ -(3 / 2) ≤ (a + c) / 2 ∧ (a + c) / 2 ≤ 3 / 2 -/ and_intros <;> linarith
  grw [Real.cos_sub_cos, abs_mul, abs_mul, abs_mul, abs_neg, ← key γ0 (a0.trans a1) (le_abs.2 (.inl a0)) this.2.1,
    ← key γ0 (a0.trans a1) (le_abs.2 (.inl (by linarith only [a0, c0]))) this.2.2,
    ← key (abs_nonneg _) this.1 le_rfl (this.1.trans (by norm_num)), abs_div, abs_two]

end Asm

/-- At `k = π` an odd multiplier removes the level of `L'` and its mirror image, so the window is `(-Λ, Λ)`. -/
theorem Seen.close_pi {r n : ℕ} {p N γ1 γ2 Λ1 Λ2 : ℝ} (hV : Seen (hb π) L r a p) (h : Agree (hb π) L L' n ξ)
    (C : Crude (hb π) L e eUp γ1 Λ1) (C' : Crude (hb π) L' e eUp γ2 Λ2) (hg : Gapped (hb π) L γ) (hg' : Gapped (hb π) L' γ)
    (hS : Simple (hb π) L Λ) (hS' : Simple (hb π) L' Λ) (N0 : 0 ≤ N) (hδ : (260 * L + 20 * L') * Real.exp (-N) ≤ L * (0.486 * (γ * p) ^ 2 * δ))
    (hnum : 0 < p ∧ 0 < γ ∧ a ≤ 0.7 ∧ Λ ≤ γ + 1.4 ∧ a < Λ ∧ a + δ < Λ ∧ 0 ≤ ℓ ∧ 2 ≤ ξ ∧ 2 * r + 2 * ℓ * N + 53 ≤ n ∧
      (ξ * Λ) ^ 2 + 43 ≤ ℓ ^ 2 * (Λ ^ 2 - a ^ 2)) : Close (hb π) L L' a δ := fun d hd hl => by
  --> ⊢ ∃ w', Level (hb π) L' w' ∧ |d - w'| ≤ δ
  obtain ⟨p0, γ0, a1, Λ1, aΛ, δ1, l0, ξ2, hn, hW⟩ := hnum
  --> C : Crude (hb π) L e eUp γ1 Λ1✝;  p0 : 0 < p;  γ0 : 0 < γ;  a1 : a ≤ 0.7;  Λ1 : Λ ≤ γ + 1.4
  --> aΛ : a < Λ;  δ1 : a + δ < Λ;  l0 : 0 ≤ ℓ;  ξ2 : 2 ≤ ξ;  hn : 2 * ↑r + 2 * ℓ * N + 53 ≤ ↑n
  --> hW : (ξ * Λ) ^ 2 + 43 ≤ ℓ ^ 2 * (Λ ^ 2 - a ^ 2)
  have hB := isBond_hb π
  --> hB : IsBond (hb π)
  have d0 := hg.le_level hB hl
  --> d0 : γ ≤ d
  have d1 := hd.trans_lt aΛ
  --> d1 : d < Λ
  suffices key : ∀ d', γ ≤ d' → d' ≤ Λ → (∀ w < Λ, Level (hb π) L' w → w = d') → |d - d'| ≤ δ by
    --> key : ∀ (d' : ℝ), γ ≤ d' → d' ≤ Λ → (∀ w < Λ, Level (hb π) L' w → w = d') → |d - d'| ≤ δ
    by_cases! e : ∃ w < Λ, Level (hb π) L' w
    --> C : Crude (hb π) L e✝ eUp γ1 Λ1✝;  C' : Crude (hb π) L' e✝ eUp γ2 Λ2;  e : ∃ w < Λ, Level (hb π) L' w
    · exact e.imp fun w e => ⟨e.2, key w (hg'.le_level hB e.2) e.1.le fun _ h1 h2 => hS'.level_unique hB h2 e.2 h1 e.1⟩
    --> C : Crude (hb π) L e✝ eUp γ1 Λ1✝;  C' : Crude (hb π) L' e✝ eUp γ2 Λ2;  e : ∀ w < Λ, ¬Level (hb π) L' w
    · linarith only [abs_le.1 (key Λ (d0.trans d1.le) le_rfl fun w h1 h2 => (e w h1 h2).elim), hd, δ1]
  intro d' h1 h2 h3
  --> d' : ℝ;  h1 : γ ≤ d';  h2 : d' ≤ Λ;  h3 : ∀ w < Λ, Level (hb π) L' w → w = d'
  obtain ⟨B⟩ := hB.nonempty_eig L
  --> B : Eig (hb π) L
  obtain ⟨B'⟩ := hB.nonempty_eig L'
  --> B' : Eig (hb π) L'
  obtain ⟨i, hi, e⟩ := B.level_iff.1 hl
  --> C : Crude (hb π) L e✝ eUp γ1 Λ1✝;  C' : Crude (hb π) L' e✝ eUp γ2 Λ2;  i : Cfg L
  --> hi : Sector (hb π) L (B.vec i);  e : B.en i = E0 (hb π) L + d
  obtain ⟨O, hO, hQ, hp⟩ := hV _ (B.isTVec i).1 hi (by simpa [B.ev_vec, e])
  --> O : Op r;  hO : ‖O‖ ≤ 1;  hQ : Raises 1 O;  hp : p ≤ ‖⟪B.vec i, emb L 0 O ⊳ gs (hb π) L⟫_ℂ‖
  have h4 := Asm.le_sin_mul γ0.le d0 (hd.trans a1) h1 (h2.trans Λ1)
  --> h4 : 0.9 * γ * (2 * (0.9 * γ) * (0.9 * (|d - d'| / 2))) ≤ |Real.sin d * (Real.cos d - Real.cos d')|
  have this (x : ℝ) : ∃ s, |x| = s * x ∧ |s| = 1 := (abs_choice x).elim (fun h => ⟨1, by simp [h]⟩) fun h => ⟨-1, by simp [h]⟩
  obtain ⟨s, hs, s1⟩ := this (d.sin * (d.cos - d'.cos))
  --> s : ℝ;  hs : |Real.sin d * (Real.cos d - Real.cos d')| = s * (Real.sin d * (Real.cos d - Real.cos d'))
  --> s1 : |s| = 1
  have := Cm.core hB h (B' := B') (a := Λ) (q := fun w => 2 / 3 * (s * (w.sin * (w.cos - d'.cos)))) (α := -(2 / 3 * s * d'.cos))
    (β := s / 3) (θ := π / 2) hO ξ2 l0 N0 hn hδ hi (sub_eq_of_eq_add' e) (by linarith only [γ0, d0, d1]) d1
    (by linear_combination hW + ℓ ^ 2 * pow_le_pow_left₀ (γ0.le.trans d0) hd 2)
    (fun w => by simp only [Real.cos_sub_pi_div_two, mul_two, Real.sin_add]; /-> w : ℝ  ⊢ 2 / 3 * (s * (Real.sin w * (Real.cos w - Real.cos d'))) = -(2 / 3 * s * Real.cos d') * Real.sin w + s / 3 * (Real.sin w * Real.cos w + Real.cos w * Real.sin w) -/ ring)
    (by norm_num [abs_div, s1]; /-> ⊢ 2 / 3 * |Real.cos d'| + 1 / 3 ≤ 1 -/ linarith only [d'.abs_cos_le_one])
    ⟨fun j hj h => by simp only [hS.level_unique hB (B.level (Cm.sector_of_wgt hj hQ)) hl h d1, ← hs]; positivity, fun j hj h => by
      --> j : Cfg L;  hj : Cm.wgt B Oᴴ j ≠ 0;  h : B.en j - E0 (hb π) L < Λ
      --> ⊢ (fun w => 2 / 3 * (s * (Real.sin w * (Real.cos w - Real.cos d')))) (-(B.en j - E0 (hb π) L)) ≤ 0
      simp only [hS.level_unique hB (Asm.level_of_wgt C hQ hj) hl h d1, Real.sin_neg, Real.cos_neg, neg_mul, mul_neg, neg_nonpos, ← hs]; /-> ⊢ 0 ≤ 2 / 3 * |Real.sin d * (Real.cos d - Real.cos d')| -/ positivity⟩
    ⟨fun j hj h => by simp [h3 _ h (B'.level (Cm.sector_of_wgt hj hQ))], fun j hj h => by simp [h3 _ h (Asm.level_of_wgt C' hQ hj)]⟩
  --> this : ‖⟪B.vec i, emb L 0 O ⊳ gs (hb π) L⟫_ℂ‖ ^ 2 * (2 / 3 * (s * (Real.sin d * (Real.cos d - Real.cos d')))) ≤ 0.486 * (γ * p) ^ 2 * δ
  grw [← hs, ← h4, ← hp] at this
  --> this : p ^ 2 * (2 / 3 * (0.9 * γ * (2 * (0.9 * γ) * (0.9 * (|d - d'| / 2))))) ≤ 0.486 * (γ * p) ^ 2 * δ
  exact le_of_mul_le_mul_right (by linarith only [this]) (pow_pos (mul_pos γ0 p0) 2)

namespace Crude
variable (h : Crude b L e eUp γ Λ)
include h

theorem mom0_eq (hB : IsBond b) : mom0 b L = 1 := by rw [mom0, h.shift_gs, hB.inner_gs]

theorem of_exc (hφ : Exc b z w φ) (hQ : Charged b q φ) : shift L ⊳ φ = z • φ ∧ HasCharge (L + q) φ :=
  ⟨by simp [hφ.3, h.mom0_eq hφ.1], hQ.elim fun _ hm => hm.1.unique h.charge_gs (hφ.1.isTVec_gs L).ne_zero ▸ hm.2⟩

theorem second_of_free (hB : IsBond b) (hF : Free b L q 0 a c) (h2 : Second b L (L + q) E) (hE : L * eUp + a < E) :
    Second b L (L + q) (E0 b L + c) := by
  obtain ⟨B⟩ := hB.nonempty_eig L
  --> B : Eig b L
  obtain ⟨u, h2⟩ := h2
  --> u : Vec L;  h2 : ∀ v ∈ sec L (L + q), ⟪u, v⟫_ℂ = 0 → E * ‖v‖ ^ 2 ≤ ev (ham b L) v
  let p (i) := B.vec i ∈ sec L (L + q) ∧ B.en i < E0 b L + c
  have key {i} (hi : p i) : B.en i < E := by
    linarith only [hF.2 { B.exc hB i with mom := by rw [hi.1.1, h.mom0_eq hB, one_mul, one_smul] } (z := 1) ⟨L, h.charge_gs, hi.1.2⟩
      (by simp) (sub_lt_iff_lt_add'.2 hi.2), hE, h.E0_le]
  refine ⟨B.vec (Classical.epsilon p), fun v hv h0 => B.le_ev fun j hj => not_lt.1 fun h1 => ?_⟩
  --> v : Vec L;  hv : v ∈ sec L (L + q);  h0 : ⟪B.vec (Classical.epsilon p), v⟫_ℂ = 0;  j : Cfg L
  --> hj : ⟪B.vec j, v⟫_ℂ ≠ 0;  h1 : B.en j < E0 b L + c  ⊢ False
  replace h1 : p j := ⟨B.mem_sec hv hj, h1⟩
  have hi := Classical.epsilon_spec ⟨j, h1⟩
  --> hi : p (Classical.epsilon p)
  obtain ⟨x, y, h3, h4⟩ := exists_low_comb (ham_isHermitian B.herm L) (B.ham_vec _) (B.ham_vec j) (B.isTVec _).1
    (B.isTVec j).1 (B.vec.inner_eq_zero fun e : Classical.epsilon p = j => hj (e ▸ h0)) (key hi) (key h1) u
  --> x y : ℂ;  h3 : ⟪u, x • B.vec (Classical.epsilon p) + y • B.vec j⟫_ℂ = 0
  --> h4 : ev (ham b L) (x • B.vec (Classical.epsilon p) + y • B.vec j) < E * ‖x • B.vec (Classical.epsilon p) + y • B.vec j‖ ^ 2
  exact h4.not_ge (h2 _ (add_mem (Submodule.smul_mem _ x hi.1) (Submodule.smul_mem _ y h1.1)) h3)

end Crude

/-- A crude upper bound on the magnon band. -/
def Band (L : ℕ) (ρ a : ℝ) : Prop := ∀ k, ‖1 + cis k‖ ≤ ρ → ∃ w ≤ a, Level (hb k) L w

theorem Bracket.close {lo hi : ℝ} (h : Bracket b L lo hi) (hC : Close b L L' a δ) (hB : IsBond b) (hS : Simple b L' Λ) (ha : hi ≤ a)
    (hΛ : a + δ < Λ) : Bracket b L' (lo - δ) (hi + δ) := by
  obtain ⟨w, h, h1, h2⟩ := h
  --> w : ℝ;  h : IsLeast {x | Level b L x} w;  h1 : lo ≤ w;  h2 : w ≤ hi
  obtain ⟨w', h, h3⟩ := hC w (h2.trans ha) h.1
  --> w' : ℝ;  h : Level b L' w';  h3 : |w - w'| ≤ δ
  refine ⟨w', ⟨h, fun x hx => not_lt.1 fun e => e.ne (hS.level_unique hB hx h ?_ ?_)⟩, ?_, ?_⟩ <;> linarith [abs_le.1 h3]

namespace Cert
variable (h : Cert P J V K σ)
include h

section Long
variable (hH : Hop P τ κ kv V K σ) (hL : P.Long κ kv Λ δ L) (hR : P.InRange ε η L) (hA : Anchor (hb k) L e)
include hR

theorem anchor (k) (hnum : 3 * 10 ^ 9 ≤ L ∧ P.e + ε ≤ e ∧ 0.4 ≤ P.μ / (1 + η) - P.c - L * ε) : Anchor (hb k) L e :=
  ⟨hnum.1, by grw [(h.crude k hR).E0_le, hnum.2.1], (h.gapped_simple k hR le_rfl).1.mono hnum.2.2⟩

include hH hL hA

theorem free_vac (hnum : Λ ≤ P.μ + τ * (4 - ρ ^ 2) ∧ Λ ≤ 2 * P.μ ∧ c + δ + L * ε ≤ Λ) : Free (hb k) L 0 ρ 0 c := by
  refine ⟨hA.2.2.mono (by norm_num), fun z w φ hφ hQ hz hw => not_lt.1 fun w0 => ?_⟩
  --> z : ℂ;  w : ℝ;  φ : Vec L;  hφ : Exc (hb k) z w φ;  hQ : Charged (hb k) 0 φ;  hz : ‖z - 1‖ ≤ ρ
  --> hw : w < c;  w0 : 0 < w  ⊢ False
  have C := h.crude k hR
  --> C : Crude (hb k) L P.e (P.e + ε) (P.μ / (1 + η) - P.c) (2 * P.μ / (1 + 3 * η) - P.c)
  have hB := hφ.1
  --> hB : IsBond (hb k)
  have := hH.τ_nonneg
  --> this : 0 ≤ τ
  obtain ⟨hT, hQ⟩ := C.of_exc hφ hQ
  --> hT : shift L ⊳ φ = z • φ;  hQ : HasCharge (L + 0) φ
  have hE : E0 (hb k) L + w < L * P.e + (Λ - δ) := by linarith only [hnum.2.2, hw, C.E0_le]
  have key {v} (hT hQ h0) := h.le_ev hH k hL (φ := v) (t := z) (q := L) hT hQ h0 (.inl (by
    --> v : Vec L;  hT : shift L ⊳ v = z • v;  hQ : HasCharge L v
    --> h0 : ⟪ringVec L (twistR J k (V 0)) (twistR J k (V 0)), v⟫_ℂ = 0
    --> ⊢ Λ ≤ P.μ + τ * ‖z + cis (k * (↑L - ↑L))‖ ^ 2
    grw [hnum.1, ← hz, eq_sub_of_add_eq' (parallelogram_law_with_norm ℂ z 1)]; /-> ⊢ P.μ + τ * (4 - (2 * (‖z‖ ^ 2 + ‖1‖ ^ 2) - ‖z + 1‖ ^ 2)) ≤ P.μ + τ * ‖z + cis (k * (↑L - ↑L))‖ ^ 2 -/ norm_num [hφ.norm_z]))
    (le_add_of_le_of_nonneg hnum.2.1 (by positivity)) (by linarith only [hnum.2.1, h.par.2.2.2.1])
  --> key : ∀ {v : Vec L}, shift L ⊳ v = z • v → HasCharge L v → ⟪ringVec L (twistR J k (V 0)) (twistR J k (V 0)), v⟫_ℂ = 0 → (↑L * P.e + (Λ - δ)) * ‖v‖ ^ 2 ≤ ev (ham (hb k) L) v
  obtain rfl := eig_eq_of_isometry (shift_isometry L) (Au.shift_ringVec (twistR J k (V 0)) hR.pos) hT fun h0 =>
    hE.not_ge (by simpa [hφ.2, hφ.ev_eq] using key hT hQ h0)
  --> hφ : Exc (hb k) 1 w φ;  hz : ‖1 - 1‖ ≤ ρ;  hT : shift L ⊳ φ = 1 • φ
  --> key : ∀ {v : Vec L}, shift L ⊳ v = 1 • v → …
  obtain ⟨x, y, h3, h4⟩ := exists_low_comb (ham_isHermitian hB.1 L) (hB.ham_gs L) hφ.4 (hB.norm_gs L) hφ.2
    (by_contra fun e => w0.ne ((hB.exc L).eq_of_inner hφ e).2) (lt_of_add_lt_of_nonneg_left hE w0.le) hE _
  --> x y : ℂ;  h3 : ⟪?m.470, x • gs (hb k) L + y • φ⟫_ℂ = 0
  --> h4 : ev (ham (hb k) L) (x • gs (hb k) L + y • φ) < (↑L * P.e + (Λ - δ)) * ‖x • gs (hb k) L + y • φ‖ ^ 2
  exact h4.not_ge (key (by simp [act_add, C.shift_gs, hT]) ((C.charge_gs.smul x).add (hQ.smul y)) h3)

theorem free_one (hb' : Band L ρ' a) (hnum : ‖1 + cis k‖ + ρ ≤ ρ' ∧ Λ ≤ 2 * P.μ + τ * (2 - ρ' ^ 2 / 2) ∧ Λ ≤ 3 * P.μ ∧
    c + δ + L * ε ≤ Λ ∧ a < c) : Free (hb k) L 1 ρ a c := by
  refine ⟨hA.2.2.mono (by norm_num), fun z w φ hφ hQ hz hw => ?_⟩
  --> z : ℂ;  w : ℝ;  φ : Vec L;  hφ : Exc (hb k) z w φ;  hQ : Charged (hb k) 1 φ;  hz : ‖z - 1‖ ≤ ρ
  --> hw : w < c  ⊢ w ≤ a
  obtain ⟨h1, h2, h3, h4, h5⟩ := hnum
  --> h1 : ‖1 + cis k‖ + ρ ≤ ρ';  h2 : Λ ≤ 2 * P.μ + τ * (2 - ρ' ^ 2 / 2);  h3 : Λ ≤ 3 * P.μ
  --> h4 : c + δ + ↑L * ε ≤ Λ;  h5 : a < c
  obtain ⟨j, rfl⟩ := exists_cis hφ.norm_z
  --> j : ℝ;  hφ : Exc (hb k) (cis j) w φ;  hz : ‖cis j - 1‖ ≤ ρ
  obtain ⟨hT, hQ⟩ := (h.crude k hR).of_exc hφ hQ
  --> hT : shift L ⊳ φ = cis j • φ;  hQ : HasCharge (L + 1) φ
  have hj := pow_eq_one_of_shift hT hφ.isTVec.ne_zero
  --> hj : cis j ^ L = 1
  have hB := isBond_hb (k + j)
  --> hB : IsBond (hb (k + j))
  have := hH.τ_nonneg
  --> this : 0 ≤ τ
  replace h1 : ‖1 + cis (k + j)‖ ≤ ρ' := by
    grw [cis_add, show 1 + cis k * cis j = 1 + cis k + cis k * (cis j - 1) by ring, norm_add_le, norm_mul, norm_cis, hz, one_mul, h1]
  have C := h.simple_long hH (k + j) hL hR (by grw [h2, ← h1, (Au.norm_one_add_cis _).1]; linarith only) h3
  --> C : Crude (hb (k + j)) L P.e (P.e + ε) (P.μ / (1 + η) - P.c) (Λ - δ)
  obtain ⟨w', h6, h7⟩ := hb' _ h1
  --> w' : ℝ;  h6 : w' ≤ a;  h7 : Level (hb (k + j)) L w'
  have key {j : ℝ} (hj : cis j ^ L = 1) (k) : E0 (hb (k + j)) L ≤ E0 (hb k) L := by
    simpa [norm_act_of_isometry (Asm.gauge_isometry L j), (isBond_hb k).norm_gs] using
      ((isBond_hb _).E0_le _).trans_eq (ev_of_eig (Asm.ham_gauge hj ((isBond_hb k).ham_gs L)))
  refine ((C.toSimple.mono (by linarith only [h4])).level_unique hB ⟨Asm.gauge L j ⊳ φ, ?_,
    (sector_iff_sec ⟨C.2, C.3⟩ hB).2 ⟨?_, Asm.hasCharge_gauge.2 hQ⟩, ?_⟩ h7 hw (h6.trans_lt h5)).trans_le h6
  --> ⊢ ‖Asm.gauge L j ⊳ φ‖ = 1
  · rw [norm_act_of_isometry (Asm.gauge_isometry ..), hφ.2]
  --> ⊢ shift L ⊳ Asm.gauge L j ⊳ φ = Asm.gauge L j ⊳ φ
  · simp [Asm.shift_gauge hj hQ hT, pow_succ, hj]
  --> ⊢ ham (hb (k + j)) L ⊳ Asm.gauge L j ⊳ φ = ↑(E0 (hb (k + j)) L + w) • Asm.gauge L j ⊳ φ
  · rw [Asm.ham_gauge hj hφ.4, (key hj k).antisymm (by simpa using key (Asm.cis_neg_pow hj) (k + j))]

end Long

variable (hA : Anchor (hb k) L1 (P.e + ε)) (hS : P.Short ε η t L)
include hA hS

theorem sectors {g0 g1 : ℝ} (F0 : Free (hb k) L 0 ρ 0 c) (F1 : Free (hb k) L 1 0 a c')
    (hnum : 0 ≤ ρ ∧ Λ ≤ c' ∧ a + L * ε < 2 * P.μ / (1 + 3 * η) - P.c ∧ L * (e - P.e + 1e-10) + g0 ≤ c ∧
      L * (e - P.e + 1e-10) + w + g1 ≤ c') : Simple (hb k) L Λ ∧ Sectors (hb k) L e w g0 g1 := by
  have C := h.crude k hS.1
  --> C : Crude (hb k) L P.e (P.e + ε) (P.μ / (1 + η) - P.c) (2 * P.μ / (1 + 3 * η) - P.c)
  have hB := isBond_hb k
  --> hB : IsBond (hb k)
  have := C.second_of_free hB F1 C.second (by linarith only [hnum])
  --> this : Second (hb k) L (L + 1) (E0 (hb k) L + c')
  refine ⟨.mono (by simpa only [Simple, sector_iff_sec ⟨C.2, C.3⟩ hB]) hnum.2.1, ⟨C.2, C.3⟩,
    (C.second_of_free hB (F0.zero hnum.1 le_rfl (by simp)) C.second_vac ?_).mono ?_, this.mono ?_⟩ <;>
    linarith only [hS.1.gap, hnum, (h.tight hA hS).1]

/-- The magnon is created on `m + j` sites with amplitude `r`. -/
theorem close (hk : k = π) (hS' : P.Short ε η' t' L') (hR : Res c c ρ ξ) (F : Free (hb k) L 0 ρ 0 c) (F' : Free (hb k) L' 0 ρ 0 c)
    (h1 : Simple (hb k) L Λ) (h1' : Simple (hb k) L' Λ) (j N : ℕ) (p r : ℝ)
    (hnum : (r + t ≤ (1 - t ^ 2) * p ∧ P.m + j ≤ L ∧ p ^ 2 ≤ j * ((2 - (1 + 3 * η) * ((L * ε + 0.5752 + P.c) / P.μ)) / L)) ∧
      P.Fits L' (L - P.m) 1 ε (1 / 2 + t ^ 2) ∧ γ ≤ P.μ / (1 + η) - P.c - L * ε ∧ γ ≤ P.μ / (1 + η') - P.c - L' * ε ∧
      (260 * L + 20 * L') * 0.3679 ^ N ≤ L * (0.486 * (γ * r) ^ 2 * δ) ∧ 0 < r ∧ 0 < γ ∧ Λ ≤ γ + 1.4 ∧ 0.5752 < Λ ∧ 0.5752 + δ < Λ ∧ 0 ≤ ℓ ∧
      2 ≤ ξ ∧ 2 * (P.m + j : ℕ) + 2 * ℓ * N + 53 ≤ (L - P.m : ℕ) ∧ (ξ * Λ) ^ 2 + 43 ≤ ℓ ^ 2 * (Λ ^ 2 - 0.5752 ^ 2)) :
    Close (hb k) L L' 0.5752 δ := by
  obtain ⟨hp, hL, g, g', hδ, r0, γ0, hn⟩ := hnum
  --> hp : r + t ≤ (1 - t ^ 2) * p ∧ P.m + j ≤ L ∧ p ^ 2 ≤ ↑j * ((2 - (1 + 3 * η) * ((↑L * ε + 0.5752 + P.c) / P.μ)) / ↑L)
  --> hL : P.Fits L' (L - P.m) 1 ε (1 / 2 + t ^ 2);  g : γ ≤ P.μ / (1 + η) - P.c - ↑L * ε
  --> g' : γ ≤ P.μ / (1 + η') - P.c - ↑L' * ε
  --> hδ : (260 * ↑L + 20 * ↑L') * 0.3679 ^ N ≤ ↑L * (0.486 * (γ * r) ^ 2 * δ);  r0 : 0 < r;  γ0 : 0 < γ
  --> hn : Λ ≤ γ + 1.4 ∧ 0.5752 < Λ ∧ 0.5752 + δ < Λ ∧ 0 ≤ ℓ ∧ 2 ≤ ξ ∧ 2 * ↑(P.m + j) + 2 * ℓ * ↑N + 53 ≤ ↑(L - P.m) ∧ (ξ * Λ) ^ 2 + 43 ≤ ℓ ^ 2 * (Λ ^ 2 - 0.5752 ^ 2)
  subst hk
  --> hA : Anchor (hb π) L1 (P.e + ε);  F : Free (hb π) L 0 ρ 0 c;  F' : Free (hb π) L' 0 ρ 0 c
  --> h1 : Simple (hb π) L Λ;  h1' : Simple (hb π) L' Λ  ⊢ Close (hb π) L L' 0.5752 δ
  exact (h.seen hA hS ⟨by norm_num, r0.le, hp⟩).close_pi ((h.linked hA hS (h.crude π hS'.1).E0_le hL).agree (isBond_hb π) hR F F')
    (h.crude π hS.1) (h.crude π hS'.1) ((h.gapped_simple π hS.1 le_rfl).1.mono g) ((h.gapped_simple π hS'.1 le_rfl).1.mono g') h1 h1'
    N.cast_nonneg (by grw [exp_neg_nat_le, hδ]) ⟨r0, γ0, by norm_num, hn⟩

-- Left out here: 41 repetitive declarations (ifac, ifac_succ, ifac_eq, …, pa_mirror).
end Cert
end Gap
namespace Gap.Tr.Eng
open Matrix Prog Finset
variable {n c : ℤ} {ss : Word} {F G : Fam}
variable {N C : ℤ} {y z : ℕ → ℝ}
variable [Prog]

theorem ps_congr {n : ℕ} (ok : Ok n c) (h : ∀ (w N : ℕ) C, w < 3 ^ ss.length → n + f_wt w = N + ss.length →
    C = c + dz ss → Ok N C → F w N C = G w N C) : ps n c ss F = ps n c ss G := by
  induction ss generalizing F G with
  --> h : ∀ (w N : ℕ) (C : ℤ), w < 3 ^ [].length → n + f_wt w = N + [].length → C = c + dz [] → Ok (↑N) C → F w (↑N) C = G w (↑N) C
  --> ⊢ ps (↑n) c [] F = ps (↑n) c [] G
  | nil => exact h 0 n c (by simp) (by simp [wt_zero]) (by simp [dz]) ok
  | cons s ss ih =>
    --> s : Fin 3;  ss : List (Fin 3)
    --> ih : ∀ {F G : Fam}, (∀ (w N : ℕ) (C : ℤ), w < 3 ^ ss.length → n + f_wt w = N + ss.length → C = c + dz ss → Ok (↑N) C → F w (↑N) C = G w (↑N) C) → ps (↑n) c ss F = ps (↑n) c ss G
    --> h : ∀ (w N : ℕ) (C : ℤ), w < 3 ^ (s :: ss).length → n + f_wt w = N + (s :: ss).length → C = c + dz (s :: ss) → Ok (↑N) C → F w (↑N) C = G w (↑N) C
    --> ⊢ ps (↑n) c (s :: ss) F = ps (↑n) c (s :: ss) G
    refine ih fun w N C hw hN hC ok => sum_congr rfl fun x hx => ?_
    --> w N : ℕ;  C : ℤ;  hw : w < 3 ^ ss.length;  hN : n + f_wt w = N + ss.length;  hC : C = c + dz ss
    --> ok : Ok (↑N) C;  x : ℕ;  hx : x ∈ range 3
    --> ⊢ cp x s (↑N) C * F (x + 3 * w) (↑N + (↑x - 1)) (C + (1 - ↑↑s)) = cp x s (↑N) C * G (x + 3 * w) (↑N + (↑x - 1)) (C + (1 - ↑↑s))
    rw [mem_range] at hx
    --> hx : x < 3
    by_cases h' : Ok (N + (x - 1)) (C + (1 - s))
    --> h' : Ok (↑N + (↑x - 1)) (C + (1 - ↑↑s))
    · rw [List.length_cons, dz] at h
      --> h : ∀ (w N : ℕ) (C : ℤ), w < 3 ^ (ss.length + 1) → n + f_wt w = N + (ss.length + 1) → C = c + (dz ss + (1 - ↑↑s)) → Ok (↑N) C → F w (↑N) C = G w (↑N) C
      rw [show (N + (x - 1) : ℤ) = ↑(N + x - 1) by omega, h] <;> have := wt_step hx w <;> omega
    --> h' : ¬Ok (↑N + (↑x - 1)) (C + (1 - ↑↑s))
    · simp [cp_ok hx s (by omega) (by omega) ok h']

-- Left out here: 15 repetitive declarations (pa_congr, pa_eq_zero, cast_mu, …, dn_cap).
end Gap.Tr.Eng
namespace Gap.Su
open Finset Gap.Au
open Tr (sg)
open Tr.Eng (Ok om om_pos om_zero cp cq rt rt_eq gg mu three fin_three fin_vals sum_three)

/-- Makes the kernel pass a literal to `k`, so that its cache works as a memo table. -/
def force {β : Type} (n : ℕ) (k : ℕ → β) : β := Nat.rec (k n) (fun p _ => k p) (Nat.add n (nat_lit 1))
def forceZ {β : Type} (n : ℤ) (k : ℤ → β) : β := n.rec (force · fun p => k (.ofNat p)) (force · fun p => k (.negSucc p))
@[simp] theorem force_eq {β n} {k : ℕ → β} : force n k = k n := rfl
@[simp] theorem forceZ_eq {β n} {k : ℤ → β} : forceZ n k = k n := by cases n <;> rfl

theorem sum_three_mul (k : ℕ) (f : ℕ → ℝ) : ∑ w ∈ range (k * 3), f w = ∑ x ∈ range 3, ∑ w ∈ range k, f (x + 3 * w) := …  -- left out, as it's much like another proof

def muN (n x : ℕ) : ℕ := if x = 0 then 2 * n * (2 * n + 1) else if x = 1 then (2 * n + 1) * (2 * n + 3) else (2 * n + 3) * (2 * n + 4)

def cg (x : ℕ) (s : Fin 3) (N c : ℤ) : ℝ := if Ok (N - (x - 1)) c then cp x s (N - (x - 1)) c else 0

variable {n c N : ℤ} {x y : ℕ}

theorem cast_muN (h : Ok n c) (x) : (muN n.toNat x : ℝ) = mu n x := by
  lift n to ℕ using by omega
  --> n : ℕ;  h : Ok (↑n) c  ⊢ ↑(muN (↑n).toNat x) = mu (↑↑n) x
  simp [muN, mu]

theorem cg_om (hx : x < 3) (s) : cg x s N c * om (N - (x - 1)) c = sg s * cp (2 - x) s.rev N (c + (1 - s)) * om N (c + (1 - s)) := by
  rw [← Tr.Eng.cp_om (n := N - (x - 1)) (c := c) hx s (by ring) (by ring), cg]
  --> ⊢ (if Ok (N - (↑x - 1)) c then cp x s (N - (↑x - 1)) c else 0) * om (N - (↑x - 1)) c = cp x s (N - (↑x - 1)) c * om (N - (↑x - 1)) c
  split; rfl; /-> h✝ : ¬Ok (N - (↑x - 1)) c  ⊢ 0 * om (N - (↑x - 1)) c = cp x s (N - (↑x - 1)) c * om (N - (↑x - 1)) c -/ simp [om_zero ‹_›]

theorem cg_orth (hx : x < 3) (hy : y < 3) : ∑ s, cg x s N c * cg y s N c / om N (c + (1 - s)) =
    (if x = y then (muN (N - (x - 1)).toNat x : ℝ) else 0) / om (N - (x - 1)) c := by
  by_cases h : Ok (N - (x - 1)) c; swap; simp only [cg, if_neg h, om_zero h]; /-> h : ¬Ok (N - (↑x - 1)) c  ⊢ ∑ x, (0 * if Ok (N - (↑y - 1)) c then cp y x (N - (↑y - 1)) c else 0) / om N (c + (1 - ↑↑x)) = … / 0 -/ simp
  --> h : Ok (N - (↑x - 1)) c
  by_cases h' : Ok (N - (y - 1)) c; swap; simp only [cg, if_neg h']; /-> h' : ¬Ok (N - (↑y - 1)) c  ⊢ ∑ x_1, (if Ok (N - (↑x - 1)) c then cp x x_1 (N - (↑x - 1)) c else 0) * 0 / om N (c + (1 - ↑↑x_1)) = … -/ simp [show x ≠ y by omega]
  --> h' : Ok (N - (↑y - 1)) c
  have := Tr.Eng.cp_cap (N - (y - 1)) c (2 - x) (by omega) y hy
  --> this : ∑ t, sg t * (cp y t (N - (↑y - 1)) c * cp (2 - x) t.rev (N - (↑y - 1) + (↑y - 1)) (c + (1 - ↑↑t))) = if 2 - x + y = 2 then mu (↑(N - (↑y - 1))) y else 0
  rw [eq_div_iff (om_pos h).ne', sum_mul, cast_muN h]
  --> ⊢ ∑ i, cg x i N c * cg y i N c / om N (c + (1 - ↑↑i)) * om (N - (↑x - 1)) c = if x = y then mu (↑(N - (↑x - 1))) x else 0
  refine (sum_congr rfl fun s _ => ?_).trans (this.trans (ite_congr (propext (by omega)) (fun e => e ▸ rfl) fun _ => rfl))
  --> s : Fin 3;  x✝ : s ∈ univ
  --> ⊢ cg x s N c * cg y s N c / om N (c + (1 - ↑↑s)) * om (N - (↑x - 1)) c = sg s * (cp y s (N - (↑y - 1)) c * cp (2 - x) s.rev (N - (↑y - 1) + (↑y - 1)) (c + (1 - ↑↑s)))
  rw [div_mul_eq_mul_div, mul_right_comm, cg_om hx, cg, if_pos h', sub_add_cancel]
  --> ⊢ sg s * cp (2 - x) s.rev N (c + (1 - ↑↑s)) * om N (c + (1 - ↑↑s)) * cp y s (N - (↑y - 1)) c / om N (c + (1 - ↑↑s)) = sg s * (cp y s (N - (↑y - 1)) c * cp (2 - x) s.rev N (c + (1 - ↑↑s)))
  by_cases ok : Ok N (c + (1 - s))
  --> ok : Ok N (c + (1 - ↑↑s))
  · field [(om_pos ok).ne']
  --> ok : ¬Ok N (c + (1 - ↑↑s))
  · simp [Tr.Eng.cp_ok hy s (by omega) (by omega) h' ok]

theorem cg_full (s t) : ∑ x ∈ range 3, cg x s N c * om (N - (x - 1)) c * cg x t N c / muN (N - (x - 1)).toNat x =
    (if t = s then 1 else 0) * om N (c + (1 - s)) := by
  trans ∑ x ∈ range 3, sg s * cp (2 - x) s.rev N (c + (1 - s)) * om N (c + (1 - s)) * cp x t (N - (x - 1)) c /
    ((2 * N + if x = 0 then 2 else 1) * (2 * N + if x = 2 then 2 else 3))
  --> ⊢ … = ∑ x ∈ range 3, sg s * cp (2 - x) s.rev N (c + (1 - ↑↑s)) * om N (c + (1 - ↑↑s)) * cp x t (N - (↑x - 1)) c / ((2 * ↑N + if x = 0 then 2 else 1) * (2 * ↑N + if x = 2 then 2 else 3))
  · refine sum_congr rfl fun x hx => ?_
    --> x : ℕ;  hx : x ∈ range 3
    --> ⊢ cg x s N c * om (N - (↑x - 1)) c * cg x t N c / ↑(muN (N - (↑x - 1)).toNat x) = sg s * cp (2 - x) s.rev N (c + (1 - ↑↑s)) * om N (c + (1 - ↑↑s)) * cp x t (N - (↑x - 1)) c / ((2 * ↑N + if x = 0 then 2 else 1) * (2 * ↑N + if x = 2 then 2 else 3))
    rw [mem_range] at hx
    --> hx : x < 3
    rw [← cg_om hx]
    --> ⊢ … = cg x s N c * om (N - (↑x - 1)) c * cp x t (N - (↑x - 1)) c / …
    by_cases h : Ok (N - (x - 1)) c; swap; /-> h : ¬Ok (N - (↑x - 1)) c -/ simp [om_zero h]
    --> h : Ok (N - (↑x - 1)) c
    simp only [cast_muN h, cg, if_pos h]
    --> ⊢ cp x s (N - (↑x - 1)) c * om (N - (↑x - 1)) c * cp x t (N - (↑x - 1)) c / mu (↑(N - (↑x - 1))) x = cp x s (N - (↑x - 1)) c * om (N - (↑x - 1)) c * cp x t (N - (↑x - 1)) c / …
    congr 1
    --> ⊢ mu (↑(N - (↑x - 1))) x = (2 * ↑N + if x = 0 then 2 else 1) * (2 * ↑N + if x = 2 then 2 else 3)
    interval_cases x <;> simp +decide only [mu, ↓reduceIte] <;> push_cast <;> ring
  --> ⊢ ∑ x ∈ range 3, sg s * cp (2 - x) s.rev N (c + (1 - ↑↑s)) * om N (c + (1 - ↑↑s)) * cp x t (N - (↑x - 1)) c / ((2 * ↑N + if x = 0 then 2 else 1) * (2 * ↑N + if x = 2 then 2 else 3)) = …
  by_cases h : Ok N (c + (1 - s)); swap; /-> h : ¬Ok N (c + (1 - ↑↑s)) -/ simp [om_zero h]
  --> h : Ok N (c + (1 - ↑↑s))
  lift N to ℕ using by omega
  --> N : ℕ;  h : Ok (↑N) (c + (1 - ↑↑s))
  --> ⊢ ∑ x ∈ range 3, sg s * cp (2 - x) s.rev (↑N) (c + (1 - ↑↑s)) * om (↑N) (c + (1 - ↑↑s)) * cp x t (↑N - (↑x - 1)) c / ((2 * ↑↑N + if x = 0 then 2 else 1) * (2 * ↑↑N + if x = 2 then 2 else 3)) = (if t = s then 1 else 0) * om (↑N) (c + (1 - ↑↑s))
  generalize om _ _ = o
  --> o : ℝ  ⊢ ∑ x ∈ range 3, … * o * cp x t (↑N - (↑x - 1)) c / … = (if t = s then 1 else 0) * o
  obtain rfl | rfl | rfl := fin_three s <;> obtain rfl | rfl | rfl := fin_three t
  --> h : Ok (↑N) (c + (1 - ↑↑0))
  --> ⊢ ∑ x ∈ range 3, sg 0 * cp (2 - x) (Fin.rev 0) (↑N) (c + (1 - ↑↑0)) * o * cp x 0 (↑N - (↑x - 1)) c / … = (if 0 = 0 then 1 else 0) * o
  all_goals
    simp +decide only [sum_three, cp, fin_vals, Nat.reduceSub, cq, rt_eq, ↓reduceIte]
    push_cast; field_simp; (try simp only [rt_eq]); ring1

/-- Multiplet `a < N` has spin `h a + 1/2` and the basis `G a c`, where `Jz = c + 1/2`.  It is void if `ω a = 0`. -/
structure Sp (ι : Type) [Fintype ι] [DecidableEq ι] where
  N : ℕ
  h : ℕ → ℤ
  ω : ℕ → ℕ
  J : ι → ℤ
  G : ℕ → ℤ → ι → ℝ
  supp : ∀ {a c i}, G a c i ≠ 0 → J i = c ∧ Ok (h a) c
  orth : ∀ a < N, ∀ b < N, ∀ c, ∑ i, G a c i * G b c i = (if a = b then (ω a : ℝ) else 0) / om (h a) c
  full : ∀ i j, ∑ a ∈ range N, om (h a) (J j) / ω a * G a (J j) j * G a (J j) i = if i = j then 1 else 0

theorem dm3 (hx : x < 3) (a : ℕ) : (x + 3 * a) / 3 = a ∧ (x + 3 * a) % 3 = x := by omega

variable {ι : Type} [Fintype ι] [DecidableEq ι] (S : Sp ι)

def Sp.up : Sp (ι × Fin 3) where
  N := S.N * 3
  h a := force (a % 3) (forceZ (force (a / 3) S.h) fun n x => n - (x - 1))
  ω a := force (a / 3) S.ω * force (a % 3) (forceZ (force (a / 3) S.h) fun n x => muN (n - (x - 1)).toNat x)
  J i := S.J i.1 - (1 - i.2)
  G a c i := cg (a % 3) i.2 (S.h (a / 3)) c * S.G (a / 3) (c + (1 - i.2)) i.1
  supp h := ⟨by rw [(S.supp (right_ne_zero_of_mul h)).1]; /-> ⊢ c✝ + (1 - ↑↑i✝.2) - (1 - ↑↑i✝.2) = c✝ -/ ring,
    by simpa only [force_eq, forceZ_eq] using (ite_ne_right_iff.1 (left_ne_zero_of_mul h)).1⟩
  orth a ha b hb c := by
    --> ⊢ ∑ i, cg (a % 3) i.2 (S.h (a / 3)) c * S.G (a / 3) (c + (1 - ↑↑i.2)) i.1 * (cg (b % 3) i.2 (S.h (b / 3)) c * S.G (b / 3) (c + (1 - ↑↑i.2)) i.1) = (if a = b then ↑(force (a / 3) S.ω * force (a % 3) (forceZ (force (a / 3) S.h) fun n x => muN (n - (↑x - 1)).toNat x)) else 0) / om (force (a % 3) (forceZ (force (a / 3) S.h) fun n x => n - (↑x - 1))) c
    simp only [Fintype.sum_prod_type_right, mul_mul_mul_comm (cg ..) (S.G ..), ← mul_sum,
      S.orth (a / 3) (by omega) (b / 3) (by omega), force_eq, forceZ_eq, show a = b ↔ a / 3 = b / 3 ∧ a % 3 = b % 3 by omega, ite_and]
    --> ⊢ ∑ x, cg (a % 3) x (S.h (a / 3)) c * cg (b % 3) x (S.h (b / 3)) c * ((if a / 3 = b / 3 then ↑(S.ω (a / 3)) else 0) / om (S.h (a / 3)) (c + (1 - ↑↑x))) = (if a / 3 = b / 3 then if a % 3 = b % 3 then ↑(S.ω (a / 3) * muN (S.h (a / 3) - (↑(a % 3) - 1)).toNat (a % 3)) else 0 else 0) / om (S.h (a / 3) - (↑(a % 3) - 1)) c
    by_cases e : a / 3 = b / 3; swap; /-> e : ¬a / 3 = b / 3 -/ simp [e]
    --> e : a / 3 = b / 3
    simp only [← e, if_true, mul_div_left_comm _ (S.ω _ : ℝ), ← mul_sum]
    --> ⊢ ↑(S.ω (a / 3)) * ∑ i, cg (a % 3) i (S.h (a / 3)) c * cg (b % 3) i (S.h (a / 3)) c / om (S.h (a / 3)) (c + (1 - ↑↑i)) = (if a % 3 = b % 3 then … else 0) / om (S.h (a / 3) - (↑(a % 3) - 1)) c
    rw [cg_orth (by omega) (by omega), mul_div_assoc']; /-> ⊢ (↑(S.ω (a / 3)) * if a % 3 = b % 3 then ↑(muN … (a % 3)) else 0) / om (S.h (a / 3) - (↑(a % 3) - 1)) c = (if a % 3 = b % 3 then ↑(S.ω (a / 3) * muN (S.h (a / 3) - (↑(a % 3) - 1)).toNat (a % 3)) else 0) / om (S.h (a / 3) - (↑(a % 3) - 1)) c -/ simp
  full i j := by
    trans (if i.2 = j.2 then 1 else 0) * ∑ a ∈ range S.N,
      om (S.h a) (S.J j.1) / S.ω a * S.G a (S.J j.1) j.1 * S.G a (S.J j.1 - (1 - j.2) + (1 - i.2)) i.1
    swap; /-> ⊢ (if i.2 = j.2 then 1 else 0) * ∑ a ∈ range S.N, om (S.h a) (S.J j.1) / ↑(S.ω a) * S.G a (S.J j.1) j.1 * S.G a (S.J j.1 - (1 - ↑↑j.2) + (1 - ↑↑i.2)) i.1 = if i = j then 1 else 0 -/ simp +contextual [Prod.ext_iff, S.full, ← ite_and, and_comm]
    rw [sum_three_mul, sum_comm, mul_sum]
    refine sum_congr rfl fun a _ => ?_
    --> a : ℕ;  x✝ : a ∈ range S.N  ⊢ (long)
    have := @cg_full (S.J j.1 - (1 - j.2)) (S.h a) j.2 i.2
    --> this : ∑ x ∈ range 3, cg x j.2 (S.h a) (S.J j.1 - (1 - ↑↑j.2)) * om (S.h a - (↑x - 1)) (S.J j.1 - (1 - ↑↑j.2)) * cg x i.2 (S.h a) (S.J j.1 - (1 - ↑↑j.2)) / ↑(muN (S.h a - (↑x - 1)).toNat x) = (if i.2 = j.2 then 1 else 0) * om (S.h a) (S.J j.1 - (1 - ↑↑j.2) + (1 - ↑↑j.2))
    --> ⊢ (long)
    rw [sub_add_cancel] at this
    --> this : … = (if i.2 = j.2 then 1 else 0) * om (S.h a) (S.J j.1)  ⊢ (long)
    simp only [← mul_assoc, mul_div_assoc', ← this, sum_div, sum_mul, sub_add_cancel, force_eq, forceZ_eq]
    refine sum_congr rfl fun x hx => ?_
    --> hx : x ∈ range 3  ⊢ (long)
    simp only [dm3 (mem_range.1 hx), Nat.cast_mul]; ring

def ht (l : List ℕ) (a : ℕ) : ℤ := l.getD a 0

abbrev Mem (l : List ℕ) : Type := (range l.length).sigma fun a => Icc (-ht l a - 1) (ht l a)

def base (l : List ℕ) : Sp (Mem l) where
  N := l.length
  h := ht l
  ω _ := 1
  J i := i.1.2
  G a c i := if i.1 = ⟨a, c⟩ then (√(om (ht l a) c))⁻¹ else 0
  supp {a c i} h := by have := i.2; rw [(ite_ne_right_iff.1 h).1] at this ⊢; /-> this : ⟨a, c⟩ ∈ (range l.length).sigma fun a => Icc (-ht l a - 1) (ht l a)  ⊢ ⟨a, c⟩.snd = c ∧ Ok (ht l a) c -/ exact ⟨rfl, mem_Icc.1 (mem_sigma.1 this).2⟩
  orth a ha b _ c := by
    --> ⊢ (∑ i, (if ↑i = ⟨a, c⟩ then (√(om (ht l a) c))⁻¹ else 0) * if ↑i = ⟨b, c⟩ then (√(om (ht l b) c))⁻¹ else 0) = (if a = b then ↑1 else 0) / om (ht l a) c
    by_cases h : Ok (ht l a) c; swap; /-> h : ¬Ok (ht l a) c -/ simp [om_zero h]
    --> h : Ok (ht l a) c
    rw [Fintype.sum_eq_single (⟨⟨a, c⟩, mem_sigma.2 ⟨mem_range.2 ha, mem_Icc.2 h⟩⟩ : Mem l) (by simp +contextual [Subtype.ext_iff])]
    --> ⊢ ((if ↑⟨⟨a, c⟩, ⋯⟩ = ⟨a, c⟩ then (√(om (ht l a) c))⁻¹ else 0) * if ↑⟨⟨a, c⟩, ⋯⟩ = ⟨b, c⟩ then (√(om (ht l b) c))⁻¹ else 0) = …
    by_cases e : a = b
    --> e : a = b
    · simp [← e, ← mul_inv, (om_pos h).le]
    --> e : ¬a = b
    · simp [e]
  full := fun i ⟨⟨b, c⟩, h⟩ => by
    --> ⊢ (∑ a ∈ range l.length, (om (ht l a) (↑⟨⟨b, c⟩, h⟩).snd / ↑1 * if ↑⟨⟨b, c⟩, h⟩ = ⟨a, (↑⟨⟨b, c⟩, h⟩).snd⟩ then (√(om (ht l a) (↑⟨⟨b, c⟩, h⟩).snd))⁻¹ else 0) * if ↑i = ⟨a, (↑⟨⟨b, c⟩, h⟩).snd⟩ then (√(om (ht l a) (↑⟨⟨b, c⟩, h⟩).snd))⁻¹ else 0) = if i = ⟨⟨b, c⟩, h⟩ then 1 else 0
    rw [mem_sigma] at h
    --> h : ⟨b, c⟩.fst ∈ range l.length ∧ ⟨b, c⟩.snd ∈ Icc (-ht l ⟨b, c⟩.fst - 1) (ht l ⟨b, c⟩.fst)
    --> ⊢ (∑ a ∈ range l.length, (om (ht l a) (↑⟨⟨b, c⟩, h✝⟩).snd / ↑1 * if ↑⟨⟨b, c⟩, h✝⟩ = ⟨a, (↑⟨⟨b, c⟩, h✝⟩).snd⟩ then (√(om (ht l a) (↑⟨⟨b, c⟩, h✝⟩).snd))⁻¹ else 0) * if ↑i = ⟨a, (↑⟨⟨b, c⟩, h✝⟩).snd⟩ then (√(om (ht l a) (↑⟨⟨b, c⟩, h✝⟩).snd))⁻¹ else 0) = if i = ⟨⟨b, c⟩, h✝⟩ then 1 else 0
    have : 0 < om (ht l b) c := om_pos (mem_Icc.1 h.2)
    rw [sum_eq_single_of_mem b h.1 fun a _ e => by simp [e.symm]]
    --> ⊢ ((om (ht l b) (↑⟨⟨b, c⟩, h✝⟩).snd / ↑1 * if ↑⟨⟨b, c⟩, h✝⟩ = ⟨b, (↑⟨⟨b, c⟩, h✝⟩).snd⟩ then (√(om (ht l b) (↑⟨⟨b, c⟩, h✝⟩).snd))⁻¹ else 0) * if ↑i = ⟨b, (↑⟨⟨b, c⟩, h✝⟩).snd⟩ then (√(om (ht l b) (↑⟨⟨b, c⟩, h✝⟩).snd))⁻¹ else 0) = if i = ⟨⟨b, c⟩, h✝⟩ then 1 else 0
    simp [Subtype.ext_iff, mul_assoc, ← mul_inv, this.le, this.ne']

theorem G_two (a m : ℕ) (hm : m < 9) (hn : S.h a = n + (m % 3 + m / 3 : ℕ) - 2) (i s t) : S.up.up.G (m + 9 * a) c ((i, s), t) =
    rt (m / 3) * rt (m % 3) * gg n c s t (m / 3) (m % 3) * if Ok n c then rt s * rt t * S.G a (c + 2 - (s + t : ℕ)) i else 0 := by
  simp only [Sp.up, force_eq, forceZ_eq, show (m + 9 * a) / 3 / 3 = a ∧ (m + 9 * a) / 3 % 3 = m / 3 ∧ (m + 9 * a) % 3 = m % 3 by omega, cg,
    show S.h a - ((m / 3 : ℕ) - 1) = n + ((m % 3 : ℕ) - 1) by omega, add_sub_cancel_right, ← mul_assoc]
  --> ⊢ ((if Ok n c then cp (m % 3) t n c else 0) * if Ok (n + (↑(m % 3) - 1)) (c + (1 - ↑↑t)) then cp (m / 3) s (n + (↑(m % 3) - 1)) (c + (1 - ↑↑t)) else 0) * S.G a (c + (1 - ↑↑t) + (1 - ↑↑s)) i = …
  by_cases h : Ok n c; swap; simp only [if_neg h]; /-> h : ¬Ok n c  ⊢ (0 * …) * S.G a (c + (1 - ↑↑t) + (1 - ↑↑s)) i = … * 0 -/ simp
  --> h : Ok n c
  rw [if_pos h, if_pos h, mul_ite, ite_eq_left_iff.2 fun h' => by simp only [Tr.Eng.cp_ok (m.mod_lt three_pos) t (by ring) (by ring) h h', zero_mul],
    Tr.Eng.cp_cp, show c + (1 - t) + (1 - s) = c + 2 - (s + t : ℕ) by omega]
  --> ⊢ rt ↑s * rt ↑t * (rt (m / 3) * rt (m % 3) * …) * S.G a (c + 2 - ↑(↑s + ↑t)) i = rt (m / 3) * rt (m % 3) * gg (↑n) (↑c) (↑s) (↑t) (m / 3) (m % 3) * (rt ↑s * rt ↑t * S.G a (c + 2 - ↑(↑s + ↑t)) i)
  ring

/-- The exchange of two sites on the paths `m` that end at height `n`. -/
def swT (n : ℚ) : ℕ → List (ℕ × ℚ)
  | 1 => [(1, -2 / (2 * n + 1)), (3, (2 * n + 3) / (2 * n + 1))]
  | 3 => [(1, (2 * n - 1) / (2 * n + 1)), (3, 2 / (2 * n + 1))]
  | 5 => [(5, -2 / (2 * n + 3)), (7, (2 * n + 5) / (2 * n + 3))]
  | 7 => [(5, (2 * n + 1) / (2 * n + 3)), (7, 2 / (2 * n + 3))]
  | 0 => [(0, 1)]
  | 8 => [(8, 1)]
  | m =>
    let u := (m / 2 - 2 + (if m = 4 then 1 else -1) / (n + 1)) / ((2 * n + 1) * (2 * n + 3))
    [(m, 1), (2, u * (2 * n + 1) ^ 2), (4, -u * (4 * n + 4)), (6, -u * (2 * n + 3) ^ 2)]

def cupT (n : ℚ) : List (ℕ × ℚ) :=
  [(2, 1 / ((2 * n + 2) * (2 * n + 3))), (4, 1 / ((2 * n + 1) * (2 * n + 3))), (6, 1 / ((2 * n + 2) * (2 * n + 1)))]

theorem swT_mem {m n} (hm : m < 9) : ∀ p ∈ swT n m, p.1 < 9 ∧ p.1 % 3 + p.1 / 3 = m % 3 + m / 3 := by
  interval_cases m <;> simp [swT]

theorem G_swap (a m : ℕ) (hm : m < 9) (hn : S.h a = n + (m % 3 + m / 3 : ℕ) - 2) (i s t) :
    S.up.up.G (m + 9 * a) c ((i, t), s) = ((swT n m).map fun p => p.2 * S.up.up.G (p.1 + 9 * a) c ((i, s), t)).sum := by
  rw [List.map_congr_left fun p hp => by rw [G_two S a p.1 (swT_mem hm p hp).1 ((swT_mem hm p hp).2 ▸ hn), ← mul_assoc],
    List.sum_map_mul_right, G_two S a m hm hn, mul_comm (rt t), add_comm t.1]
  --> ⊢ (rt (m / 3) * rt (m % 3) * gg (↑n) (↑c) (↑t) (↑s) (m / 3) (m % 3) * if Ok n c then rt ↑s * rt ↑t * S.G a (c + 2 - ↑(↑s + ↑t)) i else 0) = (List.map (fun p => ↑p.2 * (rt (p.1 / 3) * rt (p.1 % 3) * gg (↑n) (↑c) (↑s) (↑t) (p.1 / 3) (p.1 % 3))) (swT (↑n) m)).sum * if Ok n c then rt ↑s * rt ↑t * S.G a (c + 2 - ↑(↑s + ↑t)) i else 0
  split; swap; /-> h✝ : ¬Ok n c  ⊢ rt (m / 3) * rt (m % 3) * gg (↑n) (↑c) (↑t) (↑s) (m / 3) (m % 3) * 0 = (List.map (fun p => ↑p.2 * (rt (p.1 / 3) * rt (p.1 % 3) * gg (↑n) (↑c) (↑s) (↑t) (p.1 / 3) (p.1 % 3))) (swT (↑n) m)).sum * 0 -/ simp
  --> h✝ : Ok n c
  --> ⊢ … * (rt ↑s * rt ↑t * S.G a (c + 2 - ↑(↑s + ↑t)) i) = … * (rt ↑s * rt ↑t * S.G a (c + 2 - ↑(↑s + ↑t)) i)
  lift n to ℕ using by omega
  --> n : ℕ;  hn : S.h a = ↑n + ↑(m % 3 + m / 3) - 2;  h✝ : Ok (↑n) c
  --> ⊢ rt (m / 3) * rt (m % 3) * gg (↑↑n) (↑c) (↑t) (↑s) (m / 3) (m % 3) * … = (List.map (fun p => ↑p.2 * (rt (p.1 / 3) * rt (p.1 % 3) * gg (↑↑n) (↑c) (↑s) (↑t) (p.1 / 3) (p.1 % 3))) (swT (↑↑n) m)).sum * …
  congr 1
  --> ⊢ rt (m / 3) * rt (m % 3) * gg (↑↑n) (↑c) (↑t) (↑s) (m / 3) (m % 3) = (List.map (fun p => ↑p.2 * (rt (p.1 / 3) * rt (p.1 % 3) * gg (↑↑n) (↑c) (↑s) (↑t) (p.1 / 3) (p.1 % 3))) (swT (↑↑n) m)).sum
  obtain ⟨h0, h8, h1, h3, h5, h7, h4, h2, h6⟩ := Tr.Eng.gg_swap (n : ℤ) c s s.2 t t.2
  --> h0 : gg (↑↑n) (↑c) (↑t) (↑s) 0 0 = gg (↑↑n) (↑c) (↑s) (↑t) 0 0
  --> h8 : gg (↑↑n) (↑c) (↑t) (↑s) 2 2 = gg (↑↑n) (↑c) (↑s) (↑t) 2 2
  --> h1 : gg (↑↑n) (↑c) (↑t) (↑s) 1 0 * (2 * ↑↑n + 1) = 2 * gg (↑↑n) (↑c) (↑s) (↑t) 1 0 + (2 * ↑↑n - 1) * gg (↑↑n) (↑c) (↑s) (↑t) 0 1
  --> h3 : gg (↑↑n) (↑c) (↑t) (↑s) 0 1 * (2 * ↑↑n + 1) = (2 * ↑↑n + 3) * gg (↑↑n) (↑c) (↑s) (↑t) 1 0 - 2 * gg (↑↑n) (↑c) (↑s) (↑t) 0 1
  --> h5 : gg (↑↑n) (↑c) (↑t) (↑s) 2 1 * (2 * ↑↑n + 3) = 2 * gg (↑↑n) (↑c) (↑s) (↑t) 2 1 + (2 * ↑↑n + 1) * gg (↑↑n) (↑c) (↑s) (↑t) 1 2
  --> h7 : gg (↑↑n) (↑c) (↑t) (↑s) 1 2 * (2 * ↑↑n + 3) = (2 * ↑↑n + 5) * gg (↑↑n) (↑c) (↑s) (↑t) 2 1 - 2 * gg (↑↑n) (↑c) (↑s) (↑t) 1 2
  --> h4 : gg (↑↑n) (↑c) (↑t) (↑s) 1 1 * (2 * (↑↑n + 1) * (2 * ↑↑n + 1) * (2 * ↑↑n + 3)) = (2 * ↑↑n + 1) ^ 2 * gg (↑↑n) (↑c) (↑s) (↑t) 0 2 + 2 * (↑↑n + 1) * (4 * ↑↑n * (↑↑n + 2) - 1) * gg (↑↑n) (↑c) (↑s) (↑t) 1 1 - (2 * ↑↑n + 3) ^ 2 * gg (↑↑n) (↑c) (↑s) (↑t) 2 0
  --> h2 : gg (↑↑n) (↑c) (↑t) (↑s) 2 0 = gg (↑↑n) (↑c) (↑s) (↑t) 2 0 + 2 * ↑↑n * (gg (↑↑n) (↑c) (↑t) (↑s) 1 1 - gg (↑↑n) (↑c) (↑s) (↑t) 1 1)
  --> h6 : gg (↑↑n) (↑c) (↑t) (↑s) 0 2 = gg (↑↑n) (↑c) (↑s) (↑t) 0 2 - 2 * (↑↑n + 2) * (gg (↑↑n) (↑c) (↑t) (↑s) 1 1 - gg (↑↑n) (↑c) (↑s) (↑t) 1 1)
  rw [← eq_div_iff (by positivity)] at h1 h3 h5 h7 h4
  --> h1 : gg (↑↑n) (↑c) (↑t) (↑s) 1 0 = (2 * gg (↑↑n) (↑c) (↑s) (↑t) 1 0 + …) / (2 * ↑↑n + 1)
  --> h3 : gg (↑↑n) (↑c) (↑t) (↑s) 0 1 = (… - 2 * gg (↑↑n) (↑c) (↑s) (↑t) 0 1) / (2 * ↑↑n + 1)
  --> h5 : gg (↑↑n) (↑c) (↑t) (↑s) 2 1 = (2 * gg (↑↑n) (↑c) (↑s) (↑t) 2 1 + …) / (2 * ↑↑n + 3)
  --> h7 : gg (↑↑n) (↑c) (↑t) (↑s) 1 2 = (… - 2 * gg (↑↑n) (↑c) (↑s) (↑t) 1 2) / (2 * ↑↑n + 3)
  --> h4 : gg (↑↑n) (↑c) (↑t) (↑s) 1 1 = (… - …) / (2 * (↑↑n + 1) * (2 * ↑↑n + 1) * (2 * ↑↑n + 3))
  interval_cases m <;> simp +decide only [swT, Nat.reduceDiv, Nat.reduceMod, h0, h1, h2, h3, h4, h5, h6, h7, h8, List.map,
    List.sum_cons, List.sum_nil, rt_eq, ↓reduceIte] <;> push_cast <;> field

def singlet (s t : Fin 3) : ℝ := if s = t.rev then sg t else 0

theorem G_ok (a i) : (if Ok (S.h a) c then S.G a c i else 0) = S.G a c i := ite_eq_left_iff.2 fun h => (not_imp_comm.1 (S.supp · |>.2) h).symm

theorem G_cup (a i s t) :
    singlet s t * S.G a c i = ((cupT (S.h a)).map fun p => p.2 * S.up.up.G (p.1 + 9 * a) c ((i, s), t)).sum := by
  rw [← G_ok]
  --> ⊢ (singlet s t * if Ok (S.h a) c then S.G a c i else 0) = …
  simp (disch := omega) only [cupT, List.map, List.sum_cons, List.sum_nil, G_two (n := S.h a), Nat.reduceDiv, Nat.reduceMod, rt_eq]
  generalize S.h a = n
  --> n : ℤ  ⊢ (long)
  split; swap; /-> h✝ : ¬Ok n c  ⊢ singlet s t * 0 = ↑(1 / ((2 * ↑n + 2) * (2 * ↑n + 3))) * (1 * 1 * gg (↑n) (↑c) (↑s) (↑t) 0 2 * 0) + (↑(1 / ((2 * ↑n + 1) * (2 * ↑n + 3))) * (2 * gg (↑n) (↑c) (↑s) (↑t) 1 1 * 0) + (↑(1 / ((2 * ↑n + 2) * (2 * ↑n + 1))) * (1 * 1 * gg (↑n) (↑c) (↑s) (↑t) 2 0 * 0) + 0)) -/ simp
  --> h✝ : Ok n c
  --> ⊢ singlet s t * S.G a c i = ↑(1 / ((2 * ↑n + 2) * (2 * ↑n + 3))) * (1 * 1 * gg (↑n) (↑c) (↑s) (↑t) 0 2 * (rt ↑s * rt ↑t * S.G a (c + 2 - ↑(↑s + ↑t)) i)) + (↑(1 / ((2 * ↑n + 1) * (2 * ↑n + 3))) * (2 * gg (↑n) (↑c) (↑s) (↑t) 1 1 * (rt ↑s * rt ↑t * S.G a (c + 2 - ↑(↑s + ↑t)) i)) + (↑(1 / ((2 * ↑n + 2) * (2 * ↑n + 1))) * (1 * 1 * gg (↑n) (↑c) (↑s) (↑t) 2 0 * (rt ↑s * rt ↑t * S.G a (c + 2 - ↑(↑s + ↑t)) i)) + 0))
  lift n to ℕ using by omega
  --> n : ℕ;  h✝ : Ok (↑n) c
  --> ⊢ singlet s t * S.G a c i = ↑(1 / ((2 * ↑↑n + 2) * (2 * ↑↑n + 3))) * (1 * 1 * gg (↑↑n) (↑c) (↑s) (↑t) 0 2 * …) + (↑(1 / ((2 * ↑↑n + 1) * (2 * ↑↑n + 3))) * (2 * gg (↑↑n) (↑c) (↑s) (↑t) 1 1 * …) + (↑(1 / ((2 * ↑↑n + 2) * (2 * ↑↑n + 1))) * (1 * 1 * gg (↑↑n) (↑c) (↑s) (↑t) 2 0 * …) + 0))
  rw [eq_div_of_mul_eq (by positivity) (Tr.Eng.gg_cup (n : ℤ) c s s.2 t t.2)]
  --> ⊢ singlet s t * S.G a c i = … + (… * (2 * (((if ↑s + ↑t = 2 then if ↑t = 1 then 1 else -2 else 0) * (↑↑n + 1) * (2 * ↑↑n + 1) * (2 * ↑↑n + 3) - (2 * ↑↑n + 1) * gg (↑↑n) (↑c) (↑s) (↑t) 0 2 - (2 * ↑↑n + 3) * gg (↑↑n) (↑c) (↑s) (↑t) 2 0) / (4 * (↑↑n + 1))) * …) + …)
  trans rt s * rt t * (if s.1 + t = 2 then if t.1 = 1 then 1 else -2 else 0) / 2 * S.G a (c + 2 - (s + t : ℕ)) i
  --> ⊢ singlet s t * S.G a c i = (rt ↑s * rt ↑t * if ↑s + ↑t = 2 then if ↑t = 1 then 1 else -2 else 0) / 2 * S.G a (c + 2 - ↑(↑s + ↑t)) i
  · obtain rfl | rfl | rfl := fin_three s <;> obtain rfl | rfl | rfl := fin_three t <;> simp [singlet, fin_vals, rt_eq]
  --> ⊢ (rt ↑s * rt ↑t * if ↑s + ↑t = 2 then if ↑t = 1 then 1 else -2 else 0) / 2 * S.G a (c + 2 - ↑(↑s + ↑t)) i = …
  · push_cast; field

theorem G_cap (a m : ℕ) (hm : m < 9) (i) : ∑ t, ∑ s, singlet s t * S.up.up.G (m + 9 * a) c ((i, s), t) =
    if m / 3 + m % 3 = 2 then muN (S.h a).toNat (m % 3) * S.G a c i else 0 := by
  obtain ⟨n, hn⟩ : ∃ n, S.h a = n + (m % 3 + m / 3 : ℕ) - 2 := ⟨S.h a + 2 - (m % 3 + m / 3 : ℕ), by ring⟩
  rw [← G_ok]
  --> ⊢ … = if m / 3 + m % 3 = 2 then ↑(muN (S.h a).toNat (m % 3)) * if Ok (S.h a) c then S.G a c i else 0 else 0
  trans (if m / 3 + m % 3 = 2 then mu n (m % 3) else 0) * if Ok n c then S.G a c i else 0
  --> ⊢ … = (if m / 3 + m % 3 = 2 then mu (↑n) (m % 3) else 0) * if Ok n c then S.G a c i else 0
  · rw [← Tr.Eng.cp_cap n c _ (by omega) _ (by omega), sum_mul]
    --> ⊢ … = ∑ i_1, sg i_1 * (cp (m % 3) i_1 n c * cp (m / 3) i_1.rev (n + (↑(m % 3) - 1)) (c + (1 - ↑↑i_1))) * if Ok n c then S.G a c i else 0
    refine sum_congr rfl fun t _ => ?_
    --> t : Fin 3;  x✝ : t ∈ univ
    --> ⊢ … = sg t * (cp (m % 3) t n c * cp (m / 3) t.rev (n + (↑(m % 3) - 1)) (c + (1 - ↑↑t))) * if Ok n c then S.G a c i else 0
    simp only [singlet, ite_mul, zero_mul, Fintype.sum_ite_eq', G_two S a m hm hn, Tr.Eng.cp_cp,
      show c + 2 - (t.rev + t : ℕ) = c by rw [Fin.val_rev]; /-> ⊢ c + 2 - ↑(3 - (↑t + 1) + ↑t) = c -/ omega]
    --> ⊢ sg t * (rt (m / 3) * rt (m % 3) * gg (↑n) (↑c) (↑t.rev) (↑t) (m / 3) (m % 3) * if Ok n c then rt ↑t.rev * rt ↑t * S.G a c i else 0) = sg t * (rt ↑t.rev * rt ↑t * (rt (m / 3) * rt (m % 3) * gg (↑n) (↑c) (↑t.rev) (↑t) (m / 3) (m % 3))) * if Ok n c then S.G a c i else 0
    split <;> ring
  --> ⊢ ((if m / 3 + m % 3 = 2 then mu (↑n) (m % 3) else 0) * if Ok n c then S.G a c i else 0) = …
  by_cases e : m / 3 + m % 3 = 2; swap; /-> e : ¬m / 3 + m % 3 = 2 -/ simp [e]
  --> e : m / 3 + m % 3 = 2
  rw [if_pos e, if_pos e, show S.h a = n by omega]
  --> ⊢ (mu (↑n) (m % 3) * if Ok n c then S.G a c i else 0) = ↑(muN n.toNat (m % 3)) * if Ok n c then S.G a c i else 0
  split; rw [cast_muN ‹_›]; /-> h✝ : ¬Ok n c  ⊢ mu (↑n) (m % 3) * 0 = ↑(muN n.toNat (m % 3)) * 0 -/ simp

theorem h_two (a m : ℕ) (hm : m < 9) : S.h a = S.up.up.h (m + 9 * a) + (m % 3 + m / 3 : ℕ) - 2 := by
  simp only [Sp.up, force_eq, forceZ_eq, show (m + 9 * a) / 3 / 3 = a by omega]; /-> ⊢ S.h a = S.h a - (↑((m + 9 * a) / 3 % 3) - 1) - (↑((m + 9 * a) % 3) - 1) + ↑(m % 3 + m / 3) - 2 -/ omega

end Gap.Su
end
end

section -- Gap.SuOp
/-! SU(2)-invariant matrices with which the kernel can compute (helper6).  Each comes with a program for its action on the
multiplets.  Running that on the powers of a large number gives all reduced matrix elements, as digits. -/

noncomputable section
namespace Gap.Su
open Matrix Finset Gap.Au
open Tr.Eng (Ok om om_pos om_zero)

section Lists
variable {α : Type} {l : List α} {f : α → ℕ} {a : α}

def nsum (l : List α) (f : α → ℕ) : ℕ := l.rec (nat_lit 0) fun a _ r => Nat.add (f a) r
def nlcm (l : List α) (f : α → ℕ) : ℕ := l.rec (nat_lit 1) fun a _ r => Nat.lcm (f a) r
def dig (w z p : ℕ) : ℕ := Nat.land (Nat.shiftRight z (Nat.mul w p)) (Nat.sub (Nat.pow (nat_lit 2) w) (nat_lit 1))
def nth (l : List ℕ) (n : ℕ) : ℕ := (Nat.rec l (fun _ r => r.tail) n : List ℕ).headD 0

theorem nsum_eq : nsum l f = (l.map f).sum := by induction l <;> simp_all [nsum]
theorem dig_eq (w z p) : dig w z p = z / (2 ^ w) ^ p % 2 ^ w := by simp [dig, Nat.shiftRight_eq_div_pow, pow_mul]
theorem nlcm_pos (h : ∀ a, 0 < f a) : 0 < nlcm l f := l.rec one_pos fun a _ => Nat.lcm_pos (h a)
theorem dvd_nlcm (h : a ∈ l) : f a ∣ nlcm l f := h.rec (fun _ => Nat.dvd_lcm_left ..) fun _ _ _ h => h.trans (Nat.dvd_lcm_right ..)

theorem digit_eq {l : List ℕ} {u : ℕ → ℕ} {X a : ℕ} (hl : l.Nodup) (hu : ∀ b ∈ l, u b < X) (ha : a ∈ l) :
    (l.map fun b => u b * X ^ l.idxOf b).sum / X ^ l.idxOf a % X = u a := by
  induction hl with
  --> hu : ∀ b ∈ [], u b < X;  ha : a ∈ []
  --> ⊢ (List.map (fun b => u b * X ^ List.idxOf b []) []).sum / X ^ List.idxOf a [] % X = u a
  | nil => simp at ha
  | @cons b l h _ ih =>
    --> b : ℕ;  h : ∀ a' ∈ l, b ≠ a';  a✝ : List.Pairwise (fun x1 x2 => x1 ≠ x2) l
    --> ih : (∀ b ∈ l, u b < X) → a ∈ l → (List.map (fun b => u b * X ^ List.idxOf b l) l).sum / X ^ List.idxOf a l % X = u a
    --> hu : ∀ b_1 ∈ b :: l, u b_1 < X;  ha : a ∈ b :: l
    --> ⊢ (List.map (fun b_1 => u b_1 * X ^ List.idxOf b_1 (b :: l)) (b :: l)).sum / X ^ List.idxOf a (b :: l) % X = u a
    have := hu b (.head _)
    --> this : u b < X
    rw [List.map_cons, List.map_congr_left fun c hc => by rw [List.idxOf_cons_ne _ (h c hc), pow_succ, ← mul_assoc],
      List.sum_cons, List.sum_map_mul_right, List.idxOf_cons_self, pow_zero, mul_one]
    --> ⊢ (u b + (List.map (fun c => u c * X ^ List.idxOf c l) l).sum * X) / X ^ List.idxOf a (b :: l) % X = u a
    obtain rfl | ha := List.mem_cons.1 ha
    --> h : ∀ a' ∈ l, a ≠ a';  hu : ∀ b ∈ a :: l, u b < X;  ha : a ∈ a :: l;  this : u a < X
    --> ⊢ (u a + (List.map (fun c => u c * X ^ List.idxOf c l) l).sum * X) / X ^ List.idxOf a (a :: l) % X = u a
    · simp [Nat.mod_eq_of_lt this]
    --> ha : a ∈ l
    · rw [List.idxOf_cons_ne _ (h a ha), pow_succ', ← Nat.div_div_eq_div_mul, Nat.add_mul_div_right _ _ this.pos,
        Nat.div_eq_of_lt this, zero_add, ih (fun c h => hu c (.tail _ h)) ha]

structure Fold where
  run : (ℕ → ℕ) → ℕ

/-- The kernel unrolls this loop once, and keeps the result. -/
def fsum (l : List ℕ) : Fold := l.rec ⟨fun _ => nat_lit 0⟩ fun a _ r => r.rec fun g => ⟨fun f => Nat.add (f a) (g f)⟩
theorem fsum_eq {l f} : (fsum l).run f = (l.map f).sum := l.rec rfl fun a _ => congrArg (f a + ·)

def ng (N x : ℕ) : ℕ := N.sub (x.mod N)
def zmul (N : ℕ) (k : ℤ) (x : ℕ) : ℕ := k.rec x.mul fun n => (ng N x).mul n.succ

@[simp] theorem cast_ng {N x} [NeZero N] : (ng N x : ZMod N) = -x :=
  (Nat.cast_sub (x.mod_lt (NeZero.pos N)).le).trans (by simp)
@[simp] theorem cast_zmul {N k x} [NeZero N] : (zmul N k x : ZMod N) = k * x := by
  obtain n | n := k <;> simp only [zmul] <;> simp <;> ring

end Lists

variable {ι κ ν : Type} [Fintype ι] [DecidableEq ι] [Fintype κ] [DecidableEq κ] [Fintype ν] [DecidableEq ν]
  {S : Sp ι} {T : Sp κ} {U : Sp ν} {n : ℤ} {a : ℕ} {M M' : Matrix ι κ ℝ}

def Sp.fib (S : Sp ι) (n : ℤ) : List ℕ := (List.range S.N).filter (S.h · = n)
def Sp.fs (S : Sp ι) (n : ℤ) : Finset ℕ := {a ∈ range S.N | S.h a = n}
def Sp.pos (S : Sp ι) (a : ℕ) : ℕ :=
  (forceZ (S.h a) S.fib).rec (nat_lit 0) fun b _ r => (Nat.beq b a).rec (Nat.add r (nat_lit 1)) (nat_lit 0)

theorem mem_fs : a ∈ S.fs n ↔ a < S.N ∧ S.h a = n := by simp [Sp.fs]
theorem nsum_fib (f) : (fsum (S.fib n)).run f = ∑ a ∈ S.fs n, f a := fsum_eq
theorem pos_eq (h : a ∈ S.fs n) : S.pos a = (S.fib n).idxOf a := by
  rw [Sp.pos, forceZ_eq, (mem_fs.1 h).2]
  --> ⊢ List.rec 0 (fun b x r => Bool.rec (r.add 1) 0 (b.beq a)) (S.fib n) = List.idxOf a (S.fib n)
  induction S.fib n with
  --> ⊢ List.rec 0 (fun b x r => Bool.rec (r.add 1) 0 (b.beq a)) [] = List.idxOf a []
  | nil => rfl
  --> b : ℕ;  l : List ℕ;  ih : List.rec 0 (fun b x r => Bool.rec (r.add 1) 0 (b.beq a)) l = List.idxOf a l
  --> ⊢ List.rec 0 (fun b x r => Bool.rec (r.add 1) 0 (b.beq a)) (b :: l) = List.idxOf a (b :: l)
  | cons b l ih => simp only [List.idxOf_cons, ih, show (b == a) = b.beq a by rw [Bool.eq_iff_iff]; simp]; /-> ⊢ Bool.rec ((List.idxOf a l).add 1) 0 (b.beq a) = bif b.beq a then 0 else List.idxOf a l + 1 -/ cases b.beq a <;> rfl

/-- `r N` (modulo `N`) and `g` are the same integer combination of the multiplets of height `n`. -/
def Sp.Comb (S : Sp ι) (n B : ℤ) (r : ℕ → (ℕ → ℕ) → ℕ) (g : ℤ → ι → ℝ) : Prop :=
  ∃ X : ℕ → ℤ, ∑ a ∈ S.fs n, |X a| ≤ B ∧ (∀ N [NeZero N] v, r N v = ∑ a ∈ S.fs n, (X a * v a : ZMod N)) ∧
    ∀ c i, g c i = ∑ a ∈ S.fs n, X a * S.G a c i

theorem comb_one (h : a < S.N ∧ S.h a = n) : S.Comb n 1 (fun _ v => v a) (S.G a) :=
  ⟨fun b => if b = a then 1 else 0, by simp [apply_ite abs, mem_fs.2 h]⟩

theorem comb_lin {β : Type} (s : Finset β) (k : β → ℤ) {B : β → ℤ} {r : β → _} {g : β → _} {B' r' g'}
    (h : ∀ j ∈ s, S.Comb n (B j) (r j) (g j)) (hB : ∑ j ∈ s, |k j| * B j ≤ B')
    (hr : ∀ N [NeZero N] v, (r' N v : ℕ) = ∑ j ∈ s, (k j * r j N v : ZMod N))
    (hg : ∀ c i, g' c i = ∑ j ∈ s, k j * g j c i) : S.Comb n B' r' g' := by
  choose! X h1 h2 h3 using h
  --> X : β → ℕ → ℤ;  h1 : ∀ j ∈ s, ∑ a ∈ S.fs n, |X j a| ≤ B j
  --> h2 : ∀ j ∈ s, ∀ (N : ℕ) [NeZero N] (v : ℕ → ℕ), ↑(r j N v) = ∑ a ∈ S.fs n, ↑(X j a) * ↑(v a)
  --> h3 : ∀ j ∈ s, ∀ (c : ℤ) (i : ι), g j c i = ∑ a ∈ S.fs n, ↑(X j a) * S.G a c i
  refine ⟨fun a => ∑ j ∈ s, k j * X j a, ?_, fun N _ v => ?_, fun c i => ?_⟩
  --> ⊢ ∑ a ∈ S.fs n, |(fun a => ∑ j ∈ s, k j * X j a) a| ≤ B'
  · grw [← hB, sum_le_sum fun a _ => abs_sum_le_sum_abs _ _, sum_comm]
    --> ⊢ ∑ y ∈ s, ∑ x ∈ S.fs n, |k y * X y x| ≤ ∑ j ∈ s, |k j| * B j
    simp only [abs_mul, ← mul_sum]
    --> ⊢ ∑ x ∈ s, |k x| * ∑ i ∈ S.fs n, |X x i| ≤ ∑ j ∈ s, |k j| * B j
    gcongr with j hj; /-> j : β;  hj : j ∈ s  ⊢ ∑ i ∈ S.fs n, |X j i| ≤ B j -/ exact h1 j hj
  --> N : ℕ;  x✝ : NeZero N;  v : ℕ → ℕ
  --> ⊢ ↑(r' N v) = ∑ a ∈ S.fs n, ↑((fun a => ∑ j ∈ s, k j * X j a) a) * ↑(v a)
  · simp +contextual only [hr, h2]; push_cast; /-> ⊢ ∑ x ∈ s, ↑(k x) * ∑ a ∈ S.fs n, ↑(X x a) * ↑(v a) = ∑ x ∈ S.fs n, (∑ x_1 ∈ s, ↑(k x_1) * ↑(X x_1 x)) * ↑(v x) -/ sum_ring
  --> c : ℤ;  i : ι  ⊢ g' c i = ∑ a ∈ S.fs n, ↑((fun a => ∑ j ∈ s, k j * X j a) a) * S.G a c i
  · simp +contextual only [hg, h3]; push_cast; /-> ⊢ ∑ x ∈ s, ↑(k x) * ∑ a ∈ S.fs n, ↑(X x a) * S.G a c i = ∑ x ∈ S.fs n, (∑ x_1 ∈ s, ↑(k x_1) * ↑(X x_1 x)) * S.G x c i -/ sum_ring

structure Run (S : Sp ι) (T : Sp κ) (M : Matrix ι κ ℝ) where
  (den B : ℕ)
  run : ℕ → (ℕ → ℕ) → ℕ → ℕ
  pos : 0 < den
  spec : ∀ b < T.N, S.Comb (T.h b) B (run · · b) fun c i => den * ∑ j, M i j * T.G b c j

def ten (M : Matrix ι κ ℝ) : Matrix (ι × Fin 3) (κ × Fin 3) ℝ := .of fun p q => if p.2 = q.2 then M p.1 q.1 else 0
def sw (ι : Type) [DecidableEq ι] : Matrix ((ι × Fin 3) × Fin 3) ((ι × Fin 3) × Fin 3) ℝ :=
  .of fun p q => if ((p.1.1, p.2), p.1.2) = q then 1 else 0
def cup (ι : Type) [DecidableEq ι] : Matrix ((ι × Fin 3) × Fin 3) ι ℝ := .of fun p j => if p.1.1 = j then singlet p.1.2 p.2 else 0
def lift (S : Sp ι) (T : Sp κ) (u : ℕ → ℕ → ℤ) : Matrix ι κ ℝ := .of fun i j => if S.J i = T.J j then
  ∑ b ∈ range T.N, ∑ a ∈ S.fs (T.h b), u a b * S.G a (S.J i) i * om (T.h b) (S.J i) * T.G b (S.J i) j else 0

theorem ten_tr : (ten M)ᵀ = ten Mᵀ := by ext; /-> i✝ : κ × Fin 3;  j✝ : ι × Fin 3  ⊢ (ten M)ᵀ i✝ j✝ = ten Mᵀ i✝ j✝ -/ simp [ten, eq_comm]
theorem sw_tr : (sw ι)ᵀ = sw ι := by ext; simp [sw]; /-> i✝ j✝ : (ι × Fin 3) × Fin 3  ⊢ (if ((j✝.1.1, j✝.2), j✝.1.2) = i✝ then 1 else 0) = if ((i✝.1.1, i✝.2), i✝.1.2) = j✝ then 1 else 0 -/ grind
theorem lift_tr (u) : (lift S T u)ᵀ = lift T S fun b a => u a b := by
  ext j i
  --> j : κ;  i : ι  ⊢ (lift S T u)ᵀ j i = lift T S (fun b a => u a b) j i
  refine ite_congr (propext eq_comm) (fun e => ?_) fun _ => rfl
  --> e : T.J j = S.J i
  --> ⊢ ∑ b ∈ range T.N, ∑ a ∈ S.fs (T.h b), ↑(u a b) * S.G a (S.J i) i * om (T.h b) (S.J i) * T.G b (S.J i) j = ∑ b ∈ range S.N, ∑ a ∈ T.fs (S.h b), ↑((fun b a => u a b) a b) * T.G a (T.J j) j * om (S.h b) (T.J j) * S.G b (T.J j) i
  simp only [e, Sp.fs, sum_filter]
  --> ⊢ (∑ b ∈ range T.N, ∑ a ∈ range S.N, if S.h a = T.h b then … else 0) = ∑ b ∈ range S.N, ∑ a ∈ range T.N, if T.h a = S.h b then ↑(u b a) * T.G a (S.J i) j * om (S.h b) (S.J i) * S.G b (S.J i) i else 0
  peel_sum 1 0 a -
  --> a : ℕ
  --> ⊢ (∑ i_1 ∈ range T.N, if S.h a = T.h i_1 then ↑(u a i_1) * S.G a (S.J i) i * om (T.h i_1) (S.J i) * T.G i_1 (S.J i) j else 0) = ∑ a_1 ∈ range T.N, if T.h a_1 = S.h a then ↑(u a a_1) * T.G a_1 (S.J i) j * om (S.h a) (S.J i) * S.G a (S.J i) i else 0
  peel_sum 0 0 b -
  --> b : ℕ
  --> ⊢ (if S.h a = T.h b then ↑(u a b) * S.G a (S.J i) i * om (T.h b) (S.J i) * T.G b (S.J i) j else 0) = if T.h b = S.h a then ↑(u a b) * T.G b (S.J i) j * om (S.h a) (S.J i) * S.G a (S.J i) i else 0
  grind

namespace Run

def copy (f : Run S T M) (h : M' = M) : Run S T M' := ⟨f.1, f.2, f.3, f.4, h ▸ f.5⟩

def mul {M'} (f : Run S T M) (g : Run T U M') : Run S U (M * M') :=
  ⟨f.den * g.den, g.B * f.B, fun N v => g.run N (f.run N v), mul_pos f.pos g.pos, fun b hb => by
    --> ⊢ S.Comb (U.h b) (↑(g.B * f.B)) (fun x1 x2 => g.run x1 (f.run x1 x2) b) fun c i => ↑(f.den * g.den) * ∑ j, (M * M') i j * U.G b c j
    obtain ⟨X, h1, h2, h3⟩ := g.spec b hb
    --> X : ℕ → ℤ;  h1 : ∑ a ∈ T.fs (U.h b), |X a| ≤ ↑g.B
    --> h2 : ∀ (N : ℕ) [NeZero N] (v : ℕ → ℕ), ↑((fun x1 x2 => g.run x1 x2 b) N v) = ∑ a ∈ T.fs (U.h b), ↑(X a) * ↑(v a)
    --> h3 : ∀ (c : ℤ) (i : κ), (fun c i => ↑g.den * ∑ j, M' i j * U.G b c j) c i = ∑ a ∈ T.fs (U.h b), ↑(X a) * T.G a c i
    refine comb_lin (T.fs (U.h b)) X (fun j hj => (mem_fs.1 hj).2 ▸ f.spec j (mem_fs.1 hj).1)
      (by grw [← sum_mul, h1, Nat.cast_mul]) (fun N _ v => h2 N _) fun c i => ?_
    --> c : ℤ;  i : ι  ⊢ … = ∑ j ∈ T.fs (U.h b), ↑(X j) * (↑f.den * ∑ j_1, M i j_1 * T.G j c j_1)
    trans f.den * ∑ j, M i j * (g.den * ∑ k, M' j k * U.G b c k)
    --> ⊢ ↑(f.den * g.den) * ∑ j, (M * M') i j * U.G b c j = ↑f.den * ∑ j, M i j * (↑g.den * ∑ k, M' j k * U.G b c k)
    · push_cast; /-> ⊢ ↑f.den * ↑g.den * ∑ j, (M * M') i j * U.G b c j = ↑f.den * ∑ j, M i j * (↑g.den * ∑ k, M' j k * U.G b c k) -/ sum_ring
    --> ⊢ ↑f.den * ∑ j, M i j * (↑g.den * ∑ k, M' j k * U.G b c k) = …
    · simp only [h3]; /-> ⊢ ↑f.den * ∑ x, M i x * ∑ a ∈ T.fs (U.h b), ↑(X a) * T.G a c x = … -/ sum_ring⟩

def ten (f : Run S T M) : Run S.up T.up (ten M) :=
  ⟨f.den, f.B, fun N v b => force (b.mod (nat_lit 3)) fun x => force (b.div (nat_lit 3)) (f.run N fun a => force (x.add (.mul (nat_lit 3) a)) v),
   f.pos, fun b (hb : b < T.N * 3) => by
    --> ⊢ S.up.Comb (T.up.h b) (↑f.B) (fun x1 x2 => force (b.mod 3) fun x => force (b.div 3) (f.run x1 fun a => force (x.add (Nat.mul 3 a)) x2)) fun c i => ↑f.den * ∑ j, Su.ten M i j * T.up.G b c j
    obtain ⟨X, h1, h2, h3⟩ := f.spec (b / 3) (by omega)
    --> X : ℕ → ℤ;  h1 : ∑ a ∈ S.fs (T.h (b / 3)), |X a| ≤ ↑f.B
    --> h2 : ∀ (N : ℕ) [NeZero N] (v : ℕ → ℕ), ↑((fun x1 x2 => f.run x1 x2 (b / 3)) N v) = ∑ a ∈ S.fs (T.h (b / 3)), ↑(X a) * ↑(v a)
    --> h3 : ∀ (c : ℤ) (i : ι), (fun c i => ↑f.den * ∑ j, M i j * T.G (b / 3) c j) c i = ∑ a ∈ S.fs (T.h (b / 3)), ↑(X a) * S.G a c i
    have e := dm3 (b.mod_lt three_pos)
    --> e : ∀ (a : ℕ), (b % 3 + 3 * a) / 3 = a ∧ (b % 3 + 3 * a) % 3 = b % 3
    refine comb_lin (S.fs (T.h (b / 3))) X (fun a ha => comb_one (a := b % 3 + 3 * a) ?_) (by simpa) (fun N _ v => h2 N _) fun c i => ?_
    --> ha : a ∈ S.fs (T.h (b / 3))  ⊢ b % 3 + 3 * a < S.up.N ∧ S.up.h (b % 3 + 3 * a) = T.up.h b
    · rw [mem_fs] at ha; simp only [Sp.up, e, force_eq, forceZ_eq]; /-> ha : a < S.N ∧ S.h a = T.h (b / 3)  ⊢ b % 3 + 3 * a < S.N * 3 ∧ S.h a - (↑(b % 3) - 1) = T.h (b / 3) - (↑(b % 3) - 1) -/ omega
    --> c : ℤ;  i : ι × Fin 3
    --> ⊢ ↑f.den * ∑ j, Su.ten M i j * T.up.G b c j = ∑ j ∈ S.fs (T.h (b / 3)), ↑(X j) * S.up.G (b % 3 + 3 * j) c i
    · simp +contextual only [Sp.up, e, fun a h => ((mem_fs (S := S) (a := a) (n := T.h (b / 3))).1 h).2, Su.ten, of_apply,
        Fintype.sum_prod_type, ite_mul, zero_mul, Fintype.sum_ite_eq]
      --> ⊢ ↑f.den * ∑ x, M i.1 x * (cg (b % 3) i.2 (T.h (b / 3)) c * T.G (b / 3) (c + (1 - ↑↑i.2)) x) = ∑ x ∈ S.fs (T.h (b / 3)), ↑(X x) * (cg (b % 3) i.2 (T.h (b / 3)) c * S.G x (c + (1 - ↑↑i.2)) i.1)
      simp only [mul_left_comm _ (cg ..), ← mul_sum, h3]⟩

def add (f : Run S T M) (g : Run S T M') : Run S T (M + M') :=
  let d := f.den.lcm g.den
  let p := d / f.den
  let q := d / g.den
  ⟨d, p * f.B + q * g.B, fun N v b => (p.mul (f.run N v b)).add (q.mul (g.run N v b)), Nat.lcm_pos f.pos g.pos, fun b hb => by
    --> ⊢ S.Comb (T.h b) (↑(p * f.B + q * g.B)) (fun x1 x2 => (p.mul (f.run x1 x2 b)).add (q.mul (g.run x1 x2 b))) fun c i => ↑d * ∑ j, (M + M') i j * T.G b c j
    obtain ⟨X, h1, h2, h3⟩ := f.spec b hb
    --> X : ℕ → ℤ;  h1 : ∑ a ∈ S.fs (T.h b), |X a| ≤ ↑f.B
    --> h2 : ∀ (N : ℕ) [NeZero N] (v : ℕ → ℕ), ↑((fun x1 x2 => f.run x1 x2 b) N v) = ∑ a ∈ S.fs (T.h b), ↑(X a) * ↑(v a)
    --> h3 : ∀ (c : ℤ) (i : ι), (fun c i => ↑f.den * ∑ j, M i j * T.G b c j) c i = ∑ a ∈ S.fs (T.h b), ↑(X a) * S.G a c i
    obtain ⟨Y, g1, g2, g3⟩ := g.spec b hb
    --> Y : ℕ → ℤ;  g1 : ∑ a ∈ S.fs (T.h b), |Y a| ≤ ↑g.B
    --> g2 : ∀ (N : ℕ) [NeZero N] (v : ℕ → ℕ), ↑((fun x1 x2 => g.run x1 x2 b) N v) = ∑ a ∈ S.fs (T.h b), ↑(Y a) * ↑(v a)
    --> g3 : ∀ (c : ℤ) (i : ι), (fun c i => ↑g.den * ∑ j, M' i j * T.G b c j) c i = ∑ a ∈ S.fs (T.h b), ↑(Y a) * S.G a c i
    refine ⟨fun a => p * X a + q * Y a, ?_, fun N _ v => ?_, fun c i => ?_⟩ <;> push_cast
    --> ⊢ ∑ x ∈ S.fs (T.h b), |↑p * X x + ↑q * Y x| ≤ ↑p * ↑f.B + ↑q * ↑g.B
    · grw [sum_le_sum fun a _ => abs_add_le _ _, ← h1, ← g1]; /-> ⊢ ∑ i ∈ S.fs (T.h b), (|↑p * X i| + |↑q * Y i|) ≤ ↑p * ∑ a ∈ S.fs (T.h b), |X a| + ↑q * ∑ a ∈ S.fs (T.h b), |Y a| -/ simp [sum_add_distrib, mul_sum]
    --> N : ℕ;  x✝ : NeZero N;  v : ℕ → ℕ
    --> ⊢ ↑((p.mul (f.run N v b)).add (q.mul (g.run N v b))) = ∑ x ∈ S.fs (T.h b), (↑p * ↑(X x) + ↑q * ↑(Y x)) * ↑(v x)
    · simp [add_mul, sum_add_distrib, mul_assoc, ← mul_sum, ← h2, ← g2]
    --> c : ℤ;  i : ι
    --> ⊢ ↑d * ∑ j, (M + M') i j * T.G b c j = ∑ x ∈ S.fs (T.h b), (↑p * ↑(X x) + ↑q * ↑(Y x)) * S.G x c i
    · simp only [add_mul, sum_add_distrib, mul_assoc, ← mul_sum, ← h3, ← g3]
      --> ⊢ ↑d * ∑ j, (M + M') i j * T.G b c j = ↑p * (↑f.den * ∑ j, M i j * T.G b c j) + ↑q * (↑g.den * ∑ j, M' i j * T.G b c j)
      simp only [mul_sum, ← mul_assoc, add_mul, sum_add_distrib, ← Nat.cast_mul, p, q, d, Nat.div_mul_cancel, Nat.dvd_lcm_left,
        Nat.dvd_lcm_right, Matrix.add_apply, mul_add]⟩

def smul (q : ℚ) (f : Run S T M) : Run S T ((q : ℝ) • M) :=
  let k (r : ℕ → ℕ → ℕ) (h : ∀ N [NeZero N] x, (r N x : ZMod N) = q.num * x) : Run S T ((q : ℝ) • M) :=
    ⟨q.den * f.den, q.num.natAbs * f.B, fun N v b => r N (f.run N v b), mul_pos q.pos f.pos, fun b hb =>
      comb_lin {()} (fun _ => q.num) (fun _ _ => f.spec b hb) (by simp) (by simp +contextual [h])
        (by simp [Rat.cast_def, mul_assoc, ← mul_sum, field])⟩
  if h : q.num = 1 then k (fun _ x => x) (by simp [h]) else if h : q.num = -1 then k ng (by simp +contextual [h])
  else k (zmul · q.num) fun _ _ _ => cast_zmul

def sparse (row : ℕ → List (ℕ × ℚ)) (h : ∀ b < T.N, (∀ p ∈ row b, p.1 < S.N ∧ S.h p.1 = T.h b) ∧
    ∀ c i, ∑ j, M i j * T.G b c j = ((row b).map fun p => p.2 * S.G p.1 c i).sum) : Run S T M :=
  let d := nlcm (.range T.N) fun b => nlcm (row b) (·.2.den)
  let k (p : ℕ × ℚ) : ℤ := p.2.num * (d / p.2.den : ℕ)
  ⟨d, nsum (.range T.N) fun b => nsum (row b) fun p => p.2.num.natAbs.mul (d / p.2.den), 
    fun N v b => nsum (row b) fun p => zmul N p.2.num ((d / p.2.den).mul (force p.1 v)), nlcm_pos fun _ => nlcm_pos (·.2.pos), fun b hb => by
    --> ⊢ S.Comb (T.h b) (↑(nsum (List.range T.N) fun b => nsum (row b) fun p => p.2.num.natAbs.mul (d / p.2.den))) (fun x1 x2 => nsum (row b) fun p => zmul x1 p.2.num ((d / p.2.den).mul (force p.1 x2))) fun c i => ↑d * ∑ j, M i j * T.G b c j
    refine comb_lin univ (fun j : Fin (row b).length => k (row b)[j.1]) (fun j _ => comb_one ((h b hb).1 _ (List.getElem_mem j.2)))
      ?_ (fun N _ v => ?_) fun c i => ?_
    --> ⊢ ∑ j, |k (row b)[↑j]| * 1 ≤ ↑…
    · grw [nsum_eq, ← List.le_sum_of_mem (List.mem_map_of_mem (List.mem_range.2 hb)), nsum_eq, ← Fin.sum_univ_fun_getElem]
      --> ⊢ ∑ j, |k (row b)[↑j]| * 1 ≤ ↑(∑ i, (row b)[↑i].2.num.natAbs.mul (d / (row b)[↑i].2.den))
      simp [k, -Int.natCast_ediv]
    --> N : ℕ;  x✝ : NeZero N;  v : ℕ → ℕ
    --> ⊢ ↑(nsum (row b) fun p => zmul N p.2.num ((d / p.2.den).mul (force p.1 v))) = ∑ j, ↑(k (row b)[↑j]) * ↑(v (row b)[↑j].1)
    · simp only [nsum_eq, ← Fin.sum_univ_fun_getElem, Nat.cast_sum, cast_zmul, k, force_eq, Nat.mul_eq, Int.cast_mul, Nat.cast_mul,
        Int.cast_natCast, mul_assoc]
    --> c : ℤ;  i : ι  ⊢ ↑d * ∑ j, M i j * T.G b c j = ∑ j, ↑(k (row b)[↑j]) * S.G (row b)[↑j].1 c i
    · rw [(h b hb).2, ← Fin.sum_univ_fun_getElem, mul_sum]
      --> ⊢ ∑ i_1, ↑d * (↑(row b)[↑i_1].2 * S.G (row b)[↑i_1].1 c i) = ∑ j, ↑(k (row b)[↑j]) * S.G (row b)[↑j].1 c i
      refine sum_congr rfl fun j _ => ?_
      --> j : Fin (row b).length;  x✝ : j ∈ univ
      --> ⊢ ↑d * (↑(row b)[↑j].2 * S.G (row b)[↑j].1 c i) = ↑(k (row b)[↑j]) * S.G (row b)[↑j].1 c i
      have : (row b)[j.1].2.den ∣ d := (dvd_nlcm (List.getElem_mem j.2)).trans (dvd_nlcm (f := fun b => nlcm (row b) (·.2.den)) (List.mem_range.2 hb))
      simp only [k, Int.cast_mul, Int.cast_natCast, Nat.cast_div_charZero this, Rat.cast_def]; /-> ⊢ ↑d * (↑(row b)[↑j].2.num / ↑(row b)[↑j].2.den * S.G (row b)[↑j].1 c i) = ↑(row b)[↑j].2.num * (↑d / ↑(row b)[↑j].2.den) * S.G (row b)[↑j].1 c i -/ ring⟩

def inp (S : Sp ι) (T : Sp κ) (o : ℕ) (u : ℕ → ℕ → ℕ) (hu : ∀ a b, u a b ≤ 2 * o) : Run S T (lift S T fun a b => u a b - o) :=
  ⟨1, S.N * (nsum (.range T.N) T.ω * o), fun N v b => (T.ω b).mul (forceZ (T.h b) fun n =>
    ((fsum (S.fib n)).run fun a => (u a b).mul (v a)).add (o * ng N ((fsum (S.fib n)).run v))), one_pos, fun b hb => by
    --> ⊢ S.Comb (T.h b) (↑(S.N * (nsum (List.range T.N) T.ω * o))) (fun x1 x2 => (T.ω b).mul (forceZ (T.h b) fun n => ((fsum (S.fib n)).run fun a => (u a b).mul (x2 a)).add (o * ng x1 ((fsum (S.fib n)).run x2)))) fun c i => ↑1 * ∑ j, lift S T (fun a b => ↑(u a b) - ↑o) i j * T.G b c j
    refine comb_lin (S.fs (T.h b)) (fun a => T.ω b * (u a b - o)) (fun a h => comb_one (mem_fs.1 h)) ?_ (fun N _ v => ?_) fun c i => ?_
    --> ⊢ ∑ j ∈ S.fs (T.h b), |↑(T.ω b) * (↑(u j b) - ↑o)| * 1 ≤ ↑(S.N * (nsum (List.range T.N) T.ω * o))
    · grw [nsum_eq, ← List.le_sum_of_mem (List.mem_map_of_mem (List.mem_range.2 hb)), sum_le_card_nsmul _ _ (T.ω b * o : ℤ), Sp.fs, card_filter_le]
      --> ⊢ #(range S.N) • (↑(T.ω b) * ↑o) ≤ ↑(S.N * (T.ω b * o))
      · simp
      --> ⊢ ∀ x ∈ S.fs (T.h b), |↑(T.ω b) * (↑(u x b) - ↑o)| * 1 ≤ ↑(T.ω b) * ↑o
      · intro a _; rw [mul_one, abs_mul]; /-> a✝ : a ∈ S.fs (T.h b)  ⊢ |↑(T.ω b)| * |↑(u a b) - ↑o| ≤ ↑(T.ω b) * ↑o -/ gcongr <;> grind
    --> N : ℕ;  x✝ : NeZero N;  v : ℕ → ℕ
    --> ⊢ ↑((T.ω b).mul (forceZ (T.h b) fun n => ((fsum (S.fib n)).run fun a => (u a b).mul (v a)).add (o * ng N ((fsum (S.fib n)).run v)))) = ∑ j ∈ S.fs (T.h b), ↑(↑(T.ω b) * (↑(u j b) - ↑o)) * ↑(v j)
    · simp [nsum_fib, ← mul_sum, mul_assoc, sub_mul, ← sub_eq_add_neg]
    --> c : ℤ;  i : ι  ⊢ … = ∑ j ∈ S.fs (T.h b), ↑(↑(T.ω b) * (↑(u j b) - ↑o)) * S.G j c i
    by_cases e : S.J i = c ∧ Ok (T.h b) c
    --> e : S.J i = c ∧ Ok (T.h b) c
    · trans ∑ d ∈ range T.N, (∑ a ∈ S.fs (T.h d), (u a d - o : ℤ) * S.G a c i * om (T.h d) c) * ∑ j, T.G d c j * T.G b c j
      --> ⊢ … = ∑ d ∈ range T.N, (∑ a ∈ S.fs (T.h d), ↑(↑(u a d) - ↑o) * S.G a c i * om (T.h d) c) * ∑ j, T.G d c j * T.G b c j
      · simp only [Nat.cast_one, one_mul, mul_sum]
        --> ⊢ … = ∑ x ∈ range T.N, ∑ i_1, (∑ a ∈ S.fs (T.h x), ↑(↑(u a x) - ↑o) * S.G a c i * om (T.h x) c) * (T.G x c i_1 * T.G b c i_1)
        peel_sum 0 1 j -
        --> j : κ
        --> ⊢ … = ∑ i_1 ∈ range T.N, (∑ a ∈ S.fs (T.h i_1), ↑(↑(u a i_1) - ↑o) * S.G a c i * om (T.h i_1) c) * (T.G i_1 c j * T.G b c j)
        by_cases h : T.G b c j = 0; /-> h : T.G b c j = 0 -/ simp [h]
        --> h : ¬T.G b c j = 0
        simp only [lift, of_apply, e.1, T.supp h, if_true, sum_mul, mul_assoc]
      --> ⊢ ∑ d ∈ range T.N, (∑ a ∈ S.fs (T.h d), ↑(↑(u a d) - ↑o) * S.G a c i * om (T.h d) c) * ∑ j, T.G d c j * T.G b c j = …
      · rw [sum_eq_single_of_mem b (mem_range.2 hb) fun d hd e => by simp [T.orth d (mem_range.1 hd) b hb, e], T.orth b hb b hb, sum_mul]
        --> ⊢ ∑ i_1 ∈ S.fs (T.h b), ↑(↑(u i_1 b) - ↑o) * S.G i_1 c i * om (T.h b) c * ((if b = b then ↑(T.ω b) else 0) / om (T.h b) c) = …
        exact sum_congr rfl fun a _ => by rw [if_pos rfl]; push_cast; /-> x✝ : a ∈ S.fs (T.h b)  ⊢ (↑(u a b) - ↑o) * S.G a c i * om (T.h b) c * (↑(T.ω b) / om (T.h b) c) = ↑(T.ω b) * (↑(u a b) - ↑o) * S.G a c i -/ field [(om_pos e.2).ne']
    --> e : ¬(S.J i = c ∧ Ok (T.h b) c)
    · rw [sum_eq_zero fun j _ => ?_, sum_eq_zero fun a ha => ?_, mul_zero]
      --> ha : a ∈ S.fs (T.h b)  ⊢ ↑(↑(T.ω b) * (↑(u a b) - ↑o)) * S.G a c i = 0
      all_goals by_contra h
      --> h : ¬↑(↑(T.ω b) * (↑(u a b) - ↑o)) * S.G a c i = 0  ⊢ False
      · exact e ((mem_fs.1 ha).2 ▸ S.supp (right_ne_zero_of_mul h))
      --> j : κ;  x✝ : j ∈ univ;  h : ¬lift S T (fun a b => ↑(u a b) - ↑o) i j * T.G b c j = 0  ⊢ False
      · exact e ((ite_ne_right_iff.1 (left_ne_zero_of_mul h)).1 ▸ T.supp (right_ne_zero_of_mul h))⟩

def one : Run S S 1 := ⟨1, 1, fun _ v => v, one_pos, fun b hb => by simpa [one_apply] using comb_one ⟨hb, rfl⟩⟩

def diag (l : List ℕ) (q : ℕ → ℚ) : Run (base l) (base l) (diagonal fun i => q i.1.1) :=
  sparse (fun b => [(b, q b)]) fun b hb => by simp +contextual [hb, diagonal_apply]; /-> ⊢ ∀ (c : ℤ) (a : (_ : ℕ) × ℤ) (hp : a.fst < l.length) (hp_1 : -ht l a.fst ≤ a.snd + 1) (hq : a.snd ≤ ht l a.fst), q a.fst = q b ∨ (base l).G b c ⟨a, ⋯⟩ = 0 -/ simp +contextual [base, or_iff_not_imp_right]

theorem nine {b} (hb : b < S.up.up.N) : ∃ m < 9, ∃ a < S.N, b = m + 9 * a ∧ b / 9 = a ∧ b % 9 = m ∧ S.up.up.N = S.N * 9 :=
  have : S.up.up.N = S.N * 3 * 3 := rfl
  ⟨b % 9, by omega, b / 9, by omega⟩

def sw : Run S.up.up S.up.up (sw ι) :=
  sparse (fun b => (force (b % 9) (forceZ (S.up.up.h b) fun n => swT n)).map fun p => (p.1 + 9 * (b / 9), p.2)) fun b hb => by
    --> ⊢ (∀ p ∈ List.map (fun p => (p.1 + 9 * (b / 9), p.2)) (force (b % 9) (forceZ (S.up.up.h b) fun n => swT ↑n)), p.1 < S.up.up.N ∧ S.up.up.h p.1 = S.up.up.h b) ∧ ∀ (c : ℤ) (i : (ι × Fin 3) × Fin 3), ∑ j, Su.sw ι i j * S.up.up.G b c j = (List.map (fun p => ↑p.2 * S.up.up.G p.1 c i) (List.map (fun p => (p.1 + 9 * (b / 9), p.2)) (force (b % 9) (forceZ (S.up.up.h b) fun n => swT ↑n)))).sum
    obtain ⟨m, hm, a, ha, rfl, e⟩ := nine hb
    --> m : ℕ;  hm : m < 9;  ha : a < S.N;  hb : m + 9 * a < S.up.up.N
    --> e : (m + 9 * a) / 9 = a ∧ (m + 9 * a) % 9 = m ∧ S.up.up.N = S.N * 9  ⊢ (long)
    simp only [e, force_eq, forceZ_eq, List.forall_mem_map, List.map_map]
    --> ⊢ (∀ j ∈ swT (↑(S.up.up.h (m + 9 * a))) m, j.1 + 9 * a < S.N * 9 ∧ S.up.up.h (j.1 + 9 * a) = S.up.up.h (m + 9 * a)) ∧ ∀ (c : ℤ) (i : (ι × Fin 3) × Fin 3), ∑ j, Su.sw ι i j * S.up.up.G (m + 9 * a) c j = (List.map ((fun p => ↑p.2 * S.up.up.G p.1 c i) ∘ fun p => (p.1 + 9 * a, p.2)) (swT (↑(S.up.up.h (m + 9 * a))) m)).sum
    have h := h_two S a m hm
    --> h : S.h a = S.up.up.h (m + 9 * a) + ↑(m % 3 + m / 3) - 2
    refine ⟨fun p hp => ?_, fun c i => .trans (by simp [Su.sw]) (G_swap S a m hm h i.1.1 i.1.2 i.2)⟩
    --> p : ℕ × ℚ;  hp : p ∈ swT (↑(S.up.up.h (m + 9 * a))) m
    --> ⊢ p.1 + 9 * a < S.N * 9 ∧ S.up.up.h (p.1 + 9 * a) = S.up.up.h (m + 9 * a)
    have := swT_mem hm p hp
    --> this : p.1 < 9 ∧ p.1 % 3 + p.1 / 3 = m % 3 + m / 3
    have := h_two S a p.1 this.1
    --> this : S.h a = S.up.up.h (p.1 + 9 * a) + ↑(p.1 % 3 + p.1 / 3) - 2
    omega

def cap : Run S S.up.up (cup ι)ᵀ :=
  sparse (fun b => if b % 9 / 3 + b % 9 % 3 = 2 then [(b / 9, (force (b % 9 % 3) (force (force (b / 9) S.h).toNat muN) : ℕ))] else []) fun b hb => by
    --> ⊢ (∀ p ∈ if b % 9 / 3 + b % 9 % 3 = 2 then [(b / 9, ↑(force (b % 9 % 3) (force (force (b / 9) S.h).toNat muN)))] else [], p.1 < S.N ∧ S.h p.1 = S.up.up.h b) ∧ ∀ (c : ℤ) (i : ι), ∑ j, (cup ι)ᵀ i j * S.up.up.G b c j = (List.map (fun p => ↑p.2 * S.G p.1 c i) (if b % 9 / 3 + b % 9 % 3 = 2 then [(b / 9, ↑(force (b % 9 % 3) (force (force (b / 9) S.h).toNat muN)))] else [])).sum
    obtain ⟨m, hm, a, ha, rfl, e⟩ := nine hb
    --> m : ℕ;  hm : m < 9;  ha : a < S.N;  hb : m + 9 * a < S.up.up.N
    --> e : (m + 9 * a) / 9 = a ∧ (m + 9 * a) % 9 = m ∧ S.up.up.N = S.N * 9  ⊢ (long)
    simp only [e, force_eq]
    --> ⊢ (∀ p ∈ if m / 3 + m % 3 = 2 then [(a, ↑(muN (S.h a).toNat (m % 3)))] else [], p.1 < S.N ∧ S.h p.1 = S.up.up.h (m + 9 * a)) ∧ ∀ (c : ℤ) (i : ι), ∑ j, (cup ι)ᵀ i j * S.up.up.G (m + 9 * a) c j = (List.map (fun p => ↑p.2 * S.G p.1 c i) (if m / 3 + m % 3 = 2 then [(a, ↑(muN (S.h a).toNat (m % 3)))] else [])).sum
    have h := h_two S a m hm
    --> h : S.h a = S.up.up.h (m + 9 * a) + ↑(m % 3 + m / 3) - 2
    refine ⟨by split <;> simp; omega, fun c i => .trans ?_ ((sum_comm.trans (G_cap (c := c) S a m hm i)).trans (by split <;> simp))⟩
    --> c : ℤ;  i : ι
    --> ⊢ ∑ j, (cup ι)ᵀ i j * S.up.up.G (m + 9 * a) c j = ∑ x, ∑ y, singlet x y * S.up.up.G (m + 9 * a) c ((i, x), y)
    simp [cup, Fintype.sum_prod_type]

def cup : Run S.up.up S (cup ι) :=
  sparse (fun a => (forceZ (S.h a) fun n => cupT n).map fun p => (p.1 + 9 * a, p.2)) fun a ha => by
    --> ⊢ (∀ p ∈ List.map (fun p => (p.1 + 9 * a, p.2)) (forceZ (S.h a) fun n => cupT ↑n), p.1 < S.up.up.N ∧ S.up.up.h p.1 = S.h a) ∧ ∀ (c : ℤ) (i : (ι × Fin 3) × Fin 3), ∑ j, Su.cup ι i j * S.G a c j = (List.map (fun p => ↑p.2 * S.up.up.G p.1 c i) (List.map (fun p => (p.1 + 9 * a, p.2)) (forceZ (S.h a) fun n => cupT ↑n))).sum
    simp only [forceZ_eq, List.forall_mem_map, List.map_map]
    --> ⊢ (∀ j ∈ cupT ↑(S.h a), j.1 + 9 * a < S.up.up.N ∧ S.up.up.h (j.1 + 9 * a) = S.h a) ∧ ∀ (c : ℤ) (i : (ι × Fin 3) × Fin 3), ∑ j, Su.cup ι i j * S.G a c j = (List.map ((fun p => ↑p.2 * S.up.up.G p.1 c i) ∘ fun p => (p.1 + 9 * a, p.2)) (cupT ↑(S.h a))).sum
    refine ⟨fun p hp => ?_, fun c i => .trans (by simp [Su.cup]) (G_cup S a i.1.1 i.1.2 i.2)⟩
    --> p : ℕ × ℚ;  hp : p ∈ cupT ↑(S.h a)  ⊢ p.1 + 9 * a < S.up.up.N ∧ S.up.up.h (p.1 + 9 * a) = S.h a
    have : p.1 = 2 ∨ p.1 = 4 ∨ p.1 = 6 := by grind [cupT]
    have := h_two S a p.1
    --> this : p.1 < 9 → S.h a = S.up.up.h (p.1 + 9 * a) + ↑(p.1 % 3 + p.1 / 3) - 2
    exact ⟨show _ < S.N * 3 * 3 by omega, by omega⟩

def colSq (f : Run S T M) (b : ℕ) : ℕ := force ((2 * f.B).log2 + 1) fun w => force f.B fun o => forceZ (T.h b) fun n =>
  let v a := Nat.shiftLeft (nat_lit 1) (w.mul (S.pos a))
  let s := o * (fsum (S.fib n)).run v
  force (((f.run (2 * s + 1) v b).add s).mod (2 * s + 1)) fun z =>
    (fsum (S.fib n)).run fun a => let d := dig w z (S.pos a); (((d.sub o).add (o.sub d)).pow (nat_lit 2)).mul (S.ω a)

theorem colSq_eq (f : Run S T M) {b} (hb : b < T.N) (c) :
    ∑ i, (∑ j, M i j * T.G b c j) ^ 2 = f.colSq b / om (T.h b) c / f.den ^ 2 := by
  obtain ⟨X, h1, h2, h3⟩ := f.spec b hb
  --> X : ℕ → ℤ;  h1 : ∑ a ∈ S.fs (T.h b), |X a| ≤ ↑f.B
  --> h2 : ∀ (N : ℕ) [NeZero N] (v : ℕ → ℕ), ↑((fun x1 x2 => f.run x1 x2 b) N v) = ∑ a ∈ S.fs (T.h b), ↑(X a) * ↑(v a)
  --> h3 : ∀ (c : ℤ) (i : ι), (fun c i => ↑f.den * ∑ j, M i j * T.G b c j) c i = ∑ a ∈ S.fs (T.h b), ↑(X a) * S.G a c i
  have hX (a ha) := abs_le.1 ((single_le_sum (a := a) (fun a _ => abs_nonneg (X a)) ha).trans h1)
  --> hX : ∀ a ∈ S.fs (T.h b), -↑f.B ≤ X a ∧ X a ≤ ↑f.B
  have := f.pos
  --> this : 0 < f.den
  rw [eq_div_iff (by positivity), mul_comm, mul_sum]
  --> ⊢ ∑ i, ↑f.den ^ 2 * (∑ j, M i j * T.G b c j) ^ 2 = ↑(f.colSq b) / om (T.h b) c
  simp only [← mul_pow, h3, colSq, force_eq, forceZ_eq, nsum_fib, Nat.shiftLeft_eq', Nat.one_shiftLeft]
  have hw := @Nat.lt_log2_self (2 * f.B)
  --> hw : 2 * f.B < 2 ^ ((2 * f.B).log2 + 1)  ⊢ (long)
  generalize (2 * f.B).log2 + 1 = w at *
  --> w : ℕ;  hw : 2 * f.B < 2 ^ w  ⊢ (long)
  rw [show Nat.mod _ _ = (∑ a ∈ S.fs (T.h b), (X a + f.B).toNat * (2 ^ w) ^ (S.fib (T.h b)).idxOf a : ℕ) from ?_]
  --> ⊢ ∑ x, (∑ a ∈ S.fs (T.h b), ↑(X a) * S.G a c x) ^ 2 = ↑(∑ a ∈ S.fs (T.h b), ((((dig w (∑ a ∈ S.fs (T.h b), (X a + ↑f.B).toNat * (2 ^ w) ^ List.idxOf a (S.fib (T.h b))) (S.pos a)).sub f.B).add (f.B.sub (dig w (∑ a ∈ S.fs (T.h b), (X a + ↑f.B).toNat * (2 ^ w) ^ List.idxOf a (S.fib (T.h b))) (S.pos a)))).pow 2).mul (S.ω a)) / om (T.h b) c
  · trans ∑ a ∈ S.fs (T.h b), ∑ d ∈ S.fs (T.h b), X a * X d * ∑ i, S.G a c i * S.G d c i
    --> ⊢ … = ∑ a ∈ S.fs (T.h b), ∑ d ∈ S.fs (T.h b), ↑(X a) * ↑(X d) * ∑ i, S.G a c i * S.G d c i
    · simp only [sq]; /-> ⊢ ∑ x, … * ∑ a ∈ S.fs (T.h b), ↑(X a) * S.G a c x = … -/ sum_ring
    --> ⊢ ∑ a ∈ S.fs (T.h b), ∑ d ∈ S.fs (T.h b), ↑(X a) * ↑(X d) * ∑ i, S.G a c i * S.G d c i = …
    rw [Nat.cast_sum, sum_div]
    --> ⊢ … = ∑ i ∈ S.fs (T.h b), ↑(((((dig w … (S.pos i)).sub f.B).add (f.B.sub (dig w … (S.pos i)))).pow 2).mul (S.ω i)) / om (T.h b) c
    refine sum_congr rfl fun a ha => ?_
    --> a : ℕ;  ha : a ∈ S.fs (T.h b)
    --> ⊢ … = ↑(((((dig w … (S.pos a)).sub f.B).add (f.B.sub (dig w … (S.pos a)))).pow 2).mul (S.ω a)) / om (T.h b) c
    have o (d) (hd : d ∈ S.fs (T.h b)) := S.orth a (mem_fs.1 ha).1 d (mem_fs.1 hd).1 c
    --> o : ∀ d ∈ S.fs (T.h b), ∑ i, S.G a c i * S.G d c i = (if a = d then ↑(S.ω a) else 0) / om (S.h a) c
    rw [sum_eq_single_of_mem a ha fun d hd e => by simp [o d hd, e.symm], o a ha, dig_eq, ← nsum_fib, fsum_eq, pos_eq ha,
      digit_eq (l := S.fib _) (List.nodup_range.filter _) (fun a ha => by have := hX a ha; omega) ha,
      show Nat.add _ _ = (X a).natAbs by have := hX a ha; simp only [Nat.add_eq, Nat.sub_eq]; /-> this : -↑f.B ≤ X a ∧ X a ≤ ↑f.B  ⊢ (X a + ↑f.B).toNat - f.B + (f.B - (X a + ↑f.B).toNat) = (X a).natAbs -/ omega]
    --> ⊢ ↑(X a) * ↑(X a) * ((if a = a then ↑(S.ω a) else 0) / om (S.h a) c) = ↑(((X a).natAbs.pow 2).mul (S.ω a)) / om (T.h b) c
    simp [mem_fs.1 ha]; /-> ⊢ ↑(X a) * ↑(X a) * (↑(S.ω a) / om (T.h b) c) = ↑(X a) ^ 2 * ↑(S.ω a) / om (T.h b) c -/ ring
  --> ⊢ ((f.run (2 * (f.B * ∑ a ∈ S.fs (T.h b), 2 ^ w.mul (S.pos a)) + 1) (fun a => 2 ^ w.mul (S.pos a)) b).add (f.B * ∑ a ∈ S.fs (T.h b), 2 ^ w.mul (S.pos a))).mod (2 * (f.B * ∑ a ∈ S.fs (T.h b), 2 ^ w.mul (S.pos a)) + 1) = ∑ a ∈ S.fs (T.h b), (X a + ↑f.B).toNat * (2 ^ w) ^ List.idxOf a (S.fib (T.h b))
  · simp +contextual only [← pos_eq, Nat.mul_eq, pow_mul]
    --> ⊢ ((f.run (2 * (f.B * ∑ x ∈ S.fs (T.h b), (2 ^ w) ^ S.pos x) + 1) (fun x => (2 ^ w) ^ S.pos x) b).add (f.B * ∑ x ∈ S.fs (T.h b), (2 ^ w) ^ S.pos x)).mod (2 * (f.B * ∑ x ∈ S.fs (T.h b), (2 ^ w) ^ S.pos x) + 1) = ∑ x ∈ S.fs (T.h b), (X x + ↑f.B).toNat * (2 ^ w) ^ S.pos x
    refine Nat.mod_eq_of_modEq ((ZMod.natCast_eq_natCast_iff ..).1 ?_) (Nat.lt_succ_of_le ?_)
    --> ⊢ ↑… = ↑(∑ x ∈ S.fs (T.h b), …)
    · rw [Nat.add_eq, Nat.cast_add, h2]
      --> ⊢ ∑ a ∈ S.fs (T.h b), ↑(X a) * ↑((2 ^ w) ^ S.pos a) + ↑… = …
      generalize 2 * _ + 1 = N
      --> N : ℕ
      push_cast [mul_sum, ← sum_add_distrib]
      --> ⊢ ∑ x ∈ S.fs (T.h b), (↑(X x) * (2 ^ w) ^ S.pos x + ↑f.B * (2 ^ w) ^ S.pos x) = ∑ x ∈ S.fs (T.h b), ↑(X x + ↑f.B).toNat * (2 ^ w) ^ S.pos x
      refine sum_congr rfl fun a ha => ?_
      --> a : ℕ;  ha : a ∈ S.fs (T.h b)
      --> ⊢ ↑(X a) * (2 ^ w) ^ S.pos a + ↑f.B * (2 ^ w) ^ S.pos a = ↑(X a + ↑f.B).toNat * (2 ^ w) ^ S.pos a
      rw [← Int.cast_natCast (Int.toNat _), Int.toNat_of_nonneg (by linarith [hX a ha])]; push_cast; /-> ⊢ ↑(X a) * (2 ^ w) ^ S.pos a + ↑f.B * (2 ^ w) ^ S.pos a = (↑(X a) + ↑f.B) * (2 ^ w) ^ S.pos a -/ ring
    --> ⊢ ∑ x ∈ S.fs (T.h b), (X x + ↑f.B).toNat * (2 ^ w) ^ S.pos x ≤ 2 * (f.B * ∑ x ∈ S.fs (T.h b), (2 ^ w) ^ S.pos x)
    · rw [← mul_assoc, mul_sum]
      --> ⊢ ∑ x ∈ S.fs (T.h b), (X x + ↑f.B).toNat * (2 ^ w) ^ S.pos x ≤ ∑ i ∈ S.fs (T.h b), 2 * f.B * (2 ^ w) ^ S.pos i
      gcongr with a ha; have := hX a ha; /-> a : ℕ;  ha : a ∈ S.fs (T.h b);  this : -↑f.B ≤ X a ∧ X a ≤ ↑f.B  ⊢ (X a + ↑f.B).toNat ≤ 2 * f.B -/ omega

def normSq (f : Run S T M) : ℚ :=
  (∑ b ∈ range T.N, if T.h b < 0 ∨ T.ω b = 0 then 0 else mkRat ((2 * T.h b + 2) * f.colSq b) (T.ω b)) / (f.den ^ 2 : ℕ)

theorem normSq_eq (f : Run S T M) : ∑ i, ∑ j, M i j ^ 2 = f.normSq := by
  trans ∑ b ∈ range T.N, ∑ c ∈ Icc (-T.h b - 1) (T.h b), om (T.h b) c / T.ω b * ∑ i, (∑ j, M i j * T.G b c j) ^ 2
  --> ⊢ ∑ i, ∑ j, M i j ^ 2 = ∑ b ∈ range T.N, ∑ c ∈ Icc (-T.h b - 1) (T.h b), om (T.h b) c / ↑(T.ω b) * ∑ i, (∑ j, M i j * T.G b c j) ^ 2
  · simp only [sq]; flat_sums
    --> ⊢ ∑ x, ∑ x_1, M x x_1 * M x x_1 = ∑ x ∈ range T.N, ∑ x_1 ∈ Icc (-T.h x - 1) (T.h x), ∑ x_2, ∑ x_3, ∑ i, om (T.h x) x_1 / ↑(T.ω x) * (M x_2 i * T.G x x_1 i * (M x_2 x_3 * T.G x x_1 x_3))
    peel_sum 0 2 i -
    --> i : ι
    --> ⊢ ∑ x, M i x * M i x = ∑ i_1 ∈ range T.N, ∑ i_2 ∈ Icc (-T.h i_1 - 1) (T.h i_1), ∑ x, ∑ i_3, om (T.h i_1) i_2 / ↑(T.ω i_1) * (M i i_3 * T.G i_1 i_2 i_3 * (M i x * T.G i_1 i_2 x))
    peel_sum 0 2 j -
    --> j : κ
    --> ⊢ M i j * M i j = ∑ i_1 ∈ range T.N, ∑ i_2 ∈ Icc (-T.h i_1 - 1) (T.h i_1), ∑ i_3, om (T.h i_1) i_2 / ↑(T.ω i_1) * (M i i_3 * T.G i_1 i_2 i_3 * (M i j * T.G i_1 i_2 j))
    trans ∑ k, M i j * M i k * if k = j then 1 else 0; /-> ⊢ M i j * M i j = ∑ k, M i j * M i k * if k = j then 1 else 0 -/ simp
    --> ⊢ (∑ k, M i j * M i k * if k = j then 1 else 0) = …
    simp only [← T.full, mul_sum]
    --> ⊢ ∑ x, ∑ i_1 ∈ range T.N, M i j * M i x * (om (T.h i_1) (T.J j) / ↑(T.ω i_1) * T.G i_1 (T.J j) j * T.G i_1 (T.J j) x) = …
    peel_sum 0 2 k -
    --> k : κ
    --> ⊢ ∑ i_1 ∈ range T.N, M i j * M i k * (… * T.G i_1 (T.J j) k) = ∑ i_1 ∈ range T.N, ∑ i_2 ∈ Icc (-T.h i_1 - 1) (T.h i_1), om (T.h i_1) i_2 / ↑(T.ω i_1) * (M i k * T.G i_1 i_2 k * (M i j * T.G i_1 i_2 j))
    peel_sum 0 0 b -
    --> b : ℕ
    --> ⊢ M i j * M i k * (om (T.h b) (T.J j) / ↑(T.ω b) * T.G b (T.J j) j * T.G b (T.J j) k) = ∑ i_1 ∈ Icc (-T.h b - 1) (T.h b), om (T.h b) i_1 / ↑(T.ω b) * (M i k * T.G b i_1 k * (M i j * T.G b i_1 j))
    rw [sum_eq_single (T.J j) (fun c _ h => by simp [not_imp_comm.1 (T.supp · |>.1) h.symm])
      fun h => by simp [om_zero (mem_Icc.not.1 h)]]
    --> ⊢ … = om (T.h b) (T.J j) / ↑(T.ω b) * (M i k * T.G b (T.J j) k * (M i j * T.G b (T.J j) j))
    ring
  --> ⊢ ∑ b ∈ range T.N, ∑ c ∈ Icc (-T.h b - 1) (T.h b), om (T.h b) c / ↑(T.ω b) * ∑ i, (∑ j, M i j * T.G b c j) ^ 2 = ↑f.normSq
  rw [normSq]; push_cast [sum_div]
  --> ⊢ … = ∑ x ∈ range T.N, ↑(if T.h x < 0 ∨ T.ω x = 0 then 0 else mkRat ((2 * T.h x + 2) * ↑(f.colSq x)) (T.ω x)) / ↑f.den ^ 2
  refine sum_congr rfl fun b hb => ?_
  --> b : ℕ;  hb : b ∈ range T.N
  --> ⊢ … = ↑(if T.h b < 0 ∨ T.ω b = 0 then 0 else mkRat ((2 * T.h b + 2) * ↑(f.colSq b)) (T.ω b)) / ↑f.den ^ 2
  rw [sum_eq_card_nsmul (b := (f.colSq b / T.ω b / f.den ^ 2 : ℝ)) fun c hc => by
    --> c : ℤ;  hc : c ∈ Icc (-T.h b - 1) (T.h b)
    --> ⊢ om (T.h b) c / ↑(T.ω b) * ∑ i, (∑ j, M i j * T.G b c j) ^ 2 = ↑(f.colSq b) / ↑(T.ω b) / ↑f.den ^ 2
    rw [f.colSq_eq (mem_range.1 hb)]; field [(om_pos (mem_Icc.1 hc)).ne'], Int.card_Icc, nsmul_eq_mul]
  --> ⊢ ↑(T.h b + 1 - (-T.h b - 1)).toNat * (↑(f.colSq b) / ↑(T.ω b) / ↑f.den ^ 2) = …
  split
  --> h✝ : T.h b < 0 ∨ T.ω b = 0
  --> ⊢ ↑(T.h b + 1 - (-T.h b - 1)).toNat * (↑(f.colSq b) / ↑(T.ω b) / ↑f.den ^ 2) = ↑0 / ↑f.den ^ 2
  · obtain h | h := ‹_ ∨ _›
    --> h : T.h b < 0
    · rw [Int.toNat_of_nonpos (by omega)]; /-> ⊢ ↑0 * (↑(f.colSq b) / ↑(T.ω b) / ↑f.den ^ 2) = ↑0 / ↑f.den ^ 2 -/ simp
    --> h : T.ω b = 0
    · simp [h]
  --> h✝ : ¬(T.h b < 0 ∨ T.ω b = 0)  ⊢ … = ↑(mkRat ((2 * T.h b + 2) * ↑(f.colSq b)) (T.ω b)) / ↑f.den ^ 2
  · rw [← Int.cast_natCast, Int.toNat_of_nonneg (by omega), Rat.mkRat_eq_div]; push_cast; /-> ⊢ (↑(T.h b) + 1 - (-↑(T.h b) - 1)) * … = (2 * ↑(T.h b) + 2) * ↑(f.colSq b) / ↑(T.ω b) / ↑f.den ^ 2 -/ ring

end Run

structure Op (S : Sp ι) (T : Sp κ) where
  M : Matrix ι κ ℝ
  fwd : Run S T M
  bwd : Run T S Mᵀ

namespace Op

instance : One (Op S S) := ⟨1, .one, .copy .one transpose_one⟩
instance : Add (Op S T) := ⟨fun f g => ⟨f.M + g.M, f.fwd.add g.fwd, f.bwd.add g.bwd⟩⟩
instance : SMul ℚ (Op S T) := ⟨fun q f => ⟨(q : ℝ) • f.M, f.fwd.smul q, f.bwd.smul q⟩⟩
instance : Sub (Op S T) := ⟨fun f g =>
  ⟨f.M - g.M, (f.fwd.add (g.fwd.smul (-1))).copy (by simp [sub_eq_add_neg]), (f.bwd.add (g.bwd.smul (-1))).copy (by simp [sub_eq_add_neg])⟩⟩
instance : HMul (Op S T) (Op T U) (Op S U) := ⟨fun f g => ⟨f.M * g.M, f.fwd.mul g.fwd, (g.bwd.mul f.bwd).copy (transpose_mul ..)⟩⟩
def t (f : Op S T) : Op T S := ⟨f.Mᵀ, f.bwd, f.fwd⟩
def ten (f : Op S T) : Op S.up T.up := ⟨Su.ten f.M, f.fwd.ten, f.bwd.ten.copy ten_tr⟩
def sw (S : Sp ι) : Op S.up.up S.up.up := ⟨Su.sw ι, .sw, .copy .sw sw_tr⟩
def cup (S : Sp ι) : Op S.up.up S := ⟨Su.cup ι, .cup, .cap⟩
def diag (l : List ℕ) (q : ℕ → ℚ) : Op (base l) (base l) := ⟨_, .diag l q, .copy (.diag l q) (diagonal_transpose _)⟩

/-- Each column of the reduced matrix is a number with digits of `d.1 + 1` bits, which stand for numbers in `[-8, 8)`. -/
def inp (S : Sp ι) (T : Sp κ) (d : ℕ × List ℕ) : Op S T := force d.1 fun o => force (o + 1) fun w =>
  have h (a b) : dig (o + 1) (nth d.2 b) (S.pos a) ≤ 2 * 2 ^ o := by grw [dig_eq, Nat.mod_lt _ (by positivity), pow_succ']
  (mkRat 8 (2 ^ o)) • (⟨_, .inp S T _ _ h, .copy (.inp T S _ _ fun b a => h a b) (lift_tr _)⟩ : Op S T)

@[simp] theorem M_eq : (1 : Op S S).M = 1 ∧ (sw S).M = Su.sw ι ∧ (cup S).M = Su.cup ι := ⟨rfl, rfl, rfl⟩
@[simp] theorem M_un (f : Op S T) : f.t.M = f.Mᵀ ∧ f.ten.M = Su.ten f.M ∧ ∀ q : ℚ, (q • f).M = (q : ℝ) • f.M := ⟨rfl, rfl, fun _ => rfl⟩
@[simp] theorem M_add (f g : Op S T) : (f + g).M = f.M + g.M ∧ (f - g).M = f.M - g.M := ⟨rfl, rfl⟩
@[simp] theorem M_mul (f : Op S T) (g : Op T U) : (f * g).M = f.M * g.M := (rfl)
@[simp] theorem M_diag (l q) : (diag l q).M = diagonal fun i => (q i.1.1 : ℝ) := (rfl)

theorem inp_charge {d i j} (h : (inp S T d).M i j ≠ 0) : S.J i = T.J j := (ite_ne_right_iff.1 (right_ne_zero_of_mul h)).1

def normSq (f : Op S T) : ℚ := f.fwd.normSq

/-- `d` is an approximate Cholesky factor. -/
abbrev Psd (f : Op S S) (d : ℕ × List ℕ) : Prop :=
  (f - inp S S d * (inp S S d).t - mkRat (2 ^ 28) (2 ^ d.1) • 1).normSq ≤ mkRat (2 ^ 28) (2 ^ d.1) ^ 2

theorem sq_le {f : Op S T} {ε : ℚ} (h : f.normSq ≤ ε ^ 2) : ∑ i, ∑ j, f.M i j ^ 2 ≤ ε ^ 2 := by
  rw [f.fwd.normSq_eq]; /-> ⊢ ↑f.fwd.normSq ≤ ↑ε ^ 2 -/ exact_mod_cast h

end Op

theorem abs_form_le {R : Matrix ι ι ℝ} {ε : ℝ} (h : ∑ i, ∑ j, R i j ^ 2 ≤ ε ^ 2) (h0 : 0 ≤ ε) (x : ι → ℝ) :
    |∑ i, ∑ j, x i * R i j * x j| ≤ ε * ∑ i, x i ^ 2 := by
  refine abs_le_of_sq_le_sq ?_ (by positivity)
  --> ⊢ (∑ i, ∑ j, x i * R i j * x j) ^ 2 ≤ (ε * ∑ i, x i ^ 2) ^ 2
  grw [mul_pow, ← h, sq (∑ i, x i ^ 2), sum_mul_sum univ univ (x · ^ 2)]
  --> ⊢ (∑ i, ∑ j, x i * R i j * x j) ^ 2 ≤ (∑ i, ∑ j, R i j ^ 2) * ∑ i, ∑ j, x i ^ 2 * x j ^ 2
  simp only [← Fintype.sum_prod_type']
  --> ⊢ (∑ x_1, x x_1.1 * R x_1.1 x_1.2 * x x_1.2) ^ 2 ≤ (∑ x, R x.1 x.2 ^ 2) * ∑ x_1, x x_1.1 ^ 2 * x x_1.2 ^ 2
  exact sum_sq_le_sum_mul_sum_of_sq_le_mul _ (fun _ _ => by positivity) (fun _ _ => by positivity) fun _ _ => le_of_eq (by ring)

theorem NN.of_sub {X : Matrix ι ι ℝ} {t : ℝ} (h : NN (X - t • (M * Mᵀ))) (ht : 0 ≤ t) : NN X := fun x => by
  --> ⊢ 0 ≤ ∑ i, ∑ j, x i * X i j * x j
  have h1 : ∑ i, ∑ j, x i * (t * (M * Mᵀ) i j) * x j = t * ∑ k, (∑ i, x i * M i k) ^ 2 := by
    simp only [sq, mul_apply, transpose_apply]; /-> ⊢ ∑ x_1, ∑ x_2, x x_1 * (t * ∑ j, M x_1 j * M x_2 j) * x x_2 = t * ∑ x_1, (∑ i, x i * M i x_1) * ∑ i, x i * M i x_1 -/ sum_ring
  have h2 := h x
  --> h2 : 0 ≤ ∑ i, ∑ j, x i * (X - t • (M * Mᵀ)) i j * x j
  simp only [Matrix.sub_apply, Matrix.smul_apply, smul_eq_mul, mul_sub, sub_mul, sum_sub_distrib, h1, sub_nonneg] at h2
  --> h2 : t * ∑ k, (∑ i, x i * M i k) ^ 2 ≤ ∑ x_1, ∑ x_2, x x_1 * X x_1 x_2 * x x_2
  grw [← h2]; /-> ⊢ 0 ≤ t * ∑ k, (∑ i, x i * M i k) ^ 2 -/ positivity

theorem Op.Psd.nn {f : Op S S} {d} (h : f.Psd d) : NN f.M := by
  have := fun x => (abs_le.1 (abs_form_le (sq_le h) (by rw [Rat.mkRat_eq_div]; positivity) x)).1
  --> this : ∀ (x : ι → ℝ), -(↑(mkRat (2 ^ 28) (2 ^ d.1)) * ∑ i, x i ^ 2) ≤ ∑ i, ∑ j, x i * (f - inp S S d * (inp S S d).t - mkRat (2 ^ 28) (2 ^ d.1) • 1).M i j * x j
  generalize inp S S d = L, mkRat _ _ = ε at this
  --> L : Op S S;  ε : ℚ
  --> this : ∀ (x : ι → ℝ), -(↑ε * ∑ i, x i ^ 2) ≤ ∑ i, ∑ j, x i * (f - L * L.t - ε • 1).M i j * x j
  refine NN.of_sub (M := L.M) (fun x => ?_) zero_le_one
  --> x : ι → ℝ  ⊢ 0 ≤ ∑ i, ∑ j, x i * (f.M - 1 • (L.M * L.Mᵀ)) i j * x j
  simp only [one_smul, M_add, M_mul, M_un, M_eq] at this ⊢
  --> this : ∀ (x : ι → ℝ), -(↑ε * ∑ i, x i ^ 2) ≤ ∑ x_1, ∑ x_2, x x_1 * (f.M - L.M * L.Mᵀ - ↑ε • 1) x_1 x_2 * x x_2
  --> ⊢ 0 ≤ ∑ x_1, ∑ x_2, x x_1 * (f.M - L.M * L.Mᵀ) x_1 x_2 * x x_2
  generalize f.M - _ = X at this ⊢
  --> X : Matrix ι ι ℝ
  --> this : ∀ (x : ι → ℝ), -(↑ε * ∑ i, x i ^ 2) ≤ ∑ x_1, ∑ x_2, x x_1 * (X - ↑ε • 1) x_1 x_2 * x x_2
  --> ⊢ 0 ≤ ∑ x_1, ∑ x_2, x x_1 * X x_1 x_2 * x x_2
  simpa [mul_sub, sub_mul, one_apply, mul_left_comm _ (ε : ℝ), mul_assoc, ← mul_sum, sq] using this x

end Gap.Su
end
end

section -- Gap.SuMix
/-! Mixing of an almost isometric matrix product state whose corner is the AKLT tensor (helper6). -/

noncomputable section
namespace Gap.Su
open Matrix Finset Gap.Au

variable {ι : Type} [Fintype ι] [DecidableEq ι] {A a : Fin 3 → Matrix ι ι ℝ} {f p ρ : ι → ℝ} {θ κ γ δ t Θ : ℝ} {n : ℕ}

def fro (X : ι → ι → ℝ) : ℝ := ∑ i, ∑ j, X i j ^ 2
def tT (a : Fin 3 → Matrix ι ι ℝ) (X : ι → ι → ℝ) (i j : ι) : ℝ := ∑ s, ∑ k, ∑ l, a s i k * X k l * a s j l
def tf (A : Fin 3 → Matrix ι ι ℝ) (n : ℕ) (c d i j : ι) : ℝ := ∑ w ∈ words n, (w.map A).prod i c * (w.map A).prod j d
def wsq (b : Fin 3 → Matrix ι ι ℝ) (w x : ι → ℝ) : ℝ := ∑ s, ∑ i, w i * (∑ k, b s i k * x k) ^ 2

/-- What a column costs; `p` is the indicator of the corner, and `q` its value for this column. -/
def col (p : ι → ℝ) (b : Fin 3 → Matrix ι ι ℝ) (q : ℝ) (x : ι → ℝ) : ℝ :=
  wsq b (fun i => (4 - p i) / (4 - q)) x + 4 * q * wsq b p (fun k => (1 - p k) * x k) - 32 / 75 * (q * ∑ i, p i * x i ^ 2)

def cols (p : ι → ℝ) (b : Fin 3 → Matrix ι ι ℝ) (X : ι → ι → ℝ) : ℝ :=
  ∑ j, col p b (p j) (X j) + 16 / 75 * (∑ i, p i * X i i) ^ 2

def both (p : ι → ℝ) (b : Fin 3 → Matrix ι ι ℝ) (X : ι → ι → ℝ) : ℝ := cols p b X + cols p b fun i j => X j i

def Bd (p : ι → ℝ) (a : Fin 3 → Matrix ι ι ℝ) (t Θ : ℝ) : Prop := ∃ l, ∀ q, q = 0 ∨ q = 1 → ∀ x,
  col p (fun s => (a s)ᵀ) q x + t * col p a q x ≤ ∑ i, (Θ + l * (p i - q) - (1 - p i) * (1 - q) / 50) * x i ^ 2

structure Mixing (A a : Fin 3 → Matrix ι ι ℝ) (f p ρ : ι → ℝ) (θ κ γ δ : ℝ) : Prop where
  par : 0 ≤ θ ∧ θ ^ 2 ≤ 0.8 ∧ 0 ≤ κ ∧ κ ≤ 1 ∧ 0 < γ ∧ 0 < δ
  f_ne : ∀ i, f i ≠ 0
  gauge : ∀ s i j, a s i j = f i * A s i j / f j
  bit : ∀ i, p i = 0 ∨ p i = 1
  f_one : ∀ i, p i = 1 → f i = 1
  aklt : ∃ i j x, 0.32 ≤ x ^ 2 ∧ (∀ z : ι → ℝ, ∑ k, p k * z k = z i + z j) ∧ ∀ s,
    a s i i = x * ![0, 1, 0] s ∧ a s j j = x * ![0, -1, 0] s ∧ a s j i = x * ![-√2, 0, 0] s ∧ a s i j = x * ![0, 0, √2] s
  sums : ∑ i, (1 / f i ^ 2 - p i) ^ 2 ≤ 0.02 ∧ ∑ i, ρ i = 1 ∧ ∑ i, (f i * f i * ρ i) ^ 2 ≤ 1
  bd1 : Bd p a 1 (2 * θ - 0.0005)
  bd0 : Bd p a 0 (2 * θ - 0.0005 - γ / 2)
  iso : fro (fun c d => ∑ s, ∑ i, A s i c * A s i d - if c = d then 1 else 0) ≤ (δ / 2) ^ 2
  fix : fro (fun i j => f i * f j * (∑ s, ∑ c, A s i c * ρ c * A s j c - if i = j then ρ i else 0)) ≤ δ ^ 2
  drift : ∀ x, wsq A (f · ^ 2) x ≤ ∑ i, (κ * f i ^ 2 + 1.9 * (1 - κ)) * x i ^ 2

theorem sq_le_fro (X Y : ι → ι → ℝ) : (∑ i, ∑ j, X i j * Y i j) ^ 2 ≤ fro X * fro Y := by
  simp only [fro, ← Fintype.sum_prod_type']; /-> ⊢ (∑ x, X x.1 x.2 * Y x.1 x.2) ^ 2 ≤ (∑ x, X x.1 x.2 ^ 2) * ∑ x, Y x.1 x.2 ^ 2 -/ exact sum_mul_sq_le_sq_mul_sq ..

theorem fro_nonneg (X : ι → ι → ℝ) : 0 ≤ fro X := by unfold fro; /-> ⊢ 0 ≤ ∑ i, ∑ j, X i j ^ 2 -/ positivity

theorem tf_zero (c d i j) : tf A 0 c d i j = if j = d then if i = c then 1 else 0 else 0 := by simp [tf, one_apply]

theorem tf_succ (c d) : tf A (n + 1) c d = tT A (tf A n c d) := by
  ext; simp only [tf, tT, sum_words_succ, List.map_cons, List.prod_cons]; /-> ⊢ ∑ x, ∑ x_1 ∈ words n, (A x * (List.map A x_1).prod) x✝¹ c * (A x * (List.map A x_1).prod) x✝ d = ∑ s, ∑ k, ∑ l, (A s x✝¹ k * ∑ w ∈ words n, (List.map A w).prod k c * (List.map A w).prod l d) * A s x✝ l -/ sum_ring

theorem fro_tf (f : ι → ℝ) {v : ι → ℝ} (h : ∀ c, ∑ i, f i ^ 2 * tf A n c c i i ≤ v c) (c d) :
    fro (fun i j => f i * f j * tf A n c d i j) ≤ v c * v d := by
  have h0 (c) : 0 ≤ ∑ i, f i ^ 2 * tf A n c c i i := by simp only [tf, ← sq]; /-> ⊢ 0 ≤ ∑ x, f x ^ 2 * ∑ x_1 ∈ words n, (List.map A x_1).prod x c ^ 2 -/ positivity
  grw [← mul_le_mul (h c) (h d) (h0 d) ((h0 c).trans (h c)), sum_mul_sum, fro]
  --> ⊢ ∑ i, ∑ j, (f i * f j * tf A n c d i j) ^ 2 ≤ ∑ i, ∑ j, f i ^ 2 * tf A n c c i i * (f j ^ 2 * tf A n d d j j)
  gcongr with i _ j
  --> i : ι;  a✝¹ : i ∈ univ;  j : ι;  a✝ : j ∈ univ
  --> ⊢ (f i * f j * tf A n c d i j) ^ 2 ≤ f i ^ 2 * tf A n c c i i * (f j ^ 2 * tf A n d d j j)
  grw [mul_pow, tf, sum_mul_sq_le_sq_mul_sq]
  --> ⊢ (f i * f j) ^ 2 * ((∑ i_1 ∈ words n, (List.map A i_1).prod i c ^ 2) * ∑ i ∈ words n, (List.map A i).prod j d ^ 2) ≤ …
  simp only [tf, sq]; /-> ⊢ f i * f j * (f i * f j) * ((∑ x ∈ words n, (List.map A x).prod i c * (List.map A x).prod i c) * ∑ x ∈ words n, (List.map A x).prod j d * (List.map A x).prod j d) ≤ (f i * f i * ∑ w ∈ words n, (List.map A w).prod i c * (List.map A w).prod i c) * (f j * f j * ∑ w ∈ words n, (List.map A w).prod j d * (List.map A w).prod j d) -/ linarith

namespace Mixing
variable (h : Mixing A a f p ρ θ κ γ δ)
include h

theorem corner (X Y : ι → ι → ℝ) : 0.32 * (2 * ∑ j, p j * ∑ i, p i * Y i j ^ 2 - (∑ i, p i * Y i i) ^ 2
    + (2 * ∑ i, p i * ∑ j, p j * X i j ^ 2 - (∑ i, p i * X i i) ^ 2)) ≤
    ∑ s, ∑ i, p i * ∑ j, p j * (∑ k, p k * (a s k i * Y k j - a s j k * X i k)) ^ 2 := by
  obtain ⟨i, j, x, hx, hp, e⟩ := h.aklt
  --> i j : ι;  x : ℝ;  hx : 0.32 ≤ x ^ 2;  hp : ∀ (z : ι → ℝ), ∑ k, p k * z k = z i + z j
  --> e : ∀ (s : Fin 3), a s i i = x * ![0, 1, 0] s ∧ a s j j = x * ![0, -1, 0] s ∧ a s j i = x * ![-√2, 0, 0] s ∧ a s i j = x * ![0, 0, √2] s
  simp only [hp, e, Fin.sum_univ_three, Matrix.cons_val]
  have : 0 ≤ 2 * (X i j ^ 2 + X j i ^ 2 + Y i j ^ 2 + Y j i ^ 2) + (X i i - X j j) ^ 2 + (Y i i - Y j j) ^ 2 := by positivity
  have h1 : 0 ≤ x ^ 2 * ((X i j + Y i j) ^ 2 + (X j i + Y j i) ^ 2 + (3 * (X i i + X j j - Y i i - Y j j) ^ 2
    + (X i i - X j j + Y i i - Y j j) ^ 2) / 2) := by positivity
  linear_combination (norm := skip) h1 + mul_le_mul_of_nonneg_right hx this
  ring_nf; rw [Real.sq_sqrt zero_le_two]; linarith

theorem le_cols (X Y : ι → ι → ℝ) : 2 * ∑ i, ∑ j, Y i j * tT a X i j ≤ cols p (fun s => (a s)ᵀ) (fun j i => Y i j) + cols p a X := by
  have key {p q : ℝ} (hp : p = 0 ∨ p = 1) (hq : q = 0 ∨ q = 1) (u v x y : ℝ) : 2 * (u * v) + 2 / 3 * (p * (q * (u - x - (v - y)) ^ 2)) ≤
      (4 - p) / (4 - q) * u ^ 2 + 4 * q * (p * x ^ 2) + ((4 - q) / (4 - p) * v ^ 2 + 4 * p * (q * y ^ 2)) := by
    rcases hp with rfl | rfl <;> rcases hq with rfl | rfl <;> linarith [sq_nonneg (u - v), sq_nonneg (3 * u - 4 * v),
      sq_nonneg (4 * u - 3 * v), sq_nonneg (u - v + 2 * (x - y)), sq_nonneg (x + y)]
  have h1 := sum_le_sum fun s (_ : s ∈ univ) => sum_le_sum fun i (_ : i ∈ univ) => sum_le_sum fun j (_ : j ∈ univ) =>
    key (h.bit i) (h.bit j) (∑ k, a s k i * Y k j) (∑ k, a s j k * X i k) (∑ k, a s k i * ((1 - p k) * Y k j)) (∑ k, a s j k * ((1 - p k) * X i k))
  simp only [← sum_sub_distrib, show ∀ a b p x y : ℝ, a * y - a * ((1 - p) * y) - (b * x - b * ((1 - p) * x)) = p * (a * y - b * x) by
    intros; ring, sum_add_distrib] at h1
  conv_lhs at h1 => simp only [← mul_sum]
  grw [← h.corner, show ∑ s, ∑ i, ∑ j, (∑ k, a s k i * Y k j) * ∑ k, a s j k * X i k = ∑ i, ∑ j, Y i j * tT a X i j by
    simp only [tT]; sum_ring] at h1
  have h2 := h1.trans_eq (c := ∑ j, wsq (fun s => (a s)ᵀ) (fun i => (4 - p i) / (4 - p j)) (Y · j)
      + ∑ j, 4 * p j * wsq (fun s => (a s)ᵀ) p (fun k => (1 - p k) * Y k j)
      + (∑ j, wsq a (fun i => (4 - p i) / (4 - p j)) (X j) + ∑ j, 4 * p j * wsq a p fun k => (1 - p k) * X j k)) (by
    simp only [wsq, transpose_apply]; congr 1 <;> congr 1 <;> sum_ring)
  simp only [cols, col, sum_sub_distrib, sum_add_distrib, ← mul_sum]
  linarith only [h2]

theorem both_le (hb : Bd p a t Θ) (ht : t = 0 ∨ t = 1) (X : ι → ι → ℝ) :
    both p (fun s => (a s)ᵀ) X + t * both p a X ≤ 2 * Θ * fro X + 2 * (∑ i, X i i / f i ^ 2) ^ 2 := by
  obtain ⟨l, hb⟩ := hb
  --> l : ℝ
  --> hb : ∀ (q : ℝ), q = 0 ∨ q = 1 → ∀ (x : ι → ℝ), col p (fun s => (a s)ᵀ) q x + t * col p a q x ≤ ∑ i, (Θ + l * (p i - q) - (1 - p i) * (1 - q) / 50) * x i ^ 2
  have h1 (X : ι → ι → ℝ) := sum_le_sum fun j (_ : j ∈ univ) => hb _ (h.bit j) (X j)
  --> h1 : ∀ (X : ι → ι → ℝ), ∑ i, (col p (fun s => (a s)ᵀ) (p i) (X i) + t * col p a (p i) (X i)) ≤ ∑ i, ∑ i_1, (Θ + l * (p i_1 - p i) - (1 - p i_1) * (1 - p i) / 50) * X i i_1 ^ 2
  have h2 := (add_le_add (h1 X) ((h1 fun i j => X j i).trans_eq sum_comm)).trans_eq
    (c := 2 * Θ * fro X - 0.04 * ∑ i, ∑ j, ((1 - p i) * (1 - p j) * X i j) ^ 2) (by
    --> ⊢ ∑ i, ∑ i_1, (Θ + l * (p i_1 - p i) - (1 - p i_1) * (1 - p i) / 50) * X i i_1 ^ 2 + ∑ y, ∑ x, (Θ + l * (p y - p x) - (1 - p y) * (1 - p x) / 50) * X y x ^ 2 = 2 * Θ * fro X - 4e-2 * ∑ i, ∑ j, ((1 - p i) * (1 - p j) * X i j) ^ 2
    simp only [fro, mul_sum, ← sum_add_distrib, ← sum_sub_distrib]
    --> ⊢ ∑ x, ∑ x_1, ((Θ + l * (p x_1 - p x) - (1 - p x_1) * (1 - p x) / 50) * X x x_1 ^ 2 + (Θ + l * (p x - p x_1) - (1 - p x) * (1 - p x_1) / 50) * X x x_1 ^ 2) = ∑ x, ∑ x_1, (2 * Θ * X x x_1 ^ 2 - 4e-2 * ((1 - p x) * (1 - p x_1) * X x x_1) ^ 2)
    congr! 2 with i _ j
    --> i : ι;  a✝¹ : i ∈ univ;  j : ι;  a✝ : j ∈ univ
    --> ⊢ (Θ + l * (p j - p i) - (1 - p j) * (1 - p i) / 50) * X i j ^ 2 + (Θ + l * (p i - p j) - (1 - p i) * (1 - p j) / 50) * X i j ^ 2 = 2 * Θ * X i j ^ 2 - 4e-2 * ((1 - p i) * (1 - p j) * X i j) ^ 2
    obtain e | e := h.bit i <;> obtain e' | e' := h.bit j <;> rw [e, e'] <;> ring)
  --> h2 : ∑ i, (col p (fun s => (a s)ᵀ) (p i) (X i) + t * col p a (p i) (X i)) + ∑ i, ((col p (fun s => (a s)ᵀ) (p i) fun j => X j i) + t * col p a (p i) fun j => X j i) ≤ 2 * Θ * fro X - 4e-2 * ∑ i, ∑ j, ((1 - p i) * (1 - p j) * X i j) ^ 2
  have h3 : (∑ i, (X i i / f i ^ 2 - p i * X i i)) ^ 2 ≤ (∑ i, (1 / f i ^ 2 - p i) ^ 2) * ∑ i, ∑ j, ((1 - p i) * (1 - p j) * X i j) ^ 2 :=
    sum_sq_le_sum_mul_sum_of_sq_le_mul _ (fun _ _ => by positivity) (fun _ _ => by positivity) fun i _ => by
      --> i : ι;  x✝ : i ∈ univ
      --> ⊢ (X i i / f i ^ 2 - p i * X i i) ^ 2 ≤ (1 / f i ^ 2 - p i) ^ 2 * ∑ j, ((1 - p i) * (1 - p j) * X i j) ^ 2
      grw [← single_le_sum (fun _ _ => sq_nonneg _) (mem_univ i)]
      --> ⊢ (X i i / f i ^ 2 - p i * X i i) ^ 2 ≤ (1 / f i ^ 2 - p i) ^ 2 * ((1 - p i) * (1 - p i) * X i i) ^ 2
      obtain e | e := h.bit i
      --> e : p i = 0
      · rw [e]; /-> ⊢ (X i i / f i ^ 2 - 0 * X i i) ^ 2 ≤ (1 / f i ^ 2 - 0) ^ 2 * ((1 - 0) * (1 - 0) * X i i) ^ 2 -/ exact le_of_eq (by ring)
      --> e : p i = 1
      · simp [e, h.f_one i e]
  grw [h.sums.1, sum_sub_distrib] at h3
  --> h3 : (∑ x, X x x / f x ^ 2 - ∑ x, p x * X x x) ^ 2 ≤ 2e-2 * ∑ i, ∑ j, ((1 - p i) * (1 - p j) * X i j) ^ 2
  simp only [sum_add_distrib, ← mul_sum] at h2
  --> h2 : ∑ x, col p (fun s => (a s)ᵀ) (p x) (X x) + t * ∑ i, col p a (p i) (X i) + ((∑ x, col p (fun s => (a s)ᵀ) (p x) fun j => X j x) + t * ∑ i, col p a (p i) fun j => X j i) ≤ …
  simp only [both, cols]
  --> ⊢ ∑ j, col p (fun s => (a s)ᵀ) (p j) (X j) + 16 / 75 * (∑ i, p i * X i i) ^ 2 + ((∑ x, col p (fun s => (a s)ᵀ) (p x) fun j => X j x) + 16 / 75 * (∑ i, p i * X i i) ^ 2) + t * (∑ j, col p a (p j) (X j) + 16 / 75 * (∑ i, p i * X i i) ^ 2 + ((∑ x, col p a (p x) fun j => X j x) + 16 / 75 * (∑ i, p i * X i i) ^ 2)) ≤ …
  generalize ∑ i, X i i / f i ^ 2 = u, ∑ i, p i * X i i = v at h3 ⊢
  --> u v : ℝ;  h3 : (u - v) ^ 2 ≤ 2e-2 * ∑ i, ∑ j, ((1 - p i) * (1 - p j) * X i j) ^ 2
  --> ⊢ … + 16 / 75 * v ^ 2 + (… + 16 / 75 * v ^ 2) + t * (∑ j, col p a (p j) (X j) + 16 / 75 * v ^ 2 + ((∑ x, col p a (p x) fun j => X j x) + 16 / 75 * v ^ 2)) ≤ 2 * Θ * fro X + 2 * u ^ 2
  rcases ht with rfl | rfl <;> linarith only [h2, h3, sq_nonneg (2 * u - v), sq_nonneg v]

theorem step (X Y : ι → ι → ℝ) : (4 * θ - 0.001) * fro Y - both p (fun s => (a s)ᵀ) Y ≤
    θ ^ 2 * (both p a X + 4000 * fro fun i j => Y i j - tT a X i j) := by
  have e (X : ι → ι → ℝ) : cols p a (fun i j => θ * X i j) = θ ^ 2 * cols p a X := by
    simp only [cols, col, wsq, mul_left_comm _ θ, mul_left_comm _ (θ ^ 2), ← mul_sum _ _ θ, ← mul_sum _ _ (θ ^ 2), mul_pow, ← mul_add, ← mul_sub]
  have h1 := add_le_add (h.le_cols (fun i j => θ * X i j) Y) (h.le_cols (fun i j => θ * X j i) fun i j => Y j i)
  --> h1 : 2 * ∑ i, ∑ j, Y i j * tT a (fun i j => θ * X i j) i j + 2 * ∑ i, ∑ j, Y j i * tT a (fun i j => θ * X j i) i j ≤ ((cols p (fun s => (a s)ᵀ) fun j i => Y i j) + cols p a fun i j => θ * X i j) + ((cols p (fun s => (a s)ᵀ) fun j i => Y j i) + cols p a fun i j => θ * X j i)
  rw [e, e, show ∑ i, ∑ j, Y j i * tT a _ i j = θ * ∑ i, ∑ j, Y i j * tT a X i j by simp only [tT]; /-> ⊢ ∑ x, ∑ x_1, Y x_1 x * ∑ x_2, ∑ x_3, ∑ x_4, a x_2 x x_3 * (θ * X x_4 x_3) * a x_2 x_1 x_4 = θ * ∑ i, ∑ j, Y i j * ∑ s, ∑ k, ∑ l, a s i k * X k l * a s j l -/ sum_ring,
    show ∑ i, ∑ j, Y i j * tT a _ i j = θ * ∑ i, ∑ j, Y i j * tT a X i j by simp only [tT]; sum_ring] at h1
  --> h1 : 2 * (θ * ∑ i, ∑ j, Y i j * tT a X i j) + 2 * (θ * ∑ i, ∑ j, Y i j * tT a X i j) ≤ … + θ ^ 2 * cols p a X + (… + θ ^ 2 * cols p a fun i j => X j i)
  have h2 : (4 * θ - 0.001) * fro Y ≤ 4 * θ * ∑ i, ∑ j, Y i j * tT a X i j + 4000 * θ ^ 2 * fro fun i j => Y i j - tT a X i j := by
    simp only [fro, mul_sum, ← sum_add_distrib]
    --> ⊢ ∑ x, ∑ i, (4 * θ - 1e-3) * Y x i ^ 2 ≤ ∑ x, ∑ x_1, (4 * θ * (Y x x_1 * tT a X x x_1) + 4000 * θ ^ 2 * (Y x x_1 - tT a X x x_1) ^ 2)
    gcongr with i _ j
    --> i : ι;  a✝¹ : i ∈ univ;  j : ι;  a✝ : j ∈ univ
    --> ⊢ (4 * θ - 1e-3) * Y i j ^ 2 ≤ 4 * θ * (Y i j * tT a X i j) + 4000 * θ ^ 2 * (Y i j - tT a X i j) ^ 2
    linarith [sq_nonneg (Y i j - 2000 * θ * (Y i j - tT a X i j))]
  unfold both; /-> ⊢ (4 * θ - 1e-3) * fro Y - (cols p (fun s => (a s)ᵀ) Y + cols p (fun s => (a s)ᵀ) fun i j => Y j i) ≤ θ ^ 2 * ((cols p a X + cols p a fun i j => X j i) + …) -/ linarith

theorem trace (hn : n * δ ≤ 1) (c d) : |∑ i, tf A n c d i i - if c = d then 1 else 0| ≤ n * δ := by
  have δ0 := h.par.2.2.2.2.2
  --> δ0 : 0 < δ
  induction n generalizing c d with
  --> hn : ↑0 * δ ≤ 1  ⊢ |∑ i, tf A 0 c d i i - if c = d then 1 else 0| ≤ ↑0 * δ
  | zero => simp [tf_zero, eq_comm]
  | succ n ih =>
    --> ih : ↑n * δ ≤ 1 → ∀ (c d : ι), |∑ i, tf A n c d i i - if c = d then 1 else 0| ≤ ↑n * δ
    --> hn : ↑(n + 1) * δ ≤ 1  ⊢ |∑ i, tf A (n + 1) c d i i - if c = d then 1 else 0| ≤ ↑(n + 1) * δ
    push_cast at hn ⊢
    --> hn : (↑n + 1) * δ ≤ 1  ⊢ |∑ i, tf A (n + 1) c d i i - if c = d then 1 else 0| ≤ (↑n + 1) * δ
    specialize ih (by linarith)
    --> ih : ∀ (c d : ι), |∑ i, tf A n c d i i - if c = d then 1 else 0| ≤ ↑n * δ
    have h1 := fro_tf (A := A) (n := n) (fun _ => 1) (v := fun _ => 2) (fun c => by have := abs_le.1 (ih c c); simp at this ⊢; linarith) c d
    --> h1 : (fro fun i j => 1 * 1 * tf A n c d i j) ≤ 2 * 2
    simp only [one_mul] at h1
    --> h1 : (fro fun i j => tf A n c d i j) ≤ 2 * 2
    have h2 := abs_le_of_sq_le_sq ((sq_le_fro ..).trans ((mul_le_mul h.iso h1 (fro_nonneg _) (sq_nonneg _)).trans_eq (by ring))) δ0.le
    --> h2 : |∑ i, ∑ j, (∑ s, ∑ i_1, A s i_1 i * A s i_1 j - if i = j then 1 else 0) * tf A n c d i j| ≤ δ
    grw [abs_sub_le _ (∑ i, tf A n c d i i), ih, add_one_mul, add_comm, add_le_add_iff_left, ← h2]
    --> ⊢ |∑ i, tf A (n + 1) c d i i - ∑ i, tf A n c d i i| ≤ |∑ i, ∑ j, (∑ s, ∑ i_1, A s i_1 i * A s i_1 j - if i = j then 1 else 0) * tf A n c d i j|
    simp only [sub_mul, sum_sub_distrib, ite_mul, one_mul, zero_mul, Fintype.sum_ite_eq, tf_succ, tT]
    --> ⊢ |∑ i, ∑ s, ∑ k, ∑ l, A s i k * tf A n c d k l * A s i l - ∑ i, tf A n c d i i| ≤ |∑ x, ∑ x_1, (∑ s, ∑ i, A s i x * A s i x_1) * tf A n c d x x_1 - ∑ i, tf A n c d i i|
    apply le_of_eq; congr 2; /-> ⊢ ∑ i, ∑ s, ∑ k, ∑ l, A s i k * tf A n c d k l * A s i l = ∑ x, ∑ x_1, (∑ s, ∑ i, A s i x * A s i x_1) * tf A n c d x x_1 -/ sum_ring

theorem weight (hn : n * δ ≤ 0.05) (c) : ∑ i, f i ^ 2 * tf A n c c i i ≤ κ ^ n * f c ^ 2 + 2 := by
  obtain ⟨-, -, κ0, κ1, -, δ0⟩ := h.par
  --> κ0 : 0 ≤ κ;  κ1 : κ ≤ 1;  δ0 : 0 < δ
  induction n with
  --> hn : ↑0 * δ ≤ 5e-2  ⊢ ∑ i, f i ^ 2 * tf A 0 c c i i ≤ κ ^ 0 * f c ^ 2 + 2
  | zero => simp [tf_zero]
  | succ n ih =>
    --> ih : ↑n * δ ≤ 5e-2 → ∑ i, f i ^ 2 * tf A n c c i i ≤ κ ^ n * f c ^ 2 + 2;  hn : ↑(n + 1) * δ ≤ 5e-2
    --> ⊢ ∑ i, f i ^ 2 * tf A (n + 1) c c i i ≤ κ ^ (n + 1) * f c ^ 2 + 2
    grw [← n.le_add_right] at hn
    --> hn : ↑n * δ ≤ 5e-2
    have h1 := sub_le_iff_le_add.1 ((abs_le.1 (h.trace (hn.trans (by norm_num)) c c)).2.trans hn)
    --> h1 : ∑ i, tf A n c c i i ≤ 5e-2 + if c = c then 1 else 0
    rw [← sub_nonneg] at κ1
    --> κ1 : 0 ≤ 1 - κ
    calc _ = ∑ w ∈ words n, wsq A (f · ^ 2) ((w.map A).prod · c) := by simp only [tf_succ]; simp only [tT, tf, wsq, sq]; /-> ⊢ ∑ x, f x * f x * ∑ s, ∑ k, ∑ l, (A s x k * ∑ w ∈ words n, (List.map A w).prod k c * (List.map A w).prod l c) * A s x l = ∑ w ∈ words n, ∑ x, ∑ x_1, f x_1 * f x_1 * ((∑ x_2, A x x_1 x_2 * (List.map A w).prod x_2 c) * ∑ x_2, A x x_1 x_2 * (List.map A w).prod x_2 c) -/ sum_ring
      _ ≤ _ := sum_le_sum fun _ _ => h.drift _
      _ = κ * ∑ i, f i ^ 2 * tf A n c c i i + 1.9 * (1 - κ) * ∑ i, tf A n c c i i := by
        simp only [tf, add_mul, sum_add_distrib]; /-> ⊢ ∑ x ∈ words n, ∑ x_1, κ * f x_1 ^ 2 * (List.map A x).prod x_1 c ^ 2 + ∑ x ∈ words n, ∑ x_1, 1.9 * (1 - κ) * (List.map A x).prod x_1 c ^ 2 = κ * ∑ i, f i ^ 2 * ∑ w ∈ words n, (List.map A w).prod i c * (List.map A w).prod i c + 1.9 * (1 - κ) * ∑ i, ∑ w ∈ words n, (List.map A w).prod i c * (List.map A w).prod i c -/ congr 1 <;> sum_ring
      _ ≤ _ := by grw [ih hn, h1, if_pos rfl, pow_succ κ]; /-> ⊢ κ * (κ ^ n * f c ^ 2 + 2) + 1.9 * (1 - κ) * (5e-2 + 1) ≤ κ ^ n * κ * f c ^ 2 + 2 -/ linarith

def dev (A : Fin 3 → Matrix ι ι ℝ) (f ρ : ι → ℝ) (n : ℕ) (c d i j : ι) : ℝ :=
  f i * f j * (tf A n c d i j - (if c = d then 1 else 0) * if i = j then ρ i else 0)

theorem dev_succ (c d) : fro (fun i j => dev A f ρ (n + 1) c d i j - tT a (dev A f ρ n c d) i j) ≤ δ ^ 2 := by
  have e (s i j k l) (x : ℝ) : a s i k * (f k * f l * x) * a s j l = f i * f j * (A s i k * x * A s j l) := by
    simp only [h.gauge]; /-> ⊢ f i * A s i k / f k * (f k * f l * x) * (f j * A s j l / f l) = f i * f j * (A s i k * x * A s j l) -/ field [h.f_ne]
  grw [← h.fix]
  --> ⊢ … ≤ fro fun i j => f i * f j * (∑ s, ∑ c, A s i c * ρ c * A s j c - if i = j then ρ i else 0)
  refine sum_le_sum fun i _ => sum_le_sum fun j _ => ?_
  --> i : ι;  x✝¹ : i ∈ univ;  j : ι;  x✝ : j ∈ univ  ⊢ (fun i j => …) i j ^ 2 ≤ (fun i j => …) i j ^ 2
  simp only [dev, tf_succ, tT, e, ← mul_sum, ← mul_sub]
  --> ⊢ (f i * f j * ((∑ s, ∑ k, ∑ l, A s i k * tf A n c d k l * A s j l - (if c = d then 1 else 0) * if i = j then ρ i else 0) - ∑ i_1, ∑ i_2, ∑ i_3, A i_1 i i_2 * (tf A n c d i_2 i_3 - (if c = d then 1 else 0) * if i_2 = i_3 then ρ i_2 else 0) * A i_1 j i_3)) ^ 2 ≤ (f i * f j * …) ^ 2
  by_cases e : c = d <;> simp [e, mul_sub (A ..), sub_mul, sq_nonneg]

theorem dev_le {j m : ℕ} (hm : j + n ≤ m) (h64 : 64 ≤ m) (hδ : m * δ ≤ 0.05) (c d) :
    γ * fro (dev A f ρ (j + n) c d) ≤ (10 * θ * (θ ^ 2) ^ n + 4 * (m * δ) ^ 2) * ((κ ^ j * f c ^ 2 + 2) * (κ ^ j * f d ^ 2 + 2)) := by
  obtain ⟨θ0, θ1, κ0, -, -, δ0⟩ := h.par
  --> θ0 : 0 ≤ θ;  θ1 : θ ^ 2 ≤ 0.8;  κ0 : 0 ≤ κ;  δ0 : 0 < δ
  have hv := fro_tf f (h.weight (n := j) (by grw [← hδ, show j ≤ m by omega])) c d
  --> hv : (fro fun i j_1 => f i * f j_1 * tf A j c d i j_1) ≤ (κ ^ j * f c ^ 2 + 2) * (κ ^ j * f d ^ 2 + 2)
  have v4 : (0 + 2) * (0 + 2) ≤ (κ ^ j * f c ^ 2 + 2) * (κ ^ j * f d ^ 2 + 2) := by gcongr <;> positivity
  generalize (κ ^ j * f c ^ 2 + 2) * _ = v at *
  --> v : ℝ;  hv : (fro fun i j_1 => f i * f j_1 * tf A j c d i j_1) ≤ v;  v4 : (0 + 2) * (0 + 2) ≤ v
  --> ⊢ γ * fro (dev A f ρ (j + n) c d) ≤ (10 * θ * (θ ^ 2) ^ n + 4 * (↑m * δ) ^ 2) * v
  have ht {n} (hn : n ≤ m) : (∑ i, dev A f ρ n c d i i / f i ^ 2) ^ 2 ≤ (m * δ) ^ 2 := by
    grw [← hn, ← h.trace (by grw [hn, hδ]; norm_num) c d]
    --> ⊢ (∑ i, dev A f ρ n c d i i / f i ^ 2) ^ 2 ≤ |∑ i, tf A n c d i i - if c = d then 1 else 0| ^ 2
    simp [dev, ← sq, h.f_ne, h.sums]
  have p0 := sq_nonneg (m * δ)
  --> p0 : 0 ≤ (↑m * δ) ^ 2
  suffices (4 * θ - 0.001) * fro (dev A f ρ (j + n) c d) - both p (fun s => (a s)ᵀ) (dev A f ρ (j + n) c d) ≤
      10 * θ * (θ ^ 2) ^ n * v + 12 * (m * δ) ^ 2 by
    --> this : (4 * θ - 1e-3) * fro (dev A f ρ (j + n) c d) - both p (fun s => (a s)ᵀ) (dev A f ρ (j + n) c d) ≤ 10 * θ * (θ ^ 2) ^ n * v + 12 * (↑m * δ) ^ 2
    linarith [h.both_le h.bd0 (.inl rfl) (dev A f ρ (j + n) c d), ht hm, mul_le_mul_of_nonneg_left v4 p0]
  induction n with
  | zero =>
    --> hm : j + 0 ≤ m
    --> ⊢ (4 * θ - 1e-3) * fro (dev A f ρ (j + 0) c d) - both p (fun s => (a s)ᵀ) (dev A f ρ (j + 0) c d) ≤ 10 * θ * (θ ^ 2) ^ 0 * v + 12 * (↑m * δ) ^ 2
    have h0 (Y : ι → ι → ℝ) : 0 ≤ cols p (fun s => (a s)ᵀ) Y := by
      simpa [tT, show cols p a 0 = 0 by simp [cols, col, wsq]] using h.le_cols 0 fun i j => Y j i
    have h1 : fro (dev A f ρ j c d) ≤ 2 * v + 2 * 1 := by
      grw [← hv, ← h.sums.2.2, fro, fro, mul_sum, mul_sum, ← sum_add_distrib]
      --> ⊢ ∑ i, ∑ j_1, dev A f ρ j c d i j_1 ^ 2 ≤ ∑ x, (2 * ∑ j_1, (f x * f j_1 * tf A j c d x j_1) ^ 2 + 2 * (f x * f x * ρ x) ^ 2)
      gcongr with i
      --> i : ι;  a✝ : i ∈ univ
      --> ⊢ ∑ j_1, dev A f ρ j c d i j_1 ^ 2 ≤ 2 * ∑ j_1, (f i * f j_1 * tf A j c d i j_1) ^ 2 + 2 * (f i * f i * ρ i) ^ 2
      rw [← Fintype.sum_ite_eq i fun j => (f i * f j * ρ i) ^ 2, mul_sum, mul_sum, ← sum_add_distrib]
      --> ⊢ ∑ j_1, dev A f ρ j c d i j_1 ^ 2 ≤ ∑ x, (2 * (f i * f x * tf A j c d i x) ^ 2 + 2 * if i = x then (f i * f x * ρ i) ^ 2 else 0)
      gcongr with k
      --> k : ι;  a✝ : k ∈ univ
      --> ⊢ dev A f ρ j c d i k ^ 2 ≤ 2 * (f i * f k * tf A j c d i k) ^ 2 + 2 * if i = k then (f i * f k * ρ i) ^ 2 else 0
      unfold dev; generalize tf A j c d i k = x
      --> x : ℝ
      --> ⊢ (f i * f k * (x - (if c = d then 1 else 0) * if i = k then ρ i else 0)) ^ 2 ≤ 2 * (f i * f k * x) ^ 2 + …
      split_ifs <;> linarith only [sq_nonneg (f i * f k * (x + ρ i)), sq_nonneg (f i * f k * x), sq_nonneg (f i * f k * ρ i)]
    grw [both, ← h0, ← h0, add_zero j]
    --> ⊢ (4 * θ - 1e-3) * fro (dev A f ρ j c d) - (0 + 0) ≤ 10 * θ * (θ ^ 2) ^ 0 * v + 12 * (↑m * δ) ^ 2
    linarith [mul_le_mul_of_nonneg_left h1 θ0, mul_le_mul_of_nonneg_left v4 θ0, fro_nonneg (dev A f ρ j c d)]
  | succ n ih =>
    --> ih : j + n ≤ m → (4 * θ - 1e-3) * fro (dev A f ρ (j + n) c d) - both p (fun s => (a s)ᵀ) (dev A f ρ (j + n) c d) ≤ 10 * θ * (θ ^ 2) ^ n * v + 12 * (↑m * δ) ^ 2
    --> hm : j + (n + 1) ≤ m
    --> ⊢ (4 * θ - 1e-3) * fro (dev A f ρ (j + (n + 1)) c d) - both p (fun s => (a s)ᵀ) (dev A f ρ (j + (n + 1)) c d) ≤ 10 * θ * (θ ^ 2) ^ (n + 1) * v + 12 * (↑m * δ) ^ 2
    have h1 : 4000 * δ ^ 2 ≤ (m * δ) ^ 2 := by grw [← h64]; push_cast; /-> ⊢ 4000 * δ ^ 2 ≤ (64 * δ) ^ 2 -/ linarith [sq_nonneg δ]
    have h2 : both p a (dev A f ρ (j + n) c d) ≤ 10 * θ * (θ ^ 2) ^ n * v + 14 * (m * δ) ^ 2 := by
      linarith [h.both_le h.bd1 (.inr rfl) (dev A f ρ (j + n) c d), @ht (j + n) (by omega), ih (by omega)]
    grw [← add_assoc, h.step (dev A f ρ (j + n) c d), h.dev_succ, h1, h2, pow_succ _ n]
    --> ⊢ θ ^ 2 * (10 * θ * (θ ^ 2) ^ n * v + 14 * (↑m * δ) ^ 2 + (↑m * δ) ^ 2) ≤ 10 * θ * ((θ ^ 2) ^ n * θ ^ 2) * v + 12 * (↑m * δ) ^ 2
    linarith only [mul_le_mul_of_nonneg_left θ1 p0]

theorem mix {j m : ℕ} {ε : ℝ} (hm : j + n = m) (h64 : 64 ≤ m) (hδ : m * δ ≤ 0.05) (ε0 : 0 ≤ ε)
    (hε : 10 * θ * (θ ^ 2) ^ n + 4 * (m * δ) ^ 2 ≤ γ * ε ^ 2) (X : ι → ι → ℝ) :
    ∑ w ∈ words m, (∑ i, ∑ c, (w.map A).prod i c * X i c) ^ 2 ≤ ∑ i, ∑ c, (ρ i + ε * (∑ d, (κ ^ j * f d ^ 2 + 2)) / f i ^ 2) * X i c ^ 2 := by
  obtain ⟨-, -, κ0, -, γ0, -⟩ := h.par
  --> κ0 : 0 ≤ κ;  γ0 : 0 < γ
  have h1 (c d) : fro (dev A f ρ m c d) ≤ ε ^ 2 * ((κ ^ j * f c ^ 2 + 2) * (κ ^ j * f d ^ 2 + 2)) :=
    le_of_mul_le_mul_left (by grw [← hm, h.dev_le hm.le h64 hδ, hε, mul_assoc]) γ0
  obtain ⟨v, v0, e⟩ : ∃ v : ι → ℝ, (∀ c, 0 ≤ v c) ∧ ∀ c, κ ^ j * f c ^ 2 + 2 = v c := ⟨fun c => κ ^ j * f c ^ 2 + 2, fun _ => by positivity, fun _ => rfl⟩
  simp only [e] at h1 ⊢
  --> h1 : ∀ (c d : ι), fro (dev A f ρ m c d) ≤ ε ^ 2 * (v c * v d)
  --> ⊢ … ≤ ∑ x, ∑ x_1, (ρ x + (ε * ∑ x, v x) / f x ^ 2) * X x x_1 ^ 2
  have h2 (c d) : ∑ i, ∑ k, dev A f ρ m c d i k * (X i c / f i * (X k d / f k)) ≤
      ε / 2 * (v d * ∑ i, (X i c / f i) ^ 2 + v c * ∑ i, (X i d / f i) ^ 2) := by
    refine le_of_sq_le_sq ?_ (by have := v0 c; have := v0 d; /-> this✝ : 0 ≤ v c;  this : 0 ≤ v d  ⊢ 0 ≤ ε / 2 * (v d * ∑ i, (X i c / f i) ^ 2 + v c * ∑ i, (X i d / f i) ^ 2) -/ positivity)
    --> ⊢ (∑ i, …) ^ 2 ≤ (ε / 2 * …) ^ 2
    grw [sq_le_fro, fro.eq_1 fun _ _ => _ * (_ / _), h1]
    --> ⊢ ε ^ 2 * (v c * v d) * ∑ i, ∑ j, (X i c / f i * (X j d / f j)) ^ 2 ≤ …
    simp only [mul_pow, ← sum_mul_sum]
    --> ⊢ ε ^ 2 * (v c * v d) * ((∑ i, (X i c / f i) ^ 2) * ∑ j, (X j d / f j) ^ 2) ≤ (ε / 2) ^ 2 * … ^ 2
    linarith only [sq_nonneg (ε * (v d * ∑ i, (X i c / f i) ^ 2 - v c * ∑ i, (X i d / f i) ^ 2))]
  have h3 := sum_le_sum fun c (_ : c ∈ univ) => sum_le_sum fun d (_ : d ∈ univ) => h2 c d
  --> h3 : ∑ i, ∑ i_1, ∑ i_2, ∑ k, dev A f ρ m i i_1 i_2 k * (X i_2 i / f i_2 * (X k i_1 / f k)) ≤ ∑ i, ∑ i_1, ε / 2 * (v i_1 * ∑ i_2, (X i_2 i / f i_2) ^ 2 + v i * ∑ i, (X i i_1 / f i) ^ 2)
  have e (i k) (x y z : ℝ) : f i * f k * x * (y / f i * (z / f k)) = x * y * z := by field [h.f_ne]
  simp only [dev, e] at h3
  --> h3 : ∑ x, ∑ x_1, ∑ x_2, ∑ k, (tf A m x x_1 x_2 k - (if x = x_1 then 1 else 0) * if x_2 = k then ρ x_2 else 0) * X x_2 x * X k x_1 ≤ …
  simp only [sub_mul, sum_sub_distrib, ite_mul, zero_mul, one_mul, sum_ite_irrel, sum_const_zero, Fintype.sum_ite_eq,
    sub_le_iff_le_add', ← mul_sum, sum_add_distrib, ← sum_mul _ v, ← two_mul] at h3
  --> h3 : ∑ x, ∑ x_1, ∑ x_2, ∑ x_3, tf A m x x_1 x_2 x_3 * X x_2 x * X x_3 x_1 ≤ ∑ x, ∑ x_1, ρ x_1 * X x_1 x * X x_1 x + ε / 2 * (2 * ((∑ i, v i) * ∑ i, ∑ i_1, (X i_1 i / f i_1) ^ 2))
  refine le_of_eq_of_le (by simp only [tf, sq]; sum_ring) (h3.trans_eq ?_)
  --> ⊢ ∑ x, ∑ x_1, ρ x_1 * X x_1 x * X x_1 x + ε / 2 * (2 * ((∑ i, v i) * ∑ i, ∑ i_1, (X i_1 i / f i_1) ^ 2)) = …
  generalize ∑ d, v d = V
  --> V : ℝ
  --> ⊢ … + ε / 2 * (2 * (V * ∑ i, ∑ i_1, (X i_1 i / f i_1) ^ 2)) = ∑ x, ∑ x_1, (ρ x + ε * V / f x ^ 2) * X x x_1 ^ 2
  simp only [add_mul, sum_add_distrib]
  --> ⊢ … = ∑ x, ∑ x_1, ρ x * X x x_1 ^ 2 + ∑ x, ∑ x_1, ε * V / f x ^ 2 * X x x_1 ^ 2
  refine congrArg₂ _ ?_ ?_ <;> sum_ring

end Mixing
end Gap.Su
end
end

section -- Gap.SuCert
/-! From facts that the kernel can decide to the rough certificate (helper6). -/

noncomputable section
namespace Gap.Su
open Matrix Finset Gap.Au

def Certified (P : Par) (τ kmax kv : ℝ) : Prop :=
  ∃ (ι : Type) (_ : Fintype ι) (_ : DecidableEq ι) (J : ι → ℤ), ∃ V K σ, Cert P J V K σ ∧ Hop P τ kmax kv V K σ

variable {ι κ : Type} [Fintype ι] [DecidableEq ι] [Fintype κ] [DecidableEq κ] {S : Sp ι} {T : Sp κ}

theorem bond_eq (s t u v : Fin 3) : Problem.bond (s, t) (u, v) =
    (if t = u ∧ s = v then 1 else 0) - 4 / 5 * (singlet s t * singlet u v) + 1 / 5 * if s = u ∧ t = v then 1 else 0 := by
  have e (s t u v : Fin 3) : Problem.exchange (s, t) (u, v) = ((if s = v ∧ t = u then 1 else 0)
      - if s.val + t = 2 ∧ u.val + v = 2 then (-1) ^ (s.val + u) else 0 : ℤ) := by
    have h1 (s t) : Problem.Sz s t = (if s = t then s.val - 1 else 0 : ℤ) := by
      fin_cases s <;> fin_cases t <;> simp [Problem.Sz]
    have h2 (s t) : Problem.raise s t = (if s.val = t + 1 then 1 else 0 : ℤ) * √2 := by
      fin_cases s <;> fin_cases t <;> simp [Problem.raise]
    have h3 (a b c d : ℝ) : 1 / 2 * (a * √2 * (b * √2) + c * √2 * (d * √2)) = a * b + c * d := by
      linear_combination (a * b + c * d) / 2 * Real.mul_self_sqrt zero_le_two
    simp only [Problem.exchange, Matrix.add_apply, Matrix.smul_apply, kroneckerMap_apply, transpose_apply, h1, h2, h3,
      smul_eq_mul, ← Int.cast_mul, ← Int.cast_add, Int.cast_inj]
    --> ⊢ ((if s = u then ↑↑s - 1 else 0) * if t = v then ↑↑t - 1 else 0) + (((if ↑s = ↑u + 1 then 1 else 0) * if ↑v = ↑t + 1 then 1 else 0) + (if ↑u = ↑s + 1 then 1 else 0) * if ↑t = ↑v + 1 then 1 else 0) = (if s = v ∧ t = u then 1 else 0) - …
    revert s t u v; decide
  have h1 (s t) : singlet s t = (if s = t.rev then if t = 1 then 1 else -1 else 0 : ℤ) := by simp [singlet, Tr.sg]
  have h4 (a b c : ℤ) (p q : Prop) [Decidable p] [Decidable q] (h : b = 5 * ite p 1 0 - 4 * c + ite q 1 0 - 5 * a) :
      (a + 1 / 5 * b : ℝ) = ite p 1 0 - 4 / 5 * c + 1 / 5 * ite q 1 0 := by rw [h]; push_cast; /-> ⊢ ↑a + 1 / 5 * (((5 * if p then 1 else 0) - 4 * ↑c + if q then 1 else 0) - 5 * ↑a) = … -/ ring
  simp only [Problem.bond, Matrix.add_apply, Matrix.smul_apply, mul_apply, Fintype.sum_prod_type, e, h1, ← Int.cast_mul, ← Int.cast_sum]
  refine h4 _ _ _ _ _ ?_
  revert s t u v; decide

theorem bond_ge (x : Fin 3 → Fin 3 → ℝ) : -(6 / 5) * ∑ s, ∑ t, x s t ^ 2 ≤ ∑ s, ∑ t, ∑ u, ∑ v, x s t * Problem.bond (s, t) (u, v) * x u v := by
  simp +decide only [Fin.sum_univ_three, bond_eq, singlet, Tr.Eng.fin_vals, ↓reduceIte]
  linarith [sq_nonneg (x 0 0), sq_nonneg (x 2 2), sq_nonneg (x 0 1 + x 1 0), sq_nonneg (x 0 1 - x 1 0), sq_nonneg (x 2 1 + x 1 2),
    sq_nonneg (x 2 1 - x 1 2), sq_nonneg (x 0 2 - x 2 0), sq_nonneg (2 * x 1 1 + x 0 2 + x 2 0)]

def qf (M : Matrix ι ι ℝ) (x : ι → ℝ) : ℝ := ∑ i, ∑ j, x i * M i j * x j

theorem qf_add (M N : Matrix ι ι ℝ) (x) : qf (M + N) x = qf M x + qf N x ∧ qf (M - N) x = qf M x - qf N x := by
  simp [qf, mul_add, add_mul, mul_sub, sub_mul, sum_add_distrib]
theorem qf_smul (t : ℝ) (M : Matrix ι ι ℝ) (x) : qf (t • M) x = t * qf M x := by simp only [qf, Matrix.smul_apply, smul_eq_mul]; /-> ⊢ ∑ x_1, ∑ x_2, x x_1 * (t * M x_1 x_2) * x x_2 = t * ∑ i, ∑ j, x i * M i j * x j -/ sum_ring
theorem qf_diag (d x : ι → ℝ) : qf (diagonal d) x = ∑ i, d i * x i ^ 2 := by simp [qf, diagonal_apply]; /-> ⊢ ∑ x_1, x x_1 * d x_1 * x x_1 = ∑ i, d i * x i ^ 2 -/ sum_ring
theorem qf_conj (B : Matrix ι κ ℝ) (M : Matrix ι ι ℝ) (x) : qf (Bᵀ * M * B) x = qf M fun i => ∑ k, B i k * x k := by
  simp only [qf, mul_apply, transpose_apply]; /-> ⊢ ∑ x_1, ∑ x_2, (x x_1 * ∑ x, (∑ j, B j x_1 * M j x) * B x x_2) * x x_2 = ∑ x_1, ∑ x_2, (∑ k, B x_1 k * x k) * M x_1 x_2 * ∑ k, B x_2 k * x k -/ sum_ring
theorem ten_diag (d : ι → ℝ) : ten (diagonal d) = diagonal fun p => d p.1 := by
  ext; /-> i✝ j✝ : ι × Fin 3  ⊢ ten (diagonal d) i✝ j✝ = diagonal (fun p => d p.1) i✝ j✝ -/ simp [ten, diagonal_apply, Prod.ext_iff, ← ite_and, and_comm]

section Scale
variable {ρ : Type} [Fintype ρ] {e e' z c t d τ : ℝ} {K : ι × Fin 3 → ι × Fin 3 → ℝ} {K' : κ × Fin 3 → κ × Fin 3 → ℝ}
  {V : ρ → Fin 3 → Matrix ι κ ℝ} {r : ρ → ℝ}

theorem nn_comb {M N X : ι → ι → ℝ} (hM : NN M) (hN : NN N) (ht : 0 ≤ t) (hd : 0 ≤ d) (h : ∀ i j, X i j = t * M i j + d * N i j) : NN X :=
  fun x => (add_nonneg (mul_nonneg ht (hM x)) (mul_nonneg hd (hN x))).trans_eq (by simp only [h, mul_sum, ← sum_add_distrib]; /-> ⊢ ∑ x_1, ∑ x_2, (t * (x x_1 * M x_1 x_2 * x x_2) + d * (x x_1 * N x_1 x_2 * x x_2)) = ∑ x_1, ∑ x_2, x x_1 * (t * M x_1 x_2 + d * N x_1 x_2) * x x_2 -/ sum_ring)

theorem nn_one : NN fun i j : ι => if i = j then 1 else 0 := fun x => by simp [← sq]; /-> ⊢ 0 ≤ ∑ x_1, x x_1 ^ 2 -/ positivity

theorem lmiMat_eq (p q) : lmiMat e z K V r K' p q = (if p.2 = q.2 then K p.1 q.1 else 0)
    + (if p.1.1 = q.1.1 then Problem.bond (p.1.2, p.2) (q.1.2, q.2) else 0) - (e + z) * (if p = q then 1 else 0) - ∑ i, ∑ d, ∑ c,
      V i p.1.2 p.1.1 c * (K' (c, p.2) (d, q.2) + (r i - z) * if (c, p.2) = (d, q.2) then 1 else 0) * V i q.1.2 q.1.1 d := by
  conv_rhs => enter [2, 2, i]; rw [sum_comm]
  --> ⊢ lmiMat e z K V r K' p q = … - ∑ i, ∑ y, ∑ x, V i p.1.2 p.1.1 y * (K' (y, p.2) (x, q.2) + (r i - z) * if (y, p.2) = (x, q.2) then 1 else 0) * V i q.1.2 q.1.1 x
  simp only [lmiMat, leak, Prod.mk.injEq, @Prod.ext_iff _ _ p]
  by_cases h : p.2 = q.2; swap; /-> h : ¬p.2 = q.2  ⊢ (long) -/ simp [h]
  --> h : p.2 = q.2  ⊢ (long)
  simp only [h, and_true, if_true, mul_add, add_mul, mul_ite, ite_mul, mul_zero, zero_mul, mul_one, sum_add_distrib, Fintype.sum_ite_eq]
  simp only [mul_sub, sub_mul, sum_sub_distrib, mul_comm _ z, mul_assoc, ← mul_sum]
  split_ifs <;> ring

theorem start_mono {n} (h : Start e c n ι K) (he : e' ≤ e) : Start e' c n ι K := by
  induction h with
  --> J : ι✝ → ℤ;  K : ι✝ × Fin 3 → ι✝ × Fin 3 → ℝ;  a : ι✝;  h1 : IsStore J K
  --> h2 : ∀ (s : Fin 3), K (a, s) (a, s) ≤ c  ⊢ Start e' c 0 ι✝ K
  | zero J K a h1 h2 => exact .zero J K a h1 h2
  | succ J K' z V _ h1 h2 ih =>
    --> K✝ : ι✝ × Fin 3 → ι✝ × Fin 3 → ℝ;  J : κ✝ → ℤ;  K' : κ✝ × Fin 3 → κ✝ × Fin 3 → ℝ;  z : ℝ
    --> V : ρ✝ → Fin 3 → Matrix ι✝ κ✝ ℝ;  a✝ : Start e c n✝ ι✝ K✝;  h1 : IsStore J K'
    --> h2 : RStep e z K✝ V 0 K';  ih : Start e' c n✝ ι✝ K✝  ⊢ Start e' c (n✝ + 1) κ✝ K'
    refine .succ J K' z V ih h1 ⟨h2.1, h2.2, nn_comb h2.3 nn_one zero_le_one (sub_nonneg.2 he) fun p q => ?_⟩
    --> p q : (ι✝ × Fin 3) × Fin 3  ⊢ (long)
    rw [← mul_boole _ e, ← mul_boole _ e']; ring

def scale (t : ℝ) (V : ρ → Fin 3 → Matrix ι κ ℝ) (i : ρ) (s : Fin 3) : Matrix ι κ ℝ := t • V i s
theorem scale_apply (i s a c) : scale t V i s a c = t * V i s a c := rfl

theorem hop_nn (V : Fin 4 → Fin 3 → Matrix ι ι ℝ) : NN (hopMat V) := fun x =>
  le_of_le_of_eq (b := ∑ i : Fin 3, ∑ c, (∑ p, hopT V i.succ p c * x p) ^ 2) (by positivity) (by simp only [hopMat, sq]; /-> ⊢ ∑ x_1, ∑ x_2, (∑ p, hopT V x_1.succ p x_2 * x p) * ∑ p, hopT V x_1.succ p x_2 * x p = ∑ i, ∑ j, (x i * ∑ i_1, ∑ c, hopT V i_1.succ i c * hopT V i_1.succ j c) * x j -/ sum_ring)

theorem step_scale {V : Fin 4 → Fin 3 → Matrix ι ι ℝ} {r} (ht : t ^ 2 = 1 - d) (d0 : 0 ≤ d) (τ0 : 0 ≤ τ) (he : e ≤ -0.2) (hK : NN K)
    (h1 : NN (leak V)) (h2 : ∃ c, ∀ s, K (c, s) (c, s) + 2 ≤ z) (h3 : NN fun p q => lmiMat e z K V r K p q - τ * hopMat V p q) :
    RStep (e - (z + 1) * d) z K (scale t V) r K ∧ NN fun p q => lmiMat (e - (z + 1) * d) z K (scale t V) r K p q - τ * hopMat (scale t V) p q := by
  refine (and_iff_right_of_imp fun h => ⟨nn_comb h1 nn_one (sq_nonneg t) d0 fun p q => ?_, h2,
    nn_comb h (hop_nn (scale t V)) zero_le_one τ0 fun p q => by rw [one_mul, sub_add_cancel]; rfl⟩).2 ?_
  swap; simp only [leak, scale_apply, mul_mul_mul_comm t, ← mul_sum, show d = 1 - t ^ 2 by linarith]; /-> h : NN fun p q => lmiMat (e - (z + 1) * d) z K (scale t V) r K p q - τ * hopMat (scale t V) p q;  p q : ι × Fin 3  ⊢ (if p = q then 1 else 0) - t * t * ∑ i, ∑ i_1, V i p.2 p.1 i_1 * V i q.2 q.1 i_1 = t ^ 2 * ((if p = q then 1 else 0) - ∑ i, ∑ c, V i p.2 p.1 c * V i q.2 q.1 c) + (1 - t ^ 2) * if p = q then 1 else 0 -/ ring
  --> ⊢ NN fun p q => lmiMat (e - (z + 1) * d) z K (scale t V) r K p q - τ * hopMat (scale t V) p q
  have a1 : NN fun p q : (ι × Fin 3) × Fin 3 => if p.2 = q.2 then K p.1 q.1 else 0 := fun x => by
    --> x : (ι × Fin 3) × Fin 3 → ℝ
    --> ⊢ 0 ≤ ∑ i, ∑ j, x i * (fun p q => if p.2 = q.2 then K p.1 q.1 else 0) i j * x j
    simp only [Fintype.sum_prod_type (α₁ := ι × _), mul_ite, ite_mul, mul_zero, zero_mul, Fintype.sum_ite_eq]
    --> ⊢ 0 ≤ ∑ x_1, ∑ x_2, ∑ x_3, x (x_1, x_2) * K x_1 x_3 * x (x_3, x_2)
    exact (sum_nonneg fun s _ => hK _).trans_eq sum_comm
  have a2 : NN fun p q : (ι × Fin 3) × Fin 3 =>
      (if p.1.1 = q.1.1 then Problem.bond (p.1.2, p.2) (q.1.2, q.2) else 0) - (e - 1) * if p = q then 1 else 0 := fun x => by
    --> x : (ι × Fin 3) × Fin 3 → ℝ
    --> ⊢ 0 ≤ ∑ i, ∑ j, x i * (fun p q => (if p.1.1 = q.1.1 then Problem.bond (p.1.2, p.2) (q.1.2, q.2) else 0) - (e - 1) * if p = q then 1 else 0) i j * x j
    have := sum_le_sum fun a (_ : a ∈ univ) => bond_ge fun s t => x ((a, s), t)
    --> this : ∑ i, -(6 / 5) * ∑ s, ∑ t, x ((i, s), t) ^ 2 ≤ ∑ i, ∑ s, ∑ t, ∑ u, ∑ v, x ((i, s), t) * Problem.bond (s, t) (u, v) * x ((i, u), v)
    grw [← show e - 1 ≤ -(6 / 5) by linarith] at this
    --> this : ∑ i, (e - 1) * ∑ s, ∑ t, x ((i, s), t) ^ 2 ≤ …
    generalize e - 1 = u at *
    --> u : ℝ;  this : ∑ i, u * ∑ s, ∑ t, x ((i, s), t) ^ 2 ≤ …
    --> ⊢ 0 ≤ ∑ i, ∑ j, x i * (fun p q => … - u * if p = q then 1 else 0) i j * x j
    simpa [mul_sub, sub_mul, Fintype.sum_prod_type, mul_comm _ u, mul_assoc, sq, mul_sum, ite_and] using this
  refine nn_comb (nn_comb h3 (hop_nn V) zero_le_one (mul_nonneg τ0 d0) fun _ _ => rfl)
    (nn_comb a1 a2 zero_le_one zero_le_one fun _ _ => rfl) (sq_nonneg t) d0 fun p q => ?_
  --> p q : (ι × Fin 3) × Fin 3
  --> ⊢ … = t ^ 2 * (1 * (lmiMat e z K V r K p q - τ * hopMat V p q) + τ * d * hopMat V p q) + d * ((1 * if p.2 = q.2 then K p.1 q.1 else 0) + 1 * ((if p.1.1 = q.1.1 then Problem.bond (p.1.2, p.2) (q.1.2, q.2) else 0) - (e - 1) * if p = q then 1 else 0))
  simp only [lmiMat_eq, hopMat, hopT, mul_apply, scale_apply, mul_assoc t, mul_left_comm _ t, ← mul_sum _ _ t, ← mul_add t,
    show d = 1 - t ^ 2 by linarith]
  ring

end Scale

def en (A : Fin 3 → Matrix ι ι ℝ) (c : ι) : ℝ := ∑ a, ∑ p : Fin 3 × Fin 3, ∑ q : Fin 3 × Fin 3,
  (A p.1 * A p.2) a c * (Problem.bond p q + if p = q then 6 / 5 else 0) * (A q.1 * A q.2) a c

theorem Mixing.certified {J : ι → ℤ} {V : Fin 4 → _} {a f p ρ θ κ γ d} {K : Matrix _ _ ℝ} {u : ι → ℝ} {e eA μ c τ kv α U C δ : ℝ} {k0 j m : ℕ}
    (M : Mixing (V 0) a f p ρ θ κ γ d) (hm : 64 ≤ m ∧ C * (θ ^ (m - j) + m * d) ≤ m * δ ∧ m * δ ≤ 0.01)
    (hp : (-0.946 ≤ e - 16 * d ∧ e ≤ eA ∧ eA ≤ -0.2 ∧ 1 / 3 ≤ μ ∧ μ ≤ 1 ∧ 0 ≤ c ∧ c ≤ 1 ∧ k0 < 64 ∧ j ≤ 64) ∧
      (0 ≤ τ ∧ 0 ≤ kv ∧ 0 < U ∧ 1 ≤ C ∧ 0 ≤ α ∧ 10 ≤ γ * α ^ 2) ∧ ∑ i, u i ≤ U ∧ α * ∑ i, (κ ^ j * f i ^ 2 + 2) ≤ C / U)
    (i : ι) (hS : IsStore J K) (hK : NN K) (st0 : Start e c k0 ι K) (h1 : NN (leak V)) (hu : ∀ i, u i = 1 / f i ^ 2) (ρ0 : ∀ i, 0 ≤ ρ i)
    (cov : ∀ i s a c, V i s a c ≠ 0 → J c + ![0, 1, 0, -1] i = J a + ((s.val : ℤ) - 1))
    (Kle : NN fun p q => (if p = q then 6.2 else 0) - K p q)
    (h2 : NN fun p q => lmiMat e 15 K V (fun i => if i = 0 then 0 else μ) K p q - τ * hopMat V p q)
    (hE : ∑ i, ρ i * en (V 0) i ≤ eA + 6 / 5 ∧ ∑ i, u i * en (V 0) i ≤ (eA + 6 / 5) * ∑ i, u i + U ∧
      ∑ i, ρ i * qf K (fun p => V 0 p.2 p.1 i) ≤ kv ∧ ∑ i, u i * qf K (fun p => V 0 p.2 p.1 i) ≤ U) :
    Certified ⟨e - 16 * (δ + d), eA + m * δ, μ, c, δ, 3 * d, k0, m⟩ τ 6.2 (kv + m * δ) := by
  obtain ⟨⟨e0, e1, e2, μ0, μ1, c0, c1, k0, hj⟩, ⟨τ0, v0, U0, C1, α0, hα⟩, hU, hC⟩ := hp
  --> st0 : Start e c k0✝ ι K;  e0 : -0.946 ≤ e - 16 * d;  e1 : e ≤ eA;  e2 : eA ≤ -0.2;  μ0 : 1 / 3 ≤ μ
  --> μ1 : μ ≤ 1;  c0 : 0 ≤ c;  c1 : c ≤ 1;  k0 : k0✝ < 64;  hj : j ≤ 64;  τ0 : 0 ≤ τ;  v0 : 0 ≤ kv
  --> U0 : 0 < U;  C1 : 1 ≤ C;  α0 : 0 ≤ α;  hα : 10 ≤ γ * α ^ 2;  hU : ∑ i, u i ≤ U
  --> hC : α * ∑ i, (κ ^ j * f i ^ 2 + 2) ≤ C / U
  --> ⊢ Certified { e := e - 16 * (δ + d), eA := eA + ↑m * δ, μ := μ, c := c, δ1 := δ, δ2 := 3 * d, k0 := k0✝, m := m } τ 6.2 (kv + ↑m * δ)
  obtain ⟨E1, E2, V1, V2⟩ := hE
  --> E1 : ∑ i, ρ i * en (V 0) i ≤ eA + 6 / 5;  E2 : ∑ i, u i * en (V 0) i ≤ (eA + 6 / 5) * ∑ i, u i + U
  --> V1 : (∑ i, ρ i * qf K fun p => V 0 p.2 p.1 i) ≤ kv;  V2 : (∑ i, u i * qf K fun p => V 0 p.2 p.1 i) ≤ U
  obtain ⟨θ0, θ1, κ0, -, γ0, d00⟩ := M.par
  --> θ0 : 0 ≤ θ;  θ1 : θ ^ 2 ≤ 0.8;  κ0 : 0 ≤ κ;  γ0 : 0 < γ;  d00 : 0 < d
  have d0 := d00.le
  --> d0 : 0 ≤ d
  obtain ⟨m0, m1, m2⟩ := hm
  --> m0 : 64 ≤ m;  m1 : C * (θ ^ (m - j) + ↑m * d) ≤ ↑m * δ;  m2 : ↑m * δ ≤ 1e-2
  have d1 : d ≤ δ := le_of_mul_le_mul_left (a := (m : ℝ)) (by grw [← m1, ← C1, ← pow_nonneg θ0]; simp) (by positivity)
  have δ0 := d0.trans d1
  --> δ0 : 0 ≤ δ
  have δ1 : 64 * δ ≤ m * δ := by gcongr; /-> ⊢ 64 ≤ ↑m -/ norm_cast
  obtain ⟨t, ht⟩ : ∃ t : ℝ, t ^ 2 = 1 - (δ + d) := ⟨_, Real.sq_sqrt (by linarith only [d1, δ1, m2])⟩
  have t0 : 0 < t ^ 2 := by linarith only [d1, δ1, m2, ht]
  have t1 : t ^ 2 ≤ 1 := by linarith only [d0, δ0, ht]
  have iso (x) : |wsq (V 0) 1 x - ∑ i, x i ^ 2| ≤ d / 2 * ∑ i, x i ^ 2 := by
    convert abs_form_le M.iso (by positivity) x using 2
    --> ⊢ wsq (V 0) 1 x - ∑ i, x i ^ 2 = ∑ i, ∑ j, x i * (∑ s, ∑ i_1, V 0 s i_1 i * V 0 s i_1 j - if i = j then 1 else 0) * x j
    simp only [mul_sub, sub_mul, sum_sub_distrib, wsq, sq, Pi.one_apply]
    --> ⊢ ∑ x_1, ∑ x_2, 1 * ((∑ k, V 0 x_1 x_2 k * x k) * ∑ k, V 0 x_1 x_2 k * x k) - ∑ x_1, x x_1 * x x_1 = ∑ x_1, ∑ x_2, (x x_1 * ∑ s, ∑ i, V 0 s i x_1 * V 0 s i x_2) * x x_2 - ∑ x_1, ∑ x_2, (x x_1 * if x_1 = x_2 then 1 else 0) * x x_2
    exact congrArg₂ _ (by sum_ring) (by simp)
  have sc (x : ι → ℝ) : ∑ s, ∑ a, (∑ c, scale t V 0 s a c * x c) ^ 2 = t ^ 2 * wsq (V 0) 1 x := by
    simp only [scale_apply, mul_assoc, ← mul_sum, mul_pow, wsq, Pi.one_apply, one_mul]
  have st := step_scale ht (by positivity) τ0 (e1.trans e2) hK h1
    ⟨i, fun s => by have := Kle (if · = (i, s) then 1 else 0); simp at this; linarith only [this]⟩ h2
  --> st : RStep (e - (15 + 1) * (δ + d)) 15 K (scale t V) (fun i => if i = 0 then 0 else μ) K ∧ NN fun p q => lmiMat (e - (15 + 1) * (δ + d)) 15 K (scale t V) (fun i => if i = 0 then 0 else μ) K p q - τ * hopMat (scale t V) p q
  rw [show (15 + 1 : ℝ) = 16 by norm_num] at st
  --> st : RStep (e - 16 * (δ + d)) 15 K (scale t V) (fun i => if i = 0 then 0 else μ) K ∧ NN fun p q => lmiMat (e - 16 * (δ + d)) 15 K (scale t V) (fun i => if i = 0 then 0 else μ) K p q - τ * hopMat (scale t V) p q
  let σ (i) := (t ^ 2) ^ m * (ρ i + m * δ / U * u i)
  have av (g : ι → ℝ) : ∑ i, σ i * g i = (t ^ 2) ^ m * (∑ i, ρ i * g i + m * δ / U * ∑ i, u i * g i) := by
    simp only [σ, mul_assoc, add_mul, sum_add_distrib, ← mul_sum]
  have av1 : ∑ i, σ i = (t ^ 2) ^ m * (1 + m * δ / U * ∑ i, u i) := by
    simp only [σ, sum_add_distrib, ← mul_sum, M.sums]
  have u0 (i : ι) : 0 < u i := by have := M.f_ne i; rw [hu]; /-> this : f i ≠ 0  ⊢ 0 < 1 / f i ^ 2 -/ positivity
  have u1 := sum_nonneg fun i (_ : i ∈ univ) => (u0 i).le
  --> u1 : 0 ≤ ∑ i, u i
  refine ⟨_, _, _, J, scale t V, _, σ, ⟨?_, fun i s a c h => cov i s a c (right_ne_zero_of_mul h), hS, hK, ⟨_, st.1⟩, start_mono st0 (sub_le_self _ (by positivity)),
    fun i => ?_, ?_, fun Y => ?_, fun x => ?_, fun x => ?_, ?_⟩, τ0, ⟨15, by norm_num, st⟩, Kle, ?_⟩ <;> try dsimp only
  --> ⊢ -19 / 20 ≤ e - 16 * (δ + d) ∧ e - 16 * (δ + d) ≤ eA + ↑m * δ ∧ eA + ↑m * δ ≤ 0 ∧ 1 / 3 ≤ μ ∧ μ ≤ 1 ∧ 0 ≤ c ∧ c ≤ 1 ∧ 0 ≤ δ ∧ 0 ≤ 3 * d ∧ k0✝ < m
  · and_intros <;> first | with_reducible assumption | exact k0.trans_le m0 | linarith only [e0, e1, e2, δ0, δ1, m2, d0]
  --> ⊢ 0 < σ i
  · have := ρ0 i
    --> this : 0 ≤ ρ i
    have := u0 i
    --> this : 0 < u i
    simp only [σ]; grw [← m1]; /-> ⊢ 0 < (t ^ 2) ^ m * (ρ i + C * (θ ^ (m - j) + ↑m * d) / U * u i) -/ positivity
  --> ⊢ ∑ a, σ a ≤ 1
  · grw [av1, hU, div_mul_cancel₀ _ U0.ne', one_add_mul_le_pow (by linarith only [δ0]), ← mul_pow, pow_le_one₀ (by positivity)]
    --> ⊢ t ^ 2 * (1 + δ) ≤ 1
    grw [ht, ← d0]; /-> ⊢ (1 - (δ + 0)) * (1 + δ) ≤ 1 -/ linarith only [sq_nonneg δ]
  --> Y : ι → ι → ℝ
  --> ⊢ ∑ w ∈ words m, (∑ a, ∑ c, (List.map (scale t V 0) w).prod a c * Y a c) ^ 2 ≤ ∑ a, ∑ c, σ a * Y a c ^ 2
  · have θ2 : (θ : ℝ) ≤ 1 := le_of_sq_le_sq (by linarith only [θ1]) zero_le_one
    have := M.mix (ε := α * (θ ^ (m - j) + m * d)) (Nat.add_sub_cancel' (hj.trans m0)) m0 (by grw [d1, m2]; norm_num) (by positivity)
      (by grw [mul_pow (α : ℝ), ← mul_assoc, ← hα, add_sq', ← (by positivity : (0 : ℝ) ≤ 2 * θ ^ (m - j) * (m * d)), pow_right_comm,
        mul_le_of_le_one_right (by norm_num) θ2]; linarith only [sq_nonneg (m * d : ℝ)]) Y
    --> this : ∑ w ∈ words m, (∑ i, ∑ c, (List.map (V 0) w).prod i c * Y i c) ^ 2 ≤ ∑ i, ∑ c, (ρ i + (α * (θ ^ (m - j) + ↑m * d) * ∑ d, (κ ^ j * f d ^ 2 + 2)) / f i ^ 2) * Y i c ^ 2
    grw [mul_right_comm (α : ℝ), hC, div_mul_eq_mul_div, m1] at this
    --> this : … ≤ ∑ i, ∑ c, (ρ i + ↑m * δ / U / f i ^ 2) * Y i c ^ 2
    refine le_of_eq_of_le ?_ ((mul_le_mul_of_nonneg_left this (pow_pos t0 m).le).trans_eq (by simp only [σ, hu]; /-> ⊢ (t ^ 2) ^ m * ∑ i, ∑ c, (ρ i + ↑m * δ / U / f i ^ 2) * Y i c ^ 2 = ∑ x, ∑ x_1, (t ^ 2) ^ m * (ρ x + ↑m * δ / U * (1 / f x ^ 2)) * Y x x_1 ^ 2 -/ sum_ring))
    --> ⊢ … = (t ^ 2) ^ m * ∑ w ∈ words m, (∑ i, ∑ c, (List.map (V 0) w).prod i c * Y i c) ^ 2
    rw [mul_sum]
    --> ⊢ … = ∑ i ∈ words m, (t ^ 2) ^ m * (∑ i_1, ∑ c, (List.map (V 0) i).prod i_1 c * Y i_1 c) ^ 2
    refine sum_words_congr fun w hw => ?_
    --> w : Word;  hw : List.length w = m
    --> ⊢ … = (t ^ 2) ^ m * (∑ i, ∑ c, (List.map (V 0) w).prod i c * Y i c) ^ 2
    rw [show w.map (scale t V 0) = (w.map (V 0)).map (t • ·) by rw [List.map_map]; rfl, ← List.smul_prod, List.length_map, hw]
    --> ⊢ (∑ a, ∑ c, (t ^ m • (List.map (V 0) w).prod) a c * Y a c) ^ 2 = …
    simp only [Matrix.smul_apply, smul_eq_mul, mul_assoc, ← mul_sum]; /-> ⊢ (t ^ m * ∑ i, ∑ i_1, (List.map (V 0) w).prod i i_1 * Y i i_1) ^ 2 = … -/ ring
  --> x : ι → ℝ  ⊢ ∑ s, ∑ a, (∑ c, scale t V 0 s a c * x c) ^ 2 ≤ (1 - δ) * ∑ c, x c ^ 2
  · grw [sc, sub_le_iff_le_add.1 (le_of_abs_le (iso x)), ← add_one_mul, ← mul_assoc, ht]
    --> ⊢ (1 - (δ + d)) * (d / 2 + 1) * ∑ i, x i ^ 2 ≤ (1 - δ) * ∑ c, x c ^ 2
    gcongr ?_ * _; /-> ⊢ (1 - (δ + d)) * (d / 2 + 1) ≤ 1 - δ -/ linarith only [d0, mul_nonneg d0 δ0, mul_nonneg d0 d0]
  --> x : ι → ℝ  ⊢ (1 - δ) * (1 - 3 * d) * ∑ c, x c ^ 2 ≤ ∑ s, ∑ a, (∑ c, scale t V 0 s a c * x c) ^ 2
  · grw [sc, ← sub_le_of_abs_sub_le_left (iso x), ← one_sub_mul, ← mul_assoc, ht]
    --> ⊢ (1 - δ) * (1 - 3 * d) * ∑ c, x c ^ 2 ≤ (1 - (δ + d)) * (1 - d / 2) * ∑ i, x i ^ 2
    gcongr ?_ * _; /-> ⊢ (1 - δ) * (1 - 3 * d) ≤ (1 - (δ + d)) * (1 - d / 2) -/ linarith only [d0, mul_le_mul_of_nonneg_left (δ1.trans m2) d0, mul_nonneg d0 d0]
  --> ⊢ ∑ a, ∑ c, σ c * ∑ p, ∑ q, (scale t V 0 p.1 * scale t V 0 p.2) a c * (Problem.bond p q + if p = q then 6 / 5 else 0) * (scale t V 0 q.1 * scale t V 0 q.2) a c ≤ (eA + ↑m * δ + 6 / 5) * ∑ a, σ a
  · trans t ^ 2 * t ^ 2 * ∑ c, σ c * en (V 0) c
    --> ⊢ … ≤ t ^ 2 * t ^ 2 * ∑ c, σ c * en (V 0) c
    · simp only [en, scale, smul_mul_smul, Matrix.smul_apply, smul_eq_mul]
      --> ⊢ ∑ x, ∑ x_1, σ x_1 * ∑ x_2, ∑ x_3, t * t * (V 0 x_2.1 * V 0 x_2.2) x x_1 * (Problem.bond x_2 x_3 + if x_2 = x_3 then 6 / 5 else 0) * (t * t * (V 0 x_3.1 * V 0 x_3.2) x x_1) ≤ t ^ 2 * t ^ 2 * ∑ c, σ c * ∑ a, ∑ p, ∑ q, (V 0 p.1 * V 0 p.2) a c * … * (V 0 q.1 * V 0 q.2) a c
      exact le_of_eq (by simp only [mul_sum]; /-> ⊢ ∑ x, ∑ x_1, ∑ x_2, ∑ i, σ x_1 * (… * (Problem.bond x_2 i + if x_2 = i then 6 / 5 else 0) * (t * t * (V 0 i.1 * V 0 i.2) x x_1)) = ∑ x, ∑ x_1, ∑ x_2, ∑ i, t ^ 2 * t ^ 2 * (σ x * ((V 0 x_2.1 * V 0 x_2.2) x_1 x * (Problem.bond x_2 i + if x_2 = i then 6 / 5 else 0) * (V 0 i.1 * V 0 i.2) x_1 x)) -/ match_sums ring1)
    --> ⊢ t ^ 2 * t ^ 2 * ∑ c, σ c * en (V 0) c ≤ (eA + ↑m * δ + 6 / 5) * ∑ a, σ a
    have : (0 : ℝ) ≤ eA + 6 / 5 := by linarith only [e0, e1, d0]
    generalize ∑ i, u i = s at av1 E2 u1
    --> s : ℝ;  av1 : ∑ i, σ i = (t ^ 2) ^ m * (1 + ↑m * δ / U * s)
    --> E2 : ∑ i, u i * en (V 0) i ≤ (eA + 6 / 5) * s + U;  u1 : 0 ≤ s
    grw [av, av1, E1, E2, mul_le_one₀ t1 t0.le t1, mul_add (_ / _), div_mul_cancel₀ _ U0.ne']
    --> ⊢ 1 * ((t ^ 2) ^ m * (eA + 6 / 5 + (↑m * δ / U * ((eA + 6 / 5) * s) + ↑m * δ))) ≤ (eA + ↑m * δ + 6 / 5) * ((t ^ 2) ^ m * (1 + ↑m * δ / U * s))
    linarith only [(by positivity : 0 ≤ (t ^ 2) ^ m * (m * δ) * (m * δ / U * s))]
  --> ⊢ ∑ c, σ c * ∑ p, ∑ q, scale t V 0 p.2 p.1 c * K p q * scale t V 0 q.2 q.1 c ≤ kv + ↑m * δ
  · trans t ^ 2 * ∑ c, σ c * qf K fun p => V 0 p.2 p.1 c
    --> ⊢ … ≤ t ^ 2 * ∑ c, σ c * qf K fun p => V 0 p.2 p.1 c
    · exact le_of_eq (by simp only [scale_apply, qf]; /-> ⊢ ∑ c, σ c * ∑ p, ∑ q, t * V 0 p.2 p.1 c * K p q * (t * V 0 q.2 q.1 c) = t ^ 2 * ∑ x, σ x * ∑ x_1, ∑ x_2, V 0 x_1.2 x_1.1 x * K x_1 x_2 * V 0 x_2.2 x_2.1 x -/ sum_ring)
    --> ⊢ (t ^ 2 * ∑ c, σ c * qf K fun p => V 0 p.2 p.1 c) ≤ kv + ↑m * δ
    grw [av, V1, V2, pow_le_one₀ t0.le t1, t1, div_mul_cancel₀ _ U0.ne', one_mul, one_mul]

def vv (A : Matrix (ι × Fin 3) κ ℝ) (B : Matrix (ι × Fin 3) (κ × Fin 3) ℝ) (i : Fin 4) (s : Fin 3) : Matrix ι κ ℝ :=
  .of fun a c => ![A (a, s) c, B (a, s) (c, 2), B (a, s) (c, 1), B (a, s) (c, 0)] i

theorem vv_zero {A : Matrix (ι × Fin 3) κ ℝ} {B} (s a c) : vv A B 0 s a c = A (a, s) c := rfl

theorem ten_sw (B : Matrix ι (κ × Fin 3) ℝ) : ten B * sw κ = .of fun p q => if p.2 = q.1.2 then B p.1 (q.1.1, q.2) else 0 := by
  rw [← sw_tr]; ext; simp [mul_apply, sw]; /-> i✝ : ι × Fin 3;  j✝ : (κ × Fin 3) × Fin 3  ⊢ ten B i✝ ((j✝.1.1, j✝.2), j✝.1.2) = if i✝.2 = j✝.1.2 then B i✝.1 (j✝.1.1, j✝.2) else 0 -/ rfl

abbrev Dat := ℕ × List ℕ

namespace Op

def sand (X : Op S T) (K : Op T T) : Op S S := X * K * X.t
def ham (S : Sp ι) : Op S.up.up S.up.up := sw S - (4 / 5 : ℚ) • (cup S * (cup S).t) + (1 / 5 : ℚ) • 1
def leak (A : Op S.up T) (B : Op S.up T.up) : Op S.up S.up := 1 - (A * A.t + B * B.t)
def lmi (e z μ : ℚ) (K : Op S.up S.up) (A : Op S.up T) (B : Op S.up T.up) (K' : Op T.up T.up) : Op S.up.up S.up.up :=
  K.ten + ham S - (e + z) • 1 - (A.ten.sand (K' + -z • 1) + (B.ten * sw T).sand (K' + (μ - z) • 1).ten)
def hop (A : Op S.up S) (B : Op S.up S.up) : Op S.up.up S.up.up := (A.ten * B + B.ten * sw S * A.ten).sand 1

theorem M_ham (p q) : (ham S).M p q = if p.1.1 = q.1.1 then Problem.bond (p.1.2, p.2) (q.1.2, q.2) else 0 := by
  split <;> simp [ham, Su.sw, Su.cup, mul_apply, one_apply, Prod.ext_iff, bond_eq, *]

variable {A : Op S.up T} {B : Op S.up T.up} {K : Op S.up S.up} {K' : Op T.up T.up} {e z μ c : ℚ}

theorem M_leak : (leak A B).M = Gap.leak (vv A.M B.M) := by
  ext
  --> i✝ j✝ : ι × Fin 3  ⊢ (A.leak B).M i✝ j✝ = Gap.leak (vv A.M B.M) i✝ j✝
  simp [leak, Gap.leak, mul_apply, one_apply, vv, Fin.sum_univ_succ, Fintype.sum_prod_type_right]; /-> ⊢ ∑ x, B.M i✝ (x, 0) * B.M j✝ (x, 0) + (∑ x, B.M i✝ (x, 1) * B.M j✝ (x, 1) + ∑ x, B.M i✝ (x, 2) * B.M j✝ (x, 2)) = ∑ x, B.M i✝ (x, 2) * B.M j✝ (x, 2) + (∑ x, B.M i✝ (x, 1) * B.M j✝ (x, 1) + ∑ x, B.M i✝ (x, 0) * B.M j✝ (x, 0)) -/ ring

theorem M_lmi (p q) : (lmi e z μ K A B K').M p q = lmiMat e z K.M (vv A.M B.M) (fun i => if i = 0 then 0 else μ) K'.M p q := by
  refine .trans ?_ (lmiMat_eq p q).symm
  --> ⊢ (lmi e z μ K A B K').M p q = (((if p.2 = q.2 then K.M p.1 q.1 else 0) + if p.1.1 = q.1.1 then Problem.bond (p.1.2, p.2) (q.1.2, q.2) else 0) - (↑e + ↑z) * if p = q then 1 else 0) - ∑ i, ∑ d, ∑ c, vv A.M B.M i p.1.2 p.1.1 c * (K'.M (c, p.2) (d, q.2) + ((if i = 0 then 0 else ↑μ) - ↑z) * if (c, p.2) = (d, q.2) then 1 else 0) * vv A.M B.M i q.1.2 q.1.1 d
  simp only [lmi, sand, M_add, M_mul, M_un, M_eq, ten_sw, Matrix.add_apply, Matrix.sub_apply, M_ham, Rat.cast_add]
  refine congrArg _ ?_
  --> ⊢ (Su.ten A.M * (K'.M + ↑(-z) • 1) * (Su.ten A.M)ᵀ) p q + ((of fun p q => if p.2 = q.1.2 then B.M p.1 (q.1.1, q.2) else 0) * Su.ten (K'.M + ↑(μ - z) • 1) * (of fun p q => if p.2 = q.1.2 then B.M p.1 (q.1.1, q.2) else 0)ᵀ) p q = …
  simp [mul_apply, Su.ten, Fintype.sum_prod_type, one_apply, vv, Fin.sum_univ_four, ← sum_mul, -neg_smul]
  simp only [Fin.sum_univ_three, sum_add_distrib]; ring

theorem M_hop {A : Op S.up S} {B} (p q) : (hop A B).M p q = hopMat (vv A.M B.M) p q := by
  have e (p c u) : (A.ten * B + B.ten * sw S * A.ten).M p (c, u) = hopT (vv A.M B.M) u.rev.succ p c := by
    simp only [M_add, M_mul, M_un, M_eq, ten_sw]
    --> ⊢ (Su.ten A.M * B.M + (of fun p q => if p.2 = q.1.2 then B.M p.1 (q.1.1, q.2) else 0) * Su.ten A.M) p (c, u) = hopT (vv A.M B.M) u.rev.succ p c
    obtain rfl | rfl | rfl := Tr.Eng.fin_three u <;> simp [hopT, mul_apply, Su.ten, Fintype.sum_prod_type, vv]
  simp only [hop, sand, M_mul, M_un, M_eq, Matrix.mul_one]
  --> ⊢ ((A.ten * B + B.ten * sw S * A.ten).M * (A.ten * B + B.ten * sw S * A.ten).Mᵀ) p q = hopMat (vv A.M B.M) p q
  simp only [mul_apply, transpose_apply, Fintype.sum_prod_type_right, e]
  --> ⊢ ∑ x, ∑ x_1, hopT (vv A.M B.M) x.rev.succ p x_1 * hopT (vv A.M B.M) x.rev.succ q x_1 = hopMat (vv A.M B.M) p q
  exact Fintype.sum_equiv Fin.revPerm _ _ fun _ => rfl

theorem abs_le {f : Op S T} (h : f.normSq ≤ e ^ 2) (h0 : 0 ≤ e) (i j) : |f.M i j| ≤ e := by
  refine abs_le_of_sq_le_sq ?_ (mod_cast h0)
  --> ⊢ f.M i j ^ 2 ≤ ↑e ^ 2
  grw [← sq_le h, ← Fintype.sum_prod_type', ← single_le_sum (fun _ _ => sq_nonneg _) (mem_univ (i, j))]

abbrev Symm (K : Op S S) : Prop := (K - K.t).normSq ≤ 0 ^ 2

theorem Symm.store {d} (h : (inp S.up S.up d).Symm) : IsStore S.J (inp S.up S.up d).M :=
  ⟨fun p q => by simpa [sub_eq_zero] using abs_le h le_rfl p q, fun p q h => by have : _ - _ = _ - _ := inp_charge h; /-> this : S.J p.1 - (1 - ↑↑p.2) = S.J q.1 - (1 - ↑↑q.2)  ⊢ S.J p.1 + ↑↑p.2 = S.J q.1 + ↑↑q.2 -/ omega⟩

def mps (b : Op S.up S) (s : Fin 3) : Matrix ι ι ℝ := .of fun i j => b.M (i, s) j
def mir (b : Op S.up S) : Op S.up S := b.t.ten * cup S

theorem M_sand (X : Op S T) (K c) : (X.t.sand K).M c c = qf K.M (X.M · c) := by
  simp only [sand, M_mul, M_un, mul_apply, transpose_apply, qf]; /-> ⊢ ∑ j, (∑ j_1, X.M j_1 c * K.M j_1 j) * X.M j c = ∑ x, ∑ x_1, X.M x c * K.M x x_1 * X.M x_1 c -/ sum_ring

theorem M_en (A : Op S.up S) (c) : ((A.ten * A).t.sand (ham S + (6 / 5 : ℚ) • 1)).M c c = en A.mps c := by
  have e (p) : (A.ten * A).M p c = (A.mps p.1.2 * A.mps p.2) p.1.1 c := by simp [mul_apply, Su.ten, Fintype.sum_prod_type, mps]
  have e' (p q) : (ham S + (6 / 5 : ℚ) • 1).M p q = if p.1.1 = q.1.1 then
      Problem.bond (p.1.2, p.2) (q.1.2, q.2) + if (p.1.2, p.2) = (q.1.2, q.2) then 6 / 5 else 0 else 0 := by
    by_cases e : p.1.1 = q.1.1 <;> simp [M_ham, one_apply, Prod.ext_iff, e]
  simp only [M_sand, qf, en, e, e', Fintype.sum_prod_type, mul_ite, ite_mul, mul_zero, zero_mul, sum_ite_irrel, sum_const_zero, Fintype.sum_ite_eq]

theorem M_mir (b : Op S.up S) (i s j) : b.mir.M (i, s) j = Tr.sg s * b.M (j, s.rev) i := by
  simp [mir, mul_apply, Su.ten, Su.cup, Fintype.sum_prod_type_right, singlet, ← ite_and, and_comm (b := s = _)]
  --> ⊢ (∑ x, ∑ x_1, ∑ x_2, if s = x ∧ x_2 = j ∧ x_1 = x.rev then b.M (x_2, x_1) i * Tr.sg x else 0) = Tr.sg s * b.M (j, s.rev) i
  simp [ite_and, mul_comm]

theorem wsq_mir (b : Op S.up S) : wsq b.mir.mps = wsq fun s => (b.mps s)ᵀ := by
  ext
  --> x✝¹ x✝ : ι → ℝ  ⊢ wsq b.mir.mps x✝¹ x✝ = wsq (fun s => (b.mps s)ᵀ) x✝¹ x✝
  simp [wsq, mps, M_mir, Fin.sum_univ_three, Tr.Eng.fin_vals]; /-> ⊢ ∑ x, x✝¹ x * (∑ x_1, b.M (x_1, 2) x * x✝ x_1) ^ 2 + ∑ x, x✝¹ x * (∑ x_1, b.M (x_1, 1) x * x✝ x_1) ^ 2 + ∑ x, x✝¹ x * (∑ x_1, b.M (x_1, 0) x * x✝ x_1) ^ 2 = ∑ i, x✝¹ i * (∑ k, b.M (k, 0) i * x✝ k) ^ 2 + ∑ x, x✝¹ x * (∑ x_1, b.M (x_1, 1) x * x✝ x_1) ^ 2 + ∑ i, x✝¹ i * (∑ k, b.M (k, 2) i * x✝ k) ^ 2 -/ ring

variable {l : List ℕ} (b : Op (base l).up (base l)) (w : ℕ → ℚ)

def cst (l : List ℕ) (w : ℕ → ℚ) (i : Mem l) : ℝ := w i.1.1
def wsq : Op (base l) (base l) := b.t.sand (diag l w).ten
def top (a : ℕ) : ℚ := if a = 0 then 1 else 0
def col (q : ℚ) : Op (base l) (base l) := b.wsq (fun a => (4 - top a) / (4 - q)) +
  (4 * q) • (diag l (1 - top ·)).t.sand (b.wsq top) - (32 / 75 : ℚ) • q • diag l top
def tr (M : Op (base l) (base l)) : ℚ := ((M + diag l w).normSq - (M - diag l w).normSq) / 4

theorem qf_sand (X : Op S T) (K x) : qf (X.t.sand K).M x = qf K.M fun i => ∑ k, X.M i k * x k := by simp [sand, qf_conj]

theorem qf_wsq (x) : qf (b.wsq w).M x = Su.wsq b.mps (cst l w) x := by
  simp only [wsq, qf_sand, M_un, M_diag, ten_diag, qf_diag, Fintype.sum_prod_type_right]; /-> ⊢ ∑ x_1, ∑ x_2, ↑(w (↑x_2).fst) * (∑ k, b.M (x_2, x_1) k * x k) ^ 2 = Su.wsq b.mps (cst l w) x -/ rfl

theorem qf_col (q x) : qf (b.col q).M x = Su.col (cst l top) b.mps q x := by
  simp only [col, M_add, M_un, M_diag, qf_add, qf_smul, qf_sand, qf_wsq, qf_diag, diagonal_apply, ite_mul, zero_mul, Fintype.sum_ite_eq]
  --> ⊢ (Su.wsq b.mps (cst l fun a => (4 - top a) / (4 - q)) x + ↑(4 * q) * Su.wsq b.mps (cst l top) fun i => ↑(1 - top (↑i).fst) * x i) - ↑(32 / 75) * (↑q * ∑ i, ↑(top (↑i).fst) * x i ^ 2) = Su.col (cst l top) b.mps (↑q) x
  unfold Su.col cst; push_cast; /-> ⊢ (Su.wsq b.mps (fun i => (4 - ↑(top (↑i).fst)) / (4 - ↑q)) x + 4 * ↑q * Su.wsq b.mps (fun i => ↑(top (↑i).fst)) fun i => (1 - ↑(top (↑i).fst)) * x i) - 32 / 75 * … = (Su.wsq b.mps (fun i => (4 - ↑(top (↑i).fst)) / (4 - ↑q)) x + 4 * ↑q * Su.wsq b.mps (fun i => ↑(top (↑i).fst)) fun k => (1 - ↑(top (↑k).fst)) * x k) - 32 / 75 * (↑q * ∑ i, ↑(top (↑i).fst) * x i ^ 2) -/ rfl

theorem tr_eq (M : Op (base l) (base l)) : (tr w M : ℝ) = ∑ i, cst l w i * M.M i i := by
  push_cast [tr, normSq, ← Run.normSq_eq, ← sum_sub_distrib, sum_div, M_add, M_diag, Matrix.add_apply, Matrix.sub_apply, diagonal_apply]
  --> ⊢ ∑ x, ∑ i, ((M.M x i + if x = i then ↑(w (↑x).fst) else 0) ^ 2 - (M.M x i - if x = i then ↑(w (↑x).fst) else 0) ^ 2) / 4 = ∑ i, cst l w i * M.M i i
  refine sum_congr rfl fun i _ => (Fintype.sum_eq_single i fun j h => by simp [h.symm]).trans ?_
  --> i : Mem l;  x✝ : i ∈ univ
  --> ⊢ ((M.M i i + if i = i then ↑(w (↑i).fst) else 0) ^ 2 - (M.M i i - if i = i then ↑(w (↑i).fst) else 0) ^ 2) / 4 = cst l w i * M.M i i
  rw [if_pos rfl, cst]; /-> ⊢ ((M.M i i + ↑(w (↑i).fst)) ^ 2 - (M.M i i - ↑(w (↑i).fst)) ^ 2) / 4 = ↑(w (↑i).fst) * M.M i i -/ ring

theorem corner (d : Dat) (h : 0 < l.length ∧ ht l 0 = 0) : ∃ i j : Mem l, i.1.1 = 0 ∧ j.1.1 = 0 ∧
    (∀ z : Mem l → ℝ, ∑ k, cst l top k * z k = z i + z j) ∧ ∀ s,
    let a := (inp (base l).up (base l) d).mps s
    let x : ℚ := mkRat 8 (2 ^ d.1) * (dig (d.1 + 1) (nth d.2 0) ((base l).up.pos 1) - 2 ^ d.1)
    a i i = x * ![0, 1, 0] s ∧ a j j = x * ![0, -1, 0] s ∧ a j i = x * ![-√2, 0, 0] s ∧ a i j = x * ![0, 0, √2] s := by
  have e (c c' h1 h2 s) : (inp (base l).up (base l) d).mps s ⟨⟨0, c⟩, h1⟩ ⟨⟨0, c'⟩, h2⟩ = mkRat 8 (2 ^ d.1) *
      ((dig (d.1 + 1) (nth d.2 0) ((base l).up.pos 1) - 2 ^ d.1) * if c - (1 - s) = c' then cg 1 s 0 c' else 0) := by
    have o {c} (h1 : c ∈ Icc (-ht l 0 - 1) (ht l 0)) : Tr.Eng.om 0 c = 1 := by
      obtain rfl | rfl : c = 0 ∨ c = -1 := by grind
      --> ⊢ Tr.Eng.om 0 0 = 1
      all_goals simp [Tr.Eng.om, Tr.Eng.ifac]
    rw [mul_ite, mul_zero]
    --> ⊢ … = ↑(mkRat 8 (2 ^ d.1)) * if c - (1 - ↑↑s) = c' then … * cg 1 s 0 c' else 0
    refine congrArg (HMul.hMul (_ : ℝ) : ℝ → ℝ) (ite_congr rfl ?_ fun _ => rfl)
    --> ⊢ c - (1 - ↑↑s) = c' → ∑ b ∈ range (base l).N, ∑ a ∈ (base l).up.fs ((base l).h b), ↑((fun a b => ↑(dig (d.1 + 1) (nth d.2 b) ((base l).up.pos a)) - ↑(2 ^ d.1)) a b) * (base l).up.G a ((base l).up.J (⟨⟨0, c⟩, h1⟩, s)) (⟨⟨0, c⟩, h1⟩, s) * Tr.Eng.om ((base l).h b) ((base l).up.J (⟨⟨0, c⟩, h1⟩, s)) * (base l).G b ((base l).up.J (⟨⟨0, c⟩, h1⟩, s)) ⟨⟨0, c'⟩, h2⟩ = …
    rintro rfl
    --> h2 : ⟨0, c - (1 - ↑↑s)⟩ ∈ (range l.length).sigma fun a => Icc (-ht l a - 1) (ht l a)
    --> ⊢ ∑ b ∈ range (base l).N, ∑ a ∈ (base l).up.fs ((base l).h b), … * (base l).G b ((base l).up.J (⟨⟨0, c⟩, h1⟩, s)) ⟨⟨0, c - (1 - ↑↑s)⟩, h2⟩ = … * cg 1 s 0 (c - (1 - ↑↑s))
    rw [sum_eq_single_of_mem 0 (by exact mem_range.2 h.1) fun b _ hb => by simp [base, hb.symm],
      sum_eq_single_of_mem 1 (by simp [mem_fs, Sp.up, base, h]; omega) fun a ha h1 => ?_]
    --> ⊢ ↑(… 1 0) * (base l).up.G 1 ((base l).up.J (⟨⟨0, c⟩, h1⟩, s)) (⟨⟨0, c⟩, h1⟩, s) * Tr.Eng.om ((base l).h 0) ((base l).up.J (⟨⟨0, c⟩, h1⟩, s)) * (base l).G 0 ((base l).up.J (⟨⟨0, c⟩, h1⟩, s)) ⟨⟨0, c - (1 - ↑↑s)⟩, h2⟩ = …
    · simp [Sp.up, base, h, o (mem_sigma.1 h1).2, o (mem_sigma.1 h2).2]
    --> a : ℕ;  ha : a ∈ (base l).up.fs ((base l).h 0);  h1 : a ≠ 1
    --> ⊢ ↑(… a 0) * (base l).up.G a ((base l).up.J (⟨⟨0, c⟩, h1✝⟩, s)) (⟨⟨0, c⟩, h1✝⟩, s) * Tr.Eng.om ((base l).h 0) ((base l).up.J (⟨⟨0, c⟩, h1✝⟩, s)) * (base l).G 0 ((base l).up.J (⟨⟨0, c⟩, h1✝⟩, s)) ⟨⟨0, c - (1 - ↑↑s)⟩, h2⟩ = 0
    · have : 0 ≠ a / 3 := fun e => by simp [mem_fs, Sp.up, base, ← e, h] at ha; /-> e : 0 = a / 3;  ha : a < l.length * 3 ∧ 1 - ↑a % 3 = 0  ⊢ False -/ omega
      simp [Sp.up, base, this]
  refine ⟨⟨⟨0, -1⟩, by simp [h]⟩, ⟨⟨0, 0⟩, by simp [h]⟩, rfl, rfl, fun z => ?_, fun s => ?_⟩
  --> z : Mem l → ℝ  ⊢ ∑ k, cst l top k * z k = z ⟨⟨0, -1⟩, ⋯⟩ + z ⟨⟨0, 0⟩, ⋯⟩
  · rw [← sum_pair (by simp), ← Fintype.sum_ite_mem {_, _}]
    --> ⊢ ∑ k, cst l top k * z k = ∑ i, if i ∈ {⟨⟨0, -1⟩, ⋯⟩, ⟨⟨0, 0⟩, ⋯⟩} then z i else 0
    refine sum_congr rfl fun ⟨⟨a, c⟩, h1⟩ _ => ?_
    --> x✝¹ : Mem l;  a : ℕ;  c : ℤ;  h1 : ⟨a, c⟩ ∈ (range l.length).sigma fun a => Icc (-ht l a - 1) (ht l a)
    --> x✝ : ⟨⟨a, c⟩, h1⟩ ∈ univ
    --> ⊢ cst l top ⟨⟨a, c⟩, h1⟩ * z ⟨⟨a, c⟩, h1⟩ = if ⟨⟨a, c⟩, h1⟩ ∈ {⟨⟨0, -1⟩, ⋯⟩, ⟨⟨0, 0⟩, ⋯⟩} then z ⟨⟨a, c⟩, h1⟩ else 0
    obtain rfl | e := eq_or_ne a 0
    --> h1 : ⟨0, c⟩ ∈ (range l.length).sigma fun a => Icc (-ht l a - 1) (ht l a);  x✝ : ⟨⟨0, c⟩, h1⟩ ∈ univ
    --> ⊢ cst l top ⟨⟨0, c⟩, h1⟩ * z ⟨⟨0, c⟩, h1⟩ = if ⟨⟨0, c⟩, h1⟩ ∈ {⟨⟨0, -1⟩, ⋯⟩, ⟨⟨0, 0⟩, ⋯⟩} then z ⟨⟨0, c⟩, h1⟩ else 0
    · simp [cst, top, show c = -1 ∨ c = 0 by have := mem_Icc.1 (mem_sigma.1 h1).2; dsimp at this; /-> this : -ht l 0 - 1 ≤ c ∧ c ≤ ht l 0 -/ omega]
    --> e : a ≠ 0
    · simp [cst, top, e]
  --> s : Fin 3
  --> ⊢ let a := (inp (base l).up (base l) d).mps s; let x := …; a ⟨⟨0, -1⟩, ⋯⟩ ⟨⟨0, -1⟩, ⋯⟩ = ↑x * ![0, 1, 0] s ∧ a ⟨⟨0, 0⟩, ⋯⟩ ⟨⟨0, 0⟩, ⋯⟩ = ↑x * ![0, -1, 0] s ∧ a ⟨⟨0, 0⟩, ⋯⟩ ⟨⟨0, -1⟩, ⋯⟩ = ↑x * ![-√2, 0, 0] s ∧ a ⟨⟨0, -1⟩, ⋯⟩ ⟨⟨0, 0⟩, ⋯⟩ = ↑x * ![0, 0, √2] s
  · obtain rfl | rfl | rfl := Tr.Eng.fin_three s <;> simp [e, cg, Tr.Eng.Ok, Tr.Eng.cp, Tr.Eng.cq, Tr.Eng.rt, mul_assoc]
    --> ⊢ … * (2 * (1 - 2⁻¹)) = ↑(dig (d.1 + 1) (nth d.2 0) ((base l).up.pos 1)) - 2 ^ d.1 ∧ ↑(mkRat 8 (2 ^ d.1)) * (2 ^ d.1 - ↑(dig (d.1 + 1) (nth d.2 0) ((base l).up.pos 1))) = -(↑(mkRat 8 (2 ^ d.1)) * (↑(dig (d.1 + 1) (nth d.2 0) ((base l).up.pos 1)) - 2 ^ d.1))
    norm_num [← mul_assoc (√2)]; /-> ⊢ ↑(mkRat 8 (2 ^ d.1)) * (2 ^ d.1 - ↑(dig (d.1 + 1) (nth d.2 0) ((base l).up.pos 1))) = -(↑(mkRat 8 (2 ^ d.1)) * (↑(dig (d.1 + 1) (nth d.2 0) ((base l).up.pos 1)) - 2 ^ d.1)) -/ ring

end Op
open Op (inp top cst tr)
set_option allowUnsafeReducibility true in attribute [local irreducible] inp Op.normSq

abbrev stor (l : List ℕ) (d : Dat) := inp (base l).up (base l).up d

def Starts (e c : ℚ) (n : ℕ) (l : List ℕ) (k : Dat) : Prop := Start e c n (Mem l) (stor l k).M

theorem first {l : List ℕ} (h : 0 < l.length) : Nonempty (Mem l) := ⟨⟨0, 0⟩, by simp [h, ht]⟩

theorem Starts.zero {e c l k} (h : 0 < l.length ∧ (stor l k).Symm ∧ (stor l k - (c - 1e-4) • 1).normSq ≤ 1e-4 ^ 2) : Starts e c 0 l k :=
  have ⟨a⟩ := first h.1
  Start.zero _ _ a h.2.1.store fun s => by simpa using le_of_abs_le (Op.abs_le h.2.2 (by norm_num) (a, s) (a, s))

def StepOk (e : ℚ) (l : List ℕ) (k : Dat) (l' : List ℕ) (k' a b d1 d2 : Dat) : Prop := 0 < List.length l' ∧ (stor l' k').Symm ∧ (stor l' k').normSq ≤ 198 ^ 2 ∧
  (Op.leak (inp (base l).up (base l') a) (inp _ _ b)).Psd d1 ∧ (Op.lmi e 200 0 (stor l k) (inp _ _ a) (inp _ _ b) (stor l' k')).Psd d2
deriving Decidable

theorem Starts.succ {e c n l k l' k' a b d1 d2} (h0 : Starts e c n l k) (h : StepOk e l k l' k' a b d1 d2) : Starts e c (n + 1) l' k' := by
  obtain ⟨h1, h2, h3, h4, h5⟩ := h
  --> h1 : 0 < l'.length;  h2 : (stor l' k').Symm;  h3 : (stor l' k').normSq ≤ 198 ^ 2
  --> h4 : ((inp (base l).up (base l') a).leak (inp (base l).up (base l').up b)).Psd d1
  --> h5 : (Op.lmi e 200 0 (stor l k) (inp (base l).up (base l') a) (inp (base l).up (base l').up b) (stor l' k')).Psd d2
  obtain ⟨i⟩ := first h1
  --> i : Mem l'
  refine Start.succ _ _ 200 _ h0 h2.store ⟨Op.M_leak.subst h4.nn, ⟨i, fun s => ?_⟩, fun x => ?_⟩
  --> s : Fin 3  ⊢ (stor l' k').M (i, s) (i, s) + 2 ≤ 200
  · grw [le_of_abs_le (Op.abs_le h3 (by norm_num) ..)]; /-> ⊢ ↑198 + 2 ≤ 200 -/ norm_num
  --> x : (Mem l × Fin 3) × Fin 3 → ℝ  ⊢ (long)
  · simpa only [Op.M_lmi, lmiMat, Rat.cast_zero, ite_self, Rat.cast_ofNat, Pi.zero_apply] using h5.nn x

structure Inp where
  l : List ℕ
  (a b k d0 d1 d2 d3 d4 d5 d6 d7 d8 : Dat)
  (f ρ : ℕ → ℚ)
  (k0 j : ℕ)
  (e eA μ c τ kv θ κ γ δ α U C l0 l1 : ℚ)

namespace Inp
variable (X : Inp)

abbrev sp := base X.l
def A := inp X.sp.up X.sp X.a
def gauge := (Op.diag X.l X.f).ten * X.A * Op.diag X.l (1 / X.f ·)
def bd (t Θ l q : ℚ) := Op.diag X.l (fun a => Θ + l * (top a - q) - (1 - top a) * (1 - q) / 50) - (X.gauge.mir.col q + t • X.gauge.col q)
def energy := (X.A.ten * X.A).t.sand (Op.ham X.sp + (6 / 5 : ℚ) • 1)
def vac := X.A.t.sand (stor X.l X.k)
def u (a : ℕ) : ℚ := 1 / X.f a ^ 2
def sum (w : ℕ → ℚ) : ℚ := ∑ a ∈ range X.l.length, #(Icc (-ht X.l a - 1) (ht X.l a)) * w a

abbrev Par : Prop := (-0.946 ≤ X.e - 16 * X.δ ∧ X.e ≤ X.eA ∧ X.eA ≤ -0.2 ∧ 1 / 3 ≤ X.μ ∧ X.μ ≤ 1 ∧ 0 ≤ X.c ∧ X.c ≤ 1 ∧ X.k0 < 64 ∧ X.j ≤ 64) ∧
    (0 ≤ X.τ ∧ 0 ≤ X.kv ∧ 0 < X.U ∧ 1 ≤ X.C ∧ 0 ≤ X.α ∧ 10 ≤ X.γ * X.α ^ 2) ∧
    X.sum X.u ≤ X.U ∧ X.α * X.sum (X.κ ^ X.j * X.f · ^ 2 + 2) ≤ X.C / X.U
abbrev Mix : Prop := (0 ≤ X.θ ∧ X.θ ^ 2 ≤ 0.8 ∧ 0 ≤ X.κ ∧ X.κ ≤ 1 ∧ 0 < X.γ ∧ 0 < X.δ) ∧ (∀ a < X.l.length, X.f a ≠ 0) ∧ X.f 0 = 1 ∧
    (0 < X.l.length ∧ ht X.l 0 = 0) ∧ 0.32 ≤ (mkRat 8 (2 ^ X.a.1) * (dig (X.a.1 + 1) (nth X.a.2 0) (X.sp.up.pos 1) - 2 ^ X.a.1)) ^ 2 ∧
    (X.sum (fun a => (1 / X.f a ^ 2 - top a) ^ 2) ≤ 0.02 ∧ X.sum X.ρ = 1 ∧ X.sum (fun a => (X.f a * X.f a * X.ρ a) ^ 2) ≤ 1) ∧
    (X.A.t * X.A - 1).normSq ≤ (X.δ / 2) ^ 2 ∧ ((Op.diag X.l X.f).sand (X.A.mir.wsq X.ρ - Op.diag X.l X.ρ)).normSq ≤ X.δ ^ 2
abbrev Bds (q : ℚ) (d d' : Dat) : Prop := (X.bd 1 (2 * X.θ - 0.0005) X.l1 q).Psd d ∧ (X.bd 0 (2 * X.θ - 0.0005 - X.γ / 2) X.l0 q).Psd d'
abbrev Avg : Prop := (stor X.l X.k).Symm ∧ (∀ a < X.l.length, 0 ≤ X.ρ a) ∧ tr X.ρ X.energy ≤ X.eA + 6 / 5 ∧ tr X.u X.energy ≤ (X.eA + 6 / 5) * X.sum X.u + X.U ∧
    tr X.ρ X.vac ≤ X.kv ∧ tr X.u X.vac ≤ X.U

set_option synthInstance.maxSize 999 in
def Small : Prop := X.Par ∧ X.Avg ∧ X.Mix ∧ X.Bds 0 X.d0 X.d1 ∧ X.Bds 1 X.d2 X.d3 ∧
  ((1e-8 : ℚ) • (Op.diag X.l (X.κ * X.f · ^ 2 + 1.9 * (1 - X.κ)) - X.A.wsq (X.f · ^ 2))).Psd X.d4
deriving Decidable

def Big : Prop := (stor X.l X.k).Psd X.d5 ∧ ((6.2 : ℚ) • 1 - stor X.l X.k).Psd X.d6 ∧ (Op.leak X.A (stor X.l X.b)).Psd X.d7 ∧
  (Op.lmi X.e 15 X.μ (stor X.l X.k) X.A (stor X.l X.b) (stor X.l X.k) - X.τ • Op.hop X.A (stor X.l X.b)).Psd X.d8
deriving Decidable

theorem sum_eq (w) : (X.sum w : ℝ) = ∑ i : Mem X.l, (w i.1.1 : ℝ) := by
  rw [sum_coe_sort _ fun i : Σ _ : ℕ, ℤ => (w i.1 : ℝ), sum_sigma]; /-> ⊢ ↑(X.sum w) = ∑ a ∈ range X.l.length, ∑ s ∈ Icc (-ht X.l a - 1) (ht X.l a), ↑(w ⟨a, s⟩.fst) -/ simp [sum]

local macro "to_real " h:Lean.Parser.Tactic.location : tactic =>
  `(tactic| (simp only [← Rat.cast_le (K := ℝ), ← Rat.cast_lt (K := ℝ), ← Rat.cast_inj (α := ℝ)] $h; push_cast [sum_eq, Op.tr_eq] $h))

variable {X} (h : X.Small)
include h

theorem Small.mixing : Mixing X.A.mps X.gauge.mps (cst _ X.f) (cst _ top) (cst _ X.ρ) X.θ X.κ X.γ X.δ := by
  obtain ⟨-, -, ⟨h1, h2, h3, h4, h5, h6, h7, h8⟩, b0, b1, h9⟩ := h
  --> h1 : 0 ≤ X.θ ∧ X.θ ^ 2 ≤ 0.8 ∧ 0 ≤ X.κ ∧ X.κ ≤ 1 ∧ 0 < X.γ ∧ 0 < X.δ
  --> h2 : ∀ a < X.l.length, X.f a ≠ 0;  h3 : X.f 0 = 1;  h4 : 0 < X.l.length ∧ ht X.l 0 = 0
  --> h5 : 0.32 ≤ (mkRat 8 (2 ^ X.a.1) * (↑(dig (X.a.1 + 1) (nth X.a.2 0) (X.sp.up.pos 1)) - 2 ^ X.a.1)) ^ 2
  --> h6 : (X.sum fun a => (1 / X.f a ^ 2 - top a) ^ 2) ≤ 2e-2 ∧ X.sum X.ρ = 1 ∧ (X.sum fun a => (X.f a * X.f a * X.ρ a) ^ 2) ≤ 1
  --> h7 : (X.A.t * X.A - 1).normSq ≤ (X.δ / 2) ^ 2
  --> h8 : ((Op.diag X.l X.f).sand (X.A.mir.wsq X.ρ - Op.diag X.l X.ρ)).normSq ≤ X.δ ^ 2
  --> b0 : X.Bds 0 X.d0 X.d1;  b1 : X.Bds 1 X.d2 X.d3
  --> h9 : (1e-8 • ((Op.diag X.l fun x => X.κ * X.f x ^ 2 + 1.9 * (1 - X.κ)) - X.A.wsq fun x => X.f x ^ 2)).Psd X.d4
  have e (s i j) : X.gauge.mps s i j = cst _ X.f i * X.A.mps s i j / cst _ X.f j := by simp [gauge, Op.mps, ten_diag, cst, div_eq_mul_inv]
  --> e : ∀ (s : Fin 3) (i j : Mem X.l), X.gauge.mps s i j = cst X.l X.f i * X.A.mps s i j / cst X.l X.f j
  have bd {t Θ l} (h0 : NN (X.bd t Θ l 0).M) (h1 : NN (X.bd t Θ l 1).M) : Bd (cst _ top) X.gauge.mps t Θ := ⟨l, fun q hq x => by
    --> t Θ l : ℚ;  h0 : NN (X.bd t Θ l 0).M;  h1 : NN (X.bd t Θ l 1).M;  q : ℝ;  hq : q = 0 ∨ q = 1
    --> x : Mem X.l → ℝ
    --> ⊢ col (cst X.l top) (fun s => (X.gauge.mps s)ᵀ) q x + ↑t * col (cst X.l top) X.gauge.mps q x ≤ ∑ i, (↑Θ + ↑l * (cst X.l top i - q) - (1 - cst X.l top i) * (1 - q) / 50) * x i ^ 2
    obtain ⟨q, hr, rfl⟩ : ∃ r : ℚ, (r = 0 ∨ r = 1) ∧ q = r := by simpa
    --> ⊢ col (cst X.l top) (fun s => (X.gauge.mps s)ᵀ) (↑q) x + ↑t * col (cst X.l top) X.gauge.mps (↑q) x ≤ ∑ i, (↑Θ + ↑l * (cst X.l top i - ↑q) - (1 - cst X.l top i) * (1 - ↑q) / 50) * x i ^ 2
    have : 0 ≤ qf (X.bd t Θ l q).M x := by rcases hr with rfl | rfl; /-> hq : ↑0 = 0 ∨ ↑0 = 1  ⊢ 0 ≤ qf (X.bd t Θ l 0).M x -/ exacts [h0 x, h1 x]
    push_cast [Inp.bd, Op.M_add, Op.M_un, Op.M_diag, qf_add, qf_smul, qf_diag, Op.qf_col, sub_nonneg, col, Op.wsq_mir] at this
    exact this⟩
  --> bd : ∀ {t Θ l : ℚ}, NN (X.bd t Θ l 0).M → NN (X.bd t Θ l 1).M → Bd (cst X.l top) X.gauge.mps ↑t ↑Θ
  obtain ⟨i, j, hi, hj, hp, hc⟩ := Op.corner X.a h4
  --> i j : Mem X.l;  hi : (↑i).fst = 0;  hj : (↑j).fst = 0
  --> hp : ∀ (z : Mem X.l → ℝ), ∑ k, cst X.l top k * z k = z i + z j
  --> hc : ∀ (s : Fin 3), have a := (inp (base X.l).up (base X.l) X.a).mps s; have x := mkRat 8 (2 ^ X.a.1) * (↑(dig (X.a.1 + 1) (nth X.a.2 0) ((base X.l).up.pos 1)) - 2 ^ X.a.1); a i i = ↑x * ![0, 1, 0] s ∧ a j j = ↑x * ![0, -1, 0] s ∧ a j i = ↑x * ![-√2, 0, 0] s ∧ a i j = ↑x * ![0, 0, √2] s
  generalize mkRat _ _ * _ = x at h5 hc
  --> x : ℚ;  h5 : 0.32 ≤ x ^ 2;  hc : ∀ (s : Fin 3), have a := …; have x := x; …
  to_real at h1 h5 h6
  --> h1 : 0 ≤ ↑X.θ ∧ ↑X.θ ^ 2 ≤ 0.8 ∧ 0 ≤ ↑X.κ ∧ ↑X.κ ≤ 1 ∧ 0 < ↑X.γ ∧ 0 < ↑X.δ;  h5 : 0.32 ≤ ↑x ^ 2
  --> h6 : ∑ x, (1 / ↑(X.f (↑x).fst) ^ 2 - ↑(top (↑x).fst)) ^ 2 ≤ 2e-2 ∧ ∑ i, ↑(X.ρ (↑i).fst) = 1 ∧ ∑ x, (↑(X.f (↑x).fst) * ↑(X.f (↑x).fst) * ↑(X.ρ (↑x).fst)) ^ 2 ≤ 1
  refine ⟨h1, fun i => Rat.cast_ne_zero.2 (h2 _ (mem_range.1 (mem_sigma.1 i.2).1)), e, fun i => by unfold cst top; split <;> simp, ?_,
    ⟨i, j, x, h5, hp, by simpa [e, cst, hi, hj, h3, A] using hc⟩, h6, by simpa using bd b0.1.nn b1.1.nn,
    by simpa using bd b0.2.nn b1.2.nn, le_of_eq_of_le ?_ (Op.sq_le h7) |>.trans_eq (by simp), le_of_eq_of_le ?_ (Op.sq_le h8), fun x => ?_⟩
  --> ⊢ ∀ (i : Mem X.l), cst X.l top i = 1 → cst X.l X.f i = 1
  · intro i; /-> hi : (↑i✝).fst = 0;  hp : ∀ (z : Mem X.l → ℝ), ∑ k, cst X.l top k * z k = z i✝ + z j;  hc : ∀ (s : Fin 3), have a := …; have x := x; a i✝ i✝ = ↑x * ![0, 1, 0] s ∧ a j j = ↑x * ![0, -1, 0] s ∧ a j i✝ = ↑x * ![-√2, 0, 0] s ∧ a i✝ j = ↑x * ![0, 0, √2] s -/ by_cases e : i.1.1 = 0 <;> simp [cst, top, e, h3]
  --> ⊢ (fro fun c d => ∑ s, ∑ i, X.A.mps s i c * X.A.mps s i d - if c = d then 1 else 0) = ∑ i, ∑ j, (X.A.t * X.A - 1).M i j ^ 2
  · simp [fro, mul_apply, one_apply, Fintype.sum_prod_type_right, Op.mps]
  --> ⊢ (fro fun i j => cst X.l X.f i * cst X.l X.f j * (∑ s, ∑ c, X.A.mps s i c * cst X.l X.ρ c * X.A.mps s j c - if i = j then cst X.l X.ρ i else 0)) = ∑ i, ∑ j, ((Op.diag X.l X.f).sand (X.A.mir.wsq X.ρ - Op.diag X.l X.ρ)).M i j ^ 2
  · simp only [fro, Op.sand, Op.wsq, Op.M_mul, Op.M_add, Op.M_un, Op.M_diag, ten_diag, diagonal_transpose, diagonal_mul, mul_diagonal, Matrix.sub_apply]
    --> ⊢ ∑ x, ∑ x_1, (cst X.l X.f x * cst X.l X.f x_1 * (∑ s, ∑ c, X.A.mps s x c * cst X.l X.ρ c * X.A.mps s x_1 c - if x = x_1 then cst X.l X.ρ x else 0)) ^ 2 = ∑ x, ∑ x_1, (↑(X.f (↑x).fst) * (((X.A.mir.Mᵀ * diagonal fun p => ↑(X.ρ (↑p.1).fst)) * X.A.mir.Mᵀᵀ) x x_1 - diagonal (fun i => ↑(X.ρ (↑i).fst)) x x_1) * ↑(X.f (↑x_1).fst)) ^ 2
    congr! 3
    --> a✝¹ : x✝¹ ∈ univ;  a✝ : x✝ ∈ univ
    --> ⊢ cst X.l X.f x✝¹ * cst X.l X.f x✝ * (∑ s, ∑ c, X.A.mps s x✝¹ c * cst X.l X.ρ c * X.A.mps s x✝ c - if x✝¹ = x✝ then cst X.l X.ρ x✝¹ else 0) = ↑(X.f (↑x✝¹).fst) * (… x✝¹ x✝ - diagonal (fun i => ↑(X.ρ (↑i).fst)) x✝¹ x✝) * ↑(X.f (↑x✝).fst)
    rw [mul_apply]
    --> ⊢ … = ↑(X.f (↑x✝¹).fst) * (∑ j, … x✝¹ j * X.A.mir.Mᵀᵀ j x✝ - …) * ↑(X.f (↑x✝).fst)
    simp [Fintype.sum_prod_type_right, Op.M_mir, Fin.sum_univ_three, Tr.Eng.fin_vals, Op.mps, cst, diagonal_apply]; ring
  --> hc : ∀ (s : Fin 3), have a := …; have x := x✝; …;  h5 : 0.32 ≤ ↑x✝ ^ 2;  x : Mem X.l → ℝ
  --> ⊢ wsq X.A.mps (fun x => cst X.l X.f x ^ 2) x ≤ ∑ i, (↑X.κ * cst X.l X.f i ^ 2 + 1.9 * (1 - ↑X.κ)) * x i ^ 2
  · have : 0 ≤ qf _ x := h9.nn x
    --> this : 0 ≤ qf (1e-8 • ((Op.diag X.l fun x => X.κ * X.f x ^ 2 + 1.9 * (1 - X.κ)) - X.A.wsq fun x => X.f x ^ 2)).M x
    simp only [Op.M_add, Op.M_diag, qf_add, qf_diag, Op.qf_wsq, Op.M_un, qf_smul] at this
    --> this : 0 ≤ ↑1e-8 * (∑ i, ↑(X.κ * X.f (↑i).fst ^ 2 + 1.9 * (1 - X.κ)) * x i ^ 2 - wsq X.A.mps (cst X.l fun x => X.f x ^ 2) x)
    unfold cst at this ⊢; push_cast at this; /-> this : 0 ≤ 1e-8 * (∑ x_1, (↑X.κ * ↑(X.f (↑x_1).fst) ^ 2 + 1.9 * (1 - ↑X.κ)) * x x_1 ^ 2 - wsq X.A.mps (fun i => ↑(X.f (↑i).fst) ^ 2) x)  ⊢ wsq X.A.mps (fun x => ↑(X.f (↑x).fst) ^ 2) x ≤ ∑ i, (↑X.κ * ↑(X.f (↑i).fst) ^ 2 + 1.9 * (1 - ↑X.κ)) * x i ^ 2 -/ linarith only [this]

theorem Small.certified (hb : X.Big) (hs : Starts X.e X.c X.k0 X.l X.k) (m : ℕ) (δ : ℝ)
    (hm : 64 ≤ m ∧ X.C * (X.θ ^ (m - X.j) + m * X.δ) ≤ m * δ ∧ m * δ ≤ 0.01) :
    Certified ⟨X.e - 16 * (δ + X.δ), X.eA + m * δ, X.μ, X.c, δ, 3 * X.δ, X.k0, m⟩ X.τ 6.2 (X.kv + m * δ) := by
  have ⟨hS, ρ0, hE⟩ := h.2.1
  --> hS : (stor X.l X.k).Symm;  ρ0 : ∀ a < X.l.length, 0 ≤ X.ρ a
  --> hE : tr X.ρ X.energy ≤ X.eA + 6 / 5 ∧ tr X.u X.energy ≤ (X.eA + 6 / 5) * X.sum X.u + X.U ∧ tr X.ρ X.vac ≤ X.kv ∧ tr X.u X.vac ≤ X.U
  have hp := h.1
  --> hp : X.Par
  unfold Par at hp
  --> hp : (-0.946 ≤ X.e - 16 * X.δ ∧ X.e ≤ X.eA ∧ X.eA ≤ -0.2 ∧ 1 / 3 ≤ X.μ ∧ X.μ ≤ 1 ∧ 0 ≤ X.c ∧ X.c ≤ 1 ∧ X.k0 < 64 ∧ X.j ≤ 64) ∧ (0 ≤ X.τ ∧ 0 ≤ X.kv ∧ 0 < X.U ∧ 1 ≤ X.C ∧ 0 ≤ X.α ∧ 10 ≤ X.γ * X.α ^ 2) ∧ X.sum X.u ≤ X.U ∧ (X.α * X.sum fun x => X.κ ^ X.j * X.f x ^ 2 + 2) ≤ X.C / X.U
  to_real at hp ρ0 hE
  --> hp : (-0.946 ≤ ↑X.e - 16 * ↑X.δ ∧ ↑X.e ≤ ↑X.eA ∧ ↑X.eA ≤ -0.2 ∧ 1 / 3 ≤ ↑X.μ ∧ ↑X.μ ≤ 1 ∧ 0 ≤ ↑X.c ∧ ↑X.c ≤ 1 ∧ X.k0 < 64 ∧ X.j ≤ 64) ∧ (0 ≤ ↑X.τ ∧ 0 ≤ ↑X.kv ∧ 0 < ↑X.U ∧ 1 ≤ ↑X.C ∧ 0 ≤ ↑X.α ∧ 10 ≤ ↑X.γ * ↑X.α ^ 2) ∧ ∑ i, ↑(X.u (↑i).fst) ≤ ↑X.U ∧ ↑X.α * ∑ x, (↑X.κ ^ X.j * ↑(X.f (↑x).fst) ^ 2 + 2) ≤ ↑X.C / ↑X.U
  --> ρ0 : ∀ a < X.l.length, 0 ≤ ↑(X.ρ a)
  --> hE : ∑ i, cst X.l X.ρ i * X.energy.M i i ≤ ↑X.eA + 6 / 5 ∧ ∑ i, cst X.l X.u i * X.energy.M i i ≤ (↑X.eA + 6 / 5) * ∑ i, ↑(X.u (↑i).fst) + ↑X.U ∧ ∑ i, cst X.l X.ρ i * X.vac.M i i ≤ ↑X.kv ∧ ∑ i, cst X.l X.u i * X.vac.M i i ≤ ↑X.U
  refine h.mixing.certified (V := vv X.A.M (stor X.l X.b).M) hm hp (first h.2.2.1.2.2.2.1.1).some hS.store hb.1.nn hs (Op.M_leak.subst hb.2.2.1.nn)
    (by simp [u, cst]) (fun i => ρ0 _ (mem_range.1 (mem_sigma.1 i.2).1)) (fun i s a c h0 => ?_) (by simpa [NN, one_apply] using hb.2.1.nn)
    (by simpa only [NN, Op.M_add, Op.M_un, Matrix.sub_apply, Matrix.smul_apply, Op.M_lmi, Op.M_hop, smul_eq_mul, Rat.cast_ofNat] using hb.2.2.2.nn) ?_
  --> i : Fin 4;  s : Fin 3;  a c : Mem X.l;  h0 : vv X.A.M (stor X.l X.b).M i s a c ≠ 0
  --> ⊢ (base X.l).J c + ![0, 1, 0, -1] i = (base X.l).J a + (↑↑s - 1)
  · fin_cases i <;> have := Op.inp_charge h0 <;> simp [Sp.up, sp] at this ⊢ <;> omega
  · simp only [energy, Op.M_en] at hE
    --> hE : ∑ x, cst X.l X.ρ x * en X.A.mps x ≤ ↑X.eA + 6 / 5 ∧ ∑ x, cst X.l X.u x * en X.A.mps x ≤ … ∧ …
    --> ⊢ (long)
    simp only [vac, Op.M_sand] at hE
    --> hE : … ∧ … ∧ (∑ x, cst X.l X.ρ x * qf (stor X.l X.k).M fun x_1 => X.A.M x_1 x) ≤ ↑X.kv ∧ (∑ x, cst X.l X.u x * qf (stor X.l X.k).M fun x_1 => X.A.M x_1 x) ≤ ↑X.U
    --> ⊢ (long)
    exact hE

end Inp
end Gap.Su
end
end

section -- Gap.Swap
/-! Proofs with fewer dependencies to replay.  tools/pack.py uses `Gap.Swap.x` for `x`, and copies what lies between `x` and `main`. -/
namespace Gap.Swap
open _root_.NormedSpace Module.End Submodule Matrix Fn Va

protected theorem Complex.hasStrictDerivAt_exp : type_of% @Complex.hasStrictDerivAt_exp := fun _ =>
  hasStrictDerivAt_of_hasDerivAt_of_continuousAt (.of_forall Complex.hasDerivAt_exp) Complex.continuous_exp.continuousAt

protected theorem hasFDerivAt_exp_zero_of_radius_pos.{u, v} : type_of% @hasFDerivAt_exp_zero_of_radius_pos.{u, v} := by
  intro K A _ _ _ _ _ h
  --> K : Type u;  A : Type v;  h : 0 < (expSeries K A).radius
  obtain ⟨r, r0, hr⟩ := ENNReal.lt_iff_exists_nnreal_btwn.1 h
  --> r : NNReal;  r0 : 0 < ↑r;  hr : ↑r < (expSeries K A).radius
  replace r0 : (0 : ℝ) < r := mod_cast r0
  obtain ⟨c, hc⟩ := (summable_nat_add_iff 2).2 ((expSeries K A).summable_norm_mul_pow hr)
  --> c : ℝ;  hc : HasSum (fun n => ‖expSeries K A (n + 2)‖ * ↑r ^ (n + 2)) c
  refine hasFDerivAt_iff_isLittleO_nhds_zero.2 ((Asymptotics.IsBigO.of_bound (c / r ^ 2) ?_).trans_isLittleO (Asymptotics.isLittleO_norm_pow_id one_lt_two))
  --> ⊢ ∀ᶠ (x : A) in nhds 0, ‖exp (0 + x) - exp 0 - 1 x‖ ≤ c / ↑r ^ 2 * ‖‖x‖ ^ 2‖
  filter_upwards [Metric.eball_mem_nhds 0 h, Metric.closedBall_mem_nhds 0 r0] with x h1 h2
  --> x : A;  h1 : x ∈ Metric.eball 0 (expSeries K A).radius;  h2 : x ∈ Metric.closedBall 0 ↑r
  have := ((hasSum_nat_add_iff' 2).2 (expSeries_hasSum_exp_of_mem_ball x h1)).norm_le_of_bounded ((hc.div_const (r ^ 2)).mul_right (‖x‖ ^ 2)) fun n => by
    --> n : ℕ
    --> ⊢ ‖(expSeries K A (n + 2)) fun x_1 => x‖ ≤ ‖expSeries K A (n + 2)‖ * ↑r ^ (n + 2) / ↑r ^ 2 * ‖x‖ ^ 2
    grw [ContinuousMultilinearMap.le_opNorm, Fin.prod_const, pow_add, pow_le_pow_left₀ (norm_nonneg x) (mem_closedBall_zero_iff.1 h2) n]
    --> ⊢ ‖expSeries K A (n + 2)‖ * (↑r ^ n * ‖x‖ ^ 2) ≤ ‖expSeries K A (n + 2)‖ * ↑r ^ (n + 2) / ↑r ^ 2 * ‖x‖ ^ 2
    exact le_of_eq (by field)
  --> this : ‖exp x - ∑ i ∈ Finset.range 2, (expSeries K A i) fun x_1 => x‖ ≤ c / ↑r ^ 2 * ‖x‖ ^ 2
  simpa [Finset.sum_range_succ, expSeries_apply_eq, sub_sub] using this

protected theorem hasDerivAt_exp_smul_const_of_mem_ball.{u, v} : type_of% @hasDerivAt_exp_smul_const_of_mem_ball.{u, v} := fun x t h => by
  --> ⊢ HasDerivAt (fun u => exp (u • x)) (exp (t • x) * x) t
  simpa using (hasFDerivAt_exp_smul_const_of_mem_ball _ x t h).hasDerivAt

protected theorem hasDerivAt_exp_smul_const_of_mem_ball'.{u, v} : type_of% @hasDerivAt_exp_smul_const_of_mem_ball'.{u, v} := fun x t h => by
  --> ⊢ HasDerivAt (fun u => exp (u • x)) (x * exp (t • x)) t
  simpa using (hasFDerivAt_exp_smul_const_of_mem_ball' _ x t h).hasDerivAt

protected theorem LinearMap.IsSymmetric.iSup_iInf_eq_top_of_commute.{u, v, w} : type_of% @LinearMap.IsSymmetric.iSup_iInf_eq_top_of_commute.{u, v, w} := by
  intro K E _ _ _ _ ι T hT h
  --> K : Type u;  E : Type v;  ι : Type w;  T : ι → E →ₗ[K] E;  hT : ∀ (i : ι), (T i).IsSymmetric
  --> h : Pairwise (Function.onFun Commute T)
  suffices ∀ p : Submodule K E, (∀ i, ∀ x ∈ p, T i x ∈ p) → p ≤ ⨆ χ : ι → K, ⨅ i, eigenspace (T i) (χ i) from top_unique (this ⊤ (by simp))
  intro p hp
  --> p : Submodule K E;  hp : ∀ (i : ι), ∀ x ∈ p, (T i) x ∈ p
  induction p using (measure fun p : Submodule K E => Module.finrank K p).wf.induction with | _ p ih
  --> ih : ∀ (y : Submodule K E), WellFoundedRelation.rel y p → (∀ (i : ι), ∀ x ∈ y, (T i) x ∈ y) → y ≤ ⨆ χ, ⨅ i, eigenspace (T i) (χ i)
  by_cases! e : ∀ i, ∃ μ, p ≤ eigenspace (T i) μ
  --> e : ∀ (i : ι), ∃ μ, p ≤ eigenspace (T i) μ
  · choose χ e using e
    --> χ : ι → K;  e : ∀ (i : ι), p ≤ eigenspace (T i) (χ i)
    exact le_iSup_of_le χ (le_iInf e)
  --> e : ∃ i, ∀ (μ : K), ¬p ≤ eigenspace (T i) μ
  obtain ⟨i, e⟩ := e
  --> i : ι;  e : ∀ (μ : K), ¬p ≤ eigenspace (T i) μ
  have : ⨆ μ, p ⊓ eigenspace (T i) μ = p := by
    simp only [p.inf_genEigenspace _ (hp i), ← Submodule.map_iSup]
    --> ⊢ Submodule.map p.subtype (⨆ i_1, (genEigenspace ((T i).restrict ⋯) i_1) 1) = p
    exact (congrArg _ (orthogonal_eq_bot_iff.1 ((hT i).restrict_invariant (hp i)).orthogonalComplement_iSup_eigenspaces_eq_bot)).trans p.map_subtype_top
  exact this.ge.trans <| iSup_le fun μ => ih _ (finrank_lt_finrank_of_lt (inf_lt_left.2 (e μ))) fun j x hx =>
    ⟨hp j x hx.1, mapsTo_genEigenspace_of_comm ((eq_or_ne i j).elim (· ▸ .refl _) (h ·)) μ 1 hx.2⟩

protected theorem Gap.Va.pos_of_eigen : type_of% @Va.pos_of_eigen := by
  intro ι _ _ S hS h v
  --> ι : Type;  S : Mx ι;  hS : Sᵀ = S;  h : ∀ (x : ℝ) (v : ι → ℝ), S *ᵥ v = x • v → l2 v = 1 → 0 ≤ x
  --> v : ι → ℝ  ⊢ 0 ≤ v ⬝ᵥ S *ᵥ v
  let T := toEuclideanCLM (𝕜 := ℝ) S
  have e (v) : T.reApplyInnerSelf (.toLp 2 v) = v ⬝ᵥ S *ᵥ v := by simp [ContinuousLinearMap.reApplyInnerSelf, T, EuclideanSpace.inner_toLp_toLp]
  obtain ⟨⟨x⟩, h1, h2⟩ := (isCompact_sphere 0 ‖WithLp.toLp 2 v‖).exists_isMinOn ⟨.toLp 2 v, by simp⟩ T.reApplyInnerSelf_continuous.continuousOn
  --> x : (i : ι) → (fun x => ℝ) i;  h1 : WithLp.toLp 2 x ∈ Metric.sphere 0 ‖WithLp.toLp 2 v‖
  --> h2 : IsMinOn T.reApplyInnerSelf (Metric.sphere 0 ‖WithLp.toLp 2 v‖) (WithLp.toLp 2 x)
  have hT : IsSelfAdjoint T := IsSelfAdjoint.map (x := S) hS _
  have hx : S *ᵥ x = _ • x := congrArg WithLp.ofLp (hT.eq_smul_self_of_isLocalExtrOn_real (x₀ := .toLp 2 x) (.inl (mem_sphere_zero_iff_norm.1 h1 ▸ h2.localize)))
  --> hx : S *ᵥ x = T.rayleighQuotient (WithLp.toLp 2 x) • x
  have := h2 (a := .toLp 2 v) (by simp)
  --> this : WithLp.toLp 2 v ∈ {x_1 | (fun x_2 => T.reApplyInnerSelf (WithLp.toLp 2 x) ≤ T.reApplyInnerSelf x_2) x_1}
  simp only [Set.mem_ofPred, e, hx] at this
  --> this : x ⬝ᵥ T.rayleighQuotient (WithLp.toLp 2 x) • x ≤ v ⬝ᵥ S *ᵥ v
  refine le_trans ?_ this
  --> ⊢ 0 ≤ x ⬝ᵥ T.rayleighQuotient (WithLp.toLp 2 x) • x
  obtain rfl | x0 := eq_or_ne x 0
  --> h1 : WithLp.toLp 2 0 ∈ Metric.sphere 0 ‖WithLp.toLp 2 v‖
  --> h2 : IsMinOn T.reApplyInnerSelf (Metric.sphere 0 ‖WithLp.toLp 2 v‖) (WithLp.toLp 2 0)
  --> hx : S *ᵥ 0 = T.rayleighQuotient (WithLp.toLp 2 0) • 0
  --> this : 0 ⬝ᵥ T.rayleighQuotient (WithLp.toLp 2 0) • 0 ≤ v ⬝ᵥ S *ᵥ v
  --> ⊢ 0 ≤ 0 ⬝ᵥ T.rayleighQuotient (WithLp.toLp 2 0) • 0
  · simp
  --> x0 : x ≠ 0
  rw [dotProduct_smul]
  --> ⊢ 0 ≤ T.rayleighQuotient (WithLp.toLp 2 x) • (x ⬝ᵥ x)
  exact mul_nonneg (h _ ((l2 x)⁻¹ • x) (by rw [mulVec_smul, hx, smul_comm]) (by simp [l2_eq_norm, norm_smul, x0])) (Finset.sum_nonneg fun _ _ => mul_self_nonneg _)

-- Left out here: 47 repetitive declarations (Same, op0, lop, …, frame_of).
end Gap.Swap
noncomputable section
namespace Gap.Tr.Eng
open Finset Polynomial

irreducible_def UU : ℕ := 2 ^ 384 * 5 ^ 64
irreducible_def QQ : ℕ := 144403552893600 * UU
irreducible_def BB : ℕ := 2 ^ 1280

theorem QQ_pos : 0 < QQ := by rw [QQ_def, UU_def]; /-> ⊢ 0 < 144403552893600 * (2 ^ 384 * 5 ^ 64) -/ decide +kernel
theorem QQ_le : 2 ^ 64 * QQ ≤ BB := by rw [QQ_def, UU_def, BB_def]; /-> ⊢ 2 ^ 64 * (144403552893600 * (2 ^ 384 * 5 ^ 64)) ≤ 2 ^ 1280 -/ decide +kernel

variable {p : ℕ}

/-- `QQ ^ h * f` is an integer polynomial of size `O(h)`, and `f x = v` modulo `p`. -/
def Red (x : ZMod p) (h : ℕ) (f : ℝ → ℝ) (v : ZMod p) : Prop :=
  ∃ (G : ℤ[X]) (H : ℕ[X]), (∀ t, aeval t G = QQ ^ h * f t) ∧ aeval x G = QQ ^ h * v ∧ G.natDegree ≤ 4096 * h ∧
    (∀ i, (G.coeff i).natAbs ≤ H.coeff i) ∧ H.eval 1 ≤ BB ^ h

variable {x u v : ZMod p} {h k : ℕ} {f g : ℝ → ℝ}

theorem Red.mul (a : Red x h f u) (b : Red x k g v) : Red x (h + k) (fun t => f t * g t) (u * v) := by
  obtain ⟨G, H, a1, a2, a3, a4, a5⟩ := a
  --> G : ℤ[X];  H : ℕ[X];  a1 : ∀ (t : ℝ), (aeval t) G = ↑QQ ^ h * f t;  a2 : (aeval x) G = ↑QQ ^ h * u
  --> a3 : G.natDegree ≤ 4096 * h;  a4 : ∀ (i : ℕ), (G.coeff i).natAbs ≤ H.coeff i;  a5 : eval 1 H ≤ BB ^ h
  obtain ⟨G', H', b1, b2, b3, b4, b5⟩ := b
  --> G' : ℤ[X];  H' : ℕ[X];  b1 : ∀ (t : ℝ), (aeval t) G' = ↑QQ ^ k * g t;  b2 : (aeval x) G' = ↑QQ ^ k * v
  --> b3 : G'.natDegree ≤ 4096 * k;  b4 : ∀ (i : ℕ), (G'.coeff i).natAbs ≤ H'.coeff i
  --> b5 : eval 1 H' ≤ BB ^ k
  refine ⟨G * G', H * H', fun t => ?_, ?_, natDegree_mul_le.trans (by omega), fun i => ?_, ?_⟩
  --> t : ℝ  ⊢ (aeval t) (G * G') = ↑QQ ^ (h + k) * (fun t => f t * g t) t
  · rw [map_mul, a1, b1]; /-> ⊢ ↑QQ ^ h * f t * (↑QQ ^ k * g t) = ↑QQ ^ (h + k) * (fun t => f t * g t) t -/ ring
  --> ⊢ (aeval x) (G * G') = ↑QQ ^ (h + k) * (u * v)
  · rw [map_mul, a2, b2]; /-> ⊢ ↑QQ ^ h * u * (↑QQ ^ k * v) = ↑QQ ^ (h + k) * (u * v) -/ ring
  --> i : ℕ  ⊢ ((G * G').coeff i).natAbs ≤ (H * H').coeff i
  · rw [coeff_mul, coeff_mul]
    --> ⊢ (∑ x ∈ HasAntidiagonal.antidiagonal i, G.coeff x.1 * G'.coeff x.2).natAbs ≤ ∑ x ∈ HasAntidiagonal.antidiagonal i, H.coeff x.1 * H'.coeff x.2
    exact (Int.natAbs_sum_le ..).trans (sum_le_sum fun j _ => Int.natAbs_mul .. ▸ Nat.mul_le_mul (a4 _) (b4 _))
  --> ⊢ eval 1 (H * H') ≤ BB ^ (h + k)
  · rw [eval_mul, pow_add]; /-> ⊢ eval 1 H * eval 1 H' ≤ BB ^ h * BB ^ k -/ exact Nat.mul_le_mul a5 b5

theorem Red.sum {n : ℕ} {f : ℕ → ℝ → ℝ} {v : ℕ → ZMod p} (hn : n ≤ 2 ^ 64) (a : ∀ i < n, Red x h (f i) (v i)) :
    Red x (h + 1) (fun t => ∑ i ∈ range n, f i t) (∑ i ∈ range n, v i) := by
  choose G H a1 a2 a3 a4 a5 using fun i : Fin n => a i i.2
  --> G : Fin n → ℤ[X];  H : Fin n → ℕ[X];  a1 : ∀ (i : Fin n) (t : ℝ), (aeval t) (G i) = ↑QQ ^ h * f (↑i) t
  --> a2 : ∀ (i : Fin n), (aeval x) (G i) = ↑QQ ^ h * v ↑i;  a3 : ∀ (i : Fin n), (G i).natDegree ≤ 4096 * h
  --> a4 : ∀ (i : Fin n) (i_1 : ℕ), ((G i).coeff i_1).natAbs ≤ (H i).coeff i_1
  --> a5 : ∀ (i : Fin n), eval 1 (H i) ≤ BB ^ h
  refine ⟨∑ i, QQ • G i, ∑ i, QQ • H i, fun t => ?_, ?_, natDegree_sum_le_of_forall_le _ _ fun i _ => (natDegree_smul_le ..).trans ((a3 i).trans (by omega)), fun i => ?_, ?_⟩
  --> t : ℝ  ⊢ (aeval t) (∑ i, QQ • G i) = ↑QQ ^ (h + 1) * (fun t => ∑ i ∈ range n, f i t) t
  iterate 2 simp only [map_sum, nsmul_eq_mul, map_mul, map_natCast, a1, a2, sum_range, mul_sum, pow_succ', mul_assoc]
  --> i : ℕ  ⊢ ((∑ i, QQ • G i).coeff i).natAbs ≤ (∑ i, QQ • H i).coeff i
  · simp only [finset_sum_coeff, nsmul_eq_mul, coeff_natCast_mul]
    --> ⊢ (∑ x, ↑QQ * (G x).coeff i).natAbs ≤ ∑ x, ↑QQ * (H x).coeff i
    exact (Int.natAbs_sum_le ..).trans (sum_le_sum fun j _ => Int.natAbs_mul .. ▸ Nat.mul_le_mul_left _ (a4 ..))
  --> ⊢ eval 1 (∑ i, QQ • H i) ≤ BB ^ (h + 1)
  · rw [eval_finset_sum]
    --> ⊢ ∑ i, eval 1 (QQ • H i) ≤ BB ^ (h + 1)
    refine (sum_le_card_nsmul _ _ (QQ * BB ^ h) fun i _ => (eval_smul ..).trans_le (Nat.mul_le_mul_left _ (a5 i))).trans ?_
    --> ⊢ #univ • (QQ * BB ^ h) ≤ BB ^ (h + 1)
    rw [card_fin, smul_eq_mul, ← mul_assoc, pow_succ']
    --> ⊢ n * QQ * BB ^ h ≤ BB * BB ^ h
    exact Nat.mul_le_mul_right _ ((Nat.mul_le_mul_right _ hn).trans QQ_le)

theorem Red.mono_ {r : ℝ} (z : ℤ) (e : ℕ) (he : e ≤ 4096 * h) (hz : z.natAbs ≤ BB ^ h) (hr : QQ ^ h * r = z) (hv : QQ ^ h * v = z) :
    Red x h (fun t => r * t ^ e) (v * x ^ e) := by
  refine ⟨monomial e z, monomial e z.natAbs, by simp [← mul_assoc, hr], by simp [← mul_assoc, hv], (natDegree_monomial_le _).trans he, fun i => ?_, by simpa⟩
  --> i : ℕ  ⊢ (((monomial e) z).coeff i).natAbs ≤ ((monomial e) z.natAbs).coeff i
  simp only [coeff_monomial]; /-> ⊢ (if e = i then z else 0).natAbs ≤ if e = i then z.natAbs else 0 -/ split <;> rfl

theorem Red.const {r : ℝ} (z : ℤ) (hz : z.natAbs ≤ BB ^ h) (hr : QQ ^ h * r = z) (hv : QQ ^ h * v = z) : Red x h (fun _ => r) v := by
  simpa using Red.mono_ (x := x) z 0 (by omega) hz hr hv

theorem Red.pow {e : ℕ} (he : e ≤ 4096 * h) : Red x h (· ^ e) (x ^ e) := by
  simpa using Red.mono_ (x := x) (r := 1) (v := 1) (QQ ^ h : ℕ) e he (Nat.pow_le_pow_left (by have := QQ_le; omega) _) (by simp) (by simp)

theorem Red.zero : Red x h (fun _ => 0) 0 := .const 0 (by simp) (by simp) (by simp)

theorem Red.ite {c : Prop} [Decidable c] (a : c → Red x h f v) : Red x h (fun t => if c then f t else 0) (if c then v else 0) := by
  split_ifs with e
  --> e : c  ⊢ Red x h (fun t => f t) v
  exacts [a e, .zero]

theorem Red.mono (a : Red x h f v) (e : h ≤ k) : Red x k f v := by
  simpa [e] using a.mul (.pow (h := k - h) (Nat.zero_le _))

theorem Red.int {z : ℤ} (hz : z.natAbs ≤ 2 ^ 64) : Red x 1 (fun _ => z) z :=
  .const (z * QQ) (by rw [pow_one, Int.natAbs_mul]; exact (Nat.mul_le_mul_right _ hz).trans QQ_le) (by simp [mul_comm]) (by simp [mul_comm])

theorem Red.nat {z : ℕ} (hz : z ≤ 2 ^ 64) : Red x 1 (fun _ => z) z := by simpa using Red.int (x := x) (z := z) hz

theorem Red.sub (a : Red x h f u) (b : Red x h g v) : Red x (h + 2) (fun t => f t - g t) (u - v) := by
  simpa [sum_range_succ, sub_eq_add_neg] using Red.sum (n := 2) (f := fun i t => if i = 0 then f t else g t * (-1 : ℤ))
    (v := fun i => if i = 0 then u else v * (-1 : ℤ)) (by omega) fun | 0, _ => a.mono h.le_succ | 1, _ => b.mul (.int (by omega))

theorem law_pairs {N : ℕ} (hN : 0 < N) (T : ℕ → ℕ → Prop) [∀ n x, Decidable (T n x)] :
    Chance.law.real {d | T (Chance.randint d 0 N) (Chance.randint d 1 N)} ≤ (∑ n ∈ range N, #{x ∈ range N | T n x} : ℕ) * (1 / N * (1 / N) : ℝ) := by
  open MeasureTheory Chance in
  trans law.real (⋃ n ∈ range N, ⋃ x ∈ (range N).filter (T n), {d | randint d 0 N = n} ∩ {d | randint d 1 N = x})
  --> ⊢ … ≤ Chance.law.real (⋃ n ∈ range N, ⋃ x ∈ filter (T n) (range N), {d | Chance.randint d 0 N = n} ∩ {d | Chance.randint d 1 N = x})
  · exact measureReal_mono (fun d h => by simpa [randint_lt _ _ hN] using h) (measure_ne_top _ _)
  --> ⊢ Chance.law.real (⋃ n ∈ range N, ⋃ x ∈ filter (T n) (range N), {d | Chance.randint d 0 N = n} ∩ {d | Chance.randint d 1 N = x}) ≤ …
  rw [Nat.cast_sum, sum_mul]
  --> ⊢ … ≤ ∑ i ∈ range N, ↑(#({x ∈ range N | T i x})) * (1 / ↑N * (1 / ↑N))
  refine (measureReal_biUnion_finset_le ..).trans (sum_le_sum fun n hn => (measureReal_biUnion_finset_le ..).trans ?_)
  --> n : ℕ;  hn : n ∈ range N
  --> ⊢ ∑ p ∈ range N with (T n) p, Chance.law.real ({d | Chance.randint d 0 N = n} ∩ {d | Chance.randint d 1 N = p}) ≤ ↑(#({x ∈ range N | T n x})) * (1 / ↑N * (1 / ↑N))
  rw [← nsmul_eq_mul]
  --> ⊢ … ≤ #({x ∈ range N | T n x}) • (1 / ↑N * (1 / ↑N))
  refine sum_le_card_nsmul _ _ _ fun x hx => le_of_eq ?_
  --> x : ℕ;  hx : x ∈ filter (T n) (range N)
  --> ⊢ Chance.law.real ({d | Chance.randint d 0 N = n} ∩ {d | Chance.randint d 1 N = x}) = 1 / ↑N * (1 / ↑N)
  refine .trans ?_ (congrArg₂ _ (law_randint 0 (mem_range.1 hn)) (law_randint 1 (mem_range.1 (mem_filter.1 hx).1)))
  --> ⊢ … = Chance.law.real {d | Chance.randint d 0 N = n} * Chance.law.real {d | Chance.randint d 1 N = x}
  have m : Measurable fun u : ℝ => ⌊N * u⌋₊ % N := … (left out)
  exact (congrArg ENNReal.toReal ((indep_uniform.indepFun zero_ne_one).measure_inter_preimage_eq_mul _ _
    (m (measurableSet_singleton n)) (m (measurableSet_singleton x)))).trans ENNReal.toReal_mul

theorem card_zeros {N : ℕ} (hp : p.Prime) (hN : N ≤ p) {G : ℤ[X]} (h : ¬p ∣ G.leadingCoeff.natAbs) {S : Finset ℕ}
    (hS : ∀ x ∈ S, x < N ∧ aeval (x : ZMod p) G = 0) : #S ≤ G.natDegree := by
  have := Fact.mk hp
  --> this : Fact (Nat.Prime p)
  refine le_trans ?_ ((G.aroots (ZMod p)).toFinset_card_le.trans ((card_roots' _).trans natDegree_map_le))
  --> ⊢ #S ≤ #(G.aroots (ZMod p)).toFinset
  refine card_le_card_of_surjOn ZMod.val fun x hx => ⟨x, ?_, ZMod.val_cast_of_lt ((hS x hx).1.trans_le hN)⟩
  --> x : ℕ;  hx : x ∈ ↑S  ⊢ ↑x ∈ ↑(G.aroots (ZMod p)).toFinset
  refine Multiset.mem_toFinset.2 (mem_aroots'.2 ⟨fun e => h ?_, (hS x hx).2⟩)
  --> e : Polynomial.map (algebraMap ℤ (ZMod p)) G = 0  ⊢ p ∣ G.leadingCoeff.natAbs
  rw [← Int.natCast_dvd, ← ZMod.intCast_zmod_eq_zero_iff_dvd]
  --> ⊢ ↑G.leadingCoeff = 0
  simpa using congrArg (coeff · G.natDegree) e

theorem card_passes {N b : ℕ} (hN : 1 < N) (T : ℕ → ℕ → Prop) [∀ n x, Decidable (T n x)] (P : ℕ → ℕ) {G : ℤ[X]} (hG : G ≠ 0)
    (hb : G.leadingCoeff.natAbs ≤ N ^ b)
    (hT : ∀ n x, T n x → ((P n).Prime ∧ N + n ≤ P n ∧ P n < 512 + (N + n)) ∧ aeval (x : ZMod (P n)) G = 0) :
    ∑ n ∈ range N, #{x ∈ range N | T n x} ≤ (b * 512 + G.natDegree) * N := by
  have z : G.leadingCoeff.natAbs ≠ 0 := by simpa
  let bad := {p ∈ G.leadingCoeff.natAbs.primeFactors | N ≤ p}
  have few : #bad ≤ b := (Nat.pow_le_pow_iff_right hN).1 <| (pow_card_le_prod _ id _ fun _ h => (mem_filter.1 h).2).trans <|
    (Nat.le_of_dvd (by omega) ((prod_dvd_prod_of_subset _ _ _ (filter_subset ..)).trans (Nat.prod_primeFactors_dvd _))).trans hb
  trans ∑ n ∈ range N, ((if n ∈ image₂ (· - · - N) bad (range 512) then N else 0) + G.natDegree)
  --> ⊢ … ≤ ∑ n ∈ range N, ((if n ∈ image₂ (fun x1 x2 => x1 - x2 - N) bad (range 512) then N else 0) + G.natDegree)
  · refine sum_le_sum fun n _ => ?_
    --> n : ℕ;  x✝ : n ∈ range N  ⊢ #({x ∈ range N | T n x}) ≤ … + G.natDegree
    split_ifs with e
    --> e : n ∈ image₂ (fun x1 x2 => x1 - x2 - N) bad (range 512)
    --> ⊢ #({x ∈ range N | T n x}) ≤ N + G.natDegree
    · exact (card_filter_le ..).trans (by simp)
    --> e : n ∉ image₂ (fun x1 x2 => x1 - x2 - N) bad (range 512)
    --> ⊢ #({x ∈ range N | T n x}) ≤ 0 + G.natDegree
    obtain h | ⟨x, hx⟩ := eq_empty_or_nonempty {x ∈ range N | T n x}
    --> h : {x ∈ range N | T n x} = ∅
    · simp [h]
    --> x : ℕ;  hx : x ∈ {x ∈ range N | T n x}
    obtain ⟨⟨hp, h1, h2⟩, -⟩ := hT n x (mem_filter.1 hx).2
    --> hp : Nat.Prime (P n);  h1 : N + n ≤ P n;  h2 : P n < 512 + (N + n)
    refine le_add_left (card_zeros (N := N) hp (by omega) (fun h => e ?_) fun x hx => (mem_filter.1 hx).imp mem_range.1 fun h => (hT n x h).2)
    --> h : P n ∣ G.leadingCoeff.natAbs  ⊢ n ∈ image₂ (fun x1 x2 => x1 - x2 - N) bad (range 512)
    exact mem_image₂.2 ⟨P n, mem_filter.2 ⟨Nat.mem_primeFactors.2 ⟨hp, h, z⟩, by omega⟩, P n - N - n, mem_range.2 (by omega), by omega⟩
  --> ⊢ ∑ n ∈ range N, ((if n ∈ image₂ (fun x1 x2 => x1 - x2 - N) bad (range 512) then N else 0) + G.natDegree) ≤ (b * 512 + G.natDegree) * N
  rw [sum_add_distrib, sum_ite_mem, sum_const, sum_const, card_range, add_mul]
  --> ⊢ #(range N ∩ …) • N + N • G.natDegree ≤ b * 512 * N + G.natDegree * N
  refine add_le_add (Nat.mul_le_mul_right _ ((card_le_card inter_subset_right).trans ((card_image₂_le ..).trans ?_))) (mul_comm ..).le
  --> ⊢ #bad * #(range 512) ≤ b * 512
  rw [card_range]; /-> ⊢ #bad * 512 ≤ b * 512 -/ omega

theorem vanish {N : ℕ} (hN : N = 18014398509481984) (T : ℕ → ℕ → Prop) (P : ℕ → ℕ)
    (h : (1 : ℝ) / 10 ^ 9 < Chance.law.real {d | T (Chance.randint d 0 N) (Chance.randint d 1 N)})
    (hT : ∀ n x, T n x → ((P n).Prime ∧ N + n ≤ P n ∧ P n < 512 + (N + n)) ∧ Red (x : ZMod (P n)) 1100 f 0) (t : ℝ) : f t = 0 := by
  classical
  obtain ⟨d, hd⟩ := MeasureTheory.nonempty_of_measureReal_ne_zero (lt_trans (by norm_num) h).ne'
  --> d : Chance.Draw;  hd : d ∈ {d | T (Chance.randint d 0 N) (Chance.randint d 1 N)}
  generalize hk : 1100 = k at hT
  --> k : ℕ;  hk : 1100 = k
  --> hT : ∀ (n x : ℕ), T n x → (Nat.Prime (P n) ∧ N + n ≤ P n ∧ P n < 512 + (N + n)) ∧ Red (↑x) k f 0
  obtain ⟨b, hb⟩ : ∃ b, b = 26075 := ⟨_, rfl⟩
  obtain ⟨-, G, H, a1, -, a3, a4, a5⟩ := hT _ _ hd
  --> G : ℤ[X];  H : ℕ[X];  a1 : ∀ (t : ℝ), (aeval t) G = ↑QQ ^ k * f t;  a3 : G.natDegree ≤ 4096 * k
  --> a4 : ∀ (i : ℕ), (G.coeff i).natAbs ≤ H.coeff i;  a5 : eval 1 H ≤ BB ^ k
  by_contra ne
  --> ne : ¬f t = 0  ⊢ False
  have := card_passes (N := N) (b := b) (by omega) T P (G := G) (by rintro rfl; simpa [QQ_pos.ne', ne] using a1 t) ?_ fun n x h => ⟨(hT n x h).1, ?_⟩
  --> this : ∑ n ∈ range N, #({x ∈ range N | T n x}) ≤ (b * 512 + G.natDegree) * N
  · replace this := this.trans (Nat.mul_le_mul_right (m := 18000000) N (by omega))
    --> this : ∑ n ∈ range N, #({x ∈ range N | T n x}) ≤ 18000000 * N
    refine h.not_ge ((law_pairs (by omega) T).trans ((mul_le_mul_of_nonneg_right (Nat.cast_le.2 this) (by positivity)).trans ?_))
    --> ⊢ ↑(18000000 * N) * (1 / ↑N * (1 / ↑N)) ≤ 1 / 10 ^ 9
    rw [hN]; /-> ⊢ ↑(18000000 * 18014398509481984) * (1 / ↑18014398509481984 * (1 / ↑18014398509481984)) ≤ 1 / 10 ^ 9 -/ norm_num
  --> ⊢ G.leadingCoeff.natAbs ≤ N ^ b
  · refine (a4 _).trans (.trans ?_ (a5.trans ?_))
    --> ⊢ H.coeff G.natDegree ≤ eval 1 H
    · simp only [eval_eq_sum, one_pow, mul_one]
      --> ⊢ H.coeff G.natDegree ≤ H.sum fun e a => a
      by_cases e : G.natDegree ∈ H.support
      --> e : G.natDegree ∈ H.support
      exacts [single_le_sum (fun _ _ => Nat.zero_le _) e, notMem_support_iff.1 e ▸ Nat.zero_le _]
    --> ⊢ BB ^ k ≤ N ^ b
    · rw [BB_def, ← pow_mul, show N = 2 ^ 54 from hN, ← pow_mul]
      --> ⊢ 2 ^ (1280 * k) ≤ 2 ^ (54 * b)
      exact Nat.pow_le_pow_right (by omega) (by omega)
  --> n x : ℕ;  h : T n x  ⊢ (aeval ↑x) G = 0
  · obtain ⟨-, G', -, b1, b2, -⟩ := hT n x h
    --> G' : ℤ[X];  b1 : ∀ (t : ℝ), (aeval t) G' = ↑QQ ^ k * f t;  b2 : (aeval ↑x) G' = ↑QQ ^ k * 0
    rw [show G = G' from map_injective (algebraMap ℤ ℝ) Int.cast_injective (Polynomial.funext fun t => by simp only [eval_map_algebraMap, a1, b1]), b2, mul_zero]

end Gap.Tr.Eng
end
end

section -- Gap.TrRun
/-! What `f_trial` computes modulo `p`, without the memory layout (helper3). -/

noncomputable section
namespace Gap.Tr.Eng
open Prog Finset

/-- The integer that the first `t` steps make. -/
def big (s : ℕ → ℕ) : ℕ → ℤ
  | 0 => 0
  | t + 1 => big s t * (if s t % 32 = 0 then (-1 : ℤ) else (s t % 32 : ℕ)) ^ (s t / 32 % 2048) + (s t / 65536 % 281474976710656 : ℕ)

section
variable {M : Type} [AddCommMonoid M] (f : ℕ → M)

theorem sum_rows (B n : ℕ) : ∑ c ∈ range n, ∑ d ∈ range B, f (B * c + d) = ∑ j ∈ range (B * n), f j := by
  induction n with
  --> ⊢ ∑ c ∈ range 0, ∑ d ∈ range B, f (B * c + d) = ∑ j ∈ range (B * 0), f j
  | zero => rfl
  --> ih : ∑ c ∈ range n, ∑ d ∈ range B, f (B * c + d) = ∑ j ∈ range (B * n), f j
  --> ⊢ ∑ c ∈ range (n + 1), ∑ d ∈ range B, f (B * c + d) = ∑ j ∈ range (B * (n + 1)), f j
  | succ n ih => rw [sum_range_succ, ih, Nat.mul_succ, sum_range_add]

theorem sum_chunks (B n : ℕ) [NeZero B] : ∑ j ∈ range n, f j = ∑ c ∈ range (1 + n / B), ∑ d ∈ range (min B (n - B * c)), f (B * c + d) := by
  have := Nat.div_add_mod n B
  --> this : B * (n / B) + n % B = n
  have _ := Nat.mod_lt n (NeZero.pos B)
  --> x✝ : n % B < B
  conv_lhs => rw [← this, sum_range_add, ← sum_rows]
  --> ⊢ ∑ c ∈ range (n / B), ∑ d ∈ range B, f (B * c + d) + ∑ x ∈ range (n % B), f (B * (n / B) + x) = …
  rw [add_comm 1, sum_range_succ, show min B _ = n % B by omega]
  --> ⊢ … = ∑ x ∈ range (n / B), ∑ d ∈ range (min B (n - B * x)), f (B * x + d) + ∑ d ∈ range (n % B), f (B * (n / B) + d)
  refine congrArg (· + _) (sum_congr rfl fun c hc => ?_)
  --> c : ℕ;  hc : c ∈ range (n / B)
  --> ⊢ ∑ d ∈ range B, f (B * c + d) = ∑ d ∈ range (min B (n - B * c)), f (B * c + d)
  have : B * c + B ≤ _ := Nat.mul_le_mul_left B (mem_range.1 hc)
  --> this : B * c + B ≤ B * (n / B)
  rw [min_eq_left (by omega)]

end

variable [Prog] {p x h b t i j u : ℕ}

theorem cast_shl (r : ℕ) : (f_shl p r : ZMod p) = 134217728 * r := …  -- left out, as it's much like another proof

theorem cast_limbs (a b : ℕ) : (a * b : ZMod p) =
    (134217728 * (a / 134217728 : ℕ) + (a % 134217728 : ℕ)) * (134217728 * (b / 134217728 : ℕ) + (b % 134217728 : ℕ)) := by
  norm_cast; /-> ⊢ ↑(a * b) = ↑((134217728 * (a / 134217728) + a % 134217728) * (134217728 * (b / 134217728) + b % 134217728)) -/ simp only [Nat.div_add_mod]

theorem cast_mul (a b : ℕ) : (f_mul p a b : ZMod p) = a * b := by
  rw [f_mul_eq]
  --> ⊢ ↑(if b = 0 then 0 else (f_shl p (f_shl p (a / 134217728 * (b / 134217728)) + a / 134217728 * (b % 134217728) + a % 134217728 * (b / 134217728)) + a % 134217728 * (b % 134217728)) % p) = ↑a * ↑b
  split
  --> h✝ : b = 0  ⊢ ↑0 = ↑a * ↑b
  · simp [*]
  --> h✝ : ¬b = 0  ⊢ ↑(… % p) = ↑a * ↑b
  · rw [cast_limbs]; simp only [ZMod.natCast_mod, Nat.cast_add, Nat.cast_mul, cast_shl]; /-> ⊢ 134217728 * (134217728 * (↑(a / 134217728) * ↑(b / 134217728)) + ↑(a / 134217728) * ↑(b % 134217728) + ↑(a % 134217728) * ↑(b / 134217728)) + ↑(a % 134217728) * ↑(b % 134217728) = (134217728 * ↑(a / 134217728) + ↑(a % 134217728)) * (134217728 * ↑(b / 134217728) + ↑(b % 134217728)) -/ ring

/-- The only lemma that depends on the shape of the inner loop. -/
theorem cast_row (q n a da e v dv : ℕ) : (g_row p x h b q n a da e v dv : ZMod p) =
    ∑ c ∈ range n, ∑ d ∈ range 8, (g_res p (a + c * da + d * e) * g_old p x h b q (v + c * dv + d) : ZMod p) := by
  have this (a v) : (g_dot p x h b q a e v : ZMod p) = ∑ d ∈ range 8, (g_res p (a + d * e) * g_old p x h b q (v + d) : ZMod p) := by
    simp only [cast_limbs, sum_range_succ, sum_range_zero]
    simp only [g_dot_eq, Nat.cast_add, Nat.cast_mul, cast_shl]
    ring
  rw [sum_chunks _ 16]
  --> ⊢ ↑(g_row p x h b q n a da e v dv) = ∑ c ∈ range (1 + n / 16), ∑ d ∈ range (min 16 (n - 16 * c)), ∑ d_1 ∈ range 8, ↑(g_res p (a + (16 * c + d) * da + d_1 * e)) * ↑(g_old p x h b q (v + (16 * c + d) * dv + d_1))
  simp only [g_row_eq, ZMod.natCast_mod, Nat.cast_sum, this]

theorem cast_pow (a n : ℕ) : (f_pow p a n : ZMod p) = a ^ n := by
  induction n using Nat.strongRecOn generalizing a with | ind n ih =>
  --> ih : ∀ m < n, ∀ (a : ℕ), ↑(f_pow p a m) = ↑a ^ m
  rw [f_pow_eq]
  --> ⊢ ↑(if n = 0 then 1 else f_mul p (f_pow p (f_mul p a a) (n / 2)) (a ^ (n % 2))) = ↑a ^ n
  split
  --> h✝ : n = 0  ⊢ ↑1 = ↑a ^ n
  · simp [*]
  --> h✝ : ¬n = 0  ⊢ ↑(f_mul p (f_pow p (f_mul p a a) (n / 2)) (a ^ (n % 2))) = ↑a ^ n
  · rw [cast_mul, ih _ (by omega), cast_mul, Nat.cast_pow, ← sq, ← pow_mul, ← pow_add, Nat.div_add_mod]

def int (k : ℕ) : ℤ := big (fu_step k) (fu_steps k)

theorem cast_int (hp : 0 < p) (k t : ℕ) : (f_int p k t : ZMod p) = big (fu_step k) t := by
  induction t with
  --> ⊢ ↑(f_int p k 0) = ↑(big (fu_step k) 0)
  | zero => simp [f_int_eq _ _ 0, big]
  | succ t ih =>
    --> ih : ↑(f_int p k t) = ↑(big (fu_step k) t)  ⊢ ↑(f_int p k (t + 1)) = ↑(big (fu_step k) (t + 1))
    rw [f_int_eq, if_neg (by omega), Nat.add_sub_cancel, f_next_eq, big]
    --> ⊢ ↑(f_mul p (f_int p k t) (f_pow p (if fu_step k t % 32 = 0 then p - 1 else fu_step k t % 32) (fu_step k t / 32 % 2048)) + fu_step k t / 65536 % 281474976710656) = ↑(big (fu_step k) t * (if fu_step k t % 32 = 0 then -1 else ↑(fu_step k t % 32)) ^ (fu_step k t / 32 % 2048) + ↑(fu_step k t / 65536 % 281474976710656))
    simp only [Nat.cast_add, cast_mul, cast_pow, ih, Nat.cast_ite, Nat.cast_pred hp, ZMod.natCast_self, zero_sub,
      Int.cast_add, Int.cast_mul, Int.cast_pow, Int.cast_ite, Int.cast_neg, Int.cast_one, Int.cast_natCast]

theorem cast_unit : (f_unit p : ZMod p) = UU := by rw [f_unit_eq, UU_def, cast_mul, cast_pow, cast_pow, Nat.cast_mul, Nat.cast_pow, Nat.cast_pow]

theorem cast_inv (hp : p.Prime) (hp' : 144403552893600 < p) : (QQ * f_inv p : ZMod p) = 1 := by
  have := Fact.mk hp
  --> this : Fact (Nat.Prime p)
  rw [f_inv_eq, cast_pow, cast_mul, cast_unit, ← Nat.cast_mul, ← QQ_def, ← pow_succ', show p - 2 + 1 = p - 1 by omega]
  --> ⊢ ↑QQ ^ (p - 1) = 1
  apply ZMod.pow_card_sub_one_eq_one
  --> ⊢ ↑QQ ≠ 0
  rw [QQ_def, UU_def, Nat.cast_mul, Nat.cast_mul, Nat.cast_pow, Nat.cast_pow]
  --> ⊢ ↑144403552893600 * (↑2 ^ 384 * ↑5 ^ 64) ≠ 0
  refine mul_ne_zero ?_ (mul_ne_zero (pow_ne_zero _ ?_) (pow_ne_zero _ ?_)) <;>
    exact (ZMod.natCast_eq_zero_iff _ _).not.2 (Nat.not_dvd_of_pos_of_lt (by omega) (by omega))

theorem cast_advice (hp : 0 < p) (n : ℕ) :
    (f_advice p x n : ZMod p) = ∑ k ∈ range n, (f_inv p ^ 16 * int (4096 + k) * x ^ k : ZMod p) := by
  have this (i k) : (g_more p x i k : ZMod p) = ∑ j ∈ range k, (f_mono p x (i + j) : ZMod p) := by
    rw [sum_chunks _ 128]
    --> ⊢ ↑(g_more p x i k) = ∑ c ∈ range (1 + k / 128), ∑ d ∈ range (min 128 (k - 128 * c)), ↑(f_mono p x (i + (128 * c + d)))
    simp only [g_more_eq, g_some_eq, ZMod.natCast_mod, Nat.cast_sum, add_assoc]
  rw [sum_chunks _ 2048]
  --> ⊢ ↑(f_advice p x n) = ∑ c ∈ range (1 + n / 2048), ∑ d ∈ range (min 2048 (n - 2048 * c)), ↑(f_inv p) ^ 16 * ↑(int (4096 + (2048 * c + d))) * ↑x ^ (2048 * c + d)
  simp only [f_advice_eq, ZMod.natCast_mod, Nat.cast_sum, this, f_mono_eq, cast_mul, cast_pow, cast_int hp, int, mul_sum, mul_assoc]

/-- Entry `i` of slot `t` in batch `b` of height `h`. -/
def got (p x h b t i : ℕ) : ZMod p := if i < fu_size h t then g_val p x h b (f_addr h t i) else 0

theorem got_zero (e : fu_size h t ≤ i) : got p x h b t i = 0 := if_neg e.not_gt

theorem cast_trial : (f_trial p x : ZMod p) = ∑ h ∈ range 12, ∑ b ∈ range (fu_nb h), ∑ k ∈ range fu_nouts,
    g_sc p (f_coef k) * x ^ (8192 * f_claim k) * ∑ w ∈ range (3 ^ f_legs (f_side k 0)), f_weight (f_legs (f_side k 0)) h w *
      ∑ i ∈ range (f_m (h + f_wt w - f_legs (f_side k 0))), got p x h b (fu_last k 0 w) i * got p x h b (fu_last k 1 w) i := by
  simp only [f_trial_eq, ZMod.natCast_mod, Nat.cast_sum]
  --> ⊢ ∑ x_1 ∈ range 12, ∑ x_2 ∈ range (fu_nb x_1), ↑(g_done p x x_1 x_2) = …
  refine sum_congr rfl fun h hh => sum_congr rfl fun b hb => ?_
  --> h : ℕ;  hh : h ∈ range 12;  b : ℕ;  hb : b ∈ range (fu_nb h)  ⊢ ↑(g_done p x h b) = …
  simp only [g_done_eq, if_pos (mem_range.1 hb), g_task_eq, g_out_eq, ZMod.natCast_mod, Nat.cast_sum, cast_mul, cast_pow]
  --> ⊢ ∑ x_1 ∈ range fu_nouts, ↑(g_sc p (f_coef x_1)) * ↑x ^ (8192 * f_claim x_1) * ∑ x_2 ∈ range (3 ^ f_legs (f_side x_1 0)), ↑(f_weight (f_legs (f_side x_1 0)) h x_2) * ↑(g_pair p x h b (fu_last x_1 0 x_2) (fu_last x_1 1 x_2)) = …
  refine sum_congr rfl fun k hk => congrArg _ (sum_congr rfl fun w hw => congrArg _ ?_)
  --> k : ℕ;  hk : k ∈ range fu_nouts;  w : ℕ;  hw : w ∈ range (3 ^ f_legs (f_side k 0))
  --> ⊢ ↑(g_pair p x h b (fu_last k 0 w) (fu_last k 1 w)) = …
  have := ((a_outs.2.2 k (mem_range.1 hk) 0 (by omega)).2.2.2.2 w (mem_range.1 hw) h (mem_range.1 hh)).2.2.2.2.2
  --> this : fu_size h (fu_last k 0 w) ≤ f_m (h + f_wt w - f_legs (f_side k 0))
  simp only [got, ite_zero_mul_ite_zero, ← lt_min_iff]
  --> ⊢ … = ∑ i ∈ …, if i < min (fu_size h (fu_last k 0 w)) (fu_size h (fu_last k 1 w)) then ↑(g_val p x h b (f_addr h (fu_last k 0 w) i)) * ↑(g_val p x h b (f_addr h (fu_last k 1 w) i)) else 0
  simp only [← mem_range, sum_ite_mem, inter_eq_right.2 (range_mono (min_le_of_left_le this))]
  --> ⊢ … = ∑ x_1 ∈ range (min (fu_size h (fu_last k 0 w)) (fu_size h (fu_last k 1 w))), ↑(g_val p x h b (f_addr h (fu_last k 0 w) x_1)) * ↑(g_val p x h b (f_addr h (fu_last k 1 w) x_1))
  rw [sum_chunks _ 64]
  --> ⊢ … = ∑ c ∈ range (1 + min (fu_size h (fu_last k 0 w)) (fu_size h (fu_last k 1 w)) / 64), ∑ d ∈ range (min 64 (min (fu_size h (fu_last k 0 w)) (fu_size h (fu_last k 1 w)) - 64 * c)), ↑(g_val p x h b (f_addr h (fu_last k 0 w) (64 * c + d))) * ↑(g_val p x h b (f_addr h (fu_last k 1 w) (64 * c + d)))
  simp only [g_pair_eq, ZMod.natCast_mod, Nat.cast_sum, cast_mul]

def probe {R : Type} [Semiring R] (h b s : ℕ) (x : R) (i : ℕ) : R :=
  if i < f_m h ∧ i % fu_nb h = b then x ^ (if s = 0 then i / fu_nb h else 4096 - i / fu_nb h) else 0

abbrev Has (o i j : ℕ) : Prop := i < fu_dim o ∧ fu_lo o (i / 8) ≤ j / 8 ∧ j / 8 < fu_hi o (i / 8)

/-- The oriented block `o` of kind `k` in the memory `X`. -/
def block {R : Type} [Zero R] (X : ℕ → R) (k o i j : ℕ) : R :=
  if k = 1 then if Has o i j ∧ Has (f_flip o) j i then X (f_half o i + f_half (f_flip o) j) else 0
  else if i = j ∧ i < fu_dim o then X (fu_base o + 8 * i) else 0

variable (ht : t < fu_nslots) (hh : h < 12)
include ht hh

theorem val_addr (hi : i / 8 < (fu_size h t + 7) / 8) : g_val p x h b (f_addr h t i) = g_new p x h b (f_addr h t i) t i (f_sk t) := by
  obtain ⟨gap, own, -⟩ := a_layout t ht h hh
  --> gap : 0 < fu_gap t;  own : ∀ c < (fu_size h t + 7) / 8, fu_own h (fu_off h t + c * fu_gap t) = t
  have := f_addr_eq h t i
  --> this : f_addr h t i = 8 * (fu_off h t + i / 8 * fu_gap t) + i % 8
  rw [g_val_eq, show f_addr h t i / 8 = fu_off h t + i / 8 * fu_gap t by omega, own _ hi, Nat.add_sub_cancel_left, Nat.mul_div_cancel _ gap,
    show 8 * (i / 8) + _ = i by omega]

theorem cast_old (hi : i < fu_size h t) (hu : u < 3) (hj : j / 8 < (fu_size h (fu_src h t u) + 7) / 8) :
    g_old p x h b (f_addr h t i) (f_addr h (fu_src h t u) j) = got p x h b (fu_src h t u) j := by
  obtain ⟨hs, lt⟩ := (a_layout t ht h hh).2.2 u hu
  --> hs : fu_src h t u < fu_nslots
  --> lt : fu_size h (fu_src h t u) = 0 ∨ fu_size h t = 0 ∨ fu_off h (fu_src h t u) + (fu_size h (fu_src h t u) - 1) / 8 * fu_gap (fu_src h t u) < fu_off h t
  generalize fu_src h t u = s at *
  --> s : ℕ;  hj : j / 8 < (fu_size h s + 7) / 8;  hs : s < fu_nslots
  --> lt : fu_size h s = 0 ∨ fu_size h t = 0 ∨ fu_off h s + (fu_size h s - 1) / 8 * fu_gap s < fu_off h t
  --> ⊢ ↑(g_old p x h b (f_addr h t i) (f_addr h s j)) = got p x h b s j
  have := Nat.mul_le_mul_right (fu_gap s) (show j / 8 ≤ (fu_size h s - 1) / 8 by omega)
  --> this : j / 8 * fu_gap s ≤ (fu_size h s - 1) / 8 * fu_gap s
  rw [g_old_eq, if_pos (by rw [f_addr_eq, f_addr_eq]; omega), got]
  --> ⊢ ↑(g_val p x h b (f_addr h s j)) = if j < fu_size h s then ↑(g_val p x h b (f_addr h s j)) else 0
  split_ifs with e
  --> e : j < fu_size h s  ⊢ ↑(g_val p x h b (f_addr h s j)) = ↑(g_val p x h b (f_addr h s j))
  · rfl
  --> e : ¬j < fu_size h s  ⊢ ↑(g_val p x h b (f_addr h s j)) = 0
  · rw [val_addr hs hh hj, g_new_eq, if_neg e, Nat.cast_zero]

theorem cast_read (hi : i < fu_size h t) (hu : u < 3) : g_read p x h b (f_addr h t i) (fu_src h t u) i = got p x h b (fu_src h t u) i := by
  rw [g_read_eq]
  --> ⊢ ↑(if i < fu_size h (fu_src h t u) then g_old p x h b (f_addr h t i) (f_addr h (fu_src h t u) i) else 0) = got p x h b (fu_src h t u) i
  split
  --> h✝ : i < fu_size h (fu_src h t u)
  --> ⊢ ↑(g_old p x h b (f_addr h t i) (f_addr h (fu_src h t u) i)) = got p x h b (fu_src h t u) i
  · exact cast_old ht hh hi hu (by omega)
  --> h✝ : ¬i < fu_size h (fu_src h t u)  ⊢ ↑0 = got p x h b (fu_src h t u) i
  · rw [got_zero (by omega), Nat.cast_zero]

theorem got_new (hi : i < fu_size h t) : got p x h b t i = g_new p x h b (f_addr h t i) t i (f_sk t) := by
  rw [got, if_pos hi, val_addr ht hh (by omega)]

theorem got_probe (e : fu_reg t = 1) : got p x h b t i = probe h b (fu_side t) (x : ZMod p) i := by
  rw [probe, ← (a_sizes t ht h hh).1.neg_resolve_left e, ite_and]
  --> ⊢ got p x h b t i = if i < fu_size h t then if i % fu_nb h = b then ↑x ^ if fu_side t = 0 then i / fu_nb h else 4096 - i / fu_nb h else 0 else 0
  refine ite_congr rfl (fun hi => ?_) fun _ => rfl
  --> hi : i < fu_size h t  ⊢ ↑(g_val p x h b (f_addr h t i)) = …
  rw [val_addr ht hh (by omega), g_new_eq, if_pos hi, if_pos (by rw [f_sk_eq, e]; rfl), Nat.cast_ite, cast_pow, Nat.cast_zero]

theorem got_lin (e : 3 ≤ f_sk t) : got p x h b t i = ∑ u ∈ range 3, g_coef p h t u * got p x h b (fu_src h t u) i := by
  obtain hi | hi := lt_or_ge i (fu_size h t)
  --> hi : i < fu_size h t
  · rw [got_new ht hh hi, g_new_eq, if_pos hi, if_neg (by omega), if_neg (by omega), if_neg (by omega), ZMod.natCast_mod, Nat.cast_sum]
    --> ⊢ ∑ x_1 ∈ range 3, ↑(f_mul p (g_coef p h t x_1) (g_read p x h b (f_addr h t i) (fu_src h t x_1) i)) = …
    exact sum_congr rfl fun u hu => by rw [cast_mul, cast_read ht hh hi (mem_range.1 hu)]
  --> hi : fu_size h t ≤ i
  · rw [got_zero hi, sum_eq_zero fun u hu => ?_]
    --> u : ℕ;  hu : u ∈ range 3  ⊢ ↑(g_coef p h t u) * got p x h b (fu_src h t u) i = 0
    rw [got_zero ((((a_sizes t ht h hh).2.2.2.resolve_left (by omega)).1 u (mem_range.1 hu)).trans hi), mul_zero]

theorem got_block (e : f_sk t = 1 ∨ f_sk t = 2) : got p x h b t i =
    ∑ j ∈ range (f_m (f_ht h t)), block (fun q => (g_res p q : ZMod p)) (f_sk t) (f_ob h t) i j * got p x h b (fu_src h t 0) j := by
  obtain e | e := e
  swap
  --> e : f_sk t = 2
  · obtain ⟨h1, h2⟩ := (a_sizes t ht h hh).2.2.1.neg_resolve_left e
    --> h1 : fu_size h t ≤ f_m (f_ht h t)
    --> h2 : fu_size h t = min (fu_dim (f_ob h t)) (fu_size h (fu_src h t 0))
    simp only [block, e, Nat.reduceEqDiff, if_false, ite_and, ite_mul, zero_mul, sum_ite_eq, mem_range]
    --> ⊢ got p x h b t i = if i < f_m (f_ht h t) then if i < fu_dim (f_ob h t) then ↑(g_res p (fu_base (f_ob h t) + 8 * i)) * got p x h b (fu_src h t 0) i else 0 else 0
    obtain hi | hi := lt_or_ge i (fu_size h t)
    --> hi : i < fu_size h t
    · rw [if_pos (by omega), if_pos (by omega), got_new ht hh hi, g_new_eq, if_pos hi, e, ← cast_read ht hh hi (by omega), ← cast_mul]; rfl
    --> hi : fu_size h t ≤ i
    · rw [got_zero hi, ← ite_and]
      --> ⊢ 0 = if i < f_m (f_ht h t) ∧ i < fu_dim (f_ob h t) then … else 0
      exact (ite_eq_right_iff.2 fun _ => by rw [got_zero (by omega), mul_zero]).symm
  --> e : f_sk t = 1
  obtain ⟨ho, h1, h2, h3⟩ := (a_sizes t ht h hh).2.1.neg_resolve_left e
  --> ho : f_ob h t < 2 * fu_nblks;  h1 : fu_size h (fu_src h t 0) ≤ f_m (f_ht h t)
  --> h2 : fu_size h t = if fu_size h (fu_src h t 0) = 0 then 0 else fu_dim (f_ob h t)
  --> h3 : fu_dim (f_flip (f_ob h t)) % 8 = 0 ∨ fu_size h (fu_src h t 0) ≤ fu_dim (f_flip (f_ob h t))
  simp only [block, e, if_true, ite_mul, zero_mul]
  --> ⊢ got p x h b t i = ∑ x_1 ∈ range (f_m (f_ht h t)), if Has (f_ob h t) i x_1 ∧ Has (f_flip (f_ob h t)) x_1 i then ↑(g_res p (f_half (f_ob h t) i + f_half (f_flip (f_ob h t)) x_1)) * got p x h b (fu_src h t 0) x_1 else 0
  obtain hi | hi := le_or_gt (fu_size h t) i
  --> hi : fu_size h t ≤ i
  · rw [got_zero hi, sum_eq_zero fun j _ => ite_eq_right_iff.2 fun a => ?_]
    --> j : ℕ;  x✝ : j ∈ range (f_m (f_ht h t));  a : Has (f_ob h t) i j ∧ Has (f_flip (f_ob h t)) j i
    --> ⊢ ↑(g_res p (f_half (f_ob h t) i + f_half (f_flip (f_ob h t)) j)) * got p x h b (fu_src h t 0) j = 0
    rw [got_zero (by split at h2 <;> omega), mul_zero]
  --> hi : i < fu_size h t
  have old := fun j => @cast_old _ p x h b t i j 0 ht hh hi (by omega)
  --> old : ∀ (j : ℕ), j / 8 < (fu_size h (fu_src h t 0) + 7) / 8 → ↑(g_old p x h b (f_addr h t i) (f_addr h (fu_src h t 0) j)) = got p x h b (fu_src h t 0) j
  rw [got_new ht hh hi, g_new_eq, if_pos hi, if_neg (by omega), if_pos e, g_dense_eq, cast_row]
  generalize f_ob h t = o, fu_src h t 0 = s at *
  --> o s : ℕ;  ho : o < 2 * fu_nblks;  h1 : fu_size h s ≤ f_m (f_ht h t)
  --> h2 : fu_size h t = if fu_size h s = 0 then 0 else fu_dim o
  --> h3 : fu_dim (f_flip o) % 8 = 0 ∨ fu_size h s ≤ fu_dim (f_flip o)
  --> old : ∀ (j : ℕ), j / 8 < (fu_size h s + 7) / 8 → ↑(g_old p x h b (f_addr h t i) (f_addr h s j)) = got p x h b s j
  --> ⊢ (long)
  replace h2 : i < fu_dim o := by split at h2 <;> omega
  have tile := a_tiles o ho (i / 8) (by omega)
  --> tile : ∀ j < fu_hi o (i / 8), j < fu_lo o (i / 8) ∨ 8 * j < fu_dim (f_flip o) ∧ fu_lo (f_flip o) j ≤ i / 8 ∧ i / 8 < fu_hi (f_flip o) j
  --> ⊢ (long)
  unfold Has
  generalize fu_lo o (i / 8) = lo at *
  --> lo : ℕ;  tile : ∀ j < fu_hi o (i / 8), j < lo ∨ …  ⊢ (long)
  generalize hn : min _ _ - lo = n
  --> n : ℕ;  hn : min (fu_hi o (i / 8)) ((7 + fu_size h s) / 8) - lo = n  ⊢ (long)
  trans ∑ j ∈ Ico (8 * lo) (8 * lo + 8 * n), g_res p (f_half o i + f_half (f_flip o) j) * got p x h b s j
  --> ⊢ ∑ c ∈ range n, ∑ d ∈ range 8, ↑(g_res p (f_half o i + f_half (f_flip o) (8 * lo) + c * fu_stride (f_flip o) + d * fu_small (f_flip o))) * ↑(g_old p x h b (f_addr h t i) (f_addr h s (8 * lo) + c * (8 * fu_gap s) + d)) = ∑ j ∈ Ico (8 * lo) (8 * lo + 8 * n), ↑(g_res p (f_half o i + f_half (f_flip o) j)) * got p x h b s j
  · rw [sum_Ico_eq_sum_range, Nat.add_sub_cancel_left, ← sum_rows]
    --> ⊢ … = ∑ c ∈ range n, ∑ d ∈ range 8, ↑(g_res p (f_half o i + f_half (f_flip o) (8 * lo + (8 * c + d)))) * got p x h b s (8 * lo + (8 * c + d))
    refine sum_congr rfl fun c hc => sum_congr rfl fun d hd => ?_
    --> c : ℕ;  hc : c ∈ range n;  d : ℕ;  hd : d ∈ range 8
    --> ⊢ ↑(g_res p (f_half o i + f_half (f_flip o) (8 * lo) + c * fu_stride (f_flip o) + d * fu_small (f_flip o))) * ↑(g_old p x h b (f_addr h t i) (f_addr h s (8 * lo) + c * (8 * fu_gap s) + d)) = ↑(g_res p (f_half o i + f_half (f_flip o) (8 * lo + (8 * c + d)))) * got p x h b s (8 * lo + (8 * c + d))
    rw [mem_range] at hc hd
    --> hc : c < n;  hd : d < 8
    clear h3
    have : (8 * lo + (8 * c + d)) / 8 = lo + c ∧ (8 * lo + (8 * c + d)) % 8 = d ∧ 8 * lo / 8 = lo := by clear hn; omega
    rw [← old _ (by omega)]
    --> ⊢ … = … * ↑(g_old p x h b (f_addr h t i) (f_addr h s (8 * lo + (8 * c + d))))
    simp only [f_half_eq (f_flip o), f_addr_eq h s, this, Nat.mul_mod_right]
    congr 3 <;> ring
  --> ⊢ ∑ j ∈ Ico (8 * lo) (8 * lo + 8 * n), ↑(g_res p (f_half o i + f_half (f_flip o) j)) * got p x h b s j = ∑ x_1 ∈ range (f_m (f_ht h t)), if (i < fu_dim o ∧ lo ≤ x_1 / 8 ∧ x_1 / 8 < fu_hi o (i / 8)) ∧ x_1 < fu_dim (f_flip o) ∧ fu_lo (f_flip o) (x_1 / 8) ≤ i / 8 ∧ i / 8 < fu_hi (f_flip o) (x_1 / 8) then ↑(g_res p (f_half o i + f_half (f_flip o) x_1)) * got p x h b s x_1 else 0
  rw [← sum_filter]
  --> ⊢ … = ∑ a ∈ range (f_m (f_ht h t)) with (i < fu_dim o ∧ lo ≤ a / 8 ∧ a / 8 < fu_hi o (i / 8)) ∧ a < fu_dim (f_flip o) ∧ fu_lo (f_flip o) (a / 8) ≤ i / 8 ∧ i / 8 < fu_hi (f_flip o) (a / 8), ↑(g_res p (f_half o i + f_half (f_flip o) a)) * got p x h b s a
  refine sum_congr_of_eq_on_inter (fun j a b => ?_) (fun j a b => ?_) fun _ _ _ => rfl
  --> old : ∀ (j : ℕ), j / 8 < (fu_size h s + 7) / 8 → ↑(g_old p x h b✝ (f_addr h t i) (f_addr h s j)) = got p x h b✝ s j
  --> j : ℕ;  a : j ∈ Ico (8 * lo) (8 * lo + 8 * n)
  --> b : j ∉ {a ∈ range (f_m (f_ht h t)) | (i < fu_dim o ∧ lo ≤ a / 8 ∧ a / 8 < fu_hi o (i / 8)) ∧ a < fu_dim (f_flip o) ∧ fu_lo (f_flip o) (a / 8) ≤ i / 8 ∧ i / 8 < fu_hi (f_flip o) (a / 8)}
  --> ⊢ ↑(g_res p (f_half o i + f_half (f_flip o) j)) * got p x h b✝ s j = 0
  all_goals
    simp only [mem_filter, mem_range, mem_Ico] at a b
    have := tile (j / 8)
    rw [got_zero (by omega), mul_zero]

end Gap.Tr.Eng
end
end

section -- Gap.TrNode
/-! The tensors that the nodes denote (helper3). -/

noncomputable section
namespace Gap.Tr.Eng
open Matrix Prog Finset

variable [Prog] {r n : ℕ} {U : Tn St}

theorem flip_flip (r : ℕ) : f_flip (f_flip r) = r := by simp only [f_flip_eq]; omega

theorem view_flip (r : ℕ) : f_kind (f_flip r) = f_kind r ∧ f_legs (f_flip r) = f_legs r ∧ f_arg (f_flip r) = f_arg r ∧
    f_new (f_flip r) = f_new r ∧ f_at (f_flip r) = f_at r ∧ ∀ u, f_raw (f_flip r) u = f_raw r u := by
  simp only [f_raw_eq, f_new_eq, f_at_eq, f_kind_eq, f_legs_eq, f_arg_eq, show f_flip r / 2 = r / 2 by rw [f_flip_eq]; omega, true_and, implies_true]

theorem flip_even (r : ℕ) : f_flip r % 2 = 0 ↔ ¬r % 2 = 0 := by rw [f_flip_eq]; omega

theorem kid_flip {u : ℕ} (hu : u ≤ 1) : f_flip (f_kid r (if f_kind r = 3 then 1 - u else u)) = f_kid (f_flip r) u := …  -- left out, as it's much like another proof

section
variable (hr : r < 131072)
include hr

theorem flip_lt : f_flip r < 131072 := by rw [f_flip_eq]; /-> ⊢ r + 1 - 2 * (r % 2) < 131072 -/ omega

theorem legs_eq : f_legs r = f_pos r + f_new r + f_pos (f_flip r) := by
  have := (a_typed r hr).2.1
  --> this : f_at r + f_new r ≤ f_legs r
  simp only [f_pos_eq, view_flip, flip_even]
  --> ⊢ f_legs r = (if r % 2 = 0 then f_at r else f_legs r - f_new r - f_at r) + f_new r + if ¬r % 2 = 0 then f_at r else f_legs r - f_new r - f_at r
  split_ifs <;> omega

theorem legs_one (h : f_kind r = 0) : f_legs r = 0 := (a_typed r hr).2.2.1.resolve_right (by omega)

theorem legs_mul (h : f_kind r = 3) : f_legs r = f_legs (f_kid r 0) + f_legs (f_kid r 1) := (a_typed r hr).2.2.2.2.1.neg_resolve_left h

theorem legs_lin (h : 4 ≤ f_kind r) : f_legs r = f_pos r + f_nout (f_kind r) + f_pos (f_flip r) ∧
    f_legs (f_kid r 0) = f_pos r + f_nin (f_kind r) + f_pos (f_flip r) ∧ f_legs (f_kid r 1) = f_legs (f_kid r 0) := by
  have a := (a_typed r hr).2.2.2.2.2.resolve_left (by omega)
  --> a : ∀ u < 3, f_legs (f_kid r u) + f_nout (f_kind r) = f_legs r + f_nin (f_kind r)
  have b := legs_eq hr
  --> b : f_legs r = f_pos r + f_new r + f_pos (f_flip r)
  rw [f_new_eq, if_neg (by omega)] at b
  --> b : f_legs r = f_pos r + f_nout (f_kind r) + f_pos (f_flip r)
  have := a 0; have := a 1; /-> this✝ : 0 < 3 → f_legs (f_kid r 0) + f_nout (f_kind r) = f_legs r + f_nin (f_kind r);  this : 1 < 3 → f_legs (f_kid r 1) + f_nout (f_kind r) = f_legs r + f_nin (f_kind r) -/ omega

end

def scal (k : ℕ) : ℝ := int k / QQ

def entry (q : ℕ) : ℝ := ∑ k ∈ range (fu_entry q 0 % 16 + 1), scal (fu_entry q k / 16 % 4096) * (fu_entry q k / 65536 % 281474976710656 : ℕ)

def input (r n w : ℕ) : ℕ → ℕ → ℝ := block entry (f_kind r) (fu_blk r n w)

inductive Den : ℕ → Tn St → Prop
  | one {r : ℕ} (hr : r < 131072) (hk : f_kind r = 0) : Den r fun _ => 1
  | inp {r : ℕ} (hr : r < 131072) (hk : f_kind r = 1 ∨ f_kind r = 2) : Den r (dense (input r))
  | mul {r U V : _} (hr : r < 131072) (hk : f_kind r = 3) : Den (f_kid r 0) U → Den (f_kid r 1) V → Den r (tmul (f_legs (f_kid r 0)) U V)
  | lin {r U V : _} (hr : r < 131072) (hk : 4 ≤ f_kind r) : Den (f_kid r 0) U → Den (f_kid r 1) V →
    Den r (lop (f_kind r) (f_pos r) (scal (f_arg r)) U V)
  | congr {r U V : _} : Den r U → Same (f_legs r) U V → Den r V

theorem exists_den (hr : r < 131072) : ∃ U, Den r U := by
  induction r using Nat.strongRecOn with | ind r ih =>
  --> ih : ∀ m < r, m < 131072 → ∃ U, Den m U
  obtain h | h | h : f_kind r = 0 ∨ (f_kind r = 1 ∨ f_kind r = 2) ∨ f_kind r = 3 ∨ 4 ≤ f_kind r := by omega
  · exact ⟨_, .one hr h⟩
  · exact ⟨_, .inp hr h⟩
  have := (a_typed r hr).2.2.2.1.resolve_left (by omega)
  --> this : f_kid r 0 / 2 < r / 2 ∧ f_kid r 1 / 2 < r / 2
  obtain ⟨U, a⟩ := ih (f_kid r 0) (by omega) (by omega)
  --> U : Tn St;  a : Den (f_kid r 0) U
  obtain ⟨V, b⟩ := ih (f_kid r 1) (by omega) (by omega)
  --> V : Tn St;  b : Den (f_kid r 1) V
  exact h.elim (⟨_, .mul hr · a b⟩) (⟨_, .lin hr · a b⟩)

theorem Den.flip (h : Den r U) : Den (f_flip r) (ttr U) := by
  induction h with
  | one hr hk =>
    --> hr : r✝ < 131072;  hk : f_kind r✝ = 0  ⊢ Den (f_flip r✝) (ttr fun x => 1)
    refine (one (flip_lt hr) (by simpa only [view_flip])).congr ?_
    --> ⊢ Same (f_legs (f_flip r✝)) (fun x => 1) (ttr fun x => 1)
    simp [view_flip, legs_one hr hk, Same, ttr]
  | @inp r hr hk =>
    --> hr : r < 131072;  hk : f_kind r = 1 ∨ f_kind r = 2  ⊢ Den (f_flip r) (ttr (dense (input r)))
    refine (inp (flip_lt hr) (by simpa only [view_flip])).congr (ttr_dense fun n hn N hN w hw e i j => ?_)
    --> n : ℕ;  hn : n < 12;  N : ℕ;  hN : N < 12;  w : ℕ;  hw : w < 3 ^ f_legs (f_flip r)
    --> e : n + f_wt w = N + f_legs (f_flip r);  i j : ℕ
    --> ⊢ input (f_flip r) n w i j = input r N (f_rev (f_legs (f_flip r)) w) j i
    simp only [input, view_flip] at hw e ⊢
    --> hw : w < 3 ^ f_legs r;  e : n + f_wt w = N + f_legs r
    --> ⊢ block entry (f_kind r) (fu_blk (f_flip r) n w) i j = block entry (f_kind r) (fu_blk r N (f_rev (f_legs r) w)) j i
    rw [(((a_mirror r hr).resolve_left (by omega)).resolve_left (by omega) n hn N hN w hw).neg_resolve_left e]
    --> ⊢ block entry (f_kind r) (if f_kind r = 1 then f_flip (fu_blk r N (f_rev (f_legs r) w)) else fu_blk r N (f_rev (f_legs r) w)) i j = …
    refine ite_congr rfl (fun h => ?_) fun h => ?_
    --> h : f_kind r = 1  ⊢ (long)
    · simp only [if_pos h, flip_flip]; exact if_congr and_comm (congrArg _ (add_comm ..)) rfl
    --> h : ¬f_kind r = 1
    --> ⊢ (if i = j ∧ i < fu_dim … then entry (fu_base (if f_kind r = 1 then f_flip (fu_blk r N (f_rev (f_legs r) w)) else fu_blk r N (f_rev (f_legs r) w)) + 8 * i) else 0) = if j = i ∧ j < fu_dim (fu_blk r N (f_rev (f_legs r) w)) then entry (fu_base (fu_blk r N (f_rev (f_legs r) w)) + 8 * j) else 0
    · simp only [if_neg h]; /-> ⊢ (if i = j ∧ i < … then entry (… + 8 * i) else 0) = if j = i ∧ j < fu_dim (fu_blk r N (f_rev (f_legs r) w)) then entry (fu_base (fu_blk r N (f_rev (f_legs r) w)) + 8 * j) else 0 -/ exact if_ctx_congr (by omega) (fun e => by rw [e.1]) fun _ => rfl
  | @mul r U V hr hk _ _ a b =>
    --> V : Tn St;  hr : r < 131072;  hk : f_kind r = 3;  a✝¹ : Den (f_kid r 0) U;  a✝ : Den (f_kid r 1) V
    --> a : Den (f_flip (f_kid r 0)) (ttr U);  b : Den (f_flip (f_kid r 1)) (ttr V)
    --> ⊢ Den (f_flip r) (ttr (tmul (f_legs (f_kid r 0)) U V))
    have e : f_kid (f_flip r) 0 = f_flip (f_kid r 1) := by rw [← kid_flip zero_le_one, if_pos hk]; rfl
    refine (mul (V := ttr U) (flip_lt hr) (by simpa only [view_flip]) (e ▸ b) (by rwa [← kid_flip le_rfl, if_pos hk])).congr ?_
    --> ⊢ Same (f_legs (f_flip r)) (tmul (f_legs (f_kid (f_flip r) 0)) (ttr V) (ttr U)) …
    simp only [e, view_flip]
    --> ⊢ Same (f_legs r) (tmul (f_legs (f_kid r 1)) (ttr V) (ttr U)) (ttr (tmul (f_legs (f_kid r 0)) U V))
    rw [legs_mul hr hk, add_comm]; exact ttr_tmul
  | @lin r U V hr hk _ _ a b =>
    --> V : Tn St;  hr : r < 131072;  hk : 4 ≤ f_kind r;  a✝¹ : Den (f_kid r 0) U;  a✝ : Den (f_kid r 1) V
    --> a : Den (f_flip (f_kid r 0)) (ttr U);  b : Den (f_flip (f_kid r 1)) (ttr V)
    --> ⊢ Den (f_flip r) (ttr (lop (f_kind r) (f_pos r) (scal (f_arg r)) U V))
    refine (lin (U := ttr U) (V := ttr V) (flip_lt hr) (by simpa only [view_flip]) (by rwa [← kid_flip zero_le_one, if_neg (by omega)])
      (by rwa [← kid_flip le_rfl, if_neg (by omega)])).congr ?_
    --> ⊢ Same (f_legs (f_flip r)) (lop (f_kind (f_flip r)) (f_pos (f_flip r)) (scal (f_arg (f_flip r))) (ttr U) (ttr V)) …
    simp only [view_flip]
    --> ⊢ Same (f_legs r) (lop (f_kind r) (f_pos (f_flip r)) (scal (f_arg r)) (ttr U) (ttr V)) …
    exact fun w hw => ttr_lop hk (a_typed r hr).1 w (by have := legs_lin hr hk; omega)
  --> a✝ : Den r✝ U✝;  e : Same (f_legs r✝) U✝ V✝;  a : Den (f_flip r✝) (ttr U✝)
  --> ⊢ Den (f_flip r✝) (ttr V✝)
  | congr _ e a => exact a.congr (by simpa only [view_flip] using e.ttr)

def actInp (n r k : ℕ) (y : ℕ → ℕ → ℝ) (w i : ℕ) : ℝ := ∑ l ∈ range (f_m (n + f_wt (w / 3 ^ f_legs r) - k)),
  input r (n + f_wt (w / 3 ^ f_legs r) - k) (w % 3 ^ f_legs r) i l * y (w / 3 ^ f_legs r) l

def actLin (n r j : ℕ) (y z : ℕ → ℕ → ℝ) (w l : ℕ) : ℝ := letI k := f_kind r; letI i := f_pos r
  ∑ u ∈ range 3, cf k (n + f_wt (w / 3 ^ i / 3 ^ f_nout k) - (f_pos (f_flip r) + j)) (w / 3 ^ i % 3 ^ f_nout k) u *
    (if k = 5 then scal (f_arg r) else 1) * (if u = 0 then y else z) (f_key k i (f_nout k) w u) l

/-- `H v y` is a notion of "register `v` holds `y`" that `f_make` respects. -/
structure Holding (n : ℕ) (H : ℕ → (ℝ → ℕ → ℕ → ℝ) → Prop) : Prop where
  zero y : H 0 y
  inp {r v y} k : r < 131072 → f_kind r = 1 ∨ f_kind r = 2 → H v y → H (f_make r v v k) fun ξ => actInp n r k (y ξ)
  lin {r v w y z} k : r < 131072 → 4 ≤ f_kind r → H v y → H w z → H (f_make r v w k) fun ξ => actLin n r k (y ξ) (z ξ)

variable {H : ℕ → (ℝ → ℕ → ℕ → ℝ) → Prop} {y₀ : ℝ → ℕ → ℝ}

theorem Den.app (h : Den r U) (hH : Holding n H) (d : ℕ) {v k D y} (hv : H v y) (hy : ∀ ξ, Rep n (y₀ ξ) k D (y ξ)) :
    ∃ z, H (f_app d r v k) z ∧ ∀ ξ, Rep n (y₀ ξ) (f_legs r + k) (tmul (f_legs r) U D) (z ξ) := by
  have fuel {d v z} (h : H v z) : H (if d = 0 then 0 else v) z := by split; /-> h✝ : d = 0  ⊢ H 0 z -/ exacts [hH.zero _, h]
  induction h generalizing d v k D y with
  | one hr hk =>
    --> hr : r✝ < 131072;  hk : f_kind r✝ = 0
    --> ⊢ ∃ z, H (f_app d r✝ v k) z ∧ ∀ (ξ : ℝ), Rep n (y₀ ξ) (f_legs r✝ + k) (tmul (f_legs r✝) (fun x => 1) D) (z ξ)
    rw [f_app_eq, if_pos hk, legs_one hr hk, zero_add]
    --> ⊢ ∃ z, H (if d = 0 then 0 else v) z ∧ ∀ (ξ : ℝ), Rep n (y₀ ξ) k (tmul 0 (fun x => 1) D) (z ξ)
    exact ⟨y, fuel hv, fun ξ => (hy ξ).congr fun w _ => (one_mul _).symm⟩
  | @inp r hr hk =>
    --> hr : r < 131072;  hk : f_kind r = 1 ∨ f_kind r = 2
    --> ⊢ ∃ z, H (f_app d r v k) z ∧ ∀ (ξ : ℝ), Rep n (y₀ ξ) (f_legs r + k) (tmul (f_legs r) (dense (input r)) D) (z ξ)
    rw [f_app_eq, if_neg (c := f_kind r = 0) (by omega), if_pos (c := _ < _) (by omega), f_both_eq]
    --> ⊢ ∃ z, H (if d = 0 then 0 else f_make r v v k) z ∧ …
    exact ⟨_, fuel (hH.inp k hr hk hv), fun ξ => (hy ξ).mul⟩
  | @mul r U V hr hk _ _ a b =>
    --> V : Tn St;  hr : r < 131072;  hk : f_kind r = 3;  a✝¹ : Den (f_kid r 0) U;  a✝ : Den (f_kid r 1) V
    --> a : ∀ (d : ℕ) {v k : ℕ} {D : Tn St} {y : ℝ → ℕ → ℕ → ℝ}, H v y → (∀ (ξ : ℝ), Rep n (y₀ ξ) k D (y ξ)) → ∃ z, H (f_app d (f_kid r 0) v k) z ∧ ∀ (ξ : ℝ), Rep n (y₀ ξ) (f_legs (f_kid r 0) + k) (tmul (f_legs (f_kid r 0)) U D) (z ξ)
    --> b : ∀ (d : ℕ) {v k : ℕ} {D : Tn St} {y : ℝ → ℕ → ℕ → ℝ}, H v y → (∀ (ξ : ℝ), Rep n (y₀ ξ) k D (y ξ)) → ∃ z, H (f_app d (f_kid r 1) v k) z ∧ ∀ (ξ : ℝ), Rep n (y₀ ξ) (f_legs (f_kid r 1) + k) (tmul (f_legs (f_kid r 1)) V D) (z ξ)
    --> ⊢ ∃ z, H (f_app d r v k) z ∧ ∀ (ξ : ℝ), Rep n (y₀ ξ) (f_legs r + k) (tmul (f_legs r) (tmul (f_legs (f_kid r 0)) U V) D) (z ξ)
    obtain ⟨z, h1, h2⟩ := b (d - 1) hv hy
    --> z : ℝ → ℕ → ℕ → ℝ;  h1 : H (f_app (d - 1) (f_kid r 1) v k) z
    --> h2 : ∀ (ξ : ℝ), Rep n (y₀ ξ) (f_legs (f_kid r 1) + k) (tmul (f_legs (f_kid r 1)) V D) (z ξ)
    obtain ⟨z, h3, h4⟩ := a (d - 1) h1 h2
    --> h1 : H (f_app (d - 1) (f_kid r 1) v k) z✝
    --> h2 : ∀ (ξ : ℝ), Rep n (y₀ ξ) (f_legs (f_kid r 1) + k) (tmul (f_legs (f_kid r 1)) V D) (z✝ ξ)
    --> h3 : H (f_app (d - 1) (f_kid r 0) (f_app (d - 1) (f_kid r 1) v k) (f_legs (f_kid r 1) + k)) z
    --> h4 : ∀ (ξ : ℝ), Rep n (y₀ ξ) (f_legs (f_kid r 0) + (f_legs (f_kid r 1) + k)) (tmul (f_legs (f_kid r 0)) U (tmul (f_legs (f_kid r 1)) V D)) (z ξ)
    rw [f_app_eq, hk, legs_mul hr hk, tmul_assoc, add_assoc]
    exact ⟨z, fuel h3, h4⟩
  | @lin r U V hr hk _ _ a b =>
    --> V : Tn St;  hr : r < 131072;  hk : 4 ≤ f_kind r;  a✝¹ : Den (f_kid r 0) U;  a✝ : Den (f_kid r 1) V
    --> a : ∀ (d : ℕ) {v k : ℕ} {D : Tn St} {y : ℝ → ℕ → ℕ → ℝ}, H v y → (∀ (ξ : ℝ), Rep n (y₀ ξ) k D (y ξ)) → ∃ z, H (f_app d (f_kid r 0) v k) z ∧ ∀ (ξ : ℝ), Rep n (y₀ ξ) (f_legs (f_kid r 0) + k) (tmul (f_legs (f_kid r 0)) U D) (z ξ)
    --> b : ∀ (d : ℕ) {v k : ℕ} {D : Tn St} {y : ℝ → ℕ → ℕ → ℝ}, H v y → (∀ (ξ : ℝ), Rep n (y₀ ξ) k D (y ξ)) → ∃ z, H (f_app d (f_kid r 1) v k) z ∧ ∀ (ξ : ℝ), Rep n (y₀ ξ) (f_legs (f_kid r 1) + k) (tmul (f_legs (f_kid r 1)) V D) (z ξ)
    --> ⊢ ∃ z, H (f_app d r v k) z ∧ ∀ (ξ : ℝ), Rep n (y₀ ξ) (f_legs r + k) (tmul (f_legs r) (lop (f_kind r) (f_pos r) (scal (f_arg r)) U V) D) (z ξ)
    obtain ⟨y1, a1, a2⟩ := a (d - 1) hv hy
    --> y1 : ℝ → ℕ → ℕ → ℝ;  a1 : H (f_app (d - 1) (f_kid r 0) v k) y1
    --> a2 : ∀ (ξ : ℝ), Rep n (y₀ ξ) (f_legs (f_kid r 0) + k) (tmul (f_legs (f_kid r 0)) U D) (y1 ξ)
    obtain ⟨y2, b1, b2⟩ := b (d - 1) hv hy
    --> y2 : ℝ → ℕ → ℕ → ℝ;  b1 : H (f_app (d - 1) (f_kid r 1) v k) y2
    --> b2 : ∀ (ξ : ℝ), Rep n (y₀ ξ) (f_legs (f_kid r 1) + k) (tmul (f_legs (f_kid r 1)) V D) (y2 ξ)
    obtain ⟨w, z, hw, e, h4, h5⟩ : ∃ w z, H w z ∧ f_app d r v k = (if d = 0 then 0 else f_make r (f_app (d - 1) (f_kid r 0) v k) w k) ∧
        (f_kind r = 4 → z = y2) ∧ (f_kind r ≠ 4 → z = y1) := by
      rw [f_app_eq, if_neg (c := f_kind r = 0) (by omega), if_neg (c := _ < _) (by omega), if_neg (c := f_kind r = 3) (by omega), f_both_eq]
      --> ⊢ ∃ w z, H w z ∧ ((if d = 0 then 0 else if f_kind r = 4 then f_make r (f_app (d - 1) (f_kid r 0) v k) (f_app (d - 1) (f_kid r 1) v k) k else f_make r (f_app (d - 1) (f_kid r 0) v k) (f_app (d - 1) (f_kid r 0) v k) k) = …) ∧ …
      by_cases e : f_kind r = 4
      --> e : f_kind r = 4
      exacts [⟨_, _, b1, by simp [e]⟩, ⟨_, _, a1, by simp [e]⟩]
    simp only [legs_lin hr hk, add_assoc _ _ k] at a2 b2
    --> a2 : ∀ (ξ : ℝ), Rep n (y₀ ξ) (f_pos r + f_nin (f_kind r) + (f_pos (f_flip r) + k)) (tmul (f_pos r + f_nin (f_kind r) + f_pos (f_flip r)) U D) (y1 ξ)
    --> b2 : ∀ (ξ : ℝ), Rep n (y₀ ξ) (f_pos r + f_nin (f_kind r) + (f_pos (f_flip r) + k)) (tmul (f_pos r + f_nin (f_kind r) + f_pos (f_flip r)) V D) (y2 ξ)
    rw [e, (legs_lin hr hk).1]
    --> ⊢ ∃ z, H (if d = 0 then 0 else f_make r (f_app (d - 1) (f_kid r 0) v k) w k) z ∧ ∀ (ξ : ℝ), Rep n (y₀ ξ) (f_pos r + f_nout (f_kind r) + f_pos (f_flip r) + k) (tmul (f_pos r + f_nout (f_kind r) + f_pos (f_flip r)) … D) (z ξ)
    refine ⟨_, fuel (hH.lin k hr hk a1 hw), fun ξ => .congr ?_ (lop_tmul hk (a_typed r hr).1)⟩
    --> ξ : ℝ
    --> ⊢ Rep n (y₀ ξ) … (lop (f_kind r) (f_pos r) (scal (f_arg r)) (tmul (f_pos r + f_nin (f_kind r) + f_pos (f_flip r)) U D) (tmul (f_pos r + f_nin (f_kind r) + f_pos (f_flip r)) V D)) (actLin n r k (y1 ξ) (z ξ))
    rw [add_assoc _ _ k]
    --> ⊢ Rep n (y₀ ξ) (f_pos r + f_nout (f_kind r) + (f_pos (f_flip r) + k)) … (actLin n r k (y1 ξ) (z ξ))
    exact Rep.lop hk (a_typed r hr).1 _ (fun u => if u = 0 then y1 ξ else z ξ) (a2 ξ) (fun e => h4 e ▸ b2 ξ) fun e u => by simp [h5 e]
  --> a✝ : Den r✝ U✝;  e : Same (f_legs r✝) U✝ V✝
  --> a : ∀ (d : ℕ) {v k : ℕ} {D : Tn St} {y : ℝ → ℕ → ℕ → ℝ}, H v y → (∀ (ξ : ℝ), Rep n (y₀ ξ) k D (y ξ)) → ∃ z, H (f_app d r✝ v k) z ∧ ∀ (ξ : ℝ), Rep n (y₀ ξ) (f_legs r✝ + k) (tmul (f_legs r✝) U✝ D) (z ξ)
  --> ⊢ ∃ z, H (f_app d r✝ v k) z ∧ ∀ (ξ : ℝ), Rep n (y₀ ξ) (f_legs r✝ + k) (tmul (f_legs r✝) V✝ D) (z ξ)
  | congr _ e a => exact (a d hv hy).imp fun z h => ⟨h.1, fun ξ => (h.2 ξ).congr e.tmul⟩

theorem Den.top (h : Den r U) (hH : Holding n H) (d : ℕ) (h1 : H 1 fun ξ _ => y₀ ξ) :
    ∃ z, H (f_app d r 1 0) z ∧ ∀ ξ, Rep n (y₀ ξ) (f_legs r) U (z ξ) :=
  (h.app hH d h1 fun _ => .one).imp fun z h => ⟨h.1, fun ξ => (h.2 ξ).congr fun w hw => (mul_one _).trans (congrArg U (List.take_of_length_le hw.le))⟩

theorem input_corner (one : scal 0 = 1) {v : ℕ} (hv : v < 2) (n) (hn : n < 12) (w) (hw : w < 3) (i j) :
    input (65536 + 2 * v) n w i j = if (n = 0 ∧ w = v) ∧ i = 0 ∧ j = 0 then 1 else 0 := by
  obtain ⟨h1, h2, h3, h4, -, h5⟩ := a_corner
  --> h1 : ∀ v < 2, ∀ n < 12, ∀ w < 3, fu_blk (65536 + 2 * v) n w = if n = 0 ∧ w = v then 2 else 0
  --> h2 : ∀ o < 2, 0 < fu_dim (2 + o) ∧ fu_dim (2 + o) ≤ 8 ∧ fu_lo (2 + o) 0 = 0 ∧ fu_hi (2 + o) 0 = 1
  --> h3 : ∀ i < 8, ∀ j < 8, fu_entry (f_half 2 i + f_half 3 j) 0 = if i = 0 ∧ j = 0 then 65536 else 0
  --> h4 : fu_dim 0 = 0;  h5 : ∀ v < 2, f_kind (65536 + 2 * v) = 1 ∧ f_legs (65536 + 2 * v) = v
  have a : _ ∧ _ ∧ fu_lo 2 0 = 0 ∧ fu_hi 2 0 = 1 := h2 0 (by omega)
  --> a : 0 < fu_dim (2 + 0) ∧ fu_dim (2 + 0) ≤ 8 ∧ fu_lo 2 0 = 0 ∧ fu_hi 2 0 = 1
  have b : _ ∧ _ ∧ fu_lo 3 0 = 0 ∧ fu_hi 3 0 = 1 := h2 1 (by omega)
  --> b : 0 < fu_dim (2 + 1) ∧ fu_dim (2 + 1) ≤ 8 ∧ fu_lo 3 0 = 0 ∧ fu_hi 3 0 = 1
  simp only [Nat.reduceAdd] at a b
  --> a : 0 < fu_dim 2 ∧ fu_dim 2 ≤ 8 ∧ fu_lo 2 0 = 0 ∧ fu_hi 2 0 = 1
  --> b : 0 < fu_dim 3 ∧ fu_dim 3 ≤ 8 ∧ fu_lo 3 0 = 0 ∧ fu_hi 3 0 = 1
  rw [input, h1 v hv n hn w hw, block, if_pos (h5 v hv).1]
  --> ⊢ (if Has (if n = 0 ∧ w = v then 2 else 0) i j ∧ Has (f_flip (if n = 0 ∧ w = v then 2 else 0)) j i then entry (f_half (if n = 0 ∧ w = v then 2 else 0) i + f_half (f_flip (if n = 0 ∧ w = v then 2 else 0)) j) else 0) = …
  by_cases e : n = 0 ∧ w = v
  swap; /-> e : ¬(n = 0 ∧ w = v) -/ simp [e, Has, h4]
  --> e : n = 0 ∧ w = v
  simp only [eq_true e, if_true, true_and, show f_flip 2 = 3 from f_flip_eq 2]
  --> ⊢ (if Has 2 i j ∧ Has 3 j i then entry (f_half 2 i + f_half 3 j) else 0) = if i = 0 ∧ j = 0 then 1 else 0
  split
  --> h✝ : Has 2 i j ∧ Has 3 j i  ⊢ entry (f_half 2 i + f_half 3 j) = if i = 0 ∧ j = 0 then 1 else 0
  · rw [entry, h3 i (by omega) j (by omega), apply_ite (· % 16)]
    --> ⊢ ∑ k ∈ range ((if i = 0 ∧ j = 0 then 65536 % 16 else 0 % 16) + 1), scal (fu_entry (f_half 2 i + f_half 3 j) k / 16 % 4096) * ↑(fu_entry (f_half 2 i + f_half 3 j) k / 65536 % 281474976710656) = if i = 0 ∧ j = 0 then 1 else 0
    simp only [Nat.reduceMod, ite_self, zero_add, sum_range_one, h3 i (by omega) j (by omega)]
    --> ⊢ scal ((if i = 0 ∧ j = 0 then 65536 else 0) / 16 % 4096) * ↑((if i = 0 ∧ j = 0 then 65536 else 0) / 65536 % 281474976710656) = if i = 0 ∧ j = 0 then 1 else 0
    split <;> simp [one]
  --> h✝ : ¬(Has 2 i j ∧ Has 3 j i)  ⊢ 0 = if i = 0 ∧ j = 0 then 1 else 0
  · rename_i h
    --> h : ¬(Has 2 i j ∧ Has 3 j i)
    exact (if_neg fun e => h (by simp [Has, e, a, b])).symm

theorem exists_env (one : scal 0 = 1) (ar : List ℕ) (h : ∀ i k, ar[i]? = some k → i < 32768 ∧ f_legs (65536 + 2 * i) = k) :
    ∃ env, Frame ar env ∧ ∀ i < 32768, Den (65536 + 2 * i) (env i) := by
  obtain ⟨-, -, -, -, m0, h5⟩ := a_corner
  --> m0 : 0 < f_m 0;  h5 : ∀ v < 2, f_kind (65536 + 2 * v) = 1 ∧ f_legs (65536 + 2 * v) = v
  have this (i) : ∃ U, (i < 32768 → Den (65536 + 2 * i) U) ∧ (i < 2 → U = dense (input (65536 + 2 * i))) := by
    obtain e | e | e : i < 2 ∨ 2 ≤ i ∧ i < 32768 ∨ 32768 ≤ i := by omega
    · exact ⟨_, fun _ => .inp (by omega) (.inl (h5 i e).1), fun _ => rfl⟩
    · exact (exists_den (by omega)).imp fun U h => ⟨fun _ => h, by omega⟩
    · exact ⟨0, by omega, by omega⟩
  choose env den corner using this
  --> env : ℕ → Tn St;  den : ∀ i < 32768, Den (65536 + 2 * i) (env i)
  --> corner : ∀ i < 2, env i = dense (input (65536 + 2 * i))
  refine ⟨env, frame_of m0 ar env (fun i k e => exists_dense fun n y₀ => ?_) fun v hv => ⟨_, corner v hv, input_corner one hv⟩, den⟩
  --> i k : ℕ;  e : ar[i]? = some k;  n : ℕ;  y₀ : ℕ → ℝ  ⊢ ∃ y, Rep n y₀ k (env i) y
  obtain ⟨hi, rfl⟩ := h i k e
  --> hi : i < 32768;  e : ar[i]? = some (f_legs (65536 + 2 * i))
  --> ⊢ ∃ y, Rep n y₀ (f_legs (65536 + 2 * i)) (env i) y
  obtain ⟨z, -, hz⟩ := (den i hi).top (n := n) (H := fun _ _ => True) (y₀ := fun _ => y₀) (by constructor <;> intros <;> trivial) 0 trivial
  --> z : ℝ → ℕ → ℕ → ℝ;  hz : ∀ (ξ : ℝ), Rep n y₀ (f_legs (65536 + 2 * i)) (env i) (z ξ)
  exact ⟨_, hz 0⟩

end Gap.Tr.Eng
end
end

section -- Gap.TrGood
/-! The trial evaluates a polynomial whose coefficients include the claims (helper3). -/

noncomputable section
namespace Gap.Tr.Eng
open Matrix Prog Finset

theorem big_le (s L : ℕ → ℕ) (n : ℕ) (h : ∀ t < n, s t % 32 ≤ 2 ^ L t) :
    (big s n).natAbs ≤ 2 ^ (48 + ∑ t ∈ range n, (L t * (s t / 32 % 2048) + 1)) := by
  induction n with
  --> h : ∀ t < 0, s t % 32 ≤ 2 ^ L t
  --> ⊢ (big s 0).natAbs ≤ 2 ^ (48 + ∑ t ∈ range 0, (L t * (s t / 32 % 2048) + 1))
  | zero => exact Nat.zero_le _
  | succ n ih =>
    --> ih : (∀ t < n, s t % 32 ≤ 2 ^ L t) → (big s n).natAbs ≤ 2 ^ (48 + ∑ t ∈ range n, (L t * (s t / 32 % 2048) + 1))
    --> h : ∀ t < n + 1, s t % 32 ≤ 2 ^ L t
    --> ⊢ (big s (n + 1)).natAbs ≤ 2 ^ (48 + ∑ t ∈ range (n + 1), (L t * (s t / 32 % 2048) + 1))
    rw [big, sum_range_succ, ← add_assoc, ← add_assoc, pow_succ, mul_two]
    --> ⊢ (big s n * (if s n % 32 = 0 then -1 else ↑(s n % 32)) ^ (s n / 32 % 2048) + ↑(s n / 65536 % 281474976710656)).natAbs ≤ 2 ^ (48 + ∑ x ∈ range n, (L x * (s x / 32 % 2048) + 1) + L n * (s n / 32 % 2048)) + 2 ^ (48 + ∑ x ∈ range n, (L x * (s x / 32 % 2048) + 1) + L n * (s n / 32 % 2048))
    refine (Int.natAbs_add_le ..).trans (add_le_add ?_ ?_)
    --> ⊢ (big s n * …).natAbs ≤ …
    · rw [Int.natAbs_mul, Int.natAbs_pow, pow_add, pow_mul]
      --> ⊢ (big s n).natAbs * ….natAbs ^ (s n / 32 % 2048) ≤ 2 ^ (48 + …) * (2 ^ L n) ^ (s n / 32 % 2048)
      refine Nat.mul_le_mul (ih fun t _ => h t (by omega)) (Nat.pow_le_pow_left ?_ _)
      --> ⊢ (if s n % 32 = 0 then -1 else ↑(s n % 32)).natAbs ≤ 2 ^ L n
      split; /-> h✝ : s n % 32 = 0  ⊢ (-1).natAbs ≤ 2 ^ L n -/ exacts [Nat.one_le_two_pow, h n n.lt_succ_self]
    --> ⊢ (↑(s n / 65536 % 281474976710656)).natAbs ≤ …
    · exact le_trans (b := 2 ^ 48) (by omega) (Nat.pow_le_pow_right (by omega) (by omega))

/-- `f` is a polynomial whose coefficient `N` is `a`. -/
def Co (N : ℕ) (f : ℝ → ℝ) (a : ℝ) : Prop := ∃ G : Polynomial ℝ, (∀ t, G.eval t = f t) ∧ G.coeff N = a

theorem Co.sum {N : ℕ} {κ : Type} (A : Finset κ) {f : κ → ℝ → ℝ} {a : κ → ℝ} (h : ∀ i, Co N (f i) (a i)) :
    Co N (fun t => ∑ i ∈ A, f i t) (∑ i ∈ A, a i) := by
  choose G a b using h
  --> G : κ → Polynomial ℝ;  a : ∀ (i : κ) (t : ℝ), Polynomial.eval t (G i) = f i t
  --> b : ∀ (i : κ), (G i).coeff N = a✝ i  ⊢ Co N (fun t => ∑ i ∈ A, f i t) (∑ i ∈ A, a✝ i)
  exact ⟨∑ i ∈ A, G i, by simp [Polynomial.eval_finset_sum, a, b]⟩

theorem Co.mono (N : ℕ) (a : ℝ) (e : ℕ) : Co N (fun t => a * t ^ e) (if e = N then a else 0) :=
  ⟨.monomial e a, fun _ => Polynomial.eval_monomial, Polynomial.coeff_monomial⟩

theorem Co.unique {N : ℕ} {f g : ℝ → ℝ} {a b : ℝ} (e : ∀ t, f t = g t) : Co N f a → Co N g b → a = b := by
  rintro ⟨F, hF, rfl⟩ ⟨G, hG, rfl⟩
  --> F : Polynomial ℝ;  hF : ∀ (t : ℝ), Polynomial.eval t F = f t;  G : Polynomial ℝ
  --> hG : ∀ (t : ℝ), Polynomial.eval t G = g t  ⊢ F.coeff N = G.coeff N
  rw [show F = G from Polynomial.funext fun t => by rw [hF, hG, e]]

variable [Prog] {p x h b s : ℕ}

theorem int_le {k : ℕ} (hk : k < 4096 + 8192 * fu_nclaims) : (int k).natAbs ≤ BB ^ if k < 4096 then 1 else 16 := by
  obtain ⟨a, b⟩ := a_ints k hk
  --> a : ∑ t ∈ range (fu_steps k), (fu_log (fu_step k t % 32) * (fu_step k t / 32 % 2048) + 1) ≤ if k < 4096 then 1200 else 20000
  --> b : ∀ t < fu_steps k, fu_step k t % 32 ≤ 2 ^ fu_log (fu_step k t % 32)
  rw [BB_def, ← pow_mul]
  --> ⊢ (int k).natAbs ≤ 2 ^ (1280 * if k < 4096 then 1 else 16)
  exact (big_le _ _ _ b).trans (Nat.pow_le_pow_right (by omega) (by split_ifs at a ⊢ <;> omega))

def Held (p x h b s v : ℕ) (y : ℝ → ℕ → ℕ → ℝ) : Prop := v ≠ 0 → ∀ t < fu_nslots, fu_reg t = v → fu_side t = s →
  ∀ i, Red (x : ZMod p) (4 * fu_vdeg (fu_reg t) + 1) (fun ξ => y ξ (fu_word t) i) (got p x h b t i)

theorem held_one (hh : h < 12) : Held p x h b s 1 fun ξ _ => probe h b s ξ := by
  rintro - t ht e rfl i
  --> t : ℕ;  ht : t < fu_nslots;  e : fu_reg t = 1;  i : ℕ
  --> ⊢ Red (↑x) (4 * fu_vdeg (fu_reg t) + 1) (fun ξ => (fun ξ x => probe h b (fu_side t) ξ) ξ (fu_word t) i) (got p x h b t i)
  rw [got_probe ht hh e]
  --> ⊢ Red (↑x) (4 * fu_vdeg (fu_reg t) + 1) … (probe h b (fu_side t) (↑x) i)
  refine .ite fun _ => .pow ?_
  --> x✝ : i < f_m h ∧ i % fu_nb h = b
  --> ⊢ (if fu_side t = 0 then i / fu_nb h else 4096 - i / fu_nb h) ≤ 4096 * (4 * fu_vdeg (fu_reg t) + 1)
  have := (m_le h).1
  --> this : f_m h ≤ 4096
  have := Nat.div_le_self i (fu_nb h)
  --> this : i / fu_nb h ≤ i
  generalize i / fu_nb h = e at *
  --> e : ℕ;  this : e ≤ i  ⊢ (if fu_side t = 0 then e else 4096 - e) ≤ 4096 * (4 * fu_vdeg (fu_reg t) + 1)
  split <;> omega

theorem Held.src {r v w k t y z} (hh : h < 12) (hy : Held p x h b s v y) (hz : Held p x h b s w z) (ne : f_make r v w k ≠ 0)
    (ht : t < fu_nslots) (e : fu_reg t = f_make r v w k) (hs : fu_side t = s) :
    f_ref t = r ∧ fu_vlegs (fu_reg t) = k ∧ f_sk t = f_kind r ∧ ∃ d, fu_vdeg (fu_reg t) = d + 1 ∧ ∀ u < 3, f_sk t ≠ 0 → f_used h t u ≠ 0 → ∀ i,
      Red (x : ZMod p) (4 * d + 1) (fun ξ => (if u = 0 then y ξ else z ξ) (f_key (f_sk t) (f_pos r) (f_new r) (fu_word t) u) i) (got p x h b (fu_src h t u) i) := by
  rw [f_make_eq] at ne e
  --> ne : (if fu_find r v w ≠ 1 ∧ v ≠ 0 ∧ w ≠ 0 ∧ fu_vnode (fu_find r v w) = r ∧ fu_vop (fu_find r v w) 0 = v ∧ fu_vop (fu_find r v w) 1 = w ∧ fu_vop (fu_find r v w) 2 = w ∧ fu_vlegs (fu_find r v w) = k ∧ fu_vdeg v < fu_vdeg (fu_find r v w) ∧ fu_vdeg w < fu_vdeg (fu_find r v w) then fu_find r v w else 0) ≠ 0
  --> e : fu_reg t = if fu_find r v w ≠ 1 ∧ v ≠ 0 ∧ w ≠ 0 ∧ fu_vnode (fu_find r v w) = r ∧ fu_vop (fu_find r v w) 0 = v ∧ fu_vop (fu_find r v w) 1 = w ∧ fu_vop (fu_find r v w) 2 = w ∧ fu_vlegs (fu_find r v w) = k ∧ fu_vdeg v < fu_vdeg (fu_find r v w) ∧ fu_vdeg w < fu_vdeg (fu_find r v w) then fu_find r v w else 0
  obtain ⟨c, n0⟩ := ite_ne_right_iff.1 ne
  --> c : fu_find r v w ≠ 1 ∧ v ≠ 0 ∧ w ≠ 0 ∧ fu_vnode (fu_find r v w) = r ∧ fu_vop (fu_find r v w) 0 = v ∧ fu_vop (fu_find r v w) 1 = w ∧ fu_vop (fu_find r v w) 2 = w ∧ fu_vlegs (fu_find r v w) = k ∧ fu_vdeg v < fu_vdeg (fu_find r v w) ∧ fu_vdeg w < fu_vdeg (fu_find r v w)
  --> n0 : fu_find r v w ≠ 0
  rw [if_pos c] at e
  --> e : fu_reg t = fu_find r v w
  rw [← e, ← f_ref_eq] at c
  --> c : fu_reg t ≠ 1 ∧ v ≠ 0 ∧ w ≠ 0 ∧ f_ref t = r ∧ fu_vop (fu_reg t) 0 = v ∧ fu_vop (fu_reg t) 1 = w ∧ fu_vop (fu_reg t) 2 = w ∧ fu_vlegs (fu_reg t) = k ∧ fu_vdeg v < fu_vdeg (fu_reg t) ∧ fu_vdeg w < fu_vdeg (fu_reg t)
  clear ne
  obtain ⟨n1, v0, w0, rfl, o0, o1, o2, hk, dv, dw⟩ := c
  --> n1 : fu_reg t ≠ 1;  v0 : v ≠ 0;  w0 : w ≠ 0;  e : fu_reg t = fu_find (f_ref t) v w
  --> n0 : fu_find (f_ref t) v w ≠ 0;  o0 : fu_vop (fu_reg t) 0 = v;  o1 : fu_vop (fu_reg t) 1 = w
  --> o2 : fu_vop (fu_reg t) 2 = w;  hk : fu_vlegs (fu_reg t) = k;  dv : fu_vdeg v < fu_vdeg (fu_reg t)
  --> dw : fu_vdeg w < fu_vdeg (fu_reg t)
  --> ⊢ f_ref t = f_ref t ∧ fu_vlegs (fu_reg t) = k ∧ f_sk t = f_kind (f_ref t) ∧ ∃ d, fu_vdeg (fu_reg t) = d + 1 ∧ ∀ u < 3, f_sk t ≠ 0 → f_used h t u ≠ 0 → ∀ (i : ℕ), Red (↑x) (4 * d + 1) (fun ξ => (if u = 0 then y ξ else z ξ) (f_key (f_sk t) (f_pos (f_ref t)) (f_new (f_ref t)) (fu_word t) u) i) (got p x h b (fu_src h t u) i)
  refine ⟨rfl, hk, by rw [f_sk_eq, if_neg (by omega)], fu_vdeg (fu_reg t) - 1, by omega, fun u hu k0 used i => ?_⟩
  --> u : ℕ;  hu : u < 3;  k0 : f_sk t ≠ 0;  used : f_used h t u ≠ 0;  i : ℕ
  --> ⊢ Red (↑x) (4 * (fu_vdeg (fu_reg t) - 1) + 1) … (got p x h b (fu_src h t u) i)
  obtain ⟨e1, e2, e3⟩ := ((a_links t ht h hh u hu).resolve_left k0).2.resolve_left used
  --> e1 : fu_reg (fu_src h t u) = fu_vop (fu_reg t) u;  e2 : fu_side (fu_src h t u) = fu_side t
  --> e3 : fu_word (fu_src h t u) = f_key (f_sk t) (f_pos (f_ref t)) (f_new (f_ref t)) (fu_word t) u
  have lt := ((a_layout t ht h hh).2.2 u hu).1
  --> lt : fu_src h t u < fu_nslots
  rw [← e3]
  --> ⊢ Red (↑x) (4 * (fu_vdeg (fu_reg t) - 1) + 1) (fun ξ => (if u = 0 then y ξ else z ξ) (fu_word (fu_src h t u)) i) (got p x h b (fu_src h t u) i)
  split_ifs with u0
  --> u0 : u = 0
  --> ⊢ Red (↑x) (4 * (fu_vdeg (fu_reg t) - 1) + 1) (fun ξ => y ξ (fu_word (fu_src h t u)) i) (got p x h b (fu_src h t u) i)
  · replace e1 := e1.trans (u0 ▸ o0)
    --> e1 : fu_reg (fu_src h t u) = v
    exact (hy v0 _ lt e1 (e2.trans hs) i).mono (by rw [e1]; /-> ⊢ 4 * fu_vdeg v + 1 ≤ 4 * (fu_vdeg (fu_reg t) - 1) + 1 -/ omega)
  --> u0 : ¬u = 0
  --> ⊢ Red (↑x) (4 * (fu_vdeg (fu_reg t) - 1) + 1) (fun ξ => z ξ (fu_word (fu_src h t u)) i) (got p x h b (fu_src h t u) i)
  · replace e1 := e1.trans (c := w) (by interval_cases u <;> omega)
    --> e1 : fu_reg (fu_src h t u) = w
    exact (hz w0 _ lt e1 (e2.trans hs) i).mono (by rw [e1]; /-> ⊢ 4 * fu_vdeg w + 1 ≤ 4 * (fu_vdeg (fu_reg t) - 1) + 1 -/ omega)

/-- `E k s` is the tensor on side `s` of term `k`. -/
def total (E : ℕ → ℕ → Tn St) (ξ : ℝ) : ℝ := ∑ h ∈ range 12, ∑ b ∈ range (fu_nb h), ∑ k ∈ range fu_nouts,
  scal (f_coef k) * ξ ^ (8192 * f_claim k) * ∑ c ∈ Icc (-h - 1 : ℤ) h, ∑ ss ∈ words (f_legs (f_side k 0)),
    (E k 0 ss *ᵥ ket h c (probe h b 0 ξ)) ⬝ᵥ (E k 1 ss *ᵥ ket h c (probe h b 1 ξ))

variable {E : ℕ → ℕ → Tn St} (hE : ∀ k < fu_nouts, ∀ s < 2, Den (f_side k s) (E k s))

section
variable (hp : 0 < p) (inv : (QQ * f_inv p : ZMod p) = 1)
include hp inv

theorem red_frac {z : ℤ} {n : ℕ} (hz : z.natAbs ≤ BB ^ n) : Red (x : ZMod p) n (fun _ => z / QQ ^ n) (f_inv p ^ n * z) :=
  .const z hz (by have := QQ_pos; field) (by rw [← mul_assoc, ← mul_pow, inv, one_pow, one_mul])

theorem red_sc {k : ℕ} (hk : k < 4096) : Red (x : ZMod p) 1 (fun _ => scal k) (g_sc p k) := by
  have := red_frac (x := x) hp inv (int_le (Nat.lt_add_right _ hk))
  --> this : Red (↑x) (if k < 4096 then 1 else 16) (fun x => ↑(int k) / ↑QQ ^ if k < 4096 then 1 else 16) ((↑(f_inv p) ^ if k < 4096 then 1 else 16) * ↑(int k))
  rw [g_sc_eq, cast_mul, cast_int hp]
  --> ⊢ Red (↑x) 1 (fun x => scal k) (↑(big (fu_step k) (fu_steps k)) * ↑(f_inv p))
  rwa [if_pos hk, pow_one, pow_one, mul_comm] at this

theorem red_entry (q : ℕ) : Red (x : ZMod p) 3 (fun _ => entry q) (g_res p q) := by
  rw [g_res_eq, ZMod.natCast_mod, add_comm, ← sum_range_succ' fun k => g_term p (fu_entry q k), Nat.cast_sum]
  --> ⊢ Red (↑x) 3 (fun x => entry q) (∑ x ∈ range (fu_entry q 0 % 16 + 1), ↑(g_term p (fu_entry q x)))
  refine .sum (by omega) fun k _ => ?_
  --> k : ℕ;  x✝ : k < fu_entry q 0 % 16 + 1
  --> ⊢ Red (↑x) 2 (fun x => scal (fu_entry q k / 16 % 4096) * ↑(fu_entry q k / 65536 % 281474976710656)) ↑(g_term p (fu_entry q k))
  rw [g_term_eq, cast_mul]
  --> ⊢ Red (↑x) 2 … (↑(g_sc p (fu_entry q k / 16 % 4096)) * ↑(fu_entry q k / 65536 % 281474976710656))
  exact (red_sc hp inv (Nat.mod_lt _ (by omega))).mul (.nat (by omega))

theorem red_coef {t u : ℕ} (used : f_used h t u < 65536) (den : 144403552893600 % f_den (f_sk t) (f_ht h t) (f_mid t) = 0) :
    Red (x : ZMod p) (1 + 1 + 1) (fun _ => cf (f_sk t) (f_ht h t) (f_mid t) u * if f_sk t = 5 then scal (f_arg (f_ref t)) else 1) (g_coef p h t u) := by
  simp only [g_coef_eq, cast_mul, Nat.cast_add, Nat.cast_pred hp, ZMod.natCast_self, cast_unit, cf, div_eq_mul_inv]
  --> ⊢ Red (↑x) (1 + 1 + 1) (fun x => (↑(f_plus (f_sk t) (f_ht h t) (f_mid t) u) - ↑(f_minus (f_sk t) (f_ht h t) (f_mid t) u)) * (↑(f_den (f_sk t) (f_ht h t) (f_mid t)))⁻¹ * …) ((↑(f_plus (f_sk t) (f_ht h t) (f_mid t) u) + (0 - 1) * ↑(f_minus (f_sk t) (f_ht h t) (f_mid t) u)) * ↑(144403552893600 / f_den (f_sk t) (f_ht h t) (f_mid t)) * (↑UU * ↑(f_inv p)) * ↑(if f_sk t = 5 then g_sc p (f_arg (f_ref t)) else 1))
  rw [mul_assoc (_ + _)]
  --> ⊢ Red (↑x) (1 + 1 + 1) … (… * (… * (↑UU * ↑(f_inv p))) * …)
  rw [f_used_eq] at used
  --> used : f_plus (f_sk t) (f_ht h t) (f_mid t) u + f_minus (f_sk t) (f_ht h t) (f_mid t) u < 65536
  have hQ := QQ_def
  --> hQ : QQ = 144403552893600 * UU
  replace den := Nat.div_mul_cancel (Nat.dvd_of_mod_eq_zero den)
  --> den : 144403552893600 / f_den (f_sk t) (f_ht h t) (f_mid t) * f_den (f_sk t) (f_ht h t) (f_mid t) = 144403552893600
  generalize 144403552893600 = K at *
  --> K : ℕ;  hQ : QQ = K * UU
  --> den : K / f_den (f_sk t) (f_ht h t) (f_mid t) * f_den (f_sk t) (f_ht h t) (f_mid t) = K
  --> ⊢ Red (↑x) (1 + 1 + 1) … (… * (↑(K / f_den (f_sk t) (f_ht h t) (f_mid t)) * (↑UU * ↑(f_inv p))) * …)
  generalize f_plus _ _ _ _ = a, f_minus _ _ _ _ = b, f_den _ _ _ = d at *
  --> a b d : ℕ;  used : a + b < 65536;  den : K / d * d = K
  --> ⊢ Red (↑x) (1 + 1 + 1) (fun x => (↑a - ↑b) * (↑d)⁻¹ * …) ((↑a + (0 - 1) * ↑b) * (↑(K / d) * (↑UU * ↑(f_inv p))) * …)
  generalize K / d = e at *
  --> e : ℕ;  den : e * d = K
  --> ⊢ Red (↑x) (1 + 1 + 1) … ((↑a + (0 - 1) * ↑b) * (↑e * (↑UU * ↑(f_inv p))) * …)
  subst den
  --> hQ : QQ = e * d * UU
  have d0 : 0 < d := Nat.pos_of_mul_pos_left (Nat.pos_of_mul_pos_right (hQ ▸ QQ_pos))
  refine .mul (.mul ?_ (.const (e * UU : ℕ) ?_ ?_ ?_)) ?_
  --> ⊢ Red (↑x) 1 (fun x => ↑a - ↑b) (↑a + (0 - 1) * ↑b)
  · simpa [sub_eq_add_neg] using Red.int (x := (x : ZMod p)) (z := a + -b) (by omega)
  --> ⊢ (↑(e * UU)).natAbs ≤ BB ^ 1
  · have := Nat.mul_le_mul_right UU (Nat.le_mul_of_pos_right e d0)
    --> this : e * UU ≤ e * d * UU
    have := QQ_le
    --> this : 2 ^ 64 * QQ ≤ BB
    rw [pow_one]; /-> ⊢ (↑(e * UU)).natAbs ≤ BB -/ omega
  --> ⊢ ↑QQ ^ 1 * (↑d)⁻¹ = ↑↑(e * UU)
  · rw [hQ]; push_cast; /-> ⊢ (↑e * ↑d * ↑UU) ^ 1 * (↑d)⁻¹ = ↑e * ↑UU -/ field
  --> ⊢ ↑QQ ^ 1 * (↑e * (↑UU * ↑(f_inv p))) = ↑↑(e * UU)
  · push_cast; /-> ⊢ ↑QQ ^ 1 * (↑e * (↑UU * ↑(f_inv p))) = ↑e * ↑UU -/ linear_combination e * UU * inv
  --> ⊢ Red (↑x) 1 (fun x => …) …
  · split_ifs
    --> h✝ : f_sk t = 5  ⊢ Red (↑x) 1 (fun x => scal (f_arg (f_ref t))) ↑(g_sc p (f_arg (f_ref t)))
    · exact red_sc hp inv (by rw [f_arg_eq]; /-> ⊢ fu_node (f_ref t / 2) / 256 % 4096 < 4096 -/ omega)
    --> h✝ : ¬f_sk t = 5  ⊢ Red (↑x) 1 (fun x => 1) ↑1
    · simpa using Red.nat (x := (x : ZMod p)) (z := 1) (by omega)

theorem holding (hh : h < 12) : Holding h (Held p x h b s) where
  zero _ ne := (ne rfl).elim
  inp k hr hk hy ne t ht e hs i := by
    --> ⊢ Red (↑x) (4 * fu_vdeg (fu_reg t) + 1) (fun ξ => (fun ξ => actInp h r✝ k (y✝ ξ)) ξ (fu_word t) i) (got p x h b t i)
    obtain ⟨rfl, rfl, sk, d, hd, src⟩ := hy.src hh hy ne ht e hs
    --> hr : f_ref t < 131072;  hk : f_kind (f_ref t) = 1 ∨ f_kind (f_ref t) = 2
    --> ne : f_make (f_ref t) v✝ v✝ (fu_vlegs (fu_reg t)) ≠ 0
    --> e : fu_reg t = f_make (f_ref t) v✝ v✝ (fu_vlegs (fu_reg t));  sk : f_sk t = f_kind (f_ref t);  d : ℕ
    --> hd : fu_vdeg (fu_reg t) = d + 1
    --> src : ∀ u < 3, f_sk t ≠ 0 → f_used h t u ≠ 0 → ∀ (i : ℕ), Red (↑x) (4 * d + 1) (fun ξ => (if u = 0 then y✝ ξ else y✝ ξ) (f_key (f_sk t) (f_pos (f_ref t)) (f_new (f_ref t)) (fu_word t) u) i) (got p x h b (fu_src h t u) i)
    --> ⊢ Red (↑x) (4 * fu_vdeg (fu_reg t) + 1) (fun ξ => (fun ξ => actInp h (f_ref t) (fu_vlegs (fu_reg t)) (y✝ ξ)) ξ (fu_word t) i) (got p x h b t i)
    have new : f_new (f_ref t) = f_legs (f_ref t) := by rw [f_new_eq, if_pos (by omega)]
    have pos : f_pos (f_ref t) = 0 ∧ f_pos (f_flip (f_ref t)) = 0 := by have := legs_eq hr; /-> this : f_legs (f_ref t) = f_pos (f_ref t) + f_new (f_ref t) + f_pos (f_flip (f_ref t)) -/ omega
    rw [← sk] at hk
    --> hk : f_sk t = 1 ∨ f_sk t = 2
    have no : ¬f_sk t = 6 ∧ ¬f_sk t = 7 ∧ ¬f_sk t = 8 := by omega
    replace src := src 0 (by omega) (by omega) (by simp [f_used_eq, f_plus_eq, no])
    --> src : ∀ (i : ℕ), Red (↑x) (4 * d + 1) (fun ξ => (if 0 = 0 then y✝ ξ else y✝ ξ) (f_key (f_sk t) (f_pos (f_ref t)) (f_new (f_ref t)) (fu_word t) 0) i) (got p x h b (fu_src h t 0) i)
    rw [got_block ht hh hk, f_ob_eq, if_pos hk]
    --> ⊢ Red (↑x) (4 * fu_vdeg (fu_reg t) + 1) … (∑ j ∈ range (f_m (f_ht h t)), block (fun q => ↑(g_res p q)) (f_sk t) (fu_blk (f_ref t) (f_ht h t) (f_mid t)) i j * got p x h b (fu_src h t 0) j)
    simp only [f_ht_eq, f_mid_eq, f_key_eq, f_win_eq, f_nin_eq, new, pos, no, or_self, if_false, if_true, pow_zero, Nat.div_one, Nat.mod_one, zero_add, one_mul] at src ⊢
    --> src : ∀ (i : ℕ), Red (↑x) (4 * d + 1) (fun ξ => y✝ ξ (fu_word t / 3 ^ f_legs (f_ref t)) i) (got p x h b (fu_src h t 0) i)
    --> ⊢ Red (↑x) (4 * fu_vdeg (fu_reg t) + 1) (fun ξ => actInp h (f_ref t) (fu_vlegs (fu_reg t)) (y✝ ξ) (fu_word t) i) (∑ x_1 ∈ range (f_m (h + f_wt (fu_word t / 3 ^ f_legs (f_ref t)) - fu_vlegs (fu_reg t))), block (fun q => ↑(g_res p q)) (f_sk t) (fu_blk (f_ref t) (h + f_wt (fu_word t / 3 ^ f_legs (f_ref t)) - fu_vlegs (fu_reg t)) (fu_word t % 3 ^ f_legs (f_ref t))) i x_1 * got p x h b (fu_src h t 0) x_1)
    refine (Red.sum ((m_le _).1.trans (by omega)) fun j _ => .mul (h := 3) ?_ (src j)).mono (by omega)
    --> j : ℕ;  x✝ : j < f_m (h + f_wt (fu_word t / 3 ^ f_legs (f_ref t)) - fu_vlegs (fu_reg t))
    --> ⊢ Red (↑x) 3 (fun ξ => input (f_ref t) … (fu_word t % 3 ^ f_legs (f_ref t)) i j) (block (fun q => ↑(g_res p q)) (f_sk t) … i j)
    simp only [input, block, sk]
    split_ifs <;> first | with_reducible exact .zero | exact red_entry hp inv _
  lin k hr hk hy hz ne t ht e hs i := by
    --> ⊢ Red (↑x) (4 * fu_vdeg (fu_reg t) + 1) (fun ξ => (fun ξ => actLin h r✝ k (y✝ ξ) (z✝ ξ)) ξ (fu_word t) i) (got p x h b t i)
    obtain ⟨rfl, rfl, sk, d, hd, src⟩ := hy.src hh hz ne ht e hs
    --> hr : f_ref t < 131072;  hk : 4 ≤ f_kind (f_ref t)
    --> ne : f_make (f_ref t) v✝ w✝ (fu_vlegs (fu_reg t)) ≠ 0
    --> e : fu_reg t = f_make (f_ref t) v✝ w✝ (fu_vlegs (fu_reg t));  sk : f_sk t = f_kind (f_ref t);  d : ℕ
    --> hd : fu_vdeg (fu_reg t) = d + 1
    --> src : ∀ u < 3, f_sk t ≠ 0 → f_used h t u ≠ 0 → ∀ (i : ℕ), Red (↑x) (4 * d + 1) (fun ξ => (if u = 0 then y✝ ξ else z✝ ξ) (f_key (f_sk t) (f_pos (f_ref t)) (f_new (f_ref t)) (fu_word t) u) i) (got p x h b (fu_src h t u) i)
    --> ⊢ Red (↑x) (4 * fu_vdeg (fu_reg t) + 1) (fun ξ => (fun ξ => actLin h (f_ref t) (fu_vlegs (fu_reg t)) (y✝ ξ) (z✝ ξ)) ξ (fu_word t) i) (got p x h b t i)
    have new : f_new (f_ref t) = f_nout (f_sk t) := by rw [f_new_eq, if_neg (by omega), sk]
    rw [got_lin ht hh (by omega)]
    --> ⊢ Red (↑x) (4 * fu_vdeg (fu_reg t) + 1) … (∑ u ∈ range 3, ↑(g_coef p h t u) * got p x h b (fu_src h t u) i)
    simp only [actLin, ← sk, ← new, ← f_ht_eq, ← f_mid_eq]
    --> ⊢ Red (↑x) (4 * fu_vdeg (fu_reg t) + 1) (fun ξ => ∑ x ∈ range 3, (cf (f_sk t) (f_ht h t) (f_mid t) x * if f_sk t = 5 then scal (f_arg (f_ref t)) else 1) * (if x = 0 then y✝ ξ else z✝ ξ) (f_key (f_sk t) (f_pos (f_ref t)) (f_new (f_ref t)) (fu_word t) x) i) …
    refine (Red.sum (h := 3 + (4 * d + 1)) (by omega) fun u hu => ?_).mono (by omega)
    --> u : ℕ;  hu : u < 3
    --> ⊢ Red (↑x) (3 + (4 * d + 1)) (fun ξ => (cf (f_sk t) (f_ht h t) (f_mid t) u * …) * (if u = 0 then y✝ ξ else z✝ ξ) (f_key (f_sk t) (f_pos (f_ref t)) (f_new (f_ref t)) (fu_word t) u) i) (↑(g_coef p h t u) * got p x h b (fu_src h t u) i)
    by_cases used : f_used h t u = 0
    --> used : f_used h t u = 0
    · rw [f_used_eq, Nat.add_eq_zero_iff] at used
      --> used : f_plus (f_sk t) (f_ht h t) (f_mid t) u = 0 ∧ f_minus (f_sk t) (f_ht h t) (f_mid t) u = 0
      simp only [cf, g_coef_eq, cast_mul, used, Nat.cast_zero, zero_add, mul_zero, zero_mul, sub_self, zero_div, Red.zero]
    --> used : ¬f_used h t u = 0
    · exact (red_coef hp inv ((a_links t ht h hh u hu).resolve_left (by omega)).1 ((a_sizes t ht h hh).2.2.2.resolve_left (by omega)).2).mul
        (src u hu (by omega) used i)

include hE in
theorem red_total : Red (x : ZMod p) (1 + 126 + (1 + (481 + 481 + 1) + 1) + 1 + 1 + 1) (total E) (f_trial p x) := by
  obtain ⟨outs, claims, a⟩ := a_outs
  --> outs : fu_nouts ≤ 1024;  claims : fu_nclaims ≤ 64
  rw [cast_trial]
  --> ⊢ Red (↑x) … (total E) (∑ h ∈ range 12, ∑ b ∈ range (fu_nb h), ∑ k ∈ range fu_nouts, ↑(g_sc p (f_coef k)) * ↑x ^ (8192 * f_claim k) * ∑ w ∈ range (3 ^ f_legs (f_side k 0)), ↑(f_weight (f_legs (f_side k 0)) h w) * ∑ i ∈ range (f_m (h + f_wt w - f_legs (f_side k 0))), got p x h b (fu_last k 0 w) i * got p x h b (fu_last k 1 w) i)
  refine .sum (by omega) fun h hh => .sum ((a_batches h hh).2.trans (by omega)) fun b _ => .sum (by omega) fun k hk => .mul (h := 1 + 126) (k := 1 + (481 + 481 + 1) + 1) ?_ ?_
  --> h : ℕ;  hh : h < 12;  b : ℕ;  x✝ : b < fu_nb h;  k : ℕ;  hk : k < fu_nouts
  --> ⊢ Red (↑x) (1 + 126) (fun t => scal (f_coef k) * t ^ (8192 * f_claim k)) (↑(g_sc p (f_coef k)) * ↑x ^ (8192 * f_claim k))
  · exact .mul (red_sc hp inv (by rw [f_coef_eq]; omega)) (.pow (by have := (a k hk 0 two_pos).1; /-> this : f_claim k < fu_nclaims  ⊢ 8192 * f_claim k ≤ 4096 * 126 -/ omega))
  --> h : ℕ;  hh : h < 12;  b : ℕ;  x✝ : b < fu_nb h;  k : ℕ;  hk : k < fu_nouts
  --> ⊢ Red (↑x) (1 + (481 + 481 + 1) + 1) (fun t => ∑ c ∈ Icc (-↑h - 1) ↑h, ∑ ss ∈ words (f_legs (f_side k 0)), E k 0 ss *ᵥ ket h c (probe h b 0 t) ⬝ᵥ E k 1 ss *ᵥ ket h c (probe h b 1 t)) (∑ w ∈ range (3 ^ f_legs (f_side k 0)), …)
  have this (s) (hs : s < 2) : ∃ z : ℝ → _, (∀ ξ, Rep h (probe h b s ξ) (f_legs (f_side k 0)) (E k s) (z ξ)) ∧
      ∀ w < 3 ^ f_legs (f_side k 0), ∀ i, Red (x : ZMod p) 481 (z · w i) (got p x h b (fu_last k s w) i) := by
    obtain ⟨z, held, rep⟩ := (hE k hk s hs).top (holding (x := x) (b := b) (s := s) hp inv hh) fu_fuel (held_one hh)
    --> z : ℝ → ℕ → ℕ → ℝ;  held : Held p x h b s (f_app fu_fuel (f_side k s) 1 0) z
    --> rep : ∀ (ξ : ℝ), Rep h (probe h b s ξ) (f_legs (f_side k s)) (E k s) (z ξ)
    obtain ⟨-, ne, deg, legs, last⟩ := a k hk s hs
    --> ne : f_end k s ≠ 0;  deg : fu_vdeg (f_end k s) ≤ 120
    --> legs : f_legs (f_side k s) = f_legs (f_side k 0)
    --> last : ∀ w < 3 ^ f_legs (f_side k 0), ∀ h < 12, fu_last k s w < fu_nslots ∧ fu_reg (fu_last k s w) = f_end k s ∧ fu_side (fu_last k s w) = s ∧ fu_word (fu_last k s w) = w ∧ f_weight (f_legs (f_side k 0)) h w ≤ 1152921504606846976 ∧ fu_size h (fu_last k s w) ≤ f_m (h + f_wt w - f_legs (f_side k 0))
    refine ⟨z, legs ▸ rep, fun w hw i => ?_⟩
    --> w : ℕ;  hw : w < 3 ^ f_legs (f_side k 0);  i : ℕ
    obtain ⟨lt, reg, side, word, -⟩ := last w hw h hh
    --> lt : fu_last k s w < fu_nslots;  reg : fu_reg (fu_last k s w) = f_end k s
    --> side : fu_side (fu_last k s w) = s;  word : fu_word (fu_last k s w) = w
    rw [← f_end_eq] at held
    --> held : Held p x h b s (f_end k s) z
    simpa only [word] using (held ne _ lt reg side i).mono (by rw [reg]; /-> ⊢ 4 * fu_vdeg (f_end k s) + 1 ≤ 481 -/ omega)
  --> this : ∀ s < 2, ∃ z, (∀ (ξ : ℝ), Rep h (probe h b s ξ) (f_legs (f_side k 0)) (E k s) (z ξ)) ∧ ∀ w < 3 ^ f_legs (f_side k 0), ∀ (i : ℕ), Red (↑x) 481 (fun x => z x w i) (got p x h b (fu_last k s w) i)
  obtain ⟨y, y1, y2⟩ := this 0 two_pos
  --> y : ℝ → ℕ → ℕ → ℝ;  y1 : ∀ (ξ : ℝ), Rep h (probe h b 0 ξ) (f_legs (f_side k 0)) (E k 0) (y ξ)
  --> y2 : ∀ w < 3 ^ f_legs (f_side k 0), ∀ (i : ℕ), Red (↑x) 481 (fun x => y x w i) (got p x h b (fu_last k 0 w) i)
  obtain ⟨z, z1, z2⟩ := this 1 one_lt_two
  --> z : ℝ → ℕ → ℕ → ℝ;  z1 : ∀ (ξ : ℝ), Rep h (probe h b 1 ξ) (f_legs (f_side k 0)) (E k 1) (z ξ)
  --> z2 : ∀ w < 3 ^ f_legs (f_side k 0), ∀ (i : ℕ), Red (↑x) 481 (fun x => z x w i) (got p x h b (fu_last k 1 w) i)
  simp only [fun ξ => (y1 ξ).dot (z1 ξ)]
  --> ⊢ Red (↑x) (1 + (481 + 481 + 1) + 1) (fun t => ∑ w ∈ range (3 ^ f_legs (f_side k 0)), … * ∑ i ∈ …, y t w i * z t w i) (∑ w ∈ range (3 ^ f_legs (f_side k 0)), ↑(f_weight (f_legs (f_side k 0)) h w) * ∑ i ∈ range (f_m (h + f_wt w - f_legs (f_side k 0))), …)
  refine .sum ((Nat.pow_le_pow_right (j := 16) three_pos (by rw [f_legs_eq]; omega)).trans (by omega)) fun w hw => .mul (.nat ?_) ?_
  --> w : ℕ;  hw : w < 3 ^ f_legs (f_side k 0)  ⊢ f_weight (f_legs (f_side k 0)) h w ≤ 2 ^ 64
  · exact ((a k hk 0 two_pos).2.2.2.2 w hw h hh).2.2.2.2.1.trans (by omega)
  --> w : ℕ;  hw : w < 3 ^ f_legs (f_side k 0)  ⊢ Red (↑x) 963 (fun t => …) (∑ i ∈ …, …)
  · exact .sum ((m_le _).1.trans (by omega)) fun i _ => (y2 w hw i).mul (z2 w hw i)

end

theorem of_check {n : ℕ} (h : f_check n p x = 1) (hn : 18014398509481984 ≤ n) :
    (p.Prime ∧ n ≤ p ∧ p < 512 + n) ∧ f_trial p x = f_advice p x (8192 * fu_nclaims) := by
  rw [f_check_eq] at h
  --> h : (if n ≤ p ∧ p < 512 + n ∧ (∀ d < p / 134217728, p % (d + 2) ≠ 0) ∧ f_trial p x = f_advice p x (8192 * fu_nclaims) then 1 else 0) = 1
  obtain ⟨a, b, c, d⟩ := one_ne_zero.ite_eq_left_iff.1 h
  --> a : n ≤ p;  b : p < 512 + n;  c : ∀ d < p / 134217728, p % (d + 2) ≠ 0
  --> d : f_trial p x = f_advice p x (8192 * fu_nclaims)
  clear h
  refine ⟨⟨Nat.prime_def_le_sqrt.2 ⟨by omega, fun m h2 hm dvd => c (m - 2) ?_ (by rw [Nat.sub_add_cancel h2, Nat.mod_eq_zero_of_dvd dvd])⟩, a, b⟩, d⟩
  --> m : ℕ;  h2 : 2 ≤ m;  hm : m ≤ p.sqrt;  dvd : m ∣ p  ⊢ m - 2 < p / 134217728
  have := Nat.le_sqrt.1 hm
  --> this : m * m ≤ p
  have := @Nat.mul_le_mul_right 134217728 m m
  --> this : 134217728 ≤ m → 134217728 * m ≤ m * m
  omega

theorem co_ket (a : ℝ) (N k : ℕ) (c : ℤ) (β γ : St) :
    Co (4096 + 8192 * N) (fun ξ => a * (ξ ^ (8192 * k) * (ket h c (probe h b 0 ξ) β * ket h c (probe h b 1 ξ) γ)))
      (if β.n = h ∧ β.i % fu_nb h = b ∧ β.c = c ∧ β = γ ∧ k = N then a else 0) := by
  simp only [ket, probe, ← ite_and, ite_zero_mul_ite_zero, if_true, one_ne_zero, if_false]
  --> ⊢ Co (4096 + 8192 * N) (fun ξ => a * (ξ ^ (8192 * k) * if ((h = β.n ∧ c = β.c) ∧ β.i < f_m h ∧ β.i % fu_nb h = b) ∧ (h = γ.n ∧ c = γ.c) ∧ γ.i < f_m h ∧ γ.i % fu_nb h = b then ξ ^ (β.i / fu_nb h) * ξ ^ (4096 - γ.i / fu_nb h) else 0)) …
  simp only [mul_ite, mul_zero, ← pow_add]
  --> ⊢ Co (4096 + 8192 * N) (fun ξ => if … then a * ξ ^ (8192 * k + (β.i / fu_nb h + (4096 - γ.i / fu_nb h))) else 0) …
  by_cases e : ((h = β.n ∧ c = β.c) ∧ β.i < f_m h ∧ β.i % fu_nb h = b) ∧ (h = γ.n ∧ c = γ.c) ∧ γ.i < f_m h ∧ γ.i % fu_nb h = b
  --> e : ((h = β.n ∧ c = β.c) ∧ β.i < f_m h ∧ β.i % fu_nb h = b) ∧ (h = γ.n ∧ c = γ.c) ∧ γ.i < f_m h ∧ γ.i % fu_nb h = b
  · simp only [if_pos e]
    --> ⊢ Co (4096 + 8192 * N) (fun ξ => …) …
    refine (if_congr ?_ rfl rfl).subst (Co.mono ..)
    --> ⊢ 8192 * k + … = 4096 + 8192 * N ↔ …
    have : β.i = γ.i ↔ _ := Nat.ext_div_mod_iff (fu_nb h) ..
    --> this : β.i = γ.i ↔ β.i / fu_nb h = γ.i / fu_nb h ∧ β.i % fu_nb h = γ.i % fu_nb h
    have := Nat.div_le_self β.i (fu_nb h)
    --> this : β.i / fu_nb h ≤ β.i
    have := Nat.div_le_self γ.i (fu_nb h)
    --> this : γ.i / fu_nb h ≤ γ.i
    have := (m_le h).1
    --> this : f_m h ≤ 4096
    rw [St.ext_iff]
    --> ⊢ … ↔ β.n = h ∧ β.i % fu_nb h = b ∧ β.c = c ∧ (β.n = γ.n ∧ β.c = γ.c ∧ β.i = γ.i) ∧ k = N
    generalize β.i / _ = i, γ.i / _ = j at *
    --> i j : ℕ;  this✝¹ : β.i = γ.i ↔ i = j ∧ β.i % fu_nb h = γ.i % fu_nb h;  this✝ : i ≤ β.i
    --> this : j ≤ γ.i  ⊢ 8192 * k + (i + (4096 - j)) = 4096 + 8192 * N ↔ …
    omega
  --> e : ¬(((h = β.n ∧ c = β.c) ∧ β.i < f_m h ∧ β.i % fu_nb h = b) ∧ (h = γ.n ∧ c = γ.c) ∧ γ.i < f_m h ∧ γ.i % fu_nb h = b)
  · simp only [if_neg e]
    --> ⊢ Co (4096 + 8192 * N) (fun ξ => 0) (if β.n = h ∧ β.i % fu_nb h = b ∧ β.c = c ∧ β = γ ∧ k = N then a else 0)
    rw [if_neg (by rintro ⟨rfl, rfl, rfl, rfl, -⟩; /-> e : ¬(((β.n = β.n ∧ β.c = β.c) ∧ β.i < f_m β.n ∧ β.i % fu_nb β.n = β.i % fu_nb β.n) ∧ (β.n = β.n ∧ β.c = β.c) ∧ β.i < f_m β.n ∧ β.i % fu_nb β.n = β.i % fu_nb β.n)  ⊢ False -/ simp [β.lt] at e)]
    --> ⊢ Co (4096 + 8192 * N) (fun ξ => 0) 0
    exact ⟨0, by simp⟩

include hE

theorem total_eq (ξ : ℝ) : total E ξ = ∑ k ∈ range (8192 * fu_nclaims), int (4096 + k) / QQ ^ 16 * ξ ^ k := by
  rw [← sub_eq_zero]
  --> ⊢ total E ξ - ∑ k ∈ range (8192 * fu_nclaims), ↑(int (4096 + k)) / ↑QQ ^ 16 * ξ ^ k = 0
  revert ξ
  --> ⊢ ∀ (ξ : ℝ), total E ξ - ∑ k ∈ range (8192 * fu_nclaims), ↑(int (4096 + k)) / ↑QQ ^ 16 * ξ ^ k = 0
  refine vanish rfl (f_test · · = 1) (fun n => fu_prime fu_fuel (18014398509481984 + n)) a_passes fun n x h => ?_
  --> n x : ℕ;  h : f_test n x = 1
  --> ⊢ (Nat.Prime (fu_prime fu_fuel (18014398509481984 + n)) ∧ 18014398509481984 + n ≤ fu_prime fu_fuel (18014398509481984 + n) ∧ fu_prime fu_fuel (18014398509481984 + n) < 512 + (18014398509481984 + n)) ∧ Red (↑x) 1100 (fun ξ => …) 0
  obtain ⟨hp, e⟩ := of_check ((f_test_eq ..).symm.trans h) (Nat.le_add_right ..)
  --> hp : Nat.Prime (fu_prime fu_fuel (18014398509481984 + n)) ∧ 18014398509481984 + n ≤ fu_prime fu_fuel (18014398509481984 + n) ∧ fu_prime fu_fuel (18014398509481984 + n) < 512 + (18014398509481984 + n)
  --> e : f_trial (fu_prime fu_fuel (18014398509481984 + n)) x = f_advice (fu_prime fu_fuel (18014398509481984 + n)) x (8192 * fu_nclaims)
  refine ⟨hp, ?_⟩
  --> ⊢ Red (↑x) 1100 (fun ξ => total E ξ - ∑ k ∈ range (8192 * fu_nclaims), ↑(int (4096 + k)) / ↑QQ ^ 16 * ξ ^ k) 0
  generalize fu_prime _ _ = p at *
  --> p : ℕ;  hp : Nat.Prime p ∧ 18014398509481984 + n ≤ p ∧ p < 512 + (18014398509481984 + n)
  --> e : f_trial p x = f_advice p x (8192 * fu_nclaims)
  have inv := cast_inv hp.1 (by omega)
  --> inv : ↑QQ * ↑(f_inv p) = 1
  have := a_outs.2.1
  --> this : fu_nclaims ≤ 64
  rw [← sub_eq_zero.2 (congrArg (Nat.cast (R := ZMod p)) e), cast_advice hp.1.pos]
  --> ⊢ Red (↑x) 1100 … (↑(f_trial p x) - ∑ k ∈ range (8192 * fu_nclaims), ↑(f_inv p) ^ 16 * ↑(int (4096 + k)) * ↑x ^ k)
  refine .sub (h := 1098) ((red_total hE hp.1.pos inv).mono (by omega)) (.mono (h := 16 + 128 + 1) (.sum (by omega) fun k hk => ?_) (by omega))
  --> k : ℕ;  hk : k < 8192 * fu_nclaims
  --> ⊢ Red (↑x) (16 + 128) (fun ξ => …) (↑(f_inv p) ^ 16 * ↑(int (4096 + k)) * ↑x ^ k)
  exact (red_frac hp.1.pos inv ((int_le (by omega)).trans_eq (congrArg _ (if_neg (by omega))))).mul (.pow (by omega))

theorem claim_nonneg (N : ℕ) :
    0 ≤ ∑ k ∈ range fu_nouts, if f_claim k = N then scal (f_coef k) * ip (f_legs (f_side k 0)) (E k 0) (E k 1) else 0 := by
  have := Co.unique (fun ξ => .trans ?_ (total_eq hE ξ))
    (.sum (range fu_nouts) fun k => .sum (words (f_legs (f_side k 0))) fun ss => .sum univ fun α => .sum univ fun β => .sum univ fun γ =>
      .sum (range 12) fun h => .sum (range (fu_nb h)) fun b => .sum (Icc (-h - 1 : ℤ) h) fun c =>
        co_ket (h := h) (b := b) (scal (f_coef k) * (E k 0 ss α β * E k 1 ss α γ)) N (f_claim k) c β γ) (.sum _ fun k => .mono ..)
  --> this : (∑ i ∈ range fu_nouts, ∑ i_1 ∈ words (f_legs (f_side i 0)), ∑ i_2, ∑ i_3, ∑ i_4, ∑ i_5 ∈ range 12, ∑ i_6 ∈ range (fu_nb i_5), ∑ i_7 ∈ Icc (-↑i_5 - 1) ↑i_5, if i_3.n = i_5 ∧ i_3.i % fu_nb i_5 = i_6 ∧ i_3.c = i_7 ∧ i_3 = i_4 ∧ f_claim i = N then scal (f_coef i) * (E i 0 i_1 i_2 i_3 * E i 1 i_1 i_2 i_4) else 0) = ∑ i ∈ range (8192 * fu_nclaims), if i = 4096 + 8192 * N then ↑(int (4096 + i)) / ↑QQ ^ 16 else 0
  · have ok (β : St) : β.c ∈ Icc (-β.n - 1 : ℤ) β.n := mem_Icc.2 β.ok
    simp only [ite_and, sum_ite_irrel, sum_const_zero, sum_ite_eq, sum_ite_eq', mem_range, St.n_lt, ok, mem_univ, if_true, ← mul_sum, ← ip_eq,
      fun β : St => Nat.mod_lt β.i (a_batches _ β.n_lt).1] at this
    --> this : (∑ x ∈ range fu_nouts, if f_claim x = N then scal (f_coef x) * ip (f_legs (f_side x 0)) (E x 0) (E x 1) else 0) = if 4096 + 8192 * N < 8192 * fu_nclaims then ↑(int (4096 + (4096 + 8192 * N))) / ↑QQ ^ 16 else 0
    rw [this]
    --> ⊢ 0 ≤ if 4096 + 8192 * N < 8192 * fu_nclaims then ↑(int (4096 + (4096 + 8192 * N))) / ↑QQ ^ 16 else 0
    split_ifs with hN
    swap; /-> hN : ¬4096 + 8192 * N < 8192 * fu_nclaims  ⊢ 0 ≤ 0 -/ rfl
    --> hN : 4096 + 8192 * N < 8192 * fu_nclaims  ⊢ 0 ≤ ↑(int (4096 + (4096 + 8192 * N))) / ↑QQ ^ 16
    refine div_nonneg (Int.cast_nonneg ?_) (by positivity)
    --> ⊢ 0 ≤ int (4096 + (4096 + 8192 * N))
    replace this := a_signs N (by omega)
    --> this : ∀ t < fu_steps (8192 * N + 8192), fu_step (8192 * N + 8192) t % 32 ≠ 0
    rw [show 8192 * N + 8192 = 4096 + (4096 + 8192 * N) by omega] at this
    --> this : ∀ t < fu_steps (4096 + (4096 + 8192 * N)), fu_step (4096 + (4096 + 8192 * N)) t % 32 ≠ 0
    unfold int
    --> ⊢ 0 ≤ big (fu_step (4096 + (4096 + 8192 * N))) (fu_steps (4096 + (4096 + 8192 * N)))
    generalize fu_step _ = s, fu_steps _ = n at this ⊢
    --> s : ℕ → ℕ;  n : ℕ;  this : ∀ t < n, s t % 32 ≠ 0  ⊢ 0 ≤ big s n
    induction n with
    --> this : ∀ t < 0, s t % 32 ≠ 0  ⊢ 0 ≤ big s 0
    | zero => rfl
    | succ n ih =>
      --> ih : (∀ t < n, s t % 32 ≠ 0) → 0 ≤ big s n;  this : ∀ t < n + 1, s t % 32 ≠ 0  ⊢ 0 ≤ big s (n + 1)
      have _ := ih fun t _ => this t (by omega)
      --> x✝ : 0 ≤ big s n
      rw [big, if_neg (this n n.lt_succ_self)]; /-> ⊢ 0 ≤ big s n * ↑(s n % 32) ^ (s n / 32 % 2048) + ↑(s n / 65536 % 281474976710656) -/ positivity
  --> ξ : ℝ
  --> ⊢ ∑ i ∈ range fu_nouts, ∑ i_1 ∈ words (f_legs (f_side i 0)), ∑ i_2, ∑ i_3, ∑ i_4, ∑ i_5 ∈ range 12, ∑ i_6 ∈ range (fu_nb i_5), ∑ i_7 ∈ Icc (-↑i_5 - 1) ↑i_5, scal (f_coef i) * (E i 0 i_1 i_2 i_3 * E i 1 i_1 i_2 i_4) * (ξ ^ (8192 * f_claim i) * (ket i_5 i_7 (probe i_5 i_6 0 ξ) i_3 * ket i_5 i_7 (probe i_5 i_6 1 ξ) i_4)) = total E ξ
  · simp only [total, dotProduct, mulVec, sum_mul_sum]
    --> ⊢ … = ∑ x ∈ range 12, ∑ x_1 ∈ range (fu_nb x), ∑ x_2 ∈ range fu_nouts, scal (f_coef x_2) * ξ ^ (8192 * f_claim x_2) * ∑ x_3 ∈ Icc (-↑x - 1) ↑x, ∑ ss ∈ words (f_legs (f_side x_2 0)), ∑ x_4, ∑ i, ∑ j, E x_2 0 ss x_4 i * ket x x_3 (probe x x_1 0 ξ) i * (E x_2 1 ss x_4 j * ket x x_3 (probe x x_1 1 ξ) j)
    simp only [mul_sum, sum_comm (s := Icc _ _)]
    --> ⊢ … = ∑ x ∈ range 12, ∑ x_1 ∈ range (fu_nb x), ∑ x_2 ∈ range fu_nouts, ∑ x_3 ∈ words (f_legs (f_side x_2 0)), ∑ x_4, ∑ x_5, ∑ x_6, ∑ i ∈ Icc (-↑x - 1) ↑x, … * (E x_2 0 x_3 x_4 x_5 * ket x i (probe x x_1 0 ξ) x_5 * (E x_2 1 x_3 x_4 x_6 * ket x i (probe x x_1 1 ξ) x_6))
    simp only [sum_comm (s := univ) (t := range _), sum_comm (s := words _) (t := range _), sum_comm (s := range fu_nouts) (t := range _)]
    --> ⊢ ∑ x ∈ range 12, ∑ y ∈ range (fu_nb x), ∑ x_1 ∈ range fu_nouts, ∑ x_2 ∈ words (f_legs (f_side x_1 0)), ∑ x_3, ∑ x_4, ∑ x_5, ∑ i ∈ Icc (-↑x - 1) ↑x, scal (f_coef x_1) * (E x_1 0 x_2 x_3 x_4 * E x_1 1 x_2 x_3 x_5) * (ξ ^ (8192 * f_claim x_1) * (ket x i (probe x y 0 ξ) x_4 * ket x i (probe x y 1 ξ) x_5)) = …
    iterate 8 refine sum_congr rfl fun _ _ => ?_
    --> x✝¹⁴ : x✝¹⁵ ∈ range 12;  x✝¹² : x✝¹³ ∈ range (fu_nb x✝¹⁵);  x✝¹⁰ : x✝¹¹ ∈ range fu_nouts;  x✝⁹ : Word
    --> x✝⁸ : x✝⁹ ∈ words (f_legs (f_side x✝¹¹ 0));  x✝⁷ : St;  x✝⁶ : x✝⁷ ∈ univ;  x✝⁵ : St;  x✝⁴ : x✝⁵ ∈ univ
    --> x✝³ : St;  x✝² : x✝³ ∈ univ;  x✝¹ : ℤ;  x✝ : x✝¹ ∈ Icc (-↑x✝¹⁵ - 1) ↑x✝¹⁵
    --> ⊢ scal (f_coef x✝¹¹) * (E x✝¹¹ 0 x✝⁹ x✝⁷ x✝⁵ * E x✝¹¹ 1 x✝⁹ x✝⁷ x✝³) * (ξ ^ (8192 * f_claim x✝¹¹) * (ket x✝¹⁵ x✝¹ (probe x✝¹⁵ x✝¹³ 0 ξ) x✝⁵ * ket x✝¹⁵ x✝¹ (probe x✝¹⁵ x✝¹³ 1 ξ) x✝³)) = scal (f_coef x✝¹¹) * ξ ^ (8192 * f_claim x✝¹¹) * (E x✝¹¹ 0 x✝⁹ x✝⁷ x✝⁵ * ket x✝¹⁵ x✝¹ (probe x✝¹⁵ x✝¹³ 0 ξ) x✝⁵ * (E x✝¹¹ 1 x✝⁹ x✝⁷ x✝³ * ket x✝¹⁵ x✝¹ (probe x✝¹⁵ x✝¹³ 1 ξ) x✝³))
    ring

end Gap.Tr.Eng
end
end

section -- Gap.TrFit
/-! The main theorem of the trace engine (helper3).  `Fits` compares a spec with the literal in numerics.py; prove it by `decide +kernel`. -/

noncomputable section
namespace Gap.Tr
open Prog Finset
namespace Eng

/-- Makes the kernel evaluate `n` first, so that its cache shares repeated subterms. -/
def force (n : ℕ) (f : ℕ → Bool) : Bool := n.casesOn (f 0) fun m => f m.succ

theorem force_eq (n : ℕ) (f : ℕ → Bool) : force n f = f n := by cases n <;> rfl

section
variable (lit : ℕ → ℕ)

def fitQ (q : ℚ) (k : ℕ) : Bool := force k fun k => k < lit 20002 ∧
  big (fun t => lit (32 * k + t + 1)) (lit (32 * k)) * q.den = q.num * (144403552893600 * (2 ^ 384 * 5 ^ 64) : ℕ)

def fitVar (i k : ℕ) : Bool := i < 32768 ∧ i < lit 20000 ∧ lit (32768 + i) / 16 % 16 = k

def fitNode (k : ℕ) (f : ℕ → ℕ → ℕ → Bool) (r : ℕ) : Bool := force (lit (r / 2)) fun w =>
  (force (w / 1048576 % 1048576) fun a => force (w / 1099511627776) (f (w / 256 % 4096) a)) &&
    decide (r % 2 = 0 ∧ r / 65536 = 1 ∧ r / 2 - 32768 < lit 20000 ∧ w % 16 = k)

def fitEx : Ex → ℕ → Bool := Ex.rec (fun i k r => fitVar lit i k && r = 65536 + 2 * i) (fitNode lit 0 fun _ _ _ => true)
  (fun _ _ f g => fitNode lit 4 fun _ a b => f a && g b) (fun q _ f => fitNode lit 5 fun i a _ => f a && fitQ lit q i)
  (fun _ _ f g => fitNode lit 3 fun _ a b => f a && g b) (fun j _ f => fitNode lit 6 fun i a _ => f a && i = j)
  (fun j _ f => fitNode lit 7 fun i a _ => f a && i = j) (fun j _ f => fitNode lit 8 fun i a _ => f a && i = j)
  fun _ f r => force (r + 1 - 2 * (r % 2)) f

def fitTerm (t : ℕ × ℚ × Ex × Ex) (w : ℕ) : Bool := w % 256 = t.1 && fitQ lit t.2.1 (w / 256 % 4096) &&
  force (w / 1048576 % 131072) (fitEx lit t.2.2.1) && force (w / 1099511627776 % 131072) (fitEx lit t.2.2.2)

def fitTerms : List (ℕ × ℚ × Ex × Ex) → ℕ → Bool :=
  List.rec (· = lit 20001) fun t _ f k => force (lit (16384 + k)) (fitTerm lit t) && force (k + 1) f

def flat : List Claim → ℕ → List (ℕ × ℚ × Ex × Ex) := List.rec (fun _ => []) fun c _ f n => c.map (n, ·) ++ f (n + 1)

end

theorem sum_flat (f : ℚ × Ex × Ex → ℝ) (N : ℕ) (spec : List Claim) (n : ℕ) :
    ((flat spec n).map fun t => if t.1 = N then f t.2 else 0).sum = ∑ i : Fin spec.length, if n + i = N then ((spec.get i).map f).sum else 0 := …  -- left out, as it's much like another proof

variable [Prog] {env : ℕ → Tn St} {r i k : ℕ}

theorem of_fitQ {q : ℚ} (h : fitQ fu_lit q k) : scal k = q := by
  rw [fitQ, force_eq, decide_eq_true_eq, ← UU_def, ← QQ_def] at h
  --> h : k < fu_lit 20002 ∧ big (fun t => fu_lit (32 * k + t + 1)) (fu_lit (32 * k)) * ↑q.den = q.num * ↑QQ
  obtain ⟨a, b⟩ := a_pins.2.2.2 k h.1
  --> a : fu_steps k = fu_lit (32 * k);  b : ∀ t < fu_steps k, fu_step k t = fu_lit (32 * k + t + 1)
  have : int k = big (fun t => fu_lit (32 * k + t + 1)) (fu_lit (32 * k)) := by
    rw [int, ← a]
    --> ⊢ big (fu_step k) (fu_steps k) = big (fun t => fu_lit (32 * k + t + 1)) (fu_steps k)
    generalize fu_steps k = n at b ⊢
    --> n : ℕ;  b : ∀ t < n, fu_step k t = fu_lit (32 * k + t + 1)
    --> ⊢ big (fu_step k) n = big (fun t => fu_lit (32 * k + t + 1)) n
    induction n with
    --> b : ∀ t < 0, fu_step k t = fu_lit (32 * k + t + 1)
    --> ⊢ big (fu_step k) 0 = big (fun t => fu_lit (32 * k + t + 1)) 0
    | zero => rfl
    --> ih : (∀ t < n, fu_step k t = fu_lit (32 * k + t + 1)) → big (fu_step k) n = big (fun t => fu_lit (32 * k + t + 1)) n
    --> b : ∀ t < n + 1, fu_step k t = fu_lit (32 * k + t + 1)
    --> ⊢ big (fu_step k) (n + 1) = big (fun t => fu_lit (32 * k + t + 1)) (n + 1)
    | succ n ih => rw [big, big, b n n.lt_succ_self, ih fun t _ => b t (by omega)]
  rw [scal, this, Rat.cast_def, div_eq_div_iff (Nat.cast_ne_zero.2 QQ_pos.ne') (Nat.cast_ne_zero.2 q.den_nz)]
  --> ⊢ ↑(big (fun t => fu_lit (32 * k + t + 1)) (fu_lit (32 * k))) * ↑q.den = ↑q.num * ↑QQ
  exact_mod_cast h.2

theorem of_fitVar (h : fitVar fu_lit i k) : i < 32768 ∧ f_legs (65536 + 2 * i) = k := by
  obtain ⟨a, b, c⟩ := of_decide_eq_true h
  --> a : i < 32768;  b : i < fu_lit 20000;  c : fu_lit (32768 + i) / 16 % 16 = k
  exact ⟨a, by rwa [f_legs_eq, show (65536 + 2 * i) / 2 = 32768 + i by omega, a_pins.1 i b]⟩

theorem of_fitNode {f} (h : fitNode fu_lit k f r) : r < 131072 ∧ f_kind r = k ∧ f_pos r = (if 5 < k then f_arg r else 0) ∧
    ∃ b, f_kid r 1 = (if 4 < k then f_kid r 0 else b) ∧ f (f_arg r) (f_kid r 0) b := by
  simp only [fitNode, force_eq, Bool.and_eq_true, decide_eq_true_eq] at h
  --> h : f (fu_lit (r / 2) / 256 % 4096) (fu_lit (r / 2) / 1048576 % 1048576) (fu_lit (r / 2) / 1099511627776) = true ∧ r % 2 = 0 ∧ r / 65536 = 1 ∧ r / 2 - 32768 < fu_lit 20000 ∧ fu_lit (r / 2) % 16 = k
  obtain ⟨h, even, a, b, c⟩ := h
  --> h : f (fu_lit (r / 2) / 256 % 4096) (fu_lit (r / 2) / 1048576 % 1048576) (fu_lit (r / 2) / 1099511627776) = true
  --> even : r % 2 = 0;  a : r / 65536 = 1;  b : r / 2 - 32768 < fu_lit 20000;  c : fu_lit (r / 2) % 16 = k
  have := a_pins.1 _ b
  --> this : fu_node (32768 + (r / 2 - 32768)) = fu_lit (32768 + (r / 2 - 32768))
  rw [Nat.add_sub_cancel' (by omega)] at this
  --> this : fu_node (r / 2) = fu_lit (r / 2)
  rw [← this] at h c
  --> h : f (fu_node (r / 2) / 256 % 4096) (fu_node (r / 2) / 1048576 % 1048576) (fu_node (r / 2) / 1099511627776) = true
  --> c : fu_node (r / 2) % 16 = k
  rw [← f_kind_eq] at c
  --> c : f_kind r = k
  refine ⟨by omega, c, by rw [f_pos_eq, if_pos even, f_at_eq, c], ?_⟩
  --> ⊢ ∃ b, (f_kid r 1 = if 4 < k then f_kid r 0 else b) ∧ f (f_arg r) (f_kid r 0) b = true
  simp only [f_kid_eq, if_pos even, f_raw_eq, f_arg_eq, c, true_or, if_true, one_ne_zero, false_or]
  --> ⊢ ∃ b, ((if 4 < k then fu_node (r / 2) / 1048576 % 1048576 else fu_node (r / 2) / 1099511627776) = if 4 < k then fu_node (r / 2) / 1048576 % 1048576 else b) ∧ f (fu_node (r / 2) / 256 % 4096) (fu_node (r / 2) / 1048576 % 1048576) b = true
  exact ⟨_, rfl, h⟩

variable (den : ∀ i < 32768, Den (65536 + 2 * i) (env i))
include den

theorem of_fitEx {e : Ex} (h : fitEx fu_lit e r) : f_legs r = e.legs ∧ Den r (e.eval env) := by
  have un {a : Ex} {k r} {g : ℕ → Bool} (ih : ∀ {r}, fitEx fu_lit a r → f_legs r = a.legs ∧ Den r (a.eval env))
      (h : fitNode fu_lit k (fun i x _ => fitEx fu_lit a x && g i) r) (hk : 4 < k) : g (f_arg r) ∧ f_legs r = a.legs + f_nout k - f_nin k ∧
        Den r (lop k (if 5 < k then f_arg r else 0) (scal (f_arg r)) (a.eval env) (a.eval env)) := by
    obtain ⟨hr, rfl, pos, b, e, h⟩ := of_fitNode h
    --> h✝¹ : fitEx fu_lit e✝ r✝ = true;  hr : r < 131072
    --> h✝ : fitNode fu_lit (f_kind r) (fun i x x_1 => fitEx fu_lit a x && g i) r = true;  hk : 4 < f_kind r
    --> pos : f_pos r = if 5 < f_kind r then f_arg r else 0;  b : ℕ
    --> e : f_kid r 1 = if 4 < f_kind r then f_kid r 0 else b
    --> h : (fitEx fu_lit a (f_kid r 0) && g (f_arg r)) = true
    --> ⊢ g (f_arg r) = true ∧ f_legs r = a.legs + f_nout (f_kind r) - f_nin (f_kind r) ∧ Den r (lop (f_kind r) (if 5 < f_kind r then f_arg r else 0) (scal (f_arg r)) (Ex.eval env a) (Ex.eval env a))
    rw [Bool.and_eq_true] at h
    --> h : fitEx fu_lit a (f_kid r 0) = true ∧ g (f_arg r) = true
    obtain ⟨l, d⟩ := ih h.1
    --> l : f_legs (f_kid r 0) = a.legs;  d : Den (f_kid r 0) (Ex.eval env a)
    exact ⟨h.2, by have := legs_lin hr hk.le; omega, pos ▸ .lin hr hk.le d (by rwa [e, if_pos hk])⟩
  simp only [f_nin_eq, f_nout_eq] at un
  --> un : ∀ {a : Ex} {k r : ℕ} {g : ℕ → Bool}, … → … → 4 < k → g (f_arg r) = true ∧ (f_legs r = (a.legs + if k = 6 ∨ k = 8 then 2 else 0) - if k = 6 ∨ k = 7 then 2 else 0) ∧ …
  induction e generalizing r with dsimp only [fitEx] at h
  | var i k =>
    --> i k : ℕ;  h : (fitVar fu_lit i k && decide (r = 65536 + 2 * i)) = true
    --> ⊢ f_legs r = (Ex.var i k).legs ∧ Den r (Ex.eval env (Ex.var i k))
    obtain ⟨a, b⟩ := Bool.and_eq_true_iff.1 h
    --> a : fitVar fu_lit i k = true;  b : decide (r = 65536 + 2 * i) = true
    rw [of_decide_eq_true b]
    --> ⊢ f_legs (65536 + 2 * i) = (Ex.var i k).legs ∧ Den (65536 + 2 * i) (Ex.eval env (Ex.var i k))
    exact (of_fitVar a).symm.imp_right (den i)
  --> h : fitNode fu_lit 0 (fun x x_1 x_2 => true) r = true
  --> ⊢ f_legs r = Ex.one.legs ∧ Den r (Ex.eval env Ex.one)
  | one => obtain ⟨hr, hk, -⟩ := of_fitNode h; /-> hr : r < 131072;  hk : f_kind r = 0 -/ exact ⟨legs_one hr hk, .one hr hk⟩
  | add a b iha ihb =>
    --> a b : Ex;  iha : ∀ {r : ℕ}, fitEx fu_lit a r = true → f_legs r = a.legs ∧ Den r (Ex.eval env a)
    --> ihb : ∀ {r : ℕ}, fitEx fu_lit b r = true → f_legs r = b.legs ∧ Den r (Ex.eval env b)
    --> ⊢ f_legs r = (a.add b).legs ∧ Den r (Ex.eval env (a.add b))
    obtain ⟨hr, hk, -, x, (rfl : _ = x), h⟩ := of_fitNode h
    --> hr : r < 131072;  hk : f_kind r = 4
    obtain ⟨a1, a2⟩ := (Bool.and_eq_true_iff.1 h).imp iha ihb
    --> a1 : f_legs (f_kid r 0) = a.legs ∧ Den (f_kid r 0) (Ex.eval env a)
    --> a2 : f_legs (f_kid r 1) = b.legs ∧ Den (f_kid r 1) (Ex.eval env b)
    have l := legs_lin hr hk.ge
    --> l : f_legs r = f_pos r + f_nout (f_kind r) + f_pos (f_flip r) ∧ f_legs (f_kid r 0) = f_pos r + f_nin (f_kind r) + f_pos (f_flip r) ∧ f_legs (f_kid r 1) = f_legs (f_kid r 0)
    rw [hk, show f_nin 4 = 0 from f_nin_eq 4, show f_nout 4 = 0 from f_nout_eq 4] at l
    --> l : f_legs r = f_pos r + 0 + f_pos (f_flip r) ∧ f_legs (f_kid r 0) = f_pos r + 0 + f_pos (f_flip r) ∧ …
    exact ⟨.trans (by omega) a1.1, (if_pos hk).subst (Den.lin hr hk.ge a1.2 a2.2)⟩
  | mul a b iha ihb =>
    --> a b : Ex;  iha : ∀ {r : ℕ}, fitEx fu_lit a r = true → f_legs r = a.legs ∧ Den r (Ex.eval env a)
    --> ihb : ∀ {r : ℕ}, fitEx fu_lit b r = true → f_legs r = b.legs ∧ Den r (Ex.eval env b)
    --> ⊢ f_legs r = (a.mul b).legs ∧ Den r (Ex.eval env (a.mul b))
    obtain ⟨hr, hk, -, x, (rfl : _ = x), h⟩ := of_fitNode h
    --> hr : r < 131072;  hk : f_kind r = 3
    obtain ⟨a1, a2⟩ := (Bool.and_eq_true_iff.1 h).imp iha ihb
    --> a1 : f_legs (f_kid r 0) = a.legs ∧ Den (f_kid r 0) (Ex.eval env a)
    --> a2 : f_legs (f_kid r 1) = b.legs ∧ Den (f_kid r 1) (Ex.eval env b)
    rw [Ex.legs, Ex.eval, ← a1.1, ← a2.1]
    --> ⊢ f_legs r = f_legs (f_kid r 0) + f_legs (f_kid r 1) ∧ Den r (tmul (f_legs (f_kid r 0)) (Ex.eval env a) (Ex.eval env b))
    exact ⟨legs_mul hr hk, .mul hr hk a1.2 a2.2⟩
  --> q : ℚ;  a : Ex;  ih : ∀ {r : ℕ}, fitEx fu_lit a r = true → f_legs r = a.legs ∧ Den r (Ex.eval env a)
  --> ⊢ f_legs r = (Ex.smul q a).legs ∧ Den r (Ex.eval env (Ex.smul q a))
  | smul q a ih => obtain ⟨e, h⟩ := un ih h (by omega); rw [of_fitQ e] at h; exact h
  | swap i a ih | cap i a ih | cup i a ih => obtain ⟨e, h⟩ := un ih h (by omega); rw [of_decide_eq_true e] at h; exact h
  | tr a ih =>
    --> a : Ex;  ih : ∀ {r : ℕ}, fitEx fu_lit a r = true → f_legs r = a.legs ∧ Den r (Ex.eval env a)
    --> ⊢ f_legs r = a.tr.legs ∧ Den r (Ex.eval env a.tr)
    obtain ⟨l, d⟩ := ih ((force_eq ..).symm.trans h)
    --> l : f_legs (r + 1 - 2 * (r % 2)) = a.legs;  d : Den (r + 1 - 2 * (r % 2)) (Ex.eval env a)
    rw [← f_flip_eq] at l d
    --> l : f_legs (f_flip r) = a.legs;  d : Den (f_flip r) (Ex.eval env a)
    exact ⟨(view_flip r).2.1.symm.trans l, flip_flip r ▸ d.flip⟩

theorem of_fitTerms {l} (h : fitTerms fu_lit l k) : k ≤ fu_nouts ∧ ∃ E : ℕ → ℕ → Tn St, (∀ j < fu_nouts, k ≤ j → ∀ s, Den (f_side j s) (E j s)) ∧ ∀ N,
    (∑ j ∈ Ico k fu_nouts, if f_claim j = N then scal (f_coef j) * ip (f_legs (f_side j 0)) (E j 0) (E j 1) else 0) =
      (l.map fun t => if t.1 = N then t.2.1 * ip t.2.2.1.legs (t.2.2.1.eval env) (t.2.2.2.eval env) else 0).sum := by
  induction l generalizing k with
  | nil =>
    --> h : fitTerms fu_lit [] k = true  ⊢ k ≤ fu_nouts ∧ ∃ E, … ∧ ∀ (N : ℕ), … = (List.map … []).sum
    obtain rfl : k = fu_nouts := (of_decide_eq_true h).trans a_pins.2.1.symm
    --> ⊢ fu_nouts ≤ fu_nouts ∧ ∃ E, (∀ j < fu_nouts, fu_nouts ≤ j → ∀ (s : ℕ), Den (f_side j s) (E j s)) ∧ ∀ (N : ℕ), (∑ j ∈ Ico fu_nouts fu_nouts, …) = …
    exact ⟨le_rfl, 0, by omega, by simp⟩
  | cons t l ih =>
    --> t : ℕ × ℚ × Ex × Ex
    --> ih : ∀ {k : ℕ}, fitTerms fu_lit l k = true → k ≤ fu_nouts ∧ ∃ E, (∀ j < fu_nouts, k ≤ j → ∀ (s : ℕ), Den (f_side j s) (E j s)) ∧ ∀ (N : ℕ), (∑ j ∈ Ico k fu_nouts, if f_claim j = N then scal (f_coef j) * ip (f_legs (f_side j 0)) (E j 0) (E j 1) else 0) = (List.map (fun t => if t.1 = N then ↑t.2.1 * ip t.2.2.1.legs (Ex.eval env t.2.2.1) (Ex.eval env t.2.2.2) else 0) l).sum
    --> h : fitTerms fu_lit (t :: l) k = true
    --> ⊢ k ≤ fu_nouts ∧ ∃ E, … ∧ ∀ (N : ℕ), … = (List.map … (t :: l)).sum
    change (force _ _ && force _ (fitTerms _ l)) = true at h
    --> h : (force (fu_lit (16384 + k)) (fitTerm fu_lit t) && force (k + 1) (fitTerms fu_lit l)) = true
    simp only [force_eq, fitTerm, Bool.and_eq_true, decide_eq_true_eq] at h
    --> h : (((fu_lit (16384 + k) % 256 = t.1 ∧ fitQ fu_lit t.2.1 (fu_lit (16384 + k) / 256 % 4096) = true) ∧ fitEx fu_lit t.2.2.1 (fu_lit (16384 + k) / 1048576 % 131072) = true) ∧ fitEx fu_lit t.2.2.2 (fu_lit (16384 + k) / 1099511627776 % 131072) = true) ∧ fitTerms fu_lit l (k + 1) = true
    obtain ⟨hk, E, hE, sum⟩ := ih h.2
    --> hk : k + 1 ≤ fu_nouts;  E : ℕ → ℕ → Tn St
    --> hE : ∀ j < fu_nouts, k + 1 ≤ j → ∀ (s : ℕ), Den (f_side j s) (E j s)
    --> sum : ∀ (N : ℕ), (∑ j ∈ Ico (k + 1) fu_nouts, if f_claim j = N then scal (f_coef j) * ip (f_legs (f_side j 0)) (E j 0) (E j 1) else 0) = (List.map (fun t => if t.1 = N then ↑t.2.1 * ip t.2.2.1.legs (Ex.eval env t.2.2.1) (Ex.eval env t.2.2.2) else 0) l).sum
    rw [← a_pins.2.2.1 k hk, ← f_claim_eq, ← f_coef_eq] at h
    --> h : (((f_claim k = t.1 ∧ fitQ fu_lit t.2.1 (f_coef k) = true) ∧ fitEx fu_lit t.2.2.1 (fu_out k / 1048576 % 131072) = true) ∧ fitEx fu_lit t.2.2.2 (fu_out k / 1099511627776 % 131072) = true) ∧ fitTerms fu_lit l (k + 1) = true
    obtain ⟨⟨⟨c, q⟩, a⟩, b⟩ := h.1
    --> b : fitEx fu_lit t.2.2.2 (fu_out k / 1099511627776 % 131072) = true
    --> a : fitEx fu_lit t.2.2.1 (fu_out k / 1048576 % 131072) = true;  c : f_claim k = t.1
    --> q : fitQ fu_lit t.2.1 (f_coef k) = true
    replace a := of_fitEx den a
    --> a : f_legs (fu_out k / 1048576 % 131072) = t.2.2.1.legs ∧ Den (fu_out k / 1048576 % 131072) (Ex.eval env t.2.2.1)
    clear h
    refine ⟨by omega, fun j s => if j = k then (if s = 0 then t.2.2.1 else t.2.2.2).eval env else E j s, fun j hj hk s => ?_, fun N => ?_⟩
    --> j : ℕ;  hj : j < fu_nouts;  hk : k ≤ j;  s : ℕ
    --> ⊢ Den (f_side j s) ((fun j s => if j = k then Ex.eval env (if s = 0 then t.2.2.1 else t.2.2.2) else E j s) j s)
    · by_cases e : j = k
      --> e : j = k
      · simp only [e, f_side_eq, if_true]; split; /-> h✝ : s = 0  ⊢ Den (fu_out k / 1048576 % 131072) (Ex.eval env t.2.2.1) -/ exacts [a.2, (of_fitEx den b).2]
      --> e : ¬j = k
      · simpa only [if_neg e] using hE j hj (by omega) s
    --> N : ℕ
    --> ⊢ (∑ j ∈ Ico k fu_nouts, if f_claim j = N then scal (f_coef j) * ip (f_legs (f_side j 0)) ((fun j s => if j = k then Ex.eval env (if s = 0 then t.2.2.1 else t.2.2.2) else E j s) j 0) ((fun j s => if j = k then Ex.eval env (if s = 0 then t.2.2.1 else t.2.2.2) else E j s) j 1) else 0) = …
    rw [sum_eq_sum_Ico_succ_bot hk, List.map_cons, List.sum_cons, ← sum]
    refine congrArg₂ _ ?_ (sum_congr rfl fun j hj => ?_)
    --> ⊢ (if f_claim k = N then scal (f_coef k) * ip (f_legs (f_side k 0)) (… k 0) (… k 1) else 0) = …
    · simp only [c, of_fitQ q, f_side_eq, if_true, a.1, one_ne_zero, if_false]
    --> j : ℕ;  hj : j ∈ Ico (k + 1) fu_nouts
    --> ⊢ (if f_claim j = N then … else 0) = if f_claim j = N then scal (f_coef j) * ip (f_legs (f_side j 0)) (E j 0) (E j 1) else 0
    · simp only [if_neg (Nat.ne_of_gt (mem_Ico.1 hj).1)]

end Eng
open Eng

def Fits (lit : ℕ → ℕ) (ar : List ℕ) (spec : List Claim) : Bool :=
  fitQ lit 1 0 && (ar.zipIdx.all fun t => fitVar lit t.2 t.1) && fitTerms lit (Eng.flat spec 0) 0

theorem holds_of_fits {lit : ℕ → ℕ} {ar : List ℕ} {spec : List Claim} (prog : ∃ P : Prog, P.fu_lit = lit) (h : Fits lit ar spec = true) :
    Holds ar spec := by
  obtain ⟨P, rfl⟩ := prog
  --> P : Prog;  h : Fits fu_lit ar spec = true
  simp only [Fits, Bool.and_eq_true, List.all_eq_true] at h
  --> h : (fitQ fu_lit 1 0 = true ∧ ∀ x ∈ ar.zipIdx, fitVar fu_lit x.2 x.1 = true) ∧ fitTerms fu_lit (flat spec 0) 0 = true
  obtain ⟨env, frame, den⟩ := exists_env ((of_fitQ h.1.1).trans Rat.cast_one) ar fun i k e => of_fitVar (h.1.2 (k, i) (List.mem_zipIdx_iff_getElem?.2 e))
  --> env : ℕ → Tn St;  frame : Frame ar env;  den : ∀ i < 32768, Den (65536 + 2 * i) (env i)
  obtain ⟨-, E, hE, sum⟩ := of_fitTerms den h.2
  --> E : ℕ → ℕ → Tn St;  hE : ∀ j < fu_nouts, 0 ≤ j → ∀ (s : ℕ), Den (f_side j s) (E j s)
  --> sum : ∀ (N : ℕ), (∑ j ∈ Ico 0 fu_nouts, if f_claim j = N then scal (f_coef j) * ip (f_legs (f_side j 0)) (E j 0) (E j 1) else 0) = (List.map (fun t => if t.1 = N then ↑t.2.1 * ip t.2.2.1.legs (Ex.eval env t.2.2.1) (Ex.eval env t.2.2.2) else 0) (flat spec 0)).sum
  refine ⟨Eng.St, _, inferInstance, env, frame, fun c hc => ?_⟩
  --> c : Claim;  hc : c ∈ spec  ⊢ 0 ≤ Claim.val env c
  obtain ⟨N, rfl⟩ := List.get_of_mem hc
  --> N : Fin spec.length;  hc : spec.get N ∈ spec  ⊢ 0 ≤ Claim.val env (spec.get N)
  have := claim_nonneg (fun k hk s _ => hE k hk k.zero_le s) N
  --> this : 0 ≤ ∑ k ∈ range fu_nouts, if f_claim k = ↑N then scal (f_coef k) * ip (f_legs (f_side k 0)) (E k 0) (E k 1) else 0
  rw [range_eq_Ico, sum, sum_flat fun t => t.1 * Tr.ip t.2.1.legs (t.2.1.eval env) (t.2.2.eval env)] at this
  --> this : 0 ≤ ∑ i, if 0 + ↑i = ↑N then (List.map (fun t => ↑t.1 * ip t.2.1.legs (Ex.eval env t.2.1) (Ex.eval env t.2.2)) (spec.get i)).sum else 0
  simpa only [zero_add, Fin.val_inj, sum_ite_eq', mem_univ, if_true, Claim.val] using this

end Gap.Tr
end
end
```
